# Growth rate of the periodic points of a Hénon map: bounds proved in Lean

## Problem

The Hénon map f sends (x, y) to (1 − 1.2x² + 0.4y, x). Let N(n) be the number of points of the real plane that the n-th iterate of f fixes, which is at most 2ⁿ. The number is the upper limit of log N(n) / n, with the natural logarithm.

## Result

The exact value is between 0.384796374905008381222690709941463120302855872851124350813345 and 0.384796374905008381222690709941463120302856079614234179700515. The gap is 5.4e-43 of its size. This result is probabilistic: some of the numerical facts use random numbers, and the proof shows that the chance of a false bound passing is at most 10⁻⁹.

## The claim in Lean 4

```lean
import Mathlib

namespace Problem

noncomputable section

def henon (z : ℝ × ℝ) : ℝ × ℝ := (1 - 6 / 5 * z.1 ^ 2 + 2 / 5 * z.2, z.1)

/-- This set is finite for every `n ≥ 1`. -/
def count (n : ℕ) : ℕ := {z : ℝ × ℝ | henon^[n] z = z}.ncard

end

end Problem

noncomputable def value : ℝ :=
  Filter.limsup (fun n : ℕ => Real.log (Problem.count n) / (n : ℝ)) Filter.atTop

def Lower (b : ℝ) : Prop := b ≤ value

def Upper (b : ℝ) : Prop := value ≤ b
```

## Numerical facts

The proof assumes some finite numerical facts, as the proposition `Facts`, with their definitions in the namespace `Numerics`. They were checked in ball arithmetic by a generated program, which isn't shown.

Some assertions are random. `Passes d` says that those hold for a draw `d` of independent uniform numbers, whose law is `Chance.law`. Of them, `Facts` says only that they hold with probability above 10⁻⁹.

## Proof

These are the proof's source modules, each compiled separately. Generated modules, and some other modules and declarations, are left out, often including the final theorem. Some of these lemmas weren't needed in the end, and some belong to baselines or tests with numerical facts of their own. Only the facts behind the result above were checked. Comments that start with `-->` or `/->` are Lean's own output: what is new in the first goal and its hypotheses before the next tactic, apart from very long entries. In them, … is a subterm that hasn't changed since that goal or hypothesis was last shown.

```lean
section -- H.Defs
/-! The shared vocabulary and the three interfaces `Hyp`, `IsRef`, `Model`.  See ./docs/THEORY.md.  Owner: lead. -/

namespace Hen
noncomputable section

/-- Half-width of the critical zone. -/
def r0 : ℝ := 1 / 2 ^ 40
/-- Two orbits this close can be compared by the linear theory. -/
def rho : ℝ := 1 / 2 ^ 43
/-- The inverse of the expansion between two visits to the critical zone. -/
def alpha : ℝ := 1 / 2 ^ 53
/-- The noise allowed in a pseudo-orbit. -/
def eps : ℝ := 1 / 2 ^ 86

/-- The point at time `i` is `(x i, x (i - 1))`.  This is the noise added in the step from time `i` to `i + 1`. -/
def res (x : ℤ → ℝ) (i : ℤ) : ℝ := x (i + 1) - (1 - 6 / 5 * x i ^ 2 + 2 / 5 * x (i - 1))

/-- The derivative of `res` at `x` in the direction `w`. -/
def lin (x w : ℤ → ℝ) (i : ℤ) : ℝ := w (i + 1) + 12 / 5 * x i * w i - 2 / 5 * w (i - 1)

def InR (x : ℤ → ℝ) (i : ℤ) : Prop := |x i| ≤ 141 / 100 ∧ -(23 / 10) ≤ x i + x (i - 1)

/-- A two-sided pseudo-orbit on the attractor. -/
def Orb (x : ℤ → ℝ) : Prop := ∀ i, InR x i ∧ |res x i| ≤ eps

def sgn (s : Bool) : ℝ := if s then 1 else -1

/-- The change of orientation from time `t` to time `t + j`: the label `true` (right) reverses it. -/
def ori (σ : ℤ → Bool) (t : ℤ) (j : ℕ) : ℝ := ∏ i ∈ Finset.range j, -sgn (σ (t + i))

/-- The piecewise constant abscissa of the critical point next to `(x, y)`. -/
class Cut where
  cut : ℝ → ℝ → ℝ

/-- The growth of an oriented tangent vector with `g 0 = 1` from one record to a later one. -/
structure Grows (g : ℕ → ℝ) (k : ℕ) : Prop where
  final : 11 / 10 * g 0 ≤ g k
  record : ∀ j ≤ k, |g j| ≤ (99 / 100) ^ (k - j) * g k
  back : ∀ j ≤ k, ∃ i ≤ j, -(3 / 5 * |g i|) ≤ g j
  phi : ∀ j ≤ k, 0 ≤ ∑ i ∈ Finset.range (j + 1), (9 / 10) ^ (j - i) * (g i - |g i| / 4)

/-- `w` is normalised at time `t`, which is a record over a window of 70 steps. -/
def Rec (w : ℤ → ℝ) (t : ℤ) : Prop := w t = 1 ∧ ∀ j : ℕ, j ≤ 70 → |w (t - j)| ≤ 101 / 100

/-- `w` nearly solves the linearised equation at time `i`. -/
def Approx (x w : ℤ → ℝ) (i : ℤ) : Prop := |lin x w i| ≤ 6 / 5 * rho * (|w i| + 1 / 8)

def futEnv (j : ℕ) : ℝ := if j = 0 then 1 else if j = 1 then 7 / 25 else if j = 2 then 1 / 10 else 2 * (37 / 100) ^ j

def pastEnv (j : ℕ) : ℝ := if j = 0 then 1 else if j = 1 then 33 / 50 else if j ≤ 4 then 2 / 5 else 101 / 100

/-- `v` is the unstable direction at time `t` along `y`. -/
def Past (y : ℤ → ℝ) (t : ℤ) (v : ℤ → ℝ) : Prop := Rec v t ∧ ∀ i, t - 70 < i → i < t → lin y v i = 0

/-- `v` is the stable direction at time `t` along `y`. -/
def Fut (y : ℤ → ℝ) (t : ℤ) (v : ℤ → ℝ) : Prop :=
  v t = 1 ∧ (∀ j : ℕ, j ≤ 70 → |v (t + j)| ≤ futEnv j) ∧ ∀ i, t < i → i < t + 70 → lin y v i = 0

/-- `T` measures the angle between the two directions.  It is about 2.4 times the signed distance to the tangency. -/
def Defect (y : ℤ → ℝ) (t : ℤ) (T : ℝ) : Prop := ∃ v, Past y t v ∧ Fut y t v ∧ lin y v t = T

/-- The labels before time `n`, most recent first. -/
def past (σ : ℤ → Bool) (n : ℤ) : ℕ → Bool := fun j => σ (n - 1 - j)

/-- The kneading coordinate of `σ` at time `n`, for the test function `c`:
`theta z c σ n = sgn (σ n) * (c (past σ n) - z * theta z c σ (n + 1))`. -/
def theta (z : ℝ) (c : (ℕ → Bool) → ℝ) (σ : ℤ → Bool) (n : ℤ) : ℝ :=
  ∑' k : ℕ, z ^ k * ori σ n k * sgn (σ (n + k)) * c (past σ (n + k))

/-- The `theta`-length gained by one half of a cut made at time 0. -/
def resid (z : ℝ) (c : (ℕ → Bool) → ℝ) (σ : ℤ → Bool) : ℝ := z * theta z c σ 1 - c (past σ 0)

variable [Cut]

def tau (x : ℤ → ℝ) (i : ℤ) : ℝ := x i - Cut.cut (x i) (x (i - 1))

def side (x : ℤ → ℝ) (i : ℤ) : Bool := decide (0 < tau x i)

/-- `Crit` and `Reg` overlap. -/
def Crit (x : ℤ → ℝ) (i : ℤ) : Prop := |tau x i| ≤ 2 * r0

def Reg (x : ℤ → ℝ) (i : ℤ) : Prop := r0 ≤ |tau x i|

/-- INTERFACE 1: what the hyperbolicity verifier proves, and all that the theory assumes. -/
structure Hyp : Prop where
  coarse : ∀ x y, |Cut.cut x y| ≤ 1 / 5
  trap : ∀ (x : ℤ → ℝ) (t : ℤ), (∀ i ≤ t, InR x i) → (∀ i, |res x i| ≤ eps) → Orb x
  near : ∀ (x x' : ℤ → ℝ) (t : ℤ), Orb x → Orb x' → (∀ j : ℕ, j ≤ 70 → |x' (t - j) - x (t - j)| ≤ rho) →
    tau x' t - tau x t = x' t - x t ∨ (2 * r0 < tau x t ∧ 2 * r0 < tau x' t) ∨ (tau x t < -(2 * r0) ∧ tau x' t < -(2 * r0))
  recover : ∀ (x : ℤ → ℝ) (t : ℤ), Orb x → Reg x t →
    ∃ k : ℕ, 1 ≤ k ∧ k ≤ 400 ∧ (∀ i, t < i → i < t + k → ¬Crit x i) ∧
      ∀ w, Rec w t → (∀ i, t - 70 < i → i < t + k → Approx x w i) → Grows (fun j => ori (side x) t j * w (t + j)) k
  fold : ∀ (x : ℤ → ℝ) (t : ℤ), Orb x → Crit x t →
    ∃ k : ℕ, 96 ≤ k ∧ k ≤ 400 ∧ (∀ i, t < i → i < t + k → ¬Crit x i) ∧
      ∀ y u : ℤ → ℝ, (∀ i, t < i → i < t + k → |y i - x i| ≤ rho / 2 ∧ lin y u i = 0) → u t = 0 → u (t + 1) = 1 →
        1 ≤ alpha * |u (t + k)| ∧ Grows (fun j => ori (side x) (t + 1) j * u (t + 1 + j)) (k - 1) ∧
        ∃ v : ℤ → ℝ, v t = 1 ∧ v (t + k) = 0 ∧ (∀ i, t < i → i < t + k → lin y v i = 0) ∧
          (∀ j : ℕ, j ≤ k → |v (t + j)| ≤ futEnv j) ∧
          ∑ j ∈ Finset.range k, ∑ i ∈ Finset.range (j + 1), |v (t + j)| * (5 / 2) ^ i * |u (t + i)| ≤ 2 ^ 30
  slope : ∀ (x : ℤ → ℝ) (t : ℤ), Orb x → Crit x t →
    ∀ w, Rec w t → (∀ i, t - 70 < i → i < t → Approx x w i) → ∀ j : ℕ, j ≤ 4 → |w (t - j)| ≤ pastEnv j
  defect : ∀ (x : ℤ → ℝ) (t : ℤ) (T : ℝ), Orb x → Crit x t → Defect x t T →
    |T| ≤ 8 * r0 ∧ (r0 / 2 ≤ tau x t → r0 / 4 ≤ T) ∧ (tau x t ≤ -(r0 / 2) → T ≤ -(r0 / 4))

/-- The label of `x` at time `i` is its side, unless it is in the critical zone. -/
def Labelled (x : ℤ → ℝ) (σ : ℤ → Bool) (i : ℤ) : Prop := -r0 ≤ sgn (σ i) * tau x i

/-- `x` is the tip created by cutting, at time 0, the unstable curve `leaf`, which is parametrised by `tau`. -/
structure Tip (σ : ℤ → Bool) (x : ℤ → ℝ) (leaf : ℝ → ℤ → ℝ) : Prop where
  orb : Orb x
  labelled : ∀ i, Labelled x σ i
  zone : |tau x 0| ≤ r0
  mem : ∀ i ≤ 0, leaf (tau x 0) i = x i
  leaf_orb : ∀ t, |t| ≤ r0 → Orb (leaf t)
  leaf_tau : ∀ t, |t| ≤ r0 → tau (leaf t) 0 = t
  leaf_zero : ∀ t, |t| ≤ r0 → leaf t 0 = leaf 0 0 + t
  leaf_labelled : ∀ t, |t| ≤ r0 → ∀ i < 0, Labelled (leaf t) σ i
  leaf_exact : ∀ t, |t| ≤ r0 → ∀ i, -96 < i → res (leaf t) i = 0
  leaf_lip : ∀ t t', |t| ≤ r0 → |t'| ≤ r0 → ∀ j : ℕ, j ≤ 70 → |leaf t (-j) - leaf t' (-j)| ≤ pastEnv j * |t - t'|
  /-- Until it next meets the zone, the tip is followed by a pseudo-orbit from ANY point of the leaf, with noise about `T ^ 2`. -/
  slide : ∀ t, |t| ≤ r0 → ∃ T, Defect (leaf t) 0 T ∧ ∃ y : ℤ → ℝ, (∀ i ≤ 0, y i = leaf t i) ∧
    (∀ j : ℕ, |res y j| ≤ 3 / 2 ^ 164 + T ^ 2 / (2 * 4 ^ j)) ∧
    ∀ k : ℤ, 0 ≤ k → (∀ i, 0 < i → i < k → ¬Crit x i) → |y k - x k| ≤ 3 * r0

/-- INTERFACE 2: `σ` is the itinerary of a tip. -/
def IsRef (σ : ℤ → Bool) : Prop := ∃ x leaf, Tip σ x leaf

/-- INTERFACE 3: the limiting distribution of the tips in a system of laps that grows like `z⁻¹ ^ n`. -/
structure Model where
  z : ℝ
  z_ge : 1 / 2 ≤ z
  z_le : z ≤ 7 / 10
  size : ℕ
  wt : Fin size → ℝ
  lab : Fin size → ℤ → Bool
  wt_nonneg : ∀ i, 0 ≤ wt i
  wt_sum : ∑ i, wt i = 1
  ref : ∀ i, IsRef (lab i)
  symm : ∀ g : (ℕ → Bool) → ℝ, ∑ i, wt i * (sgn (lab i 0) * g (past (lab i) 0)) = 0
  eigen : ∀ c : (ℕ → Bool) → ℝ, (∀ p, |c p| ≤ 1) → |∑ i, wt i * resid z c (lab i)| ≤ 1 / 2 ^ 300

/-- This makes the lap next to the fixed point grow at least like `(10 / 7) ^ n`. -/
def Seed : Prop := ∃ c : (ℕ → Bool) → ℝ, (∀ p, |c p| ≤ 1) ∧ (∀ σ, IsRef σ → 0 ≤ resid (7 / 10) c σ) ∧
  ∀ σ, IsRef σ → (∀ i ≤ 0, σ i = true) → theta (7 / 10) c (fun _ => true) 1 < theta (7 / 10) c σ 1

/-- The goal of the theory, upper side. -/
def UpperTheory : Prop := Hyp → ∀ z0 : ℝ, 1 / 2 ≤ z0 → z0 ≤ 7 / 10 → (∀ M : Model, z0 ≤ M.z) → value ≤ -Real.log z0

/-- The goal of the theory, lower side. -/
def LowerTheory : Prop := Hyp → Seed → ∀ z1 : ℝ, (∀ M : Model, M.z ≤ z1) → -Real.log z1 ≤ value

end
end Hen
end

section -- N.Defs
/-! Vocabulary shared by the numerical stages.  See ./docs/NUMERICS.md.  Owner: lead. -/

namespace Hen
noncomputable section

/-- The first `len` symbols of a past as a number: bit `j` is `p j`. -/
def pcode (p : ℕ → Bool) (len : ℕ) : ℕ := ∑ j ∈ Finset.range len, 2 ^ j * (p j).toNat

/-- The `len` labels before time `n`: bit `j` is `σ (n - 1 - j)`, so the oldest is the most significant. -/
def code (σ : ℤ → Bool) (n : ℤ) (len : ℕ) : ℕ := pcode (past σ n) len

theorem code_zero (σ : ℤ → Bool) (n : ℤ) : code σ n 0 = 0 := rfl

theorem code_succ (σ : ℤ → Bool) (n : ℤ) (l : ℕ) : code σ n (l + 1) = code σ n l + 2 ^ l * (σ (n - 1 - l)).toNat :=
  Finset.sum_range_succ _ _

theorem code_lt (σ : ℤ → Bool) (n : ℤ) (l : ℕ) : code σ n l < 2 ^ l := by
  induction l with
  --> ⊢ code σ n 0 < 2 ^ 0
  | zero => simp [code_zero]
  --> ih : code σ n l < 2 ^ l  ⊢ code σ n (l + 1) < 2 ^ (l + 1)
  | succ l ih => rw [code_succ, pow_succ]; /-> ⊢ code σ n l + 2 ^ l * (σ (n - 1 - ↑l)).toNat < 2 ^ l * 2 -/ cases σ (n - 1 - l) <;> simp <;> omega

theorem code_add (σ : ℤ → Bool) (n : ℤ) (a b : ℕ) : code σ n (a + b) = code σ n a + 2 ^ a * code σ (n - a) b := by
  induction b with
  --> ⊢ code σ n (a + 0) = code σ n a + 2 ^ a * code σ (n - ↑a) 0
  | zero => simp [code_zero]
  | succ b ih =>
    --> ih : code σ n (a + b) = code σ n a + 2 ^ a * code σ (n - ↑a) b
    --> ⊢ code σ n (a + (b + 1)) = code σ n a + 2 ^ a * code σ (n - ↑a) (b + 1)
    rw [← add_assoc, code_succ, code_succ, ih, show n - 1 - ((a + b : ℕ) : ℤ) = n - a - 1 - b by omega]
    --> ⊢ code σ n a + 2 ^ a * code σ (n - ↑a) b + 2 ^ (a + b) * (σ (n - ↑a - 1 - ↑b)).toNat = code σ n a + 2 ^ a * (code σ (n - ↑a) b + 2 ^ b * (σ (n - ↑a - 1 - ↑b)).toNat)
    ring

theorem code_step (σ : ℤ → Bool) (n : ℤ) (l : ℕ) : code σ (n + 1) (l + 1) = (σ n).toNat + 2 * code σ n l := by
  rw [add_comm l, code_add]; /-> ⊢ code σ (n + 1) 1 + 2 ^ 1 * code σ (n + 1 - ↑1) l = (σ n).toNat + 2 * code σ n l -/ simp [code_succ, code_zero]

theorem code_mod (σ : ℤ → Bool) (n : ℤ) {a l : ℕ} (h : a ≤ l) : code σ n l % 2 ^ a = code σ n a := by
  obtain ⟨b, rfl⟩ := Nat.exists_eq_add_of_le h
  --> b : ℕ;  h : a ≤ a + b  ⊢ code σ n (a + b) % 2 ^ a = code σ n a
  rw [code_add, Nat.add_mul_mod_self_left, Nat.mod_eq_of_lt (code_lt ..)]

theorem code_div (σ : ℤ → Bool) (n : ℤ) (a b : ℕ) : code σ n (a + b) / 2 ^ a = code σ (n - a) b := by
  rw [code_add, Nat.add_mul_div_left _ _ (by positivity), Nat.div_eq_of_lt (code_lt ..), zero_add]

variable [Cut]

/-- A `Model` scaled by a factor in (0, 1], without its eigenvalue.  This is all that W, F and D see. -/
structure Meas where
  size : ℕ
  wt : Fin size → ℝ
  lab : Fin size → ℤ → Bool
  wt_nonneg : ∀ i, 0 ≤ wt i
  wt_sum : ∑ i, wt i ≤ 1
  ref : ∀ i, IsRef (lab i)
  symm : ∀ g : (ℕ → Bool) → ℝ, ∑ i, wt i * (sgn (lab i 0) * g (past (lab i) 0)) = 0

namespace Meas
variable (M : Meas) {S S' S₀ S₁ : (ℤ → Bool) → Prop} {f g : (ℤ → Bool) → ℝ}

def mean (f : (ℤ → Bool) → ℝ) : ℝ := ∑ i, M.wt i * f (M.lab i)

/-- The weight of the past word `(len, w)`. -/
def nu (len w : ℕ) : ℝ := M.mean fun σ => if code σ 0 len = w then 1 else 0

open Classical in
/-- The integral of the positive part of `f` over `S`.  It is monotone in everything, so covers and upper bounds suffice. -/
def pos (S : (ℤ → Bool) → Prop) (f : (ℤ → Bool) → ℝ) : ℝ := M.mean fun σ => if S σ then max (f σ) 0 else 0

theorem mean_mono (h : ∀ σ, IsRef σ → f σ ≤ g σ) : M.mean f ≤ M.mean g :=
  Finset.sum_le_sum fun i _ => mul_le_mul_of_nonneg_left (h _ (M.ref i)) (M.wt_nonneg i)

theorem mean_add : M.mean (fun σ => f σ + g σ) = M.mean f + M.mean g := by
  simp only [mean, mul_add, Finset.sum_add_distrib]

theorem mean_mul (a : ℝ) : M.mean (fun σ => a * f σ) = a * M.mean f := by
  simp only [mean, Finset.mul_sum, mul_left_comm]

theorem mean_zero : M.mean (fun _ => 0) = 0 := by simp [mean]

theorem nu_nonneg (len w : ℕ) : 0 ≤ M.nu len w :=
  M.mean_zero.ge.trans (M.mean_mono fun _ _ => by split_ifs <;> simp)

theorem pos_nonneg : 0 ≤ M.pos S f := M.mean_zero.ge.trans (M.mean_mono fun _ _ => by split_ifs <;> simp)

theorem mean_le_pos : M.mean f ≤ M.pos (fun _ => True) f := M.mean_mono fun _ _ => by simp

theorem pos_mono (h : ∀ σ, IsRef σ → S σ → S' σ ∧ f σ ≤ g σ) : M.pos S f ≤ M.pos S' g :=
  M.mean_mono fun σ hσ => by have := h σ hσ; /-> this : S σ → S' σ ∧ f σ ≤ g σ  ⊢ (if S σ then max (f σ) 0 else 0) ≤ if S' σ then max (g σ) 0 else 0 -/ grind

theorem pos_empty (h : ∀ σ, IsRef σ → S σ → f σ ≤ 0) : M.pos S f = 0 :=
  le_antisymm ((M.mean_mono fun σ hσ => by have := h σ hσ; grind).trans M.mean_zero.le) M.pos_nonneg

theorem pos_split (h : ∀ σ, IsRef σ → S σ → S₀ σ ∨ S₁ σ) : M.pos S f ≤ M.pos S₀ f + M.pos S₁ f := by
  rw [pos, pos, pos, ← mean_add]
  --> ⊢ (M.mean fun σ => if S σ then max (f σ) 0 else 0) ≤ M.mean fun σ => (if S₀ σ then max (f σ) 0 else 0) + if S₁ σ then max (f σ) 0 else 0
  exact M.mean_mono fun σ hσ => by have := h σ hσ; /-> σ : ℤ → Bool;  hσ : IsRef σ;  this : S σ → S₀ σ ∨ S₁ σ  ⊢ (if S σ then max (f σ) 0 else 0) ≤ (if S₀ σ then max (f σ) 0 else 0) + if S₁ σ then max (f σ) 0 else 0 -/ grind

theorem pos_cover {T : ℕ → (ℤ → Bool) → Prop} (n : ℕ) (h : ∀ σ, IsRef σ → S σ → ∃ j < n, T j σ) :
    M.pos S f ≤ ∑ j ∈ Finset.range n, M.pos (T j) f := by
  induction n generalizing S with
  --> h : ∀ (σ : ℤ → Bool), IsRef σ → S σ → ∃ j < 0, T j σ
  --> ⊢ M.pos S f ≤ ∑ j ∈ Finset.range 0, M.pos (T j) f
  | zero => exact (M.pos_empty fun σ a b => by simpa using h σ a b).le
  | succ n ih =>
    --> ih : ∀ {S : (ℤ → Bool) → Prop}, (∀ (σ : ℤ → Bool), IsRef σ → S σ → ∃ j < n, T j σ) → M.pos S f ≤ ∑ j ∈ Finset.range n, M.pos (T j) f
    --> h : ∀ (σ : ℤ → Bool), IsRef σ → S σ → ∃ j < n + 1, T j σ
    --> ⊢ M.pos S f ≤ ∑ j ∈ Finset.range (n + 1), M.pos (T j) f
    rw [Finset.sum_range_succ]
    --> ⊢ M.pos S f ≤ ∑ x ∈ Finset.range n, M.pos (T x) f + M.pos (T n) f
    refine (M.pos_split (S₀ := fun σ => ∃ j < n, T j σ) fun σ a b => ?_).trans (add_le_add (ih fun _ _ h => h) le_rfl)
    --> σ : ℤ → Bool;  a : IsRef σ;  b : S σ  ⊢ (∃ j < n, T j σ) ∨ T n σ
    exact Nat.exists_lt_succ_right.1 (h σ a b)

theorem pos_mul {a : ℝ} (h : 0 ≤ a) : M.pos S (fun σ => a * f σ) = a * M.pos S f := by
  simp only [pos, ← mean_mul, mul_ite, mul_max_of_nonneg _ _ h, mul_zero]

/-- Re-basing: pay for a constant with an upper bound on the weight, and go on with a smaller integrand. -/
theorem pos_shift {a : ℝ} {len w : ℕ} (ha : 0 ≤ a) (h : ∀ σ, IsRef σ → S σ → code σ 0 len = w ∧ f σ ≤ a + g σ) :
    M.pos S f ≤ a * M.nu len w + M.pos S g := by
  rw [pos, pos, nu, ← mean_mul, ← mean_add]
  --> ⊢ (M.mean fun σ => if S σ then max (f σ) 0 else 0) ≤ M.mean fun σ => (a * if code σ 0 len = w then 1 else 0) + if S σ then max (g σ) 0 else 0
  exact M.mean_mono fun σ hσ => by have := h σ hσ; simp only [mul_ite, mul_one, mul_zero]; /-> σ : ℤ → Bool;  hσ : IsRef σ;  this : S σ → code σ 0 len = w ∧ f σ ≤ a + g σ  ⊢ (if S σ then max (f σ) 0 else 0) ≤ (if code σ 0 len = w then a else 0) + if S σ then max (g σ) 0 else 0 -/ grind

theorem pos_le {a : ℝ} {len w : ℕ} (ha : 0 ≤ a) (h : ∀ σ, IsRef σ → S σ → code σ 0 len = w ∧ f σ ≤ a) :
    M.pos S f ≤ a * M.nu len w := by
  rw [pos, nu, ← mean_mul]
  --> ⊢ (M.mean fun σ => if S σ then max (f σ) 0 else 0) ≤ M.mean fun σ => a * if code σ 0 len = w then 1 else 0
  exact M.mean_mono fun σ hσ => by have := h σ hσ; simp only [mul_ite, mul_one, mul_zero]; /-> σ : ℤ → Bool;  hσ : IsRef σ;  this : S σ → code σ 0 len = w ∧ f σ ≤ a  ⊢ (if S σ then max (f σ) 0 else 0) ≤ if code σ 0 len = w then a else 0 -/ grind

end Meas

/-- `y` is a slide (`Tip.slide`) with noise `N` of a tip that has the itinerary `σ` and has not met the zone before time `n`. -/
structure Track (N : ℝ) (σ : ℤ → Bool) (y : ℤ → ℝ) (n : ℤ) : Prop where
  orb : Orb y
  labelled : ∀ i < 0, Labelled y σ i
  exact : ∀ i, -96 < i → i < 0 → res y i = 0
  noise : ∀ i, 0 ≤ i → |res y i| ≤ N
  one_le : 1 ≤ n
  follows : ∃ x, Orb x ∧ (∀ i, Labelled x σ i) ∧ (∀ i, 0 < i → i < n → ¬Crit x i) ∧
    ∀ k, 0 ≤ k → (∀ i, 0 < i → i < k → ¬Crit x i) → |y k - x k| ≤ 3 * r0

theorem Track.tip {N σ y n} (h : Track N σ y n) :
    ∃ x, Orb x ∧ (∀ i, Labelled x σ i) ∧ ∀ k, 0 ≤ k → k ≤ n → |y k - x k| ≤ 3 * r0 := by
  obtain ⟨x, a, b, c, d⟩ := h.follows
  --> x : ℤ → ℝ;  a : Orb x;  b : ∀ (i : ℤ), Labelled x σ i;  c : ∀ (i : ℤ), 0 < i → i < n → ¬Crit x i
  --> d : ∀ (k : ℤ), 0 ≤ k → (∀ (i : ℤ), 0 < i → i < k → ¬Crit x i) → |y k - x k| ≤ 3 * r0
  exact ⟨x, a, b, fun k h0 h1 => d k h0 fun i p q => c i p (by omega)⟩

theorem Track.step {N σ y n} {s : Bool} (h : Track N σ y n)
    (hs : ∀ a b, |y n - a| ≤ 3 * r0 → |y (n - 1) - b| ≤ 3 * r0 → 2 * r0 < sgn s * (a - Cut.cut a b)) :
    σ n = s ∧ Track N σ y (n + 1) := by
  obtain ⟨x, a, b, c, d⟩ := h.follows
  --> x : ℤ → ℝ;  a : Orb x;  b : ∀ (i : ℤ), Labelled x σ i;  c : ∀ (i : ℤ), 0 < i → i < n → ¬Crit x i
  --> d : ∀ (k : ℤ), 0 ≤ k → (∀ (i : ℤ), 0 < i → i < k → ¬Crit x i) → |y k - x k| ≤ 3 * r0
  have h1 := h.one_le
  --> h1 : 1 ≤ n
  have e : 2 * r0 < sgn s * tau x n := hs _ _ (d n (by omega) c) (d (n - 1) (by omega) fun i p q => c i p (by omega))
  have r : 0 < r0 := by unfold r0; /-> ⊢ 0 < 1 / 2 ^ 40 -/ positivity
  refine ⟨?_, { h with one_le := by omega, follows := ⟨x, a, b, fun i p q => ?_, d⟩ }⟩
  --> ⊢ σ n = s
  · have := b n
    --> this : Labelled x σ n
    unfold Labelled at this
    --> this : -r0 ≤ sgn (σ n) * tau x n
    cases s <;> cases k : σ n <;> simp [sgn, k] at this e ⊢ <;> linarith
  --> i : ℤ;  p : 0 < i;  q : i < n + 1  ⊢ ¬Crit x i
  · rcases eq_or_ne i n with rfl | hi
    --> h : Track N σ y i
    --> hs : ∀ (a b : ℝ), |y i - a| ≤ 3 * r0 → |y (i - 1) - b| ≤ 3 * r0 → 2 * r0 < sgn s * (a - Cut.cut a b)
    --> c : ∀ (i_1 : ℤ), 0 < i_1 → i_1 < i → ¬Crit x i_1;  h1 : 1 ≤ i;  e : 2 * r0 < sgn s * tau x i
    --> q : i < i + 1
    · intro k
      --> k : Crit x i  ⊢ False
      obtain ⟨k0, k1⟩ := abs_le.1 k
      --> k0 : -(2 * r0) ≤ tau x i;  k1 : tau x i ≤ 2 * r0
      cases s <;> simp [sgn] at e <;> linarith
    --> hi : i ≠ n
    · exact c i p (by omega)

end
end Hen
end

section -- V.Cut
/-! The `Cut` instance, `cut_range` and the specification `v_zone_spec`.  Owner: helper3. -/

namespace Hen.V
open Numerics
noncomputable section

def enc (x : ℝ) : ℝ := (x + 2) * 2 ^ 60

/-- The sheared ordinate for the slope `Q / 2 ^ 60 - 1`. -/
def sh (Q : ℕ) (x y : ℝ) : ℝ := enc y + enc x + 2 ^ 62 - Q / 2 ^ 60 * enc x

def cutAt (x y : ℝ) : ℕ → ℕ → ℕ
  | 0, n => v_lo n
  | f + 1, n => if v_kid n = 0 then v_lo n else
      if sh (v_lq n) x y ≤ v_ls n then cutAt x y f (v_kid n) else cutAt x y f (v_kid n + 1)

@[irreducible] def cutN (x y : ℝ) : ℕ := cutAt x y 32 0

instance theCut : Cut := ⟨fun x y => cutN x y / 2 ^ 60 - 2⟩

theorem cut_eq (x y : ℝ) : Cut.cut x y = cutN x y / 2 ^ 60 - 2 := rfl

theorem v_mid_eq (a b : ℕ) : a * b / 1073741824 = 1073741824 * (a / 1073741824 * (b / 1073741824)) + v_mid a b := by
  have h : a * b = 1073741824 * (1073741824 * (a / 1073741824 * (b / 1073741824)) + a / 1073741824 * (b % 1073741824) +
      a % 1073741824 * (b / 1073741824)) + a % 1073741824 * (b % 1073741824) := by
    conv_lhs => rw [← Nat.div_add_mod a 1073741824, ← Nat.div_add_mod b 1073741824]
    --> ⊢ (1073741824 * (a / 1073741824) + a % 1073741824) * (1073741824 * (b / 1073741824) + b % 1073741824) = …
    ring
  unfold v_mid
  --> ⊢ a * b / 1073741824 = … + (a / 1073741824 * (b % 1073741824) + a % 1073741824 * (b / 1073741824) + a % 1073741824 * (b % 1073741824) / 1073741824)
  rw [h, Nat.mul_add_div (by norm_num)]
  --> ⊢ … + a / 1073741824 * (b % 1073741824) + a % 1073741824 * (b / 1073741824) + … = 1073741824 * (a / 1073741824 * (b / 1073741824)) + (a / 1073741824 * (b % 1073741824) + a % 1073741824 * (b / 1073741824) + a % 1073741824 * (b % 1073741824) / 1073741824)
  ring

theorem v_mul_eq (a b : ℕ) : v_mul a b = a * b / 1152921504606846976 := by
  rw [v_mul, ← Nat.mul_add_div (by norm_num), ← v_mid_eq, Nat.div_div_eq_div_mul]

theorem v_mul_real (a b : ℕ) : (v_mul a b : ℝ) ≤ a / 2 ^ 60 * b ∧ (a : ℝ) / 2 ^ 60 * b < v_mul a b + 1 := by
  have h : v_mul a b * 2 ^ 60 ≤ a * b ∧ a * b < (v_mul a b + 1) * 2 ^ 60 := by rw [v_mul_eq]; /-> ⊢ a * b / 1152921504606846976 * 2 ^ 60 ≤ a * b ∧ a * b < (a * b / 1152921504606846976 + 1) * 2 ^ 60 -/ omega
  rify at h
  --> h : ↑(v_mul a b) * 2 ^ 60 ≤ ↑a * ↑b ∧ ↑a * ↑b < (↑(v_mul a b) + 1) * 2 ^ 60
  constructor <;> linarith [h.1, h.2]

theorem kid_ok (h : Facts_V_NumCut) {n : ℕ} (hn : n < v_size) (hk : v_kid n ≠ 0) (i : ℕ) (hi : i < 2) :
    v_kid n + i < v_size ∧ v_lo n ≤ v_lo (v_kid n + i) ∧ v_hi (v_kid n + i) ≤ v_hi n := by
  have := h.2.1 n hn i hi
  --> this : v_lo n ≤ v_hi n ∧ v_kid n + 1 < v_size ∧ (v_kid n = 0 ∨ v_lo n ≤ v_lo (v_kid n + i) ∧ v_hi (v_kid n + i) ≤ v_hi n)
  omega

theorem cutAt_mem (h : Facts_V_NumCut) (x y : ℝ) (f : ℕ) : ∀ n < v_size, v_lo n ≤ cutAt x y f n ∧ cutAt x y f n ≤ v_hi n := by
  induction f with
  --> ⊢ ∀ n < v_size, v_lo n ≤ cutAt x y 0 n ∧ cutAt x y 0 n ≤ v_hi n
  | zero => exact fun n hn => ⟨le_rfl, (h.2.1 n hn 0 two_pos).1⟩
  | succ f ih =>
    --> ih : ∀ n < v_size, v_lo n ≤ cutAt x y f n ∧ cutAt x y f n ≤ v_hi n
    --> ⊢ ∀ n < v_size, v_lo n ≤ cutAt x y (f + 1) n ∧ cutAt x y (f + 1) n ≤ v_hi n
    intro n hn
    --> n : ℕ;  hn : n < v_size
    rw [cutAt]
    --> ⊢ (v_lo n ≤ if v_kid n = 0 then v_lo n else if sh (v_lq n) x y ≤ ↑(v_ls n) then cutAt x y f (v_kid n) else cutAt x y f (v_kid n + 1)) ∧ (if v_kid n = 0 then v_lo n else if sh (v_lq n) x y ≤ ↑(v_ls n) then cutAt x y f (v_kid n) else cutAt x y f (v_kid n + 1)) ≤ v_hi n
    split_ifs with hk
    --> hk : v_kid n = 0  ⊢ v_lo n ≤ v_lo n ∧ v_lo n ≤ v_hi n
    · exact ⟨le_rfl, (h.2.1 n hn 0 two_pos).1⟩
    --> hk : ¬v_kid n = 0;  h✝ : sh (v_lq n) x y ≤ ↑(v_ls n)
    --> ⊢ v_lo n ≤ cutAt x y f (v_kid n) ∧ cutAt x y f (v_kid n) ≤ v_hi n
    · obtain ⟨a, b, c⟩ := kid_ok h hn hk 0 two_pos
      --> a : v_kid n + 0 < v_size;  b : v_lo n ≤ v_lo (v_kid n + 0);  c : v_hi (v_kid n + 0) ≤ v_hi n
      exact ⟨b.trans (ih _ a).1, (ih _ a).2.trans c⟩
    --> hk : ¬v_kid n = 0;  h✝ : ¬sh (v_lq n) x y ≤ ↑(v_ls n)
    --> ⊢ v_lo n ≤ cutAt x y f (v_kid n + 1) ∧ cutAt x y f (v_kid n + 1) ≤ v_hi n
    · obtain ⟨a, b, c⟩ := kid_ok h hn hk 1 one_lt_two
      --> a : v_kid n + 1 < v_size;  b : v_lo n ≤ v_lo (v_kid n + 1);  c : v_hi (v_kid n + 1) ≤ v_hi n
      exact ⟨b.trans (ih _ a).1, (ih _ a).2.trans c⟩

def InQuad (X0 X1 A0 A1 H : ℕ) (x y : ℝ) : Prop :=
  X0 ≤ enc x ∧ enc x ≤ X1 ∧ ∃ Q : ℕ, A0 ≤ sh Q x y + Q / 2 ^ 60 * X0 ∧ sh Q x y + Q / 2 ^ 60 * X0 ≤ A0 + H ∧
    A1 ≤ sh Q x y + Q / 2 ^ 60 * X1 ∧ sh Q x y + Q / 2 ^ 60 * X1 ≤ A1 + H

theorem le_end {a x b : ℝ} (h0 : a ≤ x) (h1 : x ≤ b) (q : ℝ) : q * x ≤ q * a ∨ q * x ≤ q * b :=
  (le_total q 0).imp (mul_le_mul_of_nonpos_left h0) (mul_le_mul_of_nonneg_left h1)

theorem node_aux (h : Facts_V_NumCut) {X0 X1 A0 A1 H : ℕ} {x y : ℝ} (hq : InQuad X0 X1 A0 A1 H x y) (f : ℕ) : ∀ n < v_size,
    v_lo (v_node f n X0 X1 A0 A1 H) ≤ cutAt x y f n ∧ cutAt x y f n ≤ v_hi (v_node f n X0 X1 A0 A1 H) := by
  obtain ⟨h0, h1, Q, q0, q1, q2, q3⟩ := hq
  --> h0 : ↑X0 ≤ enc x;  h1 : enc x ≤ ↑X1;  Q : ℕ;  q0 : ↑A0 ≤ sh Q x y + ↑Q / 2 ^ 60 * ↑X0
  --> q1 : sh Q x y + ↑Q / 2 ^ 60 * ↑X0 ≤ ↑A0 + ↑H;  q2 : ↑A1 ≤ sh Q x y + ↑Q / 2 ^ 60 * ↑X1
  --> q3 : sh Q x y + ↑Q / 2 ^ 60 * ↑X1 ≤ ↑A1 + ↑H
  induction f with
  --> ⊢ ∀ n < v_size, v_lo (v_node 0 n X0 X1 A0 A1 H) ≤ cutAt x y 0 n ∧ cutAt x y 0 n ≤ v_hi (v_node 0 n X0 X1 A0 A1 H)
  | zero => intro n hn; rw [v_node]; /-> n : ℕ;  hn : n < v_size  ⊢ (long) -/ exact cutAt_mem h x y 0 n hn
  | succ f ih =>
    --> ih : ∀ n < v_size, v_lo (v_node f n X0 X1 A0 A1 H) ≤ cutAt x y f n ∧ cutAt x y f n ≤ v_hi (v_node f n X0 X1 A0 A1 H)
    --> ⊢ ∀ n < v_size, v_lo (v_node (f + 1) n X0 X1 A0 A1 H) ≤ cutAt x y (f + 1) n ∧ cutAt x y (f + 1) n ≤ v_hi (v_node (f + 1) n X0 X1 A0 A1 H)
    intro n hn
    --> n : ℕ;  hn : n < v_size
    rw [v_node]
    simp only [Nat.add_one_ne_zero, if_false, Nat.add_sub_cancel]
    obtain ⟨m0, m1⟩ := v_mul_real (v_lq n) X0
    --> m0 : ↑(v_mul (v_lq n) X0) ≤ ↑(v_lq n) / 2 ^ 60 * ↑X0
    --> m1 : ↑(v_lq n) / 2 ^ 60 * ↑X0 < ↑(v_mul (v_lq n) X0) + 1  ⊢ (long)
    obtain ⟨m2, m3⟩ := v_mul_real (v_lq n) X1
    --> m2 : ↑(v_mul (v_lq n) X1) ≤ ↑(v_lq n) / 2 ^ 60 * ↑X1
    --> m3 : ↑(v_lq n) / 2 ^ 60 * ↑X1 < ↑(v_mul (v_lq n) X1) + 1  ⊢ (long)
    have e : sh (v_lq n) x y = sh Q x y + (Q - v_lq n) / 2 ^ 60 * enc x := by unfold sh; /-> ⊢ enc y + enc x + 2 ^ 62 - ↑(v_lq n) / 2 ^ 60 * enc x = enc y + enc x + 2 ^ 62 - ↑Q / 2 ^ 60 * enc x + (↑Q - ↑(v_lq n)) / 2 ^ 60 * enc x -/ ring
    split_ifs with c1 c2 c3
    --> c1 : v_kid n = 0 ∨ v_hi n + 2097152 < X0 ∨ X1 + 2097152 < v_lo n
    --> ⊢ v_lo n ≤ cutAt x y (f + 1) n ∧ cutAt x y (f + 1) n ≤ v_hi n
    · exact cutAt_mem h x y _ n hn
    --> c1 : ¬(v_kid n = 0 ∨ v_hi n + 2097152 < X0 ∨ X1 + 2097152 < v_lo n)
    --> c2 : A0 + H ≤ v_ls n + v_mul (v_lq n) X0 ∧ A1 + H ≤ v_ls n + v_mul (v_lq n) X1
    --> ⊢ v_lo (v_node f (v_kid n) X0 X1 A0 A1 H) ≤ cutAt x y (f + 1) n ∧ cutAt x y (f + 1) n ≤ v_hi (v_node f (v_kid n) X0 X1 A0 A1 H)
    · have hk : v_kid n ≠ 0 := fun e => c1 (.inl e)
      rw [cutAt, if_neg hk, if_pos]
      --> ⊢ … ≤ cutAt x y f (v_kid n) ∧ cutAt x y f (v_kid n) ≤ …
      · exact ih _ (kid_ok h hn hk 0 two_pos).1
      --> ⊢ sh (v_lq n) x y ≤ ↑(v_ls n)
      · rify at c2
        --> c2 : ↑A0 + ↑H ≤ ↑(v_ls n) + ↑(v_mul (v_lq n) X0) ∧ ↑A1 + ↑H ≤ ↑(v_ls n) + ↑(v_mul (v_lq n) X1)
        rcases le_end h0 h1 (Q - v_lq n) with k | k <;> linarith [c2.1, c2.2]
    --> c1 : ¬(v_kid n = 0 ∨ v_hi n + 2097152 < X0 ∨ X1 + 2097152 < v_lo n)
    --> c2 : ¬(A0 + H ≤ v_ls n + v_mul (v_lq n) X0 ∧ A1 + H ≤ v_ls n + v_mul (v_lq n) X1)
    --> c3 : v_ls n + v_mul (v_lq n) X0 < A0 ∧ v_ls n + v_mul (v_lq n) X1 < A1
    --> ⊢ v_lo (v_node f (v_kid n + 1) X0 X1 A0 A1 H) ≤ cutAt x y (f + 1) n ∧ cutAt x y (f + 1) n ≤ v_hi (v_node f (v_kid n + 1) X0 X1 A0 A1 H)
    · have hk : v_kid n ≠ 0 := fun e => c1 (.inl e)
      rw [cutAt, if_neg hk, if_neg]
      --> ⊢ … ≤ cutAt x y f (v_kid n + 1) ∧ cutAt x y f (v_kid n + 1) ≤ …
      · exact ih _ (kid_ok h hn hk 1 one_lt_two).1
      --> ⊢ ¬sh (v_lq n) x y ≤ ↑(v_ls n)
      · simp only [Nat.lt_iff_add_one_le] at c3
        --> c3 : v_ls n + v_mul (v_lq n) X0 + 1 ≤ A0 ∧ v_ls n + v_mul (v_lq n) X1 + 1 ≤ A1
        rify at c3
        --> c3 : ↑(v_ls n) + ↑(v_mul (v_lq n) X0) + 1 ≤ ↑A0 ∧ ↑(v_ls n) + ↑(v_mul (v_lq n) X1) + 1 ≤ ↑A1
        rcases le_end h0 h1 (v_lq n - Q) with k | k <;> linarith [c3.1, c3.2]
    --> c1 : ¬(v_kid n = 0 ∨ v_hi n + 2097152 < X0 ∨ X1 + 2097152 < v_lo n)
    --> c2 : ¬(A0 + H ≤ v_ls n + v_mul (v_lq n) X0 ∧ A1 + H ≤ v_ls n + v_mul (v_lq n) X1)
    --> c3 : ¬(v_ls n + v_mul (v_lq n) X0 < A0 ∧ v_ls n + v_mul (v_lq n) X1 < A1)
    --> ⊢ v_lo n ≤ cutAt x y (f + 1) n ∧ cutAt x y (f + 1) n ≤ v_hi n
    · exact cutAt_mem h x y _ n hn

theorem node_spec (h : Facts_V_NumCut) {X0 X1 A0 A1 H : ℕ} {x y : ℝ} (hq : InQuad X0 X1 A0 A1 H x y) :
    (v_lo (v_node 32 0 X0 X1 A0 A1 H) : ℝ) ≤ cutN x y ∧ (cutN x y : ℝ) ≤ v_hi (v_node 32 0 X0 X1 A0 A1 H) := by
  unfold cutN
  --> ⊢ ↑(v_lo (v_node 32 0 X0 X1 A0 A1 H)) ≤ ↑(cutAt x y 32 0) ∧ ↑(cutAt x y 32 0) ≤ ↑(v_hi (v_node 32 0 X0 X1 A0 A1 H))
  exact_mod_cast node_aux h hq 32 0 h.1.1

theorem cutN_range (h : Facts_V_NumCut) (x y : ℝ) : (2120000000000000000 : ℝ) ≤ cutN x y ∧ (cutN x y : ℝ) ≤ 2350000000000000000 := by
  have := cutAt_mem h x y 32 0 h.1.1
  --> this : v_lo 0 ≤ cutAt x y 32 0 ∧ cutAt x y 32 0 ≤ v_hi 0
  unfold cutN
  --> ⊢ 2120000000000000000 ≤ ↑(cutAt x y 32 0) ∧ ↑(cutAt x y 32 0) ≤ 2350000000000000000
  exact ⟨mod_cast h.1.2.1.trans this.1, mod_cast this.2.trans h.1.2.2⟩

end
end Hen.V

namespace Hen
open Numerics V

theorem cut_range (h : Facts_V_NumCut) (x y : ℝ) : -(162 / 1000) ≤ Cut.cut x y ∧ Cut.cut x y ≤ 39 / 1000 := by
  obtain ⟨a, b⟩ := cutN_range h x y
  --> a : 2120000000000000000 ≤ ↑(cutN x y);  b : ↑(cutN x y) ≤ 2350000000000000000
  rw [cut_eq]
  --> ⊢ -(162 / 1000) ≤ ↑(cutN x y) / 2 ^ 60 - 2 ∧ ↑(cutN x y) / 2 ^ 60 - 2 ≤ 39 / 1000
  constructor <;> linarith

theorem v_zone_spec (h : Facts_V_NumCut) {X Y E : ℕ} {x y : ℝ}
    (hx : |x - (X / 2 ^ 60 - 2)| ≤ (E : ℝ) / 2 ^ 60) (hy : |y - (Y / 2 ^ 60 - 2)| ≤ (E : ℝ) / 2 ^ 60) :
    (v_zone X Y E = 1 → 2 * r0 < x - Cut.cut x y) ∧ (v_zone X Y E = 0 → x - Cut.cut x y < -(2 * r0)) := by
  obtain ⟨a, b⟩ := cutN_range h x y
  --> a : 2120000000000000000 ≤ ↑(cutN x y);  b : ↑(cutN x y) ≤ 2350000000000000000
  obtain ⟨x0, x1⟩ := abs_le.1 hx
  --> x0 : -(↑E / 2 ^ 60) ≤ x - (↑X / 2 ^ 60 - 2);  x1 : x - (↑X / 2 ^ 60 - 2) ≤ ↑E / 2 ^ 60
  obtain ⟨y0, y1⟩ := abs_le.1 hy
  --> y0 : -(↑E / 2 ^ 60) ≤ y - (↑Y / 2 ^ 60 - 2);  y1 : y - (↑Y / 2 ^ 60 - 2) ≤ ↑E / 2 ^ 60
  rw [cut_eq, r0, v_zone]
  --> ⊢ ((if 2350000000002097152 + E < X then 1 else if X + E < 2119999999997902848 then 0 else if X / 4 < E then 2 else v_zone2 X Y E) = 1 → 2 * (1 / 2 ^ 40) < x - (↑(cutN x y) / 2 ^ 60 - 2)) ∧ ((if 2350000000002097152 + E < X then 1 else if X + E < 2119999999997902848 then 0 else if X / 4 < E then 2 else v_zone2 X Y E) = 0 → x - (↑(cutN x y) / 2 ^ 60 - 2) < -(2 * (1 / 2 ^ 40)))
  split_ifs with c1 c2 c3
  --> c1 : 2350000000002097152 + E < X  ⊢ (1 = 1 → …) ∧ (False → …)
  · rify at c1; /-> c1 : 2350000000002097152 + ↑E < ↑X -/ exact ⟨fun _ => by linarith, by simp⟩
  --> c1 : ¬2350000000002097152 + E < X;  c2 : X + E < 2119999999997902848  ⊢ (False → …) ∧ (0 = 0 → …)
  · rify at c2; /-> c2 : ↑X + ↑E < 2119999999997902848 -/ exact ⟨by simp, fun _ => by linarith⟩
  --> c1 : ¬2350000000002097152 + E < X;  c2 : ¬X + E < 2119999999997902848;  c3 : X / 4 < E
  --> ⊢ (2 = 1 → …) ∧ (False → …)
  · simp
  --> c1 : ¬2350000000002097152 + E < X;  c2 : ¬X + E < 2119999999997902848;  c3 : ¬X / 4 < E
  --> ⊢ (v_zone2 X Y E = 1 → …) ∧ (v_zone2 X Y E = 0 → …)
  have hq : InQuad (X - E) (X + E) (Y + 4611686018427387904 + X - 2 * E) (Y + 4611686018427387904 + X) (2 * E) x y := by
    unfold InQuad sh enc
    rw [Nat.cast_sub (by omega), Nat.cast_sub (by omega)]
    refine ⟨?_, ?_, 2 ^ 60, ?_, ?_, ?_, ?_⟩ <;> push_cast <;> linarith
  obtain ⟨a, b⟩ := node_spec h hq
  --> a : ↑(v_lo (v_node 32 0 (X - E) (X + E) (Y + 4611686018427387904 + X - 2 * E) (Y + 4611686018427387904 + X) (2 * E))) ≤ ↑(cutN x y)
  --> b : ↑(cutN x y) ≤ ↑(v_hi (v_node 32 0 (X - E) (X + E) (Y + 4611686018427387904 + X - 2 * E) (Y + 4611686018427387904 + X) (2 * E)))
  simp only [v_zone2]
  split_ifs with c1 c2
  --> c1 : v_hi (v_node 32 0 (X - E) (X + E) (Y + 4611686018427387904 + X - 2 * E) (Y + 4611686018427387904 + X) (2 * E)) + 2097152 + E < X
  --> ⊢ (1 = 1 → …) ∧ (False → …)
  · rify at c1; /-> c1 : ↑(v_hi …) + 2097152 + ↑E < ↑X -/ exact ⟨fun _ => by linarith, by simp⟩
  --> c1 : ¬v_hi (v_node 32 0 (X - E) (X + E) (Y + 4611686018427387904 + X - 2 * E) (Y + 4611686018427387904 + X) (2 * E)) + 2097152 + E < X
  --> c2 : X + E + 2097152 < v_lo (v_node 32 0 (X - E) (X + E) (Y + 4611686018427387904 + X - 2 * E) (Y + 4611686018427387904 + X) (2 * E))
  --> ⊢ (False → …) ∧ (0 = 0 → …)
  · rify at c2; /-> c2 : ↑X + ↑E + 2097152 < ↑(v_lo …) -/ exact ⟨by simp, fun _ => by linarith⟩
  --> c1 : ¬v_hi (v_node 32 0 (X - E) (X + E) (Y + 4611686018427387904 + X - 2 * E) (Y + 4611686018427387904 + X) (2 * E)) + 2097152 + E < X
  --> c2 : ¬X + E + 2097152 < v_lo (v_node 32 0 (X - E) (X + E) (Y + 4611686018427387904 + X - 2 * E) (Y + 4611686018427387904 + X) (2 * E))
  --> ⊢ (2 = 1 → …) ∧ (False → …)
  · simp

theorem v_zone_le (X Y E : ℕ) : v_zone X Y E ≤ 2 := by
  simp only [v_zone, v_zone2]
  --> ⊢ (if 2350000000002097152 + E < X then 1 else if X + E < 2119999999997902848 then 0 else if X / 4 < E then 2 else if v_hi (v_node 32 0 (X - E) (X + E) (Y + 4611686018427387904 + X - 2 * E) (Y + 4611686018427387904 + X) (2 * E)) + 2097152 + E < X then 1 else if X + E + 2097152 < v_lo (v_node 32 0 (X - E) (X + E) (Y + 4611686018427387904 + X - 2 * E) (Y + 4611686018427387904 + X) (2 * E)) then 0 else 2) ≤ 2
  split_ifs <;> decide

end Hen
end

section -- B.Atlas
/-! Every labelled orbit lies in the atlas.  Owner: helper2. -/

namespace Hen.B
open Numerics V
noncomputable section

variable {y : ℤ → ℝ} {σ : ℤ → Bool} {n : ℤ} {P L H T D G Q R S A B X Y i j k : ℕ} {ξ ξ' η τ a b c a' b' : ℝ}

theorem pos_ite {p : Prop} [Decidable p] : 0 < (if p then 1 else 0) ↔ p := by split_ifs <;> simp [*]

theorem fdiv (a d : ℕ) (hd : 0 < d := by norm_num) : (d : ℝ) * (a / d : ℕ) ≤ a ∧ (a : ℝ) + 1 ≤ d * ((a / d : ℕ) + 1) :=
  ⟨mod_cast Nat.mul_div_le a d, mod_cast Nat.lt_mul_div_succ a hd⟩

theorem cast_tsub (a b : ℕ) : ((a - b : ℕ) : ℝ) = a - b + (b - a : ℕ) := by
  rcases le_total a b with h | h <;> simp [h]

theorem cast_dist (a b : ℕ) : (b_dist a b : ℝ) = |(a : ℝ) - b| := by
  rw [b_dist, Nat.cast_sub (by omega), Nat.cast_max, Nat.cast_min, max_sub_min_eq_abs']

def mix (τ a b : ℝ) : ℝ := (1 - τ) * a + τ * b

def U (τ : ℝ) : Prop := 0 ≤ τ ∧ τ ≤ 1

theorem U.mono (h : U τ) (ha : a ≤ a') (hb : b ≤ b') : mix τ a b ≤ mix τ a' b' :=
  add_le_add (mul_le_mul_of_nonneg_left ha (sub_nonneg.2 h.2)) (mul_le_mul_of_nonneg_left hb h.1)

theorem mix_self (τ a : ℝ) : mix τ a a = a := by rw [mix]; /-> ⊢ (1 - τ) * a + τ * a = a -/ ring

theorem U.le (h : U τ) (ha : a ≤ c) (hb : b ≤ c) : mix τ a b ≤ c := (h.mono ha hb).trans (mix_self τ c).le

theorem U.ge (h : U τ) (ha : c ≤ a) (hb : c ≤ b) : c ≤ mix τ a b := (mix_self τ c).ge.trans (h.mono ha hb)

theorem exists_mix (h1 : a ≤ c) (h2 : c ≤ b) : ∃ τ, U τ ∧ c = mix τ a b := by
  obtain ⟨p, q, hp, hq, e, rfl⟩ := Icc_subset_segment (𝕜 := ℝ) ⟨h1, h2⟩
  --> p q : ℝ;  hp : 0 ≤ p;  hq : 0 ≤ q;  e : p + q = 1;  h1 : a ≤ p • a + q • b;  h2 : p • a + q • b ≤ b
  --> ⊢ ∃ τ, U τ ∧ p • a + q • b = mix τ a b
  exact ⟨q, ⟨hq, by linarith⟩, by simp [mix, ← e]⟩

theorem zone_spec (hV : Facts_V_NumCut) {X0 X1 Y0 Y1 : ℕ} (hl : Labelled y σ n) (x0 : X0 ≤ enc (y n)) (x1 : enc (y n) ≤ X1)
    (y0 : Y0 ≤ enc (y (n - 1))) (y1 : enc (y (n - 1)) ≤ Y1) : b_zone X0 X1 Y0 Y1 + (σ n).toNat ≠ 1 := by
  obtain ⟨a, b⟩ := cutN_range hV (y n) (y (n - 1))
  --> a : 2120000000000000000 ≤ ↑(cutN (y n) (y (n - 1)))
  --> b : ↑(cutN (y n) (y (n - 1))) ≤ 2350000000000000000
  have hq : InQuad X0 X1 (Y0 + 4611686018427387904 + X0) (Y0 + 4611686018427387904 + X1) (Y1 - Y0) (y n) (y (n - 1)) := by
    unfold InQuad sh
    rw [Nat.cast_sub (mod_cast y0.trans y1)]
    refine ⟨x0, x1, 2 ^ 60, ?_, ?_, ?_, ?_⟩ <;> push_cast <;> linarith
  obtain ⟨c, d⟩ := node_spec hV hq
  --> c : ↑(v_lo (v_node 32 0 X0 X1 (Y0 + 4611686018427387904 + X0) (Y0 + 4611686018427387904 + X1) (Y1 - Y0))) ≤ ↑(cutN (y n) (y (n - 1)))
  --> d : ↑(cutN (y n) (y (n - 1))) ≤ ↑(v_hi (v_node 32 0 X0 X1 (Y0 + 4611686018427387904 + X0) (Y0 + 4611686018427387904 + X1) (Y1 - Y0)))
  simp only [Labelled, tau, cut_eq, r0, enc] at hl x0 x1
  --> hl : -(1 / 2 ^ 40) ≤ sgn (σ n) * (y n - (↑(cutN (y n) (y (n - 1))) / 2 ^ 60 - 2))
  --> x0 : ↑X0 ≤ (y n + 2) * 2 ^ 60;  x1 : (y n + 2) * 2 ^ 60 ≤ ↑X1
  rw [b_zone, b_zone2]
  --> ⊢ (if 2350000000002097152 < X0 then 1 else if X1 < 2119999999997902848 then 0 else if v_hi (v_node 32 0 X0 X1 (Y0 + 4611686018427387904 + X0) (Y0 + 4611686018427387904 + X1) (Y1 - Y0)) + 2097152 < X0 then 1 else if X1 + 2097152 < v_lo (v_node 32 0 X0 X1 (Y0 + 4611686018427387904 + X0) (Y0 + 4611686018427387904 + X1) (Y1 - Y0)) then 0 else 2) + (σ n).toNat ≠ 1
  split_ifs with h h h h
  rotate_right; /-> h✝² : ¬2350000000002097152 < X0;  h✝¹ : ¬X1 < 2119999999997902848;  h✝ : ¬v_hi (v_node 32 0 X0 X1 (Y0 + 4611686018427387904 + X0) (Y0 + 4611686018427387904 + X1) (Y1 - Y0)) + 2097152 < X0;  h : ¬X1 + 2097152 < v_lo (v_node 32 0 X0 X1 (Y0 + 4611686018427387904 + X0) (Y0 + 4611686018427387904 + X1) (Y1 - Y0))  ⊢ 2 + (σ n).toNat ≠ 1 -/ omega
  --> h : 2350000000002097152 < X0  ⊢ 1 + (σ n).toNat ≠ 1
  all_goals
    rify at h
    cases e : σ n <;> first | decide | (simp only [e, sgn, if_true, Bool.false_eq_true, if_false] at hl; exfalso; linarith)

def e30 (x : ℝ) : ℝ := (x + 2) * 2 ^ 30

def line (L j : ℕ) (ξ : ℝ) : ℝ := mix (ξ / 2097152 - j) (L / 4294967296 : ℕ) (L % 4294967296 : ℕ)

def Strip (L H j : ℕ) (ξ η : ℝ) : Prop := line L j ξ ≤ η ∧ η < line L j ξ + H

def Within (P : ℕ) (ξ : ℝ) : Prop := (P / 4294967296 : ℕ) ≤ ξ ∧ ξ ≤ (P % 4294967296 : ℕ)

def Cell (j : ℕ) (ξ : ℝ) : Prop := j * 2097152 ≤ ξ ∧ ξ < (j + 1) * 2097152

def Piece (P L H j : ℕ) (y : ℤ → ℝ) (n : ℤ) : Prop := Within P (e30 (y n)) ∧ Strip L H j (e30 (y n)) (e30 (y (n - 1)))

theorem Cell.u (h : Cell j ξ) : U (ξ / 2097152 - j) := ⟨by linarith [h.1], by linarith [h.2]⟩

theorem Cell.ge (h : Cell j ξ) (hA : A ≤ ξ) : A / 2097152 ≤ j := by
  have : A < (j + 1) * 2097152 := mod_cast hA.trans_lt h.2
  omega

theorem Cell.le (h : Cell j ξ) (hA : ξ ≤ A) : j ≤ A / 2097152 := by
  have : j * 2097152 ≤ A := mod_cast h.1.trans hA
  omega

theorem Cell.range (h : Cell j (e30 (y n))) (hy : Orb y) : 302 ≤ j ∧ j < 1746 := by
  have := abs_le.1 (hy n).1.1
  --> this : -(141 / 100) ≤ y n ∧ y n ≤ 141 / 100
  have h1 := h.ge (A := 633500000) (by rw [e30]; push_cast; /-> ⊢ 633500000 ≤ (y n + 2) * 2 ^ 30 -/ linarith)
  --> h1 : 633500000 / 2097152 ≤ j
  have h2 := h.le (A := 3661460000) (by rw [e30]; push_cast; /-> ⊢ (y n + 2) * 2 ^ 30 ≤ 3661460000 -/ linarith)
  --> h2 : j ≤ 3661460000 / 2097152
  omega

theorem exists_cell (hy : Orb y) (n : ℤ) : ∃ j, Cell j (e30 (y n)) := by
  have := abs_le.1 (hy n).1.1
  --> this : -(141 / 100) ≤ y n ∧ y n ≤ 141 / 100
  have h := Nat.floor_le (a := e30 (y n) / 2097152) (by rw [e30]; /-> ⊢ 0 ≤ (y n + 2) * 2 ^ 30 / 2097152 -/ linarith)
  --> h : ↑⌊e30 (y n) / 2097152⌋₊ ≤ e30 (y n) / 2097152
  exact ⟨⌊e30 (y n) / 2097152⌋₊, by linarith, by linarith [Nat.lt_floor_add_one (e30 (y n) / 2097152)]⟩

theorem Strip.ne (h : Strip L H j ξ η) : H ≠ 0 := by
  rintro rfl; /-> h : Strip L 0 j ξ η  ⊢ False -/ simpa using h.1.trans_lt h.2

theorem Strip.range (h : Strip L H j ξ η) (hj : Cell j ξ) : b_bot L ≤ η ∧ η ≤ b_top L H := by
  rw [b_bot, b_top]; push_cast
  --> ⊢ min ↑(L / 4294967296) ↑(L % 4294967296) ≤ η ∧ η ≤ max ↑(L / 4294967296) ↑(L % 4294967296) + ↑H
  exact ⟨(hj.u.ge (min_le_left ..) (min_le_right ..)).trans h.1, h.2.le.trans (add_le_add (hj.u.le (le_max_left ..) (le_max_right ..)) le_rfl)⟩

theorem Strip.sub (h : Strip A G j ξ η) (hj : Cell j ξ) (hs : 0 < b_sub A G L H) : Strip L H j ξ η := by
  have g := (pos_ite.1 hs).resolve_left h.ne
  --> g : L / 4294967296 ≤ A / 4294967296 ∧ L % 4294967296 ≤ A % 4294967296 ∧ A / 4294967296 + G ≤ L / 4294967296 + H ∧ A % 4294967296 + G ≤ L % 4294967296 + H
  simp only [← Nat.cast_le (α := ℝ), Nat.cast_add] at g
  --> g : ↑(L / 4294967296) ≤ ↑(A / 4294967296) ∧ ↑(L % 4294967296) ≤ ↑(A % 4294967296) ∧ ↑(A / 4294967296) + ↑G ≤ ↑(L / 4294967296) + ↑H ∧ ↑(A % 4294967296) + ↑G ≤ ↑(L % 4294967296) + ↑H
  refine ⟨(hj.u.mono g.1 g.2.1).trans h.1, h.2.trans_le ?_⟩
  --> ⊢ line A j ξ + ↑G ≤ line L j ξ + ↑H
  have := hj.u.mono g.2.2.1 g.2.2.2
  --> this : mix (ξ / 2097152 - ↑j) (↑(A / 4294967296) + ↑G) (↑(A % 4294967296) + ↑G) ≤ mix (ξ / 2097152 - ↑j) (↑(L / 4294967296) + ↑H) (↑(L % 4294967296) + ↑H)
  simp only [line, mix] at this ⊢
  --> this : (1 - (ξ / 2097152 - ↑j)) * (↑(A / 4294967296) + ↑G) + (ξ / 2097152 - ↑j) * (↑(A % 4294967296) + ↑G) ≤ (1 - (ξ / 2097152 - ↑j)) * (↑(L / 4294967296) + ↑H) + (ξ / 2097152 - ↑j) * (↑(L % 4294967296) + ↑H)
  --> ⊢ (1 - (ξ / 2097152 - ↑j)) * ↑(A / 4294967296) + (ξ / 2097152 - ↑j) * ↑(A % 4294967296) + ↑G ≤ (1 - (ξ / 2097152 - ↑j)) * ↑(L / 4294967296) + (ξ / 2097152 - ↑j) * ↑(L % 4294967296) + ↑H
  linarith

def gR (L : ℕ) (ξ Y : ℝ) : ℝ := Y + ((L / 4294967296 : ℕ) - (L % 4294967296 : ℕ)) * ξ + (L % 4294967296 - L / 4294967296 : ℕ) * 4294967296

theorem cast_g (L Y : ℕ) (h : X ≤ 4294967296) : (b_g L X Y : ℝ) = gR L X Y := by
  rw [b_g, gR]; push_cast [h]; rw [cast_tsub]; /-> ⊢ ↑Y + (↑(L / 4294967296) - ↑(L % 4294967296) + ↑(L % 4294967296 - L / 4294967296)) * ↑X + ↑(L % 4294967296 - L / 4294967296) * (4294967296 - ↑X) = ↑Y + (↑(L / 4294967296) - ↑(L % 4294967296)) * ↑X + ↑(L % 4294967296 - L / 4294967296) * 4294967296 -/ ring

theorem strip_iff (hi : i < 1746) : Strip L H i ξ η ↔ b_base L i ≤ gR L ξ (η * 2097152) ∧ gR L ξ (η * 2097152) < b_base L i + H * 2097152 := by
  rw [b_base, cast_g _ _ (by omega)]
  --> ⊢ Strip L H i ξ η ↔ gR L ↑(i * 2097152) ↑(L / 4294967296 * 2097152) ≤ gR L ξ (η * 2097152) ∧ gR L ξ (η * 2097152) < gR L ↑(i * 2097152) ↑(L / 4294967296 * 2097152) + ↑H * 2097152
  simp only [Strip, gR, line, mix]; push_cast
  constructor <;> rintro ⟨a, b⟩ <;> constructor <;> linarith

theorem img_real (h1 : j * 2097152 ≤ X) (h2 : X ≤ (j + 1) * 2097152) (hj : j < 1746) (h : 0 < b_img X L j) :
    |5 * b_img X L j + 11 - (2 * line L j X + 6 * X * (2 ^ 32 - X) / 2 ^ 30 - 13 * 2 ^ 30)| ≤ 6 := by
  have a := fdiv (L / 4294967296 * ((j + 1) * 2097152 - X) + L % 4294967296 * (X - j * 2097152)) 2097152
  --> a : ↑2097152 * ↑((L / 4294967296 * ((j + 1) * 2097152 - X) + L % 4294967296 * (X - j * 2097152)) / 2097152) ≤ ↑(L / 4294967296 * ((j + 1) * 2097152 - X) + L % 4294967296 * (X - j * 2097152)) ∧ ↑(L / 4294967296 * ((j + 1) * 2097152 - X) + L % 4294967296 * (X - j * 2097152)) + 1 ≤ ↑2097152 * (↑((L / 4294967296 * ((j + 1) * 2097152 - X) + L % 4294967296 * (X - j * 2097152)) / 2097152) + 1)
  have b := fdiv (X * (4294967296 - X)) 1073741824
  --> b : ↑1073741824 * ↑(X * (4294967296 - X) / 1073741824) ≤ ↑(X * (4294967296 - X)) ∧ ↑(X * (4294967296 - X)) + 1 ≤ ↑1073741824 * (↑(X * (4294967296 - X) / 1073741824) + 1)
  rw [b_img] at h ⊢
  --> h : 0 < (2 * ((L / 4294967296 * ((j + 1) * 2097152 - X) + L % 4294967296 * (X - j * 2097152)) / 2097152) + 6 * (X * (4294967296 - X) / 1073741824) - 13958643717) / 5
  --> ⊢ |5 * ↑((2 * ((L / 4294967296 * ((j + 1) * 2097152 - X) + L % 4294967296 * (X - j * 2097152)) / 2097152) + 6 * (X * (4294967296 - X) / 1073741824) - 13958643717) / 5) + 11 - …| ≤ 6
  generalize (_ + _) / 2097152 = p at *
  --> p : ℕ;  h : 0 < (2 * p + 6 * (X * (4294967296 - X) / 1073741824) - 13958643717) / 5
  --> a : ↑2097152 * ↑p ≤ … ∧ … ≤ ↑2097152 * (↑p + 1)
  --> ⊢ |5 * ↑((2 * p + … - 13958643717) / 5) + 11 - …| ≤ 6
  generalize X * _ / 1073741824 = q at *
  --> q : ℕ
  --> b : ↑1073741824 * ↑q ≤ ↑(X * (4294967296 - X)) ∧ ↑(X * (4294967296 - X)) + 1 ≤ ↑1073741824 * (↑q + 1)
  --> h : 0 < (2 * p + 6 * q - 13958643717) / 5  ⊢ |5 * ↑((2 * p + 6 * q - 13958643717) / 5) + 11 - …| ≤ 6
  have c := fdiv (2 * p + 6 * q - 13958643717) 5
  --> c : ↑5 * ↑((2 * p + 6 * q - 13958643717) / 5) ≤ ↑(2 * p + 6 * q - 13958643717) ∧ ↑(2 * p + 6 * q - 13958643717) + 1 ≤ ↑5 * (↑((2 * p + 6 * q - 13958643717) / 5) + 1)
  rw [Nat.cast_sub (by omega)] at c
  --> c : … ≤ ↑(2 * p + 6 * q) - ↑13958643717 ∧ ↑(2 * p + 6 * q) - ↑13958643717 + 1 ≤ …
  push_cast [h1, h2, show X ≤ 4294967296 by omega] at a b c
  --> a : 2097152 * ↑p ≤ ↑(L / 4294967296) * ((↑j + 1) * 2097152 - ↑X) + ↑(L % 4294967296) * (↑X - ↑j * 2097152) ∧ ↑(L / 4294967296) * ((↑j + 1) * 2097152 - ↑X) + ↑(L % 4294967296) * (↑X - ↑j * 2097152) + 1 ≤ 2097152 * (↑p + 1)
  --> b : 1073741824 * ↑q ≤ ↑X * (4294967296 - ↑X) ∧ ↑X * (4294967296 - ↑X) + 1 ≤ 1073741824 * (↑q + 1)
  --> c : 5 * … ≤ 2 * ↑p + 6 * ↑q - 13958643717 ∧ 2 * ↑p + 6 * ↑q - 13958643717 + 1 ≤ 5 * …
  rw [line, mix, abs_le]
  --> ⊢ -6 ≤ … - (2 * ((1 - (↑X / 2097152 - ↑j)) * ↑(L / 4294967296) + (↑X / 2097152 - ↑j) * ↑(L % 4294967296)) + 6 * ↑X * (2 ^ 32 - ↑X) / 2 ^ 30 - 13 * 2 ^ 30) ∧ 5 * ↑((2 * p + 6 * q - 13958643717) / 5) + 11 - (2 * ((1 - (↑X / 2097152 - ↑j)) * ↑(L / 4294967296) + (↑X / 2097152 - ↑j) * ↑(L % 4294967296)) + 6 * ↑X * (2 ^ 32 - ↑X) / 2 ^ 30 - 13 * 2 ^ 30) ≤ 6
  constructor <;> linarith

/-- `(ξ', ξ)` is in the parallelogram with horizontal sides `[A, A + h]` and `[B, B + h]` at the ends of `P`. -/
def Para (A B h P : ℕ) (ξ' ξ : ℝ) : Prop := ∃ τ, U τ ∧ ξ = mix τ (P / 4294967296 : ℕ) (P % 4294967296 : ℕ) ∧ mix τ A B ≤ ξ' ∧ ξ' ≤ mix τ A B + h

theorem Piece.para (h : Piece P L H j y n) (hy : Orb y) (hj : j < 1746) (hs : 0 < b_sane P L H j) :
    Para (b_img (P / 4294967296) L j) (b_img (P % 4294967296) L j) (b_wid H) P (e30 (y (n + 1))) (e30 (y n)) := by
  obtain ⟨s1, s2, s3, -⟩ := (pos_ite.1 hs).resolve_left h.2.ne
  --> s1 : j * 2097152 ≤ P / 4294967296;  s2 : P % 4294967296 ≤ (j + 1) * 2097152;  s3 : 0 < b_left P L j
  have s4 : P / 4294967296 ≤ P % 4294967296 := mod_cast h.1.1.trans h.1.2
  obtain ⟨τ, u, e⟩ := exists_mix h.1.1 h.1.2
  --> τ : ℝ;  u : U τ;  e : e30 (y n) = mix τ ↑(P / 4294967296) ↑(P % 4294967296)
  refine ⟨τ, u, e, ?_⟩
  --> ⊢ mix τ ↑(b_img (P / 4294967296) L j) ↑(b_img (P % 4294967296) L j) ≤ e30 (y (n + 1)) ∧ e30 (y (n + 1)) ≤ mix τ ↑(b_img (P / 4294967296) L j) ↑(b_img (P % 4294967296) L j) + ↑(b_wid H)
  rw [b_left, lt_min_iff] at s3
  --> s3 : 0 < b_img (P / 4294967296) L j ∧ 0 < b_img (P % 4294967296) L j
  generalize P / 4294967296 = p, P % 4294967296 = q at *
  --> p q : ℕ;  s1 : j * 2097152 ≤ p;  s2 : q ≤ (j + 1) * 2097152;  s3 : 0 < b_img p L j ∧ 0 < b_img q L j
  --> s4 : p ≤ q;  e : e30 (y n) = mix τ ↑p ↑q
  --> ⊢ mix τ ↑(b_img p L j) ↑(b_img q L j) ≤ e30 (y (n + 1)) ∧ e30 (y (n + 1)) ≤ mix τ ↑(b_img p L j) ↑(b_img q L j) + ↑(b_wid H)
  have a := abs_le.1 (img_real s1 (by omega) hj s3.1)
  --> a : -6 ≤ 5 * ↑(b_img p L j) + 11 - (2 * line L j ↑p + 6 * ↑p * (2 ^ 32 - ↑p) / 2 ^ 30 - 13 * 2 ^ 30) ∧ 5 * ↑(b_img p L j) + 11 - (2 * line L j ↑p + 6 * ↑p * (2 ^ 32 - ↑p) / 2 ^ 30 - 13 * 2 ^ 30) ≤ 6
  have b := abs_le.1 (img_real (by omega) s2 hj s3.2)
  --> b : -6 ≤ 5 * ↑(b_img q L j) + 11 - (2 * line L j ↑q + 6 * ↑q * (2 ^ 32 - ↑q) / 2 ^ 30 - 13 * 2 ^ 30) ∧ 5 * ↑(b_img q L j) + 11 - (2 * line L j ↑q + 6 * ↑q * (2 ^ 32 - ↑q) / 2 ^ 30 - 13 * 2 ^ 30) ≤ 6
  have c1 := u.ge a.1 b.1
  --> c1 : -6 ≤ mix τ (5 * ↑(b_img p L j) + 11 - (2 * line L j ↑p + 6 * ↑p * (2 ^ 32 - ↑p) / 2 ^ 30 - 13 * 2 ^ 30)) (5 * ↑(b_img q L j) + 11 - (2 * line L j ↑q + 6 * ↑q * (2 ^ 32 - ↑q) / 2 ^ 30 - 13 * 2 ^ 30))
  have c2 := u.le a.2 b.2
  --> c2 : mix τ (5 * ↑(b_img p L j) + 11 - (2 * line L j ↑p + 6 * ↑p * (2 ^ 32 - ↑p) / 2 ^ 30 - 13 * 2 ^ 30)) (5 * ↑(b_img q L j) + 11 - (2 * line L j ↑q + 6 * ↑q * (2 ^ 32 - ↑q) / 2 ^ 30 - 13 * 2 ^ 30)) ≤ 6
  have r := abs_le.1 (hy n).2
  --> r : -eps ≤ res y n ∧ res y n ≤ eps
  have d := fdiv (2 * H) 5
  --> d : ↑5 * ↑(2 * H / 5) ≤ ↑(2 * H) ∧ ↑(2 * H) + 1 ≤ ↑5 * (↑(2 * H / 5) + 1)
  have st := h.2
  --> st : Strip L H j (e30 (y n)) (e30 (y (n - 1)))
  have sq : ((q - p : ℕ) : ℝ) ^ 2 ≤ 2097152 ^ 2 := mod_cast Nat.pow_le_pow_left (show q - p ≤ 2097152 by omega) 2
  rw [res, eps, show y n = e30 (y n) / 2 ^ 30 - 2 by simp [e30], e] at r
  --> r : -(1 / 2 ^ 86) ≤ y (n + 1) - (1 - 6 / 5 * (mix τ ↑p ↑q / 2 ^ 30 - 2) ^ 2 + 2 / 5 * y (n - 1)) ∧ y (n + 1) - (1 - 6 / 5 * (mix τ ↑p ↑q / 2 ^ 30 - 2) ^ 2 + 2 / 5 * y (n - 1)) ≤ 1 / 2 ^ 86
  rw [e] at st
  --> st : Strip L H j (mix τ ↑p ↑q) (e30 (y (n - 1)))
  simp only [Strip, line, mix, e30, b_wid] at c1 c2 r st ⊢
  --> c1 : -6 ≤ (1 - τ) * (5 * ↑(b_img p L j) + 11 - (2 * ((1 - (↑p / 2097152 - ↑j)) * ↑(L / 4294967296) + (↑p / 2097152 - ↑j) * ↑(L % 4294967296)) + 6 * ↑p * (2 ^ 32 - ↑p) / 2 ^ 30 - 13 * 2 ^ 30)) + τ * (5 * ↑(b_img q L j) + 11 - (2 * ((1 - (↑q / 2097152 - ↑j)) * ↑(L / 4294967296) + (↑q / 2097152 - ↑j) * ↑(L % 4294967296)) + 6 * ↑q * (2 ^ 32 - ↑q) / 2 ^ 30 - 13 * 2 ^ 30))
  --> c2 : (1 - τ) * (5 * ↑(b_img p L j) + 11 - (2 * ((1 - (↑p / 2097152 - ↑j)) * ↑(L / 4294967296) + (↑p / 2097152 - ↑j) * ↑(L % 4294967296)) + 6 * ↑p * (2 ^ 32 - ↑p) / 2 ^ 30 - 13 * 2 ^ 30)) + τ * (5 * ↑(b_img q L j) + 11 - (2 * ((1 - (↑q / 2097152 - ↑j)) * ↑(L / 4294967296) + (↑q / 2097152 - ↑j) * ↑(L % 4294967296)) + 6 * ↑q * (2 ^ 32 - ↑q) / 2 ^ 30 - 13 * 2 ^ 30)) ≤ 6
  --> r : -(1 / 2 ^ 86) ≤ y (n + 1) - (1 - 6 / 5 * (((1 - τ) * ↑p + τ * ↑q) / 2 ^ 30 - 2) ^ 2 + 2 / 5 * y (n - 1)) ∧ y (n + 1) - (1 - 6 / 5 * (((1 - τ) * ↑p + τ * ↑q) / 2 ^ 30 - 2) ^ 2 + 2 / 5 * y (n - 1)) ≤ 1 / 2 ^ 86
  --> st : (1 - (((1 - τ) * ↑p + τ * ↑q) / 2097152 - ↑j)) * ↑(L / 4294967296) + (((1 - τ) * ↑p + τ * ↑q) / 2097152 - ↑j) * ↑(L % 4294967296) ≤ (y (n - 1) + 2) * 2 ^ 30 ∧ (y (n - 1) + 2) * 2 ^ 30 < (1 - (((1 - τ) * ↑p + τ * ↑q) / 2097152 - ↑j)) * ↑(L / 4294967296) + (((1 - τ) * ↑p + τ * ↑q) / 2097152 - ↑j) * ↑(L % 4294967296) + ↑H
  --> ⊢ (1 - τ) * ↑(b_img p L j) + τ * ↑(b_img q L j) ≤ (y (n + 1) + 2) * 2 ^ 30 ∧ (y (n + 1) + 2) * 2 ^ 30 ≤ (1 - τ) * ↑(b_img p L j) + τ * ↑(b_img q L j) + ↑(2 * H / 5 + 1236)
  push_cast [s4] at d sq ⊢
  --> d : 5 * ↑(2 * H / 5) ≤ 2 * ↑H ∧ 2 * ↑H + 1 ≤ 5 * (↑(2 * H / 5) + 1);  sq : (↑q - ↑p) ^ 2 ≤ 2097152 ^ 2
  --> ⊢ … ∧ (y (n + 1) + 2) * 2 ^ 30 ≤ … + (↑(2 * H / 5) + 1236)
  exact ⟨by linarith only [c2, r.1, st.1, mul_nonneg (mul_nonneg u.1 (sub_nonneg.2 u.2)) (sq_nonneg (q - p : ℝ))],
    by linarith only [c1, r.2, st.2, d.2, sq, sq_nonneg ((q - p) * (2 * τ - 1))]⟩

theorem Piece.next (h : Piece P L H j y n) (hy : Orb y) (hj : j < 1746) (hs : 0 < b_sane P L H j) :
    b_left P L j ≤ e30 (y (n + 1)) ∧ e30 (y (n + 1)) ≤ b_right P L H j := by
  obtain ⟨τ, u, -, h1, h2⟩ := h.para hy hj hs
  --> τ : ℝ;  u : U τ
  --> h1 : mix τ ↑(b_img (P / 4294967296) L j) ↑(b_img (P % 4294967296) L j) ≤ e30 (y (n + 1))
  --> h2 : e30 (y (n + 1)) ≤ mix τ ↑(b_img (P / 4294967296) L j) ↑(b_img (P % 4294967296) L j) + ↑(b_wid H)
  rw [b_left, b_right]; push_cast
  --> ⊢ min ↑(b_img (P / 4294967296) L j) ↑(b_img (P % 4294967296) L j) ≤ e30 (y (n + 1)) ∧ e30 (y (n + 1)) ≤ max ↑(b_img (P / 4294967296) L j) ↑(b_img (P % 4294967296) L j) + ↑(b_wid H)
  exact ⟨(u.ge (min_le_left ..) (min_le_right ..)).trans h1, h2.trans (add_le_add (u.le (le_max_left ..) (le_max_right ..)) le_rfl)⟩

theorem Piece.lab (h : Piece P L H j y n) (hV : Facts_V_NumCut) (hl : Labelled y σ n) (hj : Cell j (e30 (y n))) :
    b_lab P L H + (σ n).toNat ≠ 1 := by
  have g := And.intro h.1 (h.2.range hj)
  --> g : Within P (e30 (y n)) ∧ ↑(b_bot L) ≤ e30 (y (n - 1)) ∧ e30 (y (n - 1)) ≤ ↑(b_top L H)
  simp only [Within, e30] at g
  --> g : (↑(P / 4294967296) ≤ (y n + 2) * 2 ^ 30 ∧ (y n + 2) * 2 ^ 30 ≤ ↑(P % 4294967296)) ∧ ↑(b_bot L) ≤ (y (n - 1) + 2) * 2 ^ 30 ∧ (y (n - 1) + 2) * 2 ^ 30 ≤ ↑(b_top L H)
  apply zone_spec hV hl <;> rw [enc] <;> push_cast <;> linarith

theorem Para.ext (h : Para A B H P ξ' ξ) (hA : max A B + H < 4294967296) (D : ℕ) :
    b_ext4 0 D A B H P ≤ gR D ξ' (ξ * 2097152) ∧ gR D ξ' (ξ * 2097152) ≤ b_ext4 1 D A B H P := by
  obtain ⟨τ, u, e, h1, h2⟩ := h
  --> τ : ℝ;  u : U τ;  e : ξ = mix τ ↑(P / 4294967296) ↑(P % 4294967296);  h1 : mix τ ↑A ↑B ≤ ξ'
  --> h2 : ξ' ≤ mix τ ↑A ↑B + ↑H
  obtain ⟨t, v, e'⟩ := exists_mix h1 h2
  --> t : ℝ;  v : U t;  e' : ξ' = mix t (mix τ ↑A ↑B) (mix τ ↑A ↑B + ↑H)
  have : gR D ξ' (ξ * 2097152) = mix τ (mix t (b_g D A (P / 4294967296 * 2097152)) (b_g D (A + H) (P / 4294967296 * 2097152)))
      (mix t (b_g D B (P % 4294967296 * 2097152)) (b_g D (B + H) (P % 4294967296 * 2097152))) := by
    simp (disch := omega) only [cast_g, e, e', gR, mix]; push_cast; ring
  simp only [this, b_ext4, b_ext, if_true, one_ne_zero, if_false]
  constructor
  --> ⊢ ↑(min (min (b_g D A (P / 4294967296 * 2097152)) (b_g D (A + H) (P / 4294967296 * 2097152))) (min (b_g D B (P % 4294967296 * 2097152)) (b_g D (B + H) (P % 4294967296 * 2097152)))) ≤ mix τ (mix t ↑(b_g D A (P / 4294967296 * 2097152)) ↑(b_g D (A + H) (P / 4294967296 * 2097152))) (mix t ↑(b_g D B (P % 4294967296 * 2097152)) ↑(b_g D (B + H) (P % 4294967296 * 2097152)))
  · apply u.ge <;> apply v.ge <;> simp
  --> ⊢ mix τ (mix t ↑(b_g D A (P / 4294967296 * 2097152)) ↑(b_g D (A + H) (P / 4294967296 * 2097152))) (mix t ↑(b_g D B (P % 4294967296 * 2097152)) ↑(b_g D (B + H) (P % 4294967296 * 2097152))) ≤ ↑(max (max (b_g D A (P / 4294967296 * 2097152)) (b_g D (A + H) (P / 4294967296 * 2097152))) (max (b_g D B (P % 4294967296 * 2097152)) (b_g D (B + H) (P % 4294967296 * 2097152))))
  · apply u.le <;> apply v.le <;> simp

theorem Piece.step (h : Piece P L H j y (n - 1)) (hV : Facts_V_NumCut) (hy : Orb y) (hl : Labelled y σ (n - 1))
    (hj : Cell j (e30 (y (n - 1)))) (hi : Cell i (e30 (y n))) (hs : 0 < b_sane P L H j)
    (hin : 0 < b_inside P L H j (σ (n - 1)).toNat i T D G) : Piece T D G i y n := by
  have p := h.para hy (hj.range hy).2 hs
  --> p : Para (b_img (P / 4294967296) L j) (b_img (P % 4294967296) L j) (b_wid H) P (e30 (y (n - 1 + 1))) (e30 (y (n - 1)))
  have nx := h.next hy (hj.range hy).2 hs
  --> nx : ↑(b_left P L j) ≤ e30 (y (n - 1 + 1)) ∧ e30 (y (n - 1 + 1)) ≤ ↑(b_right P L H j)
  rw [sub_add_cancel] at p nx
  --> p : Para (b_img (P / 4294967296) L j) (b_img (P % 4294967296) L j) (b_wid H) P (e30 (y n)) (e30 (y (n - 1)))
  --> nx : ↑(b_left P L j) ≤ e30 (y n) ∧ e30 (y n) ≤ ↑(b_right P L H j)
  have ri := hi.range hy
  --> ri : 302 ≤ i ∧ i < 1746
  obtain ⟨g0, g1, g2⟩ : ∃ _ : b_hit P L H j (σ (n - 1)).toNat i ≠ 0, Within (b_hit P L H j (σ (n - 1)).toNat i) (e30 (y n)) := by
    have a : (max (b_left P L j) (i * 2097152) : ℕ) ≤ e30 (y n) := by push_cast; /-> ⊢ max (↑(b_left P L j)) (↑i * 2097152) ≤ e30 (y n) -/ exact max_le nx.1 hi.1
    have b : e30 (y n) ≤ (min (b_right P L H j) ((i + 1) * 2097152) : ℕ) := by push_cast; /-> ⊢ e30 (y n) ≤ min (↑(b_right P L H j)) ((↑i + 1) * 2097152) -/ exact le_min nx.2 hi.2.le
    rw [b_hit, if_neg h.2.ne, b_meet, if_pos ⟨mod_cast a.trans b, h.lab hV hl hj⟩]
    --> ⊢ ∃ (_ : max (b_left P L j) (i * 2097152) * 4294967296 + min (b_right P L H j) ((i + 1) * 2097152) ≠ 0), Within (max (b_left P L j) (i * 2097152) * 4294967296 + min (b_right P L H j) ((i + 1) * 2097152)) (e30 (y n))
    exact ⟨by omega, le_trans (Nat.cast_le.2 (by omega)) a, b.trans (Nat.cast_le.2 (by omega))⟩
  --> g0 : b_hit P L H j (σ (n - 1)).toNat i ≠ 0
  --> g1 : ↑(b_hit P L H j (σ (n - 1)).toNat i / 4294967296) ≤ e30 (y n)
  --> g2 : e30 (y n) ≤ ↑(b_hit P L H j (σ (n - 1)).toNat i % 4294967296)
  have k := (pos_ite.1 hin).resolve_left g0
  --> k : T / 4294967296 ≤ b_hit P L H j (σ (n - 1)).toNat i / 4294967296 ∧ b_hit P L H j (σ (n - 1)).toNat i % 4294967296 ≤ T % 4294967296 ∧ b_base D i ≤ b_bound 0 (b_hit P L H j (σ (n - 1)).toNat i) D P L H j ∧ b_bound 1 (b_hit P L H j (σ (n - 1)).toNat i) D P L H j < b_base D i + G * 2097152
  generalize b_hit P L H j _ i = Q at *
  --> Q : ℕ;  g0 : Q ≠ 0;  g1 : ↑(Q / 4294967296) ≤ e30 (y n);  g2 : e30 (y n) ≤ ↑(Q % 4294967296)
  --> k : T / 4294967296 ≤ Q / 4294967296 ∧ Q % 4294967296 ≤ T % 4294967296 ∧ b_base D i ≤ b_bound 0 Q D P L H j ∧ b_bound 1 Q D P L H j < b_base D i + G * 2097152
  have q : Q / 4294967296 ≤ Q % 4294967296 := mod_cast g1.trans g2
  have e1 := p.ext ((pos_ite.1 hs).resolve_left h.2.ne).2.2.2 D
  --> e1 : ↑(b_ext4 0 D (b_img (P / 4294967296) L j) (b_img (P % 4294967296) L j) (b_wid H) P) ≤ gR D (e30 (y n)) (e30 (y (n - 1)) * 2097152) ∧ gR D (e30 (y n)) (e30 (y (n - 1)) * 2097152) ≤ ↑(b_ext4 1 D (b_img (P / 4294967296) L j) (b_img (P % 4294967296) L j) (b_wid H) P)
  have e2 := Para.ext (A := Q / 4294967296) (B := Q / 4294967296) (H := Q % 4294967296 - Q / 4294967296) (ξ' := e30 (y n))
    (p.imp fun τ h => ⟨h.1, h.2.1, by simp [mix_self, q, g1, g2]⟩) (by omega) D
  --> e2 : ↑(b_ext4 0 D (Q / 4294967296) (Q / 4294967296) (Q % 4294967296 - Q / 4294967296) P) ≤ gR D (e30 (y n)) (e30 (y (n - 1)) * 2097152) ∧ gR D (e30 (y n)) (e30 (y (n - 1)) * 2097152) ≤ ↑(b_ext4 1 D (Q / 4294967296) (Q / 4294967296) (Q % 4294967296 - Q / 4294967296) P)
  simp only [b_bound, b_ext, if_true, one_ne_zero, if_false, Nat.sub_self, Nat.sub_zero, ← Nat.cast_le (α := ℝ),
    ← Nat.cast_lt (α := ℝ)] at k
  push_cast at k
  exact ⟨⟨k.1.trans g1, g2.trans k.2.1⟩, (strip_iff ri.2).2 ⟨k.2.2.1.trans (max_le e1.1 e2.1), (le_min e1.2 e2.2).trans_lt k.2.2.2⟩⟩

theorem from_spec (hy : Orb y) (hi : Cell i (e30 (y n))) (hj : Cell j (e30 (y (n - 1)))) (hk : Cell k (e30 (y (n - 1 - 1)))) :
    ∃ l < 13, k = b_from i j + l := by
  have r := abs_le.1 (hy (n - 1)).2
  --> r : -eps ≤ res y (n - 1) ∧ res y (n - 1) ≤ eps
  have rj := hj.range hy
  --> rj : 302 ≤ j ∧ j < 1746
  have rk := hk.range hy
  --> rk : 302 ≤ k ∧ k < 1746
  simp only [res, eps, sub_add_cancel, Cell, e30] at r hi hj hk
  --> hi : ↑i * 2097152 ≤ (y n + 2) * 2 ^ 30 ∧ (y n + 2) * 2 ^ 30 < (↑i + 1) * 2097152
  --> hj : ↑j * 2097152 ≤ (y (n - 1) + 2) * 2 ^ 30 ∧ (y (n - 1) + 2) * 2 ^ 30 < (↑j + 1) * 2097152
  --> hk : ↑k * 2097152 ≤ (y (n - 1 - 1) + 2) * 2 ^ 30 ∧ (y (n - 1 - 1) + 2) * 2 ^ 30 < (↑k + 1) * 2097152
  --> r : -(1 / 2 ^ 86) ≤ y n - (1 - 6 / 5 * y (n - 1) ^ 2 + 2 / 5 * y (n - 1 - 1)) ∧ y n - (1 - 6 / 5 * y (n - 1) ^ 2 + 2 / 5 * y (n - 1 - 1)) ≤ 1 / 2 ^ 86
  rw [b_from, mul_assoc]
  --> ⊢ ∃ l < 13, k = (1280 * i + 3 * (max (j - 1024) (1023 - j) * max (j - 1024) (1023 - j)) - 1441793) / 512 + l
  generalize e : max (j - 1024) (1023 - j) = d
  --> d : ℕ;  e : max (j - 1024) (1023 - j) = d
  --> ⊢ ∃ l < 13, k = (1280 * i + 3 * (d * d) - 1441793) / 512 + l
  have hd : d ≤ 721 ∧ (j = d + 1024 ∨ j + d = 1023) := by omega
  rify at hd
  --> hd : ↑d ≤ 721 ∧ (↑j = ↑d + 1024 ∨ ↑j + ↑d = 1023)
  have d0 : (0 : ℝ) ≤ d := d.cast_nonneg
  have : (d : ℝ) ^ 2 ≤ (512 * y (n - 1)) ^ 2 ∧ (512 * y (n - 1)) ^ 2 ≤ (d + 1) ^ 2 := by
    rcases hd.2 with h | h <;> [skip; rw [← neg_sq (512 * _)]] <;> constructor <;> apply pow_le_pow_left₀ <;> linarith
  have : 1280 * i + 3 * (d * d) < 512 * k + 1442305 ∧ 512 * k + 1435649 ≤ 1280 * i + 3 * (d * d) := by
    rify; /-> ⊢ 1280 * ↑i + 3 * (↑d * ↑d) < 512 * ↑k + 1442305 ∧ 512 * ↑k + 1435649 ≤ 1280 * ↑i + 3 * (↑d * ↑d) -/ constructor <;> linarith
  exact ⟨k - (1280 * i + 3 * (d * d) - 1441793) / 512, by omega⟩

theorem code_half (σ : ℤ → Bool) (n : ℤ) (r : ℕ) : code σ n (r + 1) / 2 = code σ (n - 1) r ∧ code σ n (r + 1) % 2 = (σ (n - 1)).toNat := by
  have := code_step σ (n - 1) r
  --> this : code σ (n - 1 + 1) (r + 1) = (σ (n - 1)).toNat + 2 * code σ (n - 1) r
  have h := Bool.toNat_lt (σ (n - 1))
  --> h : (σ (n - 1)).toNat < 2
  rw [sub_add_cancel] at this
  --> this : code σ n (r + 1) = (σ (n - 1)).toNat + 2 * code σ (n - 1) r
  omega

theorem code_six (σ : ℤ → Bool) (n : ℤ) : ∃ t < 2, code σ n 6 / 2 + 32 * t = code σ (n - 1) 6 :=
  ⟨_, Bool.toNat_lt _, by rw [(code_half σ n 5).1, code_succ _ _ 5]; /-> ⊢ code σ (n - 1) 5 + 32 * Bool.toNat ?m.42 = code σ (n - 1) 5 + 2 ^ 5 * (σ (n - 1 - 1 - ↑5)).toNat -/ rfl⟩

theorem code_lt_six (σ : ℤ → Bool) (n : ℤ) (k : ℕ) : code σ n (min k 6) < 64 :=
  (code_lt ..).trans_le (Nat.pow_le_pow_right two_pos (min_le_right k 6))

def Stage (k u i : ℕ) (y : ℤ → ℝ) (n : ℤ) : Prop := Piece (b_get 0 k u i) (b_get 1 k u i) (b_get 2 k u i) i y n

theorem stage (hV : Facts_V_NumCut) (hB : Facts_B_NumAtlas) (hy : Orb y) (k : ℕ) (hk : k ≤ 16) (hl : ∀ i < n, Labelled y σ i)
    (hi : Cell i (e30 (y n))) : Stage k (code σ n (min k 6)) i y n := by
  induction k generalizing n i with
  | zero =>
    --> hk : 0 ≤ 16  ⊢ Stage 0 (code σ n (min 0 6)) i y n
    have ri := hi.range hy
    --> ri : 302 ≤ i ∧ i < 1746
    obtain ⟨h1, h2, h3⟩ := (hB.1 i ri.2).resolve_left (by omega)
    --> h1 : b_get 0 0 0 i = i * 9007199254740992 + (i + 1) * 2097152
    --> h2 : b_get 1 0 0 i = b_floor i * 4294967297;  h3 : 3661459619 < b_floor i + b_get 2 0 0 i
    have f : b_floor i = 633507676 ∨ b_floor i + (i + 1) * 2097152 = 1825361100 := by rw [b_floor]; /-> ⊢ max 633507676 (1825361100 - (i + 1) * 2097152) = 633507676 ∨ max 633507676 (1825361100 - (i + 1) * 2097152) + (i + 1) * 2097152 = 1825361100 -/ omega
    have e : b_get 0 0 0 i / 4294967296 = i * 2097152 ∧ b_get 0 0 0 i % 4294967296 = (i + 1) * 2097152 ∧
        b_get 1 0 0 i / 4294967296 = b_floor i ∧ b_get 1 0 0 i % 4294967296 = b_floor i := by omega
    have r := And.intro (hy n).1.2 (abs_le.1 (hy (n - 1)).1.1)
    --> r : -(23 / 10) ≤ y n + y (n - 1) ∧ -(141 / 100) ≤ y (n - 1) ∧ y (n - 1) ≤ 141 / 100
    simp only [Nat.zero_min, code_zero, Stage, Piece, Within, Strip, line, e, mix_self, Cell, e30] at hi ⊢
    --> hi : ↑i * 2097152 ≤ (y n + 2) * 2 ^ 30 ∧ (y n + 2) * 2 ^ 30 < (↑i + 1) * 2097152
    --> ⊢ (↑(i * 2097152) ≤ (y n + 2) * 2 ^ 30 ∧ (y n + 2) * 2 ^ 30 ≤ ↑((i + 1) * 2097152)) ∧ ↑(b_floor i) ≤ (y (n - 1) + 2) * 2 ^ 30 ∧ (y (n - 1) + 2) * 2 ^ 30 < ↑(b_floor i) + ↑(b_get 2 0 0 i)
    rw [← Nat.add_one_le_iff] at h3
    --> h3 : 3661459619 + 1 ≤ b_floor i + b_get 2 0 0 i
    rify at h3 f ⊢
    --> h3 : 3661459619 + 1 ≤ ↑(b_floor i) + ↑(b_get 2 0 0 i)
    --> f : ↑(b_floor i) = 633507676 ∨ ↑(b_floor i) + (↑i + 1) * 2097152 = 1825361100
    --> ⊢ (↑i * 2097152 ≤ (y n + 2) * 2 ^ 30 ∧ (y n + 2) * 2 ^ 30 ≤ (↑i + 1) * 2097152) ∧ …
    exact ⟨⟨hi.1, hi.2.le⟩, by rcases f with f | f <;> linarith, by linarith⟩
  | succ k ih =>
    --> ih : ∀ {n : ℤ} {i : ℕ}, k ≤ 16 → (∀ i < n, Labelled y σ i) → Cell i (e30 (y n)) → Stage k (code σ n (min k 6)) i y n
    --> hk : k + 1 ≤ 16  ⊢ Stage (k + 1) (code σ n (min (k + 1) 6)) i y n
    replace ih {n i} := @ih n i (by omega)
    --> ih : ∀ {n : ℤ} {i : ℕ}, (∀ i < n, Labelled y σ i) → Cell i (e30 (y n)) → Stage k (code σ n (min k 6)) i y n
    obtain ⟨j, hj⟩ := exists_cell hy (n - 1)
    --> j : ℕ;  hj : Cell j (e30 (y (n - 1)))
    have sane {n j} (hj : Cell j (e30 (y n))) := hB.2.1 k (by omega) _ (code_lt_six σ n k) j (hj.range hy).2
    --> sane : ∀ {n : ℤ} {j : ℕ}, Cell j (e30 (y n)) → 0 < b_sane (b_get 0 k (code σ n (min k 6)) j) (b_get 1 k (code σ n (min k 6)) j) (b_get 2 k (code σ n (min k 6)) j) j
    have p := (ih hl hi).2
    --> p : Strip (b_get 1 k (code σ n (min k 6)) i) (b_get 2 k (code σ n (min k 6)) i) i (e30 (y n)) (e30 (y (n - 1)))
    have F := hB.2.2.1 k hk _ (code_lt σ n _) i (hi.range hy).2
    --> F : 0 < b_edges k (code σ n (min (k + 1) 6)) i (b_get 1 k (code σ n (min (k + 1) 6) % 2 ^ min k 6) i) (b_get 2 k (code σ n (min (k + 1) 6) % 2 ^ min k 6) i)
    rw [code_mod σ n (by omega)] at F
    --> F : 0 < b_edges k (code σ n (min (k + 1) 6)) i (b_get 1 k (code σ n (min k 6)) i) (b_get 2 k (code σ n (min k 6)) i)
    have j0 := hj.ge (p.range hi).1
    --> j0 : b_bot (b_get 1 k (code σ n (min k 6)) i) / 2097152 ≤ j
    have j1 := hj.le (p.range hi).2
    --> j1 : j ≤ b_top (b_get 1 k (code σ n (min k 6)) i) (b_get 2 k (code σ n (min k 6)) i) / 2097152
    replace F := (pos_ite.1 F).resolve_left p.ne _ (Nat.sub_lt_sub_right j0 (Nat.lt_succ_of_le j1))
    --> F : 0 < b_source (code σ n (min (k + 1) 6) / 2) (b_bot (b_get 1 k (code σ n (min k 6)) i) / 2097152 + (j - b_bot (b_get 1 k (code σ n (min k 6)) i) / 2097152)) k (code σ n (min (k + 1) 6)) i ∧ (k < 6 ∨ 0 < b_source (code σ n (min (k + 1) 6) / 2 + 32) (b_bot (b_get 1 k (code σ n (min k 6)) i) / 2097152 + (j - b_bot (b_get 1 k (code σ n (min k 6)) i) / 2097152)) k (code σ n (min (k + 1) 6)) i)
    rw [Nat.add_sub_cancel' j0] at F
    --> F : 0 < b_source (code σ n (min (k + 1) 6) / 2) j k (code σ n (min (k + 1) 6)) i ∧ (k < 6 ∨ 0 < b_source (code σ n (min (k + 1) 6) / 2 + 32) j k (code σ n (min (k + 1) 6)) i)
    have half := code_half σ n (min k 5)
    --> half : code σ n (min k 5 + 1) / 2 = code σ (n - 1) (min k 5) ∧ code σ n (min k 5 + 1) % 2 = (σ (n - 1)).toNat
    rw [← Nat.add_min_add_right] at half
    --> half : code σ n (min (k + 1) (5 + 1)) / 2 = code σ (n - 1) (min k 5) ∧ code σ n (min (k + 1) (5 + 1)) % 2 = (σ (n - 1)).toNat
    replace F : 0 < b_source (code σ (n - 1) (min k 6)) j k (code σ n (min (k + 1) 6)) i := by
      by_cases h : k < 6
      --> h : k < 6
      · rw [show min k 6 = min k 5 by omega, ← half.1]; /-> ⊢ 0 < b_source (code σ n (min (k + 1) (5 + 1)) / 2) j k (code σ n (min (k + 1) 6)) i -/ exact F.1
      --> h : ¬k < 6
      simp (disch := omega) only [min_eq_right, h, false_or] at F ⊢
      --> F : 0 < b_source (code σ n 6 / 2) j k (code σ n 6) i ∧ 0 < b_source (code σ n 6 / 2 + 32) j k (code σ n 6) i
      --> ⊢ 0 < b_source (code σ (n - 1) 6) j k (code σ n 6) i
      obtain ⟨t, ht, e⟩ := code_six σ n
      --> t : ℕ;  ht : t < 2;  e : code σ n 6 / 2 + 32 * t = code σ (n - 1) 6
      rw [← e]; interval_cases t; /-> ht : 0 < 2;  e : code σ n 6 / 2 + 32 * 0 = code σ (n - 1) 6  ⊢ 0 < b_source (code σ n 6 / 2 + 32 * 0) j k (code σ n 6) i -/ exacts [F.1, F.2]
    have fin {P L H} (h : Piece P L H j y (n - 1)) (hs) (he : 0 < b_edge P L H j k (code σ n (min (k + 1) 6)) i) :
        Stage (k + 1) (code σ n (min (k + 1) 6)) i y n := h.step hV hy (hl _ (by omega)) hj hi hs (half.2 ▸ he)
    rcases pos_ite.1 F with F | ⟨h6, F⟩
    --> F : 0 < b_edge (b_get 0 k (code σ (n - 1) (min k 6)) j) (b_get 1 k (code σ (n - 1) (min k 6)) j) (b_get 2 k (code σ (n - 1) (min k 6)) j) j k (code σ n (min (k + 1) 6)) i
    · exact fin (ih (fun i _ => hl i (by omega)) hj) (sane hj) F
    --> h6 : 6 ≤ k
    --> F : ∀ l < 13, ∀ t < 2, 0 < b_grand (code σ (n - 1) (min k 6) / 2 + 32 * t) (b_from i j + l) (code σ (n - 1) (min k 6) % 2) j k (code σ n (min (k + 1) 6)) i
    obtain ⟨m, hm⟩ := exists_cell hy (n - 1 - 1)
    --> m : ℕ;  hm : Cell m (e30 (y (n - 1 - 1)))
    obtain ⟨l, l13, rfl⟩ := from_spec hy hi hj hm
    --> l : ℕ;  l13 : l < 13;  hm : Cell (b_from i j + l) (e30 (y (n - 1 - 1)))
    obtain ⟨t, ht, e⟩ := code_six σ (n - 1)
    --> t : ℕ;  ht : t < 2;  e : code σ (n - 1) 6 / 2 + 32 * t = code σ (n - 1 - 1) 6
    simp only [min_eq_right h6] at F ih sane
    --> F : ∀ l < 13, ∀ t < 2, 0 < b_grand (code σ (n - 1) 6 / 2 + 32 * t) (b_from i j + l) (code σ (n - 1) 6 % 2) j k (code σ n (min (k + 1) 6)) i
    --> ih : ∀ {n : ℤ} {i : ℕ}, (∀ i < n, Labelled y σ i) → Cell i (e30 (y n)) → Stage k (code σ n 6) i y n
    --> sane : ∀ {n : ℤ} {j : ℕ}, Cell j (e30 (y n)) → 0 < b_sane (b_get 0 k (code σ n 6) j) (b_get 1 k (code σ n 6) j) (b_get 2 k (code σ n 6) j) j
    replace F := F l l13 t ht
    --> F : 0 < b_grand (code σ (n - 1) 6 / 2 + 32 * t) (b_from i j + l) (code σ (n - 1) 6 % 2) j k (code σ n (min (k + 1) 6)) i
    rw [e, (code_half σ _ 5).2] at F
    --> F : 0 < b_grand (code σ (n - 1 - 1) 6) (b_from i j + l) (σ (n - 1 - 1)).toNat j k (code σ n (min (k + 1) 6)) i
    obtain ⟨f1, f2, f3⟩ := pos_ite.1 F
    exact fin (Piece.step (ih (fun i _ => hl i (by omega)) hm) hV hy (hl _ (by omega)) hm hj (sane hm) f1) f2 f3

theorem atlas (hV : Facts_V_NumCut) (hB : Facts_B_NumAtlas) (hy : Orb y) (hl : ∀ i < n, Labelled y σ i) (hi : Cell i (e30 (y n)))
    {r : ℕ} (hr : r ≤ 6) : Strip (b_L (2 ^ r + code σ n r) i) (b_H (2 ^ r + code σ n r) i) i (e30 (y n)) (e30 (y (n - 1))) := by
  induction hr using Nat.decreasingInduction with
  --> ⊢ Strip (b_L (2 ^ 6 + code σ n 6) i) (b_H (2 ^ 6 + code σ n 6) i) i (e30 (y n)) (e30 (y (n - 1)))
  | self => exact (stage hV hB hy 16 le_rfl hl hi).2.sub hi (hB.2.2.2.1 _ (code_lt σ n 6) i (hi.range hy).2)
  | of_succ r hr ih =>
    --> hr : r < 6
    --> ih : Strip (b_L (2 ^ (r + 1) + code σ n (r + 1)) i) (b_H (2 ^ (r + 1) + code σ n (r + 1)) i) i (e30 (y n)) (e30 (y (n - 1)))
    rw [code_succ] at ih
    --> ih : Strip (b_L (2 ^ (r + 1) + (code σ n r + 2 ^ r * (σ (n - 1 - ↑r)).toNat)) i) (b_H (2 ^ (r + 1) + (code σ n r + 2 ^ r * (σ (n - 1 - ↑r)).toNat)) i) i (e30 (y n)) (e30 (y (n - 1)))
    exact ih.sub hi (hB.2.2.2.2.1 r hr _ (code_lt ..) _ (Bool.toNat_lt _) i (hi.range hy).2)

end
end Hen.B
end

section -- B.Clip
/-! The arithmetic of `b_run` and `b_split`.  Owner: helper2. -/

namespace Hen.B
open Numerics V
noncomputable section

variable {y : ℤ → ℝ} {n : ℤ} {L H R S A B K X Y i j lo hi A0 A1 B0 B1 X0 X1 X2 X3 Y0 Y1 Y2 Y3 E EX EY : ℕ} {ξ η τ τ' t v a b c d : ℝ}

def mix4 (τ t a b c d : ℝ) : ℝ := mix τ (mix t a c) (mix t b d)

theorem mix4_mem (hτ : U τ) (ht : U t) (ha : ξ ≤ a ∧ a ≤ η) (hb : ξ ≤ b ∧ b ≤ η) (hc : ξ ≤ c ∧ c ≤ η) (hd : ξ ≤ d ∧ d ≤ η) :
    ξ ≤ mix4 τ t a b c d ∧ mix4 τ t a b c d ≤ η :=
  ⟨hτ.ge (ht.ge ha.1 hc.1) (ht.ge hb.1 hd.1), hτ.le (ht.le ha.2 hc.2) (ht.le hb.2 hd.2)⟩

structure Near (τ t : ℝ) (X0 X1 X2 X3 E : ℕ) (v : ℝ) : Prop where
  hτ : U τ
  ht : U t
  le : |v - mix4 τ t X0 X1 X2 X3| ≤ E

def Cov (R : ℕ) (τ : ℝ) : Prop := R ≠ 0 ∧ Within R (1048576 * τ)

theorem cov_mk (h0 : 0 < B) (h1 : B < 4294967296) (h2 : A ≤ 1048576 * τ) (h3 : 1048576 * τ ≤ B) : Cov (A * 4294967296 + B) τ :=
  ⟨by omega, le_trans (Nat.cast_le.2 (by omega)) h2, h3.trans (Nat.cast_le.2 (by omega))⟩

theorem Cov.pos (h : Cov R τ) : 0 < R % 4294967296 := by
  have := And.intro h.1 (Nat.cast_le.1 (h.2.1.trans h.2.2))
  --> this : R ≠ 0 ∧ R / 4294967296 ≤ R % 4294967296
  omega

theorem cov_join (h : Cov R τ ∨ Cov S τ) : Cov (b_join R S) τ := by
  rw [b_join]
  --> ⊢ Cov (if R = 0 then S else if S = 0 then R else min (R / 4294967296) (S / 4294967296) * 4294967296 + max (R % 4294967296) (S % 4294967296)) τ
  split_ifs with a b
  --> a : R = 0  ⊢ Cov S τ
  · exact h.resolve_left (·.1 a)
  --> a : ¬R = 0;  b : S = 0  ⊢ Cov R τ
  · exact h.resolve_right (·.1 b)
  --> a : ¬R = 0;  b : ¬S = 0
  --> ⊢ Cov (min (R / 4294967296) (S / 4294967296) * 4294967296 + max (R % 4294967296) (S % 4294967296)) τ
  rcases h with h | h <;> have := h.pos <;>
    exact cov_mk (by omega) (by omega) (le_trans (by simp) h.2.1) (h.2.2.trans (by simp))

theorem cast_tsub_le (h : (A : ℝ) ≤ B + v) (h0 : 0 ≤ v) : (A - B : ℕ) ≤ v := by
  rcases le_total A B with g | g <;> simp [g] <;> linarith

theorem trim_side (u : U τ) (h1 : lo ≤ mix τ B0 B1) (h2 : mix τ A0 A1 ≤ hi) {D : ℕ} (hA : |(A0 : ℝ) - A1| ≤ D) (hB : |(B0 : ℝ) - B1| ≤ D) :
    max (lo - B0) (A0 - hi) / (D / 1048576 + 1) < 1048576 ∧ (max (lo - B0) (A0 - hi) / (D / 1048576 + 1) : ℕ) ≤ 1048576 * τ := by
  have p := mul_nonneg u.1 D.cast_nonneg
  --> p : 0 ≤ τ * ↑D
  have h : (max (lo - B0) (A0 - hi) : ℕ) ≤ τ * D := by
    rw [Nat.cast_max]
    --> ⊢ max ↑(lo - B0) ↑(A0 - hi) ≤ τ * ↑D
    rw [mix] at h1 h2
    --> h1 : ↑lo ≤ (1 - τ) * ↑B0 + τ * ↑B1;  h2 : (1 - τ) * ↑A0 + τ * ↑A1 ≤ ↑hi
    refine max_le (cast_tsub_le ?_ p) (cast_tsub_le ?_ p)
    --> ⊢ ↑lo ≤ ↑B0 + τ * ↑D
    · linarith [mul_le_mul_of_nonneg_left (abs_le.1 hB).1 u.1]
    --> ⊢ ↑A0 ≤ ↑hi + τ * ↑D
    · linarith [mul_le_mul_of_nonneg_left (abs_le.1 hA).2 u.1]
  generalize max (lo - B0) (A0 - hi) = N at *
  --> N : ℕ;  h : ↑N ≤ τ * ↑D  ⊢ N / (D / 1048576 + 1) < 1048576 ∧ ↑(N / (D / 1048576 + 1)) ≤ 1048576 * τ
  have : N ≤ D := mod_cast h.trans (mul_le_of_le_one_left D.cast_nonneg u.2)
  refine ⟨Nat.div_lt_of_lt_mul (by omega), Nat.cast_div_le.trans ?_⟩
  --> ⊢ ↑N / ↑(D / 1048576 + 1) ≤ 1048576 * τ
  rw [div_le_iff₀ (by positivity)]; push_cast
  --> ⊢ ↑N ≤ 1048576 * τ * (↑(D / 1048576) + 1)
  linarith [mul_le_mul_of_nonneg_left (fdiv D 1048576).2 u.1, u.1]

def Trims (a : ℕ) (τ : ℝ) : Prop := a < 1048576 ∧ a ≤ 1048576 * τ

theorem Trims.mono (h : Trims A τ) (g : B ≤ A) : Trims B τ := ⟨g.trans_lt h.1, (Nat.cast_le.2 g).trans h.2⟩

def Meets (H lo hi A0 B0 A1 B1 : ℕ) (τ : ℝ) : Prop := H ≠ 0 ∧ lo ≤ mix τ B0 B1 ∧ mix τ A0 A1 ≤ hi

theorem trim_spec (u : U τ) (h : Meets H lo hi A0 B0 A1 B1 τ) : ¬(H = 0 ∨ max B0 B1 < lo ∨ hi < min A0 A1) ∧
    let d := max (b_dist A0 A1) (b_dist B0 B1) / 1048576 + 1; Trims (max (lo - B0) (A0 - hi) / d) τ ∧ Trims (max (lo - B1) (A1 - hi) / d) (1 - τ) := by
  obtain ⟨_, h1, h2⟩ := h
  --> left✝ : H ≠ 0;  h1 : ↑lo ≤ mix τ ↑B0 ↑B1;  h2 : mix τ ↑A0 ↑A1 ≤ ↑hi
  have g1 : lo ≤ max B0 B1 := mod_cast h1.trans (u.le (le_max_left ..) (le_max_right ..))
  have g2 : min A0 A1 ≤ hi := mod_cast (u.ge (min_le_left ..) (min_le_right ..)).trans h2
  refine ⟨by omega, ?_⟩
  --> ⊢ let d := max (b_dist A0 A1) (b_dist B0 B1) / 1048576 + 1; Trims (max (lo - B0) (A0 - hi) / d) τ ∧ Trims (max (lo - B1) (A1 - hi) / d) (1 - τ)
  generalize e : max (b_dist A0 A1) (b_dist B0 B1) = D
  --> D : ℕ;  e : max (b_dist A0 A1) (b_dist B0 B1) = D
  --> ⊢ let d := D / 1048576 + 1; Trims (max (lo - B0) (A0 - hi) / d) τ ∧ Trims (max (lo - B1) (A1 - hi) / d) (1 - τ)
  replace e := (Nat.cast_le (α := ℝ)).2 e.le
  --> e : ↑(max (b_dist A0 A1) (b_dist B0 B1)) ≤ ↑D
  rw [Nat.cast_max, max_le_iff, cast_dist, cast_dist] at e
  --> e : |↑A0 - ↑A1| ≤ ↑D ∧ |↑B0 - ↑B1| ≤ ↑D
  have a := trim_side u h1 h2 e.1 e.2
  --> a : max (lo - B0) (A0 - hi) / (D / 1048576 + 1) < 1048576 ∧ ↑(max (lo - B0) (A0 - hi) / (D / 1048576 + 1)) ≤ 1048576 * τ
  have f (a b) : mix (1 - τ) b a = mix τ a b := by simp only [mix]; /-> ⊢ (1 - (1 - τ)) * b + (1 - τ) * a = (1 - τ) * a + τ * b -/ ring
  have b := trim_side (τ := 1 - τ) ⟨by linarith [u.2], by linarith [u.1]⟩ (h1.trans (f ..).ge) ((f ..).le.trans h2)
    ((abs_sub_comm ..).le.trans e.1) ((abs_sub_comm ..).le.trans e.2)
  --> b : max (lo - B1) (A1 - hi) / (D / 1048576 + 1) < 1048576 ∧ ↑(max (lo - B1) (A1 - hi) / (D / 1048576 + 1)) ≤ 1048576 * (1 - τ)
  exact ⟨a, b⟩

def InCell (L H i X0 X1 X2 X3 EX Y0 Y1 Y2 Y3 EY : ℕ) : ℝ → Prop :=
  let e := (L / 4294967296 - L % 4294967296 + (L % 4294967296 - L / 4294967296)) * EX + EY
  let b := b_g L (2097152 * i) (2097152 * (L / 4294967296))
  Meets H (b - e) (b + 2097152 * H + e) (min (b_g L X0 Y0) (b_g L X2 Y2)) (max (b_g L X0 Y0) (b_g L X2 Y2))
    (min (b_g L X1 Y1) (b_g L X3 Y3)) (max (b_g L X1 Y1) (b_g L X3 Y3))

theorem clip_spec (h : Strip L H i ξ η) (hi : i < 1746) (hx : Near τ t X0 X1 X2 X3 EX ξ) (hy : Near τ t Y0 Y1 Y2 Y3 EY (η * 2097152))
    (hX : X0 ≤ 4294967296 ∧ X1 ≤ 4294967296 ∧ X2 ≤ 4294967296 ∧ X3 ≤ 4294967296) : InCell L H i X0 X1 X2 X3 EX Y0 Y1 Y2 Y3 EY τ := by
  have (a b : ℕ) : a - b + (b - a) = b_dist a b := by rw [b_dist]; /-> ⊢ a - b + (b - a) = max a b - min a b -/ omega
  simp only [InCell, this, Nat.mul_comm 2097152]
  --> ⊢ Meets H (b_g L (i * 2097152) (L / 4294967296 * 2097152) - (b_dist (L / 4294967296) (L % 4294967296) * EX + EY)) (b_g L (i * 2097152) (L / 4294967296 * 2097152) + H * 2097152 + (b_dist (L / 4294967296) (L % 4294967296) * EX + EY)) (min (b_g L X0 Y0) (b_g L X2 Y2)) (max (b_g L X0 Y0) (b_g L X2 Y2)) (min (b_g L X1 Y1) (b_g L X3 Y3)) (max (b_g L X1 Y1) (b_g L X3 Y3)) τ
  rw [← b_base]
  --> ⊢ Meets H (b_base L i - …) (b_base L i + H * 2097152 + …) (min (b_g L X0 Y0) (b_g L X2 Y2)) (max (b_g L X0 Y0) (b_g L X2 Y2)) (min (b_g L X1 Y1) (b_g L X3 Y3)) (max (b_g L X1 Y1) (b_g L X3 Y3)) τ
  refine ⟨h.ne, ?_⟩
  --> ⊢ ↑… ≤ mix τ ↑(max (b_g L X0 Y0) (b_g L X2 Y2)) ↑(max (b_g L X1 Y1) (b_g L X3 Y3)) ∧ mix τ ↑(min (b_g L X0 Y0) (b_g L X2 Y2)) ↑(min (b_g L X1 Y1) (b_g L X3 Y3)) ≤ ↑…
  rw [strip_iff hi] at h
  --> h : ↑(b_base L i) ≤ gR L ξ (η * 2097152) ∧ gR L ξ (η * 2097152) < ↑(b_base L i) + ↑H * 2097152
  have e : |gR L ξ (η * 2097152) - mix4 τ t (b_g L X0 Y0) (b_g L X1 Y1) (b_g L X2 Y2) (b_g L X3 Y3)| ≤ b_dist (L / 4294967296) (L % 4294967296) * EX + EY := by
    grw [← hx.le, ← hy.le, cast_dist, ← abs_mul, ← abs_add_le]
    --> ⊢ … ≤ |(↑(L / 4294967296) - ↑(L % 4294967296)) * (ξ - mix4 τ t ↑X0 ↑X1 ↑X2 ↑X3) + (η * 2097152 - mix4 τ t ↑Y0 ↑Y1 ↑Y2 ↑Y3)|
    refine (congrArg _ ?_).le
    --> ⊢ gR L ξ (η * 2097152) - mix4 τ t ↑(b_g L X0 Y0) ↑(b_g L X1 Y1) ↑(b_g L X2 Y2) ↑(b_g L X3 Y3) = (↑(L / 4294967296) - ↑(L % 4294967296)) * (ξ - mix4 τ t ↑X0 ↑X1 ↑X2 ↑X3) + (η * 2097152 - mix4 τ t ↑Y0 ↑Y1 ↑Y2 ↑Y3)
    simp only [cast_g, hX, gR, mix4, mix]; ring
  rw [abs_le, mix4] at e
  --> e : -(… + ↑EY) ≤ gR L ξ (η * 2097152) - mix τ (mix t ↑(b_g L X0 Y0) ↑(b_g L X2 Y2)) (mix t ↑(b_g L X1 Y1) ↑(b_g L X3 Y3)) ∧ gR L ξ (η * 2097152) - mix τ (mix t ↑(b_g L X0 Y0) ↑(b_g L X2 Y2)) (mix t ↑(b_g L X1 Y1) ↑(b_g L X3 Y3)) ≤ ↑(b_dist (L / 4294967296) (L % 4294967296)) * ↑EX + ↑EY
  have z (a b : ℕ) := hx.ht.ge a.cast_nonneg b.cast_nonneg
  --> z : ∀ (a b : ℕ), 0 ≤ mix t ↑a ↑b
  constructor
  --> ⊢ ↑(b_base L i - (b_dist (L / 4294967296) (L % 4294967296) * EX + EY)) ≤ mix τ ↑(max (b_g L X0 Y0) (b_g L X2 Y2)) ↑(max (b_g L X1 Y1) (b_g L X3 Y3))
  · simp only [Nat.cast_max]
    --> ⊢ … ≤ mix τ (max ↑(b_g L X0 Y0) ↑(b_g L X2 Y2)) (max ↑(b_g L X1 Y1) ↑(b_g L X3 Y3))
    refine le_trans (cast_tsub_le ?_ (hx.hτ.ge (z ..) (z ..)))
      (hx.hτ.mono (hx.ht.le (le_max_left ..) (le_max_right ..)) (hx.ht.le (le_max_left ..) (le_max_right ..)))
    --> ⊢ ↑(b_base L i) ≤ ↑… + mix τ (mix t ↑(b_g L X0 Y0) ↑(b_g L X2 Y2)) (mix t ↑(b_g L X1 Y1) ↑(b_g L X3 Y3))
    push_cast; /-> ⊢ ↑(b_base L i) ≤ ↑(b_dist (L / 4294967296) (L % 4294967296)) * ↑EX + ↑EY + … -/ linarith
  --> ⊢ mix τ ↑(min (b_g L X0 Y0) (b_g L X2 Y2)) ↑(min (b_g L X1 Y1) (b_g L X3 Y3)) ≤ ↑(b_base L i + H * 2097152 + (b_dist (L / 4294967296) (L % 4294967296) * EX + EY))
  · push_cast
    --> ⊢ mix τ (min ↑(b_g L X0 Y0) ↑(b_g L X2 Y2)) (min ↑(b_g L X1 Y1) ↑(b_g L X3 Y3)) ≤ ↑(b_base L i) + ↑H * 2097152 + (↑(b_dist (L / 4294967296) (L % 4294967296)) * ↑EX + ↑EY)
    refine (hx.hτ.mono (hx.ht.ge (min_le_left ..) (min_le_right ..)) (hx.ht.ge (min_le_left ..) (min_le_right ..))).trans ?_
    --> ⊢ mix τ (mix t ↑(b_g L X0 Y0) ↑(b_g L X2 Y2)) (mix t ↑(b_g L X1 Y1) ↑(b_g L X3 Y3)) ≤ …
    linarith

theorem Near.div (h : Near τ t X0 X1 X2 X3 E v) (d : ℕ) (hd : 0 < d) : Near τ t (X0 / d) (X1 / d) (X2 / d) (X3 / d) (E / d + 2) (v / d) := by
  have f (X : ℕ) : 0 ≤ (X : ℝ) - d * (X / d : ℕ) ∧ (X : ℝ) - d * (X / d : ℕ) ≤ d := by constructor <;> linarith [fdiv X d hd]
  have g := And.intro (mix4_mem h.hτ h.ht (f X0) (f X1) (f X2) (f X3)) (abs_le.1 h.le)
  --> g : (0 ≤ mix4 τ t (↑X0 - ↑d * ↑(X0 / d)) (↑X1 - ↑d * ↑(X1 / d)) (↑X2 - ↑d * ↑(X2 / d)) (↑X3 - ↑d * ↑(X3 / d)) ∧ mix4 τ t (↑X0 - ↑d * ↑(X0 / d)) (↑X1 - ↑d * ↑(X1 / d)) (↑X2 - ↑d * ↑(X2 / d)) (↑X3 - ↑d * ↑(X3 / d)) ≤ ↑d) ∧ -↑E ≤ v - mix4 τ t ↑X0 ↑X1 ↑X2 ↑X3 ∧ v - mix4 τ t ↑X0 ↑X1 ↑X2 ↑X3 ≤ ↑E
  have p : (0 : ℝ) < d := mod_cast hd
  have e := mul_div_cancel₀ v p.ne'
  --> e : ↑d * (v / ↑d) = v
  refine ⟨h.hτ, h.ht, abs_le.2 ?_⟩
  --> ⊢ -↑(E / d + 2) ≤ v / ↑d - mix4 τ t ↑(X0 / d) ↑(X1 / d) ↑(X2 / d) ↑(X3 / d) ∧ v / ↑d - mix4 τ t ↑(X0 / d) ↑(X1 / d) ↑(X2 / d) ↑(X3 / d) ≤ ↑(E / d + 2)
  simp only [mix4, mix] at g ⊢; push_cast
  --> ⊢ -(↑(E / d) + 2) ≤ v / ↑d - ((1 - τ) * ((1 - t) * ↑(X0 / d) + t * ↑(X2 / d)) + τ * ((1 - t) * ↑(X1 / d) + t * ↑(X3 / d))) ∧ v / ↑d - ((1 - τ) * ((1 - t) * ↑(X0 / d) + t * ↑(X2 / d)) + τ * ((1 - t) * ↑(X1 / d) + t * ↑(X3 / d))) ≤ ↑(E / d) + 2
  constructor <;> apply le_of_mul_le_mul_left _ p <;> linarith [f E]

theorem corners (X0 X1 X2 X3 : ℕ) : ∃ a b : ℕ, (∀ E, b_min X0 X1 X2 X3 E = a - E ∧ b_max X0 X1 X2 X3 E = b + E) ∧
    ((a : ℝ) ≤ X0 ∧ (X0 : ℝ) ≤ b) ∧ ((a : ℝ) ≤ X1 ∧ (X1 : ℝ) ≤ b) ∧ ((a : ℝ) ≤ X2 ∧ (X2 : ℝ) ≤ b) ∧ (a : ℝ) ≤ X3 ∧ (X3 : ℝ) ≤ b :=
  ⟨_, _, fun _ => ⟨rfl, rfl⟩, by simp⟩

theorem Near.range (h : Near τ t X0 X1 X2 X3 E v) (h0 : 0 ≤ v) : b_min X0 X1 X2 X3 E ≤ v ∧ v ≤ b_max X0 X1 X2 X3 E := by
  obtain ⟨a, b, e, g0, g1, g2, g3⟩ := corners X0 X1 X2 X3
  --> a b : ℕ;  e : ∀ (E : ℕ), b_min X0 X1 X2 X3 E = a - E ∧ b_max X0 X1 X2 X3 E = b + E
  --> g0 : ↑a ≤ ↑X0 ∧ ↑X0 ≤ ↑b;  g1 : ↑a ≤ ↑X1 ∧ ↑X1 ≤ ↑b;  g2 : ↑a ≤ ↑X2 ∧ ↑X2 ≤ ↑b
  --> g3 : ↑a ≤ ↑X3 ∧ ↑X3 ≤ ↑b
  have g := And.intro (mix4_mem h.hτ h.ht g0 g1 g2 g3) (abs_le.1 h.le)
  --> g : (↑a ≤ mix4 τ t ↑X0 ↑X1 ↑X2 ↑X3 ∧ mix4 τ t ↑X0 ↑X1 ↑X2 ↑X3 ≤ ↑b) ∧ -↑E ≤ v - mix4 τ t ↑X0 ↑X1 ↑X2 ↑X3 ∧ v - mix4 τ t ↑X0 ↑X1 ↑X2 ↑X3 ≤ ↑E
  simp only [e, Nat.cast_add]
  --> ⊢ ↑(a - E) ≤ v ∧ v ≤ ↑b + ↑E
  exact ⟨cast_tsub_le (by linarith) h0, by linarith⟩

theorem sq_real (a : ℕ) : b_sq a ≤ (a : ℝ) ^ 2 / 2 ^ 60 ∧ (a : ℝ) ^ 2 / 2 ^ 60 ≤ b_sq a + 2 := by
  have h1 := fdiv (a / 1073741824 * (a % 1073741824)) 536870912
  --> h1 : ↑536870912 * ↑(a / 1073741824 * (a % 1073741824) / 536870912) ≤ ↑(a / 1073741824 * (a % 1073741824)) ∧ ↑(a / 1073741824 * (a % 1073741824)) + 1 ≤ ↑536870912 * (↑(a / 1073741824 * (a % 1073741824) / 536870912) + 1)
  have h2 := Nat.pow_le_pow_left (show a % 1073741824 ≤ 1073741824 by omega) 2
  --> h2 : (a % 1073741824) ^ 2 ≤ 1073741824 ^ 2
  have e := Nat.div_add_mod a 1073741824
  --> e : 1073741824 * (a / 1073741824) + a % 1073741824 = a
  rw [b_sq]
  --> ⊢ ↑(a / 1073741824 * (a / 1073741824) + a / 1073741824 * (a % 1073741824) / 536870912) ≤ ↑a ^ 2 / 2 ^ 60 ∧ ↑a ^ 2 / 2 ^ 60 ≤ ↑(a / 1073741824 * (a / 1073741824) + a / 1073741824 * (a % 1073741824) / 536870912) + 2
  generalize a / 1073741824 = p, a % 1073741824 = q at *
  --> p q : ℕ
  --> h1 : ↑536870912 * ↑(p * q / 536870912) ≤ ↑(p * q) ∧ ↑(p * q) + 1 ≤ ↑536870912 * (↑(p * q / 536870912) + 1)
  --> h2 : q ^ 2 ≤ 1073741824 ^ 2;  e : 1073741824 * p + q = a
  --> ⊢ ↑(p * p + p * q / 536870912) ≤ ↑a ^ 2 / 2 ^ 60 ∧ ↑a ^ 2 / 2 ^ 60 ≤ ↑(p * p + p * q / 536870912) + 2
  subst e; rify at h2; push_cast at h1 ⊢
  --> h2 : ↑q ^ 2 ≤ 1073741824 ^ 2
  --> h1 : 536870912 * ↑(p * q / 536870912) ≤ ↑p * ↑q ∧ ↑p * ↑q + 1 ≤ 536870912 * (↑(p * q / 536870912) + 1)
  --> ⊢ ↑p * ↑p + ↑(p * q / 536870912) ≤ (1073741824 * ↑p + ↑q) ^ 2 / 2 ^ 60 ∧ (1073741824 * ↑p + ↑q) ^ 2 / 2 ^ 60 ≤ ↑p * ↑p + ↑(p * q / 536870912) + 2
  constructor <;> linarith [sq_nonneg (q : ℝ)]

theorem squp_real (a : ℕ) : (a : ℝ) ^ 2 / 2 ^ 60 ≤ b_squp a := by
  have := Nat.pow_le_pow_left (Nat.lt_mul_div_succ a (b := 1073741824) (by decide)).le 2
  --> this : a ^ 2 ≤ (1073741824 * (a / 1073741824 + 1)) ^ 2
  rw [← Nat.cast_le (α := ℝ)] at this
  --> this : ↑(a ^ 2) ≤ ↑((1073741824 * (a / 1073741824 + 1)) ^ 2)
  rw [b_squp]; push_cast at this ⊢; /-> this : ↑a ^ 2 ≤ (1073741824 * (↑(a / 1073741824) + 1)) ^ 2  ⊢ ↑a ^ 2 / 2 ^ 60 ≤ (↑(a / 1073741824) + 1) * (↑(a / 1073741824) + 1) -/ linarith

def backR (x y : ℝ) : ℝ := 5 / 2 * x + 3 * (y - 2 ^ 61) ^ 2 / 2 ^ 60 - 11 * 2 ^ 59

theorem back_real (h : 9 ≤ backR X Y) : 0 ≤ backR X Y - b_back X Y ∧ backR X Y - b_back X Y ≤ 17 / 2 := by
  have h1 := And.intro (sq_real (b_dist Y 2305843009213693952)) (fdiv X 2)
  --> h1 : (↑(b_sq (b_dist Y 2305843009213693952)) ≤ ↑(b_dist Y 2305843009213693952) ^ 2 / 2 ^ 60 ∧ ↑(b_dist Y 2305843009213693952) ^ 2 / 2 ^ 60 ≤ ↑(b_sq (b_dist Y 2305843009213693952)) + 2) ∧ ↑2 * ↑(X / 2) ≤ ↑X ∧ ↑X + 1 ≤ ↑2 * (↑(X / 2) + 1)
  rw [cast_dist, sq_abs] at h1
  --> h1 : (… ≤ (↑Y - ↑2305843009213693952) ^ 2 / 2 ^ 60 ∧ (↑Y - ↑2305843009213693952) ^ 2 / 2 ^ 60 ≤ …) ∧ …
  rw [backR] at h ⊢
  --> h : 9 ≤ 5 / 2 * ↑X + 3 * (↑Y - 2 ^ 61) ^ 2 / 2 ^ 60 - 11 * 2 ^ 59
  --> ⊢ 0 ≤ 5 / 2 * ↑X + 3 * (↑Y - 2 ^ 61) ^ 2 / 2 ^ 60 - 11 * 2 ^ 59 - ↑(b_back X Y) ∧ 5 / 2 * ↑X + 3 * (↑Y - 2 ^ 61) ^ 2 / 2 ^ 60 - 11 * 2 ^ 59 - ↑(b_back X Y) ≤ 17 / 2
  delta b_back
  --> ⊢ 0 ≤ … - ↑(5 * (X / 2) + 3 * b_sq (b_dist Y 2305843009213693952) - 6341068275337658368) ∧ … - ↑(5 * (X / 2) + 3 * b_sq (b_dist Y 2305843009213693952) - 6341068275337658368) ≤ 17 / 2
  rw [Nat.cast_sub ((Nat.cast_le (α := ℝ)).1 (by push_cast at h1 ⊢; /-> h1 : (… ≤ (↑Y - 2305843009213693952) ^ 2 / 2 ^ 60 ∧ (↑Y - 2305843009213693952) ^ 2 / 2 ^ 60 ≤ …) ∧ 2 * ↑(X / 2) ≤ ↑X ∧ ↑X + 1 ≤ 2 * (↑(X / 2) + 1)  ⊢ 6341068275337658368 ≤ 5 * ↑(X / 2) + 3 * ↑(b_sq (b_dist Y 2305843009213693952)) -/ linarith))]
  --> ⊢ 0 ≤ … - (↑(5 * (X / 2) + …) - ↑6341068275337658368) ∧ … - (↑(5 * (X / 2) + …) - ↑6341068275337658368) ≤ 17 / 2
  push_cast at h1 ⊢
  --> h1 : (… ≤ (↑Y - 2305843009213693952) ^ 2 / 2 ^ 60 ∧ (↑Y - 2305843009213693952) ^ 2 / 2 ^ 60 ≤ …) ∧ 2 * ↑(X / 2) ≤ ↑X ∧ ↑X + 1 ≤ 2 * (↑(X / 2) + 1)
  --> ⊢ 0 ≤ … - (5 * ↑(X / 2) + 3 * ↑(b_sq (b_dist Y 2305843009213693952)) - 6341068275337658368) ∧ … - (5 * ↑(X / 2) + 3 * ↑(b_sq (b_dist Y 2305843009213693952)) - 6341068275337658368) ≤ 17 / 2
  constructor <;> linarith

theorem enc_range (hy : Orb y) (n : ℤ) : 59 / 100 * 2 ^ 60 ≤ enc (y n) ∧ enc (y n) ≤ 341 / 100 * 2 ^ 60 := by
  rw [enc]; /-> ⊢ 59 / 100 * 2 ^ 60 ≤ (y n + 2) * 2 ^ 60 ∧ (y n + 2) * 2 ^ 60 ≤ 341 / 100 * 2 ^ 60 -/ constructor <;> linarith [abs_le.1 (hy n).1.1]

theorem Near.back (hx : Near τ t X0 X1 X2 X3 EX (enc (y n))) (hy : Near τ t Y0 Y1 Y2 Y3 EY (enc (y (n - 1)))) (ho : Orb y)
    (sx : b_max X0 X1 X2 X3 EX - b_min X0 X1 X2 X3 EX ≤ 36028797018963968) (sy : b_max Y0 Y1 Y2 Y3 EY - b_min Y0 Y1 Y2 Y3 EY ≤ 36028797018963968) :
    Near τ t (b_back X0 Y0) (b_back X1 Y1) (b_back X2 Y2) (b_back X3 Y3) ((20 * EX + 3 * (b_dist Y0 2305843009213693952 / 72057594037927936 + 2) * EY +
      6 * b_squp (b_max Y0 Y1 Y2 Y3 EY - b_min Y0 Y1 Y2 Y3 EY)) / 8 + 10) (enc (y (n - 1 - 1))) := by
  have r : |enc (y (n - 1 - 1)) - backR (enc (y n)) (enc (y (n - 1)))| ≤ 1 / 2 := by
    have := (ho (n - 1)).2
    --> this : |res y (n - 1)| ≤ eps
    simp only [res, eps, sub_add_cancel, enc, backR, abs_le] at this ⊢
    --> this : -(1 / 2 ^ 86) ≤ y n - (1 - 6 / 5 * y (n - 1) ^ 2 + 2 / 5 * y (n - 1 - 1)) ∧ y n - (1 - 6 / 5 * y (n - 1) ^ 2 + 2 / 5 * y (n - 1 - 1)) ≤ 1 / 2 ^ 86
    --> ⊢ -(1 / 2) ≤ (y (n - 1 - 1) + 2) * 2 ^ 60 - (5 / 2 * ((y n + 2) * 2 ^ 60) + 3 * ((y (n - 1) + 2) * 2 ^ 60 - 2 ^ 61) ^ 2 / 2 ^ 60 - 11 * 2 ^ 59) ∧ (y (n - 1 - 1) + 2) * 2 ^ 60 - (5 / 2 * ((y n + 2) * 2 ^ 60) + 3 * ((y (n - 1) + 2) * 2 ^ 60 - 2 ^ 61) ^ 2 / 2 ^ 60 - 11 * 2 ^ 59) ≤ 1 / 2
    constructor <;> linarith
  have r0 := enc_range ho n
  --> r0 : 59 / 100 * 2 ^ 60 ≤ enc (y n) ∧ enc (y n) ≤ 341 / 100 * 2 ^ 60
  have r1 := enc_range ho (n - 1)
  --> r1 : 59 / 100 * 2 ^ 60 ≤ enc (y (n - 1)) ∧ enc (y (n - 1)) ≤ 341 / 100 * 2 ^ 60
  have r2 := enc_range ho (n - 1 - 1)
  --> r2 : 59 / 100 * 2 ^ 60 ≤ enc (y (n - 1 - 1)) ∧ enc (y (n - 1 - 1)) ≤ 341 / 100 * 2 ^ 60
  generalize enc (y n) = x, enc (y (n - 1)) = v, enc (y (n - 1 - 1)) = z at *
  --> x v z : ℝ;  hx : Near τ t X0 X1 X2 X3 EX x;  hy : Near τ t Y0 Y1 Y2 Y3 EY v
  --> r : |z - backR x v| ≤ 1 / 2;  r0 : 59 / 100 * 2 ^ 60 ≤ x ∧ x ≤ 341 / 100 * 2 ^ 60
  --> r1 : 59 / 100 * 2 ^ 60 ≤ v ∧ v ≤ 341 / 100 * 2 ^ 60
  --> r2 : 59 / 100 * 2 ^ 60 ≤ z ∧ z ≤ 341 / 100 * 2 ^ 60
  --> ⊢ Near τ t (b_back X0 Y0) (b_back X1 Y1) (b_back X2 Y2) (b_back X3 Y3) … z
  obtain ⟨a, b, ex, f0, f1, f2, f3⟩ := corners X0 X1 X2 X3
  --> a b : ℕ;  ex : ∀ (E : ℕ), b_min X0 X1 X2 X3 E = a - E ∧ b_max X0 X1 X2 X3 E = b + E
  --> f0 : ↑a ≤ ↑X0 ∧ ↑X0 ≤ ↑b;  f1 : ↑a ≤ ↑X1 ∧ ↑X1 ≤ ↑b;  f2 : ↑a ≤ ↑X2 ∧ ↑X2 ≤ ↑b
  --> f3 : ↑a ≤ ↑X3 ∧ ↑X3 ≤ ↑b
  obtain ⟨c, d, ey, g0, g1, g2, g3⟩ := corners Y0 Y1 Y2 Y3
  --> c d : ℕ;  ey : ∀ (E : ℕ), b_min Y0 Y1 Y2 Y3 E = c - E ∧ b_max Y0 Y1 Y2 Y3 E = d + E
  --> g0 : ↑c ≤ ↑Y0 ∧ ↑Y0 ≤ ↑d;  g1 : ↑c ≤ ↑Y1 ∧ ↑Y1 ≤ ↑d;  g2 : ↑c ≤ ↑Y2 ∧ ↑Y2 ≤ ↑d
  --> g3 : ↑c ≤ ↑Y3 ∧ ↑Y3 ≤ ↑d
  have f := mix4_mem hx.hτ hx.ht f0 f1 f2 f3
  --> f : ↑a ≤ mix4 τ t ↑X0 ↑X1 ↑X2 ↑X3 ∧ mix4 τ t ↑X0 ↑X1 ↑X2 ↑X3 ≤ ↑b
  have g := mix4_mem hx.hτ hx.ht g0 g1 g2 g3
  --> g : ↑c ≤ mix4 τ t ↑Y0 ↑Y1 ↑Y2 ↑Y3 ∧ mix4 τ t ↑Y0 ↑Y1 ↑Y2 ↑Y3 ≤ ↑d
  have dx := abs_le.1 hx.le
  --> dx : -↑EX ≤ x - mix4 τ t ↑X0 ↑X1 ↑X2 ↑X3 ∧ x - mix4 τ t ↑X0 ↑X1 ↑X2 ↑X3 ≤ ↑EX
  have dy := abs_le.1 hy.le
  --> dy : -↑EY ≤ v - mix4 τ t ↑Y0 ↑Y1 ↑Y2 ↑Y3 ∧ v - mix4 τ t ↑Y0 ↑Y1 ↑Y2 ↑Y3 ≤ ↑EY
  simp only [ex, ey] at sx sy ⊢
  --> sx : b + EX - (a - EX) ≤ 36028797018963968;  sy : d + EY - (c - EY) ≤ 36028797018963968
  --> ⊢ Near τ t (b_back X0 Y0) (b_back X1 Y1) (b_back X2 Y2) (b_back X3 Y3) ((… + 6 * b_squp (d + EY - (c - EY))) / 8 + 10) z
  clear ex ey
  have k1 : 36028797018963968 < b + EX := by rify; /-> ⊢ 36028797018963968 < ↑b + ↑EX -/ linarith only [f, dx, r0]
  have k2 : 36028797018963968 < d + EY ∧ c ≤ d := by rify; /-> ⊢ 36028797018963968 < ↑d + ↑EY ∧ ↑c ≤ ↑d -/ constructor <;> linarith only [g, dy, r1]
  generalize k3 : d + EY - (c - EY) = W at *
  --> W : ℕ;  k3 : d + EY - (c - EY) = W;  sy : W ≤ 36028797018963968
  --> ⊢ Near τ t (b_back X0 Y0) (b_back X1 Y1) (b_back X2 Y2) (b_back X3 Y3) ((… + 6 * b_squp W) / 8 + 10) z
  replace k3 : b + 2 * EX ≤ a + 36028797018963968 ∧ W + c = d + 2 * EY ∧ W ≤ 36028797018963968 := by omega
  clear k1 k2 sx sy
  rify at k3
  --> k3 : ↑b + 2 * ↑EX ≤ ↑a + 36028797018963968 ∧ ↑W + ↑c = ↑d + 2 * ↑EY ∧ ↑W ≤ 36028797018963968
  have bk {X Y : ℕ} (p : (a : ℝ) ≤ X ∧ (X : ℝ) ≤ b) (q : (c : ℝ) ≤ Y ∧ (Y : ℝ) ≤ d) := back_real (X := X) (Y := Y) <| by
    --> X Y : ℕ;  p : ↑a ≤ ↑X ∧ ↑X ≤ ↑b;  q : ↑c ≤ ↑Y ∧ ↑Y ≤ ↑d  ⊢ 9 ≤ backR ↑X ↑Y
    have : |(v - 2 ^ 61) * (Y - v)| ≤ 2 ^ 61 * 36028797018963968 := by
      rw [abs_mul]; /-> ⊢ |v - 2 ^ 61| * |↑Y - v| ≤ 2 ^ 61 * 36028797018963968 -/ gcongr <;> rw [abs_le] <;> constructor <;> linarith only [r1, q, g, dy, k3]
    rw [backR] at r ⊢
    --> r : |z - (5 / 2 * x + 3 * (v - 2 ^ 61) ^ 2 / 2 ^ 60 - 11 * 2 ^ 59)| ≤ 1 / 2
    --> ⊢ 9 ≤ 5 / 2 * ↑X + 3 * (↑Y - 2 ^ 61) ^ 2 / 2 ^ 60 - 11 * 2 ^ 59
    linarith only [(abs_le.1 this).1, (abs_le.1 r).2, r2.1, sq_nonneg (Y - v), p.1, f.2, dx, k3.1]
  --> bk : ∀ {X Y : ℕ}, ↑a ≤ ↑X ∧ ↑X ≤ ↑b → ↑c ≤ ↑Y ∧ ↑Y ≤ ↑d → 0 ≤ backR ↑X ↑Y - ↑(b_back X Y) ∧ backR ↑X ↑Y - ↑(b_back X Y) ≤ 17 / 2
  have m1 := mix4_mem hx.hτ hx.ht (bk f0 g0) (bk f1 g1) (bk f2 g2) (bk f3 g3)
  --> m1 : 0 ≤ mix4 τ t (backR ↑X0 ↑Y0 - ↑(b_back X0 Y0)) (backR ↑X1 ↑Y1 - ↑(b_back X1 Y1)) (backR ↑X2 ↑Y2 - ↑(b_back X2 Y2)) (backR ↑X3 ↑Y3 - ↑(b_back X3 Y3)) ∧ mix4 τ t (backR ↑X0 ↑Y0 - ↑(b_back X0 Y0)) (backR ↑X1 ↑Y1 - ↑(b_back X1 Y1)) (backR ↑X2 ↑Y2 - ↑(b_back X2 Y2)) (backR ↑X3 ↑Y3 - ↑(b_back X3 Y3)) ≤ 17 / 2
  generalize em : mix4 τ t Y0 Y1 Y2 Y3 = m at g dy
  --> m : ℝ;  em : mix4 τ t ↑Y0 ↑Y1 ↑Y2 ↑Y3 = m;  g : ↑c ≤ m ∧ m ≤ ↑d;  dy : -↑EY ≤ v - m ∧ v - m ≤ ↑EY
  have sq {Y : ℝ} (q : c ≤ Y ∧ Y ≤ d) := mul_nonneg (sub_nonneg.2 q.1) (sub_nonneg.2 q.2)
  --> sq : ∀ {Y : ℝ}, ↑c ≤ Y ∧ Y ≤ ↑d → 0 ≤ (Y - ↑c) * (↑d - Y)
  have m2 := hx.hτ.ge (hx.ht.ge (sq g0) (sq g2)) (hx.ht.ge (sq g1) (sq g3))
  --> m2 : 0 ≤ mix τ (mix t ((↑Y0 - ↑c) * (↑d - ↑Y0)) ((↑Y2 - ↑c) * (↑d - ↑Y2))) (mix t ((↑Y1 - ↑c) * (↑d - ↑Y1)) ((↑Y3 - ↑c) * (↑d - ↑Y3)))
  replace sq (Y : ℝ) := sq_nonneg (Y - m)
  --> sq : ∀ (Y : ℝ), 0 ≤ (Y - m) ^ 2
  have m3 := hx.hτ.ge (hx.ht.ge (sq Y0) (sq Y2)) (hx.ht.ge (sq Y1) (sq Y3))
  --> m3 : 0 ≤ mix τ (mix t ((↑Y0 - m) ^ 2) ((↑Y2 - m) ^ 2)) (mix t ((↑Y1 - m) ^ 2) ((↑Y3 - m) ^ 2))
  obtain ⟨V, eV⟩ : ∃ V, V = mix4 τ t (Y0 ^ 2) (Y1 ^ 2) (Y2 ^ 2) (Y3 ^ 2) - m ^ 2 := ⟨_, rfl⟩
  simp only [mix4, mix] at em eV m1 m2 m3
  --> m1 : 0 ≤ (1 - τ) * ((1 - t) * (backR ↑X0 ↑Y0 - ↑(b_back X0 Y0)) + t * (backR ↑X2 ↑Y2 - ↑(b_back X2 Y2))) + τ * ((1 - t) * (backR ↑X1 ↑Y1 - ↑(b_back X1 Y1)) + t * (backR ↑X3 ↑Y3 - ↑(b_back X3 Y3))) ∧ (1 - τ) * ((1 - t) * (backR ↑X0 ↑Y0 - ↑(b_back X0 Y0)) + t * (backR ↑X2 ↑Y2 - ↑(b_back X2 Y2))) + τ * ((1 - t) * (backR ↑X1 ↑Y1 - ↑(b_back X1 Y1)) + t * (backR ↑X3 ↑Y3 - ↑(b_back X3 Y3))) ≤ 17 / 2
  --> em : (1 - τ) * ((1 - t) * ↑Y0 + t * ↑Y2) + τ * ((1 - t) * ↑Y1 + t * ↑Y3) = m
  --> m2 : 0 ≤ (1 - τ) * ((1 - t) * ((↑Y0 - ↑c) * (↑d - ↑Y0)) + t * ((↑Y2 - ↑c) * (↑d - ↑Y2))) + τ * ((1 - t) * ((↑Y1 - ↑c) * (↑d - ↑Y1)) + t * ((↑Y3 - ↑c) * (↑d - ↑Y3)))
  --> m3 : 0 ≤ (1 - τ) * ((1 - t) * (↑Y0 - m) ^ 2 + t * (↑Y2 - m) ^ 2) + τ * ((1 - t) * (↑Y1 - m) ^ 2 + t * (↑Y3 - m) ^ 2)
  --> eV : V = (1 - τ) * ((1 - t) * ↑Y0 ^ 2 + t * ↑Y2 ^ 2) + τ * ((1 - t) * ↑Y1 ^ 2 + t * ↑Y3 ^ 2) - m ^ 2
  have v1 : 0 ≤ V := by linear_combination m3 - eV - 2 * m * em
  have v2 : V ≤ (d - c) ^ 2 / 4 := by linear_combination m2 + eV + (c + d) * em + sq ((c + d) / 2)
  have v3 : ((d : ℝ) - c) ^ 2 ≤ W ^ 2 ∧ (2 * (v - m)) ^ 2 ≤ W ^ 2 := by constructor <;> apply sq_le_sq' <;> linarith only [g, dy, k3]
  have v4 : |(m - 2 ^ 61) * (v - m)| ≤ (72057594037927936 : ℝ) * ((b_dist Y0 2305843009213693952 / 72057594037927936 : ℕ) + 2) * EY := by
    have := (fdiv (b_dist Y0 2305843009213693952) 72057594037927936).2
    --> this : ↑(b_dist Y0 2305843009213693952) + 1 ≤ ↑72057594037927936 * (↑(b_dist Y0 2305843009213693952 / 72057594037927936) + 1)
    rw [cast_dist, ← le_sub_iff_add_le, abs_le] at this
    --> this : -(… - 1) ≤ ↑Y0 - ↑2305843009213693952 ∧ ↑Y0 - ↑2305843009213693952 ≤ ↑72057594037927936 * (↑(b_dist Y0 2305843009213693952 / 72057594037927936) + 1) - 1
    rw [abs_mul]; /-> ⊢ |m - 2 ^ 61| * |v - m| ≤ 72057594037927936 * (↑(b_dist Y0 2305843009213693952 / 72057594037927936) + 2) * ↑EY -/ gcongr <;> rw [abs_le] <;> constructor <;> linarith only [this, g0, g, dy, k3]
  have v5 := (fdiv (20 * EX + 3 * (b_dist Y0 2305843009213693952 / 72057594037927936 + 2) * EY + 6 * b_squp W) 8).2
  --> v5 : ↑(20 * EX + 3 * (b_dist Y0 2305843009213693952 / 72057594037927936 + 2) * EY + 6 * b_squp W) + 1 ≤ ↑8 * (↑((20 * EX + 3 * (b_dist Y0 2305843009213693952 / 72057594037927936 + 2) * EY + 6 * b_squp W) / 8) + 1)
  refine ⟨hx.hτ, hx.ht, ?_⟩
  --> ⊢ |z - mix4 τ t ↑(b_back X0 Y0) ↑(b_back X1 Y1) ↑(b_back X2 Y2) ↑(b_back X3 Y3)| ≤ ↑…
  simp only [mix4, mix, backR, abs_le] at m1 r dx v4 ⊢
  --> dx : -↑EX ≤ x - ((1 - τ) * ((1 - t) * ↑X0 + t * ↑X2) + τ * ((1 - t) * ↑X1 + t * ↑X3)) ∧ x - ((1 - τ) * ((1 - t) * ↑X0 + t * ↑X2) + τ * ((1 - t) * ↑X1 + t * ↑X3)) ≤ ↑EX
  --> r : -(1 / 2) ≤ z - (5 / 2 * x + 3 * (v - 2 ^ 61) ^ 2 / 2 ^ 60 - 11 * 2 ^ 59) ∧ z - (5 / 2 * x + 3 * (v - 2 ^ 61) ^ 2 / 2 ^ 60 - 11 * 2 ^ 59) ≤ 1 / 2
  --> v4 : -(… * ↑EY) ≤ (m - 2 ^ 61) * (v - m) ∧ (m - 2 ^ 61) * (v - m) ≤ 72057594037927936 * (↑(b_dist Y0 2305843009213693952 / 72057594037927936) + 2) * ↑EY
  --> ⊢ -… ≤ z - ((1 - τ) * ((1 - t) * ↑(b_back X0 Y0) + t * ↑(b_back X2 Y2)) + τ * ((1 - t) * ↑(b_back X1 Y1) + t * ↑(b_back X3 Y3))) ∧ z - ((1 - τ) * ((1 - t) * ↑(b_back X0 Y0) + t * ↑(b_back X2 Y2)) + τ * ((1 - t) * ↑(b_back X1 Y1) + t * ↑(b_back X3 Y3))) ≤ ↑((20 * EX + 3 * (b_dist Y0 2305843009213693952 / 72057594037927936 + 2) * EY + 6 * b_squp W) / 8 + 10)
  push_cast at v5 ⊢
  --> v5 : 20 * ↑EX + 3 * (↑(b_dist Y0 2305843009213693952 / 72057594037927936) + 2) * ↑EY + 6 * ↑(b_squp W) + 1 ≤ 8 * …
  --> ⊢ -(↑(… / 8) + 10) ≤ … ∧ … ≤ ↑(… / 8) + 10
  constructor <;> linarith only [m1, r, dx, em, eV, v1, v2, v3, v4, v5, squp_real W, sq v]

def Bent (τ t : ℝ) (X0 X1 X2 X3 K E : ℕ) (v : ℝ) : Prop := Near τ t X0 X1 X2 X3 E (v + 4 * τ * (1 - τ) * (K - 2305843009213693952))

theorem U.bump (h : U τ) (ha : |a| ≤ b) : -b ≤ 4 * τ * (1 - τ) * a ∧ 4 * τ * (1 - τ) * a ≤ b := by
  rw [← abs_le, abs_mul]
  --> ⊢ |4 * τ * (1 - τ)| * |a| ≤ b
  refine (mul_le_of_le_one_left (abs_nonneg a) (abs_le.2 ?_)).trans ha
  --> ⊢ -1 ≤ 4 * τ * (1 - τ) ∧ 4 * τ * (1 - τ) ≤ 1
  constructor <;> linarith [mul_nonneg h.1 (sub_nonneg.2 h.2), sq_nonneg (2 * τ - 1)]

theorem Bent.near (h : Bent τ t X0 X1 X2 X3 K E v) : Near τ t X0 X1 X2 X3 (E + b_dist K 2305843009213693952) v := by
  refine ⟨h.hτ, h.ht, abs_le.2 ?_⟩
  --> ⊢ -↑(E + b_dist K 2305843009213693952) ≤ v - mix4 τ t ↑X0 ↑X1 ↑X2 ↑X3 ∧ v - mix4 τ t ↑X0 ↑X1 ↑X2 ↑X3 ≤ ↑(E + b_dist K 2305843009213693952)
  have := h.hτ.bump (cast_dist K 2305843009213693952).ge
  --> this : -↑(b_dist K 2305843009213693952) ≤ 4 * τ * (1 - τ) * (↑K - ↑2305843009213693952) ∧ 4 * τ * (1 - τ) * (↑K - ↑2305843009213693952) ≤ ↑(b_dist K 2305843009213693952)
  push_cast at this ⊢
  --> this : -↑(b_dist K 2305843009213693952) ≤ 4 * τ * (1 - τ) * (↑K - 2305843009213693952) ∧ 4 * τ * (1 - τ) * (↑K - 2305843009213693952) ≤ ↑(b_dist K 2305843009213693952)
  --> ⊢ -(↑E + ↑(b_dist K 2305843009213693952)) ≤ v - mix4 τ t ↑X0 ↑X1 ↑X2 ↑X3 ∧ v - mix4 τ t ↑X0 ↑X1 ↑X2 ↑X3 ≤ ↑E + ↑(b_dist K 2305843009213693952)
  constructor <;> linarith [abs_le.1 h.le]

theorem pt_real (hi : i ≤ 1048576) (h : b_pt A B K i ≠ 0) :
    |b_pt A B K i - (mix (i / 1048576) A B - 4 * (i / 1048576) * (1 - i / 1048576) * (K - 2305843009213693952))| ≤ 2 := by
  simp only [b_pt] at h ⊢
  --> h : (if i = 0 then A else if 1048576 - i = 0 then B else v_mul A ((1048576 - i) * 1099511627776) + v_mul B (i * 1099511627776) + i * (1048576 - i) * 8388608 - v_mul K (i * (1048576 - i) * 4194304)) ≠ 0
  --> ⊢ |↑(if i = 0 then A else if 1048576 - i = 0 then B else v_mul A ((1048576 - i) * 1099511627776) + v_mul B (i * 1099511627776) + i * (1048576 - i) * 8388608 - v_mul K (i * (1048576 - i) * 4194304)) - …| ≤ 2
  split_ifs at h ⊢ with a b
  --> a : i = 0;  h : A ≠ 0
  --> ⊢ |↑A - (mix (↑i / 1048576) ↑A ↑B - 4 * (↑i / 1048576) * (1 - ↑i / 1048576) * (↑K - 2305843009213693952))| ≤ 2
  · simp [a, mix]
  --> a : ¬i = 0;  b : 1048576 - i = 0;  h : B ≠ 0
  --> ⊢ |↑B - (mix (↑i / 1048576) ↑A ↑B - 4 * (↑i / 1048576) * (1 - ↑i / 1048576) * (↑K - 2305843009213693952))| ≤ 2
  · simp [show i = 1048576 by omega, mix]
  --> a : ¬i = 0;  b : ¬1048576 - i = 0
  --> h : v_mul A ((1048576 - i) * 1099511627776) + v_mul B (i * 1099511627776) + i * (1048576 - i) * 8388608 - v_mul K (i * (1048576 - i) * 4194304) ≠ 0
  --> ⊢ |↑(… - …) - …| ≤ 2
  have := And.intro (v_mul_real A ((1048576 - i) * 1099511627776)) (And.intro (v_mul_real B (i * 1099511627776)) (v_mul_real K (i * (1048576 - i) * 4194304)))
  rw [Nat.cast_sub (Nat.lt_of_sub_ne_zero h).le, mix, abs_le]
  --> ⊢ -2 ≤ ↑(… + i * (1048576 - i) * 8388608) - ↑(v_mul K (i * (1048576 - i) * 4194304)) - ((1 - ↑i / 1048576) * ↑A + ↑i / 1048576 * ↑B - …) ∧ ↑(v_mul A ((1048576 - i) * 1099511627776) + v_mul B (i * 1099511627776) + i * (1048576 - i) * 8388608) - ↑(v_mul K (i * (1048576 - i) * 4194304)) - ((1 - ↑i / 1048576) * ↑A + ↑i / 1048576 * ↑B - 4 * (↑i / 1048576) * (1 - ↑i / 1048576) * (↑K - 2305843009213693952)) ≤ 2
  push_cast [hi] at this ⊢
  --> ⊢ -2 ≤ ↑(v_mul A ((1048576 - i) * 1099511627776)) + ↑(v_mul B (i * 1099511627776)) + ↑i * (1048576 - ↑i) * 8388608 - … - … ∧ ↑(v_mul A ((1048576 - i) * 1099511627776)) + ↑(v_mul B (i * 1099511627776)) + ↑i * (1048576 - ↑i) * 8388608 - … - … ≤ 2
  constructor <;> linarith

theorem bend_real (K : ℕ) (hi : i ≤ 1048576) : |b_bend K i - 2305843009213693952 - (i / 1048576 : ℝ) ^ 2 * (K - 2305843009213693952)| ≤ 1 := by
  rw [b_bend]
  --> ⊢ |↑(if i = 1048576 then K else v_mul K (i * i * 1048576) + (1099511627776 - i * i) * 2097152) - 2305843009213693952 - …| ≤ 1
  split_ifs with a
  --> a : i = 1048576  ⊢ |↑K - 2305843009213693952 - (↑i / 1048576) ^ 2 * (↑K - 2305843009213693952)| ≤ 1
  · simp [a]
  --> a : ¬i = 1048576
  --> ⊢ |↑(v_mul K (i * i * 1048576) + (1099511627776 - i * i) * 2097152) - 2305843009213693952 - …| ≤ 1
  have := v_mul_real K (i * i * 1048576)
  --> this : ↑(v_mul K (i * i * 1048576)) ≤ ↑K / 2 ^ 60 * ↑(i * i * 1048576) ∧ ↑K / 2 ^ 60 * ↑(i * i * 1048576) < ↑(v_mul K (i * i * 1048576)) + 1
  push_cast [show i * i ≤ 1099511627776 from Nat.mul_le_mul hi hi, abs_le] at this ⊢
  --> this : ↑(v_mul K (i * i * 1048576)) ≤ ↑K / 2 ^ 60 * (↑i * ↑i * 1048576) ∧ ↑K / 2 ^ 60 * (↑i * ↑i * 1048576) < ↑(v_mul K (i * i * 1048576)) + 1
  --> ⊢ -1 ≤ ↑(v_mul K (i * i * 1048576)) + (1099511627776 - ↑i * ↑i) * 2097152 - 2305843009213693952 - … ∧ ↑(v_mul K (i * i * 1048576)) + (1099511627776 - ↑i * ↑i) * 2097152 - 2305843009213693952 - (↑i / 1048576) ^ 2 * (↑K - 2305843009213693952) ≤ 1
  constructor <;> linarith

theorem Bent.zoom (h : Bent τ t X0 X1 X2 X3 K E v) (u : U τ') (e : 1048576 * τ = mix τ' lo hi) (h1 : lo ≤ hi) (h2 : hi ≤ 1048576)
    (h0 : b_min (b_pt X0 X1 K lo) (b_pt X0 X1 K hi) (b_pt X2 X3 K lo) (b_pt X2 X3 K hi) 0 ≠ 0) :
    Bent τ' t (b_pt X0 X1 K lo) (b_pt X0 X1 K hi) (b_pt X2 X3 K lo) (b_pt X2 X3 K hi) (b_bend K (hi - lo)) (E + 3) v := by
  simp only [b_min, Nat.sub_zero, ne_eq, Nat.min_eq_zero_iff, not_or] at h0
  --> h0 : (¬b_pt X0 X1 K lo = 0 ∧ ¬b_pt X2 X3 K lo = 0) ∧ ¬b_pt X0 X1 K hi = 0 ∧ ¬b_pt X2 X3 K hi = 0
  have f {A B i} (hi h) := abs_le.1 (pt_real (A := A) (B := B) (K := K) (i := i) hi h)
  --> f : ∀ {A B i : ℕ}, i ≤ 1048576 → b_pt A B K i ≠ 0 → -2 ≤ ↑(b_pt A B K i) - (mix (↑i / 1048576) ↑A ↑B - 4 * (↑i / 1048576) * (1 - ↑i / 1048576) * (↑K - 2305843009213693952)) ∧ ↑(b_pt A B K i) - (mix (↑i / 1048576) ↑A ↑B - 4 * (↑i / 1048576) * (1 - ↑i / 1048576) * (↑K - 2305843009213693952)) ≤ 2
  have g1 := mix4_mem u h.ht (f (h1.trans h2) h0.1.1) (f h2 h0.2.1) (f (h1.trans h2) h0.1.2) (f h2 h0.2.2)
  have g2 := u.bump (bend_real (i := hi - lo) K (by omega))
  --> g2 : -1 ≤ 4 * τ' * (1 - τ') * (↑(b_bend K (hi - lo)) - 2305843009213693952 - (↑(hi - lo) / 1048576) ^ 2 * (↑K - 2305843009213693952)) ∧ 4 * τ' * (1 - τ') * (↑(b_bend K (hi - lo)) - 2305843009213693952 - (↑(hi - lo) / 1048576) ^ 2 * (↑K - 2305843009213693952)) ≤ 1
  have g3 := abs_le.1 h.le
  --> g3 : -↑E ≤ v + 4 * τ * (1 - τ) * (↑K - 2305843009213693952) - mix4 τ t ↑X0 ↑X1 ↑X2 ↑X3 ∧ v + 4 * τ * (1 - τ) * (↑K - 2305843009213693952) - mix4 τ t ↑X0 ↑X1 ↑X2 ↑X3 ≤ ↑E
  rw [show τ = mix τ' lo hi / 1048576 by linarith] at g3
  --> g3 : -↑E ≤ v + 4 * (mix τ' ↑lo ↑hi / 1048576) * (1 - mix τ' ↑lo ↑hi / 1048576) * (↑K - 2305843009213693952) - mix4 (mix τ' ↑lo ↑hi / 1048576) t ↑X0 ↑X1 ↑X2 ↑X3 ∧ v + 4 * (mix τ' ↑lo ↑hi / 1048576) * (1 - mix τ' ↑lo ↑hi / 1048576) * (↑K - 2305843009213693952) - mix4 (mix τ' ↑lo ↑hi / 1048576) t ↑X0 ↑X1 ↑X2 ↑X3 ≤ ↑E
  refine ⟨u, h.ht, abs_le.2 ?_⟩
  --> ⊢ -↑(E + 3) ≤ v + 4 * τ' * (1 - τ') * (↑(b_bend K (hi - lo)) - 2305843009213693952) - mix4 τ' t ↑(b_pt X0 X1 K lo) ↑(b_pt X0 X1 K hi) ↑(b_pt X2 X3 K lo) ↑(b_pt X2 X3 K hi) ∧ v + 4 * τ' * (1 - τ') * (↑(b_bend K (hi - lo)) - 2305843009213693952) - mix4 τ' t ↑(b_pt X0 X1 K lo) ↑(b_pt X0 X1 K hi) ↑(b_pt X2 X3 K lo) ↑(b_pt X2 X3 K hi) ≤ ↑(E + 3)
  simp only [mix4, mix] at g1 g3 ⊢
  --> ⊢ -↑(E + 3) ≤ … - ((1 - τ') * ((1 - t) * ↑(b_pt X0 X1 K lo) + t * ↑(b_pt X2 X3 K lo)) + τ' * ((1 - t) * ↑(b_pt X0 X1 K hi) + t * ↑(b_pt X2 X3 K hi))) ∧ … - ((1 - τ') * ((1 - t) * ↑(b_pt X0 X1 K lo) + t * ↑(b_pt X2 X3 K lo)) + τ' * ((1 - t) * ↑(b_pt X0 X1 K hi) + t * ↑(b_pt X2 X3 K hi))) ≤ ↑(E + 3)
  push_cast [h1] at g2 ⊢
  --> g2 : -1 ≤ 4 * τ' * (1 - τ') * (… - ((↑hi - ↑lo) / 1048576) ^ 2 * (↑K - 2305843009213693952)) ∧ 4 * τ' * (1 - τ') * (… - ((↑hi - ↑lo) / 1048576) ^ 2 * (↑K - 2305843009213693952)) ≤ 1
  --> ⊢ -(↑E + 3) ≤ … ∧ … ≤ ↑E + 3
  exact ⟨by linear_combination g1.2 + g2.1 + g3.1, by linear_combination g1.1 + g2.2 + g3.2⟩

theorem Cov.clamp (h : Cov R τ) (u : U τ) : 1048576 * τ ≤ (min (R % 4294967296) 1048576 : ℕ) := by
  push_cast; /-> ⊢ 1048576 * τ ≤ min (↑(R % 4294967296)) 1048576 -/ exact le_min h.2.2 (by linarith [u.2])

theorem unzoom_le (lo d R : ℕ) : b_unzoom lo d R % 4294967296 ≤ lo + d := by
  have := Nat.mul_le_mul_right d (min_le_right (R % 4294967296) 1048576)
  --> this : min (R % 4294967296) 1048576 * d ≤ 1048576 * d
  rw [b_unzoom]; /-> ⊢ (if R = 0 then 0 else (lo + R / 4294967296 * d / 1048576) * 4294967296 + (lo + (min (R % 4294967296) 1048576 * d + 1048575) / 1048576)) % 4294967296 ≤ lo + d -/ split_ifs <;> omega

theorem Cov.unzoom (h : Cov R τ') (u : U τ') (e : 1048576 * τ = mix τ' lo hi) (h0 : 0 < hi) (h1 : lo ≤ hi) (h2 : hi ≤ 1048576) :
    Cov (b_unzoom lo (hi - lo) R) τ := by
  obtain ⟨d, rfl⟩ := Nat.exists_eq_add_of_le h1
  --> d : ℕ;  e : 1048576 * τ = mix τ' ↑lo ↑(lo + d);  h0 : 0 < lo + d;  h1 : lo ≤ lo + d
  --> h2 : lo + d ≤ 1048576  ⊢ Cov (b_unzoom lo (lo + d - lo) R) τ
  rw [b_unzoom, if_neg h.1, Nat.add_sub_cancel_left]
  --> ⊢ Cov ((lo + R / 4294967296 * d / 1048576) * 4294967296 + (lo + (min (R % 4294967296) 1048576 * d + 1048575) / 1048576)) τ
  have g1 := Nat.mul_le_mul_right d (min_le_right (R % 4294967296) 1048576)
  --> g1 : min (R % 4294967296) 1048576 * d ≤ 1048576 * d
  have g2 := Nat.le_mul_of_pos_left d (lt_min h.pos (show 0 < 1048576 by decide))
  --> g2 : d ≤ min (R % 4294967296) 1048576 * d
  have g3 := mul_le_mul_of_nonneg_right h.2.1 d.cast_nonneg
  --> g3 : ↑(R / 4294967296) * ↑d ≤ 1048576 * τ' * ↑d
  have g4 := mul_le_mul_of_nonneg_right (h.clamp u) d.cast_nonneg
  --> g4 : 1048576 * τ' * ↑d ≤ ↑(min (R % 4294967296) 1048576) * ↑d
  generalize min (R % 4294967296) 1048576 = b, R / 4294967296 = a at *
  --> b a : ℕ;  g1 : b * d ≤ 1048576 * d;  g2 : d ≤ b * d;  g3 : ↑a * ↑d ≤ 1048576 * τ' * ↑d
  --> g4 : 1048576 * τ' * ↑d ≤ ↑b * ↑d
  --> ⊢ Cov ((lo + a * d / 1048576) * 4294967296 + (lo + (b * d + 1048575) / 1048576)) τ
  have f := And.intro (fdiv (a * d) 1048576).1 (fdiv (b * d + 1048575) 1048576).2
  --> f : ↑1048576 * ↑(a * d / 1048576) ≤ ↑(a * d) ∧ ↑(b * d + 1048575) + 1 ≤ ↑1048576 * (↑((b * d + 1048575) / 1048576) + 1)
  rw [mix] at e
  --> e : 1048576 * τ = (1 - τ') * ↑lo + τ' * ↑(lo + d)
  push_cast at e f
  --> e : 1048576 * τ = (1 - τ') * ↑lo + τ' * (↑lo + ↑d)
  --> f : 1048576 * ↑(a * d / 1048576) ≤ ↑a * ↑d ∧ ↑b * ↑d + 1048575 + 1 ≤ 1048576 * …
  apply cov_mk (by omega) (by omega) <;> push_cast <;> linarith

theorem Near.half (hx : Near τ t X0 X1 X2 X3 E v) :
    (t ≤ 1 / 2 → Near τ (2 * t) X0 X1 ((X0 + X2) / 2) ((X1 + X3) / 2) (E + 1) v) ∧
    (1 / 2 ≤ t → Near τ (2 * t - 1) ((X0 + X2) / 2) ((X1 + X3) / 2) X2 X3 (E + 1) v) := by
  have f (X : ℕ) : 0 ≤ (X : ℝ) / 2 - (X / 2 : ℕ) ∧ (X : ℝ) / 2 - (X / 2 : ℕ) ≤ 1 := by constructor <;> linarith [fdiv X 2]
  have z : U 0 := ⟨le_rfl, zero_le_one⟩
  have g := abs_le.1 hx.le
  --> g : -↑E ≤ v - mix4 τ t ↑X0 ↑X1 ↑X2 ↑X3 ∧ v - mix4 τ t ↑X0 ↑X1 ↑X2 ↑X3 ≤ ↑E
  obtain ⟨t0, t1⟩ := hx.ht
  --> t0 : 0 ≤ t;  t1 : t ≤ 1
  constructor <;> intro h <;> [have u : U (2 * t) := ⟨by linarith, by linarith⟩; have u : U (2 * t - 1) := ⟨by linarith, by linarith⟩] <;>
    [have := mix4_mem hx.hτ u z z (f (X0 + X2)) (f (X1 + X3)); have := mix4_mem hx.hτ u (f (X0 + X2)) (f (X1 + X3)) z z]
  --> h : t ≤ 1 / 2;  u : U (2 * t)
  --> this : 0 ≤ mix4 τ (2 * t) 0 0 (↑(X0 + X2) / 2 - ↑((X0 + X2) / 2)) (↑(X1 + X3) / 2 - ↑((X1 + X3) / 2)) ∧ mix4 τ (2 * t) 0 0 (↑(X0 + X2) / 2 - ↑((X0 + X2) / 2)) (↑(X1 + X3) / 2 - ↑((X1 + X3) / 2)) ≤ 1
  --> ⊢ Near τ (2 * t) X0 X1 ((X0 + X2) / 2) ((X1 + X3) / 2) (E + 1) v
  all_goals
    refine ⟨hx.hτ, u, abs_le.2 ?_⟩
    simp only [mix4, mix] at g this ⊢
    push_cast at this ⊢
    constructor <;> linarith only [g, this]

end
end Hen.B
end

section -- X.Core
/-! The rules used by the proofs that tools/X/xc.py writes, and the reader for those proofs.  See docs/X.md.  Owner: helper7. -/

namespace Hen.X

section
open Lean Meta Elab Term

/-- One entry of a proof: an operation applied to earlier entries. -/
def entry (op : Nat) (a : Array Expr) : MetaM Expr := do
  match op with
  | 0 => return a[0]!.beta (a.extract 1)
  | 2 => let d ← a[0]!.fvarId!.getDecl; return .lam `x d.type (a[1]!.abstract #[a[0]!]) .default
  | 3 => let d ← a[0]!.fvarId!.getDecl; return .letE `x d.type a[1]! (a[2]!.abstract #[a[0]!]) false
  | 4 => return a[0]!.consumeMData.appFn!
  | 5 => return a[0]!.consumeMData.appArg!
  | 6 => return a[0]!.consumeMData.bindingDomain!
  | 7 => let e := a[0]!.consumeMData; return (if e.isLet then e.letBody! else e.bindingBody!).instantiate1 a[1]!
  | 8 => return (← delta? a[0]!.consumeMData).get!
  | 9 => inferType a[0]!
  | 10 => mkCongr a[0]! a[1]!
  | 13 => return mkAppN a[0]! (a.extract 1)
  | 14 => return a[0]!.consumeMData.letValue!
  | _ => mkEqRefl a[0]!

/-- Builds a term from the list of its subterms.  Only the kernel checks it. -/
elab "x_proof%" s:str : term <= goal => do
  let .ok (.arr items) := Json.parse s.getString | throwError "bad proof"
  let mut es := #[← instantiateMVars goal]
  let mut lctx ← getLCtx
  for item in items do
    let e ← match item with
      | .num n => pure (mkRawNatLit n.mantissa.toNat)
      | .str t => instantiateMVars (← elabTermAndSynthesize (← ofExcept (Parser.runParserCategory (← getEnv) `term t)) none)
      | .arr js =>
        let ns := js.map fun | .num n => n.mantissa.toNat | _ => 0
        let a := (ns.extract 1).map fun n => es[es.size - n]!
        if ns[0]! == 1 then
          let x ← mkFreshFVarId
          lctx := lctx.mkLocalDecl x `x a[0]!
          pure (.fvar x)
        else withLCtx' lctx (entry ns[0]! a)
      | _ => throwError "bad entry"
    es := es.push e
  return mkApp2 (.const ``id [.zero]) es[0]! es.back!

end

noncomputable section

inductive E
  | zero | one | nat (n : ℕ) | np (n k : ℕ) | var (k : ℕ) | neg (a : E) | add (a b : E) | sub (a b : E) | mul (a b : E)
  | dv (a : E) (n : ℕ) | dp (a : E) (n k : ℕ) | pow (a : E) (k : ℕ)

abbrev den (ρ : ℕ → ℕ) (e : E) : ℝ :=
  E.rec 0 1 (fun n => n) (fun n k => (n : ℝ) ^ k) (fun k => ρ k) (fun _ x => -x) (fun _ _ x y => x + y) (fun _ _ x y => x - y)
    (fun _ _ x y => x * y) (fun _ n x => x / n) (fun _ n k x => x / (n : ℝ) ^ k) (fun _ k x => x ^ k) e

inductive T | leaf (v : ℕ) | node (p : ℕ) (l r : T)

def T.get (t : T) : ℕ → ℕ := T.rec (fun v _ => v) (fun p _ _ l r k => Bool.rec (l k) (r k) (p.ble k)) t

/-- A sum of terms `(p - n) / d` times the monomial whose variables are the prime factors of `k`. -/
inductive P | nil | cons (k p n d : ℕ) (t : P)

def sieve : ℕ := 319640812871968885546407…(212 characters)

def key (k : ℕ) : ℕ := Bool.rec (Nat.nth Nat.Prime (k + 262144)) k (Nat.beq (Nat.add (k.gcd sieve) (Nat.add (Nat.sub 2 k) (k.div 262144))) 1)

theorem key_cases (k : ℕ) : key k = Nat.nth Nat.Prime (k + 262144) ∨ key k = k ∧ k < 262144 ∧ k.Prime := by
  unfold key
  --> ⊢ Bool.rec (Nat.nth Nat.Prime (k + 262144)) k (((k.gcd sieve).add ((Nat.sub 2 k).add (k.div 262144))).beq 1) = Nat.nth Nat.Prime (k + 262144) ∨ Bool.rec (Nat.nth Nat.Prime (k + 262144)) k (((k.gcd sieve).add ((Nat.sub 2 k).add (k.div 262144))).beq 1) = k ∧ k < 262144 ∧ Nat.Prime k
  cases h : Nat.beq _ 1
  --> h : ((k.gcd sieve).add ((Nat.sub 2 k).add (k.div 262144))).beq 1 = false
  --> ⊢ Bool.rec (Nat.nth Nat.Prime (k + 262144)) k false = Nat.nth Nat.Prime (k + 262144) ∨ Bool.rec (Nat.nth Nat.Prime (k + 262144)) k false = k ∧ k < 262144 ∧ Nat.Prime k
  · exact .inl rfl
  --> h : ((k.gcd sieve).add ((Nat.sub 2 k).add (k.div 262144))).beq 1 = true
  --> ⊢ Bool.rec (Nat.nth Nat.Prime (k + 262144)) k true = Nat.nth Nat.Prime (k + 262144) ∨ Bool.rec (Nat.nth Nat.Prime (k + 262144)) k true = k ∧ k < 262144 ∧ Nat.Prime k
  have h : k.gcd sieve + (2 - k + k / 262144) = 1 := Nat.eq_of_beq_eq_true h
  have h0 : 0 < k.gcd sieve := Nat.gcd_pos_of_pos_right _ (by decide +kernel)
  have hs : ∀ m < 512, 2 ≤ m → m.gcd sieve ≠ 1 := by decide +kernel
  refine .inr ⟨rfl, by omega, Nat.prime_def_le_sqrt.2 ⟨by omega, fun m a b c => ?_⟩⟩
  --> m : ℕ;  a : 2 ≤ m;  b : m ≤ k.sqrt;  c : m ∣ k  ⊢ False
  exact hs m (b.trans_lt (Nat.sqrt_lt.2 (by omega))) a (Nat.Coprime.coprime_dvd_left c (show k.gcd sieve = 1 by omega))

theorem exists_hom (ρ : ℕ → ℕ) : ∃ φ : ℕ →* ℝ, ∀ k, φ (key k) = ρ k := by
  have m := Nat.nth_strictMono Nat.infinite_setOfPred_prime
  --> m : StrictMono (Nat.nth fun p => Nat.Prime p)
  have inj : key.Injective := fun a b h => by
    --> a b : ℕ;  h : key a = key b  ⊢ a = b
    have : a + 262144 ≤ Nat.nth Nat.Prime _ := m.le_apply
    --> this : a + 262144 ≤ Nat.nth Nat.Prime (a + 262144)
    have : b + 262144 ≤ Nat.nth Nat.Prime _ := m.le_apply
    --> this : b + 262144 ≤ Nat.nth Nat.Prime (b + 262144)
    have : Nat.nth Nat.Prime (a + 262144) = Nat.nth Nat.Prime (b + 262144) → _ := fun h => m.injective h
    --> this : Nat.nth Nat.Prime (a + 262144) = Nat.nth Nat.Prime (b + 262144) → a + 262144 = b + 262144
    rcases key_cases a with _ | ⟨_, _, -⟩ <;> rcases key_cases b with _ | ⟨_, _, -⟩ <;> omega
  refine ⟨⟨⟨fun n => if n = 0 then 0 else (n.primeFactorsList.map fun p => (ρ (key.invFun p) : ℝ)).prod, by simp⟩, fun a b => ?_⟩, fun k => ?_⟩
  --> a b : ℕ  ⊢ (long)
  · by_cases ha : a = 0; /-> ha : a = 0  ⊢ (long) -/ · simp [ha]
    --> ha : ¬a = 0  ⊢ (long)
    by_cases hb : b = 0; /-> hb : b = 0  ⊢ (long) -/ · simp [hb]
    --> hb : ¬b = 0  ⊢ (long)
    simp [ha, hb, ((Nat.perm_primeFactorsList_mul ha hb).map _).prod_eq]
  --> k : ℕ
  --> ⊢ { toFun := fun n => if n = 0 then 0 else (List.map (fun p => ↑(ρ (Function.invFun key p))) n.primeFactorsList).prod, map_one' := ⋯, map_mul' := ⋯ } (key k) = ↑(ρ k)
  · have p : (key k).Prime := by rcases key_cases k with h | ⟨h, -, p⟩ <;> simp [*]
    simp [p.ne_zero, Nat.primeFactorsList_prime p, Function.leftInverse_invFun inj k]

namespace P

def val (φ : ℕ →* ℝ) : P → ℝ
  | nil => 0
  | cons k p n d t => (p - n) / d * φ k + t.val φ

def neg (a : P) : P := P.rec nil (fun k p n d _ t => cons k n p d t) a

def dv (m : ℕ) (a : P) : P := P.rec nil (fun k p n d _ t => cons k p n (d.mul m) t) a

def scale (k p n d : ℕ) (a : P) : P :=
  P.rec nil (fun l q m e _ t => cons (k.mul l) ((p.mul q).add (n.mul m)) ((p.mul m).add (n.mul q)) (d.mul e) t) a

def push (k p n d : ℕ) (t : P) : P := Bool.rec (cons k p n d t) t (p.beq n)

def join (k p n d q m e : ℕ) (t : P) : P :=
  Bool.rec (push k ((p.mul e).add (q.mul d)) ((n.mul e).add (m.mul d)) (d.mul e) t) (cons k p n d (cons k q m e t)) ((d.mul e).beq (nat_lit 0))

def step (k p n d : ℕ) (f : P → P) (l q m e : ℕ) (t r : P) : P :=
  Bool.rec (cons l q m e r) (Bool.rec (cons k p n d (f (cons l q m e t))) (join k p n d q m e (f t)) (k.beq l)) (k.ble l)

def add (a : P) : P → P := P.rec (fun b => b) (fun k p n d t f b => P.rec (cons k p n d t) (step k p n d f) b) a

def mul (a b : P) : P := P.rec nil (fun k p n d _ t => add (scale k p n d b) t) a

def unit (k n : ℕ) : P := cons k n (nat_lit 0) (nat_lit 1) nil

def const (n : ℕ) : P := push (nat_lit 1) n (nat_lit 0) (nat_lit 1) nil

def isZero (a : P) : Bool := P.rec true (fun _ _ _ _ _ _ => false) a

def nonneg (a : P) : Bool := P.rec true (fun k p n _ t _ => Bool.rec false t.isZero ((k.add (k.mul (n.sub p))).beq (nat_lit 1))) a

variable (φ : ℕ →* ℝ) (k p n d q m e : ℕ) (a b : P)

theorem val_neg : a.neg.val φ = -a.val φ := by
  unfold neg; /-> ⊢ val φ (rec nil (fun k p n d x t => cons k n p d t) a) = -val φ a -/ induction a <;> simp only [val, *] <;> ring

theorem val_dv : (a.dv m).val φ = a.val φ / m := by
  unfold dv; /-> ⊢ val φ (rec nil (fun k p n d x t => cons k p n (d.mul m) t) a) = val φ a / ↑m -/ induction a <;> simp only [val, *] <;> push_cast [Nat.mul_eq] <;> ring

theorem val_scale : (scale k p n d a).val φ = (p - n) / d * φ k * a.val φ := by
  unfold scale; /-> ⊢ val φ (rec nil (fun l q m e x t => cons (k.mul l) ((p.mul q).add (n.mul m)) ((p.mul m).add (n.mul q)) (d.mul e) t) a) = (↑p - ↑n) / ↑d * φ k * val φ a -/ induction a <;> simp only [val, *] <;> push_cast [Nat.mul_eq, Nat.add_eq, map_mul] <;> ring

theorem val_push : (push k p n d a).val φ = (cons k p n d a).val φ := by
  unfold push; /-> ⊢ val φ (Bool.rec (cons k p n d a) a (p.beq n)) = val φ (cons k p n d a) -/ cases h : p.beq n <;> simp_all [val]

theorem val_join : (join k p n d q m e a).val φ = (cons k p n d (cons k q m e a)).val φ := by
  unfold join
  --> ⊢ val φ (Bool.rec (push k ((p.mul e).add (q.mul d)) ((n.mul e).add (m.mul d)) (d.mul e) a) (cons k p n d (cons k q m e a)) ((d.mul e).beq 0)) = …
  cases h : Nat.beq _ _
  --> h : (d.mul e).beq 0 = false  ⊢ val φ (Bool.rec … (cons k p n d (cons k q m e a)) false) = …
  · obtain ⟨_, _⟩ := mul_ne_zero_iff.1 (Nat.ne_of_beq_eq_false h : d * e ≠ 0)
    --> left✝ : d ≠ 0;  right✝ : e ≠ 0
    push_cast [val_push, val, Nat.mul_eq, Nat.add_eq]; field_simp; /-> ⊢ (↑p * ↑e + ↑q * ↑d - (↑e * ↑n + ↑d * ↑m)) * φ k + ↑e * ↑d * val φ a = ↑e * φ k * (↑p - ↑n) + ↑d * (φ k * (↑q - ↑m) + ↑e * val φ a) -/ ring
  --> h : (d.mul e).beq 0 = true  ⊢ val φ (Bool.rec … (cons k p n d (cons k q m e a)) true) = …
  · rfl

theorem val_add : (add a b).val φ = a.val φ + b.val φ := by
  induction a generalizing b with
  --> ⊢ val φ (nil.add b) = val φ nil + val φ b
  | nil => exact (zero_add _).symm
  | cons k p n d t ih =>
    --> k p n d : ℕ;  t : P;  ih : ∀ (b : P), val φ (t.add b) = val φ t + val φ b
    --> ⊢ val φ ((cons k p n d t).add b) = val φ (cons k p n d t) + val φ b
    induction b with
    --> ⊢ val φ ((cons k p n d t).add nil) = val φ (cons k p n d t) + val φ nil
    | nil => exact (add_zero _).symm
    | cons l q m e u jh =>
      --> l q m e : ℕ;  u : P;  jh : val φ ((cons k p n d t).add u) = val φ (cons k p n d t) + val φ u
      --> ⊢ val φ ((cons k p n d t).add (cons l q m e u)) = val φ (cons k p n d t) + val φ (cons l q m e u)
      change (step k p n d t.add l q m e u (add (cons k p n d t) u)).val φ = _
      --> ⊢ val φ (step k p n d t.add l q m e u ((cons k p n d t).add u)) = …
      unfold step
      --> ⊢ val φ (Bool.rec (cons l q m e ((cons k p n d t).add u)) (Bool.rec (cons k p n d (t.add (cons l q m e u))) (join k p n d q m e (t.add u)) (k.beq l)) (k.ble l)) = …
      cases k.ble l
      --> ⊢ val φ (Bool.rec … … false) = …
      · simp only [val, jh]; /-> ⊢ (↑q - ↑m) / ↑e * φ l + ((↑p - ↑n) / ↑d * φ k + val φ t + val φ u) = (↑p - ↑n) / ↑d * φ k + val φ t + ((↑q - ↑m) / ↑e * φ l + val φ u) -/ ring
      --> ⊢ val φ (Bool.rec … … true) = …
      cases h : k.beq l
      --> h : k.beq l = false  ⊢ val φ (Bool.rec … (Bool.rec … (join k p n d q m e (t.add u)) false) true) = …
      · simp only [val, ih]; /-> ⊢ (↑p - ↑n) / ↑d * φ k + (val φ t + ((↑q - ↑m) / ↑e * φ l + val φ u)) = (↑p - ↑n) / ↑d * φ k + val φ t + ((↑q - ↑m) / ↑e * φ l + val φ u) -/ ring
      --> h : k.beq l = true  ⊢ val φ (Bool.rec … (Bool.rec … (join k p n d q m e (t.add u)) true) true) = …
      · simp only [val_join, val, ih, Nat.eq_of_beq_eq_true h]; /-> ⊢ (↑p - ↑n) / ↑d * φ l + ((↑q - ↑m) / ↑e * φ l + (val φ t + val φ u)) = (↑p - ↑n) / ↑d * φ l + val φ t + ((↑q - ↑m) / ↑e * φ l + val φ u) -/ ring

theorem val_mul : (mul a b).val φ = a.val φ * b.val φ := by
  unfold mul; /-> ⊢ val φ (rec nil (fun k p n d x t => (scale k p n d b).add t) a) = val φ a * val φ b -/ induction a <;> simp only [val, val_add, val_scale, *] <;> ring

theorem val_const : (const n).val φ = n := (val_push ..).trans (by simp [val])

theorem val_nonneg (h : a.nonneg = true) : 0 ≤ a.val φ := by
  rcases a with _ | ⟨k, p, n, d, t⟩
  --> h : nil.nonneg = true  ⊢ 0 ≤ val φ nil
  · exact le_rfl
  --> k p n d : ℕ;  t : P;  h : (cons k p n d t).nonneg = true  ⊢ 0 ≤ val φ (cons k p n d t)
  revert h
  --> ⊢ (cons k p n d t).nonneg = true → 0 ≤ val φ (cons k p n d t)
  simp only [nonneg]
  --> ⊢ Bool.rec false t.isZero ((k.add (k.mul (n.sub p))).beq 1) = true → 0 ≤ val φ (cons k p n d t)
  cases h : Nat.beq _ _ <;> cases t <;> simp [isZero, val]
  --> h : (k.add (k.mul (n.sub p))).beq 1 = true  ⊢ 0 ≤ (↑p - ↑n) / ↑d * φ k
  have h : k + k * (n - p) = 1 := Nat.eq_of_beq_eq_true h
  obtain rfl : k = 1 := by rcases k with _ | _ | _ <;> omega
  --> ⊢ 0 ≤ (↑p - ↑n) / ↑d * φ 1
  rw [map_one, mul_one]
  --> ⊢ 0 ≤ (↑p - ↑n) / ↑d
  exact div_nonneg (sub_nonneg.2 (Nat.cast_le.2 (by omega))) d.cast_nonneg

end P

def E.nf (e : E) : P :=
  E.rec .nil (.const (nat_lit 1)) .const (fun n k => .const (n.pow k)) (fun k => .unit (key k) (nat_lit 1)) (fun _ => .neg) (fun _ _ => .add)
    (fun _ _ x y => x.add y.neg) (fun _ _ => .mul) (fun _ => .dv) (fun _ n k => .dv (n.pow k))
    (fun _ k x => Nat.rec (.const (nat_lit 1)) (fun _ y => y.mul x) k) e

theorem val_nf {ρ : ℕ → ℕ} {φ : ℕ →* ℝ} (h : ∀ k, φ (key k) = ρ k) (e : E) : e.nf.val φ = den ρ e := by
  unfold E.nf den
  induction e with
  | pow a k ih =>
    --> a : E;  k : ℕ  ⊢ (long)
    induction k with
    | zero => exact (P.val_const ..).trans (by simp)
    | succ k jh => exact (P.val_mul ..).trans ((congrArg₂ _ jh ih).trans (pow_succ ..).symm)
  | _ => simp only [P.val_const, P.val_neg, P.val_add, P.val_mul, P.val_dv, *] <;> simp [P.unit, P.val, h, sub_eq_add_neg]

section
variable (a b c d : ℕ) (p q G : Prop) [Decidable p]
theorem tt : true = true := rfl
theorem n_rfl : a = a := rfl
theorem n_refl : a.le a := .refl
theorem n_zero : Nat.le 0 a := a.zero_le
theorem n_ble : a.ble b = true → a.le b := Nat.le_of_ble_eq_true
theorem n_trans : a.le b → b.le c → a.le c := Nat.le_trans
theorem n_gap (h : a.le b) (k : c.le d) (e : b.ble c = true) : a.le d := Nat.le_trans h (Nat.le_trans (n_ble _ _ e) k)
theorem n_le : a = b → a.le b := Nat.le_of_eq
theorem n_ge (h : a = b) : b.le a := h.ge
theorem n_eq : a.le b → b.le a → a = b := Nat.le_antisymm
theorem n_lt (h : a < b) : (a + 1).le b := h
theorem lt_n (h : (a + 1).le b) : a < b := h
theorem n_not_lt : ¬a < b → b.le a := Nat.le_of_not_lt
theorem not_lt_n : b.le a → ¬a < b := Nat.not_lt.2
theorem n_not_le : ¬a ≤ b → (b + 1).le a := Nat.lt_of_not_le
theorem not_le_n : (b + 1).le a → ¬a ≤ b := Nat.not_le.2
theorem n_ne (h : ¬a = b) (k : a.le b) : (a + 1).le b := Nat.lt_of_le_of_ne k h
theorem n_ne' (h : ¬a = b) (k : b.le a) : (b + 1).le a := n_ne b a (Ne.symm h) k
theorem n_move : (a + b).le c → a.le (c - b) := Nat.le_sub_of_add_le
theorem n_add : a.le c → b.le d → (a + b).le (c + d) := Nat.add_le_add
theorem n_mul : a.le c → b.le d → (a * b).le (c * d) := Nat.mul_le_mul
theorem n_min : a.le c → b.le d → (min a b).le (min c d) := min_le_min (α := ℕ)
theorem n_max : a.le c → b.le d → (max a b).le (max c d) := max_le_max (α := ℕ)
theorem n_sub : a.le c → d.le b → (a - b).le (c - d) := tsub_le_tsub (α := ℕ)
theorem n_div (h : a.le c) (k : d.le b) (e : Nat.le 1 d) : (a / b).le (c / d) := Nat.div_le_div h k (Nat.ne_of_gt e)
theorem n_div_self : (a / b).le a := a.div_le_self b
theorem n_mod (h : Nat.le 1 b) : (a % b).le (b - 1) := Nat.le_sub_one_of_lt (a.mod_lt h)
theorem n_mod_self : (a % b).le a := a.mod_le b
theorem n_min0 : (min a b).le a := min_le_left a b
theorem n_min1 : (min a b).le b := min_le_right a b
theorem n_max0 : a.le (max a b) := le_max_left a b
theorem n_max1 : b.le (max a b) := le_max_right a b
theorem n_sub_add : a.le (a - b + b) := le_tsub_add (α := ℕ)
theorem n_ite0 : (min a b).le (ite p a b) := by split <;> simp
theorem n_ite1 : (ite p a b).le (max a b) := by split <;> simp
theorem n_arch : (a * (b - a)).le (b * b / 4) := by
  rcases le_total b a with h | h
  --> h : b ≤ a
  · simp [h]
  --> h : a ≤ b
  refine (Nat.le_div_iff_mul_le four_pos).2 ?_
  --> ⊢ a * (b - a) * 4 ≤ b * b
  zify [h]; /-> ⊢ ↑a * (↑b - ↑a) * 4 ≤ ↑b * ↑b -/ linarith [sq_nonneg (2 * a - b : ℤ)]
theorem n_vee : ((b + 1) / 2).le (max a (b - a)) := by rw [Nat.le_eq]; /-> ⊢ (b + 1) / 2 ≤ max a (b - a) -/ omega
theorem n_add0 : a.le (a + b) := a.le_add_right b
theorem n_add1 : b.le (a + b) := b.le_add_left a
theorem n_sub_self : (a - b).le a := a.sub_le b
theorem a_wrap (h : a.le c) (k : (b * d).le a) (e : c.succ.ble (b * d + b) = true) : a % b = a - b * d := by
  have : a < b * d + b := Nat.lt_of_le_of_lt h (n_ble _ _ e)
  rw [← Nat.sub_mul_mod k, Nat.mod_eq_of_lt (Nat.sub_lt_left_of_lt_add k this)]
theorem l_flag (h : ¬ite p a b = b) : p := by_contra fun k => h (if_neg k)
theorem a_ite0 : p → ite p a b = a := (if_pos ·)
theorem a_ite1 : ¬p → ite p a b = b := (if_neg ·)
theorem a_min0 : a.le b → min a b = a := Nat.min_eq_left
theorem a_min1 : b.le a → min a b = b := Nat.min_eq_right
theorem a_max0 : b.le a → max a b = a := Nat.max_eq_left
theorem a_max1 : a.le b → max a b = b := Nat.max_eq_right
theorem a_sub : a.le b → a - b = 0 := Nat.sub_eq_zero_of_le
theorem a_mod (h : a.le c) (e : c.succ.ble b = true) : a % b = a := Nat.mod_eq_of_lt (Nat.lt_of_le_of_lt h (n_ble _ _ e))
theorem a_pack (h : a = b * c + d) (k : (d + 1).le b) : a / b = c ∧ a % b = d :=
  (Nat.div_mod_unique (Nat.zero_lt_of_lt k)).2 ⟨by omega, k⟩
end

section
variable (p q F : Prop) (α : Type) (r a b : α)
theorem l_cases : (p → q) → (¬p → q) → q := by_cases
theorem l_not : ¬¬p → p := of_not_not
theorem l_or0 : ¬(p ∨ q) → ¬p := (· ∘ .inl)
theorem l_or1 : ¬(p ∨ q) → ¬q := (· ∘ .inr)
theorem s_ex (P : α → Prop) : F ∨ P a → F ∨ Exists P := .imp_right (⟨a, ·⟩)
theorem s_and (h : p) : F ∨ q → F ∨ p ∧ q := .imp_right (⟨h, ·⟩)
theorem s_imp : (p → F ∨ q) → F ∨ (p → q) := by tauto
def Ite (v : α) (c : Prop) : Prop := c ∧ v = a ∨ ¬c ∧ v = b
theorem s_ite (c : Prop) [Decidable c] : Ite α a b (ite c a b) c := by by_cases c <;> simp [Ite, *]
theorem s_fun (β : Type) (a b v : β → α) (c : Prop) (h : ∀ x, Ite α (a x) (b x) (v x) c) : Ite _ a b v c := by
  by_cases k : c <;> simpa [Ite, k, funext_iff] using h
theorem s_if (v : α) (c : Prop) (k : Ite α a b v c) (h : r = v) (x : c → r = a → F ∨ p) (y : ¬c → r = b → F ∨ q) : F ∨ p ∨ q :=
  k.elim (fun k => (x k.1 (h.trans k.2)).imp_right .inl) fun k => (y k.1 (h.trans k.2)).imp_right .inr
theorem s_need (v : α) (c : Prop) (k : Ite α a b v c) (h : r = v) (x : c → r = a → r = b ∨ p) : r = b ∨ p :=
  k.elim (fun k => x k.1 (h.trans k.2)) fun k => .inl (h.trans k.2)
theorem s_call (P : α → Prop) (h : ∀ r, r = a → P r) : r = a → P r := h r
theorem s_total : False ∨ p → p := by simp
theorem s_rec (n : ℕ) (P : α → Prop) (a b v : α) (k : Ite α a b v (n = 0)) (x : P a) (y : n - 1 < n → P b) : P v := by
  rcases k with ⟨_, rfl⟩ | ⟨_, rfl⟩; /-> left✝ : n = 0;  x : P v -/ exacts [x, y (by omega)]
/-- `t` is a sum of `n` terms, of which the `j`-th satisfies `Q j`. -/
def SumOf {α : Type} [AddCommMonoid α] (Q : ℕ → α → Prop) (n : ℕ) (t : α) : Prop :=
  ∃ f : ℕ → α, (∀ j < n, Q j (f j)) ∧ t = ∑ j ∈ Finset.range n, f j
theorem s_sum [AddCommMonoid α] (Q : ℕ → α → Prop) (n : ℕ) (f : ℕ → α) (h : ∀ j < n, Q j (f j)) :
    SumOf Q n (∑ j ∈ Finset.range n, f j) := ⟨f, h, rfl⟩
theorem s_cases (P : α → Prop) (c : Prop) [Decidable c] (x : c → P a) (y : ¬c → P b) : P (ite c a b) := by split <;> simp [*]
theorem s_eq (P : α → Prop) (h : r = a) (x : P a) : P r := h ▸ x
theorem s_true (_ : p) : True := trivial
theorem s_back (n d : ℕ) (h : ¬n < 8) (e : d.ble 7 = true) : n / 8 * 8 - 1 - d < n ∧ (n / 8 * 8 - 1 - d) % 8 = 7 - d := by
  have := Nat.le_of_ble_eq_true e; /-> this : d ≤ 7 -/ omega
def Tag (n i : ℕ) (P Q : α → Prop) (r : α) : Prop := (n % 8 = i → P r) ∧ (n % 8 ≠ i → Q r)
theorem s_tag (n i : ℕ) (P Q : α → Prop) (x : P a) (y : Q b) : Tag α n i P Q (if n % 8 = i then a else b) := by split <;> simp [Tag, *]
theorem s_hit (n i : ℕ) (P Q : α → Prop) (h : Tag α n i P Q r) : n % 8 = i → P r := h.1
theorem s_skip (n i : ℕ) (P Q : α → Prop) (h : Tag α n i P Q r) (j : ℕ) (k : i.succ.ble j = true) (e : n % 8 = j) : Q r :=
  h.2 (e ▸ Nat.ne_of_gt (Nat.le_of_ble_eq_true k))
theorem s_ind (P : ℕ → Prop) (h : ∀ n, (∀ m, m < n → P m) → P n) (n : ℕ) : P n := Nat.strong_induction_on n h
end

def Rep (ρ : ℕ → ℕ) (a : ℕ) (x : E) : Prop := a = den ρ x
def Le (ρ : ℕ → ℕ) (x y : E) : Prop := den ρ x ≤ den ρ y
def Is (ρ : ℕ → ℕ) (x y : E) : Prop := den ρ x = den ρ y
def Z (ρ : ℕ → ℕ) (x : E) : Prop := den ρ x = 0

variable (ρ : ℕ → ℕ) (a b n : ℕ) (x y u v : E)

theorem r_var : Rep ρ (ρ a) (.var a) := rfl
theorem r_nat : Rep ρ a (.nat a) := rfl
theorem r_add (h : Rep ρ a x) (k : Rep ρ b y) : Rep ρ (a + b) (x.add y) := (Nat.cast_add a b).trans (congrArg₂ _ h k)
theorem r_mul (h : Rep ρ a x) (k : Rep ρ b y) : Rep ρ (a * b) (x.mul y) := (Nat.cast_mul a b).trans (congrArg₂ _ h k)
theorem r_sub (h : Rep ρ a x) (k : Rep ρ b y) (e : b.le a) : Rep ρ (a - b) (x.sub y) := (Nat.cast_sub e).trans (congrArg₂ _ h k)
theorem r_alias (e : a = b) (h : Rep ρ b x) : Rep ρ a x := e ▸ h
theorem z_rep (h : Rep ρ (ρ a) x) : Z ρ (.sub (.var a) x) := sub_eq_zero.2 h
theorem z_div (h : Rep ρ a x) (k : Rep ρ b y) (q : Rep ρ (a / b) u) (r : Rep ρ (a % b) v) : Z ρ (((y.mul u).add v).sub x) :=
  sub_eq_zero.2 ((r_alias _ _ _ _ (a.div_add_mod b).symm (r_add _ _ _ _ _ (r_mul _ _ _ _ _ k q) r)).symm.trans h)
theorem z_zero : Z ρ .zero := rfl
theorem z_add (h : Z ρ x) (k : Z ρ y) : Z ρ (x.add y) := (congrArg₂ (· + ·) h k).trans (add_zero 0)
theorem z_mul (h : Z ρ y) : Z ρ (x.mul y) := mul_eq_zero_of_right _ h

theorem i_check (h : Z ρ u) (e : ((x.sub y).sub u).nf.isZero = true) : Is ρ x y := by
  obtain ⟨φ, k⟩ := exists_hom ρ
  --> φ : ℕ →* ℝ;  k : ∀ (k : ℕ), φ (key k) = ↑(ρ k)
  have v : _ = den ρ x - den ρ y - den ρ u := val_nf k ((x.sub y).sub u)
  --> v : P.val φ ((x.sub y).sub u).nf = den ρ x - den ρ y - den ρ u
  generalize E.nf _ = p at e v
  --> p : P;  e : p.isZero = true;  v : P.val φ p = den ρ x - den ρ y - den ρ u
  cases p
  --> e : P.nil.isZero = true;  v : P.val φ P.nil = den ρ x - den ρ y - den ρ u
  · rw [h, sub_zero] at v; /-> v : P.val φ P.nil = den ρ x - den ρ y -/ exact sub_eq_zero.1 v.symm
  --> k✝ p✝ n✝ d✝ : ℕ;  e : (P.cons k✝ p✝ n✝ d✝ t✝).isZero = true
  --> v : P.val φ (P.cons k✝ p✝ n✝ d✝ t✝) = den ρ x - den ρ y - den ρ u
  · cases e
theorem i_self : Is ρ (x.sub x) .zero := sub_self _
theorem i_back : Is ρ x ((x.sub y).add y) := (sub_add_cancel _ _).symm
theorem i_via : Is ρ (x.sub u) ((x.sub y).add (y.sub u)) := (sub_add_sub_cancel _ _ _).symm
theorem i_comm : Is ρ (x.mul y) (y.mul x) := mul_comm _ _
theorem i_sq : Is ρ (x.pow 2) (x.mul x) := sq _
theorem i_pow : Is ρ (x.pow n.succ) ((x.pow n).mul x) := pow_succ _ _
theorem e_sub_le (h : Le ρ (x.sub y) .zero) : Le ρ x y := sub_nonpos.1 h

theorem e_check (e : (y.sub x).nf.nonneg = true) : Le ρ x y :=
  (exists_hom ρ).elim fun φ k => sub_nonneg.1 ((P.val_nonneg φ _ e).trans_eq (val_nf k _))
theorem e_refl : Le ρ x x := le_rfl
theorem e_trans : Le ρ x y → Le ρ y u → Le ρ x u := le_trans
theorem e_is0 (h : Is ρ x y) (k : Le ρ u y) : Le ρ u x := le_of_le_of_eq k h.symm
theorem e_is1 : Is ρ x y → Le ρ y u → Le ρ x u := le_of_eq_of_le
theorem e_nat (h : Rep ρ a x) (k : Rep ρ b y) (e : a.le b) : Le ρ x y := h.ge.trans ((Nat.cast_le.2 e).trans_eq k)
theorem e_var0 (e : b.le (ρ a)) : Le ρ (.nat b) (.var a) := Nat.cast_le.2 e
theorem e_var1 (e : (ρ a).le b) : Le ρ (.var a) (.nat b) := Nat.cast_le.2 e
theorem e_pos : Le ρ .zero (.var a) := Nat.cast_nonneg _
theorem e_frac : Le ρ .zero (.dv (.nat a) b) := div_nonneg a.cast_nonneg b.cast_nonneg
theorem e_add : Le ρ x u → Le ρ y v → Le ρ (x.add y) (u.add v) := add_le_add
theorem e_sub : Le ρ x u → Le ρ v y → Le ρ (x.sub y) (u.sub v) := sub_le_sub
theorem e_neg : Le ρ y x → Le ρ x.neg y.neg := neg_le_neg
theorem e_dv (h : Le ρ x y) : Le ρ (x.dv a) (y.dv a) := div_le_div_of_nonneg_right h a.cast_nonneg
theorem e_dp (h : Le ρ x y) : Le ρ (x.dp a b) (y.dp a b) := div_le_div_of_nonneg_right h (by positivity)
theorem e_mul : Le ρ x y → Le ρ .zero u → Le ρ (u.mul x) (u.mul y) := mul_le_mul_of_nonneg_left
theorem e_mul' : Le ρ y x → Le ρ u .zero → Le ρ (u.mul x) (u.mul y) := mul_le_mul_of_nonpos_left
theorem e_sq : Le ρ .zero (x.mul x) := mul_self_nonneg _
theorem e_ends0 (w : E) (a : Le ρ u y) (b : Le ρ y v) (c : Le ρ w (x.mul u)) (d : Le ρ w (x.mul v)) : Le ρ w (x.mul y) :=
  (le_total 0 (den ρ x)).elim (fun h => le_trans c (mul_le_mul_of_nonneg_left a h)) fun h => le_trans d (mul_le_mul_of_nonpos_left b h)
theorem e_ends1 (w : E) (a : Le ρ u y) (b : Le ρ y v) (c : Le ρ (x.mul u) w) (d : Le ρ (x.mul v) w) : Le ρ (x.mul y) w :=
  (le_total 0 (den ρ x)).elim (fun h => le_trans (mul_le_mul_of_nonneg_left b h) d) fun h => le_trans (mul_le_mul_of_nonpos_left a h) c
theorem e_eq : Le ρ x y → Le ρ y x → den ρ x = den ρ y := le_antisymm
theorem e_is (h : Is ρ (x.sub y) .zero) : den ρ x = den ρ y := sub_eq_zero.1 h
theorem e_le_sub (h : Le ρ x y) : Le ρ .zero (y.sub x) := sub_nonneg.2 h
theorem e_of_sub (h : Le ρ .zero (y.sub x)) : Le ρ x y := sub_nonneg.1 h
theorem e_abs0 (h : |den ρ x| ≤ den ρ y) : Le ρ y.neg x := (abs_le.1 h).1
theorem e_abs1 (h : |den ρ x| ≤ den ρ y) : Le ρ x y := (abs_le.1 h).2
theorem e_abs (h : Le ρ y.neg x) (k : Le ρ x y) : |den ρ x| ≤ den ρ y := abs_le.2 ⟨h, k⟩
theorem e_lt (h : Le ρ (x.sub y) (E.one.dv n.succ).neg) : den ρ x < den ρ y :=
  sub_neg.1 (lt_of_le_of_lt h (neg_lt_zero.2 (one_div_pos.2 (Nat.cast_pos.2 n.succ_pos))))
theorem n_real (h : Rep ρ a x) (k : Rep ρ b y) (e : den ρ x < den ρ (y.add .one)) : a.le b :=
  Nat.le_of_lt_succ (Nat.cast_lt.1 ((h.trans_lt e).trans_eq (by rw [Nat.cast_succ, k])))

end
end Hen.X
end

section -- X.Ops
/-! The rules used by tools/X/lower.py.  The primed operators are for the kernel to evaluate. -/

namespace Hen.X
open Numerics

section
local notation "WORD" => (18446744073709551616 : ℕ)
local notation "LAST" => (18446744073709551615 : ℕ)
local infixl:65 " +' " => Nat.add
local infixl:65 " -' " => Nat.sub
local infixl:70 " *' " => Nat.mul
local infixl:70 " %' " => Nat.mod
local notation "ZERO " x:60 => Nat.beq x 0 = true

theorem mod_def (a b : ℕ) : a %' b = a % b := rfl
theorem l_ite (α : Type) (p : Prop) (x y : α) (q : Prop) (a b : α) (hp : p = q) (hx : x = a) (hy : y = b) [Decidable p] [Decidable q] : ite p x y = ite q a b :=
  if_congr hp.to_iff hx hy
theorem l_mt (p q : Prop) (h : p = q) (k : ¬p) : ¬q := h ▸ k

def Off (c k n : ℕ) : Prop := c < WORD ∧ (c + k) % WORD = n % WORD
def At (c s n : ℕ) : Prop := c < WORD ∧ c + s = n + WORD
def Win (c k n A M : ℕ) : Prop := Off c k n ∧ (c + A) % WORD < M
def By (f : ℕ → ℕ) (m : ℕ) : Prop := ∀ a < WORD, f a = m * a % WORD
def Times (F : ℕ → ℕ → ℕ) (A M B N : ℕ) : Prop := ∀ a < WORD, ∀ b < WORD, (a + A) % WORD < M → (b + B) % WORD < N → F a b = a * b % WORD
def Unclipped (x y A B K : ℕ) : Prop := (x_prod x y A B K : ℤ) = (x - A) * (y - B) + K

local macro "plain" : tactic => `(tactic| simp only [Off, At, Win, Nat.beq_eq, Nat.add_eq, Nat.sub_eq, Nat.mul_eq, mod_def, Nat.le_eq, eq_iff_iff,
  Nat.add_eq_zero_iff, Nat.sub_eq_zero_iff_le] at *)
local macro "linear" : tactic => `(tactic| (intros; plain; omega))

theorem neg_eq {a} (h : a < WORD) : x_neg a = (WORD - a) % WORD := by rw [x_neg, x_neg0]; /-> ⊢ (if a = 0 then 0 else 18446744073709551615 - (18446744073709551615 - (18446744073709551615 - a) - 1)) = … -/ split <;> omega
theorem sub_eq {a b} (h : a < WORD) (k : b < WORD) : x_sub a b = (a + WORD - b) % WORD := by
  simp only [x_sub, x_sub0, Nat.mod_one, if_true, neg_eq (a := b - a) (by omega)]; /-> ⊢ (if a < b then (18446744073709551616 - (b - a)) % 18446744073709551616 else a - b) = … -/ split <;> omega
theorem add_eq {a b} (h : a < WORD) (k : b < WORD) : x_add a b = (a + b) % WORD := by rw [x_add, neg_eq k, sub_eq h] <;> omega

theorem o_clips : x_clip = fun a b => a - b := by
  ext a b; rw [x_clip, x_max]; /-> a b : ℕ  ⊢ (if x_three % 1 = 0 ∧ a ≤ 18446744073709551615 ∧ b ≤ 18446744073709551615 then x_sub (if a ≤ b then b else a) b else a - b) = a - b -/ split_ifs <;> first | rfl | rw [sub_eq] <;> omega
theorem o_hide (c n : ℕ) (h : c = n) : x_hide c = n := by
  rw [x_hide]; split; swap; /-> h✝ : ¬c < 9223372036854775808  ⊢ c = n -/ exact h
  --> h✝ : c < 9223372036854775808  ⊢ x_add (x_shl1 c) 1 / 2 = n
  rw [x_shl1, add_eq (a := c), Nat.mod_eq_of_lt, add_eq] <;> omega
theorem o_below (c t n b K k d : ℕ) (h : c = t) (p : t = b + K) (q : n = b + k) : (k +' d).beq K = true → x_clip c d = n := by rw [o_clips]; /-> ⊢ (k +' d).beq K = true → (fun a b => a - b) c d = n -/ linear
theorem o_offset (n b k a : ℕ) : n = b + k → n + a = b + (k +' a) := by linear
theorem o_offset' (n b k a : ℕ) : n = b + k → a + n = b + (k +' a) := by linear

theorem o_one : By (fun a => a) 1 := fun a h => by dsimp only; /-> ⊢ a = 1 * a % 18446744073709551616 -/ omega
theorem o_sum (f g c d) (p : By f c) (q : By g d) : By (fun a => x_add (f a) (g a)) (c +' d) := fun a h => by
  --> ⊢ (fun a => x_add (f a) (g a)) a = (c +' d) * a % 18446744073709551616
  plain; /-> ⊢ x_add (f a) (g a) = (c + d) * a % 18446744073709551616 -/ rw [p a h, q a h, add_eq, add_mul] <;> omega
theorem o_comp (f g c d) (p : By f c) (q : By g d) : By (fun a => f (g a)) (c *' d) := fun a h => by
  --> ⊢ (fun a => f (g a)) a = c *' d * a % 18446744073709551616
  plain; /-> ⊢ f (g a) = c * d * a % 18446744073709551616 -/ rw [q a h, p _ (by omega), Nat.mul_mod_mod, mul_assoc]

theorem o_of (c n : ℕ) : c = n → n.le LAST → Off c 0 n := by linear
theorem o_exact (c n) : Off c 0 n → n.le LAST → c = n := by linear
theorem o_lit (c k n) : ZERO (c -' LAST) +' (c +' k +' LAST *' n) %' WORD → Off c k n := by linear

theorem Off.cast {c k n} (h : Off c k n) : (n : ZMod WORD) = c + k := by exact_mod_cast (ZMod.natCast_eq_natCast_iff' ..).2 h.2.symm

section
variable (c k n : ℕ) (o : Off c k n)
include o
theorem o_move (j t) : ZERO (j -' LAST) +' (j +' t +' LAST *' k) %' WORD → Off (x_add c j) t n := by intro; /-> a✝ : (j -' 18446744073709551615 +' (j +' t +' 18446744073709551615 *' k) %' 18446744073709551616).beq 0 = true -/ rw [add_eq] <;> linear
theorem o_plus (K) : Off c ((k +' K) %' WORD) (n + K) := by linear
theorem o_plus' (K) : Off c ((k +' K) %' WORD) (K + n) := by linear
theorem o_minus (K : ℕ) : K.le n → Off c ((k +' LAST *' K) %' WORD) (n - K) := by linear
theorem o_add (d j m) (p : Off d j m) : Off (x_add c d) ((k +' j) %' WORD) (n + m) := by rw [add_eq o.1 p.1]; /-> ⊢ Off ((c + d) % 18446744073709551616) ((k +' j) %' 18446744073709551616) (n + m) -/ linear
theorem o_sub (d j m) (p : Off d j m) : m.le n → Off (x_sub c d) ((k +' LAST *' j) %' WORD) (n - m) := by rw [sub_eq o.1 p.1]; /-> ⊢ m.le n → Off ((c + 18446744073709551616 - d) % 18446744073709551616) … (n - m) -/ linear
theorem o_by (f m) (p : By f m) : Off (f c) (m *' k %' WORD) (m * n) := by
  have : _ = _ := Nat.ModEq.mul_left m o.2
  --> this : m * (c + k) % 18446744073709551616 = m * n % 18446744073709551616
  rw [mul_add] at this; rw [p c o.1]; /-> this : (m * c + m * k) % 18446744073709551616 = m * n % 18446744073709551616  ⊢ Off (m * c % 18446744073709551616) (m *' k %' 18446744073709551616) (m * n) -/ linear
theorem o_same (m) (e : m = n) : Off c k m := e ▸ o
theorem o_mod (m) (e : ZERO k %' m +' WORD %' m) : c % m = n % m := by
  plain; /-> o : c < 18446744073709551616 ∧ (c + k) % 18446744073709551616 = n % 18446744073709551616;  e : k % m = 0 ∧ 18446744073709551616 % m = 0 -/ rw [← show _ = n % m from Nat.ModEq.of_dvd (Nat.dvd_of_mod_eq_zero e.2) o.2, ← Nat.add_mod_mod, e.1, add_zero]
theorem o_mask (t M l) (p : Nat.le l n) (h) (q : n.le h) (e : ZERO (k +' LAST *' t) %' M +' WORD %' M +' ((l +' LAST *' t) %' WORD +' h +' 1 -' (l +' M))) :
    Off (c % M) t n := by
  plain
  --> o : c < 18446744073709551616 ∧ (c + k) % 18446744073709551616 = n % 18446744073709551616;  p : l ≤ n
  --> q : n ≤ h
  --> e : ((k + 18446744073709551615 * t) % M = 0 ∧ 18446744073709551616 % M = 0) ∧ (l + 18446744073709551615 * t) % 18446744073709551616 + h + 1 ≤ l + M
  --> ⊢ c % M < 18446744073709551616 ∧ (c % M + t) % 18446744073709551616 = n % 18446744073709551616
  rw [o_mod c (k + LAST * t) ((n + LAST * t) % WORD) (by linear) M (by linear), Nat.mod_eq_of_lt (b := M)] <;> omega
theorem o_win (A M l) (p : Nat.le l n) (h) (q : n.le h) : ZERO (l +' A +' LAST *' k) %' WORD +' h +' 1 -' (l +' M) → Win c k n A M := by linear
theorem o_range (H w l) (_ : Nat.le l n) (h) (q : n.le h) : ZERO (h -' LAST) +' (H -' LAST) +' (k +' w -' H) +' (H -' (k +' w)) → (c ≤ w) = (k ≤ n ∧ n ≤ H) := by
  linear
theorem o_at (s l) (p : Nat.le l n) (h) (q : n.le h) : ZERO (s +' LAST *' k) %' WORD +' (s -' (l +' WORD)) +' (h +' 1 -' s) → At c s n := by linear
theorem o_div (d t s l) (p : Nat.le l n) (h) (q : n.le h) (e : ZERO (s +' LAST *' k) %' WORD +' (s -' (l +' WORD)) +' (h +' 1 -' s))
    (f : (d *' t +' WORD).beq (s +' d *' WORD) = true) (g : Nat.ble 1 d = true) :
    Off (c / d) (t %' WORD) (n / d) := by
  have := o_at c k n o s l p h q e
  --> this : At c s n
  have g := Nat.le_of_ble_eq_true g
  --> g : 1 ≤ d
  have : (c + d * t) / d = (n + d * WORD) / d := congrArg (· / d) (by linear)
  rw [Nat.add_mul_div_left _ _ g, Nat.add_mul_div_left _ _ g] at this
  --> this : c / d + t = n / d + 18446744073709551616
  exact ⟨(c.div_le_self d).trans_lt o.1, by rw [mod_def, Nat.add_mod_mod, this, Nat.add_mod_right]⟩
end

section
variable (s c a : ℕ) (p : At c s a) (d b : ℕ) (q : At d s b)
include p q
theorem o_min : Off (min c d) (s %' WORD) (min a b) := by linear
theorem o_max : Off (max c d) (s %' WORD) (max a b) := by linear
theorem o_clip : x_clip c d = a - b := by rw [o_clips]; /-> ⊢ (fun a b => a - b) c d = a - b -/ linear
theorem o_le : (c ≤ d) = (a ≤ b) := by linear
theorem o_lt : (c < d) = (a < b) := by linear
theorem o_eq : (c = d) = (a = b) := by linear
end

theorem undo {a A M y f} (p : By f A) (h : A < WORD) (k : a < WORD) (l : (a + A) % WORD < M) (q : y < WORD) :
    x_add a A % M = (a + A) % WORD ∧ x_sub ((a + A) % WORD) A = a ∧ x_sub ((a + A) % WORD * y % WORD) (f y) = a * y % WORD := by
  rw [add_eq k h, Nat.mod_eq_of_lt l, Nat.mod_mul_mod, p y q, sub_eq, sub_eq, add_mul] <;> omega

section
variable (F : ℕ → ℕ → ℕ) (A M B N : ℕ)
theorem window {M N x y} (e : M * N ≤ WORD) (p : x < M) (q : y < N) : x % M * (y % N) = x * y % WORD := by
  rw [Nat.mod_eq_of_lt p, Nat.mod_eq_of_lt q, Nat.mod_eq_of_lt ((Nat.mul_lt_mul'' p q).trans_le e)]
theorem o_times0 (h : F = fun a b => a % M * (b % N)) (e : ZERO A +' B +' (M *' N -' WORD)) : Times F A M B N := fun a _ b _ _ _ => by
  --> ⊢ F a b = a * b % 18446744073709551616
  subst h; /-> ⊢ (fun a b => a % M * (b % N)) a b = a * b % 18446744073709551616 -/ apply window <;> linear
theorem o_swap (h : Times F A M B N) : Times (fun a b => F b a) B N A M := fun a p b q r s => mul_comm a b ▸ h b q a p s r
theorem o_times1 (h : Times F 0 M 0 N) (f) (p : By f A) (e : ZERO (A -' LAST) +' B) :
    Times (fun a b => x_sub (F (x_add a A % M) (b % N)) (f (b % N))) A M B N := fun a ha b hb r s => by
  --> ⊢ (fun a b => x_sub (F (x_add a A % M) (b % N)) (f (b % N))) a b = a * b % 18446744073709551616
  plain
  --> e : A ≤ 18446744073709551615 ∧ B = 0
  --> ⊢ x_sub (F (x_add a A % M) (b % N)) (f (b % N)) = a * b % 18446744073709551616
  have u := undo p (by omega) ha r hb
  --> u : x_add a A % M = (a + A) % 18446744073709551616 ∧ x_sub ((a + A) % 18446744073709551616) A = a ∧ x_sub ((a + A) % 18446744073709551616 * b % 18446744073709551616) (f b) = a * b % 18446744073709551616
  rw [u.1, Nat.mod_eq_of_lt (b := N), h, u.2.2] <;> omega
theorem o_times2 (h : Times F 0 M 0 N) (f) (p : By f A) (g) (q : By g B) (e : ZERO (A -' LAST) +' (B -' LAST)) :
    Times (fun a b => x_sub (x_sub (F (x_add a A % M) (x_add b B % N)) (f (x_add b B % N))) (g (x_sub (x_add a A % M) A))) A M B N := fun a ha b hb r s => by
  --> ⊢ (fun a b => x_sub (x_sub (F (x_add a A % M) (x_add b B % N)) (f (x_add b B % N))) (g (x_sub (x_add a A % M) A))) a b = a * b % 18446744073709551616
  plain
  --> e : A ≤ 18446744073709551615 ∧ B ≤ 18446744073709551615  ⊢ … = a * b % 18446744073709551616
  have u := undo (y := (b + B) % WORD) p (by omega) ha r (by omega)
  --> u : x_add a A % M = (a + A) % 18446744073709551616 ∧ x_sub ((a + A) % 18446744073709551616) A = a ∧ x_sub ((a + A) % 18446744073709551616 * ((b + B) % 18446744073709551616) % 18446744073709551616) (f ((b + B) % 18446744073709551616)) = a * ((b + B) % 18446744073709551616) % 18446744073709551616
  have v := undo q (by omega) hb s ha
  --> v : x_add b B % N = (b + B) % 18446744073709551616 ∧ x_sub ((b + B) % 18446744073709551616) B = b ∧ x_sub ((b + B) % 18446744073709551616 * a % 18446744073709551616) (g a) = b * a % 18446744073709551616
  rw [u.1, v.1, h, u.2.2, u.2.1, mul_comm, v.2.2, mul_comm] <;> omega

variable (t : Times F A M B N) (c k x : ℕ) (p : Win c k x A M) (d j y : ℕ) (q : Win d j y B N)
include t p q
theorem o_prod (K) (e : Unclipped x y k j K) : Off (F c d) K (x_prod x y k j K) := by
  rw [t c p.1.1 d q.1.1 p.2 q.2]
  --> ⊢ Off (c * d % 18446744073709551616) K (x_prod x y k j K)
  refine ⟨by omega, (ZMod.natCast_eq_natCast_iff' ..).1 ?_⟩
  --> ⊢ ↑(c * d % 18446744073709551616 + K) = ↑(x_prod x y k j K)
  simpa [p.1.cast, q.1.cast] using congrArg (Int.cast (R := ZMod WORD)) e.symm
theorem o_prod' (K) (e : Unclipped y x j k K) : Off (F c d) K (x_prod y x j k K) := o_prod _ B N A M (o_swap F A M B N t) d j y q c k x p K e
theorem o_mul (e : ZERO k +' j) : Off (F c d) 0 (x * y) := by
  obtain ⟨rfl, rfl⟩ : k = 0 ∧ j = 0 := by linear
  simpa [x_prod, Unclipped] using o_prod F A M B N t c 0 x p d 0 y q 0
theorem o_mul' (e : ZERO j +' k) : Off (F c d) 0 (y * x) := o_mul _ B N A M (o_swap F A M B N t) d j y q c k x p e
end

theorem corner {u v : ℤ} {a b c d : ℕ} (h : -a ≤ u ∧ u ≤ b ∧ -c ≤ v ∧ v ≤ d) : u * v ≤ (a * c : ℕ) ∨ u * v ≤ (b * d : ℕ) := by
  obtain ⟨_, _, _, _⟩ := h
  --> left✝² : -↑a ≤ u;  left✝¹ : u ≤ ↑b;  left✝ : -↑c ≤ v;  right✝ : v ≤ ↑d
  push_cast
  --> ⊢ u * v ≤ ↑a * ↑c ∨ u * v ≤ ↑b * ↑d
  rcases le_total u 0 with p | p <;> rcases le_total v 0 with q | q
  --> p : u ≤ 0;  q : v ≤ 0
  exacts [.inl (by nlinarith), .inl ((mul_nonpos_of_nonpos_of_nonneg p q).trans (by positivity)),
    .inl ((mul_nonpos_of_nonneg_of_nonpos p q).trans (by positivity)), .inr (by gcongr)]

section
variable (x y A B K l : ℕ) (p : l.le x) (h : ℕ) (q : x.le h) (L : ℕ) (r : L.le y) (H : ℕ) (s : y.le H)
include p q r s
theorem corners : ∃ z : ℤ, z = (x - A) * (y - B) ∧ x_prod x y A B K = (z + K).toNat ∧
    -z ≤ (max ((A - l) * (H - B)) ((h - A) * (B - L)) : ℕ) ∧ z ≤ (max ((A - l) * (B - L)) ((h - A) * (H - B)) : ℕ) := by
  have a := @corner (x - A) (y - B) (A - l) (h - A) (B - L) (H - B) (by linear)
  --> a : (↑x - ↑A) * (↑y - ↑B) ≤ ↑((A - l) * (B - L)) ∨ (↑x - ↑A) * (↑y - ↑B) ≤ ↑((h - A) * (H - B))
  have b := @corner (x - A) (-(y - B)) (A - l) (h - A) (H - B) (B - L) (by linear)
  --> b : (↑x - ↑A) * -(↑y - ↑B) ≤ ↑((A - l) * (H - B)) ∨ (↑x - ↑A) * -(↑y - ↑B) ≤ ↑((h - A) * (B - L))
  have : (x - A : ℤ) * (y - B) = ((x - A) * (y - B) + (A - x) * (B - y) : ℕ) - ((x - A) * (B - y) + (A - x) * (y - B) : ℕ) := by
    have e (a b : ℕ) : (a - b : ℤ) = (a - b : ℕ) - (b - a : ℕ) := by omega
    rw [e x, e y]; push_cast; /-> ⊢ (↑(x - A) - ↑(A - x)) * (↑(y - B) - ↑(B - y)) = ↑(x - A) * ↑(y - B) + ↑(A - x) * ↑(B - y) - (↑(x - A) * ↑(B - y) + ↑(A - x) * ↑(y - B)) -/ ring
  rw [mul_neg] at b
  --> b : -((↑x - ↑A) * (↑y - ↑B)) ≤ ↑((A - l) * (H - B)) ∨ -((↑x - ↑A) * (↑y - ↑B)) ≤ ↑((h - A) * (B - L))
  exact ⟨_, rfl, by rw [x_prod]; omega, by simpa only [Nat.cast_max, le_max_iff] using And.intro b a⟩
theorem n_prod0 : (K -' max ((A -' l) *' (H -' B)) ((h -' A) *' (B -' L))).le (x_prod x y A B K) := by
  obtain ⟨z, -, _⟩ := corners x y A B K l p h q L r H s; /-> z : ℤ;  right✝ : x_prod x y A B K = (z + ↑K).toNat ∧ -z ≤ ↑(max ((A - l) * (H - B)) ((h - A) * (B - L))) ∧ z ≤ ↑(max ((A - l) * (B - L)) ((h - A) * (H - B))) -/ linear
theorem n_prod1 : (x_prod x y A B K).le (K +' max ((A -' l) *' (B -' L)) ((h -' A) *' (H -' B))) := by
  obtain ⟨z, -, _⟩ := corners x y A B K l p h q L r H s; linear
theorem n_fits (e : ZERO max ((A -' l) *' (H -' B)) ((h -' A) *' (B -' L)) -' K) : Unclipped x y A B K := by
  obtain ⟨z, _⟩ := corners x y A B K l p h q L r H s; rw [Unclipped]; /-> z : ℤ;  h✝ : z = (↑x - ↑A) * (↑y - ↑B) ∧ x_prod x y A B K = (z + ↑K).toNat ∧ -z ≤ ↑(max ((A - l) * (H - B)) ((h - A) * (B - L))) ∧ z ≤ ↑(max ((A - l) * (B - L)) ((h - A) * (H - B)))  ⊢ ↑(x_prod x y A B K) = (↑x - ↑A) * (↑y - ↑B) + ↑K -/ linear
end

theorem r_prod (ρ : ℕ → ℕ) (x y A B K) (h : Unclipped (ρ x) (ρ y) A B K) :
    Rep ρ (x_prod (ρ x) (ρ y) A B K) (.add (.mul (.sub (.var x) (.nat A)) (.sub (.var y) (.nat B))) (.nat K)) := by
  simpa [Rep, den] using congrArg (Int.cast (R := ℝ)) h

end
end Hen.X
end

section -- B.Rules
/-! The steps of tools/B/run.py.  Owner: helper2. -/

namespace Hen
open Numerics

/-- The `r` labels before time `n` are `w`, and the label at `n` is `c`, or unknown if `c = 2`. -/
structure HasPast (y : ℤ → ℝ) (σ : ℤ → Bool) (n : ℤ) (c r w : ℕ) : Prop where
  orb : Orb y
  labelled : ∀ i < n, Labelled y σ i
  now : c < 2 → Labelled y σ n ∧ (σ n).toNat = c
  code : code σ n r = w

theorem HasPast.back {y σ n c r w} (h : HasPast y σ n c r w) (hr : 0 < r) : HasPast y σ (n - 1) (w % 2) (r - 1) (w / 2) := by
  have e := B.code_half σ n (r - 1)
  --> e : Hen.code σ n (r - 1 + 1) / 2 = Hen.code σ (n - 1) (r - 1) ∧ Hen.code σ n (r - 1 + 1) % 2 = (σ (n - 1)).toNat
  rw [Nat.sub_add_cancel hr, h.code] at e
  --> e : w / 2 = Hen.code σ (n - 1) (r - 1) ∧ w % 2 = (σ (n - 1)).toNat
  exact ⟨h.orb, fun i _ => h.labelled i (by omega), fun _ => ⟨h.labelled _ (by omega), e.2.symm⟩, e.1.symm⟩

namespace B
open V

theorem dist_mid (Y : ℕ) (h : 576460752303423488 ≤ Y ∧ Y ≤ 4035225266123964416) : b_dist Y 2305843009213693952 ≤ 1729382256910270464 := by
  delta b_dist; /-> ⊢ max Y 2305843009213693952 - min Y 2305843009213693952 ≤ 1729382256910270464 -/ omega

section
variable (hV : Facts_V_NumCut) (hB : Facts_B_NumAtlas) (c r w X0 X1 X2 X3 EX Y0 Y1 Y2 Y3 EY v n i a b : ℕ)

theorem corners_lt (h : b_max X0 X1 X2 X3 EX < n) : X0 < n ∧ X1 < n ∧ X2 < n ∧ X3 < n ∧ EX < n := by rw [b_max] at h; /-> h : max (max X0 X2) (max X1 X3) + EX < n -/ omega

theorem corners_mem (h : i ≤ b_max X0 X1 X2 X3 EX) (g : b_min X0 X1 X2 X3 EX ≤ a) (k : b_max X0 X1 X2 X3 EX - b_min X0 X1 X2 X3 EX ≤ b) :
    let p (X) := i - b ≤ X ∧ X ≤ a + b; p X0 ∧ p X1 ∧ p X2 ∧ p X3 ∧ EX ≤ b := by
  obtain ⟨l, m, e, f⟩ := corners X0 X1 X2 X3
  --> l m : ℕ;  e : ∀ (E : ℕ), b_min X0 X1 X2 X3 E = l - E ∧ b_max X0 X1 X2 X3 E = m + E
  --> f : (↑l ≤ ↑X0 ∧ ↑X0 ≤ ↑m) ∧ (↑l ≤ ↑X1 ∧ ↑X1 ≤ ↑m) ∧ (↑l ≤ ↑X2 ∧ ↑X2 ≤ ↑m) ∧ ↑l ≤ ↑X3 ∧ ↑X3 ≤ ↑m
  simp only [e, Nat.cast_le] at h g k f ⊢; /-> h : i ≤ m + EX;  g : l - EX ≤ a;  k : m + EX - (l - EX) ≤ b;  f : (l ≤ X0 ∧ X0 ≤ m) ∧ (l ≤ X1 ∧ X1 ≤ m) ∧ (l ≤ X2 ∧ X2 ≤ m) ∧ l ≤ X3 ∧ X3 ≤ m  ⊢ (i - b ≤ X0 ∧ X0 ≤ a + b) ∧ (i - b ≤ X1 ∧ X1 ≤ a + b) ∧ (i - b ≤ X2 ∧ X2 ≤ a + b) ∧ (i - b ≤ X3 ∧ X3 ≤ a + b) ∧ EX ≤ b -/ omega

def Cells (R : ℕ) : Prop := ∀ τ j, U τ → Trims a τ ∧ Trims b (1 - τ) ∨ i ≤ j ∧ j ≤ n ∧ InCell (b_L v j) (b_H v j) j X0 X1 X2 X3 EX Y0 Y1 Y2 Y3 EY τ → Cov R τ

def Narrows (R : ℕ) : Prop := ∀ ⦃y σ n τ t⦄, HasPast y σ n c r w → Near τ t X0 X1 X2 X3 EX (enc (y n)) → Near τ t Y0 Y1 Y2 Y3 EY (enc (y (n - 1))) → Cov (R / 2) τ

def Small : Prop := b_max X0 X1 X2 X3 EX - b_min X0 X1 X2 X3 EX ≤ 36028797018963968

def Steps (R : ℕ) : Prop := 5 ≤ r → Small X0 X1 X2 X3 EX → Small Y0 Y1 Y2 Y3 EY → ∀ c, Narrows c r w X0 X1 X2 X3 EX Y0 Y1 Y2 Y3 EY R

abbrev Older (p : ℕ → ℕ → ℕ → ℕ → ℕ → Prop) : Prop := p (b_back X0 Y0) (b_back X1 Y1) (b_back X2 Y2) (b_back X3 Y3)
  ((20 * EX + 3 * (b_dist Y0 2305843009213693952 / 72057594037927936 + 2) * EY + 6 * b_squp (b_max Y0 Y1 Y2 Y3 EY - b_min Y0 Y1 Y2 Y3 EY)) / 8 + 10)

theorem U.cov {τ} (u : U τ) : Cov 1048576 τ := cov_mk (A := 0) (B := 1048576) (by decide) (by decide) (by simp [u.1]) (by simp [u.2])

theorem Cells.fail : Cells X0 X1 X2 X3 EX Y0 Y1 Y2 Y3 EY v n i a b 1048576 := fun _ _ u _ => u.cov

theorem Narrows.fail : Narrows c r w X0 X1 X2 X3 EX Y0 Y1 Y2 Y3 EY 2097153 := fun _ _ _ _ _ _ h _ => h.hτ.cov

theorem Steps.fail : Steps r w X0 X1 X2 X3 EX Y0 Y1 Y2 Y3 EY 2097153 := fun _ _ _ _ => by apply Narrows.fail

include hV hB

theorem Cells.done (g : n < i) : Cells X0 X1 X2 X3 EX Y0 Y1 Y2 Y3 EY v n i a b (if b < 1048576 then 4294967296 * a + (1048576 - b) else 0) := by
  rintro τ j - (⟨a, b⟩ | ⟨_, _, -⟩)
  --> τ : ℝ;  j : ℕ;  a : Trims a✝ τ;  b : Trims b✝ (1 - τ)
  --> ⊢ Cov (if b✝ < 1048576 then 4294967296 * a✝ + (1048576 - b✝) else 0) τ
  · rw [if_pos b.1, mul_comm]
    --> ⊢ Cov (a✝ * 4294967296 + (1048576 - b✝)) τ
    exact cov_mk (Nat.sub_pos_of_lt b.1) ((Nat.sub_le ..).trans_lt (by decide)) a.2 (by rw [Nat.cast_sub b.1.le]; push_cast; /-> ⊢ 1048576 * τ ≤ 1048576 - ↑b✝ -/ linarith [b.2])
  --> τ : ℝ;  j : ℕ;  left✝¹ : i ≤ j;  left✝ : j ≤ n
  --> ⊢ Cov (if b < 1048576 then 4294967296 * a + (1048576 - b) else 0) τ
  · omega

theorem Cells.step {lo hi A0 B0 A1 B1 R} (e : InCell (b_L v i) (b_H v i) i X0 X1 X2 X3 EX Y0 Y1 Y2 Y3 EY = Meets (b_H v i) lo hi A0 B0 A1 B1)
    (ih : let f (x A B : ℕ) := if b_H v i = 0 ∨ max B0 B1 < lo ∨ hi < min A0 A1 then x else
            min x (max (lo - B) (A - hi) / (max (b_dist A0 A1) (b_dist B0 B1) / 1048576 + 1));
      Cells X0 X1 X2 X3 EX Y0 Y1 Y2 Y3 EY v n (i + 1) (f a A0 B0) (f b A1 B1) R) : Cells X0 X1 X2 X3 EX Y0 Y1 Y2 Y3 EY v n i a b R := by
  rintro τ j u (h | ⟨g, k, h⟩) <;> apply ih τ j u
  --> τ : ℝ;  j : ℕ;  u : U τ;  h : Trims a τ ∧ Trims b (1 - τ)  ⊢ (long)
  · left; dsimp only; split_ifs; /-> h✝ : b_H v i = 0 ∨ max B0 B1 < lo ∨ hi < min A0 A1  ⊢ Trims a τ ∧ Trims b (1 - τ) -/ exacts [h, h.imp (·.mono inf_le_left) (·.mono inf_le_left)]
  --> τ : ℝ;  j : ℕ;  u : U τ;  g : i ≤ j;  k : j ≤ n
  --> h : InCell (b_L v j) (b_H v j) j X0 X1 X2 X3 EX Y0 Y1 Y2 Y3 EY τ  ⊢ (long)
  refine g.eq_or_lt.imp ?_ (⟨·, k, h⟩)
  --> ⊢ i = j → Trims ((fun x A B => if b_H v i = 0 ∨ max B0 B1 < lo ∨ hi < min A0 A1 then x else min x (max (lo - B) (A - hi) / (max (b_dist A0 A1) (b_dist B0 B1) / 1048576 + 1))) a A0 B0) τ ∧ Trims ((fun x A B => if b_H v i = 0 ∨ max B0 B1 < lo ∨ hi < min A0 A1 then x else min x (max (lo - B) (A - hi) / (max (b_dist A0 A1) (b_dist B0 B1) / 1048576 + 1))) b A1 B1) (1 - τ)
  rintro rfl
  --> g : i ≤ i;  k : i ≤ n;  h : InCell (b_L v i) (b_H v i) i X0 X1 X2 X3 EX Y0 Y1 Y2 Y3 EY τ
  obtain ⟨m, h⟩ := trim_spec u (e ▸ h)
  --> m : ¬(b_H v i = 0 ∨ max B0 B1 < lo ∨ hi < min A0 A1)
  --> h : have d := max (b_dist A0 A1) (b_dist B0 B1) / 1048576 + 1; Trims (max (lo - B0) (A0 - hi) / d) τ ∧ Trims (max (lo - B1) (A1 - hi) / d) (1 - τ)
  simp only [if_neg m]
  --> ⊢ Trims (min a (max (lo - B0) (A0 - hi) / …)) τ ∧ Trims (min b (max (lo - B1) (A1 - hi) / …)) (1 - τ)
  exact h.imp (·.mono inf_le_right) (·.mono inf_le_right)

theorem Narrows.out (p) [Decidable p] (g : let z := (if p then 3 else b_which c (b_min X0 X1 X2 X3 EX) (b_max X0 X1 X2 X3 EX) (b_min Y0 Y1 Y2 Y3 EY) (b_max Y0 Y1 Y2 Y3 EY));
    b_max X0 X1 X2 X3 EX < 680223687718039715 ∨ b_max Y0 Y1 Y2 Y3 EY < 680223687718039715 ∨ 3931462330709348189 < b_min X0 X1 X2 X3 EX ∨
    3931462330709348189 < b_min Y0 Y1 Y2 Y3 EY ∨ z < 2 ∧ z % 2 + c = 1) : Narrows c r w X0 X1 X2 X3 EX Y0 Y1 Y2 Y3 EY 0 := fun y σ n τ t h hx hy => by
  --> ⊢ Cov (0 / 2) τ
  have rg {X0 X1 X2 X3 E n} (hx : Near τ t X0 X1 X2 X3 E (enc (y n))) := hx.range (le_trans (by positivity) (enc_range h.orb n).1)
  --> rg : ∀ {X0 X1 X2 X3 E : ℕ} {n : ℤ}, Near τ t X0 X1 X2 X3 E (enc (y n)) → ↑(b_min X0 X1 X2 X3 E) ≤ enc (y n) ∧ enc (y n) ≤ ↑(b_max X0 X1 X2 X3 E)
  have inR {X0 X1 X2 X3 E n} (hx : Near τ t X0 X1 X2 X3 E (enc (y n))) :
      680223687718039715 ≤ b_max X0 X1 X2 X3 E ∧ b_min X0 X1 X2 X3 E ≤ 3931462330709348189 := by
    rify; /-> ⊢ 680223687718039715 ≤ ↑(b_max X0 X1 X2 X3 E) ∧ ↑(b_min X0 X1 X2 X3 E) ≤ 3931462330709348189 -/ constructor <;> linarith [rg hx, enc_range h.orb n]
  simp only [← not_le (α := ℕ), inR hx, inR hy, not_true, false_or, b_which] at g
  split_ifs at g <;> try omega
  --> h✝¹ : ¬p;  h✝ : ¬(¬c ≤ 1 ∨ 4611686018427387904 ≤ max (b_max X0 X1 X2 X3 EX) (b_max Y0 Y1 Y2 Y3 EY))
  --> g : ¬2 ≤ b_zone (b_min X0 X1 X2 X3 EX) (b_max X0 X1 X2 X3 EX) (b_min Y0 Y1 Y2 Y3 EY) (b_max Y0 Y1 Y2 Y3 EY) ∧ b_zone (b_min X0 X1 X2 X3 EX) (b_max X0 X1 X2 X3 EX) (b_min Y0 Y1 Y2 Y3 EY) (b_max Y0 Y1 Y2 Y3 EY) % 2 + c = 1
  obtain ⟨l, rfl⟩ := h.now (by omega)
  --> l : Labelled y σ n;  h : HasPast y σ n (σ n).toNat r w
  --> h✝ : ¬(¬(σ n).toNat ≤ 1 ∨ 4611686018427387904 ≤ max (b_max X0 X1 X2 X3 EX) (b_max Y0 Y1 Y2 Y3 EY))
  --> g : … ∧ … + (σ n).toNat = 1
  have := zone_spec hV l (rg hx).1 (rg hx).2 (rg hy).1 (rg hy).2
  --> this : b_zone (b_min X0 X1 X2 X3 EX) (b_max X0 X1 X2 X3 EX) (b_min Y0 Y1 Y2 Y3 EY) (b_max Y0 Y1 Y2 Y3 EY) + (σ n).toNat ≠ 1
  omega

theorem Narrows.stop {tol z d R} (k : Cells (X0 / 1073741824) (X1 / 1073741824) (X2 / 1073741824) (X3 / 1073741824) (EX / 1073741824 + 2) (Y0 / 512) (Y1 / 512)
      (Y2 / 512) (Y3 / 512) (EY / 512 + 2) (b_ctx r w) (b_max X0 X1 X2 X3 EX / 2251799813685248) (b_min X0 X1 X2 X3 EX / 2251799813685248) 1048576 1048576 R)
    (g1 : b_max X0 X1 X2 X3 EX < 4611686018427387904) : Narrows c r w X0 X1 X2 X3 EX Y0 Y1 Y2 Y3 EY (b_advise R r tol z (b_ctx r w) X0 (EX + EY) d) := by
  intro y σ n τ t h hx hy
  --> y : ℤ → ℝ;  σ : ℤ → Bool;  n : ℤ;  τ t : ℝ;  h : HasPast y σ n c r w
  --> hx : Near τ t X0 X1 X2 X3 EX (enc (y n));  hy : Near τ t Y0 Y1 Y2 Y3 EY (enc (y (n - 1)))
  --> ⊢ Cov (b_advise R r tol z (b_ctx r w) X0 (EX + EY) d / 2) τ
  have e (a : ℕ) (p) [Decidable p] : (2 * a + if p then 1 else 0) / 2 = a := by split_ifs <;> omega
  obtain ⟨i, hi⟩ := exists_cell h.orb n
  --> i : ℕ;  hi : Cell i (e30 (y n))
  have st := atlas hV hB h.orb h.labelled hi (min_le_right r 6)
  --> st : Strip (b_L (2 ^ min r 6 + code σ n (min r 6)) i) (b_H (2 ^ min r 6 + code σ n (min r 6)) i) i (e30 (y n)) (e30 (y (n - 1)))
  rw [show 2 ^ min r 6 + code σ n (min r 6) = b_ctx r w by
    rw [b_ctx, ← h.code]
    --> ⊢ 2 ^ min r 6 + code σ n (min r 6) = if r < 6 then 2 ^ r + code σ n r else 64 + code σ n r % 64
    split_ifs with g
    --> g : r < 6  ⊢ 2 ^ min r 6 + code σ n (min r 6) = 2 ^ r + code σ n r
    · rw [min_eq_left g.le]
    --> g : ¬r < 6  ⊢ 2 ^ min r 6 + code σ n (min r 6) = 64 + code σ n r % 64
    · rw [min_eq_right (not_lt.1 g), ← code_mod σ n (not_lt.1 g)]; rfl] at st
  --> st : Strip (b_L (b_ctx r w) i) (b_H (b_ctx r w) i) i (e30 (y n)) (e30 (y (n - 1)))
  have i0 : b_min X0 X1 X2 X3 EX < (i + 1) * 2251799813685248 ∧ i * 2251799813685248 ≤ b_max X0 X1 X2 X3 EX := by
    have := And.intro (hx.range (le_trans (by positivity) (enc_range h.orb n).1)) hi
    --> this : (↑(b_min X0 X1 X2 X3 EX) ≤ enc (y n) ∧ enc (y n) ≤ ↑(b_max X0 X1 X2 X3 EX)) ∧ Cell i (e30 (y n))
    simp only [Cell, e30, enc] at this
    --> this : (↑(b_min X0 X1 X2 X3 EX) ≤ (y n + 2) * 2 ^ 60 ∧ (y n + 2) * 2 ^ 60 ≤ ↑(b_max X0 X1 X2 X3 EX)) ∧ ↑i * 2097152 ≤ (y n + 2) * 2 ^ 30 ∧ (y n + 2) * 2 ^ 30 < (↑i + 1) * 2097152
    rify; /-> ⊢ ↑(b_min X0 X1 X2 X3 EX) < (↑i + 1) * 2251799813685248 ∧ ↑i * 2251799813685248 ≤ ↑(b_max X0 X1 X2 X3 EX) -/ constructor <;> linarith only [this]
  rw [b_advise, e]
  --> ⊢ Cov R τ
  refine k τ i hx.hτ (.inr ⟨by clear * - i0; omega, by clear * - i0; omega, clip_spec (t := t) st (hi.range h.orb).2 ?_ ?_ ?_⟩)
  --> ⊢ Near τ t (X0 / 1073741824) (X1 / 1073741824) (X2 / 1073741824) (X3 / 1073741824) (EX / 1073741824 + 2) (e30 (y n))
  · convert hx.div 1073741824 (by decide) using 1; rw [e30, enc]; /-> ⊢ (y n + 2) * 2 ^ 30 = (y n + 2) * 2 ^ 60 / ↑1073741824 -/ ring
  --> ⊢ Near τ t (Y0 / 512) (Y1 / 512) (Y2 / 512) (Y3 / 512) (EY / 512 + 2) (e30 (y (n - 1)) * 2097152)
  · convert hy.div 512 (by decide) using 1; rw [e30, enc]; /-> ⊢ (y (n - 1) + 2) * 2 ^ 30 * 2097152 = (y (n - 1) + 2) * 2 ^ 60 / ↑512 -/ ring
  --> ⊢ X0 / 1073741824 ≤ 4294967296 ∧ X1 / 1073741824 ≤ 4294967296 ∧ X2 / 1073741824 ≤ 4294967296 ∧ X3 / 1073741824 ≤ 4294967296
  · clear * - g1; rw [b_max] at g1; /-> g1 : max (max X0 X2) (max X1 X3) + EX < 4611686018427387904 -/ omega

theorem Narrows.back {R} (ih : Older X0 X1 X2 X3 EX Y0 Y1 Y2 Y3 EY (Narrows (w % 2) (r - 1) (w / 2) Y0 Y1 Y2 Y3 EY · · · · · R)) :
    Steps r w X0 X1 X2 X3 EX Y0 Y1 Y2 Y3 EY R := fun _ a b _ _ _ _ _ _ h hx hy => ih (h.back (by omega)) hy (hx.back hy h.orb a b)

theorem Steps.back {R} (ih : Older X0 X1 X2 X3 EX Y0 Y1 Y2 Y3 EY (Steps (r - 1) (w / 2) Y0 Y1 Y2 Y3 EY · · · · · R)) (g : 6 < r)
    (k : Older X0 X1 X2 X3 EX Y0 Y1 Y2 Y3 EY Small) : Steps r w X0 X1 X2 X3 EX Y0 Y1 Y2 Y3 EY R :=
  fun h a b => Narrows.back hV hB r w X0 X1 X2 X3 EX Y0 Y1 Y2 Y3 EY (ih (by omega) b k _) h a b

theorem Narrows.same {R} (h : Narrows c r w X2 X3 X2 X3 EX Y2 Y3 Y2 Y3 EY R) (e : X2 = X0 ∧ X3 = X1 ∧ Y2 = Y0 ∧ Y3 = Y1) : Narrows c r w X0 X1 X2 X3 EX Y0 Y1 Y2 Y3 EY R := by
  simpa only [e] using h

end
end B
end Hen
end

section -- B.Narrow
/-! The specifications of `b_narrow` and `b_quad` are at the end.  See docs/B.md.  Owner: helper2. -/

namespace Hen
open Numerics

/-- `R` packs two integers `lo ≤ 2 ^ 19 * (s + 1) ≤ hi`. -/
structure Covers (R : ℕ) (s : ℝ) : Prop where
  ne : R ≠ 0
  le : R % 4294967296 ≤ 1048576
  lo : (R / 4294967296 : ℕ) ≤ 524288 * (s + 1)
  hi : 524288 * (s + 1) ≤ (R % 4294967296 : ℕ)

noncomputable def quadr (X0 X1 X2 : ℕ) (s : ℝ) : ℝ := (X0 / 2 ^ 60 - 2) + (X1 / 2 ^ 60 - 2) * s + (X2 / 2 ^ 60 - 2) * s ^ 2

noncomputable def bilin (X0 X1 X2 X3 : ℕ) (s t : ℝ) : ℝ :=
  ((1 - t) * ((1 - s) * X0 + (1 + s) * X1) + (1 + t) * ((1 - s) * X2 + (1 + s) * X3)) / 2 ^ 62 - 2

variable {y : ℤ → ℝ} {σ : ℤ → Bool} {n : ℤ} {c r w X0 X1 X2 X3 Y0 Y1 Y2 Y3 E : ℕ} {s t τ : ℝ}

theorem HasPast.more (h : HasPast y σ n c r w) : HasPast y σ n c (r + 1) w ∨ HasPast y σ n c (r + 1) (w + 2 ^ r) := by
  cases e : σ (n - 1 - r) <;> [left; right] <;> exact { h with code := by simp [code_succ, e, h.code] }

namespace B
open V

theorem run_spec (hV : Facts_V_NumCut) (hB : Facts_B_NumAtlas) {EX EY : ℕ} (h : HasPast y σ n c r w)
    (hx : Near τ t X0 X1 X2 X3 EX (enc (y n))) (hy : Near τ t Y0 Y1 Y2 Y3 EY (enc (y (n - 1)))) (tol : ℕ) :
    Cov (b_run r tol c w X0 X1 X2 X3 EX Y0 Y1 Y2 Y3 EY / 2) τ := b_run.spec hV hB r tol c w X0 X1 X2 X3 EX Y0 Y1 Y2 Y3 EY h hx hy

theorem pt_same (K t : ℕ) : (if X2 = X0 ∧ X3 = X1 then b_pt X0 X1 K t else b_pt X2 X3 K t) = b_pt X2 X3 K t := by
  split_ifs with g; /-> g : X2 = X0 ∧ X3 = X1  ⊢ b_pt X0 X1 K t = b_pt X2 X3 K t -/ exacts [by rw [g.1, g.2], rfl]

theorem split_spec (hV : Facts_V_NumCut) (hB : Facts_B_NumAtlas) {KX KY lo hi : ℕ} (h : HasPast y σ n c r w)
    (hx : Bent τ t X0 X1 X2 X3 KX E (enc (y n))) (hy : Bent τ t Y0 Y1 Y2 Y3 KY E (enc (y (n - 1))))
    (h0 : 0 < hi) (h1 : hi ≤ 1048576) (h2 : lo ≤ 1048576 * τ) (h3 : 1048576 * τ ≤ hi) (f ex tol : ℕ) :
    Cov (b_split f ex tol c r w lo hi X0 X1 X2 X3 KX Y0 Y1 Y2 Y3 KY E) τ := by
  induction f using Nat.strong_induction_on generalizing τ ex r w lo hi X0 X1 X2 X3 KX Y0 Y1 Y2 Y3 KY E with | _ f ih
  --> ih : ∀ m < f, ∀ {r w X0 X1 X2 X3 Y0 Y1 Y2 Y3 E : ℕ} {τ : ℝ} {KX KY lo hi : ℕ}, HasPast y σ n c r w → Bent τ t X0 X1 X2 X3 KX E (enc (y n)) → Bent τ t Y0 Y1 Y2 Y3 KY E (enc (y (n - 1))) → 0 < hi → hi ≤ 1048576 → ↑lo ≤ 1048576 * τ → 1048576 * τ ≤ ↑hi → ∀ (ex : ℕ), Cov (b_split m ex tol c r w lo hi X0 X1 X2 X3 KX Y0 Y1 Y2 Y3 KY E) τ
  obtain ⟨τ', u, e⟩ := exists_mix h2 h3
  --> τ' : ℝ;  u : U τ';  e : 1048576 * τ = mix τ' ↑lo ↑hi
  have le : lo ≤ hi := mod_cast h2.trans h3
  have cs {p} [Decidable p] {a b : ℕ} (h1 : p → Cov a τ') (h2 : ¬p → Cov b τ') : Cov (if p then a else b) τ' := by
    split_ifs with g; /-> g : p  ⊢ Cov a τ' -/ exacts [h1 g, h2 g]
  rw [b_split, pt_same, pt_same, pt_same, pt_same]
  refine Cov.unzoom (cs (fun _ => u.cov) fun g => ?_) u e h0 le h1
  --> g : ¬(b_min (b_pt X0 X1 KX lo) (b_pt X0 X1 KX hi) (b_pt X2 X3 KX lo) (b_pt X2 X3 KX hi) 0 = 0 ∨ b_min (b_pt Y0 Y1 KY lo) (b_pt Y0 Y1 KY hi) (b_pt Y2 Y3 KY lo) (b_pt Y2 Y3 KY hi) 0 = 0)
  --> ⊢ (long)
  replace hx := hx.zoom u e le h1 (g ∘ .inl)
  --> hx : Bent τ' t (b_pt X0 X1 KX lo) (b_pt X0 X1 KX hi) (b_pt X2 X3 KX lo) (b_pt X2 X3 KX hi) (b_bend KX (hi - lo)) (E + 3) (enc (y n))
  --> ⊢ (long)
  replace hy := hy.zoom u e le h1 (g ∘ .inr)
  --> hy : Bent τ' t (b_pt Y0 Y1 KY lo) (b_pt Y0 Y1 KY hi) (b_pt Y2 Y3 KY lo) (b_pt Y2 Y3 KY hi) (b_bend KY (hi - lo)) (E + 3) (enc (y (n - 1)))
  --> ⊢ (long)
  have k := run_spec hV hB h hx.near hy.near tol
  --> k : Cov (b_run r tol c w (b_pt X0 X1 KX lo) (b_pt X0 X1 KX hi) (b_pt X2 X3 KX lo) (b_pt X2 X3 KX hi) (E + 3 + b_dist (b_bend KX (hi - lo)) 2305843009213693952) (b_pt Y0 Y1 KY lo) (b_pt Y0 Y1 KY hi) (b_pt Y2 Y3 KY lo) (b_pt Y2 Y3 KY hi) (E + 3 + b_dist (b_bend KY (hi - lo)) 2305843009213693952) / 2) τ'
  --> ⊢ (long)
  generalize b_run _ _ _ _ _ _ _ _ _ _ _ _ _ _ = S at k ⊢
  --> S : ℕ;  k : Cov (S / 2) τ'  ⊢ (long)
  replace ih {r w lo hi} (g hg h) := ih (r := r) (w := w) (lo := lo) (hi := hi) g hg h hx hy
  --> ih : ∀ {r w lo_1 hi_1 : ℕ}, ∀ g < f, HasPast y σ n c r w → 0 < hi_1 → hi_1 ≤ 1048576 → ↑lo_1 ≤ 1048576 * τ' → 1048576 * τ' ≤ ↑hi_1 → ∀ (ex : ℕ), Cov (b_split g ex tol c r w lo_1 hi_1 (b_pt X0 X1 KX lo) (b_pt X0 X1 KX hi) (b_pt X2 X3 KX lo) (b_pt X2 X3 KX hi) (b_bend KX (hi - lo)) (b_pt Y0 Y1 KY lo) (b_pt Y0 Y1 KY hi) (b_pt Y2 Y3 KY lo) (b_pt Y2 Y3 KY hi) (b_bend KY (hi - lo)) (E + 3)) τ'
  --> ⊢ (long)
  clear g
  have k0 := k.pos
  --> k0 : 0 < S / 2 % 4294967296  ⊢ (long)
  have k1 := k.clamp u
  --> k1 : 1048576 * τ' ≤ ↑(min (S / 2 % 4294967296) 1048576)  ⊢ (long)
  have k2 := Nat.cast_le.1 (k.2.1.trans k1)
  --> k2 : S / 2 / 4294967296 ≤ min (S / 2 % 4294967296) 1048576  ⊢ (long)
  refine cs (fun _ => k) fun _ => cs (fun _ => cov_join ?_) fun _ => cs (fun _ => k) fun _ => cov_join ?_
  --> x✝¹ : ¬(f < 4 ∨ S < 2)
  --> x✝ : S % 2 = 1 ∧ E + b_squp (b_len (b_pt X0 X1 KX lo) (b_pt X2 X3 KX lo) (b_pt Y0 Y1 KY lo) (b_pt Y2 Y3 KY lo)) < b_len (b_pt X0 X1 KX lo) (b_pt X0 X1 KX hi) (b_pt Y0 Y1 KY lo) (b_pt Y0 Y1 KY hi) / 4 + b_len (b_bend KX (hi - lo)) 2305843009213693952 (b_bend KY (hi - lo)) 2305843009213693952
  --> ⊢ (long)
  · refine (le_total _ _).imp (ih _ (by omega) h (by omega) (by omega) k.2.1 · _) fun g =>
      ih _ (by omega) h (by omega) (by omega) (le_trans (Nat.cast_le.2 (by omega)) g) k1 _
  --> x✝² : ¬(f < 4 ∨ S < 2)
  --> x✝¹ : ¬(S % 2 = 1 ∧ E + b_squp (b_len (b_pt X0 X1 KX lo) (b_pt X2 X3 KX lo) (b_pt Y0 Y1 KY lo) (b_pt Y2 Y3 KY lo)) < b_len (b_pt X0 X1 KX lo) (b_pt X0 X1 KX hi) (b_pt Y0 Y1 KY lo) (b_pt Y0 Y1 KY hi) / 4 + b_len (b_bend KX (hi - lo)) 2305843009213693952 (b_bend KY (hi - lo)) 2305843009213693952)
  --> x✝ : ¬ex = 0  ⊢ (long)
  · apply h.more.imp <;> exact (ih _ (by omega) · (by omega) (by omega) k.2.1 k1 _)

theorem split_top (hV : Facts_V_NumCut) (hB : Facts_B_NumAtlas) {KX KY : ℕ} (h : HasPast y σ n c r w)
    (hx : Bent τ t X0 X1 X2 X3 KX E (enc (y n))) (hy : Bent τ t Y0 Y1 Y2 Y3 KY E (enc (y (n - 1)))) (f ex tol : ℕ) :
    Cov (b_split f ex tol c r w 0 1048576 X0 X1 X2 X3 KX Y0 Y1 Y2 Y3 KY E) τ :=
  split_spec hV hB h hx hy (by decide) le_rfl (by simp [hx.hτ.1]) (by simp [hx.hτ.2]) ..

theorem split_le {KX KY f ex tol : ℕ} : b_split f ex tol c r w 0 1048576 X0 X1 X2 X3 KX Y0 Y1 Y2 Y3 KY E % 4294967296 ≤ 1048576 := by
  rw [b_split]; exact unzoom_le ..

theorem quad_spec (hV : Facts_V_NumCut) (hB : Facts_B_NumAtlas) (h : HasPast y σ n c r w)
    (hx : Near τ t X0 X1 X2 X3 E (enc (y n))) (hy : Near τ t Y0 Y1 Y2 Y3 E (enc (y (n - 1)))) (k ex tol : ℕ) :
    Cov (b_quad k ex tol c r w X0 X1 X2 X3 Y0 Y1 Y2 Y3 E) τ := by
  induction k generalizing t X0 X1 X2 X3 Y0 Y1 Y2 Y3 E with
  --> ⊢ Cov (b_quad 0 ex tol c r w X0 X1 X2 X3 Y0 Y1 Y2 Y3 E) τ
  | zero => rw [b_quad, if_pos rfl]; /-> ⊢ Cov (b_split (24 + ex) ex tol c r w 0 1048576 X0 X1 X2 X3 2305843009213693952 Y0 Y1 Y2 Y3 2305843009213693952 E) τ -/ exact split_top (t := t) hV hB h (by simpa [Bent]) (by simpa [Bent]) ..
  | succ k ih =>
    --> ih : ∀ {X0 X1 X2 X3 Y0 Y1 Y2 Y3 E : ℕ} {t : ℝ}, Near τ t X0 X1 X2 X3 E (enc (y n)) → Near τ t Y0 Y1 Y2 Y3 E (enc (y (n - 1))) → Cov (b_quad k ex tol c r w X0 X1 X2 X3 Y0 Y1 Y2 Y3 E) τ
    --> ⊢ Cov (b_quad (k + 1) ex tol c r w X0 X1 X2 X3 Y0 Y1 Y2 Y3 E) τ
    rw [b_quad, if_neg k.succ_ne_zero]
    --> ⊢ Cov (b_join (b_quad (k + 1 - 1) ex tol c r w X0 X1 ((X0 + X2) / 2) ((X1 + X3) / 2) Y0 Y1 ((Y0 + Y2) / 2) ((Y1 + Y3) / 2) (E + 1)) (b_quad (k + 1 - 1) ex tol c r w ((X0 + X2) / 2) ((X1 + X3) / 2) X2 X3 ((Y0 + Y2) / 2) ((Y1 + Y3) / 2) Y2 Y3 (E + 1))) τ
    exact cov_join ((le_total t (1 / 2)).imp (fun g => ih (hx.half.1 g) (hy.half.1 g)) fun g => ih (hx.half.2 g) (hy.half.2 g))

theorem Cov.covers {R : ℕ} (h : Cov R ((s + 1) / 2)) (le : R % 4294967296 ≤ 1048576) : Covers R s :=
  ⟨h.1, le, by linarith [h.2.1], by linarith [h.2.2]⟩

theorem u_half (hs : |s| ≤ 1) : U ((s + 1) / 2) := by constructor <;> linarith [abs_le.1 hs]

end B

theorem b_narrow_le {ex tol : ℕ} : b_narrow ex tol c r w X0 X1 X2 Y0 Y1 Y2 E % 4294967296 ≤ 1048576 := B.split_le

theorem b_quad_le {k ex tol : ℕ} : b_quad k ex tol c r w X0 X1 X2 X3 Y0 Y1 Y2 Y3 E % 4294967296 ≤ 1048576 := by
  induction k generalizing X0 X1 X2 X3 Y0 Y1 Y2 Y3 E with
  --> ⊢ b_quad 0 ex tol c r w X0 X1 X2 X3 Y0 Y1 Y2 Y3 E % 4294967296 ≤ 1048576
  | zero => rw [b_quad, if_pos rfl]; /-> ⊢ b_split (24 + ex) ex tol c r w 0 1048576 X0 X1 X2 X3 2305843009213693952 Y0 Y1 Y2 Y3 2305843009213693952 E % 4294967296 ≤ 1048576 -/ exact B.split_le
  | succ k ih =>
    --> ih : ∀ {X0 X1 X2 X3 Y0 Y1 Y2 Y3 E : ℕ}, b_quad k ex tol c r w X0 X1 X2 X3 Y0 Y1 Y2 Y3 E % 4294967296 ≤ 1048576
    --> ⊢ b_quad (k + 1) ex tol c r w X0 X1 X2 X3 Y0 Y1 Y2 Y3 E % 4294967296 ≤ 1048576
    have {R S} (a : R % 4294967296 ≤ 1048576) (b : S % 4294967296 ≤ 1048576) : b_join R S % 4294967296 ≤ 1048576 := by rw [b_join]; /-> ⊢ (if R = 0 then S else if S = 0 then R else min (R / 4294967296) (S / 4294967296) * 4294967296 + max (R % 4294967296) (S % 4294967296)) % 4294967296 ≤ 1048576 -/ split_ifs <;> omega
    rw [b_quad, if_neg k.succ_ne_zero]
    --> ⊢ b_join (b_quad (k + 1 - 1) ex tol c r w X0 X1 ((X0 + X2) / 2) ((X1 + X3) / 2) Y0 Y1 ((Y0 + Y2) / 2) ((Y1 + Y3) / 2) (E + 1)) (b_quad (k + 1 - 1) ex tol c r w ((X0 + X2) / 2) ((X1 + X3) / 2) X2 X3 ((Y0 + Y2) / 2) ((Y1 + Y3) / 2) Y2 Y3 (E + 1)) % 4294967296 ≤ 1048576
    exact this ih ih

theorem b_narrow_spec (hV : Facts_V_NumCut) (hB : Facts_B_NumAtlas) (h : HasPast y σ n c r w) (hs : |s| ≤ 1)
    (hx : |y n - quadr X0 X1 X2 s| ≤ E / 2 ^ 60) (hy : |y (n - 1) - quadr Y0 Y1 Y2 s| ≤ E / 2 ^ 60) (ex tol : ℕ) :
    Covers (b_narrow ex tol c r w X0 X1 X2 Y0 Y1 Y2 E) s := by
  refine B.Cov.covers ?_ b_narrow_le
  --> ⊢ B.Cov (b_narrow ex tol c r w X0 X1 X2 Y0 Y1 Y2 E) ((s + 1) / 2)
  have u := B.u_half hs
  --> u : B.U ((s + 1) / 2)
  have f {X0 X1 X2 : ℕ} {x} (hx : |x - quadr X0 X1 X2 s| ≤ E / 2 ^ 60) (g : X0 + X2 - X1 ≠ 0 ∧ X0 + X2 + X1 - 4611686018427387904 ≠ 0) :
      B.Bent ((s + 1) / 2) 0 (X0 + X2 - X1) (X0 + X2 + X1 - 4611686018427387904) (X0 + X2 - X1) (X0 + X2 + X1 - 4611686018427387904) X2 E (V.enc x) := by
    refine ⟨u, ⟨le_rfl, zero_le_one⟩, ?_⟩
    --> ⊢ |V.enc x + 4 * ((s + 1) / 2) * (1 - (s + 1) / 2) * (↑X2 - 2305843009213693952) - B.mix4 ((s + 1) / 2) 0 ↑(X0 + X2 - X1) ↑… ↑(X0 + X2 - X1) ↑…| ≤ ↑E
    rw [Nat.cast_sub (by omega), Nat.cast_sub (by omega)]
    --> ⊢ |… - B.mix4 ((s + 1) / 2) 0 (↑(X0 + X2) - ↑X1) (↑(X0 + X2 + X1) - ↑4611686018427387904) (↑(X0 + X2) - ↑X1) (↑(X0 + X2 + X1) - ↑4611686018427387904)| ≤ ↑E
    simp only [quadr, B.mix4, B.mix, V.enc, abs_le] at hx ⊢
    --> hx : -(↑E / 2 ^ 60) ≤ x - (↑X0 / 2 ^ 60 - 2 + (↑X1 / 2 ^ 60 - 2) * s + (↑X2 / 2 ^ 60 - 2) * s ^ 2) ∧ x - (↑X0 / 2 ^ 60 - 2 + (↑X1 / 2 ^ 60 - 2) * s + (↑X2 / 2 ^ 60 - 2) * s ^ 2) ≤ ↑E / 2 ^ 60
    --> ⊢ (long)
    push_cast
    constructor <;> linarith
  by_cases g : (X0 + X2 - X1 ≠ 0 ∧ X0 + X2 + X1 - 4611686018427387904 ≠ 0) ∧ Y0 + Y2 - Y1 ≠ 0 ∧ Y0 + Y2 + Y1 - 4611686018427387904 ≠ 0
  --> g : (X0 + X2 - X1 ≠ 0 ∧ X0 + X2 + X1 - 4611686018427387904 ≠ 0) ∧ Y0 + Y2 - Y1 ≠ 0 ∧ Y0 + Y2 + Y1 - 4611686018427387904 ≠ 0
  · exact B.split_top hV hB h (f hx g.1) (f hy g.2) ..
  --> g : ¬((X0 + X2 - X1 ≠ 0 ∧ X0 + X2 + X1 - 4611686018427387904 ≠ 0) ∧ Y0 + Y2 - Y1 ≠ 0 ∧ Y0 + Y2 + Y1 - 4611686018427387904 ≠ 0)
  rw [b_narrow, b_split, B.pt_same, B.pt_same, B.pt_same, B.pt_same,
    if_pos (by simp only [b_min, b_pt, if_true, Nat.sub_self, OfNat.ofNat_ne_zero, if_false, min_self]; /-> ⊢ min (X0 + X2 - X1) (X0 + X2 + X1 - 4611686018427387904) - 0 = 0 ∨ min (Y0 + Y2 - Y1) (Y0 + Y2 + Y1 - 4611686018427387904) - 0 = 0 -/ omega)]
  --> ⊢ B.Cov (b_unzoom 0 (1048576 - 0) 1048576) ((s + 1) / 2)
  exact u.cov

theorem b_quad_spec (hV : Facts_V_NumCut) (hB : Facts_B_NumAtlas) (h : HasPast y σ n c r w) (hs : |s| ≤ 1) (ht : |t| ≤ 1)
    (hx : |y n - bilin X0 X1 X2 X3 s t| ≤ E / 2 ^ 60) (hy : |y (n - 1) - bilin Y0 Y1 Y2 Y3 s t| ≤ E / 2 ^ 60) (k ex tol : ℕ) :
    Covers (b_quad k ex tol c r w X0 X1 X2 X3 Y0 Y1 Y2 Y3 E) s := by
  have f {X0 X1 X2 X3 : ℕ} {x} (hx : |x - bilin X0 X1 X2 X3 s t| ≤ E / 2 ^ 60) :
      B.Near ((s + 1) / 2) ((t + 1) / 2) X0 X1 X2 X3 E (V.enc x) := by
    refine ⟨B.u_half hs, B.u_half ht, ?_⟩
    --> ⊢ |V.enc x - B.mix4 ((s + 1) / 2) ((t + 1) / 2) ↑X0 ↑X1 ↑X2 ↑X3| ≤ ↑E
    simp only [bilin, B.mix4, B.mix, V.enc, abs_le] at hx ⊢
    --> hx : -(↑E / 2 ^ 60) ≤ x - (((1 - t) * ((1 - s) * ↑X0 + (1 + s) * ↑X1) + (1 + t) * ((1 - s) * ↑X2 + (1 + s) * ↑X3)) / 2 ^ 62 - 2) ∧ x - (((1 - t) * ((1 - s) * ↑X0 + (1 + s) * ↑X1) + (1 + t) * ((1 - s) * ↑X2 + (1 + s) * ↑X3)) / 2 ^ 62 - 2) ≤ ↑E / 2 ^ 60
    --> ⊢ -↑E ≤ (x + 2) * 2 ^ 60 - ((1 - (s + 1) / 2) * ((1 - (t + 1) / 2) * ↑X0 + (t + 1) / 2 * ↑X2) + (s + 1) / 2 * ((1 - (t + 1) / 2) * ↑X1 + (t + 1) / 2 * ↑X3)) ∧ (x + 2) * 2 ^ 60 - ((1 - (s + 1) / 2) * ((1 - (t + 1) / 2) * ↑X0 + (t + 1) / 2 * ↑X2) + (s + 1) / 2 * ((1 - (t + 1) / 2) * ↑X1 + (t + 1) / 2 * ↑X3)) ≤ ↑E
    constructor <;> linarith only [hx]
  exact (B.quad_spec hV hB h (f hx) (f hy) ..).covers b_quad_le

end Hen
end

section -- B.Span
/-! The range of `x` after a word, or 0 if the word never occurs.  Owner: helper2. -/

namespace Hen.B
open Numerics

theorem span_spec (hV : Facts_V_NumCut) (hB : Facts_B_NumAtlas) {y σ n} (ho : Orb y) (hl : ∀ i < n, Labelled y σ i) (l : ℕ) :
    Cov (b_span (2 ^ l + code σ n l)) (e30 (y n) / 1048576) := by
  induction l using Nat.strong_induction_on generalizing n with | _ l ih
  --> ih : ∀ m < l, ∀ {n : ℤ}, (∀ i < n, Labelled y σ i) → Cov (b_span (2 ^ m + code σ n m)) (e30 (y n) / 1048576)
  rw [b_span]
  split_ifs with c
  --> c : 2 ^ l + code σ n l < 128  ⊢ Cov 4294967295 (e30 (y n) / 1048576)
  · have := abs_le.1 (ho n).1.1
    --> this : -(141 / 100) ≤ y n ∧ y n ≤ 141 / 100
    apply cov_mk (A := 0) (B := 4294967295) (by decide) (by decide) <;> rw [e30] <;> push_cast <;> linarith only [this]
  --> c : ¬2 ^ l + code σ n l < 128
  --> ⊢ Cov (b_image (b_span ((2 ^ l + code σ n l) / 2) % 4294967296 / 2097152 + 1 - b_span ((2 ^ l + code σ n l) / 2) / 4294967296 / 2097152) ((2 ^ l + code σ n l) / 2 % 64) ((2 ^ l + code σ n l) % 2) (b_span ((2 ^ l + code σ n l) / 2) / 4294967296 / 2097152)) (e30 (y n) / 1048576)
  obtain ⟨l, rfl⟩ := Nat.exists_eq_add_of_le' (m := 7) ((Nat.pow_lt_pow_iff_right one_lt_two).1 (show 2 ^ 6 < 2 ^ l by have := code_lt σ n l; /-> this : code σ n l < 2 ^ l -/ omega))
  --> ih : ∀ m < l + 7, ∀ {n : ℤ}, (∀ i < n, Labelled y σ i) → Cov (b_span (2 ^ m + code σ n m)) (e30 (y n) / 1048576)
  --> c : ¬2 ^ (l + 7) + code σ n (l + 7) < 128
  --> ⊢ Cov (b_image (b_span ((2 ^ (l + 7) + code σ n (l + 7)) / 2) % 4294967296 / 2097152 + 1 - b_span ((2 ^ (l + 7) + code σ n (l + 7)) / 2) / 4294967296 / 2097152) ((2 ^ (l + 7) + code σ n (l + 7)) / 2 % 64) ((2 ^ (l + 7) + code σ n (l + 7)) % 2) (b_span ((2 ^ (l + 7) + code σ n (l + 7)) / 2) / 4294967296 / 2097152)) (e30 (y n) / 1048576)
  obtain ⟨n, rfl⟩ : ∃ m, n = m + 1 := ⟨n - 1, by omega⟩
  --> ⊢ Cov (b_image (b_span ((2 ^ (l + 7) + code σ (n + 1) (l + 7)) / 2) % 4294967296 / 2097152 + 1 - b_span ((2 ^ (l + 7) + code σ (n + 1) (l + 7)) / 2) / 4294967296 / 2097152) ((2 ^ (l + 7) + code σ (n + 1) (l + 7)) / 2 % 64) ((2 ^ (l + 7) + code σ (n + 1) (l + 7)) % 2) (b_span ((2 ^ (l + 7) + code σ (n + 1) (l + 7)) / 2) / 4294967296 / 2097152)) (e30 (y (n + 1)) / 1048576)
  replace ih := (ih (l + 6) (by omega) fun i (_ : i < n) => hl i (by omega)).2
  --> ih : Within (b_span (2 ^ (l + 6) + code σ n (l + 6))) (1048576 * (e30 (y n) / 1048576))
  obtain ⟨i, hi⟩ := exists_cell ho n
  --> i : ℕ;  hi : Cell i (e30 (y n))
  have ri := (hi.range ho).2
  --> ri : i < 1746
  have p : Stage 16 (code σ n 6) i y n := stage hV hB ho 16 le_rfl (fun i _ => hl i (by omega)) hi
  have sane := hB.2.1 16 (by omega) _ (code_lt σ n 6) i ri
  --> sane : 0 < b_sane (b_get 0 16 (code σ n 6) i) (b_get 1 16 (code σ n 6) i) (b_get 2 16 (code σ n 6) i) i
  have fold (m j : ℕ) (h0 : j ≤ i) (h1 : i < j + m) : Cov (b_image m (code σ n 6) (σ n).toNat j) (e30 (y (n + 1)) / 1048576) := by
    induction m generalizing j with
    --> h1 : i < j + 0  ⊢ Cov (b_image 0 (code σ n 6) (σ n).toNat j) (e30 (y (n + 1)) / 1048576)
    | zero => omega
    | succ m ih =>
      --> ih : ∀ j ≤ i, i < j + m → Cov (b_image m (code σ n 6) (σ n).toNat j) (e30 (y (n + 1)) / 1048576)
      --> h1 : i < j + (m + 1)  ⊢ Cov (b_image (m + 1) (code σ n 6) (σ n).toNat j) (e30 (y (n + 1)) / 1048576)
      rw [b_image, if_neg m.succ_ne_zero]
      --> ⊢ Cov (b_join (b_shadow (b_get 0 16 (code σ n 6) j) (b_get 1 16 (code σ n 6) j) (b_get 2 16 (code σ n 6) j) j (σ n).toNat) (b_image (m + 1 - 1) (code σ n 6) (σ n).toNat (j + 1))) (e30 (y (n + 1)) / 1048576)
      refine cov_join (h0.eq_or_lt.imp (fun e => ?_) fun e => ih _ e (by omega))
      --> e : j = i  ⊢ Cov … (e30 (y (n + 1)) / 1048576)
      obtain ⟨-, -, a, b⟩ := (pos_ite.1 sane).resolve_left p.2.ne
      --> a : 0 < b_left (b_get 0 16 (code σ n 6) i) (b_get 1 16 (code σ n 6) i) i
      --> b : b_right (b_get 0 16 (code σ n 6) i) (b_get 1 16 (code σ n 6) i) (b_get 2 16 (code σ n 6) i) i < 4294967296
      rw [e, b_shadow, if_neg (not_or.2 ⟨p.2.ne, Piece.lab p hV (hl n (by omega)) hi⟩)]
      --> ⊢ Cov (b_left (b_get 0 16 (code σ n 6) i) (b_get 1 16 (code σ n 6) i) i * 4294967296 + b_right (b_get 0 16 (code σ n 6) i) (b_get 1 16 (code σ n 6) i) (b_get 2 16 (code σ n 6) i) i) (e30 (y (n + 1)) / 1048576)
      have pos {P L H} : 0 < b_right P L H i := by delta b_right b_wid; /-> ⊢ 0 < max (b_img (P / 4294967296) L i) (b_img (P % 4294967296) L i) + (2 * H / 5 + 1236) -/ omega
      apply cov_mk pos b <;> linarith only [Piece.next p ho ri sane]
  rw [mul_div_cancel₀ _ (by norm_num)] at ih
  --> ih : Within (b_span (2 ^ (l + 6) + code σ n (l + 6))) (e30 (y n))
  have := And.intro (σ n).toNat_lt (And.intro (code_mod σ n (Nat.le_add_left 6 l)) (hi.le ih.2))
  --> this : (σ n).toNat < 2 ∧ code σ n (l + 6) % 2 ^ 6 = code σ n 6 ∧ i ≤ b_span (2 ^ (l + 6) + code σ n (l + 6)) % 4294967296 / 2097152
  have := And.intro (pow_add 2 l 6) (pow_add 2 l 7)
  --> this : 2 ^ (l + 6) = 2 ^ l * 2 ^ 6 ∧ 2 ^ (l + 7) = 2 ^ l * 2 ^ 7
  rw [code_step, show (_ + _) / 2 = 2 ^ (l + 6) + code σ n (l + 6) by omega]
  --> ⊢ Cov (b_image (b_span (2 ^ (l + 6) + code σ n (l + 6)) % 4294967296 / 2097152 + 1 - b_span (2 ^ (l + 6) + code σ n (l + 6)) / 4294967296 / 2097152) ((2 ^ (l + 6) + code σ n (l + 6)) % 64) ((2 ^ (l + 7) + ((σ n).toNat + 2 * code σ n (l + 6))) % 2) (b_span (2 ^ (l + 6) + code σ n (l + 6)) / 4294967296 / 2097152)) (e30 (y (n + 1)) / 1048576)
  convert fold _ _ (hi.ge ih.1) _ using 2 <;> omega

end Hen.B
end

section -- K.Tree
/-! K1: the K-tree.  Use its tables only through `K1`, and never unfold them.  Owner: helper1. -/

namespace Hen
open Numerics

set_option allowUnsafeReducibility true in
attribute [irreducible] k_n k_hi k_lo k_ent k_ehi k_elo

/-- The past of `σ` passes through the node `v`. -/
def KAt (σ : ℤ → Bool) (v : ℕ) : Prop := code σ 0 (k_len v) = k_word v

def KLeaf (v : ℕ) : Prop := k_kid v 0 = 0 ∧ k_kid v 1 = 0

/-- The running parities of `n` labels from time `t`, the first most significant.  The unimodal order is the order of `ℕ`. -/
def upos (σ : ℤ → Bool) (t : ℤ) : ℕ → ℕ
  | 0 => 0
  | n + 1 => 2 * upos σ t n + (upos σ t n + (σ (t + n)).toNat) % 2

theorem upos_lt (σ : ℤ → Bool) (t : ℤ) (n : ℕ) : upos σ t n < 2 ^ n := by
  induction n <;> rw [upos] <;> omega

theorem upos_div (σ : ℤ → Bool) (t : ℤ) (n k : ℕ) : upos σ t (n + k) / 2 ^ k = upos σ t n := by
  induction k with
  --> ⊢ upos σ t (n + 0) / 2 ^ 0 = upos σ t n
  | zero => simp
  --> ih : upos σ t (n + k) / 2 ^ k = upos σ t n  ⊢ upos σ t (n + (k + 1)) / 2 ^ (k + 1) = upos σ t n
  | succ k ih => rw [← ih, ← add_assoc, upos, pow_succ', ← Nat.div_div_eq_div_mul]; congr 1; /-> ⊢ (2 * upos σ t (n + k) + (upos σ t (n + k) + (σ (t + ↑(n + k))).toNat) % 2) / 2 = upos σ t (n + k) -/ omega

noncomputable def kHi (v : ℕ) : ℕ := 2 ^ 120 * k_hi v 0 + 2 ^ 60 * k_hi v 1 + k_hi v 2

structure K1 : Prop where
  pos : 0 < k_size
  root_len : k_len 0 = 0
  len_le : ∀ v < k_size, k_len v ≤ 62
  word_lt : ∀ v < k_size, k_word v < 2 ^ k_len v
  kid : ∀ v < k_size, ∀ s < 2, k_kid v s ≠ 0 → v < k_kid v s ∧ k_kid v s < k_size ∧ k_par (k_kid v s) = v ∧
    k_len (k_kid v s) = k_len v + 1 ∧ k_word (k_kid v s) = k_word v + 2 ^ k_len v * s
  par : ∀ v < k_size, v ≠ 0 → k_par v < v ∧ ∃ s < 2, k_kid (k_par v) s = v
  n_le : ∀ v < k_size, k_n v ≤ 180
  hi_lt : ∀ v < k_size, ∀ j < 3, k_hi v j < 2 ^ 60
  nest : ∀ v < k_size, v ≠ 0 →
    k_n (k_par v) ≤ k_n v ∧ kHi v / 2 ^ (180 - k_n (k_par v)) = kHi (k_par v) / 2 ^ (180 - k_n (k_par v))
  hi_le : ∀ v < k_size, kHi v ≤ kHi (k_par v)
  long : ∀ v < k_size, KLeaf v → k_min ≤ k_n v
  live : ∀ σ, IsRef σ → ∀ v < k_size, KAt σ v → ¬KLeaf v → k_kid v (past σ 0 (k_len v)).toNat ≠ 0
  knead : ∀ σ, IsRef σ → ∀ v < k_size, KAt σ v → upos σ 1 180 ≤ kHi v ∧ upos σ 1 (k_n v) = kHi v / 2 ^ (180 - k_n v)

variable {σ : ℤ → Bool} {v u i : ℕ}

theorem K1.root (K : K1) (σ : ℤ → Bool) : KAt σ 0 := by
  have := K.word_lt 0 K.pos
  --> this : k_word 0 < 2 ^ k_len 0
  rw [K.root_len] at this
  --> this : k_word 0 < 2 ^ 0
  rw [KAt, K.root_len, code_zero]; /-> ⊢ 0 = k_word 0 -/ omega

theorem K1.at_kid (K : K1) (hv : v < k_size) {s : ℕ} (hs : s < 2) (h : k_kid v s ≠ 0) :
    KAt σ (k_kid v s) ↔ KAt σ v ∧ (past σ 0 (k_len v)).toNat = s := by
  obtain ⟨-, -, -, a, b⟩ := K.kid v hv s hs h
  --> a : k_len (k_kid v s) = k_len v + 1;  b : k_word (k_kid v s) = k_word v + 2 ^ k_len v * s
  have c := K.word_lt v hv
  --> c : k_word v < 2 ^ k_len v
  have d := code_lt σ 0 (k_len v)
  --> d : code σ 0 (k_len v) < 2 ^ k_len v
  rw [KAt, KAt, a, b, code_succ, past]
  --> ⊢ code σ 0 (k_len v) + 2 ^ k_len v * (σ (0 - 1 - ↑(k_len v))).toNat = k_word v + 2 ^ k_len v * s ↔ code σ 0 (k_len v) = k_word v ∧ (σ (0 - 1 - ↑(k_len v))).toNat = s
  cases σ (0 - 1 - k_len v) <;> interval_cases s <;> simp <;> omega

theorem K1.at_par (K : K1) (hv : v < k_size) (h0 : v ≠ 0) (h : KAt σ v) :
    KAt σ (k_par v) ∧ k_len v = k_len (k_par v) + 1 ∧ k_kid (k_par v) (past σ 0 (k_len (k_par v))).toNat = v := by
  obtain ⟨a, s, b, c⟩ := K.par v hv h0
  --> a : k_par v < v;  s : ℕ;  b : s < 2;  c : k_kid (k_par v) s = v
  obtain ⟨d, rfl⟩ := (K.at_kid (a.trans hv) b (c.trans_ne h0)).1 (c.symm ▸ h)
  --> d : KAt σ (k_par v);  b : (past σ 0 (k_len (k_par v))).toNat < 2
  --> c : k_kid (k_par v) (past σ 0 (k_len (k_par v))).toNat = v
  exact ⟨d, (congrArg k_len c).symm.trans (K.kid _ (a.trans hv) _ b (c.trans_ne h0)).2.2.2.1, c⟩

/-- The node at depth `j` on the path of `σ`. -/
noncomputable def kPath (σ : ℤ → Bool) : ℕ → ℕ
  | 0 => 0
  | j + 1 => k_kid (kPath σ j) (past σ 0 j).toNat

theorem K1.path (K : K1) (hv : v < k_size) (h : KAt σ v) : kPath σ (k_len v) = v ∧ ∀ j < k_len v, ¬KLeaf (kPath σ j) := by
  induction v using Nat.strong_induction_on with | _ v ih
  --> ih : ∀ m < v, m < k_size → KAt σ m → kPath σ (k_len m) = m ∧ ∀ j < k_len m, ¬KLeaf (kPath σ j)
  obtain rfl | h0 := eq_or_ne v 0
  --> ih : ∀ m < 0, m < k_size → KAt σ m → kPath σ (k_len m) = m ∧ ∀ j < k_len m, ¬KLeaf (kPath σ j)
  --> hv : 0 < k_size;  h : KAt σ 0  ⊢ kPath σ (k_len 0) = 0 ∧ ∀ j < k_len 0, ¬KLeaf (kPath σ j)
  · simp [K.root_len, kPath]
  --> h0 : v ≠ 0
  obtain ⟨a, b, c⟩ := K.at_par hv h0 h
  --> a : KAt σ (k_par v);  b : k_len v = k_len (k_par v) + 1
  --> c : k_kid (k_par v) (past σ 0 (k_len (k_par v))).toNat = v
  have d := (K.par v hv h0).1
  --> d : k_par v < v
  obtain ⟨e, f⟩ := ih _ d (d.trans hv) a
  --> e : kPath σ (k_len (k_par v)) = k_par v;  f : ∀ j < k_len (k_par v), ¬KLeaf (kPath σ j)
  rw [b, kPath, Nat.forall_lt_succ_right, e]
  --> ⊢ k_kid (k_par v) (past σ 0 (k_len (k_par v))).toNat = v ∧ (∀ m < k_len (k_par v), ¬KLeaf (kPath σ m)) ∧ ¬KLeaf (k_par v)
  refine ⟨c, f, fun l => h0 (c.symm.trans ?_)⟩
  --> l : KLeaf (k_par v)  ⊢ k_kid (k_par v) (past σ 0 (k_len (k_par v))).toNat = 0
  cases past σ 0 (k_len (k_par v))
  --> ⊢ k_kid (k_par v) false.toNat = 0
  exacts [l.1, l.2]

theorem K1.leaf_unique (K : K1) (hu : u < k_size) (hv : v < k_size) (lu : KLeaf u) (lv : KLeaf v) (au : KAt σ u) (av : KAt σ v) :
    u = v := by
  obtain ⟨a, b⟩ := K.path hu au
  --> a : kPath σ (k_len u) = u;  b : ∀ j < k_len u, ¬KLeaf (kPath σ j)
  obtain ⟨c, d⟩ := K.path hv av
  --> c : kPath σ (k_len v) = v;  d : ∀ j < k_len v, ¬KLeaf (kPath σ j)
  obtain h | h | h := lt_trichotomy (k_len u) (k_len v)
  --> h : k_len u < k_len v
  exacts [(d _ h (a.symm ▸ lu)).elim, a.symm.trans (h ▸ c), (b _ h (c.symm ▸ lv)).elim]

theorem K1.exists_leaf (K : K1) (hσ : IsRef σ) : ∃ v < k_size, KLeaf v ∧ KAt σ v := by
  by_contra! h
  --> h : ∀ v < k_size, KLeaf v → ¬KAt σ v  ⊢ False
  suffices ∀ j, ∃ v < k_size, j ≤ v ∧ KAt σ v by obtain ⟨v, a, b, -⟩ := this k_size; /-> this : ∀ (j : ℕ), ∃ v < k_size, j ≤ v ∧ KAt σ v;  v : ℕ;  a : v < k_size;  b : k_size ≤ v -/ omega
  intro j
  --> j : ℕ
  induction j with
  --> ⊢ ∃ v < k_size, 0 ≤ v ∧ KAt σ v
  | zero => exact ⟨0, K.pos, le_rfl, K.root σ⟩
  | succ j ih =>
    --> ih : ∃ v < k_size, j ≤ v ∧ KAt σ v  ⊢ ∃ v < k_size, j + 1 ≤ v ∧ KAt σ v
    obtain ⟨v, a, b, c⟩ := ih
    --> v : ℕ;  a : v < k_size;  b : j ≤ v;  c : KAt σ v
    have d := K.live σ hσ v a c (h v a · c)
    --> d : k_kid v (past σ 0 (k_len v)).toNat ≠ 0
    have e := K.kid v a _ (Bool.toNat_lt _) d
    --> e : v < k_kid v (past σ 0 (k_len v)).toNat ∧ k_kid v (past σ 0 (k_len v)).toNat < k_size ∧ k_par (k_kid v (past σ 0 (k_len v)).toNat) = v ∧ k_len (k_kid v (past σ 0 (k_len v)).toNat) = k_len v + 1 ∧ k_word (k_kid v (past σ 0 (k_len v)).toNat) = k_word v + 2 ^ k_len v * (past σ 0 (k_len v)).toNat
    exact ⟨_, e.2.1, b.trans_lt e.1, (K.at_kid a (Bool.toNat_lt _) d).2 ⟨c, rfl⟩⟩

theorem K1.pre (K : K1) (hσ : IsRef σ) (hv : v < k_size) (h : KAt σ v) (hi : i ≤ k_n v) : upos σ 1 i = kHi v / 2 ^ (180 - i) := by
  obtain ⟨k, e⟩ := Nat.le.dest hi
  --> k : ℕ;  e : i + k = k_n v
  have := K.n_le v hv
  --> this : k_n v ≤ 180
  rw [← upos_div σ 1 i k, e, (K.knead σ hσ v hv h).2, Nat.div_div_eq_div_mul, ← pow_add]
  --> ⊢ kHi v / 2 ^ (180 - k_n v + k) = kHi v / 2 ^ (180 - i)
  congr 2; /-> ⊢ 180 - k_n v + k = 180 - i -/ omega

theorem K1.bit (K : K1) (hσ : IsRef σ) (hv : v < k_size) (h : KAt σ v) (hi : i < k_n v) : k_bit v i = upos σ 1 (i + 1) % 2 := by
  have := K.n_le v hv
  --> this : k_n v ≤ 180
  rw [K.pre hσ hv h hi, k_bit, k_pow, ← Nat.toNat_testBit, ← Nat.toNat_testBit,
    show kHi v = 2 ^ 60 * (2 ^ 60 * k_hi v 0 + k_hi v 1) + k_hi v 2 by rw [kHi]; /-> ⊢ 2 ^ 120 * k_hi v 0 + 2 ^ 60 * k_hi v 1 + k_hi v 2 = 2 ^ 60 * (2 ^ 60 * k_hi v 0 + k_hi v 1) + k_hi v 2 -/ ring,
    Nat.testBit_two_pow_mul_add _ (K.hi_lt v hv 2 (by omega)), Nat.testBit_two_pow_mul_add _ (K.hi_lt v hv 1 (by omega))]
  --> ⊢ ((k_hi v (i / 60)).testBit (59 - i % 60)).toNat = (if 180 - i.succ < 60 then (k_hi v 2).testBit (180 - i.succ) else if 180 - i.succ - 60 < 60 then (k_hi v 1).testBit (180 - i.succ - 60) else (k_hi v 0).testBit (180 - i.succ - 60 - 60)).toNat
  split_ifs <;> refine congrArg _ (congrArg₂ _ (congrArg _ ?_) ?_) <;> omega

theorem K1.sym (K : K1) (hσ : IsRef σ) (hv : v < k_size) (h : KAt σ v) (hi : i < k_n v) : (σ (i + 1)).toNat = k_sym v i := by
  have := (σ (i + 1)).toNat_lt
  --> this : (σ (↑i + 1)).toNat < 2
  rw [k_sym, K.bit hσ hv h hi, upos, add_comm 1]
  --> ⊢ (σ (↑i + 1)).toNat = ((2 * upos σ 1 i + (upos σ 1 i + (σ (↑i + 1)).toNat) % 2) % 2 + if i = 0 then 0 else k_bit v (i - 1)) % 2
  obtain _ | i := i
  --> hi : 0 < k_n v;  this : (σ (↑0 + 1)).toNat < 2
  --> ⊢ (σ (↑0 + 1)).toNat = ((2 * upos σ 1 0 + (upos σ 1 0 + (σ (↑0 + 1)).toNat) % 2) % 2 + if 0 = 0 then 0 else k_bit v (0 - 1)) % 2
  · rw [if_pos rfl, upos]; /-> ⊢ (σ (↑0 + 1)).toNat = ((2 * 0 + (0 + (σ (↑0 + 1)).toNat) % 2) % 2 + 0) % 2 -/ omega
  --> hi : i + 1 < k_n v;  this : (σ (↑(i + 1) + 1)).toNat < 2
  --> ⊢ (σ (↑(i + 1) + 1)).toNat = ((2 * upos σ 1 (i + 1) + (upos σ 1 (i + 1) + (σ (↑(i + 1) + 1)).toNat) % 2) % 2 + if i + 1 = 0 then 0 else k_bit v (i + 1 - 1)) % 2
  · rw [if_neg (by omega), Nat.add_sub_cancel, K.bit hσ hv h (by omega)]; /-> ⊢ (σ (↑(i + 1) + 1)).toNat = (… + upos σ 1 (i + 1) % 2) % 2 -/ omega

theorem K1.kappa (K : K1) : ∃ κ : (ℕ → Bool) → ℤ → Bool, ∀ σ, IsRef σ → ∀ i : ℤ, 1 ≤ i → i ≤ k_min → σ i = κ (past σ 0) i := by
  refine ⟨fun p => Classical.epsilon fun τ => IsRef τ ∧ past τ 0 = p, fun σ hσ i a b => ?_⟩
  --> σ : ℤ → Bool;  hσ : IsRef σ;  i : ℤ;  a : 1 ≤ i;  b : i ≤ ↑k_min
  --> ⊢ σ i = (fun p => Classical.epsilon fun τ => IsRef τ ∧ past τ 0 = p) (past σ 0) i
  obtain ⟨hτ, e⟩ := Classical.epsilon_spec (p := fun τ => IsRef τ ∧ past τ 0 = past σ 0) ⟨σ, hσ, rfl⟩
  --> hτ : IsRef (Classical.epsilon fun τ => IsRef τ ∧ past τ 0 = past σ 0)
  --> e : past (Classical.epsilon fun τ => IsRef τ ∧ past τ 0 = past σ 0) 0 = past σ 0
  obtain ⟨v, hv, l, h⟩ := K.exists_leaf hσ
  --> v : ℕ;  hv : v < k_size;  l : KLeaf v;  h : KAt σ v
  obtain ⟨j, rfl⟩ := Int.le.dest a
  --> j : ℕ;  a : 1 ≤ 1 + ↑j;  b : 1 + ↑j ≤ ↑k_min
  --> ⊢ σ (1 + ↑j) = (fun p => Classical.epsilon fun τ => IsRef τ ∧ past τ 0 = p) (past σ 0) (1 + ↑j)
  have hj : j < k_n v := by have := K.long v hv l; /-> this : k_min ≤ k_n v -/ omega
  rw [add_comm]
  --> ⊢ σ (↑j + 1) = (fun p => Classical.epsilon fun τ => IsRef τ ∧ past τ 0 = p) (past σ 0) (↑j + 1)
  exact (by decide : Function.Injective Bool.toNat) ((K.sym hσ hv h hj).trans (K.sym hτ hv (by rwa [KAt, code, e]) hj).symm)

end Hen
end

section -- H.SymDefs
/-! The abstract lap system of THEORY.md §8, and the hyperbolic segments of §7.3.  Owner: helper5. -/

namespace Hen

/-- The tangent vector `w` grows from time `t` to time `t'`. -/
def Jump (K : ℕ) (w : ℤ → ℝ) (t t' : ℤ) : Prop :=
  t < t' ∧ t' ≤ t + K ∧ w t ≠ 0 ∧ |w (t - 1)| ≤ 2 * |w t| ∧ 101 / 100 * |w t| ≤ |w t'|

/-- `x` is an exact orbit with a chain of jumps from about time 0 to about time `n`, or beyond. -/
def HypSeg (K : ℕ) (n : ℤ) (x : ℤ → ℝ) : Prop :=
  (∀ i, |x i| ≤ 2) ∧ ∃ (w : ℤ → ℝ) (a b : ℤ), 0 ≤ a ∧ a ≤ K ∧ n ≤ b + K ∧
    (∀ i, a ≤ i → i < b → res x i = 0 ∧ lin x w i = 0) ∧ Relation.ReflTransGen (Jump K w) a b

variable [Cut]

/-- `lab l false` and `lab l true` are the labels, in absolute time, of the ends of the lap `l` that are on the left and on
the right at `time l`.  The child `s` exists iff `lab l s (time l) = s`, and `child l s` is junk otherwise. -/
structure LapSys (L : Type*) where
  time : L → ℤ
  lab : L → Bool → ℤ → Bool
  child : L → Bool → L
  agree : ∀ l, ∀ i < time l, lab l true i = lab l false i
  ordered : ∀ l, ∃ s, lab l s (time l) = s
  time_child : ∀ l s, lab l s (time l) = s → time (child l s) = time l + 1
  far : ∀ l s, lab l s (time l) = s → lab (child l s) false = lab l s
  uncut : ∀ l s, lab l s (time l) = s → lab l (!s) (time l) = s → lab (child l s) true = lab l (!s)
  cut : ∀ l s, (∀ e, lab l e (time l) = e) → IsRef fun i => lab (child l s) true (time l + i)

namespace LapSys
variable {L : Type*} (S : LapSys L)

/-- The lap `l` has a child with label `s`. -/
abbrev Has (l : L) (s : Bool) : Prop := S.lab l s (S.time l) = s

/-- The descendant of `l` with the labels `w 0, …, w (n - 1)`. -/
def desc (l : L) (w : ℤ → Bool) : ℕ → L
  | 0 => l
  | n + 1 => S.child (desc l w n) (w n)

/-- That descendant exists. -/
def Alive (l : L) (w : ℤ → Bool) (n : ℕ) : Prop := ∀ k < n, S.Has (S.desc l w k) (w k)

end LapSys
end Hen
end

section -- H.Sym
/-! From a lap system to a `Model` (THEORY.md §8).  Owner: helper5.

With `a t = z ^ t * (number of laps at time t)`, the tips born before time `T`, weighted by `z ^ t`, form a `Model` unless
`∑ t < T, a t ≤ lapBound * (a T + 1)`.  So where there is no `Model`, either `∑ a t ≤ lapBound` or `a` grows at a definite rate. -/

namespace Hen
noncomputable section
open Finset

def lapBound : ℝ := 12 * 2 ^ 300

theorem twelve_le_lapBound : 12 ≤ lapBound := le_mul_of_one_le_right (by norm_num) (one_le_pow₀ one_le_two)

theorem one_le_lapBound : 1 ≤ lapBound := by linarith [twelve_le_lapBound]

namespace Symb
variable {z : ℝ} {c : (ℕ → Bool) → ℝ}

theorem term_le (h0 : 0 ≤ z) (h2 : z ≤ 7 / 10) (hc : ∀ p, |c p| ≤ 1) (σ : ℤ → Bool) (n : ℤ) (k : ℕ) :
    ‖z ^ k * ori σ n k * sgn (σ (n + k)) * c (past σ (n + k))‖ ≤ (7 / 10) ^ k := by
  have hs (s : Bool) : |sgn s| = 1 := by cases s <;> simp [sgn]
  simp only [Real.norm_eq_abs, abs_mul, ori, abs_prod, abs_neg, hs, prod_const_one, mul_one, abs_pow, abs_of_nonneg h0]
  --> ⊢ z ^ k * |c (past σ (n + ↑k))| ≤ (7 / 10) ^ k
  exact (mul_le_of_le_one_right (by positivity) (hc _)).trans (by gcongr)

theorem theta_le (h0 : 0 ≤ z) (h2 : z ≤ 7 / 10) (hc : ∀ p, |c p| ≤ 1) (σ : ℤ → Bool) (n : ℤ) : |theta z c σ n| ≤ 10 / 3 :=
  (tsum_of_norm_bounded (hasSum_geometric_of_lt_one (by norm_num) (by norm_num)) (term_le h0 h2 hc σ n)).trans (by norm_num)

theorem theta_step (h0 : 0 ≤ z) (h2 : z ≤ 7 / 10) (hc : ∀ p, |c p| ≤ 1) (σ : ℤ → Bool) (n : ℤ) :
    theta z c σ n = sgn (σ n) * (c (past σ n) - z * theta z c σ (n + 1)) := by
  have hs := (summable_geometric_of_lt_one (by norm_num) (by norm_num)).of_norm_bounded (term_le h0 h2 hc σ n)
  --> hs : Summable fun i => z ^ i * ori σ n i * sgn (σ (n + ↑i)) * c (past σ (n + ↑i))
  rw [theta, hs.tsum_eq_zero_add, mul_sub, sub_eq_add_neg, theta, ← tsum_mul_left, ← tsum_mul_left, ← tsum_neg]
  --> ⊢ z ^ 0 * ori σ n 0 * sgn (σ (n + ↑0)) * c (past σ (n + ↑0)) + ∑' (b : ℕ), z ^ (b + 1) * ori σ n (b + 1) * sgn (σ (n + ↑(b + 1))) * c (past σ (n + ↑(b + 1))) = sgn (σ n) * c (past σ n) + ∑' (b : ℕ), -(sgn (σ n) * (z * (z ^ b * ori σ (n + 1) b * sgn (σ (n + 1 + ↑b)) * c (past σ (n + 1 + ↑b)))))
  congr 1
  --> ⊢ z ^ 0 * ori σ n 0 * sgn (σ (n + ↑0)) * c (past σ (n + ↑0)) = sgn (σ n) * c (past σ n)
  · simp [ori]
  --> ⊢ ∑' (b : ℕ), z ^ (b + 1) * ori σ n (b + 1) * sgn (σ (n + ↑(b + 1))) * c (past σ (n + ↑(b + 1))) = ∑' (b : ℕ), -(sgn (σ n) * (z * (z ^ b * ori σ (n + 1) b * sgn (σ (n + 1 + ↑b)) * c (past σ (n + 1 + ↑b)))))
  · refine tsum_congr fun k => ?_
    --> k : ℕ
    --> ⊢ z ^ (k + 1) * ori σ n (k + 1) * sgn (σ (n + ↑(k + 1))) * c (past σ (n + ↑(k + 1))) = -(sgn (σ n) * (z * (z ^ k * ori σ (n + 1) k * sgn (σ (n + 1 + ↑k)) * c (past σ (n + 1 + ↑k)))))
    have e (i : ℕ) : n + ((i + 1 : ℕ) : ℤ) = n + 1 + i := by omega
    simp only [ori, prod_range_succ', e, Nat.cast_zero, add_zero]
    --> ⊢ z ^ (k + 1) * ((∏ x ∈ range k, -sgn (σ (n + 1 + ↑x))) * -sgn (σ n)) * sgn (σ (n + 1 + ↑k)) * c (past σ (n + 1 + ↑k)) = -(sgn (σ n) * (z * ((z ^ k * ∏ x ∈ range k, -sgn (σ (n + 1 + ↑x))) * sgn (σ (n + 1 + ↑k)) * c (past σ (n + 1 + ↑k)))))
    ring

theorem past_move (σ : ℤ → Bool) (t n : ℤ) : past (fun i => σ (t + i)) n = past σ (t + n) :=
  funext fun j => congrArg σ (by ring)

theorem theta_move (σ : ℤ → Bool) (t n : ℤ) : theta z c (fun i => σ (t + i)) n = theta z c σ (t + n) := by
  simp only [theta, past_move, ori, add_assoc]

/-- The dichotomy for a positive sequence that dominates its partial sums. -/
theorem grows_of_sum {a : ℕ → ℝ} {B : ℝ} (hB : 0 < B) (pos : ∀ t, 0 < a t) (h : ∀ T, ∑ t ∈ range T, a t ≤ B * (a T + 1))
    {T0 : ℕ} (h0 : B < ∑ t ∈ range T0, a t) : ∃ c > 0, ∀ T, c * (1 + 1 / B) ^ T ≤ a T := by
  have hq : 0 < 1 + 1 / B := by positivity
  have h' (T : ℕ) : (∑ t ∈ range T, a t) / B - 1 ≤ a T := by
    rw [sub_le_iff_le_add, div_le_iff₀' hB]; /-> ⊢ ∑ t ∈ range T, a t ≤ B * (a T + 1) -/ exact h T
  have late : ∃ c > 0, ∀ T ≥ T0, c * (1 + 1 / B) ^ T ≤ a T := by
    refine ⟨((∑ t ∈ range T0, a t) / B - 1) / (1 + 1 / B) ^ T0,
      div_pos (sub_pos.2 ((one_lt_div hB).2 h0)) (by positivity), fun T hT => le_trans ?_ (h' T)⟩
    --> T : ℕ;  hT : T ≥ T0
    --> ⊢ ((∑ t ∈ range T0, a t) / B - 1) / (1 + 1 / B) ^ T0 * (1 + 1 / B) ^ T ≤ (∑ t ∈ range T, a t) / B - 1
    induction T, hT using Nat.le_induction with
    --> ⊢ ((∑ t ∈ range T0, a t) / B - 1) / (1 + 1 / B) ^ T0 * (1 + 1 / B) ^ T0 ≤ (∑ t ∈ range T0, a t) / B - 1
    | base => exact (div_mul_cancel₀ _ (by positivity)).le
    | succ T _ ih =>
      --> hmn✝ : T0 ≤ T
      --> ih : ((∑ t ∈ range T0, a t) / B - 1) / (1 + 1 / B) ^ T0 * (1 + 1 / B) ^ T ≤ (∑ t ∈ range T, a t) / B - 1
      --> ⊢ … * (1 + 1 / B) ^ (T + 1) ≤ (∑ t ∈ range (T + 1), a t) / B - 1
      rw [sum_range_succ]
      --> ⊢ … ≤ (∑ x ∈ range T, a x + a T) / B - 1
      linear_combination mul_le_mul_of_nonneg_right ih hq.le + div_le_div_of_nonneg_right (h' T) hB.le
  clear h0
  induction T0 with
  --> late : ∃ c > 0, ∀ T ≥ 0, c * (1 + 1 / B) ^ T ≤ a T
  | zero => simpa using late
  | succ n ih =>
    --> n : ℕ
    --> ih : (∃ c > 0, ∀ T ≥ n, c * (1 + 1 / B) ^ T ≤ a T) → ∃ c > 0, ∀ (T : ℕ), c * (1 + 1 / B) ^ T ≤ a T
    --> late : ∃ c > 0, ∀ T ≥ n + 1, c * (1 + 1 / B) ^ T ≤ a T
    obtain ⟨c, hc, hT⟩ := late
    --> c : ℝ;  hc : c > 0;  hT : ∀ T ≥ n + 1, c * (1 + 1 / B) ^ T ≤ a T
    refine ih ⟨min c (a n / (1 + 1 / B) ^ n), lt_min hc (div_pos (pos n) (by positivity)), fun T hn => ?_⟩
    --> T : ℕ;  hn : T ≥ n  ⊢ min c (a n / (1 + 1 / B) ^ n) * (1 + 1 / B) ^ T ≤ a T
    rcases hn.eq_or_lt with rfl | hn
    --> hn : n ≥ n  ⊢ min c (a n / (1 + 1 / B) ^ n) * (1 + 1 / B) ^ n ≤ a n
    · exact (le_div_iff₀ (by positivity)).1 (min_le_right _ _)
    --> hn : n < T
    · exact (mul_le_mul_of_nonneg_right (min_le_left _ _) (by positivity)).trans (hT T hn)

variable [Cut]

theorem model_of {ι : Type*} (s : Finset ι) (h1 : 1 / 2 ≤ z) (h2 : z ≤ 7 / 10) (wt : ι → ℝ) (κ : ι → Bool → ℤ → Bool)
    (hwt : ∀ a, 0 ≤ wt a) (pos : 0 < ∑ a ∈ s, wt a) (p : ι → ℕ → Bool)
    (ref : ∀ a ∈ s, ∀ b, IsRef (κ a b) ∧ κ a b 0 = b ∧ past (κ a b) 0 = p a)
    (eig : ∀ c, (∀ p, |c p| ≤ 1) → |∑ a ∈ s, wt a * ∑ b, resid z c (κ a b)| * lapBound ≤ 24 * ∑ a ∈ s, wt a) :
    ∃ M : Model, M.z = z := by
  let e := (Fintype.equivFin (s × Bool)).symm
  have key (F : (ℤ → Bool) → ℝ) : ∑ i, wt (e i).1 / (2 * ∑ a ∈ s, wt a) * F (κ (e i).1 (e i).2) =
      (∑ a ∈ s, wt a * ∑ b, F (κ a b)) / (2 * ∑ a ∈ s, wt a) := by
    generalize 2 * ∑ a ∈ s, wt a = Z
    --> Z : ℝ  ⊢ ∑ i, wt ↑(e i).1 / Z * F (κ (↑(e i).1) (e i).2) = (∑ a ∈ s, wt a * ∑ b, F (κ a b)) / Z
    rw [e.sum_comp fun q => wt q.1 / Z * F (κ q.1 q.2), Fintype.sum_prod_type, sum_div, ← sum_coe_sort s]
    --> ⊢ ∑ x, ∑ y, wt ↑(x, y).1 / Z * F (κ ↑(x, y).1 (x, y).2) = ∑ i, (wt ↑i * ∑ b, F (κ (↑i) b)) / Z
    exact sum_congr rfl fun a _ => by simp only [Fintype.sum_bool]; /-> a : ↥s;  x✝ : a ∈ univ  ⊢ wt ↑a / Z * F (κ (↑a) true) + wt ↑a / Z * F (κ (↑a) false) = wt ↑a * (F (κ (↑a) true) + F (κ (↑a) false)) / Z -/ ring
  refine ⟨⟨z, h1, h2, _, fun i => wt (e i).1 / (2 * ∑ a ∈ s, wt a), fun i => κ (e i).1 (e i).2,
    fun i => div_nonneg (hwt _) (by positivity), ?_, fun i => (ref _ (e i).1.2 _).1, fun g => ?_, fun c hc => ?_⟩, rfl⟩
  --> ⊢ ∑ i, wt ↑(e i).1 / (2 * ∑ a ∈ s, wt a) = 1
  · have := key fun _ => 1
    --> this : ∑ i, wt ↑(e i).1 / (2 * ∑ a ∈ s, wt a) * 1 = (∑ a ∈ s, wt a * ∑ b, 1) / (2 * ∑ a ∈ s, wt a)
    simp only [mul_one] at this
    --> this : ∑ x, wt ↑(e x).1 / (2 * ∑ a ∈ s, wt a) = (∑ a ∈ s, wt a * ∑ b, 1) / (2 * ∑ a ∈ s, wt a)
    rw [this, ← sum_mul, Fintype.sum_bool, div_eq_one_iff_eq (by positivity)]
    --> ⊢ (∑ i ∈ s, wt i) * (1 + 1) = 2 * ∑ a ∈ s, wt a
    ring
  --> g : (ℕ → Bool) → ℝ
  --> ⊢ ∑ i, wt ↑(e i).1 / (2 * ∑ a ∈ s, wt a) * (sgn (κ (↑(e i).1) (e i).2 0) * g (past (κ (↑(e i).1) (e i).2) 0)) = 0
  · rw [key fun σ => sgn (σ 0) * g (past σ 0), sum_eq_zero, zero_div]
    --> ⊢ ∀ x ∈ s, wt x * ∑ b, sgn (κ x b 0) * g (past (κ x b) 0) = 0
    intro a ha
    --> a : ι;  ha : a ∈ s  ⊢ wt a * ∑ b, sgn (κ a b 0) * g (past (κ a b) 0) = 0
    simp [ref a ha, sgn]
  --> c : (ℕ → Bool) → ℝ;  hc : ∀ (p : ℕ → Bool), |c p| ≤ 1
  --> ⊢ |∑ i, wt ↑(e i).1 / (2 * ∑ a ∈ s, wt a) * resid z c (κ (↑(e i).1) (e i).2)| ≤ 1 / 2 ^ 300
  · have := eig c hc
    --> this : |∑ a ∈ s, wt a * ∑ b, resid z c (κ a b)| * lapBound ≤ 24 * ∑ a ∈ s, wt a
    rw [key, abs_div, abs_of_pos (mul_pos two_pos pos), div_le_div_iff₀ (by positivity) (pow_pos two_pos _)]
    --> ⊢ |∑ a ∈ s, wt a * ∑ b, resid z c (κ a b)| * 2 ^ 300 ≤ 1 * (2 * ∑ a ∈ s, wt a)
    unfold lapBound at this
    --> this : |∑ a ∈ s, wt a * ∑ b, resid z c (κ a b)| * (12 * 2 ^ 300) ≤ 24 * ∑ a ∈ s, wt a
    generalize (2 : ℝ) ^ 300 = B at this ⊢
    --> B : ℝ;  this : |∑ a ∈ s, wt a * ∑ b, resid z c (κ a b)| * (12 * B) ≤ 24 * ∑ a ∈ s, wt a
    --> ⊢ |∑ a ∈ s, wt a * ∑ b, resid z c (κ a b)| * B ≤ 1 * (2 * ∑ a ∈ s, wt a)
    linarith

variable {L : Type*} (S : LapSys L)

/-- The descendant of `l` with the given labels, most recent first. -/
def node (l : L) : List Bool → L
  | [] => l
  | s :: u => S.child (node l u) s

def words (l : L) : ℕ → Finset (List Bool)
  | 0 => {[]}
  | n + 1 => ((words l n ×ˢ univ).filter fun p => S.Has (node S l p.1) p.2).image fun p => p.2 :: p.1

def cuts (l : L) (n : ℕ) : Finset (List Bool) := (words S l n).filter fun u => ∀ s, S.Has (node S l u) s

theorem mem_words {l : L} {n : ℕ} {v : List Bool} :
    v ∈ words S l (n + 1) ↔ ∃ u s, (u ∈ words S l n ∧ S.Has (node S l u) s) ∧ s :: u = v := by
  simp only [words, mem_image, mem_filter, mem_product, mem_univ, and_true, Prod.exists]

theorem sum_words (l : L) (n : ℕ) (f : List Bool → ℝ) :
    ∑ u ∈ words S l (n + 1), f u = ∑ u ∈ words S l n, ∑ s, if S.Has (node S l u) s then f (s :: u) else 0 := by
  rw [words, sum_image, sum_filter, sum_product]
  --> ⊢ Set.InjOn (fun p => p.2 :: p.1) ↑({p ∈ words S l n ×ˢ univ | S.Has (node S l p.1) p.2})
  exact fun p _ q _ h => Prod.ext (List.cons.inj h).2 (List.cons.inj h).1

theorem card_words (l : L) (n : ℕ) : (#(words S l (n + 1)) : ℝ) = #(words S l n) + #(cuts S l n) := by
  simp only [cast_card, sum_words, cuts, sum_filter, ← sum_add_distrib]
  --> ⊢ (∑ u ∈ words S l n, ∑ s, if S.Has (node S l u) s then 1 else 0) = ∑ x ∈ words S l n, (1 + if ∀ (s : Bool), S.Has (node S l x) s then 1 else 0)
  refine sum_congr rfl fun u _ => ?_
  --> u : List Bool;  x✝ : u ∈ words S l n
  --> ⊢ (∑ s, if S.Has (node S l u) s then 1 else 0) = 1 + if ∀ (s : Bool), S.Has (node S l u) s then 1 else 0
  have := S.ordered (node S l u)
  --> this : ∃ s, S.lab (node S l u) s (S.time (node S l u)) = s
  simp only [LapSys.Has, Fintype.sum_bool, Bool.forall_bool, Bool.exists_bool] at this ⊢
  --> this : S.lab (node S l u) false (S.time (node S l u)) = false ∨ S.lab (node S l u) true (S.time (node S l u)) = true
  --> ⊢ ((if S.lab (node S l u) true (S.time (node S l u)) = true then 1 else 0) + if S.lab (node S l u) false (S.time (node S l u)) = false then 1 else 0) = 1 + if S.lab (node S l u) false (S.time (node S l u)) = false ∧ S.lab (node S l u) true (S.time (node S l u)) = true then 1 else 0
  rcases this with h | h <;> simp only [h, if_true, true_and, and_true, add_comm]

theorem card_words_mem (l : L) (n : ℕ) : 0 < (#(words S l n) : ℝ) ∧ (#(words S l n) : ℝ) ≤ 2 ^ n := by
  induction n with
  --> ⊢ 0 < ↑(#(words S l 0)) ∧ ↑(#(words S l 0)) ≤ 2 ^ 0
  | zero => simp [words]
  | succ n ih =>
    --> ih : 0 < ↑(#(words S l n)) ∧ ↑(#(words S l n)) ≤ 2 ^ n
    --> ⊢ 0 < ↑(#(words S l (n + 1))) ∧ ↑(#(words S l (n + 1))) ≤ 2 ^ (n + 1)
    have : (#(cuts S l n) : ℝ) ≤ #(words S l n) := Nat.cast_le.2 (card_filter_le _ _)
    rw [card_words, pow_succ]
    --> ⊢ 0 < ↑(#(words S l n)) + ↑(#(cuts S l n)) ∧ ↑(#(words S l n)) + ↑(#(cuts S l n)) ≤ 2 ^ n * 2
    exact ⟨add_pos_of_pos_of_nonneg ih.1 (by positivity), by linarith⟩

def len (z : ℝ) (c : (ℕ → Bool) → ℝ) (l : L) : ℝ :=
  theta z c (S.lab l true) (S.time l) - theta z c (S.lab l false) (S.time l)

def tip (l : L) (s : Bool) : ℤ → Bool := fun i => S.lab (S.child l s) true (S.time l + i)

theorem past_lab (l : L) (s : Bool) : past (S.lab l s) (S.time l) = past (S.lab l false) (S.time l) := by
  cases s
  --> ⊢ past (S.lab l false) (S.time l) = past (S.lab l false) (S.time l)
  exacts [rfl, funext fun j => S.agree l _ (by omega)]

theorem tip_eq {l : L} {s : Bool} (h : S.Has l s) {i : ℤ} (hi : i ≤ 0) : tip S l s i = S.lab l s (S.time l + i) := by
  rw [tip, S.agree _ _ (by rw [S.time_child l s h]; omega), S.far l s h]

theorem past_tip {l : L} {s : Bool} (h : S.Has l s) : past (tip S l s) 0 = past (S.lab l false) (S.time l) := by
  rw [← past_lab S l s]
  --> ⊢ past (tip S l s) 0 = past (S.lab l s) (S.time l)
  exact funext fun j => (tip_eq S h (by omega)).trans (congrArg _ (by ring))

theorem len_step (h0 : 0 ≤ z) (h2 : z ≤ 7 / 10) (hc : ∀ p, |c p| ≤ 1) (l : L) :
    z * (∑ s, if S.Has l s then len S z c (S.child l s) else 0) - len S z c l =
      if ∀ s, S.Has l s then ∑ s, resid z c (tip S l s) else 0 := by
  have ch (s : Bool) (h : S.Has l s) : len S z c (S.child l s) =
      theta z c (S.lab (S.child l s) true) (S.time l + 1) - theta z c (S.lab l s) (S.time l + 1) := by
    rw [len, S.time_child l s h, S.far l s h]
  rw [len, theta_step h0 h2 hc (S.lab l true), theta_step h0 h2 hc (S.lab l false), past_lab, Fintype.sum_bool]
  --> ⊢ z * ((if S.Has l true then len S z c (S.child l true) else 0) + if S.Has l false then len S z c (S.child l false) else 0) - (sgn (S.lab l true (S.time l)) * (c (past (S.lab l false) (S.time l)) - z * theta z c (S.lab l true) (S.time l + 1)) - sgn (S.lab l false (S.time l)) * (c (past (S.lab l false) (S.time l)) - z * theta z c (S.lab l false) (S.time l + 1))) = …
  by_cases ht : S.Has l true <;> by_cases hf : S.Has l false
  --> ht : S.Has l true;  hf : S.Has l false
  · rw [if_pos ht, if_pos hf, if_pos (Bool.forall_bool.2 ⟨hf, ht⟩), ch _ ht, ch _ hf, Fintype.sum_bool, resid, resid,
      past_tip S ht, past_tip S hf, ht, hf]
    unfold tip
    simp only [theta_move, sgn, if_true, Bool.false_eq_true, if_false]
    ring
  --> ht : S.Has l true;  hf : ¬S.Has l false
  · have e : S.lab l false (S.time l) = true := by simpa [LapSys.Has] using hf
    rw [if_pos ht, if_neg hf, if_neg fun h => hf (h _), ch _ ht, S.uncut l _ ht e, ht, e]
    --> ⊢ z * (theta z c (S.lab l !true) (S.time l + 1) - … + 0) - (sgn true * (c (past (S.lab l false) (S.time l)) - z * theta z c (S.lab l true) (S.time l + 1)) - sgn true * …) = 0
    simp only [sgn, if_true, Bool.not_true]
    --> ⊢ z * (… - theta z c (S.lab l true) (S.time l + 1) + 0) - (1 * (c (past (S.lab l false) (S.time l)) - z * theta z c (S.lab l true) (S.time l + 1)) - 1 * (c (past (S.lab l false) (S.time l)) - z * theta z c (S.lab l false) (S.time l + 1))) = 0
    ring
  --> ht : ¬S.Has l true;  hf : S.Has l false
  · have e : S.lab l true (S.time l) = false := by simpa [LapSys.Has] using ht
    rw [if_pos hf, if_neg ht, if_neg fun h => ht (h _), ch _ hf, S.uncut l _ hf e, hf, e]
    --> ⊢ z * (0 + (theta z c (S.lab l !false) (S.time l + 1) - …)) - (sgn false * (c (past (S.lab l false) (S.time l)) - z * theta z c (S.lab l true) (S.time l + 1)) - sgn false * (c (past (S.lab l false) (S.time l)) - z * theta z c (S.lab l false) (S.time l + 1))) = 0
    simp only [sgn, Bool.false_eq_true, if_false, Bool.not_false]
    --> ⊢ z * (0 + (… - …)) - (-1 * (c (past (S.lab l false) (S.time l)) - z * theta z c (S.lab l true) (S.time l + 1)) - -1 * (c (past (S.lab l false) (S.time l)) - z * theta z c (S.lab l false) (S.time l + 1))) = 0
    ring
  --> ht : ¬S.Has l true;  hf : ¬S.Has l false
  · exact ((Bool.exists_bool.1 (S.ordered l)).elim hf ht).elim

theorem sum_resid (h0 : 0 ≤ z) (h2 : z ≤ 7 / 10) (hc : ∀ p, |c p| ≤ 1) (l : L) (T : ℕ) :
    |∑ a ∈ (range T).sigma (cuts S l), z ^ a.1 * ∑ s, resid z c (tip S (node S l a.2) s) + len S z c l| ≤
      20 / 3 * (#(words S l T) * z ^ T) := by
  have e : ∑ a ∈ (range T).sigma (cuts S l), z ^ a.1 * ∑ s, resid z c (tip S (node S l a.2) s) + len S z c l =
      z ^ T * ∑ u ∈ words S l T, len S z c (node S l u) := by
    rw [sum_sigma]
    --> ⊢ ∑ a ∈ range T, ∑ s ∈ cuts S l a, z ^ ⟨a, s⟩.fst * ∑ s_1, resid z c (tip S (node S l ⟨a, s⟩.snd) s_1) + len S z c l = …
    induction T with
    --> ⊢ ∑ a ∈ range 0, … + len S z c l = z ^ 0 * ∑ u ∈ words S l 0, len S z c (node S l u)
    | zero => simp [words, node]
    | succ T ih =>
      --> ih : ∑ a ∈ range T, ∑ s ∈ cuts S l a, z ^ ⟨a, s⟩.fst * ∑ s_1, resid z c (tip S (node S l ⟨a, s⟩.snd) s_1) + len S z c l = z ^ T * ∑ u ∈ words S l T, len S z c (node S l u)
      --> ⊢ ∑ a ∈ range (T + 1), … + len S z c l = z ^ (T + 1) * ∑ u ∈ words S l (T + 1), len S z c (node S l u)
      have := sum_congr (s₁ := words S l T) rfl fun u _ => len_step S h0 h2 hc (node S l u)
      --> this : ∑ u ∈ words S l T, ((z * ∑ s, if S.Has (node S l u) s then len S z c (S.child (node S l u) s) else 0) - len S z c (node S l u)) = ∑ u ∈ words S l T, if ∀ (s : Bool), S.Has (node S l u) s then ∑ s, resid z c (tip S (node S l u) s) else 0
      rw [sum_sub_distrib, ← mul_sum, ← sum_filter, ← cuts] at this
      --> this : (z * ∑ i ∈ words S l T, ∑ s, if S.Has (node S l i) s then len S z c (S.child (node S l i) s) else 0) - ∑ x ∈ words S l T, len S z c (node S l x) = ∑ a ∈ cuts S l T, ∑ s, resid z c (tip S (node S l a) s)
      rw [sum_range_succ, sum_words]
      --> ⊢ ∑ x ∈ range T, ∑ s ∈ cuts S l x, z ^ ⟨x, s⟩.fst * ∑ s_1, resid z c (tip S (node S l ⟨x, s⟩.snd) s_1) + ∑ s ∈ cuts S l T, z ^ ⟨T, s⟩.fst * ∑ s_1, resid z c (tip S (node S l ⟨T, s⟩.snd) s_1) + len S z c l = z ^ (T + 1) * ∑ u ∈ words S l T, ∑ s, if S.Has (node S l u) s then len S z c (node S l (s :: u)) else 0
      dsimp only [node] at ih ⊢
      --> ih : ∑ a ∈ range T, ∑ s ∈ cuts S l a, z ^ a * ∑ s_1, resid z c (tip S (node S l s) s_1) + len S z c l = …
      --> ⊢ ∑ x ∈ range T, ∑ s ∈ cuts S l x, z ^ x * ∑ s_1, resid z c (tip S (node S l s) s_1) + ∑ s ∈ cuts S l T, z ^ T * ∑ s_1, resid z c (tip S (node S l s) s_1) + len S z c l = z ^ (T + 1) * ∑ u ∈ words S l T, ∑ s, if S.Has (node S l u) s then len S z c (S.child (node S l u) s) else 0
      rw [← mul_sum]
      --> ⊢ … + z ^ T * ∑ i ∈ cuts S l T, ∑ s, resid z c (tip S (node S l i) s) + len S z c l = …
      linear_combination ih - z ^ T * this
  have : |∑ u ∈ words S l T, len S z c (node S l u)| ≤ ∑ u ∈ words S l T, (10 / 3 + 10 / 3) :=
    (abs_sum_le_sum_abs _ _).trans (sum_le_sum fun u _ =>
      (abs_sub _ _).trans (add_le_add (theta_le h0 h2 hc _ _) (theta_le h0 h2 hc _ _)))
  rw [sum_const, nsmul_eq_mul] at this
  --> this : |∑ u ∈ words S l T, len S z c (node S l u)| ≤ ↑(#(words S l T)) * (10 / 3 + 10 / 3)
  rw [e, abs_mul, abs_of_nonneg (pow_nonneg h0 T)]
  --> ⊢ z ^ T * |∑ u ∈ words S l T, len S z c (node S l u)| ≤ 20 / 3 * (↑(#(words S l T)) * z ^ T)
  linarith [mul_le_mul_of_nonneg_left this (pow_nonneg h0 T)]

theorem sum_le (h1 : 1 / 2 ≤ z) (h2 : z ≤ 7 / 10) (no : ¬∃ M : Model, M.z = z) (l : L) (T : ℕ) :
    ∑ t ∈ range T, #(words S l t) * z ^ t ≤ lapBound * (#(words S l T) * z ^ T + 1) := by
  have h0 : 0 ≤ z := by linarith
  have mass : 3 / 7 * ∑ t ∈ range T, #(words S l t) * z ^ t + 10 / 7 * (#(words S l T) * z ^ T - 1) ≤
      ∑ a ∈ (range T).sigma (cuts S l), z ^ a.1 := by
    simp only [sum_sigma, sum_const, nsmul_eq_mul]
    --> ⊢ … ≤ ∑ x ∈ range T, ↑(#(cuts S l x)) * z ^ x
    induction T with
    --> ⊢ 3 / 7 * ∑ t ∈ range 0, ↑(#(words S l t)) * z ^ t + 10 / 7 * (↑(#(words S l 0)) * z ^ 0 - 1) ≤ ∑ x ∈ range 0, ↑(#(cuts S l x)) * z ^ x
    | zero => simp [words]
    | succ T ih =>
      --> ih : 3 / 7 * ∑ t ∈ range T, ↑(#(words S l t)) * z ^ t + 10 / 7 * (↑(#(words S l T)) * z ^ T - 1) ≤ ∑ x ∈ range T, ↑(#(cuts S l x)) * z ^ x
      --> ⊢ 3 / 7 * ∑ t ∈ range (T + 1), ↑(#(words S l t)) * z ^ t + 10 / 7 * (↑(#(words S l (T + 1))) * z ^ (T + 1) - 1) ≤ ∑ x ∈ range (T + 1), ↑(#(cuts S l x)) * z ^ x
      rw [sum_range_succ, sum_range_succ, card_words, pow_succ]
      --> ⊢ 3 / 7 * (∑ x ∈ range T, ↑(#(words S l x)) * z ^ x + ↑(#(words S l T)) * z ^ T) + 10 / 7 * ((↑(#(words S l T)) + ↑(#(cuts S l T))) * (z ^ T * z) - 1) ≤ ∑ x ∈ range T, ↑(#(cuts S l x)) * z ^ x + ↑(#(cuts S l T)) * z ^ T
      linarith [mul_le_mul_of_nonneg_left h2 (by positivity : 0 ≤ (#(words S l T) + #(cuts S l T)) * z ^ T)]
  by_contra! big
  --> big : lapBound * (↑(#(words S l T)) * z ^ T + 1) < ∑ t ∈ range T, ↑(#(words S l t)) * z ^ t  ⊢ False
  have hB := twelve_le_lapBound
  --> hB : 12 ≤ lapBound
  have p1 : 0 ≤ #(words S l T) * z ^ T := by positivity
  have p2 : 0 ≤ lapBound * (#(words S l T) * z ^ T) := by positivity
  refine no (model_of ((range T).sigma (cuts S l)) h1 h2 (fun a => z ^ a.1) (fun a => tip S (node S l a.2))
    (fun a => by positivity) (by linarith) (fun a => past (S.lab (node S l a.2) false) (S.time (node S l a.2)))
    (fun a ha s => ?_) fun c hc => ?_)
  --> a : (_ : ℕ) × List Bool;  ha : a ∈ (range T).sigma (cuts S l);  s : Bool
  --> ⊢ IsRef (tip S (node S l a.snd) s) ∧ tip S (node S l a.snd) s 0 = s ∧ past (tip S (node S l a.snd) s) 0 = past (S.lab (node S l a.snd) false) (S.time (node S l a.snd))
  · have h := (mem_filter.1 (mem_sigma.1 ha).2).2
    --> h : ∀ (s : Bool), S.Has (node S l a.snd) s
    exact ⟨S.cut _ s h, by rw [tip_eq S (h s) le_rfl, add_zero, h s], past_tip S (h s)⟩
  --> c : (ℕ → Bool) → ℝ;  hc : ∀ (p : ℕ → Bool), |c p| ≤ 1
  --> ⊢ |∑ a ∈ (range T).sigma (cuts S l), z ^ a.fst * ∑ b, resid z c (tip S (node S l a.snd) b)| * lapBound ≤ 24 * ∑ a ∈ (range T).sigma (cuts S l), z ^ a.fst
  · have a0 : |len S z c l| ≤ 20 / 3 := by simpa [words, sum_sigma] using sum_resid S h0 h2 hc l 0
    have a1 := (abs_sub _ _).trans (add_le_add (sum_resid S h0 h2 hc l T) a0)
    --> a1 : |∑ a ∈ (range T).sigma (cuts S l), z ^ a.fst * ∑ s, resid z c (tip S (node S l a.snd) s) + len S z c l - len S z c l| ≤ 20 / 3 * (↑(#(words S l T)) * z ^ T) + 20 / 3
    rw [add_sub_cancel_right] at a1
    --> a1 : |∑ a ∈ (range T).sigma (cuts S l), z ^ a.fst * ∑ s, resid z c (tip S (node S l a.snd) s)| ≤ 20 / 3 * (↑(#(words S l T)) * z ^ T) + 20 / 3
    linarith [mul_le_mul_of_nonneg_right a1 (by positivity : 0 ≤ lapBound)]

/-- The descendants of `l` multiply at least like `z⁻¹ ^ n`. -/
def Big (l : L) (z : ℝ) : Prop := ∃ c > 0, ∀ n, c ≤ #(words S l n) * z ^ n

variable {S}

theorem big_of_sum (h1 : 1 / 2 ≤ z) (h2 : z ≤ 7 / 10) (no : ¬∃ M : Model, M.z = z) {l : L} {T : ℕ}
    (h : lapBound < ∑ t ∈ range T, #(words S l t) * z ^ t) : Big S l (z / (1 + 1 / lapBound)) := by
  have hB := one_le_lapBound
  --> hB : 1 ≤ lapBound
  obtain ⟨c, hc, h⟩ := grows_of_sum (by positivity) (fun t => mul_pos (card_words_mem S l t).1 (by positivity))
    (sum_le S h1 h2 no l) h
  --> c : ℝ;  hc : c > 0;  h : ∀ (T : ℕ), c * (1 + 1 / lapBound) ^ T ≤ ↑(#(words S l T)) * z ^ T
  exact ⟨c, hc, fun n => by rw [div_pow, ← mul_div_assoc, le_div_iff₀ (by positivity)]; /-> n : ℕ  ⊢ c * (1 + 1 / lapBound) ^ n ≤ ↑(#(words S l n)) * z ^ n -/ exact h n⟩

omit [Cut] in
theorem one_lt_rate : 1 < 1 + 1 / lapBound := lt_add_of_pos_right _ (by have := one_le_lapBound; /-> this : 1 ≤ lapBound  ⊢ 0 < 1 / lapBound -/ positivity)

theorem Big.half_le {l : L} (h : Big S l z) : 1 / 2 ≤ z := by
  obtain ⟨c, hc, h⟩ := h
  --> c : ℝ;  hc : c > 0;  h : ∀ (n : ℕ), c ≤ ↑(#(words S l n)) * z ^ n
  have h0 : 0 < z := by simpa using pos_of_mul_pos_right (hc.trans_le (h 1)) (by positivity)
  by_contra! hz
  --> hz : z < 1 / 2  ⊢ False
  obtain ⟨n, hn⟩ := exists_pow_lt_of_lt_one hc (by linarith : 2 * z < 1)
  --> n : ℕ;  hn : (2 * z) ^ n < c
  rw [mul_pow] at hn
  --> hn : 2 ^ n * z ^ n < c
  linarith [h n, mul_le_mul_of_nonneg_right (card_words_mem S l n).2 (pow_pos h0 n).le]

theorem Big.model {l : L} (h : Big S l z) (h2 : z ≤ 7 / 10) : ∃ M : Model, M.z ≤ z ∧ Big S l M.z := by
  obtain ⟨k, hk⟩ := pow_unbounded_of_one_lt (2 * z) one_lt_rate
  --> k : ℕ;  hk : 2 * z < (1 + 1 / lapBound) ^ k
  induction k generalizing z with
  --> hk : 2 * z < (1 + 1 / lapBound) ^ 0
  | zero => rw [pow_zero] at hk; /-> hk : 2 * z < 1 -/ linarith [h.half_le]
  | succ k ih =>
    --> ih : ∀ {z : ℝ}, Big S l z → z ≤ 7 / 10 → 2 * z < (1 + 1 / lapBound) ^ k → ∃ M, M.z ≤ z ∧ Big S l M.z
    --> hk : 2 * z < (1 + 1 / lapBound) ^ (k + 1)
    by_cases no : ∃ M : Model, M.z = z
    --> no : ∃ M, M.z = z
    · obtain ⟨M, rfl⟩ := no
      --> M : Model;  h : Big S l M.z;  h2 : M.z ≤ 7 / 10;  hk : 2 * M.z < (1 + 1 / lapBound) ^ (k + 1)
      --> ⊢ ∃ M_1, M_1.z ≤ M.z ∧ Big S l M_1.z
      exact ⟨M, le_rfl, h⟩
    --> no : ¬∃ M, M.z = z
    have h1 := h.half_le
    --> h1 : 1 / 2 ≤ z
    obtain ⟨c, hc, h⟩ := h
    --> c : ℝ;  hc : c > 0;  h : ∀ (n : ℕ), c ≤ ↑(#(words S l n)) * z ^ n
    obtain ⟨T, hT⟩ := exists_lt_nsmul hc lapBound
    --> T : ℕ;  hT : lapBound < T • c
    have hz := div_le_self (by linarith : 0 ≤ z) one_lt_rate.le
    --> hz : z / (1 + 1 / lapBound) ≤ z
    obtain ⟨M, a, b⟩ := ih (big_of_sum (T := T) h1 h2 no (hT.trans_le (by
      --> ⊢ T • c ≤ ∑ t ∈ range T, ↑(#(words S l t)) * z ^ t
      simpa using sum_le_sum (s := range T) fun t _ => h t))) (hz.trans h2) (by
      --> ⊢ 2 * (z / (1 + 1 / lapBound)) < (1 + 1 / lapBound) ^ k
      rwa [← mul_div_assoc, div_lt_iff₀ (one_pos.trans one_lt_rate)])
    --> M : Model;  a : M.z ≤ z / (1 + 1 / lapBound);  b : Big S l M.z
    exact ⟨M, a.trans hz, b⟩

theorem card_le {z0 : ℝ} (h1 : 1 / 2 ≤ z0) (h2 : z0 ≤ 7 / 10) (hM : ∀ M : Model, z0 ≤ M.z) (l : L) (n : ℕ) :
    #(words S l n) * z0 ^ n ≤ lapBound := by
  rcases h1.eq_or_lt with rfl | h1
  --> h1 : 1 / 2 ≤ 1 / 2;  h2 : 1 / 2 ≤ 7 / 10;  hM : ∀ (M : Model), 1 / 2 ≤ M.z
  --> ⊢ ↑(#(words S l n)) * (1 / 2) ^ n ≤ lapBound
  · refine le_trans ?_ one_le_lapBound
    --> ⊢ ↑(#(words S l n)) * (1 / 2) ^ n ≤ 1
    rw [one_div_pow, mul_one_div, div_le_one (by positivity)]
    --> ⊢ ↑(#(words S l n)) ≤ 2 ^ n
    exact (card_words_mem S l n).2
  --> h1 : 1 / 2 < z0
  refine le_on_closure (s := Set.Ioo (1 / 2) z0) (f := fun z : ℝ => #(words S l n) * z ^ n) (g := fun _ => lapBound)
    (fun z hz => ?_) (by fun_prop) (by fun_prop) (by rw [closure_Ioo h1.ne]; /-> ⊢ z0 ∈ Set.Icc (1 / 2) z0 -/ exact ⟨h1.le, le_rfl⟩)
  --> z : ℝ;  hz : z ∈ Set.Ioo (1 / 2) z0  ⊢ ↑(#(words S l n)) * z ^ n ≤ lapBound
  have h0 : 0 ≤ z := by linarith [hz.1]
  have hq := div_le_self h0 one_lt_rate.le
  --> hq : z / (1 + 1 / lapBound) ≤ z
  by_contra! big
  --> big : lapBound < ↑(#(words S l n)) * z ^ n  ⊢ False
  obtain ⟨M, a, -⟩ := (big_of_sum hz.1.le (hz.2.le.trans h2) (fun ⟨M, h⟩ => by linarith [hM M, hz.2])
    (big.trans_le (single_le_sum (f := fun t => #(words S l t) * z ^ t) (fun t _ => by positivity)
      (self_mem_range_succ n)))).model (by linarith [hz.2])
  --> M : Model;  a : M.z ≤ z / (1 + 1 / lapBound)
  linarith [hM M, hz.2]

/-- `Seed`, with the residual summed over the two halves of a cut. -/
def Seed2 : Prop := ∃ c : (ℕ → Bool) → ℝ, (∀ p, |c p| ≤ 1) ∧
  (∀ (κ : Bool → ℤ → Bool) p, (∀ s, IsRef (κ s) ∧ κ s 0 = s ∧ past (κ s) 0 = p) → 0 ≤ ∑ s, resid (7 / 10) c (κ s)) ∧
  ∀ σ, IsRef σ → (∀ i ≤ 0, σ i = true) → theta (7 / 10) c (fun _ => true) 1 < theta (7 / 10) c σ 1

/-- `Seed2` makes some descendant of the lap next to the fixed point `Big`. -/
theorem seed_big (seed : Seed2) (P : L → Prop) (step : ∀ l s, P l → S.Has l s → P (S.child l s)) (l : L) (hl : P l) (e : Bool)
    (fix : ∀ i, S.lab l e i = true) (i : ℤ) (hi : S.lab l (!e) i = false) : ∃ l, P l ∧ Big S l (7 / 10) := by
  obtain ⟨k, hk⟩ : ∃ k : ℕ, i < S.time l + k := ⟨(i - S.time l + 1).toNat, by omega⟩
  induction k generalizing l e with
  | zero =>
    --> hk : i < S.time l + ↑0
    have := S.agree l i (by omega)
    --> this : S.lab l true i = S.lab l false i
    cases e <;> simp_all
  | succ k ih =>
    --> ih : ∀ (l : L), P l → ∀ (e : Bool), (∀ (i : ℤ), S.lab l e i = true) → S.lab l (!e) i = false → i < S.time l + ↑k → ∃ l, P l ∧ Big S l (7 / 10)
    --> hk : i < S.time l + ↑(k + 1)
    have ht : S.Has l true := by
      obtain ⟨s, hs⟩ := S.ordered l
      --> s : Bool;  hs : S.lab l s (S.time l) = s
      cases e <;> cases s <;> first | exact hs | exact fix _ | simp [fix] at hs
    have t1 := S.time_child l _ ht
    --> t1 : S.time (S.child l true) = S.time l + 1
    cases hf : S.lab l false (S.time l)
    --> hf : S.lab l false (S.time l) = false
    · obtain rfl : e = true := by cases e; /-> fix : ∀ (i : ℤ), S.lab l false i = true;  hi : S.lab l (!false) i = false  ⊢ false = true -/ exacts [by simp [fix] at hf, rfl]
      obtain ⟨c, hc, nonneg, pos⟩ := seed
      --> c : (ℕ → Bool) → ℝ;  hc : ∀ (p : ℕ → Bool), |c p| ≤ 1
      --> nonneg : ∀ (κ : Bool → ℤ → Bool) (p : ℕ → Bool), (∀ (s : Bool), IsRef (κ s) ∧ κ s 0 = s ∧ past (κ s) 0 = p) → 0 ≤ ∑ s, resid (7 / 10) c (κ s)
      --> pos : ∀ (σ : ℤ → Bool), IsRef σ → (∀ i ≤ 0, σ i = true) → theta (7 / 10) c (fun x => true) 1 < theta (7 / 10) c σ 1
      have := pos _ (S.cut l true (Bool.forall_bool.2 ⟨hf, ht⟩)) fun j hj => (tip_eq S ht hj).trans (fix _)
      --> this : theta (7 / 10) c (fun x => true) 1 < theta (7 / 10) c (fun i => S.lab (S.child l true) true (S.time l + i)) 1
      rw [← funext fun j => fix (S.time l + j), theta_move, theta_move, ← t1, ← S.far l _ ht, ← sub_pos, ← len] at this
      --> this : 0 < len S (7 / 10) c (S.child l true)
      refine ⟨_, step l _ hl ht, _, mul_pos (by norm_num : (0 : ℝ) < 3 / 20) this, fun n => ?_⟩
      --> n : ℕ  ⊢ 3 / 20 * len S (7 / 10) c (S.child l true) ≤ ↑(#(words S (S.child l true) n)) * (7 / 10) ^ n
      rw [mul_comm, ← le_div_iff₀ (by norm_num)]
      --> ⊢ len S (7 / 10) c (S.child l true) ≤ ↑(#(words S (S.child l true) n)) * (7 / 10) ^ n / (3 / 20)
      refine le_trans ?_ ((le_of_abs_le (sum_resid S (by norm_num) le_rfl hc (S.child l true) n)).trans_eq (by ring))
      --> ⊢ len S (7 / 10) c (S.child l true) ≤ ∑ a ∈ (range n).sigma (cuts S (S.child l true)), (7 / 10) ^ a.fst * ∑ s, resid (7 / 10) c (tip S (node S (S.child l true) a.snd) s) + len S (7 / 10) c (S.child l true)
      refine le_add_of_nonneg_left (sum_nonneg fun a ha => mul_nonneg (by positivity) ?_)
      --> a : (_ : ℕ) × List Bool;  ha : a ∈ (range n).sigma (cuts S (S.child l true))
      --> ⊢ 0 ≤ ∑ s, resid (7 / 10) c (tip S (node S (S.child l true) a.snd) s)
      have h := (mem_filter.1 (mem_sigma.1 ha).2).2
      --> h : ∀ (s : Bool), S.Has (node S (S.child l true) a.snd) s
      exact nonneg _ _ fun s => ⟨S.cut _ s h, by rw [tip_eq S (h s) le_rfl, add_zero, h s], past_tip S (h s)⟩
    --> hf : S.lab l false (S.time l) = true
    · have sw (e : Bool) : S.lab (S.child l true) (!e) = S.lab l e := by
        cases e
        --> fix : ∀ (i : ℤ), S.lab l e i = true;  hi : S.lab l (!e) i = false
        --> ⊢ (S.lab (S.child l true) !false) = S.lab l false
        exacts [S.uncut l _ ht hf, S.far l _ ht]
      exact ih _ (step l _ hl ht) (!e) (by rwa [sw]) (by rwa [sw]) (by omega)

def toList (w : ℤ → Bool) : ℕ → List Bool
  | 0 => []
  | n + 1 => w n :: toList w n

end Symb

variable [Cut] {L : Type*} (S : LapSys L)

open Symb in
theorem LapSys.upper {z0 : ℝ} (h1 : 1 / 2 ≤ z0) (h2 : z0 ≤ 7 / 10) (hM : ∀ M : Model, z0 ≤ M.z) (l : L) (n : ℕ)
    {ι : Type*} (W : Finset ι) (w : ι → ℤ → Bool) (alive : ∀ a ∈ W, S.Alive l (w a) n)
    (inj : ∀ a ∈ W, ∀ b ∈ W, (∀ k : ℕ, k < n → w a k = w b k) → a = b) : W.card * z0 ^ n ≤ lapBound := by
  have mem (v : ℤ → Bool) (n : ℕ) (h : S.Alive l v n) :
      Symb.toList v n ∈ words S l n ∧ node S l (Symb.toList v n) = S.desc l v n := by
    induction n with
    --> alive : ∀ a ∈ W, S.Alive l (w a) n;  inj : ∀ a ∈ W, ∀ b ∈ W, (∀ k < n, w a ↑k = w b ↑k) → a = b
    --> h : S.Alive l v 0  ⊢ Symb.toList v 0 ∈ words S l 0 ∧ node S l (Symb.toList v 0) = S.desc l v 0
    | zero => exact ⟨mem_singleton_self _, rfl⟩
    | succ n ih =>
      --> ih : S.Alive l v n → Symb.toList v n ∈ words S l n ∧ node S l (Symb.toList v n) = S.desc l v n
      --> h : S.Alive l v (n + 1)
      --> ⊢ Symb.toList v (n + 1) ∈ words S l (n + 1) ∧ node S l (Symb.toList v (n + 1)) = S.desc l v (n + 1)
      obtain ⟨a, b⟩ := ih fun k hk => h k (by omega)
      --> a : Symb.toList v n ∈ words S l n;  b : node S l (Symb.toList v n) = S.desc l v n
      exact ⟨(mem_words S).2 ⟨_, _, ⟨a, b ▸ h n (by omega)⟩, rfl⟩, congrArg (S.child · _) b⟩
  have eq (v v' : ℤ → Bool) (n : ℕ) (h : Symb.toList v n = Symb.toList v' n) : ∀ k < n, v k = v' k := by
    induction n with
    --> alive : ∀ a ∈ W, S.Alive l (w a) n;  inj : ∀ a ∈ W, ∀ b ∈ W, (∀ k < n, w a ↑k = w b ↑k) → a = b
    --> h : Symb.toList v 0 = Symb.toList v' 0  ⊢ ∀ k < 0, v ↑k = v' ↑k
    | zero => simp
    --> ih : Symb.toList v n = Symb.toList v' n → ∀ k < n, v ↑k = v' ↑k
    --> h : Symb.toList v (n + 1) = Symb.toList v' (n + 1)  ⊢ ∀ k < n + 1, v ↑k = v' ↑k
    | succ n ih => exact Nat.forall_lt_succ_right.2 ⟨ih (List.cons.inj h).2, (List.cons.inj h).1⟩
  refine le_trans (mul_le_mul_of_nonneg_right (Nat.cast_le.2 ?_) (by positivity)) (Symb.card_le (S := S) h1 h2 hM l n)
  --> ⊢ #W ≤ #(words S l n)
  exact card_le_card_of_injOn (fun a => Symb.toList (w a) n) (fun a ha => (mem _ n (alive a ha)).1)
    fun a ha b hb h => inj a ha b hb (eq _ _ n h)

end
end Hen
end

section -- C.Par
/-! The side `sg` and the trial value `zt`.  See docs/C.md.  Owner: helper6. -/

namespace Hen
noncomputable section
open Numerics

/-- 1 for the upper bound, -1 for the lower. -/
def sg : ℝ := 2 * c_up - 1

def zt : ℝ := c_zr 1 / 2 ^ 180

theorem c_big_eq (a b c : ℕ) : c_big a b c = 2 ^ 120 * a + 2 ^ 60 * b + c := by unfold c_big c_limb; /-> ⊢ (↑a * 1152921504606846976 + ↑b) * 1152921504606846976 + ↑c = 2 ^ 120 * ↑a + 2 ^ 60 * ↑b + ↑c -/ ring

theorem c_one_eq : c_one = 2 ^ 180 := by norm_num [c_one, c_limb]

theorem zt_eq : zt = c_z 1 0 / 2 ^ 60 + c_z 1 1 / 2 ^ 120 + c_z 1 2 / 2 ^ 180 := by rw [zt, c_zr, c_big_eq]; /-> ⊢ (2 ^ 120 * ↑(c_z 1 0) + 2 ^ 60 * ↑(c_z 1 1) + ↑(c_z 1 2)) / 2 ^ 180 = … -/ ring

variable (h : Facts_C_NumPar)
include h

theorem sg_cases : c_up = 0 ∧ sg = -1 ∨ c_up = 1 ∧ sg = 1 := by
  rcases Nat.le_one_iff_eq_zero_or_eq_one.1 h.1.1 with e | e <;> norm_num [sg, e]

theorem zt_mem : 784665932712496670 / 2 ^ 60 ≤ zt ∧ zt ≤ 784665932712496671 / 2 ^ 60 := by
  obtain ⟨a, b, -⟩ := h.2.1 1 (by omega)
  --> a : c_z 1 1 < 1152921504606846976;  b : c_z 1 2 < 1152921504606846976
  rw [Nat.lt_iff_add_one_le] at a b
  --> a : c_z 1 1 + 1 ≤ 1152921504606846976;  b : c_z 1 2 + 1 ≤ 1152921504606846976
  rify at a b
  --> a : ↑(c_z 1 1) + 1 ≤ 1152921504606846976;  b : ↑(c_z 1 2) + 1 ≤ 1152921504606846976
  rw [zt_eq, h.1.2.1]
  --> ⊢ 784665932712496670 / 2 ^ 60 ≤ ↑784665932712496670 / 2 ^ 60 + ↑(c_z 1 1) / 2 ^ 120 + ↑(c_z 1 2) / 2 ^ 180 ∧ ↑784665932712496670 / 2 ^ 60 + ↑(c_z 1 1) / 2 ^ 120 + ↑(c_z 1 2) / 2 ^ 180 ≤ 784665932712496671 / 2 ^ 60
  push_cast
  --> ⊢ 784665932712496670 / 2 ^ 60 ≤ 784665932712496670 / 2 ^ 60 + ↑(c_z 1 1) / 2 ^ 120 + ↑(c_z 1 2) / 2 ^ 180 ∧ 784665932712496670 / 2 ^ 60 + ↑(c_z 1 1) / 2 ^ 120 + ↑(c_z 1 2) / 2 ^ 180 ≤ 784665932712496671 / 2 ^ 60
  constructor <;> linarith [(c_z 1 1).cast_nonneg (α := ℝ), (c_z 1 2).cast_nonneg (α := ℝ)]

theorem zt_pos : 0 < zt := lt_of_lt_of_le (by norm_num) (zt_mem h).1

theorem zt_le : zt ≤ 7 / 10 := (zt_mem h).2.trans (by norm_num)

theorem c_zr_near (k : ℕ) : |c_zr (min k 330) - 2 ^ 180 * zt ^ k| ≤ 4 := by
  induction k with
  --> ⊢ |c_zr (min 0 330) - 2 ^ 180 * zt ^ 0| ≤ 4
  | zero => simp [h.1.2.2.1, c_one_eq]
  | succ k ih =>
    --> ih : |c_zr (min k 330) - 2 ^ 180 * zt ^ k| ≤ 4
    --> ⊢ |c_zr (min (k + 1) 330) - 2 ^ 180 * zt ^ (k + 1)| ≤ 4
    have a := (h.2.1 (min k 330) (by omega)).2.2
    --> a : |c_zr (min (min k 330 + 1) 330) * c_one - c_zr (min k 330) * c_zr 1| ≤ c_one
    rw [show min (min k 330 + 1) 330 = min (k + 1) 330 by omega, c_one_eq, show c_zr 1 = 2 ^ 180 * zt by rw [zt]; ring] at a
    --> a : |c_zr (min (k + 1) 330) * 2 ^ 180 - c_zr (min k 330) * (2 ^ 180 * zt)| ≤ 2 ^ 180
    rw [abs_le] at *
    --> ih : -4 ≤ c_zr (min k 330) - 2 ^ 180 * zt ^ k ∧ c_zr (min k 330) - 2 ^ 180 * zt ^ k ≤ 4
    --> a : -2 ^ 180 ≤ … ∧ c_zr (min (k + 1) 330) * 2 ^ 180 - c_zr (min k 330) * (2 ^ 180 * zt) ≤ 2 ^ 180
    --> ⊢ -4 ≤ c_zr (min (k + 1) 330) - 2 ^ 180 * zt ^ (k + 1) ∧ c_zr (min (k + 1) 330) - 2 ^ 180 * zt ^ (k + 1) ≤ 4
    have b := zt_le h
    --> b : zt ≤ 7 / 10
    rw [pow_succ zt]
    --> ⊢ -4 ≤ c_zr (min (k + 1) 330) - 2 ^ 180 * (zt ^ k * zt) ∧ c_zr (min (k + 1) 330) - 2 ^ 180 * (zt ^ k * zt) ≤ 4
    constructor
    --> ⊢ -4 ≤ c_zr (min (k + 1) 330) - 2 ^ 180 * (zt ^ k * zt)
    · linarith [a.1, mul_le_mul_of_nonneg_right ih.1 (zt_pos h).le]
    --> ⊢ c_zr (min (k + 1) 330) - 2 ^ 180 * (zt ^ k * zt) ≤ 4
    · linarith [a.2, mul_le_mul_of_nonneg_right ih.2 (zt_pos h).le]

end
end Hen
end

section -- C.Defs
/-! The test function `ct` and the integrand `cf`.  See docs/C.md.  Owner: helper6. -/

namespace Hen
noncomputable section
open Numerics Function

structure C1 : Prop where
  K : K1
  par : Facts_C_NumPar
  val : Facts_C_NumVal

def C.walk (p : ℕ → Bool) : ℕ → ℕ → ℕ
  | 0, v => v
  | f + 1, v => if k_kid v (p (k_len v)).toNat = 0 then v else walk p f (k_kid v (p (k_len v)).toNat)

def C.val (v : ℕ) : ℝ := c_top v / 2 ^ 60 + c_low v / 2 ^ 90

@[irreducible] def ct (p : ℕ → Bool) : ℝ := C.val (C.walk p 63 0)

/-- The integrand, averaged over the label at time 0. -/
def cf (σ : ℤ → Bool) : ℝ := sg * (resid zt ct (update σ 0 false) + resid zt ct (update σ 0 true)) / 2 + c_B

/-- What is left of the integrand after `n` kneading symbols. -/
def ctail (σ : ℤ → Bool) (n : ℕ) : ℝ := sg * zt ^ (n + 1) * ori σ 1 n * theta zt ct σ (n + 1)

variable {p q : ℕ → Bool} {σ τ : ℤ → Bool} {v : ℕ}

namespace C

theorem top_lt (v : ℕ) : c_top v + 1 ≤ 1152921504606846976 := Nat.mod_lt _ (by omega)

theorem low_lt (v : ℕ) : c_low v + 1 ≤ 1073741824 := Nat.mod_lt _ (by omega)

theorem val_unit (v : ℕ) : 0 ≤ val v ∧ val v ≤ 1 := by
  have a := top_lt v
  --> a : c_top v + 1 ≤ 1152921504606846976
  have b := low_lt v
  --> b : c_low v + 1 ≤ 1073741824
  delta val
  --> ⊢ 0 ≤ ↑(c_top v) / 2 ^ 60 + ↑(c_low v) / 2 ^ 90 ∧ ↑(c_top v) / 2 ^ 60 + ↑(c_low v) / 2 ^ 90 ≤ 1
  generalize c_top v = x, c_low v = y at a b ⊢
  --> x y : ℕ;  a : x + 1 ≤ 1152921504606846976;  b : y + 1 ≤ 1073741824
  --> ⊢ 0 ≤ ↑x / 2 ^ 60 + ↑y / 2 ^ 90 ∧ ↑x / 2 ^ 60 + ↑y / 2 ^ 90 ≤ 1
  rify at a b
  --> a : ↑x + 1 ≤ 1152921504606846976;  b : ↑y + 1 ≤ 1073741824
  exact ⟨by positivity, by linarith⟩

def At (p : ℕ → Bool) (v : ℕ) : Prop := v < k_size ∧ pcode p (k_len v) = k_word v

theorem exists_past (p : ℕ → Bool) : ∃ σ, past σ 0 = p := ⟨fun i => p (-1 - i).toNat, funext fun j => by simp [past]⟩

theorem at_root (K : K1) (p : ℕ → Bool) : At p 0 := by
  obtain ⟨σ, rfl⟩ := exists_past p
  --> σ : ℤ → Bool  ⊢ At (past σ 0) 0
  exact ⟨K.pos, K.root σ⟩

theorem At.kid (K : K1) (h : At p v) (e : k_kid v (p (k_len v)).toNat ≠ 0) : At p (k_kid v (p (k_len v)).toNat) := by
  obtain ⟨σ, rfl⟩ := exists_past p
  --> σ : ℤ → Bool;  h : At (past σ 0) v;  e : k_kid v (past σ 0 (k_len v)).toNat ≠ 0
  --> ⊢ At (past σ 0) (k_kid v (past σ 0 (k_len v)).toNat)
  exact ⟨(K.kid v h.1 _ (Bool.toNat_lt _) e).2.1, (K.at_kid h.1 (Bool.toNat_lt _) e).2 ⟨h.2, rfl⟩⟩

theorem At.walk_eq (K : K1) (h : At p v) : walk p 63 0 = walk p (62 - k_len v + 1) v := by
  obtain ⟨σ, rfl⟩ := exists_past p
  --> σ : ℤ → Bool;  h : At (past σ 0) v  ⊢ walk (past σ 0) 63 0 = walk (past σ 0) (62 - k_len v + 1) v
  induction v using Nat.strong_induction_on with | _ v ih
  --> ih : ∀ m < v, At (past σ 0) m → walk (past σ 0) 63 0 = walk (past σ 0) (62 - k_len m + 1) m
  obtain rfl | h0 := eq_or_ne v 0
  --> ih : ∀ m < 0, At (past σ 0) m → walk (past σ 0) 63 0 = walk (past σ 0) (62 - k_len m + 1) m
  --> h : At (past σ 0) 0  ⊢ walk (past σ 0) 63 0 = walk (past σ 0) (62 - k_len 0 + 1) 0
  · rw [K.root_len]
  --> h0 : v ≠ 0
  obtain ⟨a, b, c⟩ := K.at_par h.1 h0 h.2
  --> a : KAt σ (k_par v);  b : k_len v = k_len (k_par v) + 1
  --> c : k_kid (k_par v) (past σ 0 (k_len (k_par v))).toNat = v
  have d := (K.par v h.1 h0).1
  --> d : k_par v < v
  have := K.len_le v h.1
  --> this : k_len v ≤ 62
  rw [ih _ d ⟨d.trans h.1, a⟩, walk, c, if_neg h0]
  --> ⊢ walk (past σ 0) (62 - k_len (k_par v)) v = walk (past σ 0) (62 - k_len v + 1) v
  congr 1; /-> ⊢ 62 - k_len (k_par v) = 62 - k_len v + 1 -/ omega

theorem At.ct_eq (K : K1) (h : At p v) (e : k_kid v (p (k_len v)).toNat = 0) : ct p = val v := by
  rw [ct, h.walk_eq K, walk, if_pos e]

theorem kids_eq (C : C1) (hv : v < k_size) : c_kids v % 4294967296 = k_kid v 0 ∧ c_kids v / 4294967296 = k_kid v 1 := by
  have a e := (C.K.kid v hv 0 two_pos e).2.1.trans C.val.2.1
  --> a : k_kid v 0 ≠ 0 → k_kid v 0 < 33554432
  delta c_kids
  --> ⊢ (k_kid v 0 + 4294967296 * k_kid v 1) % 4294967296 = k_kid v 0 ∧ (k_kid v 0 + 4294967296 * k_kid v 1) / 4294967296 = k_kid v 1
  omega

theorem floor_eq (v : ℕ) : c_floor v = c_top v * 8 + c_low v / 134217728 := by delta c_floor c_top c_low; dsimp only

theorem At.exit (C : C1) (h : At p v) : ∃ u, At p u ∧ k_kid u (p (k_len u)).toNat = 0 ∧
    c_min (k_size - v) ≤ c_floor u ∧ c_floor u ≤ c_max (k_size - v) := by
  have hv := h.1
  --> hv : v < k_size
  generalize hi : k_size - v = i
  --> i : ℕ;  hi : k_size - v = i
  --> ⊢ ∃ u, At p u ∧ k_kid u (p (k_len u)).toNat = 0 ∧ c_min i ≤ c_floor u ∧ c_floor u ≤ c_max i
  induction i using Nat.strong_induction_on generalizing v with | _ i ih
  --> ih : ∀ m < i, ∀ {v : ℕ}, At p v → v < k_size → k_size - v = m → ∃ u, At p u ∧ k_kid u (p (k_len u)).toNat = 0 ∧ c_min m ≤ c_floor u ∧ c_floor u ≤ c_max m
  rw [c_min.eq_def, c_max.eq_def]
  simp only [c_flip, c_nodes, show k_size - max i 1 = v by omega, if_neg (show i ≠ 0 by omega), kids_eq C hv]
  --> ⊢ ∃ u, At p u ∧ k_kid u (p (k_len u)).toNat = 0 ∧ min (c_floor v) (min (c_min (min ((k_size - k_kid v 0) * min (k_kid v 0) 1) (i - 1))) (c_min (min ((k_size - k_kid v 1) * min (k_kid v 1) 1) (i - 1)))) ≤ c_floor u ∧ c_floor u ≤ max (c_floor v) (max (c_max (min ((k_size - k_kid v 0) * min (k_kid v 0) 1) (i - 1))) (c_max (min ((k_size - k_kid v 1) * min (k_kid v 1) 1) (i - 1))))
  by_cases e : k_kid v (p (k_len v)).toNat = 0
  --> e : k_kid v (p (k_len v)).toNat = 0
  · exact ⟨v, h, e, min_le_left _ _, le_max_left _ _⟩
  --> e : ¬k_kid v (p (k_len v)).toNat = 0
  obtain ⟨l, m, -⟩ := C.K.kid v hv _ (Bool.toNat_lt _) e
  --> l : v < k_kid v (p (k_len v)).toNat;  m : k_kid v (p (k_len v)).toNat < k_size
  obtain ⟨u, a, b, c, d⟩ := ih (min ((k_size - k_kid v (p (k_len v)).toNat) * min (k_kid v (p (k_len v)).toNat) 1) (i - 1))
    (by omega) (h.kid C.K e) m (by rw [min_eq_right (Nat.one_le_iff_ne_zero.2 e)]; /-> ⊢ k_size - k_kid v (p (k_len v)).toNat = min ((k_size - k_kid v (p (k_len v)).toNat) * 1) (i - 1) -/ omega)
  --> u : ℕ;  a : At p u;  b : k_kid u (p (k_len u)).toNat = 0
  --> c : c_min (min ((k_size - k_kid v (p (k_len v)).toNat) * min (k_kid v (p (k_len v)).toNat) 1) (i - 1)) ≤ c_floor u
  --> d : c_floor u ≤ c_max (min ((k_size - k_kid v (p (k_len v)).toNat) * min (k_kid v (p (k_len v)).toNat) 1) (i - 1))
  refine ⟨u, a, b, ?_⟩
  --> ⊢ min (c_floor v) (min (c_min (min ((k_size - k_kid v 0) * min (k_kid v 0) 1) (i - 1))) (c_min (min ((k_size - k_kid v 1) * min (k_kid v 1) 1) (i - 1)))) ≤ c_floor u ∧ c_floor u ≤ max (c_floor v) (max (c_max (min ((k_size - k_kid v 0) * min (k_kid v 0) 1) (i - 1))) (c_max (min ((k_size - k_kid v 1) * min (k_kid v 1) 1) (i - 1))))
  generalize p (k_len v) = s at c d
  --> s : Bool;  c : c_min (min ((k_size - k_kid v s.toNat) * min (k_kid v s.toNat) 1) (i - 1)) ≤ c_floor u
  --> d : c_floor u ≤ c_max (min ((k_size - k_kid v s.toNat) * min (k_kid v s.toNat) 1) (i - 1))
  cases s
  --> c : c_min (min ((k_size - k_kid v false.toNat) * min (k_kid v false.toNat) 1) (i - 1)) ≤ c_floor u
  --> d : c_floor u ≤ c_max (min ((k_size - k_kid v false.toNat) * min (k_kid v false.toNat) 1) (i - 1))
  · exact ⟨min_le_of_right_le (min_le_of_left_le c), le_max_of_le_right (le_max_of_le_left d)⟩
  --> c : c_min (min ((k_size - k_kid v true.toNat) * min (k_kid v true.toNat) 1) (i - 1)) ≤ c_floor u
  --> d : c_floor u ≤ c_max (min ((k_size - k_kid v true.toNat) * min (k_kid v true.toNat) 1) (i - 1))
  · exact ⟨min_le_of_right_le (min_le_of_right_le c), le_max_of_le_right (le_max_of_le_right d)⟩

theorem val_mem {a b : ℕ} (h : a ≤ c_floor v ∧ c_floor v ≤ b) : a / 2 ^ 63 ≤ val v ∧ val v ≤ (b + 1) / 2 ^ 63 := by
  have := floor_eq v
  --> this : c_floor v = c_top v * 8 + c_low v / 134217728
  have : a * 2 ^ 27 ≤ c_top v * 2 ^ 30 + c_low v ∧ c_top v * 2 ^ 30 + c_low v ≤ (b + 1) * 2 ^ 27 := by omega
  rify at this
  --> this : ↑a * 2 ^ 27 ≤ ↑(c_top v) * 2 ^ 30 + ↑(c_low v) ∧ ↑(c_top v) * 2 ^ 30 + ↑(c_low v) ≤ (↑b + 1) * 2 ^ 27
  unfold val
  --> ⊢ ↑a / 2 ^ 63 ≤ ↑(c_top v) / 2 ^ 60 + ↑(c_low v) / 2 ^ 90 ∧ ↑(c_top v) / 2 ^ 60 + ↑(c_low v) / 2 ^ 90 ≤ (↑b + 1) / 2 ^ 63
  constructor <;> linarith only [this.1, this.2]

theorem At.bound (C : C1) {n : ℤ} (h : At (past σ n) v) (m : ℕ) : c_bound m (code σ (n - k_len v) m) v 0 / 2 ^ 63 ≤ ct (past σ n) ∧
    ct (past σ n) ≤ (c_bound m (code σ (n - k_len v) m) v 1 + 1) / 2 ^ 63 := by
  have K := C.K
  --> K : K1
  induction m generalizing v with
  | zero =>
    --> ⊢ ↑(c_bound 0 (code σ (n - ↑(k_len v)) 0) v 0) / 2 ^ 63 ≤ ct (past σ n) ∧ ct (past σ n) ≤ (↑(c_bound 0 (code σ (n - ↑(k_len v)) 0) v 1) + 1) / 2 ^ 63
    obtain ⟨u, a, b, c⟩ := h.exit C
    --> u : ℕ;  a : At (past σ n) u;  b : k_kid u (past σ n (k_len u)).toNat = 0
    --> c : c_min (k_size - v) ≤ c_floor u ∧ c_floor u ≤ c_max (k_size - v)
    rw [a.ct_eq K b]
    --> ⊢ … ≤ val u ∧ val u ≤ …
    unfold c_bound
    exact val_mem c
  | succ m ih =>
    --> ih : ∀ {v : ℕ}, At (past σ n) v → ↑(c_bound m (code σ (n - ↑(k_len v)) m) v 0) / 2 ^ 63 ≤ ct (past σ n) ∧ ct (past σ n) ≤ (↑(c_bound m (code σ (n - ↑(k_len v)) m) v 1) + 1) / 2 ^ 63
    --> ⊢ ↑(c_bound (m + 1) (code σ (n - ↑(k_len v)) (m + 1)) v 0) / 2 ^ 63 ≤ ct (past σ n) ∧ ct (past σ n) ≤ (↑(c_bound (m + 1) (code σ (n - ↑(k_len v)) (m + 1)) v 1) + 1) / 2 ^ 63
    have e : _ = (past σ n (k_len v)).toNat + _ := code_step σ (n - 1 - k_len v) m
    --> e : code σ (n - 1 - ↑(k_len v) + 1) (m + 1) = (past σ n (k_len v)).toNat + 2 * code σ (n - 1 - ↑(k_len v)) m
    rw [show n - 1 - k_len v + 1 = n - k_len v by omega] at e
    --> e : code σ (n - ↑(k_len v)) (m + 1) = (past σ n (k_len v)).toNat + 2 * code σ (n - 1 - ↑(k_len v)) m
    have l := (past σ n (k_len v)).toNat_lt
    --> l : (past σ n (k_len v)).toNat < 2
    have k (s : Bool) : c_half (c_kids v) s.toNat = k_kid v s.toNat := by
      rw [c_half, (kids_eq C h.1).1, (kids_eq C h.1).2]; /-> ⊢ k_kid v 0 * (1 - s.toNat) + k_kid v 1 * s.toNat = k_kid v s.toNat -/ cases s <;> simp
    unfold c_bound
    simp only [Nat.add_one_ne_zero, if_false, Nat.add_sub_cancel, e, Nat.add_mul_mod_self_left, Nat.mod_eq_of_lt l,
      Nat.add_mul_div_left _ _ two_pos, Nat.div_eq_of_lt l, zero_add, k]
    --> ⊢ ↑(if k_kid v (past σ n (k_len v)).toNat = 0 then c_floor v else c_bound m (code σ (n - 1 - ↑(k_len v)) m) (k_kid v (past σ n (k_len v)).toNat) 0) / 2 ^ 63 ≤ ct (past σ n) ∧ ct (past σ n) ≤ (↑(if k_kid v (past σ n (k_len v)).toNat = 0 then c_floor v else c_bound m (code σ (n - 1 - ↑(k_len v)) m) (k_kid v (past σ n (k_len v)).toNat) 1) + 1) / 2 ^ 63
    split_ifs with c
    --> c : k_kid v (past σ n (k_len v)).toNat = 0
    --> ⊢ ↑(c_floor v) / 2 ^ 63 ≤ ct (past σ n) ∧ ct (past σ n) ≤ (↑(c_floor v) + 1) / 2 ^ 63
    · rw [h.ct_eq K c]; /-> ⊢ ↑(c_floor v) / 2 ^ 63 ≤ val v ∧ val v ≤ (↑(c_floor v) + 1) / 2 ^ 63 -/ exact val_mem ⟨le_rfl, le_rfl⟩
    --> c : ¬k_kid v (past σ n (k_len v)).toNat = 0
    --> ⊢ ↑(c_bound m (code σ (n - 1 - ↑(k_len v)) m) … 0) / 2 ^ 63 ≤ ct (past σ n) ∧ ct (past σ n) ≤ (↑(c_bound m (code σ (n - 1 - ↑(k_len v)) m) … 1) + 1) / 2 ^ 63
    · have := ih (h.kid K c)
      --> this : ↑(c_bound m (code σ (n - ↑(k_len (k_kid v (past σ n (k_len v)).toNat))) m) (k_kid v (past σ n (k_len v)).toNat) 0) / 2 ^ 63 ≤ ct (past σ n) ∧ ct (past σ n) ≤ (↑(c_bound m (code σ (n - ↑(k_len (k_kid v (past σ n (k_len v)).toNat))) m) (k_kid v (past σ n (k_len v)).toNat) 1) + 1) / 2 ^ 63
      rwa [(K.kid v h.1 _ l c).2.2.2.1, show n - (k_len v + 1 : ℕ) = n - 1 - k_len v by omega] at this

/-- The part of `sg * resid` from time `k` on.  Its orientation is `sg * (1 - 2 * turn σ k)`. -/
def rest (σ : ℤ → Bool) : ℕ → ℝ
  | 0 => sg * resid zt ct σ
  | k + 1 => ctail σ k

def turn (σ : ℤ → Bool) : ℕ → ℕ
  | 0 => (σ 0).toNat
  | k + 1 => upos σ 1 k % 2

theorem turn_succ (σ : ℤ → Bool) (k : ℕ) : turn σ (k + 1) = (turn σ k + (σ k).toNat) % 2 := by
  cases k <;> simp only [turn, upos, Nat.cast_zero, Nat.cast_succ, add_comm (1 : ℤ)] <;> omega

theorem upos_update (s : Bool) (n : ℕ) : upos (update σ 0 s) 1 n = upos σ 1 n := by
  induction n with
  --> ⊢ upos (update σ 0 s) 1 0 = upos σ 1 0
  | zero => rfl
  --> ih : upos (update σ 0 s) 1 n = upos σ 1 n  ⊢ upos (update σ 0 s) 1 (n + 1) = upos σ 1 (n + 1)
  | succ n ih => rw [upos, upos, ih, update_of_ne (by omega)]

end C

open C

theorem ct_mem (p : ℕ → Bool) : 0 ≤ ct p ∧ ct p ≤ 1 := by unfold ct; /-> ⊢ 0 ≤ val (walk p 63 0) ∧ val (walk p 63 0) ≤ 1 -/ exact val_unit _

theorem ct_abs (p : ℕ → Bool) : |ct p| ≤ 1 := (abs_of_nonneg (ct_mem p).1).trans_le (ct_mem p).2

theorem ori_eq_upos (σ : ℤ → Bool) (t : ℤ) (n : ℕ) : ori σ t n = 1 - 2 * (upos σ t n % 2 : ℕ) := by
  induction n with
  --> ⊢ ori σ t 0 = 1 - 2 * ↑(upos σ t 0 % 2)
  | zero => simp [ori, upos]
  | succ n ih =>
    --> ih : ori σ t n = 1 - 2 * ↑(upos σ t n % 2)  ⊢ ori σ t (n + 1) = 1 - 2 * ↑(upos σ t (n + 1) % 2)
    rw [ori, Finset.prod_range_succ, ← ori, ih, upos, Nat.mul_add_mod, Nat.mod_mod, ← Nat.mod_add_mod]
    --> ⊢ (1 - 2 * ↑(upos σ t n % 2)) * -sgn (σ (t + ↑n)) = 1 - 2 * ↑((upos σ t n % 2 + (σ (t + ↑n)).toNat) % 2)
    rcases Nat.mod_two_eq_zero_or_one (upos σ t n) with e | e <;> cases σ (t + n) <;> norm_num [e, sgn]

namespace C1
variable (C : C1)
include C

theorem theta_step (σ : ℤ → Bool) (n : ℤ) : theta zt ct σ n = sgn (σ n) * (ct (past σ n) - zt * theta zt ct σ (n + 1)) :=
  Symb.theta_step (zt_pos C.par).le (zt_le C.par) ct_abs σ n

theorem theta_le (σ : ℤ → Bool) (n : ℤ) : |theta zt ct σ n| ≤ 10 / 3 := Symb.theta_le (zt_pos C.par).le (zt_le C.par) ct_abs σ n

theorem ctail_step (σ : ℤ → Bool) (n : ℕ) :
    ctail σ n = ctail σ (n + 1) - sg * ori σ 1 (n + 1) * (zt ^ (n + 1) * ct (past σ (n + 1))) := by
  rw [ctail, ctail, C.theta_step, ori, ori, Finset.prod_range_succ, add_comm 1]
  --> ⊢ (sg * zt ^ (n + 1) * ∏ i ∈ Finset.range n, -sgn (σ (1 + ↑i))) * (sgn (σ (↑n + 1)) * (ct (past σ (↑n + 1)) - zt * theta zt ct σ (↑n + 1 + 1))) = sg * zt ^ (n + 1 + 1) * ((∏ x ∈ Finset.range n, -sgn (σ (1 + ↑x))) * -sgn (σ (↑n + 1))) * theta zt ct σ (↑(n + 1) + 1) - sg * ((∏ x ∈ Finset.range n, -sgn (σ (1 + ↑x))) * -sgn (σ (↑n + 1))) * …
  push_cast; /-> ⊢ … = sg * zt ^ (n + 1 + 1) * ((∏ i ∈ Finset.range n, -sgn (σ (1 + ↑i))) * -sgn (σ (↑n + 1))) * theta zt ct σ (↑n + 1 + 1) - sg * ((∏ i ∈ Finset.range n, -sgn (σ (1 + ↑i))) * -sgn (σ (↑n + 1))) * … -/ ring

theorem rest_step (σ : ℤ → Bool) (k : ℕ) :
    rest σ k = rest σ (k + 1) + sg * (2 * turn σ (k + 1) - 1) * (zt ^ k * ct (past σ k)) := by
  cases k
  --> ⊢ rest σ 0 = rest σ (0 + 1) + sg * (2 * ↑(turn σ (0 + 1)) - 1) * (zt ^ 0 * ct (past σ ↑0))
  · simp only [rest, turn, ctail, ori_eq_upos, upos, resid]; push_cast; /-> ⊢ sg * (zt * theta zt ct σ 1 - ct (past σ 0)) = sg * zt ^ 1 * (1 - 2 * 0) * theta zt ct σ 1 + sg * (2 * 0 - 1) * (zt ^ 0 * ct (past σ 0)) -/ ring
  --> ⊢ rest σ (n✝ + 1) = rest σ (n✝ + 1 + 1) + sg * (2 * ↑(turn σ (n✝ + 1 + 1)) - 1) * (zt ^ (n✝ + 1) * ct (past σ ↑(n✝ + 1)))
  · rw [rest, rest, C.ctail_step, ori_eq_upos, turn]; push_cast; /-> ⊢ ctail σ (n✝ + 1) - sg * (1 - 2 * ↑(upos σ 1 (n✝ + 1) % 2)) * (zt ^ (n✝ + 1) * ct (past σ (↑n✝ + 1))) = ctail σ (n✝ + 1) + sg * (2 * ↑(upos σ 1 (n✝ + 1) % 2) - 1) * (zt ^ (n✝ + 1) * ct (past σ (↑n✝ + 1))) -/ ring

theorem ct_congr (h : ∀ j < c_depth, p j = q j) : ct p = ct q := by
  obtain ⟨u, a, b, -⟩ := (at_root C.K p).exit C
  --> u : ℕ;  a : At p u;  b : k_kid u (p (k_len u)).toNat = 0
  have l := C.val.1 u a.1
  --> l : k_len u < c_depth
  have c : At q u := ⟨a.1, (Finset.sum_congr rfl fun j hj => by rw [h j ((Finset.mem_range.1 hj).trans l)]).trans a.2⟩
  rw [a.ct_eq C.K b, c.ct_eq C.K (h _ l ▸ b)]

theorem ctail_update (s : Bool) {n : ℕ} (h : c_depth ≤ n) : ctail (update σ 0 s) n = ctail σ n := by
  have e {t : ℤ} (ht : 0 < t) (k : ℕ) : ori (update σ 0 s) t k = ori σ t k :=
    Finset.prod_congr rfl fun i _ => by rw [update_of_ne (by omega)]
  rw [ctail, ctail, e one_pos]
  --> ⊢ sg * zt ^ (n + 1) * ori σ 1 n * theta zt ct (update σ 0 s) (↑n + 1) = sg * zt ^ (n + 1) * ori σ 1 n * theta zt ct σ (↑n + 1)
  refine congrArg _ (tsum_congr fun k => ?_)
  --> k : ℕ
  --> ⊢ zt ^ k * ori (update σ 0 s) (↑n + 1) k * sgn (update σ 0 s (↑n + 1 + ↑k)) * ct (past (update σ 0 s) (↑n + 1 + ↑k)) = zt ^ k * ori σ (↑n + 1) k * sgn (σ (↑n + 1 + ↑k)) * ct (past σ (↑n + 1 + ↑k))
  rw [e (by omega), update_of_ne (by omega)]
  --> ⊢ … * ct (past (update σ 0 s) (↑n + 1 + ↑k)) = zt ^ k * ori σ (↑n + 1) k * sgn (σ (↑n + 1 + ↑k)) * ct (past σ (↑n + 1 + ↑k))
  exact congrArg _ (C.ct_congr fun j hj => update_of_ne (by omega) _ _)

theorem rest_congr (k : ℕ) (h : ∀ i : ℤ, i < k → σ i = τ i) : rest σ 0 - rest σ k = rest τ 0 - rest τ k := by
  suffices rest σ 0 - rest σ k = rest τ 0 - rest τ k ∧ (σ 0 = τ 0 → turn σ k = turn τ k) from this.1
  induction k with
  --> h : ∀ i < ↑0, σ i = τ i
  --> ⊢ rest σ 0 - rest σ 0 = rest τ 0 - rest τ 0 ∧ (σ 0 = τ 0 → turn σ 0 = turn τ 0)
  | zero => exact ⟨by simp, fun e => congrArg Bool.toNat e⟩
  | succ k ih =>
    --> ih : (∀ i < ↑k, σ i = τ i) → rest σ 0 - rest σ k = rest τ 0 - rest τ k ∧ (σ 0 = τ 0 → turn σ k = turn τ k)
    --> h : ∀ i < ↑(k + 1), σ i = τ i
    --> ⊢ rest σ 0 - rest σ (k + 1) = rest τ 0 - rest τ (k + 1) ∧ (σ 0 = τ 0 → turn σ (k + 1) = turn τ (k + 1))
    obtain ⟨a, b⟩ := ih fun i hi => h i (by omega)
    --> a : rest σ 0 - rest σ k = rest τ 0 - rest τ k;  b : σ 0 = τ 0 → turn σ k = turn τ k
    have e : turn σ (k + 1) = turn τ (k + 1) := by rw [turn_succ, turn_succ, b (h 0 (by omega)), h k (by omega)]
    rw [C.rest_step σ k, C.rest_step τ k, e, show past σ k = past τ k from funext fun j => h _ (by omega)] at a
    --> a : rest σ 0 - (rest σ (k + 1) + sg * (2 * ↑(turn τ (k + 1)) - 1) * (zt ^ k * ct (past τ ↑k))) = rest τ 0 - (rest τ (k + 1) + sg * (2 * ↑(turn τ (k + 1)) - 1) * (zt ^ k * ct (past τ ↑k)))
    exact ⟨by linarith, fun _ => e⟩

theorem mean_cf (M : Meas) : M.mean cf = sg * M.mean (resid zt ct) + c_B * M.mean fun _ => 1 := by
  obtain ⟨κ, hκ⟩ := C.K.kappa
  --> κ : (ℕ → Bool) → ℤ → Bool
  --> hκ : ∀ (σ : ℤ → Bool), IsRef σ → ∀ (i : ℤ), 1 ≤ i → i ≤ ↑k_min → σ i = κ (past σ 0) i
  let R (p : ℕ → Bool) (s : Bool) := rest (update (fun i => if i < 0 then p (-1 - i).toNat else κ p i) 0 s)
  let g (p : ℕ → Bool) := (R p false 0 - R p false (c_depth + 1) - (R p true 0 - R p true (c_depth + 1))) / 2
  have e (σ : ℤ → Bool) (hσ : IsRef σ) : cf σ = sg * resid zt ct σ + c_B * 1 + sgn (σ 0) * g (past σ 0) := by
    have a (s : Bool) : R (past σ 0) s 0 - R (past σ 0) s (c_depth + 1) = sg * resid zt ct (update σ 0 s) - ctail σ c_depth := by
      rw [← C.ctail_update s le_rfl]
      --> ⊢ … = sg * resid zt ct (update σ 0 s) - ctail (update σ 0 s) c_depth
      refine C.rest_congr _ fun i hi => ?_
      --> i : ℤ;  hi : i < ↑(c_depth + 1)
      --> ⊢ update (fun i => if i < 0 then past σ 0 (-1 - i).toNat else κ (past σ 0) i) 0 s i = update σ 0 s i
      have : c_depth ≤ k_min := min_le_left _ _
      simp only [update_apply]
      --> ⊢ (if i = 0 then s else if i < 0 then past σ 0 (-1 - i).toNat else κ (past σ 0) i) = if i = 0 then s else σ i
      split_ifs
      --> h✝ : i = 0  ⊢ s = s
      exacts [rfl, congrArg σ (by omega), (hκ σ hσ i (by omega) (by omega)).symm]
    have b := congrArg (resid zt ct) (update_eq_self 0 σ)
    --> b : resid zt ct (update σ 0 (σ 0)) = resid zt ct σ
    simp only [g, a, cf, ← b]
    --> ⊢ sg * (resid zt ct (update σ 0 false) + resid zt ct (update σ 0 true)) / 2 + c_B = sg * resid zt ct (update σ 0 (σ 0)) + c_B * 1 + sgn (σ 0) * ((sg * resid zt ct (update σ 0 false) - ctail σ c_depth - (sg * resid zt ct (update σ 0 true) - ctail σ c_depth)) / 2)
    cases σ 0 <;> simp only [sgn, if_true, Bool.false_eq_true, if_false] <;> ring
  have s : M.mean (fun σ => sgn (σ 0) * g (past σ 0)) = 0 := M.symm g
  rw [le_antisymm (M.mean_mono fun σ h => (e σ h).le) (M.mean_mono fun σ h => (e σ h).ge), M.mean_add, s, M.mean_add, M.mean_mul,
    M.mean_mul, add_zero]

end C1
end
end Hen
end

section -- C.Aut
/-! Six automata that follow `ct`, from coarse to fine.  Never unfold their tables.  See docs/C.md.  Owner: helper6. -/

namespace Hen
open Numerics

/-- Automaton `a` may be in the state `q` at time `n`. -/
structure CSt (a : ℕ) (σ : ℤ → Bool) (n : ℤ) (q : ℕ) : Prop where
  auto : a < 6
  lt : q < c_size a
  code : code σ n (c_len a q) = c_bits a q

variable {a m w q : ℕ} {σ : ℤ → Bool} {n : ℤ}

theorem c_state_lt (h : Facts_C_NumAut) (ha : a < 6) (m w : ℕ) : c_state a m w < c_size a := by
  simp only [c_state]
  --> ⊢ (if c_afind a (min m 60) w < c_size a ∧ c_akey a (c_afind a (min m 60) w) % 64 ≤ m ∧ w % k_pow (c_akey a (c_afind a (min m 60) w) % 64) = c_akey a (c_afind a (min m 60) w) / 64 then c_afind a (min m 60) w else c_root a) < c_size a
  split_ifs with c
  --> c : c_afind a (min m 60) w < c_size a ∧ c_akey a (c_afind a (min m 60) w) % 64 ≤ m ∧ w % k_pow (c_akey a (c_afind a (min m 60) w) % 64) = c_akey a (c_afind a (min m 60) w) / 64
  --> ⊢ c_afind a (min m 60) w < c_size a
  exacts [c.1, (h.1 a ha).1]

theorem CSt.root (h : Facts_C_NumAut) (ha : a < 6) : CSt a σ n (c_root a) :=
  ⟨ha, (h.1 a ha).1, by rw [c_len, c_bits, (h.1 a ha).2]; /-> ⊢ Hen.code σ n (0 % 64) = 0 / 64 -/ rfl⟩

theorem CSt.of_code (h : Facts_C_NumAut) (ha : a < 6) (e : Hen.code σ n m = w) : CSt a σ n (c_state a m w) := by
  simp only [c_state]
  --> ⊢ CSt a σ n (if c_afind a (min m 60) w < c_size a ∧ c_akey a (c_afind a (min m 60) w) % 64 ≤ m ∧ w % k_pow (c_akey a (c_afind a (min m 60) w) % 64) = c_akey a (c_afind a (min m 60) w) / 64 then c_afind a (min m 60) w else c_root a)
  split_ifs with c
  --> c : c_afind a (min m 60) w < c_size a ∧ c_akey a (c_afind a (min m 60) w) % 64 ≤ m ∧ w % k_pow (c_akey a (c_afind a (min m 60) w) % 64) = c_akey a (c_afind a (min m 60) w) / 64
  --> ⊢ CSt a σ n (c_afind a (min m 60) w)
  exacts [⟨ha, c.1, by rw [c_len, ← code_mod σ n c.2.1, e]; exact c.2.2⟩, .root h ha]

theorem CSt.step (h : Facts_C_NumAut) (s : CSt a σ n q) : CSt a σ (n + 1) (c_next a q (σ n).toNat) := by
  rw [c_next, if_pos s.lt]
  --> ⊢ CSt a σ (n + 1) (c_state a (c_len a q + 1) ((σ n).toNat + 2 * c_bits a q))
  exact .of_code h s.auto (by rw [code_step, s.code])

theorem CSt.bound (C : C1) (s : CSt a σ n q) : c_lo a q / 2 ^ 63 ≤ ct (past σ n) ∧ ct (past σ n) ≤ c_hi a q / 2 ^ 63 := by
  rw [c_lo, c_hi, if_pos s.lt, if_pos s.lt, Nat.cast_succ, ← s.code]
  --> ⊢ ↑(c_bound (c_len a q) (Hen.code σ n (c_len a q)) 0 0) / 2 ^ 63 ≤ ct (past σ n) ∧ ct (past σ n) ≤ (↑(c_bound (c_len a q) (Hen.code σ n (c_len a q)) 0 1) + 1) / 2 ^ 63
  simpa only [C.K.root_len, Nat.cast_zero, sub_zero] using (Hen.C.at_root C.K (past σ n)).bound C (c_len a q)

end Hen
end

section -- B.Theta
/-! The specification of `b_theta` is at the end.  See docs/B.md.  Owner: helper2. -/

namespace Hen
open Numerics

structure B1 : Prop where
  V : Facts_V_NumCut
  atlas : Facts_B_NumAtlas
  C : C1
  aut : Facts_C_NumAut
  theta : Facts_B_NumTheta

def ThetaLe (σ : ℤ → Bool) (n : ℤ) (s T : ℕ) : Prop := (2 * s - 1) * theta zt ct σ n ≤ T / 2 ^ 60 - 4

variable {y : ℤ → ℝ} {σ : ℤ → Bool} {n : ℤ} {s q T T' X Y M E F X0 X1 Y0 Y1 e : ℕ} {t : ℝ}

theorem ThetaLe.mono (h : ThetaLe σ n s T) (le : T ≤ T') : ThetaLe σ n s T' := le_trans h (by gcongr)

namespace B
open V

theorem term_spec (B : B1) (hq : CSt 4 σ n q) (hs : s < 2) {t : ℕ} (ht : t = b_term (4 * q + 2 * (σ n).toNat + (s + (σ n).toNat) % 2)) :
    CSt 4 σ (n + 1) (t % 524288) ∧ ∀ {T}, ThetaLe σ (n + 1) ((s + (σ n).toNat) % 2) T → ThetaLe σ n s (b_horner t T) := by
  have l := (σ n).toNat_lt
  --> l : (σ n).toNat < 2
  have st := hq.step B.aut
  --> st : CSt 4 σ (n + 1) (c_next 4 q (σ n).toNat)
  generalize hi : 4 * q + _ + _ = i at ht
  --> i : ℕ;  hi : 4 * q + 2 * (σ n).toNat + (s + (σ n).toNat) % 2 = i;  ht : t = b_term i
  delta b_term at ht
  --> ht : t = c_next 4 (i / 4) (i / 2 % 2) + 524288 * if i % 2 = 0 then 17592186044417 + c_hi 4 (i / 4) / 524288 else 17592186044416 - c_lo 4 (i / 4) / 524288
  rw [show i / 4 = q by omega, show i / 2 % 2 = (σ n).toNat by omega, show i % 2 = (s + (σ n).toNat) % 2 by omega] at ht
  --> ht : t = c_next 4 q (σ n).toNat + 524288 * if (s + (σ n).toNat) % 2 = 0 then 17592186044417 + c_hi 4 q / 524288 else 17592186044416 - c_lo 4 q / 524288
  refine ⟨by rwa [ht, Nat.add_mul_mod_self_left, Nat.mod_eq_of_lt (st.lt.trans_le B.theta.1)], fun {T} h => ?_⟩
  --> T : ℕ;  h : ThetaLe σ (n + 1) ((s + (σ n).toNat) % 2) T
  have c : if (s + (σ n).toNat) % 2 = 0 then c_hi 4 q + 2 ^ 63 ≤ 8 * (t / 8) else 2 ^ 63 ≤ 8 * (t / 8) + c_lo 4 q := by
    clear * - ht; split_ifs at ht ⊢ <;> omega
  have z : |(zt - (11150 / 16384 + 3050 / 64598183)) * theta zt ct σ (n + 1)| ≤ 41 / 2 ^ 60 * (10 / 3) := by
    rw [abs_mul]; gcongr
    --> ⊢ |zt - (11150 / 16384 + 3050 / 64598183)| ≤ 41 / 2 ^ 60
    exacts [abs_le.2 (by constructor <;> linarith only [zt_mem B.C.par]), B.C.theta_le ..]
  have b := And.intro (And.intro (hq.bound B.C) (abs_le.1 z)) (And.intro (fdiv T 16384).2 (fdiv T 64598183).2)
  --> b : ((↑(c_lo 4 q) / 2 ^ 63 ≤ ct (past σ n) ∧ ct (past σ n) ≤ ↑(c_hi 4 q) / 2 ^ 63) ∧ -(41 / 2 ^ 60 * (10 / 3)) ≤ (zt - (11150 / 16384 + 3050 / 64598183)) * theta zt ct σ (n + 1) ∧ (zt - (11150 / 16384 + 3050 / 64598183)) * theta zt ct σ (n + 1) ≤ 41 / 2 ^ 60 * (10 / 3)) ∧ ↑T + 1 ≤ ↑16384 * (↑(T / 16384) + 1) ∧ ↑T + 1 ≤ ↑64598183 * (↑(T / 64598183) + 1)
  delta ThetaLe b_horner
  --> ⊢ (2 * ↑s - 1) * theta zt ct σ n ≤ ↑(T / 16384 * 11150 + T / 64598183 * 3050 + t / 8 + 320100782970569248) / 2 ^ 60 - 4
  rw [ThetaLe] at h
  --> h : (2 * ↑((s + (σ n).toNat) % 2) - 1) * theta zt ct σ (n + 1) ≤ ↑T / 2 ^ 60 - 4
  rw [B.C.theta_step]
  --> ⊢ (2 * ↑s - 1) * (sgn (σ n) * (ct (past σ n) - zt * theta zt ct σ (n + 1))) ≤ …
  clear * - b c h hs
  generalize t / 8 = v, σ n = l at c h ⊢
  --> v : ℕ;  l : Bool
  --> c : if (s + l.toNat) % 2 = 0 then c_hi 4 q + 2 ^ 63 ≤ 8 * v else 2 ^ 63 ≤ 8 * v + c_lo 4 q
  --> h : (2 * ↑((s + l.toNat) % 2) - 1) * theta zt ct σ (n + 1) ≤ ↑T / 2 ^ 60 - 4
  --> ⊢ (2 * ↑s - 1) * (sgn l * …) ≤ ↑(… + v + 320100782970569248) / 2 ^ 60 - 4
  interval_cases s <;> cases l <;> simp only [Bool.toNat_true, Bool.toNat_false, Nat.reduceAdd, Nat.reduceMod, if_true, if_false, one_ne_zero,
    sgn, Bool.false_eq_true] at c h ⊢ <;> rify at c <;> push_cast at b h ⊢ <;> linarith

theorem env_spec (B : B1) (ho : Orb y) (hl : ∀ i, Labelled y σ i) (k : ℕ) (hs : s < 2) (h0 : X0 ≤ enc (y n)) (h1 : enc (y n) ≤ X1) :
    ThetaLe σ n s (b_env k s (code σ n 6) (b_cell s X0 X1)) := by
  induction k using Nat.strong_induction_on generalizing n s X0 X1 with | _ k ih
  --> ih : ∀ m < k, ∀ {n : ℤ} {s X0 X1 : ℕ}, s < 2 → ↑X0 ≤ enc (y n) → enc (y n) ≤ ↑X1 → ThetaLe σ n s (b_env m s (code σ n 6) (b_cell s X0 X1))
  obtain ⟨i, hi⟩ := exists_cell ho n
  --> i : ℕ;  hi : Cell i (e30 (y n))
  have ri := (hi.range ho).2
  --> ri : i < 1746
  have c : X0 < (i + 1) * 2 ^ 51 ∧ i * 2 ^ 51 ≤ X1 := by
    simp only [Cell, e30, enc] at hi h0 h1
    --> h0 : ↑X0 ≤ (y n + 2) * 2 ^ 60;  h1 : (y n + 2) * 2 ^ 60 ≤ ↑X1
    --> hi : ↑i * 2097152 ≤ (y n + 2) * 2 ^ 30 ∧ (y n + 2) * 2 ^ 30 < (↑i + 1) * 2097152
    rify; /-> ⊢ ↑X0 < (↑i + 1) * 2 ^ 51 ∧ ↑i * 2 ^ 51 ≤ ↑X1 -/ constructor <;> linarith only [hi, h0, h1]
  have mono (u) : Monotone (b_env k s u) := monotone_nat_of_le_succ fun j => by rw [b_env.eq_def k s u (j + 1)]; /-> u j : ℕ  ⊢ (long) -/ exact le_max_left _ _
  obtain ⟨j, j1, j2⟩ : ∃ j ≤ b_cell s X0 X1, (if s = 0 then 2047 - j else j) = i :=
    ⟨if s = 0 then 2047 - i else i, by delta b_cell; /-> ⊢ ((if s = 0 then 2047 - i else i) ≤ if s = 0 then 2047 - X0 / 2251799813685248 else min (X1 / 2251799813685248) 2047) ∧ (if s = 0 then 2047 - if s = 0 then 2047 - i else i else if s = 0 then 2047 - i else i) = i -/ split_ifs <;> omega⟩
  refine .mono ?_ (mono _ j1)
  --> ⊢ ThetaLe σ n s (b_env k s (code σ n 6) j)
  have p : Stage 16 (code σ n 6) i y n := stage B.V B.atlas ho 16 le_rfl (fun i _ => hl i) hi
  have nx := Piece.next p ho ri (B.atlas.2.1 16 (by omega) _ (code_lt σ n 6) i ri)
  --> nx : ↑(b_left (b_get 0 16 (code σ n 6) i) (b_get 1 16 (code σ n 6) i) i) ≤ e30 (y (n + 1)) ∧ e30 (y (n + 1)) ≤ ↑(b_right (b_get 0 16 (code σ n 6) i) (b_get 1 16 (code σ n 6) i) (b_get 2 16 (code σ n 6) i) i)
  rw [b_env.eq_def, j2]
  extract_lets i' H P L via
  --> i' H P L : ℕ;  via : ℕ → ℕ
  --> ⊢ ThetaLe σ n s (max (if j = 0 then 0 else b_env k s (code σ n 6) (j - 1)) (if H = 0 then 0 else max (via 0) (via 1)))
  refine .mono (T := via (σ n).toNat) ?_ (le_max_of_le_right (le_trans (by cases σ n; exacts [le_max_left _ _, le_max_right _ _]) (if_neg p.2.ne).ge))
  --> ⊢ ThetaLe σ n s (via (σ n).toNat)
  simp only [via, b_unless]
  --> ⊢ ThetaLe σ n s (if k = 0 then 9223372036854775808 else if b_lab P L H + (σ n).toNat = 1 then 0 else b_horner (b_term (4 * b_state (code σ n 6) + 2 * (σ n).toNat + (s + (σ n).toNat) % 2)) (b_env (k - 1) ((s + (σ n).toNat) % 2) (((σ n).toNat + 2 * code σ n 6) % 64) (b_cell ((s + (σ n).toNat) % 2) (b_left P L i' * 1073741824) (b_right P L H i' * 1073741824))))
  rw [if_neg (Piece.lab p B.V (hl n) hi)]
  --> ⊢ ThetaLe σ n s (if k = 0 then 9223372036854775808 else …)
  split_ifs with k0
  --> k0 : k = 0  ⊢ ThetaLe σ n s 9223372036854775808
  · have := abs_le.1 (B.C.theta_le σ n)
    --> this : -(10 / 3) ≤ theta zt ct σ n ∧ theta zt ct σ n ≤ 10 / 3
    rw [ThetaLe]; /-> ⊢ (2 * ↑s - 1) * theta zt ct σ n ≤ ↑9223372036854775808 / 2 ^ 60 - 4 -/ interval_cases s <;> push_cast <;> linarith only [this]
  --> k0 : ¬k = 0  ⊢ ThetaLe σ n s (b_horner … …)
  refine (term_spec B (.of_code B.aut (by omega) rfl) hs rfl).2 ?_
  --> ⊢ ThetaLe σ (n + 1) ((s + (σ n).toNat) % 2) …
  rw [← code_step, show code σ _ _ % 64 = _ from code_mod σ _ (Nat.le_succ 6)]
  --> ⊢ ThetaLe σ (n + 1) ((s + (σ n).toNat) % 2) (b_env (k - 1) ((s + (σ n).toNat) % 2) (code σ (n + 1) 6) …)
  rw [e30] at nx
  --> nx : … ≤ (y (n + 1) + 2) * 2 ^ 30 ∧ (y (n + 1) + 2) * 2 ^ 30 ≤ …
  apply ih _ (by omega) (by omega) <;> rw [enc] <;> push_cast <;> linarith only [nx]

structure Cone (y : ℤ → ℝ) (n : ℤ) (X Y M E F : ℕ) : Prop where
  hM : M ≤ 524288
  hx : |enc (y n) - X| ≤ 65536 * E
  hy : |2 / 5 * (enc (y (n - 1)) - Y) - (M / 65536 - 4) * (enc (y n) - X)| ≤ 65536 * F

theorem abs_mul_le {a b A B : ℝ} (h : |a| ≤ A) (k : |b| ≤ B) : -(A * B) ≤ a * b ∧ a * b ≤ A * B :=
  abs_le.1 ((abs_mul a b).trans_le (mul_le_mul h k (abs_nonneg b) ((abs_nonneg a).trans h)))

theorem between (h : |t - X| ≤ E) : (X - E : ℕ) ≤ t ∧ t ≤ (X + E : ℕ) ∨ t < 0 := by
  rw [abs_le] at h
  --> h : -↑E ≤ t - ↑X ∧ t - ↑X ≤ ↑E
  exact (le_or_gt 0 t).imp_left fun p => ⟨cast_tsub_le (by linarith) p, by push_cast; /-> p : 0 ≤ t  ⊢ t ≤ ↑X + ↑E -/ linarith⟩

theorem enc_between (ho : Orb y) (h : |enc (y n) - X| ≤ E) : (X - E : ℕ) ≤ enc (y n) ∧ enc (y n) ≤ (X + E : ℕ) :=
  (between h).resolve_right (by linarith [enc_range ho n])

theorem Cone.range (h : Cone y n X Y M E F) (ho : Orb y) : (X - 65536 * E : ℕ) ≤ enc (y n) ∧ enc (y n) ≤ (X + 65536 * E : ℕ) :=
  enc_between ho (by push_cast; /-> ⊢ |enc (y n) - ↑X| ≤ 65536 * ↑E -/ exact h.hx)

theorem Cone.look (h : Cone y n X Y M E F) (B : B1) (ho : Orb y) (hl : ∀ i, Labelled y σ i) (hs : s < 2) :
    ThetaLe σ n s (b_look s (code σ n 6) X E) := env_spec B ho hl 20 hs (h.range ho).1 (h.range ho).2

theorem Cone.side (h : Cone y n X Y M E F) (B : B1) (ho : Orb y) (hl : Labelled y σ n) (hs : ¬1099511627776 < E + F) :
    (if max X (4470000000000000000 - X) / 65536 ≤ 35858154296908 + E then b_side X Y M E F else (X / 2 + 1188343009213693952) / 2305843009213693952 % 2) +
      (σ n).toNat ≠ 1 := by
  have a := enc_between (n := n - 1) (X := Y) (E := 3 * (b_dist M 262144 * E + 65536 * F)) ho (by
    --> ⊢ |enc (y (n - 1)) - ↑Y| ≤ ↑(3 * (b_dist M 262144 * E + 65536 * F))
    have a := abs_mul_le (cast_dist M 262144).ge h.hx
    --> a : -(↑(b_dist M 262144) * (65536 * ↑E)) ≤ (↑M - ↑262144) * (enc (y n) - ↑X) ∧ (↑M - ↑262144) * (enc (y n) - ↑X) ≤ ↑(b_dist M 262144) * (65536 * ↑E)
    have b := abs_le.1 h.hy
    --> b : -(65536 * ↑F) ≤ 2 / 5 * (enc (y (n - 1)) - ↑Y) - (↑M / 65536 - 4) * (enc (y n) - ↑X) ∧ 2 / 5 * (enc (y (n - 1)) - ↑Y) - (↑M / 65536 - 4) * (enc (y n) - ↑X) ≤ 65536 * ↑F
    rw [abs_le]; push_cast at a ⊢; /-> a : … ≤ (↑M - 262144) * (enc (y n) - ↑X) ∧ (↑M - 262144) * (enc (y n) - ↑X) ≤ ↑(b_dist M 262144) * (65536 * ↑E)  ⊢ -(3 * (↑(b_dist M 262144) * ↑E + 65536 * ↑F)) ≤ enc (y (n - 1)) - ↑Y ∧ enc (y (n - 1)) - ↑Y ≤ 3 * (↑(b_dist M 262144) * ↑E + 65536 * ↑F) -/ constructor <;> linarith)
  --> a : ↑(Y - 3 * (b_dist M 262144 * E + 65536 * F)) ≤ enc (y (n - 1)) ∧ enc (y (n - 1)) ≤ ↑(Y + 3 * (b_dist M 262144 * E + 65536 * F))
  have z := zone_spec B.V hl (h.range ho).1 (h.range ho).2 a.1 a.2
  --> z : b_zone (X - 65536 * E) (X + 65536 * E) (Y - 3 * (b_dist M 262144 * E + 65536 * F)) (Y + 3 * (b_dist M 262144 * E + 65536 * F)) + (σ n).toNat ≠ 1
  split_ifs with c
  --> c : max X (4470000000000000000 - X) / 65536 ≤ 35858154296908 + E
  --> ⊢ b_side X Y M E F + (σ n).toNat ≠ 1
  · exact z
  --> c : ¬max X (4470000000000000000 - X) / 65536 ≤ 35858154296908 + E
  --> ⊢ (X / 2 + 1188343009213693952) / 2305843009213693952 % 2 + (σ n).toNat ≠ 1
  rw [b_zone] at z
  --> z : (if 2350000000002097152 < X - 65536 * E then 1 else if X + 65536 * E < 2119999999997902848 then 0 else b_zone2 (X - 65536 * E) (X + 65536 * E) (v_node 32 0 (X - 65536 * E) (X + 65536 * E) (Y - … + 4611686018427387904 + (X - 65536 * E)) (Y - … + 4611686018427387904 + (X + 65536 * E)) (Y + 3 * (b_dist M 262144 * E + 65536 * F) - (Y - 3 * (b_dist M 262144 * E + 65536 * F))))) + (σ n).toNat ≠ 1
  have : X - 65536 * E ≤ 2 ^ 62 := (Nat.cast_le (α := ℝ)).1 ((h.range ho).1.trans ((enc_range ho n).2.trans (by norm_num)))
  split_ifs at z <;> omega

theorem sign_eq {V A U : ℕ} (h : U = b_dist V A) (q : ℝ) : (if A ≤ V then q else -q) * (V - A) = q * U := by
  rw [h, cast_dist]
  --> ⊢ (if A ≤ V then q else -q) * (↑V - ↑A) = q * |↑V - ↑A|
  split_ifs with c <;> rify at c
  --> c : ↑A ≤ ↑V  ⊢ q * (↑V - ↑A) = q * |↑V - ↑A|
  · rw [abs_of_nonneg (by linarith)]
  --> c : ¬↑A ≤ ↑V  ⊢ -q * (↑V - ↑A) = q * |↑V - ↑A|
  · rw [abs_of_nonpos (by linarith)]; /-> ⊢ -q * (↑V - ↑A) = q * -(↑V - ↑A) -/ ring

theorem fold_eq (A : ℕ) (h : 0 < X ∧ X < 2 * A) : max X (2 * A - X) % A = b_dist X A := by
  rw [b_dist, Nat.mod_eq_sub_mod (by omega), Nat.mod_eq_of_lt] <;> omega

theorem Cone.next (c : Cone y n X Y M E F) (ho : Orb y) (hs : ¬1099511627776 < E + F) {V U e h G q D X1 M1 E1 F1 : ℕ}
    (hV : V = M + (1101004 - X / 7330077518506)) (hU : U = max V (2097152 - V) % 1048576) (he : e = E % 2199023255552)
    (hh : h = (e / 5414823 + 1) * (e / 5414823 + 1)) (hG : G = h + e / 65536 + 2 + F)
    (hq : q = if U * e / 65536 < G then 0 else 1717986918 / max U 6554) (hD : D = max X (4611686018427387904 - X) % 2305843009213693952)
    (hX : X1 = (6341068275337658368 + Y - 3 * b_sq D) / 5 * 2 - 65536 * h) (hM : M1 = 262144 - q + V / 1048576 % 2 * q * 2)
    (hE : E1 = U * e / 65536 + 1 + G) (hF : F1 = ((1718052455 - q * U) / 65536 * e + q * G) / 65536 + 1) : Cone y (n + 1) X1 X M1 E1 F1 := by
  obtain ⟨m, hx, hy⟩ := c
  --> m : M ≤ 524288;  hx : |enc (y n) - ↑X| ≤ 65536 * ↑E
  --> hy : |2 / 5 * (enc (y (n - 1)) - ↑Y) - (↑M / 65536 - 4) * (enc (y n) - ↑X)| ≤ 65536 * ↑F
  obtain rfl : e = E := by clear * - he hs; omega
  have xr : 2 * X ≤ 7 * 2 ^ 60 ∧ 2 ^ 59 < X := by rify at hs ⊢; /-> hs : ¬1099511627776 < ↑e + ↑F  ⊢ 2 * ↑X ≤ 7 * 2 ^ 60 ∧ 2 ^ 59 < ↑X -/ constructor <;> linarith only [abs_le.1 hx, hs, enc_range ho n, F.cast_nonneg (α := ℝ)]
  obtain ⟨v1, v2, v3, v4⟩ : V + X / 7330077518506 = M + 1101004 ∧ U = b_dist V 1048576 ∧ U ≤ 524288 ∧ D = b_dist X 2305843009213693952 := by
    clear * - hV hU hD m xr
    rw [fold_eq 1048576 (by omega)] at hU
    --> hU : U = b_dist V 1048576
    rw [fold_eq 2305843009213693952 (by omega)] at hD
    --> hD : D = b_dist X 2305843009213693952
    exact ⟨by omega, hU, by delta b_dist at hU; omega, hD⟩
  obtain ⟨q1, q2⟩ : q * U ≤ 1717986918 ∧ q * 6554 ≤ 1717986918 := by
    rw [← max_le_iff, Nat.mul_max_mul_left, hq]; split_ifs; simp; /-> h✝ : ¬U * e / 65536 < G  ⊢ 1717986918 / max U 6554 * max U 6554 ≤ 1717986918 -/ exact Nat.div_mul_le_self _ _
  have m1 : M1 ≤ 524288 ∧ if 1048576 ≤ V then M1 = 262144 + q else M1 + q = 262144 := by
    clear * - hM q2 v2 v3; delta b_dist at v2
    --> v2 : U = max V 1048576 - min V 1048576
    split_ifs <;> [rw [show V / 1048576 = 1 by omega] at hM; rw [show V / 1048576 = 0 by omega] at hM] <;> omega
  have e1 : E1 ≤ 9 * 2 ^ 40 := by
    have a := Nat.mul_le_mul_right e v3
    --> a : U * e ≤ 524288 * e
    have b := hh.trans_le (Nat.mul_self_le_mul_self (show _ ≤ 204000 by clear * - hs; omega))
    --> b : h ≤ 204000 * 204000
    clear * - a b hE hG hs; omega
  have mu : |(V - 1048576 : ℝ) / 65536 - (M / 65536 - 4 - 12 / 5 * (X / 2 ^ 60 - 2))| ≤ (1 / 65536 : ℝ) := by
    have a := fdiv X 7330077518506
    --> a : ↑7330077518506 * ↑(X / 7330077518506) ≤ ↑X ∧ ↑X + 1 ≤ ↑7330077518506 * (↑(X / 7330077518506) + 1)
    generalize X / 7330077518506 = k at a v1
    --> k : ℕ;  a : ↑7330077518506 * ↑k ≤ ↑X ∧ ↑X + 1 ≤ ↑7330077518506 * (↑k + 1);  v1 : V + k = M + 1101004
    rify at xr v1; push_cast at a; rw [abs_le]; /-> a : 7330077518506 * ↑k ≤ ↑X ∧ ↑X + 1 ≤ 7330077518506 * (↑k + 1);  xr : 2 * ↑X ≤ 7 * 2 ^ 60 ∧ 2 ^ 59 < ↑X;  v1 : ↑V + ↑k = ↑M + 1101004  ⊢ -(1 / 65536) ≤ … ∧ (↑V - 1048576) / 65536 - (↑M / 65536 - 4 - 12 / 5 * (↑X / 2 ^ 60 - 2)) ≤ 1 / 65536 -/ constructor <;> linarith only [a, v1, xr, X.cast_nonneg (α := ℝ)]
  generalize hd : enc (y n) - X = d at hx hy
  --> d : ℝ;  hd : enc (y n) - ↑X = d;  hx : |d| ≤ 65536 * ↑e
  --> hy : |2 / 5 * (enc (y (n - 1)) - ↑Y) - (↑M / 65536 - 4) * d| ≤ 65536 * ↑F
  have sq : 3 / 5 * d ^ 2 ≤ 2 ^ 76 * h := by
    have a : |d| ≤ 65536 * 5414823 * ((e / 5414823 : ℕ) + 1) := by have := fdiv e 5414823; push_cast at this; /-> this : 5414823 * ↑(e / 5414823) ≤ ↑e ∧ ↑e + 1 ≤ 5414823 * (↑(e / 5414823) + 1) -/ linarith only [this, hx]
    rw [hh]; push_cast; /-> ⊢ 3 / 5 * d ^ 2 ≤ 2 ^ 76 * ((↑(e / 5414823) + 1) * (↑(e / 5414823) + 1)) -/ linarith only [(abs_mul_le a a).2, sq_nonneg ((e / 5414823 : ℕ) + 1 : ℝ)]
  have g : |enc (y (n + 1)) - ((6341068275337658368 + Y - 3 * b_sq D) / 5 * 2 - 65536 * h) - (V - 1048576) / 65536 * d| ≤ 65536 * G - 9 := by
    have a := And.intro (sq_real D) (fdiv e 65536).2
    --> a : (↑(b_sq D) ≤ ↑D ^ 2 / 2 ^ 60 ∧ ↑D ^ 2 / 2 ^ 60 ≤ ↑(b_sq D) + 2) ∧ ↑e + 1 ≤ ↑65536 * (↑(e / 65536) + 1)
    rw [show (D : ℝ) ^ 2 = (X - 2305843009213693952) ^ 2 by rw [v4, cast_dist, sq_abs]; rfl] at a
    --> a : (↑(b_sq D) ≤ (↑X - 2305843009213693952) ^ 2 / 2 ^ 60 ∧ (↑X - 2305843009213693952) ^ 2 / 2 ^ 60 ≤ ↑(b_sq D) + 2) ∧ …
    have b := And.intro (abs_le.1 (ho n).2) (And.intro (abs_mul_le mu hx) (And.intro (abs_le.1 hy) (And.intro sq (sq_nonneg d))))
    simp only [← hd, res, eps, enc, hG, abs_le] at b ⊢
    --> ⊢ -(65536 * ↑(h + e / 65536 + 2 + F) - 9) ≤ (y (n + 1) + 2) * 2 ^ 60 - … - (↑V - 1048576) / 65536 * ((y n + 2) * 2 ^ 60 - ↑X) ∧ (y (n + 1) + 2) * 2 ^ 60 - ((6341068275337658368 + ↑Y - 3 * ↑(b_sq D)) / 5 * 2 - 65536 * ↑h) - (↑V - 1048576) / 65536 * ((y n + 2) * 2 ^ 60 - ↑X) ≤ 65536 * ↑(h + e / 65536 + 2 + F) - 9
    push_cast at a ⊢; /-> a : … ∧ ↑e + 1 ≤ 65536 * (↑(e / 65536) + 1)  ⊢ -(65536 * (↑h + ↑(e / 65536) + 2 + ↑F) - 9) ≤ … ∧ … ≤ 65536 * (↑h + ↑(e / 65536) + 2 + ↑F) - 9 -/ constructor <;> linarith only [a, b]
  have l := And.intro (abs_mul_le (v2 ▸ (cast_dist V 1048576).ge) hx) (fdiv (U * e) 65536).2
  --> l : (-(↑U * (65536 * ↑e)) ≤ (↑V - ↑1048576) * d ∧ (↑V - ↑1048576) * d ≤ ↑U * (65536 * ↑e)) ∧ ↑(U * e) + 1 ≤ ↑65536 * (↑(U * e / 65536) + 1)
  have e2 := congrArg (Nat.cast (R := ℝ)) hE
  --> e2 : ↑E1 = ↑(U * e / 65536 + 1 + G)
  push_cast at l e2
  --> l : (-(↑U * (65536 * ↑e)) ≤ (↑V - 1048576) * d ∧ (↑V - 1048576) * d ≤ ↑U * (65536 * ↑e)) ∧ ↑U * ↑e + 1 ≤ 65536 * (↑(U * e / 65536) + 1)
  --> e2 : ↑E1 = ↑(U * e / 65536) + 1 + ↑G
  rw [abs_le] at g
  --> g : -(65536 * ↑G - 9) ≤ … ∧ enc (y (n + 1)) - ((6341068275337658368 + ↑Y - 3 * ↑(b_sq D)) / 5 * 2 - 65536 * ↑h) - (↑V - 1048576) / 65536 * d ≤ 65536 * ↑G - 9
  have x1 : 6 * b_sq D + 5 * 65536 * h + 10 ≤ 2 * (6341068275337658368 + Y) := by
    rify at e1 ⊢; /-> e1 : ↑E1 ≤ 9 * 2 ^ 40  ⊢ 6 * ↑(b_sq D) + 5 * 65536 * ↑h + 10 ≤ 2 * (6341068275337658368 + ↑Y) -/ linarith only [g.2, l, e1, e2, (enc_range ho (n + 1)).1]
  obtain ⟨r, r1, r2⟩ : ∃ r ≤ 10, 5 * X1 + 6 * b_sq D + 5 * 65536 * h + r = 2 * (6341068275337658368 + Y) :=
    ⟨(6341068275337658368 + Y - 3 * b_sq D) % 5 * 2, by clear * - x1 hX; /-> ⊢ (6341068275337658368 + Y - 3 * b_sq D) % 5 * 2 ≤ 10 ∧ 5 * X1 + 6 * b_sq D + 5 * 65536 * h + (6341068275337658368 + Y - 3 * b_sq D) % 5 * 2 = 2 * (6341068275337658368 + Y) -/ omega⟩
  replace g : |enc (y (n + 1)) - X1 - (V - 1048576) / 65536 * d| ≤ 65536 * G := by
    rify at r1 r2; rw [abs_le]; /-> r1 : ↑r ≤ 10;  r2 : 5 * ↑X1 + 6 * ↑(b_sq D) + 5 * 65536 * ↑h + ↑r = 2 * (6341068275337658368 + ↑Y)  ⊢ -(65536 * ↑G) ≤ … ∧ enc (y (n + 1)) - ↑X1 - (↑V - 1048576) / 65536 * d ≤ 65536 * ↑G -/ constructor <;> linarith only [g, r1, r2, r.cast_nonneg (α := ℝ)]
  refine ⟨m1.1, by rw [abs_le] at g ⊢; constructor <;> linarith only [g, l, e2], ?_⟩
  --> ⊢ |2 / 5 * (enc (y (n + 1 - 1)) - ↑X) - (↑M1 / 65536 - 4) * (enc (y (n + 1)) - ↑X1)| ≤ 65536 * ↑F1
  have m2 : (M1 - 262144 : ℝ) = if 1048576 ≤ V then (q : ℝ) else -q := by
    have := m1.2; /-> this : if 1048576 ≤ V then M1 = 262144 + q else M1 + q = 262144 -/ split_ifs at this ⊢ <;> rify at this <;> linarith only [this]
  have a := abs_mul_le (show |(M1 - 262144 : ℝ)| ≤ q by rw [m2]; split_ifs <;> simp) g
  --> a : -(↑q * (65536 * ↑G)) ≤ (↑M1 - 262144) * (enc (y (n + 1)) - ↑X1 - (↑V - 1048576) / 65536 * d) ∧ (↑M1 - 262144) * (enc (y (n + 1)) - ↑X1 - (↑V - 1048576) / 65536 * d) ≤ ↑q * (65536 * ↑G)
  have b := abs_mul_le (a := 2 / 5 * 65536 - q * U / 65536) (A := ((1718052455 - q * U) / 65536 : ℕ)) (by
    --> ⊢ |2 / 5 * 65536 - ↑q * ↑U / 65536| ≤ ↑((1718052455 - q * U) / 65536)
    have := (fdiv (1718052455 - q * U) 65536).2
    --> this : ↑(1718052455 - q * U) + 1 ≤ ↑65536 * (↑((1718052455 - q * U) / 65536) + 1)
    push_cast [q1.trans (show _ ≤ 1718052455 by decide)] at this
    --> this : 1718052455 - ↑q * ↑U + 1 ≤ 65536 * (↑((1718052455 - q * U) / 65536) + 1)
    rify at q1; rw [abs_le]; constructor <;> linarith only [this, q1]) hx
  --> b : -(↑((1718052455 - q * U) / 65536) * (65536 * ↑e)) ≤ (2 / 5 * 65536 - ↑q * ↑U / 65536) * d ∧ (2 / 5 * 65536 - ↑q * ↑U / 65536) * d ≤ ↑((1718052455 - q * U) / 65536) * (65536 * ↑e)
  have c := And.intro (m2 ▸ sign_eq v2 q) (fdiv ((1718052455 - q * U) / 65536 * e + q * G) 65536).2
  --> c : (↑M1 - 262144) * (↑V - ↑1048576) = ↑q * ↑U ∧ ↑((1718052455 - q * U) / 65536 * e + q * G) + 1 ≤ ↑65536 * (↑(((1718052455 - q * U) / 65536 * e + q * G) / 65536) + 1)
  rw [add_sub_cancel_right, hd, hF, abs_le]; push_cast at c ⊢
  --> c : (↑M1 - 262144) * (↑V - 1048576) = ↑q * ↑U ∧ ↑((1718052455 - q * U) / 65536) * ↑e + ↑q * ↑G + 1 ≤ 65536 * …
  --> ⊢ -(65536 * (↑(((1718052455 - q * U) / 65536 * e + q * G) / 65536) + 1)) ≤ 2 / 5 * d - … ∧ 2 / 5 * d - (↑M1 / 65536 - 4) * (enc (y (n + 1)) - ↑X1) ≤ 65536 * (↑(((1718052455 - q * U) / 65536 * e + q * G) / 65536) + 1)
  constructor <;> linarith only [a, b, c.2, congrArg (· * d) c.1]

theorem Cone.spec (h : Cone y n X Y M E F) (B : B1) (ho : Orb y) (hl : ∀ i, Labelled y σ i) (hq : CSt 4 σ n q) (hs : s < 2) (f : ℕ)
    {c : ℕ} (hc : c + (σ n).toNat ≠ 1) : ThetaLe σ n s (b_cone f X Y M E F c q (code σ n 6) s) := by
  induction f using Nat.strong_induction_on generalizing n X Y M E F q s c with | _ f ih
  --> ih : ∀ m < f, ∀ {n : ℤ} {s q X Y M E F : ℕ}, Cone y n X Y M E F → CSt 4 σ n q → s < 2 → ∀ {c : ℕ}, c + (σ n).toNat ≠ 1 → ThetaLe σ n s (b_cone m X Y M E F c q (code σ n 6) s)
  rw [b_cone.eq_def]
  extract_lets -merge _ _ _ l V U e h' G q' D X1 M1 E1 F1 t T step
  --> l V U e h' G q' D X1 M1 E1 F1 t T step : ℕ
  --> ⊢ ThetaLe σ n s (if f = 0 ∨ 1099511627776 < E + F then b_look s (code σ n 6) X E else if l < 2 then step else max (b_cone (f - 1) X Y M E F 0 q (code σ n 6) s) (b_cone (f - 1) X Y M E F 1 q (code σ n 6) s))
  have side : l + (σ n).toNat ≠ 1 := iteInduction (motive := (· + (σ n).toNat ≠ 1)) (fun _ => hc) fun k => h.side B ho (hl n) (not_or.1 k).2
  have two := (σ n).toNat_lt
  --> two : (σ n).toNat < 2
  split_ifs with c1 c2
  --> c1 : f = 0 ∨ 1099511627776 < E + F  ⊢ ThetaLe σ n s (b_look s (code σ n 6) X E)
  · exact h.look B ho hl hs
  --> c1 : ¬(f = 0 ∨ 1099511627776 < E + F);  c2 : l < 2  ⊢ ThetaLe σ n s step
  all_goals obtain ⟨f0, small⟩ := not_or.1 c1; replace ih := @ih _ (Nat.sub_one_lt f0)
  --> f0 : ¬f = 0;  small : ¬1099511627776 < E + F
  --> ih : ∀ {n : ℤ} {s q X Y M E F : ℕ}, Cone y n X Y M E F → CSt 4 σ n q → s < 2 → ∀ {c : ℕ}, c + (σ n).toNat ≠ 1 → ThetaLe σ n s (b_cone (f - 1) X Y M E F c q (code σ n 6) s)
  · have nx : Cone y (n + 1) X1 X M1 E1 F1 := h.next (V := V) (U := U) (e := e) (h := h') (G := G) (q := q') (D := D) ho small rfl rfl rfl rfl rfl rfl rfl rfl rfl rfl rfl
    have el : l = (σ n).toNat := by generalize l = l' at side c2; clear * - side c2 two; /-> l' : ℕ;  side : l' + (σ n).toNat ≠ 1;  c2 : l' < 2  ⊢ l' = (σ n).toNat -/ omega
    obtain ⟨a, b⟩ := term_spec B hq hs (t := t) (by rw [← el])
    --> a : CSt 4 σ (n + 1) (t % 524288)
    --> b : ∀ {T : ℕ}, ThetaLe σ (n + 1) ((s + (σ n).toNat) % 2) T → ThetaLe σ n s (b_horner t T)
    refine b (T := T) ?_
    --> ⊢ ThetaLe σ (n + 1) ((s + (σ n).toNat) % 2) T
    simp only [T, if_neg f0, el]
    --> ⊢ ThetaLe σ (n + 1) ((s + (σ n).toNat) % 2) (b_cone (f - 1) X1 X M1 E1 F1 2 (t % 524288) (((σ n).toNat + 2 * code σ n 6) % 64) ((s + (σ n).toNat) % 2))
    rw [← code_step, show code σ _ _ % 64 = _ from code_mod σ _ (Nat.le_succ 6)]
    --> ⊢ ThetaLe σ (n + 1) ((s + (σ n).toNat) % 2) (b_cone (f - 1) X1 X M1 E1 F1 2 (t % 524288) (code σ (n + 1) 6) ((s + (σ n).toNat) % 2))
    exact ih nx a (Nat.mod_lt _ two_pos) (by clear * -; /-> ⊢ 2 + (σ (n + 1)).toNat ≠ 1 -/ omega)
  --> c2 : ¬l < 2;  f0 : ¬f = 0;  small : ¬1099511627776 < E + F
  --> ih : ∀ {n : ℤ} {s q X Y M E F : ℕ}, Cone y n X Y M E F → CSt 4 σ n q → s < 2 → ∀ {c : ℕ}, c + (σ n).toNat ≠ 1 → ThetaLe σ n s (b_cone (f - 1) X Y M E F c q (code σ n 6) s)
  --> ⊢ ThetaLe σ n s (max (b_cone (f - 1) X Y M E F 0 q (code σ n 6) s) (b_cone (f - 1) X Y M E F 1 q (code σ n 6) s))
  · cases k : σ n
    --> k : σ n = false
    exacts [(ih h hq hs (by simp [k])).mono (le_max_left _ _), (ih h hq hs (by simp [k])).mono (le_max_right _ _)]

theorem Cone.seg (ht : |t| ≤ 1) (hx : |y n - (X0 / 2 ^ 60 - 2 + (X1 / 2 ^ 60 - 2) * t)| ≤ (e : ℝ) / 2 ^ 60)
    (hy : |y (n - 1) - (Y0 / 2 ^ 60 - 2 + (Y1 / 2 ^ 60 - 2) * t)| ≤ (e : ℝ) / 2 ^ 60) :
    Cone y n X0 Y0 (b_sM X1 Y1 e) (b_sE X1 e) (b_sF X1 Y1 e) := by
  have sc {v : ℝ} {A B : ℕ} (h : |v - (A / 2 ^ 60 - 2 + (B / 2 ^ 60 - 2) * t)| ≤ (e : ℝ) / 2 ^ 60) : |enc v - A - (B - 2305843009213693952) * t| ≤ e := by
    rw [abs_le, enc] at *; constructor <;> linarith only [h]
  have hq : b_ratio X1 Y1 e ≤ 262144 := min_le_right _ _
  have da := cast_dist X1 2305843009213693952
  --> da : ↑(b_dist X1 2305843009213693952) = |↑X1 - ↑2305843009213693952|
  have db := cast_dist Y1 2305843009213693952
  --> db : ↑(b_dist Y1 2305843009213693952) = |↑Y1 - ↑2305843009213693952|
  delta b_sE b_sF b_sM
  --> ⊢ Cone y n X0 Y0 (if max X1 Y1 ≤ 2305843009213693952 ∨ 2305843009213693952 ≤ min X1 Y1 then 262144 + b_ratio X1 Y1 e else 262144 - b_ratio X1 Y1 e) ((b_dist X1 2305843009213693952 + e) / 65536 + 1) (have q := b_ratio X1 Y1 e; (b_dist (b_dist Y1 2305843009213693952 / 5 * 2) (b_dist X1 2305843009213693952 / 65536 * q) + (q + 26215) * (e / 65536 + 1)) / 65536 + 6)
  generalize b_ratio X1 Y1 e = q, b_dist X1 _ = a, b_dist Y1 _ = b at hq da db ⊢
  --> q a b : ℕ;  hq : q ≤ 262144;  da : ↑a = |↑X1 - ↑2305843009213693952|
  --> db : ↑b = |↑Y1 - ↑2305843009213693952|
  --> ⊢ Cone y n X0 Y0 (if … then 262144 + q else 262144 - q) ((a + e) / 65536 + 1) (have q := q; (b_dist (b / 5 * 2) (a / 65536 * q) + (q + 26215) * (e / 65536 + 1)) / 65536 + 6)
  generalize hM : @ite ℕ _ (_) _ _ = M
  --> M : ℕ
  --> hM : (if max X1 Y1 ≤ 2305843009213693952 ∨ 2305843009213693952 ≤ min X1 Y1 then 262144 + q else 262144 - q) = M
  --> ⊢ Cone y n X0 Y0 M ((a + e) / 65536 + 1) …
  push_cast at da db
  --> da : ↑a = |↑X1 - 2305843009213693952|;  db : ↑b = |↑Y1 - 2305843009213693952|
  obtain ⟨m1, m2, m3⟩ : M ≤ 524288 ∧ |(M - 262144 : ℝ)| ≤ q ∧ |2 / 5 * (Y1 - 2305843009213693952) - (M - 262144 : ℝ) / 65536 * (X1 - 2305843009213693952)| = |2 / 5 * b - (q : ℝ) / 65536 * a| := by
    refine ⟨by split_ifs at hM <;> omega, by split_ifs at hM <;> simp [← hM, hq], (sq_eq_sq_iff_abs_eq_abs _ _).1 ?_⟩
    --> ⊢ (2 / 5 * (↑Y1 - 2305843009213693952) - …) ^ 2 = (2 / 5 * ↑b - ↑q / 65536 * ↑a) ^ 2
    have : (M - 262144 : ℝ) * ((X1 - 2305843009213693952) * (Y1 - 2305843009213693952)) = q * |(X1 - 2305843009213693952 : ℝ) * (Y1 - 2305843009213693952)| := by
      split_ifs at hM with c <;> push_cast [← hM, hq]
      --> c : max X1 Y1 ≤ 2305843009213693952 ∨ 2305843009213693952 ≤ min X1 Y1;  hM : 262144 + q = M
      --> ⊢ (262144 + ↑q - 262144) * … = …
      · rw [abs_of_nonneg (mul_nonneg_iff.2 (by simp only [sub_nonneg, sub_nonpos]; norm_cast; omega))]; /-> ⊢ … = ↑q * ((↑X1 - 2305843009213693952) * (↑Y1 - 2305843009213693952)) -/ ring
      --> c : ¬(max X1 Y1 ≤ 2305843009213693952 ∨ 2305843009213693952 ≤ min X1 Y1);  hM : 262144 - q = M
      --> ⊢ (262144 - ↑q - 262144) * … = …
      · rw [abs_of_nonpos (mul_nonpos_iff.2 (by simp only [sub_nonneg, sub_nonpos]; norm_cast; omega))]; /-> ⊢ … = ↑q * -((↑X1 - 2305843009213693952) * (↑Y1 - 2305843009213693952)) -/ ring
    have sq : (M - 262144 : ℝ) ^ 2 = q ^ 2 := by split_ifs at hM <;> simp [← hM, hq]
    rw [abs_mul] at this
    --> this : … = ↑q * (|↑X1 - 2305843009213693952| * |↑Y1 - 2305843009213693952|)
    simp only [da, db, sub_sq, mul_pow, sq_abs]
    linear_combination -4 / 5 / 65536 * this + ((X1 - 2305843009213693952) / 65536) ^ 2 * sq
  refine ⟨m1, ?_, ?_⟩ <;> rw [abs_le]
  --> ⊢ -(65536 * ↑((a + e) / 65536 + 1)) ≤ enc (y n) - ↑X0 ∧ enc (y n) - ↑X0 ≤ 65536 * ↑((a + e) / 65536 + 1)
  · have := And.intro (fdiv (a + e) 65536).2 (abs_mul_le da.ge ht)
    --> this : ↑(a + e) + 1 ≤ ↑65536 * (↑((a + e) / 65536) + 1) ∧ -(↑a * 1) ≤ (↑X1 - 2305843009213693952) * t ∧ (↑X1 - 2305843009213693952) * t ≤ ↑a * 1
    push_cast at this ⊢; /-> this : ↑a + ↑e + 1 ≤ 65536 * (↑((a + e) / 65536) + 1) ∧ …  ⊢ -(65536 * (↑((a + e) / 65536) + 1)) ≤ enc (y n) - ↑X0 ∧ enc (y n) - ↑X0 ≤ 65536 * (↑((a + e) / 65536) + 1) -/ constructor <;> linarith only [this, abs_le.1 (sc hx)]
  --> ⊢ -(65536 * ↑…) ≤ 2 / 5 * (enc (y (n - 1)) - ↑Y0) - (↑M / 65536 - 4) * (enc (y n) - ↑X0) ∧ 2 / 5 * (enc (y (n - 1)) - ↑Y0) - (↑M / 65536 - 4) * (enc (y n) - ↑X0) ≤ 65536 * ↑(have q := q; (b_dist (b / 5 * 2) (a / 65536 * q) + (q + 26215) * (e / 65536 + 1)) / 65536 + 6)
  have d : |2 / 5 * b - (q : ℝ) / 65536 * a| ≤ b_dist (b / 5 * 2) (a / 65536 * q) + 262144 + 2 := by
    have a1 := fdiv a 65536
    --> a1 : ↑65536 * ↑(a / 65536) ≤ ↑a ∧ ↑a + 1 ≤ ↑65536 * (↑(a / 65536) + 1)
    have a2 := And.intro (fdiv b 5) (abs_le.1 (cast_dist (b / 5 * 2) (a / 65536 * q)).ge)
    --> a2 : (↑5 * ↑(b / 5) ≤ ↑b ∧ ↑b + 1 ≤ ↑5 * (↑(b / 5) + 1)) ∧ -↑(b_dist (b / 5 * 2) (a / 65536 * q)) ≤ ↑(b / 5 * 2) - ↑(a / 65536 * q) ∧ ↑(b / 5 * 2) - ↑(a / 65536 * q) ≤ ↑(b_dist (b / 5 * 2) (a / 65536 * q))
    push_cast at a1 a2
    --> a1 : 65536 * ↑(a / 65536) ≤ ↑a ∧ ↑a + 1 ≤ 65536 * (↑(a / 65536) + 1)
    --> a2 : (5 * ↑(b / 5) ≤ ↑b ∧ ↑b + 1 ≤ 5 * (↑(b / 5) + 1)) ∧ … ≤ ↑(b / 5) * 2 - ↑(a / 65536) * ↑q ∧ ↑(b / 5) * 2 - ↑(a / 65536) * ↑q ≤ …
    have := abs_mul_le (a := a / 65536 - (a / 65536 : ℕ)) (A := 1) (b := q) (B := 262144) (abs_le.2 (by constructor <;> linarith only [a1])) (by simpa)
    --> this : -(1 * 262144) ≤ (↑a / 65536 - ↑(a / 65536)) * ↑q ∧ (↑a / 65536 - ↑(a / 65536)) * ↑q ≤ 1 * 262144
    rw [abs_le]; /-> ⊢ -(… + 2) ≤ 2 / 5 * ↑b - ↑q / 65536 * ↑a ∧ 2 / 5 * ↑b - ↑q / 65536 * ↑a ≤ ↑(b_dist (b / 5 * 2) (a / 65536 * q)) + 262144 + 2 -/ constructor <;> linarith only [this, a2]
  have e1 : (e : ℝ) ≤ 65536 * ((e / 65536 : ℕ) + 1) := mod_cast (Nat.lt_mul_div_succ e (by decide)).le
  have := (fdiv (b_dist (b / 5 * 2) (a / 65536 * q) + (q + 26215) * (e / 65536 + 1)) 65536).2
  --> this : ↑(b_dist (b / 5 * 2) (a / 65536 * q) + (q + 26215) * (e / 65536 + 1)) + 1 ≤ ↑65536 * (↑((b_dist (b / 5 * 2) (a / 65536 * q) + (q + 26215) * (e / 65536 + 1)) / 65536) + 1)
  push_cast at this ⊢
  --> this : ↑(b_dist (b / 5 * 2) (a / 65536 * q)) + (↑q + 26215) * (↑(e / 65536) + 1) + 1 ≤ 65536 * …
  --> ⊢ -(65536 * (↑(… / 65536) + 6)) ≤ … ∧ … ≤ 65536 * (↑(… / 65536) + 6)
  constructor <;> linarith only [this, abs_mul_le (m3.trans_le d) ht, abs_mul_le m2 ((sc hx).trans e1), abs_le.1 ((sc hy).trans e1)]

end B

/-- `s` is 1 for an upper bound and 0 for a lower one.  At most `f` steps are made. -/
theorem b_theta_spec (B : B1) (ho : Orb y) (hl : ∀ i, Labelled y σ i) (hq : CSt 4 σ n q) (hs : s < 2) (ht : |t| ≤ 1)
    (hx : |y n - (X0 / 2 ^ 60 - 2 + (X1 / 2 ^ 60 - 2) * t)| ≤ (e : ℝ) / 2 ^ 60)
    (hy : |y (n - 1) - (Y0 / 2 ^ 60 - 2 + (Y1 / 2 ^ 60 - 2) * t)| ≤ (e : ℝ) / 2 ^ 60) (f : ℕ) :
    ThetaLe σ n s (b_theta f q (code σ n 6) s X0 X1 Y0 Y1 e) := (Hen.B.Cone.seg ht hx hy).spec B ho hl hq hs f (by omega)

end Hen
end

section -- C.Sum
/-! The specifications of `c_terms`, `c_base`, `c_at` and `c_sum` are at the end.  See docs/C.md.  Owner: helper6. -/

namespace Hen.C
open Numerics Function Finset

variable {σ : ℤ → Bool} {n : ℤ} {v m w k r x e q : ℕ}

theorem code_min (σ : ℤ → Bool) (n : ℤ) (l a : ℕ) : code σ n l % 2 ^ a = code σ n (min l a) := by
  rcases le_total l a with h | h
  --> h : l ≤ a
  · rw [min_eq_left h, Nat.mod_eq_of_lt ((code_lt ..).trans_le (Nat.pow_le_pow_right two_pos h))]
  --> h : a ≤ l
  · rw [min_eq_right h, code_mod σ n h]

theorem testBit_code (h : k < m) : (code σ n m).testBit k = σ (n - 1 - k) := by
  have := congrArg (Nat.testBit · k) (code_mod σ n (Nat.succ_le_of_lt h))
  --> this : (code σ n m % 2 ^ k.succ).testBit k = (code σ n k.succ).testBit k
  simp only [Nat.testBit_mod_two_pow, Nat.lt_succ_self, decide_true, Bool.true_and] at this
  --> this : (code σ n m).testBit k = (code σ n k.succ).testBit k
  rw [this, code_succ, add_comm, Nat.testBit_two_pow_mul_add _ (code_lt ..)]
  --> ⊢ (if k < k then (code σ n k).testBit k else (σ (n - 1 - ↑k)).toNat.testBit (k - k)) = σ (n - 1 - ↑k)
  cases σ (n - 1 - k) <;> simp

def gray (l x : ℕ) : ℕ := ∑ j ∈ range l, 2 ^ j * ((x / 2 ^ j + x / 2 ^ (j + 1)) % 2)

theorem gray_add (a b x : ℕ) : gray (a + b) x = gray a x + 2 ^ a * gray b (x / 2 ^ a) := by
  simp only [gray, sum_range_add, mul_sum, Nat.div_div_eq_div_mul, pow_add, mul_assoc]

theorem gray_mod (a x : ℕ) : gray a (x % 2 ^ (a + 1)) = gray a x := by
  refine sum_congr rfl fun j hj => ?_
  --> j : ℕ;  hj : j ∈ range a
  --> ⊢ 2 ^ j * ((x % 2 ^ (a + 1) / 2 ^ j + x % 2 ^ (a + 1) / 2 ^ (j + 1)) % 2) = 2 ^ j * ((x / 2 ^ j + x / 2 ^ (j + 1)) % 2)
  have := mem_range.1 hj
  --> this : j < a
  rw [Nat.add_mod, Nat.add_mod (x / _)]
  --> ⊢ 2 ^ j * ((x % 2 ^ (a + 1) / 2 ^ j % 2 + x % 2 ^ (a + 1) / 2 ^ (j + 1) % 2) % 2) = 2 ^ j * ((x / 2 ^ j % 2 + x / 2 ^ (j + 1) % 2) % 2)
  simp only [← Nat.toNat_testBit, Nat.testBit_mod_two_pow, Nat.lt_add_right 1 this, Nat.add_lt_add_right this 1, decide_true, Bool.true_and]

theorem syms_eq (x : ℕ) : c_syms x = gray 60 x := by
  have e (b x : ℕ) : gray (12 + b) x = c_gray (x % 8192) + 4096 * gray b (x / 4096) := by rw [gray_add, ← gray_mod 12]; /-> ⊢ gray 12 (x % 2 ^ (12 + 1)) + 2 ^ 12 * gray b (x / 2 ^ 12) = c_gray (x % 8192) + 4096 * gray b (x / 4096) -/ rfl
  rw [e 48, e 36, e 24, e 12]
  --> ⊢ c_syms x = c_gray (x % 8192) + 4096 * (c_gray (x / 4096 % 8192) + 4096 * (c_gray (x / 4096 / 4096 % 8192) + 4096 * (c_gray (x / 4096 / 4096 / 4096 % 8192) + 4096 * gray 12 (x / 4096 / 4096 / 4096 / 4096))))
  simp only [Nat.div_div_eq_div_mul, Nat.reduceMul]
  --> ⊢ c_syms x = c_gray (x % 8192) + 4096 * (c_gray (x / 4096 % 8192) + 4096 * (c_gray (x / 16777216 % 8192) + 4096 * (c_gray (x / 68719476736 % 8192) + 4096 * gray 12 (x / 281474976710656))))
  rfl

theorem gray_upos (σ : ℤ → Bool) (n l : ℕ) : gray l (upos σ 1 n) = code σ (n + 1) (min n l) := by
  induction n generalizing l with
  --> ⊢ gray l (upos σ 1 0) = code σ (↑0 + 1) (min 0 l)
  | zero => simp [upos, gray, code_zero]
  | succ n ih =>
    --> ih : ∀ (l : ℕ), gray l (upos σ 1 n) = code σ (↑n + 1) (min n l)
    --> ⊢ gray l (upos σ 1 (n + 1)) = code σ (↑(n + 1) + 1) (min (n + 1) l)
    obtain _ | l := l
    --> ⊢ gray 0 (upos σ 1 (n + 1)) = code σ (↑(n + 1) + 1) (min (n + 1) 0)
    · rfl
    --> ⊢ gray (l + 1) (upos σ 1 (n + 1)) = code σ (↑(n + 1) + 1) (min (n + 1) (l + 1))
    have := (σ (n + 1)).toNat_lt
    --> this : (σ (↑n + 1)).toNat < 2
    rw [Nat.add_min_add_right, code_step, add_comm l, gray_add, upos_div, ih, gray, sum_range_one, upos, add_comm (1 : ℤ)]
    --> ⊢ 2 ^ 0 * (((2 * upos σ 1 n + (upos σ 1 n + (σ (↑n + 1)).toNat) % 2) / 2 ^ 0 + (2 * upos σ 1 n + (upos σ 1 n + (σ (↑n + 1)).toNat) % 2) / 2 ^ (0 + 1)) % 2) + 2 ^ 1 * code σ (↑n + 1) (min n l) = (σ ↑(n + 1)).toNat + 2 * code σ (↑(n + 1)) (min n l)
    push_cast
    --> ⊢ 1 * ((… / 1 + … / 2) % 2) + 2 * code σ (↑n + 1) (min n l) = (σ (↑n + 1)).toNat + 2 * code σ (↑n + 1) (min n l)
    omega

theorem syms_upos (σ : ℤ → Bool) (n : ℕ) : c_syms (upos σ 1 n % 2 ^ 61) = code σ (n + 1) (min n 60) := by
  rw [syms_eq, gray_mod, gray_upos]

theorem window_eq {a b t A : ℕ} (hb : b < 2 ^ 60) (h1 : 1 ≤ t) (h2 : t ≤ 60) (h : A ≡ a [MOD 2 ^ 60]) :
    c_window a b t = (2 ^ 60 * A + b) / 2 ^ (60 - t) % 2 ^ 61 := by
  unfold c_window k_pow
  --> ⊢ a % 2 ^ (61 - t) * 2 ^ t + b / 2 ^ (60 - t) = (2 ^ 60 * A + b) / 2 ^ (60 - t) % 2 ^ 61
  rw [← show A % _ = a % _ from h.of_dvd (pow_dvd_pow 2 (show 61 - t ≤ 60 by omega))]
  --> ⊢ A % 2 ^ (61 - t) * 2 ^ t + b / 2 ^ (60 - t) = (2 ^ 60 * A + b) / 2 ^ (60 - t) % 2 ^ 61
  rw [← pow_sub_mul_pow 2 h2] at hb ⊢
  --> hb : b < 2 ^ (60 - t) * 2 ^ t
  --> ⊢ A % 2 ^ (61 - t) * 2 ^ t + b / 2 ^ (60 - t) = (2 ^ (60 - t) * 2 ^ t * A + b) / 2 ^ (60 - t) % 2 ^ 61
  have l := Nat.div_lt_of_lt_mul hb
  --> l : b / 2 ^ (60 - t) < 2 ^ t
  rw [mul_assoc, Nat.mul_add_div (by positivity), ← pow_mul_pow_sub 2 (show t ≤ 61 by omega), Nat.mod_mul, Nat.mul_add_mod,
    Nat.mul_add_div (by positivity), Nat.mod_eq_of_lt l, Nat.div_eq_of_lt l, add_zero, add_comm, mul_comm]

theorem upos_eq (K : K1) (hσ : IsRef σ) (hv : v < k_size) (h : KAt σ v) (hk : k ≤ k_n v) : c_upos v k = upos σ 1 k % 2 ^ 61 := by
  have l := K.n_le v hv
  --> l : k_n v ≤ 180
  have b := K.hi_lt v hv
  --> b : ∀ j < 3, k_hi v j < 2 ^ 60
  have b1 := b 1 (by omega)
  --> b1 : k_hi v 1 < 2 ^ 60
  have b2 := b 2 (by omega)
  --> b2 : k_hi v 2 < 2 ^ 60
  unfold c_upos
  --> ⊢ (if k = 0 then 0 else c_window (if k ≤ 60 then 0 else k_hi v ((k - 61) / 60)) (k_hi v ((k - 1) / 60)) ((k - 1) % 60 + 1)) = upos σ 1 k % 2 ^ 61
  obtain rfl | h0 := eq_or_ne k 0
  --> hk : 0 ≤ k_n v
  --> ⊢ (if 0 = 0 then 0 else c_window (if 0 ≤ 60 then 0 else k_hi v ((0 - 61) / 60)) (k_hi v ((0 - 1) / 60)) ((0 - 1) % 60 + 1)) = upos σ 1 0 % 2 ^ 61
  · rfl
  --> h0 : k ≠ 0
  rw [if_neg h0, K.pre hσ hv h hk, show 180 - k = 120 - 60 * ((k - 1) / 60) + (60 - ((k - 1) % 60 + 1)) by omega, pow_add,
    ← Nat.div_div_eq_div_mul]
  --> ⊢ … = kHi v / 2 ^ (120 - 60 * ((k - 1) / 60)) / 2 ^ (60 - ((k - 1) % 60 + 1)) % 2 ^ 61
  generalize hj : (k - 1) / 60 = j
  --> j : ℕ;  hj : (k - 1) / 60 = j
  --> ⊢ c_window … (k_hi v j) ((k - 1) % 60 + 1) = kHi v / 2 ^ (120 - 60 * j) / 2 ^ (60 - ((k - 1) % 60 + 1)) % 2 ^ 61
  have : j < 3 := by omega
  rw [window_eq (A := kHi v / 2 ^ (180 - 60 * j)) (b j this) (by omega) (by omega)]
  --> ⊢ (2 ^ 60 * (kHi v / 2 ^ (180 - 60 * j)) + k_hi v j) / 2 ^ (60 - ((k - 1) % 60 + 1)) % 2 ^ 61 = …
  · refine congrArg (· / _ % _) ?_
    --> ⊢ 2 ^ 60 * (kHi v / 2 ^ (180 - 60 * j)) + k_hi v j = kHi v / 2 ^ (120 - 60 * j)
    have b0 := b 0 (by omega)
    --> b0 : k_hi v 0 < 2 ^ 60
    clear * - b0 b1 b2 this
    interval_cases j <;> simp only [kHi, Nat.reduceMul, Nat.reduceSub] <;> omega
  --> ⊢ kHi v / 2 ^ (180 - 60 * j) ≡ if k ≤ 60 then 0 else k_hi v ((k - 61) / 60) [MOD 2 ^ 60]
  · have b0 := b 0 (by omega)
    --> b0 : k_hi v 0 < 2 ^ 60
    simp only [show (k - 61) / 60 = j - 1 by omega, show k ≤ 60 ↔ j = 0 by omega]
    --> ⊢ kHi v / 2 ^ (180 - 60 * j) ≡ if j = 0 then 0 else k_hi v (j - 1) [MOD 2 ^ 60]
    clear * - b0 b1 b2 this
    interval_cases j <;> simp only [Nat.ModEq, kHi, Nat.reduceMul, Nat.reduceSub, Nat.reduceEqDiff, if_true, if_false] <;> omega

theorem code_eq (C : C1) (hσ : IsRef σ) (hv : v < k_size) (h : KAt σ v) (s : Bool) (hk : k ≤ k_n v + 1) :
    c_code (k_word v) s.toNat k (c_syms (c_upos v (k - 1))) = code (update σ 0 s) k (min (k_len v + k) 60) := by
  have l : k_len v < 59 := (C.val.1 v hv).trans_le (min_le_right _ _)
  have a : k_word v = code (update σ 0 s) 0 (k_len v) :=
    h.symm.trans (congrArg (pcode · _) (funext fun j => (update_of_ne (show 0 - 1 - (j : ℤ) ≠ 0 by omega) _ _).symm))
  unfold c_code k_pow
  --> ⊢ (if k = 0 then k_word v else c_syms (c_upos v (k - 1)) + if k > 60 then 0 else (s.toNat + 2 * k_word v) % 2 ^ (61 - k) * 2 ^ (k - 1)) = …
  obtain _ | k := k
  --> hk : 0 ≤ k_n v + 1
  --> ⊢ (if 0 = 0 then k_word v else c_syms (c_upos v (0 - 1)) + if 0 > 60 then 0 else (s.toNat + 2 * k_word v) % 2 ^ (61 - 0) * 2 ^ (0 - 1)) = code (update σ 0 s) (↑0) (min (k_len v + 0) 60)
  · rw [if_pos rfl, a, min_eq_left (by omega)]; /-> ⊢ code (update σ 0 s) 0 (k_len v) = code (update σ 0 s) (↑0) (k_len v + 0) -/ rfl
  --> hk : k + 1 ≤ k_n v + 1
  --> ⊢ (if k + 1 = 0 then k_word v else c_syms (c_upos v (k + 1 - 1)) + if k + 1 > 60 then 0 else (s.toNat + 2 * k_word v) % 2 ^ (61 - (k + 1)) * 2 ^ (k + 1 - 1)) = code (update σ 0 s) (↑(k + 1)) (min (k_len v + (k + 1)) 60)
  rw [if_neg (by omega), Nat.add_sub_cancel, upos_eq (k := k) C.K hσ hv h (by omega), ← upos_update s, syms_upos, a,
    ← show code _ _ _ = s.toNat + _ by rw [code_step (update σ 0 s) 0, update_self], code_min, Nat.cast_succ]
  --> ⊢ (code (update σ 0 s) (↑k + 1) (min k 60) + if k + 1 > 60 then 0 else code (update σ 0 s) (0 + 1) (min (k_len v + 1) (61 - (k + 1))) * 2 ^ k) = code (update σ 0 s) (↑k + 1) (min (k_len v + (k + 1)) 60)
  split_ifs
  --> h✝ : k + 1 > 60
  --> ⊢ code (update σ 0 s) (↑k + 1) (min k 60) + 0 = code (update σ 0 s) (↑k + 1) (min (k_len v + (k + 1)) 60)
  · rw [add_zero]; congr 1; /-> ⊢ min k 60 = min (k_len v + (k + 1)) 60 -/ omega
  --> h✝ : ¬k + 1 > 60
  --> ⊢ code (update σ 0 s) (↑k + 1) (min k 60) + code (update σ 0 s) (0 + 1) (min (k_len v + 1) (61 - (k + 1))) * 2 ^ k = code (update σ 0 s) (↑k + 1) (min (k_len v + (k + 1)) 60)
  · rw [show min (k_len v + (k + 1)) 60 = k + min (k_len v + 1) (61 - (k + 1)) by omega, code_add _ _ k, min_eq_left (by omega),
      mul_comm, zero_add, add_sub_cancel_left]

theorem rec_eq (u : ℕ) : c_field (4 * u + 2) = c_exit (c_who u) ∧ c_field (4 * u + 3) % 64 = c_exitlen (c_who u) ∧
    c_field (4 * u + 3) / 64 = c_low (c_who u) ∧ c_field (4 * u + 4) = c_top (c_who u) := by
  have l : c_exitlen (c_who u) ≤ 63 := min_le_right _ _
  delta c_field
  simp only [Nat.mul_add_mod, Nat.reduceMod, Nat.reduceEqDiff, if_true, if_false, true_and, and_true, show (4 * u + 2 - 2) / 4 = u by omega,
    show (4 * u + 3 - 2) / 4 = u by omega, show (4 * u + 4 - 2) / 4 = u by omega]
  --> ⊢ (c_low (c_who u) * 64 + c_exitlen (c_who u)) % 64 = c_exitlen (c_who u) ∧ (c_low (c_who u) * 64 + c_exitlen (c_who u)) / 64 = c_low (c_who u)
  generalize c_low _ = a, c_exitlen _ = b at l ⊢
  --> a b : ℕ;  l : b ≤ 63  ⊢ (a * 64 + b) % 64 = b ∧ (a * 64 + b) / 64 = a
  omega

theorem exit_spec (K : K1) (hm : m ≤ 60) (a : c_exitlen v ≤ m) (b : code σ n m % 2 ^ c_exitlen v = c_exit v) : ct (past σ n) = val v := by
  rw [code_mod σ n a] at b
  --> b : code σ n (c_exitlen v) = c_exit v
  have l := ((code_lt σ n _).trans_le (Nat.pow_le_pow_right two_pos (a.trans (hm.trans (show 60 ≤ 63 by omega))))).ne
  --> l : code σ n (c_exitlen v) ≠ 2 ^ 63
  have two (s : ℕ) (hv : v < k_size) (z : k_kid v s = 0) (b : code σ n (k_len v + 1) = k_word v + 2 ^ k_len v * s) : ct (past σ n) = val v := by
    have c : code σ n (k_len v) = k_word v := by
      rw [← code_mod σ n (Nat.le_add_right _ 1), b, Nat.add_mul_mod_self_left, Nat.mod_eq_of_lt (K.word_lt v hv)]
    rw [code_succ, c, add_right_inj, mul_right_inj' (by positivity)] at b
    --> b : (σ (n - 1 - ↑(k_len v))).toNat = s
    exact At.ct_eq K ⟨hv, c⟩ ((congrArg _ b).trans z)
  unfold c_exit at b
  --> b : code σ n (c_exitlen v) = if v ≥ k_size then 9223372036854775808 else if k_kid v 0 = 0 then k_word v else if k_kid v 1 = 0 then k_word v + k_pow (k_len v) else 9223372036854775808
  unfold c_exitlen at a b l
  --> a : min (k_len v + min (k_kid v 0 + k_kid v 1) 1) 63 ≤ m
  --> b : code σ n (min (k_len v + min (k_kid v 0 + k_kid v 1) 1) 63) = …
  --> l : code σ n (min (k_len v + min (k_kid v 0 + k_kid v 1) 1) 63) ≠ 2 ^ 63
  split_ifs at b with c1 c2 c3
  --> c1 : v ≥ k_size
  --> b : code σ n (min (k_len v + min (k_kid v 0 + k_kid v 1) 1) 63) = 9223372036854775808
  · exact (l b).elim
  --> c1 : ¬v ≥ k_size;  c2 : k_kid v 0 = 0
  --> b : code σ n (min (k_len v + min (k_kid v 0 + k_kid v 1) 1) 63) = k_word v
  · by_cases c3 : k_kid v 1 = 0
    --> c3 : k_kid v 1 = 0
    · refine At.ct_eq K ⟨by omega, .trans (congrArg _ (by omega)) b⟩ ?_
      --> ⊢ k_kid v (past σ n (k_len v)).toNat = 0
      cases past σ n (k_len v)
      --> ⊢ k_kid v false.toNat = 0
      exacts [c2, c3]
    --> c3 : ¬k_kid v 1 = 0
    · exact two 0 (by omega) c2 (.trans (congrArg _ (by omega)) b)
  --> c1 : ¬v ≥ k_size;  c2 : ¬k_kid v 0 = 0;  c3 : k_kid v 1 = 0
  --> b : code σ n (min (k_len v + min (k_kid v 0 + k_kid v 1) 1) 63) = k_word v + k_pow (k_len v)
  · exact two 1 (by omega) c3 (by rw [mul_one]; /-> ⊢ code σ n (k_len v + 1) = k_word v + 2 ^ k_len v -/ exact .trans (congrArg _ (by omega)) b)
  --> c1 : ¬v ≥ k_size;  c2 : ¬k_kid v 0 = 0;  c3 : ¬k_kid v 1 = 0
  --> b : code σ n (min (k_len v + min (k_kid v 0 + k_kid v 1) 1) 63) = 9223372036854775808
  · exact (l b).elim

def Slot (σ : ℤ → Bool) (n : ℤ) (u : ℕ) : Prop := u ≠ 0 → ct (past σ n) = val (c_who u)

theorem node_spec (K : K1) (hm : m ≤ 60) : Slot σ n (c_node m (code σ n m)) := by
  delta c_node c_rec
  --> ⊢ Slot σ n (have t := c_find m (code σ n m); have u := if t % 4 = 0 ∨ t / 4 < c_early then c_slot (t / 4) else c_stored + t / 4; have n_1 := (if u < c_stored then c_field (4 * u + 3) else c_field (4 * u + 3)) % 64; if n_1 ≤ m ∧ code σ n m % k_pow n_1 = if u < c_stored then c_field (4 * u + 2) else c_field (4 * u + 2) then u else 0)
  extract_lets t u l
  --> t u l : ℕ  ⊢ Slot σ n (if l ≤ m ∧ code σ n m % k_pow l = … then u else 0)
  clear_value u
  simp only [l, ite_self, rec_eq]
  --> ⊢ Slot σ n (if c_exitlen (c_who u) ≤ m ∧ code σ n m % k_pow (c_exitlen (c_who u)) = c_exit (c_who u) then u else 0)
  split_ifs with c
  --> c : c_exitlen (c_who u) ≤ m ∧ code σ n m % k_pow (c_exitlen (c_who u)) = c_exit (c_who u)
  --> ⊢ Slot σ n u
  exacts [fun _ => exit_spec K hm c.1 c.2, absurd rfl]

theorem product {V v2 A B C c1 c3 c5 d0 d1 d2 : ℕ} (hv : v2 + 1 ≤ 1073741824) (hC : C < 1152921504606846976)
    (h1 : c1 = V / 1073741824 * (A % 1073741824) + V % 1073741824 * (A / 1073741824))
    (h3 : c3 = V / 1073741824 * (B % 1073741824) + V % 1073741824 * (B / 1073741824) + v2 * (A % 1073741824))
    (h5 : c5 = V / 1073741824 * (C % 1073741824) + V % 1073741824 * (C / 1073741824) + v2 * (B % 1073741824))
    (e0 : d0 = V / 1073741824 * (A / 1073741824) + c1 / 1073741824)
    (e1 : d1 = V / 1073741824 * (B / 1073741824) + V % 1073741824 * (A % 1073741824) + v2 * (A / 1073741824) +
      c1 % 1073741824 * 1073741824 + c3 / 1073741824)
    (e2 : d2 = V / 1073741824 * (C / 1073741824) + V % 1073741824 * (B % 1073741824) + v2 * (B / 1073741824) +
      c3 % 1073741824 * 1073741824 + c5 / 1073741824) :
    |(V / 2 ^ 60 + v2 / 2 ^ 90) * c_big A B C - c_big d0 d1 d2| ≤ 4 := by
  obtain ⟨E, l, e⟩ : ∃ E ≤ 2 ^ 92, (2 ^ 30 * V + v2) * (2 ^ 120 * A + 2 ^ 60 * B + C) = 2 ^ 90 * (2 ^ 120 * d0 + 2 ^ 60 * d1 + d2) + E := by
    refine ⟨2 ^ 60 * (c5 % 1073741824) + 2 ^ 30 * (V % 1073741824 * (C % 1073741824) + v2 * (C / 1073741824)) + v2 * (C % 1073741824), ?_, ?_⟩
    --> ⊢ 2 ^ 60 * (c5 % 1073741824) + 2 ^ 30 * (V % 1073741824 * (C % 1073741824) + v2 * (C / 1073741824)) + v2 * (C % 1073741824) ≤ 2 ^ 92
    · clear * - hv hC
      calc _ ≤ 2 ^ 60 * 2 ^ 30 + 2 ^ 30 * (2 ^ 30 * 2 ^ 30 + 2 ^ 30 * 2 ^ 30) + 2 ^ 30 * 2 ^ 30 := by gcongr <;> omega
        _ ≤ _ := by norm_num
    --> ⊢ … = … + (2 ^ 60 * (c5 % 1073741824) + 2 ^ 30 * (V % 1073741824 * (C % 1073741824) + v2 * (C / 1073741824)) + v2 * (C % 1073741824))
    · have d (x : ℕ) := Nat.div_add_mod x 1073741824
      --> d : ∀ (x : ℕ), 1073741824 * (x / 1073741824) + x % 1073741824 = x
      conv_lhs => rw [← d V, ← d A, ← d B, ← d C]
      --> ⊢ (2 ^ 30 * (1073741824 * (V / 1073741824) + V % 1073741824) + v2) * (2 ^ 120 * (1073741824 * (A / 1073741824) + A % 1073741824) + 2 ^ 60 * (1073741824 * (B / 1073741824) + B % 1073741824) + (1073741824 * (C / 1073741824) + C % 1073741824)) = …
      rw [e0, e1, e2]
      --> ⊢ … = 2 ^ 90 * (2 ^ 120 * (V / 1073741824 * (A / 1073741824) + c1 / 1073741824) + 2 ^ 60 * (V / 1073741824 * (B / 1073741824) + V % 1073741824 * (A % 1073741824) + v2 * (A / 1073741824) + c1 % 1073741824 * 1073741824 + c3 / 1073741824) + (V / 1073741824 * (C / 1073741824) + V % 1073741824 * (B % 1073741824) + v2 * (B / 1073741824) + c3 % 1073741824 * 1073741824 + c5 / 1073741824)) + …
      linear_combination 2 ^ 180 * ((d c1).trans h1).symm + 2 ^ 120 * ((d c3).trans h3).symm + 2 ^ 60 * ((d c5).trans h5).symm
  rify at l e
  --> l : ↑E ≤ 2 ^ 92
  --> e : (2 ^ 30 * ↑V + ↑v2) * (2 ^ 120 * ↑A + 2 ^ 60 * ↑B + ↑C) = 2 ^ 90 * (2 ^ 120 * ↑d0 + 2 ^ 60 * ↑d1 + ↑d2) + ↑E
  rw [c_big_eq, c_big_eq, abs_le]
  --> ⊢ -4 ≤ (↑V / 2 ^ 60 + ↑v2 / 2 ^ 90) * (2 ^ 120 * ↑A + 2 ^ 60 * ↑B + ↑C) - (2 ^ 120 * ↑d0 + 2 ^ 60 * ↑d1 + ↑d2) ∧ (↑V / 2 ^ 60 + ↑v2 / 2 ^ 90) * (2 ^ 120 * ↑A + 2 ^ 60 * ↑B + ↑C) - (2 ^ 120 * ↑d0 + 2 ^ 60 * ↑d1 + ↑d2) ≤ 4
  constructor <;> linarith only [l, e, E.cast_nonneg (α := ℝ)]

theorem carry {a0 a1 a2 p d0 d1 d2 b0 b1 b2 : ℕ} (h2 : b2 = a2 + 5764607523034234888 + 2 * p * d2 - d2)
    (h1 : b1 = a1 + 5764607523034234875 + b2 / 1152921504606846976 + 2 * p * d1 - d1)
    (h0 : b0 = a0 + b1 / 1152921504606846976 + 2 * p * d0 - (d0 + 5)) :
    c_big a0 a1 a2 + (2 * p - 1) * c_big d0 d1 d2 + 8 ≤ c_big b0 (b1 % 1152921504606846976) (b2 % 1152921504606846976) := by
  have s {a b c : ℕ} (h : a = b - c) : (b : ℝ) ≤ a + c := mod_cast (by omega : b ≤ a + c)
  have d (x : ℕ) : (1152921504606846976 * (x / 1152921504606846976 : ℕ) + (x % 1152921504606846976 : ℕ) : ℝ) = x := mod_cast Nat.div_add_mod x _
  replace h0 := s h0
  --> h0 : ↑(a0 + b1 / 1152921504606846976 + 2 * p * d0) ≤ ↑b0 + ↑(d0 + 5)
  replace h1 := s h1
  --> h1 : ↑(a1 + 5764607523034234875 + b2 / 1152921504606846976 + 2 * p * d1) ≤ ↑b1 + ↑d1
  replace h2 := s h2
  --> h2 : ↑(a2 + 5764607523034234888 + 2 * p * d2) ≤ ↑b2 + ↑d2
  push_cast at h0 h1 h2
  --> h0 : ↑a0 + ↑(b1 / 1152921504606846976) + 2 * ↑p * ↑d0 ≤ ↑b0 + (↑d0 + 5)
  --> h1 : ↑a1 + 5764607523034234875 + ↑(b2 / 1152921504606846976) + 2 * ↑p * ↑d1 ≤ ↑b1 + ↑d1
  --> h2 : ↑a2 + 5764607523034234888 + 2 * ↑p * ↑d2 ≤ ↑b2 + ↑d2
  simp only [c_big_eq]
  --> ⊢ 2 ^ 120 * ↑a0 + 2 ^ 60 * ↑a1 + ↑a2 + (2 * ↑p - 1) * (2 ^ 120 * ↑d0 + 2 ^ 60 * ↑d1 + ↑d2) + 8 ≤ 2 ^ 120 * ↑b0 + 2 ^ 60 * ↑(b1 % 1152921504606846976) + ↑(b2 % 1152921504606846976)
  linear_combination 2 ^ 120 * h0 + 2 ^ 60 * h1 + h2 - 2 ^ 60 * d b1 - d b2

theorem term_le {c V Z z D : ℝ} {u p : ℕ} (hp : p < 2) (hc : 0 ≤ c ∧ c ≤ 1) (hV : 0 ≤ V ∧ V ≤ 1) (z0 : 0 ≤ z) (z1 : z ≤ 1)
    (hu : u ≠ 0 → c = V) (hZ : |Z - 2 ^ 180 * z| ≤ 4) (hD : |V * Z - D| ≤ 4) :
    2 ^ 180 * ((2 * p - 1) * (z * c)) ≤ (2 * p - 1) * D + 8 + 2 ^ 120 * (if u = 0 then 1152921504606846976 else 0 : ℕ) := by
  have a : |z * (c - V)| ≤ (if u = 0 then 1152921504606846976 else 0 : ℕ) / 2 ^ 60 := by
    split_ifs with h
    --> h : u = 0  ⊢ |z * (c - V)| ≤ ↑1152921504606846976 / 2 ^ 60
    · rw [abs_mul, abs_of_nonneg z0]
      --> ⊢ z * |c - V| ≤ ↑1152921504606846976 / 2 ^ 60
      exact (mul_le_one₀ z1 (abs_nonneg _) (abs_sub_le_of_nonneg_of_le hc.1 hc.2 hV.1 hV.2)).trans (by norm_num)
    --> h : ¬u = 0  ⊢ |z * (c - V)| ≤ ↑0 / 2 ^ 60
    · simp [hu h]
  rw [abs_le] at a hZ hD
  --> hZ : -4 ≤ Z - 2 ^ 180 * z ∧ Z - 2 ^ 180 * z ≤ 4;  hD : -4 ≤ V * Z - D ∧ V * Z - D ≤ 4
  --> a : -(… / 2 ^ 60) ≤ z * (c - V) ∧ z * (c - V) ≤ ↑(if u = 0 then 1152921504606846976 else 0) / 2 ^ 60
  generalize (if u = 0 then 1152921504606846976 else 0) = F at a ⊢
  --> F : ℕ;  a : -(↑F / 2 ^ 60) ≤ z * (c - V) ∧ z * (c - V) ≤ ↑F / 2 ^ 60
  --> ⊢ 2 ^ 180 * ((2 * ↑p - 1) * (z * c)) ≤ (2 * ↑p - 1) * D + 8 + 2 ^ 120 * ↑F
  interval_cases p <;> push_cast
  --> hp : 0 < 2  ⊢ 2 ^ 180 * ((2 * 0 - 1) * (z * c)) ≤ (2 * 0 - 1) * D + 8 + 2 ^ 120 * ↑F
  · linarith only [a.1, hD.1, hV.2, mul_le_mul_of_nonneg_left hZ.2 hV.1]
  --> hp : 1 < 2  ⊢ 2 ^ 180 * ((2 * 1 - 1) * (z * c)) ≤ (2 * 1 - 1) * D + 8 + 2 ^ 120 * ↑F
  · linarith only [a.2, hD.2, hV.2, mul_le_mul_of_nonneg_left hZ.1 hV.1]

theorem rest_sign (C : C1) (σ : ℤ → Bool) (k : ℕ) :
    rest σ k = rest σ (k + 1) + (2 * ((upos σ 1 k % 2 + c_up + 1) % 2 : ℕ) - 1) * (zt ^ k * ct (past σ k)) := by
  rw [C.rest_step, turn]
  --> ⊢ rest σ (k + 1) + sg * (2 * ↑(upos σ 1 k % 2) - 1) * (zt ^ k * ct (past σ ↑k)) = …
  rcases Nat.mod_two_eq_zero_or_one (upos σ 1 k) with e | e <;> rcases sg_cases C.par with ⟨a, b⟩ | ⟨a, b⟩ <;> rw [e, a, b] <;> norm_num

theorem run_spec (C : C1) (σ : ℤ → Bool) (r k m q h a0 a1 a2 : ℕ) (hr : r < 60) (hm : m ≤ 60) (hq : q < 2 ^ 60)
    (hb : ∀ i ≤ r, q.testBit (59 - i) = σ (k + i)) :
    2 ^ 180 * (rest σ k - rest σ (k + 1 + r)) + c_big a0 a1 a2 ≤ c_run r k m (code σ k m) q ((turn σ k + c_up + 1) % 2) h a0 a1 a2 := by
  induction r using Nat.strong_induction_on generalizing k m q h a0 a1 a2 with | _ r ih
  --> ih : ∀ m < r, ∀ (k m_1 q h a0 a1 a2 : ℕ), m < 60 → m_1 ≤ 60 → q < 2 ^ 60 → (∀ i ≤ m, q.testBit (59 - i) = σ (↑k + ↑i)) → 2 ^ 180 * (rest σ k - rest σ (k + 1 + m)) + c_big a0 a1 a2 ≤ c_run m k m_1 (code σ (↑k) m_1) q ((turn σ k + c_up + 1) % 2) h a0 a1 a2
  rw [c_run.eq_def]
  extract_lets g0 g1 g2 g3 g4 g5 g6 g7 g8 g9 s p t live u V v2 g A B Z c1 c3 c5 d0 d1 d2 b2 b1 b0
  --> g0 g1 g2 g3 g4 g5 g6 : ℕ → ℕ;  g7 g8 g9 : ℕ → ℕ → ℕ;  s p t : ℕ;  live : ℕ → ℕ
  --> u V v2 g A B Z c1 c3 c5 d0 d1 d2 b2 b1 b0 : ℕ
  --> ⊢ … ≤ if r = 0 then c_big b0 (b1 % 1152921504606846976) (b2 % 1152921504606846976) else c_run (r - 1) (k + 1) (min (m + 1) 60) ((s + 2 * code σ (↑k) m) % 1152921504606846976) (q * 2 % 1152921504606846976) p g b0 (b1 % 1152921504606846976) (b2 % 1152921504606846976)
  have hs : s = (σ k).toNat := by
    rw [← add_zero (k : ℤ), ← Nat.cast_zero, ← hb 0 r.zero_le, Nat.toNat_testBit]
    --> ⊢ s = q / 2 ^ (59 - 0) % 2
    exact (Nat.mod_eq_of_lt (Nat.div_lt_of_lt_mul hq)).symm
  have hp : p = (turn σ (k + 1) + c_up + 1) % 2 := by
    rw [turn_succ, ← hs]
    --> ⊢ p = ((turn σ k + s) % 2 + c_up + 1) % 2
    show ((turn σ k + c_up + 1) % 2 + s) % 2 = _
    --> ⊢ ((turn σ k + c_up + 1) % 2 + s) % 2 = ((turn σ k + s) % 2 + c_up + 1) % 2
    generalize s = s'
    --> s' : ℕ  ⊢ ((turn σ k + c_up + 1) % 2 + s') % 2 = ((turn σ k + s') % 2 + c_up + 1) % 2
    clear * -
    omega
  have hV : V = c_top (c_who u) := (ite_self _).trans (rec_eq u).2.2.2
  have hv : v2 = c_low (c_who u) := (congrArg (· / 64) (ite_self _)).trans (rec_eq u).2.2.1
  have pr : |_ * c_big A B Z - c_big d0 d1 d2| ≤ 4 :=
    product (V := V) (v2 := v2) (c1 := c1) (c3 := c3) (c5 := c5) (hv ▸ low_lt _) (C.par.2.1 _ (Nat.lt_succ_of_le (min_le_right _ _))).2.1 rfl rfl rfl rfl rfl rfl
  --> pr : |(↑V / 2 ^ 60 + ↑v2 / 2 ^ 90) * c_big A B Z - c_big d0 d1 d2| ≤ 4
  have ca := carry (b0 := b0) (b1 := b1) (b2 := b2) rfl rfl rfl
  --> ca : c_big (a0 + if u = 0 then 1152921504606846976 else 0) a1 a2 + (2 * ↑p - 1) * c_big d0 d1 d2 + 8 ≤ c_big b0 (b1 % 1152921504606846976) (b2 % 1152921504606846976)
  have ht : Slot σ k t := by
    simp only [t, g0, c_hop]
    --> ⊢ Slot σ (↑k) (if m < 20 then 0 else c_node 20 (code σ (↑k) m % 1048576))
    split_ifs with c
    --> c : m < 20  ⊢ Slot σ (↑k) 0
    · exact absurd rfl
    --> c : ¬m < 20  ⊢ Slot σ (↑k) (c_node 20 (code σ (↑k) m % 1048576))
    · rw [show code σ k m % 1048576 = _ from code_mod σ k (not_lt.1 c)]; /-> ⊢ Slot σ (↑k) (c_node 20 (code σ (↑k) 20)) -/ exact node_spec C.K (by decide)
  have hu : Slot σ k u := by
    simp only [u, live, g1, g2, g3, c_rec, rec_eq]
    --> ⊢ Slot σ (↑k) (if t = 0 then if c_exitlen (c_who h) ≤ m ∧ code σ (↑k) m % k_pow (c_exitlen (c_who h)) = c_exit (c_who h) then h else c_node m (code σ (↑k) m) else t)
    split_ifs with c d
    --> c : t = 0
    --> d : c_exitlen (c_who h) ≤ m ∧ code σ (↑k) m % k_pow (c_exitlen (c_who h)) = c_exit (c_who h)
    --> ⊢ Slot σ (↑k) h
    exacts [fun _ => exit_spec C.K hm d.1 d.2, node_spec C.K hm, ht]
  have hz : |c_big A B Z - _| ≤ 4 := c_zr_near C.par k
  --> hz : |c_big A B Z - 2 ^ 180 * zt ^ k| ≤ 4
  clear_value g0 g1 g2 g3 g4 g5 g6 g7 g8 g9 s p t live u V v2 g A B Z c1 c3 c5 d0 d1 d2 b2 b1 b0
  rw [hV, hv] at pr
  --> pr : |(↑(c_top (c_who u)) / 2 ^ 60 + ↑(c_low (c_who u)) / 2 ^ 90) * c_big A B Z - c_big d0 d1 d2| ≤ 4
  have z0 := (zt_pos C.par).le
  --> z0 : 0 ≤ zt
  have te := term_le (p := p) (by omega) (ct_mem _) (val_unit _) (pow_nonneg z0 k) (pow_le_one₀ z0 ((zt_le C.par).trans (by norm_num))) hu hz pr
  --> te : 2 ^ 180 * ((2 * ↑p - 1) * (zt ^ k * ct (past σ ↑k))) ≤ (2 * ↑p - 1) * c_big d0 d1 d2 + 8 + 2 ^ 120 * ↑(if u = 0 then 1152921504606846976 else 0)
  have st : 2 ^ 180 * (rest σ k - rest σ (k + 1)) + c_big a0 a1 a2 ≤ c_big b0 (b1 % 1152921504606846976) (b2 % 1152921504606846976) := by
    rw [c_big_eq, Nat.cast_add] at ca
    --> ca : 2 ^ 120 * (↑a0 + ↑(if u = 0 then 1152921504606846976 else 0)) + 2 ^ 60 * ↑a1 + ↑a2 + (2 * ↑p - 1) * c_big d0 d1 d2 + 8 ≤ …
    rw [rest_sign C σ k, ← turn, ← hp, c_big_eq]
    --> ⊢ 2 ^ 180 * (rest σ (k + 1) + (2 * ↑p - 1) * (zt ^ k * ct (past σ ↑k)) - rest σ (k + 1)) + (2 ^ 120 * ↑a0 + 2 ^ 60 * ↑a1 + ↑a2) ≤ …
    linear_combination te + ca
  obtain _ | r := r
  --> ih : ∀ m < 0, ∀ (k m_1 q h a0 a1 a2 : ℕ), m < 60 → m_1 ≤ 60 → q < 2 ^ 60 → (∀ i ≤ m, q.testBit (59 - i) = σ (↑k + ↑i)) → 2 ^ 180 * (rest σ k - rest σ (k + 1 + m)) + c_big a0 a1 a2 ≤ c_run m k m_1 (code σ (↑k) m_1) q ((turn σ k + c_up + 1) % 2) h a0 a1 a2
  --> hr : 0 < 60;  hb : ∀ i ≤ 0, q.testBit (59 - i) = σ (↑k + ↑i)
  --> ⊢ 2 ^ 180 * (rest σ k - rest σ (k + 1 + 0)) + c_big a0 a1 a2 ≤ if 0 = 0 then … else c_run (0 - 1) (k + 1) (min (m + 1) 60) … (q * 2 % 1152921504606846976) p g b0 (b1 % 1152921504606846976) (b2 % 1152921504606846976)
  · exact st
  --> ih : ∀ m < r + 1, …;  hr : r + 1 < 60;  hb : ∀ i ≤ r + 1, q.testBit (59 - i) = σ (↑k + ↑i)
  --> ⊢ 2 ^ 180 * (rest σ k - rest σ (k + 1 + (r + 1))) + c_big a0 a1 a2 ≤ if r + 1 = 0 then … else c_run (r + 1 - 1) (k + 1) (min (m + 1) 60) … (q * 2 % 1152921504606846976) p g b0 (b1 % 1152921504606846976) (b2 % 1152921504606846976)
  rw [if_neg r.succ_ne_zero, Nat.add_sub_cancel, hs, ← code_step, show code σ _ _ % 1152921504606846976 = _ from code_min σ _ _ 60, hp]
  --> ⊢ … ≤ c_run r (k + 1) (min (m + 1) 60) (code σ (↑k + 1) (min (m + 1) 60)) (q * 2 % 1152921504606846976) ((turn σ (k + 1) + c_up + 1) % 2) g b0 (b1 % 1152921504606846976) (b2 % 1152921504606846976)
  refine le_trans ?_ (ih r r.lt_succ_self (k + 1) _ _ _ _ _ _ (by omega) (min_le_right _ _) (Nat.mod_lt _ (by omega)) fun i hi => ?_)
  --> ⊢ … ≤ 2 ^ 180 * (rest σ (k + 1) - rest σ (k + 1 + 1 + r)) + c_big b0 (b1 % 1152921504606846976) (b2 % 1152921504606846976)
  · rw [show k + 1 + 1 + r = k + 1 + (r + 1) by omega]
    --> ⊢ … ≤ 2 ^ 180 * (rest σ (k + 1) - rest σ (k + 1 + (r + 1))) + …
    linear_combination st
  --> i : ℕ;  hi : i ≤ r  ⊢ (q * 2 % 1152921504606846976).testBit (59 - i) = σ (↑(k + 1) + ↑i)
  · show (q * 2 ^ 1 % 2 ^ 60).testBit _ = _
    --> ⊢ (q * 2 ^ 1 % 2 ^ 60).testBit (59 - i) = σ (↑(k + 1) + ↑i)
    rw [Nat.testBit_mod_two_pow, Nat.testBit_mul_two_pow, decide_eq_true (by omega), decide_eq_true (by omega), Nat.sub_sub, hb _ (by omega)]
    --> ⊢ (true && (true && σ (↑k + ↑(i + 1)))) = σ (↑(k + 1) + ↑i)
    exact congrArg σ (by omega)

theorem piece_spec (C : C1) (hr : r ≤ 60) (hm : m ≤ 60) (hx : code σ (k + r) r = x % 2 ^ r) (he : e % 2 = turn σ k % 2) (h : ℕ) :
    2 ^ 180 * (rest σ k - rest σ (k + r)) + c_four ≤ c_piece r k m (code σ k m) x e h := by
  unfold c_piece k_pow
  --> ⊢ … ≤ if r = 0 then 4 * c_one else c_run (r - 1) k m (code σ (↑k) m) (x % 2 ^ r * 2 ^ (60 - r)) ((e + c_up + 1) % 2) h 4611686018427387904 0 0
  obtain _ | r := r
  --> hr : 0 ≤ 60;  hx : code σ (↑k + ↑0) 0 = x % 2 ^ 0
  --> ⊢ 2 ^ 180 * (rest σ k - rest σ (k + 0)) + c_four ≤ if 0 = 0 then 4 * c_one else c_run (0 - 1) k m (code σ (↑k) m) (x % 2 ^ 0 * 2 ^ (60 - 0)) ((e + c_up + 1) % 2) h 4611686018427387904 0 0
  · simp [c_four]
  --> hr : r + 1 ≤ 60;  hx : code σ (↑k + ↑(r + 1)) (r + 1) = x % 2 ^ (r + 1)
  --> ⊢ 2 ^ 180 * (rest σ k - rest σ (k + (r + 1))) + c_four ≤ if r + 1 = 0 then 4 * c_one else c_run (r + 1 - 1) k m (code σ (↑k) m) (x % 2 ^ (r + 1) * 2 ^ (60 - (r + 1))) ((e + c_up + 1) % 2) h 4611686018427387904 0 0
  rw [if_neg r.succ_ne_zero, ← hx, show (e + c_up + 1) % 2 = (turn σ k + c_up + 1) % 2 by omega]
  --> ⊢ … ≤ c_run (r + 1 - 1) k m (code σ (↑k) m) (code σ (↑k + ↑(r + 1)) (r + 1) * 2 ^ (60 - (r + 1))) ((turn σ k + c_up + 1) % 2) h 4611686018427387904 0 0
  refine le_trans ?_ (run_spec C σ r k m _ h _ _ _ hr hm ?_ fun i hi => ?_)
  --> ⊢ … ≤ 2 ^ 180 * (rest σ k - rest σ (k + 1 + r)) + c_big 4611686018427387904 0 0
  · rw [c_big_eq, c_four, c_one_eq, add_right_comm k]; /-> ⊢ … + 4 * 2 ^ 180 ≤ 2 ^ 180 * (rest σ k - rest σ (k + r + 1)) + (2 ^ 120 * ↑4611686018427387904 + 2 ^ 60 * ↑0 + ↑0) -/ norm_num [add_assoc]
  --> ⊢ code σ (↑k + ↑(r + 1)) (r + 1) * 2 ^ (60 - (r + 1)) < 2 ^ 60
  · rw [← pow_mul_pow_sub 2 hr]
    --> ⊢ code σ (↑k + ↑(r + 1)) (r + 1) * 2 ^ (60 - (r + 1)) < 2 ^ (r + 1) * 2 ^ (60 - (r + 1))
    exact Nat.mul_lt_mul_of_pos_right (code_lt ..) (by positivity)
  --> i : ℕ;  hi : i ≤ r
  --> ⊢ (code σ (↑k + ↑(r + 1)) (r + 1) * 2 ^ (60 - (r + 1))).testBit (59 - i) = σ (↑k + ↑i)
  · rw [Nat.testBit_mul_two_pow, decide_eq_true (by omega), testBit_code (by omega)]
    --> ⊢ (true && σ (↑k + ↑(r + 1) - 1 - ↑(59 - i - (60 - (r + 1))))) = σ (↑k + ↑i)
    exact congrArg σ (by omega)

noncomputable def rests (σ : ℤ → Bool) (k : ℕ) : ℝ := 2 ^ 179 * (rest (update σ 0 false) k + rest (update σ 0 true) k)

theorem both_spec (C : C1) (hσ : IsRef σ) (hv : v < k_size) (h : KAt σ v) (hr : r ≤ 60) (hk : k + r ≤ k_n v + 1) :
    rests σ k - rests σ (k + r) + c_four ≤ c_both v k r := by
  delta c_both
  --> ⊢ … ≤ have q := c_upos v (k - 1); have y := c_syms q; have x := c_syms (c_upos v (k + r - 1)); have w := k_word v; have one := fun s => c_piece r k (min (k_len v + k) 60) (c_code w s k y) (c_code w s (k + r) x) (if k = 0 then s else q % 2) (if k = 0 then c_slot v else 0); if k ≤ c_depth then (one 0 + one 1) * 0.5 else one 0
  extract_lets q y x w one
  --> q y x w : ℕ;  one : ℕ → ℝ
  --> ⊢ rests σ k - rests σ (k + r) + c_four ≤ if k ≤ c_depth then (one 0 + one 1) * 0.5 else one 0
  have a (s : Bool) : 2 ^ 180 * (rest (update σ 0 s) k - rest (update σ 0 s) (k + r)) + c_four ≤ one s.toNat := by
    simp only [one, q, y, x, w]
    --> ⊢ … ≤ c_piece r k (min (k_len v + k) 60) (c_code (k_word v) s.toNat k (c_syms (c_upos v (k - 1)))) (c_code (k_word v) s.toNat (k + r) (c_syms (c_upos v (k + r - 1)))) (if k = 0 then s.toNat else c_upos v (k - 1) % 2) (if k = 0 then c_slot v else 0)
    rw [code_eq C hσ hv h s hk, code_eq C hσ hv h s (by omega)]
    --> ⊢ … ≤ c_piece r k (min (k_len v + k) 60) (code (update σ 0 s) (↑k) (min (k_len v + k) 60)) (code (update σ 0 s) (↑(k + r)) (min (k_len v + (k + r)) 60)) … (if k = 0 then c_slot v else 0)
    refine piece_spec C hr (min_le_right _ _) (code_mod _ _ (by omega)).symm ?_ _
    --> ⊢ (if k = 0 then s.toNat else c_upos v (k - 1) % 2) % 2 = turn (update σ 0 s) k % 2
    obtain _ | k := k
    --> hk : 0 + r ≤ k_n v + 1
    --> ⊢ (if 0 = 0 then s.toNat else c_upos v (0 - 1) % 2) % 2 = turn (update σ 0 s) 0 % 2
    · simp [turn]
    --> hk : k + 1 + r ≤ k_n v + 1
    --> ⊢ (if k + 1 = 0 then s.toNat else c_upos v (k + 1 - 1) % 2) % 2 = turn (update σ 0 s) (k + 1) % 2
    · rw [if_neg k.succ_ne_zero, upos_eq C.K hσ hv h (by omega), turn, upos_update, Nat.add_sub_cancel]; /-> ⊢ upos σ 1 k % 2 ^ 61 % 2 % 2 = upos σ 1 k % 2 % 2 -/ omega
  clear_value one
  have a0 : _ ≤ one 0 := a false
  --> a0 : 2 ^ 180 * (rest (update σ 0 false) k - rest (update σ 0 false) (k + r)) + c_four ≤ one 0
  have a1 : _ ≤ one 1 := a true
  --> a1 : 2 ^ 180 * (rest (update σ 0 true) k - rest (update σ 0 true) (k + r)) + c_four ≤ one 1
  unfold rests
  --> ⊢ 2 ^ 179 * (rest (update σ 0 false) k + rest (update σ 0 true) k) - 2 ^ 179 * (rest (update σ 0 false) (k + r) + rest (update σ 0 true) (k + r)) + c_four ≤ …
  split_ifs with c
  --> c : k ≤ c_depth  ⊢ … ≤ (one 0 + one 1) * 0.5
  · linear_combination a0 / 2 + a1 / 2
  --> c : ¬k ≤ c_depth
  --> ⊢ 2 ^ 179 * (rest (update σ 0 false) k + rest (update σ 0 true) k) - 2 ^ 179 * (rest (update σ 0 false) (k + r) + rest (update σ 0 true) (k + r)) + c_four ≤ one 0
  obtain _ | k := k
  --> hk : 0 + r ≤ k_n v + 1
  --> a : ∀ (s : Bool), 2 ^ 180 * (rest (update σ 0 s) 0 - rest (update σ 0 s) (0 + r)) + c_four ≤ one s.toNat
  --> a0 : 2 ^ 180 * (rest (update σ 0 false) 0 - rest (update σ 0 false) (0 + r)) + c_four ≤ one 0
  --> a1 : 2 ^ 180 * (rest (update σ 0 true) 0 - rest (update σ 0 true) (0 + r)) + c_four ≤ one 1
  --> c : ¬0 ≤ c_depth
  --> ⊢ 2 ^ 179 * (rest (update σ 0 false) 0 + rest (update σ 0 true) 0) - 2 ^ 179 * (rest (update σ 0 false) (0 + r) + rest (update σ 0 true) (0 + r)) + c_four ≤ one 0
  · omega
  --> hk : k + 1 + r ≤ k_n v + 1
  --> a : ∀ (s : Bool), 2 ^ 180 * (rest (update σ 0 s) (k + 1) - rest (update σ 0 s) (k + 1 + r)) + c_four ≤ one s.toNat
  --> a0 : 2 ^ 180 * (rest (update σ 0 false) (k + 1) - rest (update σ 0 false) (k + 1 + r)) + c_four ≤ one 0
  --> a1 : 2 ^ 180 * (rest (update σ 0 true) (k + 1) - rest (update σ 0 true) (k + 1 + r)) + c_four ≤ one 1
  --> c : ¬k + 1 ≤ c_depth
  --> ⊢ 2 ^ 179 * (rest (update σ 0 false) (k + 1) + rest (update σ 0 true) (k + 1)) - 2 ^ 179 * (rest (update σ 0 false) (k + 1 + r) + rest (update σ 0 true) (k + 1 + r)) + c_four ≤ one 0
  simp only [add_right_comm k, rest, C.ctail_update _ (show _ ≤ k by omega), C.ctail_update _ (show _ ≤ k + r by omega)] at a0 ⊢
  --> a0 : 2 ^ 180 * (ctail σ k - ctail σ (k + r)) + c_four ≤ one 0
  --> ⊢ 2 ^ 179 * (ctail σ k + ctail σ k) - 2 ^ 179 * (ctail σ (k + r) + ctail σ (k + r)) + c_four ≤ one 0
  linear_combination a0

theorem span_spec (C : C1) (hσ : IsRef σ) (hv : v < k_size) (h : KAt σ v) (hk : k + r ≤ k_n v + 1) :
    rests σ k - rests σ (k + r) + c_four ≤ c_span r k v := by
  fun_induction c_span r k v with
  --> c : r ≤ 60  ⊢ rests σ k - rests σ (k + r) + c_four ≤ c_both v k r
  | case1 r k c => exact both_spec C hσ hv h c hk
  | case2 r k c ih =>
    --> c : ¬r ≤ 60
    --> ih : k + 60 + (r - 60) ≤ k_n v + 1 → rests σ (k + 60) - rests σ (k + 60 + (r - 60)) + c_four ≤ c_span (r - 60) (k + 60) v
    --> ⊢ rests σ k - rests σ (k + r) + c_four ≤ c_both v k 60 + c_span (r - 60) (k + 60) v - c_four
    rw [show k + 60 + (r - 60) = k + r by omega] at ih
    --> ih : k + r ≤ k_n v + 1 → rests σ (k + 60) - rests σ (k + r) + c_four ≤ c_span (r - 60) (k + 60) v
    linear_combination ih hk + both_spec C hσ hv h (k := k) le_rfl (by omega)

theorem rest_le (C : C1) (σ : ℤ → Bool) (k : ℕ) : |rest σ k| ≤ 10 / 3 := by
  have s : |sg| = 1 := by rcases sg_cases C.par with h | h <;> simp [h.2]
  have z0 := (zt_pos C.par).le
  --> z0 : 0 ≤ zt
  obtain _ | k := k
  --> ⊢ |rest σ 0| ≤ 10 / 3
  · have := C.theta_le σ 0
    --> this : |theta zt ct σ 0| ≤ 10 / 3
    rw [C.theta_step, abs_mul, abs_sub_comm] at this
    --> this : |sgn (σ 0)| * |zt * theta zt ct σ (0 + 1) - ct (past σ 0)| ≤ 10 / 3
    rwa [rest, abs_mul, s, ← show |sgn (σ 0)| = 1 by cases σ 0 <;> simp [sgn]]
  --> ⊢ |rest σ (k + 1)| ≤ 10 / 3
  have o : |ori σ 1 k| = 1 := by rw [ori_eq_upos]; /-> ⊢ |1 - 2 * ↑(upos σ 1 k % 2)| = 1 -/ rcases Nat.mod_two_eq_zero_or_one (upos σ 1 k) with e | e <;> norm_num [e]
  simp only [rest, ctail, abs_mul, s, o, one_mul, mul_one, abs_pow, abs_of_nonneg z0]
  --> ⊢ zt ^ (k + 1) * |theta zt ct σ (↑k + 1)| ≤ 10 / 3
  exact (mul_le_of_le_one_left (abs_nonneg _) (pow_le_one₀ z0 (by linarith [zt_le C.par]))).trans (C.theta_le _ _)

theorem rest_sub (C : C1) (σ : ℤ → Bool) (k l : ℕ) : 2 ^ 180 * (rest σ k - rest σ l) ≤ 2 * c_four := by
  rw [c_four, c_one_eq]
  --> ⊢ 2 ^ 180 * (rest σ k - rest σ l) ≤ 2 * (4 * 2 ^ 180)
  linarith only [(abs_le.1 (rest_le C σ k)).2, (abs_le.1 (rest_le C σ l)).1]

def Item (σ : ℤ → Bool) (t : ℕ) (S : ℝ) : Prop :=
  t / 64 < k_size → KAt σ (t / 64) → rests σ (t % 64) - rests σ (k_n (t / 64) + 1) + c_B * c_one ≤ S

theorem Item.huge (C : C1) (t : ℕ) : Item σ t (c_huge + 0) := fun _ _ => by
  --> ⊢ rests σ (t % 64) - rests σ (k_n (t / 64) + 1) + c_B * c_one ≤ c_huge + 0
  unfold rests c_huge
  --> ⊢ 2 ^ 179 * (rest (update σ 0 false) (t % 64) + rest (update σ 0 true) (t % 64)) - 2 ^ 179 * (rest (update σ 0 false) (k_n (t / 64) + 1) + rest (update σ 0 true) (k_n (t / 64) + 1)) + c_B * c_one ≤ 2 * c_four + c_B * c_one + 0
  have a (s : Bool) := rest_sub C (update σ 0 s) (t % 64) (k_n (t / 64) + 1)
  --> a : ∀ (s : Bool), 2 ^ 180 * (rest (update σ 0 s) (t % 64) - rest (update σ 0 s) (k_n (t / 64) + 1)) ≤ 2 * c_four
  linear_combination a false / 2 + a true / 2

theorem Item.extend (C : C1) (hσ : IsRef σ) {S : ℝ} (t : ℕ) (i : x ≠ 0 → Item σ x (S + 2 * c_four)) : Item σ t (c_extend t x S) := by
  simp only [c_extend]
  --> ⊢ Item σ t (if x ≠ 0 ∧ t % 64 ≤ x % 64 ∧ x % 64 ≤ k_n (t / 64) + 1 ∧ k_n (x / 64) ≤ k_n (t / 64) ∧ x / 64 < k_size ∧ k_len (x / 64) ≤ k_len (t / 64) ∧ k_word (t / 64) % k_pow (k_len (x / 64)) = k_word (x / 64) then c_span (x % 64 - t % 64) (t % 64) (t / 64) + S + c_span (k_n (t / 64) - k_n (x / 64)) (k_n (x / 64) + 1) (t / 64) else c_huge + 0)
  split_ifs with c
  swap; /-> c : ¬(x ≠ 0 ∧ t % 64 ≤ x % 64 ∧ x % 64 ≤ k_n (t / 64) + 1 ∧ k_n (x / 64) ≤ k_n (t / 64) ∧ x / 64 < k_size ∧ k_len (x / 64) ≤ k_len (t / 64) ∧ k_word (t / 64) % k_pow (k_len (x / 64)) = k_word (x / 64))  ⊢ Item σ t (c_huge + 0) -/ exact .huge C t
  --> c : x ≠ 0 ∧ t % 64 ≤ x % 64 ∧ x % 64 ≤ k_n (t / 64) + 1 ∧ k_n (x / 64) ≤ k_n (t / 64) ∧ x / 64 < k_size ∧ k_len (x / 64) ≤ k_len (t / 64) ∧ k_word (t / 64) % k_pow (k_len (x / 64)) = k_word (x / 64)
  --> ⊢ Item σ t (… + …)
  intro hv h
  --> hv : t / 64 < k_size;  h : KAt σ (t / 64)
  --> ⊢ rests σ (t % 64) - rests σ (k_n (t / 64) + 1) + c_B * c_one ≤ … + …
  obtain ⟨c0, c1, c2, c3, c4, c5, c6⟩ := c
  --> c0 : x ≠ 0;  c1 : t % 64 ≤ x % 64;  c2 : x % 64 ≤ k_n (t / 64) + 1;  c3 : k_n (x / 64) ≤ k_n (t / 64)
  --> c4 : x / 64 < k_size;  c5 : k_len (x / 64) ≤ k_len (t / 64)
  --> c6 : k_word (t / 64) % k_pow (k_len (x / 64)) = k_word (x / 64)
  have a := i c0 c4 (by rw [KAt, ← code_mod σ 0 c5, h]; /-> ⊢ k_word (t / 64) % 2 ^ k_len (x / 64) = k_word (x / 64) -/ exact c6)
  --> a : rests σ (x % 64) - rests σ (k_n (x / 64) + 1) + c_B * c_one ≤ S + 2 * c_four
  have b := span_spec C hσ hv h (k := t % 64) (r := x % 64 - t % 64) (by omega)
  --> b : rests σ (t % 64) - rests σ (t % 64 + (x % 64 - t % 64)) + c_four ≤ c_span (x % 64 - t % 64) (t % 64) (t / 64)
  have c := span_spec C hσ hv h (k := k_n (x / 64) + 1) (r := k_n (t / 64) - k_n (x / 64)) (by omega)
  --> c : rests σ (k_n (x / 64) + 1) - rests σ (k_n (x / 64) + 1 + (k_n (t / 64) - k_n (x / 64))) + c_four ≤ c_span (k_n (t / 64) - k_n (x / 64)) (k_n (x / 64) + 1) (t / 64)
  rw [Nat.add_sub_cancel' c1] at b
  --> b : rests σ (t % 64) - rests σ (x % 64) + c_four ≤ c_span (x % 64 - t % 64) (t % 64) (t / 64)
  rw [add_right_comm, Nat.add_sub_cancel' c3] at c
  --> c : rests σ (k_n (x / 64) + 1) - rests σ (k_n (t / 64) + 1) + c_four ≤ …
  linear_combination a + b + c

theorem item1 (C : C1) (hσ : IsRef σ) (i : ℕ) : c_item1 i ≠ 0 → Item σ (c_item1 i) (c_sum1 i + 2 * c_four) := by
  delta c_sum1
  --> ⊢ c_item1 i ≠ 0 → Item σ (c_item1 i) ((have t := c_item1 i; if t = 0 then 0 else if t % 64 ≤ k_n (t / 64) + 1 then c_span (k_n (t / 64) + 1 - t % 64) (t % 64) (t / 64) + c_B * c_one - 3 * c_four else c_B * c_one) + 2 * c_four)
  generalize c_item1 i = t
  --> t : ℕ  ⊢ t ≠ 0 → Item σ t ((have t := t; …) + 2 * c_four)
  intro h0 hv h
  --> h0 : t ≠ 0;  hv : t / 64 < k_size;  h : KAt σ (t / 64)
  --> ⊢ rests σ (t % 64) - rests σ (k_n (t / 64) + 1) + c_B * c_one ≤ … + 2 * c_four
  simp only [if_neg h0]
  --> ⊢ … ≤ (if t % 64 ≤ k_n (t / 64) + 1 then … else c_B * c_one) + 2 * c_four
  split_ifs with c
  --> c : t % 64 ≤ k_n (t / 64) + 1  ⊢ … ≤ … + 2 * c_four
  · have := span_spec C hσ hv h (Nat.add_sub_cancel' c).le
    --> this : rests σ (t % 64) - rests σ (t % 64 + (k_n (t / 64) + 1 - t % 64)) + c_four ≤ c_span (k_n (t / 64) + 1 - t % 64) (t % 64) (t / 64)
    rw [Nat.add_sub_cancel' c] at this
    --> this : rests σ (t % 64) - rests σ (k_n (t / 64) + 1) + c_four ≤ c_span (k_n (t / 64) + 1 - t % 64) (t % 64) (t / 64)
    linear_combination this
  --> c : ¬t % 64 ≤ k_n (t / 64) + 1
  --> ⊢ rests σ (t % 64) - rests σ (k_n (t / 64) + 1) + c_B * c_one ≤ c_B * c_one + 2 * c_four
  · exact (Item.huge C t hv h).trans_eq (by rw [c_huge]; /-> ⊢ 2 * c_four + c_B * c_one + 0 = c_B * c_one + 2 * c_four -/ ring)

theorem item2 (C : C1) (hσ : IsRef σ) (i : ℕ) : c_item2 i ≠ 0 → Item σ (c_item2 i) (c_sum2 i + 2 * c_four) := by
  delta c_sum2
  --> ⊢ c_item2 i ≠ 0 → Item σ (c_item2 i) ((have t := c_item2 i; have j := if t = 0 then 0 else c_back1 i; if t = 0 then 0 else c_extend t (c_item1 j) (c_sum1 j) - 2 * c_four) + 2 * c_four)
  generalize c_item2 i = t
  --> t : ℕ  ⊢ t ≠ 0 → Item σ t ((have t := t; …) + 2 * c_four)
  intro h0
  --> h0 : t ≠ 0
  simp only [if_neg h0, sub_add_cancel]
  --> ⊢ Item σ t (c_extend t (c_item1 (c_back1 i)) (c_sum1 (c_back1 i)))
  exact .extend C hσ t (item1 C hσ _)

theorem info_spec (C : C1) (hσ : IsRef σ) (hv : v < k_size) (h : KAt σ v) : c_info v / 16777216 % 256 = k_n v ∧
    (c_info v % 16777216 ≠ 0 → c_leaf (c_info v % 16777216 - 1) = v) ∧ (Facts_C_NumAut → CSt 5 σ (k_n v + 1) (c_info v / 4294967296)) := by
  obtain ⟨i, q, e, l, a⟩ : ∃ i q, c_info v = i + 16777216 * (k_n v + 256 * q) ∧ i < 16777216 ∧ (i ≠ 0 → c_leaf (i - 1) = v) ∧
      (Facts_C_NumAut → CSt 5 σ (k_n v + 1) q) := by
    delta c_info c_blank
    --> ⊢ ∃ i q, (have i := (c_rank v + 1) % 16777216; have n := k_n v; if c_kids v = 0 ∧ c_leaf (i - 1) = v then i + 16777216 * (n + 256 * c_state 5 (min n 60) (c_syms (c_upos v n))) else 16777216 * (n + 256 * c_root 5)) = i + 16777216 * (k_n v + 256 * q) ∧ …
    dsimp only
    --> ⊢ ∃ i q, (if c_kids v = 0 ∧ c_leaf ((c_rank v + 1) % 16777216 - 1) = v then (c_rank v + 1) % 16777216 + 16777216 * (k_n v + 256 * c_state 5 (min (k_n v) 60) (c_syms (c_upos v (k_n v)))) else 16777216 * (k_n v + 256 * c_root 5)) = i + 16777216 * (k_n v + 256 * q) ∧ …
    split_ifs with c
    --> c : c_kids v = 0 ∧ c_leaf ((c_rank v + 1) % 16777216 - 1) = v
    --> ⊢ ∃ i q, … = i + 16777216 * (k_n v + 256 * q) ∧ …
    · exact ⟨_, _, rfl, Nat.mod_lt _ (by omega), fun _ => c.2, fun A => .of_code A (by omega) (by rw [upos_eq C.K hσ hv h le_rfl, syms_upos])⟩
    --> c : ¬(c_kids v = 0 ∧ c_leaf ((c_rank v + 1) % 16777216 - 1) = v)
    --> ⊢ ∃ i q, 16777216 * (k_n v + 256 * c_root 5) = i + 16777216 * (k_n v + 256 * q) ∧ …
    · exact ⟨0, _, (zero_add _).symm, by omega, absurd rfl, fun A => .root A (by omega)⟩
  have := C.K.n_le v hv
  --> this : k_n v ≤ 180
  rw [show c_info v % 16777216 = i by omega, show c_info v / 4294967296 = q by omega]
  --> ⊢ c_info v / 16777216 % 256 = k_n v ∧ (i ≠ 0 → c_leaf (i - 1) = v) ∧ (Facts_C_NumAut → CSt 5 σ (↑(k_n v) + 1) q)
  exact ⟨by omega, a⟩

theorem bit_spec (hr : r < 60) {b : ℕ} (h : upos σ 1 (k + 1 + r) % 2 ^ 61 / 2 ^ r = b) :
    b % 2 = upos σ 1 (k + 1) % 2 ∧ (b + b / 2) % 2 = (σ (k + 1)).toNat := by
  rw [show 61 = r + (2 + (59 - r)) by omega, pow_add, Nat.mod_mul_right_div_self, upos_div, pow_add] at h
  --> h : upos σ 1 (k + 1) % (2 ^ 2 * 2 ^ (59 - r)) = b
  have e := (Nat.mod_mul_right_mod ..).symm.trans (congrArg (· % 2 ^ 2) h)
  --> e : upos σ 1 (k + 1) % 2 ^ 2 = b % 2 ^ 2
  have := (σ (k + 1)).toNat_lt
  --> this : (σ (↑k + 1)).toNat < 2
  simp only [upos, add_comm (1 : ℤ)] at e ⊢
  --> e : (2 * upos σ 1 k + (upos σ 1 k + (σ (↑k + 1)).toNat) % 2) % 2 ^ 2 = b % 2 ^ 2
  --> ⊢ b % 2 = (2 * upos σ 1 k + (upos σ 1 k + (σ (↑k + 1)).toNat) % 2) % 2 ∧ (b + b / 2) % 2 = (σ (↑k + 1)).toNat
  clear h
  omega

theorem pack_spec (A : Facts_C_NumAut) (s : CSt 5 σ n q) : CSt 5 σ (n + 1) (c_move (c_pack (2 * q + 1)) (σ n).toNat) ∧
    c_pack (2 * q) = c_lo 5 q ∧ c_pack (2 * q + 1) / 1099511627776 = min (c_hi 5 q - c_lo 5 q) 16777215 := by
  have l (b : ℕ) : c_next 5 q b < 1048576 := by rw [c_next, if_pos s.lt]; /-> ⊢ c_state 5 (c_len 5 q + 1) (b + 2 * c_bits 5 q) < 1048576 -/ exact (c_state_lt A s.auto ..).trans_le A.2.1
  have l0 := l 0
  --> l0 : c_next 5 q 0 < 1048576
  have l1 := l 1
  --> l1 : c_next 5 q 1 < 1048576
  delta c_pack c_move
  simp only [Nat.mul_mod_right, Nat.mul_add_mod, show 2 * q / 2 = q by omega, show (2 * q + 1) / 2 = q by omega, Nat.reduceMod, one_ne_zero,
    if_true, if_false, true_and]
  --> ⊢ CSt 5 σ (n + 1) ((c_next 5 q 0 + 1048576 * (c_next 5 q 1 + 1048576 * min (c_hi 5 q - c_lo 5 q) 16777215)) % 1048576 * (1 - (σ n).toNat) + (c_next 5 q 0 + 1048576 * (c_next 5 q 1 + 1048576 * min (c_hi 5 q - c_lo 5 q) 16777215)) / 1048576 % 1048576 * (σ n).toNat) ∧ (c_next 5 q 0 + 1048576 * (c_next 5 q 1 + 1048576 * min (c_hi 5 q - c_lo 5 q) 16777215)) / 1099511627776 = min (c_hi 5 q - c_lo 5 q) 16777215
  refine ⟨(congrArg _ ?_).mp (s.step A), by omega⟩
  --> ⊢ c_next 5 q (σ n).toNat = … + …
  cases σ n <;> simp only [Bool.toNat_false, Bool.toNat_true] <;> omega

theorem walk_spec (A : Facts_C_NumAut) (hr : r < 60) (hm : k + 1 + r = m) (s : CSt 5 σ (k + 1) q) (y e : ℕ) :
    CSt 5 σ (m + 1) (c_walk r (2 ^ r) q y e (upos σ 1 m % 2 ^ 61) % 1048576) := by
  induction r using Nat.strong_induction_on generalizing k q y e with | _ r ih
  --> ih : ∀ m_1 < r, ∀ {k q : ℕ}, m_1 < 60 → k + 1 + m_1 = m → CSt 5 σ (↑k + 1) q → ∀ (y e : ℕ), CSt 5 σ (↑m + 1) (c_walk m_1 (2 ^ m_1) q y e (upos σ 1 m % 2 ^ 61) % 1048576)
  have a := (pack_spec A s).1
  --> a : CSt 5 σ (↑k + 1 + 1) (c_move (c_pack (2 * q + 1)) (σ (↑k + 1)).toNat)
  subst hm
  --> ih : ∀ m < r, ∀ {k_1 q : ℕ}, m < 60 → k_1 + 1 + m = k + 1 + r → CSt 5 σ (↑k_1 + 1) q → ∀ (y e : ℕ), CSt 5 σ (↑(k + 1 + r) + 1) (c_walk m (2 ^ m) q y e (upos σ 1 (k + 1 + r) % 2 ^ 61) % 1048576)
  --> ⊢ CSt 5 σ (↑(k + 1 + r) + 1) (c_walk r (2 ^ r) q y e (upos σ 1 (k + 1 + r) % 2 ^ 61) % 1048576)
  rw [c_walk.eq_def]
  simp only [(bit_spec hr rfl).2]
  --> ⊢ CSt 5 σ (↑(k + 1 + r) + 1) ((if r = 0 then c_move (c_pack (2 * q + 1)) (σ (↑k + 1)).toNat + 1048576 * (e + c_pack (2 * q + 1) / 1099511627776 * y) else c_walk (r - 1) (2 ^ r / 2) (c_move (c_pack (2 * q + 1)) (σ (↑k + 1)).toNat) (y * 87 / 128 + 1) (e + c_pack (2 * q + 1) / 1099511627776 * y) (upos σ 1 (k + 1 + r) % 2 ^ 61)) % 1048576)
  generalize c_move _ _ = u at a ⊢
  --> u : ℕ;  a : CSt 5 σ (↑k + 1 + 1) u
  --> ⊢ CSt 5 σ (↑(k + 1 + r) + 1) ((if r = 0 then u + … else c_walk (r - 1) (2 ^ r / 2) u (y * 87 / 128 + 1) … (upos σ 1 (k + 1 + r) % 2 ^ 61)) % 1048576)
  obtain _ | r := r
  --> hr : 0 < 60
  --> ih : ∀ m < 0, ∀ {k_1 q : ℕ}, m < 60 → k_1 + 1 + m = k + 1 + 0 → CSt 5 σ (↑k_1 + 1) q → ∀ (y e : ℕ), CSt 5 σ (↑(k + 1 + 0) + 1) (c_walk m (2 ^ m) q y e (upos σ 1 (k + 1 + 0) % 2 ^ 61) % 1048576)
  --> ⊢ CSt 5 σ (↑(k + 1 + 0) + 1) ((if 0 = 0 then … else c_walk (0 - 1) (2 ^ 0 / 2) u (y * 87 / 128 + 1) … (upos σ 1 (k + 1 + 0) % 2 ^ 61)) % 1048576)
  · rwa [if_pos rfl, Nat.add_mul_mod_self_left, Nat.mod_eq_of_lt (a.lt.trans_le A.2.1)]
  --> hr : r + 1 < 60
  --> ih : ∀ m < r + 1, ∀ {k_1 q : ℕ}, m < 60 → k_1 + 1 + m = k + 1 + (r + 1) → CSt 5 σ (↑k_1 + 1) q → ∀ (y e : ℕ), CSt 5 σ (↑(k + 1 + (r + 1)) + 1) (c_walk m (2 ^ m) q y e (upos σ 1 (k + 1 + (r + 1)) % 2 ^ 61) % 1048576)
  --> ⊢ CSt 5 σ (↑(k + 1 + (r + 1)) + 1) ((if r + 1 = 0 then … else c_walk (r + 1 - 1) (2 ^ (r + 1) / 2) u (y * 87 / 128 + 1) … (upos σ 1 (k + 1 + (r + 1)) % 2 ^ 61)) % 1048576)
  rw [if_neg r.succ_ne_zero, pow_succ 2 r, Nat.mul_div_cancel _ two_pos]
  --> ⊢ CSt 5 σ (↑(k + 1 + (r + 1)) + 1) (c_walk (r + 1 - 1) (2 ^ r) u (y * 87 / 128 + 1) … … % 1048576)
  exact ih r r.lt_succ_self (k := k + 1) (by omega) (by omega) a _ _

theorem zr_small (h : Facts_C_NumPar) (h1 : 113 ≤ k) (h2 : k ≤ 330) : |2 ^ 60 * c_z k 1 + c_z k 2 - 2 ^ 180 * zt ^ k| ≤ 4 := by
  have a := c_zr_near h k
  --> a : |c_zr (min k 330) - 2 ^ 180 * zt ^ k| ≤ 4
  rw [min_eq_left h2, c_zr, c_big_eq] at a
  --> a : |2 ^ 120 * ↑(c_z k 0) + 2 ^ 60 * ↑(c_z k 1) + ↑(c_z k 2) - 2 ^ 180 * zt ^ k| ≤ 4
  have z : zt ≤ 69 / 100 := (zt_mem h).2.trans (by norm_num)
  have b := (pow_le_pow_left₀ (zt_pos h).le z k).trans (pow_le_pow_of_le_one (by norm_num) (by norm_num) h1)
  --> b : zt ^ k ≤ (69 / 100) ^ 113
  have : c_z k 0 < 1 := by rify; /-> ⊢ ↑(c_z k 0) < 1 -/ linarith only [(abs_le.1 a).2, b, (c_z k 1).cast_nonneg (α := ℝ), (c_z k 2).cast_nonneg (α := ℝ)]
  rwa [Nat.lt_one_iff.1 this, Nat.cast_zero, mul_zero, zero_add] at a

theorem product_small {V B C mid d : ℕ} (hV : V ≤ 9223372036854775808) (hC : C < 1152921504606846976)
    (h1 : mid = V / 1073741824 * (B % 1073741824) + V % 1073741824 * (B / 1073741824) +
      (V / 1073741824 * (C / 1073741824) + V % 1073741824 * (B % 1073741824)) / 1073741824)
    (h2 : d = V / 1073741824 * (B / 1073741824) + mid / 1073741824) :
    ∃ E ≤ 11 * 2 ^ 90, V * (2 ^ 60 * B + C) = 2 ^ 120 * d + 2 ^ 90 * (mid % 1073741824) + E := by
  generalize h0 : V / 1073741824 * (C / 1073741824) + _ = x at h1
  --> x : ℕ;  h0 : V / 1073741824 * (C / 1073741824) + V % 1073741824 * (B % 1073741824) = x
  --> h1 : mid = V / 1073741824 * (B % 1073741824) + V % 1073741824 * (B / 1073741824) + x / 1073741824
  refine ⟨2 ^ 60 * (x % 1073741824) + 2 ^ 30 * (V / 1073741824 * (C % 1073741824) + V % 1073741824 * (C / 1073741824)) +
    V % 1073741824 * (C % 1073741824), ?_, ?_⟩
  --> ⊢ 2 ^ 60 * (x % 1073741824) + 2 ^ 30 * (V / 1073741824 * (C % 1073741824) + V % 1073741824 * (C / 1073741824)) + V % 1073741824 * (C % 1073741824) ≤ 11 * 2 ^ 90
  · clear * - hV hC
    calc _ ≤ 2 ^ 60 * 2 ^ 30 + 2 ^ 30 * (2 ^ 33 * 2 ^ 30 + 2 ^ 30 * 2 ^ 30) + 2 ^ 30 * 2 ^ 30 := by gcongr <;> omega
      _ ≤ _ := by norm_num
  --> ⊢ V * (2 ^ 60 * B + C) = … + (2 ^ 60 * (x % 1073741824) + 2 ^ 30 * (V / 1073741824 * (C % 1073741824) + V % 1073741824 * (C / 1073741824)) + V % 1073741824 * (C % 1073741824))
  · have d (x : ℕ) := Nat.div_add_mod x 1073741824
    --> h2 : d✝ = V / 1073741824 * (B / 1073741824) + mid / 1073741824
    --> d : ∀ (x : ℕ), 1073741824 * (x / 1073741824) + x % 1073741824 = x
    --> ⊢ V * (2 ^ 60 * B + C) = 2 ^ 120 * d✝ + 2 ^ 90 * (mid % 1073741824) + …
    conv_lhs => rw [← d V, ← d B, ← d C]
    --> ⊢ (1073741824 * (V / 1073741824) + V % 1073741824) * (2 ^ 60 * (1073741824 * (B / 1073741824) + B % 1073741824) + (1073741824 * (C / 1073741824) + C % 1073741824)) = …
    rw [h2]
    --> ⊢ … = 2 ^ 120 * (V / 1073741824 * (B / 1073741824) + mid / 1073741824) + 2 ^ 90 * (mid % 1073741824) + …
    linear_combination 2 ^ 90 * ((d mid).trans h1).symm + 2 ^ 60 * ((d x).trans h0.symm).symm

theorem term_small {c z Z : ℝ} {lo hi p V d f E a0 a1 : ℕ} (hp : p < 2) (z0 : 0 ≤ z) (hc : lo / 2 ^ 63 ≤ c ∧ c ≤ hi / 2 ^ 63)
    (hV : V = lo + p * (hi - lo)) (l : (V : ℝ) ≤ 9223372036854775808) (hZ : |Z - 2 ^ 180 * z| ≤ 4) (hE : (E : ℝ) ≤ 11 * 2 ^ 90)
    (e : V * Z = 2 ^ 120 * d + 2 ^ 90 * f + E) : 2 ^ 180 * ((2 * p - 1) * (z * c)) + 2 ^ 57 * a0 + 2 ^ 27 * a1 ≤
      2 ^ 57 * (a0 + 2 * p * d - d : ℕ) + 2 ^ 27 * (a1 + 16 + 2 * p * f - f : ℕ) := by
  have s (a b : ℕ) : (a : ℝ) ≤ b + (a - b : ℕ) := mod_cast le_add_tsub
  have s0 := s (a0 + 2 * p * d) d
  --> s0 : ↑(a0 + 2 * p * d) ≤ ↑d + ↑(a0 + 2 * p * d - d)
  have s1 := s (a1 + 16 + 2 * p * f) f
  --> s1 : ↑(a1 + 16 + 2 * p * f) ≤ ↑f + ↑(a1 + 16 + 2 * p * f - f)
  generalize a0 + _ - d = b0, a1 + 16 + _ - f = b1 at s0 s1 ⊢
  --> b0 b1 : ℕ;  s0 : ↑(a0 + 2 * p * d) ≤ ↑d + ↑b0;  s1 : ↑(a1 + 16 + 2 * p * f) ≤ ↑f + ↑b1
  --> ⊢ 2 ^ 180 * ((2 * ↑p - 1) * (z * c)) + 2 ^ 57 * ↑a0 + 2 ^ 27 * ↑a1 ≤ 2 ^ 57 * ↑b0 + 2 ^ 27 * ↑b1
  have V0 := V.cast_nonneg (α := ℝ)
  --> V0 : 0 ≤ ↑V
  rw [abs_le] at hZ
  --> hZ : -4 ≤ Z - 2 ^ 180 * z ∧ Z - 2 ^ 180 * z ≤ 4
  interval_cases p <;> push_cast at s0 s1 ⊢
  --> hp : 0 < 2;  hV : V = lo + 0 * (hi - lo);  s0 : ↑a0 + 0 * ↑d ≤ ↑d + ↑b0
  --> s1 : ↑a1 + 16 + 0 * ↑f ≤ ↑f + ↑b1
  --> ⊢ 2 ^ 180 * ((2 * 0 - 1) * (z * c)) + 2 ^ 57 * ↑a0 + 2 ^ 27 * ↑a1 ≤ 2 ^ 57 * ↑b0 + 2 ^ 27 * ↑b1
  · obtain rfl : V = lo := by omega
    linarith only [s0, s1, e, l, E.cast_nonneg (α := ℝ), mul_le_mul_of_nonneg_left hZ.2 V0, mul_le_mul_of_nonneg_left hc.1 z0]
  --> hp : 1 < 2;  hV : V = lo + 1 * (hi - lo);  s0 : ↑a0 + 2 * ↑d ≤ ↑d + ↑b0
  --> s1 : ↑a1 + 16 + 2 * ↑f ≤ ↑f + ↑b1
  --> ⊢ 2 ^ 180 * ((2 * 1 - 1) * (z * c)) + 2 ^ 57 * ↑a0 + 2 ^ 27 * ↑a1 ≤ 2 ^ 57 * ↑b0 + 2 ^ 27 * ↑b1
  · have : c ≤ V / 2 ^ 63 := hc.2.trans (by gcongr; /-> ⊢ hi ≤ V -/ omega)
    linarith only [s0, s1, e, l, hE, mul_le_mul_of_nonneg_left hZ.1 V0, mul_le_mul_of_nonneg_left this z0]

theorem fast_spec (C : C1) (A : Facts_C_NumAut) {j a0 a1 : ℕ} (hr : r < 60) (hm : k + 1 + r = m) (h1 : 112 ≤ k) (h2 : m ≤ 330)
    (s : CSt 5 σ (k + 1) q) (h : 2 ^ 180 * (rest σ j - rest σ (k + 1)) ≤ 2 ^ 57 * a0 + 2 ^ 27 * a1 - c_bias) :
    2 ^ 180 * (rest σ j - rest σ (m + 1)) ≤ c_fast r (2 ^ r) q (k + 1) a0 a1 (upos σ 1 m % 2 ^ 61) := by
  induction r using Nat.strong_induction_on generalizing k q a0 a1 with | _ r ih
  --> ih : ∀ m_1 < r, ∀ {k q a0 a1 : ℕ}, m_1 < 60 → k + 1 + m_1 = m → 112 ≤ k → CSt 5 σ (↑k + 1) q → 2 ^ 180 * (rest σ j - rest σ (k + 1)) ≤ 2 ^ 57 * ↑a0 + 2 ^ 27 * ↑a1 - c_bias → 2 ^ 180 * (rest σ j - rest σ (m + 1)) ≤ c_fast m_1 (2 ^ m_1) q (k + 1) a0 a1 (upos σ 1 m % 2 ^ 61)
  obtain ⟨a, lo, hi⟩ := pack_spec A s
  --> a : CSt 5 σ (↑k + 1 + 1) (c_move (c_pack (2 * q + 1)) (σ (↑k + 1)).toNat)
  --> lo : c_pack (2 * q) = c_lo 5 q
  --> hi : c_pack (2 * q + 1) / 1099511627776 = min (c_hi 5 q - c_lo 5 q) 16777215
  have hz := zr_small (k := k + 1) C.par (by omega) (by omega)
  --> hz : |2 ^ 60 * ↑(c_z (k + 1) 1) + ↑(c_z (k + 1) 2) - 2 ^ 180 * zt ^ (k + 1)| ≤ 4
  have hC := (C.par.2.1 (k + 1) (by omega)).2.1
  --> hC : c_z (k + 1) 2 < 1152921504606846976
  subst hm
  --> h2 : k + 1 + r ≤ 330
  --> ih : ∀ m < r, ∀ {k_1 q a0 a1 : ℕ}, m < 60 → k_1 + 1 + m = k + 1 + r → 112 ≤ k_1 → CSt 5 σ (↑k_1 + 1) q → 2 ^ 180 * (rest σ j - rest σ (k_1 + 1)) ≤ … → 2 ^ 180 * (rest σ j - rest σ (k + 1 + r + 1)) ≤ c_fast m (2 ^ m) q (k_1 + 1) a0 a1 (upos σ 1 (k + 1 + r) % 2 ^ 61)
  --> ⊢ 2 ^ 180 * (rest σ j - rest σ (k + 1 + r + 1)) ≤ c_fast r (2 ^ r) q (k + 1) a0 a1 (upos σ 1 (k + 1 + r) % 2 ^ 61)
  rw [c_fast.eq_def]
  extract_lets g0 g1 g2 g3 b p t V B Z mid d b0 b1
  --> g0 g1 : ℕ → ℕ;  g2 g3 : ℕ → ℕ → ℕ;  b p t V B Z mid d b0 b1 : ℕ
  --> ⊢ … ≤ if t / 1099511627776 = 16777215 ∨ 9223372036854775808 < V then 2 * c_four else if r = 0 then ↑b0 * c_high57 + ↑(b1 * 134217728) - c_bias else c_fast (r - 1) (2 ^ r / 2) (c_move t ((b + b / 2) % 2)) (k + 1 + 1) b0 b1 (upos σ 1 (k + 1 + r) % 2 ^ 61)
  obtain ⟨e1, e2⟩ := bit_spec (b := b) hr rfl
  --> e1 : b % 2 = upos σ 1 (k + 1) % 2;  e2 : (b + b / 2) % 2 = (σ (↑k + 1)).toNat
  have pr l := product_small (V := V) (B := c_z (k + 1) 1) (mid := mid) (d := d) l hC rfl rfl
  --> pr : V ≤ 9223372036854775808 → ∃ E ≤ 11 * 2 ^ 90, V * (2 ^ 60 * c_z (k + 1) 1 + c_z (k + 1) 2) = 2 ^ 120 * d + 2 ^ 90 * (mid % 1073741824) + E
  have hV : V = c_lo 5 q + p * (t / 1099511627776) := congrArg (· + _) lo
  have hp : p = (b + (c_up + 1)) % 2 := rfl
  rw [show c_pack (2 * q + 1) = t from rfl] at a hi
  --> hi : t / 1099511627776 = min (c_hi 5 q - c_lo 5 q) 16777215
  --> a : CSt 5 σ (↑k + 1 + 1) (c_move t (σ (↑k + 1)).toNat)
  clear_value b p t V B Z mid d
  clear g0 g1 g2 g3
  by_cases c : t / 1099511627776 = 16777215 ∨ 9223372036854775808 < V
  --> c : t / 1099511627776 = 16777215 ∨ 9223372036854775808 < V
  · exact (rest_sub C ..).trans (if_pos c).ge
  --> c : ¬(t / 1099511627776 = 16777215 ∨ 9223372036854775808 < V)
  rw [if_neg c]
  --> ⊢ 2 ^ 180 * (rest σ j - rest σ (k + 1 + r + 1)) ≤ if r = 0 then ↑b0 * c_high57 + ↑(b1 * 134217728) - c_bias else c_fast (r - 1) (2 ^ r / 2) (c_move t ((b + b / 2) % 2)) (k + 1 + 1) b0 b1 (upos σ 1 (k + 1 + r) % 2 ^ 61)
  obtain ⟨c, l⟩ := not_or.1 c
  --> c : ¬t / 1099511627776 = 16777215;  l : ¬9223372036854775808 < V
  rw [not_lt] at l
  --> l : V ≤ 9223372036854775808
  obtain ⟨E, hE, e⟩ := pr l
  --> E : ℕ;  hE : E ≤ 11 * 2 ^ 90
  --> e : V * (2 ^ 60 * c_z (k + 1) 1 + c_z (k + 1) 2) = 2 ^ 120 * d + 2 ^ 90 * (mid % 1073741824) + E
  rw [show t / 1099511627776 = c_hi 5 q - c_lo 5 q by clear * - c hi; omega] at hV
  --> hV : V = c_lo 5 q + p * (c_hi 5 q - c_lo 5 q)
  have st : 2 ^ 180 * (rest σ j - rest σ (k + 1 + 1)) ≤ 2 ^ 57 * b0 + 2 ^ 27 * b1 - c_bias := by
    rw [rest_sign C σ (k + 1), show (_ + c_up + 1) % 2 = p by clear * - hp e1; omega, Nat.cast_succ] at h
    --> h : 2 ^ 180 * (rest σ j - (rest σ (k + 1 + 1) + (2 * ↑p - 1) * (zt ^ (k + 1) * ct (past σ (↑k + 1))))) ≤ …
    linear_combination h + term_small (a0 := a0) (a1 := a1) (d := d) (f := mid % 1073741824) (E := E) (hp ▸ Nat.mod_lt _ two_pos)
      (pow_pos (zt_pos C.par) _).le (s.bound C) hV (mod_cast l) hz (mod_cast hE) (mod_cast e)
  clear_value b0 b1
  clear * - st ih a e2 hr h1
  obtain _ | r := r
  --> hr : 0 < 60
  --> ih : ∀ m < 0, ∀ {k_1 q a0 a1 : ℕ}, m < 60 → k_1 + 1 + m = k + 1 + 0 → 112 ≤ k_1 → CSt 5 σ (↑k_1 + 1) q → … → 2 ^ 180 * (rest σ j - rest σ (k + 1 + 0 + 1)) ≤ c_fast m (2 ^ m) q (k_1 + 1) a0 a1 (upos σ 1 (k + 1 + 0) % 2 ^ 61)
  --> ⊢ 2 ^ 180 * (rest σ j - rest σ (k + 1 + 0 + 1)) ≤ if 0 = 0 then … else c_fast (0 - 1) (2 ^ 0 / 2) (c_move t ((b + b / 2) % 2)) (k + 1 + 1) b0 b1 (upos σ 1 (k + 1 + 0) % 2 ^ 61)
  · rw [if_pos rfl, c_high57]; push_cast; /-> ⊢ 2 ^ 180 * (rest σ j - rest σ (k + 1 + 0 + 1)) ≤ ↑b0 * 144115188075855872 + ↑b1 * 134217728 - c_bias -/ linear_combination st
  --> hr : r + 1 < 60
  --> ih : ∀ m < r + 1, ∀ {k_1 q a0 a1 : ℕ}, m < 60 → k_1 + 1 + m = k + 1 + (r + 1) → 112 ≤ k_1 → CSt 5 σ (↑k_1 + 1) q → … → 2 ^ 180 * (rest σ j - rest σ (k + 1 + (r + 1) + 1)) ≤ c_fast m (2 ^ m) q (k_1 + 1) a0 a1 (upos σ 1 (k + 1 + (r + 1)) % 2 ^ 61)
  --> ⊢ 2 ^ 180 * (rest σ j - rest σ (k + 1 + (r + 1) + 1)) ≤ if r + 1 = 0 then … else c_fast (r + 1 - 1) (2 ^ (r + 1) / 2) (c_move t ((b + b / 2) % 2)) (k + 1 + 1) b0 b1 (upos σ 1 (k + 1 + (r + 1)) % 2 ^ 61)
  rw [if_neg r.succ_ne_zero, pow_succ 2 r, Nat.mul_div_cancel _ two_pos, e2]
  --> ⊢ … ≤ c_fast (r + 1 - 1) (2 ^ r) (c_move t (σ (↑k + 1)).toNat) (k + 1 + 1) b0 b1 …
  exact ih r r.lt_succ_self (k := k + 1) (by omega) (by omega) (by omega) a st

end C

open Numerics

variable {σ : ℤ → Bool} {v n r w x e : ℕ}

theorem C1.terms (C : C1) (hr : r ≤ 60) (hw : code σ (n + 1) 60 = w) (hx : code σ (n + 1 + r) r = x % 2 ^ r) (he : e % 2 = upos σ 1 n % 2) :
    ctail σ n ≤ c_terms n r w x e / 2 ^ 180 + ctail σ (n + r) := by
  have := Hen.C.piece_spec (k := n + 1) C hr le_rfl hx (he.trans (Nat.mod_mod _ _).symm) 0
  --> this : 2 ^ 180 * (Hen.C.rest σ (n + 1) - Hen.C.rest σ (n + 1 + r)) + c_four ≤ c_piece r (n + 1) 60 (code σ (↑(n + 1)) 60) x e 0
  rw [add_right_comm n, Nat.cast_succ, hw] at this
  --> this : 2 ^ 180 * (Hen.C.rest σ (n + 1) - Hen.C.rest σ (n + r + 1)) + c_four ≤ c_piece r (n + 1) 60 w x e 0
  simp only [Hen.C.rest] at this
  --> this : 2 ^ 180 * (ctail σ n - ctail σ (n + r)) + c_four ≤ c_piece r (n + 1) 60 w x e 0
  unfold c_terms
  --> ⊢ ctail σ n ≤ (c_piece r (n + 1) 60 w x e 0 - c_four) / 2 ^ 180 + ctail σ (n + r)
  linear_combination this / 2 ^ 180

theorem C1.base (C : C1) (hσ : IsRef σ) (hv : v < k_size) (l : KLeaf v) (h : KAt σ v) :
    cf σ ≤ c_base v / 2 ^ 180 + ctail σ (k_n v) := by
  suffices Hen.C.Item σ (64 * v) (c_base v) by
    --> this : Hen.C.Item σ (64 * v) (c_base v)
    simp only [Hen.C.Item, Nat.mul_mod_right, Nat.mul_div_cancel_left v (show 0 < 64 by omega), Hen.C.rests, Hen.C.rest,
      C.ctail_update _ ((min_le_left _ _).trans (C.K.long v hv l)), c_one_eq] at this
    --> this : v < k_size → KAt σ v → 2 ^ 179 * (sg * resid zt ct (Function.update σ 0 false) + sg * resid zt ct (Function.update σ 0 true)) - 2 ^ 179 * (ctail σ (k_n v) + ctail σ (k_n v)) + c_B * 2 ^ 180 ≤ c_base v
    unfold cf
    --> ⊢ sg * (resid zt ct (Function.update σ 0 false) + resid zt ct (Function.update σ 0 true)) / 2 + c_B ≤ …
    linear_combination this hv h / 2 ^ 180
  have e := (Hen.C.info_spec C hσ hv h).2.1
  --> e : c_info v % 16777216 ≠ 0 → c_leaf (c_info v % 16777216 - 1) = v
  delta c_base c_sum3
  --> ⊢ Hen.C.Item σ (64 * v) (have j := c_back2 (c_info v % 16777216 - 1); if c_info v % 16777216 = 0 then c_huge + 0 else c_extend (64 * c_leaf (c_info v % 16777216 - 1)) (c_item2 j) (c_sum2 j))
  generalize c_info v % _ = i at e ⊢
  --> i : ℕ;  e : i ≠ 0 → c_leaf (i - 1) = v
  --> ⊢ Hen.C.Item σ (64 * v) (have j := c_back2 (i - 1); if i = 0 then c_huge + 0 else c_extend (64 * c_leaf (i - 1)) (c_item2 j) (c_sum2 j))
  dsimp only
  --> ⊢ Hen.C.Item σ (64 * v) (if i = 0 then c_huge + 0 else c_extend (64 * c_leaf (i - 1)) (c_item2 (c_back2 (i - 1))) (c_sum2 (c_back2 (i - 1))))
  split_ifs with c
  --> c : i = 0  ⊢ Hen.C.Item σ (64 * v) (c_huge + 0)
  · exact .huge C _
  --> c : ¬i = 0
  --> ⊢ Hen.C.Item σ (64 * v) (c_extend (64 * c_leaf (i - 1)) (c_item2 (c_back2 (i - 1))) (c_sum2 (c_back2 (i - 1))))
  · rw [e c]; /-> ⊢ Hen.C.Item σ (64 * v) (c_extend (64 * v) (c_item2 (c_back2 (i - 1))) (c_sum2 (c_back2 (i - 1)))) -/ exact .extend C hσ _ (Hen.C.item2 C hσ _)

theorem C1.at (C : C1) (A : Facts_C_NumAut) (hσ : IsRef σ) (hv : v < k_size) (h : KAt σ v) (h1 : k_n v ≤ n) (h2 : n ≤ k_n v + 60)
    (hx : x = upos σ 1 n % 2 ^ 61) : CSt 5 σ (n + 1) (c_at v n x % 1048576) := by
  obtain ⟨e, -, s⟩ := Hen.C.info_spec C hσ hv h
  --> e : c_info v / 16777216 % 256 = k_n v
  --> s : Facts_C_NumAut → CSt 5 σ (↑(k_n v) + 1) (c_info v / 4294967296)
  delta c_at k_pow
  --> ⊢ CSt 5 σ (↑n + 1) ((have t := c_info v; have r := n - t / 16777216 % 256; if r = 0 then t / 4294967296 else c_walk (r - 1) (2 ^ (r - 1)) (t / 4294967296) 1024 0 x) % 1048576)
  simp only [e, hx]
  --> ⊢ CSt 5 σ (↑n + 1) ((if n - k_n v = 0 then c_info v / 4294967296 else c_walk (n - k_n v - 1) (2 ^ (n - k_n v - 1)) (c_info v / 4294967296) 1024 0 (upos σ 1 n % 2 ^ 61)) % 1048576)
  generalize c_info v / _ = q at s ⊢
  --> q : ℕ;  s : Facts_C_NumAut → CSt 5 σ (↑(k_n v) + 1) q
  --> ⊢ CSt 5 σ (↑n + 1) ((if n - k_n v = 0 then q else c_walk (n - k_n v - 1) (2 ^ (n - k_n v - 1)) q 1024 0 (upos σ 1 n % 2 ^ 61)) % 1048576)
  split_ifs with c
  --> c : n - k_n v = 0  ⊢ CSt 5 σ (↑n + 1) (q % 1048576)
  · rw [Nat.mod_eq_of_lt ((s A).lt.trans_le A.2.1), show n = k_n v by omega]; /-> ⊢ CSt 5 σ (↑(k_n v) + 1) q -/ exact s A
  --> c : ¬n - k_n v = 0
  --> ⊢ CSt 5 σ (↑n + 1) (c_walk (n - k_n v - 1) (2 ^ (n - k_n v - 1)) q 1024 0 (upos σ 1 n % 2 ^ 61) % 1048576)
  · exact Hen.C.walk_spec A (by omega) (by omega) (s A) _ _

theorem C1.sum (C : C1) (A : Facts_C_NumAut) (hσ : IsRef σ) (hv : v < k_size) (l : KLeaf v) (h : KAt σ v) (h1 : k_n v ≤ n)
    (h2 : n ≤ k_n v + 60) (hx : x = upos σ 1 n % 2 ^ 61) (t acc : ℕ) : cf σ ≤ c_sum v n x t acc / 2 ^ 180 + ctail σ n := by
  obtain ⟨e, -, s⟩ := Hen.C.info_spec C hσ hv h
  --> e : c_info v / 16777216 % 256 = k_n v
  --> s : Facts_C_NumAut → CSt 5 σ (↑(k_n v) + 1) (c_info v / 4294967296)
  have := C.K.n_le v hv
  --> this : k_n v ≤ 180
  have b (S : ℝ) (a : 2 ^ 180 * (ctail σ (k_n v) - ctail σ n) ≤ S) : cf σ ≤ (c_base v + S) / 2 ^ 180 + ctail σ n := by
    linear_combination C.base hσ hv l h + a / 2 ^ 180
  delta c_sum k_pow
  --> ⊢ cf σ ≤ (have y := c_info v; have m := y / 16777216 % 256; c_sum3 (y % 16777216) + if n ≤ m then 0 else if 112 ≤ m ∧ acc < 148 ∧ t / 1048576 < 2 ^ min (77 + m * 71 / 128 - acc) 25 then c_fast (n - m - 1) (2 ^ (n - m - 1)) (y / 4294967296) (m + 1) 9223372036854775808 68719476736 x else if 60 ≤ m then c_terms m (n - m) (c_syms (c_upos v m)) (c_syms x) (c_upos v m % 2) else 2 * c_four) / 2 ^ 180 + ctail σ n
  simp only [e, hx, Hen.C.upos_eq C.K hσ hv h le_rfl, Hen.C.syms_upos]
  clear e
  refine b _ ?_
  split_ifs with c d f
  --> c : n ≤ k_n v  ⊢ 2 ^ 180 * (ctail σ (k_n v) - ctail σ n) ≤ 0
  · rw [le_antisymm c h1]; /-> ⊢ 2 ^ 180 * (ctail σ (k_n v) - ctail σ (k_n v)) ≤ 0 -/ simp
  --> c : ¬n ≤ k_n v;  d : 112 ≤ k_n v ∧ acc < 148 ∧ t / 1048576 < 2 ^ min (77 + k_n v * 71 / 128 - acc) 25
  --> ⊢ 2 ^ 180 * (ctail σ (k_n v) - ctail σ n) ≤ c_fast (n - k_n v - 1) (2 ^ (n - k_n v - 1)) (c_info v / 4294967296) (k_n v + 1) 9223372036854775808 68719476736 (upos σ 1 n % 2 ^ 61)
  · replace d := d.1
    --> d : 112 ≤ k_n v
    exact Hen.C.fast_spec (j := k_n v + 1) C A (by omega) (by omega) d (by omega) (s A) (by norm_num [c_bias, c_high57])
  --> c : ¬n ≤ k_n v
  --> d : ¬(112 ≤ k_n v ∧ acc < 148 ∧ t / 1048576 < 2 ^ min (77 + k_n v * 71 / 128 - acc) 25)
  --> f : 60 ≤ k_n v
  --> ⊢ 2 ^ 180 * (ctail σ (k_n v) - ctail σ n) ≤ c_terms (k_n v) (n - k_n v) (code σ (↑(k_n v) + 1) (min (k_n v) 60)) (code σ (↑n + 1) (min n 60)) (upos σ 1 (k_n v) % 2 ^ 61 % 2)
  · clear d
    obtain ⟨r, rfl⟩ := Nat.le.dest h1
    --> r : ℕ;  h1 : k_n v ≤ k_n v + r;  h2 : k_n v + r ≤ k_n v + 60;  hx : x = upos σ 1 (k_n v + r) % 2 ^ 61
    --> b : ∀ (S : ℝ), 2 ^ 180 * (ctail σ (k_n v) - ctail σ (k_n v + r)) ≤ S → cf σ ≤ (c_base v + S) / 2 ^ 180 + ctail σ (k_n v + r)
    --> c : ¬k_n v + r ≤ k_n v
    --> ⊢ 2 ^ 180 * (ctail σ (k_n v) - ctail σ (k_n v + r)) ≤ c_terms (k_n v) (k_n v + r - k_n v) … (code σ (↑(k_n v + r) + 1) (min (k_n v + r) 60)) (upos σ 1 (k_n v) % 2 ^ 61 % 2)
    rw [Nat.add_sub_cancel_left, min_eq_right f, min_eq_right (by omega)]
    --> ⊢ … ≤ c_terms (k_n v) r (code σ (↑(k_n v) + 1) 60) (code σ (↑(k_n v + r) + 1) 60) (upos σ 1 (k_n v) % 2 ^ 61 % 2)
    linear_combination 2 ^ 180 * C.terms (σ := σ) (n := k_n v) (r := r) (x := code σ ((k_n v + r : ℕ) + 1) 60) (e := upos σ 1 (k_n v) % 2 ^ 61 % 2)
      (by omega) rfl (by rw [code_mod _ _ (by omega), Nat.cast_add, add_right_comm]) (by omega)
  --> c : ¬n ≤ k_n v
  --> d : ¬(112 ≤ k_n v ∧ acc < 148 ∧ t / 1048576 < 2 ^ min (77 + k_n v * 71 / 128 - acc) 25)
  --> f : ¬60 ≤ k_n v  ⊢ 2 ^ 180 * (ctail σ (k_n v) - ctail σ n) ≤ 2 * c_four
  · exact Hen.C.rest_sub C σ (_ + 1) (_ + 1)

end Hen
end

section -- X.Curve
/-! Polynomial curves with a cone of errors: the theorems behind tools/X/curve.py.  Owner: helper7. -/

namespace Hen
noncomputable section

def X.ev : List ℝ → ℝ → ℝ
  | [], _ => 0
  | c :: p, s => c + s * ev p s

structure Curve where
  (x y : List ℝ) (m E F : ℝ)

namespace Curve
open X

/-- `x` is the coordinate computed last, and `y` the one before.  So going backward, `x` is the earlier in time. -/
structure Has (g : Curve) (s x y : ℝ) : Prop where
  hs : |s| ≤ 1
  hx : |x - ev g.x s| ≤ g.E
  hy : |y - ev g.y s - g.m * (x - ev g.x s)| ≤ g.F

def Next (c a b N : ℝ) (g h : Curve) : Prop := ∀ ⦃s x y z⦄, g.Has s x y → |z - (c + a * x ^ 2 + b * y)| ≤ N → h.Has s z x

def Fwd (N : ℝ) (g h : Curve) : Prop := ∀ ⦃s y n⦄, g.Has s (y n) (y (n - 1)) → |res y n| ≤ N → h.Has s (y (n + 1)) (y (n + 1 - 1))

def Bwd (g h : Curve) : Prop := ∀ ⦃s y n⦄, g.Has s (y (n - 1)) (y n) → res y (n - 1) = 0 → h.Has s (y (n - 1 - 1)) (y (n - 1))

def Sub (g h : Curve) : Prop := ∀ ⦃s x y⦄, g.Has s x y → h.Has s x y

def Zoom (c r : ℝ) (g h : Curve) : Prop := ∀ ⦃s x y⦄, g.Has s x y → |s - c| ≤ r → h.Has ((s - c) / r) x y

def Tube (g : Curve) (p q : List ℝ) (e : ℝ) : Prop := ∀ ⦃s x y⦄, g.Has s x y → |x - ev p s| ≤ e ∧ |y - ev q s| ≤ e

def Box (g : Curve) (X Y e : ℕ) : Prop :=
  ∀ ⦃s x y⦄, g.Has s x y → |x - (X / 2 ^ 60 - 2)| ≤ (e : ℝ) / 2 ^ 60 ∧ |y - (Y / 2 ^ 60 - 2)| ≤ (e : ℝ) / 2 ^ 60

theorem Has.exact {p q : List ℝ} {s x y : ℝ} (hs : |s| ≤ 1) (hx : x = ev p s) (hy : y = ev q s) : Has ⟨p, q, 0, 0, 0⟩ s x y :=
  ⟨hs, by simp [hx], by simp [hy]⟩

end Curve

namespace X

theorem abs_add (a b A B : ℝ) (h : |a| ≤ A) (k : |b| ≤ B) : |a + b| ≤ A + B := (abs_add_le a b).trans (add_le_add h k)
theorem abs_sub (a b A B : ℝ) (h : |a| ≤ A) (k : |b| ≤ B) : |a - b| ≤ A + B := (_root_.abs_sub a b).trans (add_le_add h k)
theorem abs_mul (a b A B : ℝ) (h : |a| ≤ A) (k : |b| ≤ B) : |a * b| ≤ A * B :=
  (_root_.abs_mul a b).trans_le (mul_le_mul h k (abs_nonneg b) ((abs_nonneg a).trans h))

def padd : List ℝ → List ℝ → List ℝ
  | [], q => q
  | p, [] => p
  | a :: p, b :: q => (a + b) :: padd p q

def scale (a : ℝ) : List ℝ → List ℝ
  | [] => []
  | c :: p => a * c :: scale a p

def square : List ℝ → List ℝ
  | [] => []
  | [c] => [c * c]
  | c :: p => c * c :: padd (scale (2 * c) p) (0 :: square p)

theorem ev_padd (p q : List ℝ) (s : ℝ) : ev (padd p q) s = ev p s + ev q s := by
  fun_induction padd <;> simp only [ev, *] <;> ring

theorem ev_scale (a : ℝ) (p : List ℝ) (s : ℝ) : ev (scale a p) s = a * ev p s := by
  fun_induction scale <;> simp only [ev, *] <;> ring

theorem ev_square (p : List ℝ) (s : ℝ) : ev (square p) s = ev p s ^ 2 := by
  fun_induction square <;> simp only [ev, ev_padd, ev_scale, *] <;> ring

def Close (p q : List ℝ) (e : ℝ) : Prop := ∀ s, |s| ≤ 1 → |ev p s - ev q s| ≤ e

theorem close_nil : Close [] [] 0 := by simp [Close]

theorem close_cons (a b d e : ℝ) (p q : List ℝ) (k : Close p q e) (h : |a - b| ≤ d) : Close (a :: p) (b :: q) (d + e) := fun s hs => by
  --> ⊢ |ev (a :: p) s - ev (b :: q) s| ≤ d + e
  convert abs_add _ _ _ _ h (abs_mul _ _ _ _ hs (k s hs)) using 2 <;> simp only [ev, one_mul]; /-> ⊢ a + s * ev p s - (b + s * ev q s) = a - b + s * (ev p s - ev q s) -/ ring

theorem close_left (a d e : ℝ) (p : List ℝ) (k : Close p [] e) (h : |a| ≤ d) : Close (a :: p) [] (d + e) := by
  simpa [Close, ev] using close_cons a 0 d e _ _ k (by simpa)

theorem close_right (b d e : ℝ) (q : List ℝ) (k : Close [] q e) (h : |b| ≤ d) : Close [] (b :: q) (d + e) := by
  simpa [Close, ev] using close_cons 0 b d e _ _ k (by simpa)

theorem close_le (p q : List ℝ) (e d : ℝ) (k : Close p q e) (h : e ≤ d) : Close p q d := fun s hs => (k s hs).trans h

theorem next (c a b N x m E F m' E' F' e L u d a' b' W U B M G : ℝ) (p q z : List ℝ)
    (hz : Close z (padd (padd [c] (scale a (square (x :: p)))) (scale b q)) e) (hL : Close [] p L)
    (hd : |u - (2 * a * x + b * m)| ≤ d) (ha : |a| ≤ a') (hb : |b| ≤ b') (hU : |u| ≤ U) (hB : |1 - m' * u| ≤ B) (hM : |m'| ≤ M)
    (hW : a' * (E + L + L) + d ≤ W) (hG : W * E + b' * F + N + e ≤ G) (hE : U * E + G ≤ E') (hF : B * E + M * G ≤ F') :
    Curve.Next c a b N ⟨x :: p, q, m, E, F⟩ ⟨z, x :: p, m', E', F'⟩ := by
  rintro s X Y Z ⟨hs, hx, hy⟩ hN
  --> s X Y Z : ℝ;  hs : |s| ≤ 1
  --> hx : |X - ev { x := x :: p, y := q, m := m, E := E, F := F }.x s| ≤ { x := x :: p, y := q, m := m, E := E, F := F }.E
  --> hy : |Y - ev { x := x :: p, y := q, m := m, E := E, F := F }.y s - { x := x :: p, y := q, m := m, E := E, F := F }.m * (X - ev { x := x :: p, y := q, m := m, E := E, F := F }.x s)| ≤ { x := x :: p, y := q, m := m, E := E, F := F }.F
  --> hN : |Z - (c + a * X ^ 2 + b * Y)| ≤ N
  --> ⊢ { x := z, y := x :: p, m := m', E := E', F := F' }.Has s Z X
  have l := (abs_mul _ _ _ _ hs (hL s hs)).trans_eq (one_mul _)
  --> l : |s * (ev [] s - ev p s)| ≤ L
  have w := (abs_sub _ _ _ _ (abs_mul _ _ _ _ ha (abs_sub _ _ _ _ (abs_sub _ _ _ _ hx l) l)) hd).trans hW
  --> w : |a * (X - ev { x := x :: p, y := q, m := m, E := E, F := F }.x s - s * (ev [] s - ev p s) - s * (ev [] s - ev p s)) - (u - (2 * a * x + b * m))| ≤ W
  have g := (abs_sub _ _ _ _ (abs_add _ _ _ _ (abs_add _ _ _ _ (abs_mul _ _ _ _ w hx) (abs_mul _ _ _ _ hb hy)) hN) (hz s hs)).trans hG
  refine ⟨hs, le_of_eq_of_le (congrArg _ ?_) ((abs_add _ _ _ _ (abs_mul _ _ _ _ hU hx) g).trans hE),
    le_of_eq_of_le (congrArg _ ?_) ((abs_sub _ _ _ _ (abs_mul _ _ _ _ hB hx) (abs_mul _ _ _ _ hM g)).trans hF)⟩ <;>
  simp only [ev_padd, ev_scale, ev_square, ev] <;> ring

theorem fwd (N : ℝ) (g h : Curve) (k : Curve.Next 1 (-(6 / 5)) (2 / 5) N g h) : Curve.Fwd N g h := fun s y n a b => by
  --> ⊢ h.Has s (y (n + 1)) (y (n + 1 - 1))
  rw [add_sub_cancel_right]
  --> ⊢ h.Has s (y (n + 1)) (y n)
  exact k a (le_of_eq_of_le (congrArg _ (by unfold res; ring)) b)

theorem bwd (g h : Curve) (k : Curve.Next (-(5 / 2)) 3 (5 / 2) 0 g h) : Curve.Bwd g h := fun s y n a b => by
  --> ⊢ h.Has s (y (n - 1 - 1)) (y (n - 1))
  rw [res, sub_add_cancel] at b
  --> b : y n - (1 - 6 / 5 * y (n - 1) ^ 2 + 2 / 5 * y (n - 1 - 1)) = 0
  exact k a (abs_nonpos_iff.2 (by linarith))

theorem sub (m E F m' E' F' d e M D : ℝ) (p q p' q' : List ℝ) (hp : Close p' p d) (hq : Close q' q e)
    (hM : |m| ≤ M) (hD : |m' - m| ≤ D) (hE : E + d ≤ E') (hF : F + e + M * d + D * E' ≤ F') :
    Curve.Sub ⟨p, q, m, E, F⟩ ⟨p', q', m', E', F'⟩ := by
  rintro s x y ⟨hs, hx, hy⟩
  --> s x y : ℝ;  hs : |s| ≤ 1
  --> hx : |x - ev { x := p, y := q, m := m, E := E, F := F }.x s| ≤ { x := p, y := q, m := m, E := E, F := F }.E
  --> hy : |y - ev { x := p, y := q, m := m, E := E, F := F }.y s - { x := p, y := q, m := m, E := E, F := F }.m * (x - ev { x := p, y := q, m := m, E := E, F := F }.x s)| ≤ { x := p, y := q, m := m, E := E, F := F }.F
  --> ⊢ { x := p', y := q', m := m', E := E', F := F' }.Has s x y
  have k := (abs_sub _ _ _ _ hx (hp s hs)).trans hE
  --> k : |x - ev { x := p, y := q, m := m, E := E, F := F }.x s - (ev p' s - ev p s)| ≤ E'
  refine ⟨hs, le_of_eq_of_le (congrArg _ ?_) k, le_of_eq_of_le (congrArg _ ?_) ((abs_sub _ _ _ _
    (abs_add _ _ _ _ (abs_sub _ _ _ _ hy (hq s hs)) (abs_mul _ _ _ _ hM (hp s hs))) (abs_mul _ _ _ _ hD k)).trans hF)⟩ <;> ring

theorem cast (g h : Curve) (k : Curve.Sub g h) : Curve.Sub g h := k

def Comp (c r : ℝ) (w p q : List ℝ) : Prop := ∀ t, |t| ≤ 1 → ev q t = ev w t * ev p (c + r * t)

theorem comp_one (c r a : ℝ) (w : List ℝ) : Comp c r w [a] (scale a w) := fun t _ => by simp [ev_scale, ev, mul_comm]

theorem comp_cons (c r a : ℝ) (w v p q : List ℝ) (h : Close v (padd (scale c w) (0 :: scale r w)) 0) (k : Comp c r v p q) :
    Comp c r w (a :: p) (padd (scale a w) q) := fun t ht => by
  --> ⊢ ev (padd (scale a w) q) t = ev w t * ev (a :: p) (c + r * t)
  simp only [k t ht, sub_eq_zero.1 (abs_nonpos_iff.1 (h t ht)), ev_padd, ev_scale, ev]; /-> ⊢ a * ev w t + (c * ev w t + (0 + t * (r * ev w t))) * ev p (c + r * t) = ev w t * (a + (c + r * t) * ev p (c + r * t)) -/ ring

theorem zoom (c r : ℝ) (p q : List ℝ) (g h : Curve) (hp : Comp c r [1] g.x p) (hq : Comp c r [1] g.y q)
    (k : Curve.Sub ⟨p, q, g.m, g.E, g.F⟩ h) : Curve.Zoom c r g h := by
  rintro s x y ⟨-, hx, hy⟩ hs
  --> s x y : ℝ;  hx : |x - ev g.x s| ≤ g.E;  hy : |y - ev g.y s - g.m * (x - ev g.x s)| ≤ g.F
  --> hs : |s - c| ≤ r  ⊢ h.Has ((s - c) / r) x y
  have ht : |(s - c) / r| ≤ 1 := by rw [abs_div]; /-> ⊢ |s - c| / |r| ≤ 1 -/ exact div_le_one_of_le₀ (hs.trans (le_abs_self r)) (abs_nonneg r)
  have e : c + r * ((s - c) / r) = s := by
    rw [mul_div_cancel_of_imp' fun h => abs_nonpos_iff.1 (h ▸ hs)]; /-> ⊢ c + (s - c) = s -/ ring
  exact k ⟨ht, by simpa [hp _ ht, ev, e], by simpa [hp _ ht, hq _ ht, ev, e]⟩

theorem tube (g : Curve) (p q : List ℝ) (a b M e : ℝ) (hp : Close p g.x a) (hq : Close q g.y b)
    (hM : |g.m| ≤ M) (ha : g.E + a ≤ e) (hb : g.F + M * g.E + b ≤ e) : Curve.Tube g p q e := by
  rintro s x y ⟨hs, hx, hy⟩
  --> s x y : ℝ;  hs : |s| ≤ 1;  hx : |x - ev g.x s| ≤ g.E
  --> hy : |y - ev g.y s - g.m * (x - ev g.x s)| ≤ g.F  ⊢ |x - ev p s| ≤ e ∧ |y - ev q s| ≤ e
  refine ⟨le_of_eq_of_le (congrArg _ ?_) ((abs_sub _ _ _ _ hx (hp s hs)).trans ha),
    le_of_eq_of_le (congrArg _ ?_) ((abs_sub _ _ _ _ (abs_add _ _ _ _ hy (abs_mul _ _ _ _ hM hx)) (hq s hs)).trans hb)⟩ <;> ring

theorem box (g : Curve) (X Y e : ℕ) (k : Curve.Tube g [X / 2 ^ 60 - 2] [Y / 2 ^ 60 - 2] (e / 2 ^ 60)) : Curve.Box g X Y e := by
  simpa [Curve.Tube, Curve.Box, ev] using k

end X
end
end Hen
end

section -- D.Sup
/-! Bounds on combinations of fixed polynomials over [-1, 1].  Owner: helper7. -/

namespace Hen.D

def qev : List ℚ → ℝ → ℝ
  | [], _ => 0
  | c :: p, s => c + s * qev p s

def times (c r : ℚ) : ℚ → List ℚ → List ℚ
  | a, [] => [a]
  | a, b :: p => (a + c * b) :: times c r (r * b) p

def qnorm (p : List ℚ) : ℚ := (p.map abs).sum

def fits (B : ℚ) (ps : List (List ℚ)) : ℕ → ℚ → ℚ → Bool
  | 0, _, _ => false
  | k + 1, c, r => (ps.map fun p => qnorm (p.foldr (times c r) [])).sum ≤ B || fits B ps k (c - r / 2) (r / 2) && fits B ps k (c + r / 2) (r / 2)

def dot {α : Type} (f : α → ℝ) : List ℝ → List α → ℝ
  | d :: D, p :: ps => d * f p + dot f D ps
  | _, _ => 0

variable {s e P : ℝ} {α : Type} {f : α → ℝ} {D : List ℝ} {B : ℚ}

theorem qev_shift (c r : ℚ) (p : List ℚ) : qev (p.foldr (times c r) []) s = qev p (c + r * s) := by
  have h a p : qev (times c r a p) s = a + (c + r * s) * qev p s := by fun_induction times <;> push_cast [qev, *] <;> ring
  induction p <;> simp [qev, *]

theorem qev_le (hs : |s| ≤ 1) : ∀ p, |qev p s| ≤ qnorm p
  | [] => by simp [qev, qnorm]
  | c :: p => (X.abs_add _ _ _ _ le_rfl (X.abs_mul _ _ _ _ hs (qev_le hs p))).trans_eq (by simp [qnorm])

theorem of_fits {ps k c r} (h : fits B ps k c r) (hs : |s| ≤ 1) : (ps.map fun p => |qev p (c + r * s)|).sum ≤ B := by
  induction k generalizing c r s with
  --> h : fits B ps 0 c r = true
  | zero => cases h
  | succ k ih =>
    --> ih : ∀ {s : ℝ} {c r : ℚ}, fits B ps k c r = true → |s| ≤ 1 → (List.map (fun p => |qev p (↑c + ↑r * s)|) ps).sum ≤ ↑B
    --> h : fits B ps (k + 1) c r = true
    simp only [fits, Bool.or_eq_true, Bool.and_eq_true, decide_eq_true_eq] at h
    --> h : (List.map (fun p => qnorm (List.foldr (times c r) [] p)) ps).sum ≤ B ∨ fits B ps k (c - r / 2) (r / 2) = true ∧ fits B ps k (c + r / 2) (r / 2) = true
    rcases h with h | ⟨a, b⟩
    --> h : (List.map (fun p => qnorm (List.foldr (times c r) [] p)) ps).sum ≤ B
    · refine le_trans ?_ (Rat.cast_le.2 h)
      --> ⊢ … ≤ ↑(List.map (fun p => qnorm (List.foldr (times c r) [] p)) ps).sum
      rw [Rat.cast_list_sum, List.map_map]
      --> ⊢ … ≤ (List.map (Rat.cast ∘ fun p => qnorm (List.foldr (times c r) [] p)) ps).sum
      exact List.sum_le_sum fun p _ => qev_shift c r p ▸ qev_le hs _
    --> a : fits B ps k (c - r / 2) (r / 2) = true;  b : fits B ps k (c + r / 2) (r / 2) = true
    rcases le_total s 0 with k | k
    --> ih : ∀ {s : ℝ} {c r : ℚ}, fits B ps k✝ c r = true → …;  a : fits B ps k✝ (c - r / 2) (r / 2) = true
    --> b : fits B ps k✝ (c + r / 2) (r / 2) = true;  k : s ≤ 0
    · convert ih (s := 2 * s + 1) a (by grind) using 6; push_cast; /-> x✝ : List ℚ  ⊢ ↑c + ↑r * s = ↑c - ↑r / 2 + ↑r / 2 * (2 * s + 1) -/ ring
    --> ih : ∀ {s : ℝ} {c r : ℚ}, fits B ps k✝ c r = true → …;  a : fits B ps k✝ (c - r / 2) (r / 2) = true
    --> b : fits B ps k✝ (c + r / 2) (r / 2) = true;  k : 0 ≤ s
    · convert ih (s := 2 * s - 1) b (by grind) using 6; push_cast; /-> x✝ : List ℚ  ⊢ ↑c + ↑r * s = ↑c + ↑r / 2 + ↑r / 2 * (2 * s - 1) -/ ring

theorem sup {k} (B : ℚ) (ps) (hs : |s| ≤ 1) (h : fits B ps k 0 1) : (ps.map fun p => |qev p s|).sum ≤ B := by simpa using of_fits h hs

theorem dot_le {ps} (he : 0 ≤ e) (hP : (D.map abs).sum ≤ P) (h : ∀ p ∈ ps, |f p| ≤ e) : |dot f D ps| ≤ P * e := by
  grw [← hP]; clear hP
  --> ⊢ |dot f D ps| ≤ (List.map abs D).sum * e
  fun_induction dot with
  | case1 d D p ps ih =>
    --> d : ℝ;  p : α;  ih : (∀ p ∈ ps, |f p| ≤ e) → |dot f D ps| ≤ (List.map abs D).sum * e
    --> h : ∀ p_1 ∈ p :: ps, |f p_1| ≤ e  ⊢ |d * f p + dot f D ps| ≤ (List.map abs (d :: D)).sum * e
    rw [List.forall_mem_cons] at h
    --> h : |f p| ≤ e ∧ ∀ x ∈ ps, |f x| ≤ e
    exact (X.abs_add _ _ _ _ (X.abs_mul _ _ _ _ le_rfl h.1) (ih h.2)).trans_eq (add_mul ..).symm
  --> x✝ : ∀ (d : ℝ) (D : List ℝ) (p : α) (ps : List α), t✝ = d :: D → x✝¹ = p :: ps → False
  --> h : ∀ p ∈ x✝¹, |f p| ≤ e  ⊢ |0| ≤ (List.map abs t✝).sum * e
  | case2 => exact abs_zero.trans_le (mul_nonneg (List.sum_nonneg (by simp)) he)

theorem dot_small {ps} (he : 0 ≤ e) (h : ∀ d ∈ D, |d| ≤ e) : |dot f D ps| ≤ e * (ps.map fun p => |f p|).sum := by
  fun_induction dot with
  | case1 d D p ps ih =>
    --> d : ℝ;  p : α;  ih : (∀ d ∈ D, |d| ≤ e) → |dot f D ps| ≤ e * (List.map (fun p => |f p|) ps).sum
    --> h : ∀ d_1 ∈ d :: D, |d_1| ≤ e
    --> ⊢ |d * f p + dot f D ps| ≤ e * (List.map (fun p => |f p|) (p :: ps)).sum
    rw [List.forall_mem_cons] at h
    --> h : |d| ≤ e ∧ ∀ x ∈ D, |x| ≤ e
    exact (X.abs_add _ _ _ _ (X.abs_mul _ _ _ _ h.1 le_rfl) (ih h.2)).trans_eq (mul_add ..).symm
  --> x✝ : ∀ (d : ℝ) (D : List ℝ) (p : α) (ps : List α), t✝ = d :: D → x✝¹ = p :: ps → False
  --> h : ∀ d ∈ t✝, |d| ≤ e  ⊢ |0| ≤ e * (List.map (fun p => |f p|) x✝¹).sum
  | case2 => exact abs_zero.trans_le (mul_nonneg he (List.sum_nonneg (by simp)))

theorem dot_dot (D D' : List ℝ) (P P' : ℝ) (B : ℚ) (pss) (hs : |s| ≤ 1) (hP : (D.map abs).sum ≤ P) (hP' : (D'.map abs).sum ≤ P')
    (h : 0 ≤ B ∧ ∀ ps ∈ pss, ∀ p ∈ ps, qnorm p ≤ B) : |dot (dot (qev · s) D') D pss| ≤ P * (P' * B) :=
  have b : (0 : ℝ) ≤ B := mod_cast h.1
  dot_le (mul_nonneg ((List.sum_nonneg (by simp)).trans hP') b) hP fun ps a =>
    dot_le b hP' fun p c => (qev_le hs p).trans (Rat.cast_le.2 (h.2 ps a p c))

def comp (c r : ℝ) : List ℝ → List ℝ
  | [] => []
  | [a] => [a]
  | a :: p => X.padd (X.padd [a] (X.scale c (comp c r p))) (0 :: X.scale r (comp c r p))

theorem ev_comp (c r : ℝ) (p : List ℝ) : X.ev (comp c r p) s = X.ev p (c + r * s) := by
  fun_induction comp <;> simp only [X.ev, X.ev_padd, X.ev_scale, *] <;> ring

def Fits (f g : ℝ → ℝ) (e : ℝ) : Prop := ∀ s, |s| ≤ 1 → |f s - g s| ≤ e

end Hen.D
end

section -- D.Arc
/-! Curves given by coefficients or by values at nodes, with a cone of errors: the theorems behind tools/D/arc.py.  Owner: helper7. -/

namespace Hen.D

structure Holds (x y m E F a b : ℝ) : Prop where
  hx : |a - x| ≤ E
  hy : |2 / 5 * (b - y) - m * (a - x)| ≤ F

structure Arc where
  (ev : List ℝ → ℝ → ℝ) (x y : List ℝ) (m E F : ℝ)

def Arc.Has (g : Arc) (s : ℝ) := Holds (g.ev g.x s) (g.ev g.y s) g.m g.E g.F

def Into (H : ℝ → ℝ → ℝ → Prop) (h : Arc) : Prop := ∀ ⦃s a b⦄, |s| ≤ 1 → H s a b → h.Has s a b

def Moves (g h : Arc) : Prop := ∀ ⦃s a b c⦄, |s| ≤ 1 → g.Has s a b → |c - (1 - 6 / 5 * a ^ 2 + 2 / 5 * b)| ≤ 1 / 2 ^ 120 → h.Has s c a

def Signed (j : ℕ) (A u : ℝ) : Prop := j < 2 ∧ u = (2 * j - 1) * A

noncomputable def sh (p : List ℝ) (s : ℝ) : ℝ := X.ev p (1 / 2 + 1 / 2 * s)

theorem unclipped (a b : ℕ) (h : 0 < a - b) : b ≤ a := by omega

theorem vee (n M m : ℕ) (e : m = max n (M - n)) (h : n ≤ M) : (m - n : ℝ) * (m + n - M) = 0 := by
  obtain rfl | rfl : m = n ∨ m + n = M := by omega
  --> ⊢ (↑m - ↑m) * (↑m + ↑m - ↑M) = 0
  all_goals simp

theorem apart (p n m : ℕ) (c : ℝ) (e : m = max p n) (h : 0 ≤ c) : |c * (p - n)| ≤ c * (2 * m - p - n) ∧ 0 ≤ c * (2 * m - p - n) := by
  rw [show (2 * m - p - n : ℝ) = |(p - n : ℝ)| by push_cast [e]; grind, abs_mul, abs_of_nonneg h]
  --> ⊢ c * |↑p - ↑n| ≤ c * |↑p - ↑n| ∧ 0 ≤ c * |↑p - ↑n|
  exact ⟨le_rfl, by positivity⟩

theorem Signed.abs (j : ℕ) (A u : ℝ) (h : Signed j A u) (hA : 0 ≤ A) : |u| ≤ A := by
  obtain ⟨h, rfl⟩ := h
  --> h : j < 2  ⊢ |(2 * ↑j - 1) * A| ≤ A
  interval_cases j <;> norm_num [abs_of_nonneg hA]

theorem signed (n N M m : ℕ) (c A u : ℝ) (hm : m = max n (M - n)) (hM : M = 2 * N) (hn : n < M) (hA : A = c * (m - N)) (hu : u = c * (n - N)) :
    Signed (n / N) A u := by
  refine ⟨Nat.div_lt_of_lt_mul (by omega), ?_⟩
  --> ⊢ u = (2 * ↑(n / N) - 1) * A
  rcases lt_or_ge n N with h | h
  --> h : n < N
  · have : (m + n : ℝ) = 2 * N := by norm_cast; /-> ⊢ m + n = 2 * N -/ omega
    rw [Nat.div_eq_of_lt h, hA, hu]; push_cast; /-> ⊢ c * (↑n - ↑N) = (2 * 0 - 1) * (c * (↑m - ↑N)) -/ linear_combination c * this
  --> h : N ≤ n
  · rw [Nat.div_eq_of_lt_le (k := 1) (by omega) (by omega), hA, hu, show m = n by omega]; /-> ⊢ c * (↑n - ↑N) = (2 * ↑1 - 1) * (c * (↑n - ↑N)) -/ norm_num

theorem above (d z M e T : ℝ) (hM : |z| ≤ M) (he : |z - d| ≤ e) (h : M + e ≤ T) : |d| ≤ T := abs_le.2 ⟨by linarith [abs_le.1 hM, abs_le.1 he], by linarith [abs_le.1 hM, abs_le.1 he]⟩

theorem below (d P Q B : ℝ) (h : |d| ≤ P - Q) (k : P ≤ B) : Q ≤ B := by linarith [abs_nonneg d]

theorem Fits.trans (f g h : ℝ → ℝ) (d e : ℝ) (a : Fits f g d) (b : Fits g h e) : Fits f h (d + e) := fun s hs => (abs_sub_le ..).trans (add_le_add (a s hs) (b s hs))

theorem Fits.symm (f g e) (h : Fits f g e) : Fits g f e := fun s hs => (abs_sub_comm ..).trans_le (h s hs)

theorem close (p q : List ℝ) (e : ℝ) (h : X.Close p q e) : Fits (X.ev p) (X.ev q) e := h

theorem zoom (q p : List ℝ) (c c' r d : ℝ) (h : Fits (X.ev q) (X.ev (comp c' r p)) d) (hc : c' = c) : Fits (X.ev q) (fun t => X.ev p (c + r * t)) d := by
  simpa only [Fits, ev_comp, hc] using h

theorem inward (z p : List ℝ) (c r e : ℝ) (h : Fits (ip z) (fun s => X.ev p ((1 + c) / 2 + r / 2 * s)) e) : Fits (ip z) (fun t => sh p (c + r * t)) e := by
  convert h using 2; rw [sh]; congr 1; /-> ⊢ 1 / 2 + 1 / 2 * (c + r * x✝) = (1 + c) / 2 + r / 2 * x✝ -/ ring

theorem outward (v p q : List ℝ) (e d : ℝ) (h : Fits (X.ev p) (X.ev q) e) (k : Fits (ip v) (sh q) d) : Fits (sh p) (ip v) (e + d) :=
  .trans _ _ _ _ _ (fun s hs => h _ (by grind)) (k.symm _ _ _)

theorem into (x y : ℝ → ℝ) (m E F d d' e M D : ℝ) (h : Arc) (hx : Fits (h.ev h.x) x d) (hy : Fits (h.ev h.y) y e) (hd : d ≤ d')
    (hM : |m| ≤ M) (hD : |h.m - m| ≤ D) (hE : E + d' ≤ h.E) (hF : F + 2 / 5 * e + M * d' + D * h.E ≤ h.F) :
    Into (fun s => Holds (x s) (y s) m E F) h := by
  rintro s a b hs ⟨ha, hb⟩
  --> s a b : ℝ;  hs : |s| ≤ 1;  ha : |a - x s| ≤ E;  hb : |2 / 5 * (b - y s) - m * (a - x s)| ≤ F
  --> ⊢ h.Has s a b
  have l := (hx s hs).trans hd
  --> l : |h.ev h.x s - x s| ≤ d'
  have k := (X.abs_sub _ _ _ _ ha l).trans hE
  --> k : |a - x s - (h.ev h.x s - x s)| ≤ h.E
  refine ⟨le_of_eq_of_le (congrArg _ ?_) k, le_of_eq_of_le (congrArg _ ?_) ((X.abs_sub _ _ _ _ (X.abs_add _ _ _ _
    (X.abs_sub _ _ _ _ hb (X.abs_mul _ _ _ _ (abs_of_pos (by norm_num)).le (hy s hs))) (X.abs_mul _ _ _ _ hM l)) (X.abs_mul _ _ _ _ hD k)).trans hF)⟩ <;> ring

theorem moves (g h : Arc) (j : ℕ) (c L e A u d U W G q ε : ℝ) (hy : h.ev h.y = g.ev g.x) (hL : Fits (g.ev g.x) (fun _ => c) L)
    (he : Fits (h.ev h.x) (fun s => 1 - 6 / 5 * g.ev g.x s ^ 2 + 2 / 5 * g.ev g.y s) e) (hj : Signed j A u) (hd : |u - (g.m - 12 / 5 * c)| ≤ d)
    (hm : h.m = (2 * j - 1) * q) (pos : 0 ≤ q ∧ 0 ≤ ε ∧ 0 ≤ A ∧ A ≤ U) (hq : |2 / 5 - q * U| ≤ ε * U) (hW : 6 / 5 * (g.E + L + L) + d + (U - A) ≤ W)
    (hG : W * g.E + g.F + e + 1 / 2 ^ 120 ≤ G) (hE : A * g.E + G ≤ h.E) (hF : q * G + ε * h.E ≤ h.F) : Moves g h := by
  rintro s a b z hs ⟨ha, hb⟩ hz
  --> s a b z : ℝ;  hs : |s| ≤ 1;  ha : |a - g.ev g.x s| ≤ g.E
  --> hb : |2 / 5 * (b - g.ev g.y s) - g.m * (a - g.ev g.x s)| ≤ g.F
  --> hz : |z - (1 - 6 / 5 * a ^ 2 + 2 / 5 * b)| ≤ 1 / 2 ^ 120  ⊢ h.Has s z a
  obtain ⟨q0, e0, a0, aU⟩ := pos
  --> q0 : 0 ≤ q;  e0 : 0 ≤ ε;  a0 : 0 ≤ A;  aU : A ≤ U
  have sign {A : ℝ} := Signed.abs j A _ ⟨hj.1, rfl⟩
  --> sign : ∀ {A : ℝ}, 0 ≤ A → |(2 * ↑j - 1) * A| ≤ A
  have l := hL s hs
  --> l : |g.ev g.x s - (fun x => c) s| ≤ L
  have rest {V} (p : A ≤ V) (q : V ≤ U) : |z - h.ev h.x s - (2 * j - 1) * V * (a - g.ev g.x s)| ≤ G := by
    have w := (X.abs_add _ _ _ _ (X.abs_add _ _ _ _ (X.abs_mul _ _ _ _ (abs_of_pos (by norm_num)).le
      (X.abs_add _ _ _ _ (X.abs_add _ _ _ _ ha l) l)) hd) ((sign (sub_nonneg.2 p)).trans (sub_le_sub_right q A))).trans hW
    --> w : |6 / 5 * (a - g.ev g.x s + (g.ev g.x s - (fun x => c) s) + (g.ev g.x s - (fun x => c) s)) + (u - (g.m - 12 / 5 * c)) + (2 * ↑j - 1) * (V - A)| ≤ W
    refine le_of_eq_of_le (congrArg _ ?_) ((X.abs_add _ _ _ _ (X.abs_sub _ _ _ _
      (X.abs_add _ _ _ _ ((abs_neg _).trans_le (X.abs_mul _ _ _ _ w ha)) hb) (he s hs)) hz).trans hG)
    --> ⊢ … = -((6 / 5 * (a - g.ev g.x s + (g.ev g.x s - (fun x => c) s) + (g.ev g.x s - (fun x => c) s)) + (u - (g.m - 12 / 5 * c)) + (2 * ↑j - 1) * (V - A)) * (a - g.ev g.x s)) + (2 / 5 * (b - g.ev g.y s) - g.m * (a - g.ev g.x s)) - (h.ev h.x s - (fun s => 1 - 6 / 5 * g.ev g.x s ^ 2 + 2 / 5 * g.ev g.y s) s) + (z - (1 - 6 / 5 * a ^ 2 + 2 / 5 * b))
    rw [hj.2]; /-> ⊢ … = -((… + ((2 * ↑j - 1) * A - (g.m - 12 / 5 * c)) + (2 * ↑j - 1) * (V - A)) * (a - g.ev g.x s)) + … - … + … -/ ring
  have nn {x y : ℝ} (h : |x| ≤ y) := (abs_nonneg x).trans h
  --> nn : ∀ {x y : ℝ}, |x| ≤ y → 0 ≤ y
  have big : U * g.E ≤ h.E := by
    linarith [mul_nonneg (nn ha) (show 0 ≤ W - U + A by linarith [nn ha, nn l, nn hd]), nn hb, nn (he s hs)]
  grw [← big, ← mul_assoc] at hF
  --> hF : q * G + ε * U * g.E ≤ h.F
  refine ⟨le_of_eq_of_le (congrArg _ (by ring)) ((X.abs_add _ _ _ _ (X.abs_mul _ _ _ _ (sign a0) ha) (rest le_rfl aU)).trans hE),
    le_of_eq_of_le (congrArg _ ?_) ((abs_neg _).trans_le ((X.abs_sub _ _ _ _ (X.abs_mul _ _ _ _ (sign q0) (rest aU le_rfl)) (X.abs_mul _ _ _ _ hq ha)).trans hF))⟩
  --> ⊢ 2 / 5 * (a - h.ev h.y s) - h.m * (z - h.ev h.x s) = -((2 * ↑j - 1) * q * (z - h.ev h.x s - (2 * ↑j - 1) * U * (a - g.ev g.x s)) - (2 / 5 - q * U) * (a - g.ev g.x s))
  rw [hy, hm]; /-> ⊢ 2 / 5 * (a - g.ev g.x s) - (2 * ↑j - 1) * q * (z - h.ev h.x s) = … -/ rcases Nat.le_one_iff_eq_zero_or_eq_one.1 (Nat.le_of_lt_succ hj.1) with rfl | rfl <;> ring

end Hen.D
end

section -- F.Defs
/-! What F hands to D.  See docs/F.md.  Owner: helper2. -/

namespace Hen

/-- `ctail σ n` without its factor `zt ^ (n + 1)`, on the scale of `ThetaLe`. -/
noncomputable def ftheta (σ : ℤ → Bool) (n : ℕ) : ℝ := 2 ^ 60 * (sg * ori σ 1 n * theta zt ct σ (n + 1) + 4)

structure FNode (len w0 w1 m k n x q : ℕ) (g G : Curve) (σ : ℤ → Bool) : Prop where
  word : w0 < 2 ^ 60 ∧ code σ 0 len = w0 + 2 ^ 60 * w1
  parity : x = upos σ 1 n % 2 ^ 61
  state : CSt 5 σ (n + 1) q
  range : m ≤ len ∧ len ≤ 120 ∧ k ≤ n + 1 ∧ 60 ≤ n
  geo : ∃ y s, Track (1 / 2 ^ 120) σ y k ∧ g.Has s (y k) (y (k - 1)) ∧ G.Has s (y (-m - 1)) (y (-m))

end Hen
end

section -- F.Sym
/-! The subroutines of `f_node`.  Owner: helper2. -/

namespace Hen.F
open Numerics B

variable {σ : ℤ → Bool} {y : ℤ → ℝ} {v l m k n x w w0 w1 X Y M E F X0 X1 X2 Y0 Y1 Y2 e R : ℕ} {N s : ℝ} {g : Curve}

structure At (v l : ℕ) (σ : ℤ → Bool) : Prop where
  ne : v ≠ 0
  lt : v < k_size
  kat : KAt σ v
  len : c_kids v ≠ 0 → k_len v = l

theorem leaf_iff : c_kids v = 0 ↔ KLeaf v := by delta c_kids KLeaf; /-> ⊢ k_kid v 0 + 4294967296 * k_kid v 1 = 0 ↔ k_kid v 0 = 0 ∧ k_kid v 1 = 0 -/ omega

theorem at_kid (K : K1) (hS : Facts_F_NumSym) (hσ : IsRef σ) (hv : v < k_size) (h : KAt σ v) (c : c_kids v ≠ 0) (hl : k_len v = l) :
    At (c_half (c_kids v) (past σ 0 l).toNat) (l + 1) σ := by
  have e (s : Bool) : c_half (c_kids v) s.toNat = k_kid v s.toNat := by
    have := And.intro hS.1.2.2.2 fun h => (K.kid v hv 0 two_pos h).2.1
    --> this : k_size ≤ 67108864 ∧ (k_kid v 0 ≠ 0 → k_kid v 0 < k_size)
    cases s <;> simp only [c_half, c_kids, Bool.toNat, cond] <;> omega
  rw [e]
  --> ⊢ At (k_kid v (past σ 0 l).toNat) (l + 1) σ
  subst hl
  --> ⊢ At (k_kid v (past σ 0 (k_len v)).toNat) (k_len v + 1) σ
  have d := K.live σ hσ v hv h (mt leaf_iff.2 c)
  --> d : k_kid v (past σ 0 (k_len v)).toNat ≠ 0
  have e := K.kid v hv _ (Bool.toNat_lt _) d
  --> e : v < k_kid v (past σ 0 (k_len v)).toNat ∧ k_kid v (past σ 0 (k_len v)).toNat < k_size ∧ k_par (k_kid v (past σ 0 (k_len v)).toNat) = v ∧ k_len (k_kid v (past σ 0 (k_len v)).toNat) = k_len v + 1 ∧ k_word (k_kid v (past σ 0 (k_len v)).toNat) = k_word v + 2 ^ k_len v * (past σ 0 (k_len v)).toNat
  exact ⟨d, e.2.1, (K.at_kid hv (Bool.toNat_lt _) d).2 ⟨h, rfl⟩, fun _ => e.2.2.2.1⟩

theorem At.kid (h : At v l σ) (K : K1) (hS : Facts_F_NumSym) (hσ : IsRef σ) : At (f_kid v (past σ 0 l).toNat) (l + 1) σ := by
  rw [f_kid]
  --> ⊢ At (if v = 0 ∨ c_kids v = 0 then v else c_half (c_kids v) (past σ 0 l).toNat) (l + 1) σ
  split_ifs with c
  --> c : v = 0 ∨ c_kids v = 0  ⊢ At v (l + 1) σ
  · exact { h with len := fun k => (c.elim h.ne k).elim }
  --> c : ¬(v = 0 ∨ c_kids v = 0)  ⊢ At (c_half (c_kids v) (past σ 0 l).toNat) (l + 1) σ
  · exact at_kid K hS hσ h.lt h.kat (not_or.1 c).2 (h.len (not_or.1 c).2)

theorem find_spec (K : K1) (hS : Facts_F_NumSym) (hσ : IsRef σ) (j : ℕ) (h : j < l) : At (f_find j (code σ 0 l)) (j + 1) σ := by
  have e {j} (h : j < l) : code σ 0 l / 2 ^ j % 2 = (past σ 0 j).toNat := by rw [← Nat.toNat_testBit, C.testBit_code h]; /-> ⊢ (σ (0 - 1 - ↑j)).toNat = (past σ 0 j).toNat -/ rfl
  induction j with
  --> h : 0 < l  ⊢ At (f_find 0 (code σ 0 l)) (0 + 1) σ
  | zero => rw [f_find, if_pos rfl, ← Nat.div_one (code ..), ← pow_zero 2, e h]; /-> ⊢ At (c_half (c_kids 0) (past σ 0 0).toNat) (0 + 2 ^ 0) σ -/ exact at_kid K hS hσ K.pos (K.root σ) hS.1.2.1 K.root_len
  --> ih : j < l → At (f_find j (code σ 0 l)) (j + 1) σ;  h : j + 1 < l
  --> ⊢ At (f_find (j + 1) (code σ 0 l)) (j + 1 + 1) σ
  | succ j ih => rw [f_find, if_neg j.succ_ne_zero, k_pow, e h]; /-> ⊢ At (f_kid (f_find (j + 1 - 1) (code σ 0 l)) (past σ 0 (j + 1)).toNat) (j + 1 + 1) σ -/ exact (ih (by omega)).kid K hS hσ

def Word (l w0 w1 : ℕ) (σ : ℤ → Bool) : Prop := w0 < 2 ^ 60 ∧ code σ 0 l = w0 + 2 ^ 60 * w1

theorem Word.kid (h : Word l w0 w1 σ) : Word (l + 1) (f_w0 l w0 (past σ 0 l).toNat) (f_w1 l w1 (past σ 0 l).toNat) σ := by
  have b := code_lt σ 0 (l + 1)
  --> b : code σ 0 (l + 1) < 2 ^ (l + 1)
  rw [code_succ, h.2] at b
  --> b : w0 + 2 ^ 60 * w1 + 2 ^ l * (σ (0 - 1 - ↑l)).toNat < 2 ^ (l + 1)
  rw [Word, code_succ, h.2, f_w0, f_w1, k_pow, k_pow, past]
  --> ⊢ (if l < 60 then w0 + 2 ^ l * (σ (0 - 1 - ↑l)).toNat else w0) < 2 ^ 60 ∧ w0 + 2 ^ 60 * w1 + 2 ^ l * (σ (0 - 1 - ↑l)).toNat = (if l < 60 then w0 + 2 ^ l * (σ (0 - 1 - ↑l)).toNat else w0) + 2 ^ 60 * if l < 60 then w1 else w1 + 2 ^ (l - 60) * (σ (0 - 1 - ↑l)).toNat
  split_ifs with c
  --> c : l < 60
  --> ⊢ w0 + 2 ^ l * (σ (0 - 1 - ↑l)).toNat < 2 ^ 60 ∧ … = w0 + 2 ^ l * (σ (0 - 1 - ↑l)).toNat + 2 ^ 60 * w1
  · have := Nat.pow_le_pow_right two_pos (show l + 1 ≤ 60 from c); /-> this : 2 ^ (l + 1) ≤ 2 ^ 60 -/ omega
  --> c : ¬l < 60  ⊢ w0 < 2 ^ 60 ∧ … = w0 + 2 ^ 60 * (w1 + …)
  · exact ⟨h.1, by rw [← pow_mul_pow_sub 2 (not_lt.1 c)]; /-> ⊢ w0 + 2 ^ 60 * w1 + 2 ^ 60 * 2 ^ (l - 60) * (σ (0 - 1 - ↑l)).toNat = … -/ ring⟩

theorem Word.from (h : Word l w0 w1 σ) (hm : m ≤ l) : code σ (-m) (l - m) = f_from m w0 w1 := by
  rw [← zero_sub, ← code_div, Nat.add_sub_cancel' hm, h.2, f_from]
  --> ⊢ (w0 + 2 ^ 60 * w1) / 2 ^ m = if m < 60 then w0 / k_pow m + k_pow (60 - m) * w1 else w1 / k_pow (m - 60)
  split_ifs with c
  --> c : m < 60  ⊢ (w0 + 2 ^ 60 * w1) / 2 ^ m = w0 / k_pow m + k_pow (60 - m) * w1
  · rw [← pow_mul_pow_sub 2 c.le, mul_assoc, Nat.add_mul_div_left _ _ (by positivity)]; /-> ⊢ w0 / 2 ^ m + 2 ^ (60 - m) * w1 = w0 / k_pow m + k_pow (60 - m) * w1 -/ rfl
  --> c : ¬m < 60  ⊢ (w0 + 2 ^ 60 * w1) / 2 ^ m = w1 / k_pow (m - 60)
  · rw [← pow_mul_pow_sub 2 (not_lt.1 c), ← Nat.div_div_eq_div_mul]; /-> ⊢ (w0 + 2 ^ 60 * w1) / 2 ^ 60 / 2 ^ (m - 60) = w1 / k_pow (m - 60) -/ exact congrArg (· / _) (by have := h.1; /-> this : w0 < 2 ^ 60  ⊢ (w0 + 2 ^ 60 * w1) / 2 ^ 60 = w1 -/ omega)

theorem child_eq (B : B1) (hw : Word l w0 w1 σ) {n} (t : Track N σ y n) :
    f_child v (f_old l w0 w1) (past σ 0 l).toNat = f_kid v (past σ 0 l).toNat := by
  refine if_neg ?_
  --> ⊢ ¬f_old l w0 w1 * (2 - (past σ 0 l).toNat) % 4 < 2
  have le (w s) : f_alive w s ≤ 1 := min_le_right _ _
  rw [f_old]
  --> ⊢ ¬(if l < 18 then 131587 else f_gram (f_from (l - 18) w0 w1)) * (2 - (past σ 0 l).toNat) % 4 < 2
  split_ifs with c
  --> c : l < 18  ⊢ ¬131587 * (2 - (past σ 0 l).toNat) % 4 < 2
  · cases past σ 0 l <;> decide
  --> c : ¬l < 18  ⊢ ¬f_gram (f_from (l - 18) w0 w1) * (2 - (past σ 0 l).toNat) % 4 < 2
  obtain ⟨m, rfl⟩ := Nat.exists_eq_add_of_le' (not_lt.1 c)
  --> m : ℕ;  hw : Word (m + 18) w0 w1 σ;  c : ¬m + 18 < 18
  --> ⊢ ¬f_gram (f_from (m + 18 - 18) w0 w1) * (2 - (past σ 0 (m + 18)).toNat) % 4 < 2
  have a : f_alive (code σ (-m) (3 + 15)) (past σ 0 (m + 18)).toNat = 1 := by
    rw [f_alive, show _ / 8 = _ from code_div σ _ 3 15, past, show (0 : ℤ) - 1 - (m + 18 : ℕ) = -m - (3 : ℕ) - 1 - (15 : ℕ) by omega,
      show _ + 32768 * _ = _ from (code_succ σ _ 15).symm]
    --> ⊢ min (b_span (65536 + code σ (-↑m - ↑3) (15 + 1))) 1 = 1
    exact min_eq_right (Nat.pos_of_ne_zero (span_spec B.V B.atlas t.orb (fun i _ => t.labelled i (by omega)) 16).1)
  rw [← hw.from (Nat.sub_le _ _), Nat.add_sub_cancel, Nat.add_sub_cancel_left, f_gram]
  --> ⊢ ¬(4 * (f_share (code σ (-↑m) 18) + 65536 * code σ (-↑m) 18) + 2 * f_alive (code σ (-↑m) 18) 1 + f_alive (code σ (-↑m) 18) 0) * (2 - (past σ 0 (m + 18)).toNat) % 4 < 2
  generalize code σ _ _ = w at a ⊢
  --> w : ℕ;  a : f_alive w (past σ 0 (m + 18)).toNat = 1
  --> ⊢ ¬(4 * (f_share w + 65536 * w) + 2 * f_alive w 1 + f_alive w 0) * (2 - (past σ 0 (m + 18)).toNat) % 4 < 2
  have := And.intro (le w 0) (le w 1)
  --> this : f_alive w 0 ≤ 1 ∧ f_alive w 1 ≤ 1
  have := (past σ 0 (m + 18)).toNat_lt
  --> this : (past σ 0 (m + 18)).toNat < 2
  interval_cases (past σ 0 (m + 18)).toNat <;> omega

noncomputable def centre (I : ℕ) : ℝ := (I / 1024 % 2048 : ℕ) / 2 ^ 10 - 1

noncomputable def radius (I : ℕ) : ℝ := (I % 1024 + 1 : ℕ) / 2 ^ 10

def Grid (I : ℕ) (s : ℝ) : Prop := I ≠ 0 ∧ |s - centre I| ≤ radius I

theorem grid_spec (h : Covers R s) : Grid (f_grid R) s := by
  obtain ⟨a, b, c, d⟩ := h
  --> a : R ≠ 0;  b : R % 4294967296 ≤ 1048576;  c : ↑(R / 4294967296) ≤ 524288 * (s + 1)
  --> d : 524288 * (s + 1) ≤ ↑(R % 4294967296)
  have e : R / 4294967296 ≤ R % 4294967296 := mod_cast c.trans d
  obtain ⟨lo, hi, p, q, r⟩ : ∃ lo hi, f_grid R = 1024 * (lo + hi) + (hi - (lo + 1)) ∧ (lo < hi ∧ hi ≤ 1024) ∧ 1024 * lo ≤ R / 4294967296 ∧ R % 4294967296 ≤ 1024 * hi :=
    ⟨_, _, if_neg a, by omega⟩
  have k := (Nat.div_mod_unique (by omega)).2 ⟨(add_comm ..).trans p.symm, by omega⟩
  --> k : f_grid R / 1024 = lo + hi ∧ f_grid R % 1024 = hi - (lo + 1)
  rw [Grid, centre, radius, k.1, k.2, show hi - (lo + 1) + 1 = hi - lo by omega, Nat.mod_eq_of_lt (by omega), abs_le]
  --> ⊢ f_grid R ≠ 0 ∧ -(↑(hi - lo) / 2 ^ 10) ≤ s - (↑(lo + hi) / 2 ^ 10 - 1) ∧ s - (↑(lo + hi) / 2 ^ 10 - 1) ≤ ↑(hi - lo) / 2 ^ 10
  simp only [← Nat.cast_le (α := ℝ)] at r
  --> r : ↑(1024 * lo) ≤ ↑(R / 4294967296) ∧ ↑(R % 4294967296) ≤ ↑(1024 * hi)
  push_cast [q.1.le] at r ⊢
  --> r : 1024 * ↑lo ≤ ↑(R / 4294967296) ∧ ↑(R % 4294967296) ≤ 1024 * ↑hi
  --> ⊢ f_grid R ≠ 0 ∧ -((↑hi - ↑lo) / 2 ^ 10) ≤ s - ((↑lo + ↑hi) / 2 ^ 10 - 1) ∧ s - ((↑lo + ↑hi) / 2 ^ 10 - 1) ≤ (↑hi - ↑lo) / 2 ^ 10
  exact ⟨by omega, by linarith, by linarith⟩

theorem narrow_spec (B : B1) (hw : Word l w0 w1 σ) (hm : m ≤ l) {n} (t : Track N σ y n) (h : g.Has s (y (-m - 1)) (y (-m)))
    (tube : g.Tube [Y0 / 2 ^ 60 - 2, Y1 / 2 ^ 60 - 2] [X0 / 2 ^ 60 - 2, X1 / 2 ^ 60 - 2] (e / 2 ^ 60)) :
    Grid (f_narrow l m w0 w1 X0 X1 Y0 Y1 e) s := by
  rw [f_narrow]
  --> ⊢ Grid (f_grid (if 50 < l - m then 1048576 else b_narrow f_ex 4096 2 (l - m) (f_from m w0 w1) X0 X1 2305843009213693952 Y0 Y1 2305843009213693952 e)) s
  split_ifs
  --> h✝ : 50 < l - m  ⊢ Grid (f_grid 1048576) s
  · refine grid_spec ⟨by decide, by decide, ?_, ?_⟩ <;> norm_num <;> linarith only [abs_le.1 h.hs]
  --> h✝ : ¬50 < l - m
  --> ⊢ Grid (f_grid (b_narrow f_ex 4096 2 (l - m) (f_from m w0 w1) X0 X1 2305843009213693952 Y0 Y1 2305843009213693952 e)) s
  refine grid_spec (b_narrow_spec B.V B.atlas (n := -m) ⟨t.orb, fun i _ => t.labelled i (by omega), by omega, hw.from hm⟩ h.hs
    (le_of_eq_of_le (congrArg _ ?_) (tube h).2) (le_of_eq_of_le (congrArg _ ?_) (tube h).1) _ _) <;> simp only [quadr, Hen.X.ev] <;> ring

theorem skip_spec {n} (c : Cone y n X Y M E F) (ho : Orb y) (k x : ℕ) :
    ∃ X' Y' M' E' F', Cone y (n + k) X' Y' M' E' F' ∧ f_skip k X Y M E F x = f_end X' Y' M' E' F' x := by
  induction k generalizing n X Y M E F with
  --> ⊢ ∃ X' Y' M' E' F', Cone y (n + ↑0) X' Y' M' E' F' ∧ f_skip 0 X Y M E F x = f_end X' Y' M' E' F' x
  | zero => exact ⟨X, Y, M, E, F, by simpa, by rw [f_skip.eq_def]; exact if_pos rfl⟩
  | succ k ih =>
    --> ih : ∀ {X Y M E F : ℕ} {n : ℤ}, Cone y n X Y M E F → ∃ X' Y' M' E' F', Cone y (n + ↑k) X' Y' M' E' F' ∧ f_skip k X Y M E F x = f_end X' Y' M' E' F' x
    --> ⊢ ∃ X' Y' M' E' F', Cone y (n + ↑(k + 1)) X' Y' M' E' F' ∧ f_skip (k + 1) X Y M E F x = f_end X' Y' M' E' F' x
    rw [f_skip.eq_def]
    extract_lets -merge _ _ _ V U e h G q D X1 M1 E1 F1 step
    --> V U e h G q D X1 M1 E1 F1 step : ℕ
    --> ⊢ ∃ X' Y' M' E' F', … ∧ (if k + 1 = 0 then f_end X Y M E F x else if 1099511627776 < E + F then f_end 2305843009213693952 2305843009213693952 262144 35184372088832 35184372088832 x else step) = f_end X' Y' M' E' F' x
    simp only [step, if_neg k.succ_ne_zero]
    --> ⊢ ∃ X' Y' M' E' F', … ∧ (if 1099511627776 < E + F then … else f_skip (k + 1 - 1) X1 X M1 E1 F1 x) = f_end X' Y' M' E' F' x
    split_ifs with small
    --> small : 1099511627776 < E + F  ⊢ ∃ X' Y' M' E' F', … ∧ … = f_end X' Y' M' E' F' x
    · refine ⟨_, _, _, _, _, ⟨by omega, ?_, ?_⟩, rfl⟩ <;> rw [abs_le] <;> push_cast <;> constructor <;>
        linarith only [enc_range ho (n + (k + 1)), enc_range ho (n + (k + 1) - 1)]
    --> small : ¬1099511627776 < E + F
    --> ⊢ ∃ X' Y' M' E' F', … ∧ f_skip (k + 1 - 1) X1 X M1 E1 F1 x = f_end X' Y' M' E' F' x
    rw [show n + (k + 1 : ℕ) = n + 1 + k by clear * -; omega]
    --> ⊢ ∃ X' Y' M' E' F', Cone y (n + 1 + ↑k) X' Y' M' E' F' ∧ …
    exact ih (c.next (V := V) (U := U) (e := e) (h := h) (G := G) (q := q) (D := D) ho small rfl rfl rfl rfl rfl rfl rfl rfl rfl rfl rfl)

theorem scout_spec (B : B1) (c : Cone y (n + 1) X Y M E F) (ho : Orb y) (hl : ∀ i, Labelled y σ i) (f : ℕ) (hx : x = upos σ 1 n % 2199023255552) :
    ∃ j ≤ f, ∃ G, f_scout f X Y M E F x = 140737488355328 * G + 64 * (upos σ 1 (n + j) % 2199023255552) + j := by
  induction f using Nat.strong_induction_on generalizing n X Y M E F x with | _ f ih
  --> ih : ∀ m < f, ∀ {n x X Y M E F : ℕ}, Cone y (↑n + 1) X Y M E F → x = upos σ 1 n % 2199023255552 → ∃ j ≤ m, ∃ G, f_scout m X Y M E F x = 140737488355328 * G + 64 * (upos σ 1 (n + j) % 2199023255552) + j
  rw [f_scout.eq_def]
  extract_lets -merge _ _ _ l V U e h G q D X1 M1 E1 F1 step
  --> l V U e h G q D X1 M1 E1 F1 step : ℕ
  --> ⊢ ∃ j ≤ f, ∃ G, (if l < 2 then step else 140737488355328 * f_guess x X E + 64 * x) = …
  split_ifs with two
  swap; /-> two : ¬l < 2  ⊢ ∃ j ≤ f, ∃ G, … = … -/ exact ⟨0, f.zero_le, f_guess x X E, by rw [add_zero, add_zero, ← hx]⟩
  --> two : l < 2  ⊢ ∃ j ≤ f, ∃ G, step = 140737488355328 * G + 64 * (upos σ 1 (n + j) % 2199023255552) + j
  have go : ¬(f = 0 ∨ 1099511627776 < E + F) := fun k => two.ne (if_pos k)
  obtain ⟨f0, small⟩ := not_or.1 go
  --> f0 : ¬f = 0;  small : ¬1099511627776 < E + F
  have side : l + _ ≠ 1 := (congrArg (· + _) (if_neg go)).trans_ne (c.side B ho (hl _) small)
  --> side : l + (σ (↑n + 1)).toNat ≠ 1
  have nx : Cone y (n + 1 + 1) X1 X M1 E1 F1 := c.next (V := V) (U := U) (e := e) (h := h) (G := G) (q := q) (D := D) ho small rfl rfl rfl rfl rfl rfl rfl rfl rfl rfl rfl
  simp only [step, if_neg f0]
  --> ⊢ ∃ j ≤ f, ∃ G, f_scout (f - 1) X1 X M1 E1 F1 ((2 * x + (x + l) % 2) % 2199023255552) + 1 = …
  clear_value step l X1 M1 E1 F1
  clear * - ih f0 side nx hx two
  obtain ⟨j, hj, G, e⟩ := ih (f - 1) (by omega) (n := n + 1) (x := (2 * x + (x + l) % 2) % 2199023255552) nx
    (by have := (σ (n + 1)).toNat_lt; rw [upos, add_comm (1 : ℤ), show (σ (n + 1)).toNat = l by omega, show (x + l) % 2 = (upos σ 1 n + l) % 2 by omega]; /-> this : (σ (↑n + 1)).toNat < 2  ⊢ (2 * x + (upos σ 1 n + l) % 2) % 2199023255552 = (2 * upos σ 1 n + (upos σ 1 n + l) % 2) % 2199023255552 -/ omega)
  --> j : ℕ;  hj : j ≤ f - 1
  --> e : f_scout (f - 1) X1 X M1 E1 F1 ((2 * x + (x + l) % 2) % 2199023255552) = 140737488355328 * G + 64 * (upos σ 1 (n + 1 + j) % 2199023255552) + j
  exact ⟨1 + j, by omega, G, by rw [e, add_assoc n]; /-> ⊢ 140737488355328 * G + 64 * (upos σ 1 (n + (1 + j)) % 2199023255552) + j + 1 = 140737488355328 * G + 64 * (upos σ 1 (n + (1 + j)) % 2199023255552) + (1 + j) -/ omega⟩

def Seg (σ : ℤ → Bool) (k X0 X1 Y0 Y1 e : ℕ) : Prop :=
  ∃ y, Orb y ∧ (∀ i, Labelled y σ i) ∧ Cone y k X0 Y0 (b_sM X1 Y1 (3145728 + e)) (b_sE X1 (3145728 + e)) (b_sF X1 Y1 (3145728 + e))

theorem seg (t : Track N σ y k) (h : g.Has s (y k) (y (k - 1)))
    (tube : g.Tube [X0 / 2 ^ 60 - 2, X1 / 2 ^ 60 - 2] [Y0 / 2 ^ 60 - 2, Y1 / 2 ^ 60 - 2] (e / 2 ^ 60)) : Seg σ k X0 X1 Y0 Y1 e := by
  obtain ⟨x, ho, hl, d⟩ := t.tip
  --> x : ℤ → ℝ;  ho : Orb x;  hl : ∀ (i : ℤ), Labelled x σ i
  --> d : ∀ (k_1 : ℤ), 0 ≤ k_1 → k_1 ≤ ↑k → |y k_1 - x k_1| ≤ 3 * r0
  have := t.one_le
  --> this : 1 ≤ ↑k
  have a := And.intro (tube h) (And.intro (d k (by omega) le_rfl) (d (k - 1) (by omega) (by omega)))
  --> a : (|y ↑k - X.ev [↑X0 / 2 ^ 60 - 2, ↑X1 / 2 ^ 60 - 2] s| ≤ ↑e / 2 ^ 60 ∧ |y (↑k - 1) - X.ev [↑Y0 / 2 ^ 60 - 2, ↑Y1 / 2 ^ 60 - 2] s| ≤ ↑e / 2 ^ 60) ∧ |y ↑k - x ↑k| ≤ 3 * r0 ∧ |y (↑k - 1) - x (↑k - 1)| ≤ 3 * r0
  simp only [abs_le, Hen.X.ev, r0] at a
  refine ⟨x, ho, hl, .seg h.hs ?_ ?_⟩ <;> rw [abs_le] <;> push_cast <;> constructor <;> linarith only [a]

theorem Seg.ahead (h : Seg σ k X0 X1 Y0 Y1 e) (hk : k ≤ n + 1) (x : ℕ) : ∃ y, Orb y ∧ (∀ i, Labelled y σ i) ∧
    ∃ X Y M E F, Cone y (n + 1) X Y M E F ∧ f_ahead (n + 1 - k) x X0 X1 Y0 Y1 e = f_end X Y M E F x :=
  h.imp fun y ⟨ho, hl, c⟩ => ⟨ho, hl, (by omega : k + (n + 1 - k : ℕ) = (n + 1 : ℤ)) ▸ skip_spec c ho (n + 1 - k) x⟩

theorem Seg.more (h : Seg σ k X0 X1 Y0 Y1 e) (B : B1) (hk : k ≤ n + 1) (hx : x = upos σ 1 n % 2 ^ 61)
    (hR : R = f_ahead (n + 1 - k) (2305843009213693952 + x) X0 X1 Y0 Y1 e) : f_more x R = upos σ 1 (n + R % 64) % 2 ^ 61 ∧ R % 64 ≤ 40 := by
  obtain ⟨y, ho, hl, X, Y, M, E, F, c, a⟩ := h.ahead hk (2305843009213693952 + x)
  --> y : ℤ → ℝ;  ho : Orb y;  hl : ∀ (i : ℤ), Labelled y σ i;  X Y M E F : ℕ
  --> c : Cone y (↑n + 1) X Y M E F
  --> a : f_ahead (n + 1 - k) (2305843009213693952 + x) X0 X1 Y0 Y1 e = f_end X Y M E F (2305843009213693952 + x)
  obtain ⟨j, hj, G, b⟩ := scout_spec (x := (2305843009213693952 + x) % 2199023255552) B c ho hl 40 (by omega)
  --> j : ℕ;  hj : j ≤ 40;  G : ℕ
  --> b : f_scout 40 X Y M E F ((2305843009213693952 + x) % 2199023255552) = 140737488355328 * G + 64 * (upos σ 1 (n + j) % 2199023255552) + j
  rw [a, f_end, if_neg (by omega), b] at hR
  --> hR : R = 140737488355328 * G + 64 * (upos σ 1 (n + j) % 2199023255552) + j
  have p : R / 64 ≡ upos σ 1 (n + j) [MOD 2 ^ 41] := by rw [Nat.ModEq]; clear * - hR hj; /-> ⊢ R / 64 % 2 ^ 41 = upos σ 1 (n + j) % 2 ^ 41 -/ omega
  refine ⟨?_, by omega⟩
  --> ⊢ f_more x R = upos σ 1 (n + R % 64) % 2 ^ 61
  rw [f_more, show R % 64 = j by omega, k_pow, k_pow, show R / 64 % _ = _ from p.of_dvd (pow_dvd_pow 2 (by omega)), hx,
    Nat.mod_mod_of_dvd _ (pow_dvd_pow 2 (Nat.sub_le 61 j)), ← upos_div σ 1 n j, ← Nat.mod_mul, pow_mul_pow_sub 2 (by omega)]

theorem syms_spec (hx : x = upos σ 1 n % 2 ^ 61) (hn : 60 ≤ n) : code σ (n + 1) 60 = c_syms x := by
  rw [hx, C.syms_eq, C.gray_mod, C.gray_upos, min_eq_right hn]

theorem sign_spec (B : B1) (hx : x = upos σ 1 n % 2 ^ 61) : sg * ori σ 1 n = 2 * ((x + c_up) % 2 : ℕ) - 1 := by
  rw [ori_eq_upos, show (x + c_up) % 2 = (upos σ 1 n % 2 + c_up) % 2 by omega]
  --> ⊢ sg * (1 - 2 * ↑(upos σ 1 n % 2)) = 2 * ↑((upos σ 1 n % 2 + c_up) % 2) - 1
  rcases Nat.mod_two_eq_zero_or_one (upos σ 1 n) with e | e <;> rcases sg_cases B.C.par with ⟨a, b⟩ | ⟨a, b⟩ <;> rw [e, a, b] <;> norm_num

theorem Seg.bound (h : Seg σ k X0 X1 Y0 Y1 e) (B : B1) (hk : k ≤ n + 1) (hx : x = upos σ 1 n % 2 ^ 61) (hn : 60 ≤ n) :
    ftheta σ n ≤ f_ahead (n + 1 - k) x X0 X1 Y0 Y1 e := by
  obtain ⟨y, ho, hl, X, Y, M, E, F, c, a⟩ := h.ahead hk x
  --> y : ℤ → ℝ;  ho : Orb y;  hl : ∀ (i : ℤ), Labelled y σ i;  X Y M E F : ℕ
  --> c : Cone y (↑n + 1) X Y M E F;  a : f_ahead (n + 1 - k) x X0 X1 Y0 Y1 e = f_end X Y M E F x
  have t := c.spec B ho hl (.of_code B.aut (by omega) (syms_spec hx hn)) (Nat.mod_lt (x + c_up) two_pos) 300 (c := 2) (by omega)
  --> t : ThetaLe σ (↑n + 1) ((x + c_up) % 2) (b_cone 300 X Y M E F 2 (c_state 4 60 (c_syms x)) (code σ (↑n + 1) 6) ((x + c_up) % 2))
  rw [ThetaLe, ← code_mod σ _ (show 6 ≤ 60 by omega), syms_spec hx hn] at t
  --> t : (2 * ↑((x + c_up) % 2) - 1) * theta zt ct σ (↑n + 1) ≤ ↑(b_cone 300 X Y M E F 2 (c_state 4 60 (c_syms x)) (c_syms x % 2 ^ 6) ((x + c_up) % 2)) / 2 ^ 60 - 4
  rw [a, f_end, if_pos (by omega), ftheta, sign_spec B hx]
  --> ⊢ 2 ^ 60 * ((2 * ↑((x + c_up) % 2) - 1) * theta zt ct σ (↑n + 1) + 4) ≤ ↑(b_cone 300 X Y M E F 2 (c_state 4 60 (c_syms x)) (c_syms x % 64) ((x + c_up) % 2))
  linear_combination 2 ^ 60 * t

theorem upos_spec (K : K1) (hσ : IsRef σ) (hv : At v l σ) (hx : x = upos σ 1 n % 2 ^ 61) : f_upos v n x = upos σ 1 (max n (k_n v)) % 2 ^ 61 := by
  rw [f_upos]
  --> ⊢ (if n < k_n v then c_upos v (k_n v) else x) = upos σ 1 (max n (k_n v)) % 2 ^ 61
  split_ifs with c
  --> c : n < k_n v  ⊢ c_upos v (k_n v) = upos σ 1 (max n (k_n v)) % 2 ^ 61
  · rw [max_eq_right c.le, C.upos_eq K hσ hv.lt hv.kat le_rfl]
  --> c : ¬n < k_n v  ⊢ x = upos σ 1 (max n (k_n v)) % 2 ^ 61
  · rwa [max_eq_left (not_lt.1 c)]

theorem at_spec (B : B1) (hS : Facts_F_NumSym) (hσ : IsRef σ) (hv : At v l σ) (hl : KLeaf v) (hn : k_n v ≤ n) (hx : x = upos σ 1 n % 2 ^ 61) :
    60 ≤ n ∧ CSt 5 σ (n + 1) (f_at v n x % 1048576) := by
  have h := hS.1.1.trans ((B.C.K.long v hv.lt hl).trans hn)
  --> h : 60 ≤ n
  have q := CSt.of_code (a := 5) B.aut (by omega) (syms_spec hx h)
  --> q : CSt 5 σ (↑n + 1) (c_state 5 60 (c_syms x))
  rw [f_at, f_fresh]
  --> ⊢ 60 ≤ n ∧ CSt 5 σ (↑n + 1) ((if n ≤ 40 + k_n v then c_at v n x else c_state 5 60 (c_syms x)) % 1048576)
  split_ifs
  --> h✝ : n ≤ 40 + k_n v  ⊢ 60 ≤ n ∧ CSt 5 σ (↑n + 1) (c_at v n x % 1048576)
  · exact ⟨h, B.C.at B.aut hσ hv.lt hv.kat hn (by omega) hx⟩
  --> h✝ : ¬n ≤ 40 + k_n v  ⊢ 60 ≤ n ∧ CSt 5 σ (↑n + 1) (c_state 5 60 (c_syms x) % 1048576)
  · exact ⟨h, by rwa [Nat.mod_eq_of_lt (q.lt.trans_le hS.1.2.2.1)]⟩

noncomputable def rest (v n : ℕ) (σ : ℤ → Bool) : ℝ := 2 ^ 180 * if n ≤ f_fresh v then cf σ else ctail σ n

theorem sum_spec (B : B1) (hσ : IsRef σ) (hv : At v l σ) (hl : KLeaf v) (hn : k_n v ≤ n) (hx : x = upos σ 1 n % 2 ^ 61) (C : ℝ) (t acc : ℕ) :
    C + rest v n σ ≤ f_sum C v n x t acc + 2 ^ 180 * ctail σ n := by
  rw [rest, f_sum, f_fresh]
  --> ⊢ (C + 2 ^ 180 * if n ≤ 40 + k_n v then cf σ else ctail σ n) ≤ (if n ≤ 40 + k_n v then C + c_sum v n x t acc else C) + 2 ^ 180 * ctail σ n
  split_ifs
  --> h✝ : n ≤ 40 + k_n v  ⊢ C + 2 ^ 180 * cf σ ≤ C + c_sum v n x t acc + 2 ^ 180 * ctail σ n
  · linear_combination 2 ^ 180 * B.C.sum B.aut hσ hv.lt hl hv.kat hn (by omega) hx t acc
  --> h✝ : ¬n ≤ 40 + k_n v  ⊢ C + 2 ^ 180 * ctail σ n ≤ C + 2 ^ 180 * ctail σ n
  · rfl

theorem pass_spec (B : B1) (hS : Facts_F_NumSym) (hσ : IsRef σ) (hv : At v l σ) (hl : KLeaf v) (hn : n = max m (k_n v)) (hk : k ≤ 40)
    (hx : x = upos σ 1 n % 2 ^ 61) (hw : w = upos σ 1 (n + k) % 2 ^ 61) (C : ℝ) (acc : ℕ) :
    C + rest v m σ ≤ f_pass C v n x (n + k) w acc + rest v (n + k) σ := by
  have h := (at_spec B hS hσ hv hl (by omega) hx).1
  --> h : 60 ≤ n
  have a := B.C.terms (r := k) (x := c_syms w) (e := x) (by omega) (syms_spec hx h)
    (by rw [← syms_spec hw (by omega), code_mod _ _ (by omega), add_right_comm]; rfl) (by omega)
  --> a : ctail σ n ≤ c_terms n k (c_syms x) (c_syms w) x / 2 ^ 180 + ctail σ (n + k)
  have b := sum_spec B hσ hv hl (by omega) hx C (f_at v n x) acc
  --> b : C + rest v n σ ≤ f_sum C v n x (f_at v n x) acc + 2 ^ 180 * ctail σ n
  have e : rest v m σ = rest v n σ := by unfold rest f_fresh; clear * - hn; /-> ⊢ (2 ^ 180 * if m ≤ 40 + k_n v then cf σ else ctail σ m) = 2 ^ 180 * if n ≤ 40 + k_n v then cf σ else ctail σ n -/ grind
  rw [e, rest.eq_def v (n + k), f_pass, Nat.add_sub_cancel_left]
  --> ⊢ C + rest v n σ ≤ (if n + k ≤ f_fresh v then C else f_sum C v n x (f_at v n x) acc + c_terms n k (c_syms x) (c_syms w) x) + 2 ^ 180 * if n + k ≤ f_fresh v then cf σ else ctail σ (n + k)
  split_ifs
  --> h✝ : n + k ≤ f_fresh v  ⊢ C + rest v n σ ≤ C + 2 ^ 180 * cf σ
  · rw [rest, if_pos (by omega)]
  --> h✝ : ¬n + k ≤ f_fresh v  ⊢ C + rest v n σ ≤ … + 2 ^ 180 * ctail σ (n + k)
  · linear_combination 2 ^ 180 * a + b

theorem z_nonneg (n : ℕ) : 0 ≤ f_z n := by rw [f_z, c_zr, c_big_eq, c_limb]; /-> ⊢ 0 ≤ (2 ^ 120 * ↑(c_z (min (n + 1) 330) 0) + 2 ^ 60 * ↑(c_z (min (n + 1) 330) 1) + ↑(c_z (min (n + 1) 330) 2)) / 1152921504606846976 -/ positivity

theorem lift_spec (B : B1) (σ : ℤ → Bool) (T : ℝ) (n u : ℕ) : T + 2 ^ 180 * ctail σ n ≤ f_lift T n u + f_z n * (ftheta σ n - u) := by
  have s : |sg * ori σ 1 n| = 1 := by
    rw [sign_spec B rfl]; /-> ⊢ |2 * ↑((upos σ 1 n % 2 ^ 61 + c_up) % 2) - 1| = 1 -/ rcases Nat.mod_two_eq_zero_or_one (upos σ 1 n % 2 ^ 61 + c_up) with e | e <;> rw [e] <;> norm_num
  have := abs_mul_le (c_zr_near B.C.par (n + 1)) (abs_le.2 (abs_mul_le s.le (B.C.theta_le σ (n + 1))))
  --> this : -(4 * (1 * (10 / 3))) ≤ (c_zr (min (n + 1) 330) - 2 ^ 180 * zt ^ (n + 1)) * (sg * ori σ 1 n * theta zt ct σ (↑n + 1)) ∧ (c_zr (min (n + 1) 330) - 2 ^ 180 * zt ^ (n + 1)) * (sg * ori σ 1 n * theta zt ct σ (↑n + 1)) ≤ 4 * (1 * (10 / 3))
  rw [f_lift, f_zero, f_z, c_limb, ftheta, ctail]
  --> ⊢ T + 2 ^ 180 * (sg * zt ^ (n + 1) * ori σ 1 n * theta zt ct σ (↑n + 1)) ≤ T + (14 - 4611686018427387904 * (c_zr (min (n + 1) 330) / 1152921504606846976)) + c_zr (min (n + 1) 330) / 1152921504606846976 * ↑u + c_zr (min (n + 1) 330) / 1152921504606846976 * (2 ^ 60 * (sg * ori σ 1 n * theta zt ct σ (↑n + 1) + 4) - ↑u)
  push_cast
  linarith only [this.1]

end Hen.F
end

section -- D.Aut
/-! The tables in D/NumAut.py.  Owner: helper7. -/

namespace Hen

structure D1 : Prop where
  B : B1
  aut : Facts_D_NumAut

namespace D
open Numerics V

def St (q : ℕ) (σ : ℤ → Bool) (n : ℤ) : Prop := ∃ v, q = 2 * v ∧ code σ n (c_akeys v % 64) = c_akeys v / 64

def Tick (q sign l q' sign' t : ℕ) : Prop := ∀ ⦃σ n⦄, St q σ n → (σ n).toNat = l → St q' σ (n + 1) ∧
  (2 * sign - 1) * theta zt ct σ n + 4 ≤ t / 2 ^ 62 + zt * ((2 * sign' - 1) * theta zt ct σ (n + 1) + 4)

variable (D : D1)
include D

theorem St.find (a) {m w σ n} (e : code σ n m = w) : St (d_find a m w) σ n :=
  ⟨_, rfl, (CSt.of_code D.B.aut (a.mod_lt (by omega)) e).code⟩

theorem St.down {q σ n} (s : St q σ n) : St (d_down (q / 2)) σ n := by
  obtain ⟨v, rfl, e⟩ := s
  --> v : ℕ;  e : code σ n (c_akeys v % 64) = c_akeys v / 64  ⊢ St (d_down (2 * v / 2)) σ n
  rw [v.mul_div_cancel_left two_pos]
  --> ⊢ St (d_down v) σ n
  exact .find D _ e

theorem next_lt (v l : ℕ) : d_next v l < 2097152 := by
  have a := (c_which v).mod_lt (Nat.succ_pos 5)
  --> a : c_which v % Nat.succ 5 < Nat.succ 5
  exact Nat.mul_lt_mul_of_pos_left ((Nat.add_lt_add_left (c_state_lt D.B.aut a _ _) _).trans (D.aut.2.2.1 _ a)) two_pos

theorem ct_range {v σ n} (e : code σ n (c_akeys v % 64) = c_akeys v / 64) : d_ct v 0 ≤ 2 ^ 62 * ct (past σ n) ∧ 2 ^ 62 * ct (past σ n) - 1 ≤ d_ct v 1 := by
  have b := (C.at_root D.B.C.K (past σ n)).bound D.B.C (c_akeys v % 64)
  --> b : ↑(c_bound (c_akeys v % 64) (code σ (n - ↑(k_len 0)) (c_akeys v % 64)) 0 0) / 2 ^ 63 ≤ ct (past σ n) ∧ ct (past σ n) ≤ (↑(c_bound (c_akeys v % 64) (code σ (n - ↑(k_len 0)) (c_akeys v % 64)) 0 1) + 1) / 2 ^ 63
  rw [D.B.C.K.root_len, Nat.cast_zero, sub_zero, e] at b
  --> b : ↑(c_bound (c_akeys v % 64) (c_akeys v / 64) 0 0) / 2 ^ 63 ≤ ct (past σ n) ∧ ct (past σ n) ≤ (↑(c_bound (c_akeys v % 64) (c_akeys v / 64) 0 1) + 1) / 2 ^ 63
  push_cast [d_ct]
  --> ⊢ min (↑(c_bound (c_akeys v % 64) (c_akeys v / 64) 0 0 / 2)) 4611686018427387903 ≤ 2 ^ 62 * ct (past σ n) ∧ 2 ^ 62 * ct (past σ n) - 1 ≤ min (↑(c_bound (c_akeys v % 64) (c_akeys v / 64) 0 1 / 2)) 4611686018427387903
  generalize c_bound _ _ 0 0 = x, c_bound _ _ 0 1 = y at b ⊢
  --> x y : ℕ;  b : ↑x / 2 ^ 63 ≤ ct (past σ n) ∧ ct (past σ n) ≤ (↑y + 1) / 2 ^ 63
  --> ⊢ min (↑(x / 2)) 4611686018427387903 ≤ 2 ^ 62 * ct (past σ n) ∧ 2 ^ 62 * ct (past σ n) - 1 ≤ min (↑(y / 2)) 4611686018427387903
  exact ⟨min_le_of_left_le (by linarith [B.fdiv x 2]), le_min (by linarith [B.fdiv y 2]) (by linarith [ct_mem (past σ n)])⟩

omit D

theorem tick (D : D1) (q sign l i n s w c W t : ℕ) (hs : s = n % 2) (hw : w = min (d_aut q) 18446744073709551615) (hc : c = d_aut i % 4611686018427387904)
    (hW : W = if w / 4398046511104 < 4194303 then w / 4398046511104 else min (d_width q) 4611686018427387904)
    (h : sign < 2 ∧ i = q + 1 ∧ n = sign + l) (ht : (5892089150309604886 + (1 - s) * (2 * c + W) : ℝ) ≤ t + c) :
    Tick q sign l ((if l = 0 then w else w / 2097152) % 2097152) s t := by
  rintro σ k ⟨v, rfl, e⟩ hl
  --> σ : ℤ → Bool;  k : ℤ;  v : ℕ;  e : code σ k (c_akeys v % 64) = c_akeys v / 64
  --> hw : w = min (d_aut (2 * v)) 18446744073709551615
  --> hW : W = if w / 4398046511104 < 4194303 then w / 4398046511104 else min (d_width (2 * v)) 4611686018427387904
  --> h : sign < 2 ∧ i = 2 * v + 1 ∧ n = sign + l;  hl : (σ k).toNat = l
  --> ⊢ St … σ (k + 1) ∧ (2 * ↑sign - 1) * theta zt ct σ k + 4 ≤ ↑t / 2 ^ 62 + zt * ((2 * ↑s - 1) * theta zt ct σ (k + 1) + 4)
  obtain ⟨two, rfl, rfl⟩ := h
  --> two : sign < 2;  hc : c = d_aut (2 * v + 1) % 4611686018427387904;  hs : s = (sign + l) % 2
  have m (s) : d_ct v s ≤ _ := min_le_right _ _
  --> m : ∀ (s : ℕ), d_ct v s ≤ 4611686018427387903
  have width : d_width (2 * v) = d_ct v 1 + 1 - d_ct v 0 := by rw [d_width, v.mul_div_cancel_left two_pos]
  rw [d_aut, if_pos (Nat.mul_mod_right ..), v.mul_div_cancel_left two_pos] at hw
  --> hw : w = min (d_next v 0 + 2097152 * (d_next v 1 + 2097152 * min (d_width (2 * v)) 4194303)) 18446744073709551615
  rw [d_aut, if_neg (by simp), show (2 * v + 1) / 2 = v from Nat.mul_add_div two_pos .., Nat.mod_eq_of_lt (Nat.lt_succ_of_le (m 0))] at hc
  --> hc : c = d_ct v 0
  obtain ⟨n0, n1, n2⟩ : w % 2097152 = d_next v 0 ∧ w / 2097152 % 2097152 = d_next v 1 ∧ d_ct v 1 < c + W := by
    have := And.intro (next_lt D v 0) (And.intro (next_lt D v 1) (m 1))
    --> this : d_next v 0 < 2097152 ∧ d_next v 1 < 2097152 ∧ d_ct v 1 ≤ 4611686018427387903
    generalize d_next v = N, d_ct v = C, d_width _ = x at hw hc hW this width ⊢
    --> N C : ℕ → ℕ;  x : ℕ
    --> hw : w = min (N 0 + 2097152 * (N 1 + 2097152 * min x 4194303)) 18446744073709551615;  hc : c = C 0
    --> hW : W = if w / 4398046511104 < 4194303 then w / 4398046511104 else min x 4611686018427387904
    --> this : N 0 < 2097152 ∧ N 1 < 2097152 ∧ C 1 ≤ 4611686018427387903;  width : x = C 1 + 1 - C 0
    --> ⊢ w % 2097152 = N 0 ∧ w / 2097152 % 2097152 = N 1 ∧ C 1 < c + W
    clear * - hw hc hW this width
    have a := min_le_right x 4194303
    --> a : min x 4194303 ≤ 4194303
    have b := min_choice x 4194303
    --> b : min x 4194303 = x ∨ min x 4194303 = 4194303
    generalize min x 4194303 = y at *
    --> y : ℕ;  hw : w = min (N 0 + 2097152 * (N 1 + 2097152 * y)) 18446744073709551615;  a : y ≤ 4194303
    --> b : y = x ∨ y = 4194303
    rw [min_eq_left (by clear hw hW; omega)] at hw hW
    --> hW : W = if w / 4398046511104 < 4194303 then w / 4398046511104 else x
    --> hw : w = N 0 + 2097152 * (N 1 + 2097152 * y)
    split_ifs at hW <;> omega
  constructor
  --> ⊢ St ((if l = 0 then w else w / 2097152) % 2097152) σ (k + 1)
  · have p : St (d_next v l) σ (k + 1) := by
      delta d_next; rw [← e, ← hl, ← code_step]; /-> ⊢ St (d_find (c_which v) (c_akeys v % 64 + 1) (code σ (k + 1) (c_akeys v % 64 + 1))) σ (k + 1) -/ exact St.find D (c_which v) rfl
    clear * - p n0 n1 hl
    generalize d_next v = N at *
    --> N : ℕ → ℕ;  n0 : w % 2097152 = N 0;  n1 : w / 2097152 % 2097152 = N 1;  p : St (N l) σ (k + 1)
    have := (σ k).toNat_lt
    --> this : (σ k).toNat < 2
    grind
  --> ⊢ (2 * ↑sign - 1) * theta zt ct σ k + 4 ≤ ↑t / 2 ^ 62 + zt * ((2 * ↑s - 1) * theta zt ct σ (k + 1) + 4)
  have z := D.aut.2.1
  --> z : 12554654923399946730 ≤ 18446744073709551616 * c_zr 1 / c_one
  have r := ct_range D e
  --> r : ↑(d_ct v 0) ≤ 2 ^ 62 * ct (past σ k) ∧ 2 ^ 62 * ct (past σ k) - 1 ≤ ↑(d_ct v 1)
  rw [c_one_eq, mul_div_assoc, ← zt] at z
  --> z : 12554654923399946730 ≤ 18446744073709551616 * zt
  rw [← hc] at r
  --> r : ↑c ≤ 2 ^ 62 * ct (past σ k) ∧ 2 ^ 62 * ct (past σ k) - 1 ≤ ↑(d_ct v 1)
  replace n2 : (d_ct v 1 + 1 : ℝ) ≤ c + W := mod_cast n2
  rw [D.B.C.theta_step σ k]
  --> ⊢ (2 * ↑sign - 1) * (sgn (σ k) * (ct (past σ k) - zt * theta zt ct σ (k + 1))) + 4 ≤ …
  subst hs hl
  --> ht : 5892089150309604886 + (1 - ↑((sign + (σ k).toNat) % 2)) * (2 * ↑c + ↑W) ≤ ↑t + ↑c
  --> ⊢ … ≤ ↑t / 2 ^ 62 + zt * ((2 * ↑((sign + (σ k).toNat) % 2) - 1) * theta zt ct σ (k + 1) + 4)
  clear * - z r n2 ht two
  revert ht
  --> ⊢ 5892089150309604886 + (1 - ↑((sign + (σ k).toNat) % 2)) * (2 * ↑c + ↑W) ≤ ↑t + ↑c → …
  interval_cases sign <;> cases σ k <;> norm_num [sgn] <;> intro <;> linarith

theorem z_power (D : D1) (k : ℕ) (h : k < 256) : zt ^ k ≤ d_power k := by
  have := (abs_le.1 (c_zr_near D.B.C.par k)).1
  --> this : -4 ≤ c_zr (min k 330) - 2 ^ 180 * zt ^ k
  rw [min_eq_left (by omega)] at this
  --> this : -4 ≤ c_zr k - 2 ^ 180 * zt ^ k
  exact le_min (pow_le_one₀ (zt_pos D.B.C.par).le ((zt_le D.B.C.par).trans (by norm_num))) (by rw [c_one_eq]; /-> ⊢ zt ^ k ≤ (c_zr k + 4) / 2 ^ 180 -/ linarith)

theorem z_wide (D : D1) (k : ℕ) (h : k < 256) : zt ^ k ≤ ((d_z0 k % 4611686018427387904 : ℕ) + ((d_z1 k % 2147483648 : ℕ) + 2) / 2 ^ 31) / 2 ^ 62 := by
  linarith [z_power D k h, (D.aut.1 k h).trans (add_le_add le_rfl (min_le_right _ _))]

theorem z_short (D : D1) (k : ℕ) (h : k < 256) : zt ^ k ≤ ((d_z0 k % 4611686018427387904 : ℕ) + 1) / 2 ^ 62 := by
  linarith [z_power D k h, (D.aut.1 k h).trans (add_le_add le_rfl (min_le_left _ _))]

def Sure (l : ℕ) (x y : ℝ) : Prop := ∀ a b, |x - a| ≤ 3 * r0 → |y - b| ≤ 3 * r0 → 2 * r0 < (2 * l - 1) * (a - Cut.cut a b)

theorem Sure.step {N σ y n l} (h : Sure l (y n) (y (n - 1))) (t : Track N σ y n) (hl : l < 2) : (σ n).toNat = l ∧ Track N σ y (n + 1) := by
  have e : sgn (l == 1) = 2 * l - 1 ∧ (l == 1).toNat = l := by interval_cases l <;> norm_num [sgn]
  exact (t.step (s := l == 1) (e.1 ▸ h)).imp_left fun k => by rw [k, e.2]

theorem sure_zone (D : D1) {x y : ℝ} {X0 X1 Y0 Y1 l : ℕ} (e : b_zone X0 X1 Y0 Y1 = l) (hl : l < 2) (x0 : X0 + 3145728 ≤ enc x) (x1 : enc x + 3145728 ≤ X1)
    (y0 : Y0 + 3145728 ≤ enc y) (y1 : enc y + 3145728 ≤ Y1) : Sure l x y := by
  intro a b ha hb
  --> a b : ℝ;  ha : |x - a| ≤ 3 * r0;  hb : |y - b| ≤ 3 * r0  ⊢ 2 * r0 < (2 * ↑l - 1) * (a - Cut.cut a b)
  simp only [abs_le, r0, enc, cut_eq] at *
  --> x0 : ↑X0 + 3145728 ≤ (x + 2) * 2 ^ 60;  x1 : (x + 2) * 2 ^ 60 + 3145728 ≤ ↑X1
  --> y0 : ↑Y0 + 3145728 ≤ (y + 2) * 2 ^ 60;  y1 : (y + 2) * 2 ^ 60 + 3145728 ≤ ↑Y1
  --> ha : -(3 * (1 / 2 ^ 40)) ≤ x - a ∧ x - a ≤ 3 * (1 / 2 ^ 40)
  --> hb : -(3 * (1 / 2 ^ 40)) ≤ y - b ∧ y - b ≤ 3 * (1 / 2 ^ 40)
  --> ⊢ 2 * (1 / 2 ^ 40) < (2 * ↑l - 1) * (a - (↑(cutN a b) / 2 ^ 60 - 2))
  obtain ⟨p, q⟩ := cutN_range D.B.V a b
  --> p : 2120000000000000000 ≤ ↑(cutN a b);  q : ↑(cutN a b) ≤ 2350000000000000000
  obtain ⟨c, d⟩ := node_spec D.B.V (show InQuad X0 X1 (Y0 + 4611686018427387904 + X0) (Y0 + 4611686018427387904 + X1) (Y1 - Y0) a b by
    unfold InQuad V.sh enc
    rw [Nat.cast_sub ((Nat.cast_le (α := ℝ)).1 (by linarith))]
    refine ⟨?_, ?_, 2 ^ 60, ?_, ?_, ?_, ?_⟩ <;> push_cast <;> linarith)
  --> c : ↑(v_lo (v_node 32 0 X0 X1 (Y0 + 4611686018427387904 + X0) (Y0 + 4611686018427387904 + X1) (Y1 - Y0))) ≤ ↑(cutN a b)
  --> d : ↑(cutN a b) ≤ ↑(v_hi (v_node 32 0 X0 X1 (Y0 + 4611686018427387904 + X0) (Y0 + 4611686018427387904 + X1) (Y1 - Y0)))
  rw [b_zone, b_zone2] at e
  --> e : (if 2350000000002097152 < X0 then 1 else if X1 < 2119999999997902848 then 0 else if v_hi (v_node 32 0 X0 X1 (Y0 + 4611686018427387904 + X0) (Y0 + 4611686018427387904 + X1) (Y1 - Y0)) + 2097152 < X0 then 1 else if X1 + 2097152 < v_lo (v_node 32 0 X0 X1 (Y0 + 4611686018427387904 + X0) (Y0 + 4611686018427387904 + X1) (Y1 - Y0)) then 0 else 2) = l
  split_ifs at e with h h h h <;> subst e
  rotate_right; /-> h✝² : ¬2350000000002097152 < X0;  h✝¹ : ¬X1 < 2119999999997902848;  h✝ : ¬v_hi (v_node 32 0 X0 X1 (Y0 + 4611686018427387904 + X0) (Y0 + 4611686018427387904 + X1) (Y1 - Y0)) + 2097152 < X0;  h : ¬X1 + 2097152 < v_lo (v_node 32 0 X0 X1 (Y0 + 4611686018427387904 + X0) (Y0 + 4611686018427387904 + X1) (Y1 - Y0));  hl : 2 < 2  ⊢ 2 * (1 / 2 ^ 40) < (2 * ↑2 - 1) * (a - (↑(cutN a b) / 2 ^ 60 - 2)) -/ omega
  --> h : 2350000000002097152 < X0;  hl : 1 < 2
  --> ⊢ 2 * (1 / 2 ^ 40) < (2 * ↑1 - 1) * (a - (↑(cutN a b) / 2 ^ 60 - 2))
  all_goals rify at h ⊢; linarith

theorem sure_cut (D : D1) {N σ y n l r} (t : Track N σ y n) (hr : r ≤ 6) {v} (hv : v = 2 ^ r + code σ n r)
    (h : l = 0 ∧ 6 / 5 * 2 ^ 26 * (y n + 3 / 2 ^ 40) + (d_cut v % 4294967296 : ℕ) < 2 ^ 30 ∨
      l = 1 ∧ 2 ^ 30 ≤ 6 / 5 * 2 ^ 26 * (y n - 3 / 2 ^ 40) + (d_cut v / 4294967296 : ℕ)) (lt : v < 128) : Sure l (y n) (y (n - 1)) := by
  obtain ⟨x, o, lab, d⟩ := t.tip
  --> x : ℤ → ℝ;  o : Orb x;  lab : ∀ (i : ℤ), Labelled x σ i
  --> d : ∀ (k : ℤ), 0 ≤ k → k ≤ n → |y k - x k| ≤ 3 * r0
  obtain ⟨i, hi⟩ := B.exists_cell o n
  --> i : ℕ;  hi : B.Cell i (B.e30 (x n))
  have s := hv ▸ B.atlas D.B.V D.B.atlas o (fun i _ => lab i) hi hr
  --> s : B.Strip (b_L v i) (b_H v i) i (B.e30 (x n)) (B.e30 (x (n - 1)))
  have k := (D.aut.2.2.2.1 v lt i (hi.range o).2).2.resolve_left s.ne
  --> k : (d_zone v i = 0 ∨ 6174015488 ≤ 786432 * i + 5 * (d_cut v % 4294967296)) ∧ (d_zone v i = 1 ∨ 786432 * i + 5 * (d_cut v / 4294967296) ≤ 6173229056)
  have := t.one_le
  --> this : 1 ≤ n
  have a := And.intro (And.intro hi (s.range hi)) (And.intro (o (n - 1)).1.1 (And.intro (d n (by omega) le_rfl) (d (n - 1) (by omega) (by omega))))
  --> a : (B.Cell i (B.e30 (x n)) ∧ ↑(b_bot (b_L v i)) ≤ B.e30 (x (n - 1)) ∧ B.e30 (x (n - 1)) ≤ ↑(b_top (b_L v i) (b_H v i))) ∧ |x (n - 1)| ≤ 141 / 100 ∧ |y n - x n| ≤ 3 * r0 ∧ |y (n - 1) - x (n - 1)| ≤ 3 * r0
  simp only [B.Cell, B.e30, abs_le, r0] at a
  --> a : ((↑i * 2097152 ≤ (x n + 2) * 2 ^ 30 ∧ (x n + 2) * 2 ^ 30 < (↑i + 1) * 2097152) ∧ ↑(b_bot (b_L v i)) ≤ (x (n - 1) + 2) * 2 ^ 30 ∧ (x (n - 1) + 2) * 2 ^ 30 ≤ ↑(b_top (b_L v i) (b_H v i))) ∧ (-(141 / 100) ≤ x (n - 1) ∧ x (n - 1) ≤ 141 / 100) ∧ (-(3 * (1 / 2 ^ 40)) ≤ y n - x n ∧ y n - x n ≤ 3 * (1 / 2 ^ 40)) ∧ -(3 * (1 / 2 ^ 40)) ≤ y (n - 1) - x (n - 1) ∧ y (n - 1) - x (n - 1) ≤ 3 * (1 / 2 ^ 40)
  have e : d_zone v i = l := by
    rcases h with ⟨rfl, h⟩ | ⟨rfl, h⟩ <;> [refine k.1.resolve_right fun c => ?_; refine k.2.resolve_right fun c => ?_] <;>
      rw [← Nat.cast_le (α := ℝ)] at c <;> push_cast at c <;> linarith only [a, c, h]
  have sub {m j : ℕ} {z : ℝ} (p : m - j ≤ z) (q : 0 ≤ z) : (m - j : ℕ) ≤ z := by
    rcases le_total m j with h | h <;> [rwa [Nat.sub_eq_zero_of_le h, Nat.cast_zero]; rwa [Nat.cast_sub h]]
  refine sure_zone D e (by rcases h with ⟨rfl, -⟩ | ⟨rfl, -⟩ <;> decide) (add_le_of_le_sub_right (sub ?_ ?_)) ?_ (add_le_of_le_sub_right (sub ?_ ?_)) ?_ <;>
    push_cast [enc] <;> linarith only [a, abs_le.1 (o n).1.1]

end Hen.D
end

section -- E.Defs
/-! The interface between E and W: identity (b) of NUMERICS.md §4, given lower bounds `mu` on the K-tree.  Owner: helper5. -/

namespace Hen
noncomputable section
open Numerics

/-- Compares `σ k, σ (k + 1), …` in the unimodal order with the low `l` bits of `w` (oldest = highest first), followed by `crit`. -/
def ucmp (σ : ℤ → Bool) (w : ℕ) : ℕ → ℤ → ℝ
  | 0, k => sgn (σ k)
  | l + 1, k => if σ k = w.testBit l then -sgn (σ k) * ucmp σ w l (k + 1) else sgn (σ k)

/-- What `K1.knead` says about the future of a tip at the node `u`. -/
def KIn (σ : ℤ → Bool) (u : ℕ) : Prop := upos σ 1 180 ≤ kHi u ∧ upos σ 1 (k_n u) = kHi u / 2 ^ (180 - k_n u)

def kidSum (P : ℕ → ℝ) (u : ℕ) : ℝ := ∑ s ∈ Finset.range 2, if k_kid u s = 0 then 0 else P (k_kid u s)

/-- `x` is at least the `mu`-weight of every antichain inside `Q`.  Think of `P u` as the weight of an event within `u`. -/
def Mass (mu : ℕ → ℝ) (Q : ℕ → Prop) (x : ℝ) : Prop :=
  ∃ P : ℕ → ℝ, P 0 ≤ x ∧ ∀ u < k_size, 0 ≤ P u ∧ kidSum P u ≤ P u ∧ (Q u → mu u ≤ P u)

/-- `X` is at most the right side of (b) for the word `(len, w)`: `a k` is for the age `k + 1`, and `b l` for the age `l + 1 - len`. -/
def Dom (mu : ℕ → ℝ) (z : ℝ) (len w : ℕ) (X : ℝ) : Prop := ∃ a b : ℕ → ℝ,
  (∀ k, Mass mu (fun u => ∀ σ, KIn σ u → ori σ 1 k * ucmp σ w len (1 + k) = -1) (a k)) ∧
  (∀ l < len, Mass mu (fun u => len - 1 - l ≤ k_len u ∧ k_word u % 2 ^ (len - 1 - l) = w / 2 ^ (l + 1) ∧
    ∀ σ, KIn σ u → ucmp σ w l 1 = -1) (b l)) ∧
  X ≤ z ^ len * (z / (1 - z) - 2 * ∑ k ∈ Finset.range 180, z ^ (k + 1) * a k) - ∑ l ∈ Finset.range len, z ^ (l + 1) * b l

end
end Hen
end

section -- E.Tame
/-! What W, F and D may assume about the measure.  Owner: helper5. -/

namespace Hen
open Numerics

noncomputable def eMu (v : ℕ) : ℝ := e_mu90 v / 2 ^ 90

def Tame (M : Meas) : Prop := ∀ len ≤ 200, ∀ w < 2 ^ len, M.nu len w ≤ 2 ^ 11 * c_B * zt ^ len ∨ Dom eMu zt len w (M.nu len w)

theorem e_z_eq : e_z = zt := by rw [e_z, c_one_eq, zt]

theorem eMu_nonneg (v : ℕ) : 0 ≤ eMu v := by unfold eMu e_mu90; /-> ⊢ 0 ≤ (↑(e_mu v) * 1073741824 + ↑(e_mulo v)) / 2 ^ 90 -/ positivity

theorem eMu_root : eMu 0 = 1 := by rw [eMu, e_mu90, e_mulo, e_mu, e_lows]; /-> ⊢ (↑(if k_par 0 < 0 then if e_sib 0 = 0 then e_mu (k_par 0) else e_share 0 (e_mu (k_par 0)) else 1152921504606846976) * 1073741824 + ↑(if 0 < 8192 then (if k_par 0 < 0 then if e_sib 0 = 0 then e_lows (k_par 0) else e_fine 0 else 0) % 1073741824 else 0)) / 2 ^ 90 = 1 -/ norm_num

variable (K : K1) {v : ℕ} (hv : v < k_size)
include K hv

theorem Eig.sib_cases (h0 : v ≠ 0) :
    k_kid (k_par v) 0 = v ∧ k_kid (k_par v) 1 = e_sib v ∨ k_kid (k_par v) 1 = v ∧ k_kid (k_par v) 0 = e_sib v := by
  obtain ⟨-, s, hs, e⟩ := K.par v hv h0
  --> s : ℕ;  hs : s < 2;  e : k_kid (k_par v) s = v
  simp only [e_sib]
  --> ⊢ k_kid (k_par v) 0 = v ∧ k_kid (k_par v) 1 = k_kid (k_par v) 0 + k_kid (k_par v) 1 - v ∨ k_kid (k_par v) 1 = v ∧ k_kid (k_par v) 0 = k_kid (k_par v) 0 + k_kid (k_par v) 1 - v
  interval_cases s <;> omega

omit K in
theorem Eig.sib_fits (h : Facts_E_NumMu) (h0 : v ≠ 0) : eMu v + (if e_sib v = 0 then 0 else eMu (e_sib v)) ≤ eMu (k_par v) := by
  have a := (ite_ne_right_iff.1 (((h.1.2 v hv).resolve_left h0).trans_ne one_ne_zero)).1
  --> a : if e_sib v = 0 then e_mu v ≤ e_mu (k_par v) ∧ e_mulo v ≤ e_mulo (k_par v) else if e_mulo v + e_mulo (e_sib v) = 0 then e_mu v + e_mu (e_sib v) ≤ e_mu (k_par v) else e_mu90 v + e_mu90 (e_sib v) ≤ e_mu90 (k_par v)
  simp only [eMu, e_mu90] at a ⊢
  --> a : if e_sib v = 0 then … else if e_mulo v + e_mulo (e_sib v) = 0 then … else ↑(e_mu v) * 1073741824 + ↑(e_mulo v) + (↑(e_mu (e_sib v)) * 1073741824 + ↑(e_mulo (e_sib v))) ≤ ↑(e_mu (k_par v)) * 1073741824 + ↑(e_mulo (k_par v))
  --> ⊢ ((↑(e_mu v) * 1073741824 + ↑(e_mulo v)) / 2 ^ 90 + if e_sib v = 0 then 0 else (↑(e_mu (e_sib v)) * 1073741824 + ↑(e_mulo (e_sib v))) / 2 ^ 90) ≤ (↑(e_mu (k_par v)) * 1073741824 + ↑(e_mulo (k_par v))) / 2 ^ 90
  split_ifs at a ⊢ with b c
  --> b : e_sib v = 0;  a : e_mu v ≤ e_mu (k_par v) ∧ e_mulo v ≤ e_mulo (k_par v)
  --> ⊢ (↑(e_mu v) * 1073741824 + ↑(e_mulo v)) / 2 ^ 90 + 0 ≤ (↑(e_mu (k_par v)) * 1073741824 + ↑(e_mulo (k_par v))) / 2 ^ 90
  · rify at a; /-> a : ↑(e_mu v) ≤ ↑(e_mu (k_par v)) ∧ ↑(e_mulo v) ≤ ↑(e_mulo (k_par v)) -/ linarith
  --> b : ¬e_sib v = 0;  c : e_mulo v + e_mulo (e_sib v) = 0;  a : e_mu v + e_mu (e_sib v) ≤ e_mu (k_par v)
  --> ⊢ (↑(e_mu v) * 1073741824 + ↑(e_mulo v)) / 2 ^ 90 + (↑(e_mu (e_sib v)) * 1073741824 + ↑(e_mulo (e_sib v))) / 2 ^ 90 ≤ (↑(e_mu (k_par v)) * 1073741824 + ↑(e_mulo (k_par v))) / 2 ^ 90
  · rify at a c; /-> a : ↑(e_mu v) + ↑(e_mu (e_sib v)) ≤ ↑(e_mu (k_par v));  c : ↑(e_mulo v) + ↑(e_mulo (e_sib v)) = 0 -/ linarith [(e_mulo (k_par v)).cast_nonneg (α := ℝ)]
  --> b : ¬e_sib v = 0;  c : ¬e_mulo v + e_mulo (e_sib v) = 0
  --> a : ↑(e_mu v) * 1073741824 + ↑(e_mulo v) + (↑(e_mu (e_sib v)) * 1073741824 + ↑(e_mulo (e_sib v))) ≤ ↑(e_mu (k_par v)) * 1073741824 + ↑(e_mulo (k_par v))
  --> ⊢ (↑(e_mu v) * 1073741824 + ↑(e_mulo v)) / 2 ^ 90 + (↑(e_mu (e_sib v)) * 1073741824 + ↑(e_mulo (e_sib v))) / 2 ^ 90 ≤ (↑(e_mu (k_par v)) * 1073741824 + ↑(e_mulo (k_par v))) / 2 ^ 90
  · linarith

theorem eMu_fits (h : Facts_E_NumMu) : kidSum eMu v ≤ eMu v := by
  by_cases! c : ∀ s < 2, k_kid v s = 0
  --> c : ∀ s < 2, k_kid v s = 0
  · simp [kidSum, Finset.sum_range_succ, c, eMu_nonneg]
  --> c : ∃ s < 2, k_kid v s ≠ 0
  obtain ⟨s, hs, h0⟩ := c
  --> s : ℕ;  hs : s < 2;  h0 : k_kid v s ≠ 0
  obtain ⟨-, a, e, -⟩ := K.kid v hv s hs h0
  --> a : k_kid v s < k_size;  e : k_par (k_kid v s) = v
  generalize k_kid v s = u at *
  --> u : ℕ;  h0 : u ≠ 0;  a : u < k_size;  e : k_par u = v
  subst e
  --> hv : k_par u < k_size  ⊢ kidSum eMu (k_par u) ≤ eMu (k_par u)
  rcases Eig.sib_cases K a h0 with e | e <;> simpa [kidSum, Finset.sum_range_succ, e, h0, add_comm] using Eig.sib_fits a h h0

end Hen
end

section -- D.Defs
/-! The interface between D, P and O.  See docs/DPO.md.  Owner: helper7. -/

namespace Hen

/-- `A len w σ s`: the tip `σ`, in the cluster of the word `(len, w)`, has the parameter `s`. -/
abbrev Cloud := ℕ → ℕ → (ℤ → Bool) → ℝ → Prop

/-- `L j s w`: `s` and `w` will do as the position and weight of entry `j`. -/
abbrev Comb := ℕ → ℕ → ℕ → Prop

namespace Cloud

def root (len w0 w1 m : ℕ) (G : Curve) : Cloud := fun l w σ s =>
  l = len ∧ w = w0 + 2 ^ 60 * w1 ∧ w0 < 2 ^ 60 ∧ code σ 0 len = w ∧ m ≤ len ∧ len ≤ 120 ∧
    ∃ y k, Track (1 / 2 ^ 120) σ y k ∧ G.Has s (y (-m - 1)) (y (-m))

def Sub (A B : Cloud) : Prop := ∀ ⦃len w σ s⦄, |s| ≤ 1 → A len w σ s → B len w σ s

/-- The child `B`, which has the `l` further symbols `u`, in its parent's terms. -/
def up (B : Cloud) (l u : ℕ) (c r : ℝ) : Cloud := fun len w σ s => ∃ t, |t| ≤ 1 ∧ s = c + r * t ∧ B (len + l) (w + 2 ^ len * u) σ t

def Split (A B : Cloud) (l : ℕ) (c r : ℝ) (B' : Cloud) (l' : ℕ) (c' r' : ℝ) : Prop :=
  ∃ u u', ∀ ⦃len w σ s⦄, |s| ≤ 1 → A len w σ s → B.up l u c r len w σ s ∨ B'.up l' u' c' r' len w σ s

/-- `H s v` says that the integrand can be `v` at the parameter `s`. -/
def Le (A : Cloud) (H : ℝ → ℝ → Prop) (T : ℝ) : Prop := ∀ ⦃M : Meas⦄, Tame M → ∀ ⦃len w S f⦄,
  (∀ σ, IsRef σ → S σ → ∃ s, |s| ≤ 1 ∧ A len w σ s ∧ H s (f σ)) → M.pos S f ≤ zt ^ len * T

def Mass (A : Cloud) (rho : ℝ) : Prop := A.Le (fun _ v => v ≤ 1) rho

/-- `±s` is stochastically dominated by the entries `j ≤ n`.  Entry `n` is the lowest, and has no weight. -/
def Below (A : Cloud) (dir n : ℕ) (L : Comb) : Prop := ∀ s w : ℕ → ℕ, (∀ j ≤ n, L j (s j) (w j)) →
  ∀ T : ℕ → ℝ, (∀ j, 0 ≤ T j) → T n = 0 →
    A.Le (fun t v => ∀ j ≤ n, (2 * dir - 1) * t ≤ s j / 2 ^ 23 - 1 → v ≤ T j) (∑ j ∈ Finset.range n, w j / 2 ^ 26 * T j)

end Cloud

end Hen
end

section -- D.Rules
/-! The specifications and proof rules of tools/D/tree.py.  See docs/D.md.  Owner: helper7. -/

namespace Hen

namespace D
noncomputable section
open Numerics

def Sided (g : Arc) (lead hist l : ℕ) : Prop := l < 2 → ∀ ⦃σ y n s⦄, |s| ≤ 1 → Track (1 / 2 ^ 120) σ y n → g.Has s (y n) (y (n - 1)) →
  (lead = 0 → code σ n 40 = hist) → (σ n).toNat = l ∧ Track (1 / 2 ^ 120) σ y (n + 1)

/-- The integrand is `acc + zt ^ k * (±theta + 4)`, where `theta` is taken `lead` steps after the time of `g`. -/
structure Future where
  (g : Arc) (lead q hist sign k : ℕ) (acc : ℝ)

def Future.Val (f : Future) (u s v : ℝ) : Prop :=
  ∃ σ y n, Track (1 / 2 ^ 120) σ y n ∧ f.g.Has s (y n) (y (n - 1)) ∧ St f.q σ (n + f.lead) ∧ code σ (n + f.lead) 40 = f.hist ∧
    v + u ≤ f.acc + zt ^ f.k * ((2 * f.sign - 1) * theta zt ct σ (n + f.lead) + 4)

def Future.fresh (f : Future) : Future := { f with k := 0, acc := 0 }

abbrev Future.set (f : Future) (g : Arc) : Future := { f with g }

def part (A : Cloud) (c r : ℝ) : Cloud := fun len w σ s => ∃ t, |t| ≤ 1 ∧ s = c + r * t ∧ A len w σ t

def Got (A : Cloud) (f : Future) (u T : ℝ) : Prop := A.Le (f.Val u) T

def Imp (A : Cloud) (f : Future) (B : Cloud) (h : Future) : Prop := ∀ ⦃u T⦄, Got B h u T → Got A f u T

def worth (x : ℕ) : ℕ := max (max (max x (16 * (x - 562949953421312))) (256 * (x - 1125899906842624))) (8192 * (x - 1688849860263936))

def Leaf (A : Cloud) (f : Future) (_ r : ℕ) : Prop := r ≠ 0 → Got A f ((r % 32768 : ℕ) / 2 ^ 12) ((r / 32768 : ℕ) / 2 ^ 47)

theorem Leaf.fail (A : Cloud) (f : Future) (k : ℕ) : Leaf A f k 0 := nofun

def Top (A : Cloud) (f : Future) (_ : ℕ) (r : ℝ) : Prop := d_zero ≤ r → Got A f 0 (r / 2 ^ 80)

def Mid (A : Cloud) (f : Future) (t r : ℕ) : Prop :=
  1 < r → Got A f ((r - r % d_grid t : ℕ) / 2 ^ 60) (worth (r % d_grid t * (d_grid t % 16777216)) / 2 ^ 60)

theorem Sided.fail (g : Arc) (lead hist : ℕ) : Sided g lead hist 2 := nofun

theorem Sided.any (g : Arc) (lead hist l : ℕ) (h : Sided g 1 0 l) : Sided g lead hist l := fun hl _ _ _ _ hs t k _ => h hl hs t k nofun

theorem Sided.far (D : D1) (g : Arc) (lead hist v C W a b : ℕ) (c L r : ℝ) (hL : Fits (g.ev g.x) (fun _ => c) L) (h : b / 2147483648 ≤ a / 2147483648)
    (hv : v = if lead = 0 then hist % 64 + 64 else 1) (hC : C = min (d_cut v) 18446744073709551615 / 4294967296) (hW : W = min (d_cut v) 18446744073709551615 % 4294967296)
    (hr : L + g.E + 3 / 2 ^ 40 ≤ r) (ha : a ≤ 6 / 5 * 2 ^ 26 * (c - r) + C + 2 ^ 30) (hb : 6 / 5 * 2 ^ 26 * (c + r) + W + 2 ^ 30 ≤ b) :
    Sided g lead hist (a / 2147483648) := by
  intro hl σ y n s hs t has code
  --> hl : a / 2147483648 < 2;  σ : ℤ → Bool;  y : ℤ → ℝ;  n : ℤ;  s : ℝ;  hs : |s| ≤ 1
  --> t : Track (1 / 2 ^ 120) σ y n;  has : g.Has s (y n) (y (n - 1))
  --> code : lead = 0 → Hen.code σ n 40 = hist
  --> ⊢ (σ n).toNat = a / 2147483648 ∧ Track (1 / 2 ^ 120) σ y (n + 1)
  obtain ⟨k, hk, e⟩ : ∃ k ≤ 6, v = 2 ^ k + Hen.code σ n k := by
    split_ifs at hv with z
    --> z : lead = 0;  hv : v = hist % 64 + 64
    exacts [⟨6, le_rfl, by rw [hv, ← code z, add_comm]; exact congrArg _ (code_mod σ n (a := 6) (by decide))⟩, ⟨0, by decide, hv⟩]
  have lt : v < 128 := by clear * - hv; grind
  rw [min_eq_left ((D.aut.2.2.2.1 v lt 0 (by decide)).1.le.trans (by decide))] at hC hW
  --> hC : C = d_cut v / 4294967296;  hW : W = d_cut v % 4294967296
  have x := And.intro (abs_le.1 has.hx) (abs_le.1 (hL s hs))
  --> x : (-g.E ≤ y n - g.ev g.x s ∧ y n - g.ev g.x s ≤ g.E) ∧ -L ≤ g.ev g.x s - (fun x => c) s ∧ g.ev g.x s - (fun x => c) s ≤ L
  refine (sure_cut D t hk e ?_ lt).step t hl
  --> ⊢ a / 2147483648 = 0 ∧ 6 / 5 * 2 ^ 26 * (y n + 3 / 2 ^ 40) + ↑(d_cut v % 4294967296) < 2 ^ 30 ∨ a / 2147483648 = 1 ∧ 2 ^ 30 ≤ 6 / 5 * 2 ^ 26 * (y n - 3 / 2 ^ 40) + ↑(d_cut v / 4294967296)
  rw [← hC, ← hW]
  --> ⊢ a / 2147483648 = 0 ∧ 6 / 5 * 2 ^ 26 * (y n + 3 / 2 ^ 40) + ↑W < 2 ^ 30 ∨ a / 2147483648 = 1 ∧ 2 ^ 30 ≤ 6 / 5 * 2 ^ 26 * (y n - 3 / 2 ^ 40) + ↑C
  refine (show a / 2147483648 = 0 ∧ b < 2147483648 ∨ a / 2147483648 = 1 ∧ 2147483648 ≤ a by clear * - h hl; omega).imp (.imp_right fun p => ?_) (.imp_right fun p => ?_) <;>
    rify at p <;> linarith only [p, x, hr, ha, hb]

theorem Sided.zone (D : D1) (g : Arc) (x y L K M : ℝ) (X0 X1 Y0 Y1 : ℕ) (hL : Fits (g.ev g.x) (fun _ => x) L) (hK : Fits (g.ev g.y) (fun _ => y) K) (hM : |g.m| ≤ M)
    (x0 : X0 ≤ (x - (L + g.E + 3 / 2 ^ 40) + 2) * 2 ^ 60) (x1 : (x + (L + g.E + 3 / 2 ^ 40) + 2) * 2 ^ 60 ≤ X1)
    (y0 : Y0 ≤ (y - (K + 5 / 2 * (g.F + M * g.E) + 3 / 2 ^ 40) + 2) * 2 ^ 60) (y1 : (y + (K + 5 / 2 * (g.F + M * g.E) + 3 / 2 ^ 40) + 2) * 2 ^ 60 ≤ Y1) :
    Sided g 1 0 (b_zone X0 X1 Y0 Y1) := by
  intro hl σ y n s hs t ⟨a, b⟩ _
  --> hK : Fits (g.ev g.y) (fun x => y✝) K
  --> y0 : ↑Y0 ≤ (y✝ - (K + 5 / 2 * (g.F + M * g.E) + 3 / 2 ^ 40) + 2) * 2 ^ 60
  --> y1 : (y✝ + (K + 5 / 2 * (g.F + M * g.E) + 3 / 2 ^ 40) + 2) * 2 ^ 60 ≤ ↑Y1
  --> hl : b_zone X0 X1 Y0 Y1 < 2;  σ : ℤ → Bool;  y : ℤ → ℝ;  n : ℤ;  s : ℝ;  hs : |s| ≤ 1
  --> t : Track (1 / 2 ^ 120) σ y n;  a : |y n - g.ev g.x s| ≤ g.E
  --> b : |2 / 5 * (y (n - 1) - g.ev g.y s) - g.m * (y n - g.ev g.x s)| ≤ g.F;  a✝ : 1 = 0 → code σ n 40 = 0
  --> ⊢ (σ n).toNat = b_zone X0 X1 Y0 Y1 ∧ Track (1 / 2 ^ 120) σ y (n + 1)
  have := And.intro (And.intro a b) (And.intro (X.abs_mul _ _ _ _ hM a) (And.intro (hL s hs) (hK s hs)))
  --> this : (|y n - g.ev g.x s| ≤ g.E ∧ |2 / 5 * (y (n - 1) - g.ev g.y s) - g.m * (y n - g.ev g.x s)| ≤ g.F) ∧ |g.m * (y n - g.ev g.x s)| ≤ M * g.E ∧ |g.ev g.x s - (fun x_1 => x) s| ≤ L ∧ |g.ev g.y s - (fun x => y✝) s| ≤ K
  simp only [abs_le] at this
  --> this : ((-g.E ≤ y n - g.ev g.x s ∧ y n - g.ev g.x s ≤ g.E) ∧ -g.F ≤ … ∧ 2 / 5 * (y (n - 1) - g.ev g.y s) - g.m * (y n - g.ev g.x s) ≤ g.F) ∧ (-(M * g.E) ≤ g.m * (y n - g.ev g.x s) ∧ g.m * (y n - g.ev g.x s) ≤ M * g.E) ∧ (-L ≤ g.ev g.x s - x ∧ g.ev g.x s - x ≤ L) ∧ -K ≤ g.ev g.y s - y✝ ∧ g.ev g.y s - y✝ ≤ K
  refine (sure_zone D rfl hl ?_ ?_ ?_ ?_).step t hl <;> rw [V.enc] <;> linarith only [this, x0, x1, y0, y1]

theorem Top.fail (A : Cloud) (f : Future) (k : ℕ) : Top A f k (-1) := fun h => by norm_num [d_zero] at h

theorem Mid.fail (A : Cloud) (f : Future) (k : ℕ) : Mid A f k 0 := nofun

theorem Mid.back (A : Cloud) (f : Future) (k : ℕ) : Mid A f k 1 := fun h => h.false.elim

theorem Top.imp (A f B h k r) (i : Imp A f B h) (ih : Top B h k r) : Top A f k r := fun hr => i (ih hr)

theorem Mid.imp (A f B h k r) (i : Imp A f B h) (ih : Mid B h k r) : Mid A f k r := fun hr => i (ih hr)

theorem Imp.of {A B : Cloud} {f h : Future}
    (k : ∀ ⦃len w σ s⦄, |s| ≤ 1 → A len w σ s → ∃ t, |t| ≤ 1 ∧ B len w σ t ∧ ∀ ⦃u v⦄, f.Val u s v → h.Val u t v) : Imp A f B h :=
  fun _ _ H _ T _ _ _ _ c => H T fun σ a b => let ⟨_, hs, p, q⟩ := c σ a b; (k hs p).imp fun _ r => ⟨r.1, r.2.1, r.2.2 q⟩

theorem Imp.into (A B : Cloud) (f : Future) (g : Arc) (s : A.Sub B) (i : Into f.g.Has g) : Imp A f B (f.set g) :=
  .of fun _ _ _ t ht a => ⟨t, ht, s ht a, fun _ _ ⟨σ, y, n, p, q, r⟩ => ⟨σ, y, n, p, i ht q, r⟩⟩

theorem Imp.sub (A B : Cloud) (f : Future) (s : A.Sub B) : Imp A f B f := .into A B f f.g s fun _ _ _ _ => id

theorem Imp.arc (A : Cloud) (f : Future) (g : Arc) (i : Into f.g.Has g) : Imp A f A (f.set g) := .into A A f g (fun _ _ _ _ _ => id) i

theorem Imp.fork (D : D1) (A : Cloud) (f : Future) (g : Arc) (a : ℕ) (i : Into f.g.Has g) :
    Imp A f A (.mk g f.lead (if a ≤ f.q then d_down (f.q / 2) else f.q) f.hist f.sign f.k f.acc) :=
  .of fun _ _ _ t ht a => ⟨t, ht, a, fun _ _ ⟨σ, y, n, p, q, r, e⟩ => ⟨σ, y, n, p, i ht q, by dsimp only; split_ifs; exacts [r.down D, r], e⟩⟩

theorem Imp.zoom (A : Cloud) (f : Future) (g : Arc) (c r : ℝ) (i : Into (fun t => f.g.Has (c + r * t)) g) : Imp (part A c r) f A (f.set g) :=
  .of fun _ _ _ _ _ ⟨t, ht, e, a⟩ => ⟨t, ht, a, fun _ _ ⟨σ, y, n, p, q, r⟩ => ⟨σ, y, n, p, i ht (by rwa [e] at q), r⟩⟩

theorem Imp.step (D : D1) (A : Cloud) (f : Future) (g : Arc) (l q sign u t hist k : ℕ) (b T acc : ℝ) (m : Moves f.g g) (s : Sided f.g f.lead f.hist l)
    (a : Tick f.q f.sign l q sign u) (z : zt ^ f.k ≤ b) (ht : t = if f.lead = 0 then u else 0) (hl : l < 2) (e : hist = l + 2 * f.hist ∧ k = f.k + 1)
    (hT : t / 2 ^ 62 ≤ T) (h : f.acc + b * T ≤ acc) :
    Imp A f A (.mk g (f.lead - 1) (if f.lead = 0 then q else f.q) (if f.lead = 0 then hist % 1099511627776 else f.hist)
      (if f.lead = 0 then sign else f.sign) (if f.lead = 0 then k else f.k) acc) := .of fun _ _ _ x hx c => ⟨x, hx, c, by
  --> ⊢ ∀ ⦃u v : ℝ⦄, f.Val u x v → { g := g, lead := f.lead - 1, q := if f.lead = 0 then q else f.q, hist := if f.lead = 0 then hist % 1099511627776 else f.hist, sign := if f.lead = 0 then sign else f.sign, k := if f.lead = 0 then k else f.k, acc := acc }.Val u x v
  rintro w v ⟨σ, y, n, track, has, st, code, val⟩
  --> w v : ℝ;  σ : ℤ → Bool;  y : ℤ → ℝ;  n : ℤ;  track : Track (1 / 2 ^ 120) σ y n
  --> has : f.g.Has x (y n) (y (n - 1));  st : St f.q σ (n + ↑f.lead)
  --> code : Hen.code σ (n + ↑f.lead) 40 = f.hist
  --> val : v + w ≤ f.acc + zt ^ f.k * ((2 * ↑f.sign - 1) * theta zt ct σ (n + ↑f.lead) + 4)
  --> ⊢ { g := g, lead := f.lead - 1, q := if f.lead = 0 then q else f.q, hist := if f.lead = 0 then hist % 1099511627776 else f.hist, sign := if f.lead = 0 then sign else f.sign, k := if f.lead = 0 then k else f.k, acc := acc }.Val w x v
  obtain ⟨label, next⟩ := s hl hx track has fun z => by simpa [z] using code
  --> label : (σ n).toNat = l;  next : Track (1 / 2 ^ 120) σ y (n + 1)
  have z0 := pow_pos (zt_pos D.B.C.par) f.k
  --> z0 : 0 < zt ^ f.k
  grw [← hT, ← z] at h
  swap; /-> ⊢ 0 ≤ b -/ exact z0.le.trans z
  --> h : f.acc + zt ^ f.k * (↑t / 2 ^ 62) ≤ acc
  refine ⟨σ, y, n + 1, next, by simpa using m hx has (track.noise n (zero_le_one.trans track.one_le)), ?_⟩
  subst ht
  --> hT : ↑(if f.lead = 0 then u else 0) / 2 ^ 62 ≤ T
  --> h : f.acc + zt ^ f.k * (↑(if f.lead = 0 then u else 0) / 2 ^ 62) ≤ acc  ⊢ (long)
  by_cases c : f.lead = 0 <;> simp only [c, if_true, if_false, Nat.zero_sub, Nat.cast_zero, add_zero] at st code val h ⊢
  --> c : f.lead = 0;  st : St f.q σ n;  code : Hen.code σ n 40 = f.hist
  --> val : v + w ≤ f.acc + zt ^ f.k * ((2 * ↑f.sign - 1) * theta zt ct σ n + 4)
  --> h : f.acc + zt ^ f.k * (↑u / 2 ^ 62) ≤ acc
  --> ⊢ St q σ (n + 1) ∧ Hen.code σ (n + 1) 40 = hist % 1099511627776 ∧ v + w ≤ acc + zt ^ k * ((2 * ↑sign - 1) * theta zt ct σ (n + 1) + 4)
  · obtain ⟨p, q⟩ := a st label
    --> a : Tick f.q f.sign l q✝ sign u;  p : St q✝ σ (n + 1)
    --> q : (2 * ↑f.sign - 1) * theta zt ct σ n + 4 ≤ ↑u / 2 ^ 62 + zt * ((2 * ↑sign - 1) * theta zt ct σ (n + 1) + 4)
    --> ⊢ St q✝ σ (n + 1) ∧ …
    refine ⟨p, by rw [e.1, ← label, ← code, ← code_step]; exact (code_mod σ _ (Nat.le_succ 40)).symm, ?_⟩
    --> ⊢ v + w ≤ acc + zt ^ k * ((2 * ↑sign - 1) * theta zt ct σ (n + 1) + 4)
    rw [e.2]; /-> ⊢ v + w ≤ acc + zt ^ (f.k + 1) * ((2 * ↑sign - 1) * theta zt ct σ (n + 1) + 4) -/ linear_combination val + h + zt ^ f.k * q
  --> c : ¬f.lead = 0;  h : f.acc + zt ^ f.k * (0 / 2 ^ 62) ≤ acc
  --> ⊢ St f.q σ (n + 1 + ↑(f.lead - 1)) ∧ Hen.code σ (n + 1 + ↑(f.lead - 1)) 40 = f.hist ∧ v + w ≤ acc + zt ^ f.k * ((2 * ↑f.sign - 1) * theta zt ct σ (n + 1 + ↑(f.lead - 1)) + 4)
  · rw [show n + 1 + (f.lead - 1 : ℕ) = n + f.lead by clear * - c; omega]
    --> ⊢ St f.q σ (n + ↑f.lead) ∧ Hen.code σ (n + ↑f.lead) 40 = f.hist ∧ v + w ≤ acc + zt ^ f.k * ((2 * ↑f.sign - 1) * theta zt ct σ (n + ↑f.lead) + 4)
    exact ⟨st, code, by linear_combination val + h⟩⟩

theorem Got.dead (D : D1) (A : Cloud) (f : Future) (u : ℝ) (h : f.sign < 2) (hu : 15 / 2 ≤ u) : Got A f.fresh u 0 := fun M _ _ _ _ _ H => by
  --> ⊢ M.pos x✝¹ x✝ ≤ zt ^ x✝³ * 0
  refine (M.pos_empty fun σ a b => ?_).trans_le (mul_zero _).ge
  --> σ : ℤ → Bool;  a : IsRef σ;  b : x✝¹ σ  ⊢ x✝ σ ≤ 0
  obtain ⟨s, -, -, τ, y, n, -, -, -, -, e⟩ := H σ a b
  --> s : ℝ;  τ : ℤ → Bool;  y : ℤ → ℝ;  n : ℤ
  --> e : x✝ σ + u ≤ f.fresh.acc + zt ^ f.fresh.k * ((2 * ↑f.fresh.sign - 1) * theta zt ct τ (n + ↑f.fresh.lead) + 4)
  have := abs_le.1 (X.abs_mul _ _ _ _ (Signed.abs _ 1 _ ⟨h, rfl⟩ zero_le_one) (D.B.C.theta_le τ (n + f.lead)))
  --> this : -(1 * (10 / 3)) ≤ (2 * ↑f.sign - 1) * 1 * theta zt ct τ (n + ↑f.lead) ∧ (2 * ↑f.sign - 1) * 1 * theta zt ct τ (n + ↑f.lead) ≤ 1 * (10 / 3)
  simp only [Future.fresh] at e
  --> e : x✝ σ + u ≤ 0 + zt ^ 0 * ((2 * ↑f.sign - 1) * theta zt ct τ (n + ↑f.lead) + 4)
  linarith

theorem Leaf.trivial (D : D1) (A : Cloud) (f : Future) (k : ℕ) (h : f.sign < 2) : Leaf A f.fresh k 30720 := fun _ => by
  --> ⊢ Got A f.fresh (↑(30720 % 32768) / 2 ^ 12) (↑(30720 / 32768) / 2 ^ 47)
  simpa using Got.dead D A f _ h (by norm_num)

theorem Got.leaf (A : Cloud) (f : Future) (g : Arc) (i : Into f.g.Has g) (level r : ℕ) (ih : Leaf A (.mk g 0 f.q f.hist f.sign f.k f.acc) level r) (hr : r ≠ 0) (hl : f.lead = 0) :
    Got A f ((r % 32768 : ℕ) / 2 ^ 12) ((r / 32768 : ℕ) / 2 ^ 47) :=
  Imp.arc A f g i (by rw [Future.set, hl]; /-> ⊢ Got A { g := g, lead := 0, q := f.q, hist := f.hist, sign := f.sign, k := f.k, acc := f.acc } (↑(r % 32768) / 2 ^ 12) (↑(r / 32768) / 2 ^ 47) -/ exact ih hr)

theorem part_mass (A : Cloud) (c r rho : ℝ) (m : A.Mass rho) : (part A c r).Mass rho :=
  fun _ T _ _ _ _ c => m T fun σ a b => let ⟨_, _, ⟨t, ht, _, p⟩, q⟩ := c σ a b; ⟨t, ht, p, q⟩

theorem le_nonneg {A : Cloud} {H T M} (h : A.Le H T) (t : Tame M) : 0 ≤ T := by
  simpa using M.pos_nonneg.trans (@h M t 0 0 (fun _ => False) 0 nofun)

theorem Got.mono (D : D1) {A f u T T'} (h : Got A f u T) (k : T ≤ T') : Got A f u T' :=
  fun _ t _ _ _ _ c => (h t c).trans (mul_le_mul_of_nonneg_left k (pow_pos (zt_pos D.B.C.par) _).le)

theorem Got.lift (D : D1) (A : Cloud) (f : Future) (u K F V rho b W : ℝ) (h : Got A f.fresh F V) (m : A.Mass rho) (z : zt ^ f.k ≤ b)
    (pos : 0 ≤ F ∧ 0 ≤ K) (hK : f.acc + b * F ≤ u + K) (hW : b * V + K * rho ≤ W) : Got A f u W := by
  refine .mono D (fun M T len w S g H => ?_) hW
  --> M : Meas;  T : Tame M;  len w : ℕ;  S : (ℤ → Bool) → Prop;  g : (ℤ → Bool) → ℝ
  --> H : ∀ (σ : ℤ → Bool), IsRef σ → S σ → ∃ s, |s| ≤ 1 ∧ A len w σ s ∧ f.Val u s (g σ)
  --> ⊢ M.pos S g ≤ zt ^ len * (b * V + K * rho)
  have z0 := pow_pos (zt_pos D.B.C.par) f.k
  --> z0 : 0 < zt ^ f.k
  have p := @h M T len w S (fun σ => (g σ - K) / zt ^ f.k) fun σ a b => let ⟨s, hs, c, τ, y, n, p, q, r, t, e⟩ := H σ a b
    ⟨s, hs, c, τ, y, n, p, q, r, t, by
      --> z : zt ^ f.k ≤ b✝;  hK : f.acc + b✝ * F ≤ u + K;  hW : b✝ * V + K * rho ≤ W;  σ : ℤ → Bool
      --> a : IsRef σ;  b : S σ;  s : ℝ;  hs : |s| ≤ 1;  c : A len w σ s;  τ : ℤ → Bool;  y : ℤ → ℝ;  n : ℤ
      --> p : Track (1 / 2 ^ 120) τ y n;  q : f.g.Has s (y n) (y (n - 1));  r : St f.q τ (n + ↑f.lead)
      --> t : code τ (n + ↑f.lead) 40 = f.hist
      --> e : g σ + u ≤ f.acc + zt ^ f.k * ((2 * ↑f.sign - 1) * theta zt ct τ (n + ↑f.lead) + 4)
      --> ⊢ (g σ - K) / zt ^ f.k + F ≤ f.fresh.acc + zt ^ f.fresh.k * ((2 * ↑f.fresh.sign - 1) * theta zt ct τ (n + ↑f.fresh.lead) + 4)
      rw [← le_sub_iff_add_le, div_le_iff₀ z0]; simp only [Future.fresh]; /-> ⊢ g σ - K ≤ (0 + zt ^ 0 * ((2 * ↑f.sign - 1) * theta zt ct τ (n + ↑f.lead) + 4) - F) * zt ^ f.k -/ linear_combination e + hK + mul_le_mul_of_nonneg_right z pos.1⟩
  --> p : (M.pos S fun σ => (g σ - K) / zt ^ f.k) ≤ zt ^ len * V
  have q := @m M T len w S 1 fun σ a b => (H σ a b).imp fun _ c => ⟨c.1, c.2.1, le_rfl⟩
  --> q : M.pos S 1 ≤ zt ^ len * rho
  have r : M.pos S g ≤ zt ^ f.k * M.pos S (fun σ => (g σ - K) / zt ^ f.k) + K * M.pos S 1 := by
    rw [← M.pos_mul z0.le, ← M.pos_mul pos.2]
    --> ⊢ M.pos S g ≤ (M.pos S fun σ => zt ^ f.k * ((g σ - K) / zt ^ f.k)) + M.pos S fun σ => K * 1 σ
    simp only [Meas.pos, ← M.mean_add, mul_div_cancel₀ _ z0.ne', Pi.one_apply, mul_one]
    --> ⊢ (M.mean fun σ => if S σ then max (g σ) 0 else 0) ≤ M.mean fun σ => (if S σ then max (g σ - K) 0 else 0) + if S σ then max K 0 else 0
    exact M.mean_mono fun σ _ => by clear * -; /-> σ : ℤ → Bool  ⊢ (if S σ then max (g σ) 0 else 0) ≤ (if S σ then max (g σ - K) 0 else 0) + if S σ then max K 0 else 0 -/ grind
  have := le_nonneg h T; have := zt_pos D.B.C.par; have := pos.2
  --> this✝¹ : 0 ≤ V;  this✝ : 0 < zt;  this : 0 ≤ K
  grw [r, p, q, z]; /-> ⊢ b * (zt ^ len * V) + K * (zt ^ len * rho) ≤ zt ^ len * (b * V + K * rho) -/ exact le_of_eq (by ring)

theorem Got.add (D : D1) {A B B' : Cloud} {l c r l' c' r' f u T T' b b'} (sp : A.Split B l c r B' l' c' r')
    (h : Got (part B c r) f u T) (h' : Got (part B' c' r') f u T') (z : zt ^ l ≤ b) (z' : zt ^ l' ≤ b') : Got A f u (b * T + b' * T') := by
  intro M tame len w S F H
  --> M : Meas;  tame : Tame M;  len w : ℕ;  S : (ℤ → Bool) → Prop;  F : (ℤ → Bool) → ℝ
  --> H : ∀ (σ : ℤ → Bool), IsRef σ → S σ → ∃ s, |s| ≤ 1 ∧ A len w σ s ∧ f.Val u s (F σ)
  --> ⊢ M.pos S F ≤ zt ^ len * (b * T + b' * T')
  obtain ⟨x, x', sp⟩ := sp
  --> x x' : ℕ
  --> sp : ∀ ⦃len w : ℕ⦄ ⦃σ : ℤ → Bool⦄ ⦃s : ℝ⦄, |s| ≤ 1 → A len w σ s → B.up l x c r len w σ s ∨ B'.up l' x' c' r' len w σ s
  have one {B l c r T b} (x) (h : Got (part B c r) f u T) (z : zt ^ l ≤ b) :
      M.pos (fun σ => ∃ s, |s| ≤ 1 ∧ B.up l x c r len w σ s ∧ f.Val u s (F σ)) F ≤ zt ^ len * (b * T) :=
    (h tame (len := len + l) fun _ _ => id).trans (by have := zt_pos D.B.C.par; have := le_nonneg h tame; /-> h✝ : Got (part B✝ c✝ r✝) f u T✝;  z✝ : zt ^ l✝ ≤ b✝;  sp : ∀ ⦃len w : ℕ⦄ ⦃σ : ℤ → Bool⦄ ⦃s : ℝ⦄, |s| ≤ 1 → A len w σ s → B✝.up l✝ x✝ c✝ r✝ len w σ s ∨ B'.up l' x' c' r' len w σ s;  this✝ : 0 < zt;  this : 0 ≤ T  ⊢ zt ^ (len + l) * T ≤ zt ^ len * (b * T) -/ grw [pow_add, z, mul_assoc])
  refine (M.pos_split fun σ a b => ?_).trans ((add_le_add (one x h z) (one x' h' z')).trans (mul_add ..).ge)
  --> z : zt ^ l ≤ b✝;  σ : ℤ → Bool;  a : IsRef σ;  b : S σ
  --> ⊢ (∃ s, |s| ≤ 1 ∧ B.up l x c r len w σ s ∧ f.Val u s (F σ)) ∨ ∃ s, |s| ≤ 1 ∧ B'.up l' x' c' r' len w σ s ∧ f.Val u s (F σ)
  obtain ⟨s, hs, p, q⟩ := H σ a b
  --> s : ℝ;  hs : |s| ≤ 1;  p : A len w σ s;  q : f.Val u s (F σ)
  exact (sp hs p).imp (⟨s, hs, ·, q⟩) (⟨s, hs, ·, q⟩)

theorem Got.split (D : D1) (A B : Cloud) (l : ℕ) (c r : ℝ) (B' : Cloud) (l' : ℕ) (c' r' : ℝ) (f : Future) (u T T' b b' : ℝ) (sp : A.Split B l c r B' l' c' r')
    (h : Got (part B c r) f u T) (h' : Got (part B' c' r') f u T') (z : zt ^ l ≤ b) (z' : zt ^ l' ≤ b') : Got A f u (b * T + b' * T') := .add D sp h h' z z'

theorem Got.pack (D : D1) (A : Cloud) (f : Future) (t u W G x : ℕ) (T : ℝ) (h : Got A f ((u - u % G : ℕ) / 2 ^ 60) T) (hG : G = d_grid t)
    (hx : x = min (min (min W (W / 16 + 562949953421313)) (W / 256 + 1125899906842625)) (W / 8192 + 1688849860263937) / (G % 16777216) + 1)
    (k : x < G ∧ 0 < G % 16777216) (hW : T * 2 ^ 60 ≤ W) : Mid A f t (u - u % G + x) := fun _ => by
  --> ⊢ Got A f (↑(u - u % G + x - (u - u % G + x) % d_grid t) / 2 ^ 60) (↑(worth ((u - u % G + x) % d_grid t * (d_grid t % 16777216))) / 2 ^ 60)
  have e : (u - u % G + x) % G = x := by rw [← Nat.mul_div_self_eq_mod_sub_self, Nat.mul_add_mod, Nat.mod_eq_of_lt k.1]
  rw [← hG, e, Nat.add_sub_cancel]
  --> ⊢ Got A f (↑(u - u % G) / 2 ^ 60) (↑(worth (x * (G % 16777216))) / 2 ^ 60)
  refine h.mono D ((le_div_iff₀ (by positivity)).2 (hW.trans (Nat.cast_le.2 ?_)))
  --> ⊢ W ≤ worth (x * (G % 16777216))
  have := (Nat.div_lt_iff_lt_mul k.2).1 (Nat.lt_of_succ_le hx.ge)
  --> this : min (min (min W (W / 16 + 562949953421313)) (W / 256 + 1125899906842625)) (W / 8192 + 1688849860263937) < x * (G % 16777216)
  simp only [worth, le_max_iff, min_lt_iff] at this ⊢
  --> this : ((W < x * (G % 16777216) ∨ W / 16 + 562949953421313 < x * (G % 16777216)) ∨ W / 256 + 1125899906842625 < x * (G % 16777216)) ∨ W / 8192 + 1688849860263937 < x * (G % 16777216)
  --> ⊢ ((W ≤ x * (G % 16777216) ∨ W ≤ 16 * (x * (G % 16777216) - 562949953421312)) ∨ W ≤ 256 * (x * (G % 16777216) - 1125899906842624)) ∨ W ≤ 8192 * (x * (G % 16777216) - 1688849860263936)
  generalize x * _ = y at this ⊢
  --> y : ℕ
  --> this : ((W < y ∨ W / 16 + 562949953421313 < y) ∨ W / 256 + 1125899906842625 < y) ∨ W / 8192 + 1688849860263937 < y
  --> ⊢ ((W ≤ y ∨ W ≤ 16 * (y - 562949953421312)) ∨ W ≤ 256 * (y - 1125899906842624)) ∨ W ≤ 8192 * (y - 1688849860263936)
  clear * - this; omega

theorem Got.top (D : D1) (A : Cloud) (f : Future) (T r : ℝ) (h : Got A f 0 T) (hr : T * 2 ^ 80 ≤ r) : Top A f 0 r := fun _ => h.mono D (by linarith)

theorem Top.split (D : D1) (A B : Cloud) (l : ℕ) (c r : ℝ) (B' : Cloud) (l' : ℕ) (c' r' : ℝ) (f : Future) (t t' : Real) (sp : A.Split B l c r B' l' c' r')
    (h : Got (part B c r) f 0 (t / 2 ^ 80)) (h' : Got (part B' c' r') f 0 (t' / 2 ^ 80)) (hl : l < 256 ∧ l' < 256) :
    Top A f 0 (d_power l * t + d_power l' * t') := fun _ =>
  (h.add D sp h' (z_power D l hl.1) (z_power D l' hl.2)).mono D (le_of_eq (by ring))

def Called (len w0 w1 m k n x q u : ℕ) (g G : Curve) (t : ℝ) : Prop :=
  0 ≤ t → ∀ M, Tame M → M.pos (FNode len w0 w1 m k n x q g G) (fun σ => ftheta σ n - u) ≤ t

theorem called (D : D1) (len w0 w1 m k n x q u : ℕ) (g G : Curve) (A : Cloud) (h : Arc) (acc : ℝ) (t : Real)
    (ih : Top A (.mk h (n + 1 - k) (2 * (c_origin 5 + q)) (c_syms x % 1099511627776) ((x + c_up) % 2) 0 acc) 0 t) (s : (Cloud.root len w0 w1 m G).Sub A)
    (i : Into (fun s => Holds (X.ev g.x s) (X.ev g.y s) (2 / 5 * g.m) g.E (2 / 5 * g.F)) h) (hu : -(u / 2 ^ 60) ≤ acc) (hl : len < 256) :
    Called len w0 w1 m k n x q u g G (t * d_power len / 1048576) := by
  intro pos M T
  --> pos : 0 ≤ t * d_power len / 1048576;  M : Meas;  T : Tame M
  --> ⊢ (M.pos (FNode len w0 w1 m k n x q g G) fun σ => ftheta σ n - ↑u) ≤ t * d_power len / 1048576
  have z := z_power D len hl
  --> z : zt ^ len ≤ d_power len
  have t0 := nonneg_of_mul_nonneg_left (a := t) (by linarith) ((pow_pos (zt_pos D.B.C.par) len).trans_le z)
  --> t0 : 0 ≤ t
  rw [← mul_le_mul_iff_right₀ (a := 1 / 2 ^ 60) (by norm_num), ← M.pos_mul (by norm_num)]
  --> ⊢ (M.pos (FNode len w0 w1 m k n x q g G) fun σ => 1 / 2 ^ 60 * (ftheta σ n - ↑u)) ≤ 1 / 2 ^ 60 * (t * d_power len / 1048576)
  refine (ih t0 T (len := len) (w := w0 + 2 ^ 60 * w1) ?_).trans (by linear_combination t / 2 ^ 80 * z)
  --> ⊢ ∀ (σ : ℤ → Bool), IsRef σ → FNode len w0 w1 m k n x q g G σ → ∃ s, |s| ≤ 1 ∧ A len (w0 + 2 ^ 60 * w1) σ s ∧ { g := h, lead := n + 1 - k, q := 2 * (c_origin 5 + q), hist := c_syms x % 1099511627776, sign := (x + c_up) % 2, k := 0, acc := acc }.Val 0 s (1 / 2 ^ 60 * (ftheta σ n - ↑u))
  rintro σ - ⟨word, parity, state, range, y, p, track, ⟨hp, a, b⟩, c⟩
  --> σ : ℤ → Bool;  word : w0 < 2 ^ 60 ∧ code σ 0 len = w0 + 2 ^ 60 * w1;  parity : x = upos σ 1 n % 2 ^ 61
  --> state : CSt 5 σ (↑n + 1) q;  range : m ≤ len ∧ len ≤ 120 ∧ k ≤ n + 1 ∧ 60 ≤ n;  y : ℤ → ℝ;  p : ℝ
  --> track : Track (1 / 2 ^ 120) σ y ↑k;  c : G.Has p (y (-↑m - 1)) (y (-↑m));  hp : |p| ≤ 1
  --> a : |y ↑k - X.ev g.x p| ≤ g.E;  b : |y (↑k - 1) - X.ev g.y p - g.m * (y ↑k - X.ev g.x p)| ≤ g.F
  refine ⟨p, hp, s hp ⟨rfl, rfl, word.1, word.2, range.1, range.2.1, y, k, track, c⟩, σ, y, k, track, i hp ⟨a, ?_⟩, ?_⟩
  --> ⊢ |2 / 5 * (y (↑k - 1) - X.ev g.y p) - 2 / 5 * g.m * (y ↑k - X.ev g.x p)| ≤ 2 / 5 * g.F
  · exact le_of_eq_of_le (congrArg _ (by ring)) (X.abs_mul _ _ _ _ (abs_of_pos (by norm_num)).le b)
  dsimp only
  --> ⊢ St (2 * (c_origin 5 + q)) σ (↑k + ↑(n + 1 - k)) ∧ code σ (↑k + ↑(n + 1 - k)) 40 = c_syms x % 1099511627776 ∧ 1 / 2 ^ 60 * (ftheta σ n - ↑u) + 0 ≤ acc + zt ^ 0 * ((2 * ↑((x + c_up) % 2) - 1) * theta zt ct σ (↑k + ↑(n + 1 - k)) + 4)
  rw [show k + (n + 1 - k : ℕ) = (n + 1 : ℤ) by clear * - range; omega, ← F.syms_spec parity range.2.2.2, ← F.sign_spec D.B parity, ftheta]
  --> ⊢ St (2 * (c_origin 5 + q)) σ (↑n + 1) ∧ code σ (↑n + 1) 40 = code σ (↑n + 1) 60 % 1099511627776 ∧ 1 / 2 ^ 60 * (2 ^ 60 * (sg * ori σ 1 n * theta zt ct σ (↑n + 1) + 4) - ↑u) + 0 ≤ acc + zt ^ 0 * (sg * ori σ 1 n * theta zt ct σ (↑n + 1) + 4)
  exact ⟨⟨_, rfl, state.code⟩, (code_mod σ _ (a := 40) (by decide)).symm, by linear_combination hu⟩

end
end D
end Hen
end

section -- P.Defs
/-! What P tells O about a leaf.  See docs/P.md.  Owner: helper6. -/

namespace Hen.Pa

def place (e U : ℕ) : ℕ := (e + e % 32768 * U) / 274877906944 % 67108864

def heft (e : ℕ) : ℕ := e / 32768 % 67108864

def Fan (A : Cloud) (n : ℕ) (B : ℕ → Cloud) (lost : ℝ) : Prop := ∀ ⦃H : ℝ → ℝ → Prop⦄ (T : ℕ → ℝ), (∀ s v, H s v → v ≤ 8) →
  (∀ j < n, (B j).Le H (T j)) → A.Le H (∑ j ∈ Finset.range n, T j + lost)

def Listed (A : Cloud) (dir : ℕ) (c r scale lost : ℝ) (L : ℕ → ℕ) (i n U : ℕ) : Prop := ∀ T : ℕ → ℝ, (∀ j, 0 ≤ T j) →
  A.Le (fun s v => v ≤ 8 ∧ ∀ j < n, |s| ≤ 1 → (2 * dir - 1) * s ≤ c + r * (place (L (i + j)) U / 2 ^ 26) → v ≤ T j)
    (scale * ∑ j ∈ Finset.range n, heft (L (i + j)) * T j + lost)

end Hen.Pa
end

section -- P.Walk
/-! The steps of the strip checker, tools/P/strip.py.  Owner: helper6. -/

namespace Hen.Pa
open X Numerics
open B (u_half mix mix4 split_spec unzoom_le cov_mk)

scoped infixl:65 " +ₐ " => X.abs_add _ _ _ _
scoped infixl:65 " -ₐ " => X.abs_sub _ _ _ _
scoped infixl:70 " *ₐ " => X.abs_mul _ _ _ _

section
variable {a b A B : ℝ} {R : ℕ}

theorem bound (h : |a| ≤ A) (e : b = a := by (try simp only [ev, ev_padd, ev_scale, ev_square, res, sub_add_cancel]) <;> ring) (l : A ≤ B := by linarith) : |b| ≤ B := e ▸ h.trans l

theorem abs_num (a : ℝ) (h : 0 ≤ a := by positivity) : |a| ≤ a := (abs_of_nonneg h).le

theorem nonneg (h : |a| ≤ A) : 0 ≤ A := (abs_nonneg _).trans h

theorem lmul (h : 0 ≤ a) (k : b ≤ B) : a * b ≤ a * B := mul_le_mul_of_nonneg_left k h

theorem real (a b : ℕ) (h : a ≤ b := by omega) : (a : ℝ) ≤ b := Nat.cast_le.2 h

theorem live (h : |a| < R / B) : R ≠ 0 := fun e => (abs_nonneg a).not_gt (by simpa [e] using h)

end

def Cheb (k : ℕ) (t : List ℝ) : Prop := ∀ a, ev t (Real.cos a) = 2 / 2 ^ k * Real.cos (k * a)

theorem cheb0 : Cheb 0 [2] := by simp [Cheb, ev]

theorem cheb1 : Cheb 1 [0, 1] := by simp [Cheb, ev]

theorem cheb2 (k : ℕ) (a b c : List ℝ) (ha : Cheb k a) (hb : Cheb (k + 1) b) (e : ℝ)
    (h : Close c (padd (0 :: b) (scale (-(1 / 4)) a)) e) (he : e ≤ 0) : Cheb (k + 2) c := fun x => by
  --> ⊢ ev c (Real.cos x) = 2 / 2 ^ (k + 2) * Real.cos (↑(k + 2) * x)
  rw [sub_eq_zero.1 (abs_nonpos_iff.1 ((h _ (Real.abs_cos_le_one x)).trans he)), ev_padd, ev_scale, ev, ha, hb,
    show (k + 2 : ℕ) * x = (k + 1 : ℕ) * x + x by push_cast; ring, show k * x = (k + 1 : ℕ) * x - x by push_cast; ring, Real.cos_add, Real.cos_sub]
  --> ⊢ 0 + Real.cos x * (2 / 2 ^ (k + 1) * Real.cos (↑(k + 1) * x)) + -(1 / 4) * (2 / 2 ^ k * (Real.cos (↑(k + 1) * x) * Real.cos x + Real.sin (↑(k + 1) * x) * Real.sin x)) = 2 / 2 ^ (k + 2) * (Real.cos (↑(k + 1) * x) * Real.cos x - Real.sin (↑(k + 1) * x) * Real.sin x)
  ring

theorem econ (k : ℕ) (d D e : ℝ) (z q t : List ℝ) (h : Close z (padd q (scale (-d) t)) e) (ht : Cheb k t) (hd : |d| ≤ D) :
    Close z q (e + D * (2 / 2 ^ k)) := fun s hs => by
  --> ⊢ |ev z s - ev q s| ≤ e + D * (2 / 2 ^ k)
  have b : |ev t s| ≤ 2 / 2 ^ k := by
    rw [← Real.cos_arccos (abs_le.1 hs).1 (abs_le.1 hs).2, ht]
    --> ⊢ |2 / 2 ^ k * Real.cos (↑k * Real.arccos s)| ≤ 2 / 2 ^ k
    exact (X.abs_mul _ _ _ _ (abs_of_nonneg (by positivity)).le (Real.abs_cos_le_one _)).trans_eq (mul_one _)
  exact le_of_eq_of_le (congrArg _ (by rw [ev_padd, ev_scale]; ring)) (X.abs_sub _ _ _ _ (h s hs) (X.abs_mul _ _ _ _ hd b))

structure Band where
  (p : List ℝ) (V F E : ℝ)

def Band.Has (a : Band) (v t x : ℝ) : Prop := |x - ev a.p v - t * a.V| ≤ |t| * a.F + a.E

def Hit (c r w : ℕ) (a b : Band) (t : ℝ) : Prop :=
  ∃ y σ n v, HasPast y σ n c r w ∧ |v| ≤ 1 ∧ a.Has v t (y n) ∧ b.Has v t (y (n - 1))

def Quad (both ex c r w : ℕ) (T : ℝ) (a b : Band) (C : ℕ) : Prop := ∀ ⦃t⦄, |t| ≤ T → |t| ≤ 1 → (both = 0 → 0 ≤ t) → Hit c r w a b t → Covers C t

theorem Quad.fail (both ex c r w : ℕ) (T : ℝ) (a b : Band) : Quad both ex c r w T a b 1048576 := fun t _ h _ _ => by
  --> ⊢ Covers 1048576 t
  constructor <;> norm_num <;> linarith [abs_le.1 h]

theorem quad (B : B1) (both f ex tol c r w K X0 X1 X2 X3 Y0 Y1 Y2 Y3 E : ℕ) (T : ℝ) (a b : Band) (p0 p1 q0 q1 d e : ℝ)
    (hp : Close [p0, p1] a.p d) (hq : Close [q0, q1] b.p e)
    (hX : X0 = (p0 - p1 - a.V + 2) * 2 ^ 60 ∧ X1 = (p0 - p1 + a.V + 2) * 2 ^ 60 ∧ X2 = (p0 + p1 - a.V + 2) * 2 ^ 60 ∧ X3 = (p0 + p1 + a.V + 2) * 2 ^ 60)
    (hY : Y0 = (q0 - q1 - b.V + 2) * 2 ^ 60 ∧ Y1 = (q0 - q1 + b.V + 2) * 2 ^ 60 ∧ Y2 = (q0 + q1 - b.V + 2) * 2 ^ 60 ∧ Y3 = (q0 + q1 + b.V + 2) * 2 ^ 60)
    (ha : 0 ≤ a.F ∧ (T * a.F + a.E + d) * 2 ^ 60 ≤ E) (hb : 0 ≤ b.F ∧ (T * b.F + b.E + e) * 2 ^ 60 ≤ E) (hK : K = T * 2 ^ 19) (h1 : K ≤ 524288) :
    Quad both ex c r w T a b (b_split f ex tol c r w (524288 - min both 1 * K) (524288 + K) X0 X1 X2 X3 2305843009213693952 Y0 Y1 Y2 Y3 2305843009213693952 E) := by
  rintro t hT ht pos ⟨y, σ, n, v, H, hv, hx, hy⟩
  --> t : ℝ;  hT : |t| ≤ T;  ht : |t| ≤ 1;  pos : both = 0 → 0 ≤ t;  y : ℤ → ℝ;  σ : ℤ → Bool;  n : ℤ
  --> v : ℝ;  H : HasPast y σ n c r w;  hv : |v| ≤ 1;  hx : a.Has v t (y n);  hy : b.Has v t (y (n - 1))
  --> ⊢ Covers … t
  have k : min both 1 * K ≤ K := mul_le_of_le_one_left' (min_le_right ..)
  refine (split_spec B.V B.atlas H ⟨u_half ht, u_half hv, bound (abs_num (2 ^ 60) *ₐ (hx -ₐ hp v hv)) ?_ (by linarith only [ha, lmul ha.1 hT])⟩
    ⟨u_half ht, u_half hv, bound (abs_num (2 ^ 60) *ₐ (hy -ₐ hq v hv)) ?_ (by linarith only [hb, lmul hb.1 hT])⟩ (by omega) (by omega)
    (by rcases both with _ | k <;> simp [h1] at pos ⊢ <;> linarith [abs_le.1 hT]) (by push_cast; linarith only [hK, abs_le.1 hT]) ..).covers
    (by rw [b_split]; exact (unzoom_le ..).trans (by omega)) <;> simp only [hX, hY, mix4, mix, V.enc, ev] <;> push_cast <;> ring

def Walk (both ex c r w : ℕ) (T : ℝ) (a b : Band) (R : ℕ) : Prop := ∀ ⦃t⦄, |t| ≤ T → |t| ≤ 1 → (both = 0 → 0 ≤ t) → Hit c r w a b t → |t| < R / 2 ^ 60

theorem Walk.fail (both ex c r w : ℕ) (T : ℝ) (a b : Band) : Walk both ex c r w T a b 1152921504606846977 := fun _ _ h _ _ => h.trans_lt (by norm_num)

def Back (a b z : Band) : Prop := ∀ ⦃c r w t⦄, |t| ≤ 1 / 2 → 0 < r → Hit c r w a b t → Hit (w % 2) (r - 1) (w / 2) b z t

theorem back (a b z : Band) (u U L B W e : ℝ) (hL : Close [u] b.p L)
    (hz : Close z.p (padd (padd [-(5 / 2)] (scale 3 (square b.p))) (scale (5 / 2) a.p)) e)
    (h : |u| ≤ U ∧ |b.V| ≤ B ∧ 0 ≤ b.F ∧ L + (B + b.F) / 4 + b.E / 2 ≤ W) (hV : |z.V - (6 * u * b.V + 5 / 2 * a.V)| ≤ 1 / 2 ^ 54)
    (hF : 5 / 2 * a.F + 6 * ((U + W) * b.F + W * B) + 1 / 2 ^ 54 ≤ z.F) (hE : 5 / 2 * a.E + 6 * (U + W) * b.E + e + 1 / 2 ^ 60 ≤ z.E) : Back a b z := by
  rintro c r w t ht hr ⟨y, σ, n, v, H, hv, hx, hy⟩
  --> c r w : ℕ;  t : ℝ;  ht : |t| ≤ 1 / 2;  hr : 0 < r;  y : ℤ → ℝ;  σ : ℤ → Bool;  n : ℤ;  v : ℝ
  --> H : HasPast y σ n c r w;  hv : |v| ≤ 1;  hx : a.Has v t (y n);  hy : b.Has v t (y (n - 1))
  --> ⊢ Hit (w % 2) (r - 1) (w / 2) b z t
  have T := le_refl |t|
  --> T : |t| ≤ |t|
  have W := (abs_num (1 / 2) *ₐ (hy +ₐ ht *ₐ h.2.1) -ₐ hL v hv).trans (c := W) (by linarith only [h, lmul h.2.2.1 ht])
  --> h : |u| ≤ U ∧ |b.V| ≤ B ∧ 0 ≤ b.F ∧ L + (B + b.F) / 4 + b.E / 2 ≤ W✝
  --> hF : 5 / 2 * a.F + 6 * ((U + W✝) * b.F + W✝ * B) + 1 / 2 ^ 54 ≤ z.F
  --> hE : 5 / 2 * a.E + 6 * (U + W✝) * b.E + e + 1 / 2 ^ 60 ≤ z.E
  --> W : |1 / 2 * (y (n - 1) - ev b.p v - t * b.V + t * b.V) - (ev [u] v - ev b.p v)| ≤ W✝
  exact ⟨y, σ, _, v, H.back hr, hv, hy, bound (abs_num (5 / 2) *ₐ (hx -ₐ (H.orb (n - 1)).2) -ₐ hz v hv -ₐ T *ₐ hV +ₐ abs_num 6 *ₐ ((h.1 +ₐ W) *ₐ hy +ₐ W *ₐ T *ₐ h.2.1))
    (l := by rw [eps]; /-> ⊢ 5 / 2 * (|t| * a.F + a.E + 1 / 2 ^ 86) + e + |t| * (1 / 2 ^ 54) + 6 * ((U + W✝) * (|t| * b.F + b.E) + W✝ * |t| * B) ≤ |t| * z.F + z.E -/ linarith only [hE, lmul (abs_nonneg t) hF])⟩

theorem step (both ex c r w R : ℕ) (T : ℝ) (a b z : Band) (k : Back a b z) (h : Walk both ex (w % 2) (r - 1) (w / 2) (1 / 2) b z R) (hr : 0 < r)
    (hT : T ≤ 1 / 2) : Walk both ex c r w T a b R := fun _ p q s H => h (p.trans hT) q s (k (p.trans hT) hr H)

/-- Moves the errors of `b` into `t`. -/
theorem renorm (both ex c r w R R' : ℕ) (a b : Band) (s U i f d g A F E T : ℝ) (h : Walk both ex c r w T ⟨a.p, a.V, F, E⟩ ⟨b.p, b.V, 0, 0⟩ R)
    (hi : |s| ≤ 1 ∧ U ≤ s * b.V ∧ 0 ≤ i ∧ 1 ≤ i * U) (hf : i * b.F ≤ f ∧ i * b.E ≤ d ∧ 0 ≤ f ∧ f ≤ 1 / 2 ∧ 1 + f + 2 * f * f ≤ g)
    (ha : |a.V| ≤ A ∧ 0 ≤ a.F ∧ g * (a.F + A * f) ≤ F ∧ a.E + (F + A) * d ≤ E) (hT : (1 + f) / 2 + d ≤ T ∧ T ≤ 1) (hR : g * (R + d * 2 ^ 60) + 1 ≤ R') :
    Walk both ex c r w (1 / 2) a b (if R < min both 1 then 0 else R') := by
  rintro t ht - pos ⟨y, σ, n, v, H, hv, hx, hy⟩
  --> t : ℝ;  ht : |t| ≤ 1 / 2;  pos : both = 0 → 0 ≤ t;  y : ℤ → ℝ;  σ : ℤ → Bool;  n : ℤ;  v : ℝ
  --> H : HasPast y σ n c r w;  hv : |v| ≤ 1;  hx : a.Has v t (y n);  hy : b.Has v t (y (n - 1))
  --> ⊢ |t| < ↑(if R < min both 1 then 0 else R') / 2 ^ 60
  obtain ⟨hf, hd, f0, f1, hg⟩ := hf
  --> hf : i * b.F ≤ f;  hd : i * b.E ≤ d;  f0 : 0 ≤ f;  f1 : f ≤ 1 / 2;  hg : 1 + f + 2 * f * f ≤ g
  have t0 := abs_nonneg t
  --> t0 : 0 ≤ |t|
  have V : 1 ≤ i * |b.V| := hi.2.2.2.trans (lmul hi.2.2.1 (by linarith only [hi, le_of_abs_le (hi.1 *ₐ le_refl |b.V|)]))
  obtain ⟨δ, e⟩ : b.V ∣ y (n - 1) - ev b.p v - t * b.V := (Ne.isUnit fun e => by norm_num [e] at V).dvd
  rw [Band.Has, e, _root_.abs_mul] at hy
  --> hy : |b.V| * |δ| ≤ |t| * b.F + b.E
  have hδ : |δ| ≤ |t| * f + d := by linarith only [hd, lmul hi.2.2.1 hy, lmul (abs_nonneg δ) V, lmul t0 hf]
  have g0 : 0 < g := lt_of_lt_of_le (by positivity) hg
  have g1 : 1 ≤ (1 - f) * g := by linarith only [lmul (a := 1 - f) (by linarith only [f1]) hg, lmul (mul_self_nonneg f) f1]
  have key (x) (h : |t| ≤ x + |δ|) : |t| ≤ g * (x + d) := by linarith only [lmul g0.le (add_le_add h hδ), lmul t0 g1]
  by_cases! p : both = 0 → 0 ≤ t + δ
  --> p : both = 0 → 0 ≤ t + δ
  · have l : |t + δ| ≤ T := (ht +ₐ hδ).trans (by linarith only [hT, lmul f0 ht])
    have k := key _ (bound (le_refl |t + δ| -ₐ le_refl |δ|) (l := le_rfl))
    --> k : |t| ≤ g * (|t + δ| + d)
    have m := And.intro (lmul (add_nonneg ha.2.1 (mul_nonneg (nonneg ha.1) f0)) k) (lmul (nonneg_of_mul_nonneg_right (nonneg k) g0) ha.2.2.1)
    --> m : (a.F + A * f) * |t| ≤ (a.F + A * f) * (g * (|t + δ| + d)) ∧ (|t + δ| + d) * (g * (a.F + A * f)) ≤ (|t + δ| + d) * F
    have := h l (l.trans hT.2) p ⟨y, σ, n, v, H, hv, bound (hx -ₐ hδ *ₐ ha.1) (l := by linarith only [m, ha]), bound (abs_num 0) (by linarith only [e]) (by simp)⟩
    --> this : |t + δ| < ↑R / 2 ^ 60
    rw [if_neg (by have := live this; /-> this : R ≠ 0  ⊢ ¬R < min both 1 -/ omega)]
    --> ⊢ |t| < ↑R' / 2 ^ 60
    linarith only [k, lmul g0.le this.le, hR]
  --> p : both = 0 ∧ t + δ < 0
  rw [if_neg (by omega)]
  --> ⊢ |t| < ↑R' / 2 ^ 60
  linarith only [hR, mul_nonneg g0.le R.cast_nonneg, key 0 (by linarith only [p.2, abs_of_nonneg (pos p.1), neg_le_abs δ])]

def Scaled (k : ℝ) (a b : Band) : Prop := ∀ ⦃v t x⦄, a.Has v (k * t) x → b.Has v t x

theorem scaled (k V F d : ℝ) (a : Band) (hk : 0 ≤ k) (hV : |V - k * a.V| ≤ d) (hF : k * a.F + d ≤ F) : Scaled k a ⟨a.p, V, F, a.E⟩ := fun _ t _ h =>
  bound (h -ₐ le_refl |t| *ₐ hV) (l := by rw [_root_.abs_mul, abs_of_nonneg hk]; /-> ⊢ k * |t| * a.F + a.E + |t| * d ≤ |t| * { p := a.p, V := V, F := F, E := a.E }.F + { p := a.p, V := V, F := F, E := a.E }.E -/ linarith [lmul (abs_nonneg t) hF])

theorem Walk.clip (both ex c r w R K : ℕ) (T : ℝ) (a b : Band) (h : Walk both ex c r w T a b R) (hK : T * 2 ^ 60 + 1 ≤ K) :
    Walk both ex c r w T a b (min R K) := fun _ p q s H => by
  --> ⊢ |x✝| < ↑(min R K) / 2 ^ 60
  rw [min_def]; split_ifs; /-> h✝ : R ≤ K  ⊢ |x✝| < ↑R / 2 ^ 60 -/ exacts [h p q s H, by linarith]

theorem shrunk (both ex c r w R R' : ℕ) (k : ℝ) (a b a' b' : Band) (ha : Scaled k a a') (hb : Scaled k b b')
    (h : Walk both ex c r w (1 / 2) a' b' R) (hk : 0 < k) (hR : k * R ≤ R') : Walk both ex c r w (k / 2) a b (if R = 0 then 0 else R') := by
  rintro t p - s ⟨y, σ, n, v, H, hv, hx, hy⟩
  --> t : ℝ;  p : |t| ≤ k / 2;  s : both = 0 → 0 ≤ t;  y : ℤ → ℝ;  σ : ℤ → Bool;  n : ℤ;  v : ℝ
  --> H : HasPast y σ n c r w;  hv : |v| ≤ 1;  hx : a.Has v t (y n);  hy : b.Has v t (y (n - 1))
  --> ⊢ |t| < ↑(if R = 0 then 0 else R') / 2 ^ 60
  obtain ⟨t, rfl⟩ : k ∣ t := hk.ne'.isUnit.dvd
  --> ⊢ |k * t| < ↑(if R = 0 then 0 else R') / 2 ^ 60
  rw [_root_.abs_mul, abs_of_pos hk] at p ⊢
  --> p : k * |t| ≤ k / 2  ⊢ k * |t| < ↑(if R = 0 then 0 else R') / 2 ^ 60
  have l : |t| ≤ 1 / 2 := le_of_mul_le_mul_left (by linarith) hk
  have := h l (by linarith) (fun e => nonneg_of_mul_nonneg_right (s e) hk) ⟨y, σ, n, v, H, hv, ha hx, hb hy⟩
  --> this : |t| < ↑R / 2 ^ 60
  rw [if_neg (live this)]; /-> ⊢ k * |t| < ↑R' / 2 ^ 60 -/ linarith [mul_lt_mul_of_pos_left this hk]

theorem skip (both ex c r w n C K : ℕ) (T : ℝ) (a b : Band) (h : Quad both ex c r w T a b C) (hK : K = T * 2 ^ 19) (h1 : K ≤ 524288) :
    Quad both ex c r w T a b (if n = 0 then C else 4294967296 * (524288 - K) + (524288 + K)) := fun t p q s H => by
  --> ⊢ Covers (if n = 0 then C else 4294967296 * (524288 - K) + (524288 + K)) t
  split_ifs
  --> h✝ : n = 0  ⊢ Covers C t
  · exact h p q s H
  --> h✝ : ¬n = 0  ⊢ Covers (4294967296 * (524288 - K) + (524288 + K)) t
  rw [mul_comm]
  --> ⊢ Covers ((524288 - K) * 4294967296 + (524288 + K)) t
  refine (cov_mk (by omega) (by omega) ?_ ?_).covers (by omega) <;> push_cast [h1] <;> linarith [abs_le.1 p]

theorem empty (both ex c r w C : ℕ) (T : ℝ) (a b : Band) (h : Quad both ex c r w T a b C) (hC : C = 0) : Walk both ex c r w T a b 0 :=
  fun _ p q s H => ((h p q s H).ne hC).elim

def reach (both C : ℕ) : ℕ := max (C % 4294967296 - 524288) (min both 1 * (524288 - C / 4294967296))

theorem narrow (both ex c r w C R : ℕ) (T k : ℝ) (a b : Band) (hC : Quad both ex c r w T a b C) (h : Walk both ex c r w (k / 2) a b R)
    (hk : reach both C ≤ k * 2 ^ 18) : Walk both ex c r w T a b R := fun t p q s H => by
  --> ⊢ |t| < ↑R / 2 ^ 60
  obtain ⟨-, -, a, b⟩ := hC p q s H
  --> hC : Quad both ex c r w T a✝ b✝ C;  h : Walk both ex c r w (k / 2) a✝ b✝ R;  H : Hit c r w a✝ b✝ t
  --> a : ↑(C / 4294967296) ≤ 524288 * (t + 1);  b : 524288 * (t + 1) ≤ ↑(C % 4294967296)
  refine h (abs_le.2 ⟨?_, ?_⟩) q s H
  --> ⊢ -(k / 2) ≤ t
  · obtain e | e := both.eq_zero_or_pos
    --> e : both = 0
    · linarith [s e, real 0 (reach both C)]
    --> e : both > 0
    have := real 524288 (reach both C + C / 4294967296) (by rw [reach, min_eq_right e]; /-> ⊢ 524288 ≤ max (C % 4294967296 - 524288) (1 * (524288 - C / 4294967296)) + C / 4294967296 -/ omega)
    --> this : ↑524288 ≤ ↑(reach both C + C / 4294967296)
    push_cast at this; /-> this : 524288 ≤ ↑(reach both C) + ↑(C / 4294967296) -/ linarith
  --> ⊢ t ≤ k / 2
  have := real (C % 4294967296) (524288 + reach both C) (by rw [reach]; /-> ⊢ C % 4294967296 ≤ 524288 + max (C % 4294967296 - 524288) (min both 1 * (524288 - C / 4294967296)) -/ omega)
  --> this : ↑(C % 4294967296) ≤ ↑(524288 + reach both C)
  push_cast at this; /-> this : ↑(C % 4294967296) ≤ 524288 + ↑(reach both C) -/ linarith

def Try (n goal both ex r w : ℕ) := Walk both ex 2 r w (1 / 2)

theorem Try.fail (n goal both ex r w : ℕ) (a b : Band) : Try n goal both ex r w a b 1152921504606846977 := Walk.fail _ _ _ _ _ _ _ _

theorem twice (both ex c r w R R' : ℕ) (k : ℝ) (a b : Band) (h : Walk both ex c r w (1 / 2) a b R) (h' : Walk both ex c r w (k / 2) a b R')
    (hk : R / (2 : ℝ) ^ 60 ≤ k / 2) : Walk both ex c r w (1 / 2) a b R' := fun _ p q s H => h' ((h p q s H).le.trans hk) q s H

def Far (c r w : ℕ) (m : ℝ) (a b : Band) (R : ℕ) : Prop := ∀ ⦃t⦄, |t - m| ≤ 3 / 8 → Hit c r w a b t → R ≠ 0

theorem far (ex c r w R : ℕ) (m x x' V F E E' e : ℝ) (p q : List ℝ) (h : Walk 1 ex c r w (3 / 8) ⟨p, 0, 0, e⟩ ⟨x' :: q, V, F, E'⟩ R)
    (hm : |m| ≤ 1 / 2) (hF : 0 ≤ F) (hx : |x' - (x + m * V)| ≤ 1 / 2 ^ 54) (hE : E + F / 2 + 1 / 2 ^ 54 ≤ E') : Far c r w m ⟨p, 0, 0, e⟩ ⟨x :: q, V, F, E⟩ R :=
  fun t ht ⟨y, σ, n, v, H, hv, a, b⟩ => have := lmul hF (bound (b := t) (le_refl |t - m| +ₐ hm) (l := le_rfl))
  live (h ht (by linarith) nofun ⟨y, σ, n, v, H, hv, bound a, bound (b -ₐ hx)⟩)

theorem inner (both ex c r w A B R : ℕ) (a b : Band) (hA : Far c r w (-(1 / 2)) a b A) (hB : Far c r w (1 / 2) a b B)
    (h : Walk both ex c r w (1 / 4 / 2) a b R) (h0 : B = 0 ∧ (both = 0 ∨ A = 0)) : Walk both ex c r w (1 / 2) a b R := fun t p q s H => by
  --> ⊢ |t| < ↑R / 2 ^ 60
  have a := (@hA t · H); have b := (@hB t · H)
  --> hA : Far c r w (-(1 / 2)) a✝ b✝ A;  hB : Far c r w (1 / 2) a✝ b✝ B
  --> h : Walk both ex c r w (1 / 4 / 2) a✝ b✝ R;  H : Hit c r w a✝ b✝ t
  --> a : |t - -(1 / 2)| ≤ 3 / 8 → A ≠ 0;  b : |t - 1 / 2| ≤ 3 / 8 → B ≠ 0
  exact h (by grind) q s H

def Half (c : ℝ) (a b : Band) : Prop := ∀ ⦃v t x⦄, |v| ≤ 1 → a.Has (c + 1 / 2 * v) t x → b.Has v t x

theorem half (c e E : ℝ) (p q : List ℝ) (a : Band) (h : Comp c (1 / 2) [1] a.p q) (k : Close p q e) (hE : a.E + e ≤ E) : Half c a ⟨p, a.V, a.F, E⟩ :=
  fun v _ _ hv H => bound (H -ₐ k v hv) (by simp only [h v hv, ev]; /-> ⊢ x✝ - ev p v - x✝¹ * a.V = x✝ - ev a.p (c + 1 / 2 * v) - x✝¹ * a.V - (ev p v - (1 + v * 0) * ev a.p (c + 1 / 2 * v)) -/ ring)

theorem halves (both ex c r w A B : ℕ) (a b a0 b0 a1 b1 : Band) (p0 : Half (-(1 / 2)) a a0) (q0 : Half (-(1 / 2)) b b0) (p1 : Half (1 / 2) a a1)
    (q1 : Half (1 / 2) b b1) (h0 : Walk both ex c r w (1 / 2) a0 b0 A) (h1 : Walk both ex c r w (1 / 2) a1 b1 B) : Walk both ex c r w (1 / 2) a b (max A B) := by
  rintro t p q s ⟨y, σ, n, v, H, hv, hx, hy⟩
  --> t : ℝ;  p : |t| ≤ 1 / 2;  q : |t| ≤ 1;  s : both = 0 → 0 ≤ t;  y : ℤ → ℝ;  σ : ℤ → Bool;  n : ℤ
  --> v : ℝ;  H : HasPast y σ n c r w;  hv : |v| ≤ 1;  hx : a.Has v t (y n);  hy : b.Has v t (y (n - 1))
  --> ⊢ |t| < ↑(max A B) / 2 ^ 60
  have k {m a' b' R} (ha : Half m a a') (hb : Half m b b') (h : Walk both ex c r w (1 / 2) a' b' R) (l : |2 * (v - m)| ≤ 1) :=
    h p q s ⟨y, σ, n, _, H, l, ha l (by simpa), hb l (by simpa)⟩
  --> k : ∀ {m : ℝ} {a' b' : Band} {R : ℕ}, Half m a a' → Half m b b' → Walk both ex c r w (1 / 2) a' b' R → |2 * (v - m)| ≤ 1 → |t| < ↑R / 2 ^ 60
  obtain l | l := Or.imp (k p0 q0 h0) (k p1 q1 h1) (by clear * - hv; grind) <;> exact l.trans_le (by gcongr; omega)

noncomputable def dec (X : ℕ) : ℝ := X / 2 ^ 60 - 2

/-- Over the interval `x0 ± x1`, a point with the past `(r, w)` is less than `e` above the graph of `p` (`side = 1`), below it (0), or both (2). -/
def Strip (side r w : ℕ) (x0 x1 : ℝ) (p : List ℝ) (e : ℝ) : Prop := ∀ ⦃y σ n v⦄, HasPast y σ n 2 r w → |v| ≤ 1 → |y n - (x0 + x1 * v)| ≤ 1 / 2 ^ 56 →
  (side ≠ 0 → y (n - 1) - ev p v < e) ∧ (side ≠ 1 → ev p v - y (n - 1) < e)

def StripSpec (side ex tries goal r w X0 X1 C0 C1 C2 C3 C4 C5 C6 C7 C8 R : ℕ) : Prop :=
  R < 4611686018427387904 → Strip side r w (dec X0) (dec X1) [dec C0, dec C1, dec C2, dec C3, dec C4, dec C5, dec C6, dec C7, dec C8] (R / 2 ^ 60)

theorem StripSpec.fail (side ex tries goal r w X0 X1 C0 C1 C2 C3 C4 C5 C6 C7 C8 : ℕ) :
    StripSpec side ex tries goal r w X0 X1 C0 C1 C2 C3 C4 C5 C6 C7 C8 4611686018427387904 := fun h => h.false.elim

theorem strip (side ex r w C R R' : ℕ) (x0 x1 u L H V : ℝ) (p : List ℝ) (hC : Quad 1 0 2 r w (31 / 32) ⟨[x0, x1, 0, 0, 0, 0, 0, 0, 0], 0, 0, 1 / 2 ^ 56⟩ ⟨[0, 0, 0, 0, 0, 0, 0, 0, 0], 3 / 2, 0, 0⟩ C)
    (hL : Close [u] p L) (h : Walk (side / 2) ex 2 r w (1 / 2) ⟨[x0, x1, 0, 0, 0, 0, 0, 0, 0], 0, 0, 1 / 2 ^ 56⟩ ⟨p, V, 0, 0⟩ R)
    (hH : 3 / 2 * ((C % 4294967296 : ℕ) / 2 ^ 19 - 1) - u + L ≤ H ∧ u - 3 / 2 * ((C / 4294967296 : ℕ) / 2 ^ 19 - 1) + L ≤ H)
    (hV : V = (4 * (min side 1 : ℕ) - 2) * H) (h0 : 0 < H) (hR : 2 * H * R ≤ R') : Strip side r w x0 x1 p ((if R = 0 then 0 else R' : ℕ) / 2 ^ 60) := by
  intro y σ n v P hv hx
  --> y : ℤ → ℝ;  σ : ℤ → Bool;  n : ℤ;  v : ℝ;  P : HasPast y σ n 2 r w;  hv : |v| ≤ 1
  --> hx : |y n - (x0 + x1 * v)| ≤ 1 / 2 ^ 56
  --> ⊢ (side ≠ 0 → y (n - 1) - ev p v < ↑(if R = 0 then 0 else R') / 2 ^ 60) ∧ (side ≠ 1 → ev p v - y (n - 1) < ↑(if R = 0 then 0 else R') / 2 ^ 60)
  have Y := abs_num (2 / 3) *ₐ (P.orb (n - 1)).1.1
  --> Y : |2 / 3 * y (n - 1)| ≤ 2 / 3 * (141 / 100)
  obtain ⟨-, -, a, b⟩ := hC (Y.trans (by norm_num)) (bound Y) nofun ⟨y, σ, n, v, P, hv, bound hx, bound (abs_num 0)⟩
  --> a : ↑(C / 4294967296) ≤ 524288 * (2 / 3 * y (n - 1) + 1)
  --> b : 524288 * (2 / 3 * y (n - 1) + 1) ≤ ↑(C % 4294967296)
  have A : |V| = 2 * H := by rcases side with _ | k <;> norm_num [hV, h0.le]
  obtain ⟨t, e⟩ : V ∣ y (n - 1) - ev p v := (abs_pos.1 (by linarith)).isUnit.dvd
  replace hL := abs_le.1 (hL v hv)
  --> hL : -L ≤ ev [u] v - ev p v ∧ ev [u] v - ev p v ≤ L
  simp only [ev] at hL
  --> hL : -L ≤ u + v * 0 - ev p v ∧ u + v * 0 - ev p v ≤ L
  have ht : |V * t| ≤ H := abs_le.2 ⟨by linarith, by linarith⟩
  rw [_root_.abs_mul, A] at ht
  --> ht : 2 * H * |t| ≤ H
  replace ht : |t| ≤ 1 / 2 := le_of_mul_le_mul_left (by linarith) h0
  rw [← neg_sub (y _), e]
  --> ⊢ (side ≠ 0 → V * t < ↑(if R = 0 then 0 else R') / 2 ^ 60) ∧ (side ≠ 1 → -(V * t) < ↑(if R = 0 then 0 else R') / 2 ^ 60)
  by_cases! pos : side / 2 = 0 → 0 ≤ t
  --> pos : side / 2 = 0 → 0 ≤ t
  · have k := h ht (by linarith) pos ⟨y, σ, n, v, P, hv, bound hx, bound (abs_num 0) (by linarith)⟩
    --> k : |t| < ↑R / 2 ^ 60
    have : |V * t| < R' / 2 ^ 60 := by rw [_root_.abs_mul, A]; /-> ⊢ 2 * H * |t| < ↑R' / 2 ^ 60 -/ linarith [mul_lt_mul_of_pos_left k h0]
    rw [if_neg (live k)]
    --> ⊢ (side ≠ 0 → V * t < ↑R' / 2 ^ 60) ∧ (side ≠ 1 → -(V * t) < ↑R' / 2 ^ 60)
    exact ⟨fun _ => lt_of_abs_lt this, fun _ => (neg_le_abs _).trans_lt this⟩
  --> pos : side / 2 = 0 ∧ t < 0
  refine ⟨fun k => lt_of_lt_of_le (b := 0) ?_ (by positivity), fun k => lt_of_lt_of_le (b := 0) ?_ (by positivity)⟩ <;>
    [rw [hV, show min side 1 = 1 by omega]; rw [hV, show min side 1 = 0 by omega]] <;> push_cast <;> linarith only [mul_neg_of_pos_of_neg h0 pos.2]

end Hen.Pa
end

section -- W.Pos
/-! Positions of words in the unimodal order, and the automaton.  See docs/W.md.  Owner: helper4. -/

namespace Hen
open Numerics

/-- The position of the word `(len, w)`, followed by `crit`, for the full tent map. -/
noncomputable def wpos (len w : ℕ) : ℝ := (2 * w_gray w + 1) / 2 ^ (len + 1)

structure WAt (len w p : ℕ) : Prop where
  lt : w < 2 ^ len
  lo : p ≤ 2 ^ 60 * wpos len w
  hi : 2 ^ 60 * wpos len w ≤ p + 1

structure WIn (len w q : ℕ) : Prop where
  lt : w < 2 ^ len
  le : q ≤ w_size
  mem : q < w_size → w_at q ≤ 2 ^ 120 * wpos len w ∧ 2 ^ 120 * wpos len w ≤ w_at (q + 1)

variable {len w w0 w1 p q s m u : ℕ}

namespace Wt

theorem gray_zero : w_gray 0 = 0 := by rw [w_gray, if_pos rfl]

theorem gray_eq (w : ℕ) : w_gray w = 2 * w_gray (w / 2) + (w_gray (w / 2) + w) % 2 := by
  rw [w_gray]; /-> ⊢ (if w = 0 then 0 else …) = 2 * w_gray (w / 2) + (w_gray (w / 2) + w) % 2 -/ split_ifs with h <;> simp [h, gray_zero]

theorem gray_one : w_gray 1 = 1 := by rw [gray_eq]; /-> ⊢ 2 * w_gray (1 / 2) + (w_gray (1 / 2) + 1) % 2 = 1 -/ simp [gray_zero]

theorem gray_lt (h : w < 2 ^ m) : w_gray w < 2 ^ m := by
  induction m generalizing w with
  --> h : w < 2 ^ 0  ⊢ w_gray w < 2 ^ 0
  | zero => simp_all [gray_zero]
  --> ih : ∀ {w : ℕ}, w < 2 ^ m → w_gray w < 2 ^ m;  h : w < 2 ^ (m + 1)  ⊢ w_gray w < 2 ^ (m + 1)
  | succ m ih => have := @ih (w / 2) (by omega); rw [gray_eq]; /-> this : w_gray (w / 2) < 2 ^ m  ⊢ 2 * w_gray (w / 2) + (w_gray (w / 2) + w) % 2 < 2 ^ (m + 1) -/ omega

theorem gray_join (h : w < 2 ^ m) (u : ℕ) : w_gray (w + 2 ^ m * u) % 2 = (w_gray u + w_gray w) % 2 ∧
    w_gray (w + 2 ^ m * u) = 2 ^ m * w_gray u + if w_gray u % 2 = 0 then w_gray w else 2 ^ m - 1 - w_gray w := by
  induction m generalizing w with
  --> h : w < 2 ^ 0
  --> ⊢ w_gray (w + 2 ^ 0 * u) % 2 = (w_gray u + w_gray w) % 2 ∧ w_gray (w + 2 ^ 0 * u) = 2 ^ 0 * w_gray u + if w_gray u % 2 = 0 then w_gray w else 2 ^ 0 - 1 - w_gray w
  | zero => simp_all [gray_zero]
  | succ m ih =>
    --> ih : ∀ {w : ℕ}, w < 2 ^ m → w_gray (w + 2 ^ m * u) % 2 = (w_gray u + w_gray w) % 2 ∧ w_gray (w + 2 ^ m * u) = 2 ^ m * w_gray u + if w_gray u % 2 = 0 then w_gray w else 2 ^ m - 1 - w_gray w
    --> h : w < 2 ^ (m + 1)
    --> ⊢ w_gray (w + 2 ^ (m + 1) * u) % 2 = (w_gray u + w_gray w) % 2 ∧ w_gray (w + 2 ^ (m + 1) * u) = 2 ^ (m + 1) * w_gray u + if w_gray u % 2 = 0 then w_gray w else 2 ^ (m + 1) - 1 - w_gray w
    have a := @ih (w / 2) (by omega)
    --> a : w_gray (w / 2 + 2 ^ m * u) % 2 = (w_gray u + w_gray (w / 2)) % 2 ∧ w_gray (w / 2 + 2 ^ m * u) = 2 ^ m * w_gray u + if w_gray u % 2 = 0 then w_gray (w / 2) else 2 ^ m - 1 - w_gray (w / 2)
    have b := @gray_lt (w / 2) m (by omega)
    --> b : w_gray (w / 2) < 2 ^ m
    rw [gray_eq, gray_eq w, pow_succ', mul_assoc, mul_assoc, Nat.add_mul_div_left _ _ two_pos]
    split_ifs at a ⊢ <;> omega

theorem gray_low (h : w < 2 ^ m) (u : ℕ) :
    w_gray (w + 2 ^ m * u) = 2 ^ m * w_gray u + w_gray (w + 2 ^ m * (w_gray u % 2)) % 2 ^ m := by
  have := gray_lt h
  --> this : w_gray w < 2 ^ m
  rw [(gray_join h _).2, (gray_join h _).2, Nat.mul_add_mod, Nat.mod_eq_of_lt (b := 2 ^ m) (by split_ifs <;> omega)]
  --> ⊢ (2 ^ m * w_gray u + if w_gray u % 2 = 0 then w_gray w else 2 ^ m - 1 - w_gray w) = 2 ^ m * w_gray u + if w_gray (w_gray u % 2) % 2 = 0 then w_gray w else 2 ^ m - 1 - w_gray w
  rcases (w_gray u).mod_two_eq_zero_or_one with e | e <;> simp [e, gray_zero, gray_one]

theorem dec_eq (u w : ℕ) : w_dec (w_gray u) w = w_gray (w % 2 ^ 60 + 2 ^ 60 * u) := by
  have a (u w) : w_more (w_gray u) w = w_gray (w % 2 ^ 10 + 2 ^ 10 * u) := by
    rw [gray_low (by omega), w_more]; /-> ⊢ w_gray u * 1024 + w_gray (w_gray u % 2 * 1024 + w % 1024) % 1024 = 2 ^ 10 * w_gray u + w_gray (w % 2 ^ 10 + 2 ^ 10 * (w_gray u % 2)) % 2 ^ 10 -/ ring_nf
  simp only [w_dec, a]
  --> ⊢ w_gray (w / 1 % 2 ^ 10 + 2 ^ 10 * (w / 1024 % 2 ^ 10 + 2 ^ 10 * (w / 1048576 % 2 ^ 10 + 2 ^ 10 * (w / 1073741824 % 2 ^ 10 + 2 ^ 10 * (w / 1099511627776 % 2 ^ 10 + 2 ^ 10 * (w / 1125899906842624 % 2 ^ 10 + 2 ^ 10 * u)))))) = w_gray (w % 2 ^ 60 + 2 ^ 60 * u)
  exact congrArg _ (by omega)

theorem dec_bit (h : w < 2 ^ 60) (hs : s < 2) : w_dec s w = w_gray (w + 2 ^ 60 * s) := by
  have := dec_eq s w
  --> this : w_dec (w_gray s) w = w_gray (w % 2 ^ 60 + 2 ^ 60 * s)
  rwa [Nat.mod_eq_of_lt h, show w_gray s = s by interval_cases s; exacts [gray_zero, gray_one]] at this

theorem dec_zero (h : w < 2 ^ m) (hm : m ≤ 60) : w_dec 0 w = w_gray w := by
  simpa using dec_bit (h.trans_le (Nat.pow_le_pow_right two_pos hm)) two_pos

theorem wpos_pos (len w : ℕ) : 0 < wpos len w := by unfold wpos; /-> ⊢ 0 < (2 * ↑(w_gray w) + 1) / 2 ^ (len + 1) -/ positivity

theorem wpos_lt (h : w < 2 ^ len) : wpos len w < 1 := by
  have : w_gray w + 1 ≤ 2 ^ len := gray_lt h
  rify at this
  --> this : ↑(w_gray w) + 1 ≤ 2 ^ len
  rw [wpos, div_lt_one (by positivity), pow_succ]; /-> ⊢ 2 * ↑(w_gray w) + 1 < 2 ^ len * 2 -/ linarith

theorem wpos_zero : wpos 0 0 = 1 / 2 := by simp [wpos, gray_zero]

theorem wpos_join (h : w < 2 ^ len) (m u : ℕ) :
    wpos (len + m) (w + 2 ^ len * u) = (w_gray u + if w_gray u % 2 = 0 then wpos len w else 1 - wpos len w) / 2 ^ m := by
  have : 1 + w_gray w ≤ 2 ^ len := by have := gray_lt h; /-> this : w_gray w < 2 ^ len -/ omega
  rw [wpos, wpos, (gray_join h u).2, Nat.sub_sub]
  --> ⊢ (2 * ↑(2 ^ len * w_gray u + if w_gray u % 2 = 0 then w_gray w else 2 ^ len - (1 + w_gray w)) + 1) / 2 ^ (len + m + 1) = (↑(w_gray u) + if w_gray u % 2 = 0 then (2 * ↑(w_gray w) + 1) / 2 ^ (len + 1) else 1 - (2 * ↑(w_gray w) + 1) / 2 ^ (len + 1)) / 2 ^ m
  split_ifs <;> push_cast [this] <;> field_simp <;> ring

theorem wpos_step (h : w < 2 ^ len) (hs : s < 2) :
    wpos (len + 1) (w + 2 ^ len * s) = if s = 0 then wpos len w / 2 else 1 - wpos len w / 2 := by
  rw [wpos_join h]
  --> ⊢ (↑(w_gray s) + if w_gray s % 2 = 0 then wpos len w else 1 - wpos len w) / 2 ^ 1 = …
  interval_cases s <;> simp [gray_zero, gray_one]
  --> hs : 1 < 2  ⊢ (1 + (1 - wpos len w)) / 2 = 1 - wpos len w / 2
  ring

theorem join_lt (h : w < 2 ^ len) (hu : u < 2 ^ m) : w + 2 ^ len * u < 2 ^ (len + m) := by
  rw [pow_add]; /-> ⊢ w + 2 ^ len * u < 2 ^ len * 2 ^ m -/ linarith [Nat.mul_le_mul_left (2 ^ len) (show u + 1 ≤ _ from hu)]

theorem pos_eq (hl : len ≤ 120) (h0 : w0 < 2 ^ 60) (h : w0 + 2 ^ 60 * w1 < 2 ^ len) : w_pos2 len w0 w1 < 2 ^ 60 ∧
    2 ^ 60 * w_pos len w0 w1 + w_pos2 len w0 w1 = (2 * w_gray (w0 + 2 ^ 60 * w1) + 1) * 2 ^ (120 - len) / 2 := by
  have a := Nat.pow_le_pow_right two_pos hl
  --> a : 2 ^ len ≤ 2 ^ 120
  simp only [w_pos, w_pos2, w_two]
  split_ifs with c
  --> c : len < 60  ⊢ 0 < 2 ^ 60 ∧ 2 ^ 60 * ((2 * w_dec 0 w0 + 1) * 2 ^ (59 - len)) + 0 = …
  · obtain rfl : w1 = 0 := by have := Nat.pow_le_pow_right two_pos c.le; /-> this : 2 ^ len ≤ 2 ^ 60 -/ omega
    --> ⊢ 0 < 2 ^ 60 ∧ … = (2 * w_gray (w0 + 2 ^ 60 * 0) + 1) * 2 ^ (120 - len) / 2
    rw [dec_zero h0 le_rfl, show 120 - len = 59 - len + 61 by omega, pow_add 2 (59 - len), ← mul_assoc _ (2 ^ _), mul_zero, add_zero w0]
    --> ⊢ 0 < 2 ^ 60 ∧ 2 ^ 60 * ((2 * w_gray w0 + 1) * 2 ^ (59 - len)) + 0 = (2 * w_gray w0 + 1) * 2 ^ (59 - len) * 2 ^ 61 / 2
    omega
  --> c : ¬len < 60
  --> ⊢ (w_dec (w_dec 0 w1 % 2) w0 % 1152921504606846976 * 2 + 1) % 2 ^ (len - 59) * 2 ^ (120 - len) / 2 < 2 ^ 60 ∧ 2 ^ 60 * (w_dec 0 w1 * 2 ^ (120 - len) + (w_dec (w_dec 0 w1 % 2) w0 % 1152921504606846976 * 2 + 1) / 2 ^ (len - 59)) + (w_dec (w_dec 0 w1 % 2) w0 % 1152921504606846976 * 2 + 1) % 2 ^ (len - 59) * 2 ^ (120 - len) / 2 = …
  rw [@dec_zero w1 60 (by omega) le_rfl, dec_bit h0 (by omega), gray_low h0 w1]
  generalize w_gray (w0 + _) = g
  --> g : ℕ
  --> ⊢ (g % 1152921504606846976 * 2 + 1) % 2 ^ (len - 59) * 2 ^ (120 - len) / 2 < 2 ^ 60 ∧ 2 ^ 60 * (w_gray w1 * 2 ^ (120 - len) + (g % 1152921504606846976 * 2 + 1) / 2 ^ (len - 59)) + (g % 1152921504606846976 * 2 + 1) % 2 ^ (len - 59) * 2 ^ (120 - len) / 2 = (2 * (2 ^ 60 * w_gray w1 + g % 2 ^ 60) + 1) * 2 ^ (120 - len) / 2
  have e : 2 ^ (len - 59) * 2 ^ (120 - len) = 2 ^ 61 := by rw [← pow_add]; /-> ⊢ 2 ^ (len - 59 + (120 - len)) = 2 ^ 61 -/ exact congrArg _ (by omega)
  rw [← Nat.mul_mod_mul_right, ← Nat.mul_div_mul_right _ (2 ^ _) (Nat.two_pow_pos (120 - len)), e,
    show 2 * (2 ^ 60 * w_gray w1 + g % 2 ^ 60) + 1 = 2 ^ 61 * w_gray w1 + (g % 1152921504606846976 * 2 + 1) by omega,
    add_mul (2 ^ 61 * _), mul_assoc (2 ^ 61)]
  --> ⊢ (g % 1152921504606846976 * 2 + 1) * 2 ^ (120 - len) % 2 ^ 61 / 2 < 2 ^ 60 ∧ 2 ^ 60 * (w_gray w1 * 2 ^ (120 - len) + (g % 1152921504606846976 * 2 + 1) * 2 ^ (120 - len) / 2 ^ 61) + (g % 1152921504606846976 * 2 + 1) * 2 ^ (120 - len) % 2 ^ 61 / 2 = (2 ^ 61 * (w_gray w1 * 2 ^ (120 - len)) + (g % 1152921504606846976 * 2 + 1) * 2 ^ (120 - len)) / 2
  omega

theorem pos_mem (hl : len ≤ 120) (h0 : w0 < 2 ^ 60) (h : w0 + 2 ^ 60 * w1 < 2 ^ len) :
    2 ^ 60 * w_pos len w0 w1 + w_pos2 len w0 w1 ≤ 2 ^ 120 * wpos len (w0 + 2 ^ 60 * w1) ∧
    2 ^ 120 * wpos len (w0 + 2 ^ 60 * w1) ≤ 2 ^ 60 * w_pos len w0 w1 + w_pos2 len w0 w1 + 1 := by
  obtain ⟨a, b⟩ := (by omega : ∀ x y : ℕ, x = y / 2 → 2 * x ≤ y ∧ y ≤ 2 * x + 2) _ _ (pos_eq hl h0 h).2
  --> a : 2 * (2 ^ 60 * w_pos len w0 w1 + w_pos2 len w0 w1) ≤ (2 * w_gray (w0 + 2 ^ 60 * w1) + 1) * 2 ^ (120 - len)
  --> b : (2 * w_gray (w0 + 2 ^ 60 * w1) + 1) * 2 ^ (120 - len) ≤ 2 * (2 ^ 60 * w_pos len w0 w1 + w_pos2 len w0 w1) + 2
  have c (w) : (2 * w_gray w + 1) * 2 ^ (120 - len) = 2 ^ 121 * wpos len w := by
    rw [wpos, pow_sub₀ _ two_ne_zero hl]; field_simp; /-> ⊢ 2 ^ (len + 1) = 2 * 2 ^ len -/ ring
  rify at a b
  --> a : 2 * (2 ^ 60 * ↑(w_pos len w0 w1) + ↑(w_pos2 len w0 w1)) ≤ (2 * ↑(w_gray (w0 + 2 ^ 60 * w1)) + 1) * 2 ^ (120 - len)
  --> b : (2 * ↑(w_gray (w0 + 2 ^ 60 * w1)) + 1) * 2 ^ (120 - len) ≤ 2 * (2 ^ 60 * ↑(w_pos len w0 w1) + ↑(w_pos2 len w0 w1)) + 2
  rw [c] at a b
  --> a : 2 * (2 ^ 60 * ↑(w_pos len w0 w1) + ↑(w_pos2 len w0 w1)) ≤ 2 ^ 121 * wpos len (w0 + 2 ^ 60 * w1)
  --> b : 2 ^ 121 * wpos len (w0 + 2 ^ 60 * w1) ≤ 2 * (2 ^ 60 * ↑(w_pos len w0 w1) + ↑(w_pos2 len w0 w1)) + 2
  constructor <;> linarith

end Wt
open Wt

theorem WAt.pos (hl : len ≤ 120) (h0 : w0 < 2 ^ 60) (h : w0 + 2 ^ 60 * w1 < 2 ^ len) :
    WAt len (w0 + 2 ^ 60 * w1) (w_pos len w0 w1) := by
  obtain ⟨a, b⟩ := pos_mem hl h0 h
  --> a : 2 ^ 60 * ↑(w_pos len w0 w1) + ↑(w_pos2 len w0 w1) ≤ 2 ^ 120 * wpos len (w0 + 2 ^ 60 * w1)
  --> b : 2 ^ 120 * wpos len (w0 + 2 ^ 60 * w1) ≤ 2 ^ 60 * ↑(w_pos len w0 w1) + ↑(w_pos2 len w0 w1) + 1
  have c : w_pos2 len w0 w1 + 1 ≤ _ := (pos_eq hl h0 h).1
  --> c : w_pos2 len w0 w1 + 1 ≤ 2 ^ 60
  rify at c
  --> c : ↑(w_pos2 len w0 w1) + 1 ≤ 2 ^ 60
  exact ⟨h, by linarith [(w_pos2 len w0 w1).cast_nonneg (α := ℝ)], by linarith⟩

theorem WAt.bound (h : WAt len w p) : p < 2 ^ 60 := by rify; /-> ⊢ ↑p < 2 ^ 60 -/ linarith [h.lo, wpos_lt h.lt]

theorem WAt.join (h : WAt len w p) (hm : m ≤ 60) (hu : u < 2 ^ m) : WAt (len + m) (w + 2 ^ len * u) (w_join p m u) := by
  have a (p : ℕ) (x : ℝ) (a : p ≤ 2 ^ 60 * x) (b : 2 ^ 60 * x ≤ p + 1) (e : wpos (len + m) (w + 2 ^ len * u) = (w_gray u + x) / 2 ^ m) :
      WAt (len + m) (w + 2 ^ len * u) (w_gray u * 2 ^ (60 - m) + p / 2 ^ m) := by
    have c : 2 ^ 60 * wpos (len + m) (w + 2 ^ len * u) = w_gray u * 2 ^ (60 - m) + 2 ^ 60 * x / 2 ^ m := by
      rw [e, pow_sub₀ _ two_ne_zero hm]; /-> ⊢ 2 ^ 60 * ((↑(w_gray u) + x) / 2 ^ m) = ↑(w_gray u) * (2 ^ 60 * (2 ^ m)⁻¹) + 2 ^ 60 * x / 2 ^ m -/ ring
    refine ⟨join_lt h.lt hu, ?_, ?_⟩ <;> push_cast [c, add_assoc, add_le_add_iff_left]
    --> ⊢ ↑(p / 2 ^ m) ≤ 2 ^ 60 * x / 2 ^ m
    · exact (le_div_iff₀ (by positivity)).2 (le_trans (mod_cast Nat.div_mul_le_self ..) a)
    --> ⊢ 2 ^ 60 * x / 2 ^ m ≤ ↑(p / 2 ^ m) + 1
    · exact (div_le_iff₀' (by positivity)).2 (b.trans (mod_cast Nat.lt_mul_div_succ p (Nat.two_pow_pos m)))
  have e := wpos_join h.lt m u
  --> e : wpos (len + m) (w + 2 ^ len * u) = (↑(w_gray u) + if w_gray u % 2 = 0 then wpos len w else 1 - wpos len w) / 2 ^ m
  have b : p ≤ 1152921504606846975 := by have := h.bound; /-> this : p < 2 ^ 60 -/ omega
  simp only [w_join, w_two, dec_zero hu hm]
  --> ⊢ WAt (len + m) (w + 2 ^ len * u) (w_gray u * 2 ^ (60 - m) + (if w_gray u % 2 = 0 then p else 1152921504606846975 - p) / 2 ^ m)
  split_ifs at e ⊢ <;> refine a _ _ ?_ ?_ e <;> push_cast [b] <;> linarith [h.lo, h.hi]

theorem WAt.step (h : WAt len w p) (hs : s < 2) : WAt (len + 1) (w + 2 ^ len * s) (w_step p s) := by
  have e : w_step p s = w_join p 1 s := by
    have := h.bound
    --> this : p < 2 ^ 60
    simp only [w_step, w_join, w_two, @dec_zero s 1 hs (by omega), gray_eq s, Nat.div_eq_of_lt hs, gray_zero]
    --> ⊢ (if s = 0 then p / 2 else 1152921504606846975 - p / 2) = (2 * 0 + (0 + s) % 2) * 2 ^ (60 - 1) + (if (2 * 0 + (0 + s) % 2) % 2 = 0 then p else 1152921504606846975 - p) / 2 ^ 1
    split_ifs <;> omega
  exact e ▸ h.join (by omega) hs

theorem WAt.state (h : WAt len w p) (F : Facts_W_NumAuto) : WIn len w (w_state p) := by
  rw [w_state, w_check]
  --> ⊢ WIn len w (if w_seek w_size 0 p < w_size ∧ p < w_bp 0 (w_seek w_size 0 p + 1) ∧ (w_bp 0 (w_seek w_size 0 p) < p ∨ w_bp 0 (w_seek w_size 0 p) + w_bp 1 (w_seek w_size 0 p) = p) then w_seek w_size 0 p else w_size)
  generalize w_seek _ _ _ = q
  --> q : ℕ
  --> ⊢ WIn len w (if q < w_size ∧ p < w_bp 0 (q + 1) ∧ (w_bp 0 q < p ∨ w_bp 0 q + w_bp 1 q = p) then q else w_size)
  split_ifs with a
  swap; /-> a : ¬(q < w_size ∧ p < w_bp 0 (q + 1) ∧ (w_bp 0 q < p ∨ w_bp 0 q + w_bp 1 q = p))  ⊢ WIn len w w_size -/ exact ⟨h.lt, le_rfl, by simp⟩
  --> a : q < w_size ∧ p < w_bp 0 (q + 1) ∧ (w_bp 0 q < p ∨ w_bp 0 q + w_bp 1 q = p)  ⊢ WIn len w q
  have b := (F.2.1 q a.1).1
  --> b : w_bp 1 q < 1152921504606846976
  have c : w_bp 0 q * 2 ^ 60 + w_bp 1 q ≤ p * 2 ^ 60 ∧ (p + 1) * 2 ^ 60 ≤ w_bp 0 (q + 1) * 2 ^ 60 + w_bp 1 (q + 1) := by omega
  rify at c
  --> c : ↑(w_bp 0 q) * 2 ^ 60 + ↑(w_bp 1 q) ≤ ↑p * 2 ^ 60 ∧ (↑p + 1) * 2 ^ 60 ≤ ↑(w_bp 0 (q + 1)) * 2 ^ 60 + ↑(w_bp 1 (q + 1))
  refine ⟨h.lt, a.1.le, fun _ => ⟨?_, ?_⟩⟩ <;> rw [w_at] <;> linarith [h.lo, h.hi]

theorem WIn.root (F : Facts_W_NumAuto) : WIn 0 0 (w_state 576460752303423488) :=
  WAt.state (by constructor <;> norm_num [wpos_zero]) F

theorem WIn.step (h : WIn len w q) (F : Facts_W_NumAuto) (hs : s < 2) : WIn (len + 1) (w + 2 ^ len * s) (w_next q s) := by
  have l := join_lt (m := 1) h.lt hs
  --> l : w + 2 ^ len * s < 2 ^ (len + 1)
  have e := wpos_step h.lt hs
  --> e : wpos (len + 1) (w + 2 ^ len * s) = if s = 0 then wpos len w / 2 else 1 - wpos len w / 2
  obtain rfl | hq := h.le.eq_or_lt
  --> h : WIn len w w_size  ⊢ WIn (len + 1) (w + 2 ^ len * s) (w_next w_size s)
  · rw [show w_next w_size s = w_size by interval_cases s; /-> hs : 0 < 2;  l : w + 2 ^ len * 0 < 2 ^ (len + 1);  e : wpos (len + 1) (w + 2 ^ len * 0) = if 0 = 0 then wpos len w / 2 else 1 - wpos len w / 2  ⊢ w_next w_size 0 = w_size -/ exacts [F.1.1, F.1.2]]
    --> ⊢ WIn (len + 1) (w + 2 ^ len * s) w_size
    exact ⟨l, le_rfl, by simp⟩
  --> hq : q < w_size
  obtain ⟨-, -, -, -, a, b, c⟩ := F.2.1 q hq
  --> a : w_next q 0 < w_size;  b : w_next q 1 < w_size
  --> c : 2 * w_at (w_next q 0) ≤ w_at q ∧ w_at (q + 1) ≤ 2 * w_at (w_next q 0 + 1) ∧ 2 * w_at (w_next q 1) + w_at (q + 1) ≤ 2658455991569831745807614120560689152 ∧ 2658455991569831745807614120560689152 ≤ 2 * w_at (w_next q 1 + 1) + w_at q
  have := h.mem hq
  --> this : w_at q ≤ 2 ^ 120 * wpos len w ∧ 2 ^ 120 * wpos len w ≤ w_at (q + 1)
  interval_cases s <;> refine ⟨l, by omega, fun _ => ⟨?_, ?_⟩⟩ <;> rw [e] <;> norm_num <;> linarith

end Hen
end

section -- E.Ident
/-! Power series with bounded coefficients, and identity (b) with its dependence on `z`.  Owner: helper5. -/

namespace Hen
noncomputable section
open Finset

def Model.meas (M : Model) : Meas := { M with wt_sum := M.wt_sum.le }

namespace Eig

def ps (z : ℝ) (a : ℕ → ℝ) (n : ℕ) : ℝ := ∑' k, z ^ k * a (n + k)

abbrev ZOK (z : ℝ) : Prop := 0 ≤ z ∧ z ≤ 7 / 10

section
variable {z y A B : ℝ} {a b X : ℕ → ℝ}

theorem ps_summable (hz : ZOK z) (ha : ∀ m, |a m| ≤ A) (n : ℕ) : Summable fun k => z ^ k * a (n + k) :=
  ((summable_geometric_of_lt_one hz.1 (by linarith [hz.2])).mul_right A).of_norm_bounded fun k => by
    --> ⊢ ‖z ^ k * a (n + k)‖ ≤ z ^ k * A
    have := pow_nonneg hz.1 k
    --> this : 0 ≤ z ^ k
    grw [Real.norm_eq_abs, abs_mul, abs_of_nonneg this, ha]

theorem ps_step (hz : ZOK z) (ha : ∀ m, |a m| ≤ A) (n : ℕ) : ps z a n = a n + z * ps z a (n + 1) := by
  rw [ps, (ps_summable hz ha n).tsum_eq_zero_add, ps, ← tsum_mul_left]
  --> ⊢ z ^ 0 * a (n + 0) + ∑' (b : ℕ), z ^ (b + 1) * a (n + (b + 1)) = a n + ∑' (x : ℕ), z * (z ^ x * a (n + 1 + x))
  exact congrArg₂ _ (by simp) (tsum_congr fun k => by ring_nf)

theorem ps_const (hz : ZOK z) (c : ℝ) (n : ℕ) : ps z (fun _ => c) n = c / (1 - z) := by
  rw [ps, tsum_mul_right, tsum_geometric_of_lt_one hz.1 (by linarith [hz.2]), inv_mul_eq_div]

theorem ps_mono (hz : ZOK z) (ha : ∀ m, |a m| ≤ A) (hb : ∀ m, |b m| ≤ B) (h : ∀ m, a m ≤ b m) (n : ℕ) : ps z a n ≤ ps z b n :=
  (ps_summable hz ha n).tsum_le_tsum (fun _ => mul_le_mul_of_nonneg_left (h _) (pow_nonneg hz.1 _)) (ps_summable hz hb n)

theorem ps_mul (c : ℝ) (n : ℕ) : ps z (fun m => c * a m) n = c * ps z a n := by simp only [ps, mul_left_comm _ c, tsum_mul_left]

theorem ps_add (hz : ZOK z) (ha : ∀ m, |a m| ≤ A) (hb : ∀ m, |b m| ≤ B) (c d : ℝ) (n : ℕ) :
    ps z (fun m => c * a m + d * b m) n = c * ps z a n + d * ps z b n :=
  (tsum_congr fun _ => by ring).trans (((ps_summable hz ha n).hasSum.mul_left c).add ((ps_summable hz hb n).hasSum.mul_left d)).tsum_eq

theorem ps_le (hz : ZOK z) (ha : ∀ m, |a m| ≤ A) (n : ℕ) : |ps z a n| ≤ 10 / 3 * A := by
  have := (abs_nonneg _).trans (ha 0)
  --> this : 0 ≤ A
  refine (tsum_of_norm_bounded ((hasSum_geometric_of_lt_one (r := 7 / 10) (by norm_num) (by norm_num)).mul_right A)
    (f := fun k => z ^ k * a (n + k)) fun k => ?_).trans (by norm_num)
  --> k : ℕ  ⊢ ‖z ^ k * a (n + k)‖ ≤ (7 / 10) ^ k * A
  obtain ⟨z0, z1⟩ := hz
  --> z0 : 0 ≤ z;  z1 : z ≤ 7 / 10
  grw [Real.norm_eq_abs, abs_mul, abs_pow, abs_of_nonneg z0, ha, z1]

theorem ps_unique (hz : ZOK z) (ha : ∀ m, |a m| ≤ A) (hX : ∀ m, |X m| ≤ B) (h : ∀ n, X n = a n + z * X (n + 1)) (n : ℕ) :
    X n = ps z a n := by
  have (k : ℕ) : |X n - ps z a n| ≤ z ^ k * (B + 10 / 3 * A) := by
    induction k generalizing n with
    --> ⊢ |X n - ps z a n| ≤ z ^ 0 * (B + 10 / 3 * A)
    | zero => grw [abs_sub, hX, ps_le hz ha, pow_zero, one_mul]
    | succ k ih =>
      --> ih : ∀ (n : ℕ), |X n - ps z a n| ≤ z ^ k * (B + 10 / 3 * A)
      --> ⊢ |X n - ps z a n| ≤ z ^ (k + 1) * (B + 10 / 3 * A)
      have := hz.1
      --> this : 0 ≤ z
      grw [h, ps_step hz ha, add_sub_add_left_eq_sub, ← mul_sub, abs_mul, ih, abs_of_nonneg this, pow_succ', mul_assoc]
  simpa [sub_eq_zero] using ge_of_tendsto' ((tendsto_pow_atTop_nhds_zero_of_lt_one hz.1 (by linarith [hz.2])).mul_const _) this

theorem ps_sub (hz : ZOK z) (hy : ZOK y) (ha : ∀ m, |a m| ≤ A) (n : ℕ) :
    ps z a n - ps y a n = (z - y) * ps z (fun m => ps y a (m + 1)) n := by
  rw [← ps_mul]
  --> ⊢ ps z a n - ps y a n = ps z (fun m => (z - y) * ps y a (m + 1)) n
  refine ps_unique (X := fun n => ps z a n - ps y a n) (A := |z - y| * (10 / 3 * A)) hz (fun m => by grw [abs_mul, ps_le hy ha])
    (fun m => (abs_sub _ _).trans (add_le_add (ps_le hz ha m) (ps_le hy ha m))) (fun n => ?_) n
  --> ⊢ ps z a n - ps y a n = (z - y) * ps y a (n + 1) + z * (ps z a (n + 1) - ps y a (n + 1))
  rw [ps_step hz ha n, ps_step hy ha n]
  --> ⊢ a n + z * ps z a (n + 1) - (a n + y * ps y a (n + 1)) = …
  ring

theorem ps_lip (hz : ZOK z) (hy : ZOK y) (ha : ∀ m, |a m| ≤ A) (n : ℕ) : |ps z a n - ps y a n| ≤ 100 / 9 * A * |z - y| := by
  grw [ps_sub hz hy ha, abs_mul, ps_le hz fun m => ps_le hy ha (m + 1)]
  --> ⊢ |z - y| * (10 / 3 * (10 / 3 * A)) ≤ 100 / 9 * A * |z - y|
  linarith

theorem ps_second {x : ℝ} (hz : ZOK z) (hx : ZOK x) (hy : ZOK y) (ha : ∀ m, |a m| ≤ A) (n : ℕ) : ∃ s s',
    ps z a n - ps y a n = (z - y) * s ∧ ps x a n - ps y a n = (x - y) * s' ∧ |s - s'| ≤ 100 / 9 * (10 / 3 * A) * |z - x| :=
  ⟨_, _, ps_sub hz hy ha n, ps_sub hx hy ha n, ps_lip hz hx (fun m => ps_le hy ha (m + 1)) n⟩

def ages (z : ℝ) (a : ℕ → ℝ) : ℝ := z / (1 - z) - 2 * ∑ k ∈ range 180, z ^ (k + 1) * a k

def rhs (z : ℝ) (a b : ℕ → ℝ) (len : ℕ) : ℝ := z ^ len * ages z a - ∑ l ∈ range len, z ^ (l + 1) * b l

theorem ages_eq (ha : ∀ k, 0 ≤ a k ∧ a k ≤ 1) :
    ∃ g : ℕ → ℝ, (∀ k, |g k| ≤ 1) ∧ (∀ k, 1 - 2 * a k ≤ g k) ∧ ∀ z, ZOK z → ages z a = z * ps z g 0 := by
  refine ⟨fun k => 1 * 1 + -2 * if k < 180 then a k else 0, by grind, by grind, fun z hz => ?_⟩
  --> z : ℝ;  hz : ZOK z  ⊢ ages z a = z * ps z (fun k => 1 * 1 + -2 * if k < 180 then a k else 0) 0
  rw [ps_add hz (fun _ => le_rfl) (B := 1) (by grind), ps_const hz, ps, tsum_eq_sum (s := range 180) (by grind), ages,
    sum_congr rfl (g := fun k => z * (z ^ k * if 0 + k < 180 then a (0 + k) else 0)) (by grind), ← mul_sum]
  --> ⊢ z / (1 - z) - 2 * (z * ∑ i ∈ range 180, z ^ i * if 0 + i < 180 then a (0 + i) else 0) = z * (1 * (1 / (1 - z)) + -2 * ∑ b ∈ range 180, z ^ b * if 0 + b < 180 then a (0 + b) else 0)
  ring

theorem rhs_le {d : ℝ} {len : ℕ} (ha : ∀ k, 0 ≤ a k ∧ a k ≤ 1) (hb : ∀ k, 0 ≤ b k) (z0 : 0.68 ≤ z) (z1 : z ≤ 0.681)
    (hd : |y - z| ≤ d) (d1 : d ≤ 1 / 1000) (hl : len ≤ 200) :
    (1 - 1.5 * len * d) * rhs y a b len ≤ max (rhs z a b len) 0 + (11.2 + 3.25 * len) * d * z ^ len := by
  obtain ⟨y0, y1⟩ := abs_le.1 hd
  --> y0 : -d ≤ y - z;  y1 : y - z ≤ d
  have d0 : 0 ≤ d := by linarith
  have hz : ZOK z := by constructor <;> linarith
  have hy : ZOK y := by constructor <;> linarith
  have y2 := hy.1
  --> y2 : 0 ≤ y
  have z2 : 0 < z := by linarith
  have q1 : 0 ≤ len * d := by positivity
  have q0 : 0 ≤ 1 - 1.5 * len * d := by grw [hl, d1]; /-> ⊢ 0 ≤ 1 - 1.5 * ↑200 * (1 / 1000) -/ norm_num
  have lip : ages y a ≤ ages z a + 11.2 * d := by
    obtain ⟨g, hg, -, e⟩ := ages_eq ha
    --> g : ℕ → ℝ;  hg : ∀ (k : ℕ), |g k| ≤ 1;  e : ∀ (z : ℝ), ZOK z → ages z a = z * ps z g 0
    have : |y * (ps y g 0 - ps z g 0) + (y - z) * ps z g 0| ≤ 11.2 * d := by
      grw [abs_add_le, abs_mul, abs_mul, ps_lip hy hz hg, ps_le hz hg, hd, (abs_of_nonneg y2).trans_le hy.2]
      --> ⊢ 7 / 10 * (100 / 9 * 1 * d) + d * (10 / 3 * 1) ≤ 11.2 * d
      linarith
    linarith [e y hy, e z hz, le_of_abs_le this]
  have top : ages z a ≤ 2.14 :=
    (sub_le_self _ (mul_nonneg two_pos.le (sum_nonneg fun k _ => mul_nonneg (by positivity) (ha k).1))).trans
      ((div_le_iff₀ (by linarith)).2 (by linarith))
  have pw (j : ℕ) (hj : j ≤ len) : (1 - 1.5 * len * d) * y ^ j ≤ z ^ j := by
    have r : 0 ≤ 1 + -1.5 * d := by linarith
    grw [← hj, show 1 - 1.5 * j * d = 1 + j * (-1.5 * d) by ring, one_add_mul_le_pow (by linarith), ← mul_pow]
    --> ⊢ ((1 + -1.5 * d) * y) ^ j ≤ z ^ j
    gcongr
    --> ⊢ (1 + -1.5 * d) * y ≤ z
    nlinarith
  generalize hq : 1 - 1.5 * len * d = q at *
  --> q : ℝ;  hq : 1 - 1.5 * ↑len * d = q;  q0 : 0 ≤ q;  pw : ∀ j ≤ len, q * y ^ j ≤ z ^ j
  --> ⊢ q * rhs y a b len ≤ max (rhs z a b len) 0 + (11.2 + 3.25 * ↑len) * d * z ^ len
  have cor : q * y ^ len * ∑ l ∈ range len, z ^ (l + 1) * b l ≤ z ^ len * ∑ l ∈ range len, y ^ (l + 1) * b l := by
    rw [mul_sum, mul_sum]
    --> ⊢ ∑ i ∈ range len, q * y ^ len * (z ^ (i + 1) * b i) ≤ ∑ i ∈ range len, z ^ len * (y ^ (i + 1) * b i)
    refine sum_le_sum fun l h => ?_
    --> l : ℕ;  h : l ∈ range len  ⊢ q * y ^ len * (z ^ (l + 1) * b l) ≤ z ^ len * (y ^ (l + 1) * b l)
    obtain ⟨j, rfl⟩ := Nat.exists_eq_add_of_lt (mem_range.1 h)
    --> j : ℕ;  hl : l + j + 1 ≤ 200;  q1 : 0 ≤ ↑(l + j + 1) * d;  hq : 1 - 1.5 * ↑(l + j + 1) * d = q
    --> pw : ∀ j_1 ≤ l + j + 1, q * y ^ j_1 ≤ z ^ j_1;  h : l ∈ range (l + j + 1)
    --> ⊢ q * y ^ (l + j + 1) * (z ^ (l + 1) * b l) ≤ z ^ (l + j + 1) * (y ^ (l + 1) * b l)
    have := hb l
    --> this : 0 ≤ b l
    linear_combination (y ^ (l + 1) * z ^ (l + 1) * b l) * pw j (by omega)
  have m : q * rhs z a b len ≤ max (rhs z a b len) 0 :=
    (mul_le_mul_of_nonneg_left (le_max_left _ 0) q0).trans (mul_le_of_le_one_left (le_max_right _ _) (by linarith))
  have : z ^ len * rhs y a b len ≤ y ^ len * (max (rhs z a b len) 0 + (11.2 + 3.25 * len) * d * z ^ len) := by
    have t : 1.5 * ages z a ≤ 3.25 := by linarith
    generalize max (rhs z a b len) 0 = x at m ⊢
    --> x : ℝ;  m : q * rhs z a b len ≤ x
    --> ⊢ z ^ len * rhs y a b len ≤ y ^ len * (x + (11.2 + 3.25 * ↑len) * d * z ^ len)
    unfold rhs at m ⊢
    --> m : q * (z ^ len * ages z a - ∑ l ∈ range len, z ^ (l + 1) * b l) ≤ x
    --> ⊢ z ^ len * (y ^ len * ages y a - ∑ l ∈ range len, y ^ (l + 1) * b l) ≤ …
    subst hq
    --> q0 : 0 ≤ 1 - 1.5 * ↑len * d;  pw : ∀ j ≤ len, (1 - 1.5 * ↑len * d) * y ^ j ≤ z ^ j
    --> cor : (1 - 1.5 * ↑len * d) * y ^ len * ∑ l ∈ range len, z ^ (l + 1) * b l ≤ …
    --> m : (1 - 1.5 * ↑len * d) * (z ^ len * ages z a - ∑ l ∈ range len, z ^ (l + 1) * b l) ≤ x
    linear_combination cor + y ^ len * m + (y ^ len * z ^ len) * lip + (y ^ len * z ^ len * len * d) * t
  refine le_of_mul_le_mul_left ?_ (pow_pos z2 len)
  --> ⊢ z ^ len * (q * rhs y a b len) ≤ z ^ len * (max (rhs z a b len) 0 + (11.2 + 3.25 * ↑len) * d * z ^ len)
  linear_combination q * this + (max (rhs z a b len) 0 + (11.2 + 3.25 * len) * d * z ^ len) * pw len le_rfl

end

theorem abs_sgn (s : Bool) : |sgn s| = 1 := by cases s <;> simp [sgn]

theorem abs_ori (σ : ℤ → Bool) (t : ℤ) (k : ℕ) : |ori σ t k| = 1 := by simp [ori, abs_prod, abs_sgn]

theorem ori_succ (σ : ℤ → Bool) (t : ℤ) (k : ℕ) : ori σ t (k + 1) = ori σ t k * -sgn (σ (t + k)) := prod_range_succ _ _

theorem abs_ucmp (σ : ℤ → Bool) (w l : ℕ) (t : ℤ) : |ucmp σ w l t| = 1 := by
  induction l generalizing t <;> simp [ucmp, apply_ite, abs_sgn, *]

theorem zok (M : Model) : ZOK M.z := ⟨by linarith [M.z_ge], M.z_le⟩

def tiny : ℝ := (1 / 2 ^ 150) ^ 2

theorem eigen (M : Model) {c : (ℕ → Bool) → ℝ} (hc : ∀ p, |c p| ≤ 1) : |M.meas.mean (resid M.z c)| ≤ tiny := by
  rw [tiny, one_div_pow, ← pow_mul]
  --> ⊢ |M.meas.mean (resid M.z c)| ≤ 1 / 2 ^ (150 * 2)
  exact M.eigen c hc

theorem mean_const (M : Model) (a : ℝ) : M.meas.mean (fun _ => a) = a := by
  rw [Meas.mean, ← sum_mul]
  --> ⊢ (∑ i, M.meas.wt i) * a = a
  exact (congrArg (· * a) M.wt_sum).trans (one_mul a)

theorem mean_symm (μ : Meas) {f f' : (ℤ → Bool) → ℝ} (g : (ℕ → Bool) → ℝ)
    (h : ∀ σ, IsRef σ → f σ + sgn (σ 0) * g (past σ 0) ≤ f' σ) : μ.mean f ≤ μ.mean f' := by
  have := μ.mean_mono h
  --> this : (μ.mean fun σ => f σ + sgn (σ 0) * g (past σ 0)) ≤ μ.mean f'
  rwa [μ.mean_add, show μ.mean (fun σ => sgn (σ 0) * g (past σ 0)) = 0 from μ.symm g, add_zero] at this

open Classical in
def prob (μ : Meas) (j w : ℕ) (e : ℝ) (E : (ℤ → Bool) → Prop) : ℝ :=
  μ.mean fun σ => if code σ 0 j = w ∧ E σ then 1 + e * sgn (σ 0) else 0

theorem tilt_nonneg {e : ℝ} (he : |e| ≤ 1) (s : Bool) : 0 ≤ 1 + e * sgn s :=
  neg_le_iff_add_nonneg'.1 (neg_le_of_abs_le (by simpa [abs_sgn]))

theorem prob_nonneg (μ : Meas) (j w : ℕ) {e : ℝ} (he : |e| ≤ 1) (E : (ℤ → Bool) → Prop) : 0 ≤ prob μ j w e E :=
  μ.mean_zero.ge.trans (μ.mean_mono fun _ _ => by split_ifs <;> simp [tilt_nonneg he])

def pa (μ : Meas) (len w k : ℕ) : ℝ := prob μ 0 0 0 fun σ => ori σ 1 k * ucmp σ w len (1 + k) = -1

def pb (μ : Meas) (len w l : ℕ) : ℝ := prob μ (len - 1 - l) (w / 2 ^ (l + 1)) (sgn (w.testBit l)) fun σ => ucmp σ w l 1 = -1

theorem pa_mem (M : Model) (len w k : ℕ) : 0 ≤ pa M.meas len w k ∧ pa M.meas len w k ≤ 1 :=
  ⟨prob_nonneg _ _ _ (by simp) _, (mean_const M 1).le.trans' (by rw [pa, prob]; /-> ⊢ (M.meas.mean fun σ => if code σ 0 0 = 0 ∧ ori σ 1 k * ucmp σ w len (1 + ↑k) = -1 then 1 + 0 * sgn (σ 0) else 0) ≤ M.meas.mean fun x => 1 -/ exact M.meas.mean_mono fun _ _ => by split_ifs <;> simp)⟩

section
variable (M : Model) {F G H : (ℤ → Bool) → ℤ → ℝ} {A B C : ℝ}

def seq (F : (ℤ → Bool) → ℤ → ℝ) (k : ℕ) : ℝ := M.meas.mean fun σ => ori σ 1 k * F σ (1 + k)

/-- The integral of `F` over the ends of all laps, right minus left. -/
def Lam (F : (ℤ → Bool) → ℤ → ℝ) : ℝ := M.z * ps M.z (seq M F) 0

theorem seq_le (h : ∀ σ t, |F σ t| ≤ A) (k : ℕ) : |seq M F k| ≤ A := by
  have (σ : ℤ → Bool) := abs_le.1 (show |ori σ 1 k * F σ (1 + k)| ≤ A by simp [abs_ori, h])
  --> this : ∀ (σ : ℤ → Bool), -A ≤ ori σ 1 k * F σ (1 + ↑k) ∧ ori σ 1 k * F σ (1 + ↑k) ≤ A
  exact abs_le.2 ⟨(mean_const M _).ge.trans (M.meas.mean_mono fun σ _ => (this σ).1),
    (M.meas.mean_mono fun σ _ => (this σ).2).trans (mean_const M _).le⟩

theorem seq_add (c d : ℝ) (k : ℕ) : seq M (fun σ t => c * G σ t + d * H σ t) k = c * seq M G k + d * seq M H k := by
  simp only [seq, mul_add, mul_left_comm (ori _ _ _), Meas.mean_add, Meas.mean_mul]

theorem lam_add (hG : ∀ σ t, |G σ t| ≤ B) (hH : ∀ σ t, |H σ t| ≤ C) (c d : ℝ) :
    Lam M (fun σ t => c * G σ t + d * H σ t) = c * Lam M G + d * Lam M H := by
  rw [Lam, funext (seq_add M c d), ps_add (zok M) (seq_le M hG) (seq_le M hH), Lam, Lam]
  --> ⊢ M.z * (c * ps M.z (seq M G) 0 + d * ps M.z (seq M H) 0) = c * (M.z * ps M.z (seq M G) 0) + d * (M.z * ps M.z (seq M H) 0)
  ring

theorem lam_step (hF : ∀ σ t, |F σ t| ≤ A) (hG : ∀ σ t, |G σ t| ≤ B) (hH : ∀ σ t, |H σ t| ≤ C) (c d : ℝ)
    (h : ∀ σ t, -sgn (σ t) * F σ (t + 1) = c * G σ t + d * H σ t) :
    Lam M F = M.z * (M.meas.mean (F · 1) + (c * Lam M G + d * Lam M H)) := by
  rw [← lam_add M hG hH, Lam, ps_step (zok M) (seq_le M hF), Lam]
  --> ⊢ M.z * (seq M F 0 + M.z * ps M.z (seq M F) (0 + 1)) = M.z * ((M.meas.mean fun x => F x 1) + M.z * ps M.z (seq M fun σ t => c * G σ t + d * H σ t) 0)
  congr 2
  --> ⊢ seq M F 0 = M.meas.mean fun x => F x 1
  · simp [seq, ori]
  --> ⊢ M.z * ps M.z (seq M F) (0 + 1) = M.z * ps M.z (seq M fun σ t => c * G σ t + d * H σ t) 0
  · simp only [ps, seq, ← h, zero_add, Nat.add_comm 1, ori_succ, mul_assoc, Nat.cast_succ, add_assoc]

def ind (w j l : ℕ) (σ : ℤ → Bool) (t : ℤ) : ℝ := if pcode (past σ t) j = w / 2 ^ l then 1 else 0

theorem ind_le (w j l : ℕ) (σ : ℤ → Bool) (t : ℤ) : |ind w j l σ t| ≤ 1 := by unfold ind; /-> ⊢ |if pcode (past σ t) j = w / 2 ^ l then 1 else 0| ≤ 1 -/ split_ifs <;> simp

theorem ind_mul (w j l i : ℕ) (σ : ℤ → Bool) (t : ℤ) : |ind w j l σ t * ucmp σ w i t| ≤ 1 := by simp [abs_ucmp, ind_le]

theorem ind_succ (w j l : ℕ) (σ : ℤ → Bool) (t : ℤ) :
    ind w (j + 1) l σ (t + 1) = if σ t = w.testBit l then ind w j (l + 1) σ t else 0 := by
  have := Nat.toNat_testBit w l
  --> this : (w.testBit l).toNat = w / 2 ^ l % 2
  rw [ind, ind, ← code, ← code, code_step, pow_succ, ← Nat.div_div_eq_div_mul, ← ite_and]
  --> ⊢ (if (σ t).toNat + 2 * code σ t j = w / 2 ^ l then 1 else 0) = if σ t = w.testBit l ∧ code σ t j = w / 2 ^ l / 2 then 1 else 0
  refine if_congr ?_ rfl rfl
  --> ⊢ (σ t).toNat + 2 * code σ t j = w / 2 ^ l ↔ σ t = w.testBit l ∧ code σ t j = w / 2 ^ l / 2
  revert this
  --> ⊢ (w.testBit l).toNat = w / 2 ^ l % 2 → (… ↔ …)
  cases σ t <;> cases w.testBit l <;> simp <;> omega

theorem lam_eig (w j l : ℕ) : |Lam M (fun σ t => ind w j l σ t * ucmp σ w 0 t) - M.meas.mean (ind w j l · 0)| ≤ tiny := by
  convert eigen M (c := fun p => if pcode p j = w / 2 ^ l then 1 else 0) (by grind) using 2
  --> ⊢ (… - M.meas.mean fun x => ind w j l x 0) = M.meas.mean (resid M.z fun p => if pcode p j = w / 2 ^ l then 1 else 0)
  simp only [Meas.mean, resid, mul_sub, sum_sub_distrib, mul_left_comm _ M.z, ← mul_sum, Lam]
  --> ⊢ M.z * ps M.z (seq M …) 0 - ∑ x, M.meas.wt x * ind w j l (M.meas.lab x) 0 = M.z * ∑ i, M.meas.wt i * theta M.z (fun p => …) (M.meas.lab i) 1 - ∑ x, M.meas.wt x * if pcode (past (M.meas.lab x) 0) j = w / 2 ^ l then 1 else 0
  congr 2
  --> ⊢ ps M.z (seq M fun σ t => ind w j l σ t * ucmp σ w 0 t) 0 = ∑ i, M.meas.wt i * theta M.z (fun p => if pcode p j = w / 2 ^ l then 1 else 0) (M.meas.lab i) 1
  simp only [ps, seq, Meas.mean, mul_sum, mul_left_comm (M.z ^ _) (M.meas.wt _)]
  --> ⊢ ∑' (k : ℕ), ∑ x, M.meas.wt x * (M.z ^ k * (ori (M.meas.lab x) 1 (0 + k) * (ind w j l (M.meas.lab x) (1 + ↑(0 + k)) * ucmp (M.meas.lab x) w 0 (1 + ↑(0 + k))))) = …
  rw [Summable.tsum_finsetSum fun i _ => (ps_summable (zok M) (A := 1) (a := fun k => ori (M.meas.lab i) 1 k *
    (ind w j l (M.meas.lab i) (1 + k) * ucmp (M.meas.lab i) w 0 (1 + k))) (by simp [abs_ori, abs_ucmp, ind_le]) 0).mul_left _]
  --> ⊢ ∑ i, ∑' (b : ℕ), M.meas.wt i * (M.z ^ b * (ori (M.meas.lab i) 1 (0 + b) * (ind w j l (M.meas.lab i) (1 + ↑(0 + b)) * ucmp (M.meas.lab i) w 0 (1 + ↑(0 + b))))) = …
  refine sum_congr rfl fun i _ => tsum_mul_left.trans (congrArg _ (tsum_congr fun k => ?_))
  --> i : Fin M.meas.size;  x✝ : i ∈ univ;  k : ℕ
  --> ⊢ M.z ^ k * (ori (M.meas.lab i) 1 (0 + k) * (ind w j l (M.meas.lab i) (1 + ↑(0 + k)) * ucmp (M.meas.lab i) w 0 (1 + ↑(0 + k)))) = M.z ^ k * ori (M.meas.lab i) 1 k * sgn (M.meas.lab i (1 + ↑k)) * … (past (M.meas.lab i) (1 + ↑k))
  simp only [zero_add, ind, ucmp]
  --> ⊢ M.z ^ k * (ori (M.meas.lab i) 1 k * ((if pcode (past (M.meas.lab i) (1 + ↑k)) j = w / 2 ^ l then 1 else 0) * sgn (M.meas.lab i (1 + ↑k)))) = … * if pcode (past (M.meas.lab i) (1 + ↑k)) j = w / 2 ^ l then 1 else 0
  ring

theorem lam_ind (w j l : ℕ) : |Lam M (ind w j l)| ≤ tiny := by
  have sm {x : ℝ} (h : |x| ≤ tiny) : |M.z * x| ≤ tiny := by
    grw [abs_mul, abs_of_nonneg (zok M).1, M.z_le]
    --> ⊢ 7 / 10 * |x| ≤ tiny
    linarith [abs_nonneg x]
  induction j generalizing l with
  | zero =>
    --> ⊢ |Lam M (ind w 0 l)| ≤ tiny
    rw [lam_step M (ind_le w 0 l) (ind_mul w 0 l 0) (ind_le w 0 l) (-1) 0 fun σ t => by
      --> σ : ℤ → Bool;  t : ℤ
      --> ⊢ -sgn (σ t) * ind w 0 l σ (t + 1) = -1 * (ind w 0 l σ t * ucmp σ w 0 t) + 0 * ind w 0 l σ t
      rw [ucmp, show ind w 0 l σ (t + 1) = ind w 0 l σ t from rfl]; /-> ⊢ -sgn (σ t) * ind w 0 l σ t = -1 * (ind w 0 l σ t * sgn (σ t)) + 0 * ind w 0 l σ t -/ ring]
    --> ⊢ |M.z * ((M.meas.mean fun x => ind w 0 l x 1) + ((-1 * Lam M fun σ t => ind w 0 l σ t * ucmp σ w 0 t) + 0 * Lam M (ind w 0 l)))| ≤ tiny
    refine sm (le_of_eq_of_le ?_ (lam_eig M w 0 l))
    --> ⊢ |… + …| = |(Lam M fun σ t => ind w 0 l σ t * ucmp σ w 0 t) - M.meas.mean fun x => ind w 0 l x 0|
    rw [abs_sub_comm, zero_mul, add_zero, neg_one_mul]
    --> ⊢ |… + -…| = |(M.meas.mean fun x => ind w 0 l x 0) - Lam M …|
    rfl
  | succ j ih =>
    --> ih : ∀ (l : ℕ), |Lam M (ind w j l)| ≤ tiny  ⊢ |Lam M (ind w (j + 1) l)| ≤ tiny
    rw [lam_step M (ind_le w _ l) (ind_mul w j (l + 1) 0) (ind_le w j (l + 1)) (-1 / 2) (-sgn (w.testBit l) / 2) fun σ t => by
      --> σ : ℤ → Bool;  t : ℤ
      --> ⊢ -sgn (σ t) * ind w (j + 1) l σ (t + 1) = -1 / 2 * (ind w j (l + 1) σ t * ucmp σ w 0 t) + -sgn (w.testBit l) / 2 * ind w j (l + 1) σ t
      rw [ind_succ, ucmp]; /-> ⊢ (-sgn (σ t) * if σ t = w.testBit l then ind w j (l + 1) σ t else 0) = -1 / 2 * (ind w j (l + 1) σ t * sgn (σ t)) + … -/ cases σ t <;> cases w.testBit l <;> simp [sgn] <;> ring]
    --> ⊢ |M.z * ((M.meas.mean fun x => ind w (j + 1) l x 1) + ((-1 / 2 * Lam M fun σ t => ind w j (l + 1) σ t * ucmp σ w 0 t) + -sgn (w.testBit l) / 2 * Lam M (ind w j (l + 1))))| ≤ tiny
    have e (σ : ℤ → Bool) : ind w (j + 1) l σ 1 = 1 / 2 * ind w j (l + 1) σ 0 + sgn (w.testBit l) / 2 * (sgn (σ 0) * ind w j (l + 1) σ 0) := by
      refine (ind_succ w j l σ 0).trans ?_
      --> ⊢ (if σ 0 = w.testBit l then ind w j (l + 1) σ 0 else 0) = …
      cases σ 0 <;> cases w.testBit l <;> simp [sgn] <;> ring
    have s : M.meas.mean (fun σ => sgn (σ 0) * ind w j (l + 1) σ 0) = 0 := M.symm fun p => if pcode p j = w / 2 ^ (l + 1) then 1 else 0
    obtain ⟨a, b⟩ := abs_le.1 (ih (l + 1))
    --> a : -tiny ≤ Lam M (ind w j (l + 1));  b : Lam M (ind w j (l + 1)) ≤ tiny
    obtain ⟨c, d⟩ := abs_le.1 (lam_eig M w j (l + 1))
    --> c : -tiny ≤ (Lam M fun σ t => ind w j (l + 1) σ t * ucmp σ w 0 t) - M.meas.mean fun x => ind w j (l + 1) x 0
    --> d : ((Lam M fun σ t => ind w j (l + 1) σ t * ucmp σ w 0 t) - M.meas.mean fun x => ind w j (l + 1) x 0) ≤ tiny
    refine sm (abs_le.2 ?_)
    --> ⊢ -tiny ≤ … + … ∧ (M.meas.mean fun x => ind w (j + 1) l x 1) + ((-1 / 2 * Lam M fun σ t => ind w j (l + 1) σ t * ucmp σ w 0 t) + -sgn (w.testBit l) / 2 * Lam M (ind w j (l + 1))) ≤ tiny
    simp only [e, Meas.mean_add, Meas.mean_mul, s]
    --> ⊢ -tiny ≤ (1 / 2 * M.meas.mean fun σ => ind w j (l + 1) σ 0) + sgn (w.testBit l) / 2 * 0 + … ∧ (1 / 2 * M.meas.mean fun σ => ind w j (l + 1) σ 0) + sgn (w.testBit l) / 2 * 0 + … ≤ tiny
    rcases (abs_eq one_pos.le).1 (abs_sgn (w.testBit l)) with h | h <;> rw [h] <;> constructor <;> linarith

theorem lam_cmp (w j l : ℕ) : Lam M (fun σ t => ind w (j + 1) l σ t * ucmp σ w l t) ≤
    M.z * (Lam M (fun σ t => ind w j (l + 1) σ t * ucmp σ w (l + 1) t) -
      prob M.meas j (w / 2 ^ (l + 1)) (sgn (w.testBit l)) (ucmp · w l 1 = -1)) + 2 * tiny := by
  have h := lam_step M (F := fun σ t => 1 * (ind w (j + 1) l σ t * ucmp σ w l t) + -1 * ind w (j + 1) l σ t) (A := 1 + 1)
    (fun σ t => by grw [abs_add_le, one_mul, ind_mul, neg_one_mul, abs_neg, ind_le]) (ind_mul w j (l + 1) (l + 1)) (ind_le w j (l + 1))
    1 (sgn (w.testBit l)) fun σ t => by rw [ind_succ, ucmp]; /-> σ : ℤ → Bool;  t : ℤ  ⊢ -sgn (σ t) * (1 * ((if σ t = w.testBit l then ind w j (l + 1) σ t else 0) * ucmp σ w l (t + 1)) + -1 * if σ t = w.testBit l then ind w j (l + 1) σ t else 0) = 1 * (ind w j (l + 1) σ t * if σ t = w.testBit l then -sgn (σ t) * ucmp σ w l (t + 1) else sgn (σ t)) + sgn (w.testBit l) * ind w j (l + 1) σ t -/ cases σ t <;> cases w.testBit l <;> simp [sgn, add_comm]
  --> h : (Lam M fun σ t => 1 * (ind w (j + 1) l σ t * ucmp σ w l t) + -1 * ind w (j + 1) l σ t) = M.z * ((M.meas.mean fun x => 1 * (ind w (j + 1) l x 1 * ucmp x w l 1) + -1 * ind w (j + 1) l x 1) + ((1 * Lam M fun σ t => ind w j (l + 1) σ t * ucmp σ w (l + 1) t) + sgn (w.testBit l) * Lam M (ind w j (l + 1))))
  rw [lam_add M (ind_mul _ _ _ _) (ind_le _ _ _)] at h
  --> h : (1 * Lam M fun σ t => ind w (j + 1) l σ t * ucmp σ w l t) + -1 * Lam M (ind w (j + 1) l) = …
  have s : M.meas.mean (fun σ => 1 * (ind w (j + 1) l σ 1 * ucmp σ w l 1) + -1 * ind w (j + 1) l σ 1) ≤
      -1 * prob M.meas j (w / 2 ^ (l + 1)) (sgn (w.testBit l)) (ucmp · w l 1 = -1) := by
    refine (M.meas.mean_mono fun σ _ => ?_).trans (M.meas.mean_mul _).le
    --> σ : ℤ → Bool;  x✝ : IsRef σ
    --> ⊢ … ≤ -1 * if code σ 0 j = w / 2 ^ (l + 1) ∧ (fun x => ucmp x w l 1 = -1) σ then 1 + sgn (w.testBit l) * sgn (σ 0) else 0
    have := (abs_eq one_pos.le).1 (abs_ucmp σ w l 1)
    --> this : ucmp σ w l 1 = 1 ∨ ucmp σ w l 1 = -1
    rw [show ind w (j + 1) l σ 1 = _ from ind_succ w j l σ 0, ind, ← code]
    --> ⊢ (1 * ((if σ 0 = w.testBit l then if code σ 0 j = w / 2 ^ (l + 1) then 1 else 0 else 0) * ucmp σ w l 1) + -1 * if σ 0 = w.testBit l then if code σ 0 j = w / 2 ^ (l + 1) then 1 else 0 else 0) ≤ …
    by_cases c : code σ 0 j = w / 2 ^ (l + 1) <;> cases σ 0 <;> cases w.testBit l <;> rcases this with e | e <;> norm_num [sgn, c, e]
  have a := le_of_abs_le (lam_ind M w (j + 1) l)
  --> a : Lam M (ind w (j + 1) l) ≤ tiny
  have b : sgn (w.testBit l) * Lam M (ind w j (l + 1)) ≤ tiny := le_of_abs_le (by simp [abs_sgn, lam_ind])
  have z0 := (zok M).1
  --> z0 : 0 ≤ M.z
  have t : M.z * tiny ≤ tiny := mul_le_of_le_one_left (sq_nonneg _) (by linarith [M.z_le])
  linear_combination h + M.z * s + a + M.z * b + t

theorem nu_le_rhs {len w : ℕ} (hw : w < 2 ^ len) :
    M.meas.nu len w ≤ rhs M.z (pa M.meas len w) (pb M.meas len w) len + 8 * tiny := by
  have z0 := (zok M).1
  --> z0 : 0 ≤ M.z
  have t0 : 0 ≤ tiny := sq_nonneg _
  have key (l j : ℕ) (h : j + l = len) : M.meas.nu len w ≤ M.z ^ l * (Lam M (fun σ t => ind w j l σ t * ucmp σ w l t) - 7 * tiny) -
      ∑ i ∈ range l, M.z ^ (i + 1) * pb M.meas len w i + 8 * tiny := by
    induction l generalizing j with
    | zero =>
      --> h : j + 0 = len
      --> ⊢ M.meas.nu len w ≤ M.z ^ 0 * ((Lam M fun σ t => ind w j 0 σ t * ucmp σ w 0 t) - 7 * tiny) - ∑ i ∈ range 0, M.z ^ (i + 1) * pb M.meas len w i + 8 * tiny
      have : M.meas.nu len w = M.meas.mean (ind w j 0 ·  0) := by simp [← h, ind, Meas.nu, code]
      rw [sum_range_zero]
      --> ⊢ M.meas.nu len w ≤ M.z ^ 0 * ((Lam M fun σ t => ind w j 0 σ t * ucmp σ w 0 t) - 7 * tiny) - 0 + 8 * tiny
      linarith [neg_le_of_abs_le (lam_eig M w j 0)]
    | succ l ih =>
      --> ih : ∀ (j : ℕ), j + l = len → M.meas.nu len w ≤ M.z ^ l * ((Lam M fun σ t => ind w j l σ t * ucmp σ w l t) - 7 * tiny) - ∑ i ∈ range l, M.z ^ (i + 1) * pb M.meas len w i + 8 * tiny
      --> h : j + (l + 1) = len
      --> ⊢ M.meas.nu len w ≤ M.z ^ (l + 1) * ((Lam M fun σ t => ind w j (l + 1) σ t * ucmp σ w (l + 1) t) - 7 * tiny) - ∑ i ∈ range (l + 1), M.z ^ (i + 1) * pb M.meas len w i + 8 * tiny
      rw [sum_range_succ, pb, show len - 1 - l = j by omega]
      --> ⊢ M.meas.nu len w ≤ … - (∑ x ∈ range l, M.z ^ (x + 1) * pb M.meas len w x + M.z ^ (l + 1) * prob M.meas j (w / 2 ^ (l + 1)) (sgn (w.testBit l)) fun σ => ucmp σ w l 1 = -1) + 8 * tiny
      linear_combination ih (j + 1) (by omega) + M.z ^ l * lam_cmp M w j l + (M.z ^ l * tiny) * (by linarith [M.z_le] : 7 * M.z ≤ 5)
  have : Lam M (fun σ t => ind w 0 len σ t * ucmp σ w len t) ≤ ages M.z (pa M.meas len w) := by
    obtain ⟨g, hg, le, e⟩ := ages_eq (pa_mem M len w)
    --> g : ℕ → ℝ;  hg : ∀ (k : ℕ), |g k| ≤ 1;  le : ∀ (k : ℕ), 1 - 2 * pa M.meas len w k ≤ g k
    --> e : ∀ (z : ℝ), ZOK z → ages z (pa M.meas len w) = z * ps z g 0
    grw [e _ (zok M), Lam, ps_mono (zok M) (seq_le M (ind_mul _ _ _ _)) hg fun k => le_trans ?_ (le k)]
    --> k : ℕ  ⊢ seq M (fun σ t => ind w 0 len σ t * ucmp σ w len t) k ≤ 1 - 2 * pa M.meas len w k
    rw [le_sub_iff_add_le, pa, prob, seq, ← Meas.mean_mul, ← Meas.mean_add]
    --> ⊢ (M.meas.mean fun σ => ori σ 1 k * (ind w 0 len σ (1 + ↑k) * ucmp σ w len (1 + ↑k)) + 2 * if code σ 0 0 = 0 ∧ ori σ 1 k * ucmp σ w len (1 + ↑k) = -1 then 1 + 0 * sgn (σ 0) else 0) ≤ 1
    refine (M.meas.mean_mono fun σ _ => ?_).trans (mean_const M 1).le
    --> σ : ℤ → Bool;  x✝ : IsRef σ
    --> ⊢ (ori σ 1 k * (ind w 0 len σ (1 + ↑k) * ucmp σ w len (1 + ↑k)) + 2 * if code σ 0 0 = 0 ∧ ori σ 1 k * ucmp σ w len (1 + ↑k) = -1 then 1 + 0 * sgn (σ 0) else 0) ≤ 1
    have : ori σ 1 k * ucmp σ w len (1 + k) ≤ 1 := le_of_abs_le (by simp [abs_ori, abs_ucmp])
    rw [ind, if_pos (by rw [Nat.div_eq_of_lt hw]; rfl), one_mul]
    --> ⊢ (ori σ 1 k * ucmp σ w len (1 + ↑k) + …) ≤ 1
    split_ifs with h <;> [linarith [h.2]; linarith]
  unfold rhs
  --> ⊢ M.meas.nu len w ≤ M.z ^ len * ages M.z (pa M.meas len w) - ∑ l ∈ range len, M.z ^ (l + 1) * pb M.meas len w l + 8 * tiny
  linear_combination key len 0 (zero_add _) + M.z ^ len * this + (7 * M.z ^ len) * t0

/-- Identity (b) at a nearby `z`. -/
theorem nu_le {len w : ℕ} {z d : ℝ} (hw : w < 2 ^ len) (hl : len ≤ 200) (z0 : 0.68 ≤ z) (z1 : z ≤ 0.681) (hd : |M.z - z| ≤ d)
    (d0 : 1 / 2 ^ 185 ≤ d) (d1 : d ≤ 1 / 1000) : (1 - 1.5 * len * d) * M.meas.nu len w ≤
      max (rhs z (pa M.meas len w) (pb M.meas len w) len) 0 + (12 + 3.25 * len) * d * z ^ len := by
  have h := rhs_le (b := pb M.meas len w) (pa_mem M len w) (fun _ => prob_nonneg _ _ _ (abs_sgn _).le _) z0 z1 hd d1 hl
  --> h : (1 - 1.5 * ↑len * d) * rhs M.z (pa M.meas len w) (pb M.meas len w) len ≤ max (rhs z (pa M.meas len w) (pb M.meas len w) len) 0 + (11.2 + 3.25 * ↑len) * d * z ^ len
  have d2 := (abs_nonneg _).trans hd
  --> d2 : 0 ≤ d
  have q0 : 0 ≤ 1 - 1.5 * len * d := by grw [hl, d1]; norm_num
  have t : 10 * tiny ≤ d * z ^ len := by
    grw [← z0, ← pow_le_pow_of_le_one (by norm_num) (by norm_num) hl, ← d0]
    --> ⊢ 10 * tiny ≤ 1 / 2 ^ 185 * 0.68 ^ 200
    norm_num [tiny]
  linarith [mul_le_mul_of_nonneg_left (nu_le_rhs M hw) q0, (by unfold tiny; positivity : 0 ≤ len * d * tiny)]

end
end Eig
end
end Hen
end

section -- E.Mass
/-! Sums over the K-tree, and `Dom` when the claimed weights may be too large by `V (k_len u)`.  Owner: helper5. -/

namespace Hen.Eig
noncomputable section
open Finset Numerics

variable {σ τ : ℤ → Bool} {u v : ℕ} {f g : ℕ → ℝ}

def at1 (σ : ℤ → Bool) (u : ℕ) : ℝ := if code σ 0 (k_len u) = k_word u then 1 else 0

def nuK (μ : Meas) (u : ℕ) : ℝ := μ.mean (at1 · u)

theorem at1_pos (h : KAt σ u) : at1 σ u = 1 := if_pos h

theorem at1_neg (h : ¬KAt σ u) : at1 σ u = 0 := if_neg h

theorem at1_cases (σ : ℤ → Bool) (u : ℕ) : KAt σ u ∧ at1 σ u = 1 ∨ ¬KAt σ u ∧ at1 σ u = 0 := by grind [KAt, at1]

theorem mean_sum (μ : Meas) (s : Finset ℕ) (F : ℕ → (ℤ → Bool) → ℝ) : μ.mean (fun σ => ∑ u ∈ s, F u σ) = ∑ u ∈ s, μ.mean (F u) := by
  simp only [Meas.mean, mul_sum]
  --> ⊢ ∑ x, ∑ i ∈ s, μ.wt x * F i (μ.lab x) = ∑ u ∈ s, ∑ i, μ.wt i * F u (μ.lab i)
  exact sum_comm

theorem eq_of_upos {D : ℕ} (h : upos σ 1 D = upos τ 1 D) (i : ℤ) (lo : 1 ≤ i) (hi : i ≤ D) : σ i = τ i := by
  induction D with
  --> h : upos σ 1 0 = upos τ 1 0;  hi : i ≤ ↑0
  | zero => omega
  | succ D ih =>
    --> ih : upos σ 1 D = upos τ 1 D → i ≤ ↑D → σ i = τ i;  h : upos σ 1 (D + 1) = upos τ 1 (D + 1)
    --> hi : i ≤ ↑(D + 1)
    rw [upos, upos] at h
    --> h : 2 * upos σ 1 D + (upos σ 1 D + (σ (1 + ↑D)).toNat) % 2 = 2 * upos τ 1 D + (upos τ 1 D + (τ (1 + ↑D)).toNat) % 2
    rcases eq_or_ne i (1 + D) with rfl | ne
    --> lo : 1 ≤ 1 + ↑D;  ih : upos σ 1 D = upos τ 1 D → 1 + ↑D ≤ ↑D → σ (1 + ↑D) = τ (1 + ↑D)
    --> hi : 1 + ↑D ≤ ↑(D + 1)  ⊢ σ (1 + ↑D) = τ (1 + ↑D)
    · revert h
      --> ⊢ 2 * upos σ 1 D + (upos σ 1 D + (σ (1 + ↑D)).toNat) % 2 = 2 * upos τ 1 D + (upos τ 1 D + (τ (1 + ↑D)).toNat) % 2 → σ (1 + ↑D) = τ (1 + ↑D)
      cases σ (1 + D) <;> cases τ (1 + D) <;> simp <;> omega
    --> ne : i ≠ 1 + ↑D
    · exact ih (by omega) (by omega)

theorem exists_upos {N X : ℕ} (h : X < 2 ^ N) : ∃ σ, ∀ n ≤ N, upos σ 1 n = X / 2 ^ (N - n) := by
  refine ⟨fun i => (X / 2 ^ (N - i.toNat) + X / 2 ^ (N - i.toNat) / 2).testBit 0, fun n hn => ?_⟩
  --> n : ℕ;  hn : n ≤ N
  --> ⊢ upos (fun i => (X / 2 ^ (N - i.toNat) + X / 2 ^ (N - i.toNat) / 2).testBit 0) 1 n = X / 2 ^ (N - n)
  induction n with
  --> hn : 0 ≤ N
  --> ⊢ upos (fun i => (X / 2 ^ (N - i.toNat) + X / 2 ^ (N - i.toNat) / 2).testBit 0) 1 0 = X / 2 ^ (N - 0)
  | zero => exact (Nat.div_eq_of_lt h).symm
  | succ n ih =>
    --> ih : n ≤ N → upos (fun i => (X / 2 ^ (N - i.toNat) + X / 2 ^ (N - i.toNat) / 2).testBit 0) 1 n = X / 2 ^ (N - n)
    --> hn : n + 1 ≤ N  ⊢ upos … 1 (n + 1) = X / 2 ^ (N - (n + 1))
    rw [upos, ih (by omega), Nat.toNat_testBit, show (1 + (n : ℤ)).toNat = n + 1 by omega,
      show N - n = N - (n + 1) + 1 by omega, pow_succ, ← Nat.div_div_eq_div_mul]
    --> ⊢ 2 * (X / 2 ^ (N - (n + 1)) / 2) + (X / 2 ^ (N - (n + 1)) / 2 + (X / 2 ^ (N - (n + 1)) + X / 2 ^ (N - (n + 1)) / 2) / 2 ^ 0 % 2) % 2 = X / 2 ^ (N - (n + 1))
    omega

theorem ucmp_congr (w l : ℕ) (t : ℤ) (h : ∀ i, t ≤ i → i ≤ t + l → σ i = τ i) : ucmp σ w l t = ucmp τ w l t := by
  induction l generalizing t with
  --> h : ∀ (i : ℤ), t ≤ i → i ≤ t + ↑0 → σ i = τ i  ⊢ ucmp σ w 0 t = ucmp τ w 0 t
  | zero => exact congrArg sgn (h t le_rfl (by omega))
  --> ih : ∀ (t : ℤ), (∀ (i : ℤ), t ≤ i → i ≤ t + ↑l → σ i = τ i) → ucmp σ w l t = ucmp τ w l t
  --> h : ∀ (i : ℤ), t ≤ i → i ≤ t + ↑(l + 1) → σ i = τ i  ⊢ ucmp σ w (l + 1) t = ucmp τ w (l + 1) t
  | succ l ih => rw [ucmp, ucmp, h t le_rfl (by omega), ih _ fun i a b => h i (by omega) (by omega)]

def kids (u : ℕ) : Finset ℕ := {v ∈ range k_size | v ≠ 0 ∧ k_par v = u}

theorem mem_kids : v ∈ kids u ↔ v < k_size ∧ v ≠ 0 ∧ k_par v = u := by simp [kids]

variable (K : K1)
include K

theorem par_spec (hv : v < k_size) (h0 : v ≠ 0) : k_par v < v ∧ k_len v = k_len (k_par v) + 1 ∧ k_n (k_par v) ≤ k_n v ∧
    k_word v % 2 ^ k_len (k_par v) = k_word (k_par v) ∧ k_kid (k_par v) (k_word v / 2 ^ k_len (k_par v)) = v := by
  obtain ⟨lt, s, hs, e⟩ := K.par v hv h0
  --> lt : k_par v < v;  s : ℕ;  hs : s < 2;  e : k_kid (k_par v) s = v
  have h := K.kid _ (lt.trans hv) s hs (by omega)
  --> h : k_par v < k_kid (k_par v) s ∧ k_kid (k_par v) s < k_size ∧ k_par (k_kid (k_par v) s) = k_par v ∧ k_len (k_kid (k_par v) s) = k_len (k_par v) + 1 ∧ k_word (k_kid (k_par v) s) = k_word (k_par v) + 2 ^ k_len (k_par v) * s
  have b := K.word_lt _ (lt.trans hv)
  --> b : k_word (k_par v) < 2 ^ k_len (k_par v)
  rw [e] at h
  --> h : k_par v < v ∧ v < k_size ∧ k_par v = k_par v ∧ k_len v = k_len (k_par v) + 1 ∧ k_word v = …
  refine ⟨lt, h.2.2.2.1, (K.nest v hv h0).1, ?_⟩
  --> ⊢ k_word v % 2 ^ k_len (k_par v) = k_word (k_par v) ∧ k_kid (k_par v) (k_word v / 2 ^ k_len (k_par v)) = v
  simp [h.2.2.2.2, Nat.add_mul_div_left, Nat.div_eq_of_lt b, Nat.mod_eq_of_lt b, e]

theorem node_unique (hu : u < k_size) (hv : v < k_size) (l : k_len u = k_len v) (w : k_word u = k_word v) : u = v := by
  induction u using Nat.strong_induction_on generalizing v with | _ u ih
  --> ih : ∀ m < u, ∀ {v : ℕ}, m < k_size → v < k_size → k_len m = k_len v → k_word m = k_word v → m = v
  have a := par_spec K hu
  --> a : u ≠ 0 → k_par u < u ∧ k_len u = k_len (k_par u) + 1 ∧ k_n (k_par u) ≤ k_n u ∧ k_word u % 2 ^ k_len (k_par u) = k_word (k_par u) ∧ k_kid (k_par u) (k_word u / 2 ^ k_len (k_par u)) = u
  have b := par_spec K hv
  --> b : v ≠ 0 → k_par v < v ∧ k_len v = k_len (k_par v) + 1 ∧ k_n (k_par v) ≤ k_n v ∧ k_word v % 2 ^ k_len (k_par v) = k_word (k_par v) ∧ k_kid (k_par v) (k_word v / 2 ^ k_len (k_par v)) = v
  have r := K.root_len
  --> r : k_len 0 = 0
  have := @ih (k_par u)
  --> this : k_par u < u → ∀ {v : ℕ}, k_par u < k_size → v < k_size → k_len (k_par u) = k_len v → k_word (k_par u) = k_word v → k_par u = v
  grind

theorem kidSum_eq (hu : u < k_size) : kidSum f u = ∑ v ∈ kids u, f v := by
  have k := K.kid u hu
  --> k : ∀ s < 2, k_kid u s ≠ 0 → u < k_kid u s ∧ k_kid u s < k_size ∧ k_par (k_kid u s) = u ∧ k_len (k_kid u s) = k_len u + 1 ∧ k_word (k_kid u s) = k_word u + 2 ^ k_len u * s
  refine sum_bij_ne_zero (fun s _ _ => k_kid u s) (by grind [mem_kids]) (fun s a b s' a' b' e => ?_) (fun v a b => ?_) (by grind)
  --> s : ℕ;  a : s ∈ range 2;  b : (if k_kid u s = 0 then 0 else f (k_kid u s)) ≠ 0;  s' : ℕ
  --> a' : s' ∈ range 2;  b' : (if k_kid u s' = 0 then 0 else f (k_kid u s')) ≠ 0
  --> e : k_kid u s = k_kid u s'  ⊢ s = s'
  · have := (k s (mem_range.1 a) (ite_ne_left_iff.1 b).1).2.2.2.2
    --> this : k_word (k_kid u s) = k_word u + 2 ^ k_len u * s
    rw [e, (k s' (mem_range.1 a') (ite_ne_left_iff.1 b').1).2.2.2.2] at this
    --> this : k_word u + 2 ^ k_len u * s' = k_word u + 2 ^ k_len u * s
    exact Nat.eq_of_mul_eq_mul_left (Nat.two_pow_pos _) (Nat.add_left_cancel this).symm
  --> v : ℕ;  a : v ∈ kids u;  b : f v ≠ 0
  --> ⊢ ∃ a, ∃ (_ : a ∈ range 2) (_ : (if k_kid u a = 0 then 0 else f (k_kid u a)) ≠ 0), k_kid u a = v
  · obtain ⟨hv, h0, rfl⟩ := mem_kids.1 a
    --> hv : v < k_size;  h0 : v ≠ 0;  hu : k_par v < k_size
    --> k : ∀ s < 2, k_kid (k_par v) s ≠ 0 → k_par v < k_kid (k_par v) s ∧ k_kid (k_par v) s < k_size ∧ k_par (k_kid (k_par v) s) = k_par v ∧ k_len (k_kid (k_par v) s) = k_len (k_par v) + 1 ∧ k_word (k_kid (k_par v) s) = k_word (k_par v) + 2 ^ k_len (k_par v) * s
    --> a : v ∈ kids (k_par v)
    --> ⊢ ∃ a, ∃ (_ : a ∈ range 2) (_ : (if k_kid (k_par v) a = 0 then 0 else f (k_kid (k_par v) a)) ≠ 0), k_kid (k_par v) a = v
    obtain ⟨-, s, hs, e⟩ := K.par v hv h0
    --> s : ℕ;  hs : s < 2;  e : k_kid (k_par v) s = v
    exact ⟨s, mem_range.2 hs, by rwa [e, if_neg h0], e⟩

theorem tree_le (h : ∀ u < k_size, f u ≤ g u + ∑ v ∈ kids u, f v) : f 0 ≤ ∑ u ∈ range k_size, g u := by
  have a := sum_le_sum fun u hu => h u (mem_range.1 hu)
  --> a : ∑ i ∈ range k_size, f i ≤ ∑ i ∈ range k_size, (g i + ∑ v ∈ kids i, f v)
  rw [sum_add_distrib, sum_comm' (t' := (range k_size).erase 0) (s' := fun v => {k_par v}) fun u v => by
    --> a : ∑ i ∈ range k_size, f i ≤ ∑ x ∈ range k_size, g x + ∑ x ∈ range k_size, ∑ v ∈ kids x, f v
    --> u v : ℕ  ⊢ u ∈ range k_size ∧ v ∈ kids u ↔ u ∈ {k_par v} ∧ v ∈ (range k_size).erase 0
    have := @par_spec v K
    --> this : v < k_size → v ≠ 0 → k_par v < v ∧ k_len v = k_len (k_par v) + 1 ∧ k_n (k_par v) ≤ k_n v ∧ k_word v % 2 ^ k_len (k_par v) = k_word (k_par v) ∧ k_kid (k_par v) (k_word v / 2 ^ k_len (k_par v)) = v
    simp only [mem_kids, mem_range, mem_singleton, mem_erase]; omega, ← add_sum_erase _ f (mem_range.2 K.pos)] at a
  --> a : f 0 + ∑ x ∈ (range k_size).erase 0, f x ≤ ∑ x ∈ range k_size, g x + ∑ y ∈ (range k_size).erase 0, ∑ x ∈ {k_par y}, f y
  simpa only [sum_singleton, add_le_add_iff_right] using a

theorem tree_down {p : ℕ → Prop} (h : ∀ u < k_size, (∀ v ∈ kids u, p v) → p u) (u : ℕ) (hu : u < k_size) : p u :=
  h u hu fun v hv => by
    --> ⊢ p v
    obtain ⟨a, b, c⟩ := mem_kids.1 hv
    --> a : v < k_size;  b : v ≠ 0;  c : k_par v = u
    have := (K.par v a b).1
    --> this : k_par v < v
    exact tree_down h v a
termination_by k_size - u

theorem sum_at1 (σ : ℤ → Bool) (u : ℕ) : ∑ v ∈ kids u, at1 σ v ≤ at1 σ u := by
  by_cases h : ∃ v ∈ kids u, KAt σ v
  --> h : ∃ v ∈ kids u, KAt σ v
  · obtain ⟨v, m, h⟩ := h
    --> v : ℕ;  m : v ∈ kids u;  h : KAt σ v
    obtain ⟨a, b, rfl⟩ := mem_kids.1 m
    --> a : v < k_size;  b : v ≠ 0;  m : v ∈ kids (k_par v)
    --> ⊢ ∑ v ∈ kids (k_par v), at1 σ v ≤ at1 σ (k_par v)
    obtain ⟨p, -, e⟩ := K.at_par a b h
    --> p : KAt σ (k_par v);  e : k_kid (k_par v) (past σ 0 (k_len (k_par v))).toNat = v
    rw [sum_eq_single_of_mem v m fun v' m' ne => at1_neg fun h' => ne ?_, at1_pos h, at1_pos p]
    --> v' : ℕ;  m' : v' ∈ kids (k_par v);  ne : v' ≠ v;  h' : KAt σ v'  ⊢ v' = v
    obtain ⟨a, b, c⟩ := mem_kids.1 m'
    --> a : v' < k_size;  b : v' ≠ 0;  c : k_par v' = k_par v
    rw [← (K.at_par a b h').2.2, c, e]
  --> h : ¬∃ v ∈ kids u, KAt σ v
  · rw [sum_eq_zero fun v m => at1_neg fun a => h ⟨v, m, a⟩]
    --> ⊢ 0 ≤ at1 σ u
    grind [at1]

/-- Spending `f v` at each node on the path of `σ`, with `g v` left. -/
theorem path_le (pos : ∀ u, 0 ≤ g u) (root : f 0 = 0) (h : ∀ v < k_size, v ≠ 0 → KAt σ v → f v + g v ≤ g (k_par v)) :
    ∑ u ∈ range k_size, f u * at1 σ u ≤ g 0 := by
  have := tree_le K (f := fun u => -g (if u = 0 then 0 else k_par u) * at1 σ u) (g := fun u => -(f u * at1 σ u)) fun u hu => by
    --> u : ℕ;  hu : u < k_size
    --> ⊢ -g (if u = 0 then 0 else k_par u) * at1 σ u ≤ -(f u * at1 σ u) + ∑ v ∈ kids u, -g (if v = 0 then 0 else k_par v) * at1 σ v
    rw [sum_congr rfl (g := fun v => -g u * at1 σ v) fun v hv => by simp [mem_kids.1 hv], ← mul_sum]
    --> ⊢ -g (if u = 0 then 0 else k_par u) * at1 σ u ≤ -(f u * at1 σ u) + -g u * ∑ i ∈ kids u, at1 σ i
    have := mul_le_mul_of_nonneg_left (sum_at1 K σ u) (pos u)
    --> this : g u * ∑ v ∈ kids u, at1 σ v ≤ g u * at1 σ u
    rcases at1_cases σ u with ⟨a, e⟩ | ⟨-, e⟩ <;> rw [e] at this ⊢
    --> this : g u * ∑ v ∈ kids u, at1 σ v ≤ g u * 1;  a : KAt σ u;  e : at1 σ u = 1
    --> ⊢ -g (if u = 0 then 0 else k_par u) * 1 ≤ -(f u * 1) + -g u * ∑ i ∈ kids u, at1 σ i
    · split_ifs with h0
      --> h0 : u = 0  ⊢ -g 0 * 1 ≤ -(f u * 1) + -g u * ∑ i ∈ kids u, at1 σ i
      · subst h0; /-> hu : 0 < k_size;  this : g 0 * ∑ v ∈ kids 0, at1 σ v ≤ g 0 * 1;  a : KAt σ 0;  e : at1 σ 0 = 1  ⊢ -g 0 * 1 ≤ -(f 0 * 1) + -g 0 * ∑ i ∈ kids 0, at1 σ i -/ linarith
      --> h0 : ¬u = 0  ⊢ -g (k_par u) * 1 ≤ -(f u * 1) + -g u * ∑ i ∈ kids u, at1 σ i
      · linarith [h u hu h0 a]
    --> this : g u * ∑ v ∈ kids u, at1 σ v ≤ g u * 0;  e : at1 σ u = 0
    --> ⊢ -g (if u = 0 then 0 else k_par u) * 0 ≤ -(f u * 0) + -g u * ∑ i ∈ kids u, at1 σ i
    · linarith
  --> this : -g (if 0 = 0 then 0 else k_par 0) * at1 σ 0 ≤ ∑ u ∈ range k_size, -(f u * at1 σ u)
  simpa [at1_pos (K.root σ)] using this

theorem exists_in (hu : u < k_size) : ∃ σ, KIn σ u ∧ ∀ n ≤ 180, upos σ 1 n = kHi u / 2 ^ (180 - n) := by
  have h := K.hi_lt u hu
  --> h : ∀ j < 3, k_hi u j < 2 ^ 60
  obtain ⟨σ, e⟩ := exists_upos (N := 180) (X := kHi u) (by have := h 0; have := h 1; have := h 2; unfold kHi; /-> this✝¹ : 0 < 3 → k_hi u 0 < 2 ^ 60;  this✝ : 1 < 3 → k_hi u 1 < 2 ^ 60;  this : 2 < 3 → k_hi u 2 < 2 ^ 60  ⊢ 2 ^ 120 * k_hi u 0 + 2 ^ 60 * k_hi u 1 + k_hi u 2 < 2 ^ 180 -/ omega)
  --> σ : ℤ → Bool;  e : ∀ n ≤ 180, upos σ 1 n = kHi u / 2 ^ (180 - n)
  exact ⟨σ, ⟨by simp [e], e _ (K.n_le u hu)⟩, e⟩

/-- The claims `mu` are superadditive, and too large by at most `V (k_len u)`. -/
structure Claims (μ : Meas) (mu V : ℕ → ℝ) : Prop where
  nonneg : ∀ u, 0 ≤ mu u
  fits : ∀ u < k_size, kidSum mu u ≤ mu u
  zero : V 0 = 0
  pos : ∀ d, 0 ≤ V d
  le : ∀ u < k_size, mu u ≤ nuK μ u + V (k_len u)

def upTo (V : ℕ → ℝ) (D : ℕ) : ℝ := ∑ u ∈ range k_size, if k_n (k_par u) < D then V (k_len u) else 0

variable {μ : Meas} {mu V : ℕ → ℝ}

theorem mass (C : Claims μ mu V) (j w D : ℕ) {e : ℝ} (he : |e| ≤ 1) (E : (ℤ → Bool) → Prop)
    (loc : ∀ σ τ, (∀ i : ℤ, 1 ≤ i → i ≤ D → σ i = τ i) → E τ → E σ) :
    Mass mu (fun u => j ≤ k_len u ∧ k_word u % 2 ^ j = w ∧ ∀ σ, KIn σ u → E σ) (prob μ j w e E + upTo V D + V j) := by
  classical
  set Q := fun u => j ≤ k_len u ∧ k_word u % 2 ^ j = w ∧ ∀ σ, KIn σ u → E σ
  --> ⊢ Mass mu Q (prob μ j w e E + upTo V D + V j)
  obtain ⟨P, hP⟩ : ∃ P : ℕ → ℝ, ∀ u < k_size, P u = if Q u then mu u else ∑ v ∈ kids u, P v := by
    let T (P : ℕ → ℝ) (u : ℕ) := if Q u then mu u else ∑ v ∈ kids u, P v
    refine ⟨T^[k_size] 0, fun u hu => tree_down K (p := fun u => ∀ n, k_size ≤ u + n → T^[n] 0 u = T (T^[n] 0) u)
      (fun u hu ih n hn => ?_) u hu _ (by omega)⟩
    --> hu✝ : u✝ < k_size;  u : ℕ;  hu : u < k_size
    --> ih : ∀ v ∈ kids u, ∀ (n : ℕ), k_size ≤ v + n → T^[n] 0 v = T (T^[n] 0) v;  n : ℕ;  hn : k_size ≤ u + n
    --> ⊢ T^[n] 0 u = T (T^[n] 0) u
    obtain _ | n := n
    --> hn : k_size ≤ u + 0  ⊢ T^[0] 0 u = T (T^[0] 0) u
    · omega
    --> hn : k_size ≤ u + (n + 1)  ⊢ T^[n + 1] 0 u = T (T^[n + 1] 0) u
    rw [Function.iterate_succ_apply']
    --> ⊢ T (T^[n] 0) u = T (T (T^[n] 0)) u
    refine if_congr .rfl rfl (sum_congr rfl fun v hv => ih v hv n ?_)
    --> v : ℕ;  hv : v ∈ kids u  ⊢ k_size ≤ v + n
    obtain ⟨a, b, c⟩ := mem_kids.1 hv
    --> a : v < k_size;  b : v ≠ 0;  c : k_par v = u
    have := (K.par v a b).1
    --> this : k_par v < v
    omega
  have fits (u : ℕ) (hu : u < k_size) := kidSum_eq K hu ▸ C.fits u hu
  --> fits : ∀ u < k_size, ∑ v ∈ kids u, mu v ≤ mu u
  have bd := tree_down K (p := fun u => 0 ≤ P u ∧ P u ≤ mu u ∧ (D ≤ k_n u → j ≤ k_len u → ¬Q u → P u = 0)) fun u hu ih => by
    --> u : ℕ;  hu : u < k_size
    --> ih : ∀ v ∈ kids u, 0 ≤ P v ∧ P v ≤ mu v ∧ (D ≤ k_n v → j ≤ k_len v → ¬Q v → P v = 0)
    --> ⊢ 0 ≤ P u ∧ P u ≤ mu u ∧ (D ≤ k_n u → j ≤ k_len u → ¬Q u → P u = 0)
    rw [hP u hu]
    --> ⊢ (0 ≤ if Q u then mu u else ∑ v ∈ kids u, P v) ∧ (if Q u then mu u else ∑ v ∈ kids u, P v) ≤ mu u ∧ (D ≤ k_n u → j ≤ k_len u → ¬Q u → (if Q u then mu u else ∑ v ∈ kids u, P v) = 0)
    split_ifs with q
    --> q : Q u  ⊢ 0 ≤ mu u ∧ mu u ≤ mu u ∧ (D ≤ k_n u → j ≤ k_len u → ¬Q u → mu u = 0)
    · exact ⟨C.nonneg u, le_rfl, fun _ _ h => (h q).elim⟩
    --> q : ¬Q u
    --> ⊢ 0 ≤ ∑ v ∈ kids u, P v ∧ ∑ v ∈ kids u, P v ≤ mu u ∧ (D ≤ k_n u → j ≤ k_len u → ¬Q u → ∑ v ∈ kids u, P v = 0)
    refine ⟨sum_nonneg fun v hv => (ih v hv).1, (sum_le_sum fun v hv => (ih v hv).2.1).trans (fits u hu),
      fun hD hj _ => sum_eq_zero fun v hv => ?_⟩
    --> hD : D ≤ k_n u;  hj : j ≤ k_len u;  v : ℕ;  hv : v ∈ kids u  ⊢ P v = 0
    obtain ⟨a, b, rfl⟩ := mem_kids.1 hv
    --> a : v < k_size;  b : v ≠ 0;  hu : k_par v < k_size
    --> ih : ∀ v_1 ∈ kids (k_par v), 0 ≤ P v_1 ∧ P v_1 ≤ mu v_1 ∧ (D ≤ k_n v_1 → j ≤ k_len v_1 → ¬Q v_1 → P v_1 = 0)
    --> q : ¬Q (k_par v);  hD : D ≤ k_n (k_par v);  hj : j ≤ k_len (k_par v);  x✝ : ¬Q (k_par v)
    --> hv : v ∈ kids (k_par v)
    obtain ⟨-, l, n, m, -⟩ := par_spec K a b
    --> l : k_len v = k_len (k_par v) + 1;  n : k_n (k_par v) ≤ k_n v
    --> m : k_word v % 2 ^ k_len (k_par v) = k_word (k_par v)
    refine (ih v hv).2.2 (by omega) (by omega) fun h => q ⟨hj, by rw [← m, Nat.mod_mod_of_dvd _ (pow_dvd_pow 2 hj), h.2.1], fun σ s => ?_⟩
    --> h : Q v;  σ : ℤ → Bool;  s : KIn σ (k_par v)  ⊢ E σ
    obtain ⟨τ, t, p⟩ := exists_in K a
    --> τ : ℤ → Bool;  t : KIn τ v;  p : ∀ n ≤ 180, upos τ 1 n = kHi v / 2 ^ (180 - n)
    refine loc σ τ (fun i lo hi => eq_of_upos (D := k_n (k_par v)) ?_ i lo (by omega)) (h.2.2 τ t)
    --> i : ℤ;  lo : 1 ≤ i;  hi : i ≤ ↑D  ⊢ upos σ 1 (k_n (k_par v)) = upos τ 1 (k_n (k_par v))
    simp only [s.2, p _ (K.n_le _ hu), K.nest v a b]
  --> bd : ∀ u < k_size, 0 ≤ P u ∧ P u ≤ mu u ∧ (D ≤ k_n u → j ≤ k_len u → ¬Q u → P u = 0)
  refine ⟨P, ?_, fun u hu => ⟨(bd u hu).1, ?_, fun q => by rw [hP u hu, if_pos q]⟩⟩
  swap
  --> u : ℕ;  hu : u < k_size  ⊢ kidSum P u ≤ P u
  · rw [kidSum_eq K hu, hP u hu]
    --> ⊢ ∑ v ∈ kids u, P v ≤ if Q u then mu u else ∑ v ∈ kids u, P v
    split_ifs
    --> h✝ : Q u  ⊢ ∑ v ∈ kids u, P v ≤ mu u
    exacts [(sum_le_sum fun v hv => (bd v (mem_kids.1 hv).1).2.1).trans (fits u hu), le_rfl]
  --> ⊢ P 0 ≤ prob μ j w e E + upTo V D + V j
  obtain ⟨p, p0, pos, sub, full⟩ : ∃ p : ℕ → ℝ, p 0 ≤ prob μ j w e E ∧ (∀ u, 0 ≤ p u) ∧ (∀ u, ∑ v ∈ kids u, p v ≤ p u) ∧
      ∀ u < k_size, Q u → nuK μ u ≤ p u := by
    let F (σ : ℤ → Bool) := if code σ 0 j = w ∧ E σ then 1 + e * sgn (σ 0) else 0
    have F0 (σ) : 0 ≤ F σ := ite_nonneg (tilt_nonneg he _) le_rfl
    refine ⟨fun u => μ.mean fun σ => F σ * at1 σ u, μ.mean_mono fun σ _ => ?_,
      fun u => μ.mean_zero.ge.trans (μ.mean_mono fun σ _ => mul_nonneg (F0 σ) (by unfold at1; /-> u : ℕ;  σ : ℤ → Bool;  x✝ : IsRef σ  ⊢ 0 ≤ if code σ 0 (k_len u) = k_word u then 1 else 0 -/ positivity)),
      fun u => (mean_sum ..).ge.trans (μ.mean_mono fun σ _ => ?_),
      fun u hu q => mean_symm μ (fun p => e * if pcode p (k_len u) = k_word u then 1 else 0) fun σ r => ?_⟩
    --> σ : ℤ → Bool;  x✝ : IsRef σ  ⊢ F σ * at1 σ 0 ≤ if code σ 0 j = w ∧ E σ then 1 + e * sgn (σ 0) else 0
    · rw [at1_pos (K.root σ), mul_one]
    --> u : ℕ;  σ : ℤ → Bool;  x✝ : IsRef σ  ⊢ ∑ u ∈ kids u, F σ * at1 σ u ≤ F σ * at1 σ u
    · exact (mul_sum ..).ge.trans (mul_le_mul_of_nonneg_left (sum_at1 K σ u) (F0 σ))
    --> u : ℕ;  hu : u < k_size;  q : Q u;  σ : ℤ → Bool;  r : IsRef σ
    --> ⊢ at1 σ u + sgn (σ 0) * (e * if pcode (past σ 0) (k_len u) = k_word u then 1 else 0) ≤ F σ * at1 σ u
    · change _ + _ * (e * at1 σ u) ≤ _
      --> ⊢ at1 σ u + sgn (σ 0) * (e * at1 σ u) ≤ F σ * at1 σ u
      rcases at1_cases σ u with ⟨a, h⟩ | ⟨-, h⟩ <;> rw [h]
      --> a : KAt σ u;  h : at1 σ u = 1  ⊢ 1 + sgn (σ 0) * (e * 1) ≤ F σ * 1
      · rw [show F σ = _ from if_pos ⟨by rw [← q.2.1, ← a, code_mod _ _ q.1], q.2.2 σ (K.knead σ r u hu a)⟩]
        --> ⊢ 1 + sgn (σ 0) * (e * 1) ≤ (1 + e * sgn (σ 0)) * 1
        linarith
      --> h : at1 σ u = 0  ⊢ 0 + sgn (σ 0) * (e * 0) ≤ F σ * 0
      · simp
  have one : ∑ u ∈ range k_size, (if k_len u = j ∧ k_word u = w then V j else 0) ≤ V j := by
    rw [← sum_filter, sum_const]
    --> ⊢ #({a ∈ range k_size | k_len a = j ∧ k_word a = w}) • V j ≤ V j
    refine (nsmul_le_nsmul_left (C.pos j) (card_le_one.2 ?_)).trans (one_nsmul _).le
    --> ⊢ ∀ a ∈ {a ∈ range k_size | k_len a = j ∧ k_word a = w}, ∀ b ∈ {a ∈ range k_size | k_len a = j ∧ k_word a = w}, a = b
    simp only [mem_filter, mem_range]
    --> ⊢ ∀ (a : ℕ), a < k_size ∧ k_len a = j ∧ k_word a = w → ∀ (b : ℕ), b < k_size ∧ k_len b = j ∧ k_word b = w → a = b
    exact fun u a v b => node_unique K a.1 b.1 (by omega) (by omega)
  have := tree_le K (f := fun u => if u ≠ 0 ∧ D ≤ k_n (k_par u) ∧ j < k_len u then 0 else max (P u - p u) 0)
    (g := fun u => (if k_n (k_par u) < D then V (k_len u) else 0) + if k_len u = j ∧ k_word u = w then V j else 0) fun u hu => by
      --> u : ℕ;  hu : u < k_size
      --> ⊢ (if u ≠ 0 ∧ D ≤ k_n (k_par u) ∧ j < k_len u then 0 else max (P u - p u) 0) ≤ ((if k_n (k_par u) < D then V (k_len u) else 0) + if k_len u = j ∧ k_word u = w then V j else 0) + ∑ v ∈ kids u, if v ≠ 0 ∧ D ≤ k_n (k_par v) ∧ j < k_len v then 0 else max (P v - p v) 0
      have v1 := C.pos j
      --> v1 : 0 ≤ V j
      have v2 := C.pos (k_len u)
      --> v2 : 0 ≤ V (k_len u)
      by_cases c : u ≠ 0 ∧ D ≤ k_n (k_par u) ∧ j < k_len u
      --> c : u ≠ 0 ∧ D ≤ k_n (k_par u) ∧ j < k_len u
      · rw [if_pos c]; /-> ⊢ 0 ≤ ((if k_n (k_par u) < D then V (k_len u) else 0) + if k_len u = j ∧ k_word u = w then V j else 0) + ∑ v ∈ kids u, if v ≠ 0 ∧ D ≤ k_n (k_par v) ∧ j < k_len v then 0 else max (P v - p v) 0 -/ positivity
      --> c : ¬(u ≠ 0 ∧ D ≤ k_n (k_par u) ∧ j < k_len u)
      rw [if_neg c]
      --> ⊢ max (P u - p u) 0 ≤ …
      refine max_le ?_ (by positivity)
      --> ⊢ P u - p u ≤ …
      by_cases q : Q u
      --> q : Q u
      · refine le_add_of_le_of_nonneg (le_trans (b := V (k_len u)) ?_ ?_) (by positivity)
        --> ⊢ P u - p u ≤ V (k_len u)
        · rw [hP u hu, if_pos q]; /-> ⊢ mu u - p u ≤ V (k_len u) -/ linarith [C.le u hu, full u hu q]
        --> ⊢ V (k_len u) ≤ (if k_n (k_par u) < D then V (k_len u) else 0) + if k_len u = j ∧ k_word u = w then V j else 0
        have a := Nat.mod_eq_of_lt (K.word_lt u hu)
        --> a : k_word u % 2 ^ k_len u = k_word u
        have r := K.root_len
        --> r : k_len 0 = 0
        have z := C.zero
        --> z : V 0 = 0
        obtain ⟨q1, q2, -⟩ := q
        --> q1 : j ≤ k_len u;  q2 : k_word u % 2 ^ j = w
        clear * - a r z q1 q2 c v1 v2
        grind
      --> q : ¬Q u
      by_cases cl : D ≤ k_n u ∧ j ≤ k_len u
      --> cl : D ≤ k_n u ∧ j ≤ k_len u
      · grw [(bd u hu).2.2 cl.1 cl.2 q, ← pos u, sub_zero]; positivity
      --> cl : ¬(D ≤ k_n u ∧ j ≤ k_len u)
      refine le_add_of_nonneg_of_le (by positivity) ?_
      --> ⊢ P u - p u ≤ ∑ v ∈ kids u, if v ≠ 0 ∧ D ≤ k_n (k_par v) ∧ j < k_len v then 0 else max (P v - p v) 0
      grw [hP u hu, if_neg q, ← sub u, ← sum_sub_distrib]
      --> ⊢ ∑ x ∈ kids u, (P x - p x) ≤ …
      refine sum_le_sum fun v hv => ?_
      --> v : ℕ;  hv : v ∈ kids u
      --> ⊢ P v - p v ≤ if v ≠ 0 ∧ D ≤ k_n (k_par v) ∧ j < k_len v then 0 else max (P v - p v) 0
      obtain ⟨a, b, rfl⟩ := mem_kids.1 hv
      --> a : v < k_size;  b : v ≠ 0;  hu : k_par v < k_size;  v2 : 0 ≤ V (k_len (k_par v))
      --> c : ¬(k_par v ≠ 0 ∧ D ≤ k_n (k_par (k_par v)) ∧ j < k_len (k_par v));  q : ¬Q (k_par v)
      --> cl : ¬(D ≤ k_n (k_par v) ∧ j ≤ k_len (k_par v));  hv : v ∈ kids (k_par v)
      have := (par_spec K a b).2.1
      --> this : k_len v = k_len (k_par v) + 1
      rw [if_neg (by omega)]
      --> ⊢ P v - p v ≤ max (P v - p v) 0
      exact le_max_left _ _
  --> this : (if 0 ≠ 0 ∧ D ≤ k_n (k_par 0) ∧ j < k_len 0 then 0 else max (P 0 - p 0) 0) ≤ ∑ u ∈ range k_size, ((if k_n (k_par u) < D then V (k_len u) else 0) + if k_len u = j ∧ k_word u = w then V j else 0)
  rw [if_neg (by simp), sum_add_distrib, ← upTo] at this
  --> this : max (P 0 - p 0) 0 ≤ upTo V D + ∑ x ∈ range k_size, if k_len x = j ∧ k_word x = w then V j else 0
  linarith [le_of_max_le_left this]

theorem dom (C : Claims μ mu V) (first : ∀ u < k_size, 2 ^ 59 ≤ k_hi u 0) {z : ℝ} (z0 : 0 ≤ z) (z1 : z ≤ 0.681) (len w : ℕ) :
    Dom mu z len w (rhs z (pa μ len w) (pb μ len w) len - 6.3 * ∑ u ∈ range k_size, V (k_len u) * z ^ (k_n (k_par u) + 1) -
      ∑ l ∈ range (len - 1), z ^ (l + 2) * V (len - 2 - l)) := by
  have up (D : ℕ) : 0 ≤ upTo V D := sum_nonneg fun u _ => by have := C.pos (k_len u); /-> D u : ℕ;  x✝ : u ∈ range k_size;  this : 0 ≤ V (k_len u)  ⊢ 0 ≤ if k_n (k_par u) < D then V (k_len u) else 0 -/ positivity
  refine ⟨fun k => pa μ len w k + upTo V (len + k + 1), fun l => pb μ len w l + upTo V (l + 1) + if l = 0 then 0 else V (len - 1 - l),
    fun k => ?_, fun l hl => ?_, ?_⟩
  --> k : ℕ
  --> ⊢ Mass mu (fun u => ∀ (σ : ℤ → Bool), KIn σ u → ori σ 1 k * ucmp σ w len (1 + ↑k) = -1) ((fun k => pa μ len w k + upTo V (len + k + 1)) k)
  · simpa [Nat.mod_one, C.zero, pa] using mass K C 0 0 (len + k + 1) (e := 0) (by simp)
      (fun σ => ori σ 1 k * ucmp σ w len (1 + k) = -1) fun σ τ h e => e ▸ congrArg₂ _
        (prod_congr rfl fun i hi => by have := mem_range.1 hi; /-> σ τ : ℤ → Bool;  h : ∀ (i : ℤ), 1 ≤ i → i ≤ ↑(len + k + 1) → σ i = τ i;  e : ori τ 1 k * ucmp τ w len (1 + ↑k) = -1;  i : ℕ;  hi : i ∈ range k;  this : i < k  ⊢ -sgn (σ (1 + ↑i)) = -sgn (τ (1 + ↑i)) -/ rw [h _ (by omega) (by omega)])
        (ucmp_congr _ _ _ fun i a b => h i (by omega) (by omega))
  --> l : ℕ;  hl : l < len
  --> ⊢ Mass mu (fun u => len - 1 - l ≤ k_len u ∧ k_word u % 2 ^ (len - 1 - l) = w / 2 ^ (l + 1) ∧ ∀ (σ : ℤ → Bool), KIn σ u → ucmp σ w l 1 = -1) ((fun l => pb μ len w l + upTo V (l + 1) + if l = 0 then 0 else V (len - 1 - l)) l)
  · obtain _ | l := l
    --> hl : 0 < len
    --> ⊢ Mass mu (fun u => len - 1 - 0 ≤ k_len u ∧ k_word u % 2 ^ (len - 1 - 0) = w / 2 ^ (0 + 1) ∧ ∀ (σ : ℤ → Bool), KIn σ u → ucmp σ w 0 1 = -1) (… 0)
    · refine ⟨0, add_nonneg (add_nonneg (prob_nonneg _ _ _ (abs_sgn _).le _) (up _)) le_rfl, fun u hu =>
        ⟨le_rfl, by simp [kidSum], fun q => ?_⟩⟩
      --> u : ℕ;  hu : u < k_size
      --> q : (fun u => len - 1 - 0 ≤ k_len u ∧ k_word u % 2 ^ (len - 1 - 0) = w / 2 ^ (0 + 1) ∧ ∀ (σ : ℤ → Bool), KIn σ u → ucmp σ w 0 1 = -1) u
      --> ⊢ mu u ≤ 0 u
      obtain ⟨σ, s, e⟩ := exists_in K hu
      --> σ : ℤ → Bool;  s : KIn σ u;  e : ∀ n ≤ 180, upos σ 1 n = kHi u / 2 ^ (180 - n)
      have a := q.2.2 σ s
      --> a : ucmp σ w 0 1 = -1
      have b : 0 < upos σ 1 1 := by have := first u hu; rw [e 1 (by omega), kHi]; /-> this : 2 ^ 59 ≤ k_hi u 0  ⊢ 0 < (2 ^ 120 * k_hi u 0 + 2 ^ 60 * k_hi u 1 + k_hi u 2) / 2 ^ (180 - 1) -/ omega
      cases h : σ 1 <;> [simp [upos, h] at b; norm_num [ucmp, sgn, h] at a]
    --> hl : l + 1 < len
    --> ⊢ Mass mu (fun u => len - 1 - (l + 1) ≤ k_len u ∧ k_word u % 2 ^ (len - 1 - (l + 1)) = w / 2 ^ (l + 1 + 1) ∧ ∀ (σ : ℤ → Bool), KIn σ u → ucmp σ w (l + 1) 1 = -1) (… (l + 1))
    · exact mass K C _ _ _ (abs_sgn _).le _ fun σ τ h e => e ▸ ucmp_congr _ _ _ fun i a b => h i a (by omega)
  --> ⊢ … - … ≤ z ^ len * (z / (1 - z) - 2 * ∑ k ∈ range 180, z ^ (k + 1) * (fun k => pa μ len w k + upTo V (len + k + 1)) k) - ∑ l ∈ range len, z ^ (l + 1) * (fun l => pb μ len w l + upTo V (l + 1) + if l = 0 then 0 else V (len - 1 - l)) l
  have a : ∑ m ∈ range (len + 180), z ^ (m + 1) * upTo V (m + 1) ≤ 3.15 * ∑ u ∈ range k_size, V (k_len u) * z ^ (k_n (k_par u) + 1) := by
    simp only [upTo, mul_sum, mul_ite, mul_zero]
    --> ⊢ (∑ m ∈ range (len + 180), ∑ x ∈ range k_size, if k_n (k_par x) < m + 1 then z ^ (m + 1) * V (k_len x) else 0) ≤ ∑ i ∈ range k_size, 3.15 * (V (k_len i) * z ^ (k_n (k_par i) + 1))
    refine sum_comm.trans_le (sum_le_sum fun u _ => ?_)
    --> u : ℕ;  x✝ : u ∈ range k_size
    --> ⊢ (∑ x ∈ range (len + 180), if k_n (k_par u) < x + 1 then z ^ (x + 1) * V (k_len u) else 0) ≤ 3.15 * (V (k_len u) * z ^ (k_n (k_par u) + 1))
    have := C.pos (k_len u)
    --> this : 0 ≤ V (k_len u)
    simp only [← sum_filter, Nat.lt_succ_iff, range_eq_Ico, Ico_filter_le, Nat.zero_max, pow_succ, ← sum_mul]
    --> ⊢ (∑ i ∈ Ico (k_n (k_par u)) (len + 180), z ^ i) * z * V (k_len u) ≤ 3.15 * (V (k_len u) * (z ^ k_n (k_par u) * z))
    grw [geom_sum_Ico_le_of_lt_one z0 (by linarith), ← (by linarith : 100 / 315 ≤ 1 - z)]
    --> ⊢ z ^ k_n (k_par u) / (100 / 315) * z * V (k_len u) ≤ 3.15 * (V (k_len u) * (z ^ k_n (k_par u) * z))
    linarith
  have b : ∑ l ∈ range len, z ^ (l + 1) * (if l = 0 then 0 else V (len - 1 - l)) = ∑ l ∈ range (len - 1), z ^ (l + 2) * V (len - 2 - l) := by
    cases len <;> simp [sum_range_succ', Nat.sub_sub, add_comm 1]
  have c : 0 ≤ ∑ l ∈ range len, z ^ (l + 1) * upTo V (l + 1) := sum_nonneg fun l _ => mul_nonneg (by positivity) (up _)
  simp only [sum_range_add, add_assoc, pow_add z len, mul_assoc, ← mul_sum] at a
  --> a : ∑ m ∈ range len, z ^ (m + 1) * upTo V (m + 1) + z ^ len * ∑ i ∈ range 180, z ^ (i + 1) * upTo V (len + (i + 1)) ≤ …
  simp only [rhs, ages, mul_add, sum_add_distrib, b, add_assoc]
  --> ⊢ z ^ len * (z / (1 - z) - 2 * ∑ k ∈ range 180, z ^ (k + 1) * pa μ len w k) - ∑ l ∈ range len, z ^ (l + 1) * pb μ len w l - … - … ≤ z ^ len * (z / (1 - z) - (2 * ∑ k ∈ range 180, z ^ (k + 1) * pa μ len w k + 2 * ∑ x ∈ range 180, z ^ (x + 1) * upTo V (len + (x + 1)))) - (∑ l ∈ range len, z ^ (l + 1) * pb μ len w l + (∑ x ∈ range len, z ^ (x + 1) * upTo V (x + 1) + ∑ l ∈ range (len - 1), z ^ (l + 2) * V (len - 2 - l)))
  linarith

end
end Hen.Eig
end

section -- W.Node
/-! Windows of kneading sequences, and the weight in one node that is surely below a position. -/

namespace Hen.Wt
noncomputable section
open Numerics Finset

structure Ok : Prop where
  K : K1
  pow : Facts_W_NumPow
  sort : Facts_W_NumSort

variable {σ : ℤ → Bool} {v i j k l m t w x y q r : ℕ} {P : ℕ → ℝ}

/-- Bits `i` to `i + l` of a 300-bit fraction. -/
irreducible_def bits (x i l : ℕ) : ℕ := x / 2 ^ (300 - (i + l)) % 2 ^ (l + 1)

theorem bits_lt (x i l : ℕ) : bits x i l < 2 ^ (l + 1) := bits_def .. ▸ Nat.mod_lt _ (Nat.two_pow_pos _)

theorem div_pow_div (x : ℕ) (h : k + l = m) : x / 2 ^ k / 2 ^ l = x / 2 ^ m := by rw [Nat.div_div_eq_div_mul, ← pow_add, h]

theorem bits_div (x : ℕ) (e : k + l = m) (h : i + m ≤ 300) : bits x i m / 2 ^ k = bits x i l := by
  rw [bits, bits, show m + 1 = k + (l + 1) by omega, pow_add, Nat.mod_mul_right_div_self, div_pow_div]
  --> ⊢ 300 - (i + m) + k = 300 - (i + l)
  omega

theorem bits_mod (x i : ℕ) (h : t ≤ l) : bits x i l % 2 ^ (l + 1 - t) = bits x (i + t) (l - t) := by
  rw [bits, bits, Nat.mod_mod_of_dvd _ (pow_dvd_pow 2 (by omega)), Nat.sub_add_comm h, show i + t + (l - t) = i + l by omega]

theorem ori_eq (σ : ℤ → Bool) (k : ℕ) : ori σ 1 k = if upos σ 1 k % 2 = 0 then 1 else -1 := by
  induction k with
  --> ⊢ ori σ 1 0 = if upos σ 1 0 % 2 = 0 then 1 else -1
  | zero => simp [ori, upos]
  | succ k ih =>
    --> ih : ori σ 1 k = if upos σ 1 k % 2 = 0 then 1 else -1
    --> ⊢ ori σ 1 (k + 1) = if upos σ 1 (k + 1) % 2 = 0 then 1 else -1
    rw [Eig.ori_succ, ih, upos, Nat.mul_add_mod, Nat.add_mod]
    --> ⊢ (if upos σ 1 k % 2 = 0 then 1 else -1) * -sgn (σ (1 + ↑k)) = if (upos σ 1 k % 2 + (σ (1 + ↑k)).toNat % 2) % 2 % 2 = 0 then 1 else -1
    rcases (upos σ 1 k).mod_two_eq_zero_or_one with e | e <;> cases σ (1 + k) <;> simp [e, sgn]

theorem wpos_mod (w l : ℕ) :
    wpos (l + 1) (w % 2 ^ (l + 1)) = if w.testBit l then 1 - wpos l (w % 2 ^ l) / 2 else wpos l (w % 2 ^ l) / 2 := by
  rw [Nat.mod_pow_succ, wpos_step (Nat.mod_lt _ l.two_pow_pos) (by omega), ← Nat.toNat_testBit]
  --> ⊢ (if (w.testBit l).toNat = 0 then wpos l (w % 2 ^ l) / 2 else 1 - wpos l (w % 2 ^ l) / 2) = …
  cases w.testBit l <;> simp

theorem wpos_mem (w l : ℕ) : 0 < wpos l (w % 2 ^ l) ∧ wpos l (w % 2 ^ l) < 1 := ⟨wpos_pos .., wpos_lt (Nat.mod_lt _ l.two_pow_pos)⟩

theorem ucmp_neg (h : upos σ 1 (k + m) + 1 ≤
    2 ^ m * (upos σ 1 k + if upos σ 1 k % 2 = 0 then wpos l (w % 2 ^ l) else 1 - wpos l (w % 2 ^ l))) :
    ori σ 1 k * ucmp σ w l (1 + k) = -1 := by
  induction m generalizing k l with
  --> h : ↑(upos σ 1 (k + 0)) + 1 ≤ 2 ^ 0 * …
  | zero => rw [add_zero] at h; /-> h : ↑(upos σ 1 k) + 1 ≤ … -/ split_ifs at h <;> linarith [wpos_mem w l]
  | succ m ih =>
    --> ih : ∀ {k l : ℕ}, ↑(upos σ 1 (k + m)) + 1 ≤ 2 ^ m * (↑(upos σ 1 k) + if upos σ 1 k % 2 = 0 then wpos l (w % 2 ^ l) else 1 - wpos l (w % 2 ^ l)) → ori σ 1 k * ucmp σ w l (1 + ↑k) = -1
    --> h : ↑(upos σ 1 (k + (m + 1))) + 1 ≤ 2 ^ (m + 1) * …
    rw [← add_assoc, add_right_comm, pow_succ, mul_assoc] at h
    --> h : ↑(upos σ 1 (k + 1 + m)) + 1 ≤ 2 ^ m * (2 * …)
    have a := Nat.mul_div_le (upos σ 1 (k + 1 + m)) (2 ^ m)
    --> a : 2 ^ m * (upos σ 1 (k + 1 + m) / 2 ^ m) ≤ upos σ 1 (k + 1 + m)
    rw [upos_div] at a
    --> a : 2 ^ m * upos σ 1 (k + 1) ≤ upos σ 1 (k + 1 + m)
    rify at a
    --> a : 2 ^ m * ↑(upos σ 1 (k + 1)) ≤ ↑(upos σ 1 (k + 1 + m))
    replace a := lt_of_mul_lt_mul_left (a.trans_lt ((lt_add_one _).trans_le h)) (by positivity)
    --> a : ↑(upos σ 1 (k + 1)) < 2 * (↑(upos σ 1 k) + if upos σ 1 k % 2 = 0 then wpos l (w % 2 ^ l) else 1 - wpos l (w % 2 ^ l))
    replace ih (l) (e) := @ih (k + 1) l (h.trans_eq (congrArg _ e))
    --> ih : ∀ (l_1 : ℕ), (2 * … = ↑(upos σ 1 (k + 1)) + if upos σ 1 (k + 1) % 2 = 0 then wpos l_1 (w % 2 ^ l_1) else 1 - wpos l_1 (w % 2 ^ l_1)) → ori σ 1 (k + 1) * ucmp σ w l_1 (1 + ↑(k + 1)) = -1
    clear h
    rw [ori_eq, upos, Nat.mul_add_mod, Nat.add_mod] at ih
    --> ih : ∀ (l_1 : ℕ), (… = ↑(2 * upos σ 1 k + (upos σ 1 k % 2 + (σ (1 + ↑k)).toNat % 2) % 2) + if (upos σ 1 k % 2 + (σ (1 + ↑k)).toNat % 2) % 2 % 2 = 0 then wpos l_1 (w % 2 ^ l_1) else 1 - wpos l_1 (w % 2 ^ l_1)) → (if (upos σ 1 k % 2 + (σ (1 + ↑k)).toNat % 2) % 2 % 2 = 0 then 1 else -1) * ucmp σ w l_1 (1 + ↑(k + 1)) = -1
    rw [upos, Nat.add_mod] at a
    --> a : ↑(2 * upos σ 1 k + (upos σ 1 k % 2 + (σ (1 + ↑k)).toNat % 2) % 2) < …
    rw [ori_eq]
    --> ⊢ (if upos σ 1 k % 2 = 0 then 1 else -1) * ucmp σ w l (1 + ↑k) = -1
    obtain _ | l := l
    --> a : … < 2 * (↑(upos σ 1 k) + if upos σ 1 k % 2 = 0 then wpos 0 (w % 2 ^ 0) else 1 - wpos 0 (w % 2 ^ 0))
    --> ih : ∀ (l : ℕ), (2 * (↑(upos σ 1 k) + if upos σ 1 k % 2 = 0 then wpos 0 (w % 2 ^ 0) else 1 - wpos 0 (w % 2 ^ 0)) = … + if … then wpos l (w % 2 ^ l) else 1 - wpos l (w % 2 ^ l)) → … * ucmp σ w l (1 + ↑(k + 1)) = -1
    --> ⊢ (if upos σ 1 k % 2 = 0 then 1 else -1) * ucmp σ w 0 (1 + ↑k) = -1
    · rcases (upos σ 1 k).mod_two_eq_zero_or_one with e | e <;> cases s : σ (1 + k) <;>
        simp [e, s, ucmp, sgn, Nat.mod_one, wpos_zero] at a ⊢ <;> linarith
    --> a : … < 2 * (↑(upos σ 1 k) + if upos σ 1 k % 2 = 0 then wpos (l + 1) (w % 2 ^ (l + 1)) else 1 - wpos (l + 1) (w % 2 ^ (l + 1)))
    --> ih : ∀ (l_1 : ℕ), (2 * (↑(upos σ 1 k) + if upos σ 1 k % 2 = 0 then wpos (l + 1) (w % 2 ^ (l + 1)) else 1 - wpos (l + 1) (w % 2 ^ (l + 1))) = …) → …
    --> ⊢ (if upos σ 1 k % 2 = 0 then 1 else -1) * ucmp σ w (l + 1) (1 + ↑k) = -1
    specialize ih l
    --> ih : (… = … + if … then wpos l (w % 2 ^ l) else 1 - wpos l (w % 2 ^ l)) → … * ucmp σ w l (1 + ↑(k + 1)) = -1
    have := wpos_mem w l
    --> this : 0 < wpos l (w % 2 ^ l) ∧ wpos l (w % 2 ^ l) < 1
    rw [wpos_mod] at a ih
    --> a : … < 2 * (↑(upos σ 1 k) + if upos σ 1 k % 2 = 0 then if w.testBit l = true then 1 - wpos l (w % 2 ^ l) / 2 else wpos l (w % 2 ^ l) / 2 else 1 - if w.testBit l = true then 1 - wpos l (w % 2 ^ l) / 2 else wpos l (w % 2 ^ l) / 2)
    --> ih : (2 * (↑(upos σ 1 k) + if upos σ 1 k % 2 = 0 then if w.testBit l = true then 1 - wpos l (w % 2 ^ l) / 2 else wpos l (w % 2 ^ l) / 2 else 1 - if w.testBit l = true then 1 - wpos l (w % 2 ^ l) / 2 else wpos l (w % 2 ^ l) / 2) = …) → …
    rcases (upos σ 1 k).mod_two_eq_zero_or_one with e | e <;> cases s : σ (1 + k) <;> cases b : w.testBit l <;>
      simp [e, s, b, ucmp, sgn, add_assoc] at a ih ⊢ <;> first | exact ih (by ring1) | linarith

irreducible_def top (v : ℕ) : ℕ := 2 ^ 120 - 1 + 2 ^ 120 * kHi v

structure Below (v i q r : ℕ) : Prop where
  le : i ≤ k_n v
  side : bits (top v) i 0 = q / 2 ^ 60
  lt : bits (top v) i 120 < 2 ^ 60 * q + r

theorem Below.ucmp (h : Below v i q r) (n : k_n v ≤ 180) (hσ : KIn σ v)
    (e : 2 ^ 60 * q + r ≤ 2 ^ 120 * if q < 2 ^ 60 then wpos l (w % 2 ^ l) else 2 - wpos l (w % 2 ^ l)) :
    ori σ 1 i * ucmp σ w l (1 + i) = -1 := by
  obtain ⟨a, b, c⟩ := h
  --> a : i ≤ k_n v;  b : bits (top v) i 0 = q / 2 ^ 60;  c : bits (top v) i 120 < 2 ^ 60 * q + r
  have u {k m} (h : k ≤ m) : upos σ 1 k = upos σ 1 m / 2 ^ (m - k) := by rw [← upos_div σ 1 k (m - k), Nat.add_sub_cancel' h]
  have d : upos σ 1 (i + 120) ≤ top v / 2 ^ (300 - (i + 120)) := by
    rw [@u _ 300 (by omega), top]
    --> ⊢ upos σ 1 300 / 2 ^ (300 - (i + 120)) ≤ (2 ^ 120 - 1 + 2 ^ 120 * kHi v) / 2 ^ (300 - (i + 120))
    exact Nat.div_le_div_right (by have := @u 180 300 (by omega); have := hσ.1; /-> this✝ : upos σ 1 180 = upos σ 1 300 / 2 ^ (300 - 180);  this : upos σ 1 180 ≤ kHi v  ⊢ upos σ 1 300 ≤ 2 ^ 120 - 1 + 2 ^ 120 * kHi v -/ omega)
  have f : top v / 2 ^ (300 - i) = upos σ 1 i := by
    rw [u a, hσ.2, show kHi v = top v / 2 ^ 120 by rw [top]; omega, div_pow_div _ rfl, div_pow_div]
    --> ⊢ 120 + (180 - k_n v + (k_n v - i)) = 300 - i
    omega
  have g := (div_pow_div (k := 300 - (i + 120)) (l := 120) _ (by omega)).trans f
  --> g : top v / 2 ^ (300 - (i + 120)) / 2 ^ 120 = upos σ 1 i
  rw [bits] at b c
  --> b : top v / 2 ^ (300 - (i + 0)) % 2 ^ (0 + 1) = q / 2 ^ 60
  --> c : top v / 2 ^ (300 - (i + 120)) % 2 ^ (120 + 1) < 2 ^ 60 * q + r
  rw [add_zero, f] at b
  --> b : upos σ 1 i % 2 ^ (0 + 1) = q / 2 ^ 60
  have p : upos σ 1 (i + 120) + 1 + (if q < 2 ^ 60 then 0 else 2 ^ 120) ≤ 2 ^ 120 * upos σ 1 i + (2 ^ 60 * q + r) := by
    split_ifs <;> omega
  refine ucmp_neg (m := 120) ?_
  --> ⊢ ↑(upos σ 1 (i + 120)) + 1 ≤ 2 ^ 120 * (↑(upos σ 1 i) + if upos σ 1 i % 2 = 0 then wpos l (w % 2 ^ l) else 1 - wpos l (w % 2 ^ l))
  simp only [show upos σ 1 i % 2 = 0 ↔ q < 2 ^ 60 by omega]
  --> ⊢ ↑(upos σ 1 (i + 120)) + 1 ≤ 2 ^ 120 * (↑(upos σ 1 i) + if q < 2 ^ 60 then wpos l (w % 2 ^ l) else 1 - wpos l (w % 2 ^ l))
  split_ifs at p e ⊢ <;> rify at p <;> linarith

/-- The value of two limbs, in units of `1 / sc`. -/
def two (f : ℕ → ℕ) : ℕ := f 1 * w_unit + f 0

def sc : ℝ := 2 ^ 60 * w_unit

theorem two_add (f g : ℕ → ℕ) : two (fun h => f h + g h) = two f + two g := by unfold two; /-> ⊢ (fun h => f h + g h) 1 * w_unit + (fun h => f h + g h) 0 = f 1 * w_unit + f 0 + (g 1 * w_unit + g 0) -/ ring

theorem two_zero : two (fun _ => 0) = 0 := by simp [two]

theorem two_ite (p : Prop) [Decidable p] (f g : ℕ → ℕ) : two (fun h => if p then f h else g h) = if p then two f else two g := by
  split_ifs <;> rfl

def wMu (v : ℕ) : ℝ := w_node v 3 / 2 ^ 60 + e_mulo v / 2 ^ 90

theorem wMu_nonneg (v : ℕ) : 0 ≤ wMu v := by unfold wMu; /-> ⊢ 0 ≤ ↑(w_node v 3) / 2 ^ 60 + ↑(e_mulo v) / 2 ^ 90 -/ positivity

def Pot (P : ℕ → ℝ) : Prop := ∀ u < k_size, 0 ≤ P u ∧ kidSum P u ≤ P u

/-- What an entry of `v` may take from the potential `P`. -/
def share (P : ℕ → ℝ) (old v : ℕ) : ℝ := if old = 0 then min (wMu v) (P v) else if wMu v ≤ P v then wMu v - kidSum wMu v else 0

theorem kidSum_mono {Q : ℕ → ℝ} (h : ∀ u, P u ≤ Q u) (v : ℕ) : kidSum P v ≤ kidSum Q v :=
  sum_le_sum fun _ _ => by split_ifs; /-> h✝ : k_kid v x✝¹ = 0  ⊢ 0 ≤ 0 -/ exacts [le_rfl, h _]

theorem kidSum_two (P : ℕ → ℝ) (v : ℕ) :
    kidSum P v = (if k_kid v 0 = 0 then 0 else P (k_kid v 0)) + if k_kid v 1 = 0 then 0 else P (k_kid v 1) := by
  rw [kidSum, sum_range_succ, sum_range_one]

theorem wMu_eq (v : ℕ) : wMu v = eMu v + w_gift v / 2 ^ 60 := by
  rw [wMu, eMu, e_mu90, w_node, if_neg (by omega), if_pos rfl, Nat.cast_add]; /-> ⊢ (↑(e_mu v) + ↑(w_gift v)) / 2 ^ 60 + ↑(e_mulo v) / 2 ^ 90 = (↑(e_mu v) * 1073741824 + ↑(e_mulo v)) / 2 ^ 90 + ↑(w_gift v) / 2 ^ 60 -/ ring

theorem mul_nat (k m l : ℕ) : (w_mul 1 k m l * 2 ^ 60 + w_mul 0 k m l) * 2 ^ 60 ≤ (w_z k 1 * 2 ^ 60 + w_z k 0) * (m * 2 ^ 30 + l) := by
  simp only [w_mul, one_ne_zero, if_true, if_false]
  generalize w_z k 1 = x, w_z k 0 = y
  --> x y : ℕ  ⊢ (long)
  have a := Nat.div_add_mod x 1073741824
  --> a : 1073741824 * (x / 1073741824) + x % 1073741824 = x  ⊢ (long)
  have b := Nat.div_add_mod y 1073741824
  --> b : 1073741824 * (y / 1073741824) + y % 1073741824 = y  ⊢ (long)
  have c := Nat.div_add_mod m 1073741824
  --> c : 1073741824 * (m / 1073741824) + m % 1073741824 = m  ⊢ (long)
  generalize x / 1073741824 = x1, x % 1073741824 = x0, y / 1073741824 = y1, y % 1073741824 = y0, m / 1073741824 = m1,
    m % 1073741824 = m0 at *
  --> x1 x0 y1 y0 m1 m0 : ℕ;  a : 1073741824 * x1 + x0 = x;  b : 1073741824 * y1 + y0 = y
  --> c : 1073741824 * m1 + m0 = m
  --> ⊢ ((x1 * m + x0 * m1 + (x1 * l + x0 * m0 + y1 * m1 + (x0 * l + y1 * m0 + y0 * m1 + (y1 * l + y0 * m0) / 1073741824) / 1073741824) / 1073741824) * 2 ^ 60 + ((x1 * l + x0 * m0 + y1 * m1 + (x0 * l + y1 * m0 + y0 * m1 + (y1 * l + y0 * m0) / 1073741824) / 1073741824) % 1073741824 * 1073741824 + (x0 * l + y1 * m0 + y0 * m1 + (y1 * l + y0 * m0) / 1073741824) % 1073741824)) * 2 ^ 60 ≤ (x * 2 ^ 60 + y) * (m * 2 ^ 30 + l)
  subst a b c
  --> ⊢ ((x1 * (1073741824 * m1 + m0) + x0 * m1 + …) * 2 ^ 60 + …) * 2 ^ 60 ≤ ((1073741824 * x1 + x0) * 2 ^ 60 + (1073741824 * y1 + y0)) * ((1073741824 * m1 + m0) * 2 ^ 30 + l)
  ring_nf
  omega

namespace Ok
variable (O : Ok)
include O

theorem z_pos : 0 < zt := by linarith [O.pow.1.1, e_z_eq]

theorem zr_pos (k : ℕ) : 0 < w_zr k := by have := O.z_pos; rw [w_zr, e_z_eq]; /-> this : 0 < zt  ⊢ 0 < if k < 192 then zt ^ k else if k < 232 then 1 / zt ^ (k - 192) else zt ^ (k - 232) * 2 ^ ((k - 232) * 5 / 9) -/ split_ifs <;> positivity

theorem unit : w_unit * w_tinu = 1152921504606846976 := O.sort.1.2.2.2.2.1

theorem unit_pos : 0 < w_unit := Nat.pos_of_mul_pos_right (b := w_tinu) (by rw [O.unit]; /-> ⊢ 0 < 1152921504606846976 -/ omega)

theorem sc_pos : 0 < sc := by have := O.unit_pos; unfold sc; /-> this : 0 < w_unit  ⊢ 0 < 2 ^ 60 * ↑w_unit -/ positivity

theorem depth : 20 ≤ w_D ∧ w_D ≤ 37 := ⟨O.sort.1.2.2.1, O.sort.1.2.2.2.1⟩

theorem mul (hk : k < 440) (m l : ℕ) : w_mul 1 k m l + w_mul 0 k m l / 2 ^ 60 ≤ w_zr k * (m + l / 2 ^ 30) := by
  have a := mul_nat k m l
  --> a : (w_mul 1 k m l * 2 ^ 60 + w_mul 0 k m l) * 2 ^ 60 ≤ (w_z k 1 * 2 ^ 60 + w_z k 0) * (m * 2 ^ 30 + l)
  have b := mul_le_mul_of_nonneg_right (O.pow.2.1 k hk).1 (by positivity : (0 : ℝ) ≤ m * 2 ^ 30 + l)
  --> b : w_z90 k * (↑m * 2 ^ 30 + ↑l) ≤ w_zr k * 1237940039285380274899124224 * (↑m * 2 ^ 30 + ↑l)
  rify at a
  --> a : (↑(w_mul 1 k m l) * 2 ^ 60 + ↑(w_mul 0 k m l)) * 2 ^ 60 ≤ (↑(w_z k 1) * 2 ^ 60 + ↑(w_z k 0)) * (↑m * 2 ^ 30 + ↑l)
  rw [w_z90] at b
  --> b : (↑(w_z k 1) * 1152921504606846976 + ↑(w_z k 0)) * (↑m * 2 ^ 30 + ↑l) ≤ …
  linarith

variable (hv : v < k_size)
include hv

theorem node : w_node v 4 / 65536 % 16777216 = k_kid v 0 ∧ w_node v 4 / 1099511627776 = k_kid v 1 := by
  have := O.K.n_le v hv
  --> this : k_n v ≤ 180
  have := fun h => (O.K.kid v hv 0 two_pos h).2.1.trans_le O.sort.1.1
  --> this : k_kid v 0 ≠ 0 → k_kid v 0 < 16777216
  rw [w_node, if_neg (by omega), if_neg (by omega)]
  --> ⊢ ((k_kid v 1 * 16777216 + k_kid v 0) * 65536 + w_hand v % 256 * 256 + k_n v) / 65536 % 16777216 = k_kid v 0 ∧ ((k_kid v 1 * 16777216 + k_kid v 0) * 65536 + w_hand v % 256 * 256 + k_n v) / 1099511627776 = k_kid v 1
  omega

theorem win_eq (hi : i ≤ 240) : w_win v i = bits (top v) i 60 := by
  have e (a) (ha : a ≤ 5) : w_limb v a = top v / 2 ^ (60 * (5 - a)) % 2 ^ 60 := by
    have := O.K.hi_lt v hv
    --> this : ∀ j < 3, k_hi v j < 2 ^ 60
    simp only [Nat.forall_lt_succ_right] at this
    --> this : (((∀ m < 0, k_hi v m < 2 ^ 60) ∧ k_hi v 0 < 2 ^ 60) ∧ k_hi v 1 < 2 ^ 60) ∧ k_hi v 2 < 2 ^ 60
    rw [w_limb, w_node, top, kHi]
    --> ⊢ (if a = 0 then 0 else if a < 4 then if a - 1 < 3 then k_hi v (a - 1) else if a - 1 = 3 then e_mu v + w_gift v else (k_kid v 1 * 16777216 + k_kid v 0) * 65536 + w_hand v % 256 * 256 + k_n v else 1152921504606846975) = (2 ^ 120 - 1 + 2 ^ 120 * (2 ^ 120 * k_hi v 0 + 2 ^ 60 * k_hi v 1 + k_hi v 2)) / 2 ^ (60 * (5 - a)) % 2 ^ 60
    interval_cases a <;> simp only [Nat.reduceSub, Nat.reduceMul, Nat.reduceLT, Nat.reduceEqDiff, if_true, if_false] <;> omega
  simp only [w_win, w_two]
  --> ⊢ w_limb v ((i + 59) / 60) % (2 * 2 ^ (59 - (i + 59) % 60)) * 2 ^ ((i + 59) % 60 + 1) + w_limb v ((i + 59) / 60 + 1) / 2 ^ (59 - (i + 59) % 60) = bits (top v) i 60
  rw [e _ (by omega), e _ (by omega), Nat.mod_mod_of_dvd _ (pow_succ' 2 _ ▸ pow_dvd_pow 2 (by omega)), ← pow_succ']
  --> ⊢ top v / 2 ^ (60 * (5 - (i + 59) / 60)) % 2 ^ (59 - (i + 59) % 60 + 1) * 2 ^ ((i + 59) % 60 + 1) + top v / 2 ^ (60 * (5 - ((i + 59) / 60 + 1))) % 2 ^ 60 / 2 ^ (59 - (i + 59) % 60) = bits (top v) i 60
  generalize ha : (i + 59) / 60 = a, hb : (i + 59) % 60 = b
  --> a b : ℕ;  ha : (i + 59) / 60 = a;  hb : (i + 59) % 60 = b
  --> ⊢ top v / 2 ^ (60 * (5 - a)) % 2 ^ (59 - b + 1) * 2 ^ (b + 1) + top v / 2 ^ (60 * (5 - (a + 1))) % 2 ^ 60 / 2 ^ (59 - b) = bits (top v) i 60
  rw [show 2 ^ 60 = 2 ^ (59 - b + (b + 1)) from congrArg _ (by omega), pow_add _ _ (b + 1), Nat.mod_mul_right_div_self, bits,
    show 60 + 1 = b + 1 + (59 - b + 1) by omega, pow_add _ (b + 1), Nat.mod_mul, div_pow_div (m := 300 - (i + 60)) _ (by omega),
    div_pow_div (m := 60 * (5 - a)) _ (by omega), add_comm, mul_comm]

theorem borrow : w_kids v 1 + w_borrow v ≤ w_node v 3 ∧ w_kids v 0 ≤ e_mulo v + w_borrow v * 1073741824 ∧
    kidSum wMu v = w_kids v 1 / 2 ^ 60 + w_kids v 0 / 2 ^ 90 := by
  refine ⟨(O.sort.2.1 v hv).2, by rw [w_borrow]; omega, ?_⟩
  --> ⊢ kidSum wMu v = ↑(w_kids v 1) / 2 ^ 60 + ↑(w_kids v 0) / 2 ^ 90
  simp only [kidSum_two, w_kids, O.node hv, w_mu, one_ne_zero, if_true, if_false, wMu]
  split_ifs <;> push_cast <;> ring

theorem fits : kidSum wMu v ≤ wMu v := by
  obtain ⟨a, b, c⟩ := O.borrow hv
  --> a : w_kids v 1 + w_borrow v ≤ w_node v 3;  b : w_kids v 0 ≤ e_mulo v + w_borrow v * 1073741824
  --> c : kidSum wMu v = ↑(w_kids v 1) / 2 ^ 60 + ↑(w_kids v 0) / 2 ^ 90
  rify at a b
  --> a : ↑(w_kids v 1) + ↑(w_borrow v) ≤ ↑(w_node v 3)
  --> b : ↑(w_kids v 0) ≤ ↑(e_mulo v) + ↑(w_borrow v) * 1073741824
  rw [c, wMu]
  --> ⊢ ↑(w_kids v 1) / 2 ^ 60 + ↑(w_kids v 0) / 2 ^ 90 ≤ ↑(w_node v 3) / 2 ^ 60 + ↑(e_mulo v) / 2 ^ 90
  linarith

theorem share_nonneg (hP : Pot P) (old : ℕ) : 0 ≤ share P old v := by
  rw [share]
  --> ⊢ 0 ≤ if old = 0 then min (wMu v) (P v) else if wMu v ≤ P v then wMu v - kidSum wMu v else 0
  split_ifs
  --> h✝ : old = 0  ⊢ 0 ≤ min (wMu v) (P v)
  exacts [le_min (wMu_nonneg v) (hP v hv).1, sub_nonneg.2 (O.fits hv), le_rfl]

theorem share_kids (hP : Pot P) : kidSum (share P 0) v + share P 1 v ≤ share P 0 v := by
  have e (u) : share P 0 u = min (wMu u) (P u) := if_pos rfl
  have a := kidSum_mono (fun u => (e u).trans_le (min_le_left ..)) v
  --> a : kidSum (share P 0) v ≤ kidSum wMu v
  have b := kidSum_mono (fun u => (e u).trans_le (min_le_right ..)) v
  --> b : kidSum (share P 0) v ≤ kidSum P v
  rw [e, share, if_neg one_ne_zero]
  --> ⊢ (kidSum (share P 0) v + if wMu v ≤ P v then wMu v - kidSum wMu v else 0) ≤ min (wMu v) (P v)
  split_ifs <;> refine le_min ?_ ?_ <;> linarith [O.fits hv, hP v hv]

theorem mass (hk : k < 440) (h : wMu v ≤ P v) (old : ℕ) :
    two (fun h => w_mass h k old v / if h = 0 then w_tinu else 1) ≤ sc * w_zr k * share P old v := by
  obtain ⟨a, b, c⟩ := O.borrow hv
  --> a : w_kids v 1 + w_borrow v ≤ w_node v 3;  b : w_kids v 0 ≤ e_mulo v + w_borrow v * 1073741824
  --> c : kidSum wMu v = ↑(w_kids v 1) / 2 ^ 60 + ↑(w_kids v 0) / 2 ^ 90
  have d : w_mass 1 k old v + w_mass 0 k old v / 2 ^ 60 ≤ w_zr k * (2 ^ 60 * share P old v) := by
    simp only [w_mass]
    refine (O.mul hk ..).trans_eq (congrArg _ ?_)
    --> ⊢ ↑(w_node v 3 - if old = 0 then 0 else w_kids v 1 + if old = 0 then 0 else w_borrow v) + ↑(e_mulo v + (if old = 0 then 0 else w_borrow v) * 1073741824 - if old = 0 then 0 else w_kids v 0) / 2 ^ 30 = 2 ^ 60 * share P old v
    rw [share, if_pos h, min_eq_left h, c, wMu]
    --> ⊢ … = 2 ^ 60 * if old = 0 then ↑(w_node v 3) / 2 ^ 60 + ↑(e_mulo v) / 2 ^ 90 else ↑(w_node v 3) / 2 ^ 60 + ↑(e_mulo v) / 2 ^ 90 - (↑(w_kids v 1) / 2 ^ 60 + ↑(w_kids v 0) / 2 ^ 90)
    split_ifs <;> push_cast [a, b, Nat.sub_zero] <;> ring
  have e := Nat.mul_le_mul_left w_unit (Nat.mul_div_le (w_mass 0 k old v) w_tinu)
  --> e : w_unit * (w_tinu * (w_mass 0 k old v / w_tinu)) ≤ w_unit * w_mass 0 k old v
  rw [← mul_assoc, O.unit] at e
  --> e : 1152921504606846976 * (w_mass 0 k old v / w_tinu) ≤ w_unit * w_mass 0 k old v
  rw [mul_assoc, two, if_pos rfl, if_neg one_ne_zero, Nat.div_one]
  --> ⊢ ↑(w_mass 1 k old v * w_unit + w_mass 0 k old v / w_tinu) ≤ sc * (w_zr k * share P old v)
  replace d := mul_le_mul_of_nonneg_left d w_unit.cast_nonneg
  --> d : ↑w_unit * (↑(w_mass 1 k old v) + ↑(w_mass 0 k old v) / 2 ^ 60) ≤ ↑w_unit * (w_zr k * (2 ^ 60 * share P old v))
  generalize _ / w_tinu = x at *
  --> x : ℕ;  e : 1152921504606846976 * x ≤ w_unit * w_mass 0 k old v
  --> ⊢ ↑(w_mass 1 k old v * w_unit + x) ≤ sc * (w_zr k * share P old v)
  rify at e
  --> e : 1152921504606846976 * ↑x ≤ ↑w_unit * ↑(w_mass 0 k old v)
  push_cast [sc]
  --> ⊢ ↑(w_mass 1 k old v) * ↑w_unit + ↑x ≤ 2 ^ 60 * ↑w_unit * (w_zr k * share P old v)
  linarith

theorem desc (hP : Pot P) (hk : k < 440) (H : ∀ u < k_size, j ≤ k_len u → k_word u % 2 ^ j = w → Below u i q r → wMu u ≤ P u)
    (hj : j ≤ k_len v) (hw : k_word v % 2 ^ j = w) (hi : i ≤ k_n v) (f old : ℕ) :
    two (w_desc f · k old i q r v) ≤ sc * w_zr k * share P old v := by
  induction f using Nat.strong_induction_on generalizing v with | _ f ih
  --> ih : ∀ m < f, ∀ {v : ℕ}, v < k_size → j ≤ k_len v → k_word v % 2 ^ j = w → i ≤ k_n v → ↑(two fun x => w_desc m x k old i q r v) ≤ sc * w_zr k * share P old v
  have p := (mul_pos O.sc_pos (O.zr_pos k)).le
  --> p : 0 ≤ sc * w_zr k
  have z := mul_nonneg p (O.share_nonneg hv hP old)
  --> z : 0 ≤ sc * w_zr k * share P old v
  have n := O.K.n_le v hv
  --> n : k_n v ≤ 180
  have kid (s) (hs : s < 2) (h : f ≠ 0) : (if k_kid v s = 0 then 0 else two (w_desc (f - 1) · k old i q r (k_kid v s)) : ℝ) ≤
      sc * w_zr k * if k_kid v s = 0 then 0 else share P old (k_kid v s) := by
    split_ifs with e
    --> e : k_kid v s = 0  ⊢ 0 ≤ sc * w_zr k * 0
    · rw [mul_zero]
    --> e : ¬k_kid v s = 0
    --> ⊢ ↑(two fun x => w_desc (f - 1) x k old i q r (k_kid v s)) ≤ sc * w_zr k * share P old (k_kid v s)
    obtain ⟨-, a, b, c, d⟩ := O.K.kid v hv s hs e
    --> a : k_kid v s < k_size;  b : k_par (k_kid v s) = v;  c : k_len (k_kid v s) = k_len v + 1
    --> d : k_word (k_kid v s) = k_word v + 2 ^ k_len v * s
    have g := (O.K.nest _ a e).1
    --> g : k_n (k_par (k_kid v s)) ≤ k_n (k_kid v s)
    rw [b] at g
    --> g : k_n v ≤ k_n (k_kid v s)
    refine ih _ (by omega) a (by omega) ?_ (hi.trans g)
    --> ⊢ k_word (k_kid v s) % 2 ^ j = w
    rw [d, ← Nat.add_sub_cancel' hj, pow_add, mul_assoc, Nat.add_mul_mod_self_left, hw]
  simp only [w_desc.eq_1 f, O.node hv, two_ite, two_add, two_zero, Nat.cast_ite, Nat.cast_add, Nat.cast_zero]
  have ite_le {p : Prop} [Decidable p] {a b c : ℝ} (f : p → a ≤ c) (g : ¬p → b ≤ c) : ite p a b ≤ c := by split_ifs with h; /-> h : p  ⊢ a ≤ c -/ exacts [f h, g h]
  refine ite_le (fun _ => z) fun h => ite_le (fun _ => z) fun a => ite_le (fun b => ?_) fun _ => ite_le (fun _ => z) fun b => ?_
  --> h : ¬f = 0;  a : ¬w_win v i / 1152921504606846976 ≠ q / 1152921504606846976
  --> b : w_win v i < q ∨ w_win v i = q ∧ (if w_win v i = q then w_win v (i + 60) % 1152921504606846976 else 0) < r
  --> ⊢ ↑(two fun h => w_mass h k old v / if h = 0 then w_tinu else 1) ≤ sc * w_zr k * share P old v
  · have c := bits_div (i := i) (top v) (by omega : 60 + 60 = 120) (by omega)
    --> c : bits (top v) i 120 / 2 ^ 60 = bits (top v) i 60
    have d := bits_div (i := i) (top v) (by omega : 60 + 0 = 60) (by omega)
    --> d : bits (top v) i 60 / 2 ^ 60 = bits (top v) i 0
    have e := bits_mod (top v) i (by omega : 60 ≤ 120)
    --> e : bits (top v) i 120 % 2 ^ (120 + 1 - 60) = bits (top v) (i + 60) (120 - 60)
    simp only [O.win_eq hv (by omega : i ≤ 240), O.win_eq hv (by omega : i + 60 ≤ 240), Nat.reduceSub] at a b e
    --> e : bits (top v) i 120 % 2 ^ (120 + 1 - 60) = bits (top v) (i + 60) 60
    --> a : ¬bits (top v) i 60 / 1152921504606846976 ≠ q / 1152921504606846976
    --> b : bits (top v) i 60 < q ∨ bits (top v) i 60 = q ∧ (if bits (top v) i 60 = q then bits (top v) (i + 60) 60 % 1152921504606846976 else 0) < r
    exact O.mass hv hk (H v hv hj hw ⟨hi, by omega, by split_ifs at b <;> omega⟩) old
  --> h : ¬f = 0;  a : ¬w_win v i / 1152921504606846976 ≠ q / 1152921504606846976
  --> x✝ : ¬(w_win v i < q ∨ w_win v i = q ∧ (if w_win v i = q then w_win v (i + 60) % 1152921504606846976 else 0) < r)
  --> b : ¬(old ≠ 0 ∨ q < w_win v i - w_win v i % w_two (min 60 (i + 60 - w_node v 4 % 256)) ∨ q = w_win v i - w_win v i % w_two (min 60 (i + 60 - w_node v 4 % 256)) ∧ r ≤ (if w_win v i = q then w_win v (i + 60) % 1152921504606846976 else 0) - (if w_win v i = q then w_win v (i + 60) % 1152921504606846976 else 0) % w_two (min 60 (i + 120 - w_node v 4 % 256)))
  --> ⊢ ((if k_kid v 0 = 0 then 0 else ↑(two fun h => w_desc (f - 1) h k old i q r (k_kid v 0))) + if k_kid v 1 = 0 then 0 else ↑(two fun h => w_desc (f - 1) h k old i q r (k_kid v 1))) ≤ sc * w_zr k * share P old v
  · obtain rfl := not_not.1 (not_or.1 b).1
    --> ih : ∀ m < f, ∀ {v : ℕ}, v < k_size → j ≤ k_len v → k_word v % 2 ^ j = w → i ≤ k_n v → ↑(two fun x => w_desc m x k 0 i q r v) ≤ sc * w_zr k * share P 0 v
    --> z : 0 ≤ sc * w_zr k * share P 0 v
    --> kid : ∀ s < 2, f ≠ 0 → (if k_kid v s = 0 then 0 else ↑(two fun x => w_desc (f - 1) x k 0 i q r (k_kid v s))) ≤ sc * w_zr k * if k_kid v s = 0 then 0 else share P 0 (k_kid v s)
    --> b : ¬(0 ≠ 0 ∨ q < w_win v i - w_win v i % w_two (min 60 (i + 60 - w_node v 4 % 256)) ∨ q = w_win v i - w_win v i % w_two (min 60 (i + 60 - w_node v 4 % 256)) ∧ r ≤ (if w_win v i = q then w_win v (i + 60) % 1152921504606846976 else 0) - (if w_win v i = q then w_win v (i + 60) % 1152921504606846976 else 0) % w_two (min 60 (i + 120 - w_node v 4 % 256)))
    --> ⊢ ((if k_kid v 0 = 0 then 0 else ↑(two fun h => w_desc (f - 1) h k 0 i q r (k_kid v 0))) + if k_kid v 1 = 0 then 0 else ↑(two fun h => w_desc (f - 1) h k 0 i q r (k_kid v 1))) ≤ sc * w_zr k * share P 0 v
    refine (add_le_add (kid 0 two_pos h) (kid 1 one_lt_two h)).trans ?_
    --> ⊢ ((sc * w_zr k * if k_kid v 0 = 0 then 0 else share P 0 (k_kid v 0)) + sc * w_zr k * if k_kid v 1 = 0 then 0 else share P 0 (k_kid v 1)) ≤ sc * w_zr k * share P 0 v
    rw [← mul_add, ← kidSum_two]
    --> ⊢ sc * w_zr k * kidSum (share P 0) v ≤ sc * w_zr k * share P 0 v
    exact mul_le_mul_of_nonneg_left ((le_add_of_nonneg_right (O.share_nonneg hv hP 1)).trans (O.share_kids hv hP)) p

omit hv

theorem total (hP : Pot P) (i : ℕ) :
    ∑ v ∈ range k_size, (if w_from v ≤ i then share P (if i < w_turn v then 0 else 1) v else 0) ≤ P 0 := by
  rw [← neg_le_neg_iff, ← sum_neg_distrib]
  --> ⊢ -P 0 ≤ ∑ x ∈ range k_size, -if w_from x ≤ i then share P (if i < w_turn x then 0 else 1) x else 0
  refine le_trans ?_ (Eig.tree_le O.K (f := fun v => -if w_from v ≤ i then share P 0 v else 0) fun v hv => ?_)
  --> ⊢ -P 0 ≤ -if w_from 0 ≤ i then share P 0 0 else 0
  · simp [w_from, share]
  --> v : ℕ;  hv : v < k_size
  --> ⊢ (-if w_from v ≤ i then share P 0 v else 0) ≤ (-if w_from v ≤ i then share P (if i < w_turn v then 0 else 1) v else 0) + ∑ v ∈ Eig.kids v, -if w_from v ≤ i then share P 0 v else 0
  have a := (O.sort.2.1 v hv).1
  --> a : w_from v ≤ w_turn v
  have b := O.share_kids hv hP
  --> b : kidSum (share P 0) v + share P 1 v ≤ share P 0 v
  rw [Eig.kidSum_eq O.K hv, add_comm] at b
  --> b : share P 1 v + ∑ v ∈ Eig.kids v, share P 0 v ≤ share P 0 v
  rw [sum_neg_distrib, ← neg_add, neg_le_neg_iff, sum_congr rfl fun u hu => by
    --> u : ℕ;  hu : u ∈ Eig.kids v  ⊢ (if w_from u ≤ i then share P 0 u else 0) = ?m.120 u
    rw [w_from, if_neg (Eig.mem_kids.1 hu).2.1, (Eig.mem_kids.1 hu).2.2]]
  --> ⊢ ((if w_from v ≤ i then … else 0) + ∑ u ∈ Eig.kids v, if w_turn v ≤ i then share P 0 u else 0) ≤ …
  obtain c | c := lt_or_ge i (w_turn v)
  --> c : i < w_turn v
  · simp [c, c.not_ge]
  --> c : w_turn v ≤ i
  · simpa [c, c.not_gt, a.trans c] using b

end Ok
end
end Hen.Wt
end

section -- W.Sum
/-! `w_below` counts each row at most once for each age, and only if it is surely below the query. -/

namespace Hen.Wt
noncomputable section
open Numerics Finset

irreducible_def rid (j : ℕ) : ℕ := w_id (w_sort j % 67108864)
irreducible_def span (j : ℕ) : ℕ := w_row j 2 / 67108864 % 64
irreducible_def bucket (j : ℕ) : ℕ := w_row j 2 / 1099511627776
irreducible_def hull (j : ℕ) : ℕ := w_row j 3 / 4294967296 % 65536
def wt (j : ℕ) : ℕ := two (w_row j)
def win (j t l : ℕ) : ℕ := bits (top (rid j / 256)) (rid j % 256 + t) l
def key (j : ℕ) : ℕ := win j 0 w_D
def Sure (j t q r : ℕ) : Prop := Below (rid j / 256) (rid j % 256 + t) q r

structure Row (j : ℕ) : Prop where
  id : w_row j 3 % 4294967296 = rid j
  lt : rid j / 256 < k_size
  pos : 0 < span j
  le : span j ≤ w_D + 1
  first : w_from (rid j / 256) ≤ rid j % 256
  last : rid j % 256 + span j ≤ min (k_n (rid j / 256) + 1) 180
  turn : w_turn (rid j / 256) ≤ rid j % 256 ∨ rid j % 256 + span j ≤ w_turn (rid j / 256)
  mem : bucket j < w_nx ∧ w_word (bucket j) ≤ key j ∧ key j < w_word (bucket j + 1) ∧
    (key j = w_word (bucket j) ∧ win j 0 (w_D + 16) % 65536 ≤ hull j ∨ span j = 1 ∧ hull j = 65535)

open Classical in
def rows (p : ℕ → Prop) (g : ℕ → ℕ) : ℕ := ∑ j ∈ range w_ne, if p j then g j else 0

def ties (t b y : ℕ) : (ℕ → ℕ) → ℕ := rows fun j => t < span j ∧ key j % 2 ^ b = y

def layer (t a b : ℕ) : ℝ :=
  zt ^ t * rows (fun j => t < span j ∧ a / 2 ^ t ≤ key j % 2 ^ (w_D + 1 - t) ∧ key j % 2 ^ (w_D + 1 - t) < b / 2 ^ t) wt

def worth (P : ℕ → ℕ → ℝ) (v i : ℕ) : ℝ :=
  if v < k_size ∧ i < 180 then sc * zt ^ (i + 1) * if w_from v ≤ i then share (P i) (if i < w_turn v then 0 else 1) v else 0 else 0

def take (P : ℕ → ℕ → ℝ) (s t : ℕ) : ℝ :=
  ∑ j ∈ range w_ne, if t < span j ∧ win j t 0 = s then worth P (rid j / 256) (rid j % 256 + t) else 0

variable {a b c f h i j l n t u v x y q r : ℕ} {p p' p'' : ℕ → Prop} {g : ℕ → ℕ} {P : ℕ → ℕ → ℝ}

theorem rows_eq [DecidablePred p] : rows p g = ∑ j ∈ range w_ne with p j, g j := by rw [sum_filter, rows]; /-> ⊢ (∑ j ∈ range w_ne, if p j then g j else 0) = ∑ a ∈ range w_ne, if p a then g a else 0 -/ congr!

theorem rows_mono (h : ∀ j < w_ne, p j → p' j) : rows p g ≤ rows p' g :=
  sum_le_sum fun j hj => by have := h j (mem_range.1 hj); /-> this : p j → p' j  ⊢ (if p j then g j else 0) ≤ if p' j then g j else 0 -/ split_ifs <;> simp_all

theorem rows_add (h : ∀ j, (p j ∨ p' j → p'' j) ∧ ¬(p j ∧ p' j)) : rows p g + rows p' g ≤ rows p'' g :=
  sum_add_distrib.ge.trans (sum_le_sum fun j _ => by specialize h j; /-> h : (p j ∨ p' j → p'' j) ∧ ¬(p j ∧ p' j)  ⊢ ((if p j then g j else 0) + if p' j then g j else 0) ≤ if p'' j then g j else 0 -/ split_ifs <;> simp_all)

theorem ties_sum (h : b ≤ a) (hy : y < 2 ^ b) (n : ℕ) : ∑ u ∈ range n, ties t a (y + 2 ^ b * u) g ≤ ties t b y g := by
  refine le_trans ?_ (rows_mono (p := fun j => key j % 2 ^ a < 2 ^ b * n ∧ _) fun _ _ h => h.2)
  --> ⊢ … ≤ rows (fun j => key j % 2 ^ a < 2 ^ b * n ∧ t < span j ∧ key j % 2 ^ b = y) g
  induction n with
  --> ⊢ ∑ u ∈ range 0, ties t a (y + 2 ^ b * u) g ≤ rows (fun j => key j % 2 ^ a < 2 ^ b * 0 ∧ t < span j ∧ key j % 2 ^ b = y) g
  | zero => simp
  | succ n ih =>
    --> ih : ∑ u ∈ range n, ties t a (y + 2 ^ b * u) g ≤ rows (fun j => key j % 2 ^ a < 2 ^ b * n ∧ t < span j ∧ key j % 2 ^ b = y) g
    --> ⊢ ∑ u ∈ range (n + 1), ties t a (y + 2 ^ b * u) g ≤ rows (fun j => key j % 2 ^ a < 2 ^ b * (n + 1) ∧ t < span j ∧ key j % 2 ^ b = y) g
    rw [sum_range_succ]
    --> ⊢ ∑ x ∈ range n, ties t a (y + 2 ^ b * x) g + ties t a (y + 2 ^ b * n) g ≤ …
    refine (add_le_add ih le_rfl).trans (rows_add fun j => ?_)
    --> j : ℕ
    --> ⊢ (key j % 2 ^ a < 2 ^ b * n ∧ t < span j ∧ key j % 2 ^ b = y ∨ t < span j ∧ key j % 2 ^ a = y + 2 ^ b * n → …) ∧ ¬((key j % 2 ^ a < 2 ^ b * n ∧ t < span j ∧ key j % 2 ^ b = y) ∧ t < span j ∧ key j % 2 ^ a = y + 2 ^ b * n)
    have (e : key j % 2 ^ a = y + 2 ^ b * n) : key j % 2 ^ b = y := by
      rw [← Nat.mod_mod_of_dvd _ (pow_dvd_pow 2 h), e, Nat.add_mul_mod_self_left, Nat.mod_eq_of_lt hy]
    rw [mul_add]
    --> ⊢ (… → key j % 2 ^ a < 2 ^ b * n + 2 ^ b * 1 ∧ t < span j ∧ key j % 2 ^ b = y) ∧ …
    omega

theorem ties_two (hy : y < 2 ^ b) : ties t (b + 1) y g + ties t (b + 1) (y + 2 ^ b) g ≤ ties t b y g := by
  simpa [sum_range_succ] using ties_sum (t := t) (g := g) b.le_succ hy 2

theorem div_lt (h : a < 2 ^ l) (t : ℕ) : a / 2 ^ t < 2 ^ (l - t) :=
  Nat.div_lt_of_lt_mul (h.trans_le (pow_add 2 _ _ ▸ Nat.pow_le_pow_right two_pos (by omega)))

theorem div_two (a t : ℕ) : a / 2 ^ t / 2 = a / 2 ^ (t + 1) := Nat.div_div_eq_div_mul ..

theorem top_bit (h : y < 2 ^ (l + 1)) : y / 2 ^ l = if y < 2 ^ l then 0 else 1 := by
  split_ifs <;> apply Nat.div_eq_of_lt_le <;> omega

theorem half_eq : w_half = 2 ^ w_D := by rw [w_half, w_two]

theorem pre_word (x : ℕ) : w_pre (4 * x + 3) = w_word x := by
  rw [w_pre, if_pos (by omega)]; /-> ⊢ w_word ((4 * x + 3) / 4) = w_word x -/ exact congrArg _ (by omega)

theorem scan_le (f j acc : ℕ) : w_scan f j h t u q r x acc ≤ rows (fun i => t < span i ∧ bucket i = x) (w_hit · h t u q r) := by
  refine le_trans ?_ (rows_mono (p := fun i => j ≤ i ∧ _) fun _ _ h => h.2)
  --> ⊢ w_scan f j h t u q r x acc ≤ rows (fun i => j ≤ i ∧ t < span i ∧ bucket i = x) fun x => w_hit x h t u q r
  induction f generalizing j with
  --> ⊢ w_scan 0 j h t u q r x acc ≤ rows (fun i => j ≤ i ∧ t < span i ∧ bucket i = x) fun x => w_hit x h t u q r
  | zero => rw [w_scan, if_pos rfl]; /-> ⊢ 0 ≤ rows (fun i => j ≤ i ∧ t < span i ∧ bucket i = x) fun x => w_hit x h t u q r -/ omega
  | succ f ih =>
    --> ih : ∀ (j : ℕ), w_scan f j h t u q r x acc ≤ rows (fun i => j ≤ i ∧ t < span i ∧ bucket i = x) fun x => w_hit x h t u q r
    --> ⊢ w_scan (f + 1) j h t u q r x acc ≤ …
    rw [w_scan, if_neg (by omega), Nat.add_sub_cancel]
    --> ⊢ (if j < w_ne ∧ (if j < w_ne then w_row j 2 else 18446744073709551615) / 1099511627776 = x ∧ (if j < w_ne then w_row j 2 else 18446744073709551615) / 4294967296 % 256 ≤ acc then (if t < (if j < w_ne then w_row j 2 else 18446744073709551615) / 67108864 % 64 then w_hit j h t u q r else 0) + w_scan f (j + 1) h t u q r x acc else 0) ≤ …
    by_cases hj : j < w_ne
    swap; /-> hj : ¬j < w_ne -/ simp only [hj, false_and, if_false, zero_le]
    --> hj : j < w_ne
    rw [if_pos hj, ← span, ← bucket]
    --> ⊢ (if j < w_ne ∧ bucket j = x ∧ w_row j 2 / 4294967296 % 256 ≤ acc then (if t < span j then w_hit j h t u q r else 0) + w_scan f (j + 1) h t u q r x acc else 0) ≤ …
    split
    swap; /-> h✝ : ¬(j < w_ne ∧ bucket j = x ∧ w_row j 2 / 4294967296 % 256 ≤ acc)  ⊢ 0 ≤ rows (fun i => j ≤ i ∧ t < span i ∧ bucket i = x) fun x => w_hit x h t u q r -/ omega
    --> h✝ : j < w_ne ∧ bucket j = x ∧ w_row j 2 / 4294967296 % 256 ≤ acc
    --> ⊢ (if t < span j then w_hit j h t u q r else 0) + w_scan f (j + 1) h t u q r x acc ≤ rows (fun i => j ≤ i ∧ t < span i ∧ bucket i = x) fun x => w_hit x h t u q r
    refine (add_le_add ?_ (ih _)).trans (rows_add (p := fun i => i = j ∧ t < span i ∧ bucket i = x) (by omega))
    --> ⊢ … ≤ rows (fun i => i = j ∧ t < span i ∧ bucket i = x) fun x => w_hit x h t u q r
    exact le_trans (by simp [*]) (single_le_sum (fun _ _ => Nat.zero_le _) (mem_range.2 hj))

theorem Row.side (R : Row j) (ht : t < span j) (lo : a / 2 ^ t ≤ key j % 2 ^ (w_D + 1 - t)) (hi : key j % 2 ^ (w_D + 1 - t) ≤ b / 2 ^ t)
    (hD : w_D ≤ 37) : a / 2 ^ w_D ≤ win j t 0 ∧ win j t 0 ≤ b / 2 ^ w_D := by
  have e : t + (w_D - t) = w_D := by have := R.le; /-> this : span j ≤ w_D + 1 -/ omega
  rw [key, win, bits_mod _ _ (by omega), add_zero] at lo hi
  --> lo : a / 2 ^ t ≤ bits (top (rid j / 256)) (rid j % 256 + t) (w_D - t)
  --> hi : bits (top (rid j / 256)) (rid j % 256 + t) (w_D - t) ≤ b / 2 ^ t
  rw [win, ← bits_div _ (add_zero (w_D - t)) (by omega), ← div_pow_div _ e, ← div_pow_div _ e]
  --> ⊢ a / 2 ^ t / 2 ^ (w_D - t) ≤ bits (top (rid j / 256)) (rid j % 256 + t) (w_D - t) / 2 ^ (w_D - t) ∧ bits (top (rid j / 256)) (rid j % 256 + t) (w_D - t) / 2 ^ (w_D - t) ≤ b / 2 ^ t / 2 ^ (w_D - t)
  exact ⟨Nat.div_le_div_right lo, Nat.div_le_div_right hi⟩

theorem Row.sure (R : Row j) (ht : t < span j) (hl : l ≤ 60) (s : win j t 0 = q / 2 ^ 60) (h : win j t l < q / 2 ^ (60 - l)) :
    Sure j t q r := by
  have := R.last
  --> this : rid j % 256 + span j ≤ min (k_n (rid j / 256) + 1) 180
  rw [win, ← bits_div _ (by omega : 120 - l + l = 120) (by omega), ← div_pow_div _ (by omega : 60 + (60 - l) = 120 - l)] at h
  --> h : bits (top (rid j / 256)) (rid j % 256 + t) 120 / 2 ^ 60 / 2 ^ (60 - l) < q / 2 ^ (60 - l)
  have := Nat.lt_of_div_lt_div h
  --> this : bits (top (rid j / 256)) (rid j % 256 + t) 120 / 2 ^ 60 < q
  exact ⟨by omega, s, by omega⟩

namespace Ok
variable (O : Ok)
include O

theorem drop : w_drop / 65536 = 2 ^ (60 - (w_D + 16)) := by
  rw [w_drop, w_two, show 60 - w_D = 60 - (w_D + 16) + 16 by have := O.depth; omega, pow_add]; /-> ⊢ 2 ^ (60 - (w_D + 16)) * 2 ^ 16 / 65536 = 2 ^ (60 - (w_D + 16)) -/ omega

theorem key_div (j : ℕ) (h : rid j % 256 ≤ 180) : win j 0 (w_D + 16) / 65536 = key j := by
  simpa only [key, win, Nat.reducePow] using @bits_div (rid j % 256 + 0) 16 w_D _ (top (rid j / 256)) (add_comm ..) (by have := O.depth; /-> this : 20 ≤ w_D ∧ w_D ≤ 37  ⊢ rid j % 256 + 0 + (w_D + 16) ≤ 300 -/ omega)

theorem row (hj : j < w_ne) : Row j := by
  have h := (ite_ne_right_iff.1 ((O.sort.2.2.1 _ (O.sort.2.2.1 j hj).2.1).1.trans_ne one_ne_zero)).1
  rw [← rid, ← w_row, ← w_row, ← span, ← bucket, ← hull] at h
  obtain ⟨-, a, b, c, d, e, f, g, h⟩ := h
  --> a : w_row j 3 % 4294967296 = rid j;  b : rid j / 256 < k_size;  c : 0 < span j;  d : span j ≤ w_D + 1
  --> e : w_from (rid j / 256) ≤ rid j % 256;  f : rid j % 256 + span j ≤ min (k_n (rid j / 256) + 1) 180
  --> g : w_turn (rid j / 256) ≤ rid j % 256 ∨ rid j % 256 + span j ≤ w_turn (rid j / 256)
  --> h : bucket j < w_nx ∧ w_word (bucket j) ≤ w_win (rid j / 256) (rid j % 256) / (w_drop / 65536) / 65536 ∧ w_win (rid j / 256) (rid j % 256) / (w_drop / 65536) / 65536 < w_word (bucket j + 1) ∧ (w_win (rid j / 256) (rid j % 256) / (w_drop / 65536) / 65536 = w_word (bucket j) ∧ w_win (rid j / 256) (rid j % 256) / (w_drop / 65536) % 65536 ≤ hull j ∨ span j = 1 ∧ hull j = 65535)
  have := O.depth
  --> this : 20 ≤ w_D ∧ w_D ≤ 37
  have k := O.key_div j (by omega)
  --> k : win j 0 (w_D + 16) / 65536 = key j
  rw [O.win_eq b (by omega), O.drop, bits_div (l := w_D + 16) _ (by omega) (by omega), ← add_zero (rid j % 256), ← win, k] at h
  --> h : bucket j < w_nx ∧ w_word (bucket j) ≤ key j ∧ key j < w_word (bucket j + 1) ∧ (key j = w_word (bucket j) ∧ win j 0 (w_D + 16) % 65536 ≤ hull j ∨ span j = 1 ∧ hull j = 65535)
  exact ⟨a, b, c, d, e, f, g, h⟩

theorem row_mono : StrictMonoOn (w_row · 2) (Set.Iio w_ne) :=
  strictMonoOn_of_lt_add_one Set.ordConnected_Iio fun j _ _ h => by simpa using (O.sort.2.2.1 _ h).2.2

theorem word_mono : StrictMonoOn w_word (Set.Iic w_nx) :=
  strictMonoOn_of_lt_add_one Set.ordConnected_Iic fun j _ _ h => (O.sort.2.2.2.1 j h).1

theorem half (hx : x < w_nx) (lo : w_word x ≤ y) (hi : y < w_word (x + 1)) : y < 2 ^ (w_D + 1) ∧ (y < 2 ^ w_D ↔ x < w_mid) := by
  obtain ⟨a, b⟩ := O.sort.1.2.2.2.2.2.2.2
  --> a : w_word w_mid = w_half;  b : w_mid < w_nx
  have m (x y) (h : x ≤ y) (k : y ≤ w_nx) := O.word_mono.monotoneOn (h.trans k) k h
  --> m : ∀ (x y : ℕ), x ≤ y → y ≤ w_nx → w_word x ≤ w_word y
  have c := m _ _ hx le_rfl
  --> c : w_word x.succ ≤ w_word w_nx
  rw [w_word.eq_1 w_nx, if_neg (lt_irrefl _), Nat.succ_eq_add_one] at c
  --> c : w_word (x + 1) ≤ 2 * w_half
  rw [half_eq] at a c
  --> a : w_word w_mid = 2 ^ w_D;  c : w_word (x + 1) ≤ 2 * 2 ^ w_D
  have := m (x + 1) w_mid
  --> this : x + 1 ≤ w_mid → w_mid ≤ w_nx → w_word (x + 1) ≤ w_word w_mid
  have := m w_mid x
  --> this : w_mid ≤ x → x ≤ w_nx → w_word w_mid ≤ w_word x
  omega

theorem col (hx : x < w_nx) (c : ℕ) : w_col x c ≤ rows (bucket · = x) (w_part · c) := by
  obtain ⟨-, a, b⟩ := O.sort.2.2.2.1 x hx
  --> a : w_start (x + 1) ≤ w_ne
  --> b : w_start (x + 1) ≤ w_start x ∨ w_row (w_start x) 2 / 1099511627776 = x ∧ w_row (w_start (x + 1) - 1) 2 / 1099511627776 = x
  rw [w_col, ← sum_Ico_eq_sum_range (w_part · c), rows_eq]
  --> ⊢ ∑ k ∈ Ico (w_start x) (w_start (x + 1)), w_part k c ≤ ∑ j ∈ range w_ne with bucket j = x, w_part j c
  refine sum_le_sum_of_subset fun j hj => ?_
  --> j : ℕ;  hj : j ∈ Ico (w_start x) (w_start (x + 1))  ⊢ j ∈ {j ∈ range w_ne | bucket j = x}
  simp only [mem_Ico, mem_filter, mem_range, bucket] at hj ⊢
  --> hj : w_start x ≤ j ∧ j < w_start (x + 1)  ⊢ j < w_ne ∧ w_row j 2 / 1099511627776 = x
  have m (x y) (h : x ≤ y) (k : y < w_ne) : w_row x 2 ≤ w_row y 2 := O.row_mono.monotoneOn (h.trans_lt k) k h
  have := m _ j hj.1 (by omega)
  --> this : w_row (w_start x) 2 ≤ w_row j 2
  have := m j (w_start (x + 1) - 1) (by omega) (by omega)
  --> this : w_row j 2 ≤ w_row (w_start (x + 1) - 1) 2
  omega

theorem key_eq (hj : j < w_ne) (h : 1 < span j) : key j % 2 ^ (w_D + 1) = w_word (bucket j) := by
  have := (O.row hj).mem
  --> this : bucket j < w_nx ∧ w_word (bucket j) ≤ key j ∧ key j < w_word (bucket j + 1) ∧ (key j = w_word (bucket j) ∧ win j 0 (w_D + 16) % 65536 ≤ hull j ∨ span j = 1 ∧ hull j = 65535)
  rw [Nat.mod_eq_of_lt (a := key j) (bits_lt ..)]
  --> ⊢ key j = w_word (bucket j)
  omega

theorem flow (hc : 0 < c) (hu : 0 < u) (h : u ≤ w_last c) (ht : t ≤ w_D) (hy : y < 2 ^ (w_D + 1 - t)) :
    w_flow t (c + 1) y ≤ ties u (w_D + 1 - t) y wt := by
  induction t generalizing y with
  | zero =>
    --> ht : 0 ≤ w_D;  hy : y < 2 ^ (w_D + 1 - 0)  ⊢ w_flow 0 (c + 1) y ≤ ties u (w_D + 1 - 0) y wt
    simp only [w_flow.eq_1 0 (c + 1) y, ↓reduceIte]
    --> ⊢ (if w_find y < w_nx ∧ w_word (w_find y) = y then w_col (w_find y) (c + 1) else 0) ≤ ties u (w_D + 1 - 0) y wt
    generalize w_find y = x
    --> x : ℕ  ⊢ (if x < w_nx ∧ w_word x = y then w_col x (c + 1) else 0) ≤ ties u (w_D + 1 - 0) y wt
    split_ifs with e
    swap; /-> e : ¬(x < w_nx ∧ w_word x = y)  ⊢ 0 ≤ ties u (w_D + 1 - 0) y wt -/ omega
    --> e : x < w_nx ∧ w_word x = y  ⊢ w_col x (c + 1) ≤ ties u (w_D + 1 - 0) y wt
    obtain ⟨e, rfl⟩ := e
    --> e : x < w_nx;  hy : w_word x < 2 ^ (w_D + 1 - 0)
    --> ⊢ w_col x (c + 1) ≤ ties u (w_D + 1 - 0) (w_word x) wt
    refine (O.col e _).trans (sum_le_sum fun j hj => ?_)
    --> j : ℕ;  hj : j ∈ range w_ne
    --> ⊢ (if (fun x_1 => bucket x_1 = x) j then (fun x => w_part x (c + 1)) j else 0) ≤ if (fun j => u < span j ∧ key j % 2 ^ (w_D + 1 - 0) = w_word x) j then wt j else 0
    have := O.key_eq (mem_range.1 hj)
    --> this : 1 < span j → key j % 2 ^ (w_D + 1) = w_word (bucket j)
    beta_reduce
    --> ⊢ (if bucket j = x then w_part j (c + 1) else 0) ≤ if … then wt j else 0
    split
    swap; /-> h✝ : ¬bucket j = x  ⊢ 0 ≤ if u < span j ∧ key j % 2 ^ (w_D + 1 - 0) = w_word x then wt j else 0 -/ omega
    --> h✝ : bucket j = x
    --> ⊢ w_part j (c + 1) ≤ if u < span j ∧ key j % 2 ^ (w_D + 1 - 0) = w_word x then wt j else 0
    subst x
    --> e : bucket j < w_nx;  hy : w_word (bucket j) < 2 ^ (w_D + 1 - 0)
    --> ⊢ w_part j (c + 1) ≤ if u < span j ∧ key j % 2 ^ (w_D + 1 - 0) = w_word (bucket j) then wt j else 0
    rw [w_part, ← span, wt, two, Nat.add_sub_cancel, Nat.sub_zero]
    --> ⊢ (if c + 1 < 2 then w_row j (c + 1) else if w_last c < span j then w_row j 1 * w_unit + w_row j 0 else 0) ≤ if u < span j ∧ key j % 2 ^ (w_D + 1) = w_word (bucket j) then w_row j 1 * w_unit + w_row j 0 else 0
    split_ifs <;> omega
  | succ t ih =>
    --> ih : ∀ {y : ℕ}, t ≤ w_D → y < 2 ^ (w_D + 1 - t) → w_flow t (c + 1) y ≤ ties u (w_D + 1 - t) y wt
    --> ht : t + 1 ≤ w_D;  hy : y < 2 ^ (w_D + 1 - (t + 1))
    --> ⊢ w_flow (t + 1) (c + 1) y ≤ ties u (w_D + 1 - (t + 1)) y wt
    simp only [w_flow.eq_1 (t + 1), if_neg t.add_one_ne_zero, Nat.add_sub_cancel, w_two]
    --> ⊢ (if w_base (y * 2 ^ (t + 1) / 131072) % 65536 = 0 then 0 else w_flow t (c + 1) y + w_flow t (c + 1) (y + 2 ^ (w_D + 1 - (t + 1)))) ≤ ties u (w_D + 1 - (t + 1)) y wt
    rw [show w_D + 1 - t = w_D + 1 - (t + 1) + 1 by omega] at ih
    --> ih : ∀ {y : ℕ}, t ≤ w_D → y < 2 ^ (w_D + 1 - (t + 1) + 1) → w_flow t (c + 1) y ≤ ties u (w_D + 1 - (t + 1) + 1) y wt
    split_ifs
    --> h✝ : w_base (y * 2 ^ (t + 1) / 131072) % 65536 = 0  ⊢ 0 ≤ ties u (w_D + 1 - (t + 1)) y wt
    · omega
    --> h✝ : ¬w_base (y * 2 ^ (t + 1) / 131072) % 65536 = 0
    --> ⊢ w_flow t (c + 1) y + w_flow t (c + 1) (y + 2 ^ (w_D + 1 - (t + 1))) ≤ ties u (w_D + 1 - (t + 1)) y wt
    exact (add_le_add (ih (by omega) (by omega)) (ih (by omega) (by omega))).trans (ties_two hy)

theorem pool (h0 : 0 < t) (ht : t ≤ w_D - w_E) (hy : y < 2 ^ (w_D + 1 - t)) : w_pool t y ≤ ties t (w_D + 1 - t) y wt := by
  have G := O.sort.1.2.1
  --> G : 0 < w_G
  have := O.depth
  --> this : 20 ≤ w_D ∧ w_D ≤ 37
  simp only [w_pool, w_two, w_memo]
  --> ⊢ (if t < w_D - 17 then w_flow t (min t w_G + 1) y else ∑ u ∈ range (2 ^ (t + 17 - w_D)), w_flow (w_D - 17) (w_G + 1) (y + 2 ^ (w_D + 1 - t) * u)) ≤ ties t (w_D + 1 - t) y wt
  split_ifs with e
  --> e : t < w_D - 17  ⊢ w_flow t (min t w_G + 1) y ≤ ties t (w_D + 1 - t) y wt
  · exact O.flow (by omega) h0 (by rw [w_last]; split_ifs <;> omega) (by omega) hy
  --> e : ¬t < w_D - 17  ⊢ … ≤ ties t (w_D + 1 - t) y wt
  refine (sum_le_sum fun u hu => O.flow G h0 (by simpa [w_last]) (by omega) ?_).trans (ties_sum (by omega) hy _)
  --> u : ℕ;  hu : u ∈ range (2 ^ (t + 17 - w_D))  ⊢ y + 2 ^ (w_D + 1 - t) * u < 2 ^ (w_D + 1 - (w_D - 17))
  exact (join_lt hy (mem_range.1 hu)).trans_eq (congrArg _ (by omega))

theorem layer_nonneg (t a b : ℕ) : 0 ≤ layer t a b := by have := O.z_pos; unfold layer; /-> this : 0 < zt  ⊢ 0 ≤ zt ^ t * ↑(rows (fun j => t < span j ∧ a / 2 ^ t ≤ key j % 2 ^ (w_D + 1 - t) ∧ key j % 2 ^ (w_D + 1 - t) < b / 2 ^ t) wt) -/ positivity

theorem layer_add (h : a ≤ b) (k : b ≤ c) (t : ℕ) : layer t a b + layer t b c ≤ layer t a c := by
  have := Nat.div_le_div_right (c := 2 ^ t) h
  --> this : a / 2 ^ t ≤ b / 2 ^ t
  have := Nat.div_le_div_right (c := 2 ^ t) k
  --> this : b / 2 ^ t ≤ c / 2 ^ t
  rw [layer, layer, ← mul_add, ← Nat.cast_add]
  --> ⊢ zt ^ t * ↑(rows (fun j => t < span j ∧ a / 2 ^ t ≤ key j % 2 ^ (w_D + 1 - t) ∧ key j % 2 ^ (w_D + 1 - t) < b / 2 ^ t) wt + rows (fun j => t < span j ∧ b / 2 ^ t ≤ key j % 2 ^ (w_D + 1 - t) ∧ key j % 2 ^ (w_D + 1 - t) < c / 2 ^ t) wt) ≤ layer t a c
  exact mul_le_mul_of_nonneg_left (Nat.cast_le.2 (rows_add (by omega))) (pow_pos O.z_pos t).le

theorem jump (hf : f ≤ n) (ht : t + f ≤ w_D - w_E) (ha : a < 2 ^ (w_D + 1)) (b : ℕ) :
    w_jump f (t + 1) (a / 2 ^ t) (b / 2 ^ t) ≤ ∑ k ∈ range n, layer (t + k + 1) a b := by
  induction n generalizing f t with
  --> hf : f ≤ 0  ⊢ ↑(w_jump f (t + 1) (a / 2 ^ t) (b / 2 ^ t)) ≤ ∑ k ∈ range 0, layer (t + k + 1) a b
  | zero => rw [w_jump, if_pos (by omega)]; /-> ⊢ ↑0 ≤ ∑ k ∈ range 0, layer (t + k + 1) a b -/ simp
  | succ n ih =>
    --> ih : ∀ {f t : ℕ}, f ≤ n → t + f ≤ w_D - w_E → ↑(w_jump f (t + 1) (a / 2 ^ t) (b / 2 ^ t)) ≤ ∑ k ∈ range n, layer (t + k + 1) a b
    --> hf : f ≤ n + 1
    --> ⊢ ↑(w_jump f (t + 1) (a / 2 ^ t) (b / 2 ^ t)) ≤ ∑ k ∈ range (n + 1), layer (t + k + 1) a b
    rw [w_jump, div_two, div_two]
    --> ⊢ ↑(if f = 0 then 0 else if b / 2 ^ (t + 1) ≤ a / 2 ^ (t + 1) then 0 else w_mul 1 (t + 1) (w_pool (t + 1) (a / 2 ^ (t + 1))) 0 + w_jump (f - 1) (t + 1 + 1) (a / 2 ^ (t + 1)) (b / 2 ^ (t + 1))) ≤ …
    split_ifs with c d
    --> c : f = 0  ⊢ ↑0 ≤ ∑ k ∈ range (n + 1), layer (t + k + 1) a b
    iterate 2 exact Nat.cast_zero.trans_le (sum_nonneg fun _ _ => O.layer_nonneg ..)
    --> c : ¬f = 0;  d : ¬b / 2 ^ (t + 1) ≤ a / 2 ^ (t + 1)
    --> ⊢ ↑(w_mul 1 (t + 1) (w_pool (t + 1) (a / 2 ^ (t + 1))) 0 + w_jump (f - 1) (t + 1 + 1) (a / 2 ^ (t + 1)) (b / 2 ^ (t + 1))) ≤ ∑ k ∈ range (n + 1), layer (t + k + 1) a b
    rw [sum_range_succ', add_comm, Nat.cast_add, add_zero]
    --> ⊢ ↑(w_jump (f - 1) (t + 1 + 1) (a / 2 ^ (t + 1)) (b / 2 ^ (t + 1))) + ↑(w_mul 1 (t + 1) (w_pool (t + 1) (a / 2 ^ (t + 1))) 0) ≤ ∑ k ∈ range n, layer (t + (k + 1) + 1) a b + layer (t + 1) a b
    refine add_le_add ((ih (by omega) (by omega)).trans_eq (by simp only [add_assoc, add_comm 1])) ?_
    --> ⊢ ↑(w_mul 1 (t + 1) (w_pool (t + 1) (a / 2 ^ (t + 1))) 0) ≤ layer (t + 1) a b
    have := O.depth
    --> this : 20 ≤ w_D ∧ w_D ≤ 37
    have e := @O.mul (t + 1) (by omega) (w_pool (t + 1) (a / 2 ^ (t + 1))) 0
    --> e : ↑(w_mul 1 (t + 1) (w_pool (t + 1) (a / 2 ^ (t + 1))) 0) + ↑(w_mul 0 (t + 1) (w_pool (t + 1) (a / 2 ^ (t + 1))) 0) / 2 ^ 60 ≤ w_zr (t + 1) * (↑(w_pool (t + 1) (a / 2 ^ (t + 1))) + ↑0 / 2 ^ 30)
    rw [w_zr, if_pos (by omega), e_z_eq, Nat.cast_zero, zero_div, add_zero] at e
    --> e : … ≤ zt ^ (t + 1) * ↑(w_pool (t + 1) (a / 2 ^ (t + 1)))
    refine (le_of_add_le_of_nonneg_left e (by positivity)).trans (mul_le_mul_of_nonneg_left (Nat.cast_le.2 ?_) (pow_pos O.z_pos _).le)
    --> ⊢ w_pool (t + 1) (a / 2 ^ (t + 1)) ≤ rows (fun j => t + 1 < span j ∧ a / 2 ^ (t + 1) ≤ key j % 2 ^ (w_D + 1 - (t + 1)) ∧ key j % 2 ^ (w_D + 1 - (t + 1)) < b / 2 ^ (t + 1)) wt
    exact (O.pool (by omega) (by omega) (div_lt ha _)).trans (rows_mono (by omega))

theorem pre (hx : x < w_nx) :
    two (fun h => w_pre (4 * x + h)) ≤ ∑ t ∈ range (w_D + 1), layer t (if x < w_mid then 0 else 2 ^ w_D) (w_word x) := by
  induction x using Nat.strong_induction_on with | _ x ih
  --> ih : ∀ m < x, m < w_nx → ↑(two fun h => w_pre (4 * m + h)) ≤ ∑ t ∈ range (w_D + 1), layer t (if m < w_mid then 0 else 2 ^ w_D) (w_word m)
  rw [two, w_pre, w_pre.eq_1 (_ + 0), show (4 * x + 1) / 4 = x by omega, show (4 * x + 0) / 4 = x by omega]
  simp only [Nat.mul_add_mod, Nat.reduceMod, Nat.reduceEqDiff, Nat.reduceLeDiff, if_true, if_false,
    show 4 * x + 1 < 4 ↔ x = 0 by omega, show 4 * x + 0 < 4 ↔ x = 0 by omega]
  --> ⊢ ↑((if x = 0 then 0 else if x = w_mid then 0 else (if x = 0 then 0 else w_pre (x * 4 - 4) + w_rise (x - 1)) / w_unit + w_pre (4 * x + 1 - 4) + w_col (x - 1) 1) * w_unit + if x = 0 then 0 else if x = w_mid then 0 else (if x = 0 then 0 else w_pre (x * 4 - 4) + w_rise (x - 1)) % w_unit) ≤ …
  by_cases c : x = 0 ∨ x = w_mid
  --> c : x = 0 ∨ x = w_mid
  · refine le_trans ?_ (sum_nonneg fun _ _ => O.layer_nonneg ..)
    --> ⊢ ↑((if x = 0 then 0 else if x = w_mid then 0 else (if x = 0 then 0 else w_pre (x * 4 - 4) + w_rise (x - 1)) / w_unit + w_pre (4 * x + 1 - 4) + w_col (x - 1) 1) * w_unit + if x = 0 then 0 else if x = w_mid then 0 else (if x = 0 then 0 else w_pre (x * 4 - 4) + w_rise (x - 1)) % w_unit) ≤ 0
    rcases c with c | c <;> simp only [if_pos c, ite_self, zero_mul, add_zero, Nat.cast_zero, le_rfl]
  --> c : ¬(x = 0 ∨ x = w_mid)
  obtain ⟨x, rfl⟩ := Nat.exists_eq_add_one_of_ne_zero (not_or.1 c).1
  --> ih : ∀ m < x + 1, …;  hx : x + 1 < w_nx;  c : ¬(x + 1 = 0 ∨ x + 1 = w_mid)  ⊢ (long)
  have hx : x < w_nx := by omega
  have m := (O.sort.2.2.2.1 x hx).1
  --> m : w_word x < w_word (x + 1)  ⊢ (long)
  obtain ⟨a, b⟩ := O.half hx le_rfl m
  --> a : w_word x < 2 ^ (w_D + 1);  b : w_word x < 2 ^ w_D ↔ x < w_mid  ⊢ (long)
  simp only [not_or.1 c, if_false, show x + 1 < w_mid ↔ x < w_mid by omega, Nat.add_sub_cancel,
    show (x + 1) * 4 - 4 = 4 * x + 0 by omega, show 4 * (x + 1) + 1 - 4 = 4 * x + 1 by omega]
  --> ⊢ ↑(((w_pre (4 * x + 0) + w_rise x) / w_unit + w_pre (4 * x + 1) + w_col x 1) * w_unit + (w_pre (4 * x + 0) + w_rise x) % w_unit) ≤ ∑ x_1 ∈ range (w_D + 1), layer x_1 (if x < w_mid then 0 else 2 ^ w_D) (w_word (x + 1))
  refine le_trans ?_ (sum_le_sum fun t _ => O.layer_add (by split_ifs <;> omega) m.le t)
  --> ⊢ … ≤ ∑ i ∈ range (w_D + 1), (layer i (if x < w_mid then 0 else 2 ^ w_D) (w_word x) + layer i (w_word x) (w_word (x + 1)))
  specialize ih x (by omega) hx
  --> ih : ↑(two fun h => w_pre (4 * x + h)) ≤ ∑ t ∈ range (w_D + 1), layer t (if x < w_mid then 0 else 2 ^ w_D) (w_word x)
  have d := O.jump (Nat.sub_le ..) (zero_add _).le a (w_word (x + 1))
  --> d : ↑(w_jump (w_D - w_E) (0 + 1) (w_word x / 2 ^ 0) (w_word (x + 1) / 2 ^ 0)) ≤ ∑ k ∈ range w_D, layer (0 + k + 1) (w_word x) (w_word (x + 1))
  have e : two (w_col x) ≤ layer 0 (w_word x) (w_word (x + 1)) := by
    rw [layer, pow_zero, one_mul, Nat.cast_le, two]
    --> ⊢ w_col x 1 * w_unit + w_col x 0 ≤ rows (fun j => 0 < span j ∧ w_word x / 2 ^ 0 ≤ key j % 2 ^ (w_D + 1 - 0) ∧ key j % 2 ^ (w_D + 1 - 0) < w_word (x + 1) / 2 ^ 0) wt
    grw [O.col hx, O.col hx, rows, rows, sum_mul, ← sum_add_distrib]
    --> ⊢ ∑ x_1 ∈ range w_ne, ((if bucket x_1 = x then w_part x_1 1 else 0) * w_unit + if bucket x_1 = x then w_part x_1 0 else 0) ≤ …
    refine sum_le_sum fun j hj => ?_
    --> j : ℕ;  hj : j ∈ range w_ne
    --> ⊢ ((if bucket j = x then w_part j 1 else 0) * w_unit + if bucket j = x then w_part j 0 else 0) ≤ if … j then wt j else 0
    have R := O.row (mem_range.1 hj)
    --> R : Row j
    obtain rfl | e := eq_or_ne (bucket j) x
    --> ih : ↑(two fun h => w_pre (4 * bucket j + h)) ≤ ∑ t ∈ range (w_D + 1), layer t (if bucket j < w_mid then 0 else 2 ^ w_D) (w_word (bucket j))
    --> hx✝ : bucket j + 1 < w_nx;  c : ¬(bucket j + 1 = 0 ∨ bucket j + 1 = w_mid);  hx : bucket j < w_nx
    --> m : w_word (bucket j) < w_word (bucket j + 1);  a : w_word (bucket j) < 2 ^ (w_D + 1)
    --> b : w_word (bucket j) < 2 ^ w_D ↔ bucket j < w_mid
    --> d : ↑(w_jump (w_D - w_E) (0 + 1) (w_word (bucket j) / 2 ^ 0) (w_word (bucket j + 1) / 2 ^ 0)) ≤ ∑ k ∈ range w_D, layer (0 + k + 1) (w_word (bucket j)) (w_word (bucket j + 1))
    --> ⊢ ((if bucket j = bucket j then w_part j 1 else 0) * w_unit + if bucket j = bucket j then w_part j 0 else 0) ≤ if (fun j_1 => 0 < span j_1 ∧ w_word (bucket j) / 2 ^ 0 ≤ key j_1 % 2 ^ (w_D + 1 - 0) ∧ key j_1 % 2 ^ (w_D + 1 - 0) < w_word (bucket j + 1) / 2 ^ 0) j then wt j else 0
    · simp [Nat.mod_eq_of_lt (a := key j) (bits_lt ..), R.pos, R.mem, w_part, wt, two]
    --> e : bucket j ≠ x
    · simp [e]
  rw [sum_add_distrib, sum_range_succ' (layer · (w_word x) _), add_assoc (_ / _), add_mul, add_right_comm, Nat.div_add_mod', w_rise]
  --> ⊢ ↑(w_pre (4 * x + 0) + (w_col x 0 + w_jump (w_D - w_E) 1 (w_word x) (w_word (x + 1))) + (w_pre (4 * x + 1) + w_col x 1) * w_unit) ≤ ∑ x_1 ∈ range (w_D + 1), layer x_1 (if x < w_mid then 0 else 2 ^ w_D) (w_word x) + (∑ k ∈ range w_D, layer (k + 1) (w_word x) (w_word (x + 1)) + layer 0 (w_word x) (w_word (x + 1)))
  push_cast [two, zero_add, pow_zero, Nat.div_one] at ih d e ⊢
  --> ih : ↑(w_pre (4 * x + 1)) * ↑w_unit + ↑(w_pre (4 * x + 0)) ≤ …
  --> d : ↑(w_jump (w_D - w_E) 1 (w_word x) (w_word (x + 1))) ≤ ∑ x_1 ∈ range w_D, layer (x_1 + 1) (w_word x) (w_word (x + 1))
  --> e : ↑(w_col x 1) * ↑w_unit + ↑(w_col x 0) ≤ layer 0 (w_word x) (w_word (x + 1))
  --> ⊢ ↑(w_pre (4 * x + 0)) + (↑(w_col x 0) + ↑(w_jump (w_D - w_E) 1 (w_word x) (w_word (x + 1)))) + (↑(w_pre (4 * x + 1)) + ↑(w_col x 1)) * ↑w_unit ≤ …
  linarith

theorem probe (hf : f ≤ n) (hn : n ≤ w_D) (hy : y < 2 ^ w_D) (h t u q r acc : ℕ) :
    w_probe f h (t + 1) y (u / 2 ^ (t + 1)) q r acc + w_probe f h (t + 1) (y + w_half) (u / 2 ^ (t + 1)) q r acc ≤
    ∑ k ∈ range n, ties (t + k + 1) (w_D - k) (y / 2 ^ k) (w_hit · h (t + k + 1) (u / 2 ^ (t + k + 1) % 65536) q r) := by
  induction n using Nat.strong_induction_on generalizing f t y with | _ n ih
  --> ih : ∀ m < n, ∀ {f y : ℕ}, f ≤ m → m ≤ w_D → y < 2 ^ w_D → ∀ (t : ℕ), w_probe f h (t + 1) y (u / 2 ^ (t + 1)) q r acc + w_probe f h (t + 1) (y + w_half) (u / 2 ^ (t + 1)) q r acc ≤ ∑ k ∈ range m, ties (t + k + 1) (w_D - k) (y / 2 ^ k) fun x => w_hit x h (t + k + 1) (u / 2 ^ (t + k + 1) % 65536) q r
  by_cases c : f = 0
  --> c : f = 0
  · rw [w_probe, if_pos c, w_probe, if_pos c]; /-> ⊢ 0 + 0 ≤ ∑ k ∈ range n, ties (t + k + 1) (w_D - k) (y / 2 ^ k) fun x => w_hit x h (t + k + 1) (u / 2 ^ (t + k + 1) % 65536) q r -/ omega
  --> c : ¬f = 0
  obtain ⟨n, rfl⟩ := Nat.exists_eq_add_one_of_ne_zero (by omega : n ≠ 0)
  --> ih : ∀ m < n + 1, …;  hf : f ≤ n + 1;  hn : n + 1 ≤ w_D  ⊢ … ≤ ∑ k ∈ range (n + 1), …
  have a (y) (hy : y < 2 ^ (w_D + 1)) : w_probe f h (t + 1) y (u / 2 ^ (t + 1)) q r acc ≤
      ∑ k ∈ range (n + 1), ties (t + k + 1) (w_D + 1 - k) (y / 2 ^ k) (w_hit · h (t + k + 1) (u / 2 ^ (t + k + 1) % 65536) q r) := by
    rw [w_probe, if_neg c, if_neg c, pre_word, div_two]
    --> ⊢ (if w_base (y / 131072) % 65536 = 0 then 0 else (if w_word (w_find y) = y then w_scan 4096 (w_pre (4 * w_find y + 2)) h (t + 1) (u / 2 ^ (t + 1) % 65536) q r (w_find y) (acc - (t + 1) / 2) else 0) + w_probe (f - 1) h (t + 1 + 1) (y / 2) (u / 2 ^ (t + 1 + 1)) q r acc + w_probe (f - 1) h (t + 1 + 1) (y / 2 + w_half) (u / 2 ^ (t + 1 + 1)) q r acc) ≤ …
    split
    --> h✝ : w_base (y / 131072) % 65536 = 0
    --> ⊢ 0 ≤ ∑ k ∈ range (n + 1), ties (t + k + 1) (w_D + 1 - k) (y / 2 ^ k) fun x => w_hit x h (t + k + 1) (u / 2 ^ (t + k + 1) % 65536) q r
    · omega
    --> h✝ : ¬w_base (y / 131072) % 65536 = 0  ⊢ (long)
    rw [sum_range_succ', add_rotate]
    refine add_le_add ((ih n (by omega) (by omega) (by omega) (by omega) _).trans_eq (sum_congr rfl fun k _ => ?_)) ?_
    --> k : ℕ;  x✝ : k ∈ range n
    --> ⊢ (ties (t + 1 + k + 1) (w_D - k) (y / 2 / 2 ^ k) fun x => w_hit x h (t + 1 + k + 1) (u / 2 ^ (t + 1 + k + 1) % 65536) q r) = ties (t + (k + 1) + 1) (w_D + 1 - (k + 1)) (y / 2 ^ (k + 1)) fun x => w_hit x h (t + (k + 1) + 1) (u / 2 ^ (t + (k + 1) + 1) % 65536) q r
    · rw [Nat.div_div_eq_div_mul, ← pow_succ', Nat.add_sub_add_right, add_assoc t, add_comm 1]
    --> ⊢ … ≤ ties (t + 0 + 1) (w_D + 1 - 0) (y / 2 ^ 0) fun x => w_hit x h (t + 0 + 1) (u / 2 ^ (t + 0 + 1) % 65536) q r
    split_ifs with e
    swap; /-> e : ¬w_word (w_find y) = y  ⊢ 0 ≤ ties (t + 0 + 1) (w_D + 1 - 0) (y / 2 ^ 0) fun x => w_hit x h (t + 0 + 1) (u / 2 ^ (t + 0 + 1) % 65536) q r -/ omega
    --> e : w_word (w_find y) = y
    --> ⊢ w_scan 4096 (w_pre (4 * w_find y + 2)) h (t + 1) (u / 2 ^ (t + 1) % 65536) q r (w_find y) (acc - (t + 1) / 2) ≤ ties (t + 0 + 1) (w_D + 1 - 0) (y / 2 ^ 0) fun x => w_hit x h (t + 0 + 1) (u / 2 ^ (t + 0 + 1) % 65536) q r
    simp only [add_zero, pow_zero, Nat.div_one, Nat.sub_zero]
    --> ⊢ … ≤ ties (t + 1) (w_D + 1) y fun x => w_hit x h (t + 1) (u / 2 ^ (t + 1) % 65536) q r
    exact (scan_le ..).trans (rows_mono fun j hj k => ⟨k.1, by rw [O.key_eq hj (by omega), k.2, e]⟩)
  grw [a y (by omega), half_eq, a _ (by omega), ← sum_add_distrib]
  --> ⊢ ∑ x ∈ range (n + 1), ((ties (t + x + 1) (w_D + 1 - x) (y / 2 ^ x) fun x_1 => w_hit x_1 h (t + x + 1) (u / 2 ^ (t + x + 1) % 65536) q r) + ties (t + x + 1) (w_D + 1 - x) ((y + 2 ^ w_D) / 2 ^ x) fun x_1 => w_hit x_1 h (t + x + 1) (u / 2 ^ (t + x + 1) % 65536) q r) ≤ …
  refine sum_le_sum fun k hk => ?_
  --> k : ℕ;  hk : k ∈ range (n + 1)
  --> ⊢ ((ties (t + k + 1) (w_D + 1 - k) (y / 2 ^ k) …) + ties (t + k + 1) (w_D + 1 - k) ((y + 2 ^ w_D) / 2 ^ k) fun x => w_hit x h (t + k + 1) (u / 2 ^ (t + k + 1) % 65536) q r) ≤ ties (t + k + 1) (w_D - k) (y / 2 ^ k) fun x => w_hit x h (t + k + 1) (u / 2 ^ (t + k + 1) % 65536) q r
  replace hk := (mem_range.1 hk).le.trans hn
  --> hk : k ≤ w_D
  rw [Nat.sub_add_comm hk, Nat.add_div_of_dvd_left (pow_dvd_pow 2 hk), Nat.pow_div hk two_pos]
  --> ⊢ ((ties (t + k + 1) (w_D - k + 1) (y / 2 ^ k) …) + ties (t + k + 1) (w_D - k + 1) (y / 2 ^ k + 2 ^ (w_D - k)) …) ≤ …
  exact ties_two (div_lt hy k)

variable (hP : ∀ i, Pot (P i))
include hP

theorem worth_nonneg (v i : ℕ) : 0 ≤ worth P v i := by
  rw [worth]
  --> ⊢ 0 ≤ if v < k_size ∧ i < 180 then sc * zt ^ (i + 1) * if w_from v ≤ i then share (P i) (if i < w_turn v then 0 else 1) v else 0 else 0
  split
  --> h✝ : v < k_size ∧ i < 180
  --> ⊢ 0 ≤ sc * zt ^ (i + 1) * if w_from v ≤ i then share (P i) (if i < w_turn v then 0 else 1) v else 0
  · next h => exact mul_nonneg (mul_pos O.sc_pos (pow_pos O.z_pos _)).le (ite_nonneg (O.share_nonneg h.1 (hP i) _) le_rfl)
  --> h✝ : ¬(v < k_size ∧ i < 180)  ⊢ 0 ≤ 0
  · rfl

theorem take_le (H : ∀ i, ∀ v < k_size, Below v i q r → wMu v ≤ P i v) (ha : a / 2 ^ w_D = q / 2 ^ 60) (hb : b ≤ q / 2 ^ (60 - w_D))
    (h : ∀ j < w_ne, t < span j → p j → b / 2 ^ t ≤ key j % 2 ^ (w_D + 1 - t) ∧ win j t 0 = q / 2 ^ 60 ∧ (t = 0 ∧ hull j < u → Sure j t q r)) :
    layer t a b + two (fun h => rows (fun j => t < span j ∧ p j) (w_hit · h t u q r)) ≤ take P (q / 2 ^ 60) t := by
  simp only [layer, two, rows, sum_mul, ← sum_add_distrib, Nat.cast_sum, mul_sum]
  --> ⊢ ∑ x ∈ range w_ne, (zt ^ t * ↑(if t < span x ∧ a / 2 ^ t ≤ key x % 2 ^ (w_D + 1 - t) ∧ key x % 2 ^ (w_D + 1 - t) < b / 2 ^ t then wt x else 0) + ↑((if t < span x ∧ p x then w_hit x 1 t u q r else 0) * w_unit + if t < span x ∧ p x then w_hit x 0 t u q r else 0)) ≤ take P (q / 2 ^ 60) t
  refine sum_le_sum fun j hj => ?_
  --> j : ℕ;  hj : j ∈ range w_ne
  --> ⊢ zt ^ t * ↑(if t < span j ∧ a / 2 ^ t ≤ key j % 2 ^ (w_D + 1 - t) ∧ key j % 2 ^ (w_D + 1 - t) < b / 2 ^ t then wt j else 0) + ↑((if t < span j ∧ p j then w_hit j 1 t u q r else 0) * w_unit + if t < span j ∧ p j then w_hit j 0 t u q r else 0) ≤ if t < span j ∧ win j t 0 = q / 2 ^ 60 then worth P (rid j / 256) (rid j % 256 + t) else 0
  rw [mem_range] at hj
  --> hj : j < w_ne
  by_cases ht : t < span j
  swap; /-> ht : ¬t < span j -/ simp [ht]
  --> ht : t < span j
  have R := O.row hj
  --> R : Row j
  obtain ⟨-, hv, -, r1, r2, r3, r4, -⟩ := id R
  --> hv : rid j / 256 < k_size;  r1 : span j ≤ w_D + 1;  r2 : w_from (rid j / 256) ≤ rid j % 256
  --> r3 : rid j % 256 + span j ≤ min (k_n (rid j / 256) + 1) 180
  --> r4 : w_turn (rid j / 256) ≤ rid j % 256 ∨ rid j % 256 + span j ≤ w_turn (rid j / 256)
  have D := O.depth.2
  --> D : w_D ≤ 37
  have z := O.worth_nonneg hP (rid j / 256) (rid j % 256 + t)
  --> z : 0 ≤ worth P (rid j / 256) (rid j % 256 + t)
  have e := worth.eq_1 P (rid j / 256) (rid j % 256 + t)
  --> e : worth P (rid j / 256) (rid j % 256 + t) = if rid j / 256 < k_size ∧ rid j % 256 + t < 180 then sc * zt ^ (rid j % 256 + t + 1) * if w_from (rid j / 256) ≤ rid j % 256 + t then share (P (rid j % 256 + t)) (if rid j % 256 + t < w_turn (rid j / 256) then 0 else 1) (rid j / 256) else 0 else 0
  rw [if_pos (by omega), if_pos (by omega)] at e
  --> e : … = sc * zt ^ (rid j % 256 + t + 1) * …
  have full (h : Sure j t q r) : zt ^ t * wt j ≤ worth P (rid j / 256) (rid j % 256 + t) := by
    have m := O.mass (k := rid j % 256 + 1) hv (by omega) (H _ _ hv h) (if rid j % 256 < w_turn (rid j / 256) then 0 else 1)
    --> m : ↑(two fun h => w_mass h (rid j % 256 + 1) (if rid j % 256 < w_turn (rid j / 256) then 0 else 1) (rid j / 256) / if h = 0 then w_tinu else 1) ≤ sc * w_zr (rid j % 256 + 1) * share (P (rid j % 256 + t)) (if rid j % 256 < w_turn (rid j / 256) then 0 else 1) (rid j / 256)
    rw [w_zr, if_pos (c := _ < 192) (by omega), e_z_eq, two] at m
    --> m : ↑((w_mass 1 (rid j % 256 + 1) … (rid j / 256) / if 1 = 0 then w_tinu else 1) * w_unit + w_mass 0 (rid j % 256 + 1) … (rid j / 256) / if 0 = 0 then w_tinu else 1) ≤ sc * zt ^ (rid j % 256 + 1) * share (P (rid j % 256 + t)) (if rid j % 256 < w_turn (rid j / 256) then 0 else 1) (rid j / 256)
    simp only [e, wt, two, w_row, w_entry, ← rid_def, Nat.reduceLT, if_true,
      show rid j % 256 + t < w_turn (rid j / 256) ↔ rid j % 256 < w_turn (rid j / 256) by omega] at m ⊢
    --> m : ↑(… + … / w_tinu) ≤ …
    --> ⊢ zt ^ t * ↑((w_mass 1 (rid j % 256 + 1) (if rid j % 256 < w_turn (rid j / 256) then 0 else 1) (rid j / 256) / if 1 = 0 then w_tinu else 1) * w_unit + w_mass 0 (rid j % 256 + 1) (if rid j % 256 < w_turn (rid j / 256) then 0 else 1) (rid j / 256) / w_tinu) ≤ sc * zt ^ (rid j % 256 + t + 1) * share (P (rid j % 256 + t)) (if rid j % 256 < w_turn (rid j / 256) then 0 else 1) (rid j / 256)
    exact (mul_le_mul_of_nonneg_left m (pow_pos O.z_pos t).le).trans_eq (by ring)
  by_cases c : p j
  --> c : p j
  · obtain ⟨h1, h2, h3⟩ := h j hj ht c
    --> h1 : b / 2 ^ t ≤ key j % 2 ^ (w_D + 1 - t);  h2 : win j t 0 = q / 2 ^ 60
    --> h3 : t = 0 ∧ hull j < u → Sure j t q r
    simp only [ht, c, h1.not_gt, h2, and_self, and_false, if_true, if_false, Nat.cast_zero, mul_zero, zero_add]
    --> ⊢ ↑(w_hit j 1 t u q r * w_unit + w_hit j 0 t u q r) ≤ worth P (rid j / 256) (rid j % 256 + t)
    rw [← two.eq_1 (w_hit j · t u q r)]
    --> ⊢ ↑(two fun x => w_hit j x t u q r) ≤ worth P (rid j / 256) (rid j % 256 + t)
    simp only [w_hit, two_ite, two_zero, R.id, ← hull_def, show w_row j 3 % 256 = rid j % 256 by have := R.id; /-> this : w_row j 3 % 4294967296 = rid j -/ omega]
    --> ⊢ ↑(if u < w_row j 3 / 281474976710656 then 0 else if t = 0 ∧ hull j < u then two (w_row j) else two fun h => w_desc 64 h (rid j % 256 + t + 1) (if rid j % 256 + t < w_turn (rid j / 256) then 0 else 1) (rid j % 256 + t) q r (rid j / 256)) ≤ …
    split
    --> h✝ : u < w_row j 3 / 281474976710656  ⊢ ↑0 ≤ worth P (rid j / 256) (rid j % 256 + t)
    · rwa [Nat.cast_zero]
    --> h✝ : ¬u < w_row j 3 / 281474976710656  ⊢ ↑(if t = 0 ∧ hull j < u then two (w_row j) else …) ≤ …
    split
    --> h✝ : t = 0 ∧ hull j < u  ⊢ ↑(two (w_row j)) ≤ worth P (rid j / 256) (rid j % 256 + t)
    · next k => exact le_trans (by rw [k.1, pow_zero, one_mul, wt]) (full (h3 k))
    --> h✝ : ¬(t = 0 ∧ hull j < u)
    --> ⊢ ↑(two fun h => w_desc 64 h (rid j % 256 + t + 1) (if rid j % 256 + t < w_turn (rid j / 256) then 0 else 1) (rid j % 256 + t) q r (rid j / 256)) ≤ worth P (rid j / 256) (rid j % 256 + t)
    refine (O.desc (j := 0) hv (hP _) (by omega) (fun v hv _ _ => H _ v hv) (by omega) rfl (by omega) ..).trans_eq ?_
    --> ⊢ sc * w_zr (rid j % 256 + t + 1) * share (P (rid j % 256 + t)) … (rid j / 256) = …
    rw [e, w_zr, if_pos (by omega), e_z_eq]
  --> c : ¬p j
  simp only [ht, c, true_and, if_false, zero_mul, add_zero, Nat.cast_zero]
  --> ⊢ zt ^ t * ↑(if … then wt j else 0) ≤ if win j t 0 = q / 2 ^ 60 then … else 0
  split
  swap; /-> h✝ : ¬(a / 2 ^ t ≤ key j % 2 ^ (w_D + 1 - t) ∧ key j % 2 ^ (w_D + 1 - t) < b / 2 ^ t)  ⊢ zt ^ t * ↑0 ≤ if win j t 0 = q / 2 ^ 60 then worth P (rid j / 256) (rid j % 256 + t) else 0 -/ simpa using ite_nonneg z le_rfl
  --> h✝ : a / 2 ^ t ≤ key j % 2 ^ (w_D + 1 - t) ∧ key j % 2 ^ (w_D + 1 - t) < b / 2 ^ t
  --> ⊢ zt ^ t * ↑(wt j) ≤ if win j t 0 = q / 2 ^ 60 then worth P (rid j / 256) (rid j % 256 + t) else 0
  rename_i k
  --> k : a / 2 ^ t ≤ key j % 2 ^ (w_D + 1 - t) ∧ key j % 2 ^ (w_D + 1 - t) < b / 2 ^ t
  have hi := k.2.trans_le (Nat.div_le_div_right hb)
  --> hi : key j % 2 ^ (w_D + 1 - t) < q / 2 ^ (60 - w_D) / 2 ^ t
  have s := R.side ht k.1 hi.le D
  --> s : a / 2 ^ w_D ≤ win j t 0 ∧ win j t 0 ≤ q / 2 ^ (60 - w_D) / 2 ^ w_D
  rw [ha, div_pow_div (m := 60) _ (by omega), ← le_antisymm_iff] at s
  --> s : q / 2 ^ 60 = win j t 0
  rw [key, win, bits_mod _ _ (by omega), div_pow_div (m := 60 - (w_D - t)) _ (by omega), add_zero] at hi
  --> hi : bits (top (rid j / 256)) (rid j % 256 + t) (w_D - t) < q / 2 ^ (60 - (w_D - t))
  rw [if_pos s.symm]
  --> ⊢ zt ^ t * ↑(wt j) ≤ worth P (rid j / 256) (rid j % 256 + t)
  exact full (R.sure ht (by omega) s.symm hi)

theorem below (H : ∀ i, ∀ v < k_size, Below v i q r → wMu v ≤ P i v) (hq : q < 2 ^ 61) (acc : ℕ) :
    two (w_below · q r acc) ≤ ∑ t ∈ range (w_D + 1), take P (q / 2 ^ 60) t := by
  have D := O.depth.2
  --> D : w_D ≤ 37
  have hz : q / 2 ^ (60 - (w_D + 16)) / 65536 = q / 2 ^ (60 - w_D) := by
    rw [← div_pow_div q (by omega : 60 - (w_D + 16) + 16 = 60 - w_D)]; /-> ⊢ q / 2 ^ (60 - (w_D + 16)) / 65536 = q / 2 ^ (60 - (w_D + 16)) / 2 ^ 16 -/ omega
  simp only [w_below, pre_word, O.drop, hz, two_ite, two_zero]
  have y1 := div_lt hq (60 - w_D)
  --> y1 : q / 2 ^ (60 - w_D) < 2 ^ (61 - (60 - w_D))  ⊢ (long)
  rw [show 61 - (60 - w_D) = w_D + 1 by omega] at y1
  --> y1 : q / 2 ^ (60 - w_D) < 2 ^ (w_D + 1)  ⊢ (long)
  have y2 := div_pow_div q (by omega : 60 - w_D + w_D = 60)
  --> y2 : q / 2 ^ (60 - w_D) / 2 ^ w_D = q / 2 ^ 60  ⊢ (long)
  have hf := min_le_right (w_effort acc % 256) (w_D - w_E)
  --> hf : min (w_effort acc % 256) (w_D - w_E) ≤ w_D - w_E  ⊢ (long)
  generalize ez : q / 2 ^ (60 - (w_D + 16)) = z, ey : q / 2 ^ (60 - w_D) = y, min _ (w_D - w_E) = f at *
  --> z y f : ℕ;  ez : q / 2 ^ (60 - (w_D + 16)) = z;  ey : q / 2 ^ (60 - w_D) = y;  hz : z / 65536 = y
  --> y1 : y < 2 ^ (w_D + 1);  y2 : y / 2 ^ w_D = q / 2 ^ 60;  hf : f ≤ w_D - w_E  ⊢ (long)
  generalize w_find y = x
  --> x : ℕ  ⊢ (long)
  split
  swap; /-> h✝ : ¬(x < w_nx ∧ w_word x ≤ y ∧ (w_half ≤ w_word x ∨ y < w_half))  ⊢ ↑0 ≤ ∑ t ∈ range (w_D + 1), take P (q / 2 ^ 60) t -/ exact Nat.cast_zero.trans_le (sum_nonneg fun _ _ => sum_nonneg fun _ _ => ite_nonneg (O.worth_nonneg hP ..) le_rfl)
  --> h✝ : x < w_nx ∧ w_word x ≤ y ∧ (w_half ≤ w_word x ∨ y < w_half)
  --> ⊢ ↑(two fun h => (w_pre (4 * x + h) + if h = 0 then w_jump f 1 (w_word x) y % w_unit else w_jump f 1 (w_word x) y / w_unit) + w_scan 4096 (w_pre (4 * x + 2)) h 0 (if w_word x = y then z % 65536 else 65535) q r x (if h = 0 then acc else min acc 60) + if h = 0 then w_probe f h 1 (y / 2) (z / 2) q r acc + w_probe f h 1 (y / 2 + w_half) (z / 2) q r acc else 0) ≤ …
  obtain ⟨hx, lo, s⟩ := ‹_ ∧ _›
  --> hx : x < w_nx;  lo : w_word x ≤ y;  s : w_half ≤ w_word x ∨ y < w_half
  rw [half_eq] at s
  --> s : 2 ^ w_D ≤ w_word x ∨ y < 2 ^ w_D
  have m := (O.half hx le_rfl (O.sort.2.2.2.1 x hx).1).2
  --> m : w_word x < 2 ^ w_D ↔ x < w_mid
  have A := O.pre hx
  --> A : ↑(two fun h => w_pre (4 * x + h)) ≤ ∑ t ∈ range (w_D + 1), layer t (if x < w_mid then 0 else 2 ^ w_D) (w_word x)
  generalize ea : ite (x < w_mid) 0 (2 ^ w_D) = a at A
  --> a : ℕ;  ea : (if x < w_mid then 0 else 2 ^ w_D) = a
  --> A : ↑(two fun h => w_pre (4 * x + h)) ≤ ∑ t ∈ range (w_D + 1), layer t a (w_word x)
  have ha : a / 2 ^ w_D = q / 2 ^ 60 := by
    rw [← y2, top_bit y1, top_bit] <;> split_ifs at ea ⊢ <;> omega
  have B := O.jump (n := w_D) (by omega) ((zero_add _).trans_le hf) (lo.trans_lt y1) y
  --> B : ↑(w_jump f (0 + 1) (w_word x / 2 ^ 0) (y / 2 ^ 0)) ≤ ∑ k ∈ range w_D, layer (0 + k + 1) (w_word x) y
  have C := O.probe (f := f) (y := y / 2) (by omega) le_rfl (by omega) 0 0 z q r acc
  --> C : w_probe f 0 (0 + 1) (y / 2) (z / 2 ^ (0 + 1)) q r acc + w_probe f 0 (0 + 1) (y / 2 + w_half) (z / 2 ^ (0 + 1)) q r acc ≤ ∑ k ∈ range w_D, ties (0 + k + 1) (w_D - k) (y / 2 / 2 ^ k) fun x => w_hit x 0 (0 + k + 1) (z / 2 ^ (0 + k + 1) % 65536) q r
  generalize eu : ite (w_word x = y) (z % 65536) 65535 = u
  --> u : ℕ;  eu : (if w_word x = y then z % 65536 else 65535) = u
  --> ⊢ ↑(two fun h => … + w_scan 4096 (w_pre (4 * x + 2)) h 0 u q r x (if h = 0 then acc else min acc 60) + …) ≤ …
  have E := O.take_le (t := 0) (u := u) (p := (bucket · = x)) hP H ha (lo.trans ey.ge) fun j hj ht e => by
    --> j : ℕ;  hj : j < w_ne;  ht : 0 < span j;  e : bucket j = x
    --> ⊢ w_word x / 2 ^ 0 ≤ key j % 2 ^ (w_D + 1 - 0) ∧ win j 0 0 = q / 2 ^ 60 ∧ (0 = 0 ∧ hull j < u → Sure j 0 q r)
    have R := O.row hj
    --> R : Row j
    obtain ⟨-, b, c, d⟩ := e ▸ R.mem
    --> b : w_word x ≤ key j;  c : key j < w_word (x + 1)
    --> d : key j = w_word x ∧ win j 0 (w_D + 16) % 65536 ≤ hull j ∨ span j = 1 ∧ hull j = 65535
    obtain ⟨k, l⟩ := O.half hx b c
    --> k : key j < 2 ^ (w_D + 1);  l : key j < 2 ^ w_D ↔ x < w_mid
    have := R.last
    --> this : rid j % 256 + span j ≤ min (k_n (rid j / 256) + 1) 180
    have s : win j 0 0 = q / 2 ^ 60 := by
      rw [win, ← bits_div _ (add_zero w_D) (by omega), ← win, ← key, ← y2, top_bit k, top_bit y1]
      --> ⊢ (if key j < 2 ^ w_D then 0 else 1) = if y < 2 ^ w_D then 0 else 1
      split_ifs <;> omega
    refine ⟨by simpa [Nat.mod_eq_of_lt k], s, fun h => R.sure (l := w_D + 16) ht (by omega) s ?_⟩
    --> h : 0 = 0 ∧ hull j < u  ⊢ win j 0 (w_D + 16) < q / 2 ^ (60 - (w_D + 16))
    have := O.key_div j (by omega)
    --> this : win j 0 (w_D + 16) / 65536 = key j
    split_ifs at eu <;> omega
  --> E : layer 0 a (w_word x) + ↑(two fun h => rows (fun j => 0 < span j ∧ bucket j = x) fun x => w_hit x h 0 u q r) ≤ take P (q / 2 ^ 60) 0
  have F (t) := O.take_le (t := t + 1) (u := z / 2 ^ (t + 1) % 65536) (p := (key · % 2 ^ (w_D + 1 - (t + 1)) = y / 2 ^ (t + 1))) hP H ha ey.ge
    fun j hj ht e => ⟨e.ge, by have := (O.row hj).side ht e.ge e.le D; omega, by omega⟩
  --> F : ∀ (t : ℕ), layer (t + 1) a y + ↑(two fun h => rows (fun j => t + 1 < span j ∧ key j % 2 ^ (w_D + 1 - (t + 1)) = y / 2 ^ (t + 1)) fun x => w_hit x h (t + 1) (z / 2 ^ (t + 1) % 65536) q r) ≤ take P (q / 2 ^ 60) (t + 1)
  replace F := sum_le_sum (s := range w_D) fun t _ => (add_le_add (O.layer_add (by split_ifs at ea <;> omega) lo _)
    (Nat.cast_le.2 (Nat.le_add_left ..))).trans (F t)
  --> F : ∑ i ∈ range w_D, (layer (i + 1) a (w_word x) + layer (i + 1) (w_word x) y + ↑((fun h => rows (fun j => i + 1 < span j ∧ key j % 2 ^ (w_D + 1 - (i + 1)) = y / 2 ^ (i + 1)) fun x => w_hit x h (i + 1) (z / 2 ^ (i + 1) % 65536) q r) 0)) ≤ ∑ i ∈ range w_D, take P (q / 2 ^ 60) (i + 1)
  simp only [zero_add, pow_zero, pow_one, Nat.div_one, Nat.div_div_eq_div_mul, ← pow_succ', ties, Nat.add_sub_add_right, sum_add_distrib] at B C F
  --> B : ↑(w_jump f 1 (w_word x) y) ≤ ∑ x_1 ∈ range w_D, layer (x_1 + 1) (w_word x) y
  --> C : w_probe f 0 1 (y / 2) (z / 2) q r acc + w_probe f 0 1 (y / 2 + w_half) (z / 2) q r acc ≤ ∑ k ∈ range w_D, rows (fun j => k + 1 < span j ∧ key j % 2 ^ (w_D - k) = y / 2 ^ (k + 1)) fun x => w_hit x 0 (k + 1) (z / 2 ^ (k + 1) % 65536) q r
  --> F : ∑ x_1 ∈ range w_D, layer (x_1 + 1) a (w_word x) + ∑ x_1 ∈ range w_D, layer (x_1 + 1) (w_word x) y + ∑ x ∈ range w_D, ↑(rows (fun j => x + 1 < span j ∧ key j % 2 ^ (w_D - x) = y / 2 ^ (x + 1)) fun x_1 => w_hit x_1 0 (x + 1) (z / 2 ^ (x + 1) % 65536) q r) ≤ …
  simp only [two, one_ne_zero, if_true, if_false] at A E ⊢
  --> A : ↑(w_pre (4 * x + 1) * w_unit + w_pre (4 * x + 0)) ≤ ∑ t ∈ range (w_D + 1), layer t a (w_word x)
  --> E : layer 0 a (w_word x) + ↑((rows … fun x => w_hit x 1 0 u q r) * w_unit + rows (fun j => 0 < span j ∧ bucket j = x) fun x => w_hit x 0 0 u q r) ≤ take P (q / 2 ^ 60) 0
  --> ⊢ ↑((w_pre (4 * x + 1) + w_jump f 1 (w_word x) y / w_unit + w_scan 4096 (w_pre (4 * x + 2)) 1 0 u q r x (min acc 60) + 0) * w_unit + (w_pre (4 * x + 0) + w_jump f 1 (w_word x) y % w_unit + w_scan 4096 (w_pre (4 * x + 2)) 0 0 u q r x acc + (w_probe f 0 1 (y / 2) (z / 2) q r acc + w_probe f 0 1 (y / 2 + w_half) (z / 2) q r acc))) ≤ …
  rw [sum_range_succ'] at A ⊢
  --> A : … ≤ ∑ k ∈ range w_D, layer (k + 1) a (w_word x) + layer 0 a (w_word x)
  --> ⊢ … ≤ ∑ k ∈ range w_D, take P (q / 2 ^ 60) (k + 1) + take P (q / 2 ^ 60) 0
  grw [C, scan_le, scan_le]
  --> ⊢ ↑(((… + rows (fun i => 0 < span i ∧ bucket i = x) fun x => w_hit x 1 0 u q r) + 0) * w_unit + ((… + rows (fun i => 0 < span i ∧ bucket i = x) fun x => w_hit x 0 0 u q r) + ∑ k ∈ range w_D, rows (fun j => k + 1 < span j ∧ key j % 2 ^ (w_D - k) = y / 2 ^ (k + 1)) fun x => w_hit x 0 (k + 1) (z / 2 ^ (k + 1) % 65536) q r)) ≤ …
  rw [← Nat.div_add_mod (w_jump ..) w_unit] at B
  --> B : ↑(w_unit * (w_jump f 1 (w_word x) y / w_unit) + w_jump f 1 (w_word x) y % w_unit) ≤ …
  push_cast at A B E ⊢
  --> A : ↑(w_pre (4 * x + 1)) * ↑w_unit + ↑(w_pre (4 * x + 0)) ≤ …
  --> B : ↑w_unit * ↑(w_jump f 1 (w_word x) y / w_unit) + ↑(w_jump f 1 (w_word x) y % w_unit) ≤ …
  --> E : layer 0 a (w_word x) + (↑… * ↑w_unit + ↑(rows … fun x => w_hit x 0 0 u q r)) ≤ take P (q / 1152921504606846976) 0
  --> ⊢ (long)
  linarith

theorem take_total : ∑ t ∈ range (w_D + 1), (take P 0 t + take P 1 t) ≤ sc * ∑ i ∈ range 180, zt ^ (i + 1) * P i 0 := by
  have z := O.worth_nonneg hP
  --> z : ∀ (v i : ℕ), 0 ≤ worth P v i
  let g (y) := worth P (y / 256) (y % 256)
  let G (e) := ∑ t ∈ range (w_entry e 2 / 67108864 % 64), g (w_id e + t)
  have a (e) (h : e ≤ w_ne) : ∑ e ∈ range e, G e ≤ ∑ y ∈ range (w_id e), g y := by
    induction e with
    --> h : 0 ≤ w_ne  ⊢ ∑ e ∈ range 0, G e ≤ ∑ y ∈ range (w_id 0), g y
    | zero => exact (sum_range_zero _).trans_le (sum_nonneg fun _ _ => z ..)
    | succ e ih =>
      --> ih : e ≤ w_ne → ∑ e ∈ range e, G e ≤ ∑ y ∈ range (w_id e), g y;  h : e + 1 ≤ w_ne
      --> ⊢ ∑ e ∈ range (e + 1), G e ≤ ∑ y ∈ range (w_id (e + 1)), g y
      grw [sum_range_succ, ih (by omega), ← sum_range_add]
      --> ⊢ ∑ x ∈ range (w_id e + w_entry e 2 / 67108864 % 64), g x ≤ ∑ y ∈ range (w_id (e + 1)), g y
      exact sum_le_sum_of_subset_of_nonneg (range_mono (ite_ne_right_iff.1 ((O.sort.2.2.1 e h).1.trans_ne one_ne_zero)).1.1) fun _ _ _ => z ..
  calc _ ≤ ∑ j ∈ range w_ne, G (w_sort j % 67108864) := by
        simp only [take, ← sum_add_distrib]
        --> ⊢ ∑ t ∈ range (w_D + 1), ∑ x ∈ range w_ne, ((if t < span x ∧ win x t 0 = 0 then worth P (rid x / 256) (rid x % 256 + t) else 0) + if t < span x ∧ win x t 0 = 1 then worth P (rid x / 256) (rid x % 256 + t) else 0) ≤ …
        refine sum_comm.trans_le (sum_le_sum fun j hj => ?_)
        --> j : ℕ;  hj : j ∈ range w_ne
        --> ⊢ ∑ x ∈ range (w_D + 1), ((if x < span j ∧ win j x 0 = 0 then worth P (rid j / 256) (rid j % 256 + x) else 0) + if x < span j ∧ win j x 0 = 1 then worth P (rid j / 256) (rid j % 256 + x) else 0) ≤ G (w_sort j % 67108864)
        obtain ⟨-, -, -, a, -, b, -⟩ := O.row (mem_range.1 hj)
        --> a : span j ≤ w_D + 1;  b : rid j % 256 + span j ≤ min (k_n (rid j / 256) + 1) 180
        --> mem✝ : bucket j < w_nx ∧ w_word (bucket j) ≤ key j ∧ key j < w_word (bucket j + 1) ∧ (key j = w_word (bucket j) ∧ win j 0 (w_D + 16) % 65536 ≤ hull j ∨ span j = 1 ∧ hull j = 65535)
        simp only [G, g]
        --> ⊢ … ≤ ∑ x ∈ range (w_entry (w_sort j % 67108864) 2 / 67108864 % 64), worth P ((w_id (w_sort j % 67108864) + x) / 256) ((w_id (w_sort j % 67108864) + x) % 256)
        rw [← w_row, ← span, ← rid, eventually_constant_sum (fun t h => by simp [h.not_gt]) a]
        --> ⊢ ∑ k ∈ range (span j), ((if k < span j ∧ win j k 0 = 0 then worth P (rid j / 256) (rid j % 256 + k) else 0) + if k < span j ∧ win j k 0 = 1 then worth P (rid j / 256) (rid j % 256 + k) else 0) ≤ ∑ x ∈ range (span j), worth P ((rid j + x) / 256) ((rid j + x) % 256)
        refine sum_le_sum fun t ht => ?_
        --> t : ℕ;  ht : t ∈ range (span j)
        --> ⊢ ((if t < span j ∧ win j t 0 = 0 then worth P (rid j / 256) (rid j % 256 + t) else 0) + if t < span j ∧ win j t 0 = 1 then worth P (rid j / 256) (rid j % 256 + t) else 0) ≤ worth P ((rid j + t) / 256) ((rid j + t) % 256)
        rw [mem_range] at ht
        --> ht : t < span j
        rw [show (rid j + t) / 256 = rid j / 256 by omega, show (rid j + t) % 256 = rid j % 256 + t by omega]
        --> ⊢ … ≤ worth P (rid j / 256) (rid j % 256 + t)
        split_ifs <;> first | omega | simp [z]
    _ ≤ ∑ e ∈ range w_ne, G e := by
        rw [← sum_image (f := G) (g := (w_sort · % 67108864)) fun i hi j hj e =>
          O.row_mono.injOn (mem_range.1 hi) (mem_range.1 hj) (congrArg (w_entry · 2) e)]
        --> ⊢ ∑ x ∈ image (fun x => w_sort x % 67108864) (range w_ne), G x ≤ ∑ e ∈ range w_ne, G e
        exact sum_le_sum_of_subset_of_nonneg (image_subset_iff.2 fun j hj => mem_range.2 (O.sort.2.2.1 j (mem_range.1 hj)).2.1)
          fun _ _ _ => sum_nonneg fun _ _ => z ..
    _ ≤ ∑ x ∈ range k_size ×ˢ range 180, worth P x.1 x.2 := by
        grw [a _ le_rfl]
        --> ⊢ ∑ y ∈ range (w_id w_ne), g y ≤ ∑ x ∈ range k_size ×ˢ range 180, worth P x.1 x.2
        refine (sum_image (f := fun x : ℕ × ℕ => worth P x.1 x.2) (g := fun y => (y / 256, y % 256))
          fun _ _ _ _ e => by simp only [Prod.mk.injEq] at e; omega).ge.trans ?_
        --> ⊢ ∑ x ∈ image (fun y => (y / 256, y % 256)) (range (w_id w_ne)), worth P x.1 x.2 ≤ …
        rw [← sum_filter_of_ne (p := (· ∈ range k_size ×ˢ range 180)) fun x _ h => by simpa using (ite_ne_right_iff.1 h).1]
        --> ⊢ ∑ x ∈ … with x ∈ range k_size ×ˢ range 180, worth P x.1 x.2 ≤ …
        exact sum_le_sum_of_subset_of_nonneg (fun _ h => (mem_filter.1 h).2) fun _ _ _ => z ..
    _ ≤ _ := by
        rw [sum_product_right, mul_sum]
        --> ⊢ ∑ y ∈ range 180, ∑ x ∈ range k_size, worth P (x, y).1 (x, y).2 ≤ ∑ i ∈ range 180, sc * (zt ^ (i + 1) * P i 0)
        refine sum_le_sum fun i hi => ?_
        --> i : ℕ;  hi : i ∈ range 180
        --> ⊢ ∑ x ∈ range k_size, worth P (x, i).1 (x, i).2 ≤ sc * (zt ^ (i + 1) * P i 0)
        rw [sum_congr rfl fun v hv => (worth.eq_1 ..).trans (if_pos ⟨mem_range.1 hv, mem_range.1 hi⟩), ← mul_sum, ← mul_assoc]
        --> ⊢ (sc * zt ^ (i + 1) * ∑ i_1 ∈ range k_size, if w_from i_1 ≤ i then share (P i) (if i < w_turn i_1 then 0 else 1) i_1 else 0) ≤ sc * zt ^ (i + 1) * P i 0
        exact mul_le_mul_of_nonneg_left (O.total (hP i) i) (mul_pos O.sc_pos (pow_pos O.z_pos _)).le

end Ok
end
end Hen.Wt
end

section -- W.Less
/-! The corrections at the oldest symbols, and the bound `w_less`. -/

namespace Hen.Wt
open Numerics Finset

structure Low (l w a b c d : ℕ) : Prop where
  lt : b < 2 ^ 60 ∧ d < 2 ^ 60
  lo : 2 ^ 60 * a + b ≤ 2 ^ 120 * wpos l (w % 2 ^ l)
  hi : 2 ^ 60 * c + d ≤ 2 ^ 120 * (1 - wpos l (w % 2 ^ l))

variable {len l w a b c d f j q r x y : ℕ} {X : ℝ}

theorem limb_lt (h : 2 ^ 60 * a + b ≤ 2 ^ 120 * X) (k : X < 1) : a < 2 ^ 60 := by rify; /-> ⊢ ↑a < 2 ^ 60 -/ linarith [b.cast_nonneg (α := ℝ)]

theorem Low.step (h : Low (l + 1) w a b c d) (hx : (if a < c then b else if c < a then d else 0) = x)
    (hy : (if a < c then d else b) = y) (hq : 2 * min a c + x / 576460752303423488 = q) (hr : x % 576460752303423488 * 2 = r) :
    2 ^ 60 * q + r ≤ 2 ^ 120 * wpos l (w % 2 ^ l) ∧ (¬max a c < 576460752303423488 →
      2 * (w / 2 ^ (l + 1)) + (if a < c then 0 else 1) = w / 2 ^ l ∧
      Low l w q r (2 * (max a c % 576460752303423488) + y / 576460752303423488) (y % 576460752303423488 * 2)) := by
  obtain ⟨lt, lo, hi⟩ := h
  --> lt : b < 2 ^ 60 ∧ d < 2 ^ 60;  lo : 2 ^ 60 * ↑a + ↑b ≤ 2 ^ 120 * wpos (l + 1) (w % 2 ^ (l + 1))
  --> hi : 2 ^ 60 * ↑c + ↑d ≤ 2 ^ 120 * (1 - wpos (l + 1) (w % 2 ^ (l + 1)))
  rw [wpos_mod] at lo hi
  --> lo : 2 ^ 60 * ↑a + ↑b ≤ 2 ^ 120 * if w.testBit l = true then 1 - wpos l (w % 2 ^ l) / 2 else wpos l (w % 2 ^ l) / 2
  --> hi : 2 ^ 60 * ↑c + ↑d ≤ 2 ^ 120 * (1 - if w.testBit l = true then 1 - wpos l (w % 2 ^ l) / 2 else wpos l (w % 2 ^ l) / 2)
  have A : 2 ^ 60 * q + r ≤ 2 ^ 120 * wpos l (w % 2 ^ l) := by
    have : 2 ^ 60 * q + r ≤ 2 * (2 ^ 60 * a + b) ∧ 2 ^ 60 * q + r ≤ 2 * (2 ^ 60 * c + d) := by clear hy; split_ifs at hx <;> omega
    rify at this
    --> this : 2 ^ 60 * ↑q + ↑r ≤ 2 * (2 ^ 60 * ↑a + ↑b) ∧ 2 ^ 60 * ↑q + ↑r ≤ 2 * (2 ^ 60 * ↑c + ↑d)
    split_ifs at lo hi <;> linarith
  refine ⟨A, fun h => ?_⟩
  --> h : ¬max a c < 576460752303423488
  --> ⊢ (2 * (w / 2 ^ (l + 1)) + if a < c then 0 else 1) = w / 2 ^ l ∧ Low l w q r (2 * (max a c % 576460752303423488) + y / 576460752303423488) (y % 576460752303423488 * 2)
  generalize hu : 2 * (max a c % 576460752303423488) + y / 576460752303423488 = u, hv : y % 576460752303423488 * 2 = v
  --> u v : ℕ;  hu : 2 * (max a c % 576460752303423488) + y / 576460752303423488 = u
  --> hv : y % 576460752303423488 * 2 = v
  --> ⊢ (2 * (w / 2 ^ (l + 1)) + if a < c then 0 else 1) = w / 2 ^ l ∧ Low l w q r u v
  have B : 2 ^ 120 + 2 ^ 60 * u + v ≤ 2 * if a < c then 2 ^ 60 * c + d else 2 ^ 60 * a + b := by
    clear hx hq hr; split_ifs at hy ⊢ <;> omega
  have C : (if a < c then 0 else 1) = (w.testBit l).toNat ∧ 2 ^ 60 * u + v ≤ 2 ^ 120 * (1 - wpos l (w % 2 ^ l)) := by
    have p : (0 : ℝ) ≤ 2 ^ 60 * u + v := by positivity
    split_ifs at B ⊢ <;> rify at B <;> split_ifs at lo hi with e <;>
      first | exact False.elim (by linarith only [p, B, lo, hi, (wpos_mem w l).2]) | exact ⟨by simp [e], by linarith only [B, lo, hi]⟩
  rw [C.1, Nat.toNat_testBit, ← div_two, Nat.div_add_mod]
  --> ⊢ w / 2 ^ l = w / 2 ^ l ∧ Low l w q r u v
  exact ⟨rfl, by clear * - hr hv; omega, A, C.2⟩

noncomputable def subSum (g : ℕ → ℝ) (u : ℕ) : ℝ := g u + ∑ v ∈ Eig.kids u, if h : u < v ∧ v < k_size then subSum g v else 0
termination_by k_size - u

def Under (x i q r : ℕ) : Prop := bits x i 0 = q / 2 ^ 60 ∧ bits x i 120 < 2 ^ 60 * q + r

theorem heir_top (e : w_heir x = y) (h : y ≠ 0) : top x = top y := by
  obtain ⟨u, e⟩ : ∃ u, w_same u x = y := by
    rw [w_heir] at e
    --> e : (if k_len x < 22 then 0 else max (w_same (k_kid x 0) x) (w_same (k_kid x 1) x)) = y
    split_ifs at e
    --> h✝ : k_len x < 22;  e : 0 = y
    · omega
    --> h✝ : ¬k_len x < 22;  e : max (w_same (k_kid x 0) x) (w_same (k_kid x 1) x) = y
    rcases max_eq_iff.1 e with e | e <;> exact ⟨_, e.1⟩
  rw [w_same] at e
  --> e : (if k_hi u 2 = k_hi x 2 ∧ k_hi u 1 = k_hi x 1 ∧ k_hi u 0 = k_hi x 0 then u else 0) = y
  split_ifs at e with c
  --> c : k_hi u 2 = k_hi x 2 ∧ k_hi u 1 = k_hi x 1 ∧ k_hi u 0 = k_hi x 0;  e : u = y
  · simp only [← e, top, kHi, c]
  --> c : ¬(k_hi u 2 = k_hi x 2 ∧ k_hi u 1 = k_hi x 1 ∧ k_hi u 0 = k_hi x 0);  e : 0 = y
  · omega

namespace Ok
variable (O : Ok)
include O

theorem zpow (hl : len < 208) : zt ^ len ≤ w_zpow len := by
  have := (O.pow.2.1 (len + 232) (by omega)).2
  --> this : w_zr (len + 232) * 1237940039285380274899124224 ≤ w_z90 (len + 232) + 1
  rw [w_zr, if_neg (by omega), if_neg (by omega), Nat.add_sub_cancel, e_z_eq] at this
  --> this : zt ^ len * 2 ^ (len * 5 / 9) * 1237940039285380274899124224 ≤ w_z90 (len + 232) + 1
  rw [w_zpow, le_div_iff₀ (by positivity), pow_add]
  --> ⊢ zt ^ len * (2 ^ (len * 5 / 9) * 2 ^ 90) ≤ w_z90 (len + 232) + 1
  linarith

theorem lift {C : ℕ → Prop} (h : Mass eMu C X) (i : ℕ) (T : ℕ → Prop) (hT : ∀ v < k_size, T v → i ≤ k_n v → C v)
    (up : ∀ v < k_size, v ≠ 0 → w_gift v ≠ 0 → top (k_par v) = top v → T v → T (k_par v)) :
    ∃ Q, Pot Q ∧ Q 0 ≤ X + ∑ v ∈ range k_size, (if k_n v < i then w_spare v / 2 ^ 60 else 0 : ℝ) ∧ ∀ v < k_size, T v → i ≤ k_n v → wMu v ≤ Q v := by
  classical
  obtain ⟨P, a, h⟩ := h
  --> P : ℕ → ℝ;  a : P 0 ≤ X;  h : ∀ u < k_size, 0 ≤ P u ∧ kidSum P u ≤ P u ∧ (C u → eMu u ≤ P u)
  let g (v) : ℝ := if k_n v < i then w_spare v / 2 ^ 60 else 0
  let G (v) : ℝ := if T v then w_gift v / 2 ^ 60 else 0
  have e (u) : subSum g u = g u + ∑ v ∈ Eig.kids u, subSum g v := by
    rw [subSum]
    --> ⊢ (g u + ∑ v ∈ Eig.kids u, if h : u < v ∧ v < k_size then subSum g v else 0) = g u + ∑ v ∈ Eig.kids u, subSum g v
    exact congrArg _ (sum_congr rfl fun v hv => dif_pos (by obtain ⟨a, b, rfl⟩ := Eig.mem_kids.1 hv; /-> v : ℕ;  a : v < k_size;  b : v ≠ 0;  hv : v ∈ Eig.kids (k_par v)  ⊢ k_par v < v ∧ v < k_size -/ exact ⟨(O.K.par v a b).1, a⟩))
  have p := Eig.tree_down O.K (p := (0 ≤ subSum g ·)) fun u _ k => e u ▸ add_nonneg (by simp only [g]; positivity) (sum_nonneg k)
  --> p : ∀ u < k_size, 0 ≤ subSum g u
  have s (v) (hv : v < k_size) (t : T v) (k : i ≤ k_n v) : wMu v ≤ P v + subSum g v + G v := by
    simp only [wMu_eq, G, if_pos t]
    --> ⊢ eMu v + ↑(w_gift v) / 2 ^ 60 ≤ P v + subSum g v + ↑(w_gift v) / 2 ^ 60
    linarith only [(h v hv).2.2 (hT v hv t k), p v hv]
  refine ⟨fun v => min (wMu v) (P v + subSum g v + G v), fun v hv => ?_, ?_, fun v hv t k => le_min le_rfl (s v hv t k)⟩
  swap
  --> ⊢ (fun v => min (wMu v) (P v + subSum g v + G v)) 0 ≤ …
  · refine min_le_of_right_le ?_
    --> ⊢ P 0 + subSum g 0 + G 0 ≤ X + ∑ v ∈ range k_size, if k_n v < i then ↑(w_spare v) / 2 ^ 60 else 0
    rw [show G 0 = 0 by simp [G, w_gift.eq_1 0], add_zero]
    --> ⊢ P 0 + subSum g 0 ≤ X + ∑ v ∈ range k_size, if k_n v < i then ↑(w_spare v) / 2 ^ 60 else 0
    exact add_le_add a (Eig.tree_le O.K fun u _ => (e u).le)
  --> v : ℕ;  hv : v < k_size
  --> ⊢ 0 ≤ (fun v => min (wMu v) (P v + subSum g v + G v)) v ∧ kidSum (fun v => min (wMu v) (P v + subSum g v + G v)) v ≤ (fun v => min (wMu v) (P v + subSum g v + G v)) v
  have m := (kidSum_mono (fun u => min_le_left _ (P u + subSum g u + G u)) v).trans (O.fits hv)
  --> m : kidSum (fun u => min (wMu u) (P u + subSum g u + G u)) v ≤ wMu v
  refine ⟨le_min (wMu_nonneg v) (add_nonneg (add_nonneg (h v hv).1 (p v hv)) (by simp only [G]; positivity)), le_min m ?_⟩
  --> ⊢ kidSum (fun v => min (wMu v) (P v + subSum g v + G v)) v ≤ P v + subSum g v + G v
  by_cases! c : T v ∧ i ≤ k_n v
  --> c : T v ∧ i ≤ k_n v
  · exact m.trans (s v hv c.1 c.2)
  --> c : T v → k_n v < i
  have z : 0 ≤ G v + g v := by simp only [G, g]; /-> ⊢ 0 ≤ (if T v then ↑(w_gift v) / 2 ^ 60 else 0) + if k_n v < i then ↑(w_spare v) / 2 ^ 60 else 0 -/ positivity
  have k : ∑ u ∈ Eig.kids v, G u ≤ ∑ u ∈ Eig.kids v, if w_heir v = u then G v + g v else 0 := sum_le_sum fun u hu => by
    --> u : ℕ;  hu : u ∈ Eig.kids v  ⊢ G u ≤ if w_heir v = u then G v + g v else 0
    obtain ⟨a, b, rfl⟩ := Eig.mem_kids.1 hu
    --> a : u < k_size;  b : u ≠ 0;  hv : k_par u < k_size
    --> m : kidSum (fun u => min (wMu u) (P u + subSum g u + G u)) (k_par u) ≤ wMu (k_par u)
    --> c : T (k_par u) → k_n (k_par u) < i;  z : 0 ≤ G (k_par u) + g (k_par u);  hu : u ∈ Eig.kids (k_par u)
    --> ⊢ G u ≤ if w_heir (k_par u) = u then G (k_par u) + g (k_par u) else 0
    by_cases! d : ¬T u ∨ w_gift u = 0
    --> d : ¬T u ∨ w_gift u = 0
    · exact le_trans (by rcases d with d | d <;> simp [G, d]) (ite_nonneg z le_rfl)
    --> d : T u ∧ w_gift u ≠ 0
    have f := w_gift.eq_1 u
    --> f : w_gift u = if u = 0 then 0 else w_will u (k_par u) (w_gift (min (k_par u) (u - 1)))
    rw [if_neg b, min_eq_left (Nat.le_sub_one_of_lt (O.K.par u a b).1), w_will] at f
    --> f : w_gift u = if w_heir (k_par u) = u then w_gift (k_par u) + w_spare (k_par u) else 0
    have k := (ite_ne_right_iff.1 (f ▸ d.2)).1
    --> k : w_heir (k_par u) = u
    have t := up u a b d.2 (heir_top k b) d.1
    --> t : T (k_par u)
    simp only [G, g, f, k, t, d.1, c t, if_true, Nat.cast_add, add_div, le_rfl]
  have b := (h v hv).2.1
  --> b : kidSum P v ≤ P v
  refine (kidSum_mono (fun u => min_le_right ..) v).trans ?_
  --> ⊢ kidSum (fun v => P v + subSum g v + G v) v ≤ P v + subSum g v + G v
  simp only [Eig.kidSum_eq O.K hv, sum_add_distrib, sum_ite_eq, e v] at k b ⊢
  --> k : ∑ u ∈ Eig.kids v, G u ≤ if w_heir v ∈ Eig.kids v then G v + g v else 0
  --> b : ∑ v ∈ Eig.kids v, P v ≤ P v
  --> ⊢ ∑ x ∈ Eig.kids v, P x + ∑ x ∈ Eig.kids v, subSum g x + ∑ x ∈ Eig.kids v, G x ≤ P v + (g v + ∑ x ∈ Eig.kids v, subSum g x) + G v
  split_ifs at k <;> linarith only [k, b, z]

theorem debt : ∑ i ∈ range 180, zt ^ (i + 1) * ∑ v ∈ range k_size, (if k_n v < i then w_spare v / 2 ^ 60 else 0 : ℝ) ≤ w_debt / (1 - zt) / 2 ^ 60 := by
  simp only [mul_sum, w_debt, sum_div]
  --> ⊢ (∑ x ∈ range 180, ∑ i ∈ range k_size, zt ^ (x + 1) * if k_n i < x then ↑(w_spare i) / 2 ^ 60 else 0) ≤ ∑ i ∈ range k_size, (if w_spare i = 0 then 0 else ↑(w_spare i) * w_zpow (k_n i + 2)) / (1 - zt) / 2 ^ 60
  refine sum_comm.trans_le (sum_le_sum fun v hv => ?_)
  --> v : ℕ;  hv : v ∈ range k_size
  --> ⊢ (∑ x ∈ range 180, zt ^ (x + 1) * if k_n v < x then ↑(w_spare v) / 2 ^ 60 else 0) ≤ (if w_spare v = 0 then 0 else ↑(w_spare v) * w_zpow (k_n v + 2)) / (1 - zt) / 2 ^ 60
  split
  --> h✝ : w_spare v = 0
  --> ⊢ (∑ x ∈ range 180, zt ^ (x + 1) * if k_n v < x then ↑(w_spare v) / 2 ^ 60 else 0) ≤ 0 / (1 - zt) / 2 ^ 60
  · simp [*]
  --> h✝ : ¬w_spare v = 0  ⊢ … ≤ ↑(w_spare v) * w_zpow (k_n v + 2) / (1 - zt) / 2 ^ 60
  have z := O.z_pos
  --> z : 0 < zt
  have l : zt < 1 := e_z_eq ▸ O.pow.1.2
  have := sub_pos.2 l
  --> this : 0 < 1 - zt
  grw [← O.zpow (by have := O.K.n_le v (mem_range.1 hv); omega), pow_succ' zt, ← mul_assoc, mul_div_assoc _ (zt ^ _),
    ← geom_sum_Ico_le_of_lt_one (n := 180) z.le l]
  --> ⊢ … ≤ (↑(w_spare v) * zt * ∑ i ∈ Ico (k_n v + 1) 180, zt ^ i) / 2 ^ 60
  rw [show Ico (k_n v + 1) 180 = (range 180).filter (k_n v < ·) by ext; simp [and_comm], sum_filter, mul_sum, sum_div]
  --> ⊢ … ≤ ∑ i ∈ range 180, (↑(w_spare v) * zt * if k_n v < i then zt ^ i else 0) / 2 ^ 60
  exact sum_le_sum fun i _ => le_of_eq (by split <;> ring)

theorem gap (h : Mass eMu (fun u => j ≤ k_len u ∧ k_word u % 2 ^ j = x ∧ ∀ σ, KIn σ u → ucmp σ w l 1 = -1) X) (hj : j < 40)
    (e : 2 ^ 60 * q + r ≤ 2 ^ 120 * wpos l (w % 2 ^ l)) : zt ^ j * two (w_gap · j x q r) ≤ sc * X := by
  have z := O.z_pos
  --> z : 0 < zt
  have s := O.sc_pos
  --> s : 0 < sc
  simp only [two, w_gap, Nat.reduceDiv, Nat.sub_zero, mul_one]
  --> ⊢ zt ^ j * ↑((if w_walk j x < k_size ∧ k_len (w_walk j x) = j ∧ k_word (w_walk j x) = x ∧ w_gift (w_walk j x) = 0 then w_desc 64 1 (192 + j) 0 0 q r (w_walk j x) else 0) * w_unit + if w_walk j x < k_size ∧ k_len (w_walk j x) = j ∧ k_word (w_walk j x) = x ∧ w_gift (w_walk j x) = 0 then w_desc 64 0 (192 + j) 0 0 q r (w_walk j x) else 0) ≤ sc * X
  generalize w_walk j x = v
  --> v : ℕ
  --> ⊢ zt ^ j * ↑((if v < k_size ∧ k_len v = j ∧ k_word v = x ∧ w_gift v = 0 then w_desc 64 1 (192 + j) 0 0 q r v else 0) * w_unit + if v < k_size ∧ k_len v = j ∧ k_word v = x ∧ w_gift v = 0 then w_desc 64 0 (192 + j) 0 0 q r v else 0) ≤ sc * X
  split
  swap; obtain ⟨P, a, h⟩ := h; /-> h✝ : ¬(v < k_size ∧ k_len v = j ∧ k_word v = x ∧ w_gift v = 0);  P : ℕ → ℝ;  a : P 0 ≤ X;  h : ∀ u < k_size, 0 ≤ P u ∧ kidSum P u ≤ P u ∧ (… u → eMu u ≤ P u)  ⊢ zt ^ j * ↑(0 * w_unit + 0) ≤ sc * X -/ simpa [s] using (h 0 O.K.pos).1.trans a
  --> h✝ : v < k_size ∧ k_len v = j ∧ k_word v = x ∧ w_gift v = 0
  --> ⊢ zt ^ j * ↑(w_desc 64 1 (192 + j) 0 0 q r v * w_unit + w_desc 64 0 (192 + j) 0 0 q r v) ≤ sc * X
  obtain ⟨hv, rfl, rfl, g⟩ := ‹_ ∧ _›
  --> hv : v < k_size;  hj : k_len v < 40;  g : w_gift v = 0
  --> h : Mass eMu (fun u => k_len v ≤ k_len u ∧ k_word u % 2 ^ k_len v = k_word v ∧ …) X
  --> h✝ : v < k_size ∧ k_len v = k_len v ∧ k_word v = k_word v ∧ w_gift v = 0
  --> ⊢ zt ^ k_len v * ↑(w_desc 64 1 (192 + k_len v) 0 0 q r v * w_unit + w_desc 64 0 (192 + k_len v) 0 0 q r v) ≤ sc * X
  obtain ⟨P, hP, a, h⟩ := O.lift h 0 (fun u => k_len v ≤ k_len u ∧ k_word u % 2 ^ k_len v = k_word v ∧ Under (top u) 0 q r)
    (fun u hu ⟨c, d, k⟩ n => ⟨c, d, fun σ hσ => by
      --> u : ℕ;  hu : u < k_size
      --> x✝ : k_len v ≤ k_len u ∧ k_word u % 2 ^ k_len v = k_word v ∧ Under (top u) 0 q r;  n : 0 ≤ k_n u
      --> c : k_len v ≤ k_len u;  d : k_word u % 2 ^ k_len v = k_word v;  k : Under (top u) 0 q r;  σ : ℤ → Bool
      --> hσ : KIn σ u  ⊢ ucmp σ w l 1 = -1
      simpa [ori] using Below.ucmp ⟨n, k.1, k.2⟩ (O.K.n_le u hu) hσ (by rwa [if_pos (limb_lt e (wpos_mem w l).2)])⟩)
    fun u hu h0 k t ⟨a, b, c⟩ => by
      --> u : ℕ;  hu : u < k_size;  h0 : u ≠ 0;  k : w_gift u ≠ 0;  t : top (k_par u) = top u
      --> x✝ : k_len v ≤ k_len u ∧ k_word u % 2 ^ k_len v = k_word v ∧ Under (top u) 0 q r
      --> a : k_len v ≤ k_len u;  b : k_word u % 2 ^ k_len v = k_word v;  c : Under (top u) 0 q r
      --> ⊢ k_len v ≤ k_len (k_par u) ∧ k_word (k_par u) % 2 ^ k_len v = k_word v ∧ Under (top (k_par u)) 0 q r
      obtain ⟨-, d, -, f, -⟩ := Eig.par_spec O.K hu h0
      --> d : k_len u = k_len (k_par u) + 1;  f : k_word u % 2 ^ k_len (k_par u) = k_word (k_par u)
      have : k_len u ≠ k_len v := fun e => k (by rwa [Eig.node_unique O.K hu hv e (by rw [← b, ← e, Nat.mod_eq_of_lt (O.K.word_lt u hu)])])
      exact ⟨by omega, by rw [← f, Nat.mod_mod_of_dvd _ (pow_dvd_pow 2 (by omega)), b], t ▸ c⟩
  --> P : ℕ → ℝ;  hP : Pot P
  --> a : P 0 ≤ X + ∑ v ∈ range k_size, if k_n v < 0 then ↑(w_spare v) / 2 ^ 60 else 0
  --> h : ∀ v_1 < k_size, k_len v ≤ k_len v_1 ∧ k_word v_1 % 2 ^ k_len v = k_word v ∧ Under (top v_1) 0 q r → 0 ≤ k_n v_1 → wMu v_1 ≤ P v_1
  simp only [Nat.not_lt_zero, if_false, sum_const_zero, add_zero] at a
  --> a : P 0 ≤ X
  have b (v) (hv : v < k_size) : P v ≤ X := by
    induction v using Nat.strong_induction_on with | _ v ih
    --> ih : ∀ m < v, m < k_size → P m ≤ X
    obtain rfl | h0 := eq_or_ne v 0
    --> hj : k_len v < 40;  g : w_gift v = 0
    --> h : ∀ v_1 < k_size, k_len v ≤ k_len v_1 ∧ k_word v_1 % 2 ^ k_len v = k_word v ∧ Under (top v_1) 0 q r → 0 ≤ k_n v_1 → wMu v_1 ≤ P v_1
    --> ih : ∀ m < 0, m < k_size → P m ≤ X;  hv : 0 < k_size  ⊢ P 0 ≤ X
    · exact a
    --> h0 : v ≠ 0
    have p := (O.K.par v hv h0).1
    --> p : k_par v < v
    grw [← ih _ p (p.trans hv), ← (hP _ (p.trans hv)).2, Eig.kidSum_eq O.K (p.trans hv)]
    --> ⊢ P v ≤ ∑ v ∈ Eig.kids (k_par v), P v
    exact single_le_sum (fun u hu => (hP u (Eig.mem_kids.1 hu).1).1) (Eig.mem_kids.2 ⟨hv, h0, rfl⟩)
  grw [← two.eq_1 (w_desc 64 · _ 0 0 q r v), O.desc hv hP (by omega) (fun u hu c d k => h u hu ⟨c, d, k.2, k.3⟩ k.1)
    le_rfl (Nat.mod_eq_of_lt (O.K.word_lt v hv)) (by omega), w_zr, if_neg (by omega), if_pos (by omega), e_z_eq,
    Nat.add_sub_cancel_left, share, if_pos rfl, min_le_right, b v hv]
  --> ⊢ zt ^ k_len v * (sc * (1 / zt ^ k_len v) * X) ≤ sc * X
  exact le_of_eq (by field_simp)

theorem hole {B : ℕ → ℝ} (hB : ∀ l < len, Mass eMu (fun u => len - 1 - l ≤ k_len u ∧ k_word u % 2 ^ (len - 1 - l) = w / 2 ^ (l + 1) ∧
    ∀ σ, KIn σ u → ucmp σ w l 1 = -1) (B l)) (h : Low l w a b c d) (e : j + l = len ∧ f ≤ l ∧ j + f ≤ 40) :
    zt ^ len * two (w_hole f · j (w / 2 ^ l) a b c d) ≤ sc * ∑ i ∈ range l, zt ^ (i + 1) * B i := by
  have p (i) (hi : i < len) : 0 ≤ sc * (zt ^ (i + 1) * B i) := by
    obtain ⟨P, a, h⟩ := hB i hi
    --> h✝ : Low l w a✝ b c d;  P : ℕ → ℝ;  a : P 0 ≤ B i
    --> h : ∀ u < k_size, 0 ≤ P u ∧ kidSum P u ≤ P u ∧ ((fun u => len - 1 - i ≤ k_len u ∧ k_word u % 2 ^ (len - 1 - i) = w / 2 ^ (i + 1) ∧ ∀ (σ : ℤ → Bool), KIn σ u → ucmp σ w i 1 = -1) u → eMu u ≤ P u)
    exact mul_nonneg O.sc_pos.le (mul_nonneg (pow_pos O.z_pos _).le ((h 0 O.K.pos).1.trans a))
  have z (l) (hl : l ≤ len) : zt ^ len * (0 : ℕ) ≤ ∑ i ∈ range l, sc * (zt ^ (i + 1) * B i) := by
    simpa using sum_nonneg fun i hi => p i ((mem_range.1 hi).trans_le hl)
  rw [mul_sum]
  --> ⊢ zt ^ len * ↑(two fun x => w_hole f x j (w / 2 ^ l) a b c d) ≤ ∑ i ∈ range l, sc * (zt ^ (i + 1) * B i)
  induction l using Nat.strong_induction_on generalizing f j a b c d with | _ l ih
  --> ih : ∀ m < l, ∀ {a b c d f j : ℕ}, Low m w a b c d → j + m = len ∧ f ≤ m ∧ j + f ≤ 40 → zt ^ len * ↑(two fun x => w_hole f x j (w / 2 ^ m) a b c d) ≤ ∑ i ∈ range m, sc * (zt ^ (i + 1) * B i)
  simp only [w_hole.eq_1 f, two_ite, two_add, two_zero]
  generalize hx : ite (a < c) b _ = x, hy : ite (a < c) d b = y
  --> x y : ℕ;  hx : (if a < c then b else if c < a then d else 0) = x;  hy : (if a < c then d else b) = y
  --> ⊢ (long)
  generalize hq : 2 * min a c + x / 576460752303423488 = q, hr : x % 576460752303423488 * 2 = r
  --> q r : ℕ;  hq : 2 * min a c + x / 576460752303423488 = q;  hr : x % 576460752303423488 * 2 = r
  --> ⊢ zt ^ len * ↑(if f = 0 then 0 else (if q < w_edge (w / 2 ^ l % 32 + w_two (min j 5)) then 0 else two fun h => w_gap h j (w / 2 ^ l) q r) + if max a c < 576460752303423488 then 0 else two fun h => w_hole (f - 1) h (j + 1) (2 * (w / 2 ^ l) + if a < c then 0 else 1) q r (2 * (max a c % 576460752303423488) + y / 576460752303423488) (y % 576460752303423488 * 2)) ≤ …
  by_cases h0 : f = 0
  --> h0 : f = 0
  · rw [if_pos h0]; /-> ⊢ zt ^ len * ↑0 ≤ ∑ i ∈ range l, sc * (zt ^ (i + 1) * B i) -/ exact z l (by omega)
  --> h0 : ¬f = 0
  obtain ⟨l, rfl⟩ := Nat.exists_eq_add_one_of_ne_zero (by omega : l ≠ 0)
  --> ih : ∀ m < l + 1, …;  h : Low (l + 1) w a b c d;  e : j + (l + 1) = len ∧ f ≤ l + 1 ∧ j + f ≤ 40
  --> ⊢ zt ^ len * ↑(if f = 0 then 0 else (if q < w_edge (w / 2 ^ (l + 1) % 32 + w_two (min j 5)) then 0 else two fun h => w_gap h j (w / 2 ^ (l + 1)) q r) + if max a c < 576460752303423488 then 0 else two fun h => w_hole (f - 1) h (j + 1) (2 * (w / 2 ^ (l + 1)) + if a < c then 0 else 1) q r … (y % 576460752303423488 * 2)) ≤ ∑ i ∈ range (l + 1), sc * (zt ^ (i + 1) * B i)
  obtain ⟨A, C⟩ := h.step hx hy hq hr
  --> A : 2 ^ 60 * ↑q + ↑r ≤ 2 ^ 120 * wpos l (w % 2 ^ l)
  --> C : ¬max a c < 576460752303423488 → (2 * (w / 2 ^ (l + 1)) + if a < c then 0 else 1) = w / 2 ^ l ∧ Low l w q r (2 * (max a c % 576460752303423488) + y / 576460752303423488) (y % 576460752303423488 * 2)
  clear hx hy hq hr
  rw [if_neg h0, sum_range_succ_comm, Nat.cast_add, mul_add]
  --> ⊢ zt ^ len * ↑… + zt ^ len * ↑(if max a c < 576460752303423488 then 0 else …) ≤ sc * (zt ^ (l + 1) * B l) + ∑ x ∈ range l, sc * (zt ^ (x + 1) * B x)
  refine add_le_add ?_ ?_ <;> split
  --> h✝ : q < w_edge (w / 2 ^ (l + 1) % 32 + w_two (min j 5))  ⊢ zt ^ len * ↑0 ≤ sc * (zt ^ (l + 1) * B l)
  · simpa using p l (by omega)
  --> h✝ : ¬q < w_edge (w / 2 ^ (l + 1) % 32 + w_two (min j 5))
  --> ⊢ zt ^ len * ↑(two fun h => w_gap h j (w / 2 ^ (l + 1)) q r) ≤ sc * (zt ^ (l + 1) * B l)
  · have := mul_le_mul_of_nonneg_left (O.gap (hB l (by omega)) (by omega) A) (pow_pos O.z_pos (l + 1)).le
    --> this : zt ^ (l + 1) * (zt ^ (len - 1 - l) * ↑(two fun x => w_gap x (len - 1 - l) (w / 2 ^ (l + 1)) q r)) ≤ zt ^ (l + 1) * (sc * B l)
    rwa [show len - 1 - l = j by omega, ← mul_assoc, ← pow_add, add_comm _ j, e.1, mul_left_comm] at this
  --> h✝ : max a c < 576460752303423488  ⊢ zt ^ len * ↑0 ≤ ∑ x ∈ range l, sc * (zt ^ (x + 1) * B x)
  · exact z l (by omega)
  --> h✝ : ¬max a c < 576460752303423488  ⊢ zt ^ len * ↑(two …) ≤ …
  · rw [(C ‹_›).1]; /-> ⊢ zt ^ len * ↑(two fun h => w_hole (f - 1) h (j + 1) (w / 2 ^ l) q r … (y % 576460752303423488 * 2)) ≤ … -/ exact ih l (by omega) (C ‹_›).2 (by omega)

theorem less (h : Low len w a b c d) (hw : w < 2 ^ len) (D : Dom eMu zt len w X) (hf : f ≤ len ∧ f ≤ 40) (acc : ℕ) :
    X ≤ zt ^ len * (w_c1 / 2 ^ 60 + w_c0 / 2 ^ 104 - w_less 1 f acc a b c d / 2 ^ 60 - w_less 0 f acc a b c d / w_unit / 2 ^ 60) := by
  obtain ⟨A, B, hA, hB, D⟩ := D
  --> A B : ℕ → ℝ
  --> hA : ∀ (k : ℕ), Mass eMu (fun u => ∀ (σ : ℤ → Bool), KIn σ u → ori σ 1 k * ucmp σ w len (1 + ↑k) = -1) (A k)
  --> hB : ∀ l < len, Mass eMu (fun u => len - 1 - l ≤ k_len u ∧ k_word u % 2 ^ (len - 1 - l) = w / 2 ^ (l + 1) ∧ ∀ (σ : ℤ → Bool), KIn σ u → ucmp σ w l 1 = -1) (B l)
  --> D : X ≤ zt ^ len * (zt / (1 - zt) - 2 * ∑ k ∈ range 180, zt ^ (k + 1) * A k) - ∑ l ∈ range len, zt ^ (l + 1) * B l
  have ha := limb_lt h.lo (wpos_mem ..).2
  --> ha : a < 2 ^ 60
  have hc := limb_lt h.hi (sub_lt_self _ (wpos_pos ..))
  --> hc : c < 2 ^ 60
  choose P hP p0 H using fun i => O.lift (hA i) i (fun v => Under (top v) i a b ∨ Under (top v) i (1152921504606846976 + c) d)
    (fun v hv t n σ hσ => by
      --> i v : ℕ;  hv : v < k_size;  t : Under (top v) i a b ∨ Under (top v) i (1152921504606846976 + c) d
      --> n : i ≤ k_n v;  σ : ℤ → Bool;  hσ : KIn σ v  ⊢ ori σ 1 i * ucmp σ w len (1 + ↑i) = -1
      rcases t with t | t <;> refine Below.ucmp ⟨n, t.1, t.2⟩ (O.K.n_le v hv) hσ ?_
      --> t : Under (top v) i a b
      --> ⊢ 2 ^ 60 * ↑a + ↑b ≤ 2 ^ 120 * if a < 2 ^ 60 then wpos len (w % 2 ^ len) else 2 - wpos len (w % 2 ^ len)
      · rw [if_pos ha]; /-> ⊢ 2 ^ 60 * ↑a + ↑b ≤ 2 ^ 120 * wpos len (w % 2 ^ len) -/ exact h.lo
      --> t : Under (top v) i (1152921504606846976 + c) d
      --> ⊢ 2 ^ 60 * ↑(1152921504606846976 + c) + ↑d ≤ 2 ^ 120 * if 1152921504606846976 + c < 2 ^ 60 then wpos len (w % 2 ^ len) else 2 - wpos len (w % 2 ^ len)
      · rw [if_neg (by omega)]; push_cast; linarith only [h.hi]) fun _ _ _ _ e t => by rwa [e]
  --> P : ℕ → ℕ → ℝ;  hP : ∀ (i : ℕ), Pot (P i)
  --> p0 : ∀ (i : ℕ), P i 0 ≤ A i + ∑ v ∈ range k_size, if k_n v < i then ↑(w_spare v) / 2 ^ 60 else 0
  --> H : ∀ (i v : ℕ), v < k_size → Under (top v) i a b ∨ Under (top v) i (1152921504606846976 + c) d → i ≤ k_n v → wMu v ≤ P i v
  have E0 := O.below (q := a) (r := b) hP (fun i v hv k => H i v hv (.inl ⟨k.2, k.3⟩) k.1) (by omega) acc
  --> E0 : ↑(two fun x => w_below x a b acc) ≤ ∑ t ∈ range (w_D + 1), take P (a / 2 ^ 60) t
  have E1 := O.below (q := 1152921504606846976 + c) (r := d) hP (fun i v hv k => H i v hv (.inr ⟨k.2, k.3⟩) k.1) (by omega) acc
  --> E1 : ↑(two fun x => w_below x (1152921504606846976 + c) d acc) ≤ ∑ t ∈ range (w_D + 1), take P ((1152921504606846976 + c) / 2 ^ 60) t
  rw [Nat.div_eq_of_lt ha] at E0
  --> E0 : ↑(two fun x => w_below x a b acc) ≤ ∑ t ∈ range (w_D + 1), take P 0 t
  rw [show (1152921504606846976 + c) / 2 ^ 60 = 1 by omega] at E1
  --> E1 : ↑(two fun x => w_below x (1152921504606846976 + c) d acc) ≤ ∑ t ∈ range (w_D + 1), take P 1 t
  have z := O.z_pos
  --> z : 0 < zt
  have s := O.sc_pos
  --> s : 0 < sc
  have u := O.unit_pos
  --> u : 0 < w_unit
  have F := (add_le_add E0 E1).trans (sum_add_distrib.ge.trans (O.take_total hP))
  --> F : ↑(two fun x => w_below x a b acc) + ↑(two fun x => w_below x (1152921504606846976 + c) d acc) ≤ sc * ∑ i ∈ range 180, zt ^ (i + 1) * P i 0
  grw [p0] at F
  --> F : … ≤ sc * ∑ i ∈ range 180, zt ^ (i + 1) * (A i + ∑ v ∈ range k_size, if k_n v < i then ↑(w_spare v) / 2 ^ 60 else 0)
  simp only [mul_add (zt ^ _), sum_add_distrib] at F
  --> F : … ≤ sc * (∑ x ∈ range 180, zt ^ (x + 1) * A x + ∑ x ∈ range 180, zt ^ (x + 1) * ∑ v ∈ range k_size, if k_n v < x then ↑(w_spare v) / 2 ^ 60 else 0)
  grw [O.debt] at F
  --> F : … ≤ sc * (∑ x ∈ range 180, zt ^ (x + 1) * A x + w_debt / (1 - zt) / 2 ^ 60)
  have c1 := O.sort.2.2.2.2.1.1
  --> c1 : w_full * 17592186044416 ≤ ↑w_c1 * 17592186044416 + ↑w_c0
  rw [w_full, e_z_eq] at c1
  --> c1 : (zt * 1152921504606846976 + 2 * w_debt) / (1 - zt) * 17592186044416 ≤ ↑w_c1 * 17592186044416 + ↑w_c0
  have G := O.hole (j := 0) (f := f) hB h (by omega)
  --> G : zt ^ len * ↑(two fun x => w_hole f x 0 (w / 2 ^ len) a b c d) ≤ sc * ∑ i ∈ range len, zt ^ (i + 1) * B i
  rw [Nat.div_eq_of_lt hw] at G
  --> G : zt ^ len * ↑(two fun x => w_hole f x 0 0 a b c d) ≤ sc * ∑ i ∈ range len, zt ^ (i + 1) * B i
  grw [D, show zt / (1 - zt) ≤ w_c1 / 2 ^ 60 + w_c0 / 2 ^ 104 - 2 * (w_debt / (1 - zt) / 2 ^ 60) by linear_combination c1 / 2 ^ 104]
  --> ⊢ zt ^ len * (↑w_c1 / 2 ^ 60 + ↑w_c0 / 2 ^ 104 - 2 * (w_debt / (1 - zt) / 2 ^ 60) - 2 * ∑ k ∈ range 180, zt ^ (k + 1) * A k) - ∑ l ∈ range len, zt ^ (l + 1) * B l ≤ …
  refine le_of_mul_le_mul_left ?_ s
  --> ⊢ sc * (… - ∑ l ∈ range len, zt ^ (l + 1) * B l) ≤ sc * (zt ^ len * …)
  have e := mul_div_cancel₀ (w_less 0 f acc a b c d : ℝ) (by positivity : (w_unit : ℝ) ≠ 0)
  --> e : ↑w_unit * (↑(w_less 0 f acc a b c d) / ↑w_unit) = ↑(w_less 0 f acc a b c d)
  generalize _ / (w_unit : ℝ) = x at e ⊢
  --> x : ℝ;  e : ↑w_unit * x = ↑(w_less 0 f acc a b c d)  ⊢ … ≤ sc * (zt ^ len * (… - x / 2 ^ 60))
  push_cast [two, w_less, sc] at F G e ⊢
  --> F : ↑(w_below 1 a b acc) * ↑w_unit + ↑(w_below 0 a b acc) + (↑(w_below 1 (1152921504606846976 + c) d acc) * ↑w_unit + ↑(w_below 0 (1152921504606846976 + c) d acc)) ≤ 2 ^ 60 * ↑w_unit * …
  --> G : zt ^ len * (↑(w_hole f 1 0 0 a b c d) * ↑w_unit + ↑(w_hole f 0 0 0 a b c d)) ≤ 2 ^ 60 * ↑w_unit * ∑ i ∈ range len, zt ^ (i + 1) * B i
  --> e : ↑w_unit * x = 2 * (↑(w_below 0 a b acc) + ↑(w_below 0 (1152921504606846976 + c) d acc)) + ↑(w_hole f 0 0 0 a b c d)
  --> ⊢ 2 ^ 60 * ↑w_unit * … ≤ 2 ^ 60 * ↑w_unit * (zt ^ len * (↑w_c1 / 2 ^ 60 + ↑w_c0 / 2 ^ 104 - (2 * (↑(w_below 1 a b acc) + ↑(w_below 1 (1152921504606846976 + c) d acc)) + ↑(w_hole f 1 0 0 a b c d)) / 2 ^ 60 - x / 2 ^ 60))
  linear_combination 2 * zt ^ len * F + G + zt ^ len * e

theorem span_le (h : Low len w a b c d) (hw : w < 2 ^ len) (D : Dom eMu zt len w X) (hl : 22 ≤ len) (e : w_span a b c d f ≤ x) :
    X ≤ zt ^ len * x / 2 ^ 60 := by
  rw [mul_div_assoc]
  --> ⊢ X ≤ zt ^ len * (↑x / 2 ^ 60)
  refine (O.less h hw D ⟨hl, by omega⟩ f).trans (mul_le_mul_of_nonneg_left ((sub_le_self _ (by positivity)).trans ?_) (pow_pos O.z_pos _).le)
  --> ⊢ ↑w_c1 / 2 ^ 60 + ↑w_c0 / 2 ^ 104 - ↑(w_less 1 22 f a b c d) / 2 ^ 60 ≤ ↑x / 2 ^ 60
  have := O.sort.2.2.2.2.1.2
  --> this : w_c0 ≤ 17592186044416
  rw [w_span, Nat.sub_le_iff_le_add] at e
  --> e : w_c1 + 1 ≤ x + w_less 1 22 f a b c d
  rify at this e
  --> this : ↑w_c0 ≤ 17592186044416;  e : ↑w_c1 + 1 ≤ ↑x + ↑(w_less 1 22 f a b c d)
  linarith

end Ok
end Hen.Wt
end

section -- W.Main
/-! Upper bounds on the weights of words.  Never unfold W's tables.  See docs/W.md.  Owner: helper4. -/

namespace Hen
open Numerics

structure W1 : Prop where
  K : K1
  pow : Facts_W_NumPow
  auto : Facts_W_NumAuto
  sort : Facts_W_NumSort
  sum : Facts_W_NumSum
  last : Facts_W_NumNu

namespace Wt
variable {i p x y : ℕ}

theorem slot_inv (h : w_slot i < 2 ^ 32) : w_inv (min (i / 256) 32) (w_slot i) = i ∧ (i ≥ 8192 ∨ w_slot i < 64) := by
  rw [w_slot] at h ⊢
  --> h : (if w_inv (min (i / 256) 32) (w_cum i) = i ∧ (i ≥ 8192 ∨ w_cum i < 64) ∧ w_seen i = 1 then w_cum i else 4294967296) < 2 ^ 32
  --> ⊢ w_inv (min (i / 256) 32) (if w_inv (min (i / 256) 32) (w_cum i) = i ∧ (i ≥ 8192 ∨ w_cum i < 64) ∧ w_seen i = 1 then w_cum i else 4294967296) = i ∧ (i ≥ 8192 ∨ (if w_inv (min (i / 256) 32) (w_cum i) = i ∧ (i ≥ 8192 ∨ w_cum i < 64) ∧ w_seen i = 1 then w_cum i else 4294967296) < 64)
  split_ifs at h ⊢ with e
  --> e : w_inv (min (i / 256) 32) (w_cum i) = i ∧ (i ≥ 8192 ∨ w_cum i < 64) ∧ w_seen i = 1
  --> h : w_cum i < 2 ^ 32  ⊢ w_inv (min (i / 256) 32) (w_cum i) = i ∧ (i ≥ 8192 ∨ w_cum i < 64)
  exacts [⟨e.1, e.2.1⟩, by omega]

theorem ext_inv (h : i < 2 ^ 32) (e : i = x * 64 + w_slot (y % 8192)) : i / 64 = x ∧ w_ext (y / 256) i = y := by
  obtain ⟨a, b⟩ := @slot_inv (y % 8192) (by omega)
  --> a : w_inv (min (y % 8192 / 256) 32) (w_slot (y % 8192)) = y % 8192
  --> b : y % 8192 ≥ 8192 ∨ w_slot (y % 8192) < 64
  rw [w_ext, show y / 256 % 32 = min (y % 8192 / 256) 32 by omega, show i % 64 = w_slot (y % 8192) by omega, a]
  --> ⊢ i / 64 = x ∧ 256 * (y / 256) + y % 8192 % 256 = y
  omega

theorem key_inv (hp : p < 2 ^ 60) (h : w_idx1 p < 2 ^ 32) : w_key (w_idx1 p) = p / 68719476736 := by
  obtain ⟨a, b⟩ := ext_inv h (w_idx1.eq_1 p)
  --> a : w_idx1 p / 64 = w_slot (8192 + p / 17592186044416)
  --> b : w_ext (p / 68719476736 / 256) (w_idx1 p) = p / 68719476736
  have c := (slot_inv (a.symm.trans_lt (by omega))).1
  --> c : w_inv (min ((8192 + p / 17592186044416) / 256) 32) (w_slot (8192 + p / 17592186044416)) = 8192 + p / 17592186044416
  rw [min_eq_right (by omega)] at c
  --> c : w_inv 32 (w_slot (8192 + p / 17592186044416)) = 8192 + p / 17592186044416
  rw [w_key, a, c, ← b]
  --> ⊢ w_ext ((57344 + (8192 + p / 17592186044416)) % 65536) (w_idx1 p) = w_ext (p / 68719476736 / 256) (w_idx1 p)
  exact congrArg (w_ext · _) (by omega)

theorem cells_le : w_n1 ≤ 2 ^ 22 ∧ w_n2 ≤ 2 ^ 28 := by rw [w_n2, w_n1]; /-> ⊢ min (w_opt 9) 65536 * 64 ≤ 2 ^ 22 ∧ min (w_opt 9) 65536 * 64 * 64 ≤ 2 ^ 28 -/ omega

theorem sup_le_pack (a b : ℕ) : w_sup a b (w_opt 7) ≤ w_pack a b / 4 := by rw [w_pack]; /-> ⊢ w_sup a b (w_opt 7) ≤ ((w_sup a b (w_opt 7) + 15) / 16 * 64 + min (60 - w_var a b 23) 55) / 4 -/ omega

def Tops (p x : ℕ) : Prop := 3 * 2 ^ 60 ≤ x ∨ ∃ a b acc, a ≤ p ∧ p ≤ b ∧ w_sup a b acc ≤ x

theorem covers_cell1 (hp : p < 2 ^ 60) : Tops p (w_cell1 (min (w_idx1 p) w_n1) / 4) := by
  rw [w_cell1]
  --> ⊢ Tops p ((if min (w_idx1 p) w_n1 < w_n1 ∧ w_idx1 (w_key (min (w_idx1 p) w_n1) * 68719476736) = min (w_idx1 p) w_n1 then w_pack (w_key (min (w_idx1 p) w_n1) * 68719476736) (68719476735 + w_key (min (w_idx1 p) w_n1) * 68719476736) else 18446744073709551552) / 4)
  split_ifs with h
  swap; /-> h : ¬(min (w_idx1 p) w_n1 < w_n1 ∧ w_idx1 (w_key (min (w_idx1 p) w_n1) * 68719476736) = min (w_idx1 p) w_n1)  ⊢ Tops p (18446744073709551552 / 4) -/ exact .inl (by omega)
  --> h : min (w_idx1 p) w_n1 < w_n1 ∧ w_idx1 (w_key (min (w_idx1 p) w_n1) * 68719476736) = min (w_idx1 p) w_n1
  --> ⊢ Tops p (… / 4)
  rw [min_eq_left (by omega), key_inv hp (by have := cells_le; /-> this : w_n1 ≤ 2 ^ 22 ∧ w_n2 ≤ 2 ^ 28  ⊢ w_idx1 p < 2 ^ 32 -/ omega)]
  --> ⊢ Tops p (w_pack (p / 68719476736 * 68719476736) (68719476735 + p / 68719476736 * 68719476736) / 4)
  exact .inr ⟨_, _, _, by omega, by omega, sup_le_pack ..⟩

theorem covers_cell2 (hp : p < 2 ^ 60) : Tops p (w_cell2 (min (w_idx2 p) w_n2) / 4) := by
  rw [w_cell2]
  --> ⊢ Tops p ((if min (w_idx2 p) w_n2 < w_n2 ∧ w_idx2 (w_ext (w_key (min (w_idx2 p) w_n2 / 64)) (min (w_idx2 p) w_n2) * 268435456) = min (w_idx2 p) w_n2 then w_pack (w_ext (w_key (min (w_idx2 p) w_n2 / 64)) (min (w_idx2 p) w_n2) * 268435456) (268435455 + w_ext (w_key (min (w_idx2 p) w_n2 / 64)) (min (w_idx2 p) w_n2) * 268435456) else 18446744073709551552) / 4)
  split_ifs with h
  swap; /-> h : ¬(min (w_idx2 p) w_n2 < w_n2 ∧ w_idx2 (w_ext (w_key (min (w_idx2 p) w_n2 / 64)) (min (w_idx2 p) w_n2) * 268435456) = min (w_idx2 p) w_n2)  ⊢ Tops p (18446744073709551552 / 4) -/ exact .inl (by omega)
  --> h : min (w_idx2 p) w_n2 < w_n2 ∧ w_idx2 (w_ext (w_key (min (w_idx2 p) w_n2 / 64)) (min (w_idx2 p) w_n2) * 268435456) = min (w_idx2 p) w_n2
  --> ⊢ Tops p (… / 4)
  have := cells_le
  --> this : w_n1 ≤ 2 ^ 22 ∧ w_n2 ≤ 2 ^ 28
  obtain ⟨a, b⟩ := ext_inv (by omega) (w_idx2.eq_1 p)
  --> a : w_idx2 p / 64 = w_idx1 p;  b : w_ext (p / 268435456 / 256) (w_idx2 p) = p / 268435456
  rw [min_eq_left (by omega), a, key_inv hp (by omega), show p / 68719476736 = p / 268435456 / 256 by omega, b]
  --> ⊢ Tops p (w_pack (p / 268435456 * 268435456) (268435455 + p / 268435456 * 268435456) / 4)
  exact .inr ⟨_, _, _, by omega, by omega, sup_le_pack ..⟩

theorem covers_look2 (hp : p < 2 ^ 60) (acc : ℕ) : Tops p (w_look2 p acc) := by
  rw [w_look2]
  --> ⊢ Tops p (if acc ≤ w_cell2 (min (w_idx2 p) w_n2) % 64 then w_cell2 (min (w_idx2 p) w_n2) / 4 else w_sup p p (acc + 2))
  split_ifs
  --> h✝ : acc ≤ w_cell2 (min (w_idx2 p) w_n2) % 64  ⊢ Tops p (w_cell2 (min (w_idx2 p) w_n2) / 4)
  exacts [covers_cell2 hp, .inr ⟨p, p, _, le_rfl, le_rfl, le_rfl⟩]

theorem covers_slice (hp : p < 2 ^ 60) (hx : x = min (w_idx2 p) w_n2) (h : i ≤ p / 65536 % 4096 ∧ p / 65536 % 4096 < y) :
    w_slice x i y ≠ 0 → Tops p (w_slice x i y / 4) := by
  rw [w_slice]
  --> ⊢ (if i < y ∧ x < w_n2 then w_between x (w_left x + 65536 * i) (w_left x + 65536 * y - 1) else 0) ≠ 0 → Tops p ((if i < y ∧ x < w_n2 then w_between x (w_left x + 65536 * i) (w_left x + 65536 * y - 1) else 0) / 4)
  split_ifs with c
  swap; /-> c : ¬(i < y ∧ x < w_n2)  ⊢ 0 ≠ 0 → Tops p (0 / 4) -/ exact absurd rfl
  --> c : i < y ∧ x < w_n2  ⊢ … ≠ 0 → Tops p (… / 4)
  have := cells_le
  --> this : w_n1 ≤ 2 ^ 22 ∧ w_n2 ≤ 2 ^ 28
  obtain ⟨a, b⟩ := ext_inv (by omega) (w_idx2.eq_1 p)
  --> a : w_idx2 p / 64 = w_idx1 p;  b : w_ext (p / 268435456 / 256) (w_idx2 p) = p / 268435456
  rw [w_left, show x = w_idx2 p by omega, a, key_inv hp (by omega), show p / 68719476736 = p / 268435456 / 256 by omega, b, w_between, w_mark]
  clear * - h
  exact fun _ => .inr ⟨_, _, _, by omega, by omega, (Nat.le_div_iff_mul_le four_pos).2 (le_max_of_le_left (mul_comm ..).le)⟩

theorem covers_quick (hp : p < 2 ^ 60) : w_quick p y ≠ 0 → Tops p (w_quick p y / 4) := by
  rw [w_quick, w_pair, w_pair, if_pos rfl, if_neg one_ne_zero]
  --> ⊢ (if w_whole (min (w_idx2 p) w_n2) % y = 0 then w_piece p (if w_owner (w_nth (min (w_idx2 p) w_n2)) = min (w_idx2 p) w_n2 then w_nth (min (w_idx2 p) w_n2) else 0) else w_whole (min (w_idx2 p) w_n2)) ≠ 0 → Tops p ((if w_whole (min (w_idx2 p) w_n2) % y = 0 then w_piece p (if w_owner (w_nth (min (w_idx2 p) w_n2)) = min (w_idx2 p) w_n2 then w_nth (min (w_idx2 p) w_n2) else 0) else w_whole (min (w_idx2 p) w_n2)) / 4)
  generalize hx : min _ w_n2 = x
  --> x : ℕ;  hx : min (w_idx2 p) w_n2 = x
  --> ⊢ (if w_whole x % y = 0 then w_piece p (if w_owner (w_nth x) = x then w_nth x else 0) else w_whole x) ≠ 0 → Tops p ((if w_whole x % y = 0 then w_piece p (if w_owner (w_nth x) = x then w_nth x else 0) else w_whole x) / 4)
  generalize hg : ite (_ = x) (w_nth x) 0 = g
  --> g : ℕ;  hg : (if w_owner (w_nth x) = x then w_nth x else 0) = g
  --> ⊢ (if w_whole x % y = 0 then w_piece p g else w_whole x) ≠ 0 → Tops p ((if w_whole x % y = 0 then w_piece p g else w_whole x) / 4)
  split
  swap; rw [w_whole, w_sel]; split
  --> h✝¹ : ¬w_whole x % y = 0;  h✝ : w_cell2 x < 18446744073709551552
  --> ⊢ w_slice x 0 4096 ≠ 0 → Tops p (w_slice x 0 4096 / 4)
  · exact covers_slice hp hx.symm (by omega)
  --> h✝¹ : ¬w_whole x % y = 0;  h✝ : ¬w_cell2 x < 18446744073709551552
  --> ⊢ w_slice x 0 0 ≠ 0 → Tops p (w_slice x 0 0 / 4)
  · rw [w_slice, if_neg (by omega)]; /-> ⊢ 0 ≠ 0 → Tops p (0 / 4) -/ exact absurd rfl
  --> h✝ : w_whole x % y = 0  ⊢ w_piece p g ≠ 0 → Tops p (w_piece p g / 4)
  delta w_piece
  extract_lets k s y i
  --> h✝ : w_whole x % y✝ = 0;  k s i : ℕ
  --> ⊢ (if g ≠ 0 ∧ i < 7 ∧ w_past s i ≤ y ∧ y < w_cut s i then w_line (8 * k + 6 + i) else 0) ≠ 0 → Tops p ((if g ≠ 0 ∧ i < 7 ∧ w_past s i ≤ y ∧ y < w_cut s i then w_line (8 * k + 6 + i) else 0) / 4)
  clear_value i
  simp only [s, y, k]
  split_ifs with c
  swap; /-> c : ¬(g ≠ 0 ∧ i < 7 ∧ w_past (w_line (8 * (4 * g + p / 67108864 % 4) + 13)) i ≤ p / 65536 % 1024 ∧ p / 65536 % 1024 < w_cut (w_line (8 * (4 * g + p / 67108864 % 4) + 13)) i)  ⊢ 0 ≠ 0 → Tops p (0 / 4) -/ exact absurd rfl
  --> c : g ≠ 0 ∧ i < 7 ∧ w_past (w_line (8 * (4 * g + p / 67108864 % 4) + 13)) i ≤ p / 65536 % 1024 ∧ p / 65536 % 1024 < w_cut (w_line (8 * (4 * g + p / 67108864 % 4) + 13)) i
  --> ⊢ w_line (8 * (4 * g + p / 67108864 % 4) + 6 + i) ≠ 0 → Tops p (w_line (8 * (4 * g + p / 67108864 % 4) + 6 + i) / 4)
  have e : w_owner g = x := by split_ifs at hg with h; /-> h : w_owner (w_nth x) = x;  hg : w_nth x = g -/ exacts [hg ▸ h, (c.1 hg.symm).elim]
  clear * - c e hx hp
  generalize hk : 4 * g + _ = k at c ⊢
  --> hk : 4 * g + p / 67108864 % 4 = k
  --> c : g ≠ 0 ∧ i < 7 ∧ w_past (w_line (8 * k + 13)) i ≤ p / 65536 % 1024 ∧ p / 65536 % 1024 < w_cut (w_line (8 * k + 13)) i
  --> ⊢ w_line (8 * k + 6 + i) ≠ 0 → Tops p (w_line (8 * k + 6 + i) / 4)
  rw [w_line, show (8 * k + 13 - 6) / 8 = k by omega, if_pos (.inr (by omega))] at c
  --> c : g ≠ 0 ∧ i < 7 ∧ w_past (w_breaks k) i ≤ p / 65536 % 1024 ∧ p / 65536 % 1024 < w_cut (w_breaks k) i
  rw [w_line, show (8 * k + 6 + i - 6) / 8 = k by omega, show (8 * k + 6 + i - 6) % 8 = i by omega, show k / 4 = g by omega, e]
  --> ⊢ (if w_breaks k = 0 ∨ i = 7 then w_breaks k else w_slice x (k % 4 * 1024 + w_past (w_breaks k) i) (k % 4 * 1024 + w_cut (w_breaks k) i)) ≠ 0 → Tops p ((if w_breaks k = 0 ∨ i = 7 then w_breaks k else w_slice x (k % 4 * 1024 + w_past (w_breaks k) i) (k % 4 * 1024 + w_cut (w_breaks k) i)) / 4)
  generalize w_breaks k = s at c ⊢
  --> c : g ≠ 0 ∧ i < 7 ∧ w_past s i ≤ p / 65536 % 1024 ∧ p / 65536 % 1024 < w_cut s i
  --> ⊢ (if s = 0 ∨ i = 7 then s else w_slice x (k % 4 * 1024 + w_past s i) (k % 4 * 1024 + w_cut s i)) ≠ 0 → Tops p ((if s = 0 ∨ i = 7 then s else w_slice x (k % 4 * 1024 + w_past s i) (k % 4 * 1024 + w_cut s i)) / 4)
  split
  --> h✝ : s = 0 ∨ i = 7  ⊢ s ≠ 0 → Tops p (s / 4)
  · exact absurd (by omega)
  --> h✝ : ¬(s = 0 ∨ i = 7)  ⊢ … ≠ 0 → Tops p (… / 4)
  · exact covers_slice hp hx.symm (by omega)

theorem tail_mem {len w : ℕ} (h : WAt len w p) (hl : len ≤ 76) (e : w_tail p len (w % 65536) = x) :
    x < 2 ^ 60 ∧ 2 ^ 60 * p + x ≤ 2 ^ 120 * wpos len w ∧ 2 ^ 120 * wpos len w ≤ 2 ^ 60 * p + x + 1 := by
  obtain ⟨-, lo, hi⟩ := h
  --> lo : ↑p ≤ 2 ^ 60 * wpos len w;  hi : 2 ^ 60 * wpos len w ≤ ↑p + 1
  simp only [w_tail, w_two] at e
  --> e : (if p % 2 = if len = 59 then 1 else 0 then if len < 60 then 0 else w_pos (len - 60) (w % 65536 % 2 ^ (len - 60)) 0 else 1152921504606846975 - if len < 60 then 0 else w_pos (len - 60) (w % 65536 % 2 ^ (len - 60)) 0) = x
  obtain c | c := lt_or_ge len 60
  --> c : len < 60
  · have a : 2 ^ 60 * wpos len w = ((2 * w_gray w + 1) * 2 ^ (59 - len) : ℕ) := by
      push_cast; rw [wpos, pow_sub₀ _ two_ne_zero (by omega)]; field_simp; /-> ⊢ 2 * 2 ^ len = 2 ^ (len + 1) -/ ring
    have b : (2 * w_gray w + 1) * 2 ^ (59 - len) % 2 = if len = 59 then 1 else 0 := by
      split_ifs with k
      --> k : len = 59  ⊢ (2 * w_gray w + 1) * 2 ^ (59 - len) % 2 = 1
      · subst k; omega
      --> k : ¬len = 59  ⊢ (2 * w_gray w + 1) * 2 ^ (59 - len) % 2 = 0
      · rw [show 59 - len = 58 - len + 1 by omega, pow_succ, ← mul_assoc, Nat.mul_mod_left]
    rw [if_pos c, ← b] at e
    --> e : (if p % 2 = (2 * w_gray w + 1) * 2 ^ (59 - len) % 2 then 0 else 1152921504606846975 - 0) = x
    rw [a] at lo hi
    --> lo : ↑p ≤ ↑((2 * w_gray w + 1) * 2 ^ (59 - len))
    --> hi : ↑((2 * w_gray w + 1) * 2 ^ (59 - len)) ≤ ↑p + 1
    rw [pow_add (2 : ℝ) 60 60, mul_assoc, a]
    --> ⊢ x < 2 ^ 60 ∧ 2 ^ 60 * ↑p + ↑x ≤ 2 ^ 60 * ↑((2 * w_gray w + 1) * 2 ^ (59 - len)) ∧ 2 ^ 60 * ↑((2 * w_gray w + 1) * 2 ^ (59 - len)) ≤ 2 ^ 60 * ↑p + ↑x + 1
    generalize _ * 2 ^ (59 - len) = N at lo hi e ⊢
    --> N : ℕ;  lo : ↑p ≤ ↑N;  hi : ↑N ≤ ↑p + 1
    --> e : (if p % 2 = N % 2 then 0 else 1152921504606846975 - 0) = x
    --> ⊢ x < 2 ^ 60 ∧ 2 ^ 60 * ↑p + ↑x ≤ 2 ^ 60 * ↑N ∧ 2 ^ 60 * ↑N ≤ 2 ^ 60 * ↑p + ↑x + 1
    clear a b
    norm_cast at lo hi ⊢
    --> lo : p ≤ N;  hi : N ≤ p + 1
    --> ⊢ x < 2 ^ 60 ∧ 2 ^ 60 * p + x ≤ 2 ^ 60 * N ∧ 2 ^ 60 * N ≤ 2 ^ 60 * p + x + 1
    split_ifs at e <;> omega
  --> c : 60 ≤ len
  obtain ⟨l, rfl⟩ := Nat.exists_eq_add_of_le' c
  --> l : ℕ;  hl : l + 60 ≤ 76
  --> e : (if p % 2 = if l + 60 = 59 then 1 else 0 then if l + 60 < 60 then 0 else w_pos (l + 60 - 60) (w % 65536 % 2 ^ (l + 60 - 60)) 0 else 1152921504606846975 - if l + 60 < 60 then 0 else w_pos (l + 60 - 60) (w % 65536 % 2 ^ (l + 60 - 60)) 0) = x
  --> lo : ↑p ≤ 2 ^ 60 * wpos (l + 60) w;  hi : 2 ^ 60 * wpos (l + 60) w ≤ ↑p + 1;  c : 60 ≤ l + 60
  --> ⊢ x < 2 ^ 60 ∧ 2 ^ 60 * ↑p + ↑x ≤ 2 ^ 120 * wpos (l + 60) w ∧ 2 ^ 120 * wpos (l + 60) w ≤ 2 ^ 60 * ↑p + ↑x + 1
  have m := w.mod_lt l.two_pow_pos
  --> m : w % 2 ^ l < 2 ^ l
  have k := WAt.pos (w1 := 0) (by omega) (m.trans_le (Nat.pow_le_pow_right two_pos (by omega))) ((add_zero _).trans_lt m)
  --> k : WAt l (w % 2 ^ l + 2 ^ 60 * 0) (w_pos l (w % 2 ^ l) 0)
  have j := wpos_join m 60 (w / 2 ^ l)
  --> j : wpos (l + 60) (w % 2 ^ l + 2 ^ l * (w / 2 ^ l)) = (↑(w_gray (w / 2 ^ l)) + if w_gray (w / 2 ^ l) % 2 = 0 then wpos l (w % 2 ^ l) else 1 - wpos l (w % 2 ^ l)) / 2 ^ 60
  rw [Nat.mod_add_div, eq_div_iff (by positivity)] at j
  --> j : wpos (l + 60) w * 2 ^ 60 = ↑(w_gray (w / 2 ^ l)) + …
  rw [mul_zero, add_zero] at k
  --> k : WAt l (w % 2 ^ l) (w_pos l (w % 2 ^ l) 0)
  rw [if_neg c.not_gt, if_neg (by omega : l + 60 ≠ 59), Nat.add_sub_cancel, Nat.mod_mod_of_dvd _ ((pow_dvd_pow 2 (by omega : l ≤ 16)).trans (by norm_num))] at e
  --> e : (if p % 2 = 0 then w_pos l (w % 2 ^ l) 0 else 1152921504606846975 - w_pos l (w % 2 ^ l) 0) = x
  obtain ⟨a, b⟩ := wpos_mem w l
  --> a : 0 < wpos l (w % 2 ^ l);  b : wpos l (w % 2 ^ l) < 1
  have : p < w_gray (w / 2 ^ l) + 1 ∧ w_gray (w / 2 ^ l) < p + 1 := by rify; /-> ⊢ ↑p < ↑(w_gray (w / 2 ^ l)) + 1 ∧ ↑(w_gray (w / 2 ^ l)) < ↑p + 1 -/ split_ifs at j <;> constructor <;> linarith only [lo, hi, j, a, b]
  rw [show w_gray (w / 2 ^ l) = p by omega] at j
  --> j : wpos (l + 60) w * 2 ^ 60 = ↑p + if p % 2 = 0 then wpos l (w % 2 ^ l) else 1 - wpos l (w % 2 ^ l)
  have u : w_pos l (w % 2 ^ l) 0 ≤ 1152921504606846975 := by have := k.bound; /-> this : w_pos l (w % 2 ^ l) 0 < 2 ^ 60 -/ omega
  subst e
  --> ⊢ (if p % 2 = 0 then w_pos l (w % 2 ^ l) 0 else 1152921504606846975 - w_pos l (w % 2 ^ l) 0) < 2 ^ 60 ∧ 2 ^ 60 * ↑p + ↑(if p % 2 = 0 then w_pos l (w % 2 ^ l) 0 else 1152921504606846975 - w_pos l (w % 2 ^ l) 0) ≤ 2 ^ 120 * wpos (l + 60) w ∧ 2 ^ 120 * wpos (l + 60) w ≤ 2 ^ 60 * ↑p + ↑(if p % 2 = 0 then w_pos l (w % 2 ^ l) 0 else 1152921504606846975 - w_pos l (w % 2 ^ l) 0) + 1
  split_ifs at j ⊢ <;> push_cast [u] <;> exact ⟨by omega, by linarith only [j, k.lo, k.hi], by linarith only [j, k.lo, k.hi]⟩

theorem nu_zero {M : Meas} (h : 2 ^ i ≤ x) : M.nu i x = 0 := by
  simp only [Meas.nu, fun σ => ((code_lt σ 0 i).trans_le h).ne, if_false, M.mean_zero]

theorem Low.of {len w : ℕ} (hp : WAt len w p)
    (h : x < 2 ^ 60 ∧ 2 ^ 60 * p + x ≤ 2 ^ 120 * wpos len w ∧ 2 ^ 120 * wpos len w ≤ 2 ^ 60 * p + x + 1) :
    Low len w p x (1152921504606846975 - p) (1152921504606846975 - x) := by
  have : p ≤ 1152921504606846975 ∧ x ≤ 1152921504606846975 := by have := hp.bound; omega
  refine ⟨by omega, ?_, ?_⟩ <;> push_cast [Nat.mod_eq_of_lt hp.lt, this] <;> linarith

end Wt

namespace W1
open Wt
variable (W : W1) {M : Meas} {len w w0 w1 p q a b : ℕ} {X : ℝ}
include W

theorem ok : Ok := ⟨W.K, W.pow, W.sort⟩

theorem zpow (hl : len < 208) : zt ^ len ≤ w_zpow len := W.ok.zpow hl

theorem dom_raw (hl : len ≤ 120) (hw : w < 2 ^ len) (h : Dom eMu zt len w X) (acc : ℕ) :
    X ≤ zt ^ len * w_raw len (w % 2 ^ 60) (w / 2 ^ 60) acc / 2 ^ 104 := by
  have e := Nat.mod_add_div w (2 ^ 60)
  --> e : w % 2 ^ 60 + 2 ^ 60 * (w / 2 ^ 60) = w
  have L := Low.of (.pos hl (by omega) (e.trans_lt hw)) ⟨(pos_eq hl (by omega) (e.trans_lt hw)).1, pos_mem hl (by omega) (e.trans_lt hw)⟩
  --> L : Low len (w % 2 ^ 60 + 2 ^ 60 * (w / 2 ^ 60)) (w_pos len (w % 2 ^ 60) (w / 2 ^ 60)) (w_pos2 len (w % 2 ^ 60) (w / 2 ^ 60)) (1152921504606846975 - w_pos len (w % 2 ^ 60) (w / 2 ^ 60)) (1152921504606846975 - w_pos2 len (w % 2 ^ 60) (w / 2 ^ 60))
  rw [e] at L
  --> L : Low len w … … … …
  rw [w_raw]
  generalize w_pos len _ _ = a, w_pos2 len _ _ = b at *
  --> a b : ℕ;  L : Low len w a b (1152921504606846975 - a) (1152921504606846975 - b)
  --> ⊢ X ≤ zt ^ len * ((↑w_c1 - ↑(w_less 1 (min len (min (w_effort acc / 256) 40)) acc a b (1152921504606846975 - a) (1152921504606846975 - b))) * 17592186044416 + ↑w_c0 - ↑(w_less 0 (min len (min (w_effort acc / 256) 40)) acc a b (1152921504606846975 - a) (1152921504606846975 - b) * (17592186044416 / w_unit))) / 2 ^ 104
  refine (W.ok.less (f := min len (min (w_effort acc / 256) 40)) L hw h (by omega) acc).trans_eq ?_
  rw [Nat.cast_mul, Nat.cast_div_charZero (Nat.dvd_of_mod_eq_zero W.sort.1.2.2.2.2.2.1)]
  push_cast
  ring

theorem dom_rho (hq : WIn len w q) (hl : 22 ≤ len) (h : Dom eMu zt len w X) : X ≤ zt ^ len * w_rho q / 2 ^ 60 := by
  obtain rfl | k := hq.le.eq_or_lt
  --> hq : WIn len w w_size  ⊢ X ≤ zt ^ len * ↑(w_rho w_size) / 2 ^ 60
  · have L : Low len w 0 0 0 0 := by constructor <;> simp [(wpos_mem w len).1.le, (wpos_mem w len).2.le]
    exact W.ok.span_le (f := 0) L hq.lt h hl (by have := W.sum.2.1; rw [w_span]; /-> this : w_c1 < w_rho w_size  ⊢ w_c1 + 1 - w_less 1 22 0 0 0 0 0 ≤ w_rho w_size -/ omega)
  --> k : q < w_size
  obtain ⟨a, b, -, c, -⟩ := W.auto.2.1 q k
  --> a : w_bp 1 q < 1152921504606846976;  b : w_bp 1 (q + 1) < 1152921504606846976
  --> c : w_at (q + 1) ≤ 1329227995784915872903807060280344576
  obtain ⟨d, e⟩ := hq.mem k
  --> d : w_at q ≤ 2 ^ 120 * wpos len w;  e : 2 ^ 120 * wpos len w ≤ w_at (q + 1)
  rw [w_at] at c d e
  --> c : ↑(w_bp 0 (q + 1)) * 1152921504606846976 + ↑(w_bp 1 (q + 1)) ≤ 1329227995784915872903807060280344576
  --> d : ↑(w_bp 0 q) * 1152921504606846976 + ↑(w_bp 1 q) ≤ 2 ^ 120 * wpos len w
  --> e : 2 ^ 120 * wpos len w ≤ ↑(w_bp 0 (q + 1)) * 1152921504606846976 + ↑(w_bp 1 (q + 1))
  refine W.ok.span_le ⟨by omega, ?_, ?_⟩ hq.lt h hl ((w_room.eq_1 q).ge.trans (W.sum.1 q k)) <;> rw [Nat.mod_eq_of_lt hq.lt]
  --> ⊢ 2 ^ 60 * ↑(w_bp 0 q) + ↑(w_bp 1 q) ≤ 2 ^ 120 * wpos len w
  · linarith
  --> ⊢ 2 ^ 60 * ↑(1152921504606846976 - w_bp 0 (q + 1) - min (w_bp 1 (q + 1)) 1) + ↑((1152921504606846976 - w_bp 1 (q + 1)) % 1152921504606846976) ≤ 2 ^ 120 * (1 - wpos len w)
  generalize w_bp 0 (q + 1) = x, w_bp 1 (q + 1) = y at *
  --> x y : ℕ;  b : y < 1152921504606846976
  --> c : ↑x * 1152921504606846976 + ↑y ≤ 1329227995784915872903807060280344576
  --> e : 2 ^ 120 * wpos len w ≤ ↑x * 1152921504606846976 + ↑y
  --> ⊢ 2 ^ 60 * ↑(1152921504606846976 - x - min y 1) + ↑((1152921504606846976 - y) % 1152921504606846976) ≤ 2 ^ 120 * (1 - wpos len w)
  norm_cast at c
  --> c : x * 1152921504606846976 + y ≤ 1329227995784915872903807060280344576
  have : 2 ^ 60 * (1152921504606846976 - x - min y 1) + (1152921504606846976 - y) % 1152921504606846976 + 2 ^ 60 * x + y ≤ 2 ^ 120 := by omega
  generalize _ % 1152921504606846976 = u at *
  --> u : ℕ;  this : 2 ^ 60 * (1152921504606846976 - x - min y 1) + u + 2 ^ 60 * x + y ≤ 2 ^ 120
  --> ⊢ 2 ^ 60 * ↑(1152921504606846976 - x - min y 1) + ↑u ≤ 2 ^ 120 * (1 - wpos len w)
  rify at this
  --> this : 2 ^ 60 * ↑(1152921504606846976 - x - min y 1) + ↑u + 2 ^ 60 * ↑x + ↑y ≤ 2 ^ 120
  linarith

theorem tame (T : Tame M) (hl : len ≤ 200) (hw : w < 2 ^ len) (ha : w_low ≤ a) (h : ∀ X, Dom eMu zt len w X → X ≤ zt ^ len * a / 2 ^ 60) :
    M.nu len w ≤ zt ^ len * a / 2 ^ 60 :=
  (T len hl w hw).elim (fun k => by
    --> ⊢ M.nu len w ≤ zt ^ len * ↑a / 2 ^ 60
    linarith [mul_le_mul_of_nonneg_left (W.last.1.1.trans (Nat.cast_le.2 ha)) (pow_pos W.ok.z_pos len).le]) (h _)

theorem nu_rho (T : Tame M) (hq : WIn len w q) (hl : 22 ≤ len) (hl' : len ≤ 200) : M.nu len w ≤ zt ^ len * w_rho q / 2 ^ 60 :=
  W.tame T hl' hq.lt (W.last.1.2.2.2 q (Nat.lt_succ_of_le hq.le)) fun _ => W.dom_rho hq hl

theorem sup (T : Tame M) (hp : WAt len w p) (hl : 22 ≤ len) (hl' : len ≤ 200) (ha : a ≤ p) (hb : p ≤ b) (acc : ℕ) :
    M.nu len w ≤ zt ^ len * w_sup a b acc / 2 ^ 60 := by
  have c : 1152921504606846975 - b + p + 1 ≤ 2 ^ 60 := by have := hp.bound; omega
  rify at ha c
  --> ha : ↑a ≤ ↑p;  c : ↑(1152921504606846975 - b) + ↑p + 1 ≤ 2 ^ 60
  rw [w_sup]
  --> ⊢ M.nu len w ≤ zt ^ len * ↑(max (w_span a 0 (1152921504606846975 - b) 0 acc) w_low) / 2 ^ 60
  refine W.tame T hl' hp.lt (le_max_right ..) fun X h => W.ok.span_le ⟨by omega, ?_, ?_⟩ hp.lt h hl (le_max_left ..) <;>
    rw [Nat.mod_eq_of_lt hp.lt, Nat.cast_zero] <;> linarith [hp.lo, hp.hi]

theorem covers (T : Tame M) (hp : WAt len w p) (hl : 22 ≤ len) (hl' : len ≤ 200) (h : Tops p q) :
    M.nu len w ≤ zt ^ len * q / 2 ^ 60 := by
  obtain ⟨a, b, acc, ha, hb, h⟩ := h.elim (fun h => ⟨p, p, 0, le_rfl, le_rfl, by have := W.last.1.2.2.1; rw [w_sup, w_span]; omega⟩) id
  --> a b acc : ℕ;  ha : a ≤ p;  hb : p ≤ b;  h : w_sup a b acc ≤ q
  have := W.ok.z_pos
  --> this : 0 < zt
  grw [W.sup T hp hl hl' ha hb acc, h]

theorem cell (T : Tame M) (hp : WAt len w p) (hl : 22 ≤ len) (hl' : len ≤ 200) :
    M.nu len w ≤ zt ^ len * (w_cell1 (min (w_idx1 p) w_n1) / 4 : ℕ) / 2 ^ 60 := W.covers T hp hl hl' (covers_cell1 hp.bound)

theorem look2 (T : Tame M) (hp : WAt len w p) (hl : 22 ≤ len) (hl' : len ≤ 200) (acc : ℕ) :
    M.nu len w ≤ zt ^ len * w_look2 p acc / 2 ^ 60 := W.covers T hp hl hl' (covers_look2 hp.bound acc)

theorem look (T : Tame M) (hp : WAt len w p) (hl : 22 ≤ len) (hl' : len ≤ 200) (acc : ℕ) :
    M.nu len w ≤ zt ^ len * w_look p acc / 2 ^ 60 := by
  rw [w_look]
  --> ⊢ M.nu len w ≤ zt ^ len * ↑(if acc ≤ w_cell1 (min (w_idx1 p) w_n1) % 64 then w_cell1 (min (w_idx1 p) w_n1) / 4 else w_look2 p acc) / 2 ^ 60
  split_ifs
  --> h✝ : acc ≤ w_cell1 (min (w_idx1 p) w_n1) % 64
  --> ⊢ M.nu len w ≤ zt ^ len * ↑(w_cell1 (min (w_idx1 p) w_n1) / 4) / 2 ^ 60
  exacts [W.cell T hp hl hl', W.look2 T hp hl hl' acc]

theorem rest (T : Tame M) (hp : WAt len w p) (hl : 22 ≤ len) (hl' : len ≤ 200) (acc : ℕ) :
    M.nu len w ≤ zt ^ len * w_rest p len (w % 65536) acc / 2 ^ 60 := by
  rw [w_rest, w_fine]
  --> ⊢ M.nu len w ≤ zt ^ len * ↑(if w_quick p (w_two (60 - min acc 56)) % w_two (60 - min acc 56) ≠ 0 then w_quick p (w_two (60 - min acc 56)) / 4 else if 76 < len then w_sup p p (acc + 2) else max (w_span p (w_tail p len (w % 65536)) (1152921504606846975 - p) (1152921504606846975 - w_tail p len (w % 65536)) (acc + 2)) w_low) / 2 ^ 60
  split_ifs with a b
  --> a : w_quick p (w_two (60 - min acc 56)) % w_two (60 - min acc 56) ≠ 0
  --> ⊢ M.nu len w ≤ zt ^ len * ↑(w_quick p (w_two (60 - min acc 56)) / 4) / 2 ^ 60
  · exact W.covers T hp hl hl' (covers_quick hp.bound fun h => a (by rw [h, Nat.zero_mod]))
  --> a : ¬w_quick p (w_two (60 - min acc 56)) % w_two (60 - min acc 56) ≠ 0;  b : 76 < len
  --> ⊢ M.nu len w ≤ zt ^ len * ↑(w_sup p p (acc + 2)) / 2 ^ 60
  · exact W.sup T hp hl hl' le_rfl le_rfl _
  --> a : ¬w_quick p (w_two (60 - min acc 56)) % w_two (60 - min acc 56) ≠ 0;  b : ¬76 < len
  --> ⊢ M.nu len w ≤ zt ^ len * ↑(max … w_low) / 2 ^ 60
  · exact W.tame T hl' hp.lt (le_max_right ..) fun X h => W.ok.span_le (.of hp (tail_mem hp (by omega) rfl)) hp.lt h hl (le_max_left ..)

theorem raw (T : Tame M) (h0 : w0 < 2 ^ 60) (hl : len ≤ 120) (acc : ℕ) :
    M.nu len (w0 + 2 ^ 60 * w1) ≤ w_scale len 0 * max (w_raw len w0 w1 acc) w_low0 := by
  have z := W.ok.z_pos
  --> z : 0 < zt
  have p : 0 ≤ w_low0 := by unfold w_low0; /-> ⊢ 0 ≤ ↑(w_ceil 4611686018427387904 0 (c_B * 2535301200456458802993406410752)) * 16384 -/ positivity
  grw [w_scale, if_pos rfl, ← W.zpow (by omega), div_mul_eq_mul_div]
  --> ⊢ M.nu len (w0 + 2 ^ 60 * w1) ≤ zt ^ len * max (w_raw len w0 w1 acc) w_low0 / 20282409603651670423947251286016
  obtain hw | hw := le_or_gt (2 ^ len) (w0 + 2 ^ 60 * w1)
  --> hw : 2 ^ len ≤ w0 + 2 ^ 60 * w1
  · rw [nu_zero hw]; /-> ⊢ 0 ≤ zt ^ len * max (w_raw len w0 w1 acc) w_low0 / 20282409603651670423947251286016 -/ positivity
  --> hw : w0 + 2 ^ 60 * w1 < 2 ^ len
  obtain h | h := T len (by omega) _ hw
  --> h : M.nu len (w0 + 2 ^ 60 * w1) ≤ 2 ^ 11 * c_B * zt ^ len
  · grw [← le_max_right, ← W.last.1.2.1]; /-> ⊢ M.nu len (w0 + 2 ^ 60 * w1) ≤ zt ^ len * (c_B * 41538374868278621028243970633760768) / 20282409603651670423947251286016 -/ exact h.trans_eq (by ring)
  --> h : Dom eMu zt len (w0 + 2 ^ 60 * w1) (M.nu len (w0 + 2 ^ 60 * w1))
  · grw [← le_max_left, W.dom_raw hl hw h acc]
    --> ⊢ zt ^ len * w_raw len ((w0 + 2 ^ 60 * w1) % 2 ^ 60) ((w0 + 2 ^ 60 * w1) / 2 ^ 60) acc / 2 ^ 104 ≤ zt ^ len * w_raw len w0 w1 acc / 20282409603651670423947251286016
    rw [show (w0 + 2 ^ 60 * w1) % 2 ^ 60 = w0 by omega, show (w0 + 2 ^ 60 * w1) / 2 ^ 60 = w1 by omega]
    --> ⊢ zt ^ len * w_raw len w0 w1 acc / 2 ^ 104 ≤ zt ^ len * w_raw len w0 w1 acc / 20282409603651670423947251286016
    norm_num

theorem best (T : Tame M) (h0 : w0 < 2 ^ 60) (hl : len ≤ 120) (acc d : ℕ) : M.nu len (w0 + 2 ^ 60 * w1) ≤ w_best len w0 w1 acc d := by
  induction len using Nat.strong_induction_on generalizing w0 w1 d with | _ n ih
  --> n : ℕ
  --> ih : ∀ m < n, ∀ {w0 w1 : ℕ}, w0 < 2 ^ 60 → m ≤ 120 → ∀ (d : ℕ), M.nu m (w0 + 2 ^ 60 * w1) ≤ w_best m w0 w1 acc d
  --> hl : n ≤ 120  ⊢ M.nu n (w0 + 2 ^ 60 * w1) ≤ w_best n w0 w1 acc d
  rw [w_best]
  --> ⊢ M.nu n (w0 + 2 ^ 60 * w1) ≤ if n = 0 ∨ d = 0 then w_scale n 0 * max (w_raw n w0 w1 acc) w_low0 else min (w_scale n 0 * max (w_raw n w0 w1 acc) w_low0) (w_best (n - 1) (w0 % w_two (min (n - 1) 60)) (w1 % w_two (n - 61)) acc (w_ghost (n - 1) (w0 % w_two (min (n - 1) 60)) (w1 % w_two (n - 61))))
  split_ifs with c
  --> c : n = 0 ∨ d = 0  ⊢ M.nu n (w0 + 2 ^ 60 * w1) ≤ w_scale n 0 * max (w_raw n w0 w1 acc) w_low0
  · exact W.raw T h0 hl acc
  --> c : ¬(n = 0 ∨ d = 0)  ⊢ M.nu n (w0 + 2 ^ 60 * w1) ≤ …
  refine le_min (W.raw T h0 hl acc) (le_trans (M.mean_mono fun σ _ => ?_) (ih _ (by omega) ((Nat.mod_le ..).trans_lt h0) (by omega) _))
  --> σ : ℤ → Bool;  x✝ : IsRef σ
  --> ⊢ (if code σ 0 n = w0 + 2 ^ 60 * w1 then 1 else 0) ≤ if code σ 0 (n - 1) = w0 % w_two (min (n - 1) 60) + 2 ^ 60 * (w1 % w_two (n - 61)) then 1 else 0
  split
  swap; /-> h✝ : ¬code σ 0 n = w0 + 2 ^ 60 * w1  ⊢ 0 ≤ if code σ 0 (n - 1) = w0 % w_two (min (n - 1) 60) + 2 ^ 60 * (w1 % w_two (n - 61)) then 1 else 0 -/ positivity
  --> h✝ : code σ 0 n = w0 + 2 ^ 60 * w1
  --> ⊢ 1 ≤ if code σ 0 (n - 1) = w0 % w_two (min (n - 1) 60) + 2 ^ 60 * (w1 % w_two (n - 61)) then 1 else 0
  refine (if_pos ?_).ge
  --> ⊢ code σ 0 (n - 1) = w0 % w_two (min (n - 1) 60) + 2 ^ 60 * (w1 % w_two (n - 61))
  rw [← code_mod σ 0 (n.sub_le 1), ‹code σ 0 n = _›, w_two, w_two]
  --> ⊢ (w0 + 2 ^ 60 * w1) % 2 ^ (n - 1) = w0 % 2 ^ min (n - 1) 60 + 2 ^ 60 * (w1 % 2 ^ (n - 61))
  obtain k | k := le_total (n - 1) 60
  --> k : n - 1 ≤ 60
  · rw [min_eq_left k, show n - 61 = 0 by omega, ← Nat.mod_mod_of_dvd _ (pow_dvd_pow 2 k), Nat.add_mul_mod_self_left, Nat.mod_eq_of_lt h0]
    --> ⊢ w0 % 2 ^ (n - 1) = w0 % 2 ^ (n - 1) + 2 ^ 60 * (w1 % 2 ^ 0)
    omega
  --> k : 60 ≤ n - 1
  · rw [min_eq_right k, show n - 1 = 60 + (n - 61) by omega, pow_add 2 60, Nat.mod_mul, show (w0 + 2 ^ 60 * w1) / 2 ^ 60 = w1 by omega,
      Nat.add_mul_mod_self_left]

theorem nu (T : Tame M) (h0 : w0 < 2 ^ 60) (len w1 acc : ℕ) : M.nu len (w0 + 2 ^ 60 * w1) ≤ w_nu len w0 w1 acc := by
  rw [w_nu]
  --> ⊢ M.nu len (w0 + 2 ^ 60 * w1) ≤ if 120 < len then 1 else if 22 ≤ len ∧ len ≤ 76 ∧ acc ≤ w_opt 8 then w_scale len 1 * ↑(w_rest (w_pos len w0 w1) len (w0 % 65536) acc) else w_best len w0 w1 (acc + 2 + (acc - 60) / 3) (w_ghost len w0 w1)
  split_ifs with hl h
  --> hl : 120 < len  ⊢ M.nu len (w0 + 2 ^ 60 * w1) ≤ 1
  · rw [Meas.nu, Meas.mean]
    --> ⊢ (∑ i, M.wt i * if code (M.lab i) 0 len = w0 + 2 ^ 60 * w1 then 1 else 0) ≤ 1
    exact le_trans (Finset.sum_le_sum fun i _ => mul_le_of_le_one_right (M.wt_nonneg i) (by split <;> simp)) M.wt_sum
  swap; /-> hl : ¬120 < len;  h : ¬(22 ≤ len ∧ len ≤ 76 ∧ acc ≤ w_opt 8)  ⊢ M.nu len (w0 + 2 ^ 60 * w1) ≤ w_best len w0 w1 (acc + 2 + (acc - 60) / 3) (w_ghost len w0 w1) -/ exact W.best T h0 (by omega) ..
  --> hl : ¬120 < len;  h : 22 ≤ len ∧ len ≤ 76 ∧ acc ≤ w_opt 8
  --> ⊢ M.nu len (w0 + 2 ^ 60 * w1) ≤ w_scale len 1 * ↑(w_rest (w_pos len w0 w1) len (w0 % 65536) acc)
  have z := W.ok.z_pos
  --> z : 0 < zt
  grw [w_scale, if_neg one_ne_zero, ← W.zpow (by omega), show w0 % 65536 = (w0 + 2 ^ 60 * w1) % 65536 by omega]
  --> ⊢ M.nu len (w0 + 2 ^ 60 * w1) ≤ zt ^ len / 1152921504606846976 * ↑(w_rest (w_pos len w0 w1) len ((w0 + 2 ^ 60 * w1) % 65536) acc)
  obtain hw | hw := le_or_gt (2 ^ len) (w0 + 2 ^ 60 * w1)
  --> hw : 2 ^ len ≤ w0 + 2 ^ 60 * w1
  · rw [nu_zero hw]; /-> ⊢ 0 ≤ zt ^ len / 1152921504606846976 * ↑(w_rest (w_pos len w0 w1) len ((w0 + 2 ^ 60 * w1) % 65536) acc) -/ positivity
  --> hw : w0 + 2 ^ 60 * w1 < 2 ^ len
  · exact (W.rest T (.pos (by omega) h0 hw) h.1 (by omega) acc).trans_eq (by ring)

end W1
end Hen
end

section -- P.Tm
/-! The theorems behind tools/P/tm.py.  Owner: helper6. -/

namespace Hen.Pa
noncomputable section
open X Numerics

structure Tm where
  (p : List ℝ) (e : ℝ)

def Tm.Has (a : Tm) (s x : ℝ) : Prop := |x - ev a.p s| ≤ a.e

def Into (H : ℝ → ℝ → Prop) (b : Tm) : Prop := ∀ ⦃s x⦄, |s| ≤ 1 → H s x → b.Has s x

theorem into (p q : List ℝ) (e d E : ℝ) (h : Close p q d) (hE : e + d ≤ E) : Into (Tm.Has ⟨q, e⟩) ⟨p, E⟩ := fun s _ hs k => bound (k -ₐ h s hs)

def comp (c r : ℝ) : List ℝ → List ℝ
  | [] => []
  | [a] => [a]
  | a :: p => padd (padd [a] (scale c (comp c r p))) (0 :: scale r (comp c r p))

theorem zoom (c r : ℝ) (a b : Tm) (h : Into (Tm.Has ⟨comp c r a.p, a.e⟩) b) : Into (fun t => a.Has (c + r * t)) b := fun s _ hs k => by
  --> ⊢ b.Has s x✝
  have e (p) : ev (comp c r p) s = ev p (c + r * s) := by fun_induction comp <;> simp only [ev, ev_padd, ev_scale, *] <;> ring
  exact h hs (by rwa [Tm.Has, e])

def Prev (N : ℝ) (a b z : Tm) : Prop := ∀ ⦃s y n⦄, |s| ≤ 1 → a.Has s (y n) → b.Has s (y (n - 1)) → |res y (n - 1)| ≤ N → z.Has s (y (n - 1 - 1))

theorem prev (N : ℝ) (a b z : Tm) (L W e d : ℝ) (hL : Close [] b.p L)
    (hz : Close z.p (padd (padd [-(5 / 2)] (scale 3 (square b.p))) (scale (5 / 2) a.p)) e)
    (hW : L + b.e / 2 ≤ W) (hd : e ≤ d) (hE : 5 / 2 * (a.e + N) + 6 * W * b.e + d ≤ z.e) : Prev N a b z := fun s _ _ hs hx hy r =>
  bound (abs_num (5 / 2) *ₐ (hx -ₐ r) +ₐ abs_num 6 *ₐ (abs_num (1 / 2) *ₐ hy -ₐ hL s hs).trans (c := W) (by linarith) *ₐ hy -ₐ hz s hs)

theorem linear (x0 x1 ex y0 y1 ey z0 z1 ez Y eY M W V d e0 e1 : ℝ) (h : |Y - y0| ≤ eY ∧ |y1| ≤ M ∧ |y0| ≤ W ∧ W + M + ey / 2 ≤ V ∧ 3 / 2 * (M * (M + 2 * eY)) ≤ d)
    (h0 : |z0 - (5 / 2 * (x0 - 1) + 3 * (y0 * y0) + d)| ≤ e0) (h1 : |z1 - (5 / 2 * x1 + 6 * Y * y1)| ≤ e1)
    (hE : 5 / 2 * (ex + 1 / 2 ^ 86) + 6 * V * ey + d + (e0 + e1 + 3 * (eY * eY)) ≤ ez) : Prev (1 / 2 ^ 86) ⟨[x0, x1], ex⟩ ⟨[y0, y1], ey⟩ ⟨[z0, z1], ez⟩ := by
  intro s y n hs hx hy r
  --> s : ℝ;  y : ℤ → ℝ;  n : ℤ;  hs : |s| ≤ 1;  hx : { p := [x0, x1], e := ex }.Has s (y n)
  --> hy : { p := [y0, y1], e := ey }.Has s (y (n - 1));  r : |res y (n - 1)| ≤ 1 / 2 ^ 86
  --> ⊢ { p := [z0, z1], e := ez }.Has s (y (n - 1 - 1))
  obtain ⟨hY, hM, hW, hV, hd⟩ := h
  --> hY : |Y - y0| ≤ eY;  hM : |y1| ≤ M;  hW : |y0| ≤ W;  hV : W + M + ey / 2 ≤ V
  --> hd : 3 / 2 * (M * (M + 2 * eY)) ≤ d
  have m := (hs *ₐ hM).trans_eq (one_mul M)
  --> m : |s * y1| ≤ M
  have q : |3 * (s * y1) * (s * y1 - 2 * (Y - y0)) - d| ≤ d + 3 * (eY * eY) := by
    refine abs_le.2 ⟨?_, ?_⟩ <;> linarith only [hd, mul_self_nonneg (s * y1 - (Y - y0)), abs_le.1 (hY *ₐ hY), abs_le.1 (m *ₐ (m -ₐ hY -ₐ hY))]
  exact bound (abs_num (5 / 2) *ₐ (hx -ₐ r) +ₐ abs_num 6 *ₐ (abs_num (1 / 2) *ₐ hy +ₐ hW +ₐ m).trans (c := V) (by linarith) *ₐ hy +ₐ q -ₐ h0 -ₐ hs *ₐ h1)

def der : List ℝ → ℝ → ℝ
  | [], _ => 0
  | _ :: p, u => ev p u + u * der p u

def Bend (p : List ℝ) (M D K : ℝ) : Prop := ∀ ⦃u v⦄, |u| ≤ 1 → |v| ≤ 1 →
  |ev p u| ≤ M ∧ |der p u| ≤ D ∧ |ev p v - ev p u| ≤ D * |v - u| ∧ |ev p v - ev p u - der p u * (v - u)| ≤ K * (v - u) ^ 2

theorem bend_nil : Bend [] 0 0 0 := by simp [Bend, ev, der]

theorem bend_cons (c m M D K : ℝ) (p : List ℝ) (h : Bend p M D K) (hm : |c| ≤ m) : Bend (c :: p) (m + M) (M + D) (D + K) := fun u v hu hv =>
  have ⟨a, b, d, k⟩ := h hu hv; have e := le_refl |v - u|
  ⟨bound (hm +ₐ hu *ₐ a), bound (a +ₐ hu *ₐ b) rfl, bound (e *ₐ a +ₐ hv *ₐ d), bound (e *ₐ d +ₐ hu *ₐ k) (by simp only [ev, der]; ring) (by rw [← sq_abs]; /-> ⊢ |v - u| * (D * |v - u|) + 1 * (K * |v - u| ^ 2) ≤ (D + K) * |v - u| ^ 2 -/ linarith)⟩

/-- `p` is the position of the word, and its oldest `lag` symbols lead to the point `(a, b)`. -/
structure At (p lag : ℕ) (a b : Tm) (len w : ℕ) (σ : ℤ → Bool) (s : ℝ) : Prop where
  pos : WAt len w p
  code : code σ 0 len = w
  long : 22 ≤ len ∧ lag ≤ len
  geo : ∃ y k, Track (1 / 2 ^ 120) σ y k ∧ a.Has s (y (lag - len)) ∧ b.Has s (y (lag - len - 1))

def node (p n w0 lag : ℕ) (x y : Tm) : Cloud := fun len w σ s => len = n ∧ w % 65536 = w0 ∧ At p lag x y len w σ s

def edge (A : Cloud) (a b : ℕ) : Cloud := fun len w σ t => b ≠ 0 ∧ ∃ s, |s| ≤ 1 ∧ A len w σ s ∧ s = (a + b) / 2 ^ 14 - 1 + b / 2 ^ 14 * t

end
end Hen.Pa
end

section -- P.Room
/-! The theorems behind tools/P/chart.py.  Owner: helper6. -/

namespace Hen.Pa
noncomputable section
open X Numerics
open B (span_spec fdiv cast_tsub_le split_spec u_half unzoom_le mix4 mix)

def Has (σ : ℤ → Bool) (n : ℤ) (k : ℕ) : Prop := code σ n (k % 32) = k / 32

section
variable {p lag len w j k m : ℕ} {n : ℤ} {a b z : Tm} {σ : ℤ → Bool} {s N : ℝ}

theorem syms_gray (u : ℕ) : p_syms (w_gray u) = u := by
  have z : p_syms 0 = 0 := by rw [p_syms, if_pos rfl]
  have k (g) : p_syms g = 2 * p_syms (g / 2) + (g / 2 + g) % 2 := by rw [p_syms]; /-> ⊢ (if g = 0 then 0 else 2 * p_syms (g / 2) + (g / 2 + g) % 2) = 2 * p_syms (g / 2) + (g / 2 + g) % 2 -/ split_ifs with h <;> simp [h, z]
  induction u using Nat.strong_induction_on with | _ u ih
  --> ih : ∀ m < u, p_syms (w_gray m) = m
  obtain rfl | h := u.eq_zero_or_pos
  --> ih : ∀ m < 0, p_syms (w_gray m) = m  ⊢ p_syms (w_gray 0) = 0
  · rw [Wt.gray_zero, z]
  --> h : u > 0
  have := Wt.gray_eq u
  --> this : w_gray u = 2 * w_gray (u / 2) + (w_gray (u / 2) + u) % 2
  rw [k, show w_gray u / 2 = w_gray (u / 2) by omega, ih] <;> omega

theorem older_eq (hk : k % 32 < 31) (j : ℕ) : p_older k j % 32 = k % 32 + 1 ∧ p_older k j / 32 = k / 32 + 2 ^ (k % 32) * j := by
  rw [p_older, w_two]; /-> ⊢ (32 * (k / 32 + 2 ^ (k % 32) * j) + (k % 32 + 1)) % 32 = k % 32 + 1 ∧ (32 * (k / 32 + 2 ^ (k % 32) * j) + (k % 32 + 1)) / 32 = k / 32 + 2 ^ (k % 32) * j -/ omega

theorem Has.older (h : Has σ n k) (hk : k % 32 < 31) : Has σ n (p_older k 0) ∨ Has σ n (p_older k 1) := by
  rw [Has] at h
  --> h : code σ n (k % 32) = k / 32
  simp only [Has, older_eq hk, code_succ, h]; /-> ⊢ k / 32 + 2 ^ (k % 32) * (σ (n - 1 - ↑(k % 32))).toNat = k / 32 + 2 ^ (k % 32) * 0 ∨ k / 32 + 2 ^ (k % 32) * (σ (n - 1 - ↑(k % 32))).toNat = k / 32 + 2 ^ (k % 32) * 1 -/ cases σ (n - 1 - _) <;> simp

theorem Has.first (h : code σ n 1 = j) : Has σ n (32 * j + 1) := by rw [Has, show _ % 32 = 1 by omega]; /-> ⊢ code σ n 1 = (32 * j + 1) / 32 -/ omega

theorem abs_sign (h : k < 2) : |(2 * k - 1 : ℝ)| ≤ 1 := by interval_cases k <;> norm_num

variable (h : At p lag a b len w σ s)
include h

theorem At.syms (hl : m ≤ len) (hm : m ≤ 60) : p_syms (p / 2 ^ (60 - m)) = Hen.code σ (m - len) m := by
  obtain ⟨l, rfl⟩ := Nat.exists_eq_add_of_le' hl
  --> l : ℕ;  h : At p lag a b (l + m) w σ s;  hl : m ≤ l + m
  --> ⊢ p_syms (p / 2 ^ (60 - m)) = Hen.code σ (↑m - ↑(l + m)) m
  obtain ⟨⟨-, lo, hi⟩, rfl, -, -⟩ := h
  --> lo : ↑p ≤ 2 ^ 60 * wpos (l + m) (Hen.code σ 0 (l + m))
  --> hi : 2 ^ 60 * wpos (l + m) (Hen.code σ 0 (l + m)) ≤ ↑p + 1
  have c := code_lt σ 0 l
  --> c : Hen.code σ 0 l < 2 ^ l
  have e (x : ℝ) : 2 ^ 60 * (x / 2 ^ m) = x * 2 ^ (60 - m) := by rw [pow_sub₀ _ two_ne_zero hm]; /-> ⊢ 2 ^ 60 * (x / 2 ^ m) = x * (2 ^ 60 * (2 ^ m)⁻¹) -/ ring
  have P : (0 : ℝ) < 2 ^ (60 - m) := by positivity
  rw [code_add, Wt.wpos_join c, e] at lo hi
  --> lo : ↑p ≤ (↑(w_gray (Hen.code σ (0 - ↑l) m)) + if w_gray (Hen.code σ (0 - ↑l) m) % 2 = 0 then wpos l (Hen.code σ 0 l) else 1 - wpos l (Hen.code σ 0 l)) * 2 ^ (60 - m)
  --> hi : (↑(w_gray (Hen.code σ (0 - ↑l) m)) + if w_gray (Hen.code σ (0 - ↑l) m) % 2 = 0 then wpos l (Hen.code σ 0 l) else 1 - wpos l (Hen.code σ 0 l)) * 2 ^ (60 - m) ≤ ↑p + 1
  rw [← syms_gray (Hen.code ..), show (m : ℤ) - (l + m : ℕ) = 0 - l by omega]
  --> ⊢ p_syms (p / 2 ^ (60 - m)) = p_syms (w_gray (Hen.code σ (0 - ↑l) m))
  refine congrArg _ (Nat.div_eq_of_lt_le (Nat.le_of_lt_add_one ?_) ?_) <;> rify <;> split_ifs at lo hi <;>
    linarith only [lo, hi, mul_pos P (Wt.wpos_pos l (Hen.code σ 0 l)), mul_lt_mul_of_pos_left (Wt.wpos_lt c) P]

theorem At.span (B : B1) (c : Has σ (-len) k) (hk : 0 < k % 32) : p_span (p_syms (p / 35184372088832)) k ≠ 0 := by
  obtain ⟨y, _, t, -⟩ := h.geo
  --> y : ℤ → ℝ;  w✝ : ℤ;  t : Track (1 / 2 ^ 120) σ y w✝
  have l := h.long.1
  --> l : 22 ≤ len
  have e := code_div σ ((15 : ℕ) - len) (k % 32 - 1) 16
  --> e : Hen.code σ (↑15 - ↑len) (k % 32 - 1 + 16) / 2 ^ (k % 32 - 1) = Hen.code σ (↑15 - ↑len - ↑(k % 32 - 1)) 16
  rw [show k % 32 - 1 + 16 = 15 + k % 32 by omega, code_add, sub_sub_cancel_left, c, ← h.syms (by omega) (by omega)] at e
  --> e : (p_syms (p / 2 ^ (60 - 15)) + 2 ^ 15 * (k / 32)) / 2 ^ (k % 32 - 1) = …
  rw [p_span, w_two, show 65536 = 2 ^ 16 from rfl, show 32768 = 2 ^ 15 from rfl, show 35184372088832 = 2 ^ (60 - 15) from rfl, e]
  --> ⊢ b_span (2 ^ 16 + Hen.code σ (↑15 - ↑len - ↑(k % 32 - 1)) 16) ≠ 0
  exact (span_spec B.V B.atlas t.orb (fun i _ => t.labelled i (by omega)) 16).1

theorem At.child (B : B1) (c : Hen.code σ (-len) 1 = j) : Has σ (-len) (p_child (p / 35184372088832) j) ∧ p_child (p / 35184372088832) j % 32 ≤ 8 := by
  suffices ∀ f ≤ 7, ∀ k, k = p_forced f (p_syms (p / 35184372088832)) j → 0 < k % 32 ∧ Has σ (-len) k ∧ k % 32 ≤ f + 1 from (this 7 le_rfl _ (p_child.eq_1 ..)).2
  --> ⊢ ∀ f ≤ 7, ∀ (k : ℕ), k = p_forced f (p_syms (p / 35184372088832)) j → 0 < k % 32 ∧ Has σ (-↑len) k ∧ k % 32 ≤ f + 1
  intro f
  --> f : ℕ
  --> ⊢ f ≤ 7 → ∀ (k : ℕ), k = p_forced f (p_syms (p / 35184372088832)) j → 0 < k % 32 ∧ Has σ (-↑len) k ∧ k % 32 ≤ f + 1
  induction f with rintro l _ rfl
  --> l : 0 ≤ 7
  --> ⊢ 0 < p_forced 0 (p_syms (p / 35184372088832)) j % 32 ∧ Has σ (-↑len) (p_forced 0 (p_syms (p / 35184372088832)) j) ∧ p_forced 0 (p_syms (p / 35184372088832)) j % 32 ≤ 0 + 1
  | zero => rw [p_forced, if_pos rfl]; /-> ⊢ 0 < (32 * j + 1) % 32 ∧ Has σ (-↑len) (32 * j + 1) ∧ (32 * j + 1) % 32 ≤ 0 + 1 -/ exact ⟨by omega, .first c, by omega⟩
  | succ f ih =>
    --> ih : f ≤ 7 → ∀ (k : ℕ), k = p_forced f (p_syms (p / 35184372088832)) j → 0 < k % 32 ∧ Has σ (-↑len) k ∧ k % 32 ≤ f + 1
    --> l : f + 1 ≤ 7
    --> ⊢ 0 < p_forced (f + 1) (p_syms (p / 35184372088832)) j % 32 ∧ Has σ (-↑len) (p_forced (f + 1) (p_syms (p / 35184372088832)) j) ∧ p_forced (f + 1) (p_syms (p / 35184372088832)) j % 32 ≤ f + 1 + 1
    obtain ⟨a, b, c⟩ := ih (by omega) _ rfl
    --> h : At p lag a✝ b✝ len w σ s;  a : 0 < p_forced f (p_syms (p / 35184372088832)) j % 32
    --> b : Has σ (-↑len) (p_forced f (p_syms (p / 35184372088832)) j)
    --> c : p_forced f (p_syms (p / 35184372088832)) j % 32 ≤ f + 1
    rw [p_forced, if_neg f.succ_ne_zero, Nat.add_sub_cancel, p_force]
    generalize p_forced f _ j = k at a b c
    --> k : ℕ;  a : 0 < k % 32;  b : Has σ (-↑len) k;  c : k % 32 ≤ f + 1  ⊢ (long)
    have e (j) := (older_eq (k := k) (by omega) j).1
    --> e : ∀ (j : ℕ), p_older k j % 32 = k % 32 + 1  ⊢ (long)
    have ne (j) (c : Has σ _ (p_older k j)) := h.span B c (by simp [e])
    --> ne : ∀ (j : ℕ), Has σ (-↑len) (p_older k j) → p_span (p_syms (p / 35184372088832)) (p_older k j) ≠ 0
    --> ⊢ (long)
    split_ifs with x y
    --> x : p_span (p_syms (p / 35184372088832)) (p_older k 1) = 0
    --> ⊢ 0 < p_older k 0 % 32 ∧ Has σ (-↑len) (p_older k 0) ∧ p_older k 0 % 32 ≤ f + 1 + 1
    exacts [⟨by simp [e], (b.older (by omega)).resolve_right (ne 1 · x), by simpa [e]⟩, ⟨by simp [e], (b.older (by omega)).resolve_left (ne 0 · y), by simpa [e]⟩, ⟨a, b, by omega⟩]

theorem At.past (hl : lag ≤ 60) (c : Has σ (-len) k) : ∃ y n, HasPast y σ n 2 (lag + k % 32) (p_past p lag k) ∧ a.Has s (y n) ∧ b.Has s (y (n - 1)) := by
  obtain ⟨y, _, t, e⟩ := h.geo
  --> y : ℤ → ℝ;  w✝ : ℤ;  t : Track (1 / 2 ^ 120) σ y w✝
  --> e : a.Has s (y (↑lag - ↑len)) ∧ b.Has s (y (↑lag - ↑len - 1))
  have l := h.long.2
  --> l : lag ≤ len
  exact ⟨y, _, ⟨t.orb, fun i _ => t.labelled i (by omega), by simp, by rw [p_past, w_two, w_two, h.syms l hl, code_add, sub_sub_cancel_left, c]⟩, e⟩

theorem At.back (hs : |s| ≤ 1) (hz : Prev N a b z) (hl : 0 < lag) (hN : N = 1 / 2 ^ 86 ∨ N = 0 ∧ len < lag + 95) : At p (lag - 1) b z len w σ s := by
  obtain ⟨p, c, l, y, k, t, hx, hy⟩ := h
  --> p : WAt len w p✝;  c : Hen.code σ 0 len = w;  l : 22 ≤ len ∧ lag ≤ len;  y : ℤ → ℝ;  k : ℤ
  --> t : Track (1 / 2 ^ 120) σ y k;  hx : a.Has s (y (↑lag - ↑len));  hy : b.Has s (y (↑lag - ↑len - 1))
  --> ⊢ At p✝ (lag - 1) b z len w σ s
  refine ⟨p, c, by omega, y, k, t, ?_⟩
  --> ⊢ b.Has s (y (↑(lag - 1) - ↑len)) ∧ z.Has s (y (↑(lag - 1) - ↑len - 1))
  rw [show ((lag - 1 : ℕ) : ℤ) - len = lag - len - 1 by omega]
  --> ⊢ b.Has s (y (↑lag - ↑len - 1)) ∧ z.Has s (y (↑lag - ↑len - 1 - 1))
  refine ⟨hy, hz hs hx hy ?_⟩
  --> ⊢ |res y (↑lag - ↑len - 1)| ≤ N
  obtain rfl | ⟨rfl, _⟩ := hN
  --> hz : Prev (1 / 2 ^ 86) a b z  ⊢ |res y (↑lag - ↑len - 1)| ≤ 1 / 2 ^ 86
  exacts [(t.orb _).2, abs_nonpos_iff.2 (t.exact _ (by omega) (by omega))]

end

structure Room where
  (x k D K H : ℝ) (f h u : List ℝ)

def line (e : ℕ) (u : ℝ) : ℝ := e / 2 ^ 64 - (1 / 2 + 1 / 2 ^ 26) + ((e % 32768 : ℕ) / 2 ^ 22 - 1 / 256) * u

def Room.Under (r : Room) (v y : ℝ) (d e : ℕ) : Prop := e < 18158513697557839872 ∧ ∀ u, |u - ev r.u v| ≤ 3 / 2 ^ 15 → (2 * d - 1) * (y - ev r.f v) ≤ ev r.h v * line e u

def Edge (j q : ℕ) (r : Room) (t : ℕ) : Prop := t = 0 → p_tip q j ≠ 0 → ∀ ⦃y σ n⦄, HasPast y σ n 2 (p_lag q + p_key q (j / 2) % 32) (p_past (p_lo q) (p_lag q) (p_key q (j / 2))) →
  |(y n - r.x) * r.k| ≤ 1 → r.Under ((y n - r.x) * r.k) (y (n - 1)) (j % 2) (p_tip q j)

theorem Edge.fail (j q : ℕ) (r : Room) : Edge j q r 1 := nofun

theorem Edge.none (j q : ℕ) (r : Room) (h : p_tip q j = 0) : Edge j q r 0 := fun _ k => (k h).elim

def pmul : List ℝ → List ℝ → List ℝ
  | [], _ => []
  | a :: p, q => padd (scale a q) (0 :: pmul p q)

theorem Edge.of (j q d e b t : ℕ) (r R : Room) (hr : r = R) (x w A B C s e0 e1 : ℝ) (g p : List ℝ)
    (h : Strip d (p_lag q + p_key q (j / 2) % 32) (p_past (p_lo q) (p_lag q) (p_key q (j / 2))) x w p (t / 2 ^ 60))
    (hg : Close g (pmul (padd [A] (scale B r.u)) r.h) e0) (hp : Close p (padd r.f (scale (2 * d - 1) (padd [-s] g))) e1)
    (c m : ℝ) (thin : Close [c] r.h m) (pos : m ≤ c) (hd : d = j % 2) (he : e = p_tip q j) (hb : b = e % 32768) (h64 : e < 18158513697557839872) (hB : B = b / 2 ^ 22 - 1 / 256) (hC : |B| ≤ C)
    (hA : A ≤ e / 2 ^ 64 - (1 / 2 + 1 / 2 ^ 26) - 3 / 2 ^ 15 * C) (hx : |x - r.x| ≤ 1 / 2 ^ 57) (hk : 0 < r.k) (hw : |w * r.k - 1| ≤ r.k / 2 ^ 57)
    (hs : t / 2 ^ 60 + e0 + e1 ≤ s) : Edge j q R 0 := by
  subst hr
  --> ⊢ Edge j q r 0
  rintro - - y σ n P hv
  --> y : ℤ → ℝ;  σ : ℤ → Bool;  n : ℤ
  --> P : HasPast y σ n 2 (p_lag q + p_key q (j / 2) % 32) (p_past (p_lo q) (p_lag q) (p_key q (j / 2)))
  --> hv : |(y n - r.x) * r.k| ≤ 1  ⊢ r.Under ((y n - r.x) * r.k) (y (n - 1)) (j % 2) (p_tip q j)
  rw [← he, ← hd]
  --> ⊢ r.Under ((y n - r.x) * r.k) (y (n - 1)) d e
  refine ⟨h64, fun u hu => ?_⟩
  --> u : ℝ;  hu : |u - ev r.u ((y n - r.x) * r.k)| ≤ 3 / 2 ^ 15
  --> ⊢ (2 * ↑d - 1) * (y (n - 1) - ev r.f ((y n - r.x) * r.k)) ≤ ev r.h ((y n - r.x) * r.k) * line e u
  replace h := h P hv (bound (abs_num 0 -ₐ hx -ₐ le_refl |y n - r.x| *ₐ hw) (l := by rw [_root_.abs_mul, abs_of_pos hk] at hv; /-> hv : |y n - r.x| * r.k ≤ 1  ⊢ 0 + 1 / 2 ^ 57 + |y n - r.x| * (r.k / 2 ^ 57) ≤ 1 / 2 ^ 56 -/ linarith only [hv]))
  --> h : (d ≠ 0 → y (n - 1) - ev p ((y n - r.x) * r.k) < ↑t / 2 ^ 60) ∧ (d ≠ 1 → ev p ((y n - r.x) * r.k) - y (n - 1) < ↑t / 2 ^ 60)
  generalize (y n - r.x) * r.k = v at *
  --> v : ℝ;  hv : |v| ≤ 1;  hu : |u - ev r.u v| ≤ 3 / 2 ^ 15
  --> h : (d ≠ 0 → y (n - 1) - ev p v < ↑t / 2 ^ 60) ∧ (d ≠ 1 → ev p v - y (n - 1) < ↑t / 2 ^ 60)
  --> ⊢ (2 * ↑d - 1) * (y (n - 1) - ev r.f v) ≤ ev r.h v * line e u
  have m (p q) : ev (pmul p q) v = ev p v * ev q v := by fun_induction pmul <;> simp only [ev, ev_padd, ev_scale, *] <;> ring
  have a := lmul (show 0 ≤ ev r.h v by have := abs_le.1 (thin v hv); simp only [ev] at this; /-> this : -m✝ ≤ c + v * 0 - ev r.h v ∧ c + v * 0 - ev r.h v ≤ m✝ -/ linarith only [this, pos])
    (show A + B * ev r.u v ≤ line e u by rw [line, ← hb, ← hB]; /-> ⊢ A + B * ev r.u v ≤ ↑e / 2 ^ 64 - (1 / 2 + 1 / 2 ^ 26) + B * u -/ linarith only [hA, abs_le.1 (hC *ₐ hu)])
  --> a : ev r.h v * (A + B * ev r.u v) ≤ ev r.h v * line e u
  have b := And.intro (abs_le.1 (hg v hv)) (abs_le.1 (hp v hv))
  --> hb : b✝ = e % 32768;  hB : B = ↑b✝ / 2 ^ 22 - 1 / 256
  --> b : (-e0 ≤ ev g v - ev (pmul (padd [A] (scale B r.u)) r.h) v ∧ ev g v - ev (pmul (padd [A] (scale B r.u)) r.h) v ≤ e0) ∧ -e1 ≤ ev p v - ev (padd r.f (scale (2 * ↑d - 1) (padd [-s] g))) v ∧ ev p v - ev (padd r.f (scale (2 * ↑d - 1) (padd [-s] g))) v ≤ e1
  obtain rfl | rfl : d = 0 ∨ d = 1 := hd ▸ j.mod_two_eq_zero_or_one
  --> ⊢ (2 * ↑0 - 1) * (y (n - 1) - ev r.f v) ≤ ev r.h v * line e u
  all_goals push_cast [ev, ev_padd, ev_scale, m] at b ⊢
  --> b : (-e0 ≤ ev g v - (A + v * 0 + B * ev r.u v) * ev r.h v ∧ ev g v - (A + v * 0 + B * ev r.u v) * ev r.h v ≤ e0) ∧ -e1 ≤ ev p v - (ev r.f v + (2 * 0 - 1) * (-s + v * 0 + ev g v)) ∧ ev p v - (ev r.f v + (2 * 0 - 1) * (-s + v * 0 + ev g v)) ≤ e1
  --> ⊢ (2 * 0 - 1) * (y (n - 1) - ev r.f v) ≤ ev r.h v * line e u
  exacts [by linarith only [a, b, hs, h.2 nofun], by linarith only [a, b, hs, h.1 nofun]]

def Room.Smooth (r : Room) : Prop := ∃ M Mh Dh Kh Mu Du Ku, Bend r.f M r.D r.K ∧ Bend r.h Mh Dh Kh ∧ Bend r.u Mu Du Ku ∧ 33 / 64 * Dh + Mh * Du / 256 + 3 / 2 ^ 32 ≤ r.H

def Fit (q : ℕ) (r : Room) (t : ℕ) : Prop := t = 0 → r.Smooth ∧ ∀ j < 2 * p_n q, Edge j q r 0

theorem Fit.fail (q : ℕ) (r : Room) : Fit q r 1 := nofun

theorem fit (q t : ℕ) (r R : Room) (hr : r = R) (h : SumOf (Edge · q R) (2 * p_n q) t) (M D K : ℝ) (hf : Bend r.f M D K) (Mh Dh Kh : ℝ) (hh : Bend r.h Mh Dh Kh) (Mu Du Ku : ℝ) (hu : Bend r.u Mu Du Ku)
    (H : ℝ) (hD : D ≤ r.D) (hK : K ≤ r.K) (hH : H ≤ r.H) (k : 33 / 64 * Dh + Mh * Du / 256 + 3 / 2 ^ 32 ≤ H) : Fit q R t := by
  subst hr
  --> h : SumOf (fun x => Edge x q r) (2 * p_n q) t  ⊢ Fit q r t
  obtain ⟨f, a, rfl⟩ := h
  --> f : ℕ → ℕ;  a : ∀ j < 2 * p_n q, (fun x => Edge x q r) j (f j)
  --> ⊢ Fit q r (∑ j ∈ Finset.range (2 * p_n q), f j)
  refine fun e => ⟨⟨M, _, _, _, _, _, _, fun u v p q => ?_, hh, hu, k.trans hH⟩, fun j l _ => a j l (Finset.sum_eq_zero_iff.1 e j (by simpa))⟩
  --> a : ∀ j < 2 * p_n q✝, (fun x => Edge x q✝ r) j (f j);  e : ∑ j ∈ Finset.range (2 * p_n q✝), f j = 0
  --> u v : ℝ;  p : |u| ≤ 1;  q : |v| ≤ 1
  --> ⊢ |ev r.f u| ≤ M ∧ |der r.f u| ≤ r.D ∧ |ev r.f v - ev r.f u| ≤ r.D * |v - u| ∧ |ev r.f v - ev r.f u - der r.f u * (v - u)| ≤ r.K * (v - u) ^ 2
  have ⟨a, b, c, d⟩ := hf p q
  --> a : |ev r.f u| ≤ M;  b : |der r.f u| ≤ D;  c : |ev r.f v - ev r.f u| ≤ D * |v - u|
  --> d : |ev r.f v - ev r.f u - der r.f u * (v - u)| ≤ K * (v - u) ^ 2
  exact ⟨a, b.trans hD, by grw [c, hD], by grw [d, hK]⟩

def Along (r : Room) (a : Tm) (u v0 v1 e V : ℝ) : Prop := |u| + V ≤ 1 ∧ |v0| + |v1| + e ≤ V ∧ ∀ ⦃s x⦄, |s| ≤ 1 → a.Has s x → |(x - r.x) * r.k - u - (v0 + v1 * s)| ≤ e

theorem along (r : Room) (a0 a1 E x0 x1 u v0 v1 e V W F d d' : ℝ) (hx : Close [x0, x1] [a0 - r.x, a1] d) (hu : Close [v0, v1] [x0 * r.k - u, x1 * r.k] d')
    (h1 : V - u ≤ 1 ∧ V + u ≤ 1) (hV : |v0| ≤ 1 / 2 ^ 18 ∧ |v1| ≤ W ∧ W + e + 1 / 2 ^ 18 ≤ V) (hk : 0 ≤ r.k) (hF : E + d ≤ F) (he : F * r.k + d' ≤ e) : Along r ⟨[a0, a1], E⟩ u v0 v1 e V :=
  ⟨by cases abs_choice u <;> linarith, by linarith, fun s _ hs h => bound ((h -ₐ hx s hs).trans hF *ₐ abs_num r.k -ₐ hu s hs)⟩

def Flat (r : Room) (a b : Tm) (G A h U E : ℝ) : Prop := r.Smooth → ∀ ⦃s x y⦄, |s| ≤ 1 → a.Has s x → b.Has s y →
  |(x - r.x) * r.k| ≤ 1 ∧ ∀ d < 2, ∀ e, r.Under ((x - r.x) * r.k) y d e → (2 * d - 1) * (G + A * s) ≤ h * line e U + E

theorem flat (r : Room) (a : Tm) (y0 y1 ey u v0 v1 e V G A eG eA T E : ℝ) (al : Along r a u v0 v1 e V) (c ec : ℝ) (hc : |c - ev r.f u| ≤ ec) (m em : ℝ) (hm : |m - der r.f u| ≤ em)
    (h eh : ℝ) (hh : |h - ev r.h u| ≤ eh) (U eU : ℝ) (hU : |U - ev r.u u| ≤ eU) (k : em ≤ 3 / 2 ^ 32 ∧ eU ≤ 3 / 2 ^ 15 ∧ 0 ≤ U ∧ U ≤ 1 ∧ 0 ≤ r.K)
    (hG : |G - (y0 - c - m * v0)| ≤ eG) (hA : |A - (y1 - m * v1)| ≤ eA) (hT : r.K * V + r.H ≤ T) (hE : ey + r.D * e + T * V + (ec + eh + eG + eA) ≤ E) :
    Flat r a ⟨[y0, y1], ey⟩ G A h U E := by
  rintro ⟨M, Mh, Dh, Kh, Mu, Du, Ku, bf, bh, bu, hH⟩ s x y hs hx hy
  --> M Mh Dh Kh Mu Du Ku : ℝ;  bf : Bend r.f M r.D r.K;  bh : Bend r.h Mh Dh Kh;  bu : Bend r.u Mu Du Ku
  --> hH : 33 / 64 * Dh + Mh * Du / 256 + 3 / 2 ^ 32 ≤ r.H;  s x y : ℝ;  hs : |s| ≤ 1;  hx : a.Has s x
  --> hy : { p := [y0, y1], e := ey }.Has s y
  --> ⊢ |(x - r.x) * r.k| ≤ 1 ∧ ∀ d < 2, ∀ (e : ℕ), r.Under ((x - r.x) * r.k) y d e → (2 * ↑d - 1) * (G + A * s) ≤ h * line e U + E
  obtain ⟨hem, heU, U0, U1, K0⟩ := k
  --> hem : em ≤ 3 / 2 ^ 32;  heU : eU ≤ 3 / 2 ^ 15;  U0 : 0 ≤ U;  U1 : U ≤ 1;  K0 : 0 ≤ r.K
  replace hx := al.2.2 hs hx
  --> hx : |(x - r.x) * r.k - u - (v0 + v1 * s)| ≤ e
  generalize (x - r.x) * r.k = v at *
  --> v : ℝ;  hx : |v - u - (v0 + v1 * s)| ≤ e
  --> ⊢ |v| ≤ 1 ∧ ∀ d < 2, ∀ (e : ℕ), r.Under v y d e → (2 * ↑d - 1) * (G + A * s) ≤ h * line e U + E
  simp only [Tm.Has, ev] at hy
  --> hy : |y - (y0 + s * (y1 + s * 0))| ≤ ey
  have l := le_refl |v0| +ₐ hs *ₐ le_refl |v1|
  --> l : |v0 + s * v1| ≤ |v0| + 1 * |v1|
  have δ : |v - u| ≤ V := bound (hx +ₐ l) (l := by linarith only [al.2.1])
  have hu : |u| ≤ 1 := by linarith only [al.1, nonneg δ]
  have hv : |v| ≤ 1 := bound (le_refl |u| +ₐ δ) (l := al.1)
  have lip {p M D K} (b : Bend p M D K) := (b hu hv).2.2.1.trans (lmul (nonneg (b hu hv).2.1) δ)
  --> lip : ∀ {p : List ℝ} {M D K : ℝ}, Bend p M D K → |ev p v - ev p u| ≤ D * V
  have a := hy -ₐ (bf hu hv).2.2.2.trans (lmul K0 (sq_le_sq' (abs_le.1 δ).1 (abs_le.1 δ).2)) -ₐ (bf hu hv).2.1 *ₐ hx +ₐ
    hm.trans hem *ₐ l.trans (c := V) (by linarith only [al.2.1, nonneg hx]) -ₐ hG -ₐ hs *ₐ hA +ₐ hc
  --> al : Along r a✝ u v0 v1 e V
  --> a : |y - (y0 + s * (y1 + s * 0)) - (ev r.f v - ev r.f u - der r.f u * (v - u)) - der r.f u * (v - u - (v0 + v1 * s)) + (m - der r.f u) * (v0 + s * v1) - (G - (y0 - c - m * v0)) - s * (A - (y1 - m * v1)) + (c - ev r.f u)| ≤ ey + r.K * V ^ 2 + r.D * e + 3 / 2 ^ 32 * V + eG + 1 * eA + ec
  have b := lip bh -ₐ hh
  --> b : |ev r.h v - ev r.h u - (h - ev r.h u)| ≤ Dh * V + eh
  have c := (bh hv hv).1 *ₐ lip bu
  --> hc : |c✝ - ev r.f u| ≤ ec;  hG : |G - (y0 - c✝ - m * v0)| ≤ eG
  --> a : |… - (G - (y0 - c✝ - m * v0)) - s * (A - (y1 - m * v1)) + (c✝ - ev r.f u)| ≤ …
  --> c : |ev r.h v * (ev r.u v - ev r.u u)| ≤ Mh * (Du * V)
  have t := add_le_add hE (lmul (nonneg δ) (add_le_add hH hT))
  --> t : ey + r.D * e + T * V + (ec + eh + eG + eA) + V * (33 / 64 * Dh + Mh * Du / 256 + 3 / 2 ^ 32 + (r.K * V + r.H)) ≤ E + V * (r.H + T)
  refine ⟨hv, fun d hd e ⟨lt, un⟩ => ?_⟩
  --> al : Along r a✝ u v0 v1 e✝ V;  hE : ey + r.D * e✝ + T * V + (ec + eh + eG + eA) ≤ E
  --> hx : |v - u - (v0 + v1 * s)| ≤ e✝
  --> a : … ≤ ey + r.K * V ^ 2 + r.D * e✝ + 3 / 2 ^ 32 * V + eG + 1 * eA + ec
  --> t : ey + r.D * e✝ + T * V + (ec + eh + eG + eA) + … ≤ E + V * (r.H + T);  d : ℕ;  hd : d < 2;  e : ℕ
  --> x✝ : r.Under v y d e;  lt : e < 18158513697557839872
  --> un : ∀ (u : ℝ), |u - ev r.u v| ≤ 3 / 2 ^ 15 → (2 * ↑d - 1) * (y - ev r.f v) ≤ ev r.h v * line e u
  replace un := un (U + (ev r.u v - ev r.u u)) (bound hU (l := heU))
  --> un : (2 * ↑d - 1) * (y - ev r.f v) ≤ ev r.h v * line e (U + (ev r.u v - ev r.u u))
  have B : |((e % 32768 : ℕ) : ℝ) / 2 ^ 22 - 1 / 256| ≤ 1 / 256 ∧ |(e : ℝ) / 2 ^ 64 - (1 / 2 + 1 / 2 ^ 26)| ≤ 131 / 256 := by
    have := And.intro (real _ _ lt.le) (real (e % 32768) 32768)
    --> this : ↑e ≤ ↑18158513697557839872 ∧ ↑(e % 32768) ≤ ↑32768
    push_cast at this
    --> this : ↑e ≤ 18158513697557839872 ∧ ↑(e % 32768) ≤ 32768
    constructor <;> refine abs_le.2 ⟨?_, ?_⟩ <;> linarith only [this, e.cast_nonneg (α := ℝ), (e % 32768).cast_nonneg (α := ℝ)]
  rw [line] at un ⊢
  --> un : (2 * ↑d - 1) * (y - ev r.f v) ≤ ev r.h v * (↑e / 2 ^ 64 - (1 / 2 + 1 / 2 ^ 26) + (↑(e % 32768) / 2 ^ 22 - 1 / 256) * (U + (ev r.u v - ev r.u u)))
  --> ⊢ (2 * ↑d - 1) * (G + A * s) ≤ h * (↑e / 2 ^ 64 - (1 / 2 + 1 / 2 ^ 26) + (↑(e % 32768) / 2 ^ 22 - 1 / 256) * U) + E
  linarith only [un, t, nonneg hh, le_of_abs_le (b *ₐ (B.2 +ₐ B.1 *ₐ (abs_num U).trans U1) +ₐ B.1 *ₐ c -ₐ abs_sign hd *ₐ a)]

def Inside (q p : ℕ) : Prop := 0 < q ∧ q < p_rooms ∧ p_missed q ≤ p_lost ∧ p_lo q ≤ p ∧ p ≤ p_hi q

def tilt (W : ℕ) : ℕ := 536870912 * (W / 32 % 8192)

def foot (W : ℕ) : ℕ := W / 2199023255552 % 8388608

def pace (W : ℕ) : ℕ := W / 262144 % 8388608

def upper (W e : ℕ) : ℕ := 67108864 * foot W + pace W * place e (tilt W)

theorem upper_lt (W e : ℕ) : upper W e / 134217728 < 4294967296 := by
  have : pace W * place e (tilt W) < 8388608 * 67108864 := Nat.mul_lt_mul'' (Nat.mod_lt _ (by decide)) (Nat.mod_lt _ (by decide))
  rw [upper, foot]; /-> ⊢ (67108864 * (W / 2199023255552 % 8388608) + pace W * place e (tilt W)) / 134217728 < 4294967296 -/ omega

def brim (W : ℕ) : ℕ := 67108864 * foot W + pace W * (67108864 + tilt W / 8388608)

def slop (W : ℕ) : ℕ := 142606336 + pace W * p_slop (W / 2 % 16)

/-- `x` is `2 ^ 47 * (s + 2)`. -/
def Side (W d e : ℕ) (x : ℝ) : Prop := if d = W % 2 then x ≤ upper W e else W / 2 % 16 < 15 → brim W - slop W - pace W * place e (tilt W) ≤ x

def Charted (q W : ℕ) (σ : ℤ → Bool) (len : ℕ) (x : ℝ) : Prop := ∀ i < p_n q, Has σ (-len) (p_key q i) → ∀ d < 2, ∀ e, e = p_tip q (2 * i + d) → 0 < e → Side W d e x

def cell (p : ℕ) : ℕ := p_cell (min (64 * (64 * w_slot (8192 + p / 17592186044416) + w_slot (p / 68719476736 % 8192)) + w_slot (p / 268435456 % 8192)) w_n2)

def Where (p x : ℕ) : Prop := x = cell p

theorem Where.of (p x : ℕ) (h : x = cell p) : Where p x := h

theorem cell_spec {p : ℕ} (F : Facts_P_NumRoom) (hp : p < 2 ^ 60) :
    Wt.Tops p (cell p / 4) ∧ (0 < cell p % 16384 → Inside (cell p % 16384) p ∧ cell p / 16384 % 16 = p_lag (cell p % 16384)) := by
  obtain ⟨a, b⟩ := F.2.2.1 _ (Nat.lt_add_one_of_le (min_le_right (w_idx2 p) _))
  --> a : min (w_cell2 (min (w_idx2 p) w_n2)) 13835058055282163712 ≤ p_cell (min (w_idx2 p) w_n2)
  rw [show p_cell _ = cell p by rw [cell, w_idx2, w_idx1, mul_comm 64, mul_comm 64]] at a b
  --> a : min (w_cell2 (min (w_idx2 p) w_n2)) 13835058055282163712 ≤ cell p
  --> b : cell p % 16384 = 0 ∨ min (w_idx2 p) w_n2 < w_n2 ∧ cell p % 16384 < p_rooms ∧ p_missed (cell p % 16384) ≤ p_lost ∧ p_lo (cell p % 16384) ≤ p_start (min (w_idx2 p) w_n2) ∧ p_start (min (w_idx2 p) w_n2) ≤ p_hi (cell p % 16384) ∧ cell p / 16384 % 16 = p_lag (cell p % 16384)
  have c := Wt.covers_cell2 hp
  --> c : Wt.Tops p (w_cell2 (min (w_idx2 p) w_n2) / 4)
  generalize cell p = x, w_cell2 _ = y at *
  --> x y : ℕ;  a : min y 13835058055282163712 ≤ x
  --> b : x % 16384 = 0 ∨ min (w_idx2 p) w_n2 < w_n2 ∧ x % 16384 < p_rooms ∧ p_missed (x % 16384) ≤ p_lost ∧ p_lo (x % 16384) ≤ p_start (min (w_idx2 p) w_n2) ∧ p_start (min (w_idx2 p) w_n2) ≤ p_hi (x % 16384) ∧ x / 16384 % 16 = p_lag (x % 16384)
  --> c : Wt.Tops p (y / 4)
  --> ⊢ Wt.Tops p (x / 4) ∧ (0 < x % 16384 → Inside (x % 16384) p ∧ x / 16384 % 16 = p_lag (x % 16384))
  refine ⟨?_, fun h => ?_⟩
  --> ⊢ Wt.Tops p (x / 4)
  · clear b
    by_cases l : y ≤ x
    --> l : y ≤ x
    exacts [c.imp (by omega) fun ⟨a, b, c, d, e, f⟩ => ⟨a, b, c, d, e, by omega⟩, .inl (by omega)]
  --> h : 0 < x % 16384  ⊢ Inside (x % 16384) p ∧ x / 16384 % 16 = p_lag (x % 16384)
  obtain ⟨l, c, d, lo, hi, e⟩ := b.resolve_left h.ne'
  --> l : min (w_idx2 p) w_n2 < w_n2;  c : x % 16384 < p_rooms;  d : p_missed (x % 16384) ≤ p_lost
  --> lo : p_lo (x % 16384) ≤ p_start (min (w_idx2 p) w_n2)
  --> hi : p_start (min (w_idx2 p) w_n2) ≤ p_hi (x % 16384);  e : x / 16384 % 16 = p_lag (x % 16384)
  clear a b
  replace l := (min_lt_iff.1 l).resolve_right (lt_irrefl _)
  --> l : w_idx2 p < w_n2
  rw [p_start, min_eq_left l.le] at lo hi
  --> lo : p_lo (x % 16384) ≤ w_ext (w_key (w_idx2 p / 64)) (w_idx2 p) * 268435456
  --> hi : w_ext (w_key (w_idx2 p / 64)) (w_idx2 p) * 268435456 ≤ p_hi (x % 16384)
  replace l := l.trans_le Wt.cells_le.2
  --> l : w_idx2 p < 2 ^ 28
  obtain ⟨a, b⟩ := Wt.ext_inv (by omega) (w_idx2.eq_1 p)
  --> a : w_idx2 p / 64 = w_idx1 p;  b : w_ext (p / 268435456 / 256) (w_idx2 p) = p / 268435456
  rw [a, Wt.key_inv hp (by omega), show p / 68719476736 = p / 268435456 / 256 by omega, b] at lo hi
  --> lo : p_lo (x % 16384) ≤ p / 268435456 * 268435456;  hi : p / 268435456 * 268435456 ≤ p_hi (x % 16384)
  exact ⟨⟨h, c, d, by omega, by rw [p_hi] at hi ⊢; omega⟩, e⟩

theorem Inside.key {p q : ℕ} (h : Inside q p) (F : Facts_P_NumRoom) : p_lo q / 35184372088832 = p / 35184372088832 ∧ p_lag q < 16 ∧ 2 ≤ p_n q := by
  have := F.2.1 q h.2.1
  --> this : p_lo q / 35184372088832 = p_hi q / 35184372088832 ∧ p_hi q < 1152921504606846976 ∧ p_lag q < 16 ∧ (q = 0 ∨ 2 ≤ p_n q ∧ ∀ k < 16, ∀ kind < 3, ∀ d < 2, kind + d = 1 ∨ p_bad q (p_rack (3072 * q + 192 * k + 64 * kind)) kind d = 0)
  obtain ⟨_, -, -, _⟩ := h
  --> left✝ : 0 < q;  right✝ : p_lo q ≤ p ∧ p ≤ p_hi q
  omega

theorem line_le {e u : ℕ} (hu : u < 8192) (he : e < 18158513697557839872) : line e (u / 2 ^ 13) ≤ place e (536870912 * u) / 2 ^ 26 - 1 / 2 - u / 2 ^ 21 := by
  have := Nat.mul_le_mul (e.mod_lt (y := 32768) (by decide)).le hu.le
  --> this : e % 32768 * u ≤ 32768 * 8192
  have := real (e + 536870912 * (e % 32768 * u)) (274877906944 * (place e (536870912 * u) + 1)) (by rw [place, mul_left_comm (e % _)]; /-> ⊢ e + 536870912 * (e % 32768 * u) ≤ 274877906944 * ((e + 536870912 * (e % 32768 * u)) / 274877906944 % 67108864 + 1) -/ omega)
  --> this : ↑(e + 536870912 * (e % 32768 * u)) ≤ ↑(274877906944 * (place e (536870912 * u) + 1))
  push_cast at this; rw [line]; /-> this : ↑e + 536870912 * (↑(e % 32768) * ↑u) ≤ 274877906944 * (↑(place e (536870912 * u)) + 1)  ⊢ ↑e / 2 ^ 64 - (1 / 2 + 1 / 2 ^ 26) + (↑(e % 32768) / 2 ^ 22 - 1 / 256) * (↑u / 2 ^ 13) ≤ … -/ linarith

theorem quot (a n : ℕ) (h : 0 < n) : ∃ x : ℝ, a = n * x ∧ (a / n : ℕ) ≤ x ∧ x ≤ (a / n : ℕ) + 1 :=
  ⟨a / n, by field_simp, Nat.cast_div_le, (div_le_iff₀ (by positivity)).2 (by linarith [fdiv a n h])⟩

def Chart (home dir lag : ℕ) (a b : Tm) (W : ℕ) : Prop := ¬W = 4611687117939277854 → ∀ ⦃p len w σ s⦄, home = cell p % 262144 → |s| ≤ 1 → At p lag a b len w σ s →
  Inside (home % 16384) p ∧ Charted (home % 16384) W σ len (2 ^ 47 * ((2 * dir - 1) * s + 2))

theorem Chart.fail (q dir k : ℕ) (a b : Tm) : Chart q dir k a b 4611687117939277854 := fun h => (h rfl).elim

theorem Chart.back (q dir k W : ℕ) (a b z : Tm) (hz : Prev (1 / 2 ^ 86) a b z) (h : Chart q dir (k - 1) b z W) (hk : 0 < k) : Chart q dir k a b W :=
  fun ne _ _ _ _ _ e hs A => h ne e hs (A.back hs hz hk (.inl rfl))

theorem Chart.of (F : Facts_P_NumRoom) (home dir j d n N H e u c t x : ℕ) (a b : Tm) (r : Room) (G A h U E k : ℝ) (ok : 0 < home % 16384 → home % 16384 < p_rooms → Fit (home % 16384) r 0)
    (fl : Flat r a b G A h U E) (hd : d = (j + dir % 2 + 1) % 2) (hc : c = 2097152 * N / n + 1) (ht : t = 2097152 * max H e / n + 1) (hx : x = 262144 * (e + 1) / H)
    (hq : 0 < home % 16384) (lt : j < 2 ∧ u < 8192 ∧ c + t ≤ 8388608 ∧ 0 < c ∧ 0 < t ∧ dir < 2) (le : 0 < n ∧ 0 < H)
    (hk : 0 < k) (hn : k * n = (2 * j - 1) * A) (hH : k * H = h) (hu : U = u / 2 ^ 13)
    (he : k * e = E) (hN : |E - (2 * d - 1) * G - h * (1 / 2 + U / 256) + 2 * (k * n) - k * N + k| ≤ k) :
    Chart home dir (home / 16384) a b (2199023255552 * (c % 8388608) + 262144 * (t % 8388608) + 32 * u + 2 * (p_bits (min x 65536) % 16) + d) := by
  rintro - p len w σ s hp s1 at'
  --> p len w : ℕ;  σ : ℤ → Bool;  s : ℝ;  hp : home = cell p % 262144;  s1 : |s| ≤ 1
  --> at' : At p (home / 16384) a b len w σ s
  --> ⊢ Inside (home % 16384) p ∧ Charted (home % 16384) … σ len (2 ^ 47 * ((2 * ↑dir - 1) * s + 2))
  obtain ⟨e1, e2⟩ : cell p % 16384 = home % 16384 ∧ cell p / 16384 % 16 = home / 16384 := by clear * - hp; omega
  have ins := (cell_spec F at'.pos.bound).2
  --> ins : 0 < cell p % 16384 → Inside (cell p % 16384) p ∧ cell p / 16384 % 16 = p_lag (cell p % 16384)
  rw [e1, e2] at ins
  --> ins : 0 < home % 16384 → Inside (home % 16384) p ∧ home / 16384 = p_lag (home % 16384)
  obtain ⟨ins, lag⟩ := ins hq
  --> ins : Inside (home % 16384) p;  lag : home / 16384 = p_lag (home % 16384)
  rw [lag] at at'
  --> at' : At p (p_lag (home % 16384)) a b len w σ s
  generalize hW : _ + d = W
  --> W : ℕ
  --> hW : 2199023255552 * (c % 8388608) + 262144 * (t % 8388608) + 32 * u + 2 * (p_bits (min x 65536) % 16) + d = W
  --> ⊢ Inside (home % 16384) p ∧ Charted (home % 16384) W σ len (2 ^ 47 * ((2 * ↑dir - 1) * s + 2))
  replace hW : foot W = c ∧ pace W = t ∧ W / 2 % 16 = p_bits (min x 65536) % 16 ∧ tilt W = 536870912 * u ∧ W % 2 = d ∧ 536870912 * u / 8388608 = 64 * u := by
    clear * - hW lt hd; unfold foot pace tilt; /-> ⊢ W / 2199023255552 % 8388608 = c ∧ W / 262144 % 8388608 = t ∧ … ∧ 536870912 * (W / 32 % 8192) = 536870912 * u ∧ … -/ omega
  have hs (h : p_bits (min x 65536) % 16 < 15) : t = 2097152 * H / n + 1 ∧ 134217728 * (e + 1) ≤ H * p_slop (p_bits (min x 65536) % 16) := by
    clear * - F h hx ht le
    obtain ⟨a, b⟩ := (F.1.2.2.2.2 (min x 65536) (by omega)).resolve_left (by omega)
    --> a : min x 65536 < 65536;  b : 512 * min x 65536 + 512 ≤ p_slop (p_bits (min x 65536) % 16)
    rw [show min x 65536 = x by omega] at a b ⊢
    --> a : x < 65536;  b : 512 * x + 512 ≤ p_slop (p_bits x % 16)
    --> ⊢ t = 2097152 * H / n + 1 ∧ 134217728 * (e + 1) ≤ H * p_slop (p_bits x % 16)
    have c := hx ▸ Nat.lt_mul_div_succ (262144 * (e + 1)) le.2
    --> c : 262144 * (e + 1) < H * (x + 1)
    exact ⟨by rw [ht, max_eq_left (by linarith only [c, Nat.mul_le_mul_left H a.nat_succ_le])], by linarith only [c, Nat.mul_le_mul_left H b]⟩
  replace ht : 2097152 * H / n + 1 ≤ t := by grw [ht, ← le_max_left]
  generalize p_bits _ % 16 = code at hs hW
  --> code : ℕ;  hs : code < 15 → t = 2097152 * H / n + 1 ∧ 134217728 * (e + 1) ≤ H * p_slop code
  --> hW : foot W = c ∧ pace W = t ∧ W / 2 % 16 = code ∧ …
  obtain ⟨c', ec, lc⟩ := quot (2097152 * N) n le.1
  --> c' : ℝ;  ec : ↑(2097152 * N) = ↑n * c';  lc : ↑(2097152 * N / n) ≤ c' ∧ c' ≤ ↑(2097152 * N / n) + 1
  obtain ⟨t', et, lt'⟩ := quot (2097152 * H) n le.1
  --> t' : ℝ;  et : ↑(2097152 * H) = ↑n * t';  lt' : ↑(2097152 * H / n) ≤ t' ∧ t' ≤ ↑(2097152 * H / n) + 1
  obtain ⟨x, ex, -⟩ := quot (1048576 * (e + 1)) n le.1
  --> hx : x✝ = 262144 * (e + 1) / H;  x : ℝ;  ex : ↑(1048576 * (e + 1)) = ↑n * x
  generalize 2097152 * N / n = c0, 2097152 * H / n = t0, home % 16384 = q at *
  --> c0 t0 q : ℕ;  ok : 0 < q → q < p_rooms → Fit q r 0;  hc : c = c0 + 1;  hq : 0 < q
  --> at' : At p (p_lag q) a b len w σ s;  e1 : cell p % 16384 = q
  --> ins✝ : 0 < q → Inside q p ∧ home / 16384 = p_lag q;  ins : Inside q p;  lag : home / 16384 = p_lag q
  --> ht : t0 + 1 ≤ t;  hs : code < 15 → t = t0 + 1 ∧ 134217728 * (e + 1) ≤ H * p_slop code
  --> lc : ↑c0 ≤ c' ∧ c' ≤ ↑c0 + 1;  lt' : ↑t0 ≤ t' ∧ t' ≤ ↑t0 + 1
  --> ⊢ Inside q p ∧ Charted q W σ len (2 ^ 47 * ((2 * ↑dir - 1) * s + 2))
  subst hc hH hu he
  --> lt : j < 2 ∧ u < 8192 ∧ c0 + 1 + t ≤ 8388608 ∧ 0 < c0 + 1 ∧ 0 < t ∧ dir < 2;  hW : foot W = c0 + 1 ∧ …
  --> fl : Flat r a b G A (k * ↑H) (↑u / 2 ^ 13) (k * ↑e)
  --> hN : |k * ↑e - (2 * ↑d - 1) * G - k * ↑H * (1 / 2 + ↑u / 2 ^ 13 / 256) + 2 * (k * ↑n) - k * ↑N + k| ≤ k
  rify at le ht
  --> le : 0 < ↑n ∧ 0 < ↑H;  ht : ↑t0 + 1 ≤ ↑t
  push_cast at ec et ex
  --> ec : 2097152 * ↑N = ↑n * c';  et : 2097152 * ↑H = ↑n * t';  ex : 1048576 * (↑e + 1) = ↑n * x
  refine ⟨ins, fun i hi has d' hd' z hz pos => ?_⟩
  --> i : ℕ;  hi : i < p_n q;  has : Has σ (-↑len) (p_key q i);  d' : ℕ;  hd' : d' < 2;  z : ℕ
  --> hz : z = p_tip q (2 * i + d');  pos : 0 < z  ⊢ Side W d' z (2 ^ 47 * ((2 * ↑dir - 1) * s + 2))
  push_cast [Side, slop, upper, brim, hW]
  --> ⊢ if d' = d then 2 ^ 47 * ((2 * ↑dir - 1) * s + 2) ≤ 67108864 * (↑c0 + 1) + ↑t * ↑(place z (536870912 * u)) else code < 15 → 67108864 * (↑c0 + 1) + ↑t * (67108864 + 64 * ↑u) - (142606336 + ↑t * ↑(p_slop code)) - ↑t * ↑(place z (536870912 * u)) ≤ 2 ^ 47 * ((2 * ↑dir - 1) * s + 2)
  generalize p_slop _ = S at *
  --> S : ℕ;  hs : code < 15 → t = t0 + 1 ∧ 134217728 * (e + 1) ≤ H * S
  --> ⊢ if d' = d then … else code < 15 → … - (142606336 + ↑t * ↑S) - ↑t * ↑(place z (536870912 * u)) ≤ 2 ^ 47 * ((2 * ↑dir - 1) * s + 2)
  obtain ⟨sm, edge⟩ := ok hq ins.2.1 rfl
  --> sm : r.Smooth;  edge : ∀ j < 2 * p_n q, Edge j q r 0
  obtain ⟨key, l16, -⟩ := ins.key F
  --> key : p_lo q / 35184372088832 = p / 35184372088832;  l16 : p_lag q < 16
  obtain ⟨y, m, P, ha, hb⟩ := at'.past (by omega) has
  --> y : ℤ → ℝ;  m : ℤ;  P : HasPast y σ m 2 (p_lag q + p_key q i % 32) (p_past p (p_lag q) (p_key q i))
  --> ha : a.Has s (y m);  hb : b.Has s (y (m - 1))
  obtain ⟨hv, fl⟩ := fl sm s1 ha hb
  --> hv : |(y m - r.x) * r.k| ≤ 1
  --> fl : ∀ d < 2, ∀ (e_1 : ℕ), r.Under ((y m - r.x) * r.k) (y (m - 1)) d e_1 → (2 * ↑d - 1) * (G + A * s) ≤ k * ↑H * line e_1 (↑u / 2 ^ 13) + k * ↑e
  have un := @edge (2 * i + d') (by omega) rfl (by omega) y σ m
  --> un : HasPast y σ m 2 (p_lag q + p_key q ((2 * i + d') / 2) % 32) (p_past (p_lo q) (p_lag q) (p_key q ((2 * i + d') / 2))) → |(y m - r.x) * r.k| ≤ 1 → r.Under ((y m - r.x) * r.k) (y (m - 1)) ((2 * i + d') % 2) (p_tip q (2 * i + d'))
  have two : w_two (60 - p_lag q) = 35184372088832 * 2 ^ (15 - p_lag q) := by rw [w_two, show 60 - p_lag q = 15 - p_lag q + 45 by omega]; /-> ⊢ 2 ^ (15 - p_lag q + 45) = 35184372088832 * 2 ^ (15 - p_lag q) -/ ring
  rw [p_past, two, ← Nat.div_div_eq_div_mul] at P un
  --> P : HasPast y σ m 2 (p_lag q + p_key q i % 32) (p_syms (p / 35184372088832 / 2 ^ (15 - p_lag q)) + w_two (p_lag q) * (p_key q i / 32))
  --> un : HasPast y σ m 2 … (p_syms (p_lo q / 35184372088832 / 2 ^ (15 - p_lag q)) + w_two (p_lag q) * (p_key q ((2 * i + d') / 2) / 32)) → …
  rw [show (2 * i + d') / 2 = i by omega, show (2 * i + d') % 2 = d' by omega, ← hz, key] at un
  --> un : HasPast y σ m 2 (p_lag q + p_key q i % 32) (p_syms (p / 35184372088832 / 2 ^ (15 - p_lag q)) + w_two (p_lag q) * (p_key q i / 32)) → |(y m - r.x) * r.k| ≤ 1 → r.Under ((y m - r.x) * r.k) (y (m - 1)) d' z
  replace un := un P hv
  --> un : r.Under ((y m - r.x) * r.k) (y (m - 1)) d' z
  have l := add_le_add (fl d' hd' z un) (lmul (mul_nonneg hk.le H.cast_nonneg) (line_le lt.2.1 un.1))
  --> l : (2 * ↑d' - 1) * (G + A * s) + k * ↑H * line z (↑u / 2 ^ 13) ≤ k * ↑H * line z (↑u / 2 ^ 13) + k * ↑e + k * ↑H * (↑(place z (536870912 * u)) / 2 ^ 26 - 1 / 2 - ↑u / 2 ^ 21)
  have r : 0 ≤ place z (536870912 * u) ∧ place z (536870912 * u) < 67108864 ∧ 0 ≤ u ∧ u < 8192 := ⟨Nat.zero_le _, Nat.mod_lt _ (by decide), u.zero_le, lt.2.1⟩
  generalize place z _ = X at l r
  --> X : ℕ;  l : … ≤ … + k * ↑H * (↑X / 2 ^ 26 - 1 / 2 - ↑u / 2 ^ 21)
  --> r : 0 ≤ X ∧ X < 67108864 ∧ 0 ≤ u ∧ u < 8192
  --> ⊢ if d' = d then 2 ^ 47 * ((2 * ↑dir - 1) * s + 2) ≤ 67108864 * (↑c0 + 1) + ↑t * ↑X else code < 15 → … - ↑t * ↑X ≤ 2 ^ 47 * ((2 * ↑dir - 1) * s + 2)
  rify at r
  --> r : 0 ≤ ↑X ∧ ↑X < 67108864 ∧ 0 ≤ ↑u ∧ ↑u < 8192
  have sg : (2 * d - 1) * A * s = k * n * (2 * dir - 1) * s := by
    obtain ⟨_, -, -, -, -, _⟩ := lt
    --> left✝ : j < 2;  right✝ : dir < 2
    rw [hn, hd]
    --> ⊢ (2 * ↑((j + dir % 2 + 1) % 2) - 1) * A * s = (2 * ↑j - 1) * A * (2 * ↑dir - 1) * s
    interval_cases dir <;> interval_cases j <;> norm_num
  rw [show (N : ℝ) = n * c' / 2 ^ 21 by linarith only [ec]] at hN
  --> hN : |… - k * (↑n * c' / 2 ^ 21) + k| ≤ k
  rw [show (H : ℝ) = n * t' / 2 ^ 21 by linarith only [et], show (e : ℝ) = n * x / 2 ^ 20 - 1 by linarith only [ex]] at hN l
  --> hN : |k * (↑n * x / 2 ^ 20 - 1) - (2 * ↑d - 1) * G - k * (↑n * t' / 2 ^ 21) * (1 / 2 + ↑u / 2 ^ 13 / 256) + 2 * (k * ↑n) - k * (↑n * c' / 2 ^ 21) + k| ≤ k
  --> l : (2 * ↑d' - 1) * (G + A * s) + k * (↑n * t' / 2 ^ 21) * line z (↑u / 2 ^ 13) ≤ k * (↑n * t' / 2 ^ 21) * line z (↑u / 2 ^ 13) + k * (↑n * x / 2 ^ 20 - 1) + k * (↑n * t' / 2 ^ 21) * (↑X / 2 ^ 26 - 1 / 2 - ↑u / 2 ^ 21)
  have kn := mul_pos hk le.1
  --> kn : 0 < k * ↑n
  split_ifs with c
  --> c : d' = d  ⊢ 2 ^ 47 * ((2 * ↑dir - 1) * s + 2) ≤ 67108864 * (↑c0 + 1) + ↑t * ↑X
  · refine le_trans (b := 2 ^ 26 * c' + t' * X) (le_of_mul_le_mul_left (by rw [c] at l; linarith only [l, sg, abs_le.1 hN]) kn) ?_
    --> ⊢ 2 ^ 26 * c' + t' * ↑X ≤ 67108864 * (↑c0 + 1) + ↑t * ↑X
    linarith only [lc, lmul r.1 (lt'.2.trans ht)]
  --> c : ¬d' = d
  --> ⊢ code < 15 → 67108864 * (↑c0 + 1) + ↑t * (67108864 + 64 * ↑u) - (142606336 + ↑t * ↑S) - ↑t * ↑X ≤ 2 ^ 47 * ((2 * ↑dir - 1) * s + 2)
  intro sharp
  --> sharp : code < 15
  obtain ⟨rfl, hS⟩ := hs sharp
  --> hS : 134217728 * (e + 1) ≤ H * S
  --> lt : j < 2 ∧ u < 8192 ∧ c0 + 1 + (t0 + 1) ≤ 8388608 ∧ 0 < c0 + 1 ∧ 0 < t0 + 1 ∧ dir < 2
  --> hW : foot W = c0 + 1 ∧ pace W = t0 + 1 ∧ …;  ht : ↑t0 + 1 ≤ ↑(t0 + 1)
  --> hs : code < 15 → t0 + 1 = t0 + 1 ∧ 134217728 * (e + 1) ≤ H * S
  --> ⊢ 67108864 * (↑c0 + 1) + ↑(t0 + 1) * (67108864 + 64 * ↑u) - (142606336 + ↑(t0 + 1) * ↑S) - ↑(t0 + 1) * ↑X ≤ 2 ^ 47 * ((2 * ↑dir - 1) * s + 2)
  rify at hS ⊢
  --> hS : 134217728 * (↑e + 1) ≤ ↑H * ↑S
  --> ⊢ 67108864 * (↑c0 + 1) + (↑t0 + 1) * (67108864 + 64 * ↑u) - (142606336 + (↑t0 + 1) * ↑S) - (↑t0 + 1) * ↑X ≤ 2 ^ 47 * ((2 * ↑dir - 1) * s + 2)
  replace hs : 2 ^ 28 * x ≤ t' * S := le_of_mul_le_mul_left (by linarith only [hS, ex, lmul S.cast_nonneg et.le]) le.1
  have e : d' + d = 1 := by clear * - c hd hd'; omega
  rify at e
  --> e : ↑d' + ↑d = 1
  refine le_trans (b := 2 ^ 26 * c' + t' * (2 ^ 26 + 64 * u - X) - 2 ^ 28 * x) ?_ (le_of_mul_le_mul_left (by rw [eq_sub_of_add_eq e] at l; linarith only [l, sg, abs_le.1 hN]) kn)
  --> ⊢ … ≤ 2 ^ 26 * c' + t' * (2 ^ 26 + 64 * ↑u - ↑X) - 2 ^ 28 * x
  linarith only [lc, r, hs, lmul S.cast_nonneg lt'.2, lmul (a := 2 ^ 26 + 64 * u - X) (by linarith only [r]) lt'.1]

theorem Chart.here (q dir k W : ℕ) (a b : Tm) (h : Chart q dir (q / 16384) a b W) (hk : k = q / 16384) : Chart q dir k a b W := hk ▸ h

def Span (a b : ℕ) (s : ℝ) : Prop := a ≤ 2 ^ 20 * (s + 2) ∧ 2 ^ 20 * (s + 2) < b + 1

theorem Side.span {W a b : ℕ} {s : ℝ} (hs : |s| ≤ 1) (h : W / 2 % 16 < 15) (lo : Side W (1 - W % 2) a (2 ^ 47 * ((2 * (1 : ℕ) - 1) * s + 2)))
    (hi : Side W (W % 2) b (2 ^ 47 * ((2 * (1 : ℕ) - 1) * s + 2))) : Span ((brim W - slop W - pace W * place a (tilt W)) / 134217728) (upper W b / 134217728) s := by
  rw [Side, if_neg (by omega)] at lo
  --> lo : W / 2 % 16 < 15 → ↑(brim W) - ↑(slop W) - ↑(pace W) * ↑(place a (tilt W)) ≤ 2 ^ 47 * ((2 * ↑1 - 1) * s + 2)
  rw [Side, if_pos rfl] at hi
  --> hi : 2 ^ 47 * ((2 * ↑1 - 1) * s + 2) ≤ ↑(upper W b)
  push_cast at lo hi
  --> lo : W / 2 % 16 < 15 → ↑(brim W) - ↑(slop W) - ↑(pace W) * ↑(place a (tilt W)) ≤ 2 ^ 47 * ((2 * 1 - 1) * s + 2)
  --> hi : 2 ^ 47 * ((2 * 1 - 1) * s + 2) ≤ ↑(upper W b)
  have l := @cast_tsub_le (A := brim W) (B := slop W + pace W * place a (tilt W)) (v := 2 ^ 47 * (s + 2)) (by push_cast; linarith only [lo h]) (by linarith only [abs_le.1 hs])
  --> l : ↑(brim W - (slop W + pace W * place a (tilt W))) ≤ 2 ^ 47 * (s + 2)
  have := And.intro (fdiv (brim W - (slop W + pace W * place a (tilt W))) 134217728) (fdiv (upper W b) 134217728)
  --> this : (↑134217728 * ↑((brim W - (slop W + pace W * place a (tilt W))) / 134217728) ≤ ↑(brim W - (slop W + pace W * place a (tilt W))) ∧ ↑(brim W - (slop W + pace W * place a (tilt W))) + 1 ≤ ↑134217728 * (↑((brim W - (slop W + pace W * place a (tilt W))) / 134217728) + 1)) ∧ ↑134217728 * ↑(upper W b / 134217728) ≤ ↑(upper W b) ∧ ↑(upper W b) + 1 ≤ ↑134217728 * (↑(upper W b / 134217728) + 1)
  rw [Nat.sub_sub]; push_cast at this; /-> this : (134217728 * … ≤ … ∧ … ≤ 134217728 * …) ∧ 134217728 * ↑(upper W b / 134217728) ≤ ↑(upper W b) ∧ ↑(upper W b) + 1 ≤ 134217728 * (↑(upper W b / 134217728) + 1)  ⊢ Span ((brim W - (slop W + pace W * place a (tilt W))) / 134217728) (upper W b / 134217728) s -/ constructor <;> linarith only [this, l, hi]

def Kid (j p lag : ℕ) (a b : Tm) (R : ℕ) : Prop :=
  ∀ ⦃len w σ s⦄, |s| ≤ 1 → At p lag a b len w σ s → code σ (-len) 1 = j → Span (R / 4294967296) (R % 4294967296) s

theorem Kid.fail (j p lag : ℕ) (a b : Tm) : Kid j p lag a b 4194304 := fun _ _ _ s hs _ _ => by
  --> ⊢ Span (4194304 / 4294967296) (4194304 % 4294967296) s
  constructor <;> norm_num <;> linarith [abs_le.1 hs]

theorem covers {s : ℝ} (h : |s| ≤ 1) : Covers 1048576 s := ⟨by decide, by decide, by norm_num; linarith [abs_le.1 h], by norm_num; /-> ⊢ 524288 * (s + 1) ≤ 1048576 -/ linarith [abs_le.1 h]⟩

def Clip (r w I : ℕ) (g : Curve) (R : ℕ) : Prop := ∀ ⦃y σ n s⦄, HasPast y σ n 2 r w → g.Has s (y (n - 1)) (y n) → Covers I s → Covers R s

theorem Clip.fail (r w I : ℕ) (g : Curve) : Clip r w I g 1048576 := fun _ _ _ _ _ h _ => covers h.1

theorem Clip.same (r w I : ℕ) (g : Curve) : Clip r w I g I := fun _ _ _ _ _ _ => id

theorem Clip.of (B : B1) (f ex tol r w I X0 X1 X Y0 Y1 Y E : ℕ) (g : Curve) (x0 x1 x2 y0 y1 y2 d e M : ℝ) (hx : Close [x0, x1, x2] g.y d) (hy : Close [y0, y1, y2] g.x e) (pos : 0 < I % 4294967296)
    (hX : X0 = (x0 - x1 + x2 + 2) * 2 ^ 60 ∧ X1 = (x0 + x1 + x2 + 2) * 2 ^ 60 ∧ X = (x2 + 2) * 2 ^ 60)
    (hY : Y0 = (y0 - y1 + y2 + 2) * 2 ^ 60 ∧ Y1 = (y0 + y1 + y2 + 2) * 2 ^ 60 ∧ Y = (y2 + 2) * 2 ^ 60)
    (hM : |g.m| ≤ M) (hE : (g.F + M * g.E + d) * 2 ^ 60 ≤ E ∧ (g.E + e) * 2 ^ 60 ≤ E) :
    Clip r w I g (b_split f ex tol 2 r w (I / 4294967296) (I % 4294967296) X0 X1 X0 X1 X Y0 Y1 Y0 Y1 Y E) := by
  rintro y σ n s H ⟨hs, a, b⟩ ⟨-, le, l, m⟩
  --> y : ℤ → ℝ;  σ : ℤ → Bool;  n : ℤ;  s : ℝ;  H : HasPast y σ n 2 r w;  hs : |s| ≤ 1
  --> a : |y (n - 1) - ev g.x s| ≤ g.E;  b : |y n - ev g.y s - g.m * (y (n - 1) - ev g.x s)| ≤ g.F
  --> le : I % 4294967296 ≤ 1048576;  l : ↑(I / 4294967296) ≤ 524288 * (s + 1)
  --> m : 524288 * (s + 1) ≤ ↑(I % 4294967296)
  --> ⊢ Covers (b_split f ex tol 2 r w (I / 4294967296) (I % 4294967296) X0 X1 X0 X1 X Y0 Y1 Y0 Y1 Y E) s
  have u := u_half hs
  --> u : Hen.B.U ((s + 1) / 2)
  refine (split_spec B.V B.atlas H ⟨u, u, bound (abs_num (2 ^ 60) *ₐ (b +ₐ hM *ₐ a -ₐ hx s hs)) ?_ (by linarith only [hE])⟩
    ⟨u, u, bound (abs_num (2 ^ 60) *ₐ (a -ₐ hy s hs)) ?_ (by linarith only [hE])⟩ pos le (by linarith only [l]) (by linarith only [m]) ..).covers
    (by rw [b_split]; exact (unzoom_le ..).trans (by have := Nat.cast_le.1 (l.trans m); omega)) <;>
    simp only [hX, hY, mix4, mix, V.enc, ev] <;> ring

theorem Clip.back (r w I J z R : ℕ) (g G : Curve) (next : Curve.Next (-(5 / 2)) 3 (5 / 2) (1 / 2 ^ 84) g G) (cut : Clip 6 (w % 64) I g J)
    (h : Clip (r - 1) (w / 2) (if z = w % 2 then I else J) G R) (hr : 5 < r) : Clip r w I g R := fun _ σ n s H k c =>
  h { H.back (by omega) with now := by simp } (next k (bound (abs_num 0 -ₐ abs_num (5 / 2) *ₐ (H.orb (n - 1)).2) (l := by norm_num [eps])))
    (iteInduction (motive := (Covers · s)) (fun _ => c) fun _ => cut { H with code := H.code ▸ (code_mod σ n hr).symm } k c)

theorem Kid.slow (B : B1) (j p lag k R : ℕ) (a b : Tm) (g : Curve) (hk : k = p_child (p / 35184372088832) j) (sub : Curve.Sub ⟨b.p, a.p, 0, b.e, a.e⟩ g)
    (c : Clip (lag + k % 32) (p_past p lag k) (if p_span (p_syms (p / 35184372088832)) (32 * j + 1) = 0 then 0 else 1048576) g R) (hl : lag < 60) :
    Kid j p lag a b (p_window R) := by
  intro len w σ s hs h hj
  --> len w : ℕ;  σ : ℤ → Bool;  s : ℝ;  hs : |s| ≤ 1;  h : At p lag a b len w σ s
  --> hj : code σ (-↑len) 1 = j  ⊢ Span (p_window R / 4294967296) (p_window R % 4294967296) s
  obtain ⟨y, n, P, hx, hy⟩ := h.past hl.le (hk ▸ (h.child B hj).1)
  --> y : ℤ → ℝ;  n : ℤ;  P : HasPast y σ n 2 (lag + k % 32) (p_past p lag k);  hx : a.Has s (y n)
  --> hy : b.Has s (y (n - 1))
  rw [if_neg (h.span B (.first hj) (by omega))] at c
  --> c : Clip (lag + k % 32) (p_past p lag k) 1048576 g R
  obtain ⟨ne, le, lo, hi⟩ := c P (sub ⟨hs, hy, bound hx⟩) (covers hs)
  --> ne : R ≠ 0;  le : R % 4294967296 ≤ 1048576;  lo : ↑(R / 4294967296) ≤ 524288 * (s + 1)
  --> hi : 524288 * (s + 1) ≤ ↑(R % 4294967296)
  rw [p_window, if_neg ne, show _ / 4294967296 = 1048576 + 2 * (R / 4294967296) by omega, show _ % 4294967296 = 1048576 + 2 * (R % 4294967296) by omega]
  --> ⊢ Span (1048576 + 2 * (R / 4294967296)) (1048576 + 2 * (R % 4294967296)) s
  constructor <;> push_cast <;> linarith only [lo, hi]

def Quick (j home W R : ℕ) : Prop := R ≠ 0 → ∀ ⦃p lag a b⦄, home = cell p % 262144 → Chart home 1 lag a b W → Kid j p lag a b R

theorem Quick.fail (j home W : ℕ) : Quick j home W 0 := (absurd rfl ·)

theorem Quick.of (B : B1) (F : Facts_P_NumRoom) (j home W e0 e1 : ℕ) (d0 : e0 = p_data (16 * (home % 16384) + 14 + (2 * (j % 2) + (1 - W % 2))))
    (d1 : e1 = p_data (16 * (home % 16384) + 14 + (2 * (j % 2) + W % 2))) (hW : W / 2 % 16 < 15) (h0 : 0 < e0) (h1 : 0 < e1) (hj : j < 2) :
    Quick j home W (4294967296 * ((brim W - slop W - pace W * place e0 (tilt W)) / 134217728) + upper W e1 / 134217728) := by
  rintro - p lag a b hp ch len w σ s hs h c
  --> p lag : ℕ;  a b : Tm;  hp : home = cell p % 262144;  ch : Chart home 1 lag a b W;  len w : ℕ
  --> σ : ℤ → Bool;  s : ℝ;  hs : |s| ≤ 1;  h : At p lag a b len w σ s;  c : code σ (-↑len) 1 = j
  --> ⊢ Span (… / 4294967296) ((4294967296 * ((brim W - slop W - pace W * place e0 (tilt W)) / 134217728) + upper W e1 / 134217728) % 4294967296) s
  obtain ⟨ins, ch⟩ := ch (by omega) hp hs h
  --> ins : Inside (home % 16384) p;  ch : Charted (home % 16384) W σ len (2 ^ 47 * ((2 * ↑1 - 1) * s + 2))
  obtain ⟨key, -, n⟩ := ins.key F
  --> key : p_lo (home % 16384) / 35184372088832 = p / 35184372088832;  n : 2 ≤ p_n (home % 16384)
  replace ch := ch j (hj.trans_le n) (by rw [p_key, if_pos hj, key]; /-> ⊢ Has σ (-↑len) (p_child (p / 35184372088832) j) -/ exact (h.child B c).1)
  --> ch : ∀ d < 2, ∀ (e : ℕ), e = p_tip (home % 16384) (2 * j + d) → 0 < e → Side W d e (2 ^ 47 * ((2 * ↑1 - 1) * s + 2))
  have := upper_lt W e1
  --> this : upper W e1 / 134217728 < 4294967296
  rw [Nat.mod_eq_of_lt hj] at d0 d1
  --> d0 : e0 = p_data (16 * (home % 16384) + 14 + (2 * j + (1 - W % 2)))
  --> d1 : e1 = p_data (16 * (home % 16384) + 14 + (2 * j + W % 2))
  rw [Nat.mul_add_div (by decide), Nat.mul_add_mod, Nat.mod_eq_of_lt this, Nat.div_eq_of_lt this, add_zero]
  --> ⊢ Span ((brim W - slop W - pace W * place e0 (tilt W)) / 134217728) (upper W e1 / 134217728) s
  clear * - hs hW ch d0 d1 h0 h1 hj
  exact Side.span hs hW (ch _ (by omega) e0 (by rwa [p_tip, if_pos (by omega)]) h0) (ch _ (by omega) e1 (by rwa [p_tip, if_pos (by omega)]) h1)

theorem Kid.into (j p lag : ℕ) (a b : Tm) (R : ℕ) (x y : Tm) (h : Kid j p lag a b R) (ha : Into x.Has a) (hb : Into y.Has b) : Kid j p lag x y R :=
  fun _ _ _ _ hs ⟨p, c, l, v, k, o, a, b⟩ => h hs ⟨p, c, l, v, k, o, ha hs a, hb hs b⟩

theorem Kid.either (j p lag W S T : ℕ) (x y a b c d : Tm) (k : ℕ) (hk : Where p k) (ha : Into x.Has a) (hb : Into y.Has b) (hc : Into x.Has c) (hd : Into y.Has d)
    (h : Chart (k % 262144) 1 lag a b W) (hS : Quick j (k % 262144) W S) (hT : Kid j p lag c d T) : Kid j p lag x y (if S = 0 then T else S) :=
  iteInduction (fun _ => hT.into (ha := hc) (hb := hd)) fun e => (hS e (by rw [hk]) h).into (ha := ha) (hb := hb)

end
end Hen.Pa
end

section -- P.Fits
namespace Hen.Pa
open Numerics

theorem fits (F : Facts_P_NumEdge) (q : ℕ) (r : Room) (h : Fit q r (p_fit q)) : 0 < q → q < p_rooms → Fit q r 0 :=
  fun a b _ => h ((F.1 q b).resolve_left a.ne')

end Hen.Pa
end

section -- P.Leaf
/-! The theorems behind tools/P/api.py.  Owner: helper6. -/

namespace Hen.Pa
noncomputable section
open X Numerics

section
variable {p n w0 lag len w k m : ℕ} {a b x y : Tm} {σ : ℤ → Bool} {s t c r z T T' : ℝ} {R R' : Cloud}

/-- `Cloud.Le`, with the value of the integrand in the place of the parameter. -/
def Pays (R : Cloud) (T : ℝ) : Prop := ∀ ⦃M : Meas⦄, Tame M → ∀ ⦃len w S f⦄, (∀ σ, IsRef σ → S σ → R len w σ (f σ)) → M.pos S f ≤ zt ^ len * T

namespace Pays

theorem of {A : Cloud} {H} (h : A.Le H T) : Pays (fun len w σ v => ∃ s, |s| ≤ 1 ∧ A len w σ s ∧ H s v) T := h

theorem imp (h : Pays R T) (k : ∀ ⦃len w σ v⦄, R' len w σ v → R len w σ v) : Pays R' T := fun _ t _ _ _ _ e => h t fun σ a b => k (e σ a b)

theorem out {A : Cloud} {H} (h : Pays R T) (k : A.Sub fun len w σ s => ∀ v, H s v → R len w σ v) : A.Le H T :=
  fun _ t _ _ _ _ e => h t fun σ a b => have ⟨_, a, b, c⟩ := e σ a b; k a b _ c

theorem le (W : W1) (h : Pays R T) (k : T ≤ T') : Pays R T' := fun _ t _ _ _ _ e => (h t e).trans (lmul (pow_pos W.ok.z_pos _).le k)

theorem none : Pays (fun _ _ _ _ => False) 0 := fun M _ _ _ _ _ e => by rw [M.pos_empty fun σ a b => (e σ a b).elim, mul_zero]

theorem or (h : Pays R T) (k : Pays R' T') : Pays (fun len w σ v => R len w σ v ∨ R' len w σ v) (T + T') := fun M t _ _ _ _ e =>
  (M.pos_split e).trans ((add_le_add (h t fun _ _ => id) (k t fun _ _ => id)).trans (mul_add ..).ge)

theorem sum {R : ℕ → Cloud} {T : ℕ → ℝ} (h : ∀ j < n, Pays (R j) (T j)) : Pays (fun len w σ v => ∃ j < n, R j len w σ v) (∑ j ∈ .range n, T j) := fun M t _ _ _ _ e =>
  (M.pos_cover n e).trans ((Finset.sum_le_sum fun j k => h j (Finset.mem_range.1 k) t fun _ _ => id).trans (Finset.mul_sum ..).ge)

theorem mul (h : Pays R r) (k : 0 ≤ T) : Pays (fun len w σ v => R len w σ 1 ∧ v ≤ T) (T * r) := fun M t _ _ S _ e => by
  --> ⊢ M.pos S x✝ ≤ zt ^ x✝² * (T * r)
  rw [mul_left_comm]
  --> ⊢ M.pos S x✝ ≤ T * (zt ^ x✝² * r)
  refine le_trans ?_ (lmul k (h t fun σ a b => (e σ a b).1))
  --> ⊢ M.pos S x✝ ≤ T * M.pos S fun σ => 1
  rw [← M.pos_mul k, mul_one]
  --> ⊢ M.pos S x✝ ≤ M.pos S fun σ => T
  exact M.pos_mono fun σ a b => ⟨b, (e σ a b).2⟩

theorem up (W : W1) (h : Pays R T) (u : ℕ) (k : zt ^ m ≤ z) : Pays (fun len w => R (len + m) (w + 2 ^ len * u)) (z * T) := fun M t len _ _ _ e => by
  --> ⊢ M.pos x✝¹ x✝ ≤ zt ^ len * (z * T)
  have z := pow_pos W.ok.z_pos
  --> k : zt ^ m ≤ z✝;  z : ∀ (n : ℕ), 0 < zt ^ n  ⊢ M.pos x✝¹ x✝ ≤ zt ^ len * (z✝ * T)
  have := lmul (z len).le (lmul (nonneg_of_mul_nonneg_right (M.pos_nonneg.trans (h t e)) (z _)) k)
  --> this : zt ^ len * (T * zt ^ m) ≤ zt ^ len * (T * z✝)
  exact (h t e).trans (by rw [pow_add]; /-> ⊢ zt ^ len * zt ^ m * T ≤ zt ^ len * (z✝ * T) -/ linarith only [this])

theorem nu (W : W1) (P : ℕ → ℕ → Prop) (h : ∀ ⦃M len w⦄, Tame M → P len w → M.nu len w ≤ zt ^ len * k / 2 ^ 60) :
    Pays (fun len w σ v => P len w ∧ code σ 0 len = w ∧ v ≤ 1) (k / 2 ^ 60) := fun M t len w _ _ e => by
  --> ⊢ M.pos x✝¹ x✝ ≤ zt ^ len * (↑k / 2 ^ 60)
  by_cases p : P len w
  --> p : P len w
  · linarith only [M.pos_le zero_le_one fun σ a b => (e σ a b).2, h t p]
  --> p : ¬P len w
  · exact none.le W (by positivity) t (w := w) fun σ a b => p (e σ a b).1

end Pays

theorem node.map (h : node p n w0 lag a b len w σ s) (ha : ∀ v, a.Has s v → x.Has t v) (hb : ∀ v, b.Has s v → y.Has t v) : node p n w0 lag x y len w σ t :=
  have ⟨v, k, o, a, b⟩ := h.2.2.geo
  ⟨h.1, h.2.1, { h.2.2 with geo := ⟨v, k, o, ha _ a, hb _ b⟩ }⟩

theorem node.into (h : node p n w0 lag a b len w σ s) (hs : |s| ≤ 1) (ha : Into a.Has x) (hb : Into b.Has y) : node p n w0 lag x y len w σ s :=
  h.map (@ha s · hs) (@hb s · hs)

theorem Bend.upto {p M D} (h : Bend p M D c) (k : c ≤ r) : ∃ M D, Bend p M D r :=
  ⟨M, D, fun _ _ a b => have ⟨a, b, c, d⟩ := h a b; ⟨a, b, c, by grw [d, k]⟩⟩

theorem exists_unit (h : |s - c| ≤ r) : ∃ t, |t| ≤ 1 ∧ s = c + r * t :=
  ⟨(s - c) / r, abs_div _ r ▸ div_le_one_of_le₀ (h.trans (le_abs_self r)) (abs_nonneg r), by rw [mul_div_cancel_of_imp' fun e => abs_nonpos_iff.1 (e ▸ h)]; /-> ⊢ s = c + (s - c) -/ ring⟩

theorem Span.clamp {i j a b : ℕ} (h : Span i j s) (hs : |s| ≤ 1) (ha : a ≤ max i 1048576) (hb : min j 3145727 < b) : a ≤ 2 ^ 20 * (s + 2) ∧ 2 ^ 20 * (s + 2) ≤ b := by
  replace hb : j + 1 ≤ b ∨ 3145728 ≤ b := by omega
  refine ⟨(le_max_iff.1 ha).elim ?_ ?_, hb.elim ?_ ?_⟩ <;> intro l <;> rify at l <;> linarith only [l, h.1, h.2, abs_le.1 hs]

theorem Has.join (h : Has σ (-len) k) (hp : WAt len w p) (e : code σ 0 len = w) :
    WAt (len + k % 32) (w + 2 ^ len * (k / 32)) (w_join p (k % 32) (k / 32)) ∧ code σ 0 (len + k % 32) = w + 2 ^ len * (k / 32) :=
  ⟨hp.join (by omega) (h ▸ code_lt ..), by rw [code_add, e, zero_sub, h]⟩

theorem Has.head {n} (h : Has σ n k) : Has σ n (p_head k m) := by
  rw [p_head, w_two]
  --> ⊢ Has σ n (if m ≤ k % 32 then 32 * (k / 32 % 2 ^ m) + m else k)
  split_ifs with c
  --> c : m ≤ k % 32  ⊢ Has σ n (32 * (k / 32 % 2 ^ m) + m)
  · rw [← h, code_mod σ n c, Has, show (_ + m) % 32 = m by omega]; /-> ⊢ code σ n m = (32 * code σ n m + m) / 32 -/ omega
  --> c : ¬m ≤ k % 32  ⊢ Has σ n k
  exact h

end

theorem trans (A B C : Cloud) (h : A.Sub B) (k : B.Sub C) : A.Sub C := fun _ _ _ _ s a => k s (h s a)

theorem enter (len w0 w1 m : ℕ) (G : Curve) (M : ℝ) (x y : Tm) (hx : Into (Tm.Has ⟨G.y, G.F + M * G.E⟩) x) (hy : Into (Tm.Has ⟨G.x, G.E⟩) y)
    (hM : |G.m| ≤ M) (hl : 22 ≤ len) : (Cloud.root len w0 w1 m G).Sub (edge (node (w_pos len w0 w1 % 1152921504606846976) len (w0 % 65536) (len - m) x y) 0 16384) := by
  rintro l _ σ s hs ⟨rfl, rfl, h0, e, hm, h1, v, k, o, -, a, b⟩
  --> l : ℕ;  σ : ℤ → Bool;  s : ℝ;  hs : |s| ≤ 1;  hl : 22 ≤ l;  h0 : w0 < 2 ^ 60
  --> e : code σ 0 l = w0 + 2 ^ 60 * w1;  hm : m ≤ l;  h1 : l ≤ 120;  v : ℤ → ℝ;  k : ℤ
  --> o : Track (1 / 2 ^ 120) σ v k;  a : |v (-↑m - 1) - ev G.x s| ≤ G.E
  --> b : |v (-↑m) - ev G.y s - G.m * (v (-↑m - 1) - ev G.x s)| ≤ G.F
  --> ⊢ edge (node (w_pos l w0 w1 % 1152921504606846976) l (w0 % 65536) (l - m) x y) 0 16384 l (w0 + 2 ^ 60 * w1) σ s
  have p := WAt.pos h1 h0 (e ▸ code_lt ..)
  --> p : WAt l (w0 + 2 ^ 60 * w1) (w_pos l w0 w1)
  rw [Nat.mod_eq_of_lt (p.bound.trans_le (by norm_num))]
  --> ⊢ edge (node (w_pos l w0 w1) l (w0 % 65536) (l - m) x y) 0 16384 l (w0 + 2 ^ 60 * w1) σ s
  refine ⟨by decide, s, hs, ⟨rfl, by omega, p, e, by omega, v, k, o, ?_⟩, by norm_num⟩
  --> ⊢ x.Has s (v (↑(l - m) - ↑l)) ∧ y.Has s (v (↑(l - m) - ↑l - 1))
  rw [Nat.cast_sub hm, sub_sub_cancel_left]
  --> ⊢ x.Has s (v (-↑m)) ∧ y.Has s (v (-↑m - 1))
  exact ⟨hx hs (bound (b +ₐ hM *ₐ a)), hy hs a⟩

theorem cast (p n w0 lag : ℕ) (x y : Tm) (a b : ℕ) (x' y' : Tm) (hx : Into x.Has x') (hy : Into y.Has y') :
    (edge (node p n w0 lag x y) a b).Sub (edge (node p n w0 lag x' y') a b) := fun _ _ _ _ _ ⟨h, s, hs, k, e⟩ => ⟨h, s, hs, k.into hs hx hy, e⟩

theorem descend (p n w0 lag : ℕ) (x y : Tm) (a b : ℕ) (c r : ℝ) (x' y' : Tm) (hx : Into (fun t => x.Has (c + r * t)) x') (hy : Into (fun t => y.Has (c + r * t)) y')
    (hc : c = (a + b) / 2 ^ 14 - 1) (hr : r = b / 2 ^ 14) : (edge (node p n w0 lag x y) a b).Sub (node p n w0 lag x' y') := by
  rintro _ _ _ t ht ⟨-, _, -, k, rfl⟩
  --> σ✝ : ℤ → Bool;  t : ℝ;  ht : |t| ≤ 1
  --> k : node p n w0 lag x y len✝ w✝ σ✝ ((↑a + ↑b) / 2 ^ 14 - 1 + ↑b / 2 ^ 14 * t)
  --> ⊢ node p n w0 lag x' y' len✝ w✝ σ✝ t
  exact (hc ▸ hr ▸ k).map (@hx t · ht) (@hy t · ht)

theorem exactly (p n w0 lag : ℕ) (x y z : Tm) (h : Prev 0 x y z) (hl : 0 < lag) (hn : n < lag + 95) : (node p n w0 lag x y).Sub (node p n w0 (lag - 1) y z) :=
  fun _ _ _ _ hs ⟨a, b, k⟩ => ⟨a, b, k.back hs h hl (.inr ⟨rfl, a ▸ hn⟩)⟩

theorem advance (p n w0 lag : ℕ) (x y z : Tm) (h : Prev (1 / 2 ^ 86) x y z) (hl : 0 < lag) : (node p n w0 lag x y).Sub (node p n w0 (lag - 1) y z) :=
  fun _ _ _ _ hs ⟨a, b, k⟩ => ⟨a, b, k.back hs h hl (.inl rfl)⟩

def go (p x : ℕ) : ℕ := (1099511627776 * (x / 32 % 1048576) +
  (p % 1152921504606846976 + x / 33554432 % 2 * (2305843009213693951 - 2 * (p % 1152921504606846976))) % 1152921504606846976 / w_two (x % 32)) % 1152921504606846976

def word (x : ℕ) : ℕ := p_syms (x / 32 % 1048576 / 2 ^ (20 - x % 32))

def Moved (σ : ℤ → Bool) (len x : ℕ) : Prop := ∃ k, Has σ (-len) k ∧ k % 32 ≤ 20 ∧ x = p_move k

theorem At.moved {p lag a b len w σ s j} (h : At p lag a b len w σ s) (B : B1) (e : Hen.code σ (-len) 1 = j) : Moved σ len (p_next (2 * (p / 35184372088832) + j)) := by
  have ⟨a, b⟩ := h.child B e
  --> h : At p lag a✝ b✝ len w σ s;  a : Has σ (-↑len) (p_child (p / 35184372088832) j)
  --> b : p_child (p / 35184372088832) j % 32 ≤ 8
  have := e ▸ code_lt σ (-len) 1
  --> this : j < 2 ^ 1
  exact ⟨_, a, by omega, by rw [p_next, show (_ + j) / 2 = p / 35184372088832 by omega, show (_ + j) % 2 = j by omega]⟩

theorem node.go {p n w0 lag a b len w σ s x} (h : node p n w0 lag a b len w σ s) (k : Moved σ len x) :
    node (go p x) (n + x % 32) w0 (lag + x % 32) a b (len + x % 32) (w + 2 ^ len * word x) σ s := by
  obtain ⟨⟨rfl, rfl, hp, c, l, g⟩, k, h, hm, e⟩ := And.intro h k
  --> h✝ : node p len (w % 65536) lag a b len w σ s;  hp : WAt len w p;  c : code σ 0 len = w
  --> l : 22 ≤ len ∧ lag ≤ len
  --> g : ∃ y k, Track (1 / 2 ^ 120) σ y k ∧ a.Has s (y (↑lag - ↑len)) ∧ b.Has s (y (↑lag - ↑len - 1))
  --> k : ℕ;  h : Has σ (-↑len) k;  hm : k % 32 ≤ 20;  e : x = p_move k
  --> ⊢ node (Pa.go p x) (len + x % 32) (w % 65536) (lag + x % 32) a b (len + x % 32) (w + 2 ^ len * word x) σ s
  have hu := h ▸ code_lt σ (-len) (k % 32)
  --> hu : k / 32 < 2 ^ (k % 32)
  have lt := Nat.mul_lt_mul_of_pos_right (Wt.gray_lt hu) (Nat.two_pow_pos (20 - k % 32))
  --> lt : w_gray (k / 32) * 2 ^ (20 - k % 32) < 2 ^ (k % 32) * 2 ^ (20 - k % 32)
  have d := Wt.dec_zero hu (by omega)
  --> d : w_dec 0 (k / 32) = w_gray (k / 32)
  rw [← pow_add, Nat.add_sub_cancel' hm] at lt
  --> lt : w_gray (k / 32) * 2 ^ (20 - k % 32) < 2 ^ 20
  rw [p_move, d, w_two] at e
  --> e : x = 33554432 * (w_gray (k / 32) % 2) + 32 * (w_gray (k / 32) * 2 ^ (20 - k % 32)) + k % 32
  replace e : x % 32 = k % 32 ∧ x / 32 % 1048576 = w_gray (k / 32) * 2 ^ (20 - k % 32) ∧ x / 33554432 % 2 = w_gray (k / 32) % 2 := by clear * - e lt; omega
  have ⟨j, c⟩ := h.join hp c
  --> j : WAt (len + k % 32) (w + 2 ^ len * (k / 32)) (w_join p (k % 32) (k / 32))
  --> c : code σ 0 (len + k % 32) = w + 2 ^ len * (k / 32)
  simp only [word, Pa.go, e, Nat.mul_div_cancel _ (Nat.two_pow_pos _), syms_gray]
  --> ⊢ node ((1099511627776 * (w_gray (k / 32) * 2 ^ (20 - k % 32)) + (p % 1152921504606846976 + w_gray (k / 32) % 2 * (2305843009213693951 - 2 * (p % 1152921504606846976))) % 1152921504606846976 / w_two (k % 32)) % 1152921504606846976) (len + k % 32) (w % 65536) (lag + k % 32) a b (len + k % 32) (w + 2 ^ len * (k / 32)) σ s
  refine ⟨rfl, ?_, ?_, c, by omega, by simpa only [Nat.cast_add, add_sub_add_right_eq_sub]⟩
  --> ⊢ (w + 2 ^ len * (k / 32)) % 65536 = w % 65536
  · rw [← Nat.add_sub_cancel' l.1, pow_add, mul_assoc]; clear * -; /-> ⊢ (w + 2 ^ 22 * (2 ^ (len - 22) * (k / 32))) % 65536 = w % 65536 -/ omega
  --> ⊢ WAt (len + k % 32) (w + 2 ^ len * (k / 32)) …
  rw [← Nat.mod_eq_of_lt j.bound] at j
  --> j : WAt (len + k % 32) (w + 2 ^ len * (k / 32)) (w_join p (k % 32) (k / 32) % 2 ^ 60)
  simp only [w_join, d, w_two, show 60 - k % 32 = 20 - k % 32 + 40 by omega, pow_add, ← mul_assoc] at j ⊢
  --> j : WAt (len + k % 32) (w + 2 ^ len * (k / 32)) ((w_gray (k / 32) * 2 ^ (20 - k % 32) * 2 ^ 40 + (if w_gray (k / 32) % 2 = 0 then p else 1152921504606846975 - p) / 2 ^ (k % 32)) % 2 ^ 60)
  --> ⊢ WAt (len + k % 32) (w + 2 ^ len * (k / 32)) ((1099511627776 * w_gray (k / 32) * 2 ^ (20 - k % 32) + … / 2 ^ (k % 32)) % 1152921504606846976)
  have b : p % 1152921504606846976 = p ∧ (p + (2305843009213693951 - p * 2)) % 1152921504606846976 = 1152921504606846975 - p := by have := hp.bound; clear * - this; omega
  rcases (w_gray (k / 32)).mod_two_eq_zero_or_one with e | e <;> simpa [e, b, mul_comm, mul_assoc] using j

def Child (j : ℕ) (A B : Cloud) (l : ℕ) (c r : ℝ) : Prop := ∃ u, A.Sub fun len w σ s => code σ (-len) 1 = j → B.up l u c r len w σ s

theorem child (B : B1) (j p n w0 lag : ℕ) (x y x' y' : Tm) (R m s t a b : ℕ) (hx : Into x.Has x') (hy : Into y.Has y') (h : Kid j p lag x' y' R)
    (hm : m = p_next (2 * (p / 35184372088832) + j)) (hs : s = min (max (R / 4294967296) 1048576) 3145727 / 64)
    (ht : t = min (max (R % 4294967296) (min (max (R / 4294967296) 1048576) 3145727)) 3145727 / 64) (ha : a = (16384 + s) % 32768)
    (hb : b = min ((t - s) / 2 + 1) (16384 * (R % 4294967296 + 1 - R / 4294967296))) :
    Child j (node p n w0 lag x y) (edge (node (go p m) (n + m % 32) w0 (lag + m % 32) x y) a b) (m % 32) ((a + b) / 2 ^ 14 - 1) (b / 2 ^ 14) := by
  refine ⟨word m, fun len w σ v hv k e => ?_⟩
  --> len w : ℕ;  σ : ℤ → Bool;  v : ℝ;  hv : |v| ≤ 1;  k : node p n w0 lag x y len w σ v
  --> e : code σ (-↑len) 1 = j  ⊢ ….up (m % 32) (word m) ((↑a + ↑b) / 2 ^ 14 - 1) (↑b / 2 ^ 14) len w σ v
  replace h := h hv (k.into hv hx hy).2.2 e
  --> h : Span (R / 4294967296) (R % 4294967296) v
  generalize R / 4294967296 = i, R % 4294967296 = l at h hs ht hb
  --> i l : ℕ;  h : Span i l v;  hs : s = min (max i 1048576) 3145727 / 64
  --> ht : t = min (max l (min (max i 1048576) 3145727)) 3145727 / 64
  --> hb : b = min ((t - s) / 2 + 1) (16384 * (l + 1 - i))
  have : i < l + 1 := mod_cast h.1.trans_lt h.2
  obtain ⟨b0, lo, hi⟩ : b ≠ 0 ∧ 64 * (16384 + a) ≤ max i 1048576 ∧ min l 3145727 < 64 * (16384 + a + 2 * b) := by clear * - this hs ht ha hb; omega
  have := h.clamp hv lo hi
  --> this : ↑(64 * (16384 + a)) ≤ 2 ^ 20 * (v + 2) ∧ 2 ^ 20 * (v + 2) ≤ ↑(64 * (16384 + a + 2 * b))
  push_cast at this
  --> this : 64 * (16384 + ↑a) ≤ 2 ^ 20 * (v + 2) ∧ 2 ^ 20 * (v + 2) ≤ 64 * (16384 + ↑a + 2 * ↑b)
  obtain ⟨u, hu, z⟩ := @exists_unit v ((a + b) / 2 ^ 14 - 1) (b / 2 ^ 14) (abs_le.2 (by constructor <;> linarith only [this]))
  --> u : ℝ;  hu : |u| ≤ 1;  z : v = (↑a + ↑b) / 2 ^ 14 - 1 + ↑b / 2 ^ 14 * u
  exact ⟨u, hu, z, b0, v, hv, k.go (hm ▸ k.2.2.moved B e), z⟩

theorem split (A B : Cloud) (l : ℕ) (c r : ℝ) (h : Child 0 A B l c r) (B' : Cloud) (l' : ℕ) (c' r' : ℝ) (k : Child 1 A B' l' c' r') : A.Split B l c r B' l' c' r' :=
  h.imp fun _ h => k.imp fun _ k len _ σ _ hs a => (Nat.le_one_iff_eq_zero_or_eq_one.1 (Nat.le_of_lt_succ (code_lt σ (-len) 1))).imp (h hs a) (k hs a)

theorem weight (W : W1) (F : Facts_P_NumRoom) (p n w0 lag : ℕ) (x y : Tm) (K a b c : ℕ) (hc : Where p c) (hn : n ≤ 200) :
    (node p n w0 lag x y).Mass ((min (if a ≤ b then c / 4 else p_look p n w0 K) 4611686018427387903 : ℕ) / 2 ^ 60) := by
  refine (Pays.nu W (fun len w => ∃ σ s, node p n w0 lag x y len w σ s) ?_).out fun _ _ σ s _ k _ h => ⟨⟨σ, s, k⟩, k.2.2.code, h⟩
  --> ⊢ ∀ ⦃M : Meas⦄ ⦃len w : ℕ⦄, Tame M → (∃ σ s, node p n w0 lag x y len w σ s) → M.nu len w ≤ zt ^ len * … / 2 ^ 60
  rintro M len w T ⟨σ, s, rfl, rfl, h, -, l, -⟩
  --> M : Meas;  len w : ℕ;  T : Tame M;  σ : ℤ → Bool;  s : ℝ;  hn : len ≤ 200;  h : WAt len w p
  --> l : 22 ≤ len ∧ lag ≤ len
  --> ⊢ M.nu len w ≤ zt ^ len * ↑(min (if a ≤ b then c / 4 else p_look p len (w % 65536) K) 4611686018427387903) / 2 ^ 60
  rw [min_def, p_look, hc]
  --> ⊢ M.nu len w ≤ zt ^ len * ↑(if (if a ≤ b then cell p / 4 else w_rest p len (w % 65536) (w_log 6 K - p_sup)) ≤ 4611686018427387903 then if a ≤ b then cell p / 4 else w_rest p len (w % 65536) (w_log 6 K - p_sup) else 4611686018427387903) / 2 ^ 60
  split_ifs
  --> h✝¹ : a ≤ b;  h✝ : cell p / 4 ≤ 4611686018427387903  ⊢ M.nu len w ≤ zt ^ len * ↑(cell p / 4) / 2 ^ 60
  exacts [W.covers T h l.1 hn (cell_spec F h.bound).1, W.covers T h l.1 hn (.inl (by norm_num)), W.rest T h l.1 hn _, W.covers T h l.1 hn (.inl (by norm_num))]

theorem mass (A : Cloud) (a b t : ℕ) (h : A.Mass (t / 2 ^ 60)) : (edge A a b).Mass ((if b = 0 then 0 else t : ℕ) / 2 ^ 60) := by
  split_ifs with c
  --> c : b = 0  ⊢ (edge A a b).Mass (↑0 / 2 ^ 60)
  · rw [Nat.cast_zero, zero_div]; /-> ⊢ (edge A a b).Mass 0 -/ exact Pays.none.out fun _ _ _ _ _ k _ _ => k.1 c
  --> c : ¬b = 0  ⊢ (edge A a b).Mass (↑t / 2 ^ 60)
  · exact (Pays.of h).out fun _ _ _ _ _ ⟨_, s, a, b, _⟩ _ k => ⟨s, a, b, k⟩

structure Leaf where
  (p len tail lag : ℕ) (x y : Tm) (s W top low : ℕ)

def rack (q t kind : ℕ) : ℕ := 3072 * q + 192 * min (t / 2) 15 + 64 * kind

def entry (s j d : ℕ) : ℕ := p_list (64 * (s / 64) + 2 * (j % 256) + d)

def move (p s j : ℕ) : ℕ := if s = 2 then p_hop p j else heft (entry s j 15)

def least (s W top j : ℕ) : ℕ :=
  if s = 2 then (if j % 2 = 0 then W else top) / 4294967296 else (top - pace W * place (if W % 2 = 0 then entry s j 16 else entry s j 15) (tilt W)) / 134217728

def most (s W top j : ℕ) : ℕ := if s = 2 then (if j % 2 = 0 then W else top) % 4294967296 else upper W (if W % 2 = 0 then entry s j 15 else entry s j 16) / 134217728

def Picks (p n W top j : ℕ) : Cloud := fun len _ σ s => Moved σ len (move p n j) ∧ Span (least n W top j) (most n W top j) s

def Lost (p : ℕ) (σ : ℤ → Bool) (len : ℕ) : Prop := Inside (cell p % 16384) p ∧ ∀ i, 2 ≤ i → i < p_n (cell p % 16384) → ¬Has σ (-len) (p_key (cell p % 16384) i)

def fan (G : Leaf) : Cloud := fun len w σ s => node G.p G.len G.tail G.lag G.x G.y len w σ s ∧ (Lost G.p σ len ∨ ∃ j < G.s % 64, Picks G.p G.s G.W G.top j len w σ s)

def twig (G : Leaf) (K L : ℝ) (j : ℕ) : Cloud := fun len w σ s => node G.p G.len G.tail G.lag G.x G.y len w σ s ∧
  (∃ M D, Bend G.x.p M D K) ∧ (∃ M D, Bend G.y.p M D L) ∧ Picks G.p G.s G.W G.top j len w σ s

def lost : ℝ := (p_lost % 1099511627776 : ℕ) / 2 ^ 57

section
variable {p q n i j k d e lag len w R S W : ℕ} {a b : Tm} {σ : ℤ → Bool} {s x : ℝ}

def Among (q n j : ℕ) (σ : ℤ → Bool) (len : ℕ) : Prop := ∃ i < p_count q n j, p_cut q n j + i < p_n q ∧ Has σ (-len) (p_key q (p_cut q n j + i))

def Branch (p k : ℕ) : Cloud := fun len w σ v => (∃ lag a b s, At p lag a b len w σ s ∧ len < 160 ∧ v ≤ 1) ∧ Has σ (-len) k

theorem At.picks (h : At p lag a b len w σ s) (B : B1) (hs : |s| ≤ 1) (hR : Kid 0 p lag a b R) (hS : Kid 1 p lag a b S) : ∃ j < 2 % 64, Picks p 2 R S j len w σ s := by
  have lt : Hen.code σ (-len) 1 < 2 := code_lt ..
  refine ⟨_, lt, ?_⟩
  --> ⊢ Picks p 2 R S (Hen.code σ (-↑len) 1) len w σ s
  simp only [Picks, move, p_hop, least, most, if_true, Nat.mod_eq_of_lt lt]
  --> ⊢ Moved σ len (p_next (2 * (p / 35184372088832) + Hen.code σ (-↑len) 1)) ∧ Span ((if Hen.code σ (-↑len) 1 = 0 then R else S) / 4294967296) ((if Hen.code σ (-↑len) 1 = 0 then R else S) % 4294967296) s
  refine ⟨h.moved B rfl, ?_⟩
  --> ⊢ Span ((if Hen.code σ (-↑len) 1 = 0 then R else S) / 4294967296) ((if Hen.code σ (-↑len) 1 = 0 then R else S) % 4294967296) s
  split_ifs with e
  --> e : Hen.code σ (-↑len) 1 = 0  ⊢ Span (R / 4294967296) (R % 4294967296) s
  exacts [hR hs h e, hS hs h (by omega)]

theorem place_mono (h : k ≤ e) (h' : k + 4398046511104 * (k % 32768) ≤ e + 4398046511104 * (e % 32768)) (he : e < 18302628885633695744) : place k (tilt W) ≤ place e (tilt W) := by
  obtain ⟨U, hU⟩ := Nat.exists_eq_add_of_le (show tilt W ≤ 4398046511104 by rw [tilt]; /-> ⊢ 536870912 * (W / 32 % 8192) ≤ 4398046511104 -/ omega)
  --> U : ℕ;  hU : 4398046511104 = tilt W + U
  have a : k + k % 32768 * tilt W ≤ e + e % 32768 * tilt W := by
    linarith only [Nat.mul_le_mul_left U h, Nat.mul_le_mul_left (tilt W) h', congrArg (k * ·) hU, congrArg (e * ·) hU]
  have b := Nat.mul_le_mul_right (tilt W) (show e % 32768 ≤ 32768 by omega)
  --> b : e % 32768 * tilt W ≤ 32768 * tilt W
  rw [place, place]
  --> ⊢ (k + k % 32768 * tilt W) / 274877906944 % 67108864 ≤ (e + e % 32768 * tilt W) / 274877906944 % 67108864
  generalize k % 32768 * _ = x, e % 32768 * _ = y at a b ⊢
  --> x y : ℕ;  a : k + x ≤ e + y;  b : y ≤ 32768 * tilt W
  --> ⊢ (k + x) / 274877906944 % 67108864 ≤ (e + y) / 274877906944 % 67108864
  clear h'; omega

theorem Inside.among (hq : Inside q p) (e : cell p % 16384 = q) (ok : p_bad q n k d = 0) : Lost p σ len ∨ ∃ j < n % 64, Among q n j σ len := by
  rw [Lost, e]
  --> ⊢ (Inside q p ∧ ∀ (i : ℕ), 2 ≤ i → i < p_n q → ¬Has σ (-↑len) (p_key q i)) ∨ ∃ j < n % 64, Among q n j σ len
  rw [p_bad] at ok
  --> ok : 1 - n % 64 + ∑ j ∈ Finset.range (n % 64), p_wrong q n k d j = 0
  refine or_iff_not_imp_right.2 fun no => ⟨hq, fun i h2 hi h => ?_⟩
  --> no : ¬∃ j < n % 64, Among q n j σ len;  i : ℕ;  h2 : 2 ≤ i;  hi : i < p_n q
  --> h : Has σ (-↑len) (p_key q i)  ⊢ False
  have (j) (hj : j ≤ n % 64) : p_cut q n j ≤ i := by
    induction j with
    --> hj : 0 ≤ n % 64  ⊢ p_cut q n 0 ≤ i
    | zero => rwa [p_cut, if_pos rfl]
    | succ j ih =>
      --> ih : j ≤ n % 64 → p_cut q n j ≤ i;  hj : j + 1 ≤ n % 64  ⊢ p_cut q n (j + 1) ≤ i
      obtain ⟨i, rfl⟩ := Nat.exists_eq_add_of_le (ih (by omega))
      --> h2 : 2 ≤ p_cut q n j + i;  hi : p_cut q n j + i < p_n q
      --> h : Has σ (-↑len) (p_key q (p_cut q n j + i));  ih : j ≤ n % 64 → p_cut q n j ≤ p_cut q n j + i
      --> ⊢ p_cut q n (j + 1) ≤ p_cut q n j + i
      exact le_of_not_gt fun lt => no ⟨j, hj, i, by rw [p_count]; omega, hi, h⟩
  have a := this _ le_rfl
  --> a : p_cut q n (n % 64) ≤ i
  rw [p_cut, if_neg, if_neg] at a <;> omega

theorem range (ok : p_bad q n k d = 0) (hj : j < n % 64) (hd : d < 2) (he : p_list (n / 64 * 64 + 15 + if k < 2 then j else 2 * j + d) = e) :
    (k = 2 ∨ p_heft q n j ≤ p_list (n / 64 * 64 + 14) / 268435456 % 68719476736 * heft e) ∧
      ∀ ⦃σ len⦄, Among q n j σ len → (k = 2 → d = 0 → Moved σ len (heft e)) ∧ ∀ ⦃W x⦄, Charted q W σ len x → Side W d e x := by
  have ite {c : Prop} [Decidable c] {a : ℕ} : (if c then a else 1) = 0 ↔ c ∧ a = 0 := by split_ifs <;> simp [*]
  simp only [p_bad, Nat.add_eq_zero_iff, p_wrong, p_member, ite, Finset.sum_eq_zero_iff, Finset.mem_range] at ok
  obtain ⟨⟨lt, short, mv, wt⟩, h⟩ := he ▸ ok.2 j hj
  --> h : ∀ i < p_cut q n (j + 1) - p_cut q n j, (0 < p_tip q (2 * (p_cut q n j + i) + d) ∧ p_tip q (2 * (p_cut q n j + i) + d) ≤ e ∧ p_tip q (2 * (p_cut q n j + i) + d) + 4398046511104 * (p_tip q (2 * (p_cut q n j + i) + d) % 32768) ≤ e + 4398046511104 * (e % 32768) ∧ p_head (p_key q (p_cut q n j + i)) ((if k < 2 then 0 else p_twig q n j) % 32) = if k < 2 then 0 else p_twig q n j) ∧ True
  --> lt : e < 18302628885633695744;  short : (if k < 2 then 0 else p_twig q n j) % 32 ≤ 20
  --> mv : k < 2 ∨ d = 1 ∨ e / 32768 % 67108864 = p_move (if k < 2 then 0 else p_twig q n j)
  --> wt : k = 2 ∨ p_heft q n j ≤ p_list (n / 64 * 64 + 14) / 268435456 % 68719476736 * (e / 32768 % 67108864)
  clear ok he
  refine ⟨wt, fun σ len ⟨i, a, b, c⟩ => ?_⟩
  --> σ : ℤ → Bool;  len : ℕ;  x✝ : Among q n j σ len;  i : ℕ;  a : i < p_count q n j
  --> b : p_cut q n j + i < p_n q;  c : Has σ (-↑len) (p_key q (p_cut q n j + i))
  obtain ⟨⟨pos, x, y, z⟩, -⟩ := h i a
  --> pos : 0 < p_tip q (2 * (p_cut q n j + i) + d);  x : p_tip q (2 * (p_cut q n j + i) + d) ≤ e
  --> y : p_tip q (2 * (p_cut q n j + i) + d) + 4398046511104 * (p_tip q (2 * (p_cut q n j + i) + d) % 32768) ≤ e + 4398046511104 * (e % 32768)
  --> z : p_head (p_key q (p_cut q n j + i)) ((if k < 2 then 0 else p_twig q n j) % 32) = if k < 2 then 0 else p_twig q n j
  refine ⟨fun k d => ⟨_, z ▸ c.head, short, (mv.resolve_left k.not_lt).resolve_left (by simp [d])⟩, fun W _ s => ?_⟩
  --> W : ℕ;  x✝ : ℝ;  s : Charted q W σ len x✝  ⊢ Side W d e x✝
  replace s := s _ b c d hd _ rfl pos
  --> s : Side W d (p_tip q (2 * (p_cut q n j + i) + d)) x✝
  have := lmul (pace W).cast_nonneg (real _ _ (place_mono (W := W) x y lt))
  --> this : ↑(pace W) * ↑(place (p_tip q (2 * (p_cut q n j + i) + d)) (tilt W)) ≤ ↑(pace W) * ↑(place e (tilt W))
  push_cast [Side, upper] at s ⊢
  --> s : if d = W % 2 then x✝ ≤ 67108864 * ↑(foot W) + ↑(pace W) * ↑(place … (tilt W)) else W / 2 % 16 < 15 → ↑(brim W) - ↑(slop W) - ↑(pace W) * ↑(place (p_tip q (2 * (p_cut q n j + i) + d)) (tilt W)) ≤ x✝
  --> ⊢ if d = W % 2 then x✝ ≤ 67108864 * ↑(foot W) + ↑(pace W) * ↑(place e (tilt W)) else W / 2 % 16 < 15 → ↑(brim W) - ↑(slop W) - ↑(pace W) * ↑(place e (tilt W)) ≤ x✝
  split_ifs at s ⊢
  --> h✝ : d = W % 2
  --> s : x✝ ≤ 67108864 * ↑(foot W) + ↑(pace W) * ↑(place (p_tip q (2 * (p_cut q n j + i) + d)) (tilt W))
  --> ⊢ x✝ ≤ 67108864 * ↑(foot W) + ↑(pace W) * ↑(place e (tilt W))
  exacts [by linarith only [s, this], fun h => by linarith only [s h, this]]

variable (hq : Inside q p) (F : Facts_P_NumRoom)
include F hq

theorem Inside.rack (t : ℕ) (hd : d < 2) (hk : k = d ∨ k = 2) : p_bad q (p_rack (rack q t k)) k d = 0 :=
  (((F.2.1 q hq.2.1).2.2.2.resolve_left hq.1.ne').2 _ (by omega) k (by omega) d hd).resolve_left (by omega)

omit hq in
theorem zpow_le (W : W1) (k : ℕ) : zt ^ (k % 32) ≤ (p_z (k % 32) % 2305843009213693952 : ℕ) / 2 ^ 60 := by
  linarith only [F.1.1 (k % 32) (by omega), @W1.zpow W (k % 32) (by omega)]

theorem Inside.bulk (W : W1) (k : ℕ) : Pays (Branch p k) (p_bulk q k / 2 ^ 60) := by
  obtain ⟨-, -, -, lo, hi⟩ := hq
  --> lo : p_lo q ≤ p;  hi : p ≤ p_hi q
  rw [p_bulk]
  --> ⊢ Pays (Branch p k) (↑(v_mul (p_z (k % 32)) (w_sup (min (w_join (p_lo q) (k % 32) (k / 32)) (w_join (p_hi q) (k % 32) (k / 32))) (max (w_join (p_lo q) (k % 32) (k / 32)) (w_join (p_hi q) (k % 32) (k / 32))) (p_acc - k % 32 / 2)) + 1) / 2 ^ 60)
  generalize p_acc - _ = acc, ha : w_join (p_lo q) _ _ = a, hb : w_join (p_hi q) _ _ = b
  --> acc a b : ℕ;  ha : w_join (p_lo q) (k % 32) (k / 32) = a;  hb : w_join (p_hi q) (k % 32) (k / 32) = b
  --> ⊢ Pays (Branch p k) (↑(v_mul (p_z (k % 32)) (w_sup (min a b) (max a b) acc) + 1) / 2 ^ 60)
  have m : w_join p (k % 32) (k / 32) ∈ Set.uIcc a b := by
    simp only [Set.mem_uIcc, ← ha, ← hb, w_join]; split_ifs <;> [left; right] <;> constructor <;> gcongr
  refine (((Pays.nu W (fun len w => WAt len w _ ∧ 22 ≤ len ∧ len ≤ 200) fun _ _ _ T h => W.sup T h.1 h.2.1 h.2.2 m.1 m.2 acc).up W (k / 32)
    (z := p_z (k % 32) / 2 ^ 60) ((zpow_le F W k).trans (by gcongr; omega))).imp fun _ _ _ _ ⟨⟨_, _, _, _, ⟨p, c, l, _⟩, _, v⟩, h⟩ => ?_).le W ?_
  --> ⊢ ↑(p_z (k % 32)) / 2 ^ 60 * (↑(w_sup (min a b) (max a b) acc) / 2 ^ 60) ≤ … / 2 ^ 60
  · push_cast; /-> ⊢ … ≤ (↑(v_mul (p_z (k % 32)) (w_sup (min a b) (max a b) acc)) + 1) / 2 ^ 60 -/ linarith only [(V.v_mul_real (p_z (k % 32)) (w_sup (min a b) (max a b) acc)).2]
  --> lo : p_lo q ≤ p✝;  hi : p✝ ≤ p_hi q;  m : w_join p✝ (k % 32) (k / 32) ∈ Set.uIcc a b;  x✝² : ℤ → Bool
  --> x✝¹ : ℝ;  x✝ : Branch p✝ k x✝⁴ x✝³ x✝² x✝¹;  w✝² w✝¹ : Tm;  w✝ : ℝ;  p : WAt x✝⁴ x✝³ p✝
  --> c : code x✝² 0 x✝⁴ = x✝³;  l : 22 ≤ x✝⁴ ∧ w✝³ ≤ x✝⁴
  --> geo✝ : ∃ y k, Track (1 / 2 ^ 120) x✝² y k ∧ w✝².Has w✝ (y (↑w✝³ - ↑x✝⁴)) ∧ w✝¹.Has w✝ (y (↑w✝³ - ↑x✝⁴ - 1))
  --> left✝ : x✝⁴ < 160;  v : x✝¹ ≤ 1;  h : Has x✝² (-↑x✝⁴) k
  --> ⊢ (WAt (x✝⁴ + k % 32) (x✝³ + 2 ^ x✝⁴ * (k / 32)) (w_join p✝ (k % 32) (k / 32)) ∧ 22 ≤ x✝⁴ + k % 32 ∧ x✝⁴ + k % 32 ≤ 200) ∧ code x✝² 0 (x✝⁴ + k % 32) = x✝³ + 2 ^ x✝⁴ * (k / 32) ∧ x✝¹ ≤ 1
  · exact ⟨⟨(h.join p c).1, by omega⟩, (h.join p c).2, v⟩

theorem Inside.miss (W : W1) (f k t : ℕ) (h : t = 1 ∨ if t = 0 then ∃ i, 2 ≤ i ∧ i < p_n q ∧ p_key q i = k else k % 32 < 31) :
    Pays (fun len w σ v => Branch p k len w σ v ∧ ∀ i, 2 ≤ i → i < p_n q → ¬Has σ (-len) (p_key q i)) (p_miss f q k t / 2 ^ 60) := by
  induction f using Nat.strong_induction_on generalizing k t with | _ f ih
  --> ih : ∀ m < f, ∀ (k t : ℕ), (t = 1 ∨ if t = 0 then ∃ i, 2 ≤ i ∧ i < p_n q ∧ p_key q i = k else k % 32 < 31) → Pays (fun len w σ v => Branch p k len w σ v ∧ ∀ (i : ℕ), 2 ≤ i → i < p_n q → ¬Has σ (-↑len) (p_key q i)) (↑(p_miss m q k t) / 2 ^ 60)
  rw [p_miss]
  --> ⊢ Pays … (↑(if t = 0 then 0 else if f = 0 ∨ t = 1 then p_bulk q k else p_miss (f - 1) q (p_older k 0) (p_kind q (p_older k 0)) + p_miss (f - 1) q (p_older k 1) (p_kind q (p_older k 1))) / 2 ^ 60)
  split_ifs at h ⊢ with t0 c
  --> t0 : t = 0;  h : t = 1 ∨ ∃ i, 2 ≤ i ∧ i < p_n q ∧ p_key q i = k  ⊢ Pays … (↑0 / 2 ^ 60)
  · obtain ⟨i, a, b, rfl⟩ := h.resolve_left (by omega)
    --> i : ℕ;  a : 2 ≤ i;  b : i < p_n q;  h : t = 1 ∨ ∃ i_1, 2 ≤ i_1 ∧ i_1 < p_n q ∧ p_key q i_1 = p_key q i
    --> ⊢ Pays (fun len w σ v => Branch p (p_key q i) len w σ v ∧ …) (↑0 / 2 ^ 60)
    exact (Pays.none.le W (by simp)).imp fun _ _ _ _ h => h.2 i a b h.1.2
  --> t0 : ¬t = 0;  h : t = 1 ∨ k % 32 < 31;  c : f = 0 ∨ t = 1  ⊢ Pays … (↑(p_bulk q k) / 2 ^ 60)
  · exact (hq.bulk F W k).imp fun _ _ _ _ h => h.1
  --> t0 : ¬t = 0;  h : t = 1 ∨ k % 32 < 31;  c : ¬(f = 0 ∨ t = 1)  ⊢ Pays … (↑(… + …) / 2 ^ 60)
  replace ih (k) := ih (f - 1) (by omega) k (p_kind q k) (by rw [p_kind]; clear * -; grind)
  --> ih : ∀ (k : ℕ), Pays … (↑(p_miss (f - 1) q k (p_kind q k)) / 2 ^ 60)
  rw [Nat.cast_add, add_div]
  --> ⊢ Pays … (↑(p_miss (f - 1) q (p_older k 0) (p_kind q (p_older k 0))) / 2 ^ 60 + ↑(p_miss (f - 1) q (p_older k 1) (p_kind q (p_older k 1))) / 2 ^ 60)
  exact ((ih _).or (ih _)).imp fun _ _ _ _ ⟨⟨a, b⟩, d⟩ => (b.older (by omega)).imp (⟨⟨a, ·⟩, d⟩) (⟨⟨a, ·⟩, d⟩)

omit hq in
theorem pays_lost (W : W1) (p : ℕ) : Pays (fun len w σ v => Lost p σ len ∧ v ≤ 8 ∧ len < 160 ∧ ∃ lag a b s, At p lag a b len w σ s) lost := by
  rw [lost, Nat.mod_eq_of_lt F.1.2.1]
  --> ⊢ Pays … (↑p_lost / 2 ^ 57)
  by_cases hq : Inside (cell p % 16384) p
  --> hq : Inside (cell p % 16384) p
  · refine (((hq.miss F W 31 0 2 (by simp)).mul (T := 8) (by simp)).le W ?_).imp fun _ _ _ _ ⟨h, v, l, _, _, _, _, k⟩ => ⟨⟨⟨⟨_, _, _, _, k, l, le_rfl⟩, rfl⟩, h.2⟩, v⟩
    --> ⊢ 8 * (↑(p_miss 31 (cell p % 16384) 0 2) / 2 ^ 60) ≤ ↑p_lost / 2 ^ 57
    rw [← p_missed]; /-> ⊢ 8 * (↑(p_missed (cell p % 16384)) / 2 ^ 60) ≤ ↑p_lost / 2 ^ 57 -/ linarith only [real _ _ hq.2.2.1]
  --> hq : ¬Inside (cell p % 16384) p
  · exact (Pays.none.le W (by positivity)).imp fun _ _ _ _ h => hq h.1.1

theorem Inside.heft (W : W1) (n j : ℕ) : Pays (fun len w σ v => Among q n j σ len ∧ ∃ lag a b s, At p lag a b len w σ s ∧ len < 160 ∧ v ≤ 1) (p_heft q n j / 2 ^ 60) := by
  have load (i) : Pays (fun len w σ v => i < p_n q ∧ Branch p (p_key q i) len w σ v) (p_load q i / 2 ^ 60) := by
    rw [p_load]; split_ifs with c
    --> c : i < p_n q
    --> ⊢ Pays (fun len w σ v => i < p_n q ∧ Branch p (p_key q i) len w σ v) (↑(p_bulk q (p_key q i)) / 2 ^ 60)
    exacts [(hq.bulk F W _).imp fun _ _ _ _ h => h.2, (Pays.none.le W (by simp)).imp fun _ _ _ _ h => c h.1]
  simp only [p_heft, Nat.cast_sum, Finset.sum_div]
  --> ⊢ Pays … (∑ i ∈ Finset.range (p_cut q n (j + 1) - p_cut q n j), ↑(p_load q (p_cut q n j + i)) / 2 ^ 60)
  exact (Pays.sum fun _ _ => load _).imp fun _ _ _ _ ⟨⟨i, a, b, c⟩, h⟩ => ⟨i, a, b, h, c⟩

end

theorem start (B : B1) (F : Facts_P_NumRoom) (G : Leaf) (x y a b : Tm) (W R S t n c : ℕ) (hc : Where G.p c) (hx : Into x.Has G.x) (hy : Into y.Has G.y) (ha : Into x.Has a) (hb : Into y.Has b)
    (ch : Chart (c % 262144) 1 G.lag a b W) (hR : Kid 0 G.p G.lag x y R) (hS : Kid 1 G.p G.lag x y S) (e : n = rack (c % 16384) t 2 + p_list (rack (c % 16384) t 2 + 14) % 64 ∨ n = 2)
    (hs : G.s = if W / 2 % 16 = 15 then 2 else n) (hW : G.W = if G.s = 2 then R else W) (ht : G.top = if G.s = 2 then S else brim W - slop W) :
    (node G.p G.len G.tail G.lag x y).Sub (fan G) := by
  refine fun len w σ s h k => ⟨k.into h hx hy, ?_⟩
  --> len w : ℕ;  σ : ℤ → Bool;  s : ℝ;  h : |s| ≤ 1;  k : node G.p G.len G.tail G.lag x y len w σ s
  --> ⊢ Lost G.p σ len ∨ ∃ j < G.s % 64, Picks G.p G.s G.W G.top j len w σ s
  split_ifs at hW ht with z <;> rw [hW, ht] <;> clear hW ht
  --> z : G.s = 2  ⊢ Lost G.p σ len ∨ ∃ j < G.s % 64, Picks G.p G.s R S j len w σ s
  · rw [z]; /-> ⊢ Lost G.p σ len ∨ ∃ j < 2 % 64, Picks G.p 2 R S j len w σ s -/ exact .inr (k.2.2.picks B h hR hS)
  --> z : ¬G.s = 2  ⊢ Lost G.p σ len ∨ ∃ j < G.s % 64, Picks G.p G.s W (brim W - slop W) j len w σ s
  obtain ⟨sharp, e⟩ : W / 2 % 16 < 15 ∧ G.s = p_rack (rack (c % 16384) t 2) := by rw [p_rack]; /-> ⊢ W / 2 % 16 < 15 ∧ G.s = rack (c % 16384) t 2 + p_list (rack (c % 16384) t 2 + 14) % 64 -/ split_ifs at hs <;> omega
  replace ch := ch (by rintro rfl; simp at sharp) (by rw [hc]) h (k.into h ha hb).2.2
  --> ch : Inside (c % 262144 % 16384) G.p ∧ Charted (c % 262144 % 16384) W σ len (2 ^ 47 * ((2 * ↑1 - 1) * s + 2))
  rw [Nat.mod_mod_of_dvd _ (by decide)] at ch
  --> ch : Inside (c % 16384) G.p ∧ Charted (c % 16384) W σ len (2 ^ 47 * ((2 * ↑1 - 1) * s + 2))
  have ok (d hd) := e ▸ ch.1.rack F t (d := d) hd (.inr rfl)
  --> ok : ∀ d < 2, p_bad (c % 16384) G.s 2 d = 0
  refine (ch.1.among (by rw [hc]) (ok 0 two_pos)).imp_right fun ⟨j, hj, m⟩ => ⟨j, hj, ?_⟩
  --> x✝ : ∃ j < G.s % 64, Among (c % 16384) G.s j σ len;  j : ℕ;  hj : j < G.s % 64
  --> m : Among (c % 16384) G.s j σ len
  clear * - ok hj m z ch h sharp
  have r (d hd) := (range (e := entry G.s j (15 + d)) (ok d hd) hj hd (congrArg _ (by rw [if_neg (lt_irrefl 2)]; omega))).2 m
  --> r : ∀ d < 2, (2 = 2 → d = 0 → Moved σ len (heft (entry G.s j (15 + d)))) ∧ ∀ ⦃W : ℕ⦄ ⦃x : ℝ⦄, Charted (c % 16384) W σ len x → Side W d (entry G.s j (15 + d)) x
  have := Side.span h sharp ((r _ (by omega)).2 ch.2) ((r _ (by omega)).2 ch.2)
  --> this : Span ((brim W - slop W - pace W * place (entry G.s j (15 + (1 - W % 2))) (tilt W)) / 134217728) (upper W (entry G.s j (15 + W % 2)) / 134217728) s
  simp only [Picks, move, least, most, if_neg z]
  --> ⊢ Moved σ len (heft (entry G.s j 15)) ∧ Span ((brim W - slop W - pace W * place (if W % 2 = 0 then entry G.s j 16 else entry G.s j 15) (tilt W)) / 134217728) (upper W (if W % 2 = 0 then entry G.s j 15 else entry G.s j 16) / 134217728) s
  refine ⟨(r 0 two_pos).1 rfl rfl, ?_⟩
  --> ⊢ Span ((brim W - slop W - pace W * place (if W % 2 = 0 then entry G.s j 16 else entry G.s j 15) (tilt W)) / 134217728) (upper W (if W % 2 = 0 then entry G.s j 15 else entry G.s j 16) / 134217728) s
  rcases W.mod_two_eq_zero_or_one with e | e <;> simpa [e] using this

theorem onward (G : Leaf) (z : Tm) (h : Prev (1 / 2 ^ 86) G.x G.y z) (hl : 0 < G.lag) : (fan G).Sub (fan { G with lag := G.lag - 1, x := G.y, y := z }) :=
  fun _ _ _ _ hs k => ⟨advance _ _ _ _ _ _ _ h hl hs k.1, k.2⟩

theorem spread (W : W1) (F : Facts_P_NumRoom) (G : Leaf) (low : ℕ) (x : Tm) (K : ℝ) (hx : Into G.x.Has x) (M D C : ℝ) (bx : Bend x.p M D C)
    (y : Tm) (L : ℝ) (hy : Into G.y.Has y) (M' D' E : ℝ) (bd : Bend y.p M' D' E) (h : C ≤ K ∧ E ≤ L ∧ G.len < 128) :
    Fan (fan G) (G.s % 64) (twig { G with x, y, low } K L) lost := fun H T h8 k =>
  ((Pays.sum fun j hj => .of (k j hj)).or (pays_lost F W G.p)).out fun _ _ _ s hs ⟨a, b⟩ v e => b.symm.imp
    (fun ⟨j, hj, b⟩ => ⟨j, hj, s, hs, ⟨a.into hs hx hy, bx.upto h.1, bd.upto h.2.1, b⟩, e⟩)
    (⟨·, h8 s v e, by have := a.1; omega, _, _, _, _, a.2.2⟩)

def Placed (G : Leaf) (j : ℕ) (c r : ℝ) : Prop := |c| ≤ 1 ∧ ∀ K L, (twig G K L j).Sub fun _ _ _ s => |s - c| ≤ r

theorem placed (G : Leaf) (j x y a b n : ℕ) (c : ℝ) (hx : x = least G.s G.W G.top j) (hy : y = most G.s G.W G.top j) (ha : a = min (max x 1048576) 3145727)
    (hb : b = min (max y a) 3145727) (hn : n = b - a + 1) (hc : c = (a + b + 1) / 2 ^ 21 - 2) (h : |c| ≤ 1) : Placed G j c (n / 2 ^ 21) := by
  refine ⟨h, fun _ _ _ _ _ s hs k => ?_⟩
  --> x✝ : ℤ → Bool;  s : ℝ;  hs : |s| ≤ 1;  k : twig G x✝⁴ x✝³ j x✝² x✝¹ x✝ s
  --> ⊢ (fun x x_1 x_2 s => |s - c| ≤ ↑n / 2 ^ 21) x✝² x✝¹ x✝ s
  have := (hx ▸ hy ▸ k.2.2.2.2).clamp (a := a) (b := b + 1) hs (by omega) (by omega)
  --> this : ↑a ≤ 2 ^ 20 * (s + 2) ∧ 2 ^ 20 * (s + 2) ≤ ↑(b + 1)
  push_cast [hn, abs_le, show a ≤ b by omega] at this ⊢
  --> this : ↑a ≤ 2 ^ 20 * (s + 2) ∧ 2 ^ 20 * (s + 2) ≤ ↑b + 1
  --> ⊢ -((↑b - ↑a + 1) / 2 ^ 21) ≤ s - c ∧ s - c ≤ (↑b - ↑a + 1) / 2 ^ 21
  constructor <;> linarith only [this, hc]

def Tangent (a : Tm) (K c r : ℝ) (b : Tm) : Prop := |c| ≤ 1 → (∃ M D, Bend a.p M D K) → Into (fun t x => |c + r * t| ≤ 1 ∧ a.Has (c + r * t) x) b

theorem tangent (a : Tm) (K c r d e B E x ex : ℝ) (hx : |x - ev a.p c| ≤ ex) (m em : ℝ) (hm : |m - der a.p c| ≤ em) (hd : |d - r * m| ≤ e)
    (h : 0 ≤ r ∧ 0 ≤ K ∧ K * r + em ≤ B ∧ a.e + B * r + ex + e ≤ E) : Tangent a K c r ⟨[x, d], E⟩ := by
  rintro hc ⟨M, D, b⟩ t y ht ⟨hs, k⟩
  --> hc : |c| ≤ 1;  M D : ℝ;  b : Bend a.p M D K;  t y : ℝ;  ht : |t| ≤ 1;  hs : |c + r * t| ≤ 1
  --> k : a.Has (c + r * t) y  ⊢ { p := [x, d], e := E }.Has t y
  have u := abs_num r h.1 *ₐ ht
  --> u : |r * t| ≤ r * 1
  have b := (b hc hs).2.2.2.trans (lmul h.2.1 (B := r * r) (by linarith only [le_of_abs_le (u *ₐ u)]))
  --> b : |ev a.p (c + r * t) - ev a.p c - der a.p c * (c + r * t - c)| ≤ K * (r * r)
  exact bound (k +ₐ b -ₐ hx -ₐ u *ₐ hm -ₐ ht *ₐ hd) (l := by linarith only [h, lmul h.1 h.2.2.1])

theorem zoomed (a : Tm) (K c r : ℝ) (b : Tm) (h : Into (fun t => a.Has (c + r * t)) b) : Tangent a K c r b := fun _ _ _ _ ht k => h ht k.2

def Sprout (A B : Cloud) (m : ℕ) (z c r : ℝ) : Prop := zt ^ m ≤ z ∧ ∃ u, A.Sub (B.up m u c r)

theorem sprout (W : W1) (F : Facts_P_NumRoom) (G : Leaf) (K L : ℝ) (j x : ℕ) (c r : ℝ) (a b : Tm) (h : Placed G j c r) (ha : Tangent G.x K c r a) (hb : Tangent G.y L c r b)
    (hx : x = move G.p G.s j) :
    Sprout (twig G K L j) (node (go G.p x) (G.len + x % 32) G.tail (G.lag + x % 32) a b) (x % 32) ((p_z (x % 32) % 2305843009213693952 : ℕ) / 2 ^ 60) c r := by
  refine ⟨zpow_le F W x, word x, fun _ _ _ s hs k => ?_⟩
  --> x✝ : ℤ → Bool;  s : ℝ;  hs : |s| ≤ 1;  k : twig G K L j x✝² x✝¹ x✝ s
  --> ⊢ (node (go G.p x) (G.len + x % 32) G.tail (G.lag + x % 32) a b).up (x % 32) (word x) c r x✝² x✝¹ x✝ s
  obtain ⟨t, ht, rfl⟩ := exists_unit (h.2 K L hs k)
  --> t : ℝ;  ht : |t| ≤ 1;  hs : |c + r * t| ≤ 1;  k : twig G K L j x✝² x✝¹ x✝ (c + r * t)
  --> ⊢ (node (go G.p x) (G.len + x % 32) G.tail (G.lag + x % 32) a b).up (x % 32) (word x) c r x✝² x✝¹ x✝ (c + r * t)
  exact ⟨t, ht, rfl, (k.1.go (hx ▸ k.2.2.2.1)).map (fun _ e => ha h.1 k.2.1 ht ⟨hs, e⟩) fun _ e => hb h.1 k.2.2.1 ht ⟨hs, e⟩⟩

theorem Sprout.le {A B m z c r H K T} (h : Sprout A B m z c r) (W : W1) (k : B.Le K T) (e : ∀ t v, |t| ≤ 1 → H (c + r * t) v → K t v) : A.Le H (z * T) :=
  have ⟨z, u, h⟩ := h
  ((Pays.of k).up W u z).out fun _ _ _ _ hs a v k => have ⟨t, ht, s, b⟩ := h hs a; ⟨t, ht, b, e t v ht (s ▸ k)⟩

theorem weigh (W : W1) (B A : Cloud) (m : ℕ) (z c r : ℝ) (h : Sprout A B m z c r) (rho : ℝ) (k : B.Mass rho) : A.Mass (z * rho) := h.le W k fun _ _ _ => id

theorem listed (hW : W1) (F : Facts_P_NumRoom) (p n w0 lag : ℕ) (a b : Tm) (A : Cloud) (m : ℕ) (z c r : ℝ) (h : Sprout A (node p n w0 lag a b) m z c r)
    (dir V W t i unit rho : ℕ) (ch : Chart (cell p % 262144) dir lag a b V) (hm : A.Mass (z * (rho / 2 ^ 60))) (e : W = 4611687117939277854 ∨ W = V)
    (hi : i = if W = 4611687117939277854 then 0 else rack (cell p % 262144 % 16384) t (W % 2))
    (hu : unit = if W = 4611687117939277854 then rho / 67108863 + 1 else p_list (i + 14) / 268435456 % 68719476736) (hn : n < 160 ∧ dir < 2) (hr : 0 ≤ r) :
    Listed A dir ((2 * dir - 1) * c + r * (foot W / 2 ^ 21 - 2)) (r * (pace W / 2 ^ 21)) (z * (unit / 2 ^ 60)) lost p_list (i + 15) (p_list (i + 14) % 64) (tilt W) := by
  intro T T0
  --> T : ℕ → ℝ;  T0 : ∀ (j : ℕ), 0 ≤ T j
  --> ⊢ A.Le (fun s v => v ≤ 8 ∧ ∀ j < p_list (i + 14) % 64, |s| ≤ 1 → (2 * ↑dir - 1) * s ≤ (2 * ↑dir - 1) * c + r * (↑(foot W) / 2 ^ 21 - 2) + r * (↑(pace W) / 2 ^ 21) * (↑(place (p_list (i + 15 + j)) (tilt W)) / 2 ^ 26) → v ≤ T j) (z * (↑unit / 2 ^ 60) * ∑ j ∈ Finset.range (p_list (i + 14) % 64), ↑(heft (p_list (i + 15 + j))) * T j + lost)
  obtain ⟨hz, u, h⟩ := h
  --> hz : zt ^ m ≤ z;  u : ℕ;  h : A.Sub ((node p n w0 lag a b).up m u c r)
  have z0 := (pow_pos hW.ok.z_pos m).trans_le hz
  --> z0 : 0 < z
  have z1 : zt ^ m ≤ 1 := pow_le_one₀ hW.ok.z_pos.le (by linarith only [hW.pow.1, e_z_eq])
  split_ifs at hi hu with triv
  --> triv : W = 4611687117939277854;  hi : i = 0;  hu : unit = rho / 67108863 + 1
  · obtain ⟨-, -, s0, l0, -⟩ := F.1
    --> s0 : 0 < p_list 14 % 64;  l0 : p_list 15 = 18446744073709518848
    simp only [hi, zero_add]
    --> ⊢ A.Le (fun s v => v ≤ 8 ∧ ∀ j < p_list 14 % 64, |s| ≤ 1 → (2 * ↑dir - 1) * s ≤ … + r * (↑(pace W) / 2 ^ 21) * (↑(place (p_list (15 + j)) (tilt W)) / 2 ^ 26) → v ≤ T j) (z * (↑unit / 2 ^ 60) * ∑ x ∈ Finset.range (p_list 14 % 64), ↑(heft (p_list (15 + x))) * T x + lost)
    refine (((Pays.of hm).mul (T0 0)).le hW (le_add_of_le_of_nonneg ?_ (by rw [lost]; positivity))).out fun _ _ _ x hx k v H => ⟨⟨x, hx, k, le_rfl⟩, ?_⟩
    --> ⊢ T 0 * (z * (↑rho / 2 ^ 60)) ≤ …
    · grw [← Finset.single_le_sum (fun j _ => mul_nonneg (Nat.cast_nonneg _) (T0 j)) (Finset.mem_range.2 s0), add_zero, l0]
      --> ⊢ T 0 * (z * (↑rho / 2 ^ 60)) ≤ z * (↑unit / 2 ^ 60) * (↑(heft 18446744073709518848) * T 0)
      have := lmul (T0 0) (lmul z0.le (real rho (67108863 * unit)))
      --> this : T 0 * (z * ↑rho) ≤ T 0 * (z * ↑(67108863 * unit))
      norm_num [heft] at this ⊢; /-> this : T 0 * (z * ↑rho) ≤ T 0 * (z * (67108863 * ↑unit))  ⊢ T 0 * (z * (↑rho / 1152921504606846976)) ≤ z * (↑unit / 1152921504606846976) * (67108863 * T 0) -/ linarith only [this]
    --> x✝ : ℤ → Bool;  x : ℝ;  hx : |x| ≤ 1;  k : A x✝² x✝¹ x✝ x;  v : ℝ
    --> H : v ≤ 8 ∧ ∀ j < p_list 14 % 64, |x| ≤ 1 → (2 * ↑dir - 1) * x ≤ (2 * ↑dir - 1) * c + r * (↑(foot W) / 2 ^ 21 - 2) + r * (↑(pace W) / 2 ^ 21) * (↑(place (p_list (15 + j)) (tilt W)) / 2 ^ 26) → v ≤ T j
    --> ⊢ v ≤ T 0
    obtain ⟨y, hy, rfl, -⟩ := h hx k
    --> y : ℝ;  hy : |y| ≤ 1;  hx : |c + r * y| ≤ 1;  k : A x✝² x✝¹ x✝ (c + r * y)
    --> H : v ≤ 8 ∧ ∀ j < p_list 14 % 64, |c + r * y| ≤ 1 → (2 * ↑dir - 1) * (c + r * y) ≤ … → v ≤ T j
    have := abs_le.1 (abs_num r hr *ₐ hy *ₐ abs_sign hn.2)
    --> this : -(r * 1 * 1) ≤ r * y * (2 * ↑dir - 1) ∧ r * y * (2 * ↑dir - 1) ≤ r * 1 * 1
    apply H.2 0 s0 hx; simp only [l0, triv]; norm_num [foot, pace, tilt, place]; /-> ⊢ (2 * ↑dir - 1) * (c + r * y) ≤ (2 * ↑dir - 1) * c + -r + r * (4194305 / 2097152) * (67108863 / 67108864) -/ linarith only [this]
  --> triv : ¬W = 4611687117939277854;  hi : i = rack (cell p % 262144 % 16384) t (W % 2)
  --> hu : unit = p_list (i + 14) / 268435456 % 68719476736
  obtain rfl := e.resolve_left triv
  --> ch : Chart (cell p % 262144) dir lag a b W;  e : W = 4611687117939277854 ∨ W = W
  replace ch {len w σ x} := @ch triv p len w σ x rfl
  --> ch : ∀ {len w : ℕ} {σ : ℤ → Bool} {x : ℝ}, |x| ≤ 1 → At p lag a b len w σ x → Inside (cell p % 262144 % 16384) p ∧ Charted (cell p % 262144 % 16384) W σ len (2 ^ 47 * ((2 * ↑dir - 1) * x + 2))
  rw [Nat.mod_mod_of_dvd _ (by decide)] at ch hi
  --> hi : i = rack (cell p % 16384) t (W % 2)
  --> ch : ∀ {len w : ℕ} {σ : ℤ → Bool} {x : ℝ}, |x| ≤ 1 → At p lag a b len w σ x → Inside (cell p % 16384) p ∧ Charted (cell p % 16384) W σ len (2 ^ 47 * ((2 * ↑dir - 1) * x + 2))
  generalize hq : cell p % 16384 = q at ch hi
  --> q : ℕ;  hq : cell p % 16384 = q
  --> ch : ∀ {len w : ℕ} {σ : ℤ → Bool} {x : ℝ}, |x| ≤ 1 → At p lag a b len w σ x → Inside q p ∧ Charted q W σ len (2 ^ 47 * ((2 * ↑dir - 1) * x + 2))
  --> hi : i = rack q t (W % 2)
  have ok (I : Inside q p) := hi ▸ I.rack F t (W.mod_lt two_pos) (.inl rfl)
  --> ok : Inside q p → p_bad q (p_rack i) (W % 2) (W % 2) = 0
  obtain ⟨hs, base⟩ : p_list (i + 14) % 64 = p_rack i % 64 ∧ p_rack i / 64 * 64 = i := by clear * - hi; unfold rack p_rack at *; /-> hi : i = 3072 * q + 192 * min (t / 2) 15 + 64 * (W % 2)  ⊢ p_list (i + 14) % 64 = (i + p_list (i + 14) % 64) % 64 ∧ (i + p_list (i + 14) % 64) / 64 * 64 = i -/ omega
  generalize p_rack i = s at ok hs base
  --> s : ℕ;  ok : Inside q p → p_bad q s (W % 2) (W % 2) = 0;  hs : p_list (i + 14) % 64 = s % 64
  --> base : s / 64 * 64 = i
  have entry (I j hj) := @range q s j _ _ (p_list (i + 15 + j)) (ok I) hj (W.mod_lt two_pos) (by rw [base, if_pos (W.mod_lt two_pos)])
  --> entry : Inside q p → ∀ j < s % 64, (W % 2 = 2 ∨ p_heft q s j ≤ p_list (s / 64 * 64 + 14) / 268435456 % 68719476736 * heft (p_list (i + 15 + j))) ∧ ∀ ⦃σ : ℤ → Bool⦄ ⦃len : ℕ⦄, Among q s j σ len → (W % 2 = 2 → W % 2 = 0 → Moved σ len (heft (p_list (i + 15 + j)))) ∧ ∀ ⦃W_1 : ℕ⦄ ⦃x : ℝ⦄, Charted q W_1 σ len x → Side W_1 (W % 2) (p_list (i + 15 + j)) x
  rw [base, ← hu] at entry
  --> entry : Inside q p → ∀ j < s % 64, (W % 2 = 2 ∨ p_heft q s j ≤ unit * heft (p_list (i + 15 + j))) ∧ …
  rw [hs]
  --> ⊢ A.Le (fun s_1 v => v ≤ 8 ∧ ∀ j < s % 64, |s_1| ≤ 1 → (2 * ↑dir - 1) * s_1 ≤ … → v ≤ T j) (z * (↑unit / 2 ^ 60) * ∑ j ∈ Finset.range (s % 64), ↑(heft (p_list (i + 15 + j))) * T j + lost)
  have group (j) (hj : j < s % 64) : Pays (fun len w σ v => Inside q p ∧ Among q s j σ len ∧ ∃ lag a b s, At p lag a b len w σ s ∧ len < 160 ∧ v ≤ 1)
      ((unit * heft (p_list (i + 15 + j)) : ℕ) / 2 ^ 60) := by
    by_cases I : Inside q p
    --> I : Inside q p
    · exact ((I.heft F hW s j).le hW (by grw [(entry I j hj).1.resolve_left (W.mod_lt two_pos).ne])).imp fun _ _ _ _ h => h.2
    --> I : ¬Inside q p
    · exact (Pays.none.le hW (by positivity)).imp fun _ _ _ _ h => I h.1
  refine ((((Pays.sum fun j hj => (group j hj).mul (T0 j)).up hW u hz).or ((pays_lost F hW p).up hW u z1)).le hW (le_of_eq ?_)).out fun _ _ _ x hx k v H => ?_
  --> ⊢ z * ∑ j ∈ Finset.range (s % 64), T j * (↑(unit * heft (p_list (i + 15 + j))) / 2 ^ 60) + 1 * lost = … + lost
  · simp only [Finset.mul_sum, one_mul, add_left_inj, Nat.cast_mul]; /-> ⊢ ∑ i_1 ∈ Finset.range (s % 64), z * (T i_1 * (↑unit * ↑(heft (p_list (i + 15 + i_1))) / 2 ^ 60)) = ∑ i_1 ∈ Finset.range (s % 64), z * (↑unit / 2 ^ 60) * (↑(heft (p_list (i + 15 + i_1))) * T i_1) -/ exact Finset.sum_congr rfl fun _ _ => by ring
  --> x✝ : ℤ → Bool;  x : ℝ;  hx : |x| ≤ 1;  k : A x✝² x✝¹ x✝ x;  v : ℝ
  --> H : v ≤ 8 ∧ ∀ j < s % 64, |x| ≤ 1 → (2 * ↑dir - 1) * x ≤ (2 * ↑dir - 1) * c + r * (↑(foot W) / 2 ^ 21 - 2) + r * (↑(pace W) / 2 ^ 21) * (↑(place (p_list (i + 15 + j)) (tilt W)) / 2 ^ 26) → v ≤ T j
  --> ⊢ (∃ j < s % 64, (Inside q p ∧ Among q s j x✝ (x✝² + m) ∧ ∃ lag a b s, At p lag a b (x✝² + m) (x✝¹ + 2 ^ x✝² * u) x✝ s ∧ x✝² + m < 160 ∧ 1 ≤ 1) ∧ v ≤ T j) ∨ Lost p x✝ (x✝² + m) ∧ v ≤ 8 ∧ x✝² + m < 160 ∧ ∃ lag a b s, At p lag a b (x✝² + m) (x✝¹ + 2 ^ x✝² * u) x✝ s
  obtain ⟨y, hy, rfl, rfl, -, k⟩ := h hx k
  --> y : ℝ;  hy : |y| ≤ 1;  hx : |c + r * y| ≤ 1;  k✝ : A x✝² x✝¹ x✝ (c + r * y)
  --> H : v ≤ 8 ∧ ∀ j < s % 64, |c + r * y| ≤ 1 → (2 * ↑dir - 1) * (c + r * y) ≤ … → v ≤ T j
  --> hn : x✝² + m < 160 ∧ dir < 2;  h : A.Sub ((node p (x✝² + m) w0 lag a b).up m u c r)
  --> k : At p lag a b (x✝² + m) (x✝¹ + 2 ^ x✝² * u) x✝ y
  obtain ⟨I, ch⟩ := ch hy k
  --> I : Inside q p;  ch : Charted q W x✝ (x✝² + m) (2 ^ 47 * ((2 * ↑dir - 1) * y + 2))
  refine (I.among hq (ok I)).symm.imp (fun ⟨j, hj, m⟩ => ⟨j, hj, ⟨I, m, _, _, _, _, k, hn.1, le_rfl⟩, ?_⟩) (⟨·, H.1, hn.1, _, _, _, _, k⟩)
  --> hz : zt ^ m✝ ≤ z;  z1 : zt ^ m✝ ≤ 1;  k✝ : A x✝³ x✝² x✝¹ (c + r * y);  hn : x✝³ + m✝ < 160 ∧ dir < 2
  --> h : A.Sub ((node p (x✝³ + m✝) w0 lag a b).up m✝ u c r)
  --> k : At p lag a b (x✝³ + m✝) (x✝² + 2 ^ x✝³ * u) x✝¹ y
  --> ch : Charted q W x✝¹ (x✝³ + m✝) (2 ^ 47 * ((2 * ↑dir - 1) * y + 2))
  --> x✝ : ∃ j < s % 64, Among q s j x✝¹ (x✝³ + m✝);  j : ℕ;  hj : j < s % 64
  --> m : Among q s j x✝¹ (x✝³ + m✝)  ⊢ v ≤ T j
  have up := ((entry I j hj).2 m).2 ch
  --> up : Side W (W % 2) (p_list (i + 15 + j)) (2 ^ 47 * ((2 * ↑dir - 1) * y + 2))
  push_cast [Side, upper, eq_self] at up
  --> up : 2 ^ 47 * ((2 * ↑dir - 1) * y + 2) ≤ 67108864 * ↑(foot W) + ↑(pace W) * ↑(place (p_list (i + 15 + j)) (tilt W))
  exact H.2 j hj hx (by linarith only [lmul hr up])

def Crude (A : Cloud) (V : ℝ) : Prop := ∀ H : ℝ → ℝ → Prop, (∀ s v, H s v → v ≤ 8) → A.Le H V

theorem drop (A : Cloud) (V : ℝ) (h : A.Mass V) : Crude A (8 * V) := fun _ k =>
  ((Pays.of h).mul (by simp)).out fun _ _ _ s hs a v e => ⟨⟨s, hs, a, le_rfl⟩, k s v e⟩

def Halved (A : Cloud) (z c r : ℝ) (U : ℕ → Cloud) (lost : ℝ) : Prop := ∀ (H K : ℝ → ℝ → Prop) V (f : ℕ → ℝ), (∀ s v, H s v → v ≤ 8) →
  (∀ t v, |t| ≤ 1 → H (c + r * t) v → K t v) → (∀ i < 2, (U i).Le K (f i)) → ∑ i ∈ .range 2, f i + lost ≤ V → A.Le H (z * V)

theorem halve (B : B1) (W : W1) (p n w0 lag : ℕ) (a b : Tm) (A : Cloud) (m : ℕ) (z c r : ℝ) (h : Sprout A (node p n w0 lag a b) m z c r) (R S low : ℕ) (U : ℕ → Cloud)
    (hR : Kid 0 p lag a b R) (hS : Kid 1 p lag a b S) (k : Fan (fan ⟨p, n, w0, lag, a, b, 2, R, S, low⟩) 2 U lost) : Halved A z c r U lost := by
  refine fun H K V f h8 e l hV => h.le W (K := fun t v => K t v ∧ v ≤ 8) ?_ fun t v ht k => ⟨e t v ht k, h8 _ _ k⟩
  --> H K : ℝ → ℝ → Prop;  V : ℝ;  f : ℕ → ℝ;  h8 : ∀ (s v : ℝ), H s v → v ≤ 8
  --> e : ∀ (t v : ℝ), |t| ≤ 1 → H (c + r * t) v → K t v;  l : ∀ i < 2, (U i).Le K (f i)
  --> hV : ∑ i ∈ Finset.range 2, f i + lost ≤ V  ⊢ (node p n w0 lag a b).Le (fun t v => K t v ∧ v ≤ 8) V
  refine ((Pays.of (k f (fun _ _ => And.right) fun j hj => (Pays.of (l j hj)).out ?_)).le W hV).out fun _ _ _ s hs a _ e => ⟨s, hs, ⟨a, .inr (a.2.2.picks B hs hR hS)⟩, e⟩
  --> j : ℕ;  hj : j < 2
  --> ⊢ (U j).Sub fun len w σ s => ∀ (v : ℝ), K s v ∧ v ≤ 8 → ∃ s, |s| ≤ 1 ∧ U j len w σ s ∧ K s v
  exact fun _ _ _ s hs a _ e => ⟨s, hs, a, e.1⟩

end
end Hen.Pa
end

section -- O.Tube
/-! Tubes, their cells, the base table and the cuts.  See docs/O.md.  Owner: helper3. -/

namespace Hen

structure O0 : Prop where
  B : B1
  tube : Facts_O_NumTube

namespace O
noncomputable section
open Numerics
open B hiding Cell Within
open V (enc)

variable {σ : ℤ → Bool} {x : ℤ → ℝ} {n : ℤ} {N T R c s t i j f g : ℕ} {a b A B τ φ : ℝ}

scoped infixl:65 " +ₐ " => X.abs_add _ _ _ _
scoped infixl:65 " -ₐ " => X.abs_sub _ _ _ _
scoped infixl:70 " *ₐ " => X.abs_mul _ _ _ _

theorem bound (h : |a| ≤ A) (e : b = a := by ring) (l : A ≤ B := by linarith) : |b| ≤ B := e ▸ h.trans l

theorem abs_num (a : ℝ) (h : 0 ≤ a := by positivity) : |a| ≤ a := (abs_of_nonneg h).le

theorem nonneg (h : |a| ≤ A) : 0 ≤ A := (abs_nonneg _).trans h

def val (σ : ℤ → Bool) (n : ℤ) (s : ℕ) : ℝ := (2 * s - 1) * theta zt ct σ n

def Lab (σ : ℤ → Bool) (x : ℤ → ℝ) : Prop := Orb x ∧ ∀ i, Labelled x σ i

def Sure (σ : ℤ → Bool) (x : ℤ → ℝ) (n : ℤ) (s : ℕ) : Prop := (σ n).toNat = s ∧ ¬Crit x n

structure Tube (T : ℕ) : Prop where
  ne : T ≠ 0
  lt : T < o_tubes

structure In (T : ℕ) (σ : ℤ → Bool) (n : ℤ) : Prop extends Tube T where
  key : code σ n (o_key T % 64) = o_key T / 64

structure Fit (N T : ℕ) : Prop extends Tube T where
  le : 32 * o_first (T + 1) ≤ N

structure At (N T : ℕ) (σ : ℤ → Bool) (x : ℤ → ℝ) (n : ℤ) : Prop extends In T σ n, Fit N T where
  lab : Lab σ x

theorem find_spec (h : o_find c i (code σ n i) = T) (ne : T ≠ 0) : In T σ n ∧ 32 * o_first (T + 1) ≤ o_opt c := by
  simp only [o_find] at h
  split_ifs at h with k
  --> h : o_trie (o_trie (2048 * c + code σ n i % 2048) + code σ n i / 2048 % 2048) = T
  · rw [h] at k
    --> k : T < o_tubes ∧ o_key T % 64 ≤ i ∧ code σ n i % k_pow (o_key T % 64) = o_key T / 64 ∧ 32 * o_first (T + 1) ≤ o_opt c
    exact ⟨⟨⟨ne, k.1⟩, by rw [← k.2.2.1, ← code_mod σ n k.2.1]; rfl⟩, k.2.2.2⟩
  --> h : 0 = T
  · exact absurd h.symm ne

theorem Tube.ok (h : Tube T) (O : O0) : 6 ≤ o_key T % 64 ∧ 131072 ≤ o_width T ∧ o_start T < 131072 ∧ o_first T < o_first (T + 1) :=
  have ⟨a, b, c, d, _⟩ := (O.tube.1 T h.lt).resolve_left h.ne; ⟨a, b, c, d⟩

theorem Tube.owner (h : Tube T) (O : O0) (k : 32 * o_first T ≤ i ∧ i < 32 * o_first (T + 1)) : o_owner (i / 32) = T := by
  convert ((O.tube.1 T h.lt).resolve_left h.ne).2.2.2.2.1 (i / 32 - o_first T) (by omega) using 2; /-> ⊢ i / 32 = o_first T + (i / 32 - o_first T) -/ omega

theorem Tube.wide (h : Tube T) (O : O0) : (0 : ℝ) < o_width T := Nat.cast_pos.2 (Nat.zero_lt_of_lt (h.ok O).2.1)

theorem In.state (h : In T σ n) (O : O0) : CSt 4 σ n (o_state T) := .of_code O.B.aut (by decide) h.key

def cell (T : ℕ) (a : ℝ) : ℝ := (a + 2) * 2 ^ 32 / o_width T

def spot (N t : ℕ) (a : ℝ) : ℝ := if t % 2 = 1 then o_lo N t + (cell (t / 2) a - o_start (t / 2)) else o_hi N t - (cell (t / 2) a - o_start (t / 2))

theorem Tube.spot (h : Tube (t / 2)) (O : O0) : spot N t a = o_shift N t - 2 ^ 18 + if t % 2 = 1 then cell (t / 2) a else 2 ^ 17 - cell (t / 2) a := by
  delta Hen.O.spot o_shift
  --> ⊢ (if t % 2 = 1 then ↑(o_lo N t) + (cell (t / 2) a - ↑(o_start (t / 2))) else ↑(o_hi N t) - (cell (t / 2) a - ↑(o_start (t / 2)))) = ↑(if t % 2 = 1 then o_lo N t + 262144 - o_start (t / 2) else o_hi N t + 131072 + o_start (t / 2)) - 2 ^ 18 + …
  split_ifs <;> push_cast [show o_start (t / 2) ≤ o_lo N t + 262144 by have := h.ok O; omega] <;> ring

theorem Fit.ends (h : Fit N (t / 2)) (O : O0) : if t % 2 = 1 then o_lo N t = 32 * o_first (t / 2) ∧ o_hi N t = 32 * o_first (t / 2 + 1) else
    o_hi N t + 32 * o_first (t / 2) = 2 * N ∧ o_lo N t + 32 * o_first (t / 2 + 1) = 2 * N := by
  have := And.intro h.le (h.ok O).2.2.2
  --> this : 32 * o_first (t / 2 + 1) ≤ N ∧ o_first (t / 2) < o_first (t / 2 + 1)
  delta o_lo o_hi; split_ifs <;> omega

theorem At.range (h : At N (t / 2) σ x n) (O : O0) : o_lo N t ≤ spot N t (x n) ∧ spot N t (x n) ≤ o_hi N t := by
  obtain ⟨-, -, -, a, -, b⟩ := (O.tube.1 _ h.lt).resolve_left h.ne
  --> a : o_first (t / 2) < o_first (t / 2 + 1)
  --> b : o_start (t / 2) * o_width (t / 2) ≤ 4 * (o_span (o_key (t / 2)) / 4294967296) ∧ 4 * (o_span (o_key (t / 2)) % 4294967296) ≤ (o_start (t / 2) + 32 * (o_first (t / 2 + 1) - o_first (t / 2))) * o_width (t / 2)
  have k := (span_spec O.B.V O.B.atlas h.lab.1 (fun i (_ : i < n) => h.lab.2 i) (min (o_key (t / 2) % 64) 16)).2
  --> k : B.Within (b_span (2 ^ min (o_key (t / 2) % 64) 16 + code σ n (min (o_key (t / 2) % 64) 16))) (1048576 * (e30 (x n) / 1048576))
  rw [← code_mod σ n (min_le_left ..), h.key, ← o_span, B.Within, e30] at k
  --> k : ↑(o_span (o_key (t / 2)) / 4294967296) ≤ 1048576 * ((x n + 2) * 2 ^ 30 / 1048576) ∧ 1048576 * ((x n + 2) * 2 ^ 30 / 1048576) ≤ ↑(o_span (o_key (t / 2)) % 4294967296)
  have e := h.ends O
  --> e : if t % 2 = 1 then o_lo N t = 32 * o_first (t / 2) ∧ o_hi N t = 32 * o_first (t / 2 + 1) else o_hi N t + 32 * o_first (t / 2) = 2 * N ∧ o_lo N t + 32 * o_first (t / 2 + 1) = 2 * N
  generalize o_span _ / _ = p, o_span _ % _ = q at b k
  --> p q : ℕ;  b : o_start (t / 2) * o_width (t / 2) ≤ 4 * p ∧ 4 * q ≤ …
  --> k : ↑p ≤ 1048576 * ((x n + 2) * 2 ^ 30 / 1048576) ∧ 1048576 * ((x n + 2) * 2 ^ 30 / 1048576) ≤ ↑q
  rify [a.le] at b
  --> b : ↑(o_start (t / 2)) * ↑(o_width (t / 2)) ≤ 4 * ↑p ∧ 4 * ↑q ≤ (↑(o_start (t / 2)) + 32 * (↑(o_first (t / 2 + 1)) - ↑(o_first (t / 2)))) * ↑(o_width (t / 2))
  have : o_start (t / 2) ≤ cell (t / 2) (x n) ∧ cell (t / 2) (x n) ≤ o_start (t / 2) + 32 * (o_first (t / 2 + 1) - o_first (t / 2)) := by
    rw [cell, le_div_iff₀ (h.wide O), div_le_iff₀ (h.wide O)]; /-> ⊢ ↑(o_start (t / 2)) * ↑(o_width (t / 2)) ≤ (x n + 2) * 2 ^ 32 ∧ (x n + 2) * 2 ^ 32 ≤ (↑(o_start (t / 2)) + …) * ↑(o_width (t / 2)) -/ constructor <;> linarith only [b, k]
  rw [spot]; /-> ⊢ (↑(o_lo N t) ≤ if t % 2 = 1 then ↑(o_lo N t) + (cell (t / 2) (x n) - ↑(o_start (t / 2))) else ↑(o_hi N t) - (cell (t / 2) (x n) - ↑(o_start (t / 2)))) ∧ (if t % 2 = 1 then ↑(o_lo N t) + (cell (t / 2) (x n) - ↑(o_start (t / 2))) else ↑(o_hi N t) - (cell (t / 2) (x n) - ↑(o_start (t / 2)))) ≤ ↑(o_hi N t) -/ split_ifs at e ⊢ <;> rify at e <;> constructor <;> linarith only [e, this]

theorem Fit.cell (h : Fit N (t / 2)) (O : O0) (k : o_lo N t ≤ j ∧ j < o_hi N t) : o_owner (o_cell N j / 32) = t / 2 ∧ o_signed N j = t ∧
    32 * o_first (t / 2) ≤ o_cell N j ∧ if t % 2 = 1 then j < N ∧ o_cell N j = j else ¬j < N ∧ o_cell N j + j + 1 = 2 * N := by
  have e := And.intro h.le (h.ends O)
  --> e : 32 * o_first (t / 2 + 1) ≤ N ∧ if t % 2 = 1 then o_lo N t = 32 * o_first (t / 2) ∧ o_hi N t = 32 * o_first (t / 2 + 1) else o_hi N t + 32 * o_first (t / 2) = 2 * N ∧ o_lo N t + 32 * o_first (t / 2 + 1) = 2 * N
  rw [o_signed, h.owner O] <;> rw [o_cell] <;> split_ifs at e ⊢ <;> omega

def Band (R : ℕ) (L y : ℝ) : Prop := Cov R (((y + 2) * 2 ^ 32 + 2 ^ 30 - L) / 2 ^ 22)

theorem refine_spec (O : O0) {key u w p q rise : ℕ} (l : Lab σ x) (e : code σ n (key % 64) = key / 64) (hτ : U τ) (hx : (x n + 2) * 2 ^ 32 = u + τ * w)
    (h : Band R a (x (n - 1))) (ha : mix τ p q ≤ a ∧ a ≤ mix τ p q + 1) (hr : rise ≤ 2147483648) : Band (o_refine key u w R p q rise) (mix τ 1073741824 rise) (x (n - 1)) := by
  have ry := And.intro (abs_le.1 (l.1 (n - 1)).1.1) (And.intro (hτ.ge (show (0 : ℝ) ≤ 1073741824 by norm_num) rise.cast_nonneg)
    (hτ.le (show (1073741824 : ℝ) ≤ 2147483648 by norm_num) (show (rise : ℝ) ≤ 2147483648 from mod_cast hr)))
  --> ry : (-(141 / 100) ≤ x (n - 1) ∧ x (n - 1) ≤ 141 / 100) ∧ 0 ≤ mix τ 1073741824 ↑rise ∧ mix τ 1073741824 ↑rise ≤ 2147483648
  replace hr : rise ≤ q + 2147483648 := by omega
  delta o_refine Band; extract_lets lo d v
  --> lo d v : ℕ
  --> ⊢ Cov (if min (4 * lo) v < 1073741824 ∨ 16106127360 < max (4 * lo) v + 4 * d then 4294967295 else b_unzoom lo d (b_quad 0 (min (o_EX - key % 64) 2) 4096 2 (key % 64) (key / 64) (268435456 * u) (268435456 * u) (268435456 * (u + w)) (268435456 * (u + w)) (1073741824 * lo) (1073741824 * (lo + d)) (268435456 * v) (268435456 * (v + 4 * d)) 0)) (((x (n - 1) + 2) * 2 ^ 32 + 2 ^ 30 - mix τ 1073741824 ↑rise) / 2 ^ 22)
  generalize hη : _ / (2 ^ 22 : ℝ) = η
  --> η : ℝ;  hη : ((x (n - 1) + 2) * 2 ^ 32 + 2 ^ 30 - mix τ 1073741824 ↑rise) / 2 ^ 22 = η
  --> ⊢ Cov (if min (4 * lo) v < 1073741824 ∨ 16106127360 < max (4 * lo) v + 4 * d then 4294967295 else b_unzoom lo d (b_quad 0 (min (o_EX - key % 64) 2) 4096 2 (key % 64) (key / 64) (268435456 * u) (268435456 * u) (268435456 * (u + w)) (268435456 * (u + w)) (1073741824 * lo) (1073741824 * (lo + d)) (268435456 * v) (268435456 * (v + 4 * d)) 0)) η
  split_ifs with c
  --> c : min (4 * lo) v < 1073741824 ∨ 16106127360 < max (4 * lo) v + 4 * d  ⊢ Cov 4294967295 η
  · apply cov_mk (A := 0) (B := 4294967295) (by decide) (by decide) <;> push_cast <;> linarith only [ry, hη]
  --> c : ¬(min (4 * lo) v < 1073741824 ∨ 16106127360 < max (4 * lo) v + 4 * d)  ⊢ Cov (b_unzoom lo d …) η
  have m1 := And.intro (hτ.ge (Nat.cast_le.2 (min_le_left (p + 1073741824) (q + 2147483648 - rise))) (Nat.cast_le.2 (min_le_right ..))) (fdiv (min (p + 1073741824) (q + 2147483648 - rise)) 4)
  --> m1 : ↑(min (p + 1073741824) (q + 2147483648 - rise)) ≤ mix τ ↑(p + 1073741824) ↑(q + 2147483648 - rise) ∧ ↑4 * ↑(min (p + 1073741824) (q + 2147483648 - rise) / 4) ≤ ↑(min (p + 1073741824) (q + 2147483648 - rise)) ∧ ↑(min (p + 1073741824) (q + 2147483648 - rise)) + 1 ≤ ↑4 * (↑(min (p + 1073741824) (q + 2147483648 - rise) / 4) + 1)
  have m2 := And.intro (hτ.le (Nat.cast_le.2 (le_max_left (p + 1073741824) (q + 2147483648 - rise))) (Nat.cast_le.2 (le_max_right ..))) (fdiv (max (p + 1073741824) (q + 2147483648 - rise)) 4)
  --> m2 : mix τ ↑(p + 1073741824) ↑(q + 2147483648 - rise) ≤ ↑(max (p + 1073741824) (q + 2147483648 - rise)) ∧ ↑4 * ↑(max (p + 1073741824) (q + 2147483648 - rise) / 4) ≤ ↑(max (p + 1073741824) (q + 2147483648 - rise)) ∧ ↑(max (p + 1073741824) (q + 2147483648 - rise)) + 1 ≤ ↑4 * (↑(max (p + 1073741824) (q + 2147483648 - rise) / 4) + 1)
  push_cast [hr, mix] at m1 m2 ha hη ry
  --> ha : (1 - τ) * ↑p + τ * ↑q ≤ a ∧ a ≤ (1 - τ) * ↑p + τ * ↑q + 1
  --> ry : … ∧ 0 ≤ (1 - τ) * 1073741824 + τ * ↑rise ∧ (1 - τ) * 1073741824 + τ * ↑rise ≤ 2147483648
  --> hη : ((x (n - 1) + 2) * 2 ^ 32 + 2 ^ 30 - ((1 - τ) * 1073741824 + τ * ↑rise)) / 2 ^ 22 = η
  --> m1 : min (↑p + 1073741824) (↑q + 2147483648 - ↑rise) ≤ (1 - τ) * (↑p + 1073741824) + τ * (↑q + 2147483648 - ↑rise) ∧ 4 * … ≤ min (↑p + 1073741824) (↑q + 2147483648 - ↑rise) ∧ min (↑p + 1073741824) (↑q + 2147483648 - ↑rise) + 1 ≤ 4 * …
  --> m2 : (1 - τ) * (↑p + 1073741824) + τ * (↑q + 2147483648 - ↑rise) ≤ max (↑p + 1073741824) (↑q + 2147483648 - ↑rise) ∧ 4 * … ≤ max (↑p + 1073741824) (↑q + 2147483648 - ↑rise) ∧ max (↑p + 1073741824) (↑q + 2147483648 - ↑rise) + 1 ≤ 4 * …
  have h1 : lo ≤ 1048576 * η := cast_tsub_le (by push_cast; linarith only [m1, ha, hη, h.2.1]) (by linarith only [ry, hη])
  have h2 : 1048576 * η ≤ (lo + d : ℕ) := le_trans (by
    --> ⊢ 1048576 * η ≤ ↑(min (R % 4294967296 + max (p + 1073741824) (q + 2147483648 - rise) / 4 + 2 - 536870912) 4294967295)
    push_cast; /-> ⊢ 1048576 * η ≤ min (↑(… - 536870910)) 4294967295 -/ exact le_min (by rw [cast_tsub]; push_cast; exact le_add_of_le_of_nonneg (by linarith only [m2, ha, hη, h.2.2]) (Nat.cast_nonneg _)) (by linarith only [ry, hη]))
    (Nat.cast_le.2 le_add_tsub)
  have hv : v = 4 * lo + rise - 1073741824 := rfl
  clear_value v d lo
  replace hv : v + 1073741824 = 4 * lo + rise := by clear * - hv c; omega
  obtain ⟨t, ht, k⟩ := exists_mix h1 h2
  --> t : ℝ;  ht : U t;  k : 1048576 * η = mix t ↑lo ↑(lo + d)
  rify at hv
  --> hv : ↑v + 1073741824 = 4 * ↑lo + ↑rise
  push_cast [mix] at k
  --> k : 1048576 * η = (1 - t) * ↑lo + t * (↑lo + ↑d)
  have Q := quad_spec O.B.V O.B.atlas (⟨l.1, fun i _ => l.2 i, nofun, e⟩ : HasPast x σ n 2 _ _) (E := 0)
    (X0 := 268435456 * u) (X1 := 268435456 * u) (X2 := 268435456 * (u + w)) (X3 := 268435456 * (u + w)) (Y0 := 1073741824 * lo) (Y1 := 1073741824 * (lo + d)) (Y2 := 268435456 * v) (Y3 := 268435456 * (v + 4 * d))
    ⟨ht, hτ, by push_cast [abs_nonpos_iff, mix4, mix, enc]; /-> ⊢ (x n + 2) * 2 ^ 60 - ((1 - t) * ((1 - τ) * (268435456 * ↑u) + τ * (268435456 * (↑u + ↑w))) + t * ((1 - τ) * (268435456 * ↑u) + τ * (268435456 * (↑u + ↑w)))) = 0 -/ linarith only [hx]⟩
    ⟨ht, hτ, by push_cast [abs_nonpos_iff, mix4, mix, enc]; linarith only [k, hη, congrArg (τ * ·) hv]⟩ 0 (min (o_EX - key % 64) 2) 4096
  --> Q : Cov (b_quad 0 (min (o_EX - key % 64) 2) 4096 2 (key % 64) (key / 64) (268435456 * u) (268435456 * u) (268435456 * (u + w)) (268435456 * (u + w)) (1073741824 * lo) (1073741824 * (lo + d)) (268435456 * v) (268435456 * (v + 4 * d)) 0) t
  generalize b_quad _ _ _ _ _ _ _ _ _ _ _ _ _ _ _ = S at Q
  --> S : ℕ;  Q : Cov S t  ⊢ Cov (b_unzoom lo d S) η
  rw [b_unzoom, if_neg Q.1]
  --> ⊢ Cov ((lo + S / 4294967296 * d / 1048576) * 4294967296 + (lo + (min (S % 4294967296) 1048576 * d + 1048575) / 1048576)) η
  have g1 := Nat.mul_le_mul_right d (min_le_right (S % 4294967296) 1048576)
  --> g1 : min (S % 4294967296) 1048576 * d ≤ 1048576 * d
  have g2 := And.intro (mul_le_mul_of_nonneg_right Q.2.1 d.cast_nonneg) (mul_le_mul_of_nonneg_right (Q.clamp ht) d.cast_nonneg)
  --> g2 : ↑(S / 4294967296) * ↑d ≤ 1048576 * t * ↑d ∧ 1048576 * t * ↑d ≤ ↑(min (S % 4294967296) 1048576) * ↑d
  clear * - g1 g2 k c
  generalize min (S % 4294967296) 1048576 = b, S / 4294967296 = a at *
  --> b a : ℕ;  g1 : b * d ≤ 1048576 * d;  g2 : ↑a * ↑d ≤ 1048576 * t * ↑d ∧ 1048576 * t * ↑d ≤ ↑b * ↑d
  --> ⊢ Cov ((lo + a * d / 1048576) * 4294967296 + (lo + (b * d + 1048575) / 1048576)) η
  have f := And.intro (fdiv (a * d) 1048576).1 (fdiv (b * d + 1048575) 1048576).2
  --> f : ↑1048576 * ↑(a * d / 1048576) ≤ ↑(a * d) ∧ ↑(b * d + 1048575) + 1 ≤ ↑1048576 * (↑((b * d + 1048575) / 1048576) + 1)
  push_cast at f
  --> f : 1048576 * ↑(a * d / 1048576) ≤ ↑a * ↑d ∧ ↑b * ↑d + 1048575 + 1 ≤ 1048576 * …
  apply cov_mk (by omega) (by omega) <;> push_cast <;> linarith only [f, g2, k]

structure On (i : ℕ) (φ : ℝ) (σ : ℤ → Bool) (x : ℤ → ℝ) (n : ℤ) : Prop extends In (o_owner (i / 32)) σ n where
  lab : Lab σ x
  ge : 32 * o_first (o_owner (i / 32)) ≤ i
  mem : 0 ≤ φ ∧ φ ≤ 2 ^ 19
  eq : (x n + 2) * 2 ^ 32 = o_u i + φ / 2 ^ 19 * o_w i

theorem At.on (h : At N (t / 2) σ x n) (O : O0) (k : o_lo N t ≤ j ∧ j < o_hi N t) (e : spot N t (x n) = j + φ / 2 ^ 19) (m : 0 ≤ φ ∧ φ ≤ 2 ^ 19) :
    On (o_cell N j) (if t % 2 = 1 then φ else 2 ^ 19 - φ) σ x n := by
  obtain ⟨a, -, b, c⟩ := h.cell O k
  --> a : o_owner (o_cell N j / 32) = t / 2;  b : 32 * o_first (t / 2) ≤ o_cell N j
  --> c : if t % 2 = 1 then j < N ∧ o_cell N j = j else ¬j < N ∧ o_cell N j + j + 1 = 2 * N
  refine ⟨a ▸ h.1, h.lab, a ▸ b, by split_ifs <;> constructor <;> linarith only [m], ?_⟩
  --> ⊢ (x n + 2) * 2 ^ 32 = ↑(o_u (o_cell N j)) + … / 2 ^ 19 * ↑(o_w (o_cell N j))
  have d := h.ends O
  --> d : if t % 2 = 1 then o_lo N t = 32 * o_first (t / 2) ∧ o_hi N t = 32 * o_first (t / 2 + 1) else o_hi N t + 32 * o_first (t / 2) = 2 * N ∧ o_lo N t + 32 * o_first (t / 2 + 1) = 2 * N
  rw [o_u, o_w, a, Nat.cast_mul, ← add_mul, ← div_eq_iff (h.wide O).ne', Nat.cast_sub (b.trans le_add_self)]
  --> ⊢ (x n + 2) * 2 ^ 32 / ↑(o_width (t / 2)) = ↑(o_start (t / 2) + o_cell N j) - ↑(32 * o_first (t / 2)) + …
  rw [spot, Hen.O.cell] at e
  --> e : (if t % 2 = 1 then ↑(o_lo N t) + ((x n + 2) * 2 ^ 32 / ↑(o_width (t / 2)) - ↑(o_start (t / 2))) else ↑(o_hi N t) - ((x n + 2) * 2 ^ 32 / ↑(o_width (t / 2)) - ↑(o_start (t / 2)))) = ↑j + φ / 2 ^ 19
  split_ifs at c d e ⊢ <;> rify at c d ⊢ <;> linarith only [c.2, d.1, e]

theorem On.band (h : On i φ σ x n) (O : O0) : Band (o_band i) (mix (φ / 2 ^ 19) 1073741824 (o_rise i)) (x (n - 1)) := by
  have e : 32 * (i / 32) / 32 = i / 32 := by omega
  have w : o_w (32 * (i / 32)) = o_w i ∧ o_word (32 * (i / 32)) = o_word i := by simp only [o_w, o_word, e, and_self]
  have u : o_u i = o_u (32 * (i / 32)) + i % 32 * o_w i := by simp only [o_u, w, e, ← add_mul]; have := h.ge; congr 1; /-> this : 32 * o_first (o_owner (i / 32)) ≤ i  ⊢ o_start (o_owner (i / 32)) + i - 32 * o_first (o_owner (i / 32)) = o_start (o_owner (i / 32)) + 32 * (i / 32) - 32 * o_first (o_owner (i / 32)) + i % 32 -/ omega
  have hj := i.mod_lt (show 0 < 32 by decide)
  --> hj : i % 32 < 32
  have sub {i m R p q rise a τ} (e : code σ n (o_word i % 64) = o_word i / 64) (hτ : U τ) (hx : (x n + 2) * 2 ^ 32 = o_u i + τ * (m * o_w i : ℕ))
      (k : Band R a (x (n - 1))) (ha : mix τ (p : ℕ) (q : ℕ) ≤ a ∧ a ≤ mix τ p q + 1) (hr : rise ≤ 2147483648) :
      Band (o_sub i m R p q rise) (mix τ 1073741824 rise) (x (n - 1)) := by rw [o_sub, if_neg k.1]; /-> ⊢ Band (o_refine (o_word i) (o_u i) (m * o_w i) R p q rise) (mix τ 1073741824 ↑rise) (x (n - 1)) -/ exact refine_spec O h.lab e hτ hx k ha hr
  have hφ : U (φ / 2 ^ 19) := by constructor <;> linarith only [h.mem]
  delta o_band o_band0 o_part o_box
  have hr : o_rise0 (min (i / 32) (o_n2 / 32 - 1)) ≤ 2147483648 := min_le_right ..
  generalize i % 32 = j, o_rise0 _ = r at u hj hr
  --> j r : ℕ;  u : o_u i = o_u (32 * (i / 32)) + j * o_w i;  hj : j < 32;  hr : r ≤ 2147483648
  --> ⊢ Band (o_sub i 1 (o_sub (32 * (i / 32)) 32 (if o_owner (i / 32) = 0 then 0 else o_slab (o_word (32 * (i / 32))) (o_u (32 * (i / 32))) (32 * o_w (32 * (i / 32)))) 1073741824 1073741824 r) ((r * (j + 0) + 1073741824 * (32 - (j + 0))) / 32) ((r * (j + 1) + 1073741824 * (32 - (j + 1))) / 32) (o_rise i)) … (x (n - 1))
  have hτ : U ((j + φ / 2 ^ 19) / 32) := by
    have : (j : ℝ) + 1 ≤ 32 := mod_cast hj
    constructor <;> linarith only [h.mem, this, j.cast_nonneg (α := ℝ)]
  have hx : (x n + 2) * 2 ^ 32 = o_u (32 * (i / 32)) + (j + φ / 2 ^ 19) / 32 * (32 * o_w (32 * (i / 32)) : ℕ) := by rw [h.eq, u, w.1]; push_cast; /-> ⊢ ↑(o_u (32 * (i / 32))) + ↑j * ↑(o_w i) + φ / 2 ^ 19 * ↑(o_w i) = ↑(o_u (32 * (i / 32))) + (↑j + φ / 2 ^ 19) / 32 * (32 * ↑(o_w i)) -/ ring
  refine sub h.key hφ (by rw [one_mul, h.eq]) (sub (w.2 ▸ h.key) hτ hx (a := mix ((j + φ / 2 ^ 19) / 32) 1073741824 (1073741824 : ℕ)) ?_ (by simp) hr) ?_ (min_le_right ..)
  --> ⊢ Band … (mix ((↑j + φ / 2 ^ 19) / 32) 1073741824 ↑1073741824) (x (n - 1))
  · rw [if_neg h.ne]
    --> ⊢ Band (o_slab (o_word (32 * (i / 32))) (o_u (32 * (i / 32))) (32 * o_w (32 * (i / 32)))) … (x (n - 1))
    refine refine_spec O h.lab (w.2 ▸ h.key) hτ hx (a := 1073741824) ⟨by decide, ?_⟩ (by simp [mix_self]) (by decide)
    --> ⊢ B.Within 2666130983077543936 (1048576 * (((x (n - 1) + 2) * 2 ^ 32 + 2 ^ 30 - 1073741824) / 2 ^ 22))
    constructor <;> push_cast <;> linarith only [abs_le.1 (h.lab.1 (n - 1)).1.1]
  --> ⊢ mix (φ / 2 ^ 19) ↑… ↑… ≤ mix ((↑j + φ / 2 ^ 19) / 32) 1073741824 ↑r ∧ mix ((↑j + φ / 2 ^ 19) / 32) 1073741824 ↑r ≤ mix (φ / 2 ^ 19) ↑((r * (j + 0) + 1073741824 * (32 - (j + 0))) / 32) ↑((r * (j + 1) + 1073741824 * (32 - (j + 1))) / 32) + 1
  have a := fdiv (r * (j + 0) + 1073741824 * (32 - (j + 0))) 32
  --> a : ↑32 * ↑((r * (j + 0) + 1073741824 * (32 - (j + 0))) / 32) ≤ ↑(r * (j + 0) + 1073741824 * (32 - (j + 0))) ∧ ↑(r * (j + 0) + 1073741824 * (32 - (j + 0))) + 1 ≤ ↑32 * (↑((r * (j + 0) + 1073741824 * (32 - (j + 0))) / 32) + 1)
  have b := fdiv (r * (j + 1) + 1073741824 * (32 - (j + 1))) 32
  --> b : ↑32 * ↑((r * (j + 1) + 1073741824 * (32 - (j + 1))) / 32) ≤ ↑(r * (j + 1) + 1073741824 * (32 - (j + 1))) ∧ ↑(r * (j + 1) + 1073741824 * (32 - (j + 1))) + 1 ≤ ↑32 * (↑((r * (j + 1) + 1073741824 * (32 - (j + 1))) / 32) + 1)
  have := And.intro (hφ.mono a.1 b.1) (hφ.mono a.2 b.2)
  generalize (r * (j + 0) + _) / 32 = p, (r * (j + 1) + _) / 32 = q at this
  --> p q : ℕ
  --> this : mix (φ / 2 ^ 19) (↑32 * ↑p) (↑32 * ↑q) ≤ mix (φ / 2 ^ 19) ↑(r * (j + 0) + 1073741824 * (32 - (j + 0))) ↑(r * (j + 1) + 1073741824 * (32 - (j + 1))) ∧ mix (φ / 2 ^ 19) (↑(r * (j + 0) + 1073741824 * (32 - (j + 0))) + 1) (↑(r * (j + 1) + 1073741824 * (32 - (j + 1))) + 1) ≤ mix (φ / 2 ^ 19) (↑32 * (↑p + 1)) (↑32 * (↑q + 1))
  --> ⊢ mix (φ / 2 ^ 19) ↑p ↑q ≤ … ∧ … ≤ mix (φ / 2 ^ 19) ↑p ↑q + 1
  simp only [add_zero, Nat.cast_add, Nat.cast_mul, Nat.cast_sub (show j + 1 ≤ 32 from hj)] at this
  --> this : … ≤ mix (φ / 2 ^ 19) (↑r * ↑j + ↑1073741824 * ↑(32 - j)) (↑r * (↑j + ↑1) + ↑1073741824 * (↑32 - (↑j + ↑1))) ∧ mix (φ / 2 ^ 19) (↑r * ↑j + ↑1073741824 * ↑(32 - j) + 1) (↑r * (↑j + ↑1) + ↑1073741824 * (↑32 - (↑j + ↑1)) + 1) ≤ …
  push_cast [mix, hj.le] at this ⊢
  --> this : (1 - φ / 2 ^ 19) * (32 * ↑p) + φ / 2 ^ 19 * (32 * ↑q) ≤ (1 - φ / 2 ^ 19) * (↑r * ↑j + 1073741824 * (32 - ↑j)) + φ / 2 ^ 19 * (↑r * (↑j + 1) + 1073741824 * (32 - (↑j + 1))) ∧ (1 - φ / 2 ^ 19) * (↑r * ↑j + 1073741824 * (32 - ↑j) + 1) + φ / 2 ^ 19 * (↑r * (↑j + 1) + 1073741824 * (32 - (↑j + 1)) + 1) ≤ (1 - φ / 2 ^ 19) * (32 * (↑p + 1)) + φ / 2 ^ 19 * (32 * (↑q + 1))
  --> ⊢ (1 - φ / 2 ^ 19) * ↑p + φ / 2 ^ 19 * ↑q ≤ (1 - (↑j + φ / 2 ^ 19) / 32) * 1073741824 + (↑j + φ / 2 ^ 19) / 32 * ↑r ∧ (1 - (↑j + φ / 2 ^ 19) / 32) * 1073741824 + (↑j + φ / 2 ^ 19) / 32 * ↑r ≤ (1 - φ / 2 ^ 19) * ↑p + φ / 2 ^ 19 * ↑q + 1
  constructor <;> linarith only [this]

theorem On.strip (h : On i (mix τ f g) σ x n) (O : O0) : enc (x n) = mix τ (o_x i f) (o_x i g) ∧
    (f ≤ 524288 → g ≤ 524288 → |enc (x (n - 1)) - mix τ (o_y i f) (o_y i g)| ≤ o_h i) := by
  refine ⟨by have := h.eq; push_cast [enc, mix, o_x] at this ⊢; linarith only [this], fun hf hg => ?_⟩
  --> hf : f ≤ 524288;  hg : g ≤ 524288  ⊢ |enc (x (n - 1)) - mix τ ↑(o_y i f) ↑(o_y i g)| ≤ ↑(o_h i)
  have u : U (mix τ f g / 2 ^ 19) := by constructor <;> linarith only [h.mem]
  have ry := And.intro (abs_le.1 (h.lab.1 (n - 1)).1.1) (And.intro (u.ge (show (0 : ℝ) ≤ 1073741824 by norm_num) (o_rise i).cast_nonneg)
    (u.le (show (1073741824 : ℝ) ≤ 2147483648 by norm_num) (show (o_rise i : ℝ) ≤ 2147483648 from mod_cast min_le_right ..)))
  --> ry : (-(141 / 100) ≤ x (n - 1) ∧ x (n - 1) ≤ 141 / 100) ∧ 0 ≤ mix (mix τ ↑f ↑g / 2 ^ 19) 1073741824 ↑(o_rise i) ∧ mix (mix τ ↑f ↑g / 2 ^ 19) 1073741824 ↑(o_rise i) ≤ 2147483648
  have k := (h.band O).2
  --> k : B.Within (o_band i) (1048576 * (((x (n - 1) + 2) * 2 ^ 32 + 2 ^ 30 - mix (mix τ ↑f ↑g / 2 ^ 19) 1073741824 ↑(o_rise i)) / 2 ^ 22))
  generalize e : 1048576 * (_ / (2 ^ 22 : ℝ)) = η at k
  --> η : ℝ
  --> e : 1048576 * (((x (n - 1) + 2) * 2 ^ 32 + 2 ^ 30 - mix (mix τ ↑f ↑g / 2 ^ 19) 1073741824 ↑(o_rise i)) / 2 ^ 22) = η
  --> k : B.Within (o_band i) η
  have a : o_low i ≤ η := by push_cast [o_low]; /-> ⊢ max (↑(o_band i / 4294967296)) 335544320 ≤ η -/ exact max_le k.1 (by linarith only [ry, e])
  have b : η ≤ (min (o_band i % 4294967296) 3959422976 : ℕ) := by push_cast; /-> ⊢ η ≤ min (↑(o_band i % 4294967296)) 3959422976 -/ exact le_min k.2 (by linarith only [ry, e])
  have c : 335544320 ≤ o_low i := le_max_right ..
  delta o_y
  --> ⊢ |enc (x (n - 1)) - mix τ ↑(1073741824 * o_low i + o_h i + 512 * o_rise i * f - 549755813888 * f) ↑(1073741824 * o_low i + o_h i + 512 * o_rise i * g - 549755813888 * g)| ≤ ↑(o_h i)
  rw [Nat.cast_sub (by clear * - c hf; omega), Nat.cast_sub (by clear * - c hg; omega), abs_le]
  --> ⊢ -↑(o_h i) ≤ enc (x (n - 1)) - mix τ (↑(1073741824 * o_low i + o_h i + 512 * o_rise i * f) - ↑(549755813888 * f)) (↑(1073741824 * o_low i + o_h i + 512 * o_rise i * g) - ↑(549755813888 * g)) ∧ enc (x (n - 1)) - mix τ (↑(1073741824 * o_low i + o_h i + 512 * o_rise i * f) - ↑(549755813888 * f)) (↑(1073741824 * o_low i + o_h i + 512 * o_rise i * g) - ↑(549755813888 * g)) ≤ ↑(o_h i)
  delta o_h
  generalize min (o_band i % 4294967296) _ = H at b
  --> H : ℕ;  b : η ≤ ↑H  ⊢ (long)
  push_cast [Nat.cast_le.1 (a.trans b), mix, enc] at e ⊢
  --> e : 1048576 * (((x (n - 1) + 2) * 2 ^ 32 + 2 ^ 30 - ((1 - ((1 - τ) * ↑f + τ * ↑g) / 2 ^ 19) * 1073741824 + ((1 - τ) * ↑f + τ * ↑g) / 2 ^ 19 * ↑(o_rise i))) / 2 ^ 22) = η
  --> ⊢ (long)
  constructor <;> linarith only [a, b, e]

open V in
theorem zone_sure (hV : Facts_V_NumCut) {X0 X1 Y0 Y1 : ℕ} (hl : Labelled x σ n) (x0 : X0 ≤ enc (x n)) (x1 : enc (x n) ≤ X1)
    (y0 : Y0 ≤ enc (x (n - 1))) (y1 : enc (x (n - 1)) ≤ Y1) (hs : s < 2) (e : b_zone X0 X1 Y0 Y1 = s) : Sure σ x n s := by
  refine ⟨by have := zone_spec hV hl x0 x1 y0 y1; have := (σ n).toNat_lt; omega, fun k => ?_⟩
  --> k : Crit x n  ⊢ False
  obtain ⟨a, b⟩ := cutN_range hV (x n) (x (n - 1))
  --> a : 2120000000000000000 ≤ ↑(cutN (x n) (x (n - 1)))
  --> b : ↑(cutN (x n) (x (n - 1))) ≤ 2350000000000000000
  obtain ⟨c, d⟩ := node_spec hV (show InQuad X0 X1 (Y0 + 4611686018427387904 + X0) (Y0 + 4611686018427387904 + X1) (Y1 - Y0) (x n) (x (n - 1)) by
    unfold InQuad sh
    rw [Nat.cast_sub (mod_cast y0.trans y1)]
    refine ⟨x0, x1, 2 ^ 60, ?_, ?_, ?_, ?_⟩ <;> push_cast <;> linarith)
  --> c : ↑(v_lo (v_node 32 0 X0 X1 (Y0 + 4611686018427387904 + X0) (Y0 + 4611686018427387904 + X1) (Y1 - Y0))) ≤ ↑(cutN (x n) (x (n - 1)))
  --> d : ↑(cutN (x n) (x (n - 1))) ≤ ↑(v_hi (v_node 32 0 X0 X1 (Y0 + 4611686018427387904 + X0) (Y0 + 4611686018427387904 + X1) (Y1 - Y0)))
  simp only [Crit, abs_le, tau, cut_eq, r0, enc] at k x0 x1
  --> x0 : ↑X0 ≤ (x n + 2) * 2 ^ 60;  x1 : (x n + 2) * 2 ^ 60 ≤ ↑X1
  --> k : -(2 * (1 / 2 ^ 40)) ≤ x n - (↑(cutN (x n) (x (n - 1))) / 2 ^ 60 - 2) ∧ x n - (↑(cutN (x n) (x (n - 1))) / 2 ^ 60 - 2) ≤ 2 * (1 / 2 ^ 40)
  rw [b_zone, b_zone2] at e
  --> e : (if 2350000000002097152 < X0 then 1 else if X1 < 2119999999997902848 then 0 else if v_hi (v_node 32 0 X0 X1 (Y0 + 4611686018427387904 + X0) (Y0 + 4611686018427387904 + X1) (Y1 - Y0)) + 2097152 < X0 then 1 else if X1 + 2097152 < v_lo (v_node 32 0 X0 X1 (Y0 + 4611686018427387904 + X0) (Y0 + 4611686018427387904 + X1) (Y1 - Y0)) then 0 else 2) = s
  split_ifs at e with h h h h
  rotate_right; /-> h✝² : ¬2350000000002097152 < X0;  h✝¹ : ¬X1 < 2119999999997902848;  h✝ : ¬v_hi (v_node 32 0 X0 X1 (Y0 + 4611686018427387904 + X0) (Y0 + 4611686018427387904 + X1) (Y1 - Y0)) + 2097152 < X0;  h : ¬X1 + 2097152 < v_lo (v_node 32 0 X0 X1 (Y0 + 4611686018427387904 + X0) (Y0 + 4611686018427387904 + X1) (Y1 - Y0));  e : 2 = s -/ omega
  --> h : 2350000000002097152 < X0;  e : 1 = s
  all_goals rify at h; linarith

open Classical in
def goal (c : ℕ) (σ : ℤ → Bool) (x : ℤ → ℝ) (n : ℤ) (s : ℕ) : ℝ :=
  if c = 0 then (val σ n s + 17 / 8) * 2 ^ 30 else if Sure σ x n s then 0 else if s = 0 then 2 ^ 62 - enc (x n) else enc (x n)

theorem le_cast_sub (h : a ≤ i - j) : a ≤ (i - j : ℕ) := by rw [cast_tsub]; /-> ⊢ a ≤ ↑i - ↑j + ↑(j - i) -/ exact le_add_of_le_of_nonneg h (Nat.cast_nonneg _)

theorem chord (u : U τ) (h : i ≤ 4611686018427387904 + j) : |mix τ i j / 2 ^ 60 - 2 - (((i + j) / 2 : ℕ) / 2 ^ 60 - 2 + ((2305843009213693952 + j / 2 - i / 2 : ℕ) / 2 ^ 60 - 2) * (2 * τ - 1))| ≤ ((2 : ℕ) : ℝ) / 2 ^ 60 := by
  generalize hp : (i + j) / 2 = p, hq : 2305843009213693952 + j / 2 - i / 2 = q
  --> p q : ℕ;  hp : (i + j) / 2 = p;  hq : 2305843009213693952 + j / 2 - i / 2 = q
  --> ⊢ |mix τ ↑i ↑j / 2 ^ 60 - 2 - (↑p / 2 ^ 60 - 2 + (↑q / 2 ^ 60 - 2) * (2 * τ - 1))| ≤ ↑2 / 2 ^ 60
  have : (i + q ≤ p + 2305843009213693952 + 2 ∧ j + 2305843009213693952 ≤ p + q + 2) ∧ p + 2305843009213693952 ≤ i + q + 2 ∧ p + q ≤ j + 2305843009213693952 + 2 := by omega
  rify at this
  --> this : (↑i + ↑q ≤ ↑p + 2305843009213693952 + 2 ∧ ↑j + 2305843009213693952 ≤ ↑p + ↑q + 2) ∧ ↑p + 2305843009213693952 ≤ ↑i + ↑q + 2 ∧ ↑p + ↑q ≤ ↑j + 2305843009213693952 + 2
  have := And.intro (u.mono this.1.1 this.1.2) (u.mono this.2.1 this.2.2)
  --> this : mix τ (↑i + ↑q) (↑j + 2305843009213693952) ≤ mix τ (↑p + 2305843009213693952 + 2) (↑p + ↑q + 2) ∧ mix τ (↑p + 2305843009213693952) (↑p + ↑q) ≤ mix τ (↑i + ↑q + 2) (↑j + 2305843009213693952 + 2)
  push_cast [mix, abs_le] at this ⊢; /-> this : (1 - τ) * (↑i + ↑q) + τ * (↑j + 2305843009213693952) ≤ (1 - τ) * (↑p + 2305843009213693952 + 2) + τ * (↑p + ↑q + 2) ∧ (1 - τ) * (↑p + 2305843009213693952) + τ * (↑p + ↑q) ≤ (1 - τ) * (↑i + ↑q + 2) + τ * (↑j + 2305843009213693952 + 2)  ⊢ -(2 / 2 ^ 60) ≤ ((1 - τ) * ↑i + τ * ↑j) / 2 ^ 60 - 2 - … ∧ ((1 - τ) * ↑i + τ * ↑j) / 2 ^ 60 - 2 - (↑p / 2 ^ 60 - 2 + (↑q / 2 ^ 60 - 2) * (2 * τ - 1)) ≤ 2 / 2 ^ 60 -/ constructor <;> linarith only [this]

theorem On.over (h : On i φ σ x n) (O : O0) (m : f ≤ φ ∧ φ ≤ g) (hg : g ≤ 524288) (hs : s < 2) : goal c σ x n s ≤ o_over c s i f g := by
  obtain ⟨τ, u, rfl⟩ := exists_mix m.1 m.2
  --> τ : ℝ;  u : U τ;  h : On i (mix τ ↑f ↑g) σ x n;  m : ↑f ≤ mix τ ↑f ↑g ∧ mix τ ↑f ↑g ≤ ↑g
  have hf : f ≤ g := Nat.cast_le.1 (m.1.trans m.2)
  have hx := (h.strip O).1
  --> hx : enc (x n) = mix τ ↑(o_x i f) ↑(o_x i g)
  have hy := abs_le.1 ((h.strip O).2 (hf.trans hg) hg)
  --> hy : -↑(o_h i) ≤ enc (x (n - 1)) - mix τ ↑(o_y i f) ↑(o_y i g) ∧ enc (x (n - 1)) - mix τ ↑(o_y i f) ↑(o_y i g) ≤ ↑(o_h i)
  have mx : o_x i f ≤ o_x i g := by delta o_x; /-> ⊢ 268435456 * o_u i + 512 * o_w i * f ≤ 268435456 * o_u i + 512 * o_w i * g -/ gcongr
  have my : o_y i f ≤ 4611686018427387904 + o_y i g := by have := Nat.mul_le_mul_left (512 * o_rise i) hf; delta o_y; clear * - this hg; /-> this : 512 * o_rise i * f ≤ 512 * o_rise i * g  ⊢ 1073741824 * o_low i + o_h i + 512 * o_rise i * f - 549755813888 * f ≤ 4611686018427387904 + (1073741824 * o_low i + o_h i + 512 * o_rise i * g - 549755813888 * g) -/ omega
  delta o_over goal; extract_lets X A B Y
  --> X A B Y : ℕ  ⊢ (long)
  rw [if_neg (h.band O).1]
  by_cases c0 : c = 0
  --> c0 : c = 0  ⊢ (long)
  · have k := Cone.seg (y := fun k => (if k = 1 then mix τ (o_x i f) (o_x i g) else mix τ A B) / 2 ^ 60 - 2) (n := 1) (X1 := X) (Y1 := Y)
      (abs_le.2 (by constructor <;> linarith only [u.1, u.2])) (chord u (mx.trans le_add_self)) (chord u my)
    --> k : Cone (fun k => (if k = 1 then mix τ ↑(o_x i f) ↑(o_x i g) else mix τ ↑A ↑B) / 2 ^ 60 - 2) 1 ((o_x i f + o_x i g) / 2) ((A + B) / 2) (b_sM X Y 2) (b_sE X 2) (b_sF X Y 2)
    --> ⊢ (long)
    have a := And.intro (abs_le.1 k.hy) (fdiv (o_h i) 163840)
    have e (a) : enc (a / 2 ^ 60 - 2) = a := by simp [enc]
    simp only [e, if_true, sub_self, zero_ne_one, if_false, ← hx] at a
    --> a : (-(65536 * ↑(b_sF X Y 2)) ≤ 2 / 5 * (mix τ ↑A ↑B - ↑((A + B) / 2)) - (↑(b_sM X Y 2) / 65536 - 4) * (enc (x n) - ↑((o_x i f + o_x i g) / 2)) ∧ 2 / 5 * (mix τ ↑A ↑B - ↑((A + B) / 2)) - (↑(b_sM X Y 2) / 65536 - 4) * (enc (x n) - ↑((o_x i f + o_x i g) / 2)) ≤ 65536 * ↑(b_sF X Y 2)) ∧ ↑163840 * ↑(o_h i / 163840) ≤ ↑(o_h i) ∧ ↑(o_h i) + 1 ≤ ↑163840 * (↑(o_h i / 163840) + 1)
    --> ⊢ (long)
    have := Cone.spec (F := b_sF X Y 2 + o_h i / 163840 + 1) (Y := (A + B) / 2) ⟨k.hM, by simpa only [e, if_true, ← hx] using k.hx,
      by rw [abs_le]; push_cast at a ⊢; constructor <;> linarith only [a, hy]⟩ O.B h.lab.1 h.lab.2 (h.state O) hs 80 (c := 2) (by clear * -; /-> ⊢ 2 + (σ n).toNat ≠ 1 -/ omega)
      (X := (o_x i f + o_x i g) / 2) (E := b_sE X 2)
    --> this : ThetaLe σ n s (b_cone 80 ((o_x i f + o_x i g) / 2) ((A + B) / 2) (b_sM X Y 2) (b_sE X 2) (b_sF X Y 2 + o_h i / 163840 + 1) 2 (o_state (o_owner (i / 32))) (code σ n 6) s)
    --> ⊢ (long)
    rw [← code_mod σ n (h.ok O).1, h.key, ThetaLe, ← val, ← o_word, show 2 ^ 6 = 64 from rfl] at this
    --> this : val σ n s ≤ ↑(b_cone 80 ((o_x i f + o_x i g) / 2) ((A + B) / 2) (b_sM X Y 2) (b_sE X 2) (b_sF X Y 2 + o_h i / 163840 + 1) 2 (o_state (o_owner (i / 32))) (o_word i / 64 % 64) s) / 2 ^ 60 - 4
    --> ⊢ (long)
    generalize b_cone _ _ _ _ _ _ _ _ _ _ = T at this
    --> T : ℕ;  this : val σ n s ≤ ↑T / 2 ^ 60 - 4
    --> ⊢ (if c = 0 then (val σ n s + 17 / 8) * 2 ^ 30 else if Sure σ x n s then 0 else if s = 0 then 2 ^ 62 - enc (x n) else enc (x n)) ≤ ↑(if c = 0 then T / 1073741824 - 2013265919 else if b_zone (o_x i f) (o_x i g) (min A B - o_h i) (max A B + o_h i) = s then 0 else if s = 0 then 4611686018427387904 - o_x i f else o_x i g)
    have d := (fdiv T 1073741824).2
    --> d : ↑T + 1 ≤ ↑1073741824 * (↑(T / 1073741824) + 1)
    rw [if_pos c0, if_pos c0]; apply le_cast_sub; push_cast at d ⊢; /-> d : ↑T + 1 ≤ 1073741824 * (↑(T / 1073741824) + 1)  ⊢ (val σ n s + 17 / 8) * 2 ^ 30 ≤ ↑(T / 1073741824) - 2013265919 -/ linarith only [this, d]
  --> c0 : ¬c = 0  ⊢ (long)
  have x0 := hx ▸ u.ge le_rfl (Nat.cast_le.2 mx)
  --> x0 : ↑(o_x i f) ≤ enc (x n)  ⊢ (long)
  have x1 := hx ▸ u.le (Nat.cast_le.2 mx) le_rfl
  --> x1 : enc (x n) ≤ ↑(o_x i g)  ⊢ (long)
  rw [if_neg c0, if_neg c0]
  --> ⊢ (if Sure σ x n s then 0 else if s = 0 then 2 ^ 62 - enc (x n) else enc (x n)) ≤ ↑(if b_zone (o_x i f) (o_x i g) (min A B - o_h i) (max A B + o_h i) = s then 0 else if s = 0 then 4611686018427387904 - o_x i f else o_x i g)
  by_cases k : Sure σ x n s
  --> k : Sure σ x n s
  · rw [if_pos k]; /-> ⊢ 0 ≤ ↑(if b_zone (o_x i f) (o_x i g) (min A B - o_h i) (max A B + o_h i) = s then 0 else if s = 0 then 4611686018427387904 - o_x i f else o_x i g) -/ exact Nat.cast_nonneg _
  --> k : ¬Sure σ x n s
  rw [if_neg k, if_neg (mt (zone_sure O.B.V (h.lab.2 n) x0 x1 (cast_tsub_le ?_ ?_) ?_ hs) k)]
  --> ⊢ (if s = 0 then 2 ^ 62 - enc (x n) else enc (x n)) ≤ ↑(if s = 0 then 4611686018427387904 - o_x i f else o_x i g)
  · split_ifs; /-> h✝ : s = 0  ⊢ 2 ^ 62 - enc (x n) ≤ ↑(4611686018427387904 - o_x i f) -/ exacts [le_cast_sub (by push_cast; linarith only [x0]), x1]
  --> ⊢ ↑(min A B) ≤ ↑(o_h i) + enc (x (n - 1))
  · linarith only [hy, u.ge (Nat.cast_le.2 (min_le_left A B)) (Nat.cast_le.2 (min_le_right ..))]
  --> ⊢ 0 ≤ enc (x (n - 1))
  · linarith only [enc_range h.lab.1 (n - 1)]
  --> ⊢ enc (x (n - 1)) ≤ ↑(max A B + o_h i)
  · rw [Nat.cast_add]; /-> ⊢ enc (x (n - 1)) ≤ ↑(max A B) + ↑(o_h i) -/ linarith only [hy, u.le (Nat.cast_le.2 (le_max_left A B)) (Nat.cast_le.2 (le_max_right ..))]

theorem At.upto (h : At N (t / 2) σ x n) (O : O0) (k : o_lo N t ≤ j ∧ j < o_hi N t) (m : j + f / 2 ^ 19 ≤ spot N t (x n) ∧ spot N t (x n) ≤ j + g / 2 ^ 19)
    (hg : g ≤ 524288) : goal c σ x n (t % 2) ≤ o_upto c N j f g := by
  have hf : f ≤ 524288 := le_trans (by rify; linarith only [m]) hg
  have o := h.on O k (φ := (spot N t (x n) - j) * 2 ^ 19) (by ring) (by rify at hg; /-> hg : ↑g ≤ 524288  ⊢ 0 ≤ (spot N t (x n) - ↑j) * 2 ^ 19 ∧ (spot N t (x n) - ↑j) * 2 ^ 19 ≤ 2 ^ 19 -/ constructor <;> linarith only [m, hg, f.cast_nonneg (α := ℝ)])
  --> o : On (o_cell N j) (if t % 2 = 1 then (spot N t (x n) - ↑j) * 2 ^ 19 else 2 ^ 19 - (spot N t (x n) - ↑j) * 2 ^ 19) σ x n
  have e := (h.cell O k).2.2.2
  --> e : if t % 2 = 1 then j < N ∧ o_cell N j = j else ¬j < N ∧ o_cell N j + j + 1 = 2 * N
  delta o_upto
  --> ⊢ goal c σ x n (t % 2) ≤ ↑(if j < N then o_over c 1 j f g else o_over c 0 (o_cell N j) (524288 - g) (524288 - f))
  split_ifs at e o with s
  --> s : t % 2 = 1;  e : j < N ∧ o_cell N j = j
  --> o : On (o_cell N j) ((spot N t (x n) - ↑j) * 2 ^ 19) σ x n
  · rw [if_pos e.1, s]; rw [e.2] at o; /-> o : On j ((spot N t (x n) - ↑j) * 2 ^ 19) σ x n  ⊢ goal c σ x n 1 ≤ ↑(o_over c 1 j f g) -/ exact o.over O (by constructor <;> linarith only [m]) hg one_lt_two
  --> s : ¬t % 2 = 1;  e : ¬j < N ∧ o_cell N j + j + 1 = 2 * N
  --> o : On (o_cell N j) (2 ^ 19 - (spot N t (x n) - ↑j) * 2 ^ 19) σ x n
  · rw [if_neg e.1, Nat.mod_two_ne_one.1 s]; /-> ⊢ goal c σ x n 0 ≤ ↑(o_over c 0 (o_cell N j) (524288 - g) (524288 - f)) -/ exact o.over O (by push_cast [hf, hg]; constructor <;> linarith only [m]) (Nat.sub_le ..) two_pos

theorem Fit.mono (h : Fit o_n0 (t / 2)) (O : O0) (hi : 64 * o_lo o_n0 t ≤ i) (l : i ≤ j) (hj : j < 64 * o_hi o_n0 t) : o_ref c i ≤ o_ref c j := by
  induction j, l using Nat.le_induction with
  --> hj : i < 64 * o_hi o_n0 t  ⊢ o_ref c i ≤ o_ref c i
  | base => rfl
  | succ j l ih =>
    --> ih : j < 64 * o_hi o_n0 t → o_ref c i ≤ o_ref c j;  hj : j + 1 < 64 * o_hi o_n0 t
    --> ⊢ o_ref c i ≤ o_ref c (j + 1)
    rw [o_ref.eq_def c (j + 1), if_neg j.succ_ne_zero, (h.cell O (by omega)).2.1, if_neg (by omega)]
    --> ⊢ o_ref c i ≤ max (o_raw c (j + 1)) (o_ref c (j + 1 - 1))
    exact le_max_of_le_right (ih (by omega))

theorem exists_step (l : i ≤ j) (p : ℕ → ℝ) (h : p i ≤ a) (k : a ≤ p (j + 1)) : ∃ m, (i ≤ m ∧ m ≤ j) ∧ p m ≤ a ∧ a ≤ p (m + 1) := by
  induction j, l using Nat.le_induction with
  --> k : a ≤ p (i + 1)  ⊢ ∃ m, (i ≤ m ∧ m ≤ i) ∧ p m ≤ a ∧ a ≤ p (m + 1)
  | base => exact ⟨i, by simp, h, k⟩
  --> ih : a ≤ p (j + 1) → ∃ m, (i ≤ m ∧ m ≤ j) ∧ p m ≤ a ∧ a ≤ p (m + 1);  k : a ≤ p (j + 1 + 1)
  --> ⊢ ∃ m, (i ≤ m ∧ m ≤ j + 1) ∧ p m ≤ a ∧ a ≤ p (m + 1)
  | succ j l ih => exact (le_total a (p (j + 1))).elim (fun c => (ih c).imp fun m e => ⟨by omega, e.2⟩) fun c => ⟨j + 1, by omega, c, k⟩

theorem At.ref (h : At o_n0 (t / 2) σ x n) (O : O0) (k : 64 * o_lo o_n0 t ≤ j ∧ j < 64 * o_hi o_n0 t) (l : 64 * spot o_n0 t (x n) ≤ j + 1) (c : ℕ) :
    goal c σ x n (t % 2) - ((1 - c) * 268435456 : ℕ) ≤ o_ref c j := by
  obtain ⟨i, a, b⟩ := exists_step k.1 (↑) (by push_cast; linarith only [(h.range O).1]) (l.trans_eq j.cast_succ.symm)
  --> i : ℕ;  a : 64 * o_lo o_n0 t ≤ i ∧ i ≤ j
  --> b : ↑i ≤ 64 * spot o_n0 t (x n) ∧ 64 * spot o_n0 t (x n) ≤ ↑(i + 1)
  refine le_trans ?_ (Nat.cast_le.2 (((le_max_left ..).trans (o_ref.eq_def c i).ge).trans (h.mono O a.1 a.2 k.2)))
  --> ⊢ goal c σ x n (t % 2) - ↑((1 - c) * 268435456) ≤ ↑(o_raw c i)
  rw [o_raw]
  --> ⊢ … ≤ ↑(o_upto c o_n0 (i / 64) (i % 64 * 8192) (i % 64 * 8192 + 8192) - (1 - c) * 268435456)
  refine le_cast_sub (sub_le_sub_right (h.upto O (by omega) ?_ (by omega)) _)
  --> ⊢ ↑(i / 64) + ↑(i % 64 * 8192) / 2 ^ 19 ≤ spot o_n0 t (x n) ∧ spot o_n0 t (x n) ≤ ↑(i / 64) + ↑(i % 64 * 8192 + 8192) / 2 ^ 19
  have := congrArg (Nat.cast (R := ℝ)) (i.div_add_mod 64)
  --> this : ↑(64 * (i / 64) + i % 64) = ↑i
  push_cast at this b ⊢; /-> this : 64 * ↑(i / 64) + ↑(i % 64) = ↑i;  b : ↑i ≤ 64 * spot o_n0 t (x n) ∧ 64 * spot o_n0 t (x n) ≤ ↑i + 1  ⊢ ↑(i / 64) + ↑(i % 64) * 8192 / 2 ^ 19 ≤ spot o_n0 t (x n) ∧ spot o_n0 t (x n) ≤ ↑(i / 64) + (↑(i % 64) * 8192 + 8192) / 2 ^ 19 -/ constructor <;> linarith only [this, b]

theorem value_ge {Y : ℕ} (e : Y / 67108864 = j + 25165824) : o_ref 0 j ≤ o_value Y := by
  have peak (a b m) (l : j % 256 ≤ m) : o_ref 0 j - o_bent a b (16777216 * (j % 256)) ≤ o_peak m (j / 256) a b := by
    induction m, l using Nat.le_induction with rw [o_peak]
    --> ⊢ … ≤ max (o_ref 0 (256 * (j / 256) + j % 256) - o_bent a b (16777216 * (j % 256))) (if j % 256 = 0 then 0 else o_peak (j % 256 - 1) (j / 256) a b)
    | base => rw [j.div_add_mod]; /-> ⊢ … ≤ max (o_ref 0 j - o_bent a b (16777216 * (j % 256))) … -/ exact le_max_left ..
    --> ih : o_ref 0 j - o_bent a b (16777216 * (j % 256)) ≤ o_peak m (j / 256) a b
    --> ⊢ … ≤ max (o_ref 0 (256 * (j / 256) + (m + 1)) - o_bent a b (16777216 * (m + 1))) (if m + 1 = 0 then 0 else o_peak (m + 1 - 1) (j / 256) a b)
    | succ m _ ih => exact le_max_of_le_right ih
  delta o_value o_base o_line
  simp only [if_neg (show ¬Y / 17179869184 < 98304 by omega), show Y / 17179869184 - 98304 = j / 256 by omega, Nat.mul_add_mod', Nat.mod_mod]
  rw [Nat.add_comm (_ * 4294967296), Nat.add_mul_div_right _ _ (by decide), Nat.mod_div_self, zero_add, Nat.mul_add_mod', Nat.mod_mod]
  --> ⊢ o_ref 0 j ≤ (o_peak 255 (j / 256) ((134217728 * o_knee (j / 256) + o_slope (2 * (j / 256))) % 4294967296) (o_slope (2 * (j / 256) + 1) % 4096) + 4095 - o_slope (2 * (j / 256) + 1) % 4096) / 4096 * 4096 + o_slope (2 * (j / 256) + 1) % 4096 + o_bent ((134217728 * o_knee (j / 256) + o_slope (2 * (j / 256))) % 4294967296) (o_slope (2 * (j / 256) + 1) % 4096) (Y / 4 % 4294967296)
  generalize (_ + o_slope _) % _ = a, o_slope _ % _ = b
  --> a b : ℕ
  --> ⊢ o_ref 0 j ≤ (o_peak 255 (j / 256) a b + 4095 - b) / 4096 * 4096 + b + o_bent a b (Y / 4 % 4294967296)
  have l : 16777216 * (j % 256) ≤ Y / 4 % 4294967296 := by omega
  have := And.intro (peak a b 255 (by omega)) (show o_bent a b (16777216 * (j % 256)) ≤ o_bent a b (Y / 4 % 4294967296) from
    Nat.div_le_div_right (add_le_add (Nat.mul_le_mul_left _ (min_le_min_right a l)) (Nat.mul_le_mul_left _ (by rw [tsub_min, tsub_min]; /-> ⊢ 16777216 * (j % 256) - a ≤ Y / 4 % 4294967296 - a -/ exact tsub_le_tsub_right l a))))
  --> this : o_ref 0 j - o_bent a b (16777216 * (j % 256)) ≤ o_peak 255 (j / 256) a b ∧ o_bent a b (16777216 * (j % 256)) ≤ o_bent a b (Y / 4 % 4294967296)
  clear * - this; omega

theorem cut_spec (O : O0) (l : Lab σ x) (e : o_find 0 10 (code σ n 10) = t / 2) : goal 1 σ x n (t % 2) ≤ 2 ^ 32 * o_cut t := by
  delta o_cut
  --> ⊢ goal 1 σ x n (t % 2) ≤ 2 ^ 32 * ↑(if t < 2 then 1073741824 else o_ref 1 (64 * o_hi o_n0 t - 1) / 4294967296 + 1)
  split_ifs with c
  --> c : t < 2  ⊢ goal 1 σ x n (t % 2) ≤ 2 ^ 32 * ↑1073741824
  · push_cast [goal]; /-> ⊢ (if Sure σ x n (t % 2) then 0 else if t % 2 = 0 then 2 ^ 62 - enc (x n) else enc (x n)) ≤ 2 ^ 32 * 1073741824 -/ split_ifs <;> linarith only [enc_range l.1 n]
  --> c : ¬t < 2  ⊢ goal 1 σ x n (t % 2) ≤ 2 ^ 32 * ↑(o_ref 1 (64 * o_hi o_n0 t - 1) / 4294967296 + 1)
  have ⟨a, b⟩ := find_spec e (by omega)
  --> a : In (t / 2) σ n;  b : 32 * o_first (t / 2 + 1) ≤ o_opt 0
  have h : At o_n0 (t / 2) σ x n := ⟨a, b, l⟩
  have p : o_lo o_n0 t < o_hi o_n0 t := by have := And.intro (h.ok O).2.2.2 (h.ends O); /-> this : o_first (t / 2) < o_first (t / 2 + 1) ∧ if t % 2 = 1 then o_lo o_n0 t = 32 * o_first (t / 2) ∧ o_hi o_n0 t = 32 * o_first (t / 2 + 1) else o_hi o_n0 t + 32 * o_first (t / 2) = 2 * o_n0 ∧ o_lo o_n0 t + 32 * o_first (t / 2 + 1) = 2 * o_n0 -/ split_ifs at this <;> omega
  obtain ⟨j, hj⟩ := Nat.exists_add_one_eq.2 (show 0 < 64 * o_hi o_n0 t by omega)
  --> j : ℕ;  hj : j + 1 = 64 * o_hi o_n0 t
  have := And.intro (h.ref O (j := j) (by omega) (by rify at hj; linarith only [hj, h.range O]) 1) (fdiv (o_ref 1 j) 4294967296)
  --> this : goal 1 σ x n (t % 2) - ↑((1 - 1) * 268435456) ≤ ↑(o_ref 1 j) ∧ ↑4294967296 * ↑(o_ref 1 j / 4294967296) ≤ ↑(o_ref 1 j) ∧ ↑(o_ref 1 j) + 1 ≤ ↑4294967296 * (↑(o_ref 1 j / 4294967296) + 1)
  push_cast [← hj] at this ⊢; /-> this : goal 1 σ x n (t % 2) - 0 ≤ ↑(o_ref 1 j) ∧ 4294967296 * ↑(o_ref 1 j / 4294967296) ≤ ↑(o_ref 1 j) ∧ ↑(o_ref 1 j) + 1 ≤ 4294967296 * (↑(o_ref 1 j / 4294967296) + 1)  ⊢ goal 1 σ x n (t % 2) ≤ 2 ^ 32 * (↑(o_ref 1 j / 4294967296) + 1) -/ linarith only [this]

theorem cuts_spec (O : O0) (l : Lab σ x) (m : i ≤ (x n + 2) * 2 ^ 28 ∧ (x n + 2) * 2 ^ 28 ≤ j) (e : c = o_cuts (code σ n 10)) (k : c / 4294967296 < i ∨ j < c % 4294967296) :
    Sure σ x n (if c / 4294967296 < i then 1 else 0) := by
  delta o_cuts at e
  --> e : c = 4294967296 * o_cut (2 * o_find 0 10 (code σ n 10) + 1) + (1073741824 - o_cut (2 * o_find 0 10 (code σ n 10)))
  generalize hT : o_find _ _ _ = T at e
  --> T : ℕ;  hT : o_find 0 10 (code σ n 10) = T
  --> e : c = 4294967296 * o_cut (2 * T + 1) + (1073741824 - o_cut (2 * T))
  have a := cut_spec O l (n := n) (t := 2 * T + 1) (by omega)
  --> a : goal 1 σ x n ((2 * T + 1) % 2) ≤ 2 ^ 32 * ↑(o_cut (2 * T + 1))
  have b := cut_spec O l (n := n) (t := 2 * T) (by omega)
  --> b : goal 1 σ x n (2 * T % 2) ≤ 2 ^ 32 * ↑(o_cut (2 * T))
  simp only [goal, Nat.mul_add_mod, Nat.mul_mod_right, Nat.one_mod, one_ne_zero, if_false, if_true] at a b
  --> a : (if Sure σ x n ((2 * T + 1) % 2) then 0 else enc (x n)) ≤ 2 ^ 32 * ↑(o_cut (2 * T + 1))
  --> b : (if Sure σ x n (2 * T % 2) then 0 else 2 ^ 62 - enc (x n)) ≤ 2 ^ 32 * ↑(o_cut (2 * T))
  split_ifs with r <;> by_contra no <;> [rw [if_neg (by simpa)] at a; rw [if_neg (by simpa)] at b]
  --> a : enc (x n) ≤ 2 ^ 32 * ↑(o_cut (2 * T + 1));  r : c / 4294967296 < i;  no : ¬Sure σ x n 1  ⊢ False
  · have : o_cut (2 * T + 1) < i := by clear * - e r; omega
    rify at this; /-> this : ↑(o_cut (2 * T + 1)) < ↑i -/ linarith only [this, a, m, show enc (x n) = _ from V.enc.eq_def _]
  --> b : 2 ^ 62 - enc (x n) ≤ 2 ^ 32 * ↑(o_cut (2 * T));  r : ¬c / 4294967296 < i;  no : ¬Sure σ x n 0
  --> ⊢ False
  · have : j + o_cut (2 * T) < 1073741824 := by clear * - e r k; omega
    rify at this; /-> this : ↑j + ↑(o_cut (2 * T)) < 1073741824 -/ linarith only [this, b, m, show enc (x n) = _ from V.enc.eq_def _]

end
end O
end Hen
end

section -- O.Walk
/-! The theorems behind tools/O/walk.py, mid.py and top.py.  Owner: helper3. -/

namespace Hen.O
noncomputable section
open Numerics
open D hiding near
open X (ev padd Close)
open B (mix fdiv abs_mul_le)
open V (enc)

variable {σ : ℤ → Bool} {x y : ℤ → ℝ} {n : ℤ} {k : ℕ} {s t a h : ℝ}

/-- A set of points for each parameter in [-1, 1]. -/
abbrev Patch := ℝ → ℝ → ℝ → Prop

def Sub (H K : Patch) : Prop := ∀ ⦃s a b⦄, |s| ≤ 1 → H s a b → K s a b

def slide (H : Patch) (v w : List ℝ) : Patch := fun s a b => ∃ t, |t| ≤ 1 ∧ H s (a - t * ev v s) (b - t * ev w s)

def ray (g : Arc) := slide g.Has

def Slides (H K : Patch) : Prop := ∀ ⦃s y n⦄, |s| ≤ 1 → Orb y → H s (y n) (y (n - 1)) → K s (y (n + 1)) (y n)

def Inside (H : Patch) (lo hi : ℕ) : Prop := Sub H fun _ a _ => lo ≤ (a + 2) * 2 ^ 28 ∧ (a + 2) * 2 ^ 28 ≤ hi

def Bow (f : ℝ → ℝ) (c d P : ℝ) : Prop := 0 ≤ P ∧ ∀ s, |s| ≤ 1 → |f s - (c + d * s)| ≤ (1 - s ^ 2) * P

theorem bow (x0 x1 x2 x3 x4 x5 x6 P2 P3 P4 P5 P6 : ℝ) (h2 : |(1) * x0 + (-2) * x3 + (1) * x6| ≤ P2 - P3) (h3 : |(-1) * x0 + (3) * x2 + (-3) * x4 + (1) * x6| ≤ P3 - P4) (h4 : |(1) * x0 + (-9) * x2 + (16) * x3 + (-9) * x4 + (1) * x6| ≤ P4 - P5) (h5 : |(-1) * x0 + (4) * x1 + (-5) * x2 + (5) * x4 + (-4) * x5 + (1) * x6| ≤ P5 - P6) (h6 : |(1) * x0 + (-6) * x1 + (15) * x2 + (-20) * x3 + (15) * x4 + (-6) * x5 + (1) * x6| ≤ P6) :
    Bow (ip [x0, x1, x2, x3, x4, x5, x6]) ((x0 + x6) / 2) ((x6 - x0) / 2) P2 := by
  have t : ([_, _, _, _, _].map abs).sum ≤ P2 := (add_le_add h2 (add_le_add h3 (add_le_add h4 (add_le_add h5 (add_le_add h6 (le_refl 0)))))).trans_eq (by ring)
  --> t : (List.map abs [1 * x0 + -2 * x3 + 1 * x6, -1 * x0 + 3 * x2 + -3 * x4 + 1 * x6, 1 * x0 + -9 * x2 + 16 * x3 + -9 * x4 + 1 * x6, -1 * x0 + 4 * x1 + -5 * x2 + 5 * x4 + -4 * x5 + 1 * x6, 1 * x0 + -6 * x1 + 15 * x2 + -20 * x3 + 15 * x4 + -6 * x5 + 1 * x6]).sum ≤ P2
  refine ⟨le_trans (List.sum_nonneg (by simp)) t, fun s hs => ?_⟩
  --> s : ℝ;  hs : |s| ≤ 1
  --> ⊢ |ip [x0, x1, x2, x3, x4, x5, x6] s - ((x0 + x6) / 2 + (x6 - x0) / 2 * s)| ≤ (1 - s ^ 2) * P2
  have : ∀ p ∈ [[1/2], [0, 9/16], [0, 0, 9/16], [0, -9/80, 0, 81/80], [0, 0, -9/80, 0, 81/80]], fits 1 [p] 8 0 1 := by decide +kernel
  rw [abs_sub_comm]
  --> ⊢ |(x0 + x6) / 2 + (x6 - x0) / 2 * s - ip [x0, x1, x2, x3, x4, x5, x6] s| ≤ (1 - s ^ 2) * P2
  refine bound (abs_num (1 - s ^ 2) (by simpa) *ₐ dot_le (f := (qev · s)) zero_le_one t fun p h => by simpa using sup _ _ hs (this p h)) ?_
  --> ⊢ … = (1 - s ^ 2) * dot (fun x => qev x s) [1 * x0 + -2 * x3 + 1 * x6, -1 * x0 + 3 * x2 + -3 * x4 + 1 * x6, 1 * x0 + -9 * x2 + 16 * x3 + -9 * x4 + 1 * x6, -1 * x0 + 4 * x1 + -5 * x2 + 5 * x4 + -4 * x5 + 1 * x6, 1 * x0 + -6 * x1 + 15 * x2 + -20 * x3 + 15 * x4 + -6 * x5 + 1 * x6] [[1 / 2], [0, 9 / 16], [0, 0, 9 / 16], [0, -9 / 80, 0, 81 / 80], [0, 0, -9 / 80, 0, 81 / 80]]
  simp only [ip, basis, dot, qev]; push_cast; ring

theorem slides (g h : Arc) (v0 v1 w0 w1 F m l P c d e0 e1 K D V A W e : ℝ) (u : List ℝ) (k : Moves (.mk g.ev g.x g.y g.m g.E F) h) (b : Bow (g.ev g.x) m l P)
    (hu : Close u [2 / 5 * w0 - 12 / 5 * (c * v0), 2 / 5 * w1 - 12 / 5 * (c * v1 + d * v0)] e) (hV : |v0| ≤ V) (hA : |v1| ≤ A) (hc : |c - m| ≤ e0) (hd : |d - l| ≤ e1)
    (hD : |d| ≤ D) (hW : P + e0 + e1 ≤ K ∧ 12 / 5 * (K + g.E + (V + A)) ≤ W) (hF : g.F + (V + A) * W + 12 / 5 * D * A + e + 1 / 2 ^ 86 ≤ F) :
    Slides (ray g [v0, v1] [w0, w1]) (ray h u [v0, v1]) := by
  rintro s y n hs o ⟨t, ht, hx, hy⟩
  --> s : ℝ;  y : ℤ → ℝ;  n : ℤ;  hs : |s| ≤ 1;  o : Orb y;  t : ℝ;  ht : |t| ≤ 1
  --> hx : |y n - t * ev [v0, v1] s - g.ev g.x s| ≤ g.E
  --> hy : |2 / 5 * (y (n - 1) - t * ev [w0, w1] s - g.ev g.y s) - g.m * (y n - t * ev [v0, v1] s - g.ev g.x s)| ≤ g.F
  --> ⊢ ray h u [v0, v1] s (y (n + 1)) (y n)
  have v := ht *ₐ (hV +ₐ hs *ₐ hA)
  --> v : |t * (v0 + s * v1)| ≤ 1 * (V + 1 * A)
  have w := (abs_num (12 / 5) *ₐ (hx +ₐ b.2 s hs -ₐ hc -ₐ hs *ₐ hd +ₐ abs_num (1 / 2) *ₐ v)).trans
    (c := W) (by linarith only [hW, nonneg v, mul_nonneg (sq_nonneg s) b.1])
  --> w : |12 / 5 * (y n - t * ev [v0, v1] s - g.ev g.x s + (g.ev g.x s - (m + l * s)) - (c - m) - s * (d - l) + 1 / 2 * (t * (v0 + s * v1)))| ≤ W
  refine ⟨t, ht, k (b := 5 / 2 * (y (n + 1) - t * ev u s - 1) + 3 * (y n - t * ev [v0, v1] s) ^ 2) hs ⟨hx, ?_⟩ (bound (abs_num 0) (l := by positivity))⟩
  exact bound (hy +ₐ (o n).2 -ₐ v *ₐ w -ₐ ht *ₐ (hu s hs +ₐ abs_num (12 / 5) *ₐ hD *ₐ hA *ₐ hs *ₐ hs)) (by simp only [ev, res]; ring) (by rw [eps]; /-> ⊢ g.F + 1 / 2 ^ 86 + 1 * (V + 1 * A) * W + 1 * (e + 12 / 5 * D * A * 1 * 1) ≤ { ev := g.ev, x := g.x, y := g.y, m := g.m, E := g.E, F := F }.F -/ linarith only [hF])

theorem inside (g : Arc) (v0 v1 c d P M R V A : ℝ) (w : List ℝ) (lo hi : ℕ) (k : Bow (g.ev g.x) c d P) (hV : |v0| ≤ V) (hA : |v1| ≤ A) (hd : |d| ≤ M)
    (hR : M ≤ R ∧ 2 * P ≤ R) (h : lo ≤ (c - (R + g.E + (V + A)) + 2) * 2 ^ 28 ∧ (c + (R + g.E + (V + A)) + 2) * 2 ^ 28 ≤ hi) : Inside (ray g [v0, v1] w) lo hi := by
  rintro s a b hs ⟨t, ht, hx, -⟩
  --> s a b : ℝ;  hs : |s| ≤ 1;  t : ℝ;  ht : |t| ≤ 1;  hx : |a - t * ev [v0, v1] s - g.ev g.x s| ≤ g.E
  --> ⊢ ↑lo ≤ (a + 2) * 2 ^ 28 ∧ (a + 2) * 2 ^ 28 ≤ ↑hi
  have := abs_le.1 (hx +ₐ k.2 s hs +ₐ hd.trans hR.1 *ₐ le_refl |s| +ₐ ht *ₐ (hV +ₐ hs *ₐ hA))
  --> this : -(g.E + (1 - s ^ 2) * P + R * |s| + 1 * (V + 1 * A)) ≤ a - t * ev [v0, v1] s - g.ev g.x s + (g.ev g.x s - (c + d * s)) + d * s + t * (v0 + s * v1) ∧ a - t * ev [v0, v1] s - g.ev g.x s + (g.ev g.x s - (c + d * s)) + d * s + t * (v0 + s * v1) ≤ g.E + (1 - s ^ 2) * P + R * |s| + 1 * (V + 1 * A)
  simp only [ev, ← sq_abs s] at this
  --> this : -(g.E + (1 - |s| ^ 2) * P + R * |s| + 1 * (V + 1 * A)) ≤ a - t * (v0 + s * (v1 + s * 0)) - g.ev g.x s + (g.ev g.x s - (c + d * s)) + d * s + t * (v0 + s * v1) ∧ a - t * (v0 + s * (v1 + s * 0)) - g.ev g.x s + (g.ev g.x s - (c + d * s)) + d * s + t * (v0 + s * v1) ≤ g.E + (1 - |s| ^ 2) * P + R * |s| + 1 * (V + 1 * A)
  constructor <;> linarith only [this, h, mul_nonneg (sub_nonneg.2 hs) (sub_nonneg.2 hR.2), mul_nonneg (sq_nonneg (1 - |s|)) k.1]

def Shadow (σ : ℤ → Bool) (y : ℤ → ℝ) (n : ℤ) : Prop :=
  Orb y ∧ ∃ x, Lab σ x ∧ ∀ k, n ≤ k → (∀ i, n ≤ i → i < k → ¬Crit x i) → |y k - x k| ≤ 3 * r0

theorem Lab.shadow (l : Lab σ x) : Shadow σ x n := ⟨l.1, x, l, by simp [r0]⟩

def trail (σ : ℤ → Bool) (n : ℤ) : ℕ → ℕ
  | 0 => 1
  | k + 1 => (σ n).toNat + 2 * trail σ (n + 1) k

def ones (σ : ℤ → Bool) (n : ℤ) : ℕ → ℕ
  | 0 => 0
  | k + 1 => (σ n).toNat + ones σ (n + 1) k

theorem trail_mem (σ n k) : 2 ^ k ≤ trail σ n k ∧ trail σ n k < 2 * 2 ^ k := by
  fun_induction trail; simp; /-> ih1✝ : 2 ^ k✝ ≤ trail σ (n✝ + 1) k✝ ∧ trail σ (n✝ + 1) k✝ < 2 * 2 ^ k✝  ⊢ 2 ^ k✝.succ ≤ (σ n✝).toNat + 2 * trail σ (n✝ + 1) k✝ ∧ (σ n✝).toNat + 2 * trail σ (n✝ + 1) k✝ < 2 * 2 ^ k✝.succ -/ grind [Bool.toNat_lt]

theorem trail_succ (σ n k) : ¬trail σ n (k + 1) < 2 ∧ trail σ n (k + 1) / 2 = trail σ (n + 1) k ∧ trail σ n (k + 1) % 2 = (σ n).toNat := by
  have := And.intro (trail_mem σ (n + 1) k) (σ n).toNat_lt
  --> this : (2 ^ k ≤ trail σ (n + 1) k ∧ trail σ (n + 1) k < 2 * 2 ^ k) ∧ (σ n).toNat < 2
  rw [trail]; /-> ⊢ ¬(σ n).toNat + 2 * trail σ (n + 1) k < 2 ∧ ((σ n).toNat + 2 * trail σ (n + 1) k) / 2 = trail σ (n + 1) k ∧ ((σ n).toNat + 2 * trail σ (n + 1) k) % 2 = (σ n).toNat -/ omega

def num (X : ℕ) : ℝ := 5 / 6 * (X / 2 ^ 60 - 2)

def knots (path : ℕ) : List ℕ → List ℕ → List ℝ := .zipWith fun a b => num (o_node path a b)

def Mapped (X Y Z : List ℕ) : Prop := ∀ p, ¬p < 2 → knots p X Y = knots (p / 2) Z X

theorem Mapped.nil : Mapped [] [] [] := fun _ _ => rfl

theorem Mapped.cons (a b c X Y Z) (e : o_map a b = c) (h : Mapped X Y Z) : Mapped (a :: X) (b :: Y) (c :: Z) := fun p hp =>
  congrArg₂ (num · :: ·) (by rw [o_node, if_neg hp, e]) (h p hp)

def Plan (H : Patch) (unit : ℝ) (len bits : ℕ) (X Y : List ℕ) (r : ℕ) : Prop :=
  r % 549755813888 ≠ 0 → ∀ ⦃σ y n s⦄, |s| ≤ 1 → Shadow σ y n → code σ n len = bits → H s (y n) (y (n - 1)) →
    ∃ k x, r % 549755813888 = trail σ n k ∧ Lab σ x ∧ |x (n + k) - ip (knots (trail σ n k) X Y) s| ≤ (r / 549755813888 % 65536 : ℕ) * unit

theorem Plan.fail (H unit len bits X Y) : Plan H unit len bits X Y 0 := (absurd rfl ·)

theorem Plan.step (O : O0) (H : Patch) (unit : ℝ) (len bits : ℕ) (X Y : List ℕ) (K : Patch) (Z : List ℕ) (lo hi C l r : ℕ) (i : Inside H (lo + 1) hi) (m : Slides H K)
    (z : Mapped X Y Z) (h : Plan K unit (len + 1) (l + 2 * bits) Z X r) (hC : C = o_cuts (bits % 1024)) (hl : l = if C / 4294967296 < lo then 1 else 0)
    (sure : C / 4294967296 < lo ∨ hi + 1 < C % 4294967296) (long : 10 ≤ len) : Plan H unit len bits X Y (o_pick r l) := by
  rintro ne σ y n s hs ⟨o, x, lab, f⟩ rfl p
  --> ne : o_pick r l % 549755813888 ≠ 0;  σ : ℤ → Bool;  y : ℤ → ℝ;  n : ℤ;  s : ℝ;  hs : |s| ≤ 1
  --> o : Orb y;  x : ℤ → ℝ;  lab : Lab σ x
  --> f : ∀ (k : ℤ), n ≤ k → (∀ (i : ℤ), n ≤ i → i < k → ¬Crit x i) → |y k - x k| ≤ 3 * r0
  --> h : Plan K unit (len + 1) (l + 2 * code σ n len) Z X r;  hC : C = o_cuts (code σ n len % 1024)
  --> p : H s (y n) (y (n - 1))
  --> ⊢ ∃ k x, o_pick r l % 549755813888 = trail σ n k ∧ Lab σ x ∧ |x (n + ↑k) - ip (knots (trail σ n k) X Y) s| ≤ ↑(o_pick r l / 549755813888 % 65536) * unit
  have a := And.intro (i hs p) (abs_le.1 (f n le_rfl (by omega)))
  --> a : (fun x a x_1 => ↑(lo + 1) ≤ (a + 2) * 2 ^ 28 ∧ (a + 2) * 2 ^ 28 ≤ ↑hi) s (y n) (y (n - 1)) ∧ -(3 * r0) ≤ y n - x n ∧ y n - x n ≤ 3 * r0
  push_cast [r0] at a
  --> a : (↑lo + 1 ≤ (y n + 2) * 2 ^ 28 ∧ (y n + 2) * 2 ^ 28 ≤ ↑hi) ∧ -(3 * (1 / 2 ^ 40)) ≤ y n - x n ∧ y n - x n ≤ 3 * (1 / 2 ^ 40)
  obtain ⟨e, c⟩ : Sure σ x n l := hl ▸ cuts_spec O lab (by push_cast; constructor <;> linarith only [a]) (by rw [hC, ← code_mod σ n long]; norm_num) sure
  obtain ⟨r0, r1, r2⟩ : r % 549755813888 ≠ 0 ∧ o_pick r l % 549755813888 = l + 2 * (r % 549755813888) ∧ o_pick r l / 549755813888 = r / 549755813888 := by
    have := e ▸ (σ n).toNat_lt
    --> this : l < 2
    clear * - this ne; delta o_pick at *; /-> ne : (if 0 < r % 549755813888 ∧ r % 549755813888 < 274877906944 then r + r % 549755813888 + l else 0) % 549755813888 ≠ 0  ⊢ r % 549755813888 ≠ 0 ∧ (if 0 < r % 549755813888 ∧ r % 549755813888 < 274877906944 then r + r % 549755813888 + l else 0) % 549755813888 = l + 2 * (r % 549755813888) ∧ (if 0 < r % 549755813888 ∧ r % 549755813888 < 274877906944 then r + r % 549755813888 + l else 0) / 549755813888 = r / 549755813888 -/ split_ifs at * <;> omega
  subst e
  --> hl : (σ n).toNat = if C / 4294967296 < lo then 1 else 0;  ne : o_pick r (σ n).toNat % 549755813888 ≠ 0
  --> h : Plan K unit (len + 1) ((σ n).toNat + 2 * code σ n len) Z X r
  --> r1 : o_pick r (σ n).toNat % 549755813888 = (σ n).toNat + 2 * (r % 549755813888)
  --> r2 : o_pick r (σ n).toNat / 549755813888 = r / 549755813888
  --> ⊢ ∃ k x, o_pick r (σ n).toNat % 549755813888 = trail σ n k ∧ Lab σ x ∧ … ≤ ↑(o_pick r (σ n).toNat / 549755813888 % 65536) * unit
  obtain ⟨k, u, t, b, d⟩ := h r0 hs ⟨o, x, lab, fun k _ g => f k (by omega) fun j a b => a.eq_or_lt.elim (· ▸ c) (g j · b)⟩ (code_step ..) (by simpa using m hs o p)
  --> k : ℕ;  u : ℤ → ℝ;  t : r % 549755813888 = trail σ (n + 1) k;  b : Lab σ u
  --> d : |u (n + 1 + ↑k) - ip (knots (trail σ (n + 1) k) Z X) s| ≤ ↑(r / 549755813888 % 65536) * unit
  refine ⟨k + 1, u, by rw [r1, t, trail], b, ?_⟩
  --> ⊢ |u (n + ↑(k + 1)) - ip (knots (trail σ n (k + 1)) X Y) s| ≤ …
  rwa [r2, z _ (trail_succ ..).1, (trail_succ ..).2.1, Nat.cast_succ, ← add_assoc, add_right_comm]

theorem Plan.stop (g : Arc) (w : List ℝ) (v0 v1 V A unit : ℝ) (len bits : ℕ) (X Y : List ℕ) (r m e : ℕ) (h : Plan (ray g [v0, v1] w) unit len bits X Y r)
    (hX : g.ev g.x = ip (X.zipWith (fun a _ => num a) Y)) (hV : |v0| ≤ V) (hA : |v1| ≤ A) (he : g.E + (V + A) + 3 / 2 ^ 40 ≤ e * unit) :
    Plan (ray g [v0, v1] w) unit len bits X Y (max r (if m % 65536 = e then 549755813888 * m + 1 else 0)) := by
  refine max_rec' _ h (iteInduction (fun c => ?_) fun _ => Plan.fail _ _ _ _ _ _)
  --> c : m % 65536 = e  ⊢ Plan (ray g [v0, v1] w) unit len bits X Y (549755813888 * m + 1)
  rintro - σ y n s hs ⟨o, x, lab, f⟩ - ⟨t, ht, hx, -⟩
  --> σ : ℤ → Bool;  y : ℤ → ℝ;  n : ℤ;  s : ℝ;  hs : |s| ≤ 1;  o : Orb y;  x : ℤ → ℝ;  lab : Lab σ x
  --> f : ∀ (k : ℤ), n ≤ k → (∀ (i : ℤ), n ≤ i → i < k → ¬Crit x i) → |y k - x k| ≤ 3 * r0;  t : ℝ
  --> ht : |t| ≤ 1;  hx : |y n - t * ev [v0, v1] s - g.ev g.x s| ≤ g.E
  --> ⊢ ∃ k x, (549755813888 * m + 1) % 549755813888 = trail σ n k ∧ Lab σ x ∧ |x (n + ↑k) - ip (knots (trail σ n k) X Y) s| ≤ ↑((549755813888 * m + 1) / 549755813888 % 65536) * unit
  refine ⟨0, x, by rw [trail]; omega, lab, bound (hx +ₐ ht *ₐ (hV +ₐ hs *ₐ hA) -ₐ f n le_rfl (by omega)) ?_ ?_⟩
  --> ⊢ x (n + ↑0) - ip (knots (trail σ n 0) X Y) s = y n - t * ev [v0, v1] s - g.ev g.x s + t * (v0 + s * v1) - (y n - x n)
  · simp only [hX, knots, trail, o_node.eq_def 1, one_lt_two, if_true, ev, Nat.cast_zero, add_zero]; /-> ⊢ x n - ip (List.zipWith (fun a b => num a) X Y) s = y n - t * (v0 + s * (v1 + s * 0)) - ip (List.zipWith (fun a b => num a) X Y) s + t * (v0 + s * v1) - (y n - x n) -/ ring
  --> ⊢ g.E + 1 * (V + 1 * A) + 3 * r0 ≤ ↑((549755813888 * m + 1) / 549755813888 % 65536) * unit
  · rw [show _ / 549755813888 % 65536 = e by omega, r0]; /-> ⊢ g.E + 1 * (V + 1 * A) + 3 * (1 / 2 ^ 40) ≤ ↑e * unit -/ linarith only [he]

theorem Plan.launch (H K : Patch) (unit : ℝ) (len bits r : ℕ) (X Y X' Y' : List ℕ) (g : Arc) (v w : List ℝ) (i : Into K g) (h : Plan (ray g v w) unit len bits X Y r)
    (hX : X = X') (hY : Y = Y') (k : Sub H (slide K v w)) : Plan H unit len bits X' Y' r :=
  hX ▸ hY ▸ fun ne _ _ _ _ hs a b c => h ne hs a b ((k hs c).imp fun _ e => ⟨e.1, i hs e.2⟩)

theorem aim_spec (level len j s) : o_aim (trail σ n k) level len (code σ n (len + j)) j s =
    128 * o_find level (len + (j + k)) (code σ (n + k) (len + (j + k))) + 2 * (j + k) + (s + ones σ n k) % 2 := by
  induction k generalizing n j s with rw [o_aim]
  --> ⊢ (if trail σ n 0 < 2 then 128 * o_find level (len + j) (code σ n (len + j)) + 2 * j + s % 2 else o_aim (trail σ n 0 / 2) level len (trail σ n 0 % 2 + 2 * code σ n (len + j)) (j + 1) (s + trail σ n 0 % 2)) = 128 * o_find level (len + (j + 0)) (code σ (n + ↑0) (len + (j + 0))) + 2 * (j + 0) + (s + ones σ n 0) % 2
  | zero => simp [trail, ones]
  --> ih : ∀ {n : ℤ} (j s : ℕ), o_aim (trail σ n k) level len (code σ n (len + j)) j s = 128 * o_find level (len + (j + k)) (code σ (n + ↑k) (len + (j + k))) + 2 * (j + k) + (s + ones σ n k) % 2
  --> ⊢ (if trail σ n (k + 1) < 2 then 128 * o_find level (len + j) (code σ n (len + j)) + 2 * j + s % 2 else o_aim (trail σ n (k + 1) / 2) level len (trail σ n (k + 1) % 2 + 2 * code σ n (len + j)) (j + 1) (s + trail σ n (k + 1) % 2)) = 128 * o_find level (len + (j + (k + 1))) (code σ (n + ↑(k + 1)) (len + (j + (k + 1)))) + 2 * (j + (k + 1)) + (s + ones σ n (k + 1)) % 2
  | succ k ih => simp only [trail_succ, if_false, ← code_step, add_assoc, ih, ones, Nat.cast_succ, add_comm 1, add_comm (1 : ℤ)]

theorem node_lt (p a b) (h : a < 4611686018427387904) : o_node p a b < 4611686018427387904 := by
  induction p using Nat.strong_induction_on generalizing a b with | _ p ih
  --> ih : ∀ m < p, ∀ (a b : ℕ), a < 4611686018427387904 → o_node m a b < 4611686018427387904
  rw [o_node]; split_ifs
  --> h✝ : p < 2  ⊢ a < 4611686018427387904
  exacts [h, ih _ (by omega) _ _ (by rw [o_map]; /-> h✝ : ¬p < 2  ⊢ (2767011611056432742 - a / 1073741824 * (a % 1073741824) / 536870912 + 4 * (a % 1073741824) + 2 * b / 5 + a / 1073741824 * (4294967296 - a / 1073741824)) % 4611686018427387904 < 4611686018427387904 -/ exact Nat.mod_lt _ (by decide))]

def seven : List ℕ := [0, 1, 2, 3, 4, 5, 6]

theorem knot_spec (O : O0) {aim} (i : In (aim / 128) σ n) (r S0 S1 S2 S3 S4 j) : o_knot r aim j S0 S1 S2 S3 S4 ≤ 2199023255551 ∧ ∀ c ∈ Set.Icc (0 : ℝ) 1,
    |cell (aim / 128) (num (o_node (r % 549755813888) (o_place j 0 S0 S1 0 % 4611686018427387904) (o_place j (b_dist j 3 * b_dist j 3) S2 S3 S4 % 4611686018427387904))) -
      (o_knot r aim j S0 S1 S2 S3 S4 + c) / 2 ^ 24| ≤ 2 / 2 ^ 24 := by
  simp only [o_knot, cell, num]
  generalize e : o_node _ _ _ = X
  --> X : ℕ
  --> e : o_node (r % 549755813888) (o_place j 0 S0 S1 0 % 4611686018427387904) (o_place j (b_dist j 3 * b_dist j 3) S2 S3 S4 % 4611686018427387904) = X
  --> ⊢ (X / 16 * 5 + 144115188075855872) / (6 * o_width (aim / 128)) ≤ 2199023255551 ∧ ∀ c ∈ Set.Icc 0 1, |(5 / 6 * (↑X / 2 ^ 60 - 2) + 2) * 2 ^ 32 / ↑(o_width (aim / 128)) - (↑((X / 16 * 5 + 144115188075855872) / (6 * o_width (aim / 128))) + c) / 2 ^ 24| ≤ 2 / 2 ^ 24
  replace e : X < 4611686018427387904 := e ▸ node_lt _ _ _ (Nat.mod_lt _ (by decide))
  have hw := (i.ok O).2.1
  --> hw : 131072 ≤ o_width (aim / 128)
  have p := i.wide O
  --> p : 0 < ↑(o_width (aim / 128))
  generalize o_width _ = w at hw p
  --> w : ℕ;  hw : 131072 ≤ w;  p : 0 < ↑w
  --> ⊢ (X / 16 * 5 + 144115188075855872) / (6 * w) ≤ 2199023255551 ∧ ∀ c ∈ Set.Icc 0 1, |… / ↑w - (↑((X / 16 * 5 + 144115188075855872) / (6 * w)) + c) / 2 ^ 24| ≤ 2 / 2 ^ 24
  refine ⟨Nat.div_le_of_le_mul (by omega), fun c hc => ?_⟩
  --> c : ℝ;  hc : c ∈ Set.Icc 0 1
  have d := And.intro (fdiv X 16) (fdiv (X / 16 * 5 + 144115188075855872) (6 * w) (by omega))
  --> d : (↑16 * ↑(X / 16) ≤ ↑X ∧ ↑X + 1 ≤ ↑16 * (↑(X / 16) + 1)) ∧ ↑(6 * w) * ↑((X / 16 * 5 + 144115188075855872) / (6 * w)) ≤ ↑(X / 16 * 5 + 144115188075855872) ∧ ↑(X / 16 * 5 + 144115188075855872) + 1 ≤ ↑(6 * w) * (↑((X / 16 * 5 + 144115188075855872) / (6 * w)) + 1)
  have := And.intro (mul_nonneg hc.1 p.le) (mul_le_of_le_one_left p.le hc.2)
  --> this : 0 ≤ c * ↑w ∧ c * ↑w ≤ ↑w
  rify at hw; push_cast at d
  --> hw : 131072 ≤ ↑w
  --> d : (16 * ↑(X / 16) ≤ ↑X ∧ ↑X + 1 ≤ 16 * (↑(X / 16) + 1)) ∧ 6 * ↑w * … ≤ ↑(X / 16) * 5 + 144115188075855872 ∧ ↑(X / 16) * 5 + 144115188075855872 + 1 ≤ 6 * ↑w * …
  rw [div_sub' p.ne', abs_div, abs_of_pos p, div_le_iff₀ p, abs_le]; /-> ⊢ -(2 / 2 ^ 24 * ↑w) ≤ … - ↑w * (… / 2 ^ 24) ∧ (5 / 6 * (↑X / 2 ^ 60 - 2) + 2) * 2 ^ 32 - ↑w * ((↑((X / 16 * 5 + 144115188075855872) / (6 * w)) + c) / 2 ^ 24) ≤ 2 / 2 ^ 24 * ↑w -/ constructor <;> linarith only [d, hw, this]

theorem Plan.land (O : O0) {H unit len bits r S0 S1 S2 S3 S4 level aim}
    (p : Plan H unit len bits (seven.map (o_place · 0 S0 S1 0 % 4611686018427387904)) (seven.map fun j => o_place j (b_dist j 3 * b_dist j 3) S2 S3 S4 % 4611686018427387904) r) (ne : r % 549755813888 ≠ 0)
    (e : aim = o_aim (r % 549755813888) level len bits 0 0) (ge : 128 ≤ aim) (hs : |s| ≤ 1) (o : Shadow σ y n) (c : code σ n len = bits) (m : H s (y n) (y (n - 1))) :
    ∃ k x, r % 549755813888 = trail σ n k ∧ aim / 2 % 64 = k ∧ aim % 2 = ones σ n k % 2 ∧ At (o_opt level) (aim / 128) σ x (n + k) ∧ ∀ c ∈ Set.Icc (0 : ℝ) 1,
      |cell (aim / 128) (x (n + k)) - ip (seven.map fun j => (o_knot r aim j S0 S1 S2 S3 S4 + c) / 2 ^ 24) s| ≤
        (r / 549755813888 % 65536 : ℕ) * unit * 2 ^ 32 / o_width (aim / 128) + 10 / 2 ^ 24 := by
  obtain ⟨k, x, t, l, d⟩ := p ne hs o c m
  --> k : ℕ;  x : ℤ → ℝ;  t : r % 549755813888 = trail σ n k;  l : Lab σ x
  --> d : |x (n + ↑k) - ip (knots (trail σ n k) (List.map (fun x => o_place x 0 S0 S1 0 % 4611686018427387904) seven) (List.map (fun j => o_place j (b_dist j 3 * b_dist j 3) S2 S3 S4 % 4611686018427387904) seven)) s| ≤ ↑(r / 549755813888 % 65536) * unit
  have k39 : k < 39 := (Nat.pow_lt_pow_iff_right one_lt_two).1 (by have := trail_mem σ n k; /-> this : 2 ^ k ≤ trail σ n k ∧ trail σ n k < 2 * 2 ^ k  ⊢ 2 ^ k < 2 ^ 39 -/ omega)
  rw [t, ← c, show code σ n len = code σ n (len + 0) from rfl, aim_spec] at e
  --> e : aim = 128 * o_find level (len + (0 + k)) (code σ (n + ↑k) (len + (0 + k))) + 2 * (0 + k) + (0 + ones σ n k) % 2
  generalize hT : o_find _ _ _ = T at e
  --> T : ℕ;  hT : o_find level (len + (0 + k)) (code σ (n + ↑k) (len + (0 + k))) = T
  --> e : aim = 128 * T + 2 * (0 + k) + (0 + ones σ n k) % 2
  obtain rfl : T = aim / 128 := by omega
  have ⟨i, b⟩ := find_spec hT (by omega)
  --> i : In (aim / 128) σ (n + ↑k);  b : 32 * o_first (aim / 128 + 1) ≤ o_opt level
  refine ⟨k, x, t, by omega, by omega, ⟨i, b, l⟩, fun c hc => ?_⟩
  --> c : ℝ;  hc : c ∈ Set.Icc 0 1
  have z j := (knot_spec O i r S0 S1 S2 S3 S4 j).2 c hc
  --> z : ∀ (j : ℕ), |cell (aim / 128) (num (o_node (r % 549755813888) (o_place j 0 S0 S1 0 % 4611686018427387904) (o_place j (b_dist j 3 * b_dist j 3) S2 S3 S4 % 4611686018427387904))) - (↑(o_knot r aim j S0 S1 S2 S3 S4) + c) / 2 ^ 24| ≤ 2 / 2 ^ 24
  have one : ip [1, 1, 1, 1, 1, 1, 1] s = 1 := by simp only [ip, basis, dot, qev]; push_cast; ring
  refine bound (d *ₐ abs_num (2 ^ 32 / o_width (aim / 128)) +ₐ D.near _ _ _ _ _ _ _ _ _ _ _ _ _ _ _ (z 0) (z 1) (z 2) (z 3) (z 4) (z 5) (z 6) s hs) ?_ (le_of_eq (by ring))
  simp only [t, knots, seven, List.map, List.zipWith, ip, basis, dot, cell] at one ⊢
  linear_combination -2 ^ 33 / o_width (aim / 128) * one

/-- What is left of `val + 4` after `k` steps. -/
def tail (σ : ℤ → Bool) (n : ℤ) (s k : ℕ) : ℝ := zt ^ k * (val σ (n + k) ((s + ones σ n k) % 2) + 4)

theorem tail_zero (hs : k < 2) : tail σ n k 0 = val σ n k + 4 := by simp [tail, ones, Nat.mod_eq_of_lt hs]

theorem term_le (O : O0) {q s} (hq : CSt 4 σ n q) (hs : s < 2) :
    val σ n s + 1 ≤ (b_term (4 * q + 2 * (σ n).toNat + (s + (σ n).toNat) % 2) / 8 : ℕ) / 2 ^ 60 + zt * val σ (n + 1) ((s + (σ n).toNat) % 2) := by
  have l := (σ n).toNat_lt
  --> l : (σ n).toNat < 2
  generalize hi : 4 * q + _ + _ = i
  --> i : ℕ;  hi : 4 * q + 2 * (σ n).toNat + (s + (σ n).toNat) % 2 = i
  --> ⊢ val σ n s + 1 ≤ ↑(b_term i / 8) / 2 ^ 60 + zt * val σ (n + 1) ((s + (σ n).toNat) % 2)
  have c : if (s + (σ n).toNat) % 2 = 0 then c_hi 4 q + 2 ^ 63 ≤ 8 * (b_term i / 8) else 2 ^ 63 ≤ 8 * (b_term i / 8) + c_lo 4 q := by
    delta b_term; rw [show i / 4 = q by omega, show i % 2 = (s + (σ n).toNat) % 2 by omega]; clear * -; /-> ⊢ if (s + (σ n).toNat) % 2 = 0 then c_hi 4 q + 2 ^ 63 ≤ 8 * ((c_next 4 q (i / 2 % 2) + 524288 * if (s + (σ n).toNat) % 2 = 0 then 17592186044417 + c_hi 4 q / 524288 else 17592186044416 - c_lo 4 q / 524288) / 8) else 2 ^ 63 ≤ 8 * ((c_next 4 q (i / 2 % 2) + 524288 * if (s + (σ n).toNat) % 2 = 0 then 17592186044417 + c_hi 4 q / 524288 else 17592186044416 - c_lo 4 q / 524288) / 8) + c_lo 4 q -/ split_ifs <;> omega
  rw [val, val, O.B.C.theta_step]
  --> ⊢ (2 * ↑s - 1) * (sgn (σ n) * (ct (past σ n) - zt * theta zt ct σ (n + 1))) + 1 ≤ ↑(b_term i / 8) / 2 ^ 60 + zt * ((2 * ↑((s + (σ n).toNat) % 2) - 1) * theta zt ct σ (n + 1))
  generalize b_term i / 8 = v, σ n = l at c ⊢
  --> v : ℕ;  l : Bool
  --> c : if (s + l.toNat) % 2 = 0 then c_hi 4 q + 2 ^ 63 ≤ 8 * v else 2 ^ 63 ≤ 8 * v + c_lo 4 q
  --> ⊢ (2 * ↑s - 1) * (sgn l * …) + 1 ≤ ↑v / 2 ^ 60 + zt * ((2 * ↑((s + l.toNat) % 2) - 1) * theta zt ct σ (n + 1))
  interval_cases s <;> cases l <;> simp only [Bool.toNat_true, Bool.toNat_false, Nat.reduceAdd, Nat.reduceMod, if_true, if_false, one_ne_zero,
    sgn, Bool.false_eq_true] at c ⊢ <;> rify at c ⊢ <;> linarith only [c, hq.bound O.B.C]

theorem sum_spec (O : O0) {q s j} (hq : CSt 4 σ n q) (hs : s < 2) (hj : j ≤ k) (V : ℕ) :
    2 ^ 60 * (tail σ n s j - tail σ n s k) + zt ^ k * V ≤ o_sum (trail σ n k) q s j V := by
  induction k generalizing n q s j with rw [o_sum]
  --> hj : j ≤ 0
  --> ⊢ 2 ^ 60 * (tail σ n s j - tail σ n s 0) + zt ^ 0 * ↑V ≤ ↑(if trail σ n 0 < 2 then V else o_decay (o_sum (trail σ n 0 / 2) (b_term (4 * q + 2 * (trail σ n 0 % 2) + (s + trail σ n 0 % 2) % 2) % 524288) ((s + trail σ n 0 % 2) % 2) (j - 1) V) + (1 - j) * (b_term (4 * q + 2 * (trail σ n 0 % 2) + (s + trail σ n 0 % 2) % 2) / 8 + 320100782970554248))
  | zero => simp [trail, Nat.le_zero.1 hj]
  | succ k ih =>
    --> ih : ∀ {n : ℤ} {q s j : ℕ}, CSt 4 σ n q → s < 2 → j ≤ k → 2 ^ 60 * (tail σ n s j - tail σ n s k) + zt ^ k * ↑V ≤ ↑(o_sum (trail σ n k) q s j V)
    --> hj : j ≤ k + 1
    --> ⊢ 2 ^ 60 * (tail σ n s j - tail σ n s (k + 1)) + zt ^ (k + 1) * ↑V ≤ ↑(if trail σ n (k + 1) < 2 then V else o_decay (o_sum (trail σ n (k + 1) / 2) (b_term (4 * q + 2 * (trail σ n (k + 1) % 2) + (s + trail σ n (k + 1) % 2) % 2) % 524288) ((s + trail σ n (k + 1) % 2) % 2) (j - 1) V) + (1 - j) * (b_term (4 * q + 2 * (trail σ n (k + 1) % 2) + (s + trail σ n (k + 1) % 2) % 2) / 8 + 320100782970554248))
    have e k : tail σ n s (k + 1) = zt * tail σ (n + 1) ((s + (σ n).toNat) % 2) k := by
      simp only [tail, ones, Nat.mod_add_mod, add_assoc, pow_succ', mul_assoc, Nat.cast_succ, add_comm (1 : ℤ)]
    have two := (s + (σ n).toNat).mod_lt two_pos
    --> two : (s + (σ n).toNat) % 2 < 2
    replace ih := mul_le_mul_of_nonneg_left (ih (B.term_spec O.B hq hs rfl).1 two (Nat.sub_le_of_le_add hj)) (zt_pos O.B.C.par).le
    --> ih : zt * (2 ^ 60 * (tail σ (n + 1) ((s + (σ n).toNat) % 2) (j - 1) - tail σ (n + 1) ((s + (σ n).toNat) % 2) k) + zt ^ k * ↑V) ≤ zt * ↑(o_sum (trail σ (n + 1) k) (b_term (4 * q + 2 * (σ n).toNat + (s + (σ n).toNat) % 2) % 524288) ((s + (σ n).toNat) % 2) (j - 1) V)
    simp only [trail_succ, if_false, e, o_decay]
    generalize o_sum _ _ _ _ _ = T at ih
    --> T : ℕ;  ih : … ≤ zt * ↑T
    --> ⊢ 2 ^ 60 * (tail σ n s j - zt * tail σ (n + 1) ((s + (σ n).toNat) % 2) k) + zt ^ (k + 1) * ↑V ≤ ↑(T / 16384 * 11150 + T / 64598183 * 3050 + T / 18014398509481984 + 15000 + (1 - j) * (b_term (4 * q + 2 * (σ n).toNat + (s + (σ n).toNat) % 2) / 8 + 320100782970554248))
    have z := zt_mem O.B.C.par
    --> z : 784665932712496670 / 2 ^ 60 ≤ zt ∧ zt ≤ 784665932712496671 / 2 ^ 60
    have d := And.intro (And.intro (fdiv T 16384).2 (fdiv T 64598183).2) (And.intro (mul_le_mul_of_nonneg_right z.2 T.cast_nonneg) (T.cast_nonneg (α := ℝ)))
    --> d : (↑T + 1 ≤ ↑16384 * (↑(T / 16384) + 1) ∧ ↑T + 1 ≤ ↑64598183 * (↑(T / 64598183) + 1)) ∧ zt * ↑T ≤ 784665932712496671 / 2 ^ 60 * ↑T ∧ 0 ≤ ↑T
    have f := (fdiv T 18014398509481984).2
    --> f : ↑T + 1 ≤ ↑18014398509481984 * (↑(T / 18014398509481984) + 1)
    cases j <;> push_cast [e, Nat.zero_sub, pow_succ zt, tail_zero hs, tail_zero two] at d f ih ⊢
    --> d : (↑T + 1 ≤ 16384 * (↑(T / 16384) + 1) ∧ ↑T + 1 ≤ 64598183 * (↑(T / 64598183) + 1)) ∧ …
    --> f : ↑T + 1 ≤ 18014398509481984 * (↑(T / 18014398509481984) + 1);  hj : 0 ≤ k + 1
    --> ih : zt * (2 ^ 60 * (val σ (n + 1) ((s + (σ n).toNat) % 2) + 4 - …) + zt ^ k * ↑V) ≤ zt * ↑T
    --> ⊢ 2 ^ 60 * (val σ n s + 4 - …) + zt ^ k * zt * ↑V ≤ ↑(T / 16384) * 11150 + ↑(T / 64598183) * 3050 + ↑(T / 18014398509481984) + 15000 + 1 * (↑(… / 8) + 320100782970554248)
    exacts [by linarith only [d, f, ih, z, term_le O hq hs], by linarith only [d, f, ih]]

theorem z_spec (O : O0) (hk : k < 64) : 2 ^ 60 * zt ^ k ≤ o_z k ∧ o_z k ≤ 2 ^ 60 * zt ^ k + 3 := by
  delta o_z; split_ifs with c
  --> c : k = 0  ⊢ 2 ^ 60 * zt ^ k ≤ ↑1152921504606846976 ∧ ↑1152921504606846976 ≤ 2 ^ 60 * zt ^ k + 3
  · norm_num [c]
  --> c : ¬k = 0  ⊢ 2 ^ 60 * zt ^ k ≤ ↑(c_z k 0 + 2) ∧ ↑(c_z k 0 + 2) ≤ 2 ^ 60 * zt ^ k + 3
  have := abs_le.1 (c_zr_near O.B.C.par k)
  --> this : -4 ≤ c_zr (min k 330) - 2 ^ 180 * zt ^ k ∧ c_zr (min k 330) - 2 ^ 180 * zt ^ k ≤ 4
  obtain ⟨a, b, -⟩ := O.B.C.par.2.1 k (by omega)
  --> a : c_z k 1 < 1152921504606846976;  b : c_z k 2 < 1152921504606846976
  rw [min_eq_left (by omega), c_zr, c_big_eq] at this
  --> this : -4 ≤ 2 ^ 120 * ↑(c_z k 0) + 2 ^ 60 * ↑(c_z k 1) + ↑(c_z k 2) - 2 ^ 180 * zt ^ k ∧ 2 ^ 120 * ↑(c_z k 0) + 2 ^ 60 * ↑(c_z k 1) + ↑(c_z k 2) - 2 ^ 180 * zt ^ k ≤ 4
  rify at a b ⊢
  --> a : ↑(c_z k 1) < 1152921504606846976;  b : ↑(c_z k 2) < 1152921504606846976
  --> ⊢ 2 ^ 60 * zt ^ k ≤ ↑(c_z k 0) + 2 ∧ ↑(c_z k 0) + 2 ≤ 2 ^ 60 * zt ^ k + 3
  constructor <;> linarith only [this, a, b, (c_z k 1).cast_nonneg (α := ℝ), (c_z k 2).cast_nonneg (α := ℝ)]

theorem exists_unit (l : |a| ≤ h) : ∃ t, |t| ≤ 1 ∧ a = t * h :=
  ⟨a / h, abs_div a h ▸ div_le_one_of_le₀ (l.trans (le_abs_self h)) (abs_nonneg h), (div_mul_cancel_of_imp fun e => abs_nonpos_iff.1 (e ▸ l)).symm⟩

def strip (a b c d : ℕ) (h : ℝ) : Patch := fun s x y => enc x = mix ((s + 1) / 2) a b ∧ |enc y - mix ((s + 1) / 2) c d| ≤ h * 2 ^ 60

theorem strip_sub (a b c d : ℕ) (h x0 x1 y0 y1 y2 E F v0 v1 w0 w1 e0 e1 e2 e3 : ℝ) (z : y2 = 0 ∧ v0 = 0 ∧ v1 = 0 ∧ w1 = 0 ∧ E = e0 + e1 ∧ F = e2 + e3) (hw : h ≤ w0)
    (h0 : |x0 + 2 - (a + b) / 2 ^ 61| ≤ e0) (h1 : |x1 - (b - a) / 2 ^ 61| ≤ e1) (h2 : |y0 + 2 - (c + d) / 2 ^ 61| ≤ e2) (h3 : |y1 - (d - c) / 2 ^ 61| ≤ e3) :
    Sub (strip a b c d h) (slide (fun s => Holds (ev [x0, x1] s) (ev [y0, y1, y2] s) 0 E F) [v0, v1] [w0, w1]) := by
  obtain ⟨rfl, rfl, rfl, rfl, rfl, rfl⟩ := z
  --> ⊢ Sub (strip a b c d h) (slide (fun s => Holds (ev [x0, x1] s) (ev [y0, y1, 0] s) 0 (e0 + e1) (e2 + e3)) [0, 0] [w0, 0])
  rintro s x y hs ⟨hx, hy⟩
  --> s x y : ℝ;  hs : |s| ≤ 1;  hx : enc x = mix ((s + 1) / 2) ↑a ↑b
  --> hy : |enc y - mix ((s + 1) / 2) ↑c ↑d| ≤ h * 2 ^ 60
  --> ⊢ slide (fun s => Holds (ev [x0, x1] s) (ev [y0, y1, 0] s) 0 (e0 + e1) (e2 + e3)) [0, 0] [w0, 0] s x y
  obtain ⟨t, ht, e⟩ := exists_unit (h := w0) (bound (hy *ₐ abs_num (1 / 2 ^ 60)) rfl (by linarith only [hw]))
  --> t : ℝ;  ht : |t| ≤ 1;  e : (enc y - mix ((s + 1) / 2) ↑c ↑d) * (1 / 2 ^ 60) = t * w0
  simp only [enc, mix] at hx e
  --> hx : (x + 2) * 2 ^ 60 = (1 - (s + 1) / 2) * ↑a + (s + 1) / 2 * ↑b
  --> e : ((y + 2) * 2 ^ 60 - ((1 - (s + 1) / 2) * ↑c + (s + 1) / 2 * ↑d)) * (1 / 2 ^ 60) = t * w0
  exact ⟨t, ht, bound (abs_num 0 -ₐ h0 -ₐ hs *ₐ h1) (by simp only [ev]; linarith only [hx]) (by linarith only),
    bound (abs_num (2 / 5) *ₐ (abs_num 0 -ₐ h2 -ₐ hs *ₐ h3)) (by simp only [ev]; linarith only [e]) (by linarith only [nonneg h2, nonneg h3])⟩

structure Frame where
  (x k y m c h b d : ℝ)

def Frame.Has (f : Frame) : Patch := fun s a b => ∃ ξ δ, ξ = f.k * (a - f.x) ∧ δ = f.k * (b - f.y) - f.m * ξ - f.c * ξ ^ 2 ∧ |δ| ≤ f.h ∧ s = ξ + (f.b + f.d * ξ) * δ

theorem frame_sub (f : Frame) (x W y y1 y2 E F v0 v1 w0 w1 h S G e e1 e2 B D C V A : ℝ) (z : x = f.x ∧ y = f.y) (pos : 0 < f.k) (hW : |W * f.k - 1| ≤ e)
    (he : e ≤ 1 / 2 ^ 48 * f.k) (h1 : |y1 - f.m * W| ≤ e1) (h2 : |y2 - f.c * W| ≤ e2) (hB : |f.b| ≤ B) (hD : |f.d| ≤ D) (hC : |f.c| ≤ C) (hV : |v0| ≤ V) (hA : |v1| ≤ A)
    (hh : f.h * W + 1 / 2 ^ 49 ≤ h ∧ f.h ≤ 1 / 2) (hS : (B + 2 * D) * f.h ≤ S ∧ S ≤ 1) (a0 : |v0 + f.b * h| ≤ 1 / 2 ^ 44) (a1 : |v1 + f.d * h| ≤ 1 / 2 ^ 44)
    (b0 : |w0 - (h + f.m * v0)| ≤ 1 / 2 ^ 44) (b1 : |w1 - (f.m * v1 + 2 * f.c * v0)| ≤ 1 / 2 ^ 44) (hE : A * S + 1 / 2 ^ 42 ≤ E) (hG : 2 * A + 5 * E + V * S ≤ G)
    (hF : 2 / 5 * C * G + 1 / 2 ^ 43 ≤ F ∧ e1 + e2 ≤ 1 / 2 ^ 45) :
    Sub f.Has (slide (fun s => Holds (ev [x, W] s) (ev [y, y1, y2] s) (2 / 5 * f.m) E F) [v0, v1] [w0, w1]) := by
  obtain ⟨rfl, rfl⟩ := z
  --> ⊢ Sub f.Has (slide (fun s => Holds (ev [f.x, W] s) (ev [f.y, y1, y2] s) (2 / 5 * f.m) E F) [v0, v1] [w0, w1])
  rintro s a b hs ⟨ξ, δ, ha, hb, hδ, es⟩
  --> s a b : ℝ;  hs : |s| ≤ 1;  ξ δ : ℝ;  ha : ξ = f.k * (a - f.x)
  --> hb : δ = f.k * (b - f.y) - f.m * ξ - f.c * ξ ^ 2;  hδ : |δ| ≤ f.h;  es : s = ξ + (f.b + f.d * ξ) * δ
  --> ⊢ slide (fun s => Holds (ev [f.x, W] s) (ev [f.y, y1, y2] s) (2 / 5 * f.m) E F) [v0, v1] [w0, w1] s a b
  have u := abs_num f.k⁻¹
  --> u : |f.k⁻¹| ≤ f.k⁻¹
  have inv := mul_inv_cancel₀ pos.ne'
  --> inv : f.k * f.k⁻¹ = 1
  generalize f.k⁻¹ = U at u inv
  --> U : ℝ;  u : |U| ≤ U;  inv : f.k * U = 1
  have w : |W - U| ≤ 1 / 2 ^ 48 := bound (hW.trans he *ₐ u) (by linear_combination -W * inv) (by linarith only [inv])
  obtain ⟨t, ht, et⟩ := exists_unit (h := h) (bound (hδ *ₐ u) rfl (by linarith only [hh, mul_le_mul_of_nonneg_left (abs_le.1 w).1 (nonneg hδ)]))
  --> t : ℝ;  ht : |t| ≤ 1;  et : δ * U = t * h
  replace ha : a = f.x + U * ξ := by linear_combination -U * ha - (a - f.x) * inv
  replace hb : b = f.y + U * (f.m * ξ + f.c * ξ ^ 2) + t * h := by linear_combination et - U * hb - (b - f.y) * inv
  have d : |s - ξ| ≤ S := by
    have : |s - ξ| ≤ _ := bound ((hB +ₐ hD *ₐ (hs -ₐ le_refl |s - ξ|)) *ₐ hδ) (by linarith only [es]) le_rfl
    --> this : |s - ξ| ≤ (B + D * (1 + |s - ξ|)) * f.h
    have p := And.intro (nonneg (hB *ₐ hδ)) (mul_le_of_le_one_right (nonneg (hD *ₐ hδ)) hS.2)
    --> p : 0 ≤ B * f.h ∧ D * f.h * S ≤ D * f.h
    exact le_of_mul_le_mul_left (a := 1 - D * f.h) (by linarith only [this, p, hS]) (by linarith only [p, hS])
  have p := nonneg (hA *ₐ d)
  --> p : 0 ≤ A * S
  have α : |a - t * ev [v0, v1] s - ev [f.x, W] s| ≤ E :=
    bound (abs_num 0 -ₐ w *ₐ hs -ₐ ht *ₐ (a0 +ₐ a1 *ₐ (hs -ₐ d) +ₐ hA *ₐ d)) (by simp only [ev, ha]; linear_combination -U * es - (f.b + f.d * ξ) * et) (by linarith only [hE, hS])
  have β := α +ₐ w *ₐ hs +ₐ ht *ₐ hA *ₐ hs
  --> β : |a - t * ev [v0, v1] s - ev [f.x, W] s + (W - U) * s + t * v1 * s| ≤ E + 1 / 2 ^ 48 * 1 + 1 * A * 1
  have g := (hs *ₐ (β +ₐ β -ₐ w *ₐ hs) -ₐ (β +ₐ ht *ₐ hV) *ₐ d).trans (c := G) (by linarith only [hG, hE, p, hS, mul_le_of_le_one_right (nonneg α) hS.2])
  --> g : |s * (a - t * ev [v0, v1] s - ev [f.x, W] s + (W - U) * s + t * v1 * s + (a - t * ev [v0, v1] s - ev [f.x, W] s + (W - U) * s + t * v1 * s) - (W - U) * s) - (a - t * ev [v0, v1] s - ev [f.x, W] s + (W - U) * s + t * v1 * s + t * v0) * (s - ξ)| ≤ G
  exact ⟨t, ht, α, bound (abs_num (2 / 5) *ₐ (hC *ₐ g -ₐ hs *ₐ (h1 +ₐ hs *ₐ h2) -ₐ ht *ₐ (b0 +ₐ hs *ₐ b1))) (by simp only [ev, ha, hb]; ring) (by linarith only [hF])⟩

def Fall (q : List ℝ) (d : ℝ) : Prop := ∀ s t, -1 ≤ s → s ≤ t → t ≤ 1 → ev q s ≤ ev q t + d

theorem simpson {q0 q1 q2 q3 q4 a b lo hi : ℝ} (h : ∀ u, lo ≤ u → u ≤ hi → a + b * u ≤ q1 + 2 * q2 * u + 3 * q3 * u ^ 2 + 4 * q4 * u ^ 3) (hs : lo ≤ s) (l : s ≤ t) (ht : t ≤ hi) :
    ev [q0, q1, q2, q3, q4] s + (t - s) * (a + b * (s + t) / 2) ≤ ev [q0, q1, q2, q3, q4] t := by
  have k u a b := mul_le_mul_of_nonneg_left (h u (hs.trans a) (le_trans b ht)) (sub_nonneg.2 l)
  --> k : ∀ (u : ℝ), s ≤ u → u ≤ t → (t - s) * (a + b * u) ≤ (t - s) * (q1 + 2 * q2 * u + 3 * q3 * u ^ 2 + 4 * q4 * u ^ 3)
  simp only [ev]; /-> ⊢ q0 + s * (q1 + s * (q2 + s * (q3 + s * (q4 + s * 0)))) + (t - s) * (a + b * (s + t) / 2) ≤ q0 + t * (q1 + t * (q2 + t * (q3 + t * (q4 + t * 0)))) -/ linarith only [k s le_rfl l, k t l le_rfl, k ((s + t) / 2) (by linarith) (by linarith)]

theorem fall (q0 q1 q2 q3 q4 A u d m b c : ℝ) (j S F n : ℕ) (hj : Signed j A u) (hn : n = min (F * F / max (2 * S) 1 + 1) (2 * F)) (hd : |u - (2 * q2 + 4 * q4)| ≤ d)
    (hm : |q4| ≤ m) (pos : 0 ≤ b ∧ 0 ≤ c) (hb : 3 * q3 + 4 * m ≤ b) (hS : A - 2 * b ≤ c * S) (hF : 2 * c * S + 4 * b - A + d - q1 - 3 * q3 ≤ c * F) :
    Fall [q0, q1, q2, q3, q4] (c * n) := fun s t hs l ht => by
  --> ⊢ ev [q0, q1, q2, q3, q4] s ≤ ev [q0, q1, q2, q3, q4] t + c * ↑n
  obtain ⟨j2, rfl⟩ := hj
  --> j2 : j < 2;  hd : |(2 * ↑j - 1) * A - (2 * q2 + 4 * q4)| ≤ d
  have he : |(2 * j - 1 : ℝ)| = 1 := by interval_cases j <;> norm_num
  generalize (2 * j - 1 : ℝ) = e at he hd
  --> e : ℝ;  he : |e| = 1;  hd : |e * A - (2 * q2 + 4 * q4)| ≤ d
  have side {v} (h : |v| ≤ 1) : 0 ≤ 1 + e * v := by linarith only [abs_mul_le he.le h]
  have e2 (v : ℝ) : e ^ 2 * v = v := by rw [← sq_abs, he]; /-> ⊢ 1 ^ 2 * v = v -/ ring
  have key : (t - s) * (F - S * (1 + e * ((s + t) / 2))) ≤ n := by
    have a := side (v := (s + t) / 2) (abs_le.2 (by constructor <;> linarith only [hs, l, ht]))
    --> a : 0 ≤ 1 + e * ((s + t) / 2)
    have b : (t - s) / 2 ≤ 1 + e * ((s + t) / 2) := by rcases eq_or_eq_neg_of_abs_eq he with rfl | rfl <;> linarith only [hs, ht]
    replace b := mul_le_mul_of_nonneg_left b (mul_nonneg S.cast_nonneg (sub_nonneg.2 l))
    --> b : ↑S * (t - s) * ((t - s) / 2) ≤ ↑S * (t - s) * (1 + e * ((s + t) / 2))
    obtain k | ⟨p, k⟩ : 2 * F ≤ n ∨ 0 < S ∧ F * F ≤ 2 * S * n := by
      rcases S.eq_zero_or_pos with rfl | p
      --> hn : n = min (F * F / max (2 * 0) 1 + 1) (2 * F);  hS : A - 2 * b✝ ≤ c * ↑0
      --> hF : 2 * c * ↑0 + 4 * b✝ - A + d - q1 - 3 * q3 ≤ c * ↑F
      --> b : ↑0 * (t - s) * ((t - s) / 2) ≤ ↑0 * (t - s) * (1 + e * ((s + t) / 2))
      --> ⊢ 2 * F ≤ n ∨ 0 < 0 ∧ F * F ≤ 2 * 0 * n
      · left; /-> ⊢ 2 * F ≤ n -/ simpa [hn, sq] using two_mul_le_add_sq F 1
      --> p : S > 0
      rw [hn, max_eq_left (by omega), min_def]; split_ifs
      --> h✝ : F * F / (2 * S) + 1 ≤ 2 * F
      --> ⊢ 2 * F ≤ F * F / (2 * S) + 1 ∨ 0 < S ∧ F * F ≤ 2 * S * (F * F / (2 * S) + 1)
      exacts [.inr ⟨p, (Nat.lt_mul_div_succ _ (by omega)).le⟩, .inl le_rfl]
    · rify at k; /-> k : 2 * ↑F ≤ ↑n -/ linarith only [k, b, mul_nonneg S.cast_nonneg (sq_nonneg (t - s)), mul_le_mul_of_nonneg_left (sub_le_sub ht hs) F.cast_nonneg]
    rify at k p
    --> k : ↑F * ↑F ≤ 2 * ↑S * ↑n;  p : 0 < ↑S
    exact le_of_mul_le_mul_left (by linarith only [k, mul_le_mul_of_nonneg_left b p.le, sq_nonneg (F - S * (t - s))]) p
  refine le_trans (by linarith only [mul_le_mul_of_nonneg_left key pos.2]) (add_le_add (simpson (a := c * (S - F)) (b := c * S * e) (fun v a b => ?_) hs l ht) le_rfl)
  --> pos : 0 ≤ b✝ ∧ 0 ≤ c;  hb : 3 * q3 + 4 * m ≤ b✝;  hS : A - 2 * b✝ ≤ c * ↑S
  --> hF : 2 * c * ↑S + 4 * b✝ - A + d - q1 - 3 * q3 ≤ c * ↑F;  v : ℝ;  a : -1 ≤ v;  b : v ≤ 1
  --> ⊢ c * (↑S - ↑F) + c * ↑S * e * v ≤ q1 + 2 * q2 * v + 3 * q3 * v ^ 2 + 4 * q4 * v ^ 3
  have hv := abs_le.2 ⟨a, b⟩
  --> hv : |v| ≤ 1
  have sq : 0 ≤ 1 - v ^ 2 := by simpa
  have := mul_le_mul_of_nonneg_left (show 3 * q3 + 4 * (q4 * v) ≤ _ from le_trans (by linarith only [abs_mul_le hm hv]) hb) sq
  --> this : (1 - v ^ 2) * (3 * q3 + 4 * (q4 * v)) ≤ (1 - v ^ 2) * b✝
  have k := mul_nonneg pos.1 (show 0 ≤ 1 + 2 * e * v + v ^ 2 by linarith only [sq_nonneg (1 + e * v), e2 (v ^ 2)])
  --> k : 0 ≤ b✝ * (1 + 2 * e * v + v ^ 2)
  linarith only [this, k, hF, abs_mul_le hd hv, mul_le_mul_of_nonneg_left hS (side hv), mul_le_mul_of_nonneg_left hS (side ((abs_neg v).trans_le hv))]

def Over (z q : List ℝ) (e : ℝ) : Prop := ∀ s, |s| ≤ 1 → ip z s ≤ ev q s + e

theorem pell (hs : |s| ≤ 1) (a b : ℝ) (e : a ^ 2 + (1 - s ^ 2) * b ^ 2 = 1 := by ring) : |a| ≤ 1 :=
  (sq_le_one_iff_abs_le_one a).1 (by linarith only [e, mul_nonneg (show 0 ≤ 1 - s ^ 2 by simpa) (sq_nonneg b)])

theorem fifth (hs : |s| ≤ 1) : |16 * s ^ 5 - 20 * s ^ 3 + 5 * s| ≤ 1 := pell hs _ (16 * s ^ 4 - 12 * s ^ 2 + 1)

theorem cheb (z q : List ℝ) (r0 r1 r2 r3 r4 r5 r6 m1 m2 m3 m4 m5 m6 d : ℝ)
    (h : Fits (ip z) (ev (padd q [r0 - r2 + r4 - r6, r1 - 3 * r3 + 5 * r5, 2 * r2 - 8 * r4 + 18 * r6, 4 * r3 - 20 * r5, 8 * r4 - 48 * r6, 16 * r5, 32 * r6])) d) (hd : d ≤ 0)
    (h1 : |r1| ≤ m1) (h2 : |r2| ≤ m2) (h3 : |r3| ≤ m3) (h4 : |r4| ≤ m4) (h5 : |r5| ≤ m5) (h6 : |r6| ≤ m6) : Over z q (r0 + (m1 + m2 + m3 + m4 + m5 + m6)) := fun s hs => by
  --> ⊢ ip z s ≤ ev q s + (r0 + (m1 + m2 + m3 + m4 + m5 + m6))
  have two {a : ℝ} (h : |a| ≤ 1) : |2 * a ^ 2 - 1| ≤ 1 := abs_le.2 (by constructor <;> linarith only [abs_mul_le h h, sq_nonneg a])
  have t3 := pell hs (4 * s ^ 3 - 3 * s) (4 * s ^ 2 - 1)
  --> t3 : |4 * s ^ 3 - 3 * s| ≤ 1
  have := le_of_abs_le (h s hs +ₐ h1 *ₐ hs +ₐ h2 *ₐ two hs +ₐ h3 *ₐ t3 +ₐ h4 *ₐ two (two hs) +ₐ h6 *ₐ two t3 +ₐ h5 *ₐ fifth hs)
  --> this : ip z s - ev (padd q [r0 - r2 + r4 - r6, r1 - 3 * r3 + 5 * r5, 2 * r2 - 8 * r4 + 18 * r6, 4 * r3 - 20 * r5, 8 * r4 - 48 * r6, 16 * r5, 32 * r6]) s + r1 * s + r2 * (2 * s ^ 2 - 1) + r3 * (4 * s ^ 3 - 3 * s) + r4 * (2 * (2 * s ^ 2 - 1) ^ 2 - 1) + r6 * (2 * (4 * s ^ 3 - 3 * s) ^ 2 - 1) + r5 * (16 * s ^ 5 - 20 * s ^ 3 + 5 * s) ≤ d + m1 * 1 + m2 * 1 + m3 * 1 + m4 * 1 + m6 * 1 + m5 * 1
  simp only [X.ev_padd, ev] at this
  --> this : ip z s - (ev q s + (r0 - r2 + r4 - r6 + s * (r1 - 3 * r3 + 5 * r5 + s * (2 * r2 - 8 * r4 + 18 * r6 + s * (4 * r3 - 20 * r5 + s * (8 * r4 - 48 * r6 + s * (16 * r5 + s * (32 * r6 + s * 0)))))))) + r1 * s + r2 * (2 * s ^ 2 - 1) + r3 * (4 * s ^ 3 - 3 * s) + r4 * (2 * (2 * s ^ 2 - 1) ^ 2 - 1) + … + … ≤ …
  linarith only [this, hd]

def upper (A : ℕ) : List ℝ := [(A / 4294967296 % 4294967296 : ℕ) / 2 ^ 15 - 2 ^ 16, (A % 4294967296 : ℕ) / 2 ^ 16 - 2 ^ 15, (A % 65536 : ℕ) - 2 ^ 15]

def quartic (A B : ℕ) : List ℝ := (B / 4294967296 % 4294967296 : ℕ) / 2 ^ 13 :: ((B % 4294967296 : ℕ) / 2 ^ 14 - 2 ^ 17) :: upper A

def Lift (A : ℕ) (c h e : ℝ) (z : List ℝ) (B : ℕ) : Prop :=
  B ≠ 0 → ∀ s t, -1 ≤ s → s ≤ t → t ≤ 1 → ip z s + e + 1 / 2 ^ 11 - 2 ^ 17 ≤ ev (quartic A B) (c + h * t)

theorem Lift.fail (A c h e z) : Lift A c h e z 0 := (absurd rfl ·)

theorem Lift.of (A B : ℕ) (c h e g0 g1 q0 q1 q2 q3 q4 d F T : ℝ) (z : List ℝ) (hq : Fits (ev [q0, q1, q2, q3, q4]) (fun t => ev (0 :: 0 :: upper A) (c + h * t)) d)
    (hF : Fall [q0 + c * g1, q1 + h * g1, q2, q3, q4] F) (hT : Over z [q0 + c * g1, q1 + h * g1, q2, q3, q4] T) (hB : quartic A B = g0 :: g1 :: upper A)
    (hg : T + F + d + 1 / 2 ^ 11 + e - 2 ^ 17 ≤ g0) : Lift A c h e z B := fun _ s t a l b => by
  --> ⊢ ip z s + e + 1 / 2 ^ 11 - 2 ^ 17 ≤ ev (quartic A B) (c + h * t)
  have := And.intro (hF s t a l b) (And.intro (hT s (abs_le.2 ⟨a, l.trans b⟩)) (le_of_abs_le (hq t (abs_le.2 ⟨a.trans l, b⟩))))
  --> this : ev [q0 + c * g1, q1 + h * g1, q2, q3, q4] s ≤ ev [q0 + c * g1, q1 + h * g1, q2, q3, q4] t + F ∧ ip z s ≤ ev [q0 + c * g1, q1 + h * g1, q2, q3, q4] s + T ∧ ev [q0, q1, q2, q3, q4] t - (fun t => ev (0 :: 0 :: upper A) (c + h * t)) t ≤ d
  simp only [hB, ev] at this ⊢
  --> this : q0 + c * g1 + s * (q1 + h * g1 + s * (q2 + s * (q3 + s * (q4 + s * 0)))) ≤ q0 + c * g1 + t * (q1 + h * g1 + t * (q2 + t * (q3 + t * (q4 + t * 0)))) + F ∧ ip z s ≤ q0 + c * g1 + s * (q1 + h * g1 + s * (q2 + s * (q3 + s * (q4 + s * 0)))) + T ∧ q0 + t * (q1 + t * (q2 + t * (q3 + t * (q4 + t * 0)))) - (0 + (c + h * t) * (0 + (c + h * t) * ev (upper A) (c + h * t))) ≤ d
  --> ⊢ ip z s + e + 1 / 2 ^ 11 - 2 ^ 17 ≤ g0 + (c + h * t) * (g1 + (c + h * t) * ev (upper A) (c + h * t))
  linarith only [this, hg]

def Ends (A B : ℕ) (c h : ℝ) (lo hi R : ℕ) : Prop := R ≠ 0 → 64 * lo ≤ R % 4294967296 ∧ R / 4294967296 < 64 * hi ∧ ∀ t, |t| ≤ 1 → ∀ Y : ℕ,
  |Y / 2 ^ 32 - 2 ^ 18 - ev (quartic A B) (c + h * t)| ≤ 1 / 2 ^ 11 → R % 4294967296 + 25165824 ≤ Y / 67108864 ∧ Y / 67108864 ≤ R / 4294967296 + 25165824

theorem Ends.fail (A B c h lo hi) : Ends A B c h lo hi 0 := (absurd rfl ·)

theorem Ends.of (A B : ℕ) (c h : ℝ) (lo hi i j : ℕ) (q0 q1 q2 q3 q4 d F : ℝ) (hq : Fits (ev [q0, q1, q2, q3, q4]) (fun t => ev (quartic A B) (c + h * t)) d)
    (hF : Fall [q0, q1, q2, q3, q4] F) (a : 64 * lo ≤ i / 256) (b : j / 256 < 64 * hi) (lt : i < 4294967296)
    (e : i ≤ (q0 + q2 + q4 - (q1 + q3 + F + d + 1 / 2 ^ 11) - 2 ^ 17) * 2 ^ 14 ∧ (q0 + q2 + q4 + (q1 + q3 + F + d + 1 / 2 ^ 11) - 2 ^ 17) * 2 ^ 14 ≤ j) :
    Ends A B c h lo hi (4294967296 * (j / 256) + i / 256) := fun _ => ⟨by omega, by omega, fun t ht Y hY => by
  --> ⊢ (4294967296 * (j / 256) + i / 256) % 4294967296 + 25165824 ≤ Y / 67108864 ∧ Y / 67108864 ≤ (4294967296 * (j / 256) + i / 256) / 4294967296 + 25165824
  have ⟨t0, t1⟩ := abs_le.1 ht
  --> t0 : -1 ≤ t;  t1 : t ≤ 1
  have := And.intro (abs_le.1 (hY -ₐ hq t ht)) (And.intro (hF _ _ le_rfl t0 t1) (hF _ _ t0 t1 le_rfl))
  --> this : (-(1 / 2 ^ 11 + d) ≤ ↑Y / 2 ^ 32 - 2 ^ 18 - ev (quartic A B) (c + h * t) - (ev [q0, q1, q2, q3, q4] t - (fun t => ev (quartic A B) (c + h * t)) t) ∧ ↑Y / 2 ^ 32 - 2 ^ 18 - ev (quartic A B) (c + h * t) - (ev [q0, q1, q2, q3, q4] t - (fun t => ev (quartic A B) (c + h * t)) t) ≤ 1 / 2 ^ 11 + d) ∧ ev [q0, q1, q2, q3, q4] (-1) ≤ ev [q0, q1, q2, q3, q4] t + F ∧ ev [q0, q1, q2, q3, q4] t ≤ ev [q0, q1, q2, q3, q4] 1 + F
  simp only [ev] at this
  have : 262144 * i + 1688849860263936 ≤ Y ∧ Y ≤ 262144 * j + 1688849860263936 := by rify; /-> ⊢ 262144 * ↑i + 1688849860263936 ≤ ↑Y ∧ ↑Y ≤ 262144 * ↑j + 1688849860263936 -/ constructor <;> linarith only [this, e]
  clear * - this lt; omega⟩

structure Record where
  (tube : ℕ) (frame : Frame) (aim labels merit steep : ℕ) (e a da : ℝ) (g : List ℝ)

def Record.at (r : Record) : List ℝ := padd [2 ^ 16] (X.scale (1 - 2 * (r.aim % 2 : ℕ)) r.g)

theorem mono (g0 g1 g2 g3 g4 g5 g6 m2 m3 m4 m5 m6 : ℝ) (h : 2 * m2 + 3 * m3 + 4 * m4 + 5 * m5 + 6 * m6 ≤ g1) (h2 : |g2| ≤ m2) (h3 : |g3| ≤ m3) (h4 : |g4| ≤ m4) (h5 : |g5| ≤ m5) (h6 : |g6| ≤ m6) :
    Fall [g0, g1, g2, g3, g4, g5, g6] 0 := fun s t a l b => by
  --> ⊢ ev [g0, g1, g2, g3, g4, g5, g6] s ≤ ev [g0, g1, g2, g3, g4, g5, g6] t + 0
  have hs := abs_le.2 ⟨a, l.trans b⟩
  --> hs : |s| ≤ 1
  have ht k : |t ^ k| ≤ 1 := abs_pow t k ▸ pow_le_one₀ (abs_nonneg t) (abs_le.2 ⟨a.trans l, b⟩)
  have k5 := h5 +ₐ hs *ₐ h6
  --> k5 : |g5 + s * g6| ≤ m5 + 1 * m6
  have k4 := h4 +ₐ hs *ₐ k5
  --> k4 : |g4 + s * (g5 + s * g6)| ≤ m4 + 1 * (m5 + 1 * m6)
  have k3 := h3 +ₐ hs *ₐ k4
  --> k3 : |g3 + s * (g4 + s * (g5 + s * g6))| ≤ m3 + 1 * (m4 + 1 * (m5 + 1 * m6))
  have := mul_le_mul_of_nonneg_left (abs_le.1 (((hs +ₐ ht 1) *ₐ (h2 +ₐ hs *ₐ k3) +ₐ ht 2 *ₐ k3 +ₐ ht 3 *ₐ k4 +ₐ ht 4 *ₐ k5 +ₐ ht 5 *ₐ h6).trans
    (c := g1) (by linarith only [h]))).1 (sub_nonneg.2 l)
  --> this : (t - s) * -g1 ≤ (t - s) * ((s + t ^ 1) * (g2 + s * (g3 + s * (g4 + s * (g5 + s * g6)))) + t ^ 2 * (g3 + s * (g4 + s * (g5 + s * g6))) + t ^ 3 * (g4 + s * (g5 + s * g6)) + t ^ 4 * (g5 + s * g6) + t ^ 5 * g6)
  simp only [ev]; /-> ⊢ g0 + s * (g1 + s * (g2 + s * (g3 + s * (g4 + s * (g5 + s * (g6 + s * 0)))))) ≤ g0 + t * (g1 + t * (g2 + t * (g3 + t * (g4 + t * (g5 + t * (g6 + t * 0)))))) + 0 -/ linarith only [this]

def Gate (r : Record) (T : ℕ) (f : Frame) (p aim w : ℕ) (S0 S1 : ℝ) (z : List ℝ) (ok : ℕ) : Prop := ok = 1 →
  (r.tube = T ∧ r.aim = aim ∧ r.labels = p % 128 ∧ 128 ≤ p % 549755813888 ∧ 128 ≤ r.aim) ∧ r.frame = f ∧ Fall r.g 0 ∧
    Fits (ev r.at) (ip z) (r.e - (1048576 * (p / 549755813888 % 65536) / w + 2 : ℕ) / 2 ^ 20) ∧ S0 - 4 * zt ^ 7 ≤ r.da - r.a ∧ S1 - 4 * zt ^ 7 ≤ r.da + r.a

theorem Gate.fail (r T f p aim w S0 S1 z) : Gate r T f p aim w S0 S1 z 0 := (absurd · zero_ne_one)

theorem Gate.of (O : O0) (r : Record) (T : ℕ) (f : Frame) (p aim w : ℕ) (S0 S1 : ℝ) (z q : List ℝ) (d e C : ℝ) (h : Close r.at q e) (k : Fits (ip z) (ev q) d) (hf : r.frame = f)
    (he : e + d + (1048576 * (p / 549755813888 % 65536) / w + 2 : ℕ) / 2 ^ 20 ≤ r.e) (a : r.labels = p % 128 ∧ 128 ≤ p % 549755813888) (m : Fall r.g 0) (b : r.tube = T ∧ r.aim = aim ∧ 128 ≤ r.aim)
    (hS : S0 - C ≤ r.da - r.a ∧ S1 - C ≤ r.da + r.a ∧ C ≤ 4 * (784665932712496670 / 2 ^ 60) ^ 7) : Gate r T f p aim w S0 S1 z 1 := fun _ =>
  ⟨⟨b.1, b.2.1, a.1, a.2, b.2.2⟩, hf, m, fun s hs => bound (h s hs -ₐ k s hs), by
    --> ⊢ S0 - 4 * zt ^ 7 ≤ r.da - r.a ∧ S1 - 4 * zt ^ 7 ≤ r.da + r.a
    constructor <;> linarith only [hS, pow_le_pow_left₀ (by positivity) (zt_mem O.B.C.par).1 7]⟩

end
end Hen.O
end

section -- O.Table
/-! What the middle and top tables mean: `look_spec` and `top_spec`.  Owner: helper3. -/

namespace Hen.O
noncomputable section
open Numerics
open X (ev)
open D (ip basis dot qev)
open B (mix fdiv)

variable {σ : ℤ → Bool} {x : ℤ → ℝ} {n : ℤ} {A B X t r j d f : ℕ} {a b h : ℝ}

def stage (c d H : ℕ) : ℕ := c + 2147483648 * (524288 - d) + H * d

def horner (A B d : ℕ) : ℕ := stage (B / 8192 % 2251799813685248) d (stage (524288 * (B % 4294967296)) d (stage (A / 8192 % 2251799813685248) d
  (stage (524288 * (A % 4294967296)) d (65536 * (A % 65536)) / 1048576) / 1048576) / 1048576)

theorem horner_spec (hd : d ≤ 524288) : |horner A B d / 2 ^ 32 - 2 ^ 18 - ev (quartic A B) (d / 2 ^ 19)| ≤ 1 / 2 ^ 11 := by
  have step {c H : ℕ} {v : ℝ} (a : ℕ) (h : H < 4294967296 ∧ |H - v| ≤ 3) (e : c / 524288 = a ∧ a < 4294967296) :
      stage c d H < 4503599627370496 ∧ |stage c d H - (2 ^ 19 * a + 2 ^ 50 + d * (v - 2 ^ 31))| ≤ 2 ^ 21 := by
    refine ⟨by have := Nat.mul_le_mul_right d h.1.le; rw [stage]; omega, abs_le.2 ?_⟩
    --> ⊢ -2 ^ 21 ≤ … ∧ ↑(stage c d H) - (2 ^ 19 * ↑a + 2 ^ 50 + ↑d * (v - 2 ^ 31)) ≤ 2 ^ 21
    have : 524288 * a ≤ c ∧ c ≤ 524288 * a + 524288 := by omega
    push_cast [stage, hd]; rify at this hd
    --> this : 524288 * ↑a ≤ ↑c ∧ ↑c ≤ 524288 * ↑a + 524288;  hd : ↑d ≤ 524288
    --> ⊢ -2 ^ 21 ≤ ↑c + 2147483648 * (524288 - ↑d) + ↑H * ↑d - … ∧ ↑c + 2147483648 * (524288 - ↑d) + ↑H * ↑d - … ≤ 2 ^ 21
    constructor <;> linarith only [this, hd, Hen.B.abs_mul_le h.2 (abs_num d)]
  have cut {Y : ℕ} {v : ℝ} (h : Y < 4503599627370496 ∧ |Y - v| ≤ 2 ^ 21) : Y / 1048576 < 4294967296 ∧ |(Y / 1048576 : ℕ) - v / 2 ^ 20| ≤ 3 := by
    have := And.intro (fdiv Y 1048576) (abs_le.1 h.2)
    --> this : (↑1048576 * ↑(Y / 1048576) ≤ ↑Y ∧ ↑Y + 1 ≤ ↑1048576 * (↑(Y / 1048576) + 1)) ∧ -2 ^ 21 ≤ ↑Y - v ∧ ↑Y - v ≤ 2 ^ 21
    rw [abs_le]; push_cast at this
    --> this : (1048576 * ↑(Y / 1048576) ≤ ↑Y ∧ ↑Y + 1 ≤ 1048576 * (↑(Y / 1048576) + 1)) ∧ -2 ^ 21 ≤ ↑Y - v ∧ ↑Y - v ≤ 2 ^ 21
    --> ⊢ Y / 1048576 < 4294967296 ∧ -3 ≤ ↑(Y / 1048576) - v / 2 ^ 20 ∧ ↑(Y / 1048576) - v / 2 ^ 20 ≤ 3
    exact ⟨by omega, by constructor <;> linarith only [this]⟩
  have : |(horner A B d : ℝ) - _| ≤ _ := horner.eq_def A B d ▸ (step (B / 4294967296 % 4294967296) (cut (step (B % 4294967296) (cut (step (A / 4294967296 % 4294967296) (cut (step (A % 4294967296)
    (H := 65536 * (A % 65536)) (v := 65536 * (A % 65536 : ℕ)) (c := 524288 * (A % 4294967296)) ⟨by omega, by simp⟩ (by omega))) (c := A / 8192 % 2251799813685248) (by omega)))
    (c := 524288 * (B % 4294967296)) (by omega))) (c := B / 8192 % 2251799813685248) (by omega)).2
  --> this : |↑(horner A B d) - (2 ^ 19 * ↑(B / 4294967296 % 4294967296) + 2 ^ 50 + ↑d * ((2 ^ 19 * ↑(B % 4294967296) + 2 ^ 50 + ↑d * ((2 ^ 19 * ↑(A / 4294967296 % 4294967296) + 2 ^ 50 + ↑d * ((2 ^ 19 * ↑(A % 4294967296) + 2 ^ 50 + ↑d * (65536 * ↑(A % 65536) - 2 ^ 31)) / 2 ^ 20 - 2 ^ 31)) / 2 ^ 20 - 2 ^ 31)) / 2 ^ 20 - 2 ^ 31))| ≤ 2 ^ 21
  exact bound (this *ₐ abs_num (1 / 2 ^ 32)) (by simp only [quartic, upper, ev]; ring) (by norm_num)

theorem look_eq (e : X + o_mid (6 + 8 * (X / 524288)) = j) :
    o_look X = o_mid (4 + j / 524288) / 4294967296 + o_mid (4 + j / 524288) % 4294967296 * o_value (horner (o_mid (j / 524288)) (o_mid (2 + j / 524288)) (j % 524288)) / 4294967296 := by
  simp only [o_look, e, horner, stage, o_value, o_bent]

theorem exists_pair (p : -h ≤ a) (l : a ≤ b) (q : b ≤ h) : ∃ s t, -1 ≤ s ∧ s ≤ t ∧ t ≤ 1 ∧ a = s * h ∧ b = t * h := by
  have pos : 0 ≤ h := by linarith
  obtain ⟨s, hs, rfl⟩ := exists_unit (abs_le.2 ⟨p, l.trans q⟩)
  --> s : ℝ;  hs : |s| ≤ 1;  p : -h ≤ s * h;  l : s * h ≤ b
  --> ⊢ ∃ s_1 t, -1 ≤ s_1 ∧ s_1 ≤ t ∧ t ≤ 1 ∧ s * h = s_1 * h ∧ b = t * h
  obtain ⟨t, ht, rfl⟩ := exists_unit (abs_le.2 ⟨p.trans l, q⟩)
  --> t : ℝ;  ht : |t| ≤ 1;  q : t * h ≤ h;  l : s * h ≤ t * h
  --> ⊢ ∃ s_1 t_1, -1 ≤ s_1 ∧ s_1 ≤ t_1 ∧ t_1 ≤ 1 ∧ s * h = s_1 * h ∧ t * h = t_1 * h
  exact ⟨s, max s t, (abs_le.1 hs).1, le_max_left .., max_le (le_of_abs_le hs) (le_of_abs_le ht), rfl, by rw [max_mul_of_nonneg _ _ pos, max_eq_right l]⟩

theorem radii (h : j < 2 * o_n1) : o_radius (2 * j) + o_radius (2 * j + 1) ≤ 262144 := by
  have {p q} (e : q = p + 1 ∧ q % 2 = 1) : o_half p + o_half q ≤ 262144 := by rw [o_half, o_half, e.2, e.1, Nat.add_sub_cancel]; /-> ⊢ min (o_share p) (262144 - p % 2 * o_share (p - 1)) + min (o_share (p + 1)) (262144 - 1 * o_share p) ≤ 262144 -/ omega
  delta o_radius o_piece o_cell
  --> ⊢ o_half (min (2 * j) (2 * (2 * o_n1) - 1 - 2 * j)) + o_half (min (2 * j + 1) (2 * (2 * o_n1) - 1 - (2 * j + 1))) ≤ 262144
  exact (em (j < o_n1)).elim (fun _ => this (by omega)) fun _ => (add_comm ..).trans_le (this (by omega))

theorem layout (h : r / 2 < 2 * o_n1) : o_radius r ≤ o_wide r ∧ 2 * o_wide r = min (o_last r) (o_stop r) ∧ o_last r ≤ 524288 ∧ o_stop r ≤ 524288 ∧
    (r % 2 = 0 ∧ o_last r = 524288 ∧ o_stop r = 2 * o_radius r ∨ r % 2 = 1 ∧ o_stop r = 524288 ∧ o_last r + o_stop (r - 1) = 524288) := by
  have := radii h
  --> this : o_radius (2 * (r / 2)) + o_radius (2 * (r / 2) + 1) ≤ 262144
  obtain ⟨j, rfl | rfl⟩ := r.even_or_odd' <;> rw [show _ / 2 = j by omega] at this <;> simp only [o_wide, o_last, o_stop, Nat.add_sub_cancel,
    Nat.mul_mod_right, Nat.mul_add_mod, Nat.one_mod, one_ne_zero, zero_ne_one, if_true, if_false, true_and, false_and, or_false, false_or, and_true] <;> omega

theorem Fit.piece (h : Fit o_n1 (t / 2)) (O : O0) (k : o_lo o_n1 t ≤ r / 2 ∧ r / 2 < o_hi o_n1 t) : r / 2 < 2 * o_n1 ∧ o_piece r / 2 = o_cell o_n1 (r / 2) ∧
    min (2 * o_n1 - r) 1 = t % 2 ∧ (o_piece r + r + t) % 2 = 1 ∧ ∀ j < 7, o_knot0 (o_cell (14 * o_n1) (7 * r + j)) = o_image0 (o_piece r) (if t % 2 = 1 then j else 6 - j) := by
  have e := (h.cell O k).2.2.2
  --> e : if t % 2 = 1 then r / 2 < o_n1 ∧ o_cell o_n1 (r / 2) = r / 2 else ¬r / 2 < o_n1 ∧ o_cell o_n1 (r / 2) + r / 2 + 1 = 2 * o_n1
  delta o_piece o_cell o_knot0 at *
  --> ⊢ r / 2 < 2 * o_n1 ∧ min r (2 * (2 * o_n1) - 1 - r) / 2 = min (r / 2) (2 * o_n1 - 1 - r / 2) ∧ min (2 * o_n1 - r) 1 = t % 2 ∧ (min r (2 * (2 * o_n1) - 1 - r) + r + t) % 2 = 1 ∧ ∀ j < 7, o_image0 (min (7 * r + j) (2 * (14 * o_n1) - 1 - (7 * r + j)) / 7) (min (7 * r + j) (2 * (14 * o_n1) - 1 - (7 * r + j)) % 7) = o_image0 (min r (2 * (2 * o_n1) - 1 - r)) (if t % 2 = 1 then j else 6 - j)
  split_ifs at e ⊢ <;> exact ⟨by omega, by omega, by omega, by omega, fun j _ => congrArg₂ _ (by omega) (by omega)⟩

/-- The position within the cell of the record `r`. -/
def frac (t r : ℕ) (a : ℝ) : ℝ := (spot o_n1 t a - (r / 2 : ℕ)) * 2 ^ 19

theorem At.jump (h : At o_n1 (t / 2) σ x n) (O : O0) (k : o_lo o_n1 t ≤ r / 2 ∧ r / 2 < o_hi o_n1 t) (ne : o_target r / 2 ≠ 0) (hB : o_B r ≠ 0)
    (l : o_stop r - 2 * o_radius r ≤ frac t r (x n)) (m : frac t r (x n) ≤ f) (hf : f ≤ o_stop r) (hd : d + o_stop r = f + o_last r) :
    ∃ y i, At o_n0 (o_target r / 2) σ y i ∧ spot o_n0 (o_target r) (y i) ≤ horner (o_A r) (o_B r) d / 2 ^ 32 - 3 * 2 ^ 17 ∧
      ∀ V : ℕ, goal 0 σ y i (o_target r % 2) - 268435456 ≤ V → 2 ^ 32 * goal 0 σ x n (t % 2) ≤ 2 ^ 32 * o_S r + o_factor r * V := by
  obtain ⟨lt, p1, p2, p3, p4⟩ := h.piece O k
  --> lt : r / 2 < 2 * o_n1;  p1 : o_piece r / 2 = o_cell o_n1 (r / 2);  p2 : min (2 * o_n1 - r) 1 = t % 2
  --> p3 : (o_piece r + r + t) % 2 = 1
  --> p4 : ∀ j < 7, o_knot0 (o_cell (14 * o_n1) (7 * r + j)) = o_image0 (o_piece r) (if t % 2 = 1 then j else 6 - j)
  have L := layout lt
  --> L : o_radius r ≤ o_wide r ∧ 2 * o_wide r = min (o_last r) (o_stop r) ∧ o_last r ≤ 524288 ∧ o_stop r ≤ 524288 ∧ (r % 2 = 0 ∧ o_last r = 524288 ∧ o_stop r = 2 * o_radius r ∨ r % 2 = 1 ∧ o_stop r = 524288 ∧ o_last r + o_stop (r - 1) = 524288)
  obtain ⟨L1, L2, L3⟩ : o_radius r ≤ o_last r ∧ 2 * o_radius r ≤ o_stop r ∧ o_stop r ≤ 524288 := by clear * - L; omega
  rify at hf hd L2 L3
  --> hf : ↑f ≤ ↑(o_stop r);  hd : ↑d + ↑(o_stop r) = ↑f + ↑(o_last r)
  --> L2 : 2 * ↑(o_radius r) ≤ ↑(o_stop r);  L3 : ↑(o_stop r) ≤ 524288
  obtain ⟨s, u, s0, su, u1, es, eu⟩ := exists_pair (h := o_radius r) (by linarith only [l]) (sub_le_sub_right m (o_stop r - o_radius r)) (by linarith only [hf])
  --> s u : ℝ;  s0 : -1 ≤ s;  su : s ≤ u;  u1 : u ≤ 1
  --> es : frac t r (x n) - (↑(o_stop r) - ↑(o_radius r)) = s * ↑(o_radius r)
  --> eu : ↑f - (↑(o_stop r) - ↑(o_radius r)) = u * ↑(o_radius r)
  have hs : |s| ≤ 1 := abs_le.2 ⟨s0, su.trans u1⟩
  have fr : o_from (o_piece r) + 2 * o_radius r ≤ 524288 ∧ if t % 2 = 1 then o_from (o_piece r) + 2 * o_radius r = o_stop r else o_from (o_piece r) + o_stop r = 524288 := by
    rw [o_from, ← o_radius]; clear * - L p3
    --> ⊢ o_piece r % 2 * (524288 - 2 * o_radius r) + 2 * o_radius r ≤ 524288 ∧ if t % 2 = 1 then o_piece r % 2 * (524288 - 2 * o_radius r) + 2 * o_radius r = o_stop r else o_piece r % 2 * (524288 - 2 * o_radius r) + o_stop r = 524288
    rcases (o_piece r).mod_two_eq_zero_or_one with e | e <;> rw [e] <;> split_ifs <;> omega
  have on : On (o_piece r / 2) (mix (((if t % 2 = 1 then s else -s) + 1) / 2) (o_from (o_piece r)) (o_from (o_piece r) + 2 * o_radius r : ℕ)) σ x n := by
    convert h.on O k (φ := frac t r (x n)) (by rw [frac]; ring) (by constructor <;> linarith only [l, m, hf, L2, L3]) using 1
    --> ⊢ mix … ↑(o_from (o_piece r)) … = if t % 2 = 1 then frac t r (x n) else 2 ^ 19 - frac t r (x n)
    have := fr.2
    --> this : if t % 2 = 1 then o_from (o_piece r) + 2 * o_radius r = o_stop r else o_from (o_piece r) + o_stop r = 524288
    rw [mix]; /-> ⊢ (1 - ((if t % 2 = 1 then s else -s) + 1) / 2) * ↑(o_from (o_piece r)) + ((if t % 2 = 1 then s else -s) + 1) / 2 * … = … -/ split_ifs at this ⊢ <;> rify at this ⊢ <;> linarith only [this, es]
  obtain ⟨t1, t2⟩ : o_target r / 2 = o_aim0 (o_piece r) / 128 ∧ o_target r % 2 = (t % 2 + o_aim0 (o_piece r) % 2) % 2 := by rw [o_target, p2]; clear * -; /-> ⊢ (o_aim0 (o_piece r) / 128 * 2 + (o_aim0 (o_piece r) + t % 2) % 2) / 2 = o_aim0 (o_piece r) / 128 ∧ (o_aim0 (o_piece r) / 128 * 2 + (o_aim0 (o_piece r) + t % 2) % 2) % 2 = … -/ omega
  have nz : o_plan0 (o_piece r) % 549755813888 ≠ 0 := fun e => ne (by rw [t1, o_aim0, if_pos e])
  have seed p j (l : j < 4) : o_seed (4 * p + j) ≤ if j % 2 = 0 then 4611686018427387903 else 144115188075855871 := by
    rw [o_seed, o_sow, show (4 * p + j) % 2 = j % 2 by clear * -; omega]; /-> ⊢ (if j % 2 = 0 then ((o_end ((4 * p + j) / 4) ((4 * p + j) / 2 % 2 * 2) + o_end ((4 * p + j) / 4) ((4 * p + j) / 2 % 2 * 2 + 1)) / 5 * 3 - 461168601842738790) % 4611686018427387904 else (o_end ((4 * p + j) / 4) ((4 * p + j) / 2 % 2 * 2 + 1) + 360287970189639680 - o_end ((4 * p + j) / 4) ((4 * p + j) / 2 % 2 * 2)) / 5 % 144115188075855872) ≤ … -/ split_ifs <;> exact Nat.le_sub_one_of_lt (Nat.mod_lt _ (by decide))
  have plan := o_plan0.eq_def (o_piece r)
  --> plan : o_plan0 (o_piece r) = if o_band (o_piece r / 2) = 0 then 0 else o_useful (o_piece r) (o_launch0 (o_half (o_piece r)) (o_word (o_piece r / 2)) (o_end (o_piece r) 0) (o_end (o_piece r) 1) (o_end (o_piece r) 2) (o_end (o_piece r) 3) (o_h (o_piece r / 2)) (o_seed (4 * o_piece r + 0)) (o_seed (4 * o_piece r + 1)) (o_seed (4 * o_piece r + 2)) (o_seed (4 * o_piece r + 3)))
  rw [if_neg (on.band O).1, o_useful, if_neg fun c => nz (by rw [o_plan0, o_useful, if_pos c, ite_self])] at plan
  --> plan : o_plan0 (o_piece r) = o_launch0 (o_half (o_piece r)) (o_word (o_piece r / 2)) (o_end (o_piece r) 0) (o_end (o_piece r) 1) (o_end (o_piece r) 2) (o_end (o_piece r) 3) (o_h (o_piece r / 2)) (o_seed (4 * o_piece r + 0)) (o_seed (4 * o_piece r + 1)) (o_seed (4 * o_piece r + 2)) (o_seed (4 * o_piece r + 3))
  obtain ⟨i, y, tr, a1, a2, hy, near⟩ := Plan.land O (plan ▸ o_launch0.spec O _ _ _ _ _ _ _ _ _ _ _ (seed _ 0 (by decide)) (seed _ 1 (by decide)) (seed _ 2 (by decide)) (seed _ 3 (by decide)) :)
    nz ((o_aim0.eq_def _).trans (if_neg nz)) (by clear * - ne t1; omega) (s := if t % 2 = 1 then s else -s) (by split_ifs <;> simpa) h.lab.shadow on.key (by
      --> ⊢ strip (o_end (o_piece r) 0) (o_end (o_piece r) 1) (o_end (o_piece r) 2) (o_end (o_piece r) 3) (↑(o_h (o_piece r / 2)) / 2 ^ 60) (if t % 2 = 1 then s else -s) (x n) (x (n - 1))
      have := (on.strip O).imp_right (· (le_self_add.trans fr.1) fr.1)
      --> this : V.enc (x n) = mix (((if t % 2 = 1 then s else -s) + 1) / 2) ↑(o_x (o_piece r / 2) (o_from (o_piece r))) ↑(o_x (o_piece r / 2) (o_from (o_piece r) + 2 * o_radius r)) ∧ |V.enc (x (n - 1)) - mix (((if t % 2 = 1 then s else -s) + 1) / 2) ↑(o_y (o_piece r / 2) (o_from (o_piece r))) ↑(o_y (o_piece r / 2) (o_from (o_piece r) + 2 * o_radius r))| ≤ ↑(o_h (o_piece r / 2))
      simpa only [strip, o_end, o_radius, Nat.reduceLT, Nat.reduceMod, Nat.reduceMul, if_true, if_false, zero_mul, add_zero, div_mul_cancel₀ _ (show (2 : ℝ) ^ 60 ≠ 0 by simp)])
  --> i : ℕ;  y : ℤ → ℝ;  tr : o_plan0 (o_piece r) % 549755813888 = trail σ n i
  --> a1 : o_aim0 (o_piece r) / 2 % 64 = i;  a2 : o_aim0 (o_piece r) % 2 = ones σ n i % 2
  --> hy : At (o_opt 0) (o_aim0 (o_piece r) / 128) σ y (n + ↑i)
  have small j : o_image0 (o_piece r) j ≤ 2199023255551 := (o_image0.eq_def ..).trans_le (knot_spec O hy.1 ..).1
  simp only [← o_image0.eq_def, ← t1] at hy near
  --> hy : At (o_opt 0) (o_target r / 2) σ y (n + ↑i)
  --> near : ∀ c ∈ Set.Icc 0 1, |cell (o_target r / 2) (y (n + ↑i)) - ip (List.map (fun j => (↑(o_image0 (o_piece r) j) + c) / 2 ^ 24) seven) (if t % 2 = 1 then s else -s)| ≤ ↑(o_plan0 (o_piece r) / 549755813888 % 65536) * (1 / 2 ^ 23) * 2 ^ 32 / ↑(o_width (o_target r / 2)) + 10 / 2 ^ 24
  have view j (l : j < 7) : o_view r j = if o_target r % 2 = 1 then o_image0 (o_piece r) (if t % 2 = 1 then j else 6 - j) else 2199023255551 - o_image0 (o_piece r) (if t % 2 = 1 then j else 6 - j) := by
    rw [o_view, p4 j l, b_dist]; generalize (if t % 2 = 1 then j else 6 - j) = j
    --> l : j✝ < 7
    --> ⊢ max (o_image0 (o_piece r) j) (2199023255551 * (1 - o_target r % 2)) - min (o_image0 (o_piece r) j) (2199023255551 * (1 - o_target r % 2)) = if o_target r % 2 = 1 then o_image0 (o_piece r) j else 2199023255551 - o_image0 (o_piece r) j
    have := small j
    --> this : o_image0 (o_piece r) j ≤ 2199023255551
    clear * - this; split_ifs <;> omega
  have v j (l : j < 7 := by decide) : o_view r j ≤ 2199023255551 := view j l ▸ iteInduction (motive := (· ≤ _)) (fun _ => small _) fun _ => Nat.sub_le ..
  refine ⟨y, _, hy, ?_, fun V hV => ?_⟩
  --> ⊢ spot o_n0 (o_target r) (y (n + ↑i)) ≤ ↑(horner (o_A r) (o_B r) d) / 2 ^ 32 - 3 * 2 ^ 17
  · have lift := (o_B.eq_def r ▸ o_lift.spec O _ (o_last r - o_radius r) (o_radius r) _ _ _ _ _ _ _ _ ((Nat.sub_le ..).trans L.2.2.1) (by clear * - L; /-> ⊢ o_radius r ≤ 262144 -/ omega)
      (v 0) (v 1) (v 2) (v 3) (v 4) (v 5) (v 6) :) hB s u s0 su u1
    have H := (abs_le.1 (horner_spec (A := o_A r) (B := o_B r) (d := d) (le_trans (by rify; linarith only [hd, hf]) L.2.2.1))).1
    --> H : -(1 / 2 ^ 11) ≤ ↑(horner (o_A r) (o_B r) d) / 2 ^ 32 - 2 ^ 18 - ev (quartic (o_A r) (o_B r)) (↑d / 2 ^ 19)
    rw [show _ + _ * u = (d : ℝ) / 2 ^ 19 by rw [Nat.cast_sub L1]; linarith only [hd, eu]] at lift
    --> lift : ip [↑(o_view r 0) / 2 ^ 24, ↑(o_view r 1) / 2 ^ 24, ↑(o_view r 2) / 2 ^ 24, ↑(o_view r 3) / 2 ^ 24, ↑(o_view r 4) / 2 ^ 24, ↑(o_view r 5) / 2 ^ 24, ↑(o_view r 6) / 2 ^ 24] s + ↑(16777216 * o_shift o_n0 (o_target r) + o_plan0 (o_piece r) / 549755813888 % 65536 * 8589934592 / o_width (o_target r / 2) + 12) / 2 ^ 24 + 1 / 2 ^ 11 - 2 ^ 17 ≤ ev (quartic (o_A r) (o_B r)) (↑d / 2 ^ 19)
    have e := (Nat.lt_floor_add_one ((o_plan0 (o_piece r) / 549755813888 % 65536 * 8589934592 : ℕ) / o_width (o_target r / 2) : ℝ)).le
    --> e : ↑(o_plan0 (o_piece r) / 549755813888 % 65536 * 8589934592) / ↑(o_width (o_target r / 2)) ≤ ↑⌊↑(o_plan0 (o_piece r) / 549755813888 % 65536 * 8589934592) / ↑(o_width (o_target r / 2))⌋₊ + 1
    rw [Nat.floor_div_eq_div] at e
    --> e : … ≤ ↑(… * 8589934592 / o_width (o_target r / 2)) + 1
    replace near := abs_le.1 (near (if o_target r % 2 = 1 then 0 else 1) (by split_ifs <;> simp))
    rw [hy.spot O]
    --> ⊢ (↑(o_shift o_n0 (o_target r)) - 2 ^ 18 + if o_target r % 2 = 1 then cell (o_target r / 2) (y (n + ↑i)) else 2 ^ 17 - cell (o_target r / 2) (y (n + ↑i))) ≤ …
    simp only [view, Nat.reduceLT, seven, List.map] at lift near
    generalize o_image0 (o_piece r) = K, ev _ _ = Q at small lift near H
    --> K : ℕ → ℕ;  Q : ℝ;  small : ∀ (j : ℕ), K j ≤ 2199023255551
    --> H : -(1 / 2 ^ 11) ≤ ↑(horner (o_A r) (o_B r) d) / 2 ^ 32 - 2 ^ 18 - Q
    clear * - lift near H e small
    split_ifs at lift near ⊢ <;> simp only [ip, basis, dot, qev] at lift near <;> push_cast [small, div_eq_mul_inv _ (o_width _ : ℝ)] at lift near e <;> linarith only [lift, near, H, e]
  --> V : ℕ;  hV : goal 0 σ y (n + ↑i) (o_target r % 2) - 268435456 ≤ ↑V
  have S := sum_spec O (on.state O) (t.mod_lt two_pos) i.zero_le 2449958197289549824
  --> S : 2 ^ 60 * (tail σ n (t % 2) 0 - tail σ n (t % 2) i) + zt ^ i * ↑2449958197289549824 ≤ ↑(o_sum (trail σ n i) (o_state (o_owner (o_piece r / 2 / 32))) (t % 2) 0 2449958197289549824)
  have z := (z_spec O (a1 ▸ Nat.mod_lt _ (by decide))).1
  --> z : 2 ^ 60 * zt ^ i ≤ ↑(o_z i)
  rw [t2, a2, Nat.add_mod_mod, goal, if_pos rfl] at hV
  --> hV : (val σ (n + ↑i) ((t % 2 + ones σ n i) % 2) + 17 / 8) * 2 ^ 30 - 268435456 ≤ ↑V
  rw [tail_zero (t.mod_lt two_pos), tail, Nat.div_div_eq_div_mul] at S
  --> S : 2 ^ 60 * (val σ n (t % 2) + 4 - zt ^ i * (val σ (n + ↑i) ((t % 2 + ones σ n i) % 2) + 4)) + zt ^ i * ↑2449958197289549824 ≤ ↑(o_sum (trail σ n i) (o_state (o_owner (o_piece r / (2 * 32)))) (t % 2) 0 2449958197289549824)
  delta o_S o_factor; rw [goal, if_pos rfl, a1, tr, p2]
  --> ⊢ 2 ^ 32 * ((val σ n (t % 2) + 17 / 8) * 2 ^ 30) ≤ 2 ^ 32 * ↑(o_sum (trail σ n i) (o_state (o_owner (o_piece r / 64))) (t % 2) 0 2449958197289549824 / 1073741824 - 2013265919) + ↑(o_z i / 268435456 + 1) * ↑V
  generalize o_sum _ _ _ _ _ = T at S ⊢
  --> T : ℕ
  --> S : 2 ^ 60 * (val σ n (t % 2) + 4 - zt ^ i * (val σ (n + ↑i) ((t % 2 + ones σ n i) % 2) + 4)) + zt ^ i * ↑2449958197289549824 ≤ ↑T
  --> ⊢ … ≤ 2 ^ 32 * ↑(T / 1073741824 - 2013265919) + ↑(o_z i / 268435456 + 1) * ↑V
  have d := And.intro (fdiv T 1073741824).2 (le_cast_sub (i := T / 1073741824) (j := 2013265919) le_rfl)
  --> hd : ↑d✝ + ↑(o_stop r) = ↑f + ↑(o_last r)
  --> d : ↑T + 1 ≤ ↑1073741824 * (↑(T / 1073741824) + 1) ∧ ↑(T / 1073741824) - ↑2013265919 ≤ ↑(T / 1073741824 - 2013265919)
  have := And.intro (mul_le_mul_of_nonneg_right (z.trans ((le_add_of_nonneg_right zero_le_one).trans (fdiv _ 268435456).2)) V.cast_nonneg)
    (mul_le_mul_of_nonneg_left hV (pow_pos (zt_pos O.B.C.par) i).le)
  --> this : 2 ^ 60 * zt ^ i * ↑V ≤ ↑268435456 * (↑(o_z i / 268435456) + 1) * ↑V ∧ zt ^ i * ((val σ (n + ↑i) ((t % 2 + ones σ n i) % 2) + 17 / 8) * 2 ^ 30 - 268435456) ≤ zt ^ i * ↑V
  push_cast at d this S ⊢; /-> S : … + zt ^ i * 2449958197289549824 ≤ ↑T;  d : ↑T + 1 ≤ 1073741824 * (↑(T / 1073741824) + 1) ∧ ↑(T / 1073741824) - 2013265919 ≤ ↑(T / 1073741824 - 2013265919);  this : 2 ^ 60 * zt ^ i * ↑V ≤ 268435456 * (↑(o_z i / 268435456) + 1) * ↑V ∧ …  ⊢ … ≤ … + (↑(o_z i / 268435456) + 1) * ↑V -/ linarith only [d, this, S]

theorem At.piece (h : At o_n1 (t / 2) σ x n) (O : O0) (k : o_lo o_n1 t ≤ r / 2 ∧ r / 2 < o_hi o_n1 t) (hf : f ≤ o_stop r) (hd : d + o_stop r = f + o_last r) :
    ∃ V ≤ o_factor r * o_value (horner (o_A r) (o_B r) d), (o_range r % 4294967296 ≠ 0 → o_factor r < 4294967296 ∧ 4294967296 * (o_range r % 4294967296) ≤ V) ∧
      (o_stop r - 2 * o_radius r ≤ frac t r (x n) → frac t r (x n) ≤ f →
        ∃ G : ℕ, 2 ^ 32 * goal 0 σ x n (t % 2) ≤ G ∧ G ≤ 4294967296 * (o_range r / 4294967296) ∧ (o_range r % 4294967296 ≠ 0 → G ≤ 4294967296 * o_S r + V)) := by
  have L := layout (h.toFit.piece O k).1
  --> L : o_radius r ≤ o_wide r ∧ 2 * o_wide r = min (o_last r) (o_stop r) ∧ o_last r ≤ 524288 ∧ o_stop r ≤ 524288 ∧ (r % 2 = 0 ∧ o_last r = 524288 ∧ o_stop r = 2 * o_radius r ∨ r % 2 = 1 ∧ o_stop r = 524288 ∧ o_last r + o_stop (r - 1) = 524288)
  have e := o_range.eq_def r
  extract_lets T R least at e
  --> T R least : ℕ
  --> e : o_range r = if R = 0 ∨ least = 0 then 4294967296 * o_upto 0 o_n1 (r / 2) (o_stop r - 2 * o_radius r) (o_stop r) else 4294967296 * (o_S r + o_factor r * o_ref 0 (R / 4294967296) / 4294967296 + 1) + least
  subst T
  generalize o_range r = W at e
  --> W : ℕ
  --> e : W = if R = 0 ∨ least = 0 then 4294967296 * o_upto 0 o_n1 (r / 2) (o_stop r - 2 * o_radius r) (o_stop r) else 4294967296 * (o_S r + o_factor r * o_ref 0 (R / 4294967296) / 4294967296 + 1) + least
  --> ⊢ ∃ V ≤ …, (W % 4294967296 ≠ 0 → o_factor r < 4294967296 ∧ 4294967296 * (W % 4294967296) ≤ V) ∧ (… → frac t r (x n) ≤ ↑f → ∃ G, 2 ^ 32 * goal 0 σ x n (t % 2) ≤ ↑G ∧ G ≤ 4294967296 * (W / 4294967296) ∧ (W % 4294967296 ≠ 0 → G ≤ 4294967296 * o_S r + V))
  split_ifs at e with c
  --> c : R = 0 ∨ least = 0
  --> e : W = 4294967296 * o_upto 0 o_n1 (r / 2) (o_stop r - 2 * o_radius r) (o_stop r)
  · refine ⟨0, Nat.zero_le _, by clear * - e; omega, fun a b => ⟨W, ?_, by clear * - e; /-> ⊢ W ≤ 4294967296 * (W / 4294967296) ∧ (W % 4294967296 ≠ 0 → W ≤ 4294967296 * o_S r + 0) -/ omega⟩⟩
    --> a : ↑(o_stop r) - 2 * ↑(o_radius r) ≤ frac t r (x n);  b : frac t r (x n) ≤ ↑f
    --> ⊢ 2 ^ 32 * goal 0 σ x n (t % 2) ≤ ↑W
    rw [frac] at a b
    --> a : ↑(o_stop r) - 2 * ↑(o_radius r) ≤ (spot o_n1 t (x n) - ↑(r / 2)) * 2 ^ 19
    --> b : (spot o_n1 t (x n) - ↑(r / 2)) * 2 ^ 19 ≤ ↑f
    have := h.upto O k (c := 0) (f := o_stop r - 2 * o_radius r) (by
      --> ⊢ ↑(r / 2) + ↑(o_stop r - 2 * o_radius r) / 2 ^ 19 ≤ spot o_n1 t (x n) ∧ spot o_n1 t (x n) ≤ ↑(r / 2) + ↑(o_stop r) / 2 ^ 19
      rify [show 2 * o_radius r ≤ o_stop r by clear * - L; omega] at hf ⊢; constructor <;> linarith only [a, b, hf]) L.2.2.2.1
    --> this : goal 0 σ x n (t % 2) ≤ ↑(o_upto 0 o_n1 (r / 2) (o_stop r - 2 * o_radius r) (o_stop r))
    push_cast [e]; /-> ⊢ 2 ^ 32 * goal 0 σ x n (t % 2) ≤ 4294967296 * ↑(o_upto 0 o_n1 (r / 2) (o_stop r - 2 * o_radius r) (o_stop r)) -/ linarith only [this]
  --> c : ¬(R = 0 ∨ least = 0)
  --> e : W = 4294967296 * (o_S r + o_factor r * o_ref 0 (R / 4294967296) / 4294967296 + 1) + least
  obtain ⟨⟨ne, lt, le, hB, fac⟩, nz⟩ := ite_ne_right_iff.1 (not_or.1 c).1
  --> nz : o_ends (o_A r) (o_B r) (o_last r - o_wide r) (o_wide r) (o_lo o_n0 (o_target r)) (o_hi o_n0 (o_target r)) ≠ 0
  --> ne : o_target r / 2 ≠ 0;  lt : o_target r / 2 < o_tubes
  --> le : 32 * o_first (o_target r / 2 + 1) ≤ o_n0;  hB : o_B r ≠ 0;  fac : o_factor r < 4294967296
  obtain ⟨lo, hi, mem⟩ := o_ends.spec O _ _ _ _ _ _ ((Nat.sub_le ..).trans L.2.2.1) (by clear * - L; omega) nz
  --> lo : 64 * o_lo o_n0 (o_target r) ≤ o_ends (o_A r) (o_B r) (o_last r - o_wide r) (o_wide r) (o_lo o_n0 (o_target r)) (o_hi o_n0 (o_target r)) % 4294967296
  --> hi : o_ends (o_A r) (o_B r) (o_last r - o_wide r) (o_wide r) (o_lo o_n0 (o_target r)) (o_hi o_n0 (o_target r)) / 4294967296 < 64 * o_hi o_n0 (o_target r)
  obtain ⟨w, w'⟩ : o_wide r ≤ o_last r ∧ d ≤ o_last r ∧ o_last r ≤ d + 2 * o_wide r := by clear * - L hf hd; omega
  obtain ⟨u, hu, eu⟩ := exists_unit (a := d + o_wide r - o_last r) (h := o_wide r) (abs_le.2 (by rify at w'; /-> w' : ↑d ≤ ↑(o_last r) ∧ ↑(o_last r) ≤ ↑d + 2 * ↑(o_wide r)  ⊢ -↑(o_wide r) ≤ ↑d + ↑(o_wide r) - ↑(o_last r) ∧ ↑d + ↑(o_wide r) - ↑(o_last r) ≤ ↑(o_wide r) -/ constructor <;> linarith only [w']))
  --> u : ℝ;  hu : |u| ≤ 1;  eu : ↑d + ↑(o_wide r) - ↑(o_last r) = u * ↑(o_wide r)
  replace mem := mem u hu _ (by convert horner_spec (w'.1.trans L.2.2.1) using 4; rw [Nat.cast_sub w]; /-> ⊢ (↑(o_last r) - ↑(o_wide r)) / 2 ^ 19 + ↑(o_wide r) / 2 ^ 19 * u = ↑d / 2 ^ 19 -/ linarith only [eu])
  --> mem : o_ends (o_A r) (o_B r) (o_last r - o_wide r) (o_wide r) (o_lo o_n0 (o_target r)) (o_hi o_n0 (o_target r)) % 4294967296 + 25165824 ≤ horner (o_A r) (o_B r) d / 67108864 ∧ horner (o_A r) (o_B r) d / 67108864 ≤ o_ends (o_A r) (o_B r) (o_last r - o_wide r) (o_wide r) (o_lo o_n0 (o_target r)) (o_hi o_n0 (o_target r)) / 4294967296 + 25165824
  have jump a b := h.jump O k ne hB a b hf hd
  --> jump : ↑(o_stop r) - 2 * ↑(o_radius r) ≤ frac t r (x n) → frac t r (x n) ≤ ↑f → ∃ y i, At o_n0 (o_target r / 2) σ y i ∧ spot o_n0 (o_target r) (y i) ≤ ↑(horner (o_A r) (o_B r) d) / 2 ^ 32 - 3 * 2 ^ 17 ∧ ∀ (V : ℕ), goal 0 σ y i (o_target r % 2) - 268435456 ≤ ↑V → 2 ^ 32 * goal 0 σ x n (t % 2) ≤ 2 ^ 32 * ↑(o_S r) + ↑(o_factor r) * ↑V
  rw [← show R = _ from if_pos ⟨ne, lt, le, hB, fac⟩] at lo hi mem
  --> lo : 64 * o_lo o_n0 (o_target r) ≤ R % 4294967296;  hi : R / 4294967296 < 64 * o_hi o_n0 (o_target r)
  --> mem : R % 4294967296 + 25165824 ≤ horner (o_A r) (o_B r) d / 67108864 ∧ horner (o_A r) (o_B r) d / 67108864 ≤ R / 4294967296 + 25165824
  have hl : least ≤ _ ∧ least ≤ 4294967295 := le_min_iff.1 le_rfl
  --> hl : least ≤ o_factor r * o_ref 0 (R % 4294967296) / 4294967296 ∧ least ≤ 4294967295
  clear_value least R
  generalize horner _ _ _ = Y at mem jump
  --> Y : ℕ;  mem : R % 4294967296 + 25165824 ≤ Y / 67108864 ∧ Y / 67108864 ≤ R / 4294967296 + 25165824
  --> jump : … → frac t r (x n) ≤ ↑f → ∃ y i, At o_n0 (o_target r / 2) σ y i ∧ spot o_n0 (o_target r) (y i) ≤ ↑Y / 2 ^ 32 - 3 * 2 ^ 17 ∧ …
  --> ⊢ ∃ V ≤ o_factor r * o_value Y, …
  clear * - O e lo hi mem jump hl ne lt le fac
  obtain ⟨j, hj⟩ := Nat.exists_eq_add_of_le' (le_add_self.trans mem.1)
  --> j : ℕ;  hj : Y / 67108864 = j + 25165824
  have mono {i j} a b c := Nat.mul_le_mul_left (o_factor r) (Fit.mono (c := 0) (i := i) (j := j) ⟨⟨ne, lt⟩, le⟩ O a b c)
  --> mono : ∀ {i j : ℕ}, 64 * o_lo o_n0 (o_target r) ≤ i → i ≤ j → j < 64 * o_hi o_n0 (o_target r) → o_factor r * o_ref 0 i ≤ o_factor r * o_ref 0 j
  have m := And.intro (mono (j := j) lo (by omega) (by omega)) (mono (i := j) (by omega) (by omega) hi)
  --> m : o_factor r * o_ref 0 (R % 4294967296) ≤ o_factor r * o_ref 0 j ∧ o_factor r * o_ref 0 j ≤ o_factor r * o_ref 0 (R / 4294967296)
  refine ⟨_, Nat.mul_le_mul_left _ (value_ge hj), by omega, fun a b => ⟨4294967296 * o_S r + o_factor r * o_ref 0 j, ?_, by omega⟩⟩
  --> a : ↑(o_stop r) - 2 * ↑(o_radius r) ≤ frac t r (x n);  b : frac t r (x n) ≤ ↑f
  --> ⊢ 2 ^ 32 * goal 0 σ x n (t % 2) ≤ ↑(4294967296 * o_S r + o_factor r * o_ref 0 j)
  obtain ⟨y, i, hy, p, q⟩ := jump a b
  --> y : ℤ → ℝ;  i : ℤ;  hy : At o_n0 (o_target r / 2) σ y i
  --> p : spot o_n0 (o_target r) (y i) ≤ ↑Y / 2 ^ 32 - 3 * 2 ^ 17
  --> q : ∀ (V : ℕ), goal 0 σ y i (o_target r % 2) - 268435456 ≤ ↑V → 2 ^ 32 * goal 0 σ x n (t % 2) ≤ 2 ^ 32 * ↑(o_S r) + ↑(o_factor r) * ↑V
  have := hy.ref O (j := j) (by omega) (by have := hj ▸ (fdiv Y 67108864).2; push_cast at this; linarith only [this, p]) 0
  --> this : goal 0 σ y i (o_target r % 2) - ↑((1 - 0) * 268435456) ≤ ↑(o_ref 0 j)
  push_cast at this ⊢; /-> this : goal 0 σ y i (o_target r % 2) - 268435456 ≤ ↑(o_ref 0 j)  ⊢ 2 ^ 32 * goal 0 σ x n (t % 2) ≤ 4294967296 * ↑(o_S r) + ↑(o_factor r) * ↑(o_ref 0 j) -/ linarith only [q _ this]

theorem At.before (h : At o_n1 (t / 2) σ x n) (O : O0) (l : 2 * o_lo o_n1 t ≤ r) (k : r / 2 < o_hi o_n1 t) (m : frac t r (x n) < o_stop r - 2 * o_radius r) :
    goal 0 σ x n (t % 2) ≤ o_before r := by
  induction r, l using Nat.le_induction with
  --> k : 2 * o_lo o_n1 t / 2 < o_hi o_n1 t
  --> m : frac t (2 * o_lo o_n1 t) (x n) < ↑(o_stop (2 * o_lo o_n1 t)) - 2 * ↑(o_radius (2 * o_lo o_n1 t))
  --> ⊢ goal 0 σ x n (t % 2) ≤ ↑(o_before (2 * o_lo o_n1 t))
  | base => simp [frac, o_stop] at m; /-> m : (spot o_n1 t (x n) - ↑(o_lo o_n1 t)) * 2 ^ 19 < 0 -/ linarith only [m, h.range O]
  | succ r l ih =>
    --> ih : r / 2 < o_hi o_n1 t → frac t r (x n) < ↑(o_stop r) - 2 * ↑(o_radius r) → goal 0 σ x n (t % 2) ≤ ↑(o_before r)
    --> k : (r + 1) / 2 < o_hi o_n1 t;  m : frac t (r + 1) (x n) < ↑(o_stop (r + 1)) - 2 * ↑(o_radius (r + 1))
    --> ⊢ goal 0 σ x n (t % 2) ≤ ↑(o_before (r + 1))
    have k0 : o_lo o_n1 t ≤ r / 2 ∧ r / 2 < o_hi o_n1 t := by omega
    rw [o_before, if_neg r.succ_ne_zero, (h.cell O ⟨by omega, k⟩).2.1, if_neg (by omega), Nat.add_sub_cancel, Nat.cast_max, Nat.cast_max]
    --> ⊢ goal 0 σ x n (t % 2) ≤ max (max ↑(o_before r) ↑(o_range r / 4294967296)) ↑((r + 1) % 2 * o_gap ((r + 1) / 2))
    obtain a | a := lt_or_ge (frac t r (x n)) (o_stop r - 2 * o_radius r)
    --> a : frac t r (x n) < ↑(o_stop r) - 2 * ↑(o_radius r)
    · exact le_max_of_le_left (le_max_of_le_left (ih k0.2 a))
    --> a : ↑(o_stop r) - 2 * ↑(o_radius r) ≤ frac t r (x n)
    obtain b | b := le_or_gt (frac t r (x n)) (o_stop r)
    --> b : frac t r (x n) ≤ ↑(o_stop r)
    · obtain ⟨_, -, -, p⟩ := h.piece O k0 le_rfl (add_comm ..)
      --> p : ↑(o_stop r) - 2 * ↑(o_radius r) ≤ frac t r (x n) → frac t r (x n) ≤ ↑(o_stop r) → ∃ G, 2 ^ 32 * goal 0 σ x n (t % 2) ≤ ↑G ∧ G ≤ 4294967296 * (o_range r / 4294967296) ∧ (o_range r % 4294967296 ≠ 0 → G ≤ 4294967296 * o_S r + w✝)
      obtain ⟨G, p, q, -⟩ := p a b
      --> G : ℕ;  p : 2 ^ 32 * goal 0 σ x n (t % 2) ≤ ↑G;  q : G ≤ 4294967296 * (o_range r / 4294967296)
      generalize o_range r / _ = R at q
      --> R : ℕ;  q : G ≤ 4294967296 * R
      --> ⊢ goal 0 σ x n (t % 2) ≤ max (max ↑(o_before r) ↑R) ↑((r + 1) % 2 * o_gap ((r + 1) / 2))
      exact le_max_of_le_left (le_max_of_le_right (by rify at q; /-> q : ↑G ≤ 4294967296 * ↑R  ⊢ goal 0 σ x n (t % 2) ≤ ↑R -/ linarith only [p, q]))
    --> b : ↑(o_stop r) < frac t r (x n)
    have R := radii (h.toFit.piece O k0).1
    --> R : o_radius (2 * (r / 2)) + o_radius (2 * (r / 2) + 1) ≤ 262144
    obtain ⟨j, rfl | rfl⟩ := r.even_or_odd' <;> simp only [frac, o_stop, add_assoc, Nat.mul_add_div two_pos, Nat.mul_add_mod, Nat.mul_mod_right, Nat.mul_div_right _ two_pos,
      Nat.reduceAdd, Nat.reduceDiv, Nat.reduceMod, if_true, if_false, one_ne_zero, add_zero, one_mul, o_gap] at m b R k0 ⊢ <;> push_cast at m b
    --> j : ℕ;  l : 2 * o_lo o_n1 t ≤ 2 * j
    --> ih : 2 * j / 2 < o_hi o_n1 t → frac t (2 * j) (x n) < ↑(o_stop (2 * j)) - 2 * ↑(o_radius (2 * j)) → goal 0 σ x n (t % 2) ≤ ↑(o_before (2 * j))
    --> k : (2 * j + 1) / 2 < o_hi o_n1 t
    --> a : ↑(o_stop (2 * j)) - 2 * ↑(o_radius (2 * j)) ≤ frac t (2 * j) (x n)
    --> m : (spot o_n1 t (x n) - ↑j) * 2 ^ 19 < 524288 - 2 * ↑(o_radius (2 * j + 1))
    --> R : o_radius (2 * j) + o_radius (2 * j + 1) ≤ 262144;  k0 : o_lo o_n1 t ≤ j ∧ j < o_hi o_n1 t
    --> b : 2 * ↑(o_radius (2 * j)) < (spot o_n1 t (x n) - ↑j) * 2 ^ 19
    --> ⊢ goal 0 σ x n (t % 2) ≤ max (max ↑(o_before (2 * j)) ↑(o_range (2 * j) / 4294967296)) ↑(if o_radius (2 * j) + o_radius (2 * j + 1) = 262144 then 0 else o_upto 0 o_n1 j (2 * o_radius (2 * j)) (524288 - 2 * o_radius (2 * j + 1)))
    · rw [if_neg fun e => by rify at e; /-> e : ↑(o_radius (2 * j)) + ↑(o_radius (2 * j + 1)) = 262144  ⊢ False -/ linarith only [e, m, b]]
      --> ⊢ goal 0 σ x n (t % 2) ≤ max … ↑(o_upto 0 o_n1 j (2 * o_radius (2 * j)) (524288 - 2 * o_radius (2 * j + 1)))
      exact le_max_of_le_right (h.upto O k0 (by push_cast [show 2 * o_radius (2 * j + 1) ≤ 524288 by omega]; constructor <;> linarith only [m, b]) (Nat.sub_le ..))
    --> j : ℕ;  l : 2 * o_lo o_n1 t ≤ 2 * j + 1
    --> ih : (2 * j + 1) / 2 < o_hi o_n1 t → frac t (2 * j + 1) (x n) < ↑(o_stop (2 * j + 1)) - 2 * ↑(o_radius (2 * j + 1)) → goal 0 σ x n (t % 2) ≤ ↑(o_before (2 * j + 1))
    --> k : (2 * j + 1 + 1) / 2 < o_hi o_n1 t
    --> a : ↑(o_stop (2 * j + 1)) - 2 * ↑(o_radius (2 * j + 1)) ≤ frac t (2 * j + 1) (x n)
    --> b : 524288 < (spot o_n1 t (x n) - ↑j) * 2 ^ 19;  R : o_radius (2 * j) + o_radius (2 * j + 1) ≤ 262144
    --> k0 : o_lo o_n1 t ≤ j ∧ j < o_hi o_n1 t
    --> m : (spot o_n1 t (x n) - (↑j + 1)) * 2 ^ 19 < 2 * ↑(o_radius (2 * j + 2)) - 2 * ↑(o_radius (2 * j + 2))
    --> ⊢ goal 0 σ x n (t % 2) ≤ max (max ↑(o_before (2 * j + 1)) ↑(o_range (2 * j + 1) / 4294967296)) ↑(0 * if o_radius (2 * (j + 1)) + o_radius (2 * (j + 1) + 1) = 262144 then 0 else o_upto 0 o_n1 (j + 1) (2 * o_radius (2 * (j + 1))) (524288 - 2 * o_radius (2 * (j + 1) + 1)))
    · linarith only [m, b]

theorem look_spec (O : O0) (h : At o_n1 (t / 2) σ x n) (l : spot o_n1 t (x n) ≤ X / 2 ^ 19) (hi : X / 524288 < o_hi o_n1 t) : val σ n (t % 2) + 17 / 8 ≤ (o_look X + 1) / 2 ^ 30 := by
  suffices ∃ G : ℕ, 2 ^ 32 * goal 0 σ x n (t % 2) ≤ G ∧ G ≤ 4294967296 * (o_look X + 1) by
    --> this : ∃ G, 2 ^ 32 * goal 0 σ x n (t % 2) ≤ ↑G ∧ G ≤ 4294967296 * (o_look X + 1)
    obtain ⟨G, a, b⟩ := this
    --> G : ℕ;  a : 2 ^ 32 * goal 0 σ x n (t % 2) ≤ ↑G;  b : G ≤ 4294967296 * (o_look X + 1)
    rw [goal, if_pos rfl] at a; rify at b; /-> a : 2 ^ 32 * ((val σ n (t % 2) + 17 / 8) * 2 ^ 30) ≤ ↑G;  b : ↑G ≤ 4294967296 * (↑(o_look X) + 1) -/ linarith only [a, b]
  have lo : o_lo o_n1 t ≤ X / 524288 := (Nat.le_div_iff_mul_le (by decide)).2 (by rify; /-> ⊢ ↑(o_lo o_n1 t) * 524288 ≤ ↑X -/ linarith only [l, h.range O])
  have mid i r c (e : i = 8 * (r / 2) + 7 + r % 2 + 2 * c ∧ c < 3) : o_mid i = o_field r c := by
    simp only [o_mid]; clear * - e; /-> ⊢ (if 6 ≤ (i + 1) % 8 then 524288 * (7 * ((i - 6) / 8) + 8) - o_stop (2 * ((i - 6) / 8)) else o_field (2 * ((i - 6) / 8) + (i + 1) % 8 % 2) ((i + 1) % 8 / 2)) = o_field r c -/ exact (if_neg (by omega)).trans (congrArg₂ _ (by omega) (by omega))
  obtain ⟨j, f, hf, rfl⟩ : ∃ j, ∃ f < 524288, 524288 * j + f = X := ⟨_, _, X.mod_lt (by decide), X.div_add_mod _⟩
  --> ⊢ ∃ G, 2 ^ 32 * goal 0 σ x n (t % 2) ≤ ↑G ∧ G ≤ 4294967296 * (o_look (524288 * j + f) + 1)
  have ej : (524288 * j + f) / 524288 = j := by omega
  have first : o_mid (6 + 8 * j) = 524288 * (7 * j + 8) - o_stop (2 * j) := by
    simp only [o_mid]; /-> ⊢ (if 6 ≤ (6 + 8 * j + 1) % 8 then 524288 * (7 * ((6 + 8 * j - 6) / 8) + 8) - o_stop (2 * ((6 + 8 * j - 6) / 8)) else o_field (2 * ((6 + 8 * j - 6) / 8) + (6 + 8 * j + 1) % 8 % 2) ((6 + 8 * j + 1) % 8 / 2)) = … -/ rw [if_pos (by omega), show (6 + 8 * j - 6) / 8 = j by omega]
  rw [look_eq rfl]
  rw [ej] at lo hi ⊢
  --> hi : j < o_hi o_n1 t;  lo : o_lo o_n1 t ≤ j
  --> ⊢ ∃ G, 2 ^ 32 * goal 0 σ x n (t % 2) ≤ ↑G ∧ G ≤ 4294967296 * (o_mid (4 + (524288 * j + f + o_mid (6 + 8 * j)) / 524288) / 4294967296 + o_mid (4 + (524288 * j + f + o_mid (6 + 8 * j)) / 524288) % 4294967296 * o_value (horner (o_mid ((524288 * j + f + o_mid (6 + 8 * j)) / 524288)) (o_mid (2 + (524288 * j + f + o_mid (6 + 8 * j)) / 524288)) ((524288 * j + f + o_mid (6 + 8 * j)) % 524288)) / 4294967296 + 1)
  obtain ⟨r, rfl, c⟩ : ∃ r, r / 2 = j ∧ (r % 2 = 0 ↔ f < o_stop (2 * j)) := ⟨2 * j + min (f + 1 - o_stop (2 * j)) 1, by clear * -; /-> ⊢ (2 * j + min (f + 1 - o_stop (2 * j)) 1) / 2 = j ∧ ((2 * j + min (f + 1 - o_stop (2 * j)) 1) % 2 = 0 ↔ f < o_stop (2 * j)) -/ omega⟩
  generalize eJ : _ + f + _ = J
  --> J : ℕ;  eJ : 524288 * (r / 2) + f + o_mid (6 + 8 * (r / 2)) = J
  --> ⊢ ∃ G, 2 ^ 32 * goal 0 σ x n (t % 2) ≤ ↑G ∧ G ≤ 4294967296 * (o_mid (4 + J / 524288) / 4294967296 + o_mid (4 + J / 524288) % 4294967296 * o_value (horner (o_mid (J / 524288)) (o_mid (2 + J / 524288)) (J % 524288)) / 4294967296 + 1)
  obtain ⟨a, b, e⟩ : f ≤ o_stop r ∧ J % 524288 + o_stop r = f + o_last r ∧ J / 524288 = 8 * (r / 2) + 7 + r % 2 := by
    obtain ⟨-, -, -, s, L | L⟩ := layout (h.toFit.piece O ⟨lo, hi⟩).1 <;> clear * - s L eJ c first hf
    --> s : o_stop r ≤ 524288;  L : r % 2 = 0 ∧ o_last r = 524288 ∧ o_stop r = 2 * o_radius r
    · rw [show 2 * (r / 2) = r by omega] at c first; /-> first : o_mid (6 + 8 * (r / 2)) = 524288 * (7 * (r / 2) + 8) - o_stop r;  c : r % 2 = 0 ↔ f < o_stop r -/ omega
    --> s : o_stop r ≤ 524288;  L : r % 2 = 1 ∧ o_stop r = 524288 ∧ o_last r + o_stop (r - 1) = 524288
    · rw [show 2 * (r / 2) = r - 1 by omega] at c first; /-> first : o_mid (6 + 8 * (r / 2)) = 524288 * (7 * (r / 2) + 8) - o_stop (r - 1);  c : r % 2 = 0 ↔ f < o_stop (r - 1) -/ omega
  obtain ⟨V, hV, p, q⟩ := h.piece O ⟨lo, hi⟩ a b
  --> V : ℕ;  hV : V ≤ o_factor r * o_value (horner (o_A r) (o_B r) (J % 524288))
  --> p : o_range r % 4294967296 ≠ 0 → o_factor r < 4294967296 ∧ 4294967296 * (o_range r % 4294967296) ≤ V
  --> q : ↑(o_stop r) - 2 * ↑(o_radius r) ≤ frac t r (x n) → frac t r (x n) ≤ ↑f → ∃ G, 2 ^ 32 * goal 0 σ x n (t % 2) ≤ ↑G ∧ G ≤ 4294967296 * (o_range r / 4294967296) ∧ (o_range r % 4294967296 ≠ 0 → G ≤ 4294967296 * o_S r + V)
  obtain ⟨G, g, k⟩ : ∃ G : ℕ, 2 ^ 32 * goal 0 σ x n (t % 2) ≤ G ∧ (G = 4294967296 * o_before r ∨ G ≤ 4294967296 * (o_range r / 4294967296) ∧ (o_range r % 4294967296 ≠ 0 → G ≤ 4294967296 * o_S r + V)) :=
    (le_or_gt _ _).elim (fun m => (q m (by push_cast at l; rw [frac]; linarith only [l])).imp fun _ => .imp_right .inr)
      fun m => ⟨_, by push_cast; linarith only [h.before O (by omega) hi m], .inl rfl⟩
  refine ⟨G, g, ?_⟩
  --> ⊢ G ≤ 4294967296 * (o_mid (4 + J / 524288) / 4294967296 + o_mid (4 + J / 524288) % 4294967296 * o_value (horner (o_mid (J / 524288)) (o_mid (2 + J / 524288)) (J % 524288)) / 4294967296 + 1)
  clear * - e hV p k mid
  rw [mid (4 + _) r 2 (by omega), mid (2 + _) r 1 (by omega), mid _ r 0 (by omega)]
  --> ⊢ G ≤ 4294967296 * (o_field r 2 / 4294967296 + o_field r 2 % 4294967296 * o_value (horner (o_field r 0) (o_field r 1) (J % 524288)) / 4294967296 + 1)
  by_cases z : o_range r % 4294967296 = 0 <;> simp only [o_field, z, if_true, if_false, Nat.reduceEqDiff]
  --> z : o_range r % 4294967296 = 0
  --> ⊢ G ≤ 4294967296 * (4294967296 * max (o_before r) (o_range r / 4294967296) / 4294967296 + 4294967296 * max (o_before r) (o_range r / 4294967296) % 4294967296 * o_value (horner 9223372039002292224 2305843011361177600 (J % 524288)) / 4294967296 + 1)
  · omega
  --> z : ¬o_range r % 4294967296 = 0
  --> ⊢ G ≤ 4294967296 * ((4294967296 * max (o_S r) (o_before r - o_range r % 4294967296) + o_factor r) / 4294967296 + (4294967296 * max (o_S r) (o_before r - o_range r % 4294967296) + o_factor r) % 4294967296 * o_value (horner (o_A r) (o_B r) (J % 524288)) / 4294967296 + 1)
  · rw [Nat.mul_add_mod, Nat.mod_eq_of_lt (p z).1]; /-> ⊢ G ≤ 4294967296 * (… + o_factor r * … / 4294967296 + 1) -/ omega

theorem roof_spec (O : O0) (h : At o_n0 (t / 2) σ x n) (l : (2 * (t % 2 : ℕ) - 1) * ((x n + 2) * 2 ^ 32 - X) ≤ 0) : val σ n (t % 2) + 4 ≤ o_roof t X / 2 ^ 12 := by
  delta o_roof; extract_lets J
  --> J : ℕ
  --> ⊢ val σ n (t % 2) + 4 ≤ ↑(o_value (67108864 * min (max J (64 * o_lo o_n0 t)) (64 * o_hi o_n0 t - 1) + 1688849860263936) / 262144 + 8705) / 2 ^ 12
  have a : 64 * spot o_n0 t (x n) - 1 ≤ J := le_cast_sub (by
    --> ⊢ 64 * spot o_n0 t (x n) - 1 ≤ ↑(64 * o_shift o_n0 t + if t % 2 = 1 then 64 * X / o_width (t / 2) else 8388608 - 64 * X / o_width (t / 2)) - ↑16777216
    have w := h.wide O
    --> w : 0 < ↑(o_width (t / 2))
    have d := fdiv (64 * X) _ (Nat.cast_pos.1 w)
    --> d : ↑(o_width (t / 2)) * ↑(64 * X / o_width (t / 2)) ≤ ↑(64 * X) ∧ ↑(64 * X) + 1 ≤ ↑(o_width (t / 2)) * (↑(64 * X / o_width (t / 2)) + 1)
    generalize 64 * X / _ = Q at d
    --> Q : ℕ;  d : ↑(o_width (t / 2)) * ↑Q ≤ ↑(64 * X) ∧ ↑(64 * X) + 1 ≤ ↑(o_width (t / 2)) * (↑Q + 1)
    --> ⊢ 64 * spot o_n0 t (x n) - 1 ≤ ↑(64 * o_shift o_n0 t + if t % 2 = 1 then Q else 8388608 - Q) - ↑16777216
    rw [h.spot O]
    --> ⊢ 64 * (↑(o_shift o_n0 t) - 2 ^ 18 + if t % 2 = 1 then cell (t / 2) (x n) else 2 ^ 17 - cell (t / 2) (x n)) - 1 ≤ …
    rcases t.mod_two_eq_zero_or_one with c | c <;> simp only [c, zero_ne_one, if_true, if_false] at l ⊢ <;> push_cast at l d ⊢
    --> c : t % 2 = 0;  l : (2 * 0 - 1) * ((x n + 2) * 2 ^ 32 - ↑X) ≤ 0
    --> d : ↑(o_width (t / 2)) * ↑Q ≤ 64 * ↑X ∧ 64 * ↑X + 1 ≤ ↑(o_width (t / 2)) * (↑Q + 1)
    --> ⊢ 64 * (↑(o_shift o_n0 t) - 2 ^ 18 + (2 ^ 17 - cell (t / 2) (x n))) - 1 ≤ 64 * ↑(o_shift o_n0 t) + ↑(8388608 - Q) - 16777216
    · have := And.intro (show Q / 64 ≤ cell _ (x n) from (le_div_iff₀ w).2 (by linarith only [l, d])) (le_cast_sub (i := 8388608) (j := Q) le_rfl)
      --> this : ↑Q / 64 ≤ cell (t / 2) (x n) ∧ ↑8388608 - ↑Q ≤ ↑(8388608 - Q)
      push_cast at this; /-> this : ↑Q / 64 ≤ cell (t / 2) (x n) ∧ 8388608 - ↑Q ≤ ↑(8388608 - Q) -/ linarith only [this]
    --> c : t % 2 = 1;  l : (2 * 1 - 1) * ((x n + 2) * 2 ^ 32 - ↑X) ≤ 0
    --> d : ↑(o_width (t / 2)) * ↑Q ≤ 64 * ↑X ∧ 64 * ↑X + 1 ≤ ↑(o_width (t / 2)) * (↑Q + 1)
    --> ⊢ 64 * (↑(o_shift o_n0 t) - 2 ^ 18 + cell (t / 2) (x n)) - 1 ≤ 64 * ↑(o_shift o_n0 t) + ↑Q - 16777216
    · linarith only [show cell _ (x n) ≤ (Q + 1) / 64 from (div_le_iff₀ w).2 (by linarith only [l, d])])
  clear_value J
  have p : o_lo o_n0 t < o_hi o_n0 t := by have := And.intro (h.ok O).2.2.2 (h.ends O); split_ifs at this <;> omega
  generalize e : min (max J _) _ = j
  --> j : ℕ;  e : min (max J (64 * o_lo o_n0 t)) (64 * o_hi o_n0 t - 1) = j
  --> ⊢ val σ n (t % 2) + 4 ≤ ↑(o_value (67108864 * j + 1688849860263936) / 262144 + 8705) / 2 ^ 12
  have b := h.ref O (j := j) (by omega) (by obtain c | c := (by omega : J ≤ j ∨ 64 * o_hi o_n0 t ≤ j + 1) <;> rify at c <;> linarith only [a, c, h.range O]) 0
  --> b : goal 0 σ x n (t % 2) - ↑((1 - 0) * 268435456) ≤ ↑(o_ref 0 j)
  have v := value_ge (Y := 67108864 * j + 1688849860263936) (j := j) (by clear * -; /-> ⊢ (67108864 * j + 1688849860263936) / 67108864 = j + 25165824 -/ omega)
  --> v : o_ref 0 j ≤ o_value (67108864 * j + 1688849860263936)
  generalize o_value _ = V at v
  --> V : ℕ;  v : o_ref 0 j ≤ V  ⊢ val σ n (t % 2) + 4 ≤ ↑(V / 262144 + 8705) / 2 ^ 12
  have d := (fdiv V 262144).2
  --> d : ↑V + 1 ≤ ↑262144 * (↑(V / 262144) + 1)
  rify at v; push_cast [goal] at b d ⊢; /-> d : ↑V + 1 ≤ 262144 * (↑(V / 262144) + 1);  v : ↑(o_ref 0 j) ≤ ↑V;  b : (val σ n (t % 2) + 17 / 8) * 2 ^ 30 - 268435456 ≤ ↑(o_ref 0 j)  ⊢ val σ n (t % 2) + 4 ≤ (↑(V / 262144) + 8705) / 2 ^ 12 -/ linarith only [v, b, d]

def Good (r : Record) : Prop := ∀ ⦃σ y n s q j⦄, |s| ≤ 1 → Shadow σ y n → In r.tube σ n → r.frame.Has s (y n) (y (n - 1)) → CSt 4 σ n q → j < 2 →
  ∃ x m, At o_n1 (r.aim / 128) σ x m ∧ Fall r.g 0 ∧ |cell (r.aim / 128) (x m) - ev r.at s| ≤ r.e ∧
    val σ n j + 4 ≤ o_head (256 * q + 2 * r.labels + j) / 2 ^ 60 + (2 * j - 1) * r.a + r.da + zt ^ (r.aim / 2 % 64) * val σ m ((r.aim + j) % 2)

theorem good (O : O0) {r T f p aim S0 S1 S2 S3 S4} (e : aim = o_aim (p % 549755813888) 1 (o_key T % 64) (o_key T / 64) 0 0)
    (g : Gate r T f p aim (o_width (aim / 128)) (o_sum (p % 549755813888) (o_state T) 0 7 4611686018427387904 / 2 ^ 60) (o_sum (p % 549755813888) (o_state T) 1 7 4611686018427387904 / 2 ^ 60)
      (seven.map fun j => o_knot p aim j S0 S1 S2 S3 S4 / 2 ^ 24) 1)
    (h : Plan f.Has (1 / 2 ^ 32) (o_key T % 64) (o_key T / 64) (seven.map (o_place · 0 S0 S1 0 % 4611686018427387904)) (seven.map fun j => o_place j (b_dist j 3 * b_dist j 3) S2 S3 S4 % 4611686018427387904) p) :
    Good r := fun σ y n s q j hs o i m hq hj => by
  --> ⊢ ∃ x m, At o_n1 (r.aim / 128) σ x m ∧ Fall r.g 0 ∧ |cell (r.aim / 128) (x m) - ev r.at s| ≤ r.e ∧ val σ n j + 4 ≤ ↑(o_head (256 * q + 2 * r.labels + j)) / 2 ^ 60 + (2 * ↑j - 1) * r.a + r.da + zt ^ (r.aim / 2 % 64) * val σ m ((r.aim + j) % 2)
  obtain ⟨⟨rfl, rfl, lab, long, ge⟩, rfl, rises, fit, sums⟩ := g rfl
  --> e : r.aim = o_aim (p % 549755813888) 1 (o_key r.tube % 64) (o_key r.tube / 64) 0 0
  --> lab : r.labels = p % 128;  long : 128 ≤ p % 549755813888;  ge : 128 ≤ r.aim
  --> h : Plan r.frame.Has (1 / 2 ^ 32) (o_key r.tube % 64) (o_key r.tube / 64) … … p
  --> g : Gate r r.tube r.frame p r.aim (o_width (r.aim / 128)) (↑(o_sum (p % 549755813888) (o_state r.tube) 0 7 4611686018427387904) / 2 ^ 60) (↑(o_sum (p % 549755813888) (o_state r.tube) 1 7 4611686018427387904) / 2 ^ 60) (List.map (fun j => ↑(o_knot p r.aim j S0 S1 S2 S3 S4) / 2 ^ 24) seven) 1
  --> rises : Fall r.g 0
  --> fit : D.Fits (ev r.at) (ip (List.map (fun j => ↑(o_knot p r.aim j S0 S1 S2 S3 S4) / 2 ^ 24) seven)) (r.e - ↑(1048576 * (p / 549755813888 % 65536) / o_width (r.aim / 128) + 2) / 2 ^ 20)
  --> sums : ↑(o_sum (p % 549755813888) (o_state r.tube) 0 7 4611686018427387904) / 2 ^ 60 - 4 * zt ^ 7 ≤ r.da - r.a ∧ ↑(o_sum (p % 549755813888) (o_state r.tube) 1 7 4611686018427387904) / 2 ^ 60 - 4 * zt ^ 7 ≤ r.da + r.a
  obtain ⟨k, x, tr, a1, a2, hx, near⟩ := h.land O (by omega) e ge hs o i.key m
  --> k : ℕ;  x : ℤ → ℝ;  tr : p % 549755813888 = trail σ n k;  a1 : r.aim / 2 % 64 = k
  --> a2 : r.aim % 2 = ones σ n k % 2;  hx : At (o_opt 1) (r.aim / 128) σ x (n + ↑k)
  --> near : ∀ c ∈ Set.Icc 0 1, |cell (r.aim / 128) (x (n + ↑k)) - ip (List.map (fun j => (↑(o_knot p r.aim j S0 S1 S2 S3 S4) + c) / 2 ^ 24) seven) s| ≤ ↑(p / 549755813888 % 65536) * (1 / 2 ^ 32) * 2 ^ 32 / ↑(o_width (r.aim / 128)) + 10 / 2 ^ 24
  refine ⟨x, _, hx, rises, bound (near 0 (by simp) -ₐ fit s hs) (by simp only [add_zero]; ring) ?_, ?_⟩
  --> ⊢ ↑(p / 549755813888 % 65536) * (1 / 2 ^ 32) * 2 ^ 32 / ↑(o_width (r.aim / 128)) + 10 / 2 ^ 24 + (r.e - ↑(1048576 * (p / 549755813888 % 65536) / o_width (r.aim / 128) + 2) / 2 ^ 20) ≤ r.e
  · have e := Nat.lt_floor_add_one ((1048576 * (p / 549755813888 % 65536) : ℕ) / o_width (r.aim / 128) : ℝ)
    --> e : ↑(1048576 * (p / 549755813888 % 65536)) / ↑(o_width (r.aim / 128)) < ↑⌊↑(1048576 * (p / 549755813888 % 65536)) / ↑(o_width (r.aim / 128))⌋₊ + 1
    rw [Nat.floor_div_eq_div] at e
    --> e : … < ↑(1048576 * (p / 549755813888 % 65536) / o_width (r.aim / 128)) + 1
    push_cast at e ⊢; simp only [div_eq_mul_inv _ (o_width _ : ℝ)] at e ⊢; /-> e : 1048576 * ↑(p / 549755813888 % 65536) * (↑(o_width (r.aim / 128)))⁻¹ < …  ⊢ … * (↑(o_width (r.aim / 128)))⁻¹ + 10 / 2 ^ 24 + (r.e - (↑(… / o_width (r.aim / 128)) + 2) / 2 ^ 20) ≤ r.e -/ linarith only [e]
  --> ⊢ val σ n j + 4 ≤ … + zt ^ (r.aim / 2 % 64) * val σ (n + ↑k) ((r.aim + j) % 2)
  have k7 : 6 < k := (Nat.pow_lt_pow_iff_right one_lt_two).1 (by have := trail_mem σ n k; /-> this : 2 ^ k ≤ trail σ n k ∧ trail σ n k < 2 * 2 ^ k  ⊢ 2 ^ 6 < 2 ^ k -/ omega)
  have head j : ∀ n k, j ≤ k → trail σ n k % 2 ^ j + 2 ^ j = trail σ n j := by
    induction j with
    --> hj : j < 2  ⊢ ∀ (n : ℤ) (k : ℕ), 0 ≤ k → trail σ n k % 2 ^ 0 + 2 ^ 0 = trail σ n 0
    | zero => simp [trail, Nat.mod_one]
    | succ j ih =>
      --> ih : ∀ (n : ℤ) (k : ℕ), j ≤ k → trail σ n k % 2 ^ j + 2 ^ j = trail σ n j
      --> ⊢ ∀ (n : ℤ) (k : ℕ), j + 1 ≤ k → trail σ n k % 2 ^ (j + 1) + 2 ^ (j + 1) = trail σ n (j + 1)
      rintro n (_ | k) l; /-> o : Shadow σ y n✝;  i : In r.tube σ n✝;  m : r.frame.Has s (y n✝) (y (n✝ - 1));  hq : CSt 4 σ n✝ q;  tr : p % 549755813888 = trail σ n✝ k;  a2 : r.aim % 2 = ones σ n✝ k % 2;  hx : At (o_opt 1) (r.aim / 128) σ x (n✝ + ↑k);  near : ∀ c ∈ Set.Icc 0 1, |cell (r.aim / 128) (x (n✝ + ↑k)) - …| ≤ …;  l : j + 1 ≤ 0  ⊢ trail σ n 0 % 2 ^ (j + 1) + 2 ^ (j + 1) = trail σ n (j + 1) -/ cases l
      --> o : Shadow σ y n✝;  i : In r.tube σ n✝;  m : r.frame.Has s (y n✝) (y (n✝ - 1));  hq : CSt 4 σ n✝ q
      --> tr : p % 549755813888 = trail σ n✝ k✝;  a1 : r.aim / 2 % 64 = k✝;  a2 : r.aim % 2 = ones σ n✝ k✝ % 2
      --> hx : At (o_opt 1) (r.aim / 128) σ x (n✝ + ↑k✝)
      --> near : ∀ c ∈ Set.Icc 0 1, |cell (r.aim / 128) (x (n✝ + ↑k✝)) - …| ≤ …;  k7 : 6 < k✝
      --> l : j + 1 ≤ k + 1  ⊢ trail σ n (k + 1) % 2 ^ (j + 1) + 2 ^ (j + 1) = trail σ n (j + 1)
      rw [pow_succ', Nat.mod_mul, trail.eq_2 σ n j, ← ih _ k (by omega)]; simp only [trail_succ]; /-> ⊢ (σ n).toNat + 2 * (trail σ (n + 1) k % 2 ^ j) + 2 * 2 ^ j = (σ n).toNat + 2 * (trail σ (n + 1) k % 2 ^ j + 2 ^ j) -/ ring
  replace head := head 7 n k k7
  --> head : trail σ n k % 2 ^ 7 + 2 ^ 7 = trail σ n 7
  have a := And.intro (sum_spec O hq hj (Nat.zero_le 7) 4611686018427387904) (sum_spec O (i.state O) hj k7 4611686018427387904)
  --> a : 2 ^ 60 * (tail σ n j 0 - tail σ n j 7) + zt ^ 7 * ↑4611686018427387904 ≤ ↑(o_sum (trail σ n 7) q j 0 4611686018427387904) ∧ 2 ^ 60 * (tail σ n j (Nat.succ 6) - tail σ n j k) + zt ^ k * ↑4611686018427387904 ≤ ↑(o_sum (trail σ n k) (o_state r.tube) j (Nat.succ 6) 4611686018427387904)
  rw [tail_zero hj, tail.eq_def σ n j k] at a
  --> a : 2 ^ 60 * (val σ n j + 4 - tail σ n j 7) + zt ^ 7 * ↑4611686018427387904 ≤ … ∧ 2 ^ 60 * (tail σ n j (Nat.succ 6) - zt ^ k * (val σ (n + ↑k) ((j + ones σ n k) % 2) + 4)) + zt ^ k * ↑4611686018427387904 ≤ …
  rw [tr] at sums
  --> sums : ↑(o_sum (trail σ n k) (o_state r.tube) 0 7 4611686018427387904) / 2 ^ 60 - 4 * zt ^ 7 ≤ r.da - r.a ∧ ↑(o_sum (trail σ n k) (o_state r.tube) 1 7 4611686018427387904) / 2 ^ 60 - 4 * zt ^ 7 ≤ r.da + r.a
  clear * - a sums head lab tr a1 a2 hj
  rw [o_head, a1, show _ % 128 + 128 = trail σ n 7 by omega, show _ / 256 = q by omega, show (_ + j) % 2 = j by omega, show (r.aim + j) % 2 = (j + ones σ n k) % 2 by omega]
  --> ⊢ val σ n j + 4 ≤ ↑(o_sum (trail σ n 7) q j 0 4611686018427387904) / 2 ^ 60 + (2 * ↑j - 1) * r.a + r.da + zt ^ k * val σ (n + ↑k) ((j + ones σ n k) % 2)
  interval_cases j <;> push_cast at a ⊢ <;> linarith only [a, sums]

theorem top_spec (O : O0) (i a0 a1 a2 a3 a4 a5 a6 a7 : ℕ) (h : a0 = 8 * i + 6 ∧ a1 = 8 * i + 7 ∧ a2 = 8 * i + 8 ∧ a3 = 8 * i + 9 ∧ a4 = 8 * i + 10 ∧ a5 = 8 * i + 11 ∧ a6 = 8 * i + 12 ∧ a7 = 8 * i + 13) :
    Good (record (o_top a0) (o_top a1) (o_top a2) (o_top a3) (o_top a4) (o_top a5) (o_top a6) (o_top a7)) := by
  have e j : (8 * i + (j + 6) - 6) / 8 = i + j / 8 ∧ (8 * i + (j + 6) + 2) % 8 = j % 8 := by clear h; omega
  have k j : (9 * i + j) / 9 = i + j / 9 := Nat.mul_add_div (by decide) ..
  simp only [h, o_top, o_record, e 0, e 1, e 2, e 3, e 4, e 5, e 6, e 7, Nat.reduceDiv, Nat.reduceMod, add_zero i, ne_eq, Nat.reduceEqDiff, not_false_eq_true, not_true, true_or, false_or, if_true]
  split_ifs with c
  swap; exact fun _ _ _ _ _ _ _ _ h => absurd rfl h.ne
  obtain ⟨c, c0, c1, c2, c3, c4, c5, c6, ok⟩ := c
  --> c : max (o_knot1 (9 * i + 7)) (o_knot1 (9 * i + 8)) < 576460752303423488
  --> c0 : o_knot1 (9 * i + 0) ≤ 2199023255551;  c1 : o_knot1 (9 * i + 1) ≤ 2199023255551
  --> c2 : o_knot1 (9 * i + 2) ≤ 2199023255551;  c3 : o_knot1 (9 * i + 3) ≤ 2199023255551
  --> c4 : o_knot1 (9 * i + 4) ≤ 2199023255551;  c5 : o_knot1 (9 * i + 5) ≤ 2199023255551
  --> c6 : o_knot1 (9 * i + 6) ≤ 2199023255551  ⊢ (long)
  have g := ok ▸ o_gate.spec O _ _ _ _ _ _ _ _ _ _ _ _ _ _ _ _ _ _ _ _ _ _ _ (Nat.le_of_lt_succ (max_lt_iff.1 c).1) (Nat.le_of_lt_succ (max_lt_iff.1 c).2) c0 c1 c2 c3 c4 c5 c6
  generalize o_draft 0 _ _ _ _ _ _ _ _ _ _ _ _ _ _ _ = d0, o_draft 1 _ _ _ _ _ _ _ _ _ _ _ _ _ _ _ = d1, o_draft 2 _ _ _ _ _ _ _ _ _ _ _ _ _ _ _ = d2, o_draft 3 _ _ _ _ _ _ _ _ _ _ _ _ _ _ _ = d3, o_draft 4 _ _ _ _ _ _ _ _ _ _ _ _ _ _ _ = d4, o_draft 5 _ _ _ _ _ _ _ _ _ _ _ _ _ _ _ = d5, o_draft 6 _ _ _ _ _ _ _ _ _ _ _ _ _ _ _ = d6, o_draft 7 _ _ _ _ _ _ _ _ _ _ _ _ _ _ _ = d7 at g ⊢
  --> d0 d1 d2 d3 d4 d5 d6 d7 : ℕ  ⊢ Good (record d0 d1 d2 d3 d4 d5 d6 d7)
  simp only [o_knot1, o_image1, k, Nat.mul_add_mod, Nat.reduceDiv, Nat.reduceMod, Nat.reduceLT, Nat.reduceSub, add_zero i, if_true, if_false] at g
  refine good O (T := o_tube i) (o_aim1.eq_def i) g ?_
  rw [o_plan1, o_begin]
  split_ifs
  --> h✝ : o_shape0 i = 0  ⊢ (long)
  · apply Plan.fail
  --> h✝ : ¬o_shape0 i = 0  ⊢ (long)
  · apply o_launch1.spec O <;> exact Nat.le_sub_one_of_lt (Nat.mod_lt _ (by decide))

end
end Hen.O
end

section -- O.Twig
/-! The theorems behind tools/O/twig.py and api.py.  Owner: helper3. -/

namespace Hen.O
noncomputable section
open Numerics
open X (ev padd scale Close)
open D (Arc Holds Fits)

variable {p m : List ℝ} {k : ℕ} {c s e : ℝ}

/-- The divided difference of `p` at `s` and `k` copies of `c`. -/
def rem (c s : ℝ) : List ℝ → ℕ → ℝ
  | [], _ => 0
  | a :: p, 0 => a + s * rem c s p 0
  | _ :: p, k + 1 => rem c s p k + c * rem c s p (k + 1)

theorem rem_zero : rem c s p 0 = ev p s := by induction p <;> simp [rem, ev, *]

theorem rem_succ (c s p k) : rem c s p k = rem c c p k + (s - c) * rem c s p (k + 1) := by
  induction p generalizing k with
  --> ⊢ rem c s [] k = rem c c [] k + (s - c) * rem c s [] (k + 1)
  | nil => simp [rem]
  --> a : ℝ;  ih : ∀ (k : ℕ), rem c s p k = rem c c p k + (s - c) * rem c s p (k + 1)
  --> ⊢ rem c s (a :: p) k = rem c c (a :: p) k + (s - c) * rem c s (a :: p) (k + 1)
  | cons a p ih => rcases k with _ | k <;> simp only [rem] <;> [linear_combination c * ih 0; linear_combination ih k + c * ih (k + 1)]

def Smooth (p : List ℝ) (n : ℕ) (K : ℝ) : Prop := ∀ ⦃c s⦄, |c| ≤ 1 → |s| ≤ 1 → |rem c s p n| ≤ K

def Sized := List.Forall₂ fun a A : ℝ => |a| ≤ A

theorem Sized.nil : Sized [] [] := List.Forall₂.nil

theorem Sized.cons (a A : ℝ) (p m : List ℝ) (h : Sized p m) (l : |a| ≤ A) : Sized (a :: p) (A :: m) := List.Forall₂.cons l h

theorem Sized.smooth (h : Sized p m) (l : rem 1 1 m k ≤ e) : Smooth p k e := fun c s hc hs => le_trans (by
  --> ⊢ |rem c s p k| ≤ rem 1 1 m k
  clear l
  induction h generalizing k with
  --> ⊢ |rem c s [] k| ≤ rem 1 1 [] k
  | nil => simp [rem]
  --> l : |a✝¹| ≤ b✝;  a✝ : List.Forall₂ (fun a A => |a| ≤ A) l₁✝ l₂✝
  --> ih : ∀ {k : ℕ}, |rem c s l₁✝ k| ≤ rem 1 1 l₂✝ k  ⊢ |rem c s (a✝¹ :: l₁✝) k| ≤ rem 1 1 (b✝ :: l₂✝) k
  | cons l _ ih => cases k; exacts [l +ₐ hs *ₐ ih, ih +ₐ hc *ₐ ih]) l

theorem Sized.cubic (p m : List ℝ) (h : Sized p m) (K : ℝ) (l : rem 1 1 m 3 ≤ K) : Smooth p 3 K := h.smooth l

theorem size (h : Close [] p e) (hs : |s| ≤ 1) : |ev p s| ≤ e := by simpa [ev] using h s hs

def Tail (p : List ℝ) (n : ℕ) (c r K : ℝ) (k : ℕ) (q : List ℝ) (e : ℝ) : Prop := Smooth p n K → Fits (ev q) (fun t => rem c (c + t * r) p k) e

theorem Tail.top (p : List ℝ) (n : ℕ) (c r K C : ℝ) (l : C + r ≤ 1) (hc : |c| ≤ C) (hr : 0 ≤ r) : Tail p n c r K n [] K := fun h t ht => by
  --> ⊢ |ev [] t - (fun t => rem c (c + t * r) p n) t| ≤ K
  simpa [ev] using h (by linarith) (bound (hc +ₐ ht *ₐ abs_num r hr) rfl)

theorem Tail.step (p q m : List ℝ) (n k : ℕ) (c r K e d E : ℝ) (h : Tail p n c r K (k + 1) q e) (hm : Close m (rem c c p k :: scale r q) d) (l : 0 ≤ r ∧ r * e + d ≤ E) :
    Tail p n c r K k m E := fun s t ht =>
  bound (hm t ht +ₐ ht *ₐ abs_num r l.1 *ₐ h s t ht) (by simp only [rem_succ c (c + _) p k, ev, X.ev_scale]; ring) (by linarith only [l])

def Local (g : Arc) (f : Frame) (K c r : ℝ) (d : List ℝ) (e : ℝ) : Prop := Smooth g.x 3 K → Smooth g.y 3 K →
  ∀ ⦃t a b⦄, |t| ≤ 1 → Holds (ev g.x (c + t * r)) (ev g.y (c + t * r)) g.m g.E g.F a b → ∃ s, f.Has s a b ∧ |s - ev d t| ≤ e

theorem frame (g : Arc) (f : Frame) (K c r lx ly lost γ C N0 M B D P O0 O1 O2 N wx wy ex ey ed rest X0 X1 X2 Y0 Y1 Y2 o0 o1 o2 : ℝ) (x y d : List ℝ)
    (hx : Tail g.x 3 c r K 0 x lx) (hy : Tail g.y 3 c r K 0 y ly) (e0 : ℝ) (hX : Close [X0, X1, X2] (scale f.k (padd x [-f.x])) e0)
    (e1 : ℝ) (hY : Close [Y0, Y1, Y2] (scale f.k (padd y [-f.y])) e1)
    (e2 : ℝ) (ho : Close [o0, o1, o2] [Y0 - (f.m + f.c * X0) * X0, Y1 - (f.m + 2 * (f.c * X0)) * X1, Y2 - (f.m + 2 * (f.c * X0)) * X2 - f.c * X1 * X1] e2)
    (e3 : ℝ) (hd : Close d (padd (scale (1 + γ) [X0, X1, X2]) (scale f.b [o0, o1, o2])) e3) (small : e0 ≤ 3 / 2 ^ 29)
    (hγ : |γ - f.d * o0| ≤ 1 / 2 ^ 30) (hk : 0 ≤ f.k) (hC : |f.c| ≤ C) (hN : |g.m * (5 / 2) - f.m| ≤ N0) (hM : |f.m| ≤ M) (hB : |f.b| ≤ B) (hD : |f.d| ≤ D)
    (x0 : |X0| ≤ 1) (x1 : |X1| ≤ 1) (x2 : |X2| ≤ P) (h0 : |o0| ≤ O0) (h1 : |o1| ≤ O1) (h2 : |o2| ≤ O2) (hP : P ≤ 1 / 8) (C1 : C ≤ 1 / 5) (D1 : D ≤ 1 / 4)
    (hh : O0 + rest ≤ f.h ∧ f.h ≤ 1 / 4) (l : lx + ly ≤ lost ∧ N0 + 5 * C ≤ N ∧ g.E + lx ≤ wx ∧ g.F * (5 / 2) + N * g.E + (M + 1) * lost ≤ wy)
    (Ex : f.k * wx + 3 / 2 ^ 29 ≤ ex ∧ ex ≤ 1 / 2) (Ey : f.k * wy + 3 * C * P + (M + 1) * 3 / 2 ^ 29 + e1 + e2 ≤ ey) (Er : O1 + O2 + ey ≤ rest)
    (Ed : 17 / 16 * ex + B * ey + 17 / 8 * D * rest + e3 + 3 / 2 ^ 30 ≤ ed) : Local g f K c r d ed := by
  rintro sx sy t a b ht ⟨ha, hb⟩
  --> sx : Smooth g.x 3 K;  sy : Smooth g.y 3 K;  t a b : ℝ;  ht : |t| ≤ 1
  --> ha : |a - ev g.x (c + t * r)| ≤ g.E
  --> hb : |2 / 5 * (b - ev g.y (c + t * r)) - g.m * (a - ev g.x (c + t * r))| ≤ g.F
  --> ⊢ ∃ s, f.Has s a b ∧ |s - ev d t| ≤ ed
  replace hx : |ev x t - ev g.x (c + t * r)| ≤ lx := by simpa [rem_zero, ev] using hx sx t ht
  replace hy : |ev y t - ev g.y (c + t * r)| ≤ ly := by simpa [rem_zero, ev] using hy sy t ht
  replace hk := abs_num _ hk
  --> hk : |f.k| ≤ f.k
  replace hX := (hX t ht).trans small
  --> hX : |ev [X0, X1, X2] t - ev (scale f.k (padd x [-f.x])) t| ≤ 3 / 2 ^ 29
  have x := x0 +ₐ ht *ₐ (x1 +ₐ ht *ₐ x2.trans hP)
  --> hx : |ev x✝ t - ev g.x (c + t * r)| ≤ lx
  --> hX : |ev [X0, X1, X2] t - ev (scale f.k (padd x✝ [-f.x])) t| ≤ 3 / 2 ^ 29
  --> x : |X0 + t * (X1 + t * X2)| ≤ 1 + 1 * (1 + 1 * (1 / 8))
  have ξ := (hk *ₐ (ha -ₐ hx).trans l.2.2.1 -ₐ hX).trans Ex.1
  --> ξ : |f.k * (a - ev g.x (c + t * r) - (ev x✝ t - ev g.x (c + t * r))) - (ev [X0, X1, X2] t - ev (scale f.k (padd x✝ [-f.x])) t)| ≤ ex
  have s := (ξ +ₐ x +ₐ x).trans (c := 5) (by linarith only [Ex])
  --> s : |f.k * (a - ev g.x (c + t * r) - (ev x✝ t - ev g.x (c + t * r))) - (ev [X0, X1, X2] t - ev (scale f.k (padd x✝ [-f.x])) t) + (X0 + t * (X1 + t * X2)) + (X0 + t * (X1 + t * X2))| ≤ 5
  have m := hM +ₐ hC.trans C1 *ₐ s
  --> m : |f.m + f.c * (f.k * (a - ev g.x (c + t * r) - (ev x✝ t - ev g.x (c + t * r))) - (ev [X0, X1, X2] t - ev (scale f.k (padd x✝ [-f.x])) t) + (X0 + t * (X1 + t * X2)) + (X0 + t * (X1 + t * X2)))| ≤ M + 1 / 5 * 5
  have w := (abs_num (5 / 2) *ₐ hb +ₐ (hN -ₐ s *ₐ hC).trans l.2.1 *ₐ ha -ₐ hy +ₐ m *ₐ hx.trans (le_sub_iff_add_le.2 l.1)).trans (c := wy)
    (by linarith only [l, nonneg (hM *ₐ hy)])
  have η := (hk *ₐ w -ₐ hY t ht +ₐ m *ₐ hX -ₐ ho t ht -ₐ hC *ₐ x2 *ₐ ht *ₐ ht *ₐ ht *ₐ (x1 +ₐ x1 +ₐ ht *ₐ x2.trans hP)).trans (c := ey)
    (by linarith only [Ey, nonneg (hC *ₐ x2)])
  have R : |f.k * (b - f.y) - f.m * (f.k * (a - f.x)) - f.c * (f.k * (a - f.x)) ^ 2 - o0| ≤ rest :=
    bound (η +ₐ ht *ₐ (h1 +ₐ ht *ₐ h2)) (by simp only [ev, X.ev_padd, X.ev_scale]; ring) (by linarith only [Er])
  have δ := (h0 +ₐ R).trans hh.1
  --> δ : |o0 + (f.k * (b - f.y) - f.m * (f.k * (a - f.x)) - f.c * (f.k * (a - f.x)) ^ 2 - o0)| ≤ f.h
  exact ⟨_, ⟨_, _, rfl, rfl, bound δ (l := le_rfl), rfl⟩, bound (ξ +ₐ ξ *ₐ hD.trans D1 *ₐ δ.trans hh.2 +ₐ hB *ₐ η +ₐ x *ₐ (hD *ₐ R -ₐ hγ) -ₐ hd t ht)
    (by simp only [ev, X.ev_padd, X.ev_scale]; ring) (by linarith only [Ed])⟩

theorem abs_sign (h : k < 2) : |(2 * k - 1 : ℝ)| ≤ 1 := by interval_cases k <;> norm_num

def Rises (d : List ℝ) (ed C D : ℝ) (j dir : ℕ) (e : List ℝ) : Prop := ∀ ⦃s t u⦄, |t| ≤ 1 → |s - ev d t| ≤ ed → |u| ≤ 1 →
  (2 * dir - 1) * t ≤ C + D * (u + 1) / 2 → -1 ≤ (2 * j - 1) * s ∧ (2 * j - 1) * s ≤ ev e u

theorem rising (d0 d1 d2 ed C D a m b B F c h lost : ℝ) (e : List ℝ) (j dir n odd : ℕ) (fit : Fits (ev e) (fun t => ev [a + F + ed + 7 / 2 ^ 29, m, b] (c + h * t)) lost)
    (ho : odd = n % 2) (lo : m + F + ed + 1 / 2 ^ 20 ≤ a + b + 1) (hn : n = j + dir ∧ j < 2 ∧ dir < 2) (hB : |b| ≤ B)
    (eq : a = (2 * j - 1) * d0 ∧ m = (1 - 2 * odd) * d1 + F ∧ b = (2 * j - 1) * d2 ∧ c = C + D / 2 ∧ h = D / 2)
    (l : 0 ≤ F ∧ 4 * B ≤ m ∧ lost ≤ 7 / 2 ^ 29) (hc : |c| ≤ 1) (hh : |h| ≤ 2) : Rises [d0, d1, d2] ed C D j dir e := fun s t u ht hs hu le => by
  --> ⊢ -1 ≤ (2 * ↑j - 1) * s ∧ (2 * ↑j - 1) * s ≤ ev e u
  have flip : (2 * j - 1) * ev [d0, d1, d2] t = ev [a, m - F, b] ((2 * dir - 1) * t) := by
    obtain ⟨rfl, hj, hd⟩ := hn
    --> ho : odd = (j + dir) % 2;  hj : j < 2;  hd : dir < 2
    simp only [eq, ho, ev]; clear * - hj hd; /-> ⊢ (2 * ↑j - 1) * (d0 + t * (d1 + t * (d2 + t * 0))) = (2 * ↑j - 1) * d0 + (2 * ↑dir - 1) * t * ((1 - 2 * ↑((j + dir) % 2)) * d1 + F - F + (2 * ↑dir - 1) * t * ((2 * ↑j - 1) * d2 + (2 * ↑dir - 1) * t * 0)) -/ interval_cases j <;> interval_cases dir <;> push_cast <;> ring
  replace ht := (abs_sign hn.2.2 *ₐ ht).trans_eq (one_mul 1)
  --> ht : |(2 * ↑dir - 1) * t| ≤ 1
  generalize (2 * dir - 1) * t = w at flip ht le
  --> w : ℝ;  flip : (2 * ↑j - 1) * ev [d0, d1, d2] t = ev [a, m - F, b] w;  ht : |w| ≤ 1
  --> le : w ≤ C + D * (u + 1) / 2
  have mono {v w} (a : v ≤ w) (k : |v + w| ≤ 4) := mul_le_mul_of_nonneg_left (abs_le.1 ((k *ₐ hB).trans l.2.1)).1 (sub_nonneg.2 a)
  --> mono : ∀ {v w : ℝ}, v ≤ w → |v + w| ≤ 4 → (w - v) * -m ≤ (w - v) * ((v + w) * b)
  have := And.intro (abs_le.1 (abs_sign hn.2.1 *ₐ hs -ₐ abs_num F l.1 *ₐ ht)) (abs_le.1 (fit u hu))
  --> this : (-(1 * ed + F * 1) ≤ (2 * ↑j - 1) * (s - ev [d0, d1, d2] t) - F * w ∧ (2 * ↑j - 1) * (s - ev [d0, d1, d2] t) - F * w ≤ 1 * ed + F * 1) ∧ -lost ≤ ev e u - (fun t => ev [a + F + ed + 7 / 2 ^ 29, m, b] (c + h * t)) u ∧ ev e u - (fun t => ev [a + F + ed + 7 / 2 ^ 29, m, b] (c + h * t)) u ≤ lost
  simp only [ev] at this flip
  --> flip : (2 * ↑j - 1) * (d0 + t * (d1 + t * (d2 + t * 0))) = a + w * (m - F + w * (b + w * 0))
  --> this : (-(1 * ed + F * 1) ≤ (2 * ↑j - 1) * (s - (d0 + t * (d1 + t * (d2 + t * 0)))) - F * w ∧ (2 * ↑j - 1) * (s - (d0 + t * (d1 + t * (d2 + t * 0)))) - F * w ≤ 1 * ed + F * 1) ∧ -lost ≤ ev e u - (a + F + ed + 7 / 2 ^ 29 + (c + h * u) * (m + (c + h * u) * (b + (c + h * u) * 0))) ∧ ev e u - (a + F + ed + 7 / 2 ^ 29 + (c + h * u) * (m + (c + h * u) * (b + (c + h * u) * 0))) ≤ lost
  exact ⟨by linarith only [this, flip, lo, mono (abs_le.1 ht).1 (bound (ht -ₐ abs_num 1) (l := by norm_num))],
    by linarith only [this, flip, l, mono (show w ≤ c + h * u by rw [eq.2.2.2.1, eq.2.2.2.2]; linarith only [le]) ((ht +ₐ (hc +ₐ hh *ₐ hu)).trans (by norm_num))]⟩

def Image (g e q : List ℝ) (E : ℝ) : Prop := ∀ ⦃u⦄, |u| ≤ 1 → -1 ≤ ev e u → ev e u ≤ 1 ∧ |ev g (ev e u) - ev q u| ≤ E

theorem image (g m q : List ℝ) (c v w b0 b1 b2 b3 b4 K S L L2 L4 L5 M N E G M2 M3 M4 : ℝ) (hm : Sized g m) (e0 : ℝ) (f0 : Close [b0] [rem c c g 0] e0)
    (e1 : ℝ) (f1 : Close [b1, b2, b3, b4] [rem c c g 1, rem c c g 2, rem c c g 3, rem c c g 4] e1)
    (e2 : ℝ) (f2 : Close q [b0, b1 * v, b2 * (v * v) + b1 * w, b3 * (v * v * v) + 2 * b2 * (v * w), b4 * (v * v * (v * v))] e2)
    (hK : rem 1 1 m 5 ≤ K) (top : c + L ≤ 1) (hc : |c| ≤ 1) (hv : 0 ≤ v) (hw : |w| ≤ G) (h2 : |b2| ≤ M2) (h3 : |b3| ≤ M3) (h4 : |b4| ≤ M4) (l : v + G ≤ L ∧ L ≤ 1)
    (l2 : L * L ≤ L2) (l4 : L2 * L2 ≤ L4) (l5 : L4 * L ≤ L5) (hM : 3 * M3 + 4 * M4 ≤ M) (hN : M2 * G + L2 * M ≤ N) (hE : e1 ≤ S ∧ e0 + L * S + e2 + K * L5 + G * N ≤ E) :
    Image g [c, v, w] q E := fun u hu lo => by
  --> ⊢ ev [c, v, w] u ≤ 1 ∧ |ev g (ev [c, v, w] u) - ev q u| ≤ E
  have x : |u * v| ≤ L := (hu *ₐ abs_num v hv).trans (by linarith only [l, nonneg hw])
  have y : |u * (v + u * w)| ≤ L := (hu *ₐ (abs_num v hv +ₐ hu *ₐ hw)).trans (by linarith only [l])
  generalize e : ev [c, v, w] u = s at lo
  --> s : ℝ;  e : ev [c, v, w] u = s;  lo : -1 ≤ s  ⊢ s ≤ 1 ∧ |ev g s - ev q u| ≤ E
  simp only [ev] at e
  --> e : c + u * (v + u * (w + u * 0)) = s
  have hi : s ≤ 1 := by linarith only [e, le_of_abs_le y, top]
  have yy := (y *ₐ y).trans l2
  --> yy : |u * (v + u * w) * (u * (v + u * w))| ≤ L2
  have n := (h2 *ₐ hw *ₐ hu *ₐ hu +ₐ ((x *ₐ x).trans l2 +ₐ (x *ₐ y).trans l2 +ₐ yy) *ₐ (h3 +ₐ h4 *ₐ x.trans l.2) +ₐ h4 *ₐ yy *ₐ y.trans l.2).trans
    (c := N) (by linarith only [hN, mul_le_mul_of_nonneg_left hM (nonneg yy)])
  --> n : |b2 * w * u * u + (u * v * (u * v) + u * v * (u * (v + u * w)) + u * (v + u * w) * (u * (v + u * w))) * (b3 + b4 * (u * v)) + b4 * (u * (v + u * w) * (u * (v + u * w))) * (u * (v + u * w))| ≤ N
  have k := rem_succ c s g
  --> k : ∀ (k : ℕ), rem c s g k = rem c c g k + (s - c) * rem c s g (k + 1)
  exact ⟨hi, bound (hm.smooth hK hc (abs_le.2 ⟨lo, hi⟩) *ₐ ((yy *ₐ yy).trans l4 *ₐ y).trans l5 +ₐ hu *ₐ hu *ₐ hw *ₐ n -ₐ f0 u hu -ₐ y *ₐ (f1 _ (y.trans l.2)).trans hE.1 -ₐ f2 u hu)
    (by rw [← rem_zero (c := c), k 0, k 1, k 2, k 3, k 4]; generalize rem c s g _ = R; simp only [← e, ev]; ring) (by linarith only [hE])⟩

def Above (q p : List ℝ) (base : ℝ) (last : ℕ) : Prop := ∀ ⦃x⦄ ⦃X : ℕ⦄, 0 ≤ x → x ≤ 1 → |X / 2 ^ 19 - ev p x + 1 / 2 ^ 19| ≤ 1 / 2 ^ 19 → base + ev q (2 * x - 1) ≤ X / 2 ^ 19 ∧ X < 524288 * last

theorem shape (q0 q1 q2 q3 q4 p0 p1 p2 p3 p4 m1 m2 m3 m4 base : ℝ) (last : ℕ) (l : p0 + (m1 + m2 + m3 + m4) + 1 ≤ last) (h : base + 1 / 2 ^ 18 + q0 - q1 + q2 - q3 + q4 ≤ p0)
    (e : p1 = 2 * q1 - 4 * q2 + 6 * q3 - 8 * q4 ∧ p2 = 4 * q2 - 12 * q3 + 24 * q4 ∧ p3 = 8 * q3 - 32 * q4 ∧ p4 = 16 * q4)
    (h1 : 0 ≤ m1 ∧ p1 ≤ m1) (h2 : 0 ≤ m2 ∧ p2 ≤ m2) (h3 : 0 ≤ m3 ∧ p3 ≤ m3) (h4 : 0 ≤ m4 ∧ p4 ≤ m4) : Above [q0, q1, q2, q3, q4] [p0, p1, p2, p3, p4] base last := fun x X a b near => by
  --> ⊢ base + ev [q0, q1, q2, q3, q4] (2 * x - 1) ≤ ↑X / 2 ^ 19 ∧ X < 524288 * last
  have k {p m : ℝ} (h : 0 ≤ m ∧ p ≤ m) (n : ℕ) := mul_le_mul h.2 (pow_le_one₀ a b) (pow_nonneg a n) h.1
  --> k : ∀ {p m : ℝ}, 0 ≤ m ∧ p ≤ m → ∀ (n : ℕ), p * x ^ n ≤ m * 1
  simp only [ev, abs_le] at near
  --> near : -(1 / 2 ^ 19) ≤ ↑X / 2 ^ 19 - (p0 + x * (p1 + x * (p2 + x * (p3 + x * (p4 + x * 0))))) + 1 / 2 ^ 19 ∧ ↑X / 2 ^ 19 - (p0 + x * (p1 + x * (p2 + x * (p3 + x * (p4 + x * 0))))) + 1 / 2 ^ 19 ≤ 1 / 2 ^ 19
  exact ⟨by simp only [e, ev] at near ⊢; linarith only [near, h], by rify; /-> ⊢ ↑X < 524288 * ↑last -/ linarith only [near, l, k h1 1, k h2 2, k h3 3, k h4 4]⟩

def turn (c : ℝ) : List ℝ → List ℝ
  | [] => []
  | [a] => [c * a]
  | a :: b :: p => c * a :: b :: turn c p

theorem ev_turn (h : c = 1 ∨ c = -1) : ev (turn c p) s = c * ev p (c * s) := by
  obtain rfl | rfl := h <;> fun_induction turn <;> simp only [ev, *] <;> ring

structure Leaf where
  (g : Arc) (K : ℝ) (q tube sign dir u size level spare scale offset : ℕ)

def Leaf.Val (g : Leaf) (s v : ℝ) : Prop := v ≤ 8 ∧ Smooth g.g.x 3 g.K ∧ Smooth g.g.y 3 g.K ∧ ∃ σ y n, Shadow σ y n ∧ In g.tube σ n ∧ CSt 4 σ n g.q ∧
  Holds (ev g.g.x s) (ev g.g.y s) g.g.m g.g.E g.g.F (y n) (y (n - 1)) ∧ v + g.u / 2 ^ 12 ≤ val σ n g.sign + 4

def Lands (g : Leaf) (c r C D : ℝ) (p : List ℝ) (a z : ℝ) : Prop := ∀ ⦃t v x⦄ ⦃X : ℕ⦄, |t| ≤ 1 → g.Val (c + t * r) v → 0 ≤ x → x ≤ 1 →
  |X / 2 ^ 19 - ev p x + 1 / 2 ^ 19| ≤ 1 / 2 ^ 19 → (2 * g.dir - 1) * t ≤ C + D * x → v ≤ a + z * ((o_look X + 1) / 2 ^ 30)

theorem lands (O : O0) (g : Leaf) (R : Record) (c r C D ed E a z base : ℝ) (d e G q p : List ℝ) (n T i P H W : ℕ) (good : Good R) (tube : R.tube = g.tube)
    (hd : Local g.g R.frame g.K c r d ed) (he : Rises d ed C D g.sign g.dir e) (hq : Image G e q E) (above : Above q p base (W / 4294967296 % 4294967296))
    (e0 : ℝ) (hG : Close G (turn (2 * g.sign - 1) R.g) e0) (hb : (W % 4294967296 : ℕ) - 196608 + E + R.e ≤ base) (hT : T = 2 * (R.aim / 128) + n % 2)
    (hP : P = o_z (R.aim / 2 % 64)) (hH : H = o_head i) (hW : W = o_land T) (hn : n = R.aim + g.sign ∧ i = 256 * g.q + 2 * R.labels + g.sign ∧ g.sign < 2)
    (zero : e0 ≤ 0) (hz : P / 2 ^ 60 ≤ z ∧ z ≤ P / 2 ^ 60 + 1 / 2 ^ 45 ∧ H / 2 ^ 60 + (2 * g.sign - 1) * R.a + R.da - g.u / 2 ^ 12 - 17 / 8 * z + 3 / 2 ^ 45 ≤ a) :
    Lands g c r C D p a z := by
  rintro t v u X ht ⟨-, sx, sy, σ, y, k, o, i, st, has, le⟩ u0 u1 hX ord
  --> hH : H = o_head i✝;  hn : n = R.aim + g.sign ∧ i✝ = 256 * g.q + 2 * R.labels + g.sign ∧ g.sign < 2
  --> t v u : ℝ;  X : ℕ;  ht : |t| ≤ 1;  sx : Smooth g.g.x 3 g.K;  sy : Smooth g.g.y 3 g.K;  σ : ℤ → Bool
  --> y : ℤ → ℝ;  k : ℤ;  o : Shadow σ y k;  i : In g.tube σ k;  st : CSt 4 σ k g.q
  --> has : Holds (ev g.g.x (c + t * r)) (ev g.g.y (c + t * r)) g.g.m g.g.E g.g.F (y k) (y (k - 1))
  --> le : v + ↑g.u / 2 ^ 12 ≤ val σ k g.sign + 4;  u0 : 0 ≤ u;  u1 : u ≤ 1
  --> hX : |↑X / 2 ^ 19 - ev p u + 1 / 2 ^ 19| ≤ 1 / 2 ^ 19;  ord : (2 * ↑g.dir - 1) * t ≤ C + D * u
  --> ⊢ v ≤ a + z * ((↑(o_look X) + 1) / 2 ^ 30)
  obtain ⟨s, mem, near⟩ := hd sx sy ht has
  --> s : ℝ;  mem : R.frame.Has s (y k) (y (k - 1));  near : |s - ev d t| ≤ ed
  have hu : |2 * u - 1| ≤ 1 := abs_le.2 (by constructor <;> linarith only [u0, u1])
  obtain ⟨s0, s1⟩ := he ht near hu (by linarith only [ord])
  --> s0 : -1 ≤ (2 * ↑g.sign - 1) * s;  s1 : (2 * ↑g.sign - 1) * s ≤ ev e (2 * u - 1)
  obtain ⟨s2, hq⟩ := hq hu (s0.trans s1)
  --> s2 : ev e (2 * u - 1) ≤ 1;  hq : |ev G (ev e (2 * u - 1)) - ev q (2 * u - 1)| ≤ E
  obtain ⟨lo, hi⟩ := above u0 u1 hX
  --> lo : base + ev q (2 * u - 1) ≤ ↑X / 2 ^ 19;  hi : X < 524288 * (W / 4294967296 % 4294967296)
  replace hq := le_of_abs_le (hq -ₐ hG _ (abs_le.2 ⟨s0.trans s1, s2⟩))
  --> hq : … - (ev G (ev e (2 * u - 1)) - ev (turn (2 * ↑g.sign - 1) R.g) (ev e (2 * u - 1))) ≤ E + e0
  have two := Nat.le_one_iff_eq_zero_or_eq_one.1 (Nat.le_of_lt_succ hn.2.2)
  --> two : g.sign = 0 ∨ g.sign = 1
  obtain ⟨x, j, hx, mono, fit, sum⟩ := good (by have := abs_le.2 ⟨s0, s1.trans s2⟩; rcases two with c | c <;> norm_num [c] at this <;> exact this) o (tube ▸ i) mem st hn.2.2
  --> x : ℤ → ℝ;  j : ℤ;  hx : At o_n1 (R.aim / 128) σ x j;  mono : Fall R.g 0
  --> fit : |cell (R.aim / 128) (x j) - ev R.at s| ≤ R.e
  --> sum : val σ k g.sign + 4 ≤ ↑(o_head (256 * g.q + 2 * R.labels + g.sign)) / 2 ^ 60 + (2 * ↑g.sign - 1) * R.a + R.da + zt ^ (R.aim / 2 % 64) * val σ j ((R.aim + g.sign) % 2)
  have up : (2 * g.sign - 1) * ev R.g s ≤ ev (turn (2 * g.sign - 1) R.g) (ev e (2 * u - 1)) := by
    generalize ev e _ = S at s1 s2
    --> S : ℝ;  s1 : (2 * ↑g.sign - 1) * s ≤ S;  s2 : S ≤ 1
    --> ⊢ (2 * ↑g.sign - 1) * ev R.g s ≤ ev (turn (2 * ↑g.sign - 1) R.g) S
    clear * - two s0 s1 s2 mono
    rcases two with c | c <;> norm_num [c, ev_turn] at s0 s1 ⊢
    --> c : g.sign = 0;  s0 : s ≤ 1;  s1 : -s ≤ S  ⊢ ev R.g (-S) ≤ ev R.g s
    exacts [by simpa using mono (-S) s (neg_le_neg s2) (neg_le.1 s1) s0, by simpa using mono s S s0 s1 s2]
  obtain ⟨t1, t2, w, last⟩ : R.aim / 128 = T / 2 ∧ n % 2 = T % 2 ∧ W % 4294967296 = o_shift o_n1 T ∧ X / 524288 < o_hi o_n1 T := by
    clear * - hT hW hi; delta o_land at hW; /-> hW : W = if o_shift o_n1 T < 4294967296 then 4294967296 * o_hi o_n1 T + o_shift o_n1 T else 0 -/ split_ifs at hW <;> omega
  simp only [← hn.1, ← hn.2.1, ← hH, t1, t2, w] at hx fit sum hb
  --> hx : At o_n1 (T / 2) σ x j;  fit : |cell (T / 2) (x j) - ev R.at s| ≤ R.e
  --> sum : val σ k g.sign + 4 ≤ ↑H / 2 ^ 60 + (2 * ↑g.sign - 1) * R.a + R.da + zt ^ (R.aim / 2 % 64) * val σ j (T % 2)
  --> hb : ↑(o_shift o_n1 T) - 196608 + E + R.e ≤ base
  have look := look_spec O hx (by
    --> ⊢ spot o_n1 T (x j) ≤ ↑X / 2 ^ 19
    rw [hx.spot O, ← t2, hn.1, ← Nat.mod_add_mod]
    --> ⊢ (↑(o_shift o_n1 T) - 2 ^ 18 + if (R.aim % 2 + g.sign) % 2 = 1 then cell (T / 2) (x j) else 2 ^ 17 - cell (T / 2) (x j)) ≤ ↑X / 2 ^ 19
    rw [Record.at, Hen.X.ev_padd, Hen.X.ev_scale, abs_le] at fit
    --> fit : -R.e ≤ cell (T / 2) (x j) - (ev [2 ^ 16] s + (1 - 2 * ↑(R.aim % 2)) * ev R.g s) ∧ cell (T / 2) (x j) - (ev [2 ^ 16] s + (1 - 2 * ↑(R.aim % 2)) * ev R.g s) ≤ R.e
    rcases R.aim.mod_two_eq_zero_or_one with a | a <;> rcases two with c | c <;> push_cast [a, c, ev] at fit up hq ⊢ <;> linarith only [fit, up, hq, zero, lo, hb]) last
  --> look : val σ j (T % 2) + 17 / 8 ≤ (↑(o_look X) + 1) / 2 ^ 30
  have p := hP ▸ z_spec O (Nat.mod_lt (R.aim / 2) (by decide))
  --> above : Above q p✝ base (W / 4294967296 % 4294967296)
  --> hX : |↑X / 2 ^ 19 - ev p✝ u + 1 / 2 ^ 19| ≤ 1 / 2 ^ 19
  --> p : 2 ^ 60 * zt ^ (R.aim / 2 % 64) ≤ ↑P ∧ ↑P ≤ 2 ^ 60 * zt ^ (R.aim / 2 % 64) + 3
  linarith only [le, sum, hz, p, mul_le_mul_of_nonneg_left look (pow_pos (zt_pos O.B.C.par) (R.aim / 2 % 64)).le,
    mul_le_mul_of_nonneg_right (add_le_add p.1 ((div_le_iff₀ (by simp)).1 hz.1)) (o_look X).cast_add_one_pos.le]

def Any (_ : ℕ) : Prop := True

def Point (j i U F : ℕ) (p : List ℝ) (r : ℕ) : Prop :=
  ∃ X : ℕ, |X / 2 ^ 19 - ev p (Pa.place (p_list (i + j)) U / 2 ^ 26) + 1 / 2 ^ 19| ≤ 1 / 2 ^ 19 ∧ r = Pa.heft (p_list (i + j)) * (o_look X - F)

def Adds (a w F T r : ℕ) : Prop := r = a + w * (T - F)

def Upto (n i U F : ℕ) (p : List ℝ) : ℕ → Prop := X.SumOf (Point · i U F p) n

theorem Upto.nil (i U F : ℕ) (p : List ℝ) : Upto 0 i U F p 0 := ⟨id, nofun, rfl⟩

theorem Upto.succ (j i U F k x X T a r : ℕ) (p : List ℝ) (s V z : ℝ) (ha : Upto j i U F p a) (hr : Adds a (Pa.heft (p_list k)) F T r) (hx : x = Pa.place (p_list k) U) (hV : V = ev p s)
    (hT : o_look X = T) (hk : k = i + j) (hs : s = x / 2 ^ 26) (hz : z = X / 2 ^ 19) (h : -1 / 2 ^ 18 ≤ z - V ∧ z - V ≤ 0) : Upto (j + 1) i U F p r := by
  obtain ⟨f, hf, rfl⟩ := ha
  --> f : ℕ → ℕ;  hf : ∀ j_1 < j, (fun x => Point x i U F p) j_1 (f j_1)
  --> hr : Adds (∑ j ∈ Finset.range j, f j) (Pa.heft (p_list k)) F T r
  refine ⟨fun n => if n < j then f n else Pa.heft (p_list k) * (T - F), fun n l => ?_, ?_⟩
  --> n : ℕ;  l : n < j + 1
  --> ⊢ (fun x => Point x i U F p) n ((fun n => if n < j then f n else Pa.heft (p_list k) * (T - F)) n)
  · dsimp only
    --> ⊢ Point n i U F p (if n < j then f n else Pa.heft (p_list k) * (T - F))
    split_ifs with c
    --> c : n < j  ⊢ Point n i U F p (f n)
    · exact hf n c
    --> c : ¬n < j  ⊢ Point n i U F p (Pa.heft (p_list k) * (T - F))
    obtain rfl := Nat.eq_of_lt_succ_of_not_lt l c
    --> hk : k = i + n;  hf : ∀ j < n, (fun x => Point x i U F p) j (f j)
    --> hr : Adds (∑ j ∈ Finset.range n, f j) (Pa.heft (p_list k)) F T r;  l : n < n + 1;  c : ¬n < n
    subst hx hV hT hk hs hz; /-> hr : Adds (∑ j ∈ Finset.range n, f j) (Pa.heft (p_list (i + n))) F (o_look X) r;  h : -1 / 2 ^ 18 ≤ ↑X / 2 ^ 19 - ev p (↑(Pa.place (p_list (i + n)) U) / 2 ^ 26) ∧ ↑X / 2 ^ 19 - ev p (↑(Pa.place (p_list (i + n)) U) / 2 ^ 26) ≤ 0  ⊢ Point n i U F p (Pa.heft (p_list (i + n)) * (o_look X - F)) -/ exact ⟨X, abs_le.2 (by constructor <;> linarith only [h]), rfl⟩
  --> ⊢ r = ∑ j_1 ∈ Finset.range (j + 1), (fun n => if n < j then f n else Pa.heft (p_list k) * (T - F)) j_1
  rwa [Finset.sum_range_succ, if_neg j.lt_irrefl, Finset.sum_ite_of_true fun _ => Finset.mem_range.1]

def Points (j i U F : ℕ) (p : List ℝ) : ℕ → Prop := Upto 3 (i + 3 * j) U F p

theorem Points.of (j i k U F r : ℕ) (p : List ℝ) (h : Upto 3 k U F p r) (e : k = i + 3 * j) : Points j i U F p r := by rwa [e] at h

theorem Points.sum {i U F p m n T} (h : X.SumOf (Points · i U F p) m T) (l : n ≤ 3 * m) : ∃ t ≤ T, Upto n i U F p t := by
  obtain ⟨f, k, rfl⟩ := h
  --> f : ℕ → ℕ;  k : ∀ j < m, (fun x => Points x i U F p) j (f j)
  --> ⊢ ∃ t ≤ ∑ j ∈ Finset.range m, f j, Upto n i U F p t
  choose! g a b using k
  --> g : ℕ → ℕ → ℕ;  a : ∀ j < m, ∀ j_1 < 3, (fun x => Point x (i + 3 * j) U F p) j_1 (g j j_1)
  --> b : ∀ j < m, f j = ∑ j_1 ∈ Finset.range 3, g j j_1
  refine ⟨_, ?_, fun j => g (j / 3) (j % 3), fun j h => by simpa only [Point, add_assoc, Nat.div_add_mod] using a (j / 3) (by omega) (j % 3) (by omega), rfl⟩
  --> ⊢ ∑ j ∈ Finset.range n, (fun j => g (j / 3) (j % 3)) j ≤ ∑ j ∈ Finset.range m, f j
  rw [Finset.sum_congr rfl fun j h => b j (Finset.mem_range.1 h)]
  --> ⊢ ∑ j ∈ Finset.range n, (fun j => g (j / 3) (j % 3)) j ≤ ∑ j ∈ Finset.range m, ∑ j_1 ∈ Finset.range 3, g j j_1
  apply (Finset.sum_le_sum_of_subset (Finset.range_mono l)).trans_eq
  --> ⊢ ∑ x ∈ Finset.range (3 * m), g (x / 3) (x % 3) = ∑ j ∈ Finset.range m, ∑ j_1 ∈ Finset.range 3, g j j_1
  clear * -
  induction m <;> simp [mul_add, Finset.sum_range_succ, Nat.mul_add_div, add_assoc, *]

theorem weaken (O : O0) {A : Cloud} {H} (h : A.Le H c) (l : c ≤ e) : A.Le H e :=
  fun _ M _ _ _ _ k => (h M k).trans (mul_le_mul_of_nonneg_left l (pow_pos (zt_pos O.B.C.par) _).le)

theorem shift {A : Cloud} {H K : ℝ → ℝ → Prop} (m : A.Mass s) (h : A.Le K e) (pos : 0 ≤ c) (k : A.Sub fun _ _ _ s => ∀ v, H s v → K s (v - c)) :
    A.Le H (e + c * s) := fun M t len w S f p => by
  --> ⊢ M.pos S f ≤ zt ^ len * (e + c * s)
  have a := h t (f := (f · - c)) fun σ a b => (p σ a b).imp fun _ q => ⟨q.1, q.2.1, k q.1 q.2.1 _ q.2.2⟩
  --> a : (M.pos S fun x => f x - c) ≤ zt ^ len * e
  have b := mul_le_mul_of_nonneg_left (m t (f := fun _ => 1) fun σ a b => (p σ a b).imp fun _ q => ⟨q.1, q.2.1, le_rfl⟩) pos
  --> b : (c * M.pos S fun x => 1) ≤ c * (zt ^ len * s)
  refine le_trans ?_ ((add_le_add a b).trans_eq (by ring))
  --> ⊢ M.pos S f ≤ (M.pos S fun x => f x - c) + c * M.pos S fun x => 1
  rw [← M.pos_mul pos]
  --> ⊢ M.pos S f ≤ (M.pos S fun x => f x - c) + M.pos S fun σ => c * 1
  exact (M.mean_mono fun _ _ => by clear * - pos; grind).trans_eq M.mean_add

def Twig (j : ℕ) (T : ℕ → Cloud) (g : Leaf) (r : ℕ) : Prop := r < 36028797018963968 → (T j).Le g.Val (r / 2 ^ 52)

theorem twig (O : O0) (G : Pa.Leaf) (Kx Ky : ℝ) (j : ℕ) (g : Leaf) (c r C D a z Z rho unit lost K A I : ℝ) (p : List ℝ) (i n N U F T R : ℕ)
    (land : Lands g c r C D p a z) (place : Pa.Placed G j c r)
    (mass : (Pa.twig G Kx Ky j).Mass (Z * rho)) (list : Pa.Listed (Pa.twig G Kx Ky j) g.dir ((2 * g.dir - 1) * c + r * C) (r * D) (Z * unit) lost p_list i n U)
    (sum : X.SumOf (Points · i U F p) N T) (hN : n ≤ 3 * N) (hu : 0 ≤ unit) (hr : 0 < r) (hz : 0 ≤ z) (hZ : 0 ≤ Z) (hK : 0 ≤ K ∧ a + z * ((F + 1) / 2 ^ 30) ≤ K)
    (hA : unit * (T / 2 ^ 30) ≤ A) (hI : K * rho + z * A ≤ I) (hR : (Z * I + lost) * 2 ^ 52 ≤ R) :
    Twig j (Pa.twig G Kx Ky) g R := fun _ => by
  --> ⊢ (Pa.twig G Kx Ky j).Le g.Val (↑R / 2 ^ 52)
  obtain ⟨T', l, f, k, e⟩ := Points.sum sum hN
  --> T' : ℕ;  l : T' ≤ T;  f : ℕ → ℕ;  k : ∀ j < n, (fun x => Point x i U F p) j (f j)
  --> e : T' = ∑ j ∈ Finset.range n, f j
  replace hA : unit * (T' / 2 ^ 30) ≤ A := le_trans (by gcongr) hA
  subst e
  --> l : ∑ j ∈ Finset.range n, f j ≤ T;  hA : unit * (↑(∑ j ∈ Finset.range n, f j) / 2 ^ 30) ≤ A
  choose! X near e using k
  --> X : ℕ → ℕ
  --> near : ∀ j < n, |↑(X j) / 2 ^ 19 - ev p (↑(Pa.place (p_list (i + j)) U) / 2 ^ 26) + 1 / 2 ^ 19| ≤ 1 / 2 ^ 19
  --> e : ∀ j < n, f j = Pa.heft (p_list (i + j)) * (o_look (X j) - F)
  refine weaken O (shift mass (list (fun j => (o_look (X j) - F : ℕ) * (z / 2 ^ 30)) fun _ => by positivity) hK.1
    fun _ _ _ s hs m v val => ⟨by linarith only [val.1, hK], fun k lt lo hi => ?_⟩) ?_
  --> x✝ : ℤ → Bool;  s : ℝ;  hs : |s| ≤ 1;  m : Pa.twig G Kx Ky j x✝² x✝¹ x✝ s;  v : ℝ;  val : g.Val s v
  --> k : ℕ;  lt : k < n;  lo : |s| ≤ 1
  --> hi : (2 * ↑g.dir - 1) * s ≤ (2 * ↑g.dir - 1) * c + r * C + r * D * (↑(Pa.place (p_list (i + k)) U) / 2 ^ 26)
  --> ⊢ v - K ≤ ↑(o_look (X k) - F) * (z / 2 ^ 30)
  · obtain ⟨t, ht, e⟩ := exists_unit (place.2 _ _ hs m)
    --> t : ℝ;  ht : |t| ≤ 1;  e : s - c = t * r
    obtain rfl := sub_eq_iff_eq_add'.1 e
    --> hs : |c + t * r| ≤ 1;  m : Pa.twig G Kx Ky j x✝² x✝¹ x✝ (c + t * r);  val : g.Val (c + t * r) v
    --> lo : |c + t * r| ≤ 1;  hi : (2 * ↑g.dir - 1) * (c + t * r) ≤ …;  e : c + t * r - c = t * r
    have := land ht val (by positivity) (div_le_one_of_le₀ (mod_cast (Nat.mod_lt _ (by decide)).le) (by simp)) (near k lt) (le_of_mul_le_mul_left (by linarith only [hi]) hr)
    --> this : v ≤ a + z * ((↑(o_look (X k)) + 1) / 2 ^ 30)
    linarith only [this, hK, mul_le_mul_of_nonneg_left (le_cast_sub (i := o_look (X k)) (j := F) le_rfl) hz]
  --> ⊢ Z * unit * ∑ j ∈ Finset.range n, ↑(Pa.heft (p_list (i + j))) * (↑(o_look (X j) - F) * (z / 2 ^ 30)) + lost + K * (Z * rho) ≤ ↑R / 2 ^ 52
  rw [Finset.sum_congr rfl fun j h => e j (Finset.mem_range.1 h)] at hA
  --> hA : unit * (↑(∑ j ∈ Finset.range n, Pa.heft (p_list (i + j)) * (o_look (X j) - F)) / 2 ^ 30) ≤ A
  push_cast [← mul_assoc, ← Finset.sum_mul] at hA ⊢
  --> hA : unit * ((∑ x ∈ Finset.range n, ↑(Pa.heft (p_list (i + x))) * ↑(o_look (X x) - F)) / 2 ^ 30) ≤ A
  --> ⊢ (Z * unit * ∑ i_1 ∈ Finset.range n, ↑(Pa.heft (p_list (i + i_1))) * ↑(o_look (X i_1) - F)) * (z / 2 ^ 30) + lost + K * Z * rho ≤ ↑R / 2 ^ 52
  linarith only [hR, mul_le_mul_of_nonneg_left (add_le_add hI (mul_le_mul_of_nonneg_left hA hz)) hZ]

theorem Twig.none (j : ℕ) (T : ℕ → Cloud) (g : Leaf) (r : ℕ) : Twig j T g (36028797018963968 + r) := fun _ => by omega

theorem Twig.fail (j T g) : Twig j T g 36028797018963969 := fun _ => by omega

theorem Twig.retry (j : ℕ) (T : ℕ → Cloud) (g : Leaf) (spare r : ℕ) (h : Twig j T { g with spare } r) : Twig j T g r := h

theorem Twig.drop (O : O0) (j : ℕ) (T : ℕ → Cloud) (g : Leaf) (V : ℝ) (r : ℕ) (h : Pa.Crude (T j) V) (l : V ≤ r / 2 ^ 52) : Twig j T g r :=
  fun _ => weaken O (h _ fun _ _ => And.left) l

theorem Twig.sum {T g n} (h : X.SumOf (Twig · T g) n k) (lt : k < 36028797018963968) (l : k / 2 ^ 52 + c ≤ e) :
    ∃ f : ℕ → ℝ, (∀ j < n, (T j).Le g.Val (f j)) ∧ ∑ j ∈ .range n, f j + c ≤ e := by
  obtain ⟨f, h, rfl⟩ := h
  --> f : ℕ → ℕ;  h : ∀ j < n, (fun x => Twig x T g) j (f j)
  --> lt : ∑ j ∈ Finset.range n, f j < 36028797018963968;  l : ↑(∑ j ∈ Finset.range n, f j) / 2 ^ 52 + c ≤ e
  exact ⟨_, fun j hj => h j hj ((Finset.single_le_sum (by simp) (by simpa)).trans_lt lt), by simpa [Finset.sum_div] using l⟩

def Narrow (g G : Leaf) (c r : ℝ) : Prop := ∀ t v, |t| ≤ 1 → g.Val (c + r * t) v → G.Val t v

theorem narrow (g : Leaf) (h : Arc) (K : ℝ) (dir size level spare : ℕ) (c r E F lx ly : ℝ) (x y p : List ℝ) (hp : Sized g.g.x p) (hx : Tail g.g.x 5 c r (rem 1 1 p 5) 0 x lx)
    (q : List ℝ) (hq : Sized g.g.y q) (hy : Tail g.g.y 5 c r (rem 1 1 q 5) 0 y ly) (i : D.Into (fun s => Holds (ev x s) (ev y s) g.g.m E F) ⟨ev, h.x, h.y, h.m, h.E, h.F⟩)
    (sx : Smooth h.x 3 K) (sy : Smooth h.y 3 K) (hm : |g.g.m| ≤ 4) (l : g.g.E + lx ≤ E ∧ g.g.F + 4 * lx + ly ≤ F) : Narrow g { g with g := h, K, dir, size, level, spare } c r := by
  rintro t v ht ⟨hv, -, -, σ, y, n, o, tube, st, ⟨a, b⟩, le⟩
  --> hy : Tail g.g.y 5 c r (rem 1 1 q 5) 0 y✝ ly
  --> i : D.Into (fun s => Holds (ev x s) (ev y✝ s) g.g.m E F) …;  t v : ℝ;  ht : |t| ≤ 1;  hv : v ≤ 8
  --> σ : ℤ → Bool;  y : ℤ → ℝ;  n : ℤ;  o : Shadow σ y n;  tube : In g.tube σ n;  st : CSt 4 σ n g.q
  --> le : v + ↑g.u / 2 ^ 12 ≤ val σ n g.sign + 4;  a : |y n - ev g.g.x (c + r * t)| ≤ g.g.E
  --> b : |2 / 5 * (y (n - 1) - ev g.g.y (c + r * t)) - g.g.m * (y n - ev g.g.x (c + r * t))| ≤ g.g.F
  --> ⊢ ….Val t v
  replace hx := hx (hp.smooth le_rfl) t ht
  --> hx : |ev x t - (fun t => rem c (c + t * r) g.g.x 0) t| ≤ lx
  replace hy := hy (hq.smooth le_rfl) t ht
  --> hy : |ev y✝ t - (fun t => rem c (c + t * r) g.g.y 0) t| ≤ ly
  simp only [rem_zero, mul_comm t r] at hx hy
  --> hx : |ev x t - ev g.g.x (c + r * t)| ≤ lx;  hy : |ev y✝ t - ev g.g.y (c + r * t)| ≤ ly
  exact ⟨hv, sx, sy, σ, y, n, o, tube, st, i ht ⟨bound (a -ₐ hx), bound (b -ₐ abs_num (2 / 5) *ₐ hy +ₐ hm *ₐ hx) (l := by linarith only [l, nonneg hy])⟩, le⟩

theorem Twig.half (j : ℕ) (T U : ℕ → Cloud) (g G : Leaf) (z c r lost W : ℝ) (t V : ℕ) (h : Pa.Halved (T j) z c r U lost) (k : Narrow g G c r)
    (sum : X.SumOf (Twig · U G) 2 t) (lt : t < 36028797018963968) (l : t / 2 ^ 52 + lost ≤ W) (hV : z * W * 2 ^ 52 ≤ V) (O : O0) : Twig j T g V :=
  fun _ => have ⟨f, a, b⟩ := Twig.sum sum lt l; weaken O (h _ _ _ f (fun _ _ => And.left) k a b) (by linarith only [hV])

def Total (A : Cloud) (g : Leaf) (r : ℕ) : Prop := r ≠ 0 → A.Le g.Val (r / 2 ^ 47)

theorem Total.fail (A g) : Total A g 0 := (absurd rfl ·)

theorem Total.fan (O : O0) (A : Cloud) (T : ℕ → Cloud) (g : Leaf) (lost : ℝ) (n r V : ℕ) (fan : Pa.Fan A n T lost) (h : X.SumOf (Twig · T g) n r)
    (lt : r < 36028797018963968) (l : r / 2 ^ 52 + lost ≤ V / 2 ^ 47) : Total A g V :=
  fun _ => have ⟨f, a, b⟩ := Twig.sum h lt l; weaken O (fan f (fun _ _ => And.left) a) b

theorem Total.sub (A B : Cloud) (g : Leaf) (r : ℕ) (k : A.Sub B) (h : Total B g r) : Total A g r :=
  fun ne _ M _ _ _ _ p => h ne M fun σ a b => (p σ a b).imp fun _ q => ⟨q.1, k q.1 q.2.1, q.2.2⟩

def Context (f : D.Future) (w : ℕ) : Prop := ∀ ⦃u s v⦄, f.Val u s v → ∃ σ y n, (In (w / 2048 % 2048) σ n ∧ 32 * o_first (w / 2048 % 2048 + 1) ≤ o_n0) ∧ Shadow σ y n ∧
  In (w % 2048) σ n ∧ CSt 4 σ n (w / 4194304) ∧ Holds (ev f.g.x s) (ev f.g.y s) f.g.m f.g.E f.g.F (y n) (y (n - 1)) ∧ v + u ≤ val σ n f.sign + 4

theorem context (O : O0) (f : D.Future) (w : ℕ) (hw : w = o_context (f.hist % 16777216)) (e : f.g.ev = ev) (z : f.lead = 0 ∧ f.k = 0) (acc : f.acc = 0) (pos : 0 < w) : Context f w := by
  rintro u s v ⟨σ, y, n, t, has, -, hist, le⟩
  --> u s v : ℝ;  σ : ℤ → Bool;  y : ℤ → ℝ;  n : ℤ;  t : Track (1 / 2 ^ 120) σ y n
  --> has : f.g.Has s (y n) (y (n - 1));  hist : code σ (n + ↑f.lead) 40 = f.hist
  --> le : v + u ≤ f.acc + zt ^ f.k * ((2 * ↑f.sign - 1) * theta zt ct σ (n + ↑f.lead) + 4)
  --> ⊢ ∃ σ y n, (In (w / 2048 % 2048) σ n ∧ 32 * o_first (w / 2048 % 2048 + 1) ≤ o_n0) ∧ Shadow σ y n ∧ In (w % 2048) σ n ∧ CSt 4 σ n (w / 4194304) ∧ Holds (ev f.g.x s) (ev f.g.y s) f.g.m f.g.E f.g.F (y n) (y (n - 1)) ∧ v + u ≤ val σ n f.sign + 4
  simp only [z, acc, Nat.cast_zero, add_zero, zero_add, pow_zero, one_mul, Arc.Has, e] at hist le has
  --> hist : code σ n 40 = f.hist;  le : v + u ≤ (2 * ↑f.sign - 1) * theta zt ct σ n + 4
  --> has : Holds (ev f.g.x s) (ev f.g.y s) f.g.m f.g.E f.g.F (y n) (y (n - 1))
  obtain ⟨x, o, lab, c, near⟩ := t.follows
  --> x : ℤ → ℝ;  o : Orb x;  lab : ∀ (i : ℤ), Labelled x σ i;  c : ∀ (i : ℤ), 0 < i → i < n → ¬Crit x i
  --> near : ∀ (k : ℤ), 0 ≤ k → (∀ (i : ℤ), 0 < i → i < k → ¬Crit x i) → |y k - x k| ≤ 3 * r0
  rw [← hist, show 16777216 = 2 ^ 24 from rfl, code_mod σ n (a := 24) (by decide), o_context] at hw
  --> hw : w = if b_span (65536 + code σ n 24 / 256) = 0 ∨ b_span (65536 + code σ n 24 % 65536) = 0 then 0 else o_join (c_state 4 24 (code σ n 24)) (o_find 0 24 (code σ n 24)) (o_find 2 24 (code σ n 24))
  have join {q a b} (e : w = o_join q a b) : (a = w / 2048 % 2048 ∧ a ≠ 0) ∧ (b = w % 2048 ∧ b ≠ 0) ∧ q = w / 4194304 := by clear * - e pos; delta o_join at e; /-> e : w = if min a b = 0 ∨ 2048 ≤ max a b then 0 else 4194304 * q + 2048 * a + b -/ split_ifs at e <;> omega
  obtain ⟨a, b, q⟩ := join (hw.trans (if_neg (ite_ne_left_iff.1 (hw ▸ pos.ne')).1))
  --> a : o_find 0 24 (code σ n 24) = w / 2048 % 2048 ∧ o_find 0 24 (code σ n 24) ≠ 0
  --> b : o_find 2 24 (code σ n 24) = w % 2048 ∧ o_find 2 24 (code σ n 24) ≠ 0
  --> q : c_state 4 24 (code σ n 24) = w / 4194304
  rw [← a.1, ← b.1, ← q]
  --> ⊢ ∃ σ_1 y n_1, (In (o_find 0 24 (code σ n 24)) σ_1 n_1 ∧ 32 * o_first (o_find 0 24 (code σ n 24) + 1) ≤ o_n0) ∧ Shadow σ_1 y n_1 ∧ In (o_find 2 24 (code σ n 24)) σ_1 n_1 ∧ CSt 4 σ_1 n_1 (c_state 4 24 (code σ n 24)) ∧ Holds (ev f.g.x s) (ev f.g.y s) f.g.m f.g.E f.g.F (y n_1) (y (n_1 - 1)) ∧ v + u ≤ val σ_1 n_1 f.sign + 4
  exact ⟨σ, y, n, find_spec rfl a.2, ⟨t.orb, x, ⟨o, lab⟩, fun k l r => near k (by linarith only [l, t.one_le]) fun i a b => (lt_or_ge i n).elim (c i a) (r i · b)⟩,
    (find_spec rfl b.2).1, .of_code O.B.aut (by decide) rfl, has, le⟩

theorem crude (O : O0) (A : Cloud) (f : D.Future) (c L R : ℝ) (p : List ℝ) (w t X u level : ℕ) (k : Context f w) (hL : Close [] p L) (e : f.g.x = c :: p) (hu : u = o_roof t X)
    (ht : t = 2 * (w / 2048 % 2048) + f.sign) (lt : f.sign < 2 ∧ u < 32768) (hX : |X - (c + (2 * f.sign - 1) * R + 2) * 2 ^ 32| ≤ 3) (hR : L + f.g.E + 1 / 2 ^ 30 ≤ R) :
    D.Leaf A f level u := by
  rw [D.Leaf, Nat.mod_eq_of_lt lt.2, Nat.div_eq_of_lt lt.2]
  --> ⊢ u ≠ 0 → D.Got A f (↑u / 2 ^ 12) (↑0 / 2 ^ 47)
  refine fun _ M _ _ _ _ _ p => (M.pos_empty fun σ a b => ?_).trans_le (by simp)
  --> hL : Close [] p✝ L;  e : f.g.x = c :: p✝;  x✝⁵ : u ≠ 0;  M : Meas;  x✝⁴ : Tame M
  --> x✝¹ : (ℤ → Bool) → Prop;  x✝ : (ℤ → Bool) → ℝ
  --> p : ∀ (σ : ℤ → Bool), IsRef σ → x✝¹ σ → ∃ s, |s| ≤ 1 ∧ A x✝³ x✝² σ s ∧ f.Val (↑u / 2 ^ 12) s (x✝ σ)
  --> σ : ℤ → Bool;  a : IsRef σ;  b : x✝¹ σ  ⊢ x✝ σ ≤ 0
  obtain ⟨s, hs, -, v⟩ := p σ a b
  --> s : ℝ;  hs : |s| ≤ 1;  v : f.Val (↑u / 2 ^ 12) s (x✝ σ)
  obtain ⟨τ, y, n, i, ⟨-, x, lab, near⟩, -, -, has, le⟩ := k v
  --> τ : ℤ → Bool;  y : ℤ → ℝ;  n : ℤ
  --> i : In (w / 2048 % 2048) τ n ∧ 32 * o_first (w / 2048 % 2048 + 1) ≤ o_n0;  x : ℤ → ℝ;  lab : Lab τ x
  --> near : ∀ (k : ℤ), n ≤ k → (∀ (i : ℤ), n ≤ i → i < k → ¬Crit x i) → |y k - x k| ≤ 3 * r0
  --> has : Holds (ev f.g.x s) (ev f.g.y s) f.g.m f.g.E f.g.F (y n) (y (n - 1))
  --> le : x✝ σ + ↑u / 2 ^ 12 ≤ val τ n f.sign + 4
  obtain ⟨t1, t2⟩ : w / 2048 % 2048 = t / 2 ∧ f.sign = t % 2 := by clear * - ht lt; omega
  simp only [t1, t2, hu] at i le hX
  --> i : In (t / 2) τ n ∧ 32 * o_first (t / 2 + 1) ≤ o_n0
  --> le : x✝ σ + ↑(o_roof t X) / 2 ^ 12 ≤ val τ n (t % 2) + 4
  --> hX : |↑X - (c + (2 * ↑(t % 2) - 1) * R + 2) * 2 ^ 32| ≤ 3
  have := roof_spec (X := X) O ⟨i.1, i.2, lab⟩ (by
    --> ⊢ (2 * ↑(t % 2) - 1) * ((x n + 2) * 2 ^ 32 - ↑X) ≤ 0
    have := And.intro (abs_le.1 hX) (abs_le.1 (has.hx +ₐ hs *ₐ size hL hs -ₐ near n le_rfl (by omega)))
    --> this : (-3 ≤ ↑X - (c + (2 * ↑(t % 2) - 1) * R + 2) * 2 ^ 32 ∧ ↑X - (c + (2 * ↑(t % 2) - 1) * R + 2) * 2 ^ 32 ≤ 3) ∧ -(f.g.E + 1 * L + 3 * r0) ≤ y n - ev f.g.x s + s * ev p✝ s - (y n - x n) ∧ y n - ev f.g.x s + s * ev p✝ s - (y n - x n) ≤ f.g.E + 1 * L + 3 * r0
    rcases t.mod_two_eq_zero_or_one with c | c <;> push_cast [c, e, ev, r0] at this ⊢ <;> linarith only [this, hR])
  --> this : val τ n (t % 2) + 4 ≤ ↑(o_roof t X) / 2 ^ 12
  linarith only [this, le]

theorem leaf (O : O0) (A B : Cloud) (f : D.Future) (K : ℝ) (w dir u size level a b c V : ℕ) (hx : Smooth f.g.x 3 K) (hy : Smooth f.g.y 3 K) (sub : A.Sub B)
    (h : Total B ⟨f.g, K, w / 4194304, w % 2048, f.sign, dir, u, size, level, a, b, c⟩ V) (k : Context f w) (hs : f.sign < 2) (pos : 0 < V ∧ u < 32768) :
    D.Leaf A f level (32768 * V + u) := by
  rw [D.Leaf, show _ % 32768 = u by omega, show _ / 32768 = V by omega]
  --> ⊢ 32768 * V + u ≠ 0 → D.Got A f (↑u / 2 ^ 12) (↑V / 2 ^ 47)
  refine fun _ _ M _ _ _ _ p => Total.sub _ _ _ _ sub h pos.1.ne' M fun σ a b => (p σ a b).imp fun s => .imp_right (.imp_right fun v => ?_)
  --> h : Total B { g := f.g, K := K, q := w / 4194304, tube := w % 2048, sign := f.sign, dir := dir, u := u, size := size, level := level, spare := a✝, scale := b✝, offset := c } V
  --> x✝⁵ : 32768 * V + u ≠ 0;  x✝⁴ : Meas;  M : Tame x✝⁴;  x✝¹ : (ℤ → Bool) → Prop;  x✝ : (ℤ → Bool) → ℝ
  --> p : ∀ (σ : ℤ → Bool), IsRef σ → x✝¹ σ → ∃ s, |s| ≤ 1 ∧ A x✝³ x✝² σ s ∧ f.Val (↑u / 2 ^ 12) s (x✝ σ)
  --> σ : ℤ → Bool;  a : IsRef σ;  b : x✝¹ σ;  s : ℝ;  v : f.Val (↑u / 2 ^ 12) s (x✝ σ)
  --> ⊢ { g := f.g, K := K, q := w / 4194304, tube := w % 2048, sign := f.sign, dir := dir, u := u, size := size, level := level, spare := a✝, scale := b✝, offset := c }.Val s (x✝ σ)
  obtain ⟨τ, y, n, -, h⟩ := k v
  --> τ : ℤ → Bool;  y : ℤ → ℝ;  n : ℤ
  --> h : Shadow τ y n ∧ In (w % 2048) τ n ∧ CSt 4 τ n (w / 4194304) ∧ Holds (ev f.g.x s) (ev f.g.y s) f.g.m f.g.E f.g.F (y n) (y (n - 1)) ∧ x✝ σ + ↑u / 2 ^ 12 ≤ val τ n f.sign + 4
  exact ⟨by linarith only [h.2.2.2.2, val.eq_def τ n f.sign, le_of_abs_le (abs_sign hs *ₐ O.B.C.theta_le τ n), u.cast_nonneg (α := ℝ)], hx, hy, τ, y, n, h⟩

end
end Hen.O
end

section -- F.Rules
/-! The rules that tools/F/node.py applies.  Owner: helper2. -/

namespace Hen
noncomputable section
open Numerics Finset

def DSpec (M : Meas) : Prop :=
  ∀ {lam len w0 w1 m k n x q u g G t}, d_call.Run lam len w0 w1 m k n x q u g G t → 0 ≤ t → M.pos (FNode len w0 w1 m k n x q g G) (fun σ => ftheta σ n - u) ≤ t

structure F1 : Prop where
  B : B1
  W : W1
  sym : Facts_F_NumSym

namespace F

variable {σ : ℤ → Bool} {v l m k n x w0 w1 X Y e i g0 cnt rx : ℕ} {N C a acc r : ℝ} {g G h H : Curve} {M : Meas} {S : (ℤ → Bool) → Prop}
  {f f' : (ℤ → Bool) → ℝ} {d : Chance.Draw} {V : ℕ → ℝ}

def Geo (N : ℝ) (k m : ℕ) (g G : Curve) (σ : ℤ → Bool) : Prop :=
  ∃ y s, Track N σ y (max k 1 : ℕ) ∧ g.Has s (y k) (y (k - 1)) ∧ G.Has s (y (-m - 1)) (y (-m))

theorem Geo.fwd (c : Geo N k m g G σ) (hV : Facts_V_NumCut) (box : g.Box X Y e) (ok : k = 0 ∨ v_zone X Y (3145728 + e) < 2) (p : g.Fwd N h) :
    Geo N (k + 1) m h G σ := by
  obtain ⟨y, s, t, a, b⟩ := c
  --> y : ℤ → ℝ;  s : ℝ;  t : Track N σ y ↑(max k 1);  a : g.Has s (y ↑k) (y (↑k - 1))
  --> b : G.Has s (y (-↑m - 1)) (y (-↑m))
  refine ⟨y, s, ?_, p a (t.noise k k.cast_nonneg), b⟩
  --> ⊢ Track N σ y ↑(max (k + 1) 1)
  obtain rfl | hk := k.eq_zero_or_pos
  --> ok : 0 = 0 ∨ v_zone X Y (3145728 + e) < 2;  t : Track N σ y ↑(max 0 1)
  --> a : g.Has s (y ↑0) (y (↑0 - 1))  ⊢ Track N σ y ↑(max (0 + 1) 1)
  · exact t
  --> hk : k > 0
  rw [max_eq_left (by omega)] at t ⊢
  --> t : Track N σ y ↑k  ⊢ Track N σ y ↑(k + 1)
  refine (t.step (s := v_zone X Y (3145728 + e) = 1) fun u v hu hv => ?_).2
  --> u v : ℝ;  hu : |y ↑k - u| ≤ 3 * r0;  hv : |y (↑k - 1) - v| ≤ 3 * r0
  --> ⊢ 2 * r0 < sgn (decide (v_zone X Y (3145728 + e) = 1)) * (u - Cut.cut u v)
  have {a b c : ℝ} (h : |a - c| ≤ e / 2 ^ 60) (k : |a - b| ≤ 3 * r0) : |b - c| ≤ (3145728 + e : ℕ) / 2 ^ 60 := by
    rw [r0] at k; push_cast; /-> k : |a - b| ≤ 3 * (1 / 2 ^ 40)  ⊢ |b - c| ≤ (3145728 + ↑e) / 2 ^ 60 -/ linarith only [h, k, abs_sub_le b a c, abs_sub_comm a b]
  have z := v_zone_spec hV (this (box a).1 hu) (this (box a).2 hv)
  --> z : (v_zone X Y (3145728 + e) = 1 → 2 * r0 < u - Cut.cut u v) ∧ (v_zone X Y (3145728 + e) = 0 → u - Cut.cut u v < -(2 * r0))
  replace ok := ok.resolve_left hk.ne'
  --> ok : v_zone X Y (3145728 + e) < 2
  interval_cases v_zone X Y (3145728 + e) <;> simp [sgn] at z ⊢ <;> linarith only [z]

theorem Geo.bwd (c : Geo N k m g G σ) (hm : m < 94) (p : G.Bwd H) : Geo N k (m + 1) g H σ := by
  obtain ⟨y, s, t, a, b⟩ := c
  --> y : ℤ → ℝ;  s : ℝ;  t : Track N σ y ↑(max k 1);  a : g.Has s (y ↑k) (y (↑k - 1))
  --> b : G.Has s (y (-↑m - 1)) (y (-↑m))
  exact ⟨y, s, t, a, (by omega : -(m : ℤ) - 1 = -(m + 1 : ℕ)) ▸ p b (t.exact _ (by omega) (by omega))⟩

theorem Geo.seg {X1 Y1 : ℕ} (c : Geo N k m g G σ) (hk : 0 < k)
    (tube : g.Tube [X / 2 ^ 60 - 2, X1 / 2 ^ 60 - 2] [Y / 2 ^ 60 - 2, Y1 / 2 ^ 60 - 2] (e / 2 ^ 60)) : Seg σ k X X1 Y Y1 e :=
  let ⟨_, _, t, a, _⟩ := c
  F.seg (max_eq_left (b := 1) hk ▸ t) a tube

structure St where
  (d : Chance.Draw) (rx : ℕ) (N acc extra C : ℝ) (w0 w1 x cnt size m n l k v g0 : ℕ) (g G : Curve)

def St.kid (s : St) (j : ℕ) : St := { s with
  v := f_child s.v (f_old s.l s.w0 s.w1) j % 67108864, size := f_part s.v (f_old s.l s.w0 s.w1) s.size j % 65536
  l := s.l + 1, w0 := f_w0 s.l s.w0 j, w1 := f_w1 s.l s.w1 j }

structure Node (s : St) (σ : ℤ → Bool) (a : ℝ) : Prop where
  noise : s.N ≤ 1 / 2 ^ 120
  kat : At s.v s.l σ
  word : Word s.l s.w0 s.w1 σ
  parity : s.x = upos σ 1 s.n % 2 ^ 61
  back : s.m ≤ s.l
  zero : s.n = 0 ∨ c_kids s.v = 0
  le : a ≤ s.C + rest s.v s.n σ
  geo : Geo s.N s.k s.m s.g s.G σ

theorem Node.child {s j} (c : Node s σ a) (A : F1) (hσ : IsRef σ) (hs : (past σ 0 s.l).toNat = j) : Node (s.kid j) σ a := by
  obtain ⟨y, -, t, -⟩ := c.geo
  --> y : ℤ → ℝ;  t : Track s.N σ y ↑(max s.k 1)
  have p := hs ▸ c.kat.kid A.B.C.K A.sym hσ
  --> p : At (f_kid s.v j) (s.l + 1) σ
  rw [St.kid, show f_child s.v _ j = _ from hs ▸ child_eq A.B c.word t, Nat.mod_eq_of_lt (p.lt.trans_le A.sym.1.2.2.2)]
  --> ⊢ Node { d := s.d, rx := s.rx, N := s.N, acc := s.acc, extra := s.extra, C := s.C, w0 := f_w0 s.l s.w0 j, w1 := f_w1 s.l s.w1 j, x := s.x, cnt := s.cnt, size := f_part s.v (f_old s.l s.w0 s.w1) s.size j % 65536, m := s.m, n := s.n, l := s.l + 1, k := s.k, v := f_kid s.v j, g0 := s.g0, g := s.g, G := s.G } σ a
  suffices _ ∧ _ from ⟨c.noise, p, hs ▸ c.word.kid, c.parity, c.back.step, this.1, this.2, c.geo⟩
  obtain z | z := c.zero <;> simpa [rest, f_kid, z] using c.le

def part (S : (ℤ → Bool) → Prop) (l s : ℕ) (σ : ℤ → Bool) : Prop := S σ ∧ (past σ 0 l).toNat = s

/-- The value of the `j`-th of a node's `cnt` groups.  The first also pays `e`, for earlier nodes that have no group. -/
def share (M : Meas) (f : (ℤ → Bool) → ℝ) (t : ℕ) (S : (ℤ → Bool) → Prop) (v l w0 w1 x cnt : ℕ) (e : ℝ) (j : ℕ) : ℝ :=
  match t with
  | 0 => if j = 0 then e + M.pos S f else 0
  | t + 1 =>
    let p := f_plan v (f_old l w0 w1) x cnt
    let c := min (p / 2) (cnt - 1)
    let kid s := share M f t (part S l s) (f_child v (f_old l w0 w1) s % 67108864) (l + 1) (f_w0 l w0 s) (f_w1 l w1 s) (f_part v (f_old l w0 w1) x s % 65536)
    if j < c then kid (p % 2) c e j else kid (1 - p % 2) (cnt - c) (if c = 0 then e + M.pos (part S l (p % 2)) f else 0) (j - c)

theorem pos_part (l p : ℕ) : M.pos (part S l (p % 2)) f + M.pos (part S l (1 - p % 2)) f = M.pos S f := by
  rw [Meas.pos, Meas.pos, ← M.mean_add]
  --> ⊢ (M.mean fun σ => (if part S l (p % 2) σ then max (f σ) 0 else 0) + if part S l (1 - p % 2) σ then max (f σ) 0 else 0) = M.pos S f
  exact congrArg _ (funext fun σ => by have := (past σ 0 l).toNat_lt; /-> σ : ℤ → Bool;  this : (past σ 0 l).toNat < 2  ⊢ (… + …) = if S σ then max (f σ) 0 else 0 -/ grind [part])

theorem sum_share {t} (h : cnt ≠ 0) : ∑ j ∈ range cnt, share M f t S v l w0 w1 x cnt a j = a + M.pos S f := by
  induction t generalizing S v l w0 w1 x cnt a with
  --> ⊢ ∑ j ∈ range cnt, share M f 0 S v l w0 w1 x cnt a j = a + M.pos S f
  | zero => simp [share, h]
  | succ t ih =>
    --> ih : ∀ {v l x w0 w1 cnt : ℕ} {a : ℝ} {S : (ℤ → Bool) → Prop}, cnt ≠ 0 → ∑ j ∈ range cnt, share M f t S v l w0 w1 x cnt a j = a + M.pos S f
    --> ⊢ ∑ j ∈ range cnt, share M f (t + 1) S v l w0 w1 x cnt a j = a + M.pos S f
    simp only [share]
    generalize f_plan v (f_old l w0 w1) x cnt = p
    --> p : ℕ  ⊢ (long)
    generalize hc : min (p / 2) (cnt - 1) = c
    --> c : ℕ;  hc : min (p / 2) (cnt - 1) = c  ⊢ (long)
    obtain ⟨b, rfl⟩ := Nat.exists_eq_add_of_le (show c ≤ cnt by omega)
    --> b : ℕ;  h : c + b ≠ 0;  hc : min (p / 2) (c + b - 1) = c  ⊢ (long)
    rw [sum_range_add, sum_congr rfl fun j hj => if_pos (mem_range.1 hj), ← pos_part (S := S) l p]
    by_cases z : c = 0 <;> simp [ih, z, show b ≠ 0 by omega, add_assoc]

theorem share_empty {t} (h : ∀ σ, IsRef σ → ¬S σ) : share M f t S v l w0 w1 x cnt a = fun j => if j = 0 then a else 0 := by
  induction t generalizing S v l w0 w1 x cnt a with
  --> ⊢ share M f 0 S v l w0 w1 x cnt a = fun j => if j = 0 then a else 0
  | zero => ext; /-> ⊢ share M f 0 S v l w0 w1 x cnt a x✝ = if x✝ = 0 then a else 0 -/ rw [share, M.pos_empty fun σ a b => (h σ a b).elim, add_zero]
  | succ t ih =>
    --> ih : ∀ {v l x w0 w1 cnt : ℕ} {a : ℝ} {S : (ℤ → Bool) → Prop}, (∀ (σ : ℤ → Bool), IsRef σ → ¬S σ) → share M f t S v l w0 w1 x cnt a = fun j => if j = 0 then a else 0
    --> ⊢ share M f (t + 1) S v l w0 w1 x cnt a = fun j => if j = 0 then a else 0
    have p (s σ a) (b : part S l s σ) := h σ a b.1
    --> p : ∀ (s : ℕ) (σ : ℤ → Bool), IsRef σ → part S l s σ → False
    ext
    --> ⊢ share M f (t + 1) S v l w0 w1 x cnt a x✝ = if x✝ = 0 then a else 0
    simp only [share, ih (p _), M.pos_empty fun σ a b => (p _ σ a b).elim]
    --> ⊢ (if x✝ < min (f_plan v (f_old l w0 w1) x cnt / 2) (cnt - 1) then if x✝ = 0 then a else 0 else if x✝ - min (f_plan v (f_old l w0 w1) x cnt / 2) (cnt - 1) = 0 then if min (f_plan v (f_old l w0 w1) x cnt / 2) (cnt - 1) = 0 then a + 0 else 0 else 0) = if x✝ = 0 then a else 0
    clear * -
    grind

def Out (d : Chance.Draw) (rx : ℕ) (acc : ℝ) (g0 cnt : ℕ) (V : ℕ → ℝ) (r : ℝ) : Prop := ∀ Q : ℕ → ℝ → Prop, (∀ g, Q g f_bad) →
  (∀ g n acc, r_skip rx g n ≠ 0 → Q g acc → Q (g + n) acc) →
  (∀ j < cnt, ∀ i acc hi, V j ≤ hi → Q (g0 + j) acc → Q (g0 + j + 1) (r_out d rx (g0 + j) i acc hi)) → Q g0 acc → Q (g0 + cnt) r

theorem Out.bad : Out d rx acc g0 cnt V f_bad := fun _ h _ _ _ => h _

theorem Out.append {V'} (p : Out d rx acc g0 k V a) (q : Out d rx a (g0 + k) (cnt - k) V' r) (h : k ≤ cnt) :
    Out d rx acc g0 cnt (fun j => if j < k then V j else V' (j - k)) r := fun Q bad skip out now =>
  (by omega : g0 + k + (cnt - k) = g0 + cnt) ▸ q Q bad skip (fun j _ => by simpa [add_assoc] using out (k + j) (by omega))
    (p Q bad skip (fun j hj => by simpa [hj] using out j (by omega)) now)

theorem pay (W : W1) (T : Tame M) {e} (h0 : w0 < 2 ^ 60) (he : min f_bad e ≤ r) (h : ∀ σ, IsRef σ → S σ → Word l w0 w1 σ ∧ f σ ≤ a + f' σ) (bits : ℕ) :
    ∃ e', min f_bad e' ≤ r + f_pay a l w0 w1 bits ∧ e + M.pos S f ≤ e' + M.pos S f' := by
  rw [f_pay, f_nil]
  --> ⊢ ∃ e', (min f_bad e' ≤ r + if 0 < a then a * w_nu l w0 w1 (min (bits + f_bits 5 0 a - 137) 100) else 0) ∧ e + M.pos S f ≤ e' + M.pos S f'
  split_ifs with c
  --> c : 0 < a  ⊢ ∃ e', min f_bad e' ≤ r + … ∧ e + M.pos S f ≤ e' + M.pos S f'
  · have p := M.pos_shift c.le fun σ a b => (h σ a b).imp_left And.right
    --> p : M.pos S f ≤ a * M.nu l (w0 + 2 ^ 60 * w1) + M.pos S f'
    refine ⟨e + a * M.nu l (w0 + 2 ^ 60 * w1), ?_, by linarith only [p]⟩
    --> ⊢ min f_bad (e + a * M.nu l (w0 + 2 ^ 60 * w1)) ≤ r + a * w_nu l w0 w1 (min (bits + f_bits 5 0 a - 137) 100)
    grw [← W.nu T h0, ← he, ← min_add_add_right, ← le_add_of_nonneg_right (a := f_bad) (mul_nonneg c.le (M.nu_nonneg ..))]
  --> c : ¬0 < a  ⊢ ∃ e', min f_bad e' ≤ r + 0 ∧ e + M.pos S f ≤ e' + M.pos S f'
  · exact ⟨e, by simpa only [add_zero], add_le_add le_rfl (M.pos_mono fun σ a b => ⟨b, by linarith only [(h σ a b).2, c]⟩)⟩

structure Pre (s : St) (M : Meas) (S : (ℤ → Bool) → Prop) (f : (ℤ → Bool) → ℝ) (e : ℝ) : Prop where
  tame : Tame M
  call : DSpec M
  extra : min f_bad e ≤ s.extra
  node : ∀ σ, IsRef σ → S σ → Node s σ (f σ)

def Spec (s : St) (r : ℝ) : Prop := ∀ ⦃M S f e⦄, Pre s M S f e →
  if s.cnt = 0 then min f_bad (e + M.pos S f) ≤ r else Out s.d s.rx s.acc s.g0 s.cnt (share M f (127 - s.l) S s.v s.l s.w0 s.w1 s.size s.cnt e) r

theorem Spec.fail (s : St) : Spec s f_bad := fun _ _ _ _ _ => by split_ifs; /-> h✝ : s.cnt = 0  ⊢ min f_bad (x✝¹ + x✝⁴.pos x✝³ x✝²) ≤ f_bad -/ exacts [min_le_left _ _, .bad]

def Near (g : Curve) (X0 X1 Y0 Y1 e : ℕ) : Prop := g.Tube [X0 / 2 ^ 60 - 2, X1 / 2 ^ 60 - 2] [Y0 / 2 ^ 60 - 2, Y1 / 2 ^ 60 - 2] (e / 2 ^ 60)

def Look (j x : ℕ) (g : Curve) (J : ℕ) : Prop := ∃ X0 X1 Y0 Y1 e, Near g X0 X1 Y0 Y1 e ∧ J = f_ahead j x X0 X1 Y0 Y1 e

def Window (l m w0 w1 : ℕ) (G : Curve) (I : ℕ) : Prop :=
  ∀ ⦃σ N y n s⦄, Word l w0 w1 σ → m ≤ l → Track N σ y n → G.Has s (y (-m - 1)) (y (-m)) → Grid I s

theorem Window.fail (l m w0 w1 G) : Window l m w0 w1 G 1049599 := fun _ _ _ _ _ _ _ _ h => ⟨nofun, by norm_num [centre, radius, h.hs]⟩

def Ripe (s : St) : Prop := s.cnt = 0 ∧ 0 < s.k ∧ c_kids s.v = 0 ∧ k_n s.v ≤ s.n ∧ s.k ≤ s.n + 1 ∧ s.l ≤ 120 ∧ s.w0 < 1152921504606846976

def St.sum (s : St) (bits : ℕ) : ℝ := f_sum s.C s.v s.n s.x (f_at s.v s.n s.x) bits

def St.pay (s : St) (a : ℝ) (bits : ℕ) : ℝ := s.extra + f_pay a s.l s.w0 s.w1 bits

variable (A : F1) (s : St)
include A

theorem look (j x g X0 X1 Y0 Y1 e) (h : Near g X0 X1 Y0 Y1 e) : Look j x g (f_ahead j x X0 X1 Y0 Y1 e) := ⟨_, _, _, _, _, h, rfl⟩

theorem window (l m w0 w1 G Y0 Y1 X0 X1 e) (p : Near G Y0 Y1 X0 X1 e) : Window l m w0 w1 G (f_narrow l m w0 w1 X0 X1 Y0 Y1 e) :=
  fun _ _ _ _ _ hw hm t h => narrow_spec A.B hw hm t h p

theorem dead (c : s.cnt = 0 ∧ s.v = 0) : Spec s s.extra := fun M _ _ _ P => by
  --> ⊢ if s.cnt = 0 then min f_bad (x✝ + M.pos x✝² x✝¹) ≤ s.extra else Out s.d s.rx s.acc s.g0 s.cnt (share M x✝¹ (127 - s.l) x✝² s.v s.l s.w0 s.w1 s.size s.cnt x✝) s.extra
  rw [if_pos c.1, M.pos_empty fun σ a b => ((P.node σ a b).kat.ne c.2).elim, add_zero]
  --> ⊢ min f_bad x✝ ≤ s.extra
  exact P.extra

theorem skip (c : 0 < s.cnt ∧ 0 < r_skip s.rx s.g0 s.cnt) : Spec s s.acc := fun _ _ _ _ _ => (if_neg c.1.ne').mpr fun _ _ skip _ => skip _ _ _ c.2.ne'

theorem zoom (I) (w : Window s.l s.m s.w0 s.w1 s.G I) (g G) (hg : s.g.Zoom (centre I) (radius I) g) (hG : s.G.Zoom (centre I) (radius I) G)
    (r) (ih : Spec { s with g, G, v := if I = 0 then 0 else s.v } r) : Spec s r := fun M S f e P => by
  --> ⊢ if s.cnt = 0 then min f_bad (e + M.pos S f) ≤ r else Out s.d s.rx s.acc s.g0 s.cnt (share M f (127 - s.l) S s.v s.l s.w0 s.w1 s.size s.cnt e) r
  have cut (σ a b) {y u n} (t : Track s.N σ y n) (h) : Grid I u := w (P.node σ a b).word (P.node σ a b).back t h
  split_ifs at ih with z
  --> z : I = 0
  --> ih : Spec { d := s.d, rx := s.rx, N := s.N, acc := s.acc, extra := s.extra, C := s.C, w0 := s.w0, w1 := s.w1, x := s.x, cnt := s.cnt, size := s.size, m := s.m, n := s.n, l := s.l, k := s.k, v := 0, g0 := s.g0, g := g, G := G } r
  · have dead (σ a b) : False := let ⟨_, _, t, _, h⟩ := (P.node σ a b).geo; (cut σ a b t h).1 z
    simpa only [share_empty dead] using @ih M S f e { P with node := fun σ a b => (dead σ a b).elim }
  --> z : ¬I = 0
  --> ih : Spec { d := s.d, rx := s.rx, N := s.N, acc := s.acc, extra := s.extra, C := s.C, w0 := s.w0, w1 := s.w1, x := s.x, cnt := s.cnt, size := s.size, m := s.m, n := s.n, l := s.l, k := s.k, v := s.v, g0 := s.g0, g := g, G := G } r
  refine ih { P with node := fun σ a b => { P.node σ a b with geo := ?_ } }
  --> σ : ℤ → Bool;  a : IsRef σ;  b : S σ  ⊢ (long)
  obtain ⟨y, s, t, p, q⟩ := (P.node σ a b).geo
  --> w : Window s✝.l s✝.m s✝.w0 s✝.w1 s✝.G I;  hg : Curve.Zoom (centre I) (radius I) s✝.g g
  --> hG : Curve.Zoom (centre I) (radius I) s✝.G G;  P : Pre s✝ M S f e
  --> cut : ∀ (σ : ℤ → Bool), IsRef σ → S σ → ∀ {y : ℤ → ℝ} {u : ℝ} {n : ℤ}, Track s✝.N σ y n → s✝.G.Has u (y (-↑s✝.m - 1)) (y (-↑s✝.m)) → Grid I u
  --> ih : Spec { d := s✝.d, rx := s✝.rx, N := s✝.N, acc := s✝.acc, extra := s✝.extra, C := s✝.C, w0 := s✝.w0, w1 := s✝.w1, x := s✝.x, cnt := s✝.cnt, size := s✝.size, m := s✝.m, n := s✝.n, l := s✝.l, k := s✝.k, v := s✝.v, g0 := s✝.g0, g := g, G := G } r
  --> y : ℤ → ℝ;  s : ℝ;  t : Track s✝.N σ y ↑(max s✝.k 1);  p : s✝.g.Has s (y ↑s✝.k) (y (↑s✝.k - 1))
  --> q : s✝.G.Has s (y (-↑s✝.m - 1)) (y (-↑s✝.m))  ⊢ (long)
  exact ⟨y, _, t, hg p (cut σ a b t q).2, hG q (cut σ a b t q).2⟩

theorem fwd (X Y e) (box : s.g.Box X Y e) (ok : s.k = 0 ∨ v_zone X Y (3145728 + e) < 2) (g) (p : s.g.Fwd s.N g) (r) (ih : Spec { s with g, k := s.k + 1 } r) :
    Spec s r := fun _ _ _ _ P => ih { P with node := fun σ a b => have c := P.node σ a b; { c with geo := c.geo.fwd A.B.V box ok p } }

theorem bwd (h : s.m < 94) (back : s.m < s.l) (G) (p : s.G.Bwd G) (r) (ih : Spec { s with G, m := s.m + 1 } r) :
    Spec s r := fun _ _ _ _ P => ih { P with node := fun σ a b => have c := P.node σ a b; { c with back, geo := c.geo.bwd h p } }

theorem scout : let n := max s.n (k_n s.v); let y := f_upos s.v s.n s.x; 0 < s.k ∧ c_kids s.v = 0 ∧ s.k ≤ n + 1 →
    ∀ bits J, Look (n + 1 - s.k) (2305843009213693952 + y) s.g J →
    ∀ r, Spec { s with n := n + J % 64, x := f_more y J, C := f_pass s.C s.v n y (n + J % 64) (f_more y J) bits } r → Spec s r := by
  intro n y ⟨k0, leaf, hk⟩ bits J ⟨_, _, _, _, _, tube, hJ⟩ r ih M S f e P
  --> n y : ℕ;  k0 : 0 < s.k;  leaf : c_kids s.v = 0;  hk : s.k ≤ n + 1;  bits J w✝⁴ w✝³ w✝² w✝¹ w✝ : ℕ
  --> tube : Near s.g w✝⁴ w✝³ w✝² w✝¹ w✝
  --> hJ : J = f_ahead (n + 1 - s.k) (2305843009213693952 + y) w✝⁴ w✝³ w✝² w✝¹ w✝;  r : ℝ
  --> ih : Spec { d := s.d, rx := s.rx, N := s.N, acc := s.acc, extra := s.extra, C := f_pass s.C s.v n y (n + J % 64) (f_more y J) bits, w0 := s.w0, w1 := s.w1, x := f_more y J, cnt := s.cnt, size := s.size, m := s.m, n := n + J % 64, l := s.l, k := s.k, v := s.v, g0 := s.g0, g := s.g, G := s.G } r
  --> M : Meas;  S : (ℤ → Bool) → Prop;  f : (ℤ → Bool) → ℝ;  e : ℝ;  P : Pre s M S f e
  --> ⊢ if s.cnt = 0 then min f_bad (e + M.pos S f) ≤ r else Out s.d s.rx s.acc s.g0 s.cnt (share M f (127 - s.l) S s.v s.l s.w0 s.w1 s.size s.cnt e) r
  refine ih { P with node := fun σ a b => ?_ }
  --> σ : ℤ → Bool;  a : IsRef σ;  b : S σ
  --> ⊢ Node { d := s.d, rx := s.rx, N := s.N, acc := s.acc, extra := s.extra, C := f_pass s.C s.v n y (n + J % 64) (f_more y J) bits, w0 := s.w0, w1 := s.w1, x := f_more y J, cnt := s.cnt, size := s.size, m := s.m, n := n + J % 64, l := s.l, k := s.k, v := s.v, g0 := s.g0, g := s.g, G := s.G } σ (f σ)
  have c := P.node σ a b
  --> c : Node s σ (f σ)
  have p := upos_spec A.B.C.K a c.kat c.parity
  --> p : f_upos s.v s.n s.x = upos σ 1 (max s.n (k_n s.v)) % 2 ^ 61
  obtain ⟨q, j⟩ := (c.geo.seg k0 tube).more A.B hk p hJ
  --> q : f_more (f_upos s.v s.n s.x) J = upos σ 1 (n + J % 64) % 2 ^ 61;  j : J % 64 ≤ 40
  exact { c with parity := q, zero := .inr leaf, le := c.le.trans (pass_spec A.B A.sym a c.kat (leaf_iff.1 leaf) rfl j p q _ _) }

theorem split : let p := f_plan s.v (f_old s.l s.w0 s.w1) s.size s.cnt; let c := min (p / 2) (s.cnt - 1); s.l < 127 →
    ∀ t, Spec { s.kid (p % 2) with cnt := c } t → ∀ r,
    Spec { s.kid (1 - p % 2) with g0 := s.g0 + c, cnt := s.cnt - c, acc := if c = 0 then s.acc else t, extra := if c = 0 then t else f_nil } r → Spec s r := by
  intro p c hl t one r two M S f e P
  --> p c : ℕ;  hl : s.l < 127;  t : ℝ
  --> one : Spec (let __src := s.kid (p % 2); { d := __src.d, rx := __src.rx, N := __src.N, acc := __src.acc, extra := __src.extra, C := __src.C, w0 := __src.w0, w1 := __src.w1, x := __src.x, cnt := c, size := __src.size, m := __src.m, n := __src.n, l := __src.l, k := __src.k, v := __src.v, g0 := __src.g0, g := __src.g, G := __src.G }) t
  --> r : ℝ
  --> two : Spec (let __src := s.kid (1 - p % 2); { d := __src.d, rx := __src.rx, N := __src.N, acc := if c = 0 then s.acc else t, extra := if c = 0 then t else f_nil, C := __src.C, w0 := __src.w0, w1 := __src.w1, x := __src.x, cnt := s.cnt - c, size := __src.size, m := __src.m, n := __src.n, l := __src.l, k := __src.k, v := __src.v, g0 := s.g0 + c, g := __src.g, G := __src.G }) r
  --> M : Meas;  S : (ℤ → Bool) → Prop;  f : (ℤ → Bool) → ℝ;  e : ℝ;  P : Pre s M S f e
  --> ⊢ if s.cnt = 0 then min f_bad (e + M.pos S f) ≤ r else Out s.d s.rx s.acc s.g0 s.cnt (share M f (127 - s.l) S s.v s.l s.w0 s.w1 s.size s.cnt e) r
  have kid (j σ a) (b : part S s.l j σ) := (P.node σ a b.1).child A a b.2
  --> kid : ∀ (j : ℕ) (σ : ℤ → Bool), IsRef σ → part S s.l j σ → Node (s.kid j) σ (f σ)
  replace one := @one M _ f e { P with node := fun σ a b => { kid _ σ a b with } }
  replace two {e} (extra) := @two M _ f e { P with extra, node := fun σ a b => { kid _ σ a b with } }
  rw [show 127 - s.l = 127 - (s.l + 1) + 1 by omega, share.eq_unfold]
  simp only [St.kid, show min (f_plan s.v _ s.size s.cnt / 2) _ = c from rfl] at one two ⊢
  --> one : if c = 0 then min f_bad (e + M.pos (fun σ => part S s.l (p % 2) σ) f) ≤ t else Out s.d s.rx s.acc s.g0 c (share M f (127 - (s.l + 1)) (fun σ => part S s.l (p % 2) σ) (f_child s.v (f_old s.l s.w0 s.w1) (p % 2) % 67108864) (s.l + 1) (f_w0 s.l s.w0 (p % 2)) (f_w1 s.l s.w1 (p % 2)) (f_part s.v (f_old s.l s.w0 s.w1) s.size (p % 2) % 65536) c e) t
  --> ⊢ (long)
  by_cases z : c = 0
  --> z : c = 0  ⊢ (long)
  · simp only [z, if_true] at one two
    --> one : min f_bad (e + M.pos (fun σ => part S s.l (p % 2) σ) f) ≤ t  ⊢ (long)
    simpa [z, add_assoc, pos_part] using two one
  --> z : ¬c = 0  ⊢ (long)
  simp only [z, if_false, show s.cnt ≠ 0 ∧ s.cnt - c ≠ 0 by omega] at one two ⊢
  --> one : Out s.d s.rx s.acc s.g0 c (share M f (127 - (s.l + 1)) (fun σ => part S s.l (p % 2) σ) (f_child s.v (f_old s.l s.w0 s.w1) (p % 2) % 67108864) (s.l + 1) (f_w0 s.l s.w0 (p % 2)) (f_w1 s.l s.w1 (p % 2)) (f_part s.v (f_old s.l s.w0 s.w1) s.size (p % 2) % 65536) c e) t
  --> two : ∀ {e : ℝ}, min f_bad e ≤ f_nil → Out s.d s.rx t (s.g0 + c) (s.cnt - c) (share M f (127 - (s.l + 1)) (fun σ => part S s.l (1 - p % 2) σ) (f_child s.v (f_old s.l s.w0 s.w1) (1 - p % 2) % 67108864) (s.l + 1) (f_w0 s.l s.w0 (1 - p % 2)) (f_w1 s.l s.w1 (1 - p % 2)) (f_part s.v (f_old s.l s.w0 s.w1) s.size (1 - p % 2) % 65536) (s.cnt - c) e) r
  --> ⊢ (long)
  exact one.append (two (min_le_right _ 0)) (by omega)

theorem group (c : s.cnt = 1) (i hi) (ih : Spec { s with cnt := 0 } hi) : Spec s (if hi < f_bad then r_out s.d s.rx s.g0 i s.acc hi else f_bad) := by
  split_ifs with lt
  swap; /-> lt : ¬hi < f_bad  ⊢ Spec s f_bad -/ exact .fail s
  --> lt : hi < f_bad  ⊢ Spec s (r_out s.d s.rx s.g0 i s.acc hi)
  intro M S f e P
  --> M : Meas;  S : (ℤ → Bool) → Prop;  f : (ℤ → Bool) → ℝ;  e : ℝ;  P : Pre s M S f e
  --> ⊢ if s.cnt = 0 then min f_bad (e + M.pos S f) ≤ r_out s.d s.rx s.g0 i s.acc hi else Out s.d s.rx s.acc s.g0 s.cnt (share M f (127 - s.l) S s.v s.l s.w0 s.w1 s.size s.cnt e) (r_out s.d s.rx s.g0 i s.acc hi)
  rw [c, if_neg one_ne_zero]
  --> ⊢ Out s.d s.rx s.acc s.g0 1 (share M f (127 - s.l) S s.v s.l s.w0 s.w1 s.size 1 e) (r_out s.d s.rx s.g0 i s.acc hi)
  exact fun _ _ _ out => out 0 one_pos _ _ _ (((sum_range_one _).symm.trans (sum_share one_ne_zero)).trans_le
    ((min_le_iff.1 (ih { P with node := fun σ a b => { P.node σ a b with } })).resolve_left lt.not_ge))

theorem done (ok : Ripe s) {t} (bits u : ℕ) (h : ∀ M S f e, Pre s M S f e → M.pos S (ftheta · s.n - u) ≤ t) :
    Spec s (s.pay (f_lift (s.sum bits) s.n u) bits + f_z s.n * t) := fun M S f e P => by
  --> ⊢ if s.cnt = 0 then min f_bad (e + M.pos S f) ≤ s.pay (f_lift (s.sum bits) s.n u) bits + f_z s.n * t else Out s.d s.rx s.acc s.g0 s.cnt (share M f (127 - s.l) S s.v s.l s.w0 s.w1 s.size s.cnt e) (s.pay (f_lift (s.sum bits) s.n u) bits + f_z s.n * t)
  obtain ⟨c, -, leaf, hn, -, -, h0⟩ := ok
  --> c : s.cnt = 0;  leaf : c_kids s.v = 0;  hn : k_n s.v ≤ s.n;  h0 : s.w0 < 1152921504606846976
  obtain ⟨e', p, q⟩ := pay A.W P.tame h0 P.extra (fun σ a b => have c := P.node σ a b
    ⟨c.word, (c.le.trans (sum_spec A.B a c.kat (leaf_iff.1 leaf) hn c.parity ..)).trans (lift_spec A.B σ (s.sum bits) s.n u)⟩) bits
  --> e' : ℝ;  p : min f_bad e' ≤ s.extra + f_pay (f_lift (s.sum bits) s.n u) s.l s.w0 s.w1 bits
  --> q : e + M.pos S f ≤ e' + M.pos S fun σ => f_z s.n * (ftheta σ s.n - ↑u)
  have := z_nonneg s.n
  --> this : 0 ≤ f_z s.n
  grw [if_pos c, St.pay, q, ← p, ← h M S f e P, ← M.pos_mul this, ← min_add_add_right, ← le_add_of_nonneg_right (a := f_bad) M.pos_nonneg]

theorem act (ok : Ripe s) (bits j u lam t) (call : d_call.Run lam s.l s.w0 s.w1 s.m s.k s.n s.x (f_at s.v s.n s.x % 1048576) u s.g s.G t) (t0 : f_nil ≤ t) :
    Spec s (s.pay (f_relift (f_lift (s.sum bits) s.n j) (s.sum bits) s.n j u) bits + f_z s.n * t) := by
  rw [f_relift, ite_eq_right_iff.2 (congrArg _)]
  --> ⊢ Spec s (s.pay (f_lift (s.sum bits) s.n u) bits + f_z s.n * t)
  refine done A s ok bits u fun M S f e P => le_trans (M.pos_mono fun σ a b => ⟨?_, le_rfl⟩) (P.call call t0)
  --> M : Meas;  S : (ℤ → Bool) → Prop;  f : (ℤ → Bool) → ℝ;  e : ℝ;  P : Pre s M S f e;  σ : ℤ → Bool
  --> a : IsRef σ;  b : S σ  ⊢ FNode s.l s.w0 s.w1 s.m s.k s.n s.x (f_at s.v s.n s.x % 1048576) s.g s.G σ
  obtain ⟨-, k0, leaf, hn, hk, hl, -⟩ := ok
  --> k0 : 0 < s.k;  leaf : c_kids s.v = 0;  hn : k_n s.v ≤ s.n;  hk : s.k ≤ s.n + 1;  hl : s.l ≤ 120
  have c := P.node σ a b
  --> c : Node s σ (f σ)
  have q := at_spec A.B A.sym a c.kat (leaf_iff.1 leaf) hn c.parity
  --> q : 60 ≤ s.n ∧ CSt 5 σ (↑s.n + 1) (f_at s.v s.n s.x % 1048576)
  obtain ⟨y, s, t, p⟩ := c.geo
  --> call : d_call.Run lam s✝.l s✝.w0 s✝.w1 s✝.m s✝.k s✝.n s✝.x (f_at s✝.v s✝.n s✝.x % 1048576) u s✝.g s✝.G t✝
  --> t0 : f_nil ≤ t✝;  P : Pre s✝ M S f e;  k0 : 0 < s✝.k;  leaf : c_kids s✝.v = 0;  hn : k_n s✝.v ≤ s✝.n
  --> hk : s✝.k ≤ s✝.n + 1;  hl : s✝.l ≤ 120;  c : Node s✝ σ (f σ)
  --> q : 60 ≤ s✝.n ∧ CSt 5 σ (↑s✝.n + 1) (f_at s✝.v s✝.n s✝.x % 1048576);  y : ℤ → ℝ;  s : ℝ
  --> t : Track s✝.N σ y ↑(max s✝.k 1)
  --> p : s✝.g.Has s (y ↑s✝.k) (y (↑s✝.k - 1)) ∧ s✝.G.Has s (y (-↑s✝.m - 1)) (y (-↑s✝.m))
  --> ⊢ FNode s✝.l s✝.w0 s✝.w1 s✝.m s✝.k s✝.n s✝.x (f_at s✝.v s✝.n s✝.x % 1048576) s✝.g s✝.G σ
  rw [max_eq_left k0] at t
  --> t : Track s✝.N σ y ↑s✝.k
  exact ⟨c.word, c.parity, q.2, ⟨c.back, hl, hk, q.1⟩, y, s, { t with noise := fun i h => (t.noise i h).trans c.noise }, p⟩

theorem stop (ok : Ripe s) (bits u) (h : Look (s.n + 1 - s.k) s.x s.g u) : Spec s (s.pay (f_lift (s.sum bits) s.n u) bits) := by
  convert done A s ok bits u fun M S f e P => (M.pos_empty fun σ a b => ?_).le
  --> ⊢ s.pay (f_lift (s.sum bits) s.n u) bits = s.pay (f_lift (s.sum bits) s.n u) bits + f_z s.n * 0
  · rw [mul_zero, add_zero]
  --> M : Meas;  S : (ℤ → Bool) → Prop;  f : (ℤ → Bool) → ℝ;  e : ℝ;  P : Pre s M S f e;  σ : ℤ → Bool
  --> a : IsRef σ;  b : S σ  ⊢ ftheta σ s.n - ↑u ≤ 0
  obtain ⟨-, k0, leaf, hn, hk, -⟩ := ok
  --> k0 : 0 < s.k;  leaf : c_kids s.v = 0;  hn : k_n s.v ≤ s.n;  hk : s.k ≤ s.n + 1
  obtain ⟨_, _, _, _, _, tube, rfl⟩ := h
  --> tube : Near s.g w✝⁴ w✝³ w✝² w✝¹ w✝
  --> ⊢ ftheta σ s.n - ↑(f_ahead (s.n + 1 - s.k) s.x w✝⁴ w✝³ w✝² w✝¹ w✝) ≤ 0
  have c := P.node σ a b
  --> c : Node s σ (f σ)
  exact sub_nonpos.2 ((c.geo.seg k0 tube).bound A.B hk c.parity (at_spec A.B A.sym a c.kat (leaf_iff.1 leaf) hn c.parity).1)

theorem early (ok : Ripe s) (bits t r) (ih : Spec { s with extra := s.pay t bits, C := s.C - t } r) : Spec s r := fun M S f e P => by
  --> ⊢ if s.cnt = 0 then min f_bad (e + M.pos S f) ≤ r else Out s.d s.rx s.acc s.g0 s.cnt (share M f (127 - s.l) S s.v s.l s.w0 s.w1 s.size s.cnt e) r
  obtain ⟨e', extra, q⟩ := pay A.W P.tame ok.2.2.2.2.2.2 P.extra (fun σ a b => ⟨(P.node σ a b).word, (add_sub_cancel t (f σ)).ge⟩) bits
  --> e' : ℝ;  extra : min f_bad e' ≤ s.extra + f_pay t s.l s.w0 s.w1 bits
  --> q : e + M.pos S f ≤ e' + M.pos S fun σ => f σ - t
  exact (if_pos ok.1).mpr ((min_le_min_left _ q).trans ((if_pos ok.1).mp
    (ih { P with extra, node := fun σ a b => { P.node σ a b with le := (sub_le_sub_right (P.node σ a b).le t).trans_eq (add_sub_right_comm ..) } })))

end F
end
end Hen
end

section -- D.Call
/-! D's result.  See docs/D.md.  Owner: helper7. -/

theorem Hen.D.spec (ind : ∀ P, (∀ a b c d e f g h i j k l r, d_call.Step P a b c d e f g h i j k l r → P a b c d e f g h i j k l r) → d_call.All P)
    {M : Meas} (T : Tame M) : DSpec M := fun h t => h (fun _ => Called) (ind _ <| by
  --> ⊢ ∀ (a b c d e f g h i j : ℕ) (k l : Curve) (r : ℝ), d_call.Step (fun x => Called) a b c d e f g h i j k l r → Called b c d e f g h i j k l r
  rintro _ _ _ _ _ _ _ _ _ _ _ _ _ (rfl | ⟨_, h, rfl⟩)
  --> h : d_call.Run lam✝ len✝ w0✝ w1✝ m✝ k✝¹ n✝ x✝ q✝ u✝ g✝¹ G✝ t✝
  --> ⊢ Called b✝ c✝ d✝ e✝ f✝ g✝ h✝ i✝ j✝ k✝ l✝ (-1)
  exacts [fun h => absurd h (by norm_num), h]) t M T
end

section -- E.Ser
/-! The test functions `tc j`: their series, `M.z` to 2^-14, the seed, and the slope of the residual.  Owner: helper5. -/

namespace Hen.Eig
noncomputable section
open Finset Numerics

variable {σ : ℤ → Bool} {z A : ℝ} {c : (ℕ → Bool) → ℝ} {v t i f j y : ℕ}

def coef (c : (ℕ → Bool) → ℝ) (σ : ℤ → Bool) (m : ℕ) : ℝ := -(ori σ 1 m * c (past σ m))

theorem coef_le (hc : ∀ p, |c p| ≤ A) (σ : ℤ → Bool) (m : ℕ) : |coef c σ m| ≤ A := by simp [coef, abs_ori, hc]

theorem resid_eq (hz : ZOK z) (hc : ∀ p, |c p| ≤ A) (σ : ℤ → Bool) : resid z c σ = ps z (coef c σ) 0 := by
  rw [ps_step hz (coef_le hc σ), resid, sub_eq_neg_add]
  --> ⊢ -c (past σ 0) + z * theta z c σ 1 = coef c σ 0 + z * ps z (coef c σ) (0 + 1)
  congr 2
  --> ⊢ c (past σ 0) = ori σ 1 0 * c (past σ ↑0)
  · simp [ori]
  --> ⊢ theta z c σ 1 = ps z (coef c σ) (0 + 1)
  · exact tsum_congr fun k => by rw [coef, add_comm (0 + 1), ori_succ]; push_cast; /-> k : ℕ  ⊢ z ^ k * ori σ 1 k * sgn (σ (1 + ↑k)) * c (past σ (1 + ↑k)) = z ^ k * -(ori σ 1 k * -sgn (σ (1 + ↑k)) * c (past σ (↑k + 1))) -/ ring_nf

def tc (j : ℕ) (p : ℕ → Bool) : ℝ := e_c j (pcode p 14) / 2 ^ 29 - 1

theorem ec_le (j w : ℕ) : e_c j w ≤ 1073741824 := by simp only [e_c]; /-> ⊢ (if e_walk 14 j 0 w < 1099511627776 then e_walk 14 j 0 w else 33554432) % 67108864 * 16 ≤ 1073741824 -/ omega

theorem tc_le (j : ℕ) (p : ℕ → Bool) : |tc j p| ≤ 1 := by
  have := ec_le j (pcode p 14)
  --> this : e_c j (pcode p 14) ≤ 1073741824
  rify at this
  --> this : ↑(e_c j (pcode p 14)) ≤ 1073741824
  rw [tc, abs_le]
  --> ⊢ -1 ≤ ↑(e_c j (pcode p 14)) / 2 ^ 29 - 1 ∧ ↑(e_c j (pcode p 14)) / 2 ^ 29 - 1 ≤ 1
  constructor <;> linarith [(e_c j (pcode p 14)).cast_nonneg (α := ℝ)]

def par (σ : ℤ → Bool) : ℕ → ℕ
  | 0 => (σ 0).toNat
  | i + 1 => upos σ 1 i % 2

def st (σ : ℤ → Bool) (i : ℕ) : ℕ := 2 * code σ i 14 + par σ i

theorem par_lt (σ : ℤ → Bool) (i : ℕ) : par σ i < 2 := by cases i; /-> ⊢ par σ 0 < 2 -/ exacts [Bool.toNat_lt _, Nat.mod_lt _ two_pos]

theorem st_lt (σ : ℤ → Bool) (i : ℕ) : st σ i < 32768 := by have := par_lt σ i; have := code_lt σ i 14; unfold st; /-> this✝ : par σ i < 2;  this : code σ (↑i) 14 < 2 ^ 14  ⊢ 2 * code σ (↑i) 14 + par σ i < 32768 -/ omega

theorem st_next (σ : ℤ → Bool) (i : ℕ) : e_next (st σ i) (par σ (i + 1)) = st σ (i + 1) := by
  have : (par σ i + par σ (i + 1)) % 2 = (σ i).toNat := by
    have := (σ i).toNat_lt
    --> this : (σ ↑i).toNat < 2
    cases i <;> simp only [par, upos, Nat.cast_zero, Nat.cast_succ, add_comm (1 : ℤ)] at this ⊢ <;> omega
  have := par_lt σ i
  --> this : par σ i < 2
  rw [e_next, st, st, Nat.cast_succ, code_step, ← code_mod σ i (Nat.le_add_right 13 1)]
  --> ⊢ ((2 * code σ (↑i) 14 + par σ i) / 2 % 8192 * 2 + ((2 * code σ (↑i) 14 + par σ i) % 2 + par σ (i + 1)) % 2) * 2 + par σ (i + 1) = 2 * ((σ ↑i).toNat + 2 * (code σ (↑i) (13 + 1) % 2 ^ 13)) + par σ (i + 1)
  simp only [Nat.reduceAdd]
  --> ⊢ … = 2 * ((σ ↑i).toNat + 2 * (code σ (↑i) 14 % 2 ^ 13)) + par σ (i + 1)
  omega

theorem ori_par (σ : ℤ → Bool) (n : ℕ) : ori σ 1 n = 1 - 2 * par σ (n + 1) := by
  induction n with
  --> ⊢ ori σ 1 0 = 1 - 2 * ↑(par σ (0 + 1))
  | zero => simp [ori, upos, par]
  | succ n ih =>
    --> ih : ori σ 1 n = 1 - 2 * ↑(par σ (n + 1))  ⊢ ori σ 1 (n + 1) = 1 - 2 * ↑(par σ (n + 1 + 1))
    rw [ori_succ, ih, par, par, upos, Nat.mul_add_mod, Nat.mod_mod, ← Nat.mod_add_mod]
    --> ⊢ (1 - 2 * ↑(upos σ 1 n % 2)) * -sgn (σ (1 + ↑n)) = 1 - 2 * ↑((upos σ 1 n % 2 + (σ (1 + ↑n)).toNat) % 2)
    rcases Nat.mod_two_eq_zero_or_one (upos σ 1 n) with e | e <;> cases σ (1 + n) <;> norm_num [e, sgn]

def rr (j : ℕ) (σ : ℤ → Bool) (m : ℕ) : ℝ := e_r j (st σ m) (par σ (m + 1))

theorem rr_eq (j : ℕ) (σ : ℤ → Bool) (m : ℕ) : rr j σ m = 2 ^ 29 * 1 + -2 ^ 29 * coef (tc j) σ m := by
  have a := par_lt σ m
  --> a : par σ m < 2
  have b := par_lt σ (m + 1)
  --> b : par σ (m + 1) < 2
  rw [rr, e_r, show st σ m / 2 = code σ m 14 by unfold st; omega, coef, ori_par, tc, code]
  --> ⊢ ↑(par σ (m + 1) * (1073741824 - e_c j (pcode (past σ ↑m) 14)) + (1 - par σ (m + 1)) * e_c j (pcode (past σ ↑m) 14)) = 2 ^ 29 * 1 + -2 ^ 29 * -((1 - 2 * ↑(par σ (m + 1))) * (↑(e_c j (pcode (past σ ↑m) 14)) / 2 ^ 29 - 1))
  push_cast [ec_le, Nat.le_of_lt_succ b]
  --> ⊢ ↑(par σ (m + 1)) * (1073741824 - ↑(e_c j (pcode (past σ ↑m) 14))) + (1 - ↑(par σ (m + 1))) * ↑(e_c j (pcode (past σ ↑m) 14)) = …
  ring

theorem rr_le (j : ℕ) (σ : ℤ → Bool) (m : ℕ) : |rr j σ m| ≤ 2 ^ 30 := by
  grw [rr_eq, abs_add_le, abs_mul _ (coef ..), coef_le (tc_le j)]
  --> ⊢ |2 ^ 29 * 1| + |(-2 ^ 29)| * 1 ≤ 2 ^ 30
  norm_num

theorem resid_tc (hz : ZOK z) (j : ℕ) (σ : ℤ → Bool) : resid z (tc j) σ = 1 / (1 - z) - ps z (rr j σ) 0 / 2 ^ 29 := by
  rw [resid_eq hz (tc_le j), funext (rr_eq j σ), ps_add hz (fun _ => le_rfl) (coef_le (tc_le j) σ), ps_const hz]
  --> ⊢ ps z (coef (tc j) σ) 0 = 1 / (1 - z) - (2 ^ 29 * (1 / (1 - z)) + -2 ^ 29 * ps z (coef (tc j) σ) 0) / 2 ^ 29
  ring

theorem ps_rr (hz : ZOK z) (j : ℕ) (σ : ℤ → Bool) (i : ℕ) : 0 ≤ ps z (rr j σ) i ∧ ps z (rr j σ) i ≤ 2 ^ 32 :=
  ⟨tsum_nonneg fun _ => mul_nonneg (pow_nonneg hz.1 _) (Nat.cast_nonneg _), (le_of_abs_le (ps_le hz (rr_le j σ) i)).trans (by norm_num)⟩

theorem div_near (a y : ℕ) : ((a * y / 4294967296 : ℕ) : ℝ) ≤ a * y / 2 ^ 32 ∧ (a * y / 2 ^ 32 : ℝ) ≤ (a * y / 4294967296 : ℕ) + 1 := by
  rw [le_div_iff₀ (by positivity), div_le_iff₀ (by positivity)]
  --> ⊢ ↑(a * y / 4294967296) * 2 ^ 32 ≤ ↑a * ↑y ∧ ↑a * ↑y ≤ (↑(a * y / 4294967296) + 1) * 2 ^ 32
  norm_cast
  --> ⊢ a * y / 4294967296 * 2 ^ 32 ≤ a * y ∧ a * y ≤ (a * y / 4294967296 + 1) * 2 ^ 32
  omega

theorem div_le_mul (hy : y ≤ z * 4294967296) (a : ℕ) : ((a * y / 4294967296 : ℕ) : ℝ) ≤ z * a := by
  linear_combination (div_near a y).1 + (a / 2 ^ 32 : ℝ) * hy

structure At (σ : ℤ → Bool) (v : ℕ) : Prop where
  K : K1
  ref : IsRef σ
  lt : v < k_size
  here : KAt σ v

theorem At.bit (h : At σ v) (hi : i ≤ k_n v) : e_bit v i = par σ (i + 1) := by
  cases i
  --> hi : 0 ≤ k_n v  ⊢ e_bit v 0 = par σ (0 + 1)
  exacts [if_pos rfl, (if_neg (Nat.succ_ne_zero _)).trans (h.K.bit h.ref h.lt h.here hi)]

theorem At.state (h : At σ v) (lo : 14 ≤ i) (hi : i ≤ k_n v) : e_state v i = st σ (i + 1) := by
  rw [e_state, st, h.bit hi]
  --> ⊢ 2 * e_code 14 v i + par σ (i + 1) = 2 * code σ (↑(i + 1)) 14 + par σ (i + 1)
  congr 2
  --> ⊢ e_code 14 v i = code σ (↑(i + 1)) 14
  generalize 14 = f at lo ⊢
  --> f : ℕ;  lo : f ≤ i  ⊢ e_code f v i = code σ (↑(i + 1)) f
  induction f generalizing i with
  --> lo : 0 ≤ i  ⊢ e_code 0 v i = code σ (↑(i + 1)) 0
  | zero => rw [e_code, if_pos rfl, code_zero]
  | succ f ih =>
    --> ih : ∀ {i : ℕ}, i ≤ k_n v → f ≤ i → e_code f v i = code σ (↑(i + 1)) f;  lo : f + 1 ≤ i
    --> ⊢ e_code (f + 1) v i = code σ (↑(i + 1)) (f + 1)
    obtain ⟨i, rfl⟩ : ∃ k, i = k + 1 := ⟨i - 1, by omega⟩
    --> ⊢ e_code (f + 1) v (i + 1) = code σ (↑(i + 1 + 1)) (f + 1)
    rw [e_code, Nat.cast_succ, code_step, ← ih (by omega) (by omega), Nat.cast_succ, h.K.sym h.ref h.lt h.here hi]
    --> ⊢ (if f + 1 = 0 then 0 else k_sym v (i + 1 - 1) + 2 * e_code (f + 1 - 1) v (i + 1 - 1)) = k_sym v i + 2 * e_code f v i
    simp

theorem At.low_succ (h : At σ v) (hi : i ≤ k_n v) (k : ℕ) : e_low (f + 1) j y k (st σ i) (e_bits (f + 1) v i) =
    rr j σ i + (e_low f j y k (st σ (i + 1)) (e_bits f v (i + 1)) * y / 4294967296 : ℕ) := by
  have := par_lt σ (i + 1)
  --> this : par σ (i + 1) < 2
  rw [e_low, e_bits, h.bit hi]
  --> ⊢ ↑(if f + 1 = 0 then k * e_rest j (st σ i) else e_r j (st σ i) ((if f + 1 = 0 then 0 else par σ (i + 1) + 2 * e_bits (f + 1 - 1) v (i + 1)) % 2) + e_low (f + 1 - 1) j y k (e_next (st σ i) ((if f + 1 = 0 then 0 else par σ (i + 1) + 2 * e_bits (f + 1 - 1) v (i + 1)) % 2)) ((if f + 1 = 0 then 0 else par σ (i + 1) + 2 * e_bits (f + 1 - 1) v (i + 1)) / 2) * y / 4294967296) = …
  simp [Nat.add_mul_div_left, Nat.div_eq_of_lt this, Nat.mod_eq_of_lt this, st_next, rr]

theorem At.low_le (h : At σ v) (hz : ZOK z) (hy : y ≤ z * 4294967296) (hi : i + f ≤ k_n v + 1) (j k : ℕ) :
    e_low f j y k (st σ i) (e_bits f v i) + z ^ f * (ps z (rr j σ) (i + f) - k * e_rest j (st σ (i + f))) ≤ ps z (rr j σ) i := by
  induction f generalizing i with
  --> hi : i + 0 ≤ k_n v + 1
  --> ⊢ ↑(e_low 0 j y k (st σ i) (e_bits 0 v i)) + z ^ 0 * (ps z (rr j σ) (i + 0) - ↑k * ↑(e_rest j (st σ (i + 0)))) ≤ ps z (rr j σ) i
  | zero => rw [e_low]; /-> ⊢ ↑(if 0 = 0 then k * e_rest j (st σ i) else e_r j (st σ i) (e_bits 0 v i % 2) + e_low (0 - 1) j y k (e_next (st σ i) (e_bits 0 v i % 2)) (e_bits 0 v i / 2) * y / 4294967296) + … ≤ ps z (rr j σ) i -/ simp
  | succ f ih =>
    --> ih : ∀ {i : ℕ}, i + f ≤ k_n v + 1 → ↑(e_low f j y k (st σ i) (e_bits f v i)) + z ^ f * (ps z (rr j σ) (i + f) - ↑k * ↑(e_rest j (st σ (i + f)))) ≤ ps z (rr j σ) i
    --> hi : i + (f + 1) ≤ k_n v + 1
    --> ⊢ ↑(e_low (f + 1) j y k (st σ i) (e_bits (f + 1) v i)) + z ^ (f + 1) * (ps z (rr j σ) (i + (f + 1)) - ↑k * ↑(e_rest j (st σ (i + (f + 1))))) ≤ ps z (rr j σ) i
    have := hz.1
    --> this : 0 ≤ z
    grw [h.low_succ (by omega), div_le_mul hy, ps_step hz (rr_le j σ) i, ← @ih (i + 1) (by omega), show i + (f + 1) = i + 1 + f by omega]
    --> ⊢ rr j σ i + z * ↑(e_low f j y k (st σ (i + 1)) (e_bits f v (i + 1))) + z ^ (f + 1) * (ps z (rr j σ) (i + 1 + f) - ↑k * ↑(e_rest j (st σ (i + 1 + f)))) ≤ rr j σ i + z * (↑(e_low f j y k (st σ (i + 1)) (e_bits f v (i + 1))) + z ^ f * (ps z (rr j σ) (i + 1 + f) - ↑k * ↑(e_rest j (st σ (i + 1 + f)))))
    exact le_of_eq (by ring)

theorem At.le_low (h : At σ v) (hz : ZOK z) (hy : z * 4294967296 ≤ y + 1) (hi : i + f ≤ k_n v + 1) (j : ℕ) :
    ps z (rr j σ) i ≤ e_low f j y 0 (st σ i) (e_bits f v i) + e_err f y := by
  induction f generalizing i with
  --> hi : i + 0 ≤ k_n v + 1  ⊢ ps z (rr j σ) i ≤ ↑(e_low 0 j y 0 (st σ i) (e_bits 0 v i)) + ↑(e_err 0 y)
  | zero => grw [e_low, e_err, (ps_rr hz j σ i).2]; /-> ⊢ 2 ^ 32 ≤ ↑(if 0 = 0 then 0 * e_rest j (st σ i) else e_r j (st σ i) (e_bits 0 v i % 2) + e_low (0 - 1) j y 0 (e_next (st σ i) (e_bits 0 v i % 2)) (e_bits 0 v i / 2) * y / 4294967296) + ↑(if 0 = 0 then 4294967296 else e_err (0 - 1) y * y / 4294967296 + 3) -/ norm_num
  | succ f ih =>
    --> ih : ∀ {i : ℕ}, i + f ≤ k_n v + 1 → ps z (rr j σ) i ≤ ↑(e_low f j y 0 (st σ i) (e_bits f v i)) + ↑(e_err f y)
    --> hi : i + (f + 1) ≤ k_n v + 1
    --> ⊢ ps z (rr j σ) i ≤ ↑(e_low (f + 1) j y 0 (st σ i) (e_bits (f + 1) v i)) + ↑(e_err (f + 1) y)
    rw [h.low_succ (by omega), ps_step hz (rr_le j σ), e_err, if_neg f.succ_ne_zero, Nat.add_sub_cancel, Nat.cast_add]
    --> ⊢ rr j σ i + z * ps z (rr j σ) (i + 1) ≤ rr j σ i + ↑(e_low f j y 0 (st σ (i + 1)) (e_bits f v (i + 1)) * y / 4294967296) + (↑(e_err f y * y / 4294967296) + ↑3)
    have := ps_rr hz j σ (i + 1)
    --> this : 0 ≤ ps z (rr j σ) (i + 1) ∧ ps z (rr j σ) (i + 1) ≤ 2 ^ 32
    linear_combination (div_near (e_err f y) y).2 + (div_near (e_low f j y 0 (st σ (i + 1)) (e_bits f v (i + 1))) y).2 +
      ((y : ℝ) * @ih (i + 1) (by omega) + this.2 + mul_le_mul_of_nonneg_right hy this.1) / 2 ^ 32

def Cell (σ : ℤ → Bool) (v : ℕ) : Prop := At σ v ∧ k_len v = 14

theorem Cell.eq (h : Cell σ v) : kPath σ 14 = v := h.2 ▸ (h.1.K.path h.1.lt h.1.here).1

theorem Cell.st_zero (h : Cell σ v) : 2 * k_word v + (σ 0).toNat = st σ 0 := by rw [← h.1.here, h.2, st, par, Nat.cast_zero]

variable (S : Facts_E_NumSer)
include S

theorem ez : ZOK e_z := ⟨by linarith [S.1.1], by linarith [S.1.2.1]⟩

theorem lt_cells (hv : v < k_size) (h : k_len v < 15) : v < e_cells := by have := S.2.2.1.2 v hv; /-> this : (e_leaf v = 0 ∨ 14 ≤ k_len v) ∧ (k_len v < 14 ∨ e_n0 ≤ k_n v + 1) ∧ (14 < k_len v ∨ v < e_cells) ∧ 576460752303423488 ≤ k_hi v 0 -/ omega

theorem Cell.le (h : Cell σ v) (hz : ZOK z) (hy : y ≤ z * 4294967296) (j : ℕ) :
    resid z (tc j) σ ≤ 1 / (1 - z) - e_one j y v (σ 0).toNat / 2 ^ 29 := by
  have := S.2.2.1.2 v h.1.lt
  --> this : (e_leaf v = 0 ∨ 14 ≤ k_len v) ∧ (k_len v < 14 ∨ e_n0 ≤ k_n v + 1) ∧ (14 < k_len v ∨ v < e_cells) ∧ 576460752303423488 ≤ k_hi v 0
  have := h.2
  --> this : k_len v = 14
  have := hz.1
  --> this : 0 ≤ z
  grw [resid_tc hz, e_one, e_head, h.st_zero, ← h.1.low_le hz hy (f := e_n0) (by omega) j 0, ← (ps_rr hz ..).1]
  --> ⊢ 1 / (1 - z) - (↑(e_low e_n0 j y 0 (st σ 0) (e_bits e_n0 v 0)) + z ^ e_n0 * (0 - ↑0 * ↑(e_rest j (st σ (0 + e_n0))))) / 2 ^ 29 ≤ 1 / (1 - z) - ↑(e_low e_n0 j y 0 (st σ 0) (e_bits e_n0 v 0)) / 2 ^ 29
  simp

theorem Cell.ge (h : Cell σ v) (hz : ZOK z) (hy : z * 4294967296 ≤ y + 1) (j : ℕ) :
    1 / (1 - z) - (e_one j y v (σ 0).toNat + e_err e_n0 y) / 2 ^ 29 ≤ resid z (tc j) σ := by
  have := S.2.2.1.2 v h.1.lt
  --> this : (e_leaf v = 0 ∨ 14 ≤ k_len v) ∧ (k_len v < 14 ∨ e_n0 ≤ k_n v + 1) ∧ (14 < k_len v ∨ v < e_cells) ∧ 576460752303423488 ≤ k_hi v 0
  have := h.2
  --> this : k_len v = 14
  grw [resid_tc hz, e_one, e_head, h.st_zero, h.1.le_low hz hy (f := e_n0) (by omega)]

/-- The unspent part of the series from time `i` on. -/
def ex (t : ℕ) (σ : ℤ → Bool) (i : ℕ) : ℝ := e_z ^ i * (ps e_z (rr (2 * t) σ) i - e_rest (2 * t) (st σ i))

def Used (t : ℕ) : Prop := t < e_tests ∧ e_used t ≠ 0

theorem Used.anti (U : Used t) (σ : ℤ → Bool) : (∀ i, 0 ≤ ex t σ i) ∧ Antitone (ex t σ) := by
  have z0 := (ez S).1
  --> z0 : 0 ≤ e_z
  let R (i : ℕ) : ℝ := e_rest (2 * t) (st σ i)
  have step (i : ℕ) : R i - e_z * R (i + 1) ≤ rr (2 * t) σ i := by
    have := (S.2.2.2.1 t U.1).resolve_left U.2 _ (st_lt σ i) _ (par_lt σ (i + 1))
    --> this : e_rest (2 * t) (st σ i) ≤ e_r (2 * t) (st σ i) (par σ (i + 1)) + e_rest (2 * t) (e_next (st σ i) (par σ (i + 1))) * e_y / 4294967296
    grw [sub_le_iff_le_add, ← div_le_mul S.1.2.2.1, rr, ← Nat.cast_add, ← st_next, ← this]
  have bd (i : ℕ) : |R i| ≤ ∑ x ∈ range 32768, |(e_rest (2 * t) x : ℝ)| :=
    single_le_sum (f := fun x => |(e_rest (2 * t) x : ℝ)|) (fun _ _ => abs_nonneg _) (mem_range.2 (st_lt σ i))
  generalize ∑ x ∈ range 32768, |(e_rest (2 * t) x : ℝ)| = B at bd
  --> B : ℝ;  bd : ∀ (i : ℕ), |R i| ≤ B
  have bd' (i : ℕ) : |R i - e_z * R (i + 1)| ≤ B + |e_z| * B := by grw [abs_sub, abs_mul, bd, bd]
  refine ⟨fun i => mul_nonneg (pow_nonneg z0 i) (sub_nonneg.2 ((ps_unique (ez S) bd' bd (fun _ => by ring) i).trans_le
    (ps_mono (ez S) bd' (rr_le _ σ) step i))), antitone_nat_of_succ_le fun i => ?_⟩
  --> i : ℕ  ⊢ ex t σ (i + 1) ≤ ex t σ i
  rw [ex, ex, ps_step (ez S) (rr_le _ σ) i]
  --> ⊢ e_z ^ (i + 1) * (ps e_z (rr (2 * t) σ) (i + 1) - ↑(e_rest (2 * t) (st σ (i + 1)))) ≤ e_z ^ i * (rr (2 * t) σ i + e_z * ps e_z (rr (2 * t) σ) (i + 1) - ↑(e_rest (2 * t) (st σ i)))
  linear_combination e_z ^ i * step i

theorem At.high_le (h : At σ v) (hi : i + f ≤ k_n v + 1) (t : ℕ) :
    e_high f (2 * t) v i (st σ i) / 2 ^ 103 + ex t σ (i + f) ≤ e_z ^ i * ps e_z (rr (2 * t) σ) i := by
  have := h.K.n_le v h.lt
  --> this : k_n v ≤ 180
  induction f generalizing i with
  --> hi : i + 0 ≤ k_n v + 1
  --> ⊢ e_high 0 (2 * t) v i (st σ i) / 2 ^ 103 + ex t σ (i + 0) ≤ e_z ^ i * ps e_z (rr (2 * t) σ) i
  | zero => grw [e_high, if_pos rfl, (S.2.1 i (by omega)).1, ex, add_zero]; /-> ⊢ e_z ^ i * 10141204801825835211973625643008 * ↑(e_rest (2 * t) (st σ i)) / 2 ^ 103 + e_z ^ i * (ps e_z (rr (2 * t) σ) i - ↑(e_rest (2 * t) (st σ i))) ≤ e_z ^ i * ps e_z (rr (2 * t) σ) i -/ linarith
  | succ f ih =>
    --> ih : ∀ {i : ℕ}, i + f ≤ k_n v + 1 → e_high f (2 * t) v i (st σ i) / 2 ^ 103 + ex t σ (i + f) ≤ e_z ^ i * ps e_z (rr (2 * t) σ) i
    --> hi : i + (f + 1) ≤ k_n v + 1
    --> ⊢ e_high (f + 1) (2 * t) v i (st σ i) / 2 ^ 103 + ex t σ (i + (f + 1)) ≤ e_z ^ i * ps e_z (rr (2 * t) σ) i
    grw [e_high, if_neg f.succ_ne_zero, (S.2.1 i (by omega)).1, h.bit (by omega), st_next, ps_step (ez S) (rr_le _ σ), rr,
      show i + (f + 1) = i + 1 + f by omega, Nat.add_sub_cancel]
    --> ⊢ (e_z ^ i * 10141204801825835211973625643008 * ↑(e_r (2 * t) (st σ i) (par σ (i + 1))) + e_high f (2 * t) v (i + 1) (st σ (i + 1))) / 2 ^ 103 + ex t σ (i + 1 + f) ≤ e_z ^ i * (↑(e_r (2 * t) (st σ i) (par σ (i + 1))) + e_z * ps e_z (rr (2 * t) σ) (i + 1))
    linear_combination @ih (i + 1) (by omega)

theorem grid (z0 : 1 / 2 ≤ z) (z1 : z ≤ 7 / 10) : |z - e_z| ≤ 1 / 2 ^ 14 ∨ ∃ (e : ℝ) (F : ℕ → ℕ → ℝ), (e = 1 ∨ e = -1 ∧ z ≤ e_z) ∧
    ∀ σ v, Cell σ v → F v (σ 0).toNat ≤ 2 ^ 29 * e * resid z (tc 2) σ ∧ 1 ≤ F v 0 + F v 1 := by
  have hz : ZOK z := ⟨by linarith, z1⟩
  have z2 : 0 < 1 - z := by linarith
  obtain ⟨last, G⟩ := S.2.2.2.2.1
  --> last : e_grid 2400 = 3006477108
  --> G : ∀ q < 2400, e_y < e_grid q + 262144 ∧ e_grid (q + 1) ≤ e_y + 262144 ∨ (e_grid (q + 1) < e_y ∧ ∀ v < e_cells, k_len v ≠ 14 ∨ 4611686018427387904 ≤ (e_pair 2 (e_grid q) v - 1) * (4294967296 - e_grid (q + 1))) ∨ ∀ v < e_cells, k_len v ≠ 14 ∨ (e_pair 2 (e_grid (q + 1)) v + 2 * e_err e_n0 (e_grid (q + 1)) + 1) * (4294967296 - e_grid q) ≤ 4611686018427387904
  have find (n : ℕ) (h : z * 4294967296 ≤ e_grid (n + 1)) : ∃ q ≤ n, e_grid q ≤ z * 4294967296 ∧ z * 4294967296 ≤ e_grid (q + 1) := by
    induction n with
    --> h : z * 4294967296 ≤ ↑(e_grid (0 + 1))
    --> ⊢ ∃ q ≤ 0, ↑(e_grid q) ≤ z * 4294967296 ∧ z * 4294967296 ≤ ↑(e_grid (q + 1))
    | zero => exact ⟨0, le_rfl, by rw [e_grid]; push_cast; linarith, h⟩
    --> ih : z * 4294967296 ≤ ↑(e_grid (n + 1)) → ∃ q ≤ n, ↑(e_grid q) ≤ z * 4294967296 ∧ z * 4294967296 ≤ ↑(e_grid (q + 1))
    --> h : z * 4294967296 ≤ ↑(e_grid (n + 1 + 1))
    --> ⊢ ∃ q ≤ n + 1, ↑(e_grid q) ≤ z * 4294967296 ∧ z * 4294967296 ≤ ↑(e_grid (q + 1))
    | succ n ih => exact (le_total _ _).elim (fun g => ⟨_, le_rfl, g, h⟩) fun g => (ih g).imp fun _ => .imp_left Nat.le_succ_of_le
  obtain ⟨q, hq, lo, hi⟩ := find 2399 (by rw [last]; push_cast; /-> ⊢ z * 4294967296 ≤ 3006477108 -/ linarith)
  --> q : ℕ;  hq : q ≤ 2399;  lo : ↑(e_grid q) ≤ z * 4294967296;  hi : z * 4294967296 ≤ ↑(e_grid (q + 1))
  obtain ⟨-, -, y0, y1⟩ := S.1
  --> y0 : ↑e_y ≤ e_z * 4294967296;  y1 : e_z * 4294967296 ≤ ↑(e_y + 1)
  push_cast at y1
  --> y1 : e_z * 4294967296 ≤ ↑e_y + 1
  rcases G q (by omega) with h | ⟨h, g⟩ | g
  --> h : e_y < e_grid q + 262144 ∧ e_grid (q + 1) ≤ e_y + 262144
  · rify [Nat.lt_iff_add_one_le] at h
    --> h : ↑e_y + 1 ≤ ↑(e_grid q) + 262144 ∧ ↑(e_grid (q + 1)) ≤ ↑e_y + 262144
    exact .inl (abs_le.2 ⟨by linarith [h.1], by linarith [h.2]⟩)
  --> h : e_grid (q + 1) < e_y
  --> g : ∀ v < e_cells, k_len v ≠ 14 ∨ 4611686018427387904 ≤ (e_pair 2 (e_grid q) v - 1) * (4294967296 - e_grid (q + 1))
  · rify at h
    --> h : ↑(e_grid (q + 1)) < ↑e_y
    refine .inr ⟨-1, fun v s => e_one 2 (e_grid q) v s - 2 ^ 29 / (1 - z), .inr ⟨rfl, by linarith⟩, fun σ v c =>
      ⟨by linear_combination 2 ^ 29 * c.le S hz lo 2, ?_⟩⟩
    --> σ : ℤ → Bool;  v : ℕ;  c : Cell σ v
    --> ⊢ 1 ≤ (fun v s => ↑(e_one 2 (e_grid q) v s) - 2 ^ 29 / (1 - z)) v 0 + (fun v s => ↑(e_one 2 (e_grid q) v s) - 2 ^ 29 / (1 - z)) v 1
    have a := (g v (lt_cells S c.1.lt (c.2.trans_lt (by omega)))).neg_resolve_left c.2
    --> a : 4611686018427387904 ≤ (e_pair 2 (e_grid q) v - 1) * (4294967296 - e_grid (q + 1))
    obtain ⟨p, p'⟩ := CanonicallyOrderedAdd.mul_pos.1 (Nat.zero_lt_of_lt a)
    --> p : 0 < e_pair 2 (e_grid q) v - 1;  p' : 0 < 4294967296 - e_grid (q + 1)
    rw [Nat.sub_pos_iff_lt] at p p'
    --> p : 1 < e_pair 2 (e_grid q) v;  p' : e_grid (q + 1) < 4294967296
    rify [p.le, p'.le] at a
    --> a : 4611686018427387904 ≤ (↑(e_pair 2 (e_grid q) v) - 1) * (4294967296 - ↑(e_grid (q + 1)))
    have : 2 ^ 30 / (1 - z) ≤ e_pair 2 (e_grid q) v - 1 := by
      have := sub_pos.2 ((Nat.one_lt_cast (α := ℝ)).2 p)
      --> this : 0 < ↑(e_pair 2 (e_grid q) v) - 1
      grw [← hi] at a
      --> a : 4611686018427387904 ≤ (↑(e_pair 2 (e_grid q) v) - 1) * (4294967296 - z * 4294967296)
      exact (div_le_iff₀ z2).2 (by linarith)
    rw [e_pair, Nat.cast_add] at this
    --> this : 2 ^ 30 / (1 - z) ≤ ↑(e_one 2 (e_grid q) v 0) + ↑(e_one 2 (e_grid q) v 1) - 1
    linear_combination this
  --> g : ∀ v < e_cells, k_len v ≠ 14 ∨ (e_pair 2 (e_grid (q + 1)) v + 2 * e_err e_n0 (e_grid (q + 1)) + 1) * (4294967296 - e_grid q) ≤ 4611686018427387904
  · refine .inr ⟨1, fun v s => 2 ^ 29 / (1 - z) - (e_one 2 (e_grid (q + 1)) v s + e_err e_n0 (e_grid (q + 1))), .inl rfl, fun σ v c =>
      ⟨by linear_combination 2 ^ 29 * c.ge S hz (hi.trans (lt_add_one _).le) 2, ?_⟩⟩
    --> σ : ℤ → Bool;  v : ℕ;  c : Cell σ v
    --> ⊢ 1 ≤ (fun v s => 2 ^ 29 / (1 - z) - (↑(e_one 2 (e_grid (q + 1)) v s) + ↑(e_err e_n0 (e_grid (q + 1))))) v 0 + (fun v s => 2 ^ 29 / (1 - z) - (↑(e_one 2 (e_grid (q + 1)) v s) + ↑(e_err e_n0 (e_grid (q + 1))))) v 1
    have a := (g v (lt_cells S c.1.lt (c.2.trans_lt (by omega)))).neg_resolve_left c.2
    --> a : (e_pair 2 (e_grid (q + 1)) v + 2 * e_err e_n0 (e_grid (q + 1)) + 1) * (4294967296 - e_grid q) ≤ 4611686018427387904
    rify [show e_grid q ≤ 4294967296 by rify; linarith] at a
    --> a : (↑(e_pair 2 (e_grid (q + 1)) v) + 2 * ↑(e_err e_n0 (e_grid (q + 1))) + 1) * (4294967296 - ↑(e_grid q)) ≤ 4611686018427387904
    grw [lo] at a
    --> a : … * (4294967296 - z * 4294967296) ≤ 4611686018427387904
    have : e_pair 2 (e_grid (q + 1)) v + 2 * e_err e_n0 (e_grid (q + 1)) + 1 ≤ 2 ^ 30 / (1 - z) := (le_div_iff₀ z2).2 (by linarith)
    rw [e_pair, Nat.cast_add] at this
    --> this : ↑(e_one 2 (e_grid (q + 1)) v 0) + ↑(e_one 2 (e_grid (q + 1)) v 1) + 2 * ↑(e_err e_n0 (e_grid (q + 1))) + 1 ≤ 2 ^ 30 / (1 - z)
    linear_combination this

variable (K : K1)
include K

theorem exists_cell (r : IsRef σ) : ∃ v, Cell σ v := by
  suffices ∀ j ≤ 14, ∃ v, At σ v ∧ k_len v = j from this 14 le_rfl
  intro j hj
  --> j : ℕ;  hj : j ≤ 14
  induction j with
  --> hj : 0 ≤ 14  ⊢ ∃ v, At σ v ∧ k_len v = 0
  | zero => exact ⟨0, ⟨K, r, K.pos, K.root σ⟩, K.root_len⟩
  | succ j ih =>
    --> ih : j ≤ 14 → ∃ v, At σ v ∧ k_len v = j;  hj : j + 1 ≤ 14  ⊢ ∃ v, At σ v ∧ k_len v = j + 1
    obtain ⟨v, h, rfl⟩ := ih (by omega)
    --> v : ℕ;  h : At σ v;  ih : k_len v ≤ 14 → ∃ v_1, At σ v_1 ∧ k_len v_1 = k_len v;  hj : k_len v + 1 ≤ 14
    --> ⊢ ∃ v_1, At σ v_1 ∧ k_len v_1 = k_len v + 1
    have d := K.live σ r v h.lt h.here fun l => by
      --> l : KLeaf v  ⊢ False
      have : e_leaf v = 1 := if_pos l
      have := S.2.2.1.2 v h.lt
      --> this : (e_leaf v = 0 ∨ 14 ≤ k_len v) ∧ (k_len v < 14 ∨ e_n0 ≤ k_n v + 1) ∧ (14 < k_len v ∨ v < e_cells) ∧ 576460752303423488 ≤ k_hi v 0
      omega
    --> d : k_kid v (past σ 0 (k_len v)).toNat ≠ 0
    have e := K.kid v h.lt _ (Bool.toNat_lt _) d
    --> e : v < k_kid v (past σ 0 (k_len v)).toNat ∧ k_kid v (past σ 0 (k_len v)).toNat < k_size ∧ k_par (k_kid v (past σ 0 (k_len v)).toNat) = v ∧ k_len (k_kid v (past σ 0 (k_len v)).toNat) = k_len v + 1 ∧ k_word (k_kid v (past σ 0 (k_len v)).toNat) = k_word v + 2 ^ k_len v * (past σ 0 (k_len v)).toNat
    exact ⟨_, ⟨K, r, e.2.1, (K.at_kid h.lt (Bool.toNat_lt _) d).2 ⟨h.here, rfl⟩⟩, e.2.2.2.1⟩

/-- A function of the cell and of `σ 0` may be replaced by its average over `σ 0`. -/
theorem cell_mono (μ : Meas) {f f' : (ℤ → Bool) → ℝ} (F : ℕ → ℕ → ℝ)
    (h : ∀ σ v, Cell σ v → f σ + F v (σ 0).toNat ≤ f' σ + (F v 0 + F v 1) / 2) : μ.mean f ≤ μ.mean f' := by
  let P (p : ℕ → Bool) (v : ℕ) := v < k_size ∧ pcode p (k_len v) = k_word v ∧ k_len v = 14
  refine mean_symm μ (fun p => (F (Classical.epsilon (P p)) 1 - F (Classical.epsilon (P p)) 0) / 2) fun σ r => ?_
  --> σ : ℤ → Bool;  r : IsRef σ
  --> ⊢ f σ + sgn (σ 0) * ((F (Classical.epsilon (P (past σ 0))) 1 - F (Classical.epsilon (P (past σ 0))) 0) / 2) ≤ f' σ
  obtain ⟨a, b, c⟩ := Classical.epsilon_spec (p := P (past σ 0)) ((exists_cell S K r).imp fun v c => ⟨c.1.lt, c.1.here, c.2⟩)
  --> a : Classical.epsilon (P (past σ 0)) < k_size
  --> b : pcode (past σ 0) (k_len (Classical.epsilon (P (past σ 0)))) = k_word (Classical.epsilon (P (past σ 0)))
  --> c : k_len (Classical.epsilon (P (past σ 0))) = 14
  have := h σ _ ⟨⟨K, r, a, b⟩, c⟩
  --> this : f σ + F (Classical.epsilon (P (past σ 0))) (σ 0).toNat ≤ f' σ + (F (Classical.epsilon (P (past σ 0))) 0 + F (Classical.epsilon (P (past σ 0))) 1) / 2
  cases e : σ 0 <;> norm_num [e, sgn] at this ⊢ <;> linarith

theorem near (M : Model) : |M.z - e_z| ≤ 1 / 2 ^ 14 := by
  refine (grid S M.z_ge M.z_le).resolve_right fun ⟨e, F, he, h⟩ => ?_
  --> x✝ : ∃ e F, (e = 1 ∨ e = -1 ∧ M.z ≤ e_z) ∧ ∀ (σ : ℤ → Bool) (v : ℕ), Cell σ v → F v (σ 0).toNat ≤ 2 ^ 29 * e * resid M.z (tc 2) σ ∧ 1 ≤ F v 0 + F v 1
  --> e : ℝ;  F : ℕ → ℕ → ℝ;  he : e = 1 ∨ e = -1 ∧ M.z ≤ e_z
  --> h : ∀ (σ : ℤ → Bool) (v : ℕ), Cell σ v → F v (σ 0).toNat ≤ 2 ^ 29 * e * resid M.z (tc 2) σ ∧ 1 ≤ F v 0 + F v 1
  --> ⊢ False
  have a := cell_mono S K M.meas (f := fun _ => 1 / 2) (f' := fun σ => 2 ^ 29 * e * resid M.z (tc 2) σ) F fun σ v c => by
    --> σ : ℤ → Bool;  v : ℕ;  c : Cell σ v
    --> ⊢ 1 / 2 + F v (σ 0).toNat ≤ 2 ^ 29 * e * resid M.z (tc 2) σ + (F v 0 + F v 1) / 2
    linarith [h σ v c]
  --> a : (M.meas.mean fun x => 1 / 2) ≤ M.meas.mean fun σ => 2 ^ 29 * e * resid M.z (tc 2) σ
  rw [mean_const, Meas.mean_mul] at a
  --> a : 1 / 2 ≤ 2 ^ 29 * e * M.meas.mean (resid M.z (tc 2))
  have b := abs_le.1 (eigen M (tc_le 2))
  --> b : -tiny ≤ M.meas.mean (resid M.z (tc 2)) ∧ M.meas.mean (resid M.z (tc 2)) ≤ tiny
  unfold tiny at b
  --> b : -(1 / 2 ^ 150) ^ 2 ≤ M.meas.mean (resid M.z (tc 2)) ∧ M.meas.mean (resid M.z (tc 2)) ≤ (1 / 2 ^ 150) ^ 2
  rcases he with rfl | ⟨rfl, -⟩ <;> linarith

theorem seed : Symb.Seed2 := by
  have hz : ZOK (7 / 10) := by norm_num [ZOK]
  refine ⟨tc 2, tc_le 2, fun κ p h => ?_, fun σ r h => ?_⟩
  --> κ : Bool → ℤ → Bool;  p : ℕ → Bool;  h : ∀ (s : Bool), IsRef (κ s) ∧ κ s 0 = s ∧ past (κ s) 0 = p
  --> ⊢ 0 ≤ ∑ s, resid (7 / 10) (tc 2) (κ s)
  · obtain g | ⟨e, F, he, g⟩ := grid S (by norm_num) le_rfl
    --> g : |7 / 10 - e_z| ≤ 1 / 2 ^ 14
    · linarith [le_of_abs_le g, S.1.2.1]
    --> e : ℝ;  F : ℕ → ℕ → ℝ;  he : e = 1 ∨ e = -1 ∧ 7 / 10 ≤ e_z
    --> g : ∀ (σ : ℤ → Bool) (v : ℕ), Cell σ v → F v (σ 0).toNat ≤ 2 ^ 29 * e * resid (7 / 10) (tc 2) σ ∧ 1 ≤ F v 0 + F v 1
    obtain rfl := he.resolve_right fun h => by linarith [S.1.2.1]
    --> he : 1 = 1 ∨ 1 = -1 ∧ 7 / 10 ≤ e_z
    --> g : ∀ (σ : ℤ → Bool) (v : ℕ), Cell σ v → F v (σ 0).toNat ≤ 2 ^ 29 * 1 * resid (7 / 10) (tc 2) σ ∧ 1 ≤ F v 0 + F v 1
    obtain ⟨v, a, l⟩ := exists_cell S K (h true).1
    --> v : ℕ;  a : At (κ true) v;  l : k_len v = 14
    have (s : Bool) := g (κ s) v ⟨⟨K, (h s).1, a.lt, by simpa only [KAt, code, h] using a.here⟩, l⟩
    --> this : ∀ (s : Bool), F v (κ s 0).toNat ≤ 2 ^ 29 * 1 * resid (7 / 10) (tc 2) (κ s) ∧ 1 ≤ F v 0 + F v 1
    simp only [h, Bool.forall_bool, Bool.toNat_true, Bool.toNat_false, Fintype.sum_bool] at this ⊢
    --> this : (F v 0 ≤ 2 ^ 29 * 1 * resid (7 / 10) (tc 2) (κ false) ∧ 1 ≤ F v 0 + F v 1) ∧ F v 1 ≤ 2 ^ 29 * 1 * resid (7 / 10) (tc 2) (κ true) ∧ 1 ≤ F v 0 + F v 1
    --> ⊢ 0 ≤ resid (7 / 10) (tc 2) (κ true) + resid (7 / 10) (tc 2) (κ false)
    linarith
  --> σ : ℤ → Bool;  r : IsRef σ;  h : ∀ i ≤ 0, σ i = true
  --> ⊢ theta (7 / 10) (tc 2) (fun x => true) 1 < theta (7 / 10) (tc 2) σ 1
  · obtain ⟨v, c⟩ := exists_cell S K r
    --> v : ℕ;  c : Cell σ v
    have p : past σ 0 = past (fun _ => true) 1 := funext fun j => h _ (by omega)
    --> p : past σ 0 = past (fun x => true) 1
    have w : pcode (past (fun _ => true) 1) 14 = 16383 := by decide
    --> w : pcode (past (fun x => true) 1) 14 = 16383
    have a := (S.2.2.2.2.2.1 v (lt_cells S c.1.lt (c.2.trans_lt (by omega)))).neg_resolve_left (by rw [← c.1.here, c.2, code, p, w])
    --> a : 17 * (e_one 2 3006477108 v 1 + e_err e_n0 3006477108) < 46 * 536870912 + 10 * e_c 2 16383
    have b := c.ge S hz (y := 3006477108) (by norm_num) 2
    --> b : 1 / (1 - 7 / 10) - (↑(e_one 2 3006477108 v (σ 0).toNat) + ↑(e_err e_n0 3006477108)) / 2 ^ 29 ≤ resid (7 / 10) (tc 2) σ
    have d := Symb.theta_step hz.1 hz.2 (tc_le 2) (fun _ => true) 1
    --> d : theta (7 / 10) (tc 2) (fun x => true) 1 = sgn true * (tc 2 (past (fun x => true) 1) - 7 / 10 * theta (7 / 10) (tc 2) (fun x => true) (1 + 1))
    rw [resid, p, h 0 le_rfl] at b
    --> b : 1 / (1 - 7 / 10) - (↑(e_one 2 3006477108 v true.toNat) + ↑(e_err e_n0 3006477108)) / 2 ^ 29 ≤ 7 / 10 * theta (7 / 10) (tc 2) σ 1 - tc 2 (past (fun x => true) 1)
    rw [← Symb.theta_move] at d
    --> d : … = sgn true * (tc 2 (past (fun x => true) 1) - 7 / 10 * theta (7 / 10) (tc 2) (fun i => true) 1)
    rify at a
    --> a : 17 * (↑(e_one 2 3006477108 v 1) + ↑(e_err e_n0 3006477108)) < 46 * 536870912 + 10 * ↑(e_c 2 16383)
    norm_num [tc, w, sgn] at b d
    --> b : 10 / 3 ≤ 7 / 10 * theta (7 / 10) (tc 2) σ 1 - (↑(e_c 2 16383) / 536870912 - 1) + (↑(e_one 2 3006477108 v 1) + ↑(e_err e_n0 3006477108)) / 536870912
    --> d : … = ↑(e_c 2 16383) / 536870912 - 1 - 7 / 10 * theta (7 / 10) (tc 2) (fun x => true) 1
    linarith

/-- The mean residual at `e_z` measures `e_z - M.z`. -/
theorem Used.slope (U : Used t) (M : Model) : ∃ s, |s - e_slope t| ≤ e_eta ∧
    |M.meas.mean (resid e_z (tc (2 * t))) + (M.z - e_z) * s| ≤ 2 * tiny := by
  obtain ⟨z0, z1, y0, y1⟩ := S.1
  --> z0 : 0.68 ≤ e_z;  z1 : e_z ≤ 0.681;  y0 : ↑e_y ≤ e_z * 4294967296;  y1 : e_z * 4294967296 ≤ ↑(e_y + 1)
  have hx : ZOK (e_z + 1 / 2048) := by constructor <;> linarith
  have n := near S K M
  --> n : |M.z - e_z| ≤ 1 / 2 ^ 14
  choose s s' a b c using fun σ => ps_second (zok M) hx (ez S) (coef_le (tc_le (2 * t)) σ) 0
  --> s s' : (ℤ → Bool) → ℝ
  --> a : ∀ (σ : ℤ → Bool), ps M.z (coef (tc (2 * t)) σ) 0 - ps e_z (coef (tc (2 * t)) σ) 0 = (M.z - e_z) * s σ
  --> b : ∀ (σ : ℤ → Bool), ps (e_z + 1 / 2048) (coef (tc (2 * t)) σ) 0 - ps e_z (coef (tc (2 * t)) σ) 0 = (e_z + 1 / 2048 - e_z) * s' σ
  --> c : ∀ (σ : ℤ → Bool), |s σ - s' σ| ≤ 100 / 9 * (10 / 3 * 1) * |M.z - (e_z + 1 / 2048)|
  simp only [← resid_eq (zok M) (tc_le _), ← resid_eq hx (tc_le _), ← resid_eq (ez S) (tc_le _)] at a b
  --> a : ∀ (σ : ℤ → Bool), resid M.z (tc (2 * t)) σ - resid e_z (tc (2 * t)) σ = (M.z - e_z) * s σ
  --> b : ∀ (σ : ℤ → Bool), resid (e_z + 1 / 2048) (tc (2 * t)) σ - resid e_z (tc (2 * t)) σ = (e_z + 1 / 2048 - e_z) * s' σ
  refine ⟨M.meas.mean fun σ => s σ + 16 * resid M.z (tc (2 * t + 1)) σ, ?_, ?_⟩
  swap
  --> ⊢ |… + (M.z - e_z) * M.meas.mean fun σ => s σ + 16 * resid M.z (tc (2 * t + 1)) σ| ≤ 2 * tiny
  · have := congrArg M.meas.mean (funext fun σ => eq_add_of_sub_eq' (a σ))
    --> this : M.meas.mean (resid M.z (tc (2 * t))) = M.meas.mean fun σ => resid e_z (tc (2 * t)) σ + (M.z - e_z) * s σ
    simp only [Meas.mean_add, Meas.mean_mul] at this ⊢
    --> this : M.meas.mean (resid M.z (tc (2 * t))) = M.meas.mean (resid e_z (tc (2 * t))) + (M.z - e_z) * M.meas.mean s
    --> ⊢ |… + (M.z - e_z) * (M.meas.mean s + 16 * M.meas.mean (resid M.z (tc (2 * t + 1))))| ≤ 2 * tiny
    grw [mul_add, ← add_assoc, ← this, abs_add_le, abs_mul, abs_mul, n, eigen M (tc_le _), eigen M (tc_le _)]
    --> ⊢ tiny + 1 / 2 ^ 14 * (|16| * tiny) ≤ 2 * tiny
    norm_num [tiny]
  --> ⊢ |(M.meas.mean fun σ => s σ + 16 * resid M.z (tc (2 * t + 1)) σ) - e_slope t| ≤ e_eta
  let F (v s : ℕ) : ℝ := (2048 * (e_one (2 * t) e_y v s - e_one (2 * t) (e_y + 2097152) v s) - 16 * e_one (2 * t + 1) e_y v s) / 2 ^ 29
  suffices ∀ σ v, Cell σ v → |s σ + 16 * resid M.z (tc (2 * t + 1)) σ - F v (σ 0).toNat + (F v 0 + F v 1) / 2 - e_slope t| ≤ e_eta by
    --> this : ∀ (σ : ℤ → Bool) (v : ℕ), Cell σ v → |s σ + 16 * resid M.z (tc (2 * t + 1)) σ - F v (σ 0).toNat + (F v 0 + F v 1) / 2 - e_slope t| ≤ e_eta
    rw [abs_sub_le_iff, sub_le_iff_le_add, sub_le_comm]
    --> ⊢ … ≤ e_eta + e_slope t ∧ e_slope t - e_eta ≤ M.meas.mean fun σ => s σ + 16 * resid M.z (tc (2 * t + 1)) σ
    exact ⟨(cell_mono S K _ (-F · ·) fun σ v h => by linarith [abs_le.1 (this σ v h)]).trans (mean_const M _).le,
      (mean_const M _).ge.trans (cell_mono S K _ F fun σ v h => by linarith [abs_le.1 (this σ v h)])⟩
  intro σ v h
  --> σ : ℤ → Bool;  v : ℕ;  h : Cell σ v
  have d := ((S.2.2.2.2.2.2.1.2.2 t U.1).resolve_left U.2 v (lt_cells S h.1.lt (h.2.trans_lt (by omega)))).neg_resolve_left h.2
  --> d : |e_tilt t v| ≤ e_room
  have e := ps_lip (zok M) (ez S) (coef_le (tc_le (2 * t + 1)) σ) 0
  --> e : |ps M.z (coef (tc (2 * t + 1)) σ) 0 - ps e_z (coef (tc (2 * t + 1)) σ) 0| ≤ 100 / 9 * 1 * |M.z - e_z|
  have c := c σ
  --> c : |s σ - s' σ| ≤ 100 / 9 * (10 / 3 * 1) * |M.z - (e_z + 1 / 2048)|
  grw [← resid_eq (zok M) (tc_le _), ← resid_eq (ez S) (tc_le _), n] at e
  --> e : |resid M.z (tc (2 * t + 1)) σ - resid e_z (tc (2 * t + 1)) σ| ≤ 100 / 9 * 1 * (1 / 2 ^ 14)
  grw [← sub_sub, abs_sub (_ - _), n, abs_of_pos (by norm_num : (0 : ℝ) < 1 / 2048)] at c
  --> c : |s σ - s' σ| ≤ 100 / 9 * (10 / 3 * 1) * (1 / 2 ^ 14 + 1 / 2048)
  have flat : 1 / ((1 - e_z) * (1 - (e_z + 1 / 2048))) = -2048 * (1 / (1 - e_z) - 1 / (1 - (e_z + 1 / 2048))) := by
    rw [div_sub_div _ _ (by linarith) (by linarith)]
    --> ⊢ … = -2048 * ((1 * (1 - (e_z + 1 / 2048)) - (1 - e_z) * 1) / ((1 - e_z) * (1 - (e_z + 1 / 2048))))
    ring
  have l := h.le S hx (y := e_y + 2097152) (by push_cast; linarith) (2 * t)
  --> l : resid (e_z + 1 / 2048) (tc (2 * t)) σ ≤ 1 / (1 - (e_z + 1 / 2048)) - ↑(e_one (2 * t) (e_y + 2097152) v (σ 0).toNat) / 2 ^ 29
  rw [e_tilt, e_flat, flat, div_eq_mul_one_div 16, e_room, e_pair, e_pair, e_pair] at d
  --> d : |(-2048 * (1 / (1 - e_z) - 1 / (1 - (e_z + 1 / 2048))) + 16 * (1 / (1 - e_z))) * 1073741824 + ↑(2048 * (e_one (2 * t) e_y v 0 + e_one (2 * t) e_y v 1)) - ↑(2048 * (e_one (2 * t) (e_y + 2097152) v 0 + e_one (2 * t) (e_y + 2097152) v 1) + 16 * (e_one (2 * t + 1) e_y v 0 + e_one (2 * t + 1) e_y v 1)) - e_slope t * 1073741824| ≤ (e_eta - 32e-3) * 1073741824 - ↑(4128 * max (e_err e_n0 e_y) (e_err e_n0 (e_y + 2097152)))
  push_cast at d y1
  --> d : |… + 2048 * (↑(e_one (2 * t) e_y v 0) + ↑(e_one (2 * t) e_y v 1)) - (2048 * (↑(e_one (2 * t) (e_y + 2097152) v 0) + ↑(e_one (2 * t) (e_y + 2097152) v 1)) + 16 * (↑(e_one (2 * t + 1) e_y v 0) + ↑(e_one (2 * t + 1) e_y v 1))) - e_slope t * 1073741824| ≤ (e_eta - 32e-3) * 1073741824 - 4128 * max ↑(e_err e_n0 e_y) ↑(e_err e_n0 (e_y + 2097152))
  --> y1 : e_z * 4294967296 ≤ ↑e_y + 1
  have g := h.ge S hx (y := e_y + 2097152) (by push_cast; linarith) (2 * t)
  --> g : 1 / (1 - (e_z + 1 / 2048)) - (↑(e_one (2 * t) (e_y + 2097152) v (σ 0).toNat) + ↑(e_err e_n0 (e_y + 2097152))) / 2 ^ 29 ≤ resid (e_z + 1 / 2048) (tc (2 * t)) σ
  have m := max_le_iff.1 (le_refl (max (e_err e_n0 e_y : ℝ) (e_err e_n0 (e_y + 2097152))))
  --> m : ↑(e_err e_n0 e_y) ≤ max ↑(e_err e_n0 e_y) ↑(e_err e_n0 (e_y + 2097152)) ∧ ↑(e_err e_n0 (e_y + 2097152)) ≤ max ↑(e_err e_n0 e_y) ↑(e_err e_n0 (e_y + 2097152))
  have o (j : ℕ) := And.intro (h.le S (ez S) y0 j) (h.ge S (ez S) y1 j)
  --> o : ∀ (j : ℕ), resid e_z (tc j) σ ≤ 1 / (1 - e_z) - ↑(e_one j e_y v (σ 0).toNat) / 2 ^ 29 ∧ 1 / (1 - e_z) - (↑(e_one j e_y v (σ 0).toNat) + ↑(e_err e_n0 e_y)) / 2 ^ 29 ≤ resid e_z (tc j) σ
  simp only [abs_le, F] at c d e ⊢
  --> c : -(100 / 9 * (10 / 3 * 1) * (1 / 2 ^ 14 + 1 / 2048)) ≤ s σ - s' σ ∧ s σ - s' σ ≤ …
  --> e : -(100 / 9 * 1 * (1 / 2 ^ 14)) ≤ … ∧ resid M.z (tc (2 * t + 1)) σ - resid e_z (tc (2 * t + 1)) σ ≤ 100 / 9 * 1 * (1 / 2 ^ 14)
  --> ⊢ (long)
  constructor <;> linarith only [b σ, c, d, e, l, g, m, o (2 * t), o (2 * t + 1)]

end
end Hen.Eig
end

section -- E.Test
/-! The claims `eMu` and `e_delta` hold: a violation of size `x` is at most `0.99 * x`.  Owner: helper5. -/

namespace Hen.Eig
noncomputable section
open Finset Numerics

def delta : ℝ := e_delta / 2 ^ 90

/-- Below the top levels, a claim leaves room for identity (b) at its sibling. -/
def Shares : Prop := ∀ v < k_size, 6 ≤ k_len v → e_sib v ≠ 0 → eMu v = 0 ∨
  ∀ X, X = 0 ∨ Dom eMu e_z (k_len v) (k_word (e_sib v)) X → eMu v + X + 6 * delta ≤ eMu (k_par v)

def slack (x : ℝ) (d : ℕ) : ℝ := if d < 1 then 0 else x * e_g d

def Holds (M : Model) (x : ℝ) : Prop := |M.z - e_z| ≤ delta + x ∧ ∀ u < k_size, eMu u ≤ nuK M.meas u + x * e_g (k_len u)

variable {σ : ℤ → Bool} {u v t : ℕ} {x : ℝ} {M : Model}

theorem wt_le (u : ℕ) : (e_wt u - 1) * 2 ^ 60 ≤ e_mu u * e_zn (k_n (k_par u) + 1) 1 := by
  simp only [e_wt]
  --> ⊢ ((if k_len u < 15 ∨ u < e_span ∧ (e_age u < e_cut3 ∨ 9223372036854775808 ≤ e_zn (k_n (k_par u) + 1) 1 + 1) then 0 else e_mu u / 1073741824 * (e_zn (k_n (k_par u) + 1) 1 / 1073741824) + e_mu u % 1073741824 * (e_zn (k_n (k_par u) + 1) 1 / 1073741824) / 1073741824 + e_mu u / 1073741824 * (e_zn (k_n (k_par u) + 1) 1 % 1073741824) / 1073741824 + 1) - 1) * 2 ^ 60 ≤ e_mu u * e_zn (k_n (k_par u) + 1) 1
  generalize e_mu u = a, e_zn _ 1 = b
  --> a b : ℕ
  --> ⊢ ((if k_len u < 15 ∨ u < e_span ∧ (e_age u < e_cut3 ∨ 9223372036854775808 ≤ b + 1) then 0 else a / 1073741824 * (b / 1073741824) + a % 1073741824 * (b / 1073741824) / 1073741824 + a / 1073741824 * (b % 1073741824) / 1073741824 + 1) - 1) * 2 ^ 60 ≤ a * b
  have h (x y : ℕ) : x * y = 1073741824 * (x * (y / 1073741824)) + x * (y % 1073741824) := by
    rw [mul_left_comm, ← mul_add, Nat.div_add_mod]
  rw [mul_comm a, h b, mul_comm b, mul_comm b, h _ b, h _ b]
  --> ⊢ … ≤ 1073741824 * (1073741824 * (a / 1073741824 * (b / 1073741824)) + a / 1073741824 * (b % 1073741824)) + (1073741824 * (a % 1073741824 * (b / 1073741824)) + a % 1073741824 * (b % 1073741824))
  split_ifs <;> omega

theorem emul_le (w h : ℕ) : e_mul w h * 2 ^ 29 ≤ w * h := by
  conv_rhs => rw [← Nat.div_add_mod w 536870912, add_mul, mul_assoc]
  --> ⊢ e_mul w h * 2 ^ 29 ≤ 536870912 * (w / 536870912 * h) + w % 536870912 * h
  unfold e_mul
  --> ⊢ (w / 536870912 * h + w % 536870912 * h / 536870912) * 2 ^ 29 ≤ …
  omega

def inc (j r : ℕ) : ℕ := if r < 65536 then 0 else e_inc j (r % 65536)

def spent (j : ℕ) : ℕ → ℕ → ℝ
  | 0, _ => 0
  | m + 1, r => inc j r + e_z * spent j m (r / 2)

theorem fast_le (S : Facts_E_NumSer) (j : ℕ) : ∃ h : ℕ → ℕ,
    e_fast j = ∑ v ∈ range k_size, e_mul (e_wt v - 1) (h v % 4294967296) ∧ ∀ v, h v ≤ spent j 48 (e_rec v) := by
  have z0 := (ez S).1
  --> z0 : 0 ≤ e_z
  have y4 : e_y4 ≤ e_z ^ 4 * 4294967296 := by
    have := (S.2.1 4 (by omega)).1
    --> this : e_zr 4 ≤ e_z ^ 4 * 10141204801825835211973625643008
    grw [e_zr, ← (e_zn 4 2).cast_nonneg (α := ℝ)] at this
    --> this : ↑(e_zn 4 0) * 35184372088832 + 0 ≤ e_z ^ 4 * 10141204801825835211973625643008
    grw [e_y4, Nat.cast_div_le, Nat.cast_ofNat]
    --> ⊢ ↑(e_zn 4 0) / 67108864 ≤ e_z ^ 4 * 4294967296
    linarith
  have zero (m r) : (0 : ℕ) ≤ spent j m r := by
    rw [Nat.cast_zero]; /-> ⊢ 0 ≤ spent j m r -/ fun_induction spent <;> positivity
  unfold e_fast
  extract_lets one step four hop leap whole
  --> one : ℕ → ℕ;  step : ℕ → ℕ → ℕ;  four : ℕ → ℕ;  hop leap : ℕ → ℕ → ℕ;  whole : ℕ → ℕ
  --> ⊢ ∃ h, ∑ v ∈ range k_size, e_mul (e_wt v - 1) (whole (e_rec v) % 4294967296) = … ∧ …
  have a (m r s h : ℕ) (e : s = r / 2 / 2 / 2 / 2) (H : h ≤ spent j m s) : hop r h ≤ spent j (m + 4) r := by
    have b (r s h : ℕ) (x : ℝ) (e : (s < 65536 ↔ r < 65536) ∧ s % 65536 = r % 65536) (H : h ≤ x) : step s h ≤ inc j r + e_z * x := by
      simp only [step, e]
      --> ⊢ ↑((if r < 65536 then 0 else one (r % 65536)) + h * e_y / 4294967296) ≤ ↑(inc j r) + e_z * x
      grw [Nat.cast_add, div_le_mul S.1.2.2.1, H, inc]
    simp only [hop, four]
    --> ⊢ ↑(step (min r (r % 524288 + 524288)) (step (min r (r % 524288 + 524288) / 2) (step (min r (r % 524288 + 524288) / 4) (step (min r (r % 524288 + 524288) / 8) 0))) + h * e_y4 / 4294967296) ≤ spent j (m + 4) r
    grw [Nat.cast_add, div_le_mul y4, H, e, b r _ _ _ _ (b (r / 2) _ _ _ _ (b (r / 2 / 2) _ _ _ _ (b (r / 2 / 2 / 2) _ _ _ _ (zero 0 0))))]
    --> ⊢ ↑(inc j r) + e_z * (↑(inc j (r / 2)) + e_z * (↑(inc j (r / 2 / 2)) + e_z * (↑(inc j (r / 2 / 2 / 2)) + e_z * spent j 0 0))) + e_z ^ 4 * spent j m (r / 2 / 2 / 2 / 2) ≤ spent j (m + 4) r
    · simp only [spent]; /-> ⊢ ↑(inc j r) + e_z * (↑(inc j (r / 2)) + e_z * (↑(inc j (r / 2 / 2)) + e_z * (↑(inc j (r / 2 / 2 / 2)) + e_z * 0))) + … ≤ ↑(inc j r) + e_z * (↑(inc j (r / 2)) + e_z * (↑(inc j (r / 2 / 2)) + e_z * (↑(inc j (r / 2 / 2 / 2)) + e_z * spent j m (r / 2 / 2 / 2 / 2)))) -/ linarith
    --> ⊢ (min r (r % 524288 + 524288) < 65536 ↔ r < 65536) ∧ min r (r % 524288 + 524288) % 65536 = r % 65536
    all_goals omega
  have b (m r s h : ℕ) (e : s = r / 4096) (H : h ≤ spent j m s) : leap r h ≤ spent j (m + 12) r :=
    a _ _ _ _ (by omega) (a _ (r / 16) _ _ (by omega) (a _ (r / 256) s _ (by omega) H))
  have c {m r h : ℕ} {p} [Decidable p] (H : h ≤ spent j m r) : (if p then 0 else h : ℕ) ≤ spent j m r := by split_ifs; /-> h✝ : p  ⊢ ↑0 ≤ spent j m r -/ exacts [zero _ _, H]
  refine ⟨fun v => whole (e_rec v), rfl, fun v => ?_⟩
  --> v : ℕ  ⊢ ↑((fun v => whole (e_rec v)) v) ≤ spent j 48 (e_rec v)
  simp only [whole]
  --> ⊢ ↑(leap (e_rec v) (if e_rec v < 268435456 then 0 else leap (e_rec v / 4096) (if e_rec v < 1099511627776 then 0 else leap (e_rec v / 16777216) (leap (e_rec v / 68719476736) 0)))) ≤ spent j 48 (e_rec v)
  clear_value leap
  exact b 36 _ _ _ rfl (c (b 24 _ _ _ (by omega) (c (b 12 (e_rec v / 16777216) _ _ (by omega) (b 0 (e_rec v / 68719476736) _ _ rfl (zero _ _))))))

/-- Below its leading 1, `r` has the known parities from time `i` on. -/
def Reads (v i r : ℕ) : Prop := ∀ k, 2 ≤ r / 2 ^ k → r / 2 ^ k % 2 = e_bit v (i + k) ∧ i + k ≤ k_n v

theorem reads_bits {f i : ℕ} (h : i + f ≤ k_n v + 1) : Reads v i (e_bits f v i + k_pow f) := by
  intro k
  --> k : ℕ
  --> ⊢ 2 ≤ (e_bits f v i + k_pow f) / 2 ^ k → (e_bits f v i + k_pow f) / 2 ^ k % 2 = e_bit v (i + k) ∧ i + k ≤ k_n v
  rw [k_pow]
  --> ⊢ 2 ≤ (e_bits f v i + 2 ^ f) / 2 ^ k → (e_bits f v i + 2 ^ f) / 2 ^ k % 2 = e_bit v (i + k) ∧ i + k ≤ k_n v
  induction f generalizing i k with rw [e_bits]
  --> h : i + 0 ≤ k_n v + 1
  --> ⊢ 2 ≤ ((if 0 = 0 then 0 else e_bit v i + 2 * e_bits (0 - 1) v (i + 1)) + 2 ^ 0) / 2 ^ k → ((if 0 = 0 then 0 else e_bit v i + 2 * e_bits (0 - 1) v (i + 1)) + 2 ^ 0) / 2 ^ k % 2 = e_bit v (i + k) ∧ i + k ≤ k_n v
  | zero => have := Nat.div_le_self 1 (2 ^ k); simp; /-> this : 1 / 2 ^ k ≤ 1  ⊢ 2 ≤ 1 / 2 ^ k → 1 / 2 ^ k % 2 = e_bit v (i + k) ∧ i + k ≤ k_n v -/ omega
  | succ f ih =>
    --> ih : ∀ {i : ℕ}, i + f ≤ k_n v + 1 → ∀ (k : ℕ), 2 ≤ (e_bits f v i + 2 ^ f) / 2 ^ k → (e_bits f v i + 2 ^ f) / 2 ^ k % 2 = e_bit v (i + k) ∧ i + k ≤ k_n v
    --> h : i + (f + 1) ≤ k_n v + 1
    --> ⊢ 2 ≤ ((if f + 1 = 0 then 0 else e_bit v i + 2 * e_bits (f + 1 - 1) v (i + 1)) + 2 ^ (f + 1)) / 2 ^ k → ((if f + 1 = 0 then 0 else e_bit v i + 2 * e_bits (f + 1 - 1) v (i + 1)) + 2 ^ (f + 1)) / 2 ^ k % 2 = e_bit v (i + k) ∧ i + k ≤ k_n v
    have : e_bit v i < 2 := by unfold e_bit k_bit; /-> ⊢ (if i = 0 then 0 else k_hi v ((i - 1) / 60) / k_pow (59 - (i - 1) % 60) % 2) < 2 -/ split_ifs <;> omega
    rw [if_neg f.succ_ne_zero, Nat.add_sub_cancel]
    --> ⊢ 2 ≤ (e_bit v i + 2 * e_bits f v (i + 1) + 2 ^ (f + 1)) / 2 ^ k → (e_bit v i + 2 * e_bits f v (i + 1) + 2 ^ (f + 1)) / 2 ^ k % 2 = e_bit v (i + k) ∧ i + k ≤ k_n v
    obtain _ | k := k
    --> ⊢ 2 ≤ … / 2 ^ 0 → … / 2 ^ 0 % 2 = e_bit v (i + 0) ∧ i + 0 ≤ k_n v
    · rw [add_zero]; /-> ⊢ … → … = e_bit v i ∧ i ≤ k_n v -/ omega
    --> ⊢ 2 ≤ … / 2 ^ (k + 1) → … / 2 ^ (k + 1) % 2 = e_bit v (i + (k + 1)) ∧ i + (k + 1) ≤ k_n v
    rw [pow_succ' 2 k, ← Nat.div_div_eq_div_mul, show (_ + 2 ^ (f + 1)) / 2 = e_bits f v (i + 1) + 2 ^ f by omega, add_comm k, ← add_assoc]
    --> ⊢ 2 ≤ (e_bits f v (i + 1) + 2 ^ f) / 2 ^ k → (e_bits f v (i + 1) + 2 ^ f) / 2 ^ k % 2 = e_bit v (i + 1 + k) ∧ i + 1 + k ≤ k_n v
    exact ih (by omega) k

theorem Reads.window {i r : ℕ} (R : Reads v i r) (big : ¬r < 65536) :
    i + 15 ≤ k_n v ∧ e_read (r % 65536) = e_state v (i + 14) ∧ r % 65536 / 32768 % 2 = e_bits 1 v (i + 15) := by
  have b (k) (hk : k < 16) : r % 65536 / 2 ^ k % 2 = e_bit v (i + k) := by
    rw [← (R k _).1] <;> interval_cases k <;> omega
  have c (f) (hf : f < 15) : e_dec f (r % 65536) = e_code f v (i + f) := by
    induction f with rw [e_dec, e_code]
    --> hf : 0 < 15
    --> ⊢ (if 0 = 0 then 0 else (r % 65536 / k_pow 0 + r % 65536 / k_pow (0 - 1)) % 2 + 2 * e_dec (0 - 1) (r % 65536)) = if 0 = 0 then 0 else k_sym v (i + 0 - 1) + 2 * e_code (0 - 1) v (i + 0 - 1)
    | zero => simp
    --> ih : f < 15 → e_dec f (r % 65536) = e_code f v (i + f);  hf : f + 1 < 15
    --> ⊢ (if f + 1 = 0 then 0 else (r % 65536 / k_pow (f + 1) + r % 65536 / k_pow (f + 1 - 1)) % 2 + 2 * e_dec (f + 1 - 1) (r % 65536)) = if f + 1 = 0 then 0 else k_sym v (i + (f + 1) - 1) + 2 * e_code (f + 1 - 1) v (i + (f + 1) - 1)
    | succ f ih => rw [k_pow, k_pow, Nat.add_mod, b _ (by omega), b _ (by omega)]; /-> ⊢ (if f + 1 = 0 then 0 else (e_bit v (i + (f + 1)) + e_bit v (i + (f + 1 - 1))) % 2 + 2 * e_dec (f + 1 - 1) (r % 65536)) = … -/ simp [ih (by omega), k_sym, e_bit]
  exact ⟨(R 15 (by omega)).2, by rw [e_read, e_state, c, ← b] <;> omega, by rw [e_bits, e_bits, ← b] <;> simp⟩

theorem nu_le_six {len w : ℕ} {z d : ℝ} (hw : w < 2 ^ len) (l0 : 6 ≤ len) (l1 : len ≤ 62) (z0 : 0.68 ≤ z) (z1 : z ≤ 0.681)
    (hd : |M.z - z| ≤ d) (d0 : 1 / 2 ^ 185 ≤ d) (d1 : d ≤ 1 / 1000) :
    M.meas.nu len w ≤ max (rhs z (pa M.meas len w) (pb M.meas len w) len) 0 + 6 * d := by
  have h := nu_le M hw (by omega) z0 z1 hd d0 d1
  --> h : (1 - 1.5 * ↑len * d) * M.meas.nu len w ≤ max (rhs z (pa M.meas len w) (pb M.meas len w) len) 0 + (12 + 3.25 * ↑len) * d * z ^ len
  have z2 : 0 ≤ z := by linarith
  have d2 : 0 ≤ d := by linarith
  have p : z ^ len ≤ 0.1 ∧ len * z ^ len ≤ 0.6 := by
    grw [z1]
    --> ⊢ 0.681 ^ len ≤ 0.1 ∧ ↑len * 0.681 ^ len ≤ 0.6
    clear * - l0
    induction len, l0 using Nat.le_induction with
    --> ⊢ 0.681 ^ 6 ≤ 0.1 ∧ ↑6 * 0.681 ^ 6 ≤ 0.6
    | base => norm_num
    --> n : ℕ;  hmn✝ : 6 ≤ n;  ih : 0.681 ^ n ≤ 0.1 ∧ ↑n * 0.681 ^ n ≤ 0.6
    --> ⊢ 0.681 ^ (n + 1) ≤ 0.1 ∧ ↑(n + 1) * 0.681 ^ (n + 1) ≤ 0.6
    | succ n _ ih => rw [pow_succ, Nat.cast_succ]; /-> ⊢ 0.681 ^ n * 0.681 ≤ 0.1 ∧ (↑n + 1) * (0.681 ^ n * 0.681) ≤ 0.6 -/ constructor <;> linarith
  have a : M.meas.nu len w ≤ 3 * z ^ len := by
    have := M.meas.nu_nonneg len w
    --> this : 0 ≤ M.meas.nu len w
    grw [rhs, ages, ← sum_nonneg fun k _ => mul_nonneg (pow_nonneg z2 (k + 1)) (pa_mem M len w k).1,
      ← sum_nonneg (f := fun l => z ^ (l + 1) * pb M.meas len w l) fun l _ => mul_nonneg (pow_nonneg z2 _) (prob_nonneg _ _ _ (abs_sgn _).le _),
      show z / (1 - z) ≤ 2.2 from (div_le_iff₀ (by linarith)).2 (by linarith), sub_zero, max_eq_left (by positivity), d1,
      (Nat.cast_le (α := ℝ)).2 l1] at h
    --> h : (1 - 1.5 * ↑62 * (1 / 1000)) * M.meas.nu len w ≤ z ^ len * (2.2 - 2 * 0) + (12 + 3.25 * ↑62) * (1 / 1000) * z ^ len
    push_cast at h
    --> h : (1 - 1.5 * 62 * (1 / 1000)) * M.meas.nu len w ≤ z ^ len * (2.2 - 2 * 0) + (12 + 3.25 * 62) * (1 / 1000) * z ^ len
    linarith
  linear_combination h + (1.5 * len * d) * a + (12 * d) * p.1 + (7.75 * d) * p.2 + 0.15 * d2

variable (K : K1) (S : Facts_E_NumSer) (U : Facts_E_NumMu) (T : Facts_E_NumTest)
include K

theorem nu_root (M : Model) : nuK M.meas 0 = 1 := by simp only [nuK, at1_pos (K.root _), mean_const]

theorem sib_spec (hv : v < k_size) (h0 : v ≠ 0) (h : e_sib v ≠ 0) : e_sib v < k_size ∧ k_len (e_sib v) = k_len v := by
  have p := par_spec K hv h0
  --> p : k_par v < v ∧ k_len v = k_len (k_par v) + 1 ∧ k_n (k_par v) ≤ k_n v ∧ k_word v % 2 ^ k_len (k_par v) = k_word (k_par v) ∧ k_kid (k_par v) (k_word v / 2 ^ k_len (k_par v)) = v
  have k := K.kid _ (p.1.trans hv)
  --> k : ∀ s < 2, k_kid (k_par v) s ≠ 0 → k_par v < k_kid (k_par v) s ∧ k_kid (k_par v) s < k_size ∧ k_par (k_kid (k_par v) s) = k_par v ∧ k_len (k_kid (k_par v) s) = k_len (k_par v) + 1 ∧ k_word (k_kid (k_par v) s) = k_word (k_par v) + 2 ^ k_len (k_par v) * s
  rcases sib_cases K hv h0 with ⟨-, e⟩ | ⟨-, e⟩ <;> have := k _ (by omega) (e.trans_ne h) <;> rw [e] at this <;> omega

theorem nu_par (μ : Meas) (hv : v < k_size) (h0 : v ≠ 0) :
    nuK μ (k_par v) ≤ nuK μ v + (if e_sib v = 0 then 0 else 1) * nuK μ (e_sib v) := by
  simp only [nuK, ← μ.mean_mul, ← μ.mean_add]
  --> ⊢ (μ.mean fun x => at1 x (k_par v)) ≤ μ.mean fun σ => at1 σ v + (if e_sib v = 0 then 0 else 1) * at1 σ (e_sib v)
  refine μ.mean_mono fun σ r => ?_
  --> σ : ℤ → Bool;  r : IsRef σ
  --> ⊢ at1 σ (k_par v) ≤ at1 σ v + (if e_sib v = 0 then 0 else 1) * at1 σ (e_sib v)
  have p (u : ℕ) : 0 ≤ at1 σ u := by unfold at1; /-> ⊢ 0 ≤ if code σ 0 (k_len u) = k_word u then 1 else 0 -/ positivity
  rcases at1_cases σ (k_par v) with ⟨a, e⟩ | ⟨-, e⟩ <;> rw [e]
  swap; /-> e : at1 σ (k_par v) = 0  ⊢ 0 ≤ at1 σ v + (if e_sib v = 0 then 0 else 1) * at1 σ (e_sib v) -/ exact add_nonneg (p _) (mul_nonneg (by positivity) (p _))
  --> a : KAt σ (k_par v);  e : at1 σ (k_par v) = 1
  --> ⊢ 1 ≤ at1 σ v + (if e_sib v = 0 then 0 else 1) * at1 σ (e_sib v)
  have hp := (K.par v hv h0).1.trans hv
  --> hp : k_par v < k_size
  have s := sib_cases K hv h0
  --> s : k_kid (k_par v) 0 = v ∧ k_kid (k_par v) 1 = e_sib v ∨ k_kid (k_par v) 1 = v ∧ k_kid (k_par v) 0 = e_sib v
  have b := K.live σ r _ hp a (by unfold KLeaf; /-> ⊢ ¬(k_kid (k_par v) 0 = 0 ∧ k_kid (k_par v) 1 = 0) -/ omega)
  --> b : k_kid (k_par v) (past σ 0 (k_len (k_par v))).toNat ≠ 0
  have c := at1_pos ((K.at_kid hp (Bool.toNat_lt _) b).2 ⟨a, rfl⟩)
  --> c : at1 σ (k_kid (k_par v) (past σ 0 (k_len (k_par v))).toNat) = 1
  generalize past σ 0 _ = i at b c
  --> i : Bool;  b : k_kid (k_par v) i.toNat ≠ 0;  c : at1 σ (k_kid (k_par v) i.toNat) = 1
  rcases s with e | e <;> cases i <;> simp only [e, Bool.toNat_true, Bool.toNat_false] at b c <;> split_ifs <;> simp [c, p] <;> omega

include S

theorem echo (d : ℕ) : ∑ u ∈ range k_size, (if k_len u < d then 0 else e_g (k_len u) * e_z ^ (k_n (k_par u) + 1)) ≤ e_echo d := by
  rw [e_echo, Nat.cast_sum, sum_div]
  --> ⊢ … ≤ ∑ i ∈ range k_size, ↑(if k_len i < d then 0 else e_g (k_len i) * (e_zn (k_n (k_par i) + 1) 0 + 1)) / 288230376151711744
  refine sum_le_sum fun u hu => ?_
  --> u : ℕ;  hu : u ∈ range k_size
  --> ⊢ (if k_len u < d then 0 else …) ≤ ↑(if k_len u < d then 0 else e_g (k_len u) * (e_zn (k_n (k_par u) + 1) 0 + 1)) / 288230376151711744
  split_ifs
  --> h✝ : k_len u < d  ⊢ 0 ≤ ↑0 / 288230376151711744
  · positivity
  --> h✝ : ¬k_len u < d  ⊢ … ≤ ↑(e_g (k_len u) * (e_zn (k_n (k_par u) + 1) 0 + 1)) / 288230376151711744
  have := K.n_le (k_par u) (by
    --> ⊢ k_par u < k_size
    obtain rfl | h := eq_or_ne u 0
    --> hu : 0 ∈ range k_size;  h✝ : ¬k_len 0 < d  ⊢ k_par 0 < k_size
    exacts [by rw [k_par]; exact K.pos, (K.par u (mem_range.1 hu) h).1.trans (mem_range.1 hu)])
  --> this : k_n (k_par u) ≤ 180
  rw [Nat.cast_mul]
  --> ⊢ … ≤ ↑(e_g (k_len u)) * ↑(e_zn (k_n (k_par u) + 1) 0 + 1) / 288230376151711744
  linear_combination (e_g (k_len u) / 2 ^ 58 : ℝ) * (S.2.1 (k_n (k_par u) + 1) (by omega)).2.2.1

omit K in
theorem Used.spent (ht : Used t) (h : At σ v) (m : ℕ) {i r : ℕ} (R : Reads v i r) :
    e_z ^ (i + 15) * spent (2 * t) m r + ex t σ (k_n v + 1) ≤ ex t σ (min (i + 15) (k_n v + 1)) := by
  have A := (ht.anti S σ).2
  --> A : Antitone (ex t σ)
  induction m generalizing i r with rw [Eig.spent]
  --> ⊢ e_z ^ (i + 15) * 0 + ex t σ (k_n v + 1) ≤ ex t σ (min (i + 15) (k_n v + 1))
  | zero => simpa using A (min_le_right _ _)
  | succ m ih =>
  --> ih : ∀ {i r : ℕ}, Reads v i r → e_z ^ (i + 15) * Eig.spent (2 * t) m r + ex t σ (k_n v + 1) ≤ ex t σ (min (i + 15) (k_n v + 1))
  --> ⊢ e_z ^ (i + 15) * (↑(inc (2 * t) r) + e_z * Eig.spent (2 * t) m (r / 2)) + ex t σ (k_n v + 1) ≤ ex t σ (min (i + 15) (k_n v + 1))
  replace ih := @ih (i + 1) (r / 2) fun k => by rw [Nat.div_div_eq_div_mul, ← pow_succ', add_right_comm]; /-> k : ℕ  ⊢ 2 ≤ r / 2 ^ (k + 1) → r / 2 ^ (k + 1) % 2 = e_bit v (i + k + 1) ∧ i + k + 1 ≤ k_n v -/ exact R (k + 1)
  --> ih : e_z ^ (i + 1 + 15) * Eig.spent (2 * t) m (r / 2) + ex t σ (k_n v + 1) ≤ ex t σ (min (i + 1 + 15) (k_n v + 1))
  by_cases c : inc (2 * t) r = 0
  --> c : inc (2 * t) r = 0
  · linear_combination (norm := (rw [c]; push_cast; ring_nf; rfl)) ih + A (min_le_min_right (k_n v + 1) (show i + 15 ≤ i + 1 + 15 by omega))
  --> c : ¬inc (2 * t) r = 0
  have big := (ite_ne_left_iff.1 c).1
  --> big : ¬r < 65536
  obtain ⟨l, a, b⟩ := R.window big
  --> l : i + 15 ≤ k_n v;  a : e_read (r % 65536) = e_state v (i + 14)
  --> b : r % 65536 / 32768 % 2 = e_bits 1 v (i + 15)
  rw [inc, if_neg big, e_inc, a, b, h.state (by omega) (by omega), add_assoc i 14] at c ⊢
  --> c : ¬e_low 1 (2 * t) e_y 1 (st σ (i + (14 + 1))) (e_bits 1 v (i + (14 + 1))) - e_rest (2 * t) (st σ (i + (14 + 1))) = 0
  --> ⊢ e_z ^ (i + 15) * (↑(e_low 1 (2 * t) e_y 1 (st σ (i + (14 + 1))) (e_bits 1 v (i + (14 + 1))) - e_rest (2 * t) (st σ (i + (14 + 1)))) + e_z * Eig.spent (2 * t) m (r / 2)) + ex t σ (k_n v + 1) ≤ ex t σ (min (i + (14 + 1)) (k_n v + 1))
  rw [min_eq_left (by omega)] at ih ⊢
  --> ih : e_z ^ (i + 1 + 15) * Eig.spent (2 * t) m (r / 2) + ex t σ (k_n v + 1) ≤ ex t σ (i + 1 + 15)
  --> ⊢ … ≤ ex t σ (i + (14 + 1))
  rw [Nat.cast_sub (by omega), ex.eq_1 t σ (i + _)]
  --> ⊢ e_z ^ (i + 15) * (↑(e_low 1 (2 * t) e_y 1 (st σ (i + (14 + 1))) (e_bits 1 v (i + (14 + 1)))) - ↑(e_rest (2 * t) (st σ (i + (14 + 1)))) + e_z * Eig.spent (2 * t) m (r / 2)) + ex t σ (k_n v + 1) ≤ e_z ^ (i + (14 + 1)) * (ps e_z (rr (2 * t) σ) (i + (14 + 1)) - ↑(e_rest (2 * t) (st σ (i + (14 + 1)))))
  rw [ex.eq_1 t σ (i + _ + _)] at ih
  --> ih : … ≤ e_z ^ (i + 1 + 15) * (ps e_z (rr (2 * t) σ) (i + 1 + 15) - ↑(e_rest (2 * t) (st σ (i + 1 + 15))))
  have z0 := (ez S).1
  --> z0 : 0 ≤ e_z
  linear_combination (norm := (push_cast; ring_nf; rfl)) ih + e_z ^ (i + 15) * h.low_le (ez S) S.1.2.2.1 (i := i + 15) (f := 1) (by omega) (2 * t) 1

theorem Used.term (ht : Used t) {y : ℕ} (hy : y ≤ Eig.spent (2 * t) 48 (e_rec u)) (hu : u < k_size) :
    ∃ a, 0 ≤ a ∧ a ≤ (if k_len u < 15 then 0 else e_z ^ (k_n (k_par u) + 1) * 2 ^ 32) ∧
    e_mul (e_wt u - 1) (y % 4294967296) / 2 ^ 74 + (if e_wt u = 0 then e_mu90 u * e_slow t u else 0) / 2 ^ 193 ≤ eMu u * (e_cell t u / 2 ^ 103 + a) ∧
    ∀ σ, At σ u → ¬k_len u < 15 → a + ex t σ (k_n u + 1) ≤ ex t σ (k_n (k_par u) + 1) := by
  by_cases l : k_len u < 15
  --> l : k_len u < 15
  · have w : e_wt u = 0 := if_pos (.inl l)
    exact ⟨0, le_rfl, (if_pos l).ge, by simp [e_mul, w, e_slow, l, eMu]; linarith, fun _ _ h => (h l).elim⟩
  --> l : ¬k_len u < 15
  obtain ⟨p, l', n, -⟩ := par_spec K hu (by rintro rfl; /-> hy : ↑y ≤ Eig.spent (2 * t) 48 (e_rec 0);  hu : 0 < k_size;  l : ¬k_len 0 < 15  ⊢ False -/ simp [K.root_len] at l)
  --> p : k_par u < u;  l' : k_len u = k_len (k_par u) + 1;  n : k_n (k_par u) ≤ k_n u
  have n0 : 14 ≤ k_n (k_par u) := by have := S.2.2.1.1; have := S.2.2.1.2 _ (p.trans hu); /-> this✝ : 15 ≤ e_n0;  this : (e_leaf (k_par u) = 0 ∨ 14 ≤ k_len (k_par u)) ∧ (k_len (k_par u) < 14 ∨ e_n0 ≤ k_n (k_par u) + 1) ∧ (14 < k_len (k_par u) ∨ k_par u < e_cells) ∧ 576460752303423488 ≤ k_hi (k_par u) 0 -/ omega
  have n1 := K.n_le u hu
  --> n1 : k_n u ≤ 180
  have z0 := (ez S).1
  --> z0 : 0 ≤ e_z
  obtain ⟨z1, z2, -, z3⟩ := S.2.1 (k_n (k_par u) + 1) (by omega)
  --> z1 : e_zr (k_n (k_par u) + 1) ≤ e_z ^ (k_n (k_par u) + 1) * 10141204801825835211973625643008
  --> z2 : ↑(e_zn (k_n (k_par u) + 1) 1) ≤ e_zr (k_n (k_par u) + 1)
  --> z3 : e_z ^ (k_n (k_par u) + 1) * 10141204801825835211973625643008 ≤ e_zr (k_n (k_par u) + 1) + 1
  have zero (σ) : 0 + ex t σ (k_n u + 1) ≤ ex t σ (k_n (k_par u) + 1) := (zero_add _).trans_le ((ht.anti S σ).2 (by omega))
  simp only [if_neg l, show e_cell t u = 0 from if_neg (by omega)]
  --> ⊢ ∃ a, 0 ≤ a ∧ a ≤ e_z ^ (k_n (k_par u) + 1) * 2 ^ 32 ∧ … ≤ eMu u * (0 / 2 ^ 103 + a) ∧ …
  by_cases w : e_wt u = 0
  --> w : e_wt u = 0
  · refine ⟨e_slow t u / 2 ^ 103, ?_, ?_, by simp [e_mul, w, eMu]; linarith, fun σ h _ => ?_⟩ <;> simp only [e_slow, if_neg l]
    --> ⊢ 0 ≤ (if k_n u = k_n (k_par u) then 0 else max 0 (min (e_high (k_n u - k_n (k_par u)) (2 * t) u (k_n (k_par u) + 1) (e_state u (k_n (k_par u))) - (e_zr (k_n (k_par u) + 1) + 1) * ↑(e_rest (2 * t) (e_state u (k_n (k_par u))))) (e_zr (k_n (k_par u) + 1) * 4294967296))) / 2 ^ 103
    · positivity
    --> ⊢ (if k_n u = k_n (k_par u) then 0 else max 0 (min (e_high (k_n u - k_n (k_par u)) (2 * t) u (k_n (k_par u) + 1) (e_state u (k_n (k_par u))) - (e_zr (k_n (k_par u) + 1) + 1) * ↑(e_rest (2 * t) (e_state u (k_n (k_par u))))) (e_zr (k_n (k_par u) + 1) * 4294967296))) / 2 ^ 103 ≤ e_z ^ (k_n (k_par u) + 1) * 2 ^ 32
    · split_ifs
      --> h✝ : k_n u = k_n (k_par u)  ⊢ 0 / 2 ^ 103 ≤ e_z ^ (k_n (k_par u) + 1) * 2 ^ 32
      · rw [zero_div]; /-> ⊢ 0 ≤ e_z ^ (k_n (k_par u) + 1) * 2 ^ 32 -/ positivity
      --> h✝ : ¬k_n u = k_n (k_par u)  ⊢ … / 2 ^ 103 ≤ e_z ^ (k_n (k_par u) + 1) * 2 ^ 32
      · grw [min_le_right, z1, max_eq_right (by positivity)]; /-> ⊢ e_z ^ (k_n (k_par u) + 1) * 10141204801825835211973625643008 * 4294967296 / 2 ^ 103 ≤ e_z ^ (k_n (k_par u) + 1) * 2 ^ 32 -/ linarith
    --> σ : ℤ → Bool;  h : At σ u
    --> ⊢ (if k_n u = k_n (k_par u) then 0 else max 0 (min (e_high (k_n u - k_n (k_par u)) (2 * t) u (k_n (k_par u) + 1) (e_state u (k_n (k_par u))) - (e_zr (k_n (k_par u) + 1) + 1) * ↑(e_rest (2 * t) (e_state u (k_n (k_par u))))) (e_zr (k_n (k_par u) + 1) * 4294967296))) / 2 ^ 103 + ex t σ (k_n u + 1) ≤ ex t σ (k_n (k_par u) + 1)
    · split_ifs
      --> h✝ : k_n u = k_n (k_par u)  ⊢ 0 / 2 ^ 103 + ex t σ (k_n u + 1) ≤ ex t σ (k_n (k_par u) + 1)
      · simpa using zero σ
      --> h✝ : ¬k_n u = k_n (k_par u)  ⊢ … / 2 ^ 103 + ex t σ (k_n u + 1) ≤ ex t σ (k_n (k_par u) + 1)
      grw [min_le_left, ← z3, max_def, h.state n0 n]
      split_ifs
      --> h✝ : 0 ≤ e_high (k_n u - k_n (k_par u)) (2 * t) u (k_n (k_par u) + 1) (st σ (k_n (k_par u) + 1)) - e_z ^ (k_n (k_par u) + 1) * 10141204801825835211973625643008 * ↑(e_rest (2 * t) (st σ (k_n (k_par u) + 1)))
      --> ⊢ (e_high (k_n u - k_n (k_par u)) (2 * t) u (k_n (k_par u) + 1) (st σ (k_n (k_par u) + 1)) - e_z ^ (k_n (k_par u) + 1) * 10141204801825835211973625643008 * ↑(e_rest (2 * t) (st σ (k_n (k_par u) + 1)))) / 2 ^ 103 + ex t σ (k_n u + 1) ≤ ex t σ (k_n (k_par u) + 1)
      · have := h.high_le S (i := k_n (k_par u) + 1) (f := k_n u - k_n (k_par u)) (by omega) t
        --> this : e_high (k_n u - k_n (k_par u)) (2 * t) u (k_n (k_par u) + 1) (st σ (k_n (k_par u) + 1)) / 2 ^ 103 + ex t σ (k_n (k_par u) + 1 + (k_n u - k_n (k_par u))) ≤ e_z ^ (k_n (k_par u) + 1) * ps e_z (rr (2 * t) σ) (k_n (k_par u) + 1)
        rw [add_right_comm, Nat.add_sub_cancel' n] at this
        --> this : … + ex t σ (k_n u + 1) ≤ …
        rw [ex.eq_1 t σ (k_n (k_par u) + 1)]
        --> ⊢ … ≤ e_z ^ (k_n (k_par u) + 1) * (ps e_z (rr (2 * t) σ) (k_n (k_par u) + 1) - ↑(e_rest (2 * t) (st σ (k_n (k_par u) + 1))))
        linarith
      --> h✝ : ¬0 ≤ e_high (k_n u - k_n (k_par u)) (2 * t) u (k_n (k_par u) + 1) (st σ (k_n (k_par u) + 1)) - e_z ^ (k_n (k_par u) + 1) * 10141204801825835211973625643008 * ↑(e_rest (2 * t) (st σ (k_n (k_par u) + 1)))
      --> ⊢ 0 / 2 ^ 103 + ex t σ (k_n u + 1) ≤ ex t σ (k_n (k_par u) + 1)
      · simpa using zero σ
  --> w : ¬e_wt u = 0
  grw [← Nat.mod_le y 4294967296] at hy
  --> hy : ↑(y % 4294967296) ≤ Eig.spent (2 * t) 48 (e_rec u)
  have a1 : y % 4294967296 ≤ 2 ^ 32 := by omega
  generalize y % 4294967296 = a at hy a1 ⊢
  --> a : ℕ;  hy : ↑a ≤ Eig.spent (2 * t) 48 (e_rec u);  a1 : a ≤ 2 ^ 32
  --> ⊢ ∃ a_1, 0 ≤ a_1 ∧ a_1 ≤ e_z ^ (k_n (k_par u) + 1) * 2 ^ 32 ∧ ↑(e_mul (e_wt u - 1) a) / 2 ^ 74 + … ≤ eMu u * (0 / 2 ^ 103 + a_1) ∧ ∀ (σ : ℤ → Bool), At σ u → ¬k_len u < 15 → a_1 + ex t σ (k_n u + 1) ≤ ex t σ (k_n (k_par u) + 1)
  have a2 := emul_le (e_wt u - 1) a
  --> a2 : e_mul (e_wt u - 1) a * 2 ^ 29 ≤ (e_wt u - 1) * a
  have a4 := wt_le u
  --> a4 : (e_wt u - 1) * 2 ^ 60 ≤ e_mu u * e_zn (k_n (k_par u) + 1) 1
  rify at a1 a2 a4
  --> a1 : ↑a ≤ 2 ^ 32;  a2 : ↑(e_mul (e_wt u - 1) a) * 2 ^ 29 ≤ ↑(e_wt u - 1) * ↑a
  --> a4 : ↑(e_wt u - 1) * 2 ^ 60 ≤ ↑(e_mu u) * ↑(e_zn (k_n (k_par u) + 1) 1)
  refine ⟨e_z ^ (k_n (k_par u) + 1) * a, by positivity, by grw [a1], ?_, fun σ h _ => ?_⟩
  --> ⊢ … ≤ eMu u * (0 / 2 ^ 103 + e_z ^ (k_n (k_par u) + 1) * ↑a)
  · grw [z2, z1] at a4
    --> a4 : ↑(e_wt u - 1) * 2 ^ 60 ≤ ↑(e_mu u) * (e_z ^ (k_n (k_par u) + 1) * 10141204801825835211973625643008)
    grw [if_neg w, zero_div _, zero_div, zero_add, eMu, e_mu90, ← (e_mulo u).cast_nonneg (α := ℝ)]
    --> ⊢ ↑(e_mul (e_wt u - 1) a) / 2 ^ 74 + 0 ≤ (↑(e_mu u) * 1073741824 + 0) / 2 ^ 90 * (e_z ^ (k_n (k_par u) + 1) * ↑a)
    linear_combination a2 / 2 ^ 103 + (a / 2 ^ 163 : ℝ) * a4
  --> σ : ℤ → Bool;  h : At σ u
  --> ⊢ e_z ^ (k_n (k_par u) + 1) * ↑a + ex t σ (k_n u + 1) ≤ ex t σ (k_n (k_par u) + 1)
  have := ht.spent S h 48 (i := k_n (k_par u) - 14) (r := e_rec u) (by
    --> ⊢ Reads u (k_n (k_par u) - 14) (e_rec u)
    simp only [e_rec]
    --> ⊢ Reads u (k_n (k_par u) - 14) (if k_len u < 15 ∨ min (k_n u - k_n (k_par u)) 48 + 15 = 15 then 0 else e_bits (min (k_n u - k_n (k_par u)) 48 + 15) u (k_n (k_par u) - 14) + k_pow (min (k_n u - k_n (k_par u)) 48 + 15))
    split_ifs
    --> h✝ : k_len u < 15 ∨ min (k_n u - k_n (k_par u)) 48 + 15 = 15  ⊢ Reads u (k_n (k_par u) - 14) 0
    exacts [by simp [Reads], reads_bits (by grw [min_le_left]; /-> h✝ : ¬(k_len u < 15 ∨ min (k_n u - k_n (k_par u)) 48 + 15 = 15)  ⊢ k_n (k_par u) - 14 + (k_n u - k_n (k_par u) + 15) ≤ k_n u + 1 -/ omega)])
  --> this : e_z ^ (k_n (k_par u) - 14 + 15) * Eig.spent (2 * t) 48 (e_rec u) + ex t σ (k_n u + 1) ≤ ex t σ (min (k_n (k_par u) - 14 + 15) (k_n u + 1))
  rw [show k_n (k_par u) - 14 + 15 = k_n (k_par u) + 1 by clear this; omega, min_eq_left (Nat.succ_le_succ n)] at this
  --> this : e_z ^ (k_n (k_par u) + 1) * Eig.spent (2 * t) 48 (e_rec u) + ex t σ (k_n u + 1) ≤ ex t σ (k_n (k_par u)).succ
  grw [hy, this]

include T

theorem Used.upper (ht : Used t) (pos : ∀ v < e_cells, 0 ≤ e_cell t v) (x0 : 0 ≤ x) (H : Holds M x) :
    M.meas.mean (resid e_z (tc (2 * t))) ≤ e_upper t + nuK M.meas (t - 2) / 2 + x * (e_gain t - e_eta) := by
  obtain ⟨c1, c2, c3, c4⟩ := T.1
  --> c1 : e_cells ≤ e_span;  c2 : e_span ≤ k_size;  c3 : e_tests ≤ k_size
  --> c4 : ∀ v < k_size, if v + 2 < e_tests then k_len v < 6 else 6 ≤ k_len v
  have out (u : ℕ) (hu : u < k_size) (h : ¬u < e_cells) : e_cell t u = 0 := if_neg fun e => h (lt_cells S hu (by omega))
  replace pos (u : ℕ) (hu : u < k_size) : 0 ≤ e_cell t u := if h : u < e_cells then pos u h else (out u hu h).ge
  obtain ⟨y, fast, hy⟩ := fast_le S (2 * t)
  --> y : ℕ → ℕ;  fast : e_fast (2 * t) = ∑ v ∈ range k_size, e_mul (e_wt v - 1) (y v % 4294967296)
  --> hy : ∀ (v : ℕ), ↑(y v) ≤ Eig.spent (2 * t) 48 (e_rec v)
  choose! a a0 a1 a2 a3 using fun u => ht.term (hy := hy u) K S
  --> a : ℕ → ℝ;  a0 : ∀ u < k_size, 0 ≤ a u
  --> a1 : ∀ u < k_size, a u ≤ if k_len u < 15 then 0 else e_z ^ (k_n (k_par u) + 1) * 2 ^ 32
  --> a2 : ∀ u < k_size, ↑(e_mul (e_wt u - 1) (y u % 4294967296)) / 2 ^ 74 + (if e_wt u = 0 then e_mu90 u * e_slow t u else 0) / 2 ^ 193 ≤ eMu u * (e_cell t u / 2 ^ 103 + a u)
  --> a3 : ∀ u < k_size, ∀ (σ : ℤ → Bool), At σ u → ¬k_len u < 15 → a u + ex t σ (k_n u + 1) ≤ ex t σ (k_n (k_par u) + 1)
  have m := cell_mono S K M.meas (f := fun σ => 2 ^ 29 * resid e_z (tc (2 * t)) σ + ∑ u ∈ range k_size, (e_cell t u / 2 ^ 103 + a u) * at1 σ u)
    (f' := fun σ => 2 ^ 29 * (1 / (1 - e_z)) - e_base t + 2 ^ 28 * at1 σ (t - 2)) (e_side t · · / 2 ^ 103) fun σ v c => by
      --> σ : ℤ → Bool;  v : ℕ;  c : Cell σ v
      --> ⊢ 2 ^ 29 * resid e_z (tc (2 * t)) σ + ∑ u ∈ range k_size, (e_cell t u / 2 ^ 103 + a u) * at1 σ u + e_side t v (σ 0).toNat / 2 ^ 103 ≤ 2 ^ 29 * (1 / (1 - e_z)) - ↑(e_base t) + 2 ^ 28 * at1 σ (t - 2) + (e_side t v 0 / 2 ^ 103 + e_side t v 1 / 2 ^ 103) / 2
      have uniq (u : ℕ) (hu : u < k_size) (h : KAt σ u) (l : k_len u = 14) : v = u := c.eq.symm.trans (Cell.eq ⟨⟨K, c.1.ref, hu, h⟩, l⟩)
      have small (u : ℕ) (hu : u < k_size) (l : k_len u < 15) : a u = 0 := le_antisymm ((a1 u hu).trans (if_pos l).le) (a0 u hu)
      have r : k_len 0 < 15 := by simp [K.root_len]
      have p := path_le K (σ := σ) (g := fun u => ex t σ (k_n (if k_len u < 15 then v else u) + 1)) (fun _ => (ht.anti S σ).1 _)
        (small 0 K.pos r) fun u hu h0 h => by
          --> u : ℕ;  hu : u < k_size;  h0 : u ≠ 0;  h : KAt σ u
          --> ⊢ a u + ex t σ (k_n (if k_len u < 15 then v else u) + 1) ≤ ex t σ (k_n (if k_len (k_par u) < 15 then v else k_par u) + 1)
          obtain ⟨p, l, -⟩ := K.at_par hu h0 h
          --> p : KAt σ (k_par u);  l : k_len u = k_len (k_par u) + 1
          have := a3 u hu σ ⟨K, c.1.ref, hu, h⟩
          --> this : ¬k_len u < 15 → a u + ex t σ (k_n u + 1) ≤ ex t σ (k_n (k_par u) + 1)
          split_ifs with l'
          --> l' : k_len u < 15;  h✝ : k_len (k_par u) < 15  ⊢ a u + ex t σ (k_n v + 1) ≤ ex t σ (k_n v + 1)
          · rw [small u hu l', zero_add]
          --> l' : k_len u < 15;  h✝ : ¬k_len (k_par u) < 15
          --> ⊢ a u + ex t σ (k_n v + 1) ≤ ex t σ (k_n (k_par u) + 1)
          · omega
          --> l' : ¬k_len u < 15;  h✝ : k_len (k_par u) < 15  ⊢ a u + ex t σ (k_n u + 1) ≤ ex t σ (k_n v + 1)
          · rw [uniq _ ((K.par u hu h0).1.trans hu) p (by omega)]; /-> ⊢ a u + ex t σ (k_n u + 1) ≤ ex t σ (k_n (k_par u) + 1) -/ exact this l'
          --> l' : ¬k_len u < 15;  h✝ : ¬k_len (k_par u) < 15
          --> ⊢ a u + ex t σ (k_n u + 1) ≤ ex t σ (k_n (k_par u) + 1)
          · exact this l'
      --> p : ∑ u ∈ range k_size, a u * at1 σ u ≤ ex t σ (k_n (if k_len 0 < 15 then v else 0) + 1)
      have q := c.1.high_le S (zero_add _).le t
      --> q : e_high (k_n v + 1) (2 * t) v 0 (st σ 0) / 2 ^ 103 + ex t σ (0 + (k_n v + 1)) ≤ e_z ^ 0 * ps e_z (rr (2 * t) σ) 0
      have l : k_len (t - 2) ≤ 14 := by
        have := S.2.2.2.2.2.2.1.1
        --> this : 3 ≤ e_tests
        have := ht.1
        --> this : t < e_tests
        have := c4 (t - 2) (by omega)
        --> this : if t - 2 + 2 < e_tests then k_len (t - 2) < 6 else 6 ≤ k_len (t - 2)
        split_ifs at this <;> omega
      simp only [add_mul, sum_add_distrib, if_pos r, zero_add] at p q ⊢
      --> p : ∑ u ∈ range k_size, a u * at1 σ u ≤ ex t σ (k_n v + 1)
      --> q : e_high (k_n v + 1) (2 * t) v 0 (st σ 0) / 2 ^ 103 + ex t σ (k_n v + 1) ≤ e_z ^ 0 * ps e_z (rr (2 * t) σ) 0
      --> ⊢ 2 ^ 29 * resid e_z (tc (2 * t)) σ + (∑ x ∈ range k_size, e_cell t x / 2 ^ 103 * at1 σ x + ∑ x ∈ range k_size, a x * at1 σ x) + e_side t v (σ 0).toNat / 2 ^ 103 ≤ …
      rw [sum_eq_single_of_mem v (mem_range.2 c.1.lt) fun u hu ne => by
        --> u : ℕ;  hu : u ∈ range k_size;  ne : u ≠ v  ⊢ e_cell t u / 2 ^ 103 * at1 σ u = 0
        rcases at1_cases σ u with h | h
        --> h : KAt σ u ∧ at1 σ u = 1
        exacts [by simp [e_cell, mt (uniq u (mem_range.1 hu) h.1) ne.symm], by simp [h]],
        at1_pos c.1.here, e_cell, if_pos c.2, e_side.eq_1 t v (σ 0).toNat, c.st_zero, ← c.1.here, c.2, code_mod _ _ l, at1, resid_tc (ez S)]
      --> ⊢ 2 ^ 29 * (1 / (1 - e_z) - ps e_z (rr (2 * t) σ) 0 / 2 ^ 29) + ((e_side t v 0 + e_side t v 1) / 2 / 2 ^ 103 * 1 + ∑ x ∈ range k_size, a x * at1 σ x) + (e_high (k_n v + 1) (2 * t) v 0 (st σ 0) + (↑(if code σ 0 (k_len (t - 2)) = k_word (t - 2) then 268435456 else 0) - ↑(e_base t)) * 10141204801825835211973625643008) / 2 ^ 103 ≤ (… + 2 ^ 28 * if code σ 0 (k_len (t - 2)) = k_word (t - 2) then 1 else 0) + …
      split_ifs <;> push_cast <;> linarith only [p, q]
  --> m : (M.meas.mean fun σ => 2 ^ 29 * resid e_z (tc (2 * t)) σ + ∑ u ∈ range k_size, (e_cell t u / 2 ^ 103 + a u) * at1 σ u) ≤ M.meas.mean fun σ => 2 ^ 29 * (1 / (1 - e_z)) - ↑(e_base t) + 2 ^ 28 * at1 σ (t - 2)
  simp only [Meas.mean_add, mean_sum, Meas.mean_mul, mean_const, ← nuK.eq_1] at m
  --> m : 2 ^ 29 * M.meas.mean (resid e_z (tc (2 * t))) + ∑ x ∈ range k_size, (e_cell t x / 2 ^ 103 + a x) * nuK M.meas x ≤ … + 2 ^ 28 * nuK M.meas (t - 2)
  have s := sum_le_sum (s := range k_size) (g := fun u => (e_cell t u / 2 ^ 103 + a u) * nuK M.meas u + x * e_g 14 / 2 ^ 103 * e_cell t u +
      x * 2 ^ 32 * if k_len u < 15 then 0 else e_g (k_len u) * e_z ^ (k_n (k_par u) + 1)) fun u hu => (a2 u (mem_range.1 hu)).trans (by
    --> u : ℕ;  hu : u ∈ range k_size
    --> ⊢ eMu u * (e_cell t u / 2 ^ 103 + a u) ≤ (e_cell t u / 2 ^ 103 + a u) * nuK M.meas u + x * ↑(e_g 14) / 2 ^ 103 * e_cell t u + x * 2 ^ 32 * if k_len u < 15 then 0 else ↑(e_g (k_len u)) * e_z ^ (k_n (k_par u) + 1)
    rw [mem_range] at hu
    --> hu : u < k_size
    have e : e_g (k_len u) * e_cell t u = e_g 14 * e_cell t u := by simp +contextual [e_cell]
    have := pos u hu
    --> this : 0 ≤ e_cell t u
    have := a0 u hu
    --> this : 0 ≤ a u
    have b := a1 u hu
    --> b : a u ≤ if k_len u < 15 then 0 else e_z ^ (k_n (k_par u) + 1) * 2 ^ 32
    split_ifs at b ⊢ <;> linear_combination (e_cell t u / 2 ^ 103 + a u) * H.2 u hu + x / 2 ^ 103 * e + (x * e_g (k_len u)) * b)
  --> s : ∑ i ∈ range k_size, (↑(e_mul (e_wt i - 1) (y i % 4294967296)) / 2 ^ 74 + (if e_wt i = 0 then e_mu90 i * e_slow t i else 0) / 2 ^ 193) ≤ ∑ i ∈ range k_size, ((e_cell t i / 2 ^ 103 + a i) * nuK M.meas i + x * ↑(e_g 14) / 2 ^ 103 * e_cell t i + x * 2 ^ 32 * if k_len i < 15 then 0 else ↑(e_g (k_len i)) * e_z ^ (k_n (k_par i) + 1))
  simp only [sum_add_distrib, ← mul_sum, ← sum_div] at s
  --> s : (∑ i ∈ range k_size, …) / 2 ^ 74 + (∑ i ∈ range k_size, if e_wt i = 0 then e_mu90 i * e_slow t i else 0) / 2 ^ 193 ≤ ∑ x ∈ range k_size, (e_cell t x / 2 ^ 103 + a x) * nuK M.meas x + x * ↑(e_g 14) / 2 ^ 103 * ∑ i ∈ range k_size, e_cell t i + x * 2 ^ 32 * ∑ i ∈ range k_size, …
  grw [echo K S, ← sum_subset (f := e_cell t) (range_mono (c1.trans c2)) (by simpa using out)] at s
  --> s : … ≤ … + x * ↑(e_g 14) / 2 ^ 103 * ∑ x ∈ range e_cells, e_cell t x + x * 2 ^ 32 * e_echo 15
  have := sum_le_sum_of_subset_of_nonneg (f := fun u => if e_wt u = 0 then e_mu90 u * e_slow t u else 0) (range_mono c2) fun u hu _ => by
    --> u : ℕ;  hu : u ∈ range k_size;  x✝ : u ∉ range e_span
    --> ⊢ 0 ≤ if e_wt u = 0 then e_mu90 u * e_slow t u else 0
    have := pos u (mem_range.1 hu)
    --> this : 0 ≤ e_cell t u
    simp only [e_mu90, e_slow]
    --> ⊢ 0 ≤ if e_wt u = 0 then (↑(e_mu u) * 1073741824 + ↑(e_mulo u)) * if k_len u < 15 then e_cell t u else if k_n u = k_n (k_par u) then 0 else max 0 (min (e_high (k_n u - k_n (k_par u)) (2 * t) u (k_n (k_par u) + 1) (e_state u (k_n (k_par u))) - (e_zr (k_n (k_par u) + 1) + 1) * ↑(e_rest (2 * t) (e_state u (k_n (k_par u))))) (e_zr (k_n (k_par u) + 1) * 4294967296)) else 0
    positivity
  --> this : (∑ i ∈ range e_span, if e_wt i = 0 then e_mu90 i * e_slow t i else 0) ≤ ∑ i ∈ range k_size, if e_wt i = 0 then e_mu90 i * e_slow t i else 0
  rw [e_upper, e_gain, e_deep, fast, Nat.cast_sum]
  linarith only [m, s, this]

theorem Used.test (ht : Used t) (t0 : t ≠ 0) (x0 : 0 ≤ x) (H : Holds M x) :
    eMu (t - 2) / 2 - (M.z - e_z) * e_slope t ≤ nuK M.meas (t - 2) / 2 + 0.99 * x + if t < 3 then delta else 0 := by
  obtain ⟨pos, gain, h⟩ := ((T.2.2.1 t ht.1).resolve_left t0).resolve_left ht.2
  --> pos : ∀ v < e_cells, 0 ≤ e_cell t v;  gain : e_gain t ≤ 0.99
  --> h : e_mu90 (t - 2) / 2 + e_upper t * 1237940039285380274899124224 + e_eta * ↑e_delta + 1 ≤ ↑(if t < 3 then e_delta else 0)
  obtain ⟨s, a, b⟩ := ht.slope S K M
  --> s : ℝ;  a : |s - e_slope t| ≤ e_eta
  --> b : |M.meas.mean (resid e_z (tc (2 * t))) + (M.z - e_z) * s| ≤ 2 * tiny
  have c : (M.z - e_z) * (s - e_slope t) ≤ (delta + x) * e_eta :=
    le_of_abs_le ((abs_mul _ _).trans_le (mul_le_mul H.1 a (abs_nonneg _) ((abs_nonneg _).trans H.1)))
  have d := ht.upper K S T pos x0 H
  --> d : M.meas.mean (resid e_z (tc (2 * t))) ≤ e_upper t + nuK M.meas (t - 2) / 2 + x * (e_gain t - e_eta)
  grw [gain] at d
  --> d : M.meas.mean (resid e_z (tc (2 * t))) ≤ e_upper t + nuK M.meas (t - 2) / 2 + x * (0.99 - e_eta)
  simp only [eMu, delta, tiny, Nat.cast_ite, Nat.cast_zero] at b c h ⊢
  --> b : |M.meas.mean (resid e_z (tc (2 * t))) + (M.z - e_z) * s| ≤ 2 * (1 / 2 ^ 150) ^ 2
  --> c : (M.z - e_z) * (s - e_slope t) ≤ (↑e_delta / 2 ^ 90 + x) * e_eta
  --> h : … ≤ if t < 3 then ↑e_delta else 0
  --> ⊢ e_mu90 (t - 2) / 2 ^ 90 / 2 - (M.z - e_z) * e_slope t ≤ nuK M.meas (t - 2) / 2 + 0.99 * x + if t < 3 then ↑e_delta / 2 ^ 90 else 0
  split_ifs at h ⊢ <;> linarith only [neg_le_of_abs_le b, c, d, h]

omit K in
theorem g_spec {d : ℕ} (hd : d ≤ 62) : (e_g (d - 1) : ℝ) ≤ e_g d ∧ (1 : ℝ) ≤ e_g d := by
  have a := T.2.1 d (by omega)
  --> a : if d < 6 then e_g d = 2 else 0.99 * ↑(e_g (d - 1)) + 6.3 * e_all + 6 + ∑ l ∈ range (d - 1), e_z ^ (l + 2) * ↑(e_g (d - 2 - l)) ≤ 0.99 * ↑(e_g d)
  split_ifs at a
  --> h✝ : d < 6;  a : e_g d = 2
  · have b := T.2.1 (d - 1) (by omega)
    --> b : if d - 1 < 6 then e_g (d - 1) = 2 else 0.99 * ↑(e_g (d - 1 - 1)) + 6.3 * e_all + 6 + ∑ l ∈ range (d - 1 - 1), e_z ^ (l + 2) * ↑(e_g (d - 1 - 2 - l)) ≤ 0.99 * ↑(e_g (d - 1))
    rw [if_pos (by omega)] at b
    --> b : e_g (d - 1) = 2
    simp [a, b]
  --> h✝ : ¬d < 6
  --> a : 0.99 * ↑(e_g (d - 1)) + 6.3 * e_all + 6 + ∑ l ∈ range (d - 1), e_z ^ (l + 2) * ↑(e_g (d - 2 - l)) ≤ 0.99 * ↑(e_g d)
  have := (ez S).1
  --> this : 0 ≤ e_z
  grw [← sum_nonneg (s := range (d - 1)) (f := fun l => e_z ^ (l + 2) * e_g (d - 2 - l)) fun _ _ => by positivity,
    ← show 0 ≤ e_all by unfold e_all e_echo; positivity] at a
  --> a : 0.99 * ↑(e_g (d - 1)) + 6.3 * 0 + 6 + 0 ≤ 0.99 * ↑(e_g d)
  constructor <;> linarith [(e_g (d - 1)).cast_nonneg (α := ℝ)]

include U

omit T in
theorem Holds.dom (x0 : 0 ≤ x) (H : Holds M x) (d w : ℕ) : Dom eMu e_z d w (rhs e_z (pa M.meas d w) (pb M.meas d w) d -
    x * (6.3 * e_all + ∑ l ∈ range (d - 1), e_z ^ (l + 2) * e_g (d - 2 - l))) := by
  have z0 := (ez S).1
  --> z0 : 0 ≤ e_z
  obtain ⟨a, b, ha, hb, h⟩ := Eig.dom K (μ := M.meas) (V := slack x) ⟨eMu_nonneg, fun u hu => eMu_fits K hu U, rfl,
    fun _ => by unfold slack; positivity, fun u hu => by
      --> u : ℕ;  hu : u < k_size  ⊢ eMu u ≤ nuK M.meas u + slack x (k_len u)
      obtain rfl | h0 := eq_or_ne u 0
      --> hu : 0 < k_size  ⊢ eMu 0 ≤ nuK M.meas 0 + slack x (k_len 0)
      · simp [eMu_root, nu_root K, K.root_len, slack]
      --> h0 : u ≠ 0
      · simpa [slack, (par_spec K hu h0).2.1] using H.2 u hu⟩ (fun u hu => (S.2.2.1.2 u hu).2.2.2) z0 S.1.2.1 d w
  --> a b : ℕ → ℝ
  --> ha : ∀ (k : ℕ), Mass eMu (fun u => ∀ (σ : ℤ → Bool), KIn σ u → ori σ 1 k * ucmp σ w d (1 + ↑k) = -1) (a k)
  --> hb : ∀ l < d, Mass eMu (fun u => d - 1 - l ≤ k_len u ∧ k_word u % 2 ^ (d - 1 - l) = w / 2 ^ (l + 1) ∧ ∀ (σ : ℤ → Bool), KIn σ u → ucmp σ w l 1 = -1) (b l)
  --> h : rhs e_z (pa M.meas d w) (pb M.meas d w) d - 6.3 * ∑ u ∈ range k_size, slack x (k_len u) * e_z ^ (k_n (k_par u) + 1) - ∑ l ∈ range (d - 1), e_z ^ (l + 2) * slack x (d - 2 - l) ≤ e_z ^ d * (e_z / (1 - e_z) - 2 * ∑ k ∈ range 180, e_z ^ (k + 1) * a k) - ∑ l ∈ range d, e_z ^ (l + 1) * b l
  refine ⟨a, b, ha, hb, h.trans' ?_⟩
  --> ⊢ … - … ≤ rhs e_z (pa M.meas d w) (pb M.meas d w) d - 6.3 * ∑ u ∈ range k_size, slack x (k_len u) * e_z ^ (k_n (k_par u) + 1) - ∑ l ∈ range (d - 1), e_z ^ (l + 2) * slack x (d - 2 - l)
  grw [e_all, ← echo K S, mul_add, ← sub_sub, mul_left_comm, mul_sum, mul_sum _ _ x]
  --> ⊢ (… - 6.3 * ∑ i ∈ range k_size, x * if k_len i < 1 then 0 else ↑(e_g (k_len i)) * e_z ^ (k_n (k_par i) + 1)) - ∑ i ∈ range (d - 1), x * (e_z ^ (i + 2) * ↑(e_g (d - 2 - i))) ≤ …
  gcongr _ - _ * ∑ _ ∈ _, ?_ - ∑ _ ∈ _, ?_ <;> unfold slack <;> split_ifs <;> first | linarith | rw [mul_zero]; positivity

theorem Holds.step (W : Shares) (x0 : 0 ≤ x) (H : Holds M x) : Holds M (0.99 * x) := by
  have three := S.2.2.2.2.2.2.1.1
  --> three : 3 ≤ e_tests
  refine ⟨?_, fun v hv => ?_⟩
  --> ⊢ |M.z - e_z| ≤ delta + 0.99 * x
  · have (t : ℕ) (h : t < 3) (h0 : t ≠ 0) := Used.test K S T ⟨by omega, (if_pos h).trans_ne one_ne_zero⟩ h0 x0 H
    --> this : ∀ t < 3, t ≠ 0 → eMu (t - 2) / 2 - (M.z - e_z) * e_slope t ≤ nuK M.meas (t - 2) / 2 + 0.99 * x + if t < 3 then delta else 0
    have := And.intro (this 1) (this 2)
    --> this : (1 < 3 → 1 ≠ 0 → eMu (1 - 2) / 2 - (M.z - e_z) * e_slope 1 ≤ nuK M.meas (1 - 2) / 2 + 0.99 * x + if 1 < 3 then delta else 0) ∧ (2 < 3 → 2 ≠ 0 → eMu (2 - 2) / 2 - (M.z - e_z) * e_slope 2 ≤ nuK M.meas (2 - 2) / 2 + 0.99 * x + if 2 < 3 then delta else 0)
    norm_num [e_slope, eMu_root, nu_root K] at this
    --> this : 1 / 2 ≤ 1 / 2 + 99 / 100 * x + delta + (M.z - e_z) ∧ 1 / 2 ≤ 1 / 2 + 99 / 100 * x + delta + (e_z - M.z)
    exact abs_le.2 ⟨by linarith, by linarith⟩
  --> v : ℕ;  hv : v < k_size  ⊢ eMu v ≤ nuK M.meas v + 0.99 * x * ↑(e_g (k_len v))
  induction v using Nat.strong_induction_on with | _ v ih
  --> ih : ∀ m < v, m < k_size → eMu m ≤ nuK M.meas m + 0.99 * x * ↑(e_g (k_len m))
  obtain rfl | h0 := eq_or_ne v 0
  --> ih : ∀ m < 0, m < k_size → eMu m ≤ nuK M.meas m + 0.99 * x * ↑(e_g (k_len m));  hv : 0 < k_size
  --> ⊢ eMu 0 ≤ nuK M.meas 0 + 0.99 * x * ↑(e_g (k_len 0))
  · rw [eMu_root, nu_root K, le_add_iff_nonneg_right]; /-> ⊢ 0 ≤ 0.99 * x * ↑(e_g (k_len 0)) -/ positivity
  --> h0 : v ≠ 0
  obtain ⟨p, l, -⟩ := par_spec K hv h0
  --> p : k_par v < v;  l : k_len v = k_len (k_par v) + 1
  replace ih := ih _ p (p.trans hv)
  --> ih : eMu (k_par v) ≤ nuK M.meas (k_par v) + 0.99 * x * ↑(e_g (k_len (k_par v)))
  grw [nu_par K _ hv h0, show k_len (k_par v) = k_len v - 1 by omega] at ih
  --> ih : eMu (k_par v) ≤ nuK M.meas v + (if e_sib v = 0 then 0 else 1) * nuK M.meas (e_sib v) + 0.99 * x * ↑(e_g (k_len v - 1))
  have l1 := K.len_le v hv
  --> l1 : k_len v ≤ 62
  split_ifs at ih with s
  --> s : e_sib v = 0
  --> ih : eMu (k_par v) ≤ nuK M.meas v + 0 * nuK M.meas (e_sib v) + 0.99 * x * ↑(e_g (k_len v - 1))
  · grw [(g_spec S T l1).1] at ih
    --> ih : eMu (k_par v) ≤ nuK M.meas v + 0 * nuK M.meas (e_sib v) + 0.99 * x * ↑(e_g (k_len v))
    linarith [if_pos (e := eMu (e_sib v)) s ▸ sib_fits hv U h0]
  --> s : ¬e_sib v = 0
  --> ih : eMu (k_par v) ≤ nuK M.meas v + 1 * nuK M.meas (e_sib v) + 0.99 * x * ↑(e_g (k_len v - 1))
  have top := T.1.2.2.2 v hv
  --> top : if v + 2 < e_tests then k_len v < 6 else 6 ≤ k_len v
  have g := T.2.1 (k_len v) (by omega)
  --> g : if k_len v < 6 then e_g (k_len v) = 2 else 0.99 * ↑(e_g (k_len v - 1)) + 6.3 * e_all + 6 + ∑ l ∈ range (k_len v - 1), e_z ^ (l + 2) * ↑(e_g (k_len v - 2 - l)) ≤ 0.99 * ↑(e_g (k_len v))
  split_ifs at top with ht
  --> ht : v + 2 < e_tests;  top : k_len v < 6
  · have := Used.test K S T ⟨ht, by have := sib_cases K hv h0; rw [e_used, Nat.add_sub_cancel]; split_ifs <;> omega⟩ (by omega) x0 H
    --> this : eMu (v + 2 - 2) / 2 - (M.z - e_z) * e_slope (v + 2) ≤ nuK M.meas (v + 2 - 2) / 2 + 0.99 * x + if v + 2 < 3 then delta else 0
    rw [if_pos top] at g
    --> g : e_g (k_len v) = 2
    rw [e_slope, Nat.add_sub_cancel] at this
    --> this : (eMu v / 2 - (M.z - e_z) * if v + 2 = 0 then e_s0 else if v + 2 = 1 then 1 else if v + 2 = 2 then -1 else 0) ≤ nuK M.meas v / 2 + 0.99 * x + if v + 2 < 3 then delta else 0
    iterate 4 rw [if_neg (by omega)] at this
    --> this : eMu v / 2 - (M.z - e_z) * 0 ≤ nuK M.meas v / 2 + 0.99 * x + 0
    rw [g]; push_cast; /-> ⊢ eMu v ≤ nuK M.meas v + 0.99 * x * 2 -/ linarith
  --> ht : ¬v + 2 < e_tests;  top : 6 ≤ k_len v
  obtain e | W := W v hv top s
  --> e : eMu v = 0
  · exact e.trans_le (add_nonneg (M.meas.nu_nonneg _ _) (by positivity))
  --> W : ∀ (X : ℝ), X = 0 ∨ Dom eMu e_z (k_len v) (k_word (e_sib v)) X → eMu v + X + 6 * delta ≤ eMu (k_par v)
  obtain ⟨a, b⟩ := sib_spec K hv h0 s
  --> a : e_sib v < k_size;  b : k_len (e_sib v) = k_len v
  have n := nu_le_six (d := min (delta + x) (1 / 1000)) (b ▸ K.word_lt _ a) top l1 S.1.1 S.1.2.1
    (le_min H.1 ((near S K M).trans (by norm_num))) (by grw [delta, ← U.1.1, ← x0]; norm_num) (min_le_right _ _)
  --> n : M.meas.nu (k_len v) (k_word (e_sib v)) ≤ max (rhs e_z (pa M.meas (k_len v) (k_word (e_sib v))) (pb M.meas (k_len v) (k_word (e_sib v))) (k_len v)) 0 + 6 * min (delta + x) (1 / 1000)
  have c := W _ (.inr (H.dom K S U x0 _ _))
  --> c : eMu v + (rhs e_z (pa M.meas (k_len v) (k_word (e_sib v))) (pb M.meas (k_len v) (k_word (e_sib v))) (k_len v) - x * (6.3 * e_all + ∑ l ∈ range (k_len v - 1), e_z ^ (l + 2) * ↑(e_g (k_len v - 2 - l)))) + 6 * delta ≤ eMu (k_par v)
  have d := W 0 (.inl rfl)
  --> d : eMu v + 0 + 6 * delta ≤ eMu (k_par v)
  have z0 := (ez S).1
  --> z0 : 0 ≤ e_z
  have e : 0 ≤ x * (6.3 * e_all + ∑ l ∈ range (k_len v - 1), e_z ^ (l + 2) * e_g (k_len v - 2 - l)) := by unfold e_all e_echo; /-> ⊢ 0 ≤ x * (6.3 * (↑(∑ v ∈ range k_size, if k_len v < 1 then 0 else e_g (k_len v) * (e_zn (k_n (k_par v) + 1) 0 + 1)) / 288230376151711744) + …) -/ positivity
  rw [if_neg top.not_gt] at g
  --> g : 0.99 * ↑(e_g (k_len v - 1)) + 6.3 * e_all + 6 + ∑ l ∈ range (k_len v - 1), e_z ^ (l + 2) * ↑(e_g (k_len v - 2 - l)) ≤ 0.99 * ↑(e_g (k_len v))
  grw [show nuK M.meas (e_sib v) = M.meas.nu _ _ from rfl, b, n, min_le_left, max_def] at ih
  --> ih : eMu (k_par v) ≤ nuK M.meas v + 1 * ((if rhs e_z (pa M.meas (k_len v) (k_word (e_sib v))) (pb M.meas (k_len v) (k_word (e_sib v))) (k_len v) ≤ 0 then 0 else rhs e_z (pa M.meas (k_len v) (k_word (e_sib v))) (pb M.meas (k_len v) (k_word (e_sib v))) (k_len v)) + 6 * (delta + x)) + 0.99 * x * ↑(e_g (k_len v - 1))
  split_ifs at ih <;> linarith only [ih, c, d, e, mul_le_mul_of_nonneg_left g x0]

theorem holds (W : Shares) (M : Model) : Holds M 0 := by
  obtain ⟨x, x1, hx⟩ : ∃ x, 1 ≤ x ∧ ∀ u ∈ range k_size, eMu u ≤ x :=
    ⟨_, le_max_left _ _, fun u hu => le_max_of_le_right (single_le_sum (fun u _ => eMu_nonneg u) hu)⟩
  have H (n : ℕ) : Holds M (0.99 ^ n * x) := by
    induction n with
    | zero =>
      --> ⊢ Holds M (0.99 ^ 0 * x)
      rw [pow_zero, one_mul]
      --> ⊢ Holds M x
      exact ⟨le_add_of_nonneg_of_le (by unfold delta; positivity) (by linarith [near S K M]), fun u hu => le_add_of_nonneg_of_le
        (M.meas.nu_nonneg _ _) ((hx u (mem_range.2 hu)).trans (le_mul_of_one_le_right (by positivity) (g_spec S T (K.len_le u hu)).2))⟩
    --> ih : Holds M (0.99 ^ n * x)  ⊢ Holds M (0.99 ^ (n + 1) * x)
    | succ n ih => rw [pow_succ', mul_assoc]; /-> ⊢ Holds M (0.99 * (0.99 ^ n * x)) -/ exact ih.step K S U T W (by positivity)
  refine IsClosed.mem_of_tendsto (s := {x | Holds M x}) ?_ (zero_mul x ▸
    (tendsto_pow_atTop_nhds_zero_of_lt_one (by norm_num) (by norm_num)).mul_const x) (.of_forall H)
  --> ⊢ IsClosed {x | Holds M x}
  simp only [Holds, Set.ofPred_and, Set.ofPred_forall]
  --> ⊢ IsClosed ({a | |M.z - e_z| ≤ delta + a} ∩ ⋂ i, ⋂ (_ : i < k_size), {x | eMu i ≤ nuK M.meas i + x * ↑(e_g (k_len i))})
  exact (isClosed_le (by fun_prop) (by fun_prop)).inter (isClosed_biInter fun _ _ => isClosed_le (by fun_prop) (by fun_prop))

end
end Hen.Eig
end

section -- H.Bezout
/-! A Bézout bound by moments, and the finiteness of the periodic points (THEORY.md §1.1, §1.2).  Owner: helper4. -/

namespace Hen
open Finset Filter

namespace Bez
variable {X ι : Type*}

def mon [Fintype ι] (v : ι → ℝ) (e : ι → ℕ) : ℝ := ∏ i, v i ^ e i

theorem mon_add [Fintype ι] (v : ι → ℝ) (e f : ι → ℕ) : mon v (e + f) = mon v e * mon v f := by
  simp [mon, pow_add, prod_mul_distrib]

theorem mon_single [Fintype ι] [DecidableEq ι] (v : ι → ℝ) (i : ι) (k : ℕ) : mon v (Pi.single i k) = v i ^ k := by
  rw [mon, prod_eq_single i] <;> simp +contextual

def char [Fintype ι] (v : ι → ℝ) : Multiplicative (ι → ℕ) →* ℝ where
  toFun e := mon v e.toAdd
  map_one' := by simp [mon]
  map_mul' e f := mon_add v _ _

theorem card_le_prod [Fintype ι] (S : Finset X) (u : X → ι → ℝ) (deg : ι → ℕ) (inj : Set.InjOn u S)
    (bd : ∀ x ∈ S, ∀ i, |u x i| ≤ 1)
    (h : ∀ φ : X → ℝ, (∀ e, |∑ x ∈ S, φ x * mon (u x) e| ≤ 1) → ∀ i, |∑ x ∈ S, φ x * u x i ^ deg i| ≤ 999 / 1000) :
    S.card ≤ ∏ i, deg i := by
  classical
  suffices li : LinearIndepOn ℝ (fun x (e : ∀ i, Fin (deg i)) => mon (u x) fun i => e i) (S : Set X) by
    --> li : LinearIndepOn ℝ (fun x e => mon (u x) fun i => ↑(e i)) ↑S
    simpa using li.linearIndependent.fintype_card_le_finrank
  have ded : LinearIndepOn ℝ (fun x => ⇑(char (u x))) (S : Set X) := by
    refine (linearIndependent_monoidHom _ ℝ).comp (fun x : S => char (u x)) fun x y hxy => ?_
    --> x y : ↥S;  hxy : (fun x => char (u ↑x)) x = (fun x => char (u ↑x)) y  ⊢ x = y
    refine Subtype.ext (inj x.2 y.2 (funext fun i => ?_))
    --> i : ι  ⊢ u (↑x) i = u (↑y) i
    simpa [char, mon_single] using DFunLike.congr_fun hxy (.ofAdd (Pi.single i 1))
  rw [linearIndepOn_finset_iff] at ded ⊢
  --> ded : ∀ (f : X → ℝ), ∑ i ∈ S, f i • ⇑(char (u i)) = 0 → ∀ i ∈ S, f i = 0
  --> ⊢ ∀ (f : X → ℝ), (∑ i ∈ S, f i • fun e => mon (u i) fun i => ↑(e i)) = 0 → ∀ i ∈ S, f i = 0
  refine fun φ hφ => ded φ ?_
  --> φ : X → ℝ;  hφ : (∑ i ∈ S, φ i • fun e => mon (u i) fun i => ↑(e i)) = 0
  --> ⊢ ∑ i ∈ S, φ i • ⇑(char (u i)) = 0
  have step : ∀ B : ℝ, 0 < B → (∀ e, |∑ x ∈ S, φ x * mon (u x) e| ≤ B) →
      ∀ e, |∑ x ∈ S, φ x * mon (u x) e| ≤ 999 / 1000 * B := by
    intro B hB hb e
    --> B : ℝ;  hB : 0 < B;  hb : ∀ (e : ι → ℕ), |∑ x ∈ S, φ x * mon (u x) e| ≤ B;  e : ι → ℕ
    by_cases! he : ∀ i, e i < deg i
    --> he : ∀ (i : ι), e i < deg i
    · have := congrFun hφ fun i => ⟨e i, he i⟩
      --> this : ((∑ i ∈ S, φ i • fun e => mon (u i) fun i => ↑(e i)) fun i => ⟨e i, ⋯⟩) = 0 fun i => ⟨e i, ⋯⟩
      simp only [Finset.sum_apply, Pi.smul_apply, smul_eq_mul, Pi.zero_apply] at this
      --> this : (∑ x ∈ S, φ x * mon (u x) fun i => e i) = 0
      rw [this, abs_zero]; /-> ⊢ 0 ≤ 999 / 1000 * B -/ positivity
    --> he : ∃ i, deg i ≤ e i
    obtain ⟨i, hi⟩ := he
    --> i : ι;  hi : deg i ≤ e i
    obtain ⟨f, rfl⟩ : ∃ f : ι → ℕ, e = Pi.single i (deg i) + f :=
      exists_add_of_le fun j => by by_cases hj : j = i <;> simp [hj, hi]
    --> ⊢ |∑ x ∈ S, φ x * mon (u x) (Pi.single i (deg i) + f)| ≤ 999 / 1000 * B
    have := h (fun x => φ x * mon (u x) f / B) (fun g => by
      --> g : ι → ℕ  ⊢ |∑ x ∈ S, φ x * mon (u x) f / B * mon (u x) g| ≤ 1
      simp only [div_mul_eq_mul_div, ← sum_div, abs_div, abs_of_pos hB, div_le_one hB, mul_assoc, ← mon_add]
      --> ⊢ |∑ i ∈ S, φ i * mon (u i) (f + g)| ≤ B
      exact hb _) i
    --> this : |∑ x ∈ S, φ x * mon (u x) f / B * u x i ^ deg i| ≤ 999 / 1000
    simp only [div_mul_eq_mul_div _ B, ← sum_div, abs_div, abs_of_pos hB, div_le_iff₀ hB] at this
    --> this : |∑ i_1 ∈ S, φ i_1 * mon (u i_1) f * u i_1 i ^ deg i| ≤ 999 / 1000 * B
    simpa only [mon_add, mon_single, mul_assoc, mul_comm (mon _ f)] using this
  have all : ∀ (k : ℕ) e, |∑ x ∈ S, φ x * mon (u x) e| ≤ (999 / 1000) ^ k * (∑ x ∈ S, |φ x| + 1) := by
    intro k
    --> k : ℕ  ⊢ ∀ (e : ι → ℕ), |∑ x ∈ S, φ x * mon (u x) e| ≤ (999 / 1000) ^ k * (∑ x ∈ S, |φ x| + 1)
    induction k with
    --> ih : ∀ (e : ι → ℕ), |∑ x ∈ S, φ x * mon (u x) e| ≤ (999 / 1000) ^ k * (∑ x ∈ S, |φ x| + 1)
    --> ⊢ ∀ (e : ι → ℕ), |∑ x ∈ S, φ x * mon (u x) e| ≤ (999 / 1000) ^ (k + 1) * (∑ x ∈ S, |φ x| + 1)
    | succ k ih => rw [pow_succ', mul_assoc]; /-> ⊢ ∀ (e : ι → ℕ), |∑ x ∈ S, φ x * mon (u x) e| ≤ 999 / 1000 * ((999 / 1000) ^ k * (∑ x ∈ S, |φ x| + 1)) -/ exact step _ (by positivity) ih
    | zero =>
      --> ⊢ ∀ (e : ι → ℕ), |∑ x ∈ S, φ x * mon (u x) e| ≤ (999 / 1000) ^ 0 * (∑ x ∈ S, |φ x| + 1)
      refine fun e => (abs_sum_le_sum_abs _ _).trans ((sum_le_sum (g := fun x => |φ x|) fun x hx => ?_).trans (by simp))
      --> e : ι → ℕ;  x : X;  hx : x ∈ S  ⊢ |φ x * mon (u x) e| ≤ |φ x|
      rw [abs_mul, mon, abs_prod]
      --> ⊢ |φ x| * ∏ x_1, |u x x_1 ^ e x_1| ≤ |φ x|
      exact mul_le_of_le_one_right (abs_nonneg _) (prod_le_one (fun _ _ => abs_nonneg _) fun i _ => by
        --> i : ι;  x✝ : i ∈ univ  ⊢ |u x i ^ e i| ≤ 1
        rw [abs_pow]; /-> ⊢ |u x i| ^ e i ≤ 1 -/ exact pow_le_one₀ (abs_nonneg _) (bd x hx i))
  ext e
  --> e : Multiplicative (ι → ℕ)  ⊢ (∑ i ∈ S, φ i • ⇑(char (u i))) e = 0 e
  have := ge_of_tendsto' ((tendsto_pow_atTop_nhds_zero_of_lt_one (by norm_num) (by norm_num)).mul_const _)
    fun k => all k e.toAdd
  --> this : |∑ x ∈ S, φ x * mon (u x) (Multiplicative.toAdd e)| ≤ 0 * (∑ x ∈ S, |φ x| + 1)
  simpa [char] using this

end Bez

/-- Every moment of the weight `φ` is at most the corresponding power of `R`. -/
def Mom {X : Type*} (S : Finset X) (u : X → ℤ → ℝ) (R : ℝ) (φ : X → ℝ) : Prop :=
  ∀ l : List ℤ, |∑ x ∈ S, φ x * (l.map (u x)).prod| ≤ R ^ l.length

/-- The coordinate `i` satisfies an equation with a dominant term of degree `e`. -/
def HasDeg {X : Type*} (S : Finset X) (u : X → ℤ → ℝ) (R : ℝ) (i : ℤ) (e : ℕ) : Prop :=
  ∃ D, 0 < D ∧ D ≤ R ∧ (∀ x ∈ S, |u x i| ≤ D) ∧
    ∀ φ, Mom S u R φ → (∀ k, |∑ x ∈ S, φ x * u x i ^ k| ≤ D ^ k) → |∑ x ∈ S, φ x * u x i ^ e| ≤ 999 / 1000 * D ^ e

theorem periodic_rep {n : ℕ} (hn : 0 < n) (i : ℤ) :
    ∃ j : Fin n, ∀ {Y : Type} {f : ℤ → Y}, Function.Periodic f n → f i = f j := by
  have h1 := Int.emod_nonneg i (b := n) (by omega)
  --> h1 : 0 ≤ i % ↑n
  have h2 := Int.emod_lt_of_pos i (b := n) (by omega)
  --> h2 : i % ↑n < ↑n
  refine ⟨⟨(i % n).toNat, by omega⟩, fun hf => ?_⟩
  --> Y✝ : Type;  f✝ : ℤ → Y✝;  hf : Function.Periodic f✝ ↑n  ⊢ f✝ i = f✝ ↑↑⟨(i % ↑n).toNat, ⋯⟩
  rw [Fin.val_mk, Int.toNat_of_nonneg h1, Int.emod_def, mul_comm]
  --> ⊢ f✝ i = f✝ (i - i / ↑n * ↑n)
  exact (hf.sub_int_mul_eq _).symm

open Bez in
theorem bezout {X : Type*} {n : ℕ} (hn : 0 < n) (S : Finset X) (u : X → ℤ → ℝ) (R : ℝ) (deg : Fin n → ℕ)
    (inj : Set.InjOn u S) (per : ∀ x ∈ S, Function.Periodic (u x) n) (h : ∀ i : Fin n, HasDeg S u R i (deg i)) :
    S.card ≤ ∏ i, deg i := by
  choose D pos le bd h using h
  --> D : Fin n → ℝ;  pos : ∀ (i : Fin n), 0 < D i;  le : ∀ (i : Fin n), D i ≤ R
  --> bd : ∀ (i : Fin n), ∀ x ∈ S, |u x ↑↑i| ≤ D i
  --> h : ∀ (i : Fin n) (φ : X → ℝ), Mom S u R φ → (∀ (k : ℕ), |∑ x ∈ S, φ x * u x ↑↑i ^ k| ≤ D i ^ k) → |∑ x ∈ S, φ x * u x ↑↑i ^ deg i| ≤ 999 / 1000 * D i ^ deg i
  refine card_le_prod S (fun x (i : Fin n) => u x i / D i) deg (fun x hx y hy e => inj hx hy (funext fun i => ?_))
    (fun x hx i => ?_) fun φ hφ i => ?_
  --> x : X;  hx : x ∈ ↑S;  y : X;  hy : y ∈ ↑S
  --> e : (fun x i => u x ↑↑i / D i) x = (fun x i => u x ↑↑i / D i) y;  i : ℤ  ⊢ u x i = u y i
  · obtain ⟨j, hj⟩ := periodic_rep hn i
    --> j : Fin n;  hj : ∀ {Y : Type} {f : ℤ → Y}, Function.Periodic f ↑n → f i = f ↑↑j
    rw [hj (per x hx), hj (per y hy)]
    --> ⊢ u x ↑↑j = u y ↑↑j
    exact (div_left_inj' (pos j).ne').1 (congrFun e j)
  --> x : X;  hx : x ∈ S;  i : Fin n  ⊢ |u x ↑↑i / D i| ≤ 1
  · rw [abs_div, abs_of_pos (pos i), div_le_one (pos i)]; /-> ⊢ |u x ↑↑i| ≤ D i -/ exact bd i x hx
  --> φ : X → ℝ;  hφ : ∀ (e : Fin n → ℕ), |∑ x ∈ S, φ x * mon (fun i => u x ↑↑i / D i) e| ≤ 1;  i : Fin n
  --> ⊢ |∑ x ∈ S, φ x * (u x ↑↑i / D i) ^ deg i| ≤ 999 / 1000
  have key : ∀ (k : ℕ) (c : ℝ), |∑ x ∈ S, φ x * (u x i / D i) ^ k| ≤ c ↔ |∑ x ∈ S, φ x * u x i ^ k| ≤ c * D i ^ k := by
    intro k c
    --> k : ℕ;  c : ℝ
    have := pow_pos (pos i) k
    --> this : 0 < D i ^ k
    simp only [div_pow, ← mul_div_assoc, ← sum_div, abs_div, abs_of_pos this, div_le_iff₀ this]
  refine (key _ _).2 (h i φ (fun l => ?_) fun k => ?_)
  swap
  --> k : ℕ  ⊢ |∑ x ∈ S, φ x * u x ↑↑i ^ k| ≤ D i ^ k
  · rw [← one_mul (D i ^ k), ← key]; /-> ⊢ |∑ x ∈ S, φ x * (u x ↑↑i / D i) ^ k| ≤ 1 -/ simpa only [mon_single] using hφ (Pi.single i k)
  --> l : List ℤ  ⊢ |∑ x ∈ S, φ x * (List.map (u x) l).prod| ≤ R ^ l.length
  obtain ⟨e, c, hc, he⟩ : ∃ (e : Fin n → ℕ) (c : ℝ), |c| ≤ R ^ l.length ∧
      ∀ x ∈ S, (l.map (u x)).prod = mon (fun i : Fin n => u x i / D i) e * c := by
    induction l with
    --> ⊢ ∃ e c, |c| ≤ R ^ [].length ∧ ∀ x ∈ S, (List.map (u x) []).prod = mon (fun i => u x ↑↑i / D i) e * c
    | nil => exact ⟨0, 1, by simp [mon]⟩
    | cons i l ih =>
      --> key : ∀ (k : ℕ) (c : ℝ), |∑ x ∈ S, φ x * (u x ↑↑i✝ / D i✝) ^ k| ≤ c ↔ |∑ x ∈ S, φ x * u x ↑↑i✝ ^ k| ≤ c * D i✝ ^ k
      --> i : ℤ
      --> ih : ∃ e c, |c| ≤ R ^ l.length ∧ ∀ x ∈ S, (List.map (u x) l).prod = mon (fun i => u x ↑↑i / D i) e * c
      --> ⊢ ∃ e c, |c| ≤ R ^ (i :: l).length ∧ ∀ x ∈ S, (List.map (u x) (i :: l)).prod = mon (fun i => u x ↑↑i / D i) e * c
      obtain ⟨e, c, hc, he⟩ := ih
      --> e : Fin n → ℕ;  c : ℝ;  hc : |c| ≤ R ^ l.length
      --> he : ∀ x ∈ S, (List.map (u x) l).prod = mon (fun i => u x ↑↑i / D i) e * c
      obtain ⟨j, hj⟩ := periodic_rep hn i
      --> j : Fin n;  hj : ∀ {Y : Type} {f : ℤ → Y}, Function.Periodic f ↑n → f i = f ↑↑j
      have := pos j
      --> this : 0 < D j
      refine ⟨e + Pi.single j 1, c * D j, ?_, fun x hx => ?_⟩
      --> ⊢ |c * D j| ≤ R ^ (i :: l).length
      · rw [abs_mul, abs_of_pos this]
        --> ⊢ |c| * D j ≤ R ^ (i :: l).length
        exact mul_le_mul hc (le j) this.le ((abs_nonneg _).trans hc)
      --> x : X;  hx : x ∈ S
      --> ⊢ (List.map (u x) (i :: l)).prod = mon (fun i => u x ↑↑i / D i) (e + Pi.single j 1) * (c * D j)
      · rw [List.map_cons, List.prod_cons, he x hx, mon_add, mon_single, hj (per x hx)]; /-> ⊢ u x ↑↑j * (mon (fun i => u x ↑↑i / D i) e * c) = mon (fun i => u x ↑↑i / D i) e * (u x ↑↑j / D j) ^ 1 * (c * D j) -/ field_simp
  rw [sum_congr rfl fun x hx => by rw [he x hx, ← mul_assoc], ← sum_mul, abs_mul]
  --> ⊢ |∑ i ∈ S, φ i * mon (fun i_1 => u i ↑↑i_1 / D i_1) e| * |c| ≤ R ^ l.length
  exact (mul_le_of_le_one_left (abs_nonneg _) (hφ e)).trans hc

/-- An exact orbit of period `n`. -/
structure Per (n : ℕ) (x : ℤ → ℝ) : Prop where
  res : ∀ i, res x i = 0
  per : Function.Periodic x n

theorem periodic_max {n : ℕ} (hn : 0 < n) {f : ℤ → ℝ} (h : Function.Periodic f n) : ∃ i : Fin n, ∀ j, f j ≤ f i := by
  have : Nonempty (Fin n) := ⟨⟨0, hn⟩⟩
  obtain ⟨i, hi⟩ := Finite.exists_max fun i : Fin n => f i
  --> i : Fin n;  hi : ∀ (x : Fin n), f ↑↑x ≤ f ↑↑i
  exact ⟨i, fun j => (periodic_rep hn j).elim fun k hk => hk h ▸ hi k⟩

theorem Per.abs_le {n : ℕ} {x : ℤ → ℝ} (h : Per n x) (hn : 0 < n) (j : ℤ) : |x j| ≤ 5 / 3 := by
  obtain ⟨i, hi⟩ := periodic_max hn (h.per.comp abs)
  --> i : Fin n;  hi : ∀ (j : ℤ), (abs ∘ x) j ≤ (abs ∘ x) ↑↑i
  simp only [Function.comp] at hi
  --> hi : ∀ (j : ℤ), |x j| ≤ |x ↑↑i|
  have e := h.res i
  --> e : Hen.res x ↑↑i = 0
  rw [Hen.res, ← sq_abs] at e
  --> e : x (↑↑i + 1) - (1 - 6 / 5 * |x ↑↑i| ^ 2 + 2 / 5 * x (↑↑i - 1)) = 0
  have := _root_.abs_le.1 (hi (i + 1))
  --> this : -|x ↑↑i| ≤ x (↑↑i + 1) ∧ x (↑↑i + 1) ≤ |x ↑↑i|
  have := _root_.abs_le.1 (hi (i - 1))
  --> this : -|x ↑↑i| ≤ x (↑↑i - 1) ∧ x (↑↑i - 1) ≤ |x ↑↑i|
  exact (hi j).trans (by nlinarith)

noncomputable def henonPerm : Equiv.Perm (ℝ × ℝ) where
  toFun := Problem.henon
  invFun z := (z.2, 5 / 2 * (z.1 - 1) + 3 * z.2 ^ 2)
  left_inv z := Prod.ext rfl (by simp only [Problem.henon]; /-> ⊢ 5 / 2 * (1 - 6 / 5 * z.1 ^ 2 + 2 / 5 * z.2 - 1) + 3 * z.1 ^ 2 = z.2 -/ ring)
  right_inv z := Prod.ext (by simp only [Problem.henon]; ring) rfl

theorem exists_per {n : ℕ} {z : ℝ × ℝ} (h : Problem.henon^[n] z = z) : ∃ x, Per n x ∧ (x 0, x (-1)) = z := by
  have s : ∀ i : ℤ, (henonPerm ^ (i + 1)) z = Problem.henon ((henonPerm ^ i) z) := fun i => by
    --> i : ℤ  ⊢ (henonPerm ^ (i + 1)) z = Problem.henon ((henonPerm ^ i) z)
    rw [add_comm, zpow_one_add]; /-> ⊢ (henonPerm * henonPerm ^ i) z = Problem.henon ((henonPerm ^ i) z) -/ rfl
  have p : ∀ i : ℤ, ((henonPerm ^ (i - 1)) z).1 = ((henonPerm ^ i) z).2 := fun i => by
    --> i : ℤ  ⊢ ((henonPerm ^ (i - 1)) z).1 = ((henonPerm ^ i) z).2
    conv_rhs => rw [← sub_add_cancel i 1, s]
    --> ⊢ ((henonPerm ^ (i - 1)) z).1 = (Problem.henon ((henonPerm ^ (i - 1)) z)).2
    rfl
  refine ⟨fun i => ((henonPerm ^ i) z).1, ⟨fun i => ?_, fun i => ?_⟩, Prod.ext rfl (p 0)⟩
  --> i : ℤ  ⊢ res (fun i => ((henonPerm ^ i) z).1) i = 0
  · simp only [res, s, p, Problem.henon, sub_self]
  --> i : ℤ  ⊢ ((henonPerm ^ (i + ↑n)) z).1 = ((henonPerm ^ i) z).1
  · simp only [zpow_add, zpow_natCast, Equiv.Perm.mul_apply, Equiv.Perm.coe_pow]
    --> ⊢ ((henonPerm ^ i) ((⇑henonPerm)^[n] z)).1 = ((henonPerm ^ i) z).1
    exact congrArg (fun z => ((henonPerm ^ i) z).1) h

theorem count_le_of_per {n : ℕ} {B : ℝ} (h : ∀ S : Finset (ℤ → ℝ), (∀ x ∈ S, Per n x) → S.card ≤ B) :
    {z | Problem.henon^[n] z = z}.Finite ∧ Problem.count n ≤ B := by
  have fin : {x | Per n x}.Finite := by
    by_contra inf
    --> inf : ¬{x | Per n x}.Finite  ⊢ False
    obtain ⟨k, hk⟩ := exists_nat_gt B
    --> k : ℕ;  hk : B < ↑k
    obtain ⟨S, hS, rfl⟩ := Set.Infinite.exists_subset_card_eq inf k
    --> S : Finset (ℤ → ℝ);  hS : ↑S ⊆ {x | Per n x};  hk : B < ↑(#S)
    exact hk.not_ge (h S hS)
  have sub : {z | Problem.henon^[n] z = z} ⊆ (fun x : ℤ → ℝ => (x 0, x (-1))) '' {x | Per n x} := fun z => exists_per
  refine ⟨(fin.image _).subset sub, le_trans (Nat.cast_le.2 ?_) (h fin.toFinset (by simp))⟩
  --> ⊢ Problem.count n ≤ #fin.toFinset
  rw [← Set.ncard_eq_toFinset_card _ fin]
  --> ⊢ Problem.count n ≤ {x | Per n x}.ncard
  exact (Set.ncard_le_ncard sub (fin.image _)).trans (Set.ncard_image_le fin)

theorem count_le_two_pow {n : ℕ} (hn : 1 ≤ n) : {z | Problem.henon^[n] z = z}.Finite ∧ Problem.count n ≤ 2 ^ n := by
  rw [← Nat.cast_le (α := ℝ)]
  --> ⊢ {z | Problem.henon^[n] z = z}.Finite ∧ ↑(Problem.count n) ≤ ↑(2 ^ n)
  refine count_le_of_per fun S hS => Nat.cast_le.2 ?_
  --> S : Finset (ℤ → ℝ);  hS : ∀ x ∈ S, Per n x  ⊢ #S ≤ 2 ^ n
  refine (bezout hn S id 2 (fun _ => 2) (Set.injOn_id _) (fun x hx => (hS x hx).per) fun i => ?_).trans (by simp)
  --> i : Fin n  ⊢ HasDeg S id 2 (↑↑i) 2
  refine ⟨2, two_pos, le_rfl, fun x hx => ((hS x hx).abs_le hn _).trans (by norm_num), fun φ hφ _ => ?_⟩
  --> φ : (ℤ → ℝ) → ℝ;  hφ : Mom S id 2 φ;  x✝ : ∀ (k : ℕ), |∑ x ∈ S, φ x * id x ↑↑i ^ k| ≤ 2 ^ k
  --> ⊢ |∑ x ∈ S, φ x * id x ↑↑i ^ 2| ≤ 999 / 1000 * 2 ^ 2
  have e : ∑ x ∈ S, φ x * x i ^ 2 =
      5 / 6 * ∑ x ∈ S, φ x + 1 / 3 * ∑ x ∈ S, φ x * x (i - 1) - 5 / 6 * ∑ x ∈ S, φ x * x (i + 1) := by
    simp only [mul_sum, ← sum_add_distrib, ← sum_sub_distrib]
    --> ⊢ ∑ x ∈ S, φ x * x ↑↑i ^ 2 = ∑ x ∈ S, (5 / 6 * φ x + 1 / 3 * (φ x * x (↑↑i - 1)) - 5 / 6 * (φ x * x (↑↑i + 1)))
    refine sum_congr rfl fun x hx => ?_
    --> x : ℤ → ℝ;  hx : x ∈ S
    --> ⊢ φ x * x ↑↑i ^ 2 = 5 / 6 * φ x + 1 / 3 * (φ x * x (↑↑i - 1)) - 5 / 6 * (φ x * x (↑↑i + 1))
    have := (hS x hx).res i
    --> this : res x ↑↑i = 0
    rw [res] at this
    --> this : x (↑↑i + 1) - (1 - 6 / 5 * x ↑↑i ^ 2 + 2 / 5 * x (↑↑i - 1)) = 0
    linear_combination 5 / 6 * φ x * this
  have h0 := hφ []
  --> h0 : |∑ x ∈ S, φ x * (List.map (id x) []).prod| ≤ 2 ^ [].length
  have h1 := hφ [i - 1]
  --> h1 : |∑ x ∈ S, φ x * (List.map (id x) [↑↑i - 1]).prod| ≤ 2 ^ [↑↑i - 1].length
  have h2 := hφ [i + 1]
  --> h2 : |∑ x ∈ S, φ x * (List.map (id x) [↑↑i + 1]).prod| ≤ 2 ^ [↑↑i + 1].length
  simp only [List.map, List.prod_cons, List.prod_nil, List.length, mul_one, id, abs_le, zero_add] at h0 h1 h2 ⊢
  --> h0 : -2 ^ 0 ≤ ∑ x ∈ S, φ x ∧ ∑ x ∈ S, φ x ≤ 2 ^ 0
  --> h1 : -2 ^ 1 ≤ ∑ x ∈ S, φ x * x (↑↑i - 1) ∧ ∑ x ∈ S, φ x * x (↑↑i - 1) ≤ 2 ^ 1
  --> h2 : -2 ^ 1 ≤ ∑ x ∈ S, φ x * x (↑↑i + 1) ∧ ∑ x ∈ S, φ x * x (↑↑i + 1) ≤ 2 ^ 1
  --> ⊢ -(999 / 1000 * 2 ^ 2) ≤ ∑ x ∈ S, φ x * x ↑↑i ^ 2 ∧ ∑ x ∈ S, φ x * x ↑↑i ^ 2 ≤ 999 / 1000 * 2 ^ 2
  constructor <;> linarith [h0.1, h0.2, h1.1, h1.2, h2.1, h2.2]

theorem value_le_of_count {z C : ℝ} (h0 : 0 < z) (h1 : z ≤ 1) (h : ∀ n : ℕ, 0 < n → Problem.count n ≤ C * n / z ^ n) :
    value ≤ -Real.log z := by
  refine le_of_forall_pos_le_add fun ε hε => limsup_le_of_le
    (isCoboundedUnder_le_of_le _ (x := 0) fun n => div_nonneg (Real.log_natCast_nonneg _) n.cast_nonneg) ?_
  --> ε : ℝ;  hε : 0 < ε  ⊢ ∀ᶠ (n : ℕ) in atTop, Real.log ↑(Problem.count n) / ↑n ≤ -Real.log z + ε
  have lim := (tendsto_pow_const_div_const_pow_of_one_lt 1 (Real.one_lt_exp_iff.2 hε)).const_mul C
  --> lim : Tendsto (fun x => C * (↑x ^ 1 / Real.exp ε ^ x)) atTop (nhds (C * 0))
  filter_upwards [lim.eventually_le_const (u := 1) (by simp), eventually_gt_atTop 0] with n hC hn
  --> n : ℕ;  hC : C * (↑n ^ 1 / Real.exp ε ^ n) ≤ 1;  hn : 0 < n
  rw [pow_one, ← mul_div_assoc, div_le_one (by positivity)] at hC
  --> hC : C * ↑n ≤ Real.exp ε ^ n
  rcases (Problem.count n).eq_zero_or_pos with e | pos
  --> e : Problem.count n = 0
  · simp only [e, Nat.cast_zero, Real.log_zero, zero_div]; /-> ⊢ 0 ≤ -Real.log z + ε -/ linarith [Real.log_nonpos h0.le h1]
  --> pos : Problem.count n > 0
  rw [div_le_iff₀' (by positivity), Real.log_le_iff_le_exp (by positivity), Real.exp_nat_mul, neg_add_eq_sub,
    Real.exp_sub, Real.exp_log h0, div_pow]
  --> ⊢ ↑(Problem.count n) ≤ Real.exp ε ^ n / z ^ n
  exact (h n hn).trans (by gcongr)

end Hen
end

section -- H.LinDefs
/-! Definitions of the linear theory (THEORY.md §2).  The theorems are in H.Lin.  Owner: helper1. -/

namespace Hen
noncomputable section

def eta : ℝ := 1 / 2 ^ 86
def eps1 : ℝ := 1 / 2 ^ 164

/-- `w` solves the linearised equation along `y` strictly between `s` and `t`. -/
def Sol (y w : ℤ → ℝ) (s t : ℤ) : Prop := ∀ i, s < i → i < t → lin y w i = 0

/-- The same along some `y` within `rho / 2` of `x`.  This covers tangents and short secants. -/
def Tang (x w : ℤ → ℝ) (s t : ℤ) : Prop := ∀ i, s < i → i < t → |lin x w i| ≤ 6 / 5 * rho * |w i|

/-- A multiple of `Rec`, possibly zero. -/
def Peak (w : ℤ → ℝ) (t : ℤ) : Prop := ∀ i, t - 70 ≤ i → i ≤ t → |w i| ≤ 101 / 100 * |w t|

def Thin (w : ℤ → ℝ) (t : ℤ) : Prop := ∀ j : ℕ, j ≤ 70 → |w (t - j)| ≤ pastEnv j * |w t|

/-- A canonical choice of the defect.  It is exactly local and shift invariant: `TT_congr`. -/
def TT (x : ℤ → ℝ) (t : ℤ) : ℝ := Classical.epsilon (Defect x t)

def HasT (x : ℤ → ℝ) (t : ℤ) : Prop := Defect x t (TT x t)

/-- The `y` of `Tang`. -/
def along (x w : ℤ → ℝ) (i : ℤ) : ℝ := x i - max (-(rho / 2)) (min (rho / 2) (lin x w i / (12 / 5 * w i)))

def wron (v w : ℤ → ℝ) (i : ℤ) : ℝ := v (i + 1) * w i - v i * w (i + 1)

def phiSum (e w : ℤ → ℝ) (s n : ℤ) : ℝ := ∑ i ∈ Finset.Icc s n, (10 / 9) ^ i * (e i * w i - |w i| / 4)

/-- From a record at `t` to a record at `m`. -/
structure Rise (e w : ℤ → ℝ) (t m : ℤ) : Prop where
  le : t ≤ m
  pos : e m * w m = |w m|
  peak : Peak w m
  mono : ∀ i, t ≤ i → i ≤ m → |w i| ≤ |w m|
  decay : ∀ i, t ≤ i → i ≤ m → |w i| ≤ (99 / 100) ^ (m - i) * |w m|

/-- From a fold at `t` to a record at `m`. -/
structure FoldRise (e w : ℤ → ℝ) (t m : ℤ) (c : ℝ) : Prop where
  le : t + 96 ≤ m
  pos : e m * w m = |w m|
  peak : Peak w m
  big : c ≤ alpha * |w m|
  decay : ∀ j : ℕ, t + j ≤ m → |w (t + j)| ≤ futEnv j * |w t| + (99 / 100) ^ (m - (t + j)) * |w m|

variable [Cut]

/-- Internal: the two solutions that `Hyp.fold` provides. -/
structure FoldSol (x y : ℤ → ℝ) (t : ℤ) (k : ℕ) (u v : ℤ → ℝ) : Prop where
  ge : 96 ≤ k
  le : k ≤ 400
  free : ∀ i, t < i → i < t + k → ¬Crit x i
  close : ∀ i, |y i - x i| ≤ rho / 2
  u0 : u t = 0
  u1 : u (t + 1) = 1
  usol : ∀ i, t < i → lin y u i = 0
  big : 1 ≤ alpha * |u (t + k)|
  grows : Grows (fun j => ori (side x) (t + 1) j * u (t + 1 + j)) (k - 1)
  v0 : v t = 1
  vk : v (t + k) = 0
  vsol : Sol y v t (t + k)
  env : ∀ j : ℕ, j ≤ k → |v (t + j)| ≤ futEnv j

/-- The unstable component `U` of `w` after a fold at time `t`. -/
def kick (x w : ℤ → ℝ) (t : ℤ) : ℝ :=
  w (t + 1) - w t * Classical.epsilon (fun v => ∃ k u, FoldSol x (along x w) t k u v) (t + 1)

/-- `x` is regular on `[s, n)`, and `e` is either of the two orientations along it. -/
structure Run (x e : ℤ → ℝ) (s n : ℤ) : Prop where
  unit : ∀ i, |e i| = 1
  reg : ∀ i, s ≤ i → i < n → Reg x i
  step : ∀ i, s ≤ i → i < n → e (i + 1) = -sgn (side x i) * e i

/-- What is known at time `n` after a record at time `t`. -/
structure Chain (x e w : ℤ → ℝ) (t n : ℤ) : Prop where
  phi : 0 ≤ phiSum e w t n
  back : ∀ δ, 0 ≤ δ → (∀ i, t ≤ i → i < n → |w i| ≤ δ) → -(3 / 5 * δ) ≤ e n * w n
  crit : Crit x n → Rise e w t n
  late : ∃ m, m ≤ n ∧ n < m + 400 ∧ Rise e w t m

/-- What is known at time `n` after a fold at time `t` with `U ≥ c`. -/
structure FoldChain (x e w : ℤ → ℝ) (t n : ℤ) (c : ℝ) : Prop where
  back : ∀ δ, (∀ i, t ≤ i → i < n → |w i| ≤ δ) → -(9 / 10 * δ) ≤ e n * w n
  crit : Crit x n → FoldRise e w t n c
  late : t + 400 ≤ n → ∃ m, m ≤ n ∧ n < m + 400 ∧ FoldRise e w t m c

/-- `x` is in the critical zone at time `t`, and has no noise nearby, except perhaps at `t`. -/
structure AtFold (x : ℤ → ℝ) (t : ℤ) : Prop where
  orb : Orb x
  crit : Crit x t
  hasT : HasT x t
  exact : ∀ i, t - 96 < i → i < t + 96 → i ≠ t → res x i = 0

/-- `s` is a valid label for `x` at time `i`.  For `s = σ i` the first half is `Labelled x σ i`. -/
def Lab (x : ℤ → ℝ) (s : Bool) (i : ℤ) : Prop :=
  -r0 ≤ sgn s * tau x i ∧ (Crit x i → HasT x i ∧ -(64 * alpha) ≤ sgn s * TT x i)

/-- `x` is a corner at time `i`, plus nonnegative noise. -/
def Apex (x : ℤ → ℝ) (i : ℤ) : Prop := 0 ≤ res x i ∧ |tau x i| ≤ r0 ∧ |TT x i| ≤ 5 * eta + 2 ^ 26 * res x i

def Good (x : ℤ → ℝ) (s : Bool) (i : ℤ) : Prop := Lab x s i ∧ (res x i = 0 ∨ Apex x i)

/-- At time `i`, a piece of leaf joins `x` to a wall that is nearer to the tangency. -/
def Backed (x : ℤ → ℝ) (i : ℤ) : Prop := ∃ (Y : ℝ → ℤ → ℝ) (b : Bool), Continuous Y ∧ Y 0 = x ∧
  (∀ t > i, 17 / 16 * r0 ≤ |tau (Y 1) t|) ∧ ∀ s, Orb (Y s) ∧ (∀ t > i - 96, res (Y s) t = 0) ∧ |tau (Y s) i| ≤ r0 ∧
    sgn b * (Y s i - x i) ≤ 0 ∧ Thin (fun t => Y s t - x t) i ∧ HasT (Y s) i ∧ eta ≤ sgn b * TT (Y s) i

end
end Hen
end

section -- H.LinBasic
/-! Recurrences, Wronskians and the defect.  Owner: helper1. -/

namespace Hen.Lin

variable {x x' y y' e u v v' w p p' : ℤ → ℝ} {s s' t t' n i : ℤ} {b : Bool} {c δ A B G T T' : ℝ}

theorem r0_eq : r0 = 1 / 2 ^ 40 := rfl
theorem rho_eq : rho = 1 / 2 ^ 43 := rfl
theorem alpha_eq : alpha = 1 / 2 ^ 53 := rfl
theorem eps_eq : eps = 1 / 2 ^ 86 := rfl
theorem eta_eq : eta = 1 / 2 ^ 86 := rfl
theorem eps1_eq : eps1 = 1 / 2 ^ 164 := rfl

theorem abs_mul_le {a b : ℝ} (ha : |a| ≤ A) (hb : |b| ≤ B) : |a * b| ≤ A * B :=
  abs_mul a b ▸ mul_le_mul ha hb (abs_nonneg _) ((abs_nonneg _).trans ha)

theorem abs_le_of {a : ℝ} (h1 : -A ≤ a) (h2 : a ≤ A) : |a| ≤ A := abs_le.2 ⟨h1, h2⟩

theorem ind1 {P : ℤ → Prop} (t : ℤ) (h0 : P t) (hs : ∀ i, t ≤ i → P i → P (i + 1)) (i : ℤ) (h : t ≤ i) : P i := by
  obtain ⟨j, rfl⟩ := Int.le.dest h
  --> j : ℕ;  h : t ≤ t + ↑j  ⊢ P (t + ↑j)
  induction j with
  --> h : t ≤ t + ↑0  ⊢ P (t + ↑0)
  | zero => simpa using h0
  --> ih : t ≤ t + ↑j → P (t + ↑j);  h : t ≤ t + ↑(j + 1)  ⊢ P (t + ↑(j + 1))
  | succ j ih => simpa [add_assoc] using hs (t + j) (by omega) (ih (by omega))

theorem _root_.Hen.ind2 {P : ℤ → Prop} (t : ℤ) (h0 : ∀ i ≤ t, P i) (hs : ∀ i, t ≤ i → P (i - 1) → P i → P (i + 1)) (i : ℤ) : P i := by
  refine (le_total i t).elim (h0 i) fun h => ?_
  --> h : t ≤ i
  exact (ind1 (P := fun i => P (i - 1) ∧ P i) t ⟨h0 _ (by omega), h0 _ le_rfl⟩
    (fun j hj ih => ⟨by simpa using ih.2, hs j hj ih.1 ih.2⟩) i h).2

noncomputable def extd (F : ℤ → ℝ → ℝ → ℝ) (w : ℤ → ℝ) (t i : ℤ) : ℝ :=
  if i ≤ t then w i else F (i - 1) (extd F w t (i - 1)) (extd F w t (i - 1 - 1))
termination_by (i - t).toNat
decreasing_by all_goals omega

theorem _root_.Hen.exists_ext (F : ℤ → ℝ → ℝ → ℝ) (w : ℤ → ℝ) (t : ℤ) :
    ∃ u : ℤ → ℝ, (∀ i ≤ t, u i = w i) ∧ ∀ i, t ≤ i → u (i + 1) = F i (u i) (u (i - 1)) :=
  ⟨extd F w t, fun i hi => by rw [extd, if_pos hi], fun i hi => by rw [extd, if_neg (by omega), add_sub_cancel_right]⟩

theorem _root_.Hen.exists_sol (y w : ℤ → ℝ) (t : ℤ) : ∃ u : ℤ → ℝ, (∀ i ≤ t, u i = w i) ∧ ∀ i, t ≤ i → lin y u i = 0 := by
  obtain ⟨u, h1, h2⟩ := exists_ext (fun i a b => 2 / 5 * b - 12 / 5 * y i * a) w t
  --> u : ℤ → ℝ;  h1 : ∀ i ≤ t, u i = w i
  --> h2 : ∀ (i : ℤ), t ≤ i → u (i + 1) = 2 / 5 * u (i - 1) - 12 / 5 * y i * u i
  exact ⟨u, h1, fun i hi => by rw [lin, h2 i hi]; /-> i : ℤ;  hi : t ≤ i  ⊢ 2 / 5 * u (i - 1) - 12 / 5 * y i * u i + 12 / 5 * y i * u i - 2 / 5 * u (i - 1) = 0 -/ ring⟩

theorem lin_congr (h : ∀ i ≤ t, u i = w i) (hi : i < t) : lin y u i = lin y w i := by
  rw [lin, lin, h _ hi, h _ hi.le, h _ (by omega)]

theorem sol_ext (h : Sol y w s t) : ∃ u : ℤ → ℝ, (∀ i ≤ t, u i = w i) ∧ ∀ i, s < i → lin y u i = 0 := by
  obtain ⟨u, h1, h2⟩ := exists_sol y w t
  --> u : ℤ → ℝ;  h1 : ∀ i ≤ t, u i = w i;  h2 : ∀ (i : ℤ), t ≤ i → lin y u i = 0
  exact ⟨u, h1, fun i hi => (le_or_gt t i).elim (h2 i) fun h3 => (lin_congr h1 h3).trans (h i hi h3)⟩

theorem exists_u (y : ℤ → ℝ) (t : ℤ) : ∃ u : ℤ → ℝ, u t = 0 ∧ u (t + 1) = 1 ∧ ∀ i, t < i → lin y u i = 0 := by
  obtain ⟨u, h1, h2⟩ := exists_sol y (fun i => if i = t then 0 else 1) (t + 1)
  --> u : ℤ → ℝ;  h1 : ∀ i ≤ t + 1, u i = if i = t then 0 else 1;  h2 : ∀ (i : ℤ), t + 1 ≤ i → lin y u i = 0
  exact ⟨u, by simp [h1], by simp [h1], h2⟩

theorem sol_unique (hu : Sol y u t n) (hw : Sol y w t n) (h0 : u t = w t) (h1 : u (t + 1) = w (t + 1)) :
    ∀ i, t ≤ i → i ≤ n → u i = w i := by
  refine ind2 (t + 1) (fun i a b _ => ?_) fun i a b c _ d => ?_
  --> i : ℤ;  a : i ≤ t + 1;  b : t ≤ i;  x✝ : i ≤ n
  · obtain rfl | rfl : i = t ∨ i = t + 1 := by omega
    exacts [h0, h1]
  --> i : ℤ;  a : t + 1 ≤ i;  b : t ≤ i - 1 → i - 1 ≤ n → u (i - 1) = w (i - 1)
  --> c : t ≤ i → i ≤ n → u i = w i;  x✝ : t ≤ i + 1;  d : i + 1 ≤ n  ⊢ u (i + 1) = w (i + 1)
  · have e1 := hu i a d
    --> e1 : lin y u i = 0
    have e2 := hw i a d
    --> e2 : lin y w i = 0
    rw [lin] at e1 e2
    --> e1 : u (i + 1) + 12 / 5 * y i * u i - 2 / 5 * u (i - 1) = 0
    --> e2 : w (i + 1) + 12 / 5 * y i * w i - 2 / 5 * w (i - 1) = 0
    rw [b (by omega) (by omega), c (by omega) (by omega)] at e1
    --> e1 : u (i + 1) + 12 / 5 * y i * w i - 2 / 5 * w (i - 1) = 0
    linarith

theorem lin_move (x y w : ℤ → ℝ) (i : ℤ) : lin x w i = lin y w i - 12 / 5 * ((y i - x i) * w i) := by
  unfold lin; /-> ⊢ w (i + 1) + 12 / 5 * x i * w i - 2 / 5 * w (i - 1) = w (i + 1) + 12 / 5 * y i * w i - 2 / 5 * w (i - 1) - 12 / 5 * ((y i - x i) * w i) -/ ring

theorem lin_comb (a b : ℝ) (hv : lin y v i = 0) (hw : lin y w i = 0) : lin y (fun j => a * v j + b * w j) i = 0 := by
  unfold lin at *; /-> hv : v (i + 1) + 12 / 5 * y i * v i - 2 / 5 * v (i - 1) = 0;  hw : w (i + 1) + 12 / 5 * y i * w i - 2 / 5 * w (i - 1) = 0  ⊢ (fun j => a * v j + b * w j) (i + 1) + 12 / 5 * y i * (fun j => a * v j + b * w j) i - 2 / 5 * (fun j => a * v j + b * w j) (i - 1) = 0 -/ linear_combination a * hv + b * hw

theorem lin_div (y w : ℤ → ℝ) (c : ℝ) (i : ℤ) : lin y (fun j => w j / c) i = lin y w i / c := by
  unfold lin; /-> ⊢ (fun j => w j / c) (i + 1) + 12 / 5 * y i * (fun j => w j / c) i - 2 / 5 * (fun j => w j / c) (i - 1) = (w (i + 1) + 12 / 5 * y i * w i - 2 / 5 * w (i - 1)) / c -/ ring

theorem _root_.Hen.lin_secant (x x' : ℤ → ℝ) (i : ℤ) :
    lin x (fun j => x' j - x j) i = res x' i - res x i - 6 / 5 * (x' i - x i) ^ 2 := by
  unfold lin res; /-> ⊢ (fun j => x' j - x j) (i + 1) + 12 / 5 * x i * (fun j => x' j - x j) i - 2 / 5 * (fun j => x' j - x j) (i - 1) = x' (i + 1) - (1 - 6 / 5 * x' i ^ 2 + 2 / 5 * x' (i - 1)) - (x (i + 1) - (1 - 6 / 5 * x i ^ 2 + 2 / 5 * x (i - 1))) - 6 / 5 * (x' i - x i) ^ 2 -/ ring

theorem tang_of_close (h : lin y w i = 0) (hy : |y i - x i| ≤ rho / 2) : |lin x w i| ≤ 6 / 5 * rho * |w i| := by
  have := abs_le.1 (abs_mul_le hy (le_refl |w i|))
  --> this : -(rho / 2 * |w i|) ≤ (y i - x i) * w i ∧ (y i - x i) * w i ≤ rho / 2 * |w i|
  rw [lin_move x y, h]
  --> ⊢ |0 - 12 / 5 * ((y i - x i) * w i)| ≤ 6 / 5 * rho * |w i|
  apply abs_le_of <;> linarith

theorem close_self (a : ℝ) : |a - a| ≤ rho / 2 := by norm_num [rho]

theorem _root_.Hen.Sol.tang (h : Sol x w s t) : Tang x w s t := fun i a b => tang_of_close (h i a b) (close_self _)

theorem _root_.Hen.tang_secant (hr : ∀ i, s < i → i < t → res x' i = res x i) (hd : ∀ i, s < i → i < t → |x' i - x i| ≤ rho) :
    Tang x (fun j => x' j - x j) s t := by
  intro i a b
  --> i : ℤ;  a : s < i;  b : i < t
  --> ⊢ |lin x (fun j => x' j - x j) i| ≤ 6 / 5 * rho * |(fun j => x' j - x j) i|
  have := abs_le.1 (abs_mul_le (hd i a b) (le_refl |x' i - x i|))
  --> this : -(rho * |x' i - x i|) ≤ (x' i - x i) * (x' i - x i) ∧ (x' i - x i) * (x' i - x i) ≤ rho * |x' i - x i|
  rw [lin_secant, hr i a b]
  --> ⊢ |res x i - res x i - 6 / 5 * (x' i - x i) ^ 2| ≤ 6 / 5 * rho * |(fun j => x' j - x j) i|
  apply abs_le_of <;> linarith

theorem wron_step (y v w : ℤ → ℝ) (i : ℤ) :
    wron v w i = -(2 / 5) * wron v w (i - 1) + (lin y v i * w i - lin y w i * v i) := by
  simp only [wron, lin, sub_add_cancel]; /-> ⊢ v (i + 1) * w i - v i * w (i + 1) = -(2 / 5) * (v i * w (i - 1) - v (i - 1) * w i) + ((v (i + 1) + 12 / 5 * y i * v i - 2 / 5 * v (i - 1)) * w i - (w (i + 1) + 12 / 5 * y i * w i - 2 / 5 * w (i - 1)) * v i) -/ ring

theorem _root_.Hen.wron_past (y v w : ℤ → ℝ) (t : ℤ) (k : ℕ) : wron v w t = (-(2 / 5)) ^ k * wron v w (t - k) +
    ∑ j ∈ Finset.range k, (-(2 / 5)) ^ j * (lin y v (t - j) * w (t - j) - lin y w (t - j) * v (t - j)) := by
  induction k with
  --> ⊢ wron v w t = (-(2 / 5)) ^ 0 * wron v w (t - ↑0) + ∑ j ∈ Finset.range 0, …
  | zero => simp
  | succ k ih =>
    --> ih : wron v w t = (-(2 / 5)) ^ k * wron v w (t - ↑k) + ∑ j ∈ Finset.range k, (-(2 / 5)) ^ j * (lin y v (t - ↑j) * w (t - ↑j) - lin y w (t - ↑j) * v (t - ↑j))
    --> ⊢ wron v w t = (-(2 / 5)) ^ (k + 1) * wron v w (t - ↑(k + 1)) + ∑ j ∈ Finset.range (k + 1), …
    rw [Finset.sum_range_succ, ih, wron_step y v w (t - k), Nat.cast_succ, sub_sub]
    --> ⊢ (-(2 / 5)) ^ k * (-(2 / 5) * wron v w (t - (↑k + 1)) + (lin y v (t - ↑k) * w (t - ↑k) - lin y w (t - ↑k) * v (t - ↑k))) + ∑ j ∈ Finset.range k, … = (-(2 / 5)) ^ (k + 1) * wron v w (t - (↑k + 1)) + (∑ x ∈ Finset.range k, (-(2 / 5)) ^ x * (lin y v (t - ↑x) * w (t - ↑x) - lin y w (t - ↑x) * v (t - ↑x)) + (-(2 / 5)) ^ k * (lin y v (t - ↑k) * w (t - ↑k) - lin y w (t - ↑k) * v (t - ↑k)))
    ring

theorem _root_.Hen.wron_fut (y v w : ℤ → ℝ) (t : ℤ) (k : ℕ) : (-(5 / 2)) ^ k * wron v w (t + k) = wron v w t +
    ∑ j ∈ Finset.range k, (-(5 / 2)) ^ (j + 1) *
      (lin y v (t + j + 1) * w (t + j + 1) - lin y w (t + j + 1) * v (t + j + 1)) := by
  induction k with
  --> ⊢ (-(5 / 2)) ^ 0 * wron v w (t + ↑0) = wron v w t + ∑ j ∈ Finset.range 0, …
  | zero => simp
  | succ k ih =>
    --> ih : (-(5 / 2)) ^ k * wron v w (t + ↑k) = wron v w t + ∑ j ∈ Finset.range k, (-(5 / 2)) ^ (j + 1) * (lin y v (t + ↑j + 1) * w (t + ↑j + 1) - lin y w (t + ↑j + 1) * v (t + ↑j + 1))
    --> ⊢ (-(5 / 2)) ^ (k + 1) * wron v w (t + ↑(k + 1)) = wron v w t + ∑ j ∈ Finset.range (k + 1), …
    rw [Finset.sum_range_succ, ← add_assoc, ← ih, Nat.cast_succ, ← add_assoc, wron_step y v w (t + k + 1), add_sub_cancel_right]
    --> ⊢ (-(5 / 2)) ^ (k + 1) * (-(2 / 5) * wron v w (t + ↑k) + (lin y v (t + ↑k + 1) * w (t + ↑k + 1) - lin y w (t + ↑k + 1) * v (t + ↑k + 1))) = (-(5 / 2)) ^ k * wron v w (t + ↑k) + (-(5 / 2)) ^ (k + 1) * (lin y v (t + ↑k + 1) * w (t + ↑k + 1) - lin y w (t + ↑k + 1) * v (t + ↑k + 1))
    ring

theorem _root_.Hen.grow_back (hy : ∀ i, |y i| ≤ 142 / 100) (h0 : w t = 0) (h1 : |w (t - 1)| ≤ 8 * G) (k : ℕ)
    (hs : ∀ i, t - k < i → i < t → |lin y w i| ≤ 4 * G) : |w (t - k)| ≤ (9 ^ k - 1) * G := by
  have hG : 0 ≤ G := by linarith [abs_nonneg (w (t - 1))]
  induction k using Nat.twoStepInduction with
  --> hs : ∀ (i : ℤ), t - ↑0 < i → i < t → |lin y w i| ≤ 4 * G  ⊢ |w (t - ↑0)| ≤ (9 ^ 0 - 1) * G
  | zero => simp [h0]
  --> hs : ∀ (i : ℤ), t - ↑1 < i → i < t → |lin y w i| ≤ 4 * G  ⊢ |w (t - ↑1)| ≤ (9 ^ 1 - 1) * G
  | one => norm_num [h1]
  | more k a b =>
    --> a : (∀ (i : ℤ), t - ↑k < i → i < t → |lin y w i| ≤ 4 * G) → |w (t - ↑k)| ≤ (9 ^ k - 1) * G
    --> b : (∀ (i : ℤ), t - ↑(k + 1) < i → i < t → |lin y w i| ≤ 4 * G) → |w (t - ↑(k + 1))| ≤ (9 ^ (k + 1) - 1) * G
    --> hs : ∀ (i : ℤ), t - ↑(k + 2) < i → i < t → |lin y w i| ≤ 4 * G
    --> ⊢ |w (t - ↑(k + 2))| ≤ (9 ^ (k + 2) - 1) * G
    have a := abs_le.1 (a fun i h => hs i (by omega))
    --> a : -((9 ^ k - 1) * G) ≤ w (t - ↑k) ∧ w (t - ↑k) ≤ (9 ^ k - 1) * G
    have b := abs_le.1 (abs_mul_le (hy (t - (k + 1 : ℕ))) (b fun i h => hs i (by omega)))
    --> b : -(142 / 100 * ((9 ^ (k + 1) - 1) * G)) ≤ y (t - ↑(k + 1)) * w (t - ↑(k + 1)) ∧ y (t - ↑(k + 1)) * w (t - ↑(k + 1)) ≤ 142 / 100 * ((9 ^ (k + 1) - 1) * G)
    have c := abs_le.1 (hs (t - (k + 1 : ℕ)) (by omega) (by omega))
    --> c : -(4 * G) ≤ lin y w (t - ↑(k + 1)) ∧ lin y w (t - ↑(k + 1)) ≤ 4 * G
    rw [lin, show t - (k + 1 : ℕ) + 1 = t - k by omega, show t - (k + 1 : ℕ) - 1 = t - (k + 2 : ℕ) by omega] at c
    --> c : -(4 * G) ≤ w (t - ↑k) + 12 / 5 * y (t - ↑(k + 1)) * w (t - ↑(k + 1)) - 2 / 5 * w (t - ↑(k + 2)) ∧ w (t - ↑k) + 12 / 5 * y (t - ↑(k + 1)) * w (t - ↑(k + 1)) - 2 / 5 * w (t - ↑(k + 2)) ≤ 4 * G
    have : 0 ≤ 9 ^ k * G := by positivity
    simp only [pow_succ] at b ⊢
    --> b : -(142 / 100 * ((9 ^ k * 9 - 1) * G)) ≤ y (t - ↑(k + 1)) * w (t - ↑(k + 1)) ∧ y (t - ↑(k + 1)) * w (t - ↑(k + 1)) ≤ 142 / 100 * ((9 ^ k * 9 - 1) * G)
    --> ⊢ |w (t - ↑(k + 2))| ≤ (9 ^ k * 9 * 9 - 1) * G
    apply abs_le_of <;> linarith

theorem futEnv_nonneg (j : ℕ) : 0 ≤ futEnv j := by unfold futEnv; /-> ⊢ 0 ≤ if j = 0 then 1 else if j = 1 then 7 / 25 else if j = 2 then 1 / 10 else 2 * (37 / 100) ^ j -/ positivity
theorem pastEnv_nonneg (j : ℕ) : 0 ≤ pastEnv j := by unfold pastEnv; /-> ⊢ 0 ≤ if j = 0 then 1 else if j = 1 then 33 / 50 else if j ≤ 4 then 2 / 5 else 101 / 100 -/ positivity
theorem pastEnv_le (j : ℕ) : pastEnv j ≤ 101 / 100 := by unfold pastEnv; /-> ⊢ (if j = 0 then 1 else if j = 1 then 33 / 50 else if j ≤ 4 then 2 / 5 else 101 / 100) ≤ 101 / 100 -/ split_ifs <;> norm_num

theorem futEnv_le_pow {k j : ℕ} (hk : 3 ≤ k) (h : k ≤ j) : futEnv j ≤ 2 * (37 / 100) ^ k := by
  rw [futEnv, if_neg (by omega), if_neg (by omega), if_neg (by omega)]
  --> ⊢ 2 * (37 / 100) ^ j ≤ 2 * (37 / 100) ^ k
  exact mul_le_mul_of_nonneg_left (pow_le_pow_of_le_one (by norm_num) (by norm_num) h) zero_le_two

theorem futEnv_two {j : ℕ} (h : 2 ≤ j) : futEnv j ≤ 11 / 100 := by
  obtain rfl | h := h.eq_or_lt
  --> h : 2 ≤ 2  ⊢ futEnv 2 ≤ 11 / 100
  · norm_num [futEnv]
  --> h : 2 < j
  · exact (futEnv_le_pow le_rfl h).trans (by norm_num)

theorem futEnv_one {j : ℕ} (h : 1 ≤ j) : futEnv j ≤ 7 / 25 := by
  obtain rfl | h := h.eq_or_lt
  --> h : 1 ≤ 1  ⊢ futEnv 1 ≤ 7 / 25
  · norm_num [futEnv]
  --> h : 1 < j
  · exact (futEnv_two h).trans (by norm_num)

theorem futEnv_le (j : ℕ) : futEnv j ≤ 1 := by
  obtain rfl | h := j.eq_zero_or_pos
  --> ⊢ futEnv 0 ≤ 1
  · norm_num [futEnv]
  --> h : j > 0
  · exact (futEnv_one h).trans (by norm_num)

theorem wron_le (a : |v (i + 1)| ≤ A) (b : |v i| ≤ A) (c : |w (i + 1)| ≤ B) (d : |w i| ≤ B) : |wron v w i| ≤ 2 * (A * B) :=
  (abs_sub _ _).trans (by linarith [abs_mul_le a d, abs_mul_le b c])

theorem abs_negpow (h : 0 ≤ c) (k : ℕ) : |(-c) ^ k| ≤ c ^ k := by rw [abs_pow, abs_neg, abs_of_nonneg h]

theorem past_hom (k : ℕ) (hs : s = t - 1 - k) (hv : Sol y v s t) (hw : Sol y w s t) (a : ∀ i, s ≤ i → i ≤ t → |v i| ≤ A)
    (b : ∀ i, s ≤ i → i ≤ t → |w i| ≤ B) : |v t * w (t - 1) - v (t - 1) * w t| ≤ (2 / 5) ^ k * (2 * (A * B)) := by
  have h := wron_past y v w (t - 1) k
  --> h : wron v w (t - 1) = (-(2 / 5)) ^ k * wron v w (t - 1 - ↑k) + ∑ j ∈ Finset.range k, (-(2 / 5)) ^ j * (lin y v (t - 1 - ↑j) * w (t - 1 - ↑j) - lin y w (t - 1 - ↑j) * v (t - 1 - ↑j))
  rw [wron, sub_add_cancel, ← hs] at h
  --> h : v t * w (t - 1) - v (t - 1) * w t = (-(2 / 5)) ^ k * wron v w s + …
  rw [h, Finset.sum_eq_zero, add_zero]
  --> ⊢ |(-(2 / 5)) ^ k * wron v w s| ≤ (2 / 5) ^ k * (2 * (A * B))
  · exact abs_mul_le (abs_negpow (by norm_num) k) (wron_le (a _ (by omega) (by omega)) (a _ le_rfl (by omega))
      (b _ (by omega) (by omega)) (b _ le_rfl (by omega)))
  --> ⊢ ∀ x ∈ Finset.range k, (-(2 / 5)) ^ x * (lin y v (t - 1 - ↑x) * w (t - 1 - ↑x) - lin y w (t - 1 - ↑x) * v (t - 1 - ↑x)) = 0
  · intro j hj
    --> j : ℕ;  hj : j ∈ Finset.range k
    --> ⊢ (-(2 / 5)) ^ j * (lin y v (t - 1 - ↑j) * w (t - 1 - ↑j) - lin y w (t - 1 - ↑j) * v (t - 1 - ↑j)) = 0
    rw [Finset.mem_range] at hj
    --> hj : j < k
    rw [hv _ (by omega) (by omega), hw _ (by omega) (by omega)]; /-> ⊢ (-(2 / 5)) ^ j * (0 * w (t - 1 - ↑j) - 0 * v (t - 1 - ↑j)) = 0 -/ ring

theorem src_le (hv : lin y v i = 0) (hw : lin y' w i = 0) (hy : |y' i - y i| ≤ B) (a : |v i| ≤ A) (b : |w i| ≤ A) :
    |lin y v i * w i - lin y w i * v i| ≤ 12 / 5 * (B * A * A) := by
  have := abs_le.1 (abs_mul_le (abs_mul_le hy a) b)
  --> this : -(B * A * A) ≤ (y' i - y i) * v i * w i ∧ (y' i - y i) * v i * w i ≤ B * A * A
  rw [lin_move y y' w, hv, hw]
  --> ⊢ |0 * w i - (0 - 12 / 5 * ((y' i - y i) * w i)) * v i| ≤ 12 / 5 * (B * A * A)
  apply abs_le_of <;> linarith

/-- `Past` with the sharper envelope. -/
structure PastP (y : ℤ → ℝ) (t : ℤ) (p : ℤ → ℝ) : Prop where
  one : p t = 1
  env : ∀ j : ℕ, j ≤ 70 → |p (t - j)| ≤ pastEnv j
  sol : Sol y p (t - 70) t

noncomputable def gp (j : ℕ) : ℝ := if j ≤ 41 then 9 ^ j / 2 ^ 170 else 1 / 2 ^ 37

theorem gp_nonneg (j : ℕ) : 0 ≤ gp j := by unfold gp; /-> ⊢ 0 ≤ if j ≤ 41 then 9 ^ j / 2 ^ 170 else 1 / 2 ^ 37 -/ positivity

theorem past_cmp (hp : PastP y t p) (hp' : PastP y' t p') (hA : 0 ≤ A)
    (hy : ∀ j : ℕ, j ≤ 70 → |y' (t - j) - y (t - j)| ≤ pastEnv j * A + gp j) :
    |p' (t - 1) - p (t - 1)| ≤ 9 / 10 * A + eta / 4 := by
  have h := wron_past y p p' (t - 1) 69
  --> h : wron p p' (t - 1) = (-(2 / 5)) ^ 69 * wron p p' (t - 1 - ↑69) + ∑ j ∈ Finset.range 69, (-(2 / 5)) ^ j * (lin y p (t - 1 - ↑j) * p' (t - 1 - ↑j) - lin y p' (t - 1 - ↑j) * p (t - 1 - ↑j))
  rw [wron, sub_add_cancel, hp.one, hp'.one, one_mul, mul_one] at h
  --> h : p' (t - 1) - p (t - 1) = …
  have e {y p} (hp : PastP y t p) {i} (j : ℕ) (hj : j ≤ 70) (hi : i = t - j) : |p i| ≤ 101 / 100 :=
    hi ▸ (hp.env j hj).trans (pastEnv_le j)
  have h1 := abs_mul_le (abs_negpow (c := 2 / 5) (by norm_num) 69) (wron_le (i := t - 1 - (69 : ℕ)) (e hp 69 (by omega) (by omega))
    (e hp 70 le_rfl (by omega)) (e hp' 69 (by omega) (by omega)) (e hp' 70 le_rfl (by omega)))
  --> h1 : |(-(2 / 5)) ^ 69 * wron p p' (t - 1 - ↑69)| ≤ (2 / 5) ^ 69 * (2 * (101 / 100 * (101 / 100)))
  have s1 : ∑ j ∈ Finset.range 69, (2 / 5) ^ j * pastEnv (j + 1) ^ 3 ≤ 3 / 8 := by
    simp only [Finset.sum_range_succ, pastEnv]; norm_num
  have s2 : ∑ j ∈ Finset.range 69, (2 / 5) ^ j * pastEnv (j + 1) ^ 2 * gp (j + 1) ≤ 1 / 2 ^ 90 := by
    simp only [Finset.sum_range_succ, pastEnv, gp]; norm_num
  rw [h]
  --> ⊢ |(-(2 / 5)) ^ 69 * wron p p' (t - 1 - ↑69) + ∑ j ∈ Finset.range 69, (-(2 / 5)) ^ j * (lin y p (t - 1 - ↑j) * p' (t - 1 - ↑j) - lin y p' (t - 1 - ↑j) * p (t - 1 - ↑j))| ≤ 9 / 10 * A + eta / 4
  refine (abs_add_le _ _).trans ((add_le_add h1 ((Finset.abs_sum_le_sum_abs _ _).trans (Finset.sum_le_sum (g := fun j =>
    12 / 5 * (A * ((2 / 5) ^ j * pastEnv (j + 1) ^ 3) + (2 / 5) ^ j * pastEnv (j + 1) ^ 2 * gp (j + 1))) fun j hj => ?_))).trans ?_)
  --> j : ℕ;  hj : j ∈ Finset.range 69
  --> ⊢ |…| ≤ 12 / 5 * (A * ((2 / 5) ^ j * pastEnv (j + 1) ^ 3) + (2 / 5) ^ j * pastEnv (j + 1) ^ 2 * gp (j + 1))
  · rw [Finset.mem_range] at hj
    --> hj : j < 69
    have hj' : j + 1 ≤ 70 := by omega
    rw [show t - 1 - j = t - (j + 1 : ℕ) by omega]
    --> ⊢ |(-(2 / 5)) ^ j * (lin y p (t - ↑(j + 1)) * p' (t - ↑(j + 1)) - lin y p' (t - ↑(j + 1)) * p (t - ↑(j + 1)))| ≤ …
    exact (abs_mul_le (abs_negpow (by norm_num) j) (src_le (hp.sol _ (by omega) (by omega)) (hp'.sol _ (by omega) (by omega))
      (hy _ hj') (hp.env _ hj') (hp'.env _ hj'))).trans_eq (by ring)
  --> ⊢ (2 / 5) ^ 69 * (2 * (101 / 100 * (101 / 100))) + ∑ i ∈ Finset.range 69, 12 / 5 * (A * ((2 / 5) ^ i * pastEnv (i + 1) ^ 3) + (2 / 5) ^ i * pastEnv (i + 1) ^ 2 * gp (i + 1)) ≤ 9 / 10 * A + eta / 4
  · rw [← Finset.mul_sum, Finset.sum_add_distrib, ← Finset.mul_sum, eta]
    --> ⊢ … + 12 / 5 * (A * ∑ i ∈ Finset.range 69, (2 / 5) ^ i * pastEnv (i + 1) ^ 3 + ∑ x ∈ Finset.range 69, (2 / 5) ^ x * pastEnv (x + 1) ^ 2 * gp (x + 1)) ≤ 9 / 10 * A + 1 / 2 ^ 86 / 4
    linarith only [mul_le_mul_of_nonneg_left s1 hA, s2]

theorem fut_cmp (hv : Fut y t v) (hv' : Fut y' t v') (hA : 0 ≤ A) (hG : 0 ≤ G)
    (hy : ∀ j : ℕ, 0 < j → j < 70 → |y' (t + j) - y (t + j)| ≤ futEnv j * A + (18 / 5) ^ j * G) :
    |v (t + 1) - v' (t + 1)| ≤ A / 5 + 2 ^ 27 * G + eta / 2 ^ 16 := by
  have h := sub_eq_of_eq_add (wron_fut y v v' t 69)
  --> h : (-(5 / 2)) ^ 69 * wron v v' (t + ↑69) - ∑ j ∈ Finset.range 69, (-(5 / 2)) ^ (j + 1) * (lin y v (t + ↑j + 1) * v' (t + ↑j + 1) - lin y v' (t + ↑j + 1) * v (t + ↑j + 1)) = wron v v' t
  rw [wron.eq_1 v v' t, hv.1, hv'.1, one_mul, mul_one] at h
  --> h : … = v (t + 1) - v' (t + 1)
  have e {y v} (hv : Fut y t v) {i} (j : ℕ) (hj : 69 ≤ j ∧ j ≤ 70 ∧ i = t + j) : |v i| ≤ 2 * (37 / 100) ^ 69 :=
    hj.2.2 ▸ (hv.2.1 j hj.2.1).trans (futEnv_le_pow (by omega) hj.1)
  have h1 := abs_mul_le (abs_negpow (c := 5 / 2) (by norm_num) 69) (wron_le (i := t + (69 : ℕ)) (e hv 70 (by omega))
    (e hv 69 (by omega)) (e hv' 70 (by omega)) (e hv' 69 (by omega)))
  --> h1 : |(-(5 / 2)) ^ 69 * wron v v' (t + ↑69)| ≤ (5 / 2) ^ 69 * (2 * (2 * (37 / 100) ^ 69 * (2 * (37 / 100) ^ 69)))
  have s1 : ∑ j ∈ Finset.range 69, (5 / 2) ^ (j + 1) * futEnv (j + 1) ^ 3 ≤ 1 / 12 := by
    simp only [Finset.sum_range_succ, futEnv]; norm_num
  have s2 : ∑ j ∈ Finset.range 69, (5 / 2) ^ (j + 1) * futEnv (j + 1) ^ 2 * (18 / 5) ^ (j + 1) ≤ 50000000 := by
    simp only [Finset.sum_range_succ, futEnv]; norm_num
  rw [← h]
  --> ⊢ |(-(5 / 2)) ^ 69 * wron v v' (t + ↑69) - ∑ j ∈ Finset.range 69, (-(5 / 2)) ^ (j + 1) * (lin y v (t + ↑j + 1) * v' (t + ↑j + 1) - lin y v' (t + ↑j + 1) * v (t + ↑j + 1))| ≤ A / 5 + 2 ^ 27 * G + eta / 2 ^ 16
  refine (abs_sub _ _).trans ((add_le_add h1 ((Finset.abs_sum_le_sum_abs _ _).trans (Finset.sum_le_sum (g := fun j =>
    12 / 5 * (A * ((5 / 2) ^ (j + 1) * futEnv (j + 1) ^ 3) + G * ((5 / 2) ^ (j + 1) * futEnv (j + 1) ^ 2 * (18 / 5) ^ (j + 1))))
    fun j hj => ?_))).trans ?_)
  --> j : ℕ;  hj : j ∈ Finset.range 69
  --> ⊢ |…| ≤ 12 / 5 * (A * ((5 / 2) ^ (j + 1) * futEnv (j + 1) ^ 3) + G * ((5 / 2) ^ (j + 1) * futEnv (j + 1) ^ 2 * (18 / 5) ^ (j + 1)))
  · rw [Finset.mem_range] at hj
    --> hj : j < 69
    have hj' : j + 1 < 70 := by omega
    rw [show t + j + 1 = t + (j + 1 : ℕ) by omega]
    --> ⊢ |(-(5 / 2)) ^ (j + 1) * (lin y v (t + ↑(j + 1)) * v' (t + ↑(j + 1)) - lin y v' (t + ↑(j + 1)) * v (t + ↑(j + 1)))| ≤ …
    exact (abs_mul_le (abs_negpow (by norm_num) _) (src_le (hv.2.2 _ (by omega) (by omega)) (hv'.2.2 _ (by omega) (by omega))
      (hy (j + 1) j.succ_pos hj') (hv.2.1 _ hj'.le) (hv'.2.1 _ hj'.le))).trans_eq (by ring)
  --> ⊢ (5 / 2) ^ 69 * (2 * (2 * (37 / 100) ^ 69 * (2 * (37 / 100) ^ 69))) + ∑ i ∈ Finset.range 69, 12 / 5 * (A * ((5 / 2) ^ (i + 1) * futEnv (i + 1) ^ 3) + G * ((5 / 2) ^ (i + 1) * futEnv (i + 1) ^ 2 * (18 / 5) ^ (i + 1))) ≤ A / 5 + 2 ^ 27 * G + eta / 2 ^ 16
  · rw [← Finset.mul_sum, Finset.sum_add_distrib, ← Finset.mul_sum, ← Finset.mul_sum, eta]
    --> ⊢ … + 12 / 5 * (A * ∑ i ∈ Finset.range 69, (5 / 2) ^ (i + 1) * futEnv (i + 1) ^ 3 + G * ∑ i ∈ Finset.range 69, … * (18 / 5) ^ (i + 1)) ≤ A / 5 + 2 ^ 27 * G + 1 / 2 ^ 86 / 2 ^ 16
    linarith only [mul_le_mul_of_nonneg_left s1 hA, mul_le_mul_of_nonneg_left s2 hG, hG]

theorem rec_le (h : Rec w t) (i : ℤ) (a : t - 70 ≤ i) (b : i ≤ t) : |w i| ≤ 101 / 100 := by
  obtain ⟨j, rfl⟩ := Int.le.dest b
  --> j : ℕ;  h : Rec w (i + ↑j);  a : i + ↑j - 70 ≤ i;  b : i ≤ i + ↑j
  simpa using h.2 j (by omega)

theorem rec_peak (h : Rec w t) : Peak w t := fun i a b => by simpa [h.1] using rec_le h i a b

theorem peak_rec (h : Peak w t) (h0 : w t ≠ 0) : Rec (fun i => w i / w t) t :=
  ⟨div_self h0, fun j hj => by rw [abs_div, div_le_iff₀ (abs_pos.2 h0)]; /-> ⊢ |w (t - ↑j)| ≤ 101 / 100 * |w t| -/ exact h _ (by omega) (by omega)⟩

theorem peak_past (h : Peak w t) (h0 : w t ≠ 0) (hw : Sol y w (t - 70) t) : Past y t fun i => w i / w t :=
  ⟨peak_rec h h0, fun i a b => by rw [lin_div, hw i a b, zero_div]⟩

theorem _root_.Hen.Defect.hasT (h : Defect x t T) : HasT x t := Classical.epsilon_spec ⟨T, h⟩

theorem _root_.Hen.Defect.unique (h : Defect x t T) (h' : Defect x t T') : |T' - T| ≤ eta / 32 := by
  obtain ⟨v, p, f, rfl⟩ := h
  --> v : ℤ → ℝ;  p : Past x t v;  f : Fut x t v  ⊢ |T' - lin x v t| ≤ eta / 32
  obtain ⟨v', p', f', rfl⟩ := h'
  --> v' : ℤ → ℝ;  p' : Past x t v';  f' : Fut x t v'  ⊢ |lin x v' t - lin x v t| ≤ eta / 32
  have h1 := abs_le.1 (fut_cmp f f' le_rfl le_rfl (by simp))
  --> h1 : -(0 / 5 + 2 ^ 27 * 0 + eta / 2 ^ 16) ≤ v (t + 1) - v' (t + 1) ∧ v (t + 1) - v' (t + 1) ≤ 0 / 5 + 2 ^ 27 * 0 + eta / 2 ^ 16
  have h2 := abs_le.1 (past_hom 69 (by omega) p.2 p'.2 (rec_le p.1) (rec_le p'.1))
  --> h2 : -((2 / 5) ^ 69 * (2 * (101 / 100 * (101 / 100)))) ≤ v t * v' (t - 1) - v (t - 1) * v' t ∧ v t * v' (t - 1) - v (t - 1) * v' t ≤ (2 / 5) ^ 69 * (2 * (101 / 100 * (101 / 100)))
  simp only [lin, f.1, f'.1, eta] at h1 h2 ⊢
  --> h1 : -(0 / 5 + 2 ^ 27 * 0 + 1 / 2 ^ 86 / 2 ^ 16) ≤ v (t + 1) - v' (t + 1) ∧ v (t + 1) - v' (t + 1) ≤ 0 / 5 + 2 ^ 27 * 0 + 1 / 2 ^ 86 / 2 ^ 16
  --> h2 : … ≤ 1 * v' (t - 1) - v (t - 1) * 1 ∧ 1 * v' (t - 1) - v (t - 1) * 1 ≤ …
  --> ⊢ |v' (t + 1) + 12 / 5 * x t * 1 - 2 / 5 * v' (t - 1) - (v (t + 1) + 12 / 5 * x t * 1 - 2 / 5 * v (t - 1))| ≤ 1 / 2 ^ 86 / 32
  apply abs_le_of <;> linarith

theorem _root_.Hen.defect_of (hp : Past y t p) (hv : Fut y t v) : Defect y t (v (t + 1) + 12 / 5 * y t - 2 / 5 * p (t - 1)) := by
  obtain ⟨w, a, b⟩ : ∃ w : ℤ → ℝ, (∀ i ≤ t, w i = p i) ∧ ∀ i, t ≤ i → w i = v i := by
    refine ⟨fun i => if i ≤ t then p i else v i, fun i h => if_pos h, fun i h => ite_eq_right_iff.2 fun h' => ?_⟩
    --> i : ℤ;  h : t ≤ i;  h' : i ≤ t  ⊢ p i = v i
    rw [le_antisymm h' h, hp.1.1, hv.1]
  have h0 := (a t le_rfl).trans hp.1.1
  --> h0 : w t = 1
  refine ⟨w, ⟨⟨h0, fun j hj => ?_⟩, fun i c d => (lin_congr a d).trans (hp.2 i c d)⟩, ⟨h0, fun j hj => ?_, fun i c d => ?_⟩, ?_⟩
  --> j : ℕ;  hj : j ≤ 70  ⊢ |w (t - ↑j)| ≤ 101 / 100
  · rw [a _ (by omega)]; /-> ⊢ |p (t - ↑j)| ≤ 101 / 100 -/ exact hp.1.2 j hj
  --> j : ℕ;  hj : j ≤ 70  ⊢ |w (t + ↑j)| ≤ futEnv j
  · rw [b _ (by omega)]; /-> ⊢ |v (t + ↑j)| ≤ futEnv j -/ exact hv.2.1 j hj
  --> i : ℤ;  c : t < i;  d : i < t + 70  ⊢ lin y w i = 0
  · rw [lin, b _ (by omega), b _ (by omega), b _ (by omega)]; /-> ⊢ v (i + 1) + 12 / 5 * y i * v i - 2 / 5 * v (i - 1) = 0 -/ exact hv.2.2 i c d
  --> ⊢ lin y w t = v (t + 1) + 12 / 5 * y t - 2 / 5 * p (t - 1)
  · rw [lin, h0, b _ (by omega), a _ (by omega), mul_one]

theorem defect_congr (hT : Defect x t T) (h : ∀ j, -70 < j → j < 70 → x' (t' + j) = x (t + j)) : Defect x' t' T := by
  obtain ⟨v, p, f, rfl⟩ := hT
  --> v : ℤ → ℝ;  p : Past x t v;  f : Fut x t v  ⊢ Defect x' t' (lin x v t)
  have e (i) (a : t' - 70 < i) (b : i < t' + 70) : lin x' (fun i => v (t + (i - t'))) i = lin x v (t + (i - t')) := by
    simp only [lin, ← h (i - t') (by omega) (by omega)]; /-> ⊢ v (t + (i + 1 - t')) + 12 / 5 * x' i * v (t + (i - t')) - 2 / 5 * v (t + (i - 1 - t')) = v (t + (i - t') + 1) + 12 / 5 * x' (t' + (i - t')) * v (t + (i - t')) - 2 / 5 * v (t + (i - t') - 1) -/ ring_nf
  have h0 : v (t + (t' - t')) = 1 := by simpa using f.1
  refine ⟨fun i => v (t + (i - t')), ⟨⟨h0, fun j hj => ?_⟩, fun i a b => ?_⟩, ⟨h0, by simpa using f.2.1, fun i a b => ?_⟩, ?_⟩
  --> j : ℕ;  hj : j ≤ 70  ⊢ |(fun i => v (t + (i - t'))) (t' - ↑j)| ≤ 101 / 100
  · simpa [← sub_eq_add_neg] using p.1.2 j hj
  --> i : ℤ;  a : t' - 70 < i;  b : i < t'  ⊢ lin x' (fun i => v (t + (i - t'))) i = 0
  · rw [e i a (by omega), p.2 _ (by omega) (by omega)]
  --> i : ℤ;  a : t' < i;  b : i < t' + 70  ⊢ lin x' (fun i => v (t + (i - t'))) i = 0
  · rw [e i (by omega) b, f.2.2 _ (by omega) (by omega)]
  --> ⊢ lin x' (fun i => v (t + (i - t'))) t' = lin x v t
  · simpa using e t' (by omega) (by omega)

theorem _root_.Hen.TT_congr (h : ∀ j, -70 < j → j < 70 → x' (t' + j) = x (t + j)) : TT x' t' = TT x t :=
  congrArg Classical.epsilon (funext fun _ => propext
    ⟨fun a => defect_congr a fun j b c => (h j b c).symm, fun a => defect_congr a h⟩)

theorem _root_.Hen.HasT.congr (hT : HasT x t) (h : ∀ j, -70 < j → j < 70 → x' (t' + j) = x (t + j)) : HasT x' t' :=
  (defect_congr hT h).hasT

theorem _root_.Hen.phiSum_split (e w : ℤ → ℝ) (h1 : s ≤ t) (h2 : t ≤ n + 1) : phiSum e w s n = phiSum e w s (t - 1) + phiSum e w t n := by
  unfold phiSum
  --> ⊢ ∑ i ∈ Finset.Icc s n, (10 / 9) ^ i * (e i * w i - |w i| / 4) = ∑ i ∈ Finset.Icc s (t - 1), (10 / 9) ^ i * (e i * w i - |w i| / 4) + ∑ i ∈ Finset.Icc t n, (10 / 9) ^ i * (e i * w i - |w i| / 4)
  rw [← Finset.sum_union (Finset.disjoint_left.2 fun i => by simp only [Finset.mem_Icc]; /-> i : ℤ  ⊢ s ≤ i ∧ i ≤ t - 1 → ¬(t ≤ i ∧ i ≤ n) -/ omega)]
  --> ⊢ … = ∑ x ∈ Finset.Icc s (t - 1) ∪ Finset.Icc t n, (10 / 9) ^ x * (e x * w x - |w x| / 4)
  exact Finset.sum_congr (by ext i; simp only [Finset.mem_Icc, Finset.mem_union]; omega) fun _ _ => rfl

theorem along_close (x w : ℤ → ℝ) (i : ℤ) : |along x w i - x i| ≤ rho / 2 := by
  rw [along, sub_sub_cancel_left, abs_neg]
  --> ⊢ |max (-(rho / 2)) (min (rho / 2) (lin x w i / (12 / 5 * w i)))| ≤ rho / 2
  exact abs_le_of (le_max_left _ _) (max_le (by norm_num [rho]) (min_le_left _ _))

theorem along_sol (h : Tang x w s t) : Sol (along x w) w s t := by
  intro i a b
  --> i : ℤ;  a : s < i;  b : i < t  ⊢ lin (along x w) w i = 0
  have h := h i a b
  --> h : |lin x w i| ≤ 6 / 5 * rho * |w i|
  rw [lin_move _ x]
  --> ⊢ lin x w i - 12 / 5 * ((x i - along x w i) * w i) = 0
  by_cases h0 : w i = 0
  --> h0 : w i = 0
  · simpa [h0] using h
  --> h0 : ¬w i = 0
  have : |lin x w i / (12 / 5 * w i)| ≤ rho / 2 := by
    rw [abs_div, div_le_iff₀ (by positivity), abs_mul, abs_of_pos (a := 12 / 5) (by norm_num)]; /-> ⊢ |lin x w i| ≤ rho / 2 * (12 / 5 * |w i|) -/ linarith
  rw [along, min_eq_right (abs_le.1 this).2, max_eq_right (abs_le.1 this).1]
  --> ⊢ lin x w i - 12 / 5 * ((x i - (x i - lin x w i / (12 / 5 * w i))) * w i) = 0
  field_simp; /-> ⊢ lin x w i * 5 - (12 * x i * w i - (12 * x i * w i - lin x w i * 5)) = 5 * 0 -/ ring

theorem along_eq (h : lin x w i = 0) : along x w i = x i := by norm_num [along, h, rho]

end Hen.Lin
end

section -- H.LinChain
/-! Chains of records (THEORY.md §2.1 - 2.3).  Owner: helper1. -/

namespace Hen.Lin

variable {x x' y e e' u v w w' p : ℤ → ℝ} {s s' t t' m n i : ℤ} {k : ℕ} {b : Bool} {c δ T : ℝ}

theorem th_anti (h : m ≤ n) : (99 / 100 : ℝ) ^ n ≤ (99 / 100) ^ m := zpow_le_zpow_right_of_le_one₀ (by norm_num) (by norm_num) h

theorem th_le (h : i ≤ m) (a : ℝ) : (99 / 100) ^ (m - i) * |a| ≤ |a| :=
  mul_le_of_le_one_left (abs_nonneg a) ((th_anti (sub_nonneg.2 h)).trans_eq (zpow_zero _))

theorem th_trans (h : c ≤ (99 / 100) ^ (n - m) * δ) : (99 / 100) ^ (m - i) * c ≤ (99 / 100) ^ (n - i) * δ := by
  rw [show n - i = m - i + (n - m) by omega, zpow_add₀ (by norm_num), mul_assoc]
  --> ⊢ (99 / 100) ^ (m - i) * c ≤ (99 / 100) ^ (m - i) * ((99 / 100) ^ (n - m) * δ)
  exact mul_le_mul_of_nonneg_left h (by positivity)

theorem unit_abs (h : |c| = 1) (a : ℝ) : |c * a| = |a| := by rw [abs_mul, h, one_mul]

theorem unit_pos {a : ℝ} (h : |c| = 1) (h0 : 0 ≤ c * a) : c * a = |a| := by rw [← unit_abs h, abs_of_nonneg h0]

theorem unit_sq (h : |c| = 1) : c * c = 1 := by rw [← abs_mul_abs_self, h, mul_one]

theorem sgn_unit (b : Bool) : |sgn b| = 1 := by cases b <;> simp [sgn]

theorem exists_unit (a : ℝ) : ∃ c : ℝ, |c| = 1 ∧ c * a = |a| :=
  (abs_choice a).elim (fun h => ⟨1, abs_one, by rw [h, one_mul]⟩) fun h => ⟨-1, by simp, by rw [h, neg_one_mul]⟩

def Fine (e w : ℤ → ℝ) (t n : ℤ) : Prop :=
  0 ≤ phiSum e w t n ∧ ∀ δ, 0 ≤ δ → (∀ i, t ≤ i → i < n → |w i| ≤ δ) → -(3 / 5 * δ) ≤ e n * w n

/-- `Grows`, in absolute time. -/
structure Blk (e w : ℤ → ℝ) (t m : ℤ) : Prop where
  le : t ≤ m
  pos : e m * w m = |w m|
  decay : ∀ i, t ≤ i → i ≤ m → |w i| ≤ (99 / 100) ^ (m - i) * |w m|
  fine : ∀ n, t ≤ n → n ≤ m → Fine e w t n

theorem Blk.refl (h : e t * w t = |w t|) : Blk e w t t := by
  refine ⟨le_rfl, h, fun i a b => by simp [le_antisymm a b], fun n a b => ?_⟩
  --> n : ℤ;  a : t ≤ n;  b : n ≤ t  ⊢ Fine e w t n
  obtain rfl := le_antisymm a b
  --> a b : t ≤ t  ⊢ Fine e w t t
  have := abs_nonneg (w t)
  --> this : 0 ≤ |w t|
  refine ⟨?_, fun δ a _ => by linarith⟩
  --> ⊢ 0 ≤ phiSum e w t t
  rw [phiSum, Finset.Icc_self, Finset.sum_singleton]
  --> ⊢ 0 ≤ (10 / 9) ^ t * (e t * w t - |w t| / 4)
  exact mul_nonneg (by positivity) (by linarith)

theorem Blk.mono (h : Blk e w t m) (i : ℤ) (a : t ≤ i) (b : i ≤ m) : |w i| ≤ |w m| := (h.decay i a b).trans (th_le b _)

theorem Blk.trans (h : Blk e w t m) (g : Blk e w m n) : Blk e w t n := by
  refine ⟨h.le.trans g.le, g.pos, fun i a b => ?_, fun i a b => ?_⟩ <;> obtain c | c := le_total i m
  --> i : ℤ;  a : t ≤ i;  b : i ≤ n;  c : i ≤ m  ⊢ |w i| ≤ (99 / 100) ^ (n - i) * |w n|
  · exact (h.decay i a c).trans (th_trans (g.decay m le_rfl g.le))
  --> i : ℤ;  a : t ≤ i;  b : i ≤ n;  c : m ≤ i  ⊢ |w i| ≤ (99 / 100) ^ (n - i) * |w n|
  · exact g.decay i c b
  --> i : ℤ;  a : t ≤ i;  b : i ≤ n;  c : i ≤ m  ⊢ Fine e w t i
  · exact h.fine i a c
  --> i : ℤ;  a : t ≤ i;  b : i ≤ n;  c : m ≤ i  ⊢ Fine e w t i
  obtain rfl | d := h.le.eq_or_lt
  --> h : Blk e w t t;  g : Blk e w t n;  c : t ≤ i
  · exact g.fine i c b
  --> d : t < m
  refine ⟨?_, fun δ h0 hb => (g.fine i c b).2 δ h0 fun j a => hb j (by omega)⟩
  --> ⊢ 0 ≤ phiSum e w t i
  rw [phiSum_split e w h.le (by omega)]
  --> ⊢ 0 ≤ phiSum e w t (m - 1) + phiSum e w m i
  exact add_nonneg (h.fine _ (by omega) (by omega)).1 (g.fine i c b).1

theorem Blk.rise (h : Blk e w t m) (hp : Peak w t) : Rise e w t m := by
  refine ⟨h.le, h.pos, fun i a b => ?_, h.mono, h.decay⟩
  --> i : ℤ;  a : m - 70 ≤ i;  b : i ≤ m  ⊢ |w i| ≤ 101 / 100 * |w m|
  have := h.le
  --> this : t ≤ m
  obtain c | c := le_total i t
  --> c : i ≤ t
  · linarith only [hp i (by omega) c, h.mono t le_rfl h.le]
  --> c : t ≤ i
  · linarith only [h.mono i c b, abs_nonneg (w m)]

theorem Blk.zero (h : t ≤ m) (hw : ∀ i, t ≤ i → w i = 0) : Blk e w t m := by
  refine ⟨h, by simp [hw m h], fun i a _ => by simp [hw m h, hw i a], fun n a _ => ⟨Finset.sum_nonneg fun i hi => ?_, fun δ c _ => ?_⟩⟩
  --> n : ℤ;  a : t ≤ n;  x✝ : n ≤ m;  i : ℤ;  hi : i ∈ Finset.Icc t n
  --> ⊢ 0 ≤ (10 / 9) ^ i * (e i * w i - |w i| / 4)
  · simp [hw i (Finset.mem_Icc.1 hi).1]
  --> n : ℤ;  a : t ≤ n;  x✝¹ : n ≤ m;  δ : ℝ;  c : 0 ≤ δ;  x✝ : ∀ (i : ℤ), t ≤ i → i < n → |w i| ≤ δ
  --> ⊢ -(3 / 5 * δ) ≤ e n * w n
  · simpa [hw n a] using c

/-- `Approx` at the scale `c`. -/
def App (x w : ℤ → ℝ) (c : ℝ) (i : ℤ) : Prop := |lin x w i| ≤ 6 / 5 * rho * (|w i| + |c| / 8)

theorem App.mono (h : App x w c i) (hc : |c| ≤ |δ|) : App x w δ i := by
  unfold App rho at *; /-> h : |lin x w i| ≤ 6 / 5 * (1 / 2 ^ 43) * (|w i| + |c| / 8)  ⊢ |lin x w i| ≤ 6 / 5 * (1 / 2 ^ 43) * (|w i| + |δ| / 8) -/ linarith

theorem App.of (h : |lin x w i| ≤ 6 / 5 * rho * |w i|) : App x w c i :=
  App.mono (c := 0) (by simpa [App] using h) (by simp)

theorem App.div (h : App x w c i) (hc : c ≠ 0) : Approx x (fun j => w j / c) i := by
  have := abs_pos.2 hc
  --> this : 0 < |c|
  rw [Approx, lin_div, abs_div, abs_div, div_le_iff₀ this]
  --> ⊢ |lin x w i| ≤ 6 / 5 * rho * (|w i| / |c| + 1 / 8) * |c|
  exact le_of_le_of_eq h (by field_simp)

variable [Cut]

structure Ori (x e : ℤ → ℝ) : Prop where
  unit : ∀ i, |e i| = 1
  step : ∀ i, e (i + 1) = -sgn (side x i) * e i

theorem exists_ori (x : ℤ → ℝ) (t : ℤ) (hc : |c| = 1) : ∃ e, Ori x e ∧ e t = c := by
  refine ⟨fun i => c * ∏ j ∈ Finset.Ico (min t i) (max t i), -sgn (side x j), ⟨fun i => ?_, fun i => ?_⟩, by simp⟩
  --> i : ℤ  ⊢ |c * ∏ j ∈ Finset.Ico (min t i) (max t i), -sgn (side x j)| = 1
  · simp [Finset.abs_prod, hc, sgn_unit]
  --> i : ℤ
  --> ⊢ c * ∏ j ∈ Finset.Ico (min t (i + 1)) (max t (i + 1)), -sgn (side x j) = -sgn (side x i) * (c * ∏ j ∈ Finset.Ico (min t i) (max t i), -sgn (side x j))
  obtain h | h := le_or_gt t i
  --> h : t ≤ i
  · rw [min_eq_left h, max_eq_right h, min_eq_left (by omega), max_eq_right (by omega), ← Finset.insert_Ico_right_eq_Ico_add_one h,
      Finset.prod_insert (by simp)]
    --> ⊢ c * (-sgn (side x i) * ∏ x_1 ∈ Finset.Ico t i, -sgn (side x x_1)) = -sgn (side x i) * (c * ∏ j ∈ Finset.Ico t i, -sgn (side x j))
    ring
  --> h : i < t
  · rw [min_eq_right h.le, max_eq_left h.le, min_eq_right (by omega), max_eq_left (by omega),
      ← Finset.insert_Ico_add_one_left_eq_Ico h, Finset.prod_insert (by simp), mul_left_comm, ← mul_assoc (-_), neg_mul_neg,
      unit_sq (sgn_unit _), one_mul]

theorem Ori.run (h : Ori x e) (hr : ∀ i, s ≤ i → i < n → Reg x i) : Run x e s n := ⟨h.unit, hr, fun i _ _ => h.step i⟩

theorem Ori.neg (h : Ori x e) : Ori x fun i => -e i := ⟨fun i => by rw [abs_neg, h.unit], fun i => by rw [h.step, mul_neg]⟩

theorem _root_.Hen.exists_run (x : ℤ → ℝ) (t : ℤ) (hc : |c| = 1) :
    ∃ e : ℤ → ℝ, e t = c ∧ ∀ s n, (∀ i, s ≤ i → i < n → Reg x i) → Run x e s n :=
  (exists_ori x t hc).imp fun _ h => ⟨h.2, fun _ _ => h.1.run⟩

theorem _root_.Hen.Run.neg (h : Run x e s n) : Run x (fun i => -e i) s n :=
  ⟨fun i => by rw [abs_neg, h.unit], h.reg, fun i a b => by rw [h.step i a b, mul_neg]⟩

theorem _root_.Hen.Run.mono (h : Run x e s t) (h1 : s ≤ s') (h2 : t' ≤ t) : Run x e s' t' :=
  ⟨h.unit, fun i a b => h.reg i (by omega) (by omega), fun i a b => h.step i (by omega) (by omega)⟩

theorem ori_eq (j : ℕ) (h : ∀ i, t ≤ i → i < t + j → e (i + 1) = -sgn (side x i) * e i) : e (t + j) = e t * ori (side x) t j := by
  induction j with
  --> h : ∀ (i : ℤ), t ≤ i → i < t + ↑0 → e (i + 1) = -sgn (side x i) * e i
  --> ⊢ e (t + ↑0) = e t * ori (side x) t 0
  | zero => simp [ori]
  | succ j ih =>
    --> ih : (∀ (i : ℤ), t ≤ i → i < t + ↑j → e (i + 1) = -sgn (side x i) * e i) → e (t + ↑j) = e t * ori (side x) t j
    --> h : ∀ (i : ℤ), t ≤ i → i < t + ↑(j + 1) → e (i + 1) = -sgn (side x i) * e i
    --> ⊢ e (t + ↑(j + 1)) = e t * ori (side x) t (j + 1)
    rw [Nat.cast_succ, ← add_assoc, h _ (by omega) (by omega), ih fun i a b => h i a (by omega), ori, ori, Finset.prod_range_succ]
    --> ⊢ -sgn (side x (t + ↑j)) * (e t * ∏ i ∈ Finset.range j, -sgn (side x (t + ↑i))) = e t * ((∏ x_1 ∈ Finset.range j, -sgn (side x (t + ↑x_1))) * -sgn (side x (t + ↑j)))
    ring

theorem _root_.Hen.Run.ori (h : Run x e s n) (j : ℕ) (h1 : s ≤ t) (h2 : t + j ≤ n) : e (t + j) = e t * ori (side x) t j :=
  ori_eq j fun i a b => h.step i (by omega) (by omega)

theorem run_ext (h : Run x e t n) : ∃ e', Ori x e' ∧ ∀ i, t ≤ i → i ≤ n → e' i = e i := by
  obtain ⟨e', a, b⟩ := exists_ori x t (h.unit t)
  --> e' : ℤ → ℝ;  a : Ori x e';  b : e' t = e t
  exact ⟨e', a, ind1 t (fun _ => b) fun i c ih d => by rw [a.step, h.step i c d, ih (by omega)]⟩

theorem blk_of_grows (he : Ori x e) (h : Grows (fun j => ori (side x) t j * u (t + j)) k) (hc : 0 ≤ e t * c)
    (hw : ∀ i, w i = c * u i) : Blk e w t (t + k) := by
  have h1 (j : ℕ) : e (t + j) * w (t + j) = |c| * (fun j => ori (side x) t j * u (t + j)) j := by
    rw [ori_eq j fun i _ _ => he.step i, hw, ← unit_pos (he.unit t) hc]; /-> ⊢ e t * ori (side x) t j * (c * u (t + ↑j)) = e t * c * (fun j => ori (side x) t j * u (t + ↑j)) j -/ ring
  generalize (fun j => ori (side x) t j * u (t + j)) = g at h h1
  --> g : ℕ → ℝ;  h : Grows g k;  h1 : ∀ (j : ℕ), e (t + ↑j) * w (t + ↑j) = |c| * g j
  have h2 (j : ℕ) : |w (t + j)| = |c| * |g j| := by rw [← unit_abs (he.unit (t + j)), h1, abs_mul, abs_abs]
  have h3 : |g k| = g k := le_antisymm (by simpa using h.record k le_rfl) (le_abs_self _)
  have h0 := abs_nonneg c
  --> h0 : 0 ≤ |c|
  refine ⟨by omega, by rw [h1, h2, h3], fun i a b => ?_, fun i a b => ⟨?_, fun δ hδ hb => ?_⟩⟩ <;> obtain ⟨j, rfl⟩ := Int.le.dest a
  --> j : ℕ;  a : t ≤ t + ↑j;  b : t + ↑j ≤ t + ↑k
  --> ⊢ |w (t + ↑j)| ≤ (99 / 100) ^ (t + ↑k - (t + ↑j)) * |w (t + ↑k)|
  · rw [h2, h2, h3, show t + k - (t + j) = (k - j : ℕ) by omega, zpow_natCast, mul_left_comm]
    --> ⊢ |c| * |g j| ≤ |c| * ((99 / 100) ^ (k - j) * g k)
    exact mul_le_mul_of_nonneg_left (h.record j (by omega)) h0
  --> j : ℕ;  a : t ≤ t + ↑j;  b : t + ↑j ≤ t + ↑k  ⊢ 0 ≤ phiSum e w t (t + ↑j)
  · refine (mul_nonneg (a := (10 / 9) ^ (t + j) * |c|) (by positivity) (h.phi j (by omega))).trans_eq ?_
    --> ⊢ (10 / 9) ^ (t + ↑j) * |c| * ∑ i ∈ Finset.range (j + 1), (9 / 10) ^ (j - i) * (g i - |g i| / 4) = phiSum e w t (t + ↑j)
    rw [phiSum, Int.Icc_eq_finset_map, Finset.sum_map, Finset.mul_sum]
    --> ⊢ ∑ i ∈ Finset.range (j + 1), (10 / 9) ^ (t + ↑j) * |c| * ((9 / 10) ^ (j - i) * (g i - |g i| / 4)) = ∑ x ∈ Finset.range (t + ↑j + 1 - t).toNat, (10 / 9) ^ (Nat.castEmbedding.trans (addLeftEmbedding t)) x * (e ((Nat.castEmbedding.trans (addLeftEmbedding t)) x) * w ((Nat.castEmbedding.trans (addLeftEmbedding t)) x) - |w ((Nat.castEmbedding.trans (addLeftEmbedding t)) x)| / 4)
    refine Finset.sum_congr (by congr 1; omega) fun i hi => ?_
    --> i : ℕ;  hi : i ∈ Finset.range (t + ↑j + 1 - t).toNat
    --> ⊢ … = (10 / 9) ^ … i * (e (… i) * w (… i) - |w (… i)| / 4)
    rw [Finset.mem_range] at hi
    --> hi : i < (t + ↑j + 1 - t).toNat
    change _ = _ ^ (t + i) * (e (t + i) * w (t + i) - |w (t + i)| / 4)
    --> ⊢ … = (10 / 9) ^ (t + ↑i) * (e (t + ↑i) * w (t + ↑i) - |w (t + ↑i)| / 4)
    rw [h1, h2, show t + j = t + i + (j - i : ℕ) by omega, zpow_add₀ (by norm_num), zpow_natCast, div_pow, div_pow]
    --> ⊢ (10 / 9) ^ (t + ↑i) * (10 ^ (j - i) / 9 ^ (j - i)) * |c| * (9 ^ (j - i) / 10 ^ (j - i) * (g i - |g i| / 4)) = (10 / 9) ^ (t + ↑i) * (|c| * g i - |c| * |g i| / 4)
    field_simp
  --> δ : ℝ;  hδ : 0 ≤ δ;  j : ℕ;  a : t ≤ t + ↑j;  b : t + ↑j ≤ t + ↑k
  --> hb : ∀ (i : ℤ), t ≤ i → i < t + ↑j → |w i| ≤ δ  ⊢ -(3 / 5 * δ) ≤ e (t + ↑j) * w (t + ↑j)
  · obtain ⟨i, a, b⟩ := h.back j (by omega)
    --> i : ℕ;  a : i ≤ j;  b : -(3 / 5 * |g i|) ≤ g j
    have b := mul_le_mul_of_nonneg_left b h0
    --> b : |c| * -(3 / 5 * |g i|) ≤ |c| * g j
    rw [← h1, mul_neg, mul_left_comm, ← h2] at b
    --> b : -(3 / 5 * |w (t + ↑i)|) ≤ e (t + ↑j) * w (t + ↑j)
    obtain rfl | a := a.eq_or_lt
    --> a✝ : t ≤ t + ↑i;  b✝¹ : t + ↑i ≤ t + ↑k;  hb : ∀ (i_1 : ℤ), t ≤ i_1 → i_1 < t + ↑i → |w i_1| ≤ δ
    --> a : i ≤ i;  b✝ : -(3 / 5 * |g i|) ≤ g i;  b : -(3 / 5 * |w (t + ↑i)|) ≤ e (t + ↑i) * w (t + ↑i)
    --> ⊢ -(3 / 5 * δ) ≤ e (t + ↑i) * w (t + ↑i)
    · rw [← unit_abs (he.unit (t + i))] at b
      --> b : -(3 / 5 * |e (t + ↑i) * w (t + ↑i)|) ≤ e (t + ↑i) * w (t + ↑i)
      obtain d | d := abs_choice (e (t + i) * w (t + i)) <;> linarith only [b, d, hδ]
    --> a : i < j
    · linarith only [b, hb (t + i) (by omega) (by omega)]

theorem blk_step (H : Hyp) (hx : Orb x) (he : Ori x e) (hr : Reg x t) (hw : ∀ i, t - 70 < i → App x w (w t) i) (hp : Peak w t)
    (hs : e t * w t = |w t|) : ∃ m, t < m ∧ m ≤ t + 400 ∧ (∀ i, t < i → i < m → ¬Crit x i) ∧ Blk e w t m := by
  obtain ⟨k, a, b, c, h⟩ := H.recover x t hx hr
  --> k : ℕ;  a : 1 ≤ k;  b : k ≤ 400;  c : ∀ (i : ℤ), t < i → i < t + ↑k → ¬Crit x i
  --> h : ∀ (w : ℤ → ℝ), Rec w t → (∀ (i : ℤ), t - 70 < i → i < t + ↑k → Approx x w i) → Grows (fun j => ori (side x) t j * w (t + ↑j)) k
  refine ⟨t + k, by omega, by omega, c, ?_⟩
  --> ⊢ Blk e w t (t + ↑k)
  by_cases h0 : w t = 0
  --> h0 : w t = 0
  · refine .zero (by omega) fun i hi => ind2 (P := fun i => t - 1 ≤ i → w i = 0) t (fun i a b => ?_) (fun i a b c _ => ?_) i (by omega)
    --> hi : t ≤ i✝;  i : ℤ;  a : i ≤ t;  b : t - 1 ≤ i  ⊢ w i = 0
    · simpa [h0] using hp i (by omega) a
    --> hi : t ≤ i✝;  i : ℤ;  a : t ≤ i;  b : t - 1 ≤ i - 1 → w (i - 1) = 0;  c : t - 1 ≤ i → w i = 0
    --> x✝ : t - 1 ≤ i + 1  ⊢ w (i + 1) = 0
    · simpa [App, lin, h0, b (by omega), c (by omega)] using hw i (by omega)
  --> h0 : ¬w t = 0
  · exact blk_of_grows he (u := fun i => w i / w t) (h _ (peak_rec hp h0) fun i a _ => (hw i a).div h0) (hs ▸ abs_nonneg _)
      fun i => (mul_div_cancel₀ _ h0).symm

theorem chain_glob (H : Hyp) (hx : Orb x) (he : Ori x e) (htn : t ≤ n) (hr : ∀ i, t ≤ i → i < n → Reg x i)
    (hw : ∀ i, t - 70 < i → App x w (w t) i) (hp : Peak w t) (hs : e t * w t = |w t|) : Chain x e w t n := by
  obtain ⟨m, m', a, c, h, h'⟩ : ∃ m m', (m ≤ n ∧ n ≤ m' ∧ m' ≤ m + 400) ∧ (∀ i, m < i → i < m' → ¬Crit x i) ∧
      Blk e w t m ∧ Blk e w t m' := by
    induction n, htn using Int.leInduction with
    --> hr : ∀ (i : ℤ), t ≤ i → i < t → Reg x i
    --> ⊢ ∃ m m', (m ≤ t ∧ t ≤ m' ∧ m' ≤ m + 400) ∧ (∀ (i : ℤ), m < i → i < m' → ¬Crit x i) ∧ Blk e w t m ∧ Blk e w t m'
    | base => exact ⟨t, t, by omega, by omega, .refl hs, .refl hs⟩
    | succ n hn ih =>
      --> hn : t ≤ n
      --> ih : (∀ (i : ℤ), t ≤ i → i < n → Reg x i) → ∃ m m', (m ≤ n ∧ n ≤ m' ∧ m' ≤ m + 400) ∧ (∀ (i : ℤ), m < i → i < m' → ¬Crit x i) ∧ Blk e w t m ∧ Blk e w t m'
      --> hr : ∀ (i : ℤ), t ≤ i → i < n + 1 → Reg x i  ⊢ ∃ m m', (m ≤ n + 1 ∧ n + 1 ≤ m' ∧ m' ≤ m + 400) ∧ …
      obtain ⟨m, m', a, c, h, h'⟩ := ih fun i a b => hr i a (by omega)
      --> m m' : ℤ;  a : m ≤ n ∧ n ≤ m' ∧ m' ≤ m + 400;  c : ∀ (i : ℤ), m < i → i < m' → ¬Crit x i
      --> h : Blk e w t m;  h' : Blk e w t m'
      obtain rfl | d := a.2.1.eq_or_lt
      --> a : m ≤ n ∧ n ≤ n ∧ n ≤ m + 400;  c : ∀ (i : ℤ), m < i → i < n → ¬Crit x i;  h' : Blk e w t n
      · obtain ⟨m', a, b, c, g⟩ := blk_step H hx he (hr n hn (by omega)) (fun i a => (hw i (by omega)).mono (h'.mono t le_rfl hn))
          (h'.rise hp).peak h'.pos
        --> a : n < m';  b : m' ≤ n + 400;  c : ∀ (i : ℤ), n < i → i < m' → ¬Crit x i;  g : Blk e w n m'
        exact ⟨n, m', by omega, c, h', h'.trans g⟩
      --> d : n < m'
      · exact ⟨m, m', by omega, c, h, h'⟩
  have f := h'.fine n htn a.2.1
  --> f : Fine e w t n
  obtain rfl | d := a.2.1.eq_or_lt
  --> a : m ≤ n ∧ n ≤ n ∧ n ≤ m + 400;  c : ∀ (i : ℤ), m < i → i < n → ¬Crit x i;  h' : Blk e w t n
  · exact ⟨f.1, f.2, fun _ => h'.rise hp, n, le_rfl, by omega, h'.rise hp⟩
  --> d : n < m'
  · exact ⟨f.1, f.2, fun hc => (a.1.eq_or_lt.resolve_right fun g => c n g d hc) ▸ h.rise hp, m, a.1, by omega, h.rise hp⟩

theorem _root_.Hen.chain_approx (H : Hyp) (hx : Orb x) (htn : t ≤ n) (hr : Run x e t n)
    (hw : ∀ i, t - 70 < i → i < n → |lin x w i| ≤ 6 / 5 * rho * (|w i| + |w t| / 8)) (hp : Peak w t)
    (hs : 0 ≤ e t * w t) : Chain x e w t n := by
  obtain ⟨e', he, e1⟩ := run_ext hr
  --> e' : ℤ → ℝ;  he : Ori x e';  e1 : ∀ (i : ℤ), t ≤ i → i ≤ n → e' i = e i
  obtain ⟨w', e2, h2⟩ := exists_sol x w n
  --> w' : ℤ → ℝ;  e2 : ∀ i ≤ n, w' i = w i;  h2 : ∀ (i : ℤ), n ≤ i → lin x w' i = 0
  have h : Chain x e' w' t n := by
    refine chain_glob H hx he htn hr.reg (fun i a => ?_) (fun i a b => ?_) ?_ <;> rw [e2 t htn]
    --> i : ℤ;  a : t - 70 < i  ⊢ App x w' (w t) i
    · obtain b | b := le_or_gt n i
      --> b : n ≤ i
      · exact .of (tang_of_close (h2 i b) (close_self _))
      --> b : i < n
      · rw [App, lin_congr e2 b, e2 i b.le]; /-> ⊢ |lin x w i| ≤ 6 / 5 * rho * (|w i| + |w t| / 8) -/ exact hw i a b
    --> i : ℤ;  a : t - 70 ≤ i;  b : i ≤ t  ⊢ |w' i| ≤ 101 / 100 * |w t|
    · exact e2 i (by omega) ▸ hp i a b
    --> ⊢ e' t * w t = |w t|
    · rw [e1 t le_rfl htn, unit_pos (hr.unit t) hs]
  have r {m} (c : m ≤ n) (h : Rise e' w' t m) : Rise e w t m :=
    ⟨h.le, e1 m h.le c ▸ e2 m c ▸ h.pos, fun i a b => e2 i (b.trans c) ▸ e2 m c ▸ h.peak i a b,
      fun i a b => e2 i (b.trans c) ▸ e2 m c ▸ h.mono i a b, fun i a b => e2 i (b.trans c) ▸ e2 m c ▸ h.decay i a b⟩
  refine ⟨h.phi.trans_eq (Finset.sum_congr rfl fun i a => ?_), fun δ a b => ?_, fun c => r le_rfl (h.crit c),
    h.late.imp fun m a => ⟨a.1, a.2.1, r a.1 a.2.2⟩⟩
  --> i : ℤ;  a : i ∈ Finset.Icc t n
  --> ⊢ (10 / 9) ^ i * (e' i * w' i - |w' i| / 4) = (10 / 9) ^ i * (e i * w i - |w i| / 4)
  · rw [Finset.mem_Icc] at a
    --> a : t ≤ i ∧ i ≤ n
    rw [e1 i a.1 a.2, e2 i a.2]
  --> δ : ℝ;  a : 0 ≤ δ;  b : ∀ (i : ℤ), t ≤ i → i < n → |w i| ≤ δ  ⊢ -(3 / 5 * δ) ≤ e n * w n
  · exact e1 n htn le_rfl ▸ e2 n le_rfl ▸ h.back δ a fun i c d => e2 i d.le ▸ b i c d

theorem _root_.Hen.chain (H : Hyp) (hx : Orb x) (htn : t ≤ n) (hr : Run x e t n) (hw : Tang x w (t - 70) n) (hp : Peak w t)
    (hs : 0 ≤ e t * w t) : Chain x e w t n :=
  chain_approx H hx htn hr (fun i a b => App.of (hw i a b)) hp hs

theorem reg_of (h : ¬Crit x i) : Reg x i := le_trans (by norm_num [r0]) (not_le.1 h).le

theorem crit_of (h : |tau x i| ≤ r0) : Crit x i := h.trans (by norm_num [r0])

theorem _root_.Hen.crit_gap (H : Hyp) (hx : Orb x) (hs : Crit x s) (ht : Crit x t) (hst : s < t) : s + 96 ≤ t := by
  obtain ⟨k, a, -, b, -⟩ := H.fold x s hx hs
  --> k : ℕ;  a : 96 ≤ k;  b : ∀ (i : ℤ), s < i → i < s + ↑k → ¬Crit x i
  exact not_lt.1 fun h => b t hst (by omega) ht

theorem exists_foldSol (H : Hyp) (hx : Orb x) (hc : Crit x t) (hy : ∀ i, |y i - x i| ≤ rho / 2) :
    ∃ v k u, FoldSol x y t k u v := by
  obtain ⟨k, a, b, c, h⟩ := H.fold x t hx hc
  --> k : ℕ;  a : 96 ≤ k;  b : k ≤ 400;  c : ∀ (i : ℤ), t < i → i < t + ↑k → ¬Crit x i
  obtain ⟨u, u0, u1, us⟩ := exists_u y t
  --> u : ℤ → ℝ;  u0 : u t = 0;  u1 : u (t + 1) = 1;  us : ∀ (i : ℤ), t < i → lin y u i = 0
  obtain ⟨d, g, v, v0, vk, vs, ve, -⟩ := h y u (fun i a _ => ⟨hy i, us i a⟩) u0 u1
  --> d : 1 ≤ alpha * |u (t + ↑k)|;  g : Grows (fun j => ori (side x) (t + 1) j * u (t + 1 + ↑j)) (k - 1)
  --> v : ℤ → ℝ;  v0 : v t = 1;  vk : v (t + ↑k) = 0;  vs : ∀ (i : ℤ), t < i → i < t + ↑k → lin y v i = 0
  --> ve : ∀ j ≤ k, |v (t + ↑j)| ≤ futEnv j
  exact ⟨v, k, u, a, b, c, hy, u0, u1, us, d, g, v0, vk, vs, ve⟩

theorem kick_spec (H : Hyp) (hx : Orb x) (hc : Crit x t) (w : ℤ → ℝ) :
    ∃ v k u, FoldSol x (along x w) t k u v ∧ kick x w t = w (t + 1) - w t * v (t + 1) := by
  obtain ⟨k, u, h⟩ := Classical.epsilon_spec (exists_foldSol H hx hc (along_close x w))
  --> k : ℕ;  u : ℤ → ℝ
  --> h : FoldSol x (along x w) t k u (Classical.epsilon fun y => ∃ k u, FoldSol x (along x w) t k u y)
  exact ⟨_, k, u, h, rfl⟩

theorem fold_fut (F : FoldSol x y t k u v) : Fut y t v :=
  have := F.ge
  ⟨F.v0, fun j a => F.env j (by omega), fun i a b => F.vsol i a (by omega)⟩

theorem fold_blk (F : FoldSol x y t k u v) (he : Ori x e) (hc : 0 ≤ e (t + 1) * c) : Blk e (fun i => c * u i) (t + 1) (t + k) := by
  have := F.ge
  --> this : 96 ≤ k
  rw [show t + k = t + 1 + (k - 1 : ℕ) by omega]
  --> ⊢ Blk e (fun i => c * u i) (t + 1) (t + 1 + ↑(k - 1))
  exact blk_of_grows he F.grows hc fun _ => rfl

/-- `w` solves the equation for ever after the fold, and its unstable component is `c`. -/
structure After (y v w : ℤ → ℝ) (t : ℤ) (c : ℝ) : Prop where
  sol : ∀ i, t < i → lin y w i = 0
  eq : c = w (t + 1) - w t * v (t + 1)

theorem After.decomp (A : After y v w t c) (F : FoldSol x y t k u v) : ∀ i, t ≤ i → i ≤ t + k → w i = w t * v i + c * u i :=
  sol_unique (w := fun i => w t * v i + c * u i) (fun i a _ => A.sol i a) (fun i a b => lin_comb _ _ (F.vsol i a b) (F.usol i a))
    (by simp [F.v0, F.u0]) (by simp [F.u1, A.eq])

theorem After.last (A : After y v w t c) (F : FoldSol x y t k u v) : w (t + k) = c * u (t + k) := by
  rw [A.decomp F _ (by omega) le_rfl, F.vk, mul_zero, zero_add]

theorem After.near (A : After y v w t c) (F : FoldSol x y t k u v) {j : ℕ} (h : j ≤ k) :
    |w (t + j) - c * u (t + j)| ≤ futEnv j * |w t| := by
  rw [A.decomp F _ (by omega) (by omega), add_sub_cancel_right, mul_comm]
  --> ⊢ |v (t + ↑j) * w t| ≤ futEnv j * |w t|
  exact abs_mul_le (F.env j h) le_rfl

theorem After.big (A : After y v w t c) (F : FoldSol x y t k u v) : |c| ≤ alpha * |w (t + k)| := by
  rw [A.last F, abs_mul, mul_left_comm]
  --> ⊢ |c| ≤ |c| * (alpha * |u (t + ↑k)|)
  exact le_mul_of_one_le_right (abs_nonneg c) F.big

theorem After.decay (A : After y v w t c) (F : FoldSol x y t k u v) {j : ℕ} (h : j ≤ k) :
    |w (t + j)| ≤ futEnv j * |w t| + (99 / 100) ^ (t + k - (t + j)) * |w (t + k)| := by
  obtain ⟨s, a, b⟩ := exists_unit c
  --> s : ℝ;  a : |s| = 1;  b : s * c = |c|
  obtain ⟨e, he, rfl⟩ := exists_ori x (t + 1) a
  --> e : ℤ → ℝ;  he : Ori x e;  a : |e (t + 1)| = 1;  b : e (t + 1) * c = |c|
  rw [← sub_add_cancel (w (t + j)) (c * u (t + j)), A.last F]
  --> ⊢ |w (t + ↑j) - c * u (t + ↑j) + c * u (t + ↑j)| ≤ futEnv j * |w t| + (99 / 100) ^ (t + ↑k - (t + ↑j)) * |c * u (t + ↑k)|
  refine (abs_add_le _ _).trans (add_le_add (A.near F h) ?_)
  --> ⊢ |c * u (t + ↑j)| ≤ (99 / 100) ^ (t + ↑k - (t + ↑j)) * |c * u (t + ↑k)|
  obtain rfl | h0 := j.eq_zero_or_pos
  --> h : 0 ≤ k  ⊢ |c * u (t + ↑0)| ≤ (99 / 100) ^ (t + ↑k - (t + ↑0)) * |c * u (t + ↑k)|
  · rw [Nat.cast_zero, add_zero, F.u0, mul_zero, abs_zero]; /-> ⊢ 0 ≤ (99 / 100) ^ (t + ↑k - t) * |c * u (t + ↑k)| -/ positivity
  --> h0 : j > 0
  · exact (fold_blk F he (b ▸ abs_nonneg c)).decay _ (by omega) (by omega)

theorem After.decay' (A : After y v w t c) (F : FoldSol x y t k u v) {j : ℕ} (r : ℕ) (h : j + r ≤ k) (h1 : futEnv j ≤ T)
    (h2 : |w t| ≤ δ) : |w (t + j)| ≤ T * δ + (99 / 100) ^ r * |w (t + k)| :=
  (A.decay F (by omega)).trans (add_le_add (mul_le_mul h1 h2 (abs_nonneg _) ((futEnv_nonneg j).trans h1))
    (mul_le_mul_of_nonneg_right ((th_anti (by omega)).trans_eq (zpow_natCast _ r)) (abs_nonneg _)))

theorem After.chain (A : After y v w t c) (F : FoldSol x y t k u v) (H : Hyp) (hx : Orb x) (he : Ori x e) (htn : t < n)
    (hr : ∀ i, t < i → i < n → Reg x i) (hc : 0 ≤ e (t + 1) * c) (h0 : |w t| ≤ 2 ^ 35 * |w (t + k)|) : FoldChain x e w t n |c| := by
  have k1 := F.ge
  --> k1 : 96 ≤ k
  have k2 := F.le
  --> k2 : k ≤ 400
  have B := fold_blk F he hc
  --> B : Blk e (fun i => c * u i) (t + 1) (t + ↑k)
  have hp : Peak w (t + k) := by
    intro i a b
    --> i : ℤ;  a : t + ↑k - 70 ≤ i;  b : i ≤ t + ↑k  ⊢ |w i| ≤ 101 / 100 * |w (t + ↑k)|
    obtain ⟨j, rfl⟩ := Int.le.dest (show t ≤ i by omega)
    --> j : ℕ;  a : t + ↑k - 70 ≤ t + ↑j;  b : t + ↑j ≤ t + ↑k  ⊢ |w (t + ↑j)| ≤ 101 / 100 * |w (t + ↑k)|
    have := abs_nonneg (w (t + k))
    --> this : 0 ≤ |w (t + ↑k)|
    obtain h | h := le_total 30 j
    --> h : 30 ≤ j
    · linarith only [this, A.decay' F 0 (by omega) (futEnv_le_pow (by omega) h) h0]
    --> h : j ≤ 30
    · linarith only [this, A.decay' F 66 (by omega) (futEnv_le_pow (k := 26) (j := j) (by omega) (by omega)) h0]
  have C (h : t + k ≤ n) : Chain x e w (t + k) n := chain_glob H hx he h (fun i a => hr i (by omega))
    (fun i a => .of (tang_of_close (A.sol i (by omega)) (F.close i))) hp (A.last F ▸ B.pos)
  have r {m} (h : Rise e w (t + k) m) : FoldRise e w t m |c| := by
    have := h.le
    --> this : t + ↑k ≤ m
    refine ⟨by omega, h.pos, h.peak, (A.big F).trans (mul_le_mul_of_nonneg_left (h.mono _ le_rfl this) (by norm_num [alpha])),
      fun j a => ?_⟩
    --> j : ℕ;  a : t + ↑j ≤ m  ⊢ |w (t + ↑j)| ≤ futEnv j * |w t| + (99 / 100) ^ (m - (t + ↑j)) * |w m|
    obtain b | b := le_total j k
    --> b : j ≤ k
    · exact (A.decay F b).trans (add_le_add le_rfl (th_trans (h.decay _ le_rfl this)))
    --> b : k ≤ j
    · exact le_add_of_nonneg_of_le (mul_nonneg (futEnv_nonneg j) (abs_nonneg _)) (h.decay _ (by omega) a)
  refine ⟨fun δ hb => ?_, fun h => r ((C (not_lt.1 fun g => F.free n htn g h)).crit h),
    fun h => (C (by omega)).late.imp fun m a => ⟨a.1, a.2.1, r a.2.2⟩⟩
  --> δ : ℝ;  hb : ∀ (i : ℤ), t ≤ i → i < n → |w i| ≤ δ  ⊢ -(9 / 10 * δ) ≤ e n * w n
  have h1 := hb t le_rfl htn
  --> h1 : |w t| ≤ δ
  have hδ := (abs_nonneg _).trans h1
  --> hδ : 0 ≤ δ
  obtain h | h := le_total (t + k) n
  --> h : t + ↑k ≤ n
  · linarith only [hδ, (C h).back δ hδ fun i a => hb i (by omega)]
  --> h : n ≤ t + ↑k
  have N {j : ℕ} {T} (a : j ≤ k) (b : futEnv j ≤ T) :=
    (A.near F a).trans (mul_le_mul b h1 (abs_nonneg _) ((futEnv_nonneg j).trans b))
  --> N : ∀ {j : ℕ} {T : ℝ}, j ≤ k → futEnv j ≤ T → |w (t + ↑j) - c * u (t + ↑j)| ≤ T * δ
  have f := (B.fine n htn h).2
  --> f : ∀ (δ : ℝ), 0 ≤ δ → (∀ (i : ℤ), t + 1 ≤ i → i < n → |(fun i => c * u i) i| ≤ δ) → -(3 / 5 * δ) ≤ e n * (fun i => c * u i) n
  obtain ⟨j, rfl⟩ := Int.le.dest htn.le
  --> j : ℕ;  htn : t < t + ↑j;  hr : ∀ (i : ℤ), t < i → i < t + ↑j → Reg x i
  --> C : t + ↑k ≤ t + ↑j → Chain x e w (t + ↑k) (t + ↑j);  hb : ∀ (i : ℤ), t ≤ i → i < t + ↑j → |w i| ≤ δ
  --> h : t + ↑j ≤ t + ↑k
  --> f : ∀ (δ : ℝ), 0 ≤ δ → (∀ (i : ℤ), t + 1 ≤ i → i < t + ↑j → |(fun i => c * u i) i| ≤ δ) → -(3 / 5 * δ) ≤ e (t + ↑j) * (fun i => c * u i) (t + ↑j)
  --> ⊢ -(9 / 10 * δ) ≤ e (t + ↑j) * w (t + ↑j)
  have N' {T} (b : futEnv j ≤ T) := (abs_le.1 (abs_mul_le (he.unit (t + j)).le (N (by omega) b))).1
  --> N' : ∀ {T : ℝ}, futEnv j ≤ T → -(1 * (T * δ)) ≤ e (t + ↑j) * (w (t + ↑j) - c * u (t + ↑j))
  obtain g | g := le_or_gt 2 j
  --> g : 2 ≤ j
  · refine le_trans ?_ (le_sub_iff_add_le.1 ((N' (futEnv_two g)).trans_eq (mul_sub _ _ _)))
    --> ⊢ -(9 / 10 * δ) ≤ -(1 * (11 / 100 * δ)) + e (t + ↑j) * (c * u (t + ↑j))
    have := f (32 / 25 * δ) (by positivity) fun i a b => by
      --> i : ℤ;  a : t + 1 ≤ i;  b : i < t + ↑j  ⊢ |(fun i => c * u i) i| ≤ 32 / 25 * δ
      obtain ⟨l, rfl⟩ := Int.le.dest (show t ≤ i by omega)
      --> l : ℕ;  a : t + 1 ≤ t + ↑l;  b : t + ↑l < t + ↑j  ⊢ |(fun i => c * u i) (t + ↑l)| ≤ 32 / 25 * δ
      have := (abs_le.1 ((abs_abs_sub_abs_le _ _).trans (N (j := l) (by omega) (futEnv_one (by omega))))).1
      --> this : -(7 / 25 * δ) ≤ |w (t + ↑l)| - |c * u (t + ↑l)|
      linarith only [this, hb (t + l) (by omega) b]
    --> this : -(3 / 5 * (32 / 25 * δ)) ≤ e (t + ↑j) * (fun i => c * u i) (t + ↑j)
    linarith only [this, hδ]
  --> g : j < 2
  · linarith only [N' (futEnv_one (by omega)), f 0 le_rfl (by omega), hδ]

theorem After.chain' (A : After y v w t c) (F : FoldSol x y t k u v) (H : Hyp) (hx : Orb x) (he : Ori x e) (htn : t < n)
    (hr : ∀ i, t < i → i < n → Reg x i) (hc : eta / 4 * |w t| ≤ e (t + 1) * c) : FoldChain x e w t n |c| := by
  have h := A.big F
  --> h : |c| ≤ alpha * |w (t + ↑k)|
  unfold eta alpha at *
  --> hc : 1 / 2 ^ 86 / 4 * |w t| ≤ e (t + 1) * c;  h : |c| ≤ 1 / 2 ^ 53 * |w (t + ↑k)|
  have h0 : 0 ≤ e (t + 1) * c := le_trans (by positivity) hc
  exact A.chain F H hx he htn hr h0 (by linarith only [h, hc, unit_pos (he.unit _) h0])

theorem exists_after (H : Hyp) (hx : Orb x) (hc : Crit x t) (htn : t < n) (hw : Tang x w t n) :
    ∃ y v k u w', FoldSol x y t k u v ∧ After y v w' t (kick x w t) ∧ ∀ i ≤ n, w' i = w i := by
  obtain ⟨v, k, u, F, h⟩ := kick_spec H hx hc w
  --> v : ℤ → ℝ;  k : ℕ;  u : ℤ → ℝ;  F : FoldSol x (along x w) t k u v
  --> h : kick x w t = w (t + 1) - w t * v (t + 1)
  obtain ⟨w', a, b⟩ := sol_ext (along_sol hw)
  --> w' : ℤ → ℝ;  a : ∀ i ≤ n, w' i = w i;  b : ∀ (i : ℤ), t < i → lin (along x w) w' i = 0
  exact ⟨_, v, k, u, w', F, ⟨b, by rw [h, a _ htn, a _ htn.le]⟩, a⟩

theorem _root_.Hen.fold_chain (H : Hyp) (hx : Orb x) (hc : Crit x t) (htn : t < n) (hr : Run x e (t + 1) n) (hw : Tang x w t n)
    (hU : eta / 4 * |w t| ≤ e (t + 1) * kick x w t) (hU' : c ≤ e (t + 1) * kick x w t) : FoldChain x e w t n c := by
  obtain ⟨e', he, e1⟩ := run_ext hr
  --> e' : ℤ → ℝ;  he : Ori x e';  e1 : ∀ (i : ℤ), t + 1 ≤ i → i ≤ n → e' i = e i
  obtain ⟨y, v, k, u, w', F, A, e2⟩ := exists_after H hx hc htn hw
  --> y v : ℤ → ℝ;  k : ℕ;  u w' : ℤ → ℝ;  F : FoldSol x y t k u v;  A : After y v w' t (kick x w t)
  --> e2 : ∀ i ≤ n, w' i = w i
  have h := A.chain' F H hx he htn hr.reg (by rwa [e1 _ le_rfl htn, e2 _ htn.le])
  --> h : FoldChain x e' w' t n |kick x w t|
  have g := hU'.trans ((le_abs_self _).trans_eq (unit_abs (hr.unit _) _))
  --> g : c ≤ |kick x w t|
  have r {m} (d : m ≤ n) (h : FoldRise e' w' t m |kick x w t|) : FoldRise e w t m c :=
    have := h.le
    ⟨h.le, e1 m (by omega) d ▸ e2 m d ▸ h.pos, fun i a b => e2 i (b.trans d) ▸ e2 m d ▸ h.peak i a b, e2 m d ▸ g.trans h.big,
      fun j b => e2 _ (b.trans d) ▸ e2 m d ▸ e2 t htn.le ▸ h.decay j b⟩
  exact ⟨fun δ b => e1 n htn le_rfl ▸ e2 n le_rfl ▸ h.back δ fun i c d => e2 i d.le ▸ b i c d, fun c => r le_rfl (h.crit c),
    fun c => (h.late c).imp fun m a => ⟨a.1, a.2.1, r a.1 a.2.2⟩⟩

omit [Cut] in
theorem tangent_kick (hv : Fut x t v) (hw : ∀ i, t - 70 < i → lin x w i = 0) (hp : Peak w t) :
    |w (t + 1) - w t * v (t + 1) + TT x t * w t| ≤ eta / 32 * |w t| := by
  have h := hw t (by omega)
  --> h : lin x w t = 0
  rw [lin] at h
  --> h : w (t + 1) + 12 / 5 * x t * w t - 2 / 5 * w (t - 1) = 0
  by_cases h0 : w t = 0
  --> h0 : w t = 0
  · have : w (t - 1) = 0 := by simpa [h0] using hp (t - 1) (by omega) (by omega)
    simpa [h0, this] using h
  --> h0 : ¬w t = 0
  have D := defect_of (peak_past hp h0 fun i a _ => hw i a) hv
  --> D : Defect x t (v (t + 1) + 12 / 5 * x t - 2 / 5 * (w (t - 1) / w t))
  convert abs_mul_le (D.unique D.hasT) (le_refl |w t|) using 2
  --> ⊢ … = (TT x t - (v (t + 1) + 12 / 5 * x t - 2 / 5 * (w (t - 1) / w t))) * w t
  linear_combination h - 2 / 5 * div_mul_cancel₀ (w (t - 1)) h0

theorem _root_.Hen.fold_tangent (H : Hyp) (hx : Orb x) (hc : Crit x t) (htn : t < n) (hr : Run x e (t + 1) n)
    (hw : ∀ i, t - 70 < i → lin x w i = 0) (hp : Peak w t) (hs : 0 ≤ e t * w t) (he : e (t + 1) = -sgn b * e t)
    (hT : eta ≤ sgn b * TT x t) : FoldChain x e w t n ((sgn b * TT x t - eta / 32) * |w t|) := by
  obtain ⟨v, k, u, F, h⟩ := kick_spec H hx hc w
  --> v : ℤ → ℝ;  k : ℕ;  u : ℤ → ℝ;  F : FoldSol x (along x w) t k u v
  --> h : kick x w t = w (t + 1) - w t * v (t + 1)
  have f := fold_fut F
  --> f : Fut (along x w) t v
  have g := tangent_kick ⟨f.1, f.2.1, fun i a b => by rw [lin, ← along_eq (hw i (by omega))]; exact f.2.2 i a b⟩ hw hp
  --> g : |w (t + 1) - w t * v (t + 1) + TT x t * w t| ≤ eta / 32 * |w t|
  have g := (abs_le.1 (abs_mul_le (hr.unit (t + 1)).le g)).1
  --> g : -(1 * (eta / 32 * |w t|)) ≤ e (t + 1) * (w (t + 1) - w t * v (t + 1) + TT x t * w t)
  have : (sgn b * TT x t - eta / 32) * |w t| ≤ e (t + 1) * kick x w t := by
    rw [h]
    --> ⊢ (sgn b * TT x t - eta / 32) * |w t| ≤ e (t + 1) * (w (t + 1) - w t * v (t + 1))
    linear_combination g + TT x t * w t * he - sgn b * TT x t * unit_pos (hr.unit t) hs
  exact fold_chain H hx hc htn hr (Sol.tang fun i a _ => hw i (by omega))
    ((mul_le_mul_of_nonneg_right (by linarith only [hT, eta_eq]) (abs_nonneg _)).trans this) this

theorem _root_.Hen.fold_noise (H : Hyp) (hx : Orb x) (hc : Crit x t) (htn : t < n) (hr : Run x e (t + 1) n) (hw : Tang x w t n)
    (h0 : w t = 0) (hs : 0 ≤ e (t + 1) * w (t + 1)) : FoldChain x e w t n |w (t + 1)| := by
  have : kick x w t = w (t + 1) := by simp [kick, h0]
  exact fold_chain H hx hc htn hr hw (by simpa [this, h0] using hs) (by rw [this, unit_pos (hr.unit _) hs])

theorem _root_.Hen.kick_sub_le (H : Hyp) (hx : Orb x) (hc : Crit x t) (w : ℤ → ℝ) : |kick x w t - w (t + 1)| ≤ 7 / 25 * |w t| := by
  obtain ⟨v, k, u, F, h⟩ := kick_spec H hx hc w
  --> v : ℤ → ℝ;  k : ℕ;  u : ℤ → ℝ;  F : FoldSol x (along x w) t k u v
  --> h : kick x w t = w (t + 1) - w t * v (t + 1)
  rw [h, sub_sub_cancel_left, abs_neg, mul_comm]
  --> ⊢ |v (t + 1) * w t| ≤ 7 / 25 * |w t|
  exact abs_mul_le ((fold_fut F).2.1 1 (by omega)) le_rfl

theorem fold_le (F : FoldSol x y t k u v) (htn : t < n) (hn : Crit x n ∨ t + 400 ≤ n) : t + k ≤ n :=
  hn.elim (fun h => not_lt.1 fun g => F.free n htn g h) (by have := F.le; /-> this : k ≤ 400  ⊢ t + 400 ≤ n → t + ↑k ≤ n -/ omega)

theorem _root_.Hen.kick_le (H : Hyp) (hx : Orb x) (hc : Crit x t) (htn : t < n) (hn : Crit x n ∨ t + 400 ≤ n)
    (hw : ∀ m ≤ n, (∀ i, t < i → i < m → ¬Crit x i) → Tang x w t m) (hb : ∀ i, t < i → i ≤ n → |w i| ≤ δ) :
    |kick x w t| ≤ alpha * δ := by
  obtain ⟨v, k, u, F, h⟩ := kick_spec H hx hc w
  --> v : ℤ → ℝ;  k : ℕ;  u : ℤ → ℝ;  F : FoldSol x (along x w) t k u v
  --> h : kick x w t = w (t + 1) - w t * v (t + 1)
  have h1 := fold_le F htn hn
  --> h1 : t + ↑k ≤ n
  have := F.ge
  --> this : 96 ≤ k
  obtain ⟨w', a, b⟩ := sol_ext (along_sol (hw _ h1 F.free))
  --> w' : ℤ → ℝ;  a : ∀ i ≤ t + ↑k, w' i = w i;  b : ∀ (i : ℤ), t < i → lin (along x w) w' i = 0
  refine (After.big ⟨b, by rw [h, a _ (by omega), a _ (by omega)]⟩ F).trans ?_
  --> ⊢ alpha * |w' (t + ↑k)| ≤ alpha * δ
  exact mul_le_mul_of_nonneg_left (a _ le_rfl ▸ hb _ (by omega) h1) (by norm_num [alpha])

omit [Cut] in
theorem rise_lt (h : Rise e w t m) (a : t < m) (hδ : 0 < δ) (b : δ ≤ |w t|) : δ < |w m| := by
  have := (h.decay t le_rfl h.le).trans (mul_le_mul_of_nonneg_right (th_anti (m := 1) (by omega)) (abs_nonneg _))
  --> this : |w t| ≤ (99 / 100) ^ 1 * |w m|
  linarith only [this, hδ, b]

theorem _root_.Hen.no_reversal (H : Hyp) (hx : Orb x) (hs : s ≤ t - 70 ∨ s < t ∧ Crit x s) (htn : t < n) (hr : Run x e t n)
    (hw : Tang x w s n) (hδ : 0 < δ) (ht : δ ≤ e t * w t) (hb : ∀ i, s ≤ i → i < n → |w i| ≤ δ) :
    -δ < e n * w n ∧ (Crit x n ∨ t + 400 ≤ n → δ < e n * w n) := by
  have h1 := ht.trans ((le_abs_self _).trans_eq (unit_abs (hr.unit t) _))
  --> h1 : δ ≤ |w t|
  by_cases h : s ≤ t - 70
  --> h : s ≤ t - 70
  · have C := chain H hx htn.le hr (fun i a => hw i (by omega)) (fun i a b => by linarith only [hb i (by omega) (by omega), h1, hδ])
      (hδ.le.trans ht)
    --> C : Chain x e w t n
    refine ⟨by linarith only [hδ, C.back δ hδ.le fun i a => hb i (by omega)], fun g => ?_⟩
    --> g : Crit x n ∨ t + 400 ≤ n  ⊢ δ < e n * w n
    obtain ⟨m, a, b, r⟩ : ∃ m, t < m ∧ m ≤ n ∧ Rise e w t m :=
      g.elim (fun g => ⟨n, htn, le_rfl, C.crit g⟩) fun g => C.late.imp fun m a => ⟨by omega, a.1, a.2.2⟩
    have := rise_lt r a hδ h1
    --> this : δ < |w m|
    obtain rfl : m = n := b.eq_or_lt.resolve_right fun c => (hb m (by omega) c).not_gt this
    --> ⊢ δ < e m * w m
    rwa [r.pos]
  --> h : ¬s ≤ t - 70
  obtain ⟨hst, hc⟩ := hs.resolve_left h
  --> hst : s < t;  hc : Crit x s
  obtain ⟨e', he, e1⟩ := run_ext hr
  --> e' : ℤ → ℝ;  he : Ori x e';  e1 : ∀ (i : ℤ), t ≤ i → i ≤ n → e' i = e i
  obtain ⟨y, v, k, u, w', F, A, e2⟩ := exists_after H hx hc (hst.trans htn) hw
  --> y v : ℤ → ℝ;  k : ℕ;  u w' : ℤ → ℝ;  F : FoldSol x y s k u v;  A : After y v w' s (kick x w s)
  --> e2 : ∀ i ≤ n, w' i = w i
  replace hb (i) (a : s ≤ i) (b : i < n) : |w' i| ≤ δ := e2 i b.le ▸ hb i a b
  rw [← e2 t htn.le] at ht h1
  --> h1 : δ ≤ |w' t|;  ht : δ ≤ e t * w' t
  rw [← e1 t le_rfl htn.le] at ht
  --> ht : δ ≤ e' t * w' t
  rw [← e2 n le_rfl, ← e1 n htn.le le_rfl]
  --> ⊢ -δ < e' n * w' n ∧ (Crit x n ∨ t + 400 ≤ n → δ < e' n * w' n)
  have k1 := F.ge
  --> k1 : 96 ≤ k
  have h2 := hb s le_rfl (by omega)
  --> h2 : |w' s| ≤ δ
  have h3 : δ < |w' (s + k)| := by
    obtain ⟨j, rfl⟩ := Int.le.dest hst.le
    --> j : ℕ;  hs : s ≤ s + ↑j - 70 ∨ s < s + ↑j ∧ Crit x s;  htn : s + ↑j < n;  hr : Run x e (s + ↑j) n
    --> h : ¬s ≤ s + ↑j - 70;  hst : s < s + ↑j;  e1 : ∀ (i : ℤ), s + ↑j ≤ i → i ≤ n → e' i = e i
    --> h1 : δ ≤ |w' (s + ↑j)|;  ht : δ ≤ e' (s + ↑j) * w' (s + ↑j)
    obtain g | g := le_total 2 j
    --> g : 2 ≤ j
    · linarith only [hδ, h1, A.decay' F 27 (by omega) (futEnv_two g) h2]
    --> g : j ≤ 2
    · linarith only [hδ, h1, A.decay' F 40 (by omega) (futEnv_one (j := j) (by omega)) h2]
  have C {e m} (he : Ori x e) (a : s < m) (b : m ≤ n) (c) := A.chain F H hx he a
    (fun i c d => (le_total t i).elim (fun f => hr.reg i f (by omega)) fun f => reg_of (F.free i c (by omega))) c
    (by linarith only [h2, h3, hδ])
  --> C : ∀ {e : ℤ → ℝ} {m : ℤ}, Ori x e → s < m → m ≤ n → 0 ≤ e (s + 1) * kick x w s → FoldChain x e w' s m |kick x w s|
  obtain g | g := le_total 0 (e' (s + 1) * kick x w s)
  --> g : 0 ≤ e' (s + 1) * kick x w s
  · refine ⟨by linarith only [hδ, (C he (by omega) le_rfl g).back δ hb], fun f => ?_⟩
    --> f : Crit x n ∨ t + 400 ≤ n  ⊢ δ < e' n * w' n
    obtain rfl := (fold_le F (n := n) (by omega) (f.imp id (by omega))).eq_or_lt.resolve_right fun c => (hb _ (by omega) c).not_gt h3
    --> htn : t < s + ↑k;  hr : Run x e t (s + ↑k);  hw : Tang x w s (s + ↑k)
    --> e1 : ∀ (i : ℤ), t ≤ i → i ≤ s + ↑k → e' i = e i;  e2 : ∀ i ≤ s + ↑k, w' i = w i
    --> hb : ∀ (i : ℤ), s ≤ i → i < s + ↑k → |w' i| ≤ δ
    --> C : ∀ {e : ℤ → ℝ} {m : ℤ}, Ori x e → s < m → m ≤ s + ↑k → …;  f : Crit x (s + ↑k) ∨ t + 400 ≤ s + ↑k
    --> ⊢ δ < e' (s + ↑k) * w' (s + ↑k)
    exact h3.trans_eq (A.last F ▸ (fold_blk F he g).pos.symm)
  --> g : e' (s + 1) * kick x w s ≤ 0
  · exfalso
    --> ⊢ False
    linarith only [hδ, ht, (C he.neg hst htn.le (by linarith only [g])).back δ fun i a b => hb i a (by omega)]

/-- The solution that vanishes at the fold. -/
theorem u_rise (H : Hyp) (hx : Orb x) (hc : Crit x t) (hn : Crit x n) (htn : t < n) (hr : ∀ i, t < i → i < n → Reg x i)
    (he : Ori x e) (e1 : e (t + 1) = 1) (hy : ∀ i, |y i - x i| ≤ rho / 2)
    (hu : u t = 0 ∧ u (t + 1) = 1 ∧ ∀ i, t < i → lin y u i = 0) : FoldRise e u t n |1| := by
  obtain ⟨v, k, _, F⟩ := exists_foldSol H hx hc hy
  --> v : ℤ → ℝ;  k : ℕ;  F : FoldSol x y t k w✝ v
  exact (After.chain' ⟨hu.2.2, by simp [hu.1, hu.2.1]⟩ F H hx he htn hr (by simp [hu.1, e1])).crit hn

theorem past96 (H : Hyp) (hx : Orb x) (hs : ∃ s < t, Crit x s) (ht : Crit x t) (y : ℤ → ℝ) :
    ∃ p : ℤ → ℝ, Rec p t ∧ (∀ i, t - 96 < i → |y i - x i| ≤ rho / 2 → lin y p i = 0) ∧ ∀ i, t - 96 ≤ i → i ≤ t → |p i| ≤ 1 := by
  obtain ⟨s, ⟨a, hs⟩, b⟩ := Int.exists_greatest_of_bdd ⟨t, fun _ h => h.1.le⟩ hs
  --> s : ℤ;  b : ∀ (z : ℤ), z < t ∧ Crit x z → z ≤ s;  a : s < t;  hs : Crit x s
  obtain ⟨e, he, e1⟩ := exists_ori x (s + 1) abs_one
  --> e : ℤ → ℝ;  he : Ori x e;  e1 : e (s + 1) = 1
  obtain ⟨u, hu⟩ := exists_u (fun i => if |y i - x i| ≤ rho / 2 then y i else x i) s
  --> u : ℤ → ℝ
  --> hu : u s = 0 ∧ u (s + 1) = 1 ∧ ∀ (i : ℤ), s < i → lin (fun i => if |y i - x i| ≤ rho / 2 then y i else x i) u i = 0
  have r := u_rise H hx hs ht a (fun i c d => reg_of fun f => (b i ⟨d, f⟩).not_gt c) he e1
    (fun i => by split_ifs with h; exacts [h, close_self _]) hu
  --> r : FoldRise e u s t |1|
  have h0 : u t ≠ 0 := fun h => absurd r.big (by simp [h])
  have := r.le
  --> this : s + 96 ≤ t
  have h (i) (a : t - 96 ≤ i) (b : i ≤ t) : |u i / u t| ≤ 1 := by
    obtain ⟨j, rfl⟩ := Int.le.dest (show s ≤ i by omega)
    --> j : ℕ;  a : t - 96 ≤ s + ↑j;  b : s + ↑j ≤ t  ⊢ |u (s + ↑j) / u t| ≤ 1
    rw [abs_div, div_le_one (abs_pos.2 h0)]
    --> ⊢ |u (s + ↑j)| ≤ |u t|
    exact le_trans (by simpa [hu.1] using r.decay j b) (th_le b _)
  refine ⟨fun i => u i / u t, peak_rec r.peak h0, fun i a b => ?_, h⟩
  --> i : ℤ;  a : t - 96 < i;  b : |y i - x i| ≤ rho / 2  ⊢ lin y (fun i => u i / u t) i = 0
  have := hu.2.2 i (by omega)
  --> this : lin (fun i => if |y i - x i| ≤ rho / 2 then y i else x i) u i = 0
  rw [lin, if_pos b] at this
  --> this : u (i + 1) + 12 / 5 * y i * u i - 2 / 5 * u (i - 1) = 0
  rw [lin_div, lin, this, zero_div]

theorem hasT_of (H : Hyp) (hx : Orb x) (ht : Crit x t) (hp : Past x t p) : HasT x t := by
  obtain ⟨v, k, _, F⟩ := exists_foldSol H hx ht fun i => close_self (x i)
  --> v : ℤ → ℝ;  k : ℕ;  F : FoldSol x x t k w✝ v
  exact (defect_of hp (fold_fut F)).hasT

theorem _root_.Hen.hasT_of_near (H : Hyp) (hx : Orb x) (hs : Crit x s) (ht : Crit x t) (hst : s < t) (hx' : Orb x') (ht' : Crit x' t)
    (hd : ∀ i, t - 70 < i → i < t → |x' i - x i| ≤ rho / 2) : HasT x' t := by
  obtain ⟨p, a, b, -⟩ := past96 H hx ⟨s, hst, hs⟩ ht x'
  --> p : ℤ → ℝ;  a : Rec p t;  b : ∀ (i : ℤ), t - 96 < i → |x' i - x i| ≤ rho / 2 → lin x' p i = 0
  exact hasT_of H hx' ht' ⟨a, fun i c d => b i (by omega) (hd i c d)⟩

theorem _root_.Hen.hasT_of_crit (H : Hyp) (hx : Orb x) (hs : Crit x s) (ht : Crit x t) (hst : s < t) : HasT x t :=
  hasT_of_near H hx hs ht hst hx ht fun _ _ _ => close_self _

theorem _root_.Hen.hasT_of_peak (H : Hyp) (hx : Orb x) (ht : Crit x t) (hw : Sol x w (t - 70) t) (hp : Peak w t) (h0 : w t ≠ 0) :
    HasT x t := hasT_of H hx ht (peak_past hp h0 hw)

theorem _root_.Hen.HasT.of_past (h : HasT x t) (H : Hyp) (hx' : Orb x') (ht : Crit x' t) (he : ∀ i, t - 70 < i → i < t → x' i = x i) :
    HasT x' t := by
  obtain ⟨p, a, -⟩ := h
  --> p : ℤ → ℝ;  a : Past x t p
  exact hasT_of H hx' ht ⟨a.1, fun i c d => by rw [lin, he i c d]; /-> i : ℤ;  c : t - 70 < i;  d : i < t  ⊢ p (i + 1) + 12 / 5 * x i * p i - 2 / 5 * p (i - 1) = 0 -/ exact a.2 i c d⟩

theorem _root_.Hen.Peak.thin (hp : Peak w t) (H : Hyp) (hx : Orb x) (ht : Crit x t) (hw : Tang x w (t - 70) t) : Thin w t := by
  intro j hj
  --> j : ℕ;  hj : j ≤ 70  ⊢ |w (t - ↑j)| ≤ pastEnv j * |w t|
  have h := hp (t - j) (by omega) (by omega)
  --> h : |w (t - ↑j)| ≤ 101 / 100 * |w t|
  by_cases h0 : w t = 0
  --> h0 : w t = 0
  · simpa [h0] using h
  --> h0 : ¬w t = 0
  by_cases h4 : j ≤ 4
  --> h4 : j ≤ 4
  · have := H.slope x t hx ht _ (peak_rec hp h0) (fun i a b => (App.of (hw i a b)).div h0) j h4
    --> this : |w (t - ↑j) / w t| ≤ pastEnv j
    rwa [abs_div, div_le_iff₀ (abs_pos.2 h0)] at this
  --> h4 : ¬j ≤ 4
  · rwa [pastEnv, if_neg (by omega), if_neg (by omega), if_neg h4]

theorem _root_.Hen.atFold_of (H : Hyp) (hx : Orb x) (ht : Crit x t) (hT : HasT x t)
    (hr : ∀ i, t - 96 < i → i < t + 96 → res x i = 0 ∨ Crit x i) : AtFold x t := by
  refine ⟨hx, ht, hT, fun i a b c => (hr i a b).resolve_right fun h => ?_⟩
  --> i : ℤ;  a : t - 96 < i;  b : i < t + 96;  c : i ≠ t;  h : Crit x i  ⊢ False
  have := crit_gap H hx h ht
  --> this : i < t → i + 96 ≤ t
  have := crit_gap H hx ht h
  --> this : t < i → t + 96 ≤ i
  omega

theorem _root_.Hen.tau_near (H : Hyp) (hx : Orb x) (hx' : Orb x') (hc : Crit x t ∨ Crit x' t)
    (hd : ∀ i, t - 70 ≤ i → i ≤ t → |x' i - x i| ≤ rho) : tau x' t - tau x t = x' t - x t := by
  refine (H.near x x' t hx hx' fun j a => hd _ (by omega) (by omega)).resolve_right ?_
  --> ⊢ ¬(2 * r0 < tau x t ∧ 2 * r0 < tau x' t ∨ tau x t < -(2 * r0) ∧ tau x' t < -(2 * r0))
  obtain h | h := hc <;> simp [(abs_le.1 h).1.not_gt, (abs_le.1 h).2.not_gt]

end Hen.Lin
end

section -- H.LinTT
/-! Comparing two orbits at a fold (THEORY.md §2.4, 2.7, 2.8).  Owner: helper1. -/

namespace Hen.Lin

variable {x x' y u v w p q : ℤ → ℝ} {s t n i : ℤ} {B G : ℝ}

noncomputable def mid (x x' : ℤ → ℝ) (i : ℤ) : ℝ := (x i + x' i) / 2

theorem lin_mid (x x' : ℤ → ℝ) (i : ℤ) : lin (mid x x') (fun j => x' j - x j) i = res x' i - res x i := by
  unfold lin res mid; /-> ⊢ (fun j => x' j - x j) (i + 1) + 12 / 5 * ((x i + x' i) / 2) * (fun j => x' j - x j) i - 2 / 5 * (fun j => x' j - x j) (i - 1) = x' (i + 1) - (1 - 6 / 5 * x' i ^ 2 + 2 / 5 * x' (i - 1)) - (x (i + 1) - (1 - 6 / 5 * x i ^ 2 + 2 / 5 * x (i - 1))) -/ ring

theorem mid_le (hx : Orb x) (hx' : Orb x') (i : ℤ) : |mid x x' i| ≤ 141 / 100 := by
  rw [mid, abs_div, abs_two]
  --> ⊢ |x i + x' i| / 2 ≤ 141 / 100
  linarith only [abs_add_le (x i) (x' i), (hx i).1.1, (hx' i).1.1]

theorem mid_sub (x x' : ℤ → ℝ) (i : ℤ) : |mid x x' i - x i| = |x' i - x i| / 2 ∧ |x' i - mid x x' i| = |x' i - x i| / 2 := by
  rw [← abs_two, ← abs_div, mid]
  --> ⊢ |(x i + x' i) / 2 - x i| = |(x' i - x i) / 2| ∧ |x' i - (x i + x' i) / 2| = |(x' i - x i) / 2|
  constructor <;> congr 1 <;> ring

theorem along_secant (hr : res x' i - res x i = 0) (hB : 0 ≤ B ∧ B ≤ rho) (hG : 0 ≤ G) (h : |x' i - x i| ≤ B + G) :
    |along x (fun j => x' j - x j) i - x i| ≤ B / 2 + G ∧ |x' i - along x (fun j => x' j - x j) i| ≤ B / 2 + G := by
  have (d : ℝ) : (0 - 6 / 5 * d ^ 2) / (12 / 5 * d) = -d / 2 := by
    obtain rfl | h := eq_or_ne d 0
    --> ⊢ (0 - 6 / 5 * 0 ^ 2) / (12 / 5 * 0) = -0 / 2
    · simp
    --> h : d ≠ 0
    · field_simp; /-> ⊢ (0 * 5 - 6 * d ^ 2) * 2 = -(d ^ 2 * 12) -/ ring
  rw [along, lin_secant, hr, this]
  --> ⊢ |x i - max (-(rho / 2)) (min (rho / 2) (-(x' i - x i) / 2)) - x i| ≤ B / 2 + G ∧ |x' i - (x i - max (-(rho / 2)) (min (rho / 2) (-(x' i - x i) / 2)))| ≤ B / 2 + G
  simp only [abs_le] at h ⊢
  --> h : -(B + G) ≤ x' i - x i ∧ x' i - x i ≤ B + G
  --> ⊢ (-(B / 2 + G) ≤ … ∧ x i - … - x i ≤ B / 2 + G) ∧ -(B / 2 + G) ≤ x' i - (x i - max (-(rho / 2)) (min (rho / 2) (-(x' i - x i) / 2))) ∧ x' i - (x i - max (-(rho / 2)) (min (rho / 2) (-(x' i - x i) / 2))) ≤ B / 2 + G
  clear this hr
  grind

theorem thin_peak (h : Thin w t) : Peak w t := by
  intro i a b
  --> i : ℤ;  a : t - 70 ≤ i;  b : i ≤ t  ⊢ |w i| ≤ 101 / 100 * |w t|
  obtain ⟨j, rfl⟩ := Int.le.dest b
  --> j : ℕ;  h : Thin w (i + ↑j);  a : i + ↑j - 70 ≤ i;  b : i ≤ i + ↑j
  --> ⊢ |w i| ≤ 101 / 100 * |w (i + ↑j)|
  simpa using (h j (by omega)).trans (mul_le_mul_of_nonneg_right (pastEnv_le j) (abs_nonneg _))

variable [Cut]

theorem pastP_of (H : Hyp) (hx : AtFold x t) (hp : Past y t p) (hy : ∀ i, t - 70 < i → i < t → |y i - x i| ≤ rho / 2) :
    PastP y t p :=
  ⟨hp.1.1, by simpa [Thin, hp.1.1] using (rec_peak hp.1).thin H hx.orb hx.crit fun i a b => tang_of_close (hp.2 i a b) (hy i a b), hp.2⟩

theorem two (H : Hyp) (hx : AtFold x t) : ∃ v, PastP x t v ∧ Fut x t v ∧ v (t + 1) + 12 / 5 * x t - 2 / 5 * v (t - 1) = TT x t := by
  obtain ⟨v, p, f, h⟩ := hx.hasT
  --> v : ℤ → ℝ;  p : Past x t v;  f : Fut x t v;  h : lin x v t = TT x t
  exact ⟨v, pastP_of H hx p fun _ _ _ => close_self _, f, by rwa [lin, f.1, mul_one] at h⟩

theorem dres (hx : AtFold x t) (hx' : AtFold x' t) (h : t - 96 < i ∧ i < t + 96 ∧ i ≠ t) : res x' i - res x i = 0 := by
  rw [hx.exact i h.1 h.2.1 h.2.2, hx'.exact i h.1 h.2.1 h.2.2, sub_self]

/-- The difference is a multiple of the unstable direction `q` of the midpoint, up to a tiny error. -/
structure Pair (x x' : ℤ → ℝ) (t : ℤ) (q : ℤ → ℝ) : Prop where
  fst : AtFold x t
  snd : AtFold x' t
  small : ∀ i, t - 70 ≤ i → i ≤ t → |x' i - x i| ≤ 1 / 2 ^ 37
  past : PastP (mid x x') t q
  fit : |x' (t - 1) - x (t - 1) - q (t - 1) * (x' t - x t)| ≤ 8 * (1 / 2 ^ 170)

theorem pair_of_thin (H : Hyp) (hx : AtFold x t) (hx' : AtFold x' t) (hd : Thin (fun i => x' i - x i) t)
    (h0 : |x' t - x t| ≤ 4 * r0) : ∃ q, Pair x x' t q ∧ x' (t - 1) - x (t - 1) - q (t - 1) * (x' t - x t) = 0 := by
  have hp := thin_peak hd
  --> hp : Peak (fun i => x' i - x i) t
  suffices ∃ q, PastP (mid x x') t q ∧ x' (t - 1) - x (t - 1) - q (t - 1) * (x' t - x t) = 0 from this.imp fun q h =>
    ⟨⟨hx, hx', fun i a b => by linarith only [hp i a b, h0, r0_eq], h.1, by rw [h.2, abs_zero]; positivity⟩, h.2⟩
  by_cases h : x' t - x t = 0
  --> h : x' t - x t = 0
  · obtain ⟨p, P, -⟩ := two H hx
    --> p : ℤ → ℝ;  P : PastP x t p
    have z (i) (a : t - 70 ≤ i) (b : i ≤ t) : x' i = x i := sub_eq_zero.1 (by simpa [h] using hp i a b)
    refine ⟨p, ⟨P.1, P.2, fun i a b => ?_⟩, by simp [h, z (t - 1) (by omega) (by omega)]⟩
    --> i : ℤ;  a : t - 70 < i;  b : i < t  ⊢ lin (mid x x') p i = 0
    rw [lin, mid, z i a.le b.le, add_self_div_two]
    --> ⊢ p (i + 1) + 12 / 5 * x i * p i - 2 / 5 * p (i - 1) = 0
    exact P.3 i a b
  --> h : ¬x' t - x t = 0
  · refine ⟨fun i => (x' i - x i) / (x' t - x t), ⟨div_self h, fun j a => ?_, fun i a b => ?_⟩, by simp [h]⟩
    --> j : ℕ;  a : j ≤ 70  ⊢ |(x' (t - ↑j) - x (t - ↑j)) / (x' t - x t)| ≤ pastEnv j
    · rw [abs_div, div_le_iff₀ (abs_pos.2 h)]; /-> ⊢ |x' (t - ↑j) - x (t - ↑j)| ≤ pastEnv j * |x' t - x t| -/ exact hd j a
    --> i : ℤ;  a : t - 70 < i;  b : i < t  ⊢ lin (mid x x') (fun i => (x' i - x i) / (x' t - x t)) i = 0
    · rw [lin_div, lin_mid, dres hx hx' (by omega), zero_div]

theorem pair_of_crit (H : Hyp) (hx : AtFold x t) (hx' : AtFold x' t) (hd : ∀ i, t - 96 ≤ i → i ≤ t → |x' i - x i| ≤ rho)
    (hs : ∃ s < t, Crit x s) : ∃ q, Pair x x' t q := by
  obtain ⟨q, a, b, c⟩ := past96 H hx.orb hs hx.crit (mid x x')
  --> q : ℤ → ℝ;  a : Rec q t
  --> b : ∀ (i : ℤ), t - 96 < i → |mid x x' i - x i| ≤ rho / 2 → lin (mid x x') q i = 0
  --> c : ∀ (i : ℤ), t - 96 ≤ i → i ≤ t → |q i| ≤ 1
  have m (i) (a : t - 96 < i) (b : i < t) : |mid x x' i - x i| ≤ rho / 2 := by linarith only [(mid_sub x x' i).1, hd i a.le b.le]
  have S : Sol (mid x x') q (t - 96) t := fun i c d => b i c (m i c d)
  refine ⟨q, hx, hx', fun i a b => (hd i (by omega) b).trans (by norm_num [rho]),
    pastP_of H hx ⟨a, fun i c => S i (by omega)⟩ fun i c => m i (by omega), ?_⟩
  --> ⊢ |x' (t - 1) - x (t - 1) - q (t - 1) * (x' t - x t)| ≤ 8 * (1 / 2 ^ 170)
  have := past_hom 95 (by omega) S (fun i a b => (lin_mid x x' i).trans (dres hx hx' (by omega))) c hd
  --> this : |q t * (x' (t - 1) - x (t - 1)) - q (t - 1) * (x' t - x t)| ≤ (2 / 5) ^ 95 * (2 * (1 * rho))
  rw [a.1, one_mul] at this
  --> this : |x' (t - 1) - x (t - 1) - q (t - 1) * (x' t - x t)| ≤ (2 / 5) ^ 95 * (2 * (1 * rho))
  exact this.trans (by norm_num [rho])

theorem Pair.env_past (P : Pair x x' t q) (j : ℕ) (hj : j ≤ 70) : |x' (t - j) - x (t - j)| ≤ pastEnv j * |x' t - x t| + gp j := by
  have h := abs_mul_le (P.past.env j hj) (le_refl |x' t - x t|)
  --> h : |q (t - ↑j) * (x' t - x t)| ≤ pastEnv j * |x' t - x t|
  unfold gp
  --> ⊢ |x' (t - ↑j) - x (t - ↑j)| ≤ pastEnv j * |x' t - x t| + if j ≤ 41 then 9 ^ j / 2 ^ 170 else 1 / 2 ^ 37
  split_ifs
  --> h✝ : j ≤ 41  ⊢ |x' (t - ↑j) - x (t - ↑j)| ≤ pastEnv j * |x' t - x t| + 9 ^ j / 2 ^ 170
  · have := grow_back (w := fun i => x' i - x i - q i * (x' t - x t)) (fun i => (mid_le P.fst.orb P.snd.orb i).trans (by norm_num))
      (by simp [P.past.one]) P.fit j fun i a b => by
        --> i : ℤ;  a : t - ↑j < i;  b : i < t
        --> ⊢ |lin (mid x x') (fun i => x' i - x i - q i * (x' t - x t)) i| ≤ 4 * (1 / 2 ^ 170)
        have := lin_comb 1 (x t - x' t) ((lin_mid x x' i).trans (dres P.fst P.snd (by omega))) (P.past.sol i (by omega) b)
        --> this : lin (mid x x') (fun j => 1 * (x' j - x j) + (x t - x' t) * q j) i = 0
        refine (abs_nonpos_iff.2 (Eq.trans ?_ this)).trans (by positivity)
        --> ⊢ … = lin (mid x x') (fun j => 1 * (x' j - x j) + (x t - x' t) * q j) i
        congr 1; ext; /-> ⊢ x' x✝ - x x✝ - q x✝ * (x' t - x t) = 1 * (x' x✝ - x x✝) + (x t - x' t) * q x✝ -/ ring
    --> this : |x' (t - ↑j) - x (t - ↑j) - q (t - ↑j) * (x' t - x t)| ≤ (9 ^ j - 1) * (1 / 2 ^ 170)
    linarith only [h, (abs_sub_abs_le_abs_sub _ _).trans this]
  --> h✝ : ¬j ≤ 41  ⊢ |x' (t - ↑j) - x (t - ↑j)| ≤ pastEnv j * |x' t - x t| + 1 / 2 ^ 37
  · exact le_add_of_nonneg_of_le ((abs_nonneg _).trans h) (P.small _ (by omega) (by omega))

theorem Pair.left (P : Pair x x' t q) (hp : PastP x t p) : |q (t - 1) - p (t - 1)| ≤ 9 / 10 * (|x' t - x t| / 2) + eta / 4 :=
  past_cmp hp P.past (by positivity) fun j a => by linarith only [P.env_past j a, (mid_sub x x' (t - j)).1, gp_nonneg j]

theorem Pair.right (P : Pair x x' t q) (hp : PastP x' t p) : |p (t - 1) - q (t - 1)| ≤ 9 / 10 * (|x' t - x t| / 2) + eta / 4 :=
  past_cmp P.past hp (by positivity) fun j a => by linarith only [P.env_past j a, (mid_sub x x' (t - j)).2, gp_nonneg j]

theorem Pair.first (P : Pair x x' t q) (H : Hyp) (hv : Fut x t v) (hT : |TT x t| ≤ B) :
    |x' (t + 1) - x (t + 1) - v (t + 1) * (x' t - x t)| ≤
      |res x' t - res x t| + (138 / 100 * |x' t - x t| + B + eta / 4) * |x' t - x t| + 1 / 2 ^ 168 := by
  obtain ⟨p, hp, f, h⟩ := two H P.fst
  --> p : ℤ → ℝ;  hp : PastP x t p;  f : Fut x t p
  --> h : p (t + 1) + 12 / 5 * x t - 2 / 5 * p (t - 1) = TT x t
  have a := abs_le.1 (fut_cmp hv f le_rfl le_rfl (by simp))
  --> a : -(0 / 5 + 2 ^ 27 * 0 + eta / 2 ^ 16) ≤ v (t + 1) - p (t + 1) ∧ v (t + 1) - p (t + 1) ≤ 0 / 5 + 2 ^ 27 * 0 + eta / 2 ^ 16
  have b := abs_le.1 (P.left hp)
  --> b : -(9 / 10 * (|x' t - x t| / 2) + eta / 4) ≤ q (t - 1) - p (t - 1) ∧ q (t - 1) - p (t - 1) ≤ 9 / 10 * (|x' t - x t| / 2) + eta / 4
  have c := abs_le.1 (le_refl |x' t - x t|)
  --> c : -|x' t - x t| ≤ x' t - x t ∧ x' t - x t ≤ |x' t - x t|
  rw [abs_le] at hT
  --> hT : -B ≤ TT x t ∧ TT x t ≤ B
  have d : |v (t + 1) + 6 / 5 * (x t + x' t) - 2 / 5 * q (t - 1)| ≤ 138 / 100 * |x' t - x t| + B + eta / 4 := by
    have := eta_eq
    --> this : eta = 1 / 2 ^ 86
    apply abs_le_of <;> linarith
  refine le_trans (le_of_eq ?_) ((abs_add_le _ (2 / 5 * _)).trans (add_le_add ((abs_sub _ _).trans (add_le_add le_rfl
    (abs_mul_le d le_rfl))) ((abs_mul_le le_rfl P.fit).trans (by norm_num))))
  --> ⊢ … = |res x' t - res x t - (v (t + 1) + 6 / 5 * (x t + x' t) - 2 / 5 * q (t - 1)) * (x' t - x t) + 2 / 5 * (x' (t - 1) - x (t - 1) - q (t - 1) * (x' t - x t))|
  unfold res
  --> ⊢ … = |x' (t + 1) - (1 - 6 / 5 * x' t ^ 2 + 2 / 5 * x' (t - 1)) - (x (t + 1) - (1 - 6 / 5 * x t ^ 2 + 2 / 5 * x (t - 1))) - … + …|
  congr 1; /-> ⊢ x' (t + 1) - x (t + 1) - v (t + 1) * (x' t - x t) = x' (t + 1) - (1 - 6 / 5 * x' t ^ 2 + 2 / 5 * x' (t - 1)) - (x (t + 1) - (1 - 6 / 5 * x t ^ 2 + 2 / 5 * x (t - 1))) - (v (t + 1) + 6 / 5 * (x t + x' t) - 2 / 5 * q (t - 1)) * (x' t - x t) + 2 / 5 * (x' (t - 1) - x (t - 1) - q (t - 1) * (x' t - x t)) -/ ring

noncomputable def gf (x x' : ℤ → ℝ) (t : ℤ) : ℝ := |res x' t - res x t| / 3 + |x' t - x t| / 2 ^ 35 + 1 / 2 ^ 168

omit [Cut] in
theorem gf_nonneg : 0 ≤ gf x x' t := by unfold gf; /-> ⊢ 0 ≤ |res x' t - res x t| / 3 + |x' t - x t| / 2 ^ 35 + 1 / 2 ^ 168 -/ positivity

theorem Pair.env_fut (P : Pair x x' t q) (H : Hyp) (j : ℕ) (hj : j < 70) :
    |x' (t + j) - x (t + j)| ≤ futEnv j * |x' t - x t| + (18 / 5) ^ j * gf x x' t := by
  obtain ⟨v, -, f, -⟩ := P.fst.hasT
  --> v : ℤ → ℝ;  f : Fut x t v
  obtain ⟨g, hg⟩ : ∃ g : ℤ → ℝ, ∀ i, g i = x' i - x i - v i * (x' t - x t) := ⟨_, fun _ => rfl⟩
  have V (j : ℕ) (a : j < 70) := abs_mul_le (f.2.1 j a.le) (le_refl |x' t - x t|)
  --> V : ∀ j < 70, |v (t + ↑j) * (x' t - x t)| ≤ futEnv j * |x' t - x t|
  suffices |g (t + j)| ≤ (18 / 5) ^ j * gf x x' t by linarith only [V j hj, (abs_sub_abs_le_abs_sub _ _).trans (hg _ ▸ this)]
  have d0 := abs_nonneg (x' t - x t)
  --> d0 : 0 ≤ |x' t - x t|
  have d1 := P.small t (by omega) le_rfl
  --> d1 : |x' t - x t| ≤ 1 / 2 ^ 37
  have d2 := mul_le_mul_of_nonneg_right d1 d0
  --> d2 : |x' t - x t| * |x' t - x t| ≤ 1 / 2 ^ 37 * |x' t - x t|
  have d3 := abs_nonneg (res x' t - res x t)
  --> d3 : 0 ≤ |res x' t - res x t|
  induction j using Nat.twoStepInduction with
  --> hj : 0 < 70  ⊢ |g (t + ↑0)| ≤ (18 / 5) ^ 0 * gf x x' t
  | zero => simpa [hg, f.1] using gf_nonneg
  | one =>
    --> hj : 1 < 70  ⊢ |g (t + ↑1)| ≤ (18 / 5) ^ 1 * gf x x' t
    have := P.first H f (H.defect x t _ P.fst.orb P.fst.crit P.fst.hasT).1
    --> this : |x' (t + 1) - x (t + 1) - v (t + 1) * (x' t - x t)| ≤ |res x' t - res x t| + (138 / 100 * |x' t - x t| + 8 * r0 + eta / 4) * |x' t - x t| + 1 / 2 ^ 168
    rw [r0, eta] at this
    --> this : … ≤ |res x' t - res x t| + (138 / 100 * |x' t - x t| + 8 * (1 / 2 ^ 40) + 1 / 2 ^ 86 / 4) * |x' t - x t| + 1 / 2 ^ 168
    rw [hg, gf, Nat.cast_one]
    --> ⊢ |x' (t + 1) - x (t + 1) - v (t + 1) * (x' t - x t)| ≤ (18 / 5) ^ 1 * (|res x' t - res x t| / 3 + |x' t - x t| / 2 ^ 35 + 1 / 2 ^ 168)
    linarith only [this, d0, d2, d3]
  | more j a b =>
    --> a : j < 70 → |g (t + ↑j)| ≤ (18 / 5) ^ j * gf x x' t
    --> b : j + 1 < 70 → |g (t + ↑(j + 1))| ≤ (18 / 5) ^ (j + 1) * gf x x' t;  hj : j + 2 < 70
    --> ⊢ |g (t + ↑(j + 2))| ≤ (18 / 5) ^ (j + 2) * gf x x' t
    have c := (V (j + 1) (by omega)).trans (mul_le_of_le_one_left d0 (futEnv_le _))
    --> c : |v (t + ↑(j + 1)) * (x' t - x t)| ≤ |x' t - x t|
    have a := a (by omega)
    --> a : |g (t + ↑j)| ≤ (18 / 5) ^ j * gf x x' t
    have b := b (by omega)
    --> b : |g (t + ↑(j + 1))| ≤ (18 / 5) ^ (j + 1) * gf x x' t
    generalize hi : t + (j + 1 : ℕ) = i at b c
    --> i : ℤ;  hi : t + ↑(j + 1) = i;  b : |g i| ≤ (18 / 5) ^ (j + 1) * gf x x' t
    --> c : |v i * (x' t - x t)| ≤ |x' t - x t|
    rw [show t + j = i - 1 by omega, abs_le] at a
    --> a : -((18 / 5) ^ j * gf x x' t) ≤ g (i - 1) ∧ g (i - 1) ≤ (18 / 5) ^ j * gf x x' t
    have e : g (i + 1) = 2 / 5 * g (i - 1) - 12 / 5 * (mid x x' i * g i) - 6 / 5 * (v i * (x' t - x t) * g i) -
        6 / 5 * (v i * (x' t - x t) * (v i * (x' t - x t))) := by
      have e1 := dres P.fst P.snd (i := i) (by omega)
      --> e1 : res x' i - res x i = 0
      have e2 := f.2.2 i (by omega) (by omega)
      --> e2 : lin x v i = 0
      simp only [res, lin, mid, hg] at e1 e2 ⊢
      --> e1 : x' (i + 1) - (1 - 6 / 5 * x' i ^ 2 + 2 / 5 * x' (i - 1)) - (x (i + 1) - (1 - 6 / 5 * x i ^ 2 + 2 / 5 * x (i - 1))) = 0
      --> e2 : v (i + 1) + 12 / 5 * x i * v i - 2 / 5 * v (i - 1) = 0
      --> ⊢ x' (i + 1) - x (i + 1) - v (i + 1) * (x' t - x t) = 2 / 5 * (x' (i - 1) - x (i - 1) - v (i - 1) * (x' t - x t)) - 12 / 5 * ((x i + x' i) / 2 * (x' i - x i - v i * (x' t - x t))) - 6 / 5 * (v i * (x' t - x t) * (x' i - x i - v i * (x' t - x t))) - …
      linear_combination e1 - (x' t - x t) * e2
    have e1 := abs_le.1 (abs_mul_le (mid_le P.fst.orb P.snd.orb i) b)
    --> e1 : -(141 / 100 * ((18 / 5) ^ (j + 1) * gf x x' t)) ≤ mid x x' i * g i ∧ mid x x' i * g i ≤ 141 / 100 * ((18 / 5) ^ (j + 1) * gf x x' t)
    have e2 := abs_le.1 (abs_mul_le (c.trans d1) b)
    --> e2 : -(1 / 2 ^ 37 * ((18 / 5) ^ (j + 1) * gf x x' t)) ≤ v i * (x' t - x t) * g i ∧ v i * (x' t - x t) * g i ≤ 1 / 2 ^ 37 * ((18 / 5) ^ (j + 1) * gf x x' t)
    have e3 := abs_le.1 (((abs_mul_le c c).trans (by rw [gf]; linarith only [d2, d3])).trans (div_le_div_of_nonneg_right
      (le_mul_of_one_le_left (@gf_nonneg x x' t) (one_le_pow₀ (a := 18 / 5) (n := j) (by norm_num))) zero_le_four))
    --> e3 : -((18 / 5) ^ j * gf x x' t / 4) ≤ v i * (x' t - x t) * (v i * (x' t - x t)) ∧ v i * (x' t - x t) * (v i * (x' t - x t)) ≤ (18 / 5) ^ j * gf x x' t / 4
    rw [show t + (j + 2 : ℕ) = i + 1 by omega, e]
    --> ⊢ |2 / 5 * g (i - 1) - 12 / 5 * (mid x x' i * g i) - 6 / 5 * (v i * (x' t - x t) * g i) - 6 / 5 * (v i * (x' t - x t) * (v i * (x' t - x t)))| ≤ (18 / 5) ^ (j + 2) * gf x x' t
    simp only [pow_succ _ j, pow_succ _ (j + 1)] at e1 e2 ⊢
    --> e1 : -(141 / 100 * ((18 / 5) ^ j * (18 / 5) * gf x x' t)) ≤ mid x x' i * g i ∧ mid x x' i * g i ≤ 141 / 100 * ((18 / 5) ^ j * (18 / 5) * gf x x' t)
    --> e2 : -(1 / 2 ^ 37 * ((18 / 5) ^ j * (18 / 5) * gf x x' t)) ≤ v i * (x' t - x t) * g i ∧ v i * (x' t - x t) * g i ≤ 1 / 2 ^ 37 * ((18 / 5) ^ j * (18 / 5) * gf x x' t)
    --> ⊢ … ≤ (18 / 5) ^ j * (18 / 5) * (18 / 5) * gf x x' t
    exact abs_le_of (by linarith only [a.1, a.2, e1.2, e2.2, e3.2]) (by linarith only [a.1, a.2, e1.1, e2.1, e3.1])

omit [Cut] in
theorem cmp_sum {a b c : ℝ} (ha : |a| ≤ B / 5 + 2 ^ 27 * gf x x' t + eta / 2 ^ 16) (hb : |b| ≤ 9 / 10 * B + eta / 4)
    (hB : |x' t - x t| / 2 ≤ B) (hc : -c = a + 2 / 5 * b) : |c| ≤ 3 / 5 * B + eta / 8 + 2 ^ 26 * |res x' t - res x t| := by
  rw [← abs_neg, hc]
  --> ⊢ |a + 2 / 5 * b| ≤ 3 / 5 * B + eta / 8 + 2 ^ 26 * |res x' t - res x t|
  refine (abs_add_le _ _).trans ((add_le_add ha (abs_mul_le (abs_of_pos (by norm_num)).le hb)).trans ?_)
  --> ⊢ B / 5 + 2 ^ 27 * gf x x' t + eta / 2 ^ 16 + 2 / 5 * (9 / 10 * B + eta / 4) ≤ …
  rw [gf, eta]
  --> ⊢ B / 5 + 2 ^ 27 * (|res x' t - res x t| / 3 + |x' t - x t| / 2 ^ 35 + 1 / 2 ^ 168) + 1 / 2 ^ 86 / 2 ^ 16 + 2 / 5 * (9 / 10 * B + 1 / 2 ^ 86 / 4) ≤ 3 / 5 * B + 1 / 2 ^ 86 / 8 + 2 ^ 26 * |res x' t - res x t|
  linarith only [hB, abs_nonneg (x' t - x t), abs_nonneg (res x' t - res x t)]

theorem _root_.Hen.leaf_TT (H : Hyp) (hx : AtFold x t) (hx' : AtFold x' t) (hd : Thin (fun i => x' i - x i) t)
    (h0 : |x' t - x t| ≤ 4 * r0) :
    |TT x' t - TT x t - 12 / 5 * (x' t - x t)| ≤ 3 / 5 * |x' t - x t| + eta / 8 + 2 ^ 26 * |res x' t - res x t| := by
  obtain ⟨q, P, -⟩ := pair_of_thin H hx hx' hd h0
  --> q : ℤ → ℝ;  P : Pair x x' t q
  obtain ⟨v, p, f, h⟩ := two H hx
  --> v : ℤ → ℝ;  p : PastP x t v;  f : Fut x t v
  --> h : v (t + 1) + 12 / 5 * x t - 2 / 5 * v (t - 1) = TT x t
  obtain ⟨v', p', f', h'⟩ := two H hx'
  --> v' : ℤ → ℝ;  p' : PastP x' t v';  f' : Fut x' t v'
  --> h' : v' (t + 1) + 12 / 5 * x' t - 2 / 5 * v' (t - 1) = TT x' t
  exact cmp_sum (fut_cmp f f' (abs_nonneg _) gf_nonneg fun j _ => P.env_fut H j) (past_cmp p p' (abs_nonneg _) P.env_past)
    (half_le_self (abs_nonneg _)) (by linear_combination h' - h)

theorem Pair.secant (P : Pair x x' t q) (H : Hyp) (h0 : |x' t - x t| ≤ rho) :
    ∃ Ty, kick x (fun i => x' i - x i) t + Ty * (x' t - x t) - (res x' t - res x t) =
        2 / 5 * (x' (t - 1) - x (t - 1) - q (t - 1) * (x' t - x t)) ∧
      |Ty - TT x t - 6 / 5 * (x' t - x t)| ≤ 3 / 10 * |x' t - x t| + eta / 8 + 2 ^ 26 * |res x' t - res x t| ∧
      |TT x' t - Ty - 6 / 5 * (x' t - x t)| ≤ 3 / 10 * |x' t - x t| + eta / 8 + 2 ^ 26 * |res x' t - res x t| := by
  obtain ⟨v, p, f, h⟩ := two H P.fst
  --> v : ℤ → ℝ;  p : PastP x t v;  f : Fut x t v
  --> h : v (t + 1) + 12 / 5 * x t - 2 / 5 * v (t - 1) = TT x t
  obtain ⟨v', p', f', h'⟩ := two H P.snd
  --> v' : ℤ → ℝ;  p' : PastP x' t v';  f' : Fut x' t v'
  --> h' : v' (t + 1) + 12 / 5 * x' t - 2 / 5 * v' (t - 1) = TT x' t
  obtain ⟨w, k, u, F, g⟩ := kick_spec H P.fst.orb P.fst.crit fun i => x' i - x i
  --> w : ℤ → ℝ;  k : ℕ;  u : ℤ → ℝ;  F : FoldSol x (along x fun i => x' i - x i) t k u w
  --> g : kick x (fun i => x' i - x i) t = x' (t + 1) - x (t + 1) - (x' t - x t) * w (t + 1)
  have d0 := abs_nonneg (x' t - x t)
  --> d0 : 0 ≤ |x' t - x t|
  have e (j : ℕ) (a : 0 < j) (b : j < 70) := along_secant (dres P.fst P.snd (by omega))
    ⟨mul_nonneg (futEnv_nonneg j) d0, (mul_le_of_le_one_left d0 (futEnv_le j)).trans h0⟩ (mul_nonneg (by positivity) gf_nonneg)
    (P.env_fut H j b)
  --> e : ∀ (j : ℕ), 0 < j → j < 70 → |along x (fun j => x' j - x j) (t + ↑j) - x (t + ↑j)| ≤ futEnv j * |x' t - x t| / 2 + (18 / 5) ^ j * gf x x' t ∧ |x' (t + ↑j) - along x (fun j => x' j - x j) (t + ↑j)| ≤ futEnv j * |x' t - x t| / 2 + (18 / 5) ^ j * gf x x' t
  simp only [mul_div_assoc] at e
  --> e : ∀ (j : ℕ), 0 < j → j < 70 → … ≤ futEnv j * (|x' t - x t| / 2) + (18 / 5) ^ j * gf x x' t ∧ … ≤ futEnv j * (|x' t - x t| / 2) + (18 / 5) ^ j * gf x x' t
  rw [show 3 / 10 * |x' t - x t| = 3 / 5 * (|x' t - x t| / 2) by ring]
  --> ⊢ ∃ Ty, … ∧ … ≤ 3 / 5 * (|x' t - x t| / 2) + eta / 8 + 2 ^ 26 * |res x' t - res x t| ∧ … ≤ 3 / 5 * (|x' t - x t| / 2) + eta / 8 + 2 ^ 26 * |res x' t - res x t|
  exact ⟨w (t + 1) + 6 / 5 * (x t + x' t) - 2 / 5 * q (t - 1), by rw [g, res, res]; /-> ⊢ x' (t + 1) - x (t + 1) - (x' t - x t) * w (t + 1) + (w (t + 1) + 6 / 5 * (x t + x' t) - 2 / 5 * q (t - 1)) * (x' t - x t) - (x' (t + 1) - (1 - 6 / 5 * x' t ^ 2 + 2 / 5 * x' (t - 1)) - (x (t + 1) - (1 - 6 / 5 * x t ^ 2 + 2 / 5 * x (t - 1)))) = … -/ ring,
    cmp_sum (fut_cmp f (fold_fut F) (by positivity) gf_nonneg fun j a b => (e j a b).1) (P.left p) le_rfl (by linear_combination -h),
    cmp_sum (fut_cmp (fold_fut F) f' (by positivity) gf_nonneg fun j a b => (e j a b).2) (P.right p') le_rfl (by linear_combination h')⟩

theorem _root_.Hen.secant (H : Hyp) (hx : AtFold x t) (hx' : AtFold x' t) (hd : ∀ i, t - 96 ≤ i → i ≤ t → |x' i - x i| ≤ rho)
    (hp : (∃ s < t, Crit x s) ∨ Peak (fun i => x' i - x i) t) :
    ∃ Ty, |kick x (fun i => x' i - x i) t + Ty * (x' t - x t) - (res x' t - res x t)| ≤ eps1 / 16 ∧
      |Ty - TT x t - 6 / 5 * (x' t - x t)| ≤ 3 / 10 * |x' t - x t| + eta / 8 + 2 ^ 26 * |res x' t - res x t| ∧
      |TT x' t - Ty - 6 / 5 * (x' t - x t)| ≤ 3 / 10 * |x' t - x t| + eta / 8 + 2 ^ 26 * |res x' t - res x t| := by
  have h0 := hd t (by omega) le_rfl
  --> h0 : |x' t - x t| ≤ rho
  obtain ⟨q, P⟩ := hp.elim (pair_of_crit H hx hx' hd) fun h => (pair_of_thin H hx hx' (h.thin H hx.orb hx.crit
    (tang_secant (fun i a b => sub_eq_zero.1 (dres hx hx' (by omega))) fun i a b => hd i (by omega) b.le))
    (h0.trans (by norm_num [rho, r0]))).imp fun _ h => h.1
  --> q : ℤ → ℝ;  P : Pair x x' t q
  obtain ⟨T, h⟩ := P.secant H h0
  --> T : ℝ
  --> h : kick x (fun i => x' i - x i) t + T * (x' t - x t) - (res x' t - res x t) = 2 / 5 * (x' (t - 1) - x (t - 1) - q (t - 1) * (x' t - x t)) ∧ |T - TT x t - 6 / 5 * (x' t - x t)| ≤ 3 / 10 * |x' t - x t| + eta / 8 + 2 ^ 26 * |res x' t - res x t| ∧ |TT x' t - T - 6 / 5 * (x' t - x t)| ≤ 3 / 10 * |x' t - x t| + eta / 8 + 2 ^ 26 * |res x' t - res x t|
  exact ⟨T, h.1 ▸ (abs_mul_le le_rfl P.fit).trans (by norm_num [eps1]), h.2⟩

theorem _root_.Hen.tip_dominates (H : Hyp) (hx : AtFold x t) (hx' : AtFold x' t) (hd : ∀ i, t - 96 ≤ i → i ≤ t → |x' i - x i| ≤ rho)
    (hp : ∃ s < t, Crit x s) (h0 : res x t = 0) (h1 : eps1 ≤ res x' t) (ha : Apex x' t) :
    eps1 / 2 + eta * |x' t - x t| ≤ kick x (fun i => x' i - x i) t := by
  obtain ⟨T, a, -, b⟩ := secant H hx hx' hd (.inl hp)
  --> T : ℝ;  a : |kick x (fun i => x' i - x i) t + T * (x' t - x t) - (res x' t - res x t)| ≤ eps1 / 16
  --> b : |TT x' t - T - 6 / 5 * (x' t - x t)| ≤ 3 / 10 * |x' t - x t| + eta / 8 + 2 ^ 26 * |res x' t - res x t|
  have c := mul_le_mul_of_nonneg_left (hd t (by omega) le_rfl) ha.1
  --> c : res x' t * |x' t - x t| ≤ res x' t * rho
  rw [h0, sub_zero] at a b
  --> a : |kick x (fun i => x' i - x i) t + T * (x' t - x t) - res x' t| ≤ eps1 / 16
  --> b : |TT x' t - T - 6 / 5 * (x' t - x t)| ≤ 3 / 10 * |x' t - x t| + eta / 8 + 2 ^ 26 * |res x' t|
  rw [abs_of_nonneg ha.1] at b
  --> b : |TT x' t - T - 6 / 5 * (x' t - x t)| ≤ 3 / 10 * |x' t - x t| + eta / 8 + 2 ^ 26 * res x' t
  generalize x' t - x t = d at *
  --> d : ℝ;  a : |kick x (fun i => x' i - x i) t + T * d - res x' t| ≤ eps1 / 16
  --> b : |TT x' t - T - 6 / 5 * d| ≤ 3 / 10 * |d| + eta / 8 + 2 ^ 26 * res x' t
  --> c : res x' t * |d| ≤ res x' t * rho  ⊢ eps1 / 2 + eta * |d| ≤ kick x (fun i => x' i - x i) t
  have b := (abs_le.1 (abs_mul_le b (le_refl |d|))).1
  --> b : -((3 / 10 * |d| + eta / 8 + 2 ^ 26 * res x' t) * |d|) ≤ (TT x' t - T - 6 / 5 * d) * d
  have e := (abs_le.1 (abs_mul_le ha.2.2 (le_refl |d|))).2
  --> e : TT x' t * d ≤ (5 * eta + 2 ^ 26 * res x' t) * |d|
  simp only [eta, eps1, rho] at a b c e h1 ⊢
  --> h1 : 1 / 2 ^ 164 ≤ res x' t
  --> a : |kick x (fun i => x' i - x i) t + T * d - res x' t| ≤ 1 / 2 ^ 164 / 16
  --> c : res x' t * |d| ≤ res x' t * (1 / 2 ^ 43)
  --> b : -((3 / 10 * |d| + 1 / 2 ^ 86 / 8 + 2 ^ 26 * res x' t) * |d|) ≤ (TT x' t - T - 6 / 5 * d) * d
  --> e : TT x' t * d ≤ (5 * (1 / 2 ^ 86) + 2 ^ 26 * res x' t) * |d|
  --> ⊢ 1 / 2 ^ 164 / 2 + 1 / 2 ^ 86 * |d| ≤ kick x (fun i => x' i - x i) t
  linarith only [(abs_le.1 a).1, b, c, e, h1, abs_mul_abs_self d, sq_nonneg (|d| - 245 / 72 / 2 ^ 86)]

omit [Cut] in
theorem futEnv_half (j : ℕ) : futEnv j ≤ (1 / 2) ^ j := by
  obtain h | h := le_or_gt 3 j
  --> h : 3 ≤ j
  · obtain ⟨k, rfl⟩ := Nat.le.dest h
    --> k : ℕ;  h : 3 ≤ 3 + k  ⊢ futEnv (3 + k) ≤ (1 / 2) ^ (3 + k)
    refine (futEnv_le_pow h le_rfl).trans ?_
    --> ⊢ 2 * (37 / 100) ^ (3 + k) ≤ (1 / 2) ^ (3 + k)
    rw [pow_add, pow_add, ← mul_assoc]
    --> ⊢ 2 * (37 / 100) ^ 3 * (37 / 100) ^ k ≤ (1 / 2) ^ 3 * (1 / 2) ^ k
    gcongr ?_ * ?_ ^ k <;> norm_num
  --> h : j < 3
  · interval_cases j <;> norm_num [futEnv]

theorem stable_trunc (H : Hyp) (hx : AtFold x t) :
    ∃ v, Fut x t v ∧ (∀ j : ℕ, |v (t + j)| ≤ futEnv j) ∧ ∀ i, t < i → |lin x v i| ≤ 1 / 2 ^ 130 := by
  obtain ⟨v, k, u, F⟩ := exists_foldSol H hx.orb hx.crit fun i => close_self (x i)
  --> v : ℤ → ℝ;  k : ℕ;  u : ℤ → ℝ;  F : FoldSol x x t k u v
  have := F.ge
  --> this : 96 ≤ k
  obtain ⟨w, a, b⟩ : ∃ w : ℤ → ℝ, (∀ i ≤ t + k, w i = v i) ∧ ∀ i, t + k ≤ i → w i = 0 :=
    ⟨fun i => if i ≤ t + k then v i else 0, fun i h => if_pos h, fun i h => ite_eq_right_iff.2 fun g => le_antisymm h g ▸ F.vk⟩
  have e (j : ℕ) : |w (t + j)| ≤ futEnv j := by
    obtain h | h := le_total j k
    --> h : j ≤ k
    · rw [a _ (by omega)]; exact F.env j h
    --> h : k ≤ j
    · rw [b _ (by omega), abs_zero]; /-> ⊢ 0 ≤ futEnv j -/ exact futEnv_nonneg j
  have S : Sol x w t (t + k) := fun i c d => (lin_congr a d).trans (F.vsol i c d)
  refine ⟨w, ⟨(a t (by omega)).trans F.v0, fun j _ => e j, fun i c d => S i c (by omega)⟩, e, fun i c => ?_⟩
  --> i : ℤ;  c : t < i  ⊢ |lin x w i| ≤ 1 / 2 ^ 130
  obtain d | d := le_or_gt (t + k) i
  --> d : t + ↑k ≤ i
  · obtain ⟨j, h⟩ := Int.le.dest (show t ≤ i - 1 by omega)
    --> j : ℕ;  h : t + ↑j = i - 1
    rw [lin, b i d, b _ (by omega), ← h, mul_zero, add_zero, zero_sub, abs_neg]
    --> ⊢ |2 / 5 * w (t + ↑j)| ≤ 1 / 2 ^ 130
    exact (abs_mul_le le_rfl ((e j).trans (futEnv_le_pow (k := 95) (by omega) (by omega)))).trans (by norm_num)
  --> d : i < t + ↑k
  · rw [S i c d, abs_zero]; /-> ⊢ 0 ≤ 1 / 2 ^ 130 -/ positivity

theorem _root_.Hen.slide (H : Hyp) (hx : AtFold x t) (hx' : AtFold x' t) (hd : Thin (fun i => x' i - x i) t)
    (h0 : |x' t - x t| ≤ 4 * r0) (hT : |TT x t| ≤ 6 * eta) (hr : |res x t| ≤ eps1) (hr' : res x' t = 0)
    (hex : ∀ i, t < i → res x i = 0) :
    ∃ y : ℤ → ℝ, (∀ i ≤ t, y i = x' i) ∧ (∀ j : ℕ, |res y (t + j)| ≤ 3 / 2 ^ 164 + TT x' t ^ 2 / (2 * 4 ^ j)) ∧
      ∀ j : ℕ, |y (t + j) - x (t + j)| ≤ futEnv j * |x' t - x t| := by
  obtain ⟨v, f, e, l⟩ := stable_trunc H hx
  --> v : ℤ → ℝ;  f : Fut x t v;  e : ∀ (j : ℕ), |v (t + ↑j)| ≤ futEnv j
  --> l : ∀ (i : ℤ), t < i → |lin x v i| ≤ 1 / 2 ^ 130
  obtain ⟨q, P, -⟩ := pair_of_thin H hx hx' hd h0
  --> q : ℤ → ℝ;  P : Pair x x' t q
  have h1 := P.first H f hT
  --> h1 : |x' (t + 1) - x (t + 1) - v (t + 1) * (x' t - x t)| ≤ |res x' t - res x t| + (138 / 100 * |x' t - x t| + 6 * eta + eta / 4) * |x' t - x t| + 1 / 2 ^ 168
  have h2 := abs_le.1 (leaf_TT H hx hx' hd h0)
  --> h2 : -(3 / 5 * |x' t - x t| + eta / 8 + 2 ^ 26 * |res x' t - res x t|) ≤ TT x' t - TT x t - 12 / 5 * (x' t - x t) ∧ TT x' t - TT x t - 12 / 5 * (x' t - x t) ≤ 3 / 5 * |x' t - x t| + eta / 8 + 2 ^ 26 * |res x' t - res x t|
  rw [hr', zero_sub, abs_neg] at h1 h2
  --> h1 : … ≤ |res x t| + … + 1 / 2 ^ 168
  --> h2 : -(3 / 5 * |x' t - x t| + eta / 8 + 2 ^ 26 * |res x t|) ≤ … ∧ … ≤ 3 / 5 * |x' t - x t| + eta / 8 + 2 ^ 26 * |res x t|
  obtain ⟨y, a, b⟩ : ∃ y : ℤ → ℝ, (∀ i ≤ t, y i = x' i) ∧ ∀ i, t ≤ i → y i = x i + v i * (x' t - x t) :=
    ⟨fun i => if i ≤ t then x' i else x i + v i * (x' t - x t), fun i h => if_pos h,
      fun i h => ite_eq_right_iff.2 fun g => by simp [le_antisymm g h, f.1]⟩
  generalize x' t - x t = d at *
  --> d : ℝ;  h0 : |d| ≤ 4 * r0
  --> h1 : |x' (t + 1) - x (t + 1) - v (t + 1) * d| ≤ |res x t| + (138 / 100 * |d| + 6 * eta + eta / 4) * |d| + 1 / 2 ^ 168
  --> h2 : -(3 / 5 * |d| + eta / 8 + 2 ^ 26 * |res x t|) ≤ TT x' t - TT x t - 12 / 5 * d ∧ TT x' t - TT x t - 12 / 5 * d ≤ 3 / 5 * |d| + eta / 8 + 2 ^ 26 * |res x t|
  --> b : ∀ (i : ℤ), t ≤ i → y i = x i + v i * d
  --> ⊢ ∃ y, (∀ i ≤ t, y i = x' i) ∧ … ∧ ∀ (j : ℕ), |y (t + ↑j) - x (t + ↑j)| ≤ futEnv j * |d|
  generalize TT x' t = T at *
  --> T : ℝ;  h2 : … ≤ T - TT x t - 12 / 5 * d ∧ T - TT x t - 12 / 5 * d ≤ …
  --> ⊢ ∃ y, (∀ i ≤ t, y i = x' i) ∧ (∀ (j : ℕ), |res y (t + ↑j)| ≤ 3 / 2 ^ 164 + T ^ 2 / (2 * 4 ^ j)) ∧ …
  rw [eta, abs_le] at hT
  --> hT : -(6 * (1 / 2 ^ 86)) ≤ TT x t ∧ TT x t ≤ 6 * (1 / 2 ^ 86)
  rw [eta] at h1 h2
  --> h1 : … ≤ |res x t| + (138 / 100 * |d| + 6 * (1 / 2 ^ 86) + 1 / 2 ^ 86 / 4) * |d| + 1 / 2 ^ 168
  --> h2 : -(3 / 5 * |d| + 1 / 2 ^ 86 / 8 + 2 ^ 26 * |res x t|) ≤ T - TT x t - 12 / 5 * d ∧ T - TT x t - 12 / 5 * d ≤ 3 / 5 * |d| + 1 / 2 ^ 86 / 8 + 2 ^ 26 * |res x t|
  rw [eps1] at hr
  --> hr : |res x t| ≤ 1 / 2 ^ 164
  have h3 : |d| ≤ (|T| + 7 / 2 ^ 86) * 5 / 9 := by
    obtain h | h := abs_choice d <;> linarith only [h, h2.1, h2.2, hT.1, hT.2, hr, le_abs_self T, neg_abs_le T]
  have h4 : |d| ^ 2 ≤ 55 / 162 * T ^ 2 + 1 / 2 ^ 164 := by
    linarith only [pow_le_pow_left₀ (abs_nonneg d) h3 2, sq_abs T, sq_nonneg (|T| - 70 / 2 ^ 86)]
  refine ⟨y, a, fun j => ?_, fun j => by rw [b _ (by omega), add_sub_cancel_left]; /-> j : ℕ  ⊢ |v (t + ↑j) * d| ≤ futEnv j * |d| -/ exact abs_mul_le (e j) le_rfl⟩
  --> j : ℕ  ⊢ |res y (t + ↑j)| ≤ 3 / 2 ^ 164 + T ^ 2 / (2 * 4 ^ j)
  obtain rfl | hj := j.eq_zero_or_pos
  --> ⊢ |res y (t + ↑0)| ≤ 3 / 2 ^ 164 + T ^ 2 / (2 * 4 ^ 0)
  · have : res y t = x' (t + 1) - x (t + 1) - v (t + 1) * d ∨ res y t = -(x' (t + 1) - x (t + 1) - v (t + 1) * d) := .inr <| by
      --> ⊢ res y t = -(x' (t + 1) - x (t + 1) - v (t + 1) * d)
      rw [res] at hr' ⊢
      --> hr' : x' (t + 1) - (1 - 6 / 5 * x' t ^ 2 + 2 / 5 * x' (t - 1)) = 0
      --> ⊢ y (t + 1) - (1 - 6 / 5 * y t ^ 2 + 2 / 5 * y (t - 1)) = -(x' (t + 1) - x (t + 1) - v (t + 1) * d)
      rw [a t le_rfl, b _ (by omega), a _ (by omega)]
      --> ⊢ x (t + 1) + v (t + 1) * d - (1 - 6 / 5 * x' t ^ 2 + 2 / 5 * x' (t - 1)) = …
      linear_combination hr'
    rw [Nat.cast_zero, add_zero, abs_eq_abs.2 this]
    --> ⊢ |x' (t + 1) - x (t + 1) - v (t + 1) * d| ≤ 3 / 2 ^ 164 + T ^ 2 / (2 * 4 ^ 0)
    linarith only [h1, h3, pow_le_pow_left₀ (abs_nonneg d) h3 2, sq_abs T, hr, abs_nonneg T, sq_nonneg T, sq_nonneg (|T| - 64 / 2 ^ 86)]
  --> hj : j > 0
  · have : res y (t + j) = res x (t + j) + lin x v (t + j) * d + 6 / 5 * (v (t + j) * v (t + j) * d ^ 2) := by
      rw [res, res, lin, b _ (by omega), b _ (by omega), b _ (by omega)]; /-> ⊢ x (t + ↑j + 1) + v (t + ↑j + 1) * d - (1 - 6 / 5 * (x (t + ↑j) + v (t + ↑j) * d) ^ 2 + 2 / 5 * (x (t + ↑j - 1) + v (t + ↑j - 1) * d)) = x (t + ↑j + 1) - (1 - 6 / 5 * x (t + ↑j) ^ 2 + 2 / 5 * x (t + ↑j - 1)) + (v (t + ↑j + 1) + 12 / 5 * x (t + ↑j) * v (t + ↑j) - 2 / 5 * v (t + ↑j - 1)) * d + … -/ ring
    have g := (e j).trans (futEnv_half j)
    --> g : |v (t + ↑j)| ≤ (1 / 2) ^ j
    rw [this, hex _ (by omega), zero_add]
    --> ⊢ |lin x v (t + ↑j) * d + 6 / 5 * (v (t + ↑j) * v (t + ↑j) * d ^ 2)| ≤ 3 / 2 ^ 164 + T ^ 2 / (2 * 4 ^ j)
    refine (abs_add_le _ _).trans ((add_le_add (abs_mul_le (l _ (by omega)) h0) (abs_mul_le (abs_of_pos (by norm_num)).le
      (abs_mul_le (abs_mul_le g g) (abs_pow d 2 ▸ h4)))).trans ?_)
    --> ⊢ 1 / 2 ^ 130 * (4 * r0) + 6 / 5 * ((1 / 2) ^ j * (1 / 2) ^ j * (55 / 162 * T ^ 2 + 1 / 2 ^ 164)) ≤ 3 / 2 ^ 164 + T ^ 2 / (2 * 4 ^ j)
    have g1 : (4 ^ j : ℝ)⁻¹ ≤ 1 := inv_le_one_of_one_le₀ (one_le_pow₀ (by norm_num))
    have g2 : 0 ≤ T ^ 2 * (4 ^ j)⁻¹ := by positivity
    rw [← mul_pow, show (1 / 2 * (1 / 2) : ℝ) = 4⁻¹ by norm_num, inv_pow, ← div_div, div_eq_mul_inv _ (4 ^ j), r0]
    --> ⊢ 1 / 2 ^ 130 * (4 * (1 / 2 ^ 40)) + 6 / 5 * ((4 ^ j)⁻¹ * (55 / 162 * T ^ 2 + 1 / 2 ^ 164)) ≤ 3 / 2 ^ 164 + T ^ 2 / 2 * (4 ^ j)⁻¹
    generalize (4 ^ j : ℝ)⁻¹ = z at g1 g2
    --> z : ℝ;  g1 : z ≤ 1;  g2 : 0 ≤ T ^ 2 * z
    --> ⊢ 1 / 2 ^ 130 * (4 * (1 / 2 ^ 40)) + 6 / 5 * (z * (55 / 162 * T ^ 2 + 1 / 2 ^ 164)) ≤ 3 / 2 ^ 164 + T ^ 2 / 2 * z
    linarith only [g1, g2]

end Hen.Lin
end

section -- H.LinMP
/-! Labels and the maximum principle (THEORY.md §2.5, 2.6).  Owner: helper1. -/

namespace Hen.Lin

variable [Cut] {x x' : ℤ → ℝ} {s t t' n i : ℤ} {b : Bool} {δ : ℝ}

theorem TT_sign (H : Hyp) (hx : Orb x) (hc : Crit x i) (hT : HasT x i) (b : Bool) :
    (r0 / 2 ≤ sgn b * tau x i → r0 / 4 ≤ sgn b * TT x i) ∧ (sgn b * tau x i ≤ -(r0 / 2) → sgn b * TT x i ≤ -(r0 / 4)) := by
  have := (H.defect x i _ hx hc hT).2
  --> this : (r0 / 2 ≤ tau x i → r0 / 4 ≤ TT x i) ∧ (tau x i ≤ -(r0 / 2) → TT x i ≤ -(r0 / 4))
  cases b
  --> ⊢ (r0 / 2 ≤ sgn false * tau x i → r0 / 4 ≤ sgn false * TT x i) ∧ (sgn false * tau x i ≤ -(r0 / 2) → sgn false * TT x i ≤ -(r0 / 4))
  · simpa [sgn, le_neg (a := r0 / _)] using this.symm
  --> ⊢ (r0 / 2 ≤ sgn true * tau x i → r0 / 4 ≤ sgn true * TT x i) ∧ (sgn true * tau x i ≤ -(r0 / 2) → sgn true * TT x i ≤ -(r0 / 4))
  · simpa [sgn] using this

theorem tau_gt (H : Hyp) (hx : Orb x) (hc : Crit x i) (h : HasT x i ∧ -(64 * alpha) ≤ sgn b * TT x i) :
    -(r0 / 2) < sgn b * tau x i :=
  not_le.1 fun g => absurd (h.2.trans ((TT_sign H hx hc h.1 b).2 g)) (by norm_num [alpha, r0])

theorem _root_.Hen.lab_of_tau (H : Hyp) (hx : Orb x) (hT : Crit x i → HasT x i) (h : r0 / 2 ≤ sgn b * tau x i) : Lab x b i :=
  ⟨le_trans (by norm_num [r0]) h, fun c => ⟨hT c, le_trans (by norm_num [alpha, r0]) ((TT_sign H hx c (hT c) b).1 h)⟩⟩

theorem _root_.Hen.lab_of_TT (H : Hyp) (hx : Orb x) (hc : Crit x i) (hT : HasT x i) (h : -(64 * alpha) ≤ sgn b * TT x i) :
    Lab x b i := ⟨le_trans (by norm_num [r0]) (tau_gt H hx hc ⟨hT, h⟩).le, fun _ => ⟨hT, h⟩⟩

theorem _root_.Hen.Lab.tau_gt (h : Lab x b i) (H : Hyp) (hx : Orb x) : -(r0 / 2) < sgn b * tau x i := by
  by_cases c : Crit x i
  --> c : Crit x i
  · exact Lin.tau_gt H hx c (h.2 c)
  --> c : ¬Crit x i
  rw [Crit, not_le, ← unit_abs (sgn_unit b), lt_abs] at c
  --> c : 2 * r0 < sgn b * tau x i ∨ 2 * r0 < -(sgn b * tau x i)
  obtain c | c := c <;> linarith only [c, h.1, r0_eq]

theorem _root_.Hen.Lab.side_eq (h : Lab x b i) (H : Hyp) (hx : Orb x) (hr : Reg x i) : side x i = b := by
  have a := h.tau_gt H hx
  --> a : -(r0 / 2) < sgn b * tau x i
  rw [Reg, ← unit_abs (sgn_unit b), le_abs] at hr
  --> hr : r0 ≤ sgn b * tau x i ∨ r0 ≤ -(sgn b * tau x i)
  have : 0 < sgn b * tau x i := by obtain c | c := hr <;> linarith only [c, a, r0_eq]
  cases b
  --> h : Lab x false i;  hr : r0 ≤ sgn false * tau x i ∨ r0 ≤ -(sgn false * tau x i)
  --> a : -(r0 / 2) < sgn false * tau x i;  this : 0 < sgn false * tau x i  ⊢ side x i = false
  · simpa [sgn, side] using this.le
  --> h : Lab x true i;  hr : r0 ≤ sgn true * tau x i ∨ r0 ≤ -(sgn true * tau x i)
  --> a : -(r0 / 2) < sgn true * tau x i;  this : 0 < sgn true * tau x i  ⊢ side x i = true
  · simpa [sgn, side] using this

theorem _root_.Hen.Lab.congr (hl : Lab x b t) (h : ∀ j, -70 < j → j < 70 → x' (t' + j) = x (t + j)) : Lab x' b t' := by
  have a := h 0 (by omega) (by omega)
  --> a : x' (t' + 0) = x (t + 0)
  have c : x' (t' - 1) = x (t - 1) := h (-1) (by omega) (by omega)
  rw [add_zero, add_zero] at a
  --> a : x' t' = x t
  rw [Lab, Crit, tau, a, c, TT_congr h]
  --> ⊢ -r0 ≤ sgn b * (x t - Cut.cut (x t) (x (t - 1))) ∧ (|x t - Cut.cut (x t) (x (t - 1))| ≤ 2 * r0 → HasT x' t' ∧ -(64 * alpha) ≤ sgn b * TT x t)
  exact ⟨hl.1, fun c => (hl.2 c).imp_left (·.congr h)⟩

theorem _root_.Hen.Good.of_past (h : Good x b i) (H : Hyp) (hx : Orb x) (hc : Crit x n) (hi : i < n) (he : ∀ j ≤ n, x' j = x j) :
    Good x' b i := by
  have a : tau x' i = tau x i := by rw [tau, tau, he i hi.le, he _ (by omega)]
  have r : res x' i = res x i := by rw [res, res, he i hi.le, he _ hi, he _ (by omega)]
  have g (c : Crit x i) (j) (_ : -70 < j) (_ : j < 70) : x' (i + j) = x (i + j) := he _ (by have := crit_gap H hx c hc hi; /-> c : Crit x i;  j : ℤ;  x✝¹ : -70 < j;  x✝ : j < 70;  this : i + 96 ≤ n  ⊢ i + j ≤ n -/ omega)
  rw [Good, Apex, a, r]
  --> ⊢ Lab x' b i ∧ (res x i = 0 ∨ 0 ≤ res x i ∧ |tau x i| ≤ r0 ∧ |TT x' i| ≤ 5 * eta + 2 ^ 26 * res x i)
  refine ⟨⟨a ▸ h.1.1, fun c => (h.1.congr (g (by rwa [Crit, ← a]))).2 c⟩, h.2.imp_right fun c => ?_⟩
  --> c : Apex x i  ⊢ 0 ≤ res x i ∧ |tau x i| ≤ r0 ∧ |TT x' i| ≤ 5 * eta + 2 ^ 26 * res x i
  rwa [TT_congr (g (crit_of c.2.1))]

theorem both_crit (H : Hyp) (hx : Orb x) (hx' : Orb x') (hd : ∀ i, t - 70 ≤ i → i ≤ t → |x' i - x i| ≤ rho)
    (h : |tau x t| ≤ r0 ∨ |tau x' t| ≤ r0) : Crit x t ∧ Crit x' t := by
  have a := hd t (by omega) le_rfl
  --> a : |x' t - x t| ≤ rho
  rw [← tau_near H hx hx' (h.imp crit_of crit_of) hd] at a
  --> a : |tau x' t - tau x t| ≤ rho
  have a := abs_le.1 ((abs_abs_sub_abs_le _ _).trans (a.trans (show rho ≤ r0 by norm_num [rho, r0])))
  --> a : -r0 ≤ |tau x' t| - |tau x t| ∧ |tau x' t| - |tau x t| ≤ r0
  unfold Crit
  --> ⊢ |tau x t| ≤ 2 * r0 ∧ |tau x' t| ≤ 2 * r0
  obtain h | h := h <;> constructor <;> linarith only [h, a.1, a.2]

theorem no_max (H : Hyp) (hx : Orb x) (hx' : Orb x') (hg : Good x b t) (hg' : Good x' b t) (htn : t < n)
    (hn : Crit x n ∨ t + 400 ≤ n) (hq : ∀ i, t - 96 < i → i < n → res x i = 0 ∧ res x' i = 0 ∨ Crit x i)
    (hm : ∀ i, t - 96 ≤ i → i ≤ n → |x' i - x i| ≤ |x' t - x t|) (h0 : |x' t - x t| ≤ rho) : |x' t - x t| ≤ 80 * alpha := by
  by_contra! hM
  --> hM : 80 * alpha < |x' t - x t|  ⊢ False
  have pos : 0 < |x' t - x t| := lt_trans (by norm_num [alpha]) hM
  have hd (i a b) := (hm i a b).trans h0
  --> hd : ∀ (i : ℤ), t - 96 ≤ i → i ≤ n → |x' i - x i| ≤ rho
  have tg {s m} (a : t - 96 ≤ s) (b : m ≤ n) (c : ∀ i, s < i → i < m → res x i = 0 ∧ res x' i = 0) :=
    tang_secant (fun i d e => (c i d e).2.trans (c i d e).1.symm) fun i d e => hd i (by omega) (by omega)
  --> tg : ∀ {s m : ℤ}, t - 96 ≤ s → m ≤ n → (∀ (i : ℤ), s < i → i < m → res x i = 0 ∧ res x' i = 0) → Tang x (fun j => x' j - x j) s m
  by_cases hc : Crit x t ∧ Crit x' t
  --> hc : Crit x t ∧ Crit x' t
  · have gap := hn.elim (fun h => crit_gap H hx hc.1 h htn) (by omega)
    --> gap : t + 96 ≤ n
    have ex (i) (a : t - 96 < i) (b : i < t + 96) (c : i ≠ t) := (hq i a (by omega)).resolve_right fun h => by
      --> hg : Good x b✝ t;  hg' : Good x' b✝ t;  i : ℤ;  a : t - 96 < i;  b : i < t + 96;  c : i ≠ t
      --> h : Crit x i
      have := crit_gap H hx h hc.1
      --> this : i < t → i + 96 ≤ t
      have := crit_gap H hx hc.1 h
      --> this : t < i → t + 96 ≤ i
      omega
    --> ex : ∀ (i : ℤ), t - 96 < i → i < t + 96 → i ≠ t → res x i = 0 ∧ res x' i = 0
    obtain ⟨⟨T1, l1⟩, T2, l2⟩ := hc.imp hg.1.2 hg'.1.2
    --> T1 : HasT x t;  l1 : -(64 * alpha) ≤ sgn b * TT x t;  T2 : HasT x' t
    --> l2 : -(64 * alpha) ≤ sgn b * TT x' t
    obtain ⟨T, e0, e1, e2⟩ := secant H ⟨hx, hc.1, T1, fun i a b c => (ex i a b c).1⟩ ⟨hx', hc.2, T2, fun i a b c => (ex i a b c).2⟩
      (fun i a b => hd i a (by omega)) (.inr fun i a b => by linarith only [hm i (by omega) (by omega), pos])
    --> T : ℝ;  e0 : |kick x (fun i => x' i - x i) t + T * (x' t - x t) - (res x' t - res x t)| ≤ eps1 / 16
    --> e1 : |T - TT x t - 6 / 5 * (x' t - x t)| ≤ 3 / 10 * |x' t - x t| + eta / 8 + 2 ^ 26 * |res x' t - res x t|
    --> e2 : |TT x' t - T - 6 / 5 * (x' t - x t)| ≤ 3 / 10 * |x' t - x t| + eta / 8 + 2 ^ 26 * |res x' t - res x t|
    have k := kick_le H hx hc.1 htn hn (fun m a c => tg (by omega) a fun i d e => (hq i (by omega) (by omega)).resolve_right (c i d e))
      fun i a => hm i (by omega)
    --> k : |kick x (fun j => x' j - x j) t| ≤ alpha * |x' t - x t|
    have r := (abs_sub _ _).trans (add_le_add (hx' t).2 (hx t).2)
    --> r : |res x' t - res x t| ≤ eps + eps
    have ap {x} (hx : Orb x) (h : Good x b t) : 0 ≤ res x t ∧ (res x t = 0 ∨ |TT x t| ≤ alpha) :=
      ⟨h.2.elim Eq.ge (·.1), h.2.imp_right fun h => by linarith only [h.2.2, le_of_abs_le (hx t).2, eta_eq, eps_eq, alpha_eq]⟩
    clear hm hd tg
    generalize x' t - x t = d at *
    --> d : ℝ;  h0 : |d| ≤ rho;  hM : 80 * alpha < |d|;  pos : 0 < |d|
    --> e0 : |kick x (fun i => x' i - x i) t + T * d - (res x' t - res x t)| ≤ eps1 / 16
    --> e1 : |T - TT x t - 6 / 5 * d| ≤ 3 / 10 * |d| + eta / 8 + 2 ^ 26 * |res x' t - res x t|
    --> e2 : |TT x' t - T - 6 / 5 * d| ≤ 3 / 10 * |d| + eta / 8 + 2 ^ 26 * |res x' t - res x t|
    --> k : |kick x (fun j => x' j - x j) t| ≤ alpha * |d|
    have s : 3 / 10 * |d| + eta / 8 + 2 ^ 26 * |res x' t - res x t| ≤ 5 / 16 * |d| := by linarith only [r, hM, eta_eq, eps_eq, alpha_eq]
    have m {a A} (h : |a| ≤ A) := abs_le.1 (abs_mul_le h (le_refl |d|))
    --> m : ∀ {a A : ℝ}, |a| ≤ A → -(A * |d|) ≤ a * d ∧ a * d ≤ A * |d|
    have e1 := (m (e1.trans s)).1
    --> e1 : -(5 / 16 * |d| * |d|) ≤ (T - TT x t - 6 / 5 * d) * d
    have e2 := (m (e2.trans s)).1
    --> e2 : -(5 / 16 * |d| * |d|) ≤ (TT x' t - T - 6 / 5 * d) * d
    have q1 := mul_lt_mul_of_pos_right hM pos
    --> q1 : 80 * alpha * |d| < |d| * |d|
    have q2 : eps1 ≤ alpha * |d| := by rw [alpha] at hM ⊢; /-> hM : 80 * (1 / 2 ^ 53) < |d|  ⊢ eps1 ≤ 1 / 2 ^ 53 * |d| -/ linarith only [hM, eps1_eq]
    have q3 := abs_mul_abs_self d
    --> q3 : |d| * |d| = d * d
    rw [abs_le] at e0 k
    --> e0 : -(eps1 / 16) ≤ … ∧ kick x (fun i => x' i - x i) t + T * d - (res x' t - res x t) ≤ eps1 / 16
    --> k : -(alpha * |d|) ≤ kick x (fun j => x' j - x j) t ∧ kick x (fun j => x' j - x j) t ≤ alpha * |d|
    obtain ⟨p1, a⟩ := ap hx hg
    --> p1 : 0 ≤ res x t;  a : res x t = 0 ∨ |TT x t| ≤ alpha
    obtain ⟨p2, a'⟩ := ap hx' hg'
    --> p2 : 0 ≤ res x' t;  a' : res x' t = 0 ∨ |TT x' t| ≤ alpha
    obtain c | c := lt_or_ge (res x' t) (res x t)
    --> c : res x' t < res x t
    · linarith only [(m (a.resolve_left (p2.trans_lt c).ne')).1, e0.2, e1, k.1, k.2, q1, q2, q3, c]
    --> c : res x t ≤ res x' t
    obtain c' | c' := c.lt_or_eq
    --> c' : res x t < res x' t
    · linarith only [(m (a'.resolve_left (p1.trans_lt c').ne')).2, e0.1, e2, k.1, k.2, q1, q2, q3, c']
    --> c' : res x t = res x' t
    have l1 := mul_le_mul_of_nonneg_right l1 pos.le
    --> l1 : -(64 * alpha) * |d| ≤ sgn b * TT x t * |d|
    have l2 := mul_le_mul_of_nonneg_right l2 pos.le
    --> l2 : -(64 * alpha) * |d| ≤ sgn b * TT x' t * |d|
    rw [mul_right_comm] at l1 l2
    --> l1 : -(64 * alpha) * |d| ≤ sgn b * |d| * TT x t;  l2 : -(64 * alpha) * |d| ≤ sgn b * |d| * TT x' t
    obtain h | h := abs_eq_abs.1 ((unit_abs (sgn_unit b) |d|).trans (abs_abs d)) <;> rw [h] at l1 l2 <;>
      linarith only [l1, l2, e0.1, e0.2, e1, e2, k.1, k.2, q1, q2, q3, c']
  --> hc : ¬(Crit x t ∧ Crit x' t)
  obtain ⟨f, f'⟩ := not_or.1 (mt (both_crit H hx hx' fun i a b => hd i (by omega) (by omega)) hc)
  --> f : ¬|tau x t| ≤ r0;  f' : ¬|tau x' t| ≤ r0
  obtain ⟨m, ⟨m1, m2⟩, m3⟩ := Int.exists_least_of_bdd (P := fun m => t < m ∧ (Crit x m ∨ t + 400 ≤ m)) ⟨t, fun _ h => h.1.le⟩ ⟨n, htn, hn⟩
  --> m : ℤ;  m3 : ∀ (z : ℤ), t < z ∧ (Crit x z ∨ t + 400 ≤ z) → m ≤ z;  m1 : t < m
  --> m2 : Crit x m ∨ t + 400 ≤ m
  obtain ⟨s, s1, s2⟩ := Int.exists_greatest_of_bdd (P := fun s => s ≤ t - 70 ∨ s < t ∧ Crit x s)
    ⟨t, fun _ h => h.elim (by omega) (·.1.le)⟩ ⟨_, .inl le_rfl⟩
  --> s : ℤ;  s1 : s ≤ t - 70 ∨ s < t ∧ Crit x s;  s2 : ∀ (z : ℤ), z ≤ t - 70 ∨ z < t ∧ Crit x z → z ≤ s
  have s3 := s2 _ (.inl le_rfl)
  --> s3 : t - 70 ≤ s
  have m4 := m3 n ⟨htn, hn⟩
  --> m4 : m ≤ n
  have free (i) (a : s < i) (b : i < m) (c : i ≠ t) (h : Crit x i) : False :=
    c.lt_or_gt.elim (fun c => (s2 i (.inr ⟨c, h⟩)).not_gt a) fun c => (m3 i ⟨c, .inl h⟩).not_gt b
  obtain ⟨c, c1, c2⟩ := exists_unit (x' t - x t)
  --> c : ℝ;  c1 : |c| = 1;  c2 : c * (x' t - x t) = |x' t - x t|
  obtain ⟨e, he, rfl⟩ := exists_ori x t c1
  --> e : ℤ → ℝ;  he : Ori x e;  c1 : |e t| = 1;  c2 : e t * (x' t - x t) = |x' t - x t|
  refine ((le_abs_self _).trans ((unit_abs (he.unit m) _).trans_le (hm m (by omega) m4))).not_gt
    ((no_reversal H hx s1 m1 (he.run fun i a b => ?_) (tg (by omega) m4 fun i a b => ?_) pos c2.ge
      fun i a b => hm i (by omega) (by omega)).2 m2) <;> obtain rfl | c := eq_or_ne i t
  --> i : ℤ;  b : i < m;  hg : Good x b✝ i;  hg' : Good x' b✝ i;  htn : i < n;  hn : Crit x n ∨ i + 400 ≤ n
  --> hq : ∀ (i_1 : ℤ), i - 96 < i_1 → i_1 < n → res x i_1 = 0 ∧ res x' i_1 = 0 ∨ Crit x i_1
  --> hm : ∀ (i_1 : ℤ), i - 96 ≤ i_1 → i_1 ≤ n → |x' i_1 - x i_1| ≤ |x' i - x i|;  h0 : |x' i - x i| ≤ rho
  --> hM : 80 * alpha < |x' i - x i|;  pos : 0 < |x' i - x i|
  --> hd : ∀ (i_1 : ℤ), i - 96 ≤ i_1 → i_1 ≤ n → |x' i_1 - x i_1| ≤ rho;  tg : ∀ {s m : ℤ}, i - 96 ≤ s → …
  --> hc : ¬(Crit x i ∧ Crit x' i);  f : ¬|tau x i| ≤ r0;  f' : ¬|tau x' i| ≤ r0
  --> m3 : ∀ (z : ℤ), i < z ∧ (Crit x z ∨ i + 400 ≤ z) → m ≤ z;  m1 : i < m;  m2 : Crit x m ∨ i + 400 ≤ m
  --> s1 : s ≤ i - 70 ∨ s < i ∧ Crit x s;  s2 : ∀ (z : ℤ), z ≤ i - 70 ∨ z < i ∧ Crit x z → z ≤ s
  --> s3 : i - 70 ≤ s;  free : ∀ (i_1 : ℤ), s < i_1 → i_1 < m → i_1 ≠ i → Crit x i_1 → False
  --> c1 : |e i| = 1;  c2 : e i * (x' i - x i) = |x' i - x i|;  a : i ≤ i  ⊢ Reg x i
  · exact (not_le.1 f).le
  --> hg : Good x b✝ t;  hg' : Good x' b✝ t;  i : ℤ;  a : t ≤ i;  b : i < m;  c : i ≠ t  ⊢ Reg x i
  · exact reg_of (free i (s1.elim (by omega) (·.1.trans_le a)) b c)
  --> i : ℤ;  a : s < i;  b : i < m;  hg : Good x b✝ i;  hg' : Good x' b✝ i;  htn : i < n
  --> hn : Crit x n ∨ i + 400 ≤ n
  --> hq : ∀ (i_1 : ℤ), i - 96 < i_1 → i_1 < n → res x i_1 = 0 ∧ res x' i_1 = 0 ∨ Crit x i_1
  --> hm : ∀ (i_1 : ℤ), i - 96 ≤ i_1 → i_1 ≤ n → |x' i_1 - x i_1| ≤ |x' i - x i|;  h0 : |x' i - x i| ≤ rho
  --> hM : 80 * alpha < |x' i - x i|;  pos : 0 < |x' i - x i|
  --> hd : ∀ (i_1 : ℤ), i - 96 ≤ i_1 → i_1 ≤ n → |x' i_1 - x i_1| ≤ rho;  tg : ∀ {s m : ℤ}, i - 96 ≤ s → …
  --> hc : ¬(Crit x i ∧ Crit x' i);  f : ¬|tau x i| ≤ r0;  f' : ¬|tau x' i| ≤ r0
  --> m3 : ∀ (z : ℤ), i < z ∧ (Crit x z ∨ i + 400 ≤ z) → m ≤ z;  m1 : i < m;  m2 : Crit x m ∨ i + 400 ≤ m
  --> s1 : s ≤ i - 70 ∨ s < i ∧ Crit x s;  s2 : ∀ (z : ℤ), z ≤ i - 70 ∨ z < i ∧ Crit x z → z ≤ s
  --> s3 : i - 70 ≤ s;  free : ∀ (i_1 : ℤ), s < i_1 → i_1 < m → i_1 ≠ i → Crit x i_1 → False
  --> c1 : |e i| = 1;  c2 : e i * (x' i - x i) = |x' i - x i|  ⊢ res x i = 0 ∧ res x' i = 0
  · exact ⟨hg.2.resolve_right (f ·.2.1), hg'.2.resolve_right (f' ·.2.1)⟩
  --> hg : Good x b✝ t;  hg' : Good x' b✝ t;  i : ℤ;  a : s < i;  b : i < m;  c : i ≠ t
  --> ⊢ res x i = 0 ∧ res x' i = 0
  · exact (hq i (by omega) (by omega)).resolve_right (free i a b c)

theorem _root_.Hen.max_principle (H : Hyp) (hx : Orb x) (hx' : Orb x') (hδ : 80 * alpha ≤ δ)
    (hg : ∀ i, s ≤ i → i < t → ∃ b, Good x b i ∧ Good x' b i)
    (h0 : ∀ i, s - 96 ≤ i → i < s → |x' i - x i| ≤ δ ∧ (res x i = 0 ∧ res x' i = 0 ∨ Crit x i))
    (h1 : Crit x t ∧ |x' t - x t| ≤ δ ∨ ∀ i, t - 400 < i → s ≤ i → i ≤ t → |x' i - x i| ≤ δ)
    (hd : ∀ i, s ≤ i → i ≤ t → |x' i - x i| ≤ rho) : ∀ i, s ≤ i → i ≤ t → |x' i - x i| ≤ δ := by
  intro j j1 j2
  --> j : ℤ;  j1 : s ≤ j;  j2 : j ≤ t  ⊢ |x' j - x j| ≤ δ
  obtain ⟨m, m1, m2⟩ := (Finset.Icc s t).exists_max_image (fun i => |x' i - x i|) (Finset.nonempty_Icc.2 (j1.trans j2))
  --> m : ℤ;  m1 : m ∈ Finset.Icc s t;  m2 : ∀ x'_1 ∈ Finset.Icc s t, |x' x'_1 - x x'_1| ≤ |x' m - x m|
  simp only [Finset.mem_Icc] at m1 m2
  --> m1 : s ≤ m ∧ m ≤ t;  m2 : ∀ (x'_1 : ℤ), s ≤ x'_1 ∧ x'_1 ≤ t → |x' x'_1 - x x'_1| ≤ |x' m - x m|
  refine (m2 j ⟨j1, j2⟩).trans (not_lt.1 fun h => ?_)
  --> h : δ < |x' m - x m|  ⊢ False
  have hm (i) (a : s - 96 ≤ i) (b : i ≤ t) : |x' i - x i| ≤ |x' m - x m| :=
    (le_or_gt s i).elim (fun c => m2 i ⟨c, b⟩) fun c => (h0 i a c).1.trans h.le
  obtain ⟨a, c⟩ : m < t ∧ (Crit x t ∨ m + 400 ≤ t) := by
    obtain g | g := h1
    --> g : Crit x t ∧ |x' t - x t| ≤ δ
    · exact ⟨m1.2.lt_of_ne fun e => g.2.not_gt (e ▸ h), .inl g.1⟩
    --> g : ∀ (i : ℤ), t - 400 < i → s ≤ i → i ≤ t → |x' i - x i| ≤ δ
    · have : m + 400 ≤ t := not_lt.1 fun e => (g m (by omega) m1.1 m1.2).not_gt h
      exact ⟨by omega, .inr this⟩
  obtain ⟨b, g, g'⟩ := hg m m1.1 a
  --> b : Bool;  g : Good x b m;  g' : Good x' b m
  have r := hd m m1.1 m1.2
  --> r : |x' m - x m| ≤ rho
  refine ((no_max H hx hx' g g' a c (fun i d e => ?_) (fun i d => hm i (by omega)) r).trans hδ).not_gt h
  --> i : ℤ;  d : m - 96 < i;  e : i < t  ⊢ res x i = 0 ∧ res x' i = 0 ∨ Crit x i
  refine (lt_or_ge i s).elim (fun f => (h0 i (by omega) f).2) fun f => or_iff_not_imp_right.2 fun n => ?_
  --> f : s ≤ i;  n : ¬Crit x i  ⊢ res x i = 0 ∧ res x' i = 0
  obtain ⟨b, g, g'⟩ := hg i f e
  --> g✝ : Good x b✝ m;  g'✝ : Good x' b✝ m;  g : Good x b i;  g' : Good x' b i
  have n (h) := n (both_crit H hx hx' (fun j a b => (hm j (by omega) (by omega)).trans r) h).1
  --> n : |tau x i| ≤ r0 ∨ |tau x' i| ≤ r0 → False
  exact ⟨g.2.resolve_right fun h => n (.inl h.2.1), g'.2.resolve_right fun h => n (.inr h.2.1)⟩

theorem _root_.Hen.max_principle_global (H : Hyp) (hx : Orb x) (hx' : Orb x') (hr : ∀ i, res x i = 0) (hr' : ∀ i, res x' i = 0)
    (hl : Lab x b t) (hl' : Lab x' b t) (hm : ∀ i, |x' i - x i| ≤ |x' t - x t|) (hd : |x' t - x t| ≤ rho) :
    |x' t - x t| ≤ 80 * alpha :=
  no_max H hx hx' ⟨hl, .inl (hr t)⟩ ⟨hl', .inl (hr' t)⟩ (n := t + 400) (by omega) (.inr le_rfl) (fun i _ _ => .inl ⟨hr i, hr' i⟩)
    (fun i _ _ => hm i) hd

theorem _root_.Hen.max_principle_arc (H : Hyp) (hx : Orb x) {X : ℝ → ℤ → ℝ} {S : Set ℝ} (hS : IsPreconnected S)
    (hX : ∀ i, ContinuousOn (fun a => X a i) S) (hx' : ∀ a ∈ S, Orb (X a)) (hδ : 80 * alpha ≤ δ) (hδ' : δ < rho)
    (hg : ∀ a ∈ S, ∀ i, s ≤ i → i < t → ∃ b, Good x b i ∧ Good (X a) b i)
    (h0 : ∀ a ∈ S, ∀ i, s - 96 ≤ i → i < s → |X a i - x i| ≤ δ ∧ (res x i = 0 ∧ res (X a) i = 0 ∨ Crit x i))
    (h1 : ∀ a ∈ S, Crit x t ∧ |X a t - x t| ≤ δ ∨ ∀ i, t - 400 < i → s ≤ i → i ≤ t → |X a i - x i| ≤ δ)
    (hd : ∃ a ∈ S, ∀ i, s ≤ i → i ≤ t → |X a i - x i| ≤ rho) : ∀ a ∈ S, ∀ i, s ≤ i → i ≤ t → |X a i - x i| ≤ δ := by
  intro a ha j j1 j2
  --> a : ℝ;  ha : a ∈ S;  j : ℤ;  j1 : s ≤ j;  j2 : j ≤ t  ⊢ |X a j - x j| ≤ δ
  obtain ⟨c, hc, hd⟩ := hd
  --> c : ℝ;  hc : c ∈ S;  hd : ∀ (i : ℤ), s ≤ i → i ≤ t → |X c i - x i| ≤ rho
  have ne := Finset.nonempty_Icc.2 (j1.trans j2)
  --> ne : (Finset.Icc s t).Nonempty
  obtain ⟨F, F1, F2⟩ : ∃ F : ℝ → ℝ, ContinuousOn F S ∧ ∀ {a r}, F a ≤ r ↔ ∀ i, s ≤ i → i ≤ t → |X a i - x i| ≤ r :=
    ⟨fun a => Finset.sup' _ ne fun i => |X a i - x i|, .finset_sup'_apply ne fun i _ => ((hX i).sub continuousOn_const).abs, by simp⟩
  have mp (a ha) (h : F a ≤ rho) := max_principle H hx (hx' a ha) hδ (hg a ha) (h0 a ha) (h1 a ha) (F2.1 h)
  --> mp : ∀ a ∈ S, F a ≤ rho → ∀ (i : ℤ), s ≤ i → i ≤ t → |X a i - x i| ≤ δ
  refine mp a ha (not_lt.1 fun h => ?_) j j1 j2
  --> h : rho < F a  ⊢ False
  obtain ⟨d, d1, d2⟩ := hS.intermediate_value hc ha F1 ⟨F2.2 hd, h.le⟩
  --> d : ℝ;  d1 : d ∈ S;  d2 : F d = rho
  exact hδ'.not_ge (d2 ▸ F2.2 (mp d d1 d2.le))

end Hen.Lin
end

section -- H.Lin
/-! The linear theory (THEORY.md §2).  Its statements are listed in ./docs/Lin-statements.txt.  Owner: helper1. -/
end

section -- H.Moment
/-! The local degree of a cluster of orbits is 2 at a tangency and 1 elsewhere (THEORY.md §3).  Owner: helper4. -/

namespace Hen.Mult
open Finset

variable {x p u v w : ℤ → ℝ} {t : ℤ} {k : ℕ}

theorem sum_le_geom (f : ℕ → ℝ) (m : ℕ) (q : ℝ) {C : ℝ} (hq : q < 1) (pos : ∀ j, 0 ≤ f j)
    (h : ∀ j, f (j + m + 1) = q * f (j + m)) (hC : ∑ j ∈ range m, f j + f m / (1 - q) ≤ C) : ∑ j ∈ range k, f j ≤ C := by
  have := sub_pos.2 hq
  --> this : 0 < 1 - q
  have key : ∑ j ∈ range (k + m), f j + f (k + m) / (1 - q) ≤ C := by
    induction k with
    --> ⊢ ∑ j ∈ range (0 + m), f j + f (0 + m) / (1 - q) ≤ C
    | zero => simpa using hC
    --> ih : ∑ j ∈ range (k + m), f j + f (k + m) / (1 - q) ≤ C
    --> ⊢ ∑ j ∈ range (k + 1 + m), f j + f (k + 1 + m) / (1 - q) ≤ C
    | succ k ih => rw [add_right_comm k, sum_range_succ, h]; refine le_of_eq_of_le ?_ ih; field_simp; /-> ⊢ (∑ x ∈ range (k + m), f x + f (k + m)) * (1 - q) + f (k + m) * q = (∑ x ∈ range (k + m), f x) * (1 - q) + f (k + m) -/ ring
  linarith [div_nonneg (pos (k + m)) this.le,
    sum_le_sum_of_subset_of_nonneg (range_mono (k.le_add_right m)) fun j _ _ => pos j]

theorem fut_pos (j : ℕ) : 0 < futEnv j := by unfold futEnv; /-> ⊢ 0 < if j = 0 then 1 else if j = 1 then 7 / 25 else if j = 2 then 1 / 10 else 2 * (37 / 100) ^ j -/ split_ifs <;> positivity

theorem fut_le (j : ℕ) : (5 / 2) ^ j * futEnv j ≤ 2 := by
  unfold futEnv
  --> ⊢ ((5 / 2) ^ j * if j = 0 then 1 else if j = 1 then 7 / 25 else if j = 2 then 1 / 10 else 2 * (37 / 100) ^ j) ≤ 2
  split_ifs with h h h <;> try norm_num [h]
  --> h✝¹ : ¬j = 0;  h✝ : ¬j = 1;  h : ¬j = 2  ⊢ (5 / 2) ^ j * (2 * (37 / 100) ^ j) ≤ 2
  rw [mul_left_comm, ← mul_pow]
  --> ⊢ 2 * (5 / 2 * (37 / 100)) ^ j ≤ 2
  exact mul_le_of_le_one_right two_pos.le (pow_le_one₀ (by norm_num) (by norm_num))

theorem past_mem (j : ℕ) : 0 < pastEnv j ∧ pastEnv j ≤ 101 / 100 := by unfold pastEnv; /-> ⊢ (0 < if j = 0 then 1 else if j = 1 then 33 / 50 else if j ≤ 4 then 2 / 5 else 101 / 100) ∧ (if j = 0 then 1 else if j = 1 then 33 / 50 else if j ≤ 4 then 2 / 5 else 101 / 100) ≤ 101 / 100 -/ split_ifs <;> norm_num

theorem fut_sum1 : ∑ j ∈ range k, (5 / 2) ^ (j + 1) * futEnv (j + 1) * (1 / 2 ^ 46) ≤ 25 / 2 ^ 46 :=
  sum_le_geom _ 2 (37 / 40) (by norm_num) (fun j => by have := fut_pos (j + 1); /-> this : 0 < futEnv (j + 1)  ⊢ 0 ≤ (5 / 2) ^ (j + 1) * futEnv (j + 1) * (1 / 2 ^ 46) -/ positivity)
    (fun j => by simp [futEnv]; ring) (by norm_num [sum_range_succ, futEnv])

theorem fut_sum3 : ∑ j ∈ range k, (5 / 2) ^ (j + 1) * futEnv (j + 1) ^ 3 ≤ 1 / 10 :=
  sum_le_geom _ 2 (5 / 2 * (37 / 100) ^ 3) (by norm_num) (fun j => by have := fut_pos (j + 1); /-> this : 0 < futEnv (j + 1)  ⊢ 0 ≤ (5 / 2) ^ (j + 1) * futEnv (j + 1) ^ 3 -/ positivity)
    (fun j => by simp [futEnv]; ring) (by norm_num [sum_range_succ, futEnv])

theorem past_sum3 : ∑ j ∈ range k, (2 / 5) ^ j * pastEnv (j + 1) ^ 3 ≤ 3 / 8 :=
  sum_le_geom _ 4 (2 / 5) (by norm_num) (fun j => by have := (past_mem (j + 1)).1; /-> this : 0 < pastEnv (j + 1)  ⊢ 0 ≤ (2 / 5) ^ j * pastEnv (j + 1) ^ 3 -/ positivity)
    (fun j => by simp (disch := omega) only [pastEnv, if_neg]; ring) (by norm_num [sum_range_succ, pastEnv])

theorem geom_le : ∑ j ∈ range k, (4 / 5 : ℝ) ^ j ≤ 5 :=
  sum_le_geom _ 0 (4 / 5) (by norm_num) (fun j => by positivity) (fun j => by ring) (by norm_num)

/-- What is known about a first moment, in units of `96 * alpha`. -/
def Small (x w : ℤ → ℝ) : Prop := ∀ i, |w i| ≤ 1 ∧ |lin x w i| ≤ 1 / 2 ^ 46

/-- A linear relation between two coordinates gives a relation between their squares. -/
def Quad (x w : ℤ → ℝ) (t : ℤ) : Prop := ∀ (i : ℤ) (c γ : ℝ), |c| ≤ 2 →
  (∀ w', Small x w' → |w' i - c * w' t| ≤ γ) → |lin x w i| ≤ |c| ^ 2 * |lin x w t| + 3 / 2 ^ 46 * γ

theorem fut_wron (hv : Sol x v t (t + k + 1)) (f : ℕ → ℝ)
    (h : ∀ j < k, (5 / 2) ^ (j + 1) * |v (t + (j + 1 : ℕ))| * |lin x w (t + (j + 1 : ℕ))| ≤ f j) :
    |(-(5 / 2)) ^ k * wron v w (t + k) - wron v w t| ≤ ∑ j ∈ range k, f j := by
  rw [wron_fut x, add_sub_cancel_left]
  --> ⊢ |∑ j ∈ range k, (-(5 / 2)) ^ (j + 1) * (lin x v (t + ↑j + 1) * w (t + ↑j + 1) - lin x w (t + ↑j + 1) * v (t + ↑j + 1))| ≤ ∑ j ∈ range k, f j
  refine (abs_sum_le_sum_abs _ _).trans (sum_le_sum fun j hj => ?_)
  --> j : ℕ;  hj : j ∈ range k
  --> ⊢ |(-(5 / 2)) ^ (j + 1) * (lin x v (t + ↑j + 1) * w (t + ↑j + 1) - lin x w (t + ↑j + 1) * v (t + ↑j + 1))| ≤ f j
  rw [mem_range] at hj
  --> hj : j < k
  refine le_of_eq_of_le ?_ (h j hj)
  --> ⊢ … = (5 / 2) ^ (j + 1) * |v (t + ↑(j + 1))| * |lin x w (t + ↑(j + 1))|
  rw [hv _ (by omega) (by omega)]
  --> ⊢ |(-(5 / 2)) ^ (j + 1) * (0 * w (t + ↑j + 1) - …)| = …
  norm_num [add_assoc]; /-> ⊢ (5 / 2) ^ (j + 1) * (|lin x w (t + (↑j + 1))| * |v (t + (↑j + 1))|) = (5 / 2) ^ (j + 1) * |v (t + (↑j + 1))| * |lin x w (t + (↑j + 1))| -/ ring

/-- The part of `Hyp.fold` that is needed here. -/
structure Frame (x u v : ℤ → ℝ) (t : ℤ) (k : ℕ) : Prop where
  su : Sol x u t (t + k)
  sv : Sol x v t (t + k)
  u0 : u t = 0
  u1 : u (t + 1) = 1
  v0 : v t = 1
  vk : v (t + k) = 0
  uk : 1 ≤ alpha * |u (t + k)|
  env : ∀ j : ℕ, j ≤ k → |v (t + j)| ≤ futEnv j
  sum : ∑ j ∈ range k, ∑ i ∈ range (j + 1), |v (t + j)| * (5 / 2) ^ i * |u (t + i)| ≤ 2 ^ 30

theorem Frame.expand (F : Frame x u v t (k + 1)) (w : ℤ → ℝ) {j : ℕ} (hj : j ≤ k) :
    w (t + (j + 1 : ℕ)) = v (t + (j + 1 : ℕ)) * ((-(5 / 2)) ^ j * wron u w (t + j)) -
      u (t + (j + 1 : ℕ)) * ((-(5 / 2)) ^ j * wron v w (t + j)) := by
  have := fut_wron (k := j) (w := u) (fun i a b => F.sv i a (by omega)) (fun _ => 0) fun i hi => by
    --> i : ℕ;  hi : i < j  ⊢ (5 / 2) ^ (i + 1) * |v (t + ↑(i + 1))| * |lin x u (t + ↑(i + 1))| ≤ 0
    rw [F.su _ (by omega) (by omega)]; /-> ⊢ (5 / 2) ^ (i + 1) * |v (t + ↑(i + 1))| * |0| ≤ 0 -/ simp
  --> this : |(-(5 / 2)) ^ j * wron v u (t + ↑j) - wron v u t| ≤ ∑ j ∈ range j, 0
  rw [sum_const_zero, abs_nonpos_iff] at this
  --> this : (-(5 / 2)) ^ j * wron v u (t + ↑j) - wron v u t = 0
  simp only [wron, F.u0, F.u1, F.v0, Nat.cast_succ, ← add_assoc] at this ⊢
  --> this : (-(5 / 2)) ^ j * (v (t + ↑j + 1) * u (t + ↑j) - v (t + ↑j) * u (t + ↑j + 1)) - (v (t + 1) * 0 - 1 * 1) = 0
  --> ⊢ w (t + ↑j + 1) = v (t + ↑j + 1) * ((-(5 / 2)) ^ j * (u (t + ↑j + 1) * w (t + ↑j) - u (t + ↑j) * w (t + ↑j + 1))) - u (t + ↑j + 1) * ((-(5 / 2)) ^ j * (v (t + ↑j + 1) * w (t + ↑j) - v (t + ↑j) * w (t + ↑j + 1)))
  linear_combination w (t + j + 1) * this

theorem Frame.last (F : Frame x u v t (k + 1)) (hw : Small x w) : |(-(5 / 2)) ^ k * wron v w (t + k)| ≤ 1 / 2 ^ 53 := by
  have h := (hw (t + (k + 1 : ℕ))).1
  --> h : |w (t + ↑(k + 1))| ≤ 1
  rw [F.expand w le_rfl, F.vk, zero_mul, zero_sub, abs_neg, abs_mul] at h
  --> h : |u (t + ↑(k + 1))| * |(-(5 / 2)) ^ k * wron v w (t + ↑k)| ≤ 1
  have := mul_le_mul_of_nonneg_right F.uk (abs_nonneg ((-(5 / 2)) ^ k * wron v w (t + k)))
  --> this : 1 * |(-(5 / 2)) ^ k * wron v w (t + ↑k)| ≤ alpha * |u (t + ↑(k + 1))| * |(-(5 / 2)) ^ k * wron v w (t + ↑k)|
  rw [alpha] at this
  --> this : … ≤ 1 / 2 ^ 53 * |u (t + ↑(k + 1))| * …
  linarith

theorem Frame.green (F : Frame x u v t (k + 1)) {j : ℕ} (hj : j ≤ k) (w : ℤ → ℝ) (hw : Small x w) :
    |w (t + (j + 1 : ℕ)) - v (t + (j + 1 : ℕ)) * w t| ≤
      (∑ i ∈ range (j + 1 + 1), (5 / 2) ^ i * |u (t + i)|) / 2 ^ 40 / (5 / 2) ^ (j + 1) := by
  have hB : ∀ j ≤ k, |(-(5 / 2)) ^ j * wron v w (t + j) - wron v w t| ≤ 25 / 2 ^ 46 := fun j hj =>
    (fut_wron (fun i a b => F.sv i a (by omega)) _ fun i hi => by
      --> hj✝ : j✝ ≤ k;  i : ℕ;  hi : i < j
      --> ⊢ (5 / 2) ^ (i + 1) * |v (t + ↑(i + 1))| * |lin x w (t + ↑(i + 1))| ≤ (5 / 2) ^ (i + 1) * futEnv (i + 1) * (1 / 2 ^ 46)
      grw [(hw _).2, F.env _ (by omega)]).trans fut_sum1
  replace hB : |(-(5 / 2)) ^ j * wron v w (t + j)| ≤ 51 / 2 ^ 46 := by
    have a := abs_le.1 (hB j hj); have b := abs_le.1 (hB k le_rfl); have c := abs_le.1 (F.last hw)
    --> a : -(25 / 2 ^ 46) ≤ (-(5 / 2)) ^ j * wron v w (t + ↑j) - wron v w t ∧ (-(5 / 2)) ^ j * wron v w (t + ↑j) - wron v w t ≤ 25 / 2 ^ 46
    --> b : -(25 / 2 ^ 46) ≤ (-(5 / 2)) ^ k * wron v w (t + ↑k) - wron v w t ∧ (-(5 / 2)) ^ k * wron v w (t + ↑k) - wron v w t ≤ 25 / 2 ^ 46
    --> c : -(1 / 2 ^ 53) ≤ (-(5 / 2)) ^ k * wron v w (t + ↑k) ∧ (-(5 / 2)) ^ k * wron v w (t + ↑k) ≤ 1 / 2 ^ 53
    exact abs_le.2 ⟨by linarith, by linarith⟩
  have hA := fut_wron (k := j) (w := w) (fun i a b => F.su i a (by omega))
    (fun i => (5 / 2) ^ (i + 1) * |u (t + (i + 1 : ℕ))| * (1 / 2 ^ 46)) fun i hi => by grw [(hw _).2]
  --> hA : |(-(5 / 2)) ^ j * wron u w (t + ↑j) - wron u w t| ≤ ∑ j ∈ range j, (5 / 2) ^ (j + 1) * |u (t + ↑(j + 1))| * (1 / 2 ^ 46)
  rw [← sum_mul, wron.eq_1 u w t, F.u0, F.u1, zero_mul, sub_zero, one_mul] at hA
  --> hA : |(-(5 / 2)) ^ j * wron u w (t + ↑j) - w t| ≤ (∑ i ∈ range j, (5 / 2) ^ (i + 1) * |u (t + ↑(i + 1))|) * (1 / 2 ^ 46)
  have hv : (5 / 2) ^ (j + 1) * |v (t + (j + 1 : ℕ))| ≤ 2 := by grw [F.env _ (by omega), fut_le]
  rw [F.expand w hj, sub_right_comm, ← mul_sub, le_div_iff₀ (by positivity), sum_range_succ, sum_range_succ']
  --> ⊢ |v (t + ↑(j + 1)) * ((-(5 / 2)) ^ j * wron u w (t + ↑j) - w t) - u (t + ↑(j + 1)) * ((-(5 / 2)) ^ j * wron v w (t + ↑j))| * (5 / 2) ^ (j + 1) ≤ (∑ k ∈ range j, (5 / 2) ^ (k + 1) * |u (t + ↑(k + 1))| + (5 / 2) ^ 0 * |u (t + ↑0)| + (5 / 2) ^ (j + 1) * |u (t + ↑(j + 1))|) / 2 ^ 40
  grw [abs_sub, abs_mul, abs_mul (u _), hA, hB]
  --> ⊢ (|v (t + ↑(j + 1))| * ((∑ i ∈ range j, (5 / 2) ^ (i + 1) * |u (t + ↑(i + 1))|) * (1 / 2 ^ 46)) + |u (t + ↑(j + 1))| * (51 / 2 ^ 46)) * (5 / 2) ^ (j + 1) ≤ …
  have p1 : 0 ≤ ∑ i ∈ range j, (5 / 2) ^ (i + 1) * |u (t + (i + 1 : ℕ))| := by positivity
  have p2 : 0 ≤ (5 / 2) ^ (j + 1) * |u (t + (j + 1 : ℕ))| := by positivity
  linear_combination (mul_le_mul_of_nonneg_right hv p1 + 62 * p1 + 13 * p2 + 64 * abs_nonneg (u (t + (0 : ℕ)))) / 2 ^ 46

theorem Frame.fut (F : Frame x u v t (k + 1)) (hw : Small x w) (hq : Quad x w t) :
    |w (t + 1) - v (t + 1) * w t| ≤ |lin x w t| / 10 + 11 / 8 / 2 ^ 53 := by
  have h := fut_wron (k := k) (w := w) (fun i a b => F.sv i a (by omega))
    (fun j => (5 / 2) ^ (j + 1) * futEnv (j + 1) ^ 3 * |lin x w t| +
      |v (t + (j + 1 : ℕ))| * (∑ i ∈ range (j + 1 + 1), (5 / 2) ^ i * |u (t + i)|) * (3 / 2 ^ 86)) fun j hj => by
    --> j : ℕ;  hj : j < k
    --> ⊢ (5 / 2) ^ (j + 1) * |v (t + ↑(j + 1))| * |lin x w (t + ↑(j + 1))| ≤ (5 / 2) ^ (j + 1) * futEnv (j + 1) ^ 3 * |lin x w t| + (|v (t + ↑(j + 1))| * ∑ i ∈ range (j + 1 + 1), (5 / 2) ^ i * |u (t + ↑i)|) * (3 / 2 ^ 86)
    have e := F.env (j + 1) (by omega)
    --> e : |v (t + ↑(j + 1))| ≤ futEnv (j + 1)
    have b := (le_mul_of_one_le_left (fut_pos _).le (one_le_pow₀ (by norm_num))).trans (fut_le (j + 1))
    --> b : futEnv (j + 1) ≤ 2
    grw [hq _ _ _ (e.trans b) (F.green hj.le), ← e]
    --> ⊢ … * (|v (t + ↑(j + 1))| ^ 2 * |lin x w t| + 3 / 2 ^ 46 * ((∑ i ∈ range (j + 1 + 1), (5 / 2) ^ i * |u (t + ↑i)|) / 2 ^ 40 / (5 / 2) ^ (j + 1))) ≤ (5 / 2) ^ (j + 1) * |v (t + ↑(j + 1))| ^ 3 * |lin x w t| + …
    apply le_of_eq; /-> ⊢ (5 / 2) ^ (j + 1) * |v (t + ↑(j + 1))| * (|v (t + ↑(j + 1))| ^ 2 * |lin x w t| + 3 / 2 ^ 46 * ((∑ i ∈ range (j + 1 + 1), (5 / 2) ^ i * |u (t + ↑i)|) / 2 ^ 40 / (5 / 2) ^ (j + 1))) = (5 / 2) ^ (j + 1) * |v (t + ↑(j + 1))| ^ 3 * |lin x w t| + (|v (t + ↑(j + 1))| * ∑ i ∈ range (j + 1 + 1), (5 / 2) ^ i * |u (t + ↑i)|) * (3 / 2 ^ 86) -/ field_simp
  --> h : |(-(5 / 2)) ^ k * wron v w (t + ↑k) - wron v w t| ≤ ∑ j ∈ range k, ((5 / 2) ^ (j + 1) * futEnv (j + 1) ^ 3 * |lin x w t| + (|v (t + ↑(j + 1))| * ∑ i ∈ range (j + 1 + 1), (5 / 2) ^ i * |u (t + ↑i)|) * (3 / 2 ^ 86))
  have s := F.sum
  --> s : ∑ j ∈ range (k + 1), ∑ i ∈ range (j + 1), |v (t + ↑j)| * (5 / 2) ^ i * |u (t + ↑i)| ≤ 2 ^ 30
  rw [sum_range_succ'] at s
  --> s : ∑ k ∈ range k, ∑ i ∈ range (k + 1 + 1), |v (t + ↑(k + 1))| * (5 / 2) ^ i * |u (t + ↑i)| + ∑ i ∈ range (0 + 1), |v (t + ↑0)| * (5 / 2) ^ i * |u (t + ↑i)| ≤ 2 ^ 30
  replace s := (le_add_of_nonneg_right (by positivity)).trans s
  --> s : ∑ k ∈ range k, ∑ i ∈ range (k + 1 + 1), |v (t + ↑(k + 1))| * (5 / 2) ^ i * |u (t + ↑i)| ≤ 2 ^ 30
  simp only [mul_assoc, ← mul_sum] at s
  --> s : ∑ x ∈ range k, |v (t + ↑(x + 1))| * ∑ i ∈ range (x + 1 + 1), (5 / 2) ^ i * |u (t + ↑i)| ≤ 2 ^ 30
  grw [sum_add_distrib, ← sum_mul, ← sum_mul, fut_sum3, s] at h
  --> h : |(-(5 / 2)) ^ k * wron v w (t + ↑k) - wron v w t| ≤ 1 / 10 * |lin x w t| + 2 ^ 30 * (3 / 2 ^ 86)
  have c := abs_le.1 (F.last hw)
  --> c : -(1 / 2 ^ 53) ≤ (-(5 / 2)) ^ k * wron v w (t + ↑k) ∧ (-(5 / 2)) ^ k * wron v w (t + ↑k) ≤ 1 / 2 ^ 53
  rw [wron.eq_1 v w t, F.v0, abs_le] at h
  --> h : -(1 / 10 * |lin x w t| + 2 ^ 30 * (3 / 2 ^ 86)) ≤ (-(5 / 2)) ^ k * wron v w (t + ↑k) - (v (t + 1) * w t - 1 * w (t + 1)) ∧ (-(5 / 2)) ^ k * wron v w (t + ↑k) - (v (t + 1) * w t - 1 * w (t + 1)) ≤ …
  exact abs_le.2 ⟨by linarith, by linarith⟩

theorem past_wron (hp : Past x t p) (hw : Small x w) (f : ℕ → ℝ)
    (h : ∀ j < 69, (2 / 5) ^ j * |p (t - (j + 1 : ℕ))| * |lin x w (t - (j + 1 : ℕ))| ≤ f j) :
    |w (t - 1) - p (t - 1) * w t| ≤ 1 / 2 ^ 80 + ∑ j ∈ range 69, f j := by
  rw [show w (t - 1) - p (t - 1) * w t = wron p w (t - 1) by simp [wron, hp.1.1], wron_past x p w _ 69]
  --> ⊢ |(-(2 / 5)) ^ 69 * wron p w (t - 1 - ↑69) + ∑ j ∈ range 69, (-(2 / 5)) ^ j * (lin x p (t - 1 - ↑j) * w (t - 1 - ↑j) - lin x w (t - 1 - ↑j) * p (t - 1 - ↑j))| ≤ 1 / 2 ^ 80 + ∑ j ∈ range 69, f j
  refine (abs_add_le _ _).trans (add_le_add ?_ ((abs_sum_le_sum_abs _ _).trans (sum_le_sum fun j hj => ?_)))
  --> ⊢ |(-(2 / 5)) ^ 69 * wron p w (t - 1 - ↑69)| ≤ 1 / 2 ^ 80
  · rw [wron, show t - 1 - (69 : ℕ) + 1 = t - (69 : ℕ) by omega, show t - 1 - (69 : ℕ) = t - (70 : ℕ) by omega]
    --> ⊢ |(-(2 / 5)) ^ 69 * (p (t - ↑69) * w (t - ↑70) - p (t - ↑70) * w (t - ↑69))| ≤ 1 / 2 ^ 80
    grw [abs_mul, abs_sub, abs_mul, abs_mul, (hw _).1, (hw _).1, hp.1.2 69 (by omega), hp.1.2 70 le_rfl]
    --> ⊢ |(-(2 / 5)) ^ 69| * (101 / 100 * 1 + 101 / 100 * 1) ≤ 1 / 2 ^ 80
    norm_num
  --> j : ℕ;  hj : j ∈ range 69
  --> ⊢ |(-(2 / 5)) ^ j * (lin x p (t - 1 - ↑j) * w (t - 1 - ↑j) - lin x w (t - 1 - ↑j) * p (t - 1 - ↑j))| ≤ f j
  rw [mem_range] at hj
  --> hj : j < 69
  refine le_of_eq_of_le ?_ (h j hj)
  --> ⊢ … = (2 / 5) ^ j * |p (t - ↑(j + 1))| * |lin x w (t - ↑(j + 1))|
  rw [hp.2 _ (by omega) (by omega), show t - 1 - j = t - (j + 1 : ℕ) by omega]
  --> ⊢ |(-(2 / 5)) ^ j * (0 * w (t - ↑(j + 1)) - lin x w (t - ↑(j + 1)) * p (t - ↑(j + 1)))| = …
  norm_num; /-> ⊢ (2 / 5) ^ j * (|lin x w (t - (↑j + 1))| * |p (t - (↑j + 1))|) = (2 / 5) ^ j * |p (t - (↑j + 1))| * |lin x w (t - (↑j + 1))| -/ ring

theorem past_green (hx : ∀ i, |x i| ≤ 142 / 100) (hp : Past x t p) {j : ℕ} (hj : j ≤ 70) (w : ℤ → ℝ) (hw : Small x w) :
    |w (t - j) - p (t - j) * w t| ≤ 2 ^ j / 2 ^ 13 := by
  by_cases h : 15 ≤ j
  --> h : 15 ≤ j
  · grw [abs_sub, abs_mul, (hw _).1, (hw _).1, hp.1.2 j hj, ← h] <;> norm_num
  --> h : ¬15 ≤ j
  refine (grow_back (y := x) (w := fun i => w i - p i * w t) (G := 1 / 2 ^ 46) hx (by simp [hp.1.1]) ?_ j
    fun i a b => ?_).trans ?_
  --> ⊢ |w (t - 1) - p (t - 1) * w t| ≤ 8 * (1 / 2 ^ 46)
  · grw [past_wron hp hw (fun j => (4 / 5) ^ j * (101 / 100) * (1 / 2 ^ 46)), ← sum_mul, ← sum_mul, geom_le]
    --> ⊢ 1 / 2 ^ 80 + 5 * (101 / 100) * (1 / 2 ^ 46) ≤ 8 * (1 / 2 ^ 46)
    · norm_num
    --> ⊢ ∀ j < 69, (2 / 5) ^ j * |p (t - ↑(j + 1))| * |lin x w (t - ↑(j + 1))| ≤ (4 / 5) ^ j * (101 / 100) * (1 / 2 ^ 46)
    · intro j hj; gcongr; norm_num; /-> hj✝ : j✝ ≤ 70;  h : ¬15 ≤ j✝;  hj : j < 69  ⊢ |p (t - ↑(j + 1))| ≤ 101 / 100 -/ exacts [hp.1.2 _ (by omega), (hw _).2]
  --> i : ℤ;  a : t - ↑j < i;  b : i < t  ⊢ |lin x (fun i => w i - p i * w t) i| ≤ 4 * (1 / 2 ^ 46)
  · have := hp.2 i (by omega) b
    --> this : lin x p i = 0
    rw [show lin x (fun i => w i - p i * w t) i = lin x w i by simp only [lin] at this ⊢; /-> this : p (i + 1) + 12 / 5 * x i * p i - 2 / 5 * p (i - 1) = 0  ⊢ w (i + 1) - p (i + 1) * w t + 12 / 5 * x i * (w i - p i * w t) - 2 / 5 * (w (i - 1) - p (i - 1) * w t) = w (i + 1) + 12 / 5 * x i * w i - 2 / 5 * w (i - 1) -/ linear_combination -w t * this]
    --> ⊢ |lin x w i| ≤ 4 * (1 / 2 ^ 46)
    linarith [(hw i).2]
  --> ⊢ (9 ^ j - 1) * (1 / 2 ^ 46) ≤ 2 ^ j / 2 ^ 13
  · have : (9 / 2 : ℝ) ^ j ≤ (9 / 2) ^ 14 := pow_le_pow_right₀ (by norm_num) (by omega)
    rw [div_pow, div_le_iff₀ (by positivity)] at this
    --> this : 9 ^ j ≤ (9 / 2) ^ 14 * 2 ^ j
    linarith [pow_pos (two_pos (α := ℝ)) j]

theorem past_le (hx : ∀ i, |x i| ≤ 142 / 100)
    (hp : Past x t p) (he : ∀ j : ℕ, j ≤ 70 → |p (t - j)| ≤ pastEnv j) (hw : Small x w) (hq : Quad x w t) :
    |w (t - 1) - p (t - 1) * w t| ≤ 3 / 8 * |lin x w t| + 1 / 2 ^ 54 := by
  grw [past_wron hp hw fun j => (2 / 5) ^ j * pastEnv (j + 1) ^ 3 * |lin x w t| + (4 / 5) ^ j * (101 / 100 * 3 / 2 ^ 58),
    sum_add_distrib, ← sum_mul, ← sum_mul, past_sum3, geom_le]
  --> ⊢ 1 / 2 ^ 80 + (3 / 8 * |lin x w t| + 5 * (101 / 100 * 3 / 2 ^ 58)) ≤ 3 / 8 * |lin x w t| + 1 / 2 ^ 54
  · linarith
  --> ⊢ ∀ j < 69, (2 / 5) ^ j * |p (t - ↑(j + 1))| * |lin x w (t - ↑(j + 1))| ≤ (2 / 5) ^ j * pastEnv (j + 1) ^ 3 * |lin x w t| + (4 / 5) ^ j * (101 / 100 * 3 / 2 ^ 58)
  intro j hj
  --> j : ℕ;  hj : j < 69
  have e := he (j + 1) (by omega)
  --> e : |p (t - ↑(j + 1))| ≤ pastEnv (j + 1)
  have b := e.trans (past_mem _).2
  --> b : |p (t - ↑(j + 1))| ≤ 101 / 100
  grw [hq _ _ _ (by linarith) (past_green hx hp (j := j + 1) (by omega)), ← e, ← b]
  --> ⊢ (2 / 5) ^ j * |p (t - ↑(j + 1))| * (|p (t - ↑(j + 1))| ^ 2 * |lin x w t| + 3 / 2 ^ 46 * (2 ^ (j + 1) / 2 ^ 13)) ≤ (2 / 5) ^ j * |p (t - ↑(j + 1))| ^ 3 * |lin x w t| + (4 / 5) ^ j * (|p (t - ↑(j + 1))| * 3 / 2 ^ 58)
  rw [show (4 / 5 : ℝ) = 2 / 5 * 2 by norm_num, mul_pow]
  --> ⊢ … ≤ … + (2 / 5) ^ j * 2 ^ j * (|p (t - ↑(j + 1))| * 3 / 2 ^ 58)
  apply le_of_eq; /-> ⊢ (2 / 5) ^ j * |p (t - ↑(j + 1))| * (|p (t - ↑(j + 1))| ^ 2 * |lin x w t| + 3 / 2 ^ 46 * (2 ^ (j + 1) / 2 ^ 13)) = (2 / 5) ^ j * |p (t - ↑(j + 1))| ^ 3 * |lin x w t| + (2 / 5) ^ j * 2 ^ j * (|p (t - ↑(j + 1))| * 3 / 2 ^ 58) -/ ring

variable [Cut]

theorem fold_le (H : Hyp) (hx : Orb x) (hc : Crit x t) (hT : HasT x t) (hw : Small x w) (hq : Quad x w t) :
    |TT x t * w t - lin x w t| ≤ |lin x w t| / 4 + 8 / 5 * alpha := by
  obtain ⟨k, k1, -, -, h⟩ := H.fold x t hx hc
  --> k : ℕ;  k1 : 96 ≤ k
  --> h : ∀ (y u : ℤ → ℝ), (∀ (i : ℤ), t < i → i < t + ↑k → |y i - x i| ≤ rho / 2 ∧ lin y u i = 0) → u t = 0 → u (t + 1) = 1 → 1 ≤ alpha * |u (t + ↑k)| ∧ Grows (fun j => ori (side x) (t + 1) j * u (t + 1 + ↑j)) (k - 1) ∧ ∃ v, v t = 1 ∧ v (t + ↑k) = 0 ∧ (∀ (i : ℤ), t < i → i < t + ↑k → lin y v i = 0) ∧ (∀ j ≤ k, |v (t + ↑j)| ≤ futEnv j) ∧ ∑ j ∈ range k, ∑ i ∈ range (j + 1), |v (t + ↑j)| * (5 / 2) ^ i * |u (t + ↑i)| ≤ 2 ^ 30
  obtain ⟨u, u0, su⟩ := exists_sol x (fun i => i - t) (t + 1)
  --> u : ℤ → ℝ;  u0 : ∀ i ≤ t + 1, u i = ↑i - ↑t;  su : ∀ (i : ℤ), t + 1 ≤ i → lin x u i = 0
  have u1 : u (t + 1) = 1 := by simp [u0]
  replace u0 : u t = 0 := by simp [u0]
  obtain ⟨uk, -, v, v0, vk, sv, env, sum⟩ := h x u (fun i a _ => ⟨by norm_num [rho], su i a⟩) u0 u1
  --> uk : 1 ≤ alpha * |u (t + ↑k)|;  v : ℤ → ℝ;  v0 : v t = 1;  vk : v (t + ↑k) = 0
  --> sv : ∀ (i : ℤ), t < i → i < t + ↑k → lin x v i = 0;  env : ∀ j ≤ k, |v (t + ↑j)| ≤ futEnv j
  --> sum : ∑ j ∈ range k, ∑ i ∈ range (j + 1), |v (t + ↑j)| * (5 / 2) ^ i * |u (t + ↑i)| ≤ 2 ^ 30
  obtain ⟨k, rfl⟩ : ∃ m, k = m + 1 := ⟨k - 1, by omega⟩
  have a := abs_le.1 (Frame.fut ⟨fun i a _ => su i a, sv, u0, u1, v0, vk, uk, env, sum.trans (by norm_num)⟩ hw hq)
  --> a : -(|lin x w t| / 10 + 11 / 8 / 2 ^ 53) ≤ w (t + 1) - v (t + 1) * w t ∧ w (t + 1) - v (t + 1) * w t ≤ |lin x w t| / 10 + 11 / 8 / 2 ^ 53
  have ⟨p, hp, _⟩ := hT
  --> p : ℤ → ℝ;  hp : Past x t p;  right✝ : Fut x t p ∧ lin x p t = TT x t
  have b := abs_le.1 (past_le (fun i => by linarith [(hx i).1.1]) hp (fun j hj => by
    --> j : ℕ;  hj : j ≤ 70  ⊢ |p (t - ↑j)| ≤ pastEnv j
    by_cases h : j ≤ 4
    --> h : j ≤ 4
    · exact H.slope x t hx hc p hp.1 (fun i a b => by rw [Approx, hp.2 i a b, abs_zero, rho]; positivity) j h
    --> h : ¬j ≤ 4
    · rw [pastEnv, if_neg (by omega), if_neg (by omega), if_neg h]; exact hp.1.2 j hj) hw hq)
  --> b : -(3 / 8 * |lin x w t| + 1 / 2 ^ 54) ≤ w (t - 1) - p (t - 1) * w t ∧ w (t - 1) - p (t - 1) * w t ≤ 3 / 8 * |lin x w t| + 1 / 2 ^ 54
  have c := (mul_le_of_le_one_right (abs_nonneg _) (hw t).1).trans
    ((defect_of hp ⟨v0, fun j hj => env j (by omega), fun i a b => sv i a (by omega)⟩).unique hT)
  --> c : |TT x t - (v (t + 1) + 12 / 5 * x t - 2 / 5 * p (t - 1))| * |w t| ≤ eta / 32
  rw [← abs_mul, eta, abs_le] at c
  --> c : -(1 / 2 ^ 86 / 32) ≤ (TT x t - …) * w t ∧ (TT x t - (v (t + 1) + 12 / 5 * x t - 2 / 5 * p (t - 1))) * w t ≤ 1 / 2 ^ 86 / 32
  rw [alpha, abs_le]
  --> ⊢ -(|lin x w t| / 4 + 8 / 5 * (1 / 2 ^ 53)) ≤ TT x t * w t - lin x w t ∧ TT x t * w t - lin x w t ≤ |lin x w t| / 4 + 8 / 5 * (1 / 2 ^ 53)
  constructor <;> linarith [lin.eq_1 x w t]

theorem reg_le (H : Hyp) (hx : Orb x) (hr : Reg x t) (hw : Small x w) : |w t| ≤ 999 / 1000 := by
  by_contra! h
  --> h : 999 / 1000 < |w t|  ⊢ False
  have w0 : w t ≠ 0 := abs_pos.1 (by linarith)
  have bd : ∀ i, |w i / w t| ≤ 101 / 100 := fun i => by grw [abs_div, (hw i).1, ← h]; /-> i : ℤ  ⊢ 1 / (999 / 1000) ≤ 101 / 100 -/ norm_num
  obtain ⟨k, -, -, -, g⟩ := H.recover x t hx hr
  --> k : ℕ
  --> g : ∀ (w : ℤ → ℝ), Rec w t → (∀ (i : ℤ), t - 70 < i → i < t + ↑k → Approx x w i) → Grows (fun j => ori (side x) t j * w (t + ↑j)) k
  replace g := (g (fun i => w i / w t) ⟨div_self w0, fun _ _ => bd _⟩ fun i _ _ => by
    --> i : ℤ;  x✝¹ : t - 70 < i;  x✝ : i < t + ↑k  ⊢ Approx x (fun i => w i / w t) i
    rw [Approx, show lin x (fun i => w i / w t) i = lin x w i / w t by simp only [lin]; ring, rho]
    --> ⊢ |lin x w i / w t| ≤ 6 / 5 * (1 / 2 ^ 43) * (|w i / w t| + 1 / 8)
    grw [abs_div, (hw i).2, ← h]
    --> ⊢ 1 / 2 ^ 46 / (999 / 1000) ≤ 6 / 5 * (1 / 2 ^ 43) * (|w i / w t| + 1 / 8)
    linarith [abs_nonneg (w i / w t)]).final.trans (le_abs_self _)
  --> g : 11 / 10 * (ori (side x) t 0 * (w (t + ↑0) / w t)) ≤ |ori (side x) t k * (w (t + ↑k) / w t)|
  have o : |ori (side x) t k| = 1 := by
    rw [ori, abs_prod]; /-> ⊢ ∏ x_1 ∈ range k, |(-sgn (side x (t + ↑x_1)))| = 1 -/ exact prod_eq_one fun i _ => by unfold sgn; /-> i : ℕ;  x✝ : i ∈ range k  ⊢ |(-if side x (t + ↑i) = true then 1 else -1)| = 1 -/ split_ifs <;> simp
  rw [abs_mul, o] at g
  --> g : 11 / 10 * (ori (side x) t 0 * (w (t + ↑0) / w t)) ≤ 1 * |w (t + ↑k) / w t|
  simp only [ori, prod_range_zero, Nat.cast_zero, add_zero, div_self w0] at g
  --> g : 11 / 10 * (1 * 1) ≤ 1 * |w (t + ↑k) / w t|
  linarith [bd (t + k)]

omit [Cut]

/-- The coordinates on a cluster. -/
noncomputable def coord (x y : ℤ → ℝ) (i : ℤ) : ℝ := (y i - x i) / (96 * alpha)

theorem coord_le {y : ℤ → ℝ} {D : ℝ} (h : |y t - x t| ≤ D * (96 * alpha)) : |coord x y t| ≤ D := by
  have : 0 < 96 * alpha := by norm_num [alpha]
  rwa [coord, abs_div, abs_of_pos this, div_le_iff₀ this]

variable {K : Finset (ℤ → ℝ)} {φ : (ℤ → ℝ) → ℝ} (hK : ∀ y ∈ K, ∀ i, res y i = res x i)
include hK

theorem lin_moment (φ : (ℤ → ℝ) → ℝ) (i : ℤ) :
    |lin x (fun j => ∑ y ∈ K, φ y * coord x y j) i| = 9 / 10 / 2 ^ 46 * |∑ y ∈ K, φ y * coord x y i ^ 2| := by
  rw [show (9 / 10 / 2 ^ 46 : ℝ) = |-(9 / 10 / 2 ^ 46)| by norm_num, ← abs_mul]
  --> ⊢ |lin x (fun j => ∑ y ∈ K, φ y * coord x y j) i| = |-(9 / 10 / 2 ^ 46) * ∑ y ∈ K, φ y * coord x y i ^ 2|
  simp only [lin, mul_sum, ← sum_add_distrib, ← sum_sub_distrib]
  --> ⊢ |∑ x_1 ∈ K, (φ x_1 * coord x x_1 (i + 1) + 12 / 5 * x i * (φ x_1 * coord x x_1 i) - 2 / 5 * (φ x_1 * coord x x_1 (i - 1)))| = |∑ i_1 ∈ K, -(9 / 10 / 2 ^ 46) * (φ i_1 * coord x i_1 i ^ 2)|
  refine congrArg _ (sum_congr rfl fun y hy => ?_)
  --> y : ℤ → ℝ;  hy : y ∈ K
  --> ⊢ φ y * coord x y (i + 1) + 12 / 5 * x i * (φ y * coord x y i) - 2 / 5 * (φ y * coord x y (i - 1)) = -(9 / 10 / 2 ^ 46) * (φ y * coord x y i ^ 2)
  linear_combination (norm := (simp only [res, coord, alpha]; ring)) φ y / (96 * alpha) * hK y hy i

theorem small_moment (h : Mom K (coord x) 1 φ) : Small x fun j => ∑ y ∈ K, φ y * coord x y j := fun i => by
  --> ⊢ |(fun j => ∑ y ∈ K, φ y * coord x y j) i| ≤ 1 ∧ |lin x (fun j => ∑ y ∈ K, φ y * coord x y j) i| ≤ 1 / 2 ^ 46
  have : |∑ y ∈ K, φ y * coord x y i ^ 2| ≤ 1 := by simpa [sq] using h [i, i]
  exact ⟨by simpa using h [i], by linarith [lin_moment hK φ i]⟩

theorem quad_moment (h : Mom K (coord x) 1 φ) : Quad x (fun j => ∑ y ∈ K, φ y * coord x y j) t := by
  intro i c γ hc hγ
  --> i : ℤ;  c γ : ℝ;  hc : |c| ≤ 2;  hγ : ∀ (w' : ℤ → ℝ), Small x w' → |w' i - c * w' t| ≤ γ
  --> ⊢ |lin x … i| ≤ |c| ^ 2 * |lin x (fun j => ∑ y ∈ K, φ y * coord x y j) t| + 3 / 2 ^ 46 * γ
  have g := fun j => hγ _ (small_moment hK (φ := fun y => φ y * coord x y j) fun l => by simpa [mul_assoc] using h (j :: l))
  --> g : ∀ (j : ℤ), |∑ y ∈ K, φ y * coord x y j * coord x y i - c * ∑ y ∈ K, φ y * coord x y j * coord x y t| ≤ γ
  have e : ∑ y ∈ K, φ y * coord x y i ^ 2 = c ^ 2 * ∑ y ∈ K, φ y * coord x y t ^ 2 +
      (∑ y ∈ K, φ y * coord x y i * coord x y i - c * ∑ y ∈ K, φ y * coord x y i * coord x y t) +
      c * (∑ y ∈ K, φ y * coord x y t * coord x y i - c * ∑ y ∈ K, φ y * coord x y t * coord x y t) := by
    simp only [mul_sum, ← sum_add_distrib, ← sum_sub_distrib]
    --> ⊢ ∑ y ∈ K, φ y * coord x y i ^ 2 = ∑ x_1 ∈ K, (c ^ 2 * (φ x_1 * coord x x_1 t ^ 2) + (φ x_1 * coord x x_1 i * coord x x_1 i - c * (φ x_1 * coord x x_1 i * coord x x_1 t)) + c * (φ x_1 * coord x x_1 t * coord x x_1 i - c * (φ x_1 * coord x x_1 t * coord x x_1 t)))
    exact sum_congr rfl fun _ _ => by ring
  have := (abs_nonneg _).trans (g i)
  --> this : 0 ≤ γ
  grw [lin_moment hK, lin_moment hK, e, abs_add_three, abs_mul, abs_mul, g i, g t, abs_pow]
  --> ⊢ 9 / 10 / 2 ^ 46 * (|c| ^ 2 * |∑ y ∈ K, φ y * coord x y t ^ 2| + γ + |c| * γ) ≤ |c| ^ 2 * (9 / 10 / 2 ^ 46 * |∑ y ∈ K, φ y * coord x y t ^ 2|) + 3 / 2 ^ 46 * γ
  linarith [mul_le_mul_of_nonneg_right hc this]

variable [Cut] (H : Hyp) (hx : Orb x)
include H hx

theorem deg_reg (hr : Reg x t) (hd : ∀ y ∈ K, |y t - x t| ≤ 80 * alpha) : HasDeg K (coord x) 1 t 1 :=
  ⟨1, one_pos, le_rfl, fun y hy => coord_le ((hd y hy).trans (by norm_num [alpha])), fun φ h _ => by
    --> ⊢ |∑ x_1 ∈ K, φ x_1 * coord x x_1 t ^ 1| ≤ 999 / 1000 * 1 ^ 1
    simpa using reg_le H hx hr (small_moment hK h)⟩

theorem deg_signed (hc : Crit x t) (hT : HasT x t) (big : 32 * alpha ≤ |TT x t|)
    (hd : ∀ y ∈ K, |y t - x t| ≤ 8 * alpha) : HasDeg K (coord x) 1 t 1 := by
  refine ⟨1 / 12, by norm_num, by norm_num, fun y hy => coord_le (by linarith [hd y hy]), fun φ h h2 => ?_⟩
  --> φ : (ℤ → ℝ) → ℝ;  h : Mom K (coord x) 1 φ
  --> h2 : ∀ (k : ℕ), |∑ x_1 ∈ K, φ x_1 * coord x x_1 t ^ k| ≤ (1 / 12) ^ k
  --> ⊢ |∑ x_1 ∈ K, φ x_1 * coord x x_1 t ^ 1| ≤ 999 / 1000 * (1 / 12) ^ 1
  have := (abs_sub_abs_le_abs_sub _ _).trans (fold_le H hx hc hT (small_moment hK h) (quad_moment hK h))
  --> this : |TT x t * ∑ y ∈ K, φ y * coord x y t| - |lin x (fun j => ∑ y ∈ K, φ y * coord x y j) t| ≤ |lin x (fun j => ∑ y ∈ K, φ y * coord x y j) t| / 4 + 8 / 5 * alpha
  grw [lin_moment hK, abs_mul, ← big, alpha] at this
  --> this : 32 * (1 / 2 ^ 53) * |∑ y ∈ K, φ y * coord x y t| - 9 / 10 / 2 ^ 46 * |∑ y ∈ K, φ y * coord x y t ^ 2| ≤ 9 / 10 / 2 ^ 46 * |∑ y ∈ K, φ y * coord x y t ^ 2| / 4 + 8 / 5 * (1 / 2 ^ 53)
  simp only [pow_one]
  --> ⊢ |∑ x_1 ∈ K, φ x_1 * coord x x_1 t| ≤ 999 / 1000 * (1 / 12)
  linarith [h2 2]

theorem deg_star (hc : Crit x t) (hT : HasT x t) (small : |TT x t| ≤ 64 * alpha)
    (hd : ∀ y ∈ K, |y t - x t| ≤ 80 * alpha) : HasDeg K (coord x) 1 t 2 := by
  refine ⟨1, one_pos, le_rfl, fun y hy => coord_le ((hd y hy).trans (by norm_num [alpha])), fun φ h _ => ?_⟩
  --> φ : (ℤ → ℝ) → ℝ;  h : Mom K (coord x) 1 φ
  --> x✝ : ∀ (k : ℕ), |∑ x_1 ∈ K, φ x_1 * coord x x_1 t ^ k| ≤ 1 ^ k
  --> ⊢ |∑ x_1 ∈ K, φ x_1 * coord x x_1 t ^ 2| ≤ 999 / 1000 * 1 ^ 2
  have := fold_le H hx hc hT (small_moment hK h) (quad_moment hK h)
  --> this : |TT x t * ∑ y ∈ K, φ y * coord x y t - lin x (fun j => ∑ y ∈ K, φ y * coord x y j) t| ≤ |lin x (fun j => ∑ y ∈ K, φ y * coord x y j) t| / 4 + 8 / 5 * alpha
  have b : |∑ y ∈ K, φ y * coord x y t| ≤ 1 := (small_moment hK h t).1
  grw [abs_sub_comm, ← abs_sub_abs_le_abs_sub, lin_moment hK, abs_mul, b, small, alpha] at this
  --> this : 9 / 10 / 2 ^ 46 * |∑ y ∈ K, φ y * coord x y t ^ 2| - 64 * (1 / 2 ^ 53) * 1 ≤ 9 / 10 / 2 ^ 46 * |∑ y ∈ K, φ y * coord x y t ^ 2| / 4 + 8 / 5 * (1 / 2 ^ 53)
  linarith

end Hen.Mult
end

section -- H.Mult
/-! Periodic orbits are no more numerous than their words (THEORY.md §3).  Owner: helper4. -/

namespace Hen
open Finset

variable {n : ℕ} {x y : ℤ → ℝ} {t : ℤ} {s : Bool} {K K' : Finset (ℤ → ℝ)}

theorem Mult.consts : alpha = 1 / 2 ^ 53 ∧ rho = 1024 * alpha ∧ r0 = 8192 * alpha ∧ eta = alpha / 2 ^ 33 := by
  norm_num [alpha, rho, r0, eta]

theorem Mult.abs_sgn (s : Bool) : |sgn s| = 1 := by cases s <;> simp [sgn]

theorem Mult.sgn_not (s : Bool) : sgn (!s) = -sgn s := by cases s <;> simp [sgn]

theorem Mult.sgn_le {a c : ℝ} (s : Bool) (h : |a| ≤ c) : -c ≤ sgn s * a ∧ sgn s * a ≤ c :=
  abs_le.1 (by rwa [abs_mul, abs_sgn, one_mul])

variable [Cut]

structure PerOrb (n : ℕ) (x : ℤ → ℝ) : Prop extends Per n x where
  pos : 0 < n
  orb : Orb x

theorem PerOrb.tau (h : PerOrb n x) : Function.Periodic (tau x) n := fun i => by
  --> ⊢ Hen.tau x (i + ↑n) = Hen.tau x i
  simp only [Hen.tau, add_sub_right_comm, h.per _]

theorem PerOrb.earlier (h : PerOrb n x) (hc : Crit x t) : ∃ s < t, Crit x s :=
  ⟨t - n, by have := h.pos; omega, by rwa [Crit, h.tau.sub_eq]⟩

theorem PerOrb.atFold (h : PerOrb n x) (H : Hyp) (hc : Crit x t) : AtFold x t :=
  have ⟨_, a, b⟩ := h.earlier hc
  ⟨h.orb, hc, hasT_of_crit H h.orb b hc a, fun i _ _ _ => h.res i⟩

namespace Mult

/-- A label with half the tolerance of `Lab`. -/
def Nar (x : ℤ → ℝ) (s : Bool) (t : ℤ) : Prop := Lab x s t ∧ (Crit x t → -(32 * alpha) ≤ sgn s * TT x t)

/-- A cluster has a common word, and at each time a member that carries all of its labels. -/
structure Cluster (n : ℕ) (K : Finset (ℤ → ℝ)) : Prop where
  per : ∀ x ∈ K, PerOrb n x
  close : ∀ x ∈ K, ∀ y ∈ K, ∀ i, |y i - x i| ≤ 80 * alpha
  dom : ∀ i : Fin n, ∃ x ∈ K, ∀ y ∈ K, ∀ s, Nar y s i → Nar x s i

open Classical in
noncomputable def labs (K : Finset (ℤ → ℝ)) (t : ℤ) : Finset Bool := {s | ∃ y ∈ K, Nar y s t}

theorem mem_labs : s ∈ labs K t ↔ ∃ y ∈ K, Nar y s t := by simp [labs]

noncomputable def cube (n : ℕ) (K : Finset (ℤ → ℝ)) : Finset (Fin n → Bool) := Fintype.piFinset fun i => labs K i

variable (H : Hyp)
include H

theorem nar_of_TT (hx : PerOrb n x) (hc : Crit x t) (h : -(32 * alpha) ≤ sgn s * TT x t) : Nar x s t :=
  ⟨lab_of_TT H hx.orb hc (hx.atFold H hc).hasT (by linarith [consts]), fun _ => h⟩

theorem exists_nar (hx : PerOrb n x) (t : ℤ) : ∃ s, Nar x s t := by
  have sg : ∀ a : ℝ, ∃ s, sgn s * a = |a| := fun a =>
    (abs_choice a).elim (fun h => ⟨true, by simp [sgn, h]⟩) fun h => ⟨false, by simp [sgn, h]⟩
  by_cases hc : Crit x t
  --> hc : Crit x t
  · exact (sg (TT x t)).imp fun s h => nar_of_TT H hx hc (by linarith [abs_nonneg (TT x t), consts])
  --> hc : ¬Crit x t
  · exact (sg (tau x t)).imp fun s h => ⟨lab_of_tau H hx.orb hc.elim (by linarith [not_le.1 hc, consts]), hc.elim⟩

theorem crit_of_close (hx : Orb x) (hy : Orb y) (hd : ∀ i, |y i - x i| ≤ 80 * alpha) (h : |tau x t| < r0) :
    Crit x t ∧ Crit y t := by
  have hc : Crit x t := h.le.trans (by linarith [consts])
  have := tau_near H hx hy (.inl hc) fun i _ _ => (hd i).trans (by linarith [consts])
  --> this : tau y t - tau x t = y t - x t
  exact ⟨hc, show |tau y t| ≤ _ by linarith [hd t, this ▸ abs_sub_abs_le_abs_sub (tau y t) (tau x t), consts]⟩

theorem pair (hx : PerOrb n x) (hy : PerOrb n y) (hd : ∀ i, |y i - x i| ≤ 80 * alpha) (h : |tau x t| < r0) :
    (|TT x t| ≤ 32 * alpha → |TT y t| ≤ 64 * alpha) ∧
      ∀ s, 32 * alpha ≤ sgn s * TT x t → 32 * alpha ≤ sgn s * TT y t → |y t - x t| ≤ 8 * alpha := by
  obtain ⟨cx, cy⟩ := crit_of_close H hx.orb hy.orb hd h
  --> cx : Crit x t;  cy : Crit y t
  have hr : ∀ i, |y i - x i| ≤ rho := fun i => (hd i).trans (by linarith [consts])
  obtain ⟨T, hU, a, b⟩ := secant H (hx.atFold H cx) (hy.atFold H cy) (fun i _ _ => hr i) (.inl (hx.earlier cx))
  --> T : ℝ;  hU : |kick x (fun i => y i - x i) t + T * (y t - x t) - (res y t - res x t)| ≤ eps1 / 16
  --> a : |T - TT x t - 6 / 5 * (y t - x t)| ≤ 3 / 10 * |y t - x t| + eta / 8 + 2 ^ 26 * |res y t - res x t|
  --> b : |TT y t - T - 6 / 5 * (y t - x t)| ≤ 3 / 10 * |y t - x t| + eta / 8 + 2 ^ 26 * |res y t - res x t|
  have hk := kick_le H hx.orb cx (n := t + 400) (by omega) (.inr le_rfl)
    (fun _ _ _ => tang_secant (fun i _ _ => (hy.res i).trans (hx.res i).symm) fun i _ _ => hr i) fun i _ _ => hd i
  --> hk : |kick x (fun j => y j - x j) t| ≤ alpha * (80 * alpha)
  simp only [hx.res, hy.res, sub_zero, abs_zero, mul_zero, add_zero] at hU a b
  --> hU : |kick x (fun i => y i - x i) t + T * (y t - x t)| ≤ eps1 / 16
  --> a : |T - TT x t - 6 / 5 * (y t - x t)| ≤ 3 / 10 * |y t - x t| + eta / 8
  --> b : |TT y t - T - 6 / 5 * (y t - x t)| ≤ 3 / 10 * |y t - x t| + eta / 8
  generalize y t - x t = d at *
  --> d : ℝ;  hU : |kick x (fun i => y i - x i) t + T * d| ≤ eps1 / 16
  --> a : |T - TT x t - 6 / 5 * d| ≤ 3 / 10 * |d| + eta / 8
  --> b : |TT y t - T - 6 / 5 * d| ≤ 3 / 10 * |d| + eta / 8
  --> ⊢ … ∧ ∀ (s : Bool), 32 * alpha ≤ sgn s * TT x t → 32 * alpha ≤ sgn s * TT y t → |d| ≤ 8 * alpha
  have cases : ∀ p q : ℝ, 0 ≤ p ∧ 0 ≤ q ∧ 81 ≤ q * p → |d| ≤ p * alpha ∨ |T| ≤ q * alpha := by
    intro p q ⟨p0, q0, hpq⟩
    --> p q : ℝ;  p0 : 0 ≤ p;  q0 : 0 ≤ q;  hpq : 81 ≤ q * p
    by_contra! h
    --> h : p * alpha < |d| ∧ q * alpha < |T|  ⊢ False
    simp only [alpha, eps1] at h hU hk
    --> hk : |kick x (fun j => y j - x j) t| ≤ 1 / 2 ^ 53 * (80 * (1 / 2 ^ 53))
    --> hU : |kick x (fun i => y i - x i) t + T * d| ≤ 1 / 2 ^ 164 / 16
    --> h : p * (1 / 2 ^ 53) < |d| ∧ q * (1 / 2 ^ 53) < |T|
    have := mul_lt_mul'' h.2 h.1 (by positivity) (by positivity)
    --> this : q * (1 / 2 ^ 53) * (p * (1 / 2 ^ 53)) < |T| * |d|
    rw [← abs_mul, lt_abs] at this
    --> this : q * (1 / 2 ^ 53) * (p * (1 / 2 ^ 53)) < T * d ∨ q * (1 / 2 ^ 53) * (p * (1 / 2 ^ 53)) < -(T * d)
    rcases this with h | h <;> linarith only [h, abs_le.1 hU, abs_le.1 hk, hpq]
  have c := consts
  --> c : alpha = 1 / 2 ^ 53 ∧ rho = 1024 * alpha ∧ r0 = 8192 * alpha ∧ eta = alpha / 2 ^ 33
  rw [abs_le] at a b
  --> a : -(3 / 10 * |d| + eta / 8) ≤ T - TT x t - 6 / 5 * d ∧ T - TT x t - 6 / 5 * d ≤ 3 / 10 * |d| + eta / 8
  --> b : -(3 / 10 * |d| + eta / 8) ≤ TT y t - T - 6 / 5 * d ∧ TT y t - T - 6 / 5 * d ≤ 3 / 10 * |d| + eta / 8
  clear hU hk h
  refine ⟨fun hT => ?_, fun s h1 h2 => (cases 8 11 (by norm_num)).resolve_right fun h => ?_⟩
  --> hT : |TT x t| ≤ 32 * alpha  ⊢ |TT y t| ≤ 64 * alpha
  · have ⟨k1, k2, k3⟩ : |TT y t| ≤ 33 * alpha + 3 * |d| ∧ |TT y t| ≤ |T| + 3 / 2 * |d| + eta ∧
        9 / 10 * |d| ≤ |T| + 33 * alpha := by
      have := abs_le.1 (le_refl |T|)
      --> this : -|T| ≤ T ∧ T ≤ |T|
      have := abs_le.1 (le_refl |d|)
      --> this : -|d| ≤ d ∧ d ≤ |d|
      rw [abs_le] at hT
      --> hT : -(32 * alpha) ≤ TT x t ∧ TT x t ≤ 32 * alpha
      exact ⟨abs_le.2 ⟨by linarith, by linarith⟩, abs_le.2 ⟨by linarith, by linarith⟩, by cases abs_choice d <;> linarith⟩
    cases cases 10 9 (by norm_num)
    --> h✝ : |d| ≤ 10 * alpha
    · linarith
    --> h✝ : |T| ≤ 9 * alpha
    · cases cases 36 (9 / 4) (by norm_num) <;> linarith
  --> s : Bool;  h1 : 32 * alpha ≤ sgn s * TT x t;  h2 : 32 * alpha ≤ sgn s * TT y t;  h : |T| ≤ 11 * alpha
  --> ⊢ False
  · rw [abs_le] at h
    --> h : -(11 * alpha) ≤ T ∧ T ≤ 11 * alpha
    cases s <;> norm_num [sgn] at h1 h2 <;> cases abs_cases d <;> linarith

theorem star (h : ∀ s, Nar x s t) (hx : Orb x) : |tau x t| < r0 ∧ |TT x t| ≤ 32 * alpha := by
  have a := fun s => (h s).1.tau_gt H hx
  --> a : ∀ (s : Bool), -(r0 / 2) < sgn s * tau x t
  norm_num [sgn] at a
  --> a : tau x t < r0 / 2 ∧ -(r0 / 2) < tau x t
  have c := consts
  --> c : alpha = 1 / 2 ^ 53 ∧ rho = 1024 * alpha ∧ r0 = 8192 * alpha ∧ eta = alpha / 2 ^ 33
  have z : |tau x t| < r0 := abs_lt.2 ⟨by linarith, by linarith⟩
  have b := fun s => (h s).2 (z.le.trans (by linarith))
  --> b : ∀ (s : Bool), -(32 * alpha) ≤ sgn s * TT x t
  norm_num [sgn] at b
  --> b : TT x t ≤ 32 * alpha ∧ -(32 * alpha) ≤ TT x t
  exact ⟨z, abs_le.2 b.symm⟩

theorem Cluster.lab (hK : Cluster n K) {i : Fin n} (hs : s ∈ labs K i) (hy : y ∈ K) : Lab y s i := by
  obtain ⟨x, hx, dom⟩ := hK.dom i
  --> x : ℤ → ℝ;  hx : x ∈ K;  dom : ∀ y ∈ K, ∀ (s : Bool), Nar y s ↑↑i → Nar x s ↑↑i
  obtain ⟨z, hz, hs⟩ := mem_labs.1 hs
  --> z : ℤ → ℝ;  hz : z ∈ K;  hs : Nar z s ↑↑i
  have px := hK.per x hx
  --> px : PerOrb n x
  have py := hK.per y hy
  --> py : PerOrb n y
  obtain ⟨b, hb⟩ := exists_nar H py i
  --> b : Bool;  hb : Nar y b ↑↑i
  by_cases e : b = s
  --> e : b = s
  · exact e ▸ hb.1
  --> e : ¬b = s
  have ⟨a, b⟩ := star H (t := i) (fun c => by
    --> c : Bool  ⊢ Nar x c ↑↑i
    have := dom y hy b hb; have := dom z hz s hs
    --> this✝ : Nar x b ↑↑i;  this : Nar x s ↑↑i
    cases b <;> cases s <;> cases c <;> first | assumption | exact (e rfl).elim) px.orb
  --> hb : Nar y b✝ ↑↑i;  e : ¬b✝ = s;  a : |tau x ↑↑i| < r0;  b : |TT x ↑↑i| ≤ 32 * alpha
  have c := (crit_of_close H px.orb py.orb (hK.close x hx y hy) a).2
  --> c : Crit y ↑↑i
  exact lab_of_TT H py.orb c (py.atFold H c).hasT (sgn_le s ((pair H px py (hK.close x hx y hy) a).1 b)).1

theorem Cluster.card_le (hK : Cluster n K) : #K ≤ #(cube n K) := by
  obtain rfl | ⟨x, hx⟩ := K.eq_empty_or_nonempty
  --> hK : Cluster n ∅  ⊢ #∅ ≤ #(cube n ∅)
  · exact Nat.zero_le _
  --> x : ℤ → ℝ;  hx : x ∈ K
  have px := hK.per x hx
  --> px : PerOrb n x
  have hd := hK.close x hx
  --> hd : ∀ y ∈ K, ∀ (i : ℤ), |y i - x i| ≤ 80 * alpha
  have hr : ∀ y ∈ K, ∀ i, res y i = res x i := fun y hy i => ((hK.per y hy).res i).trans (px.res i).symm
  rw [cube, Fintype.card_piFinset]
  --> ⊢ #K ≤ ∏ i, #(labs K ↑↑i)
  refine bezout px.pos K (coord x) 1 _ (fun y _ z _ e => funext fun i => by simpa [coord, alpha] using congrFun e i)
    (fun y hy i => by rw [coord, px.per, (hK.per y hy).per, coord]) fun i => ?_
  --> i : Fin n  ⊢ HasDeg K (coord x) 1 ↑↑i #(labs K ↑↑i)
  have crit := fun y hy => crit_of_close H (t := i) px.orb (hK.per y hy).orb (hd y hy)
  --> crit : ∀ y ∈ K, |tau x ↑↑i| < r0 → Crit x ↑↑i ∧ Crit y ↑↑i
  obtain ⟨s, hs⟩ := exists_nar H px i
  --> s : Bool;  hs : Nar x s ↑↑i
  replace hs := mem_labs.2 ⟨x, hx, hs⟩
  --> hs : s ∈ labs K ↑↑i
  obtain ⟨e, all⟩ | ⟨e, no⟩ := (by decide : ∀ (A : Finset Bool), ∀ s ∈ A, (#A = 2 ∧ ∀ b, b ∈ A) ∨ #A = 1 ∧ (!s) ∉ A) _ s hs
    <;> rw [e]
  --> e : #(labs K ↑↑i) = 2;  all : ∀ (b : Bool), b ∈ labs K ↑↑i  ⊢ HasDeg K (coord x) 1 (↑↑i) 2
  · obtain ⟨z, hz, dom⟩ := hK.dom i
    --> z : ℤ → ℝ;  hz : z ∈ K;  dom : ∀ y ∈ K, ∀ (s : Bool), Nar y s ↑↑i → Nar z s ↑↑i
    have pz := hK.per z hz
    --> pz : PerOrb n z
    have ⟨a, b⟩ := star H (fun b => (mem_labs.1 (all b)).elim fun y h => dom y h.1 b h.2) pz.orb
    --> a : |tau z ↑↑i| < r0;  b : |TT z ↑↑i| ≤ 32 * alpha
    have c := (crit_of_close H pz.orb px.orb (hK.close z hz x hx) a).2
    --> c : Crit x ↑↑i
    exact deg_star hr H px.orb c (px.atFold H c).hasT ((pair H pz px (hK.close z hz x hx) a).1 b) fun y hy => hd y hy i
  --> e : #(labs K ↑↑i) = 1;  no : (!s) ∉ labs K ↑↑i  ⊢ HasDeg K (coord x) 1 (↑↑i) 1
  obtain h | h := le_or_gt r0 |tau x i|
  --> h : r0 ≤ |tau x ↑↑i|
  · exact deg_reg hr H px.orb h fun y hy => hd y hy i
  --> h : |tau x ↑↑i| < r0
  have big : ∀ y ∈ K, 32 * alpha ≤ sgn s * TT y i := fun y hy => le_of_not_ge fun le =>
    no (mem_labs.2 ⟨y, hy, nar_of_TT H (hK.per y hy) (crit y hy h).2 (by rw [sgn_not]; /-> y : ℤ → ℝ;  hy : y ∈ K;  le : sgn s * TT y ↑↑i ≤ 32 * alpha  ⊢ -(32 * alpha) ≤ -sgn s * TT y ↑↑i -/ linarith)⟩)
  have c := (crit x hx h).1
  --> c : Crit x ↑↑i
  exact deg_signed hr H px.orb c (px.atFold H c).hasT ((big x hx).trans (sgn_le s le_rfl).2) fun y hy =>
    (pair H px (hK.per y hy) (hd y hy) h).2 s (big x hx) (big y hy)

/-- If orbits with a common word are close, there are at least as many words as orbits. -/
theorem card_le_words (S : Finset (ℤ → ℝ)) (W : Finset (Fin n → Bool)) (hS : ∀ x ∈ S, PerOrb n x)
    (hW : ∀ x ∈ S, ∀ w : Fin n → Bool, (∀ i, Lab x (w i) i) →
      w ∈ W ∧ ∀ y ∈ S, (∀ i, Lab y (w i) i) → ∀ i, |y i - x i| ≤ rho) : #S ≤ #W := by
  classical
  let P (F : Finset (Finset (ℤ → ℝ))) := (∀ K ∈ F, K ⊆ S ∧ K.Nonempty ∧ Cluster n K) ∧ ∀ x ∈ S, ∃ K ∈ F, x ∈ K
  obtain ⟨F, ⟨hF, cov⟩, min⟩ := exists_minimalFor_of_wellFoundedLT P card ⟨S.image ({·}), forall_mem_image.2 fun x hx =>
    ⟨by simpa, by simp, by simpa using hS x hx, by norm_num [alpha], by simp⟩, by simp⟩
  --> F : Finset (Finset (ℤ → ℝ));  min : ∀ ⦃j : Finset (Finset (ℤ → ℝ))⦄, P j → #j ≤ #F → #F ≤ #j
  --> hF : ∀ K ∈ F, K ⊆ S ∧ K.Nonempty ∧ Cluster n K;  cov : ∀ x ∈ S, ∃ K ∈ F, x ∈ K
  have disj : (F : Set (Finset (ℤ → ℝ))).PairwiseDisjoint (cube n) := by
    refine fun K hK K' hK' ne => disjoint_left.2 fun w hw hw' => ?_
    --> K : Finset (ℤ → ℝ);  hK : K ∈ ↑F;  K' : Finset (ℤ → ℝ);  hK' : K' ∈ ↑F;  ne : K ≠ K'
    --> w : Fin n → Bool;  hw : w ∈ cube n K;  hw' : w ∈ cube n K'  ⊢ False
    rw [cube, Fintype.mem_piFinset] at hw hw'
    --> hw : ∀ (a : Fin n), w a ∈ labs K ↑↑a;  hw' : ∀ (a : Fin n), w a ∈ labs K' ↑↑a
    obtain ⟨s1, n1, c1⟩ := hF K hK
    --> s1 : K ⊆ S;  n1 : K.Nonempty;  c1 : Cluster n K
    obtain ⟨s2, -, c2⟩ := hF K' hK'
    --> s2 : K' ⊆ S;  c2 : Cluster n K'
    have sub := union_subset s1 s2
    --> sub : K ∪ K' ⊆ S
    have lab : ∀ x ∈ K ∪ K', ∀ i, Lab x (w i) i := fun x hx i => (mem_union.1 hx).elim (c1.lab H (hw i)) (c2.lab H (hw' i))
    have cl : Cluster n (K ∪ K') := by
      refine ⟨fun x hx => hS x (sub hx), fun x hx y hy j => ?_, fun i => ?_⟩
      --> x : ℤ → ℝ;  hx : x ∈ K ∪ K';  y : ℤ → ℝ;  hy : y ∈ K ∪ K';  j : ℤ  ⊢ |y j - x j| ≤ 80 * alpha
      · have px := hS x (sub hx)
        --> px : PerOrb n x
        have py := hS y (sub hy)
        --> py : PerOrb n y
        obtain ⟨i, hi⟩ := periodic_max px.pos ((py.per.sub px.per).comp abs)
        --> i : Fin n;  hi : ∀ (j : ℤ), (abs ∘ (y - x)) j ≤ (abs ∘ (y - x)) ↑↑i
        exact (hi j).trans (max_principle_global H px.orb py.orb px.res py.res (lab x hx i) (lab y hy i) hi
          ((hW x (sub hx) w (lab x hx)).2 y (sub hy) (lab y hy) i))
      --> i : Fin n  ⊢ ∃ x ∈ K ∪ K', ∀ y ∈ K ∪ K', ∀ (s : Bool), Nar y s ↑↑i → Nar x s ↑↑i
      obtain ⟨x, hx, d⟩ := c1.dom i
      --> x : ℤ → ℝ;  hx : x ∈ K;  d : ∀ y ∈ K, ∀ (s : Bool), Nar y s ↑↑i → Nar x s ↑↑i
      obtain ⟨x', hx', d'⟩ := c2.dom i
      --> x' : ℤ → ℝ;  hx' : x' ∈ K';  d' : ∀ y ∈ K', ∀ (s : Bool), Nar y s ↑↑i → Nar x' s ↑↑i
      have a := (mem_labs.1 (hw i)).elim fun y h => d y h.1 _ h.2
      --> a : Nar x (w i) ↑↑i
      have a' := (mem_labs.1 (hw' i)).elim fun y h => d' y h.1 _ h.2
      --> a' : Nar x' (w i) ↑↑i
      by_cases b : Nar x (!w i) i
      --> b : Nar x (!w i) ↑↑i
      · exact ⟨x, mem_union_left _ hx, fun _ _ s _ => (s.eq_or_eq_not (w i)).elim (· ▸ a) (· ▸ b)⟩
      --> b : ¬Nar x (!w i) ↑↑i
      · exact ⟨x', mem_union_right _ hx', forall_mem_union.2 ⟨fun y hy s hs =>
          (s.eq_or_eq_not (w i)).elim (· ▸ a') fun e => b.elim (e ▸ d y hy s hs), d'⟩⟩
    have mem : K' ∈ F.erase K := mem_erase.2 ⟨ne.symm, hK'⟩
    have := min (j := insert (K ∪ K') ((F.erase K).erase K'))
      ⟨(forall_mem_insert ..).2 ⟨⟨sub, n1.inl, cl⟩, fun L hL => hF L (mem_of_mem_erase (mem_of_mem_erase hL))⟩, fun x hx => by
        --> x : ℤ → ℝ;  hx : x ∈ S  ⊢ ∃ K_1 ∈ insert (K ∪ K') ((F.erase K).erase K'), x ∈ K_1
        by_cases h : x ∈ K ∪ K'
        --> h : x ∈ K ∪ K'
        · exact ⟨_, mem_insert_self .., h⟩
        --> h : x ∉ K ∪ K'
        obtain ⟨L, hL, hx⟩ := cov x hx
        --> L : Finset (ℤ → ℝ);  hL : L ∈ F;  hx : x ∈ L
        exact ⟨L, mem_insert_of_mem (mem_erase.2 ⟨fun e => h (mem_union_right _ (e ▸ hx)),
          mem_erase.2 ⟨fun e => h (mem_union_left _ (e ▸ hx)), hL⟩⟩), hx⟩⟩
    --> this : #(insert (K ∪ K') ((F.erase K).erase K')) ≤ #F → #F ≤ #(insert (K ∪ K') ((F.erase K).erase K'))
    have := card_insert_le (K ∪ K') ((F.erase K).erase K')
    --> this : #(insert (K ∪ K') ((F.erase K).erase K')) ≤ #((F.erase K).erase K') + 1
    have := card_erase_lt_of_mem mem
    --> this : #((F.erase K).erase K') < #(F.erase K)
    have := card_erase_lt_of_mem (mem_coe.1 hK)
    --> this : #(F.erase K) < #F
    omega
  calc #S ≤ #(F.biUnion id) := card_le_card fun x hx => mem_biUnion.2 (cov x hx)
    _ ≤ ∑ K ∈ F, #(cube n K) := card_biUnion_le.trans (sum_le_sum fun K hK => (hF K hK).2.2.card_le H)
    _ ≤ #W := (card_biUnion disj).ge.trans (card_le_card (biUnion_subset.2 fun K hK w hw =>
      have ⟨s, ⟨x, hx⟩, c⟩ := hF K hK
      (hW x (s hx) w fun i => c.lab H (Fintype.mem_piFinset.1 hw i) hx).1))

end Mult
end Hen
end

section -- H.LapDefs
/-! The definition of a lap (THEORY.md §4).  Owner: helper2. -/

namespace Hen
variable [Cut]

/-- `x` keeps clear of the zone from time `n` on. -/
def Wall (x : ℤ → ℝ) (n : ℤ) : Prop := ∀ i, n ≤ i → 17 / 16 * r0 ≤ |tau x i|

/-- The tangent vector `w`, which has orientation `c` at time `n`, is a correctly oriented record whenever `x` comes to the
zone, up to its next fold. -/
structure Dir (x w : ℤ → ℝ) (n : ℤ) (c : ℝ) : Prop where
  unit : |c| = 1
  orb : Orb x
  noise : ∀ i, n - 96 < i → res x i = 0 ∧ lin x w i = 0 ∨ i < n ∧ Crit x i
  crit : ∀ e m, n ≤ m → Run x e n m → e n = c → Crit x m → 0 ≤ e m * w m ∧ Peak w m ∧ HasT x m

noncomputable def vel (X : ℝ → ℤ → ℝ) (s : ℝ) (i : ℤ) : ℝ := deriv (X · i) s

/-- On `[a, b]`, `X` is an unstable curve with orientation `c` at time `n`. -/
structure Arc (X : ℝ → ℤ → ℝ) (a b : ℝ) (n : ℤ) (c : ℝ) : Prop where
  le : a ≤ b
  diff : ∀ i, Differentiable ℝ (X · i)
  dir : ∀ s ∈ Set.Icc a b, Dir (X s) (vel X s) n c

structure Lap where
  time : ℤ
  word : ℤ → Bool
  X : ℝ → ℤ → ℝ
  a : ℝ
  b : ℝ
  arc : Arc X a b time 1
  labelled : ∀ s ∈ Set.Icc a b, ∀ i < time, Labelled (X s) word i
  wall_a : Wall (X a) time
  wall_b : Wall (X b) time

def Lap.mem (l : Lap) : Set (ℤ → ℝ) := l.X '' Set.Icc l.a l.b

/-- The left and right ends. -/
def Lap.pt (l : Lap) (s : Bool) : ℤ → ℝ := l.X (bif s then l.b else l.a)

noncomputable def Lap.lab (l : Lap) (s : Bool) (i : ℤ) : Bool := if i < l.time then l.word i else side (l.pt s) i

/-- `A` crosses the zone at most once at time `n`. -/
def Slabs (A : Set (ℤ → ℝ)) (n : ℤ) : Prop :=
  ∀ u v, -(2 * r0) < u → v < 2 * r0 → IsPreconnected {y ∈ A | tau y n ∈ Set.Icc u v}

end Hen
end

section -- H.LapArc
/-! Unstable arcs cross the zone monotonically (THEORY.md §4.1).  Owner: helper2. -/

namespace Hen
open Set Filter Topology

variable {X : ℝ → ℤ → ℝ} {x w : ℤ → ℝ} {a a' b b' c c' s s' t p q : ℝ} {n m i j k : ℤ} {σ : Bool}

namespace LapAux

theorem r0_pos : 0 < r0 := by norm_num [r0]

theorem sgn_true : sgn true = 1 := rfl

theorem sgn_false : sgn false = -1 := rfl

theorem abs_sgn (σ : Bool) : |sgn σ| = 1 := by cases σ <;> simp [sgn]

theorem unit_cases (h : |c| = 1) : c = 1 ∨ c = -1 := (abs_eq zero_le_one).1 h

theorem unit_abs (h : |c| = 1) (t : ℝ) : |c * t| = |t| := by rw [abs_mul, h, one_mul]

theorem unit_mul (h : |c| = 1) (h0 : 0 ≤ c * t) : |t| = c * t := by rw [← unit_abs h, abs_of_nonneg h0]

/-- The coordinate `i` is monotone or antitone. -/
def Signed (X : ℝ → ℤ → ℝ) (a b : ℝ) (i : ℤ) : Prop := ∃ c : ℝ, |c| = 1 ∧ ∀ s ∈ Icc a b, 0 ≤ c * vel X s i

theorem le_of_deriv {f f' : ℝ → ℝ} (hf : ∀ s, HasDerivAt f (f' s) s) (hab : a ≤ b) (h : ∀ s ∈ Icc a b, 0 ≤ f' s) :
    f a ≤ f b :=
  monotoneOn_of_hasDerivWithinAt_nonneg (convex_Icc a b) (fun s _ => (hf s).continuousAt.continuousWithinAt)
    (fun s _ => (hf s).hasDerivWithinAt) (fun s hs => h s (interior_subset hs)) ⟨le_rfl, hab⟩ ⟨hab, le_rfl⟩ hab

theorem hasVel (hd : ∀ i, Differentiable ℝ (X · i)) (s : ℝ) (i : ℤ) : HasDerivAt (X · i) (vel X s i) s :=
  (hd i s).hasDerivAt

theorem mvt (hd : ∀ i, Differentiable ℝ (X · i)) (hab : a ≤ b) (hj : Signed X a b j) (hk : Signed X a b k) (hp : 0 ≤ p)
    (hq : 0 ≤ q) (h : ∀ s ∈ Icc a b, |vel X s i| ≤ p * |vel X s j| + q * |vel X s k|) :
    |X b i - X a i| ≤ p * |X b j - X a j| + q * |X b k - X a k| := by
  obtain ⟨c, hc, hj⟩ := hj
  --> c : ℝ;  hc : |c| = 1;  hj : ∀ s ∈ Icc a b, 0 ≤ c * vel X s j
  obtain ⟨d, hd', hk⟩ := hk
  --> d : ℝ;  hd' : |d| = 1;  hk : ∀ s ∈ Icc a b, 0 ≤ d * vel X s k
  have key (e : ℝ) (he : |e| = 1) := le_of_deriv (fun s => (((hasVel hd s j).const_mul (p * c)).fun_add
    ((hasVel hd s k).const_mul (q * d))).fun_sub ((hasVel hd s i).const_mul e)) hab fun s hs => by
      --> e : ℝ;  he : |e| = 1;  s : ℝ;  hs : s ∈ Icc a b
      --> ⊢ 0 ≤ p * c * vel X s j + q * d * vel X s k - e * vel X s i
      have := h s hs
      --> this : |vel X s i| ≤ p * |vel X s j| + q * |vel X s k|
      rw [unit_mul hc (hj s hs), unit_mul hd' (hk s hs), ← unit_abs he] at this
      --> this : |e * vel X s i| ≤ p * (c * vel X s j) + q * (d * vel X s k)
      linarith [le_abs_self (e * vel X s i)]
  --> key : ∀ (e : ℝ), |e| = 1 → p * c * X a j + q * d * X a k - e * X a i ≤ p * c * X b j + q * d * X b k - e * X b i
  have h1 := mul_le_mul_of_nonneg_left ((le_abs_self _).trans (unit_abs hc (X b j - X a j)).le) hp
  --> h1 : p * (c * (X b j - X a j)) ≤ p * |X b j - X a j|
  have h2 := mul_le_mul_of_nonneg_left ((le_abs_self _).trans (unit_abs hd' (X b k - X a k)).le) hq
  --> h2 : q * (d * (X b k - X a k)) ≤ q * |X b k - X a k|
  exact abs_le.2 ⟨by linarith [key (-1) (by simp)], by linarith [key 1 (by simp)]⟩

theorem vel_neg (X : ℝ → ℤ → ℝ) (s : ℝ) : vel (fun s => X (-s)) s = fun i => -1 * vel X (-s) i := by
  ext i; simp only [vel, neg_one_mul]; /-> i : ℤ  ⊢ deriv (fun x => X (-x) i) s = -deriv (fun x => X x i) (-s) -/ exact deriv_comp_neg (X · i) s

theorem lin_mul (x w : ℤ → ℝ) (p : ℝ) (i : ℤ) : lin x (fun i => p * w i) i = p * lin x w i := by
  simp only [lin]; /-> ⊢ p * w (i + 1) + 12 / 5 * x i * (p * w i) - 2 / 5 * (p * w (i - 1)) = p * (w (i + 1) + 12 / 5 * x i * w i - 2 / 5 * w (i - 1)) -/ ring

noncomputable def clip (t : ℝ) : ℝ := max (-(2 * r0)) (min (2 * r0) t)

variable [Cut]

theorem side_eq (h : 0 < sgn σ * tau x n) : side x n = σ := by
  cases σ <;> simp [side, sgn] at h ⊢ <;> linarith

theorem sgn_side (x : ℤ → ℝ) (n : ℤ) : sgn (side x n) * tau x n = |tau x n| := by
  simp only [sgn, side]; /-> ⊢ (if decide (0 < tau x n) = true then 1 else -1) * tau x n = |tau x n| -/ grind

end LapAux

namespace Dir
open LapAux
variable [Cut]

theorem exact (h : Dir x w n c) (hi : n ≤ i) : res x i = 0 ∧ lin x w i = 0 :=
  (h.noise i (by omega)).resolve_right (by omega)

theorem quiet (h : Dir x w n c) (H : Hyp) (hc : Crit x n) (hi : n - 96 < i) : res x i = 0 ∧ lin x w i = 0 :=
  (h.noise i hi).resolve_right fun h' => by have := crit_gap H h.orb h'.2 hc h'.1; /-> this : i + 96 ≤ n  ⊢ False -/ omega

theorem now (h : Dir x w n c) (hc : Crit x n) : 0 ≤ c * w n ∧ Peak w n ∧ HasT x n :=
  h.crit (fun _ => c) n le_rfl ⟨fun _ => h.unit, by omega, by omega⟩ rfl hc

theorem atFold (h : Dir x w n c) (H : Hyp) (hc : Crit x n) : AtFold x n :=
  ⟨h.orb, hc, (h.now hc).2.2, fun _ hi _ _ => (h.quiet H hc hi).1⟩

theorem thin (h : Dir x w n c) (H : Hyp) (hc : Crit x n) : Thin w n :=
  (h.now hc).2.1.thin H h.orb hc (Sol.tang fun _ hi _ => (h.quiet H hc (by omega)).2)

theorem step (h : Dir x w n c) (hr : Reg x n) : Dir x w (n + 1) (-sgn (side x n) * c) := by
  refine ⟨by simp [abs_mul, LapAux.abs_sgn, h.unit], h.orb, fun i hi => (h.noise i (by omega)).imp id (.imp (by omega) id), ?_⟩
  --> ⊢ ∀ (e : ℤ → ℝ) (m : ℤ), n + 1 ≤ m → Run x e (n + 1) m → e (n + 1) = -sgn (side x n) * c → Crit x m → 0 ≤ e m * w m ∧ Peak w m ∧ HasT x m
  intro e m hm ⟨h1, h2, h3⟩ he hc
  --> e : ℤ → ℝ;  m : ℤ;  hm : n + 1 ≤ m;  h1 : ∀ (i : ℤ), |e i| = 1
  --> h2 : ∀ (i : ℤ), n + 1 ≤ i → i < m → Reg x i
  --> h3 : ∀ (i : ℤ), n + 1 ≤ i → i < m → e (i + 1) = -sgn (side x i) * e i
  --> he : e (n + 1) = -sgn (side x n) * c;  hc : Crit x m
  have hu := h.unit
  --> hu : |c| = 1
  have := h.crit (fun i => if i = n then c else e i) m (by omega) ⟨by grind, by grind, by grind⟩ (by simp) hc
  --> this : 0 ≤ (if m = n then c else e m) * w m ∧ Peak w m ∧ HasT x m
  rwa [if_neg (by omega)] at this

theorem mul (h : Dir x w n c) (hc' : |c'| = 1) (hp : 0 ≤ c * c' * p) : Dir x (fun i => p * w i) n c' := by
  refine ⟨hc', h.orb, fun i hi => (h.noise i hi).imp (.imp id fun h => by rw [LapAux.lin_mul, h, mul_zero]) id, ?_⟩
  --> ⊢ ∀ (e : ℤ → ℝ) (m : ℤ), n ≤ m → Run x e n m → e n = c' → Crit x m → 0 ≤ e m * (p * w m) ∧ Peak (fun i => p * w i) m ∧ HasT x m
  intro e m hm ⟨h1, h2, h3⟩ he hc
  --> e : ℤ → ℝ;  m : ℤ;  hm : n ≤ m;  h1 : ∀ (i : ℤ), |e i| = 1;  h2 : ∀ (i : ℤ), n ≤ i → i < m → Reg x i
  --> h3 : ∀ (i : ℤ), n ≤ i → i < m → e (i + 1) = -sgn (side x i) * e i;  he : e n = c';  hc : Crit x m
  have hu := unit_cases h.unit
  --> hu : c = 1 ∨ c = -1
  have hu' := unit_cases hc'
  --> hu' : c' = 1 ∨ c' = -1
  obtain ⟨g1, g2, g3⟩ := h.crit (fun i => c * c' * e i) m hm
    ⟨by simp [abs_mul, h.unit, hc', h1], h2, fun i a b => by rw [h3 i a b]; ring⟩ (by grind) hc
  --> g1 : 0 ≤ c * c' * e m * w m;  g2 : Peak w m;  g3 : HasT x m
  refine ⟨(mul_nonneg hp g1).trans_eq (by grind), fun i a b => ?_, g3⟩
  --> i : ℤ;  a : m - 70 ≤ i;  b : i ≤ m  ⊢ |(fun i => p * w i) i| ≤ 101 / 100 * |(fun i => p * w i) m|
  simp only [abs_mul]
  --> ⊢ |p| * |w i| ≤ 101 / 100 * (|p| * |w m|)
  linarith [mul_le_mul_of_nonneg_left (g2 i a b) (abs_nonneg p)]

end Dir

namespace Arc
open LapAux
variable [Cut]

theorem left (h : Arc X a b n c) : a ∈ Icc a b := ⟨le_rfl, h.le⟩

theorem right (h : Arc X a b n c) : b ∈ Icc a b := ⟨h.le, le_rfl⟩

theorem unit (h : Arc X a b n c) : |c| = 1 := (h.dir a h.left).unit

theorem cont (h : Arc X a b n c) : Continuous X := continuous_pi fun i => (h.diff i).continuous

theorem sub (h : Arc X a b n c) (h1 : a ≤ a') (h2 : a' ≤ b') (h3 : b' ≤ b) : Arc X a' b' n c :=
  ⟨h2, h.diff, fun s hs => h.dir s (Icc_subset_Icc h1 h3 hs)⟩

theorem neg (h : Arc X a b n c) : Arc (fun s => X (-s)) (-b) (-a) n (-c) := by
  refine ⟨neg_le_neg h.le, fun i => (h.diff i).comp differentiable_neg, fun s hs => ?_⟩
  --> s : ℝ;  hs : s ∈ Icc (-b) (-a)  ⊢ Dir (X (-s)) (vel (fun s => X (-s)) s) n (-c)
  rw [vel_neg]
  --> ⊢ Dir (X (-s)) (fun i => -1 * vel X (-s) i) n (-c)
  exact (h.dir (-s) ⟨by linarith [hs.2], by linarith [hs.1]⟩).mul (by simp [h.unit]) (by linarith [mul_self_nonneg c])

theorem near (h : Arc X a b n c) (H : Hyp) (hs : s ∈ Icc a b) (i : ℤ) {ε : ℝ} (hε : 0 < ε) : ∀ᶠ s' in 𝓝[Icc a b] s,
    |X s' i - X s i| < ε ∧ (tau (X s') i - tau (X s) i = X s' i - X s i ∨ (2 * r0 < tau (X s) i ∧ 2 * r0 < tau (X s') i) ∨
      (tau (X s) i < -(2 * r0) ∧ tau (X s') i < -(2 * r0))) := by
  have h1 (i : ℤ) (ε : ℝ) (hε : 0 < ε) : ∀ᶠ s' in 𝓝[Icc a b] s, |X s' i - X s i| < ε :=
    Metric.tendsto_nhds.1 (h.diff i).continuous.continuousWithinAt ε hε
  filter_upwards [h1 i ε hε, self_mem_nhdsWithin,
    (eventually_all_finite (finite_Iic 70)).2 fun (j : ℕ) _ => h1 (i - j) rho (by norm_num [rho])] with s' g1 g2 g3
  --> s' : ℝ;  g1 : |X s' i - X s i| < ε;  g2 : s' ∈ Icc a b
  --> g3 : ∀ i_1 ∈ Iic 70, |X s' (i - ↑i_1) - X s (i - ↑i_1)| < rho
  exact ⟨g1, H.near _ _ i (h.dir s hs).orb (h.dir s' g2).orb fun j hj => (g3 j hj).le⟩

theorem cont_clip (h : Arc X a b n c) (H : Hyp) (i : ℤ) : ContinuousOn (fun s => clip (c * tau (X s) i)) (Icc a b) := by
  refine fun s hs => Metric.tendsto_nhds.2 fun ε hε => ?_
  --> s : ℝ;  hs : s ∈ Icc a b;  ε : ℝ;  hε : ε > 0
  --> ⊢ ∀ᶠ (x : ℝ) in 𝓝[Icc a b] s, dist (clip (c * tau (X x) i)) ((fun s => clip (c * tau (X s) i)) s) < ε
  filter_upwards [h.near H hs i hε] with s' g
  --> s' : ℝ
  --> g : |X s' i - X s i| < ε ∧ (tau (X s') i - tau (X s) i = X s' i - X s i ∨ 2 * r0 < tau (X s) i ∧ 2 * r0 < tau (X s') i ∨ tau (X s) i < -(2 * r0) ∧ tau (X s') i < -(2 * r0))
  --> ⊢ dist (clip (c * tau (X s') i)) (clip (c * tau (X s) i)) < ε
  have := LapAux.r0_pos
  --> this : 0 < r0
  simp only [Real.dist_eq, clip, abs_lt] at g ⊢
  --> g : (-ε < X s' i - X s i ∧ X s' i - X s i < ε) ∧ …
  --> ⊢ -ε < max (-(2 * r0)) (min (2 * r0) (c * tau (X s') i)) - max (-(2 * r0)) (min (2 * r0) (c * tau (X s) i)) ∧ max (-(2 * r0)) (min (2 * r0) (c * tau (X s') i)) - max (-(2 * r0)) (min (2 * r0) (c * tau (X s) i)) < ε
  rcases unit_cases h.unit with rfl | rfl <;> grind

theorem ivt (h : Arc X a b n c) (H : Hyp) (ht : |t| < 2 * r0) (h1 : c * tau (X a) n ≤ t) (h2 : t ≤ c * tau (X b) n) :
    ∃ s ∈ Icc a b, c * tau (X s) n = t := by
  rw [abs_lt] at ht
  --> ht : -(2 * r0) < t ∧ t < 2 * r0
  obtain ⟨s, hs, g⟩ := intermediate_value_Icc h.le (h.cont_clip H n) (show t ∈ _ by grind [clip])
  --> s : ℝ;  hs : s ∈ Icc a b;  g : (fun s => clip (c * tau (X s) n)) s = t
  exact ⟨s, hs, by grind [clip]⟩

theorem of_crit (h : Arc X a b n c) (H : Hyp) (hc : ∀ s ∈ Icc a b, Crit (X s) n) :
    tau (X b) n - tau (X a) n = X b n - X a n ∧ c * tau (X a) n ≤ c * tau (X b) n ∧ Signed X a b n := by
  have h1 : tau (X b) n - tau (X a) n = X b n - X a n := by
    refine isPreconnected_Icc.induction₂ (fun a b => tau (X b) n - tau (X a) n = X b n - X a n) (fun s hs => ?_)
      (by grind) (by grind) h.left h.right
    --> s : ℝ;  hs : s ∈ Icc a b  ⊢ ∀ᶠ (y : ℝ) in 𝓝[Icc a b] s, tau (X y) n - tau (X s) n = X y n - X s n
    filter_upwards [h.near H hs n one_pos] with s' g
    --> s' : ℝ
    --> g : |X s' n - X s n| < 1 ∧ (tau (X s') n - tau (X s) n = X s' n - X s n ∨ 2 * r0 < tau (X s) n ∧ 2 * r0 < tau (X s') n ∨ tau (X s) n < -(2 * r0) ∧ tau (X s') n < -(2 * r0))
    --> ⊢ tau (X s') n - tau (X s) n = X s' n - X s n
    have := abs_le.1 (hc s hs)
    --> this : -(2 * r0) ≤ tau (X s) n ∧ tau (X s) n ≤ 2 * r0
    grind
  have h2 (s) (hs : s ∈ Icc a b) := ((h.dir s hs).now (hc s hs)).1
  --> h2 : ∀ s ∈ Icc a b, 0 ≤ c * vel X s n
  have h3 := le_of_deriv (fun s => (hasVel h.diff s n).const_mul c) h.le h2
  --> h3 : c * X a n ≤ c * X b n
  exact ⟨h1, by linear_combination h3 - c * h1, c, h.unit, h2⟩

theorem le_right (h : Arc X a b n c) (H : Hyp) (ht : |t| < 2 * r0) (h1 : t ≤ c * tau (X a) n) : t ≤ c * tau (X b) n := by
  rw [abs_lt] at ht
  --> ht : -(2 * r0) < t ∧ t < 2 * r0
  have e (u : ℝ) : t ≤ clip u ↔ t ≤ u := by grind [clip]
  have hc := h.cont_clip H n
  --> hc : ContinuousOn (fun s => clip (c * tau (X s) n)) (Icc a b)
  rw [← e] at h1 ⊢
  --> h1 : t ≤ clip (c * tau (X a) n)  ⊢ t ≤ clip (c * tau (X b) n)
  refine IsClosed.mem_of_ge_of_forall_exists_gt (s := {s | t ≤ clip (c * tau (X s) n)}) ?_ h1 h.le ?_
  --> ⊢ IsClosed ({s | t ≤ clip (c * tau (X s) n)} ∩ Icc a b)
  · rw [inter_comm]; /-> ⊢ IsClosed (Icc a b ∩ {s | t ≤ clip (c * tau (X s) n)}) -/ exact hc.preimage_isClosed_of_isClosed isClosed_Icc isClosed_Ici
  --> ⊢ ∀ x ∈ {s | t ≤ clip (c * tau (X s) n)} ∩ Ico a b, ({s | t ≤ clip (c * tau (X s) n)} ∩ Ioc x b).Nonempty
  rintro s ⟨g : t ≤ _, hs⟩
  --> s : ℝ;  g : t ≤ clip (c * tau (X s) n);  hs : s ∈ Ico a b
  --> ⊢ ({s | t ≤ clip (c * tau (X s) n)} ∩ Ioc s b).Nonempty
  have ev (U) (hU : U ∈ 𝓝 (clip (c * tau (X s) n))) := mem_nhdsGE_iff_exists_Icc_subset.1 <|
    nhdsWithin_le_of_mem (Icc_mem_nhdsGE_of_mem hs) (inter_mem self_mem_nhdsWithin (hc s (Ico_subset_Icc_self hs) hU))
  --> ev : ∀ U ∈ 𝓝 (clip (c * tau (X s) n)), ∃ u, s < u ∧ Icc s u ⊆ Icc a b ∩ (fun s => clip (c * tau (X s) n)) ⁻¹' U
  rcases g.lt_or_eq with g' | g'
  --> g' : t < clip (c * tau (X s) n)
  · obtain ⟨u, hu, g⟩ := ev _ (Ici_mem_nhds g')
    --> u : ℝ;  hu : s < u;  g : Icc s u ⊆ Icc a b ∩ (fun s => clip (c * tau (X s) n)) ⁻¹' Ici t
    exact ⟨u, (g ⟨hu.le, le_rfl⟩).2, hu, (g ⟨hu.le, le_rfl⟩).1.2⟩
  --> g' : t = clip (c * tau (X s) n)
  · obtain ⟨u, hu, g2⟩ := ev _ (g' ▸ Ioo_mem_nhds ht.1 ht.2)
    --> u : ℝ;  hu : s < u
    --> g2 : Icc s u ⊆ Icc a b ∩ (fun s => clip (c * tau (X s) n)) ⁻¹' Ioo (-(2 * r0)) (2 * r0)
    have hb := (g2 ⟨hu.le, le_rfl⟩).1.2
    --> hb : u ≤ b
    refine ⟨u, (e _).2 (((e _).1 g).trans ((h.sub hs.1 hu.le hb).of_crit H fun v hv => ?_).2.1), hu, hb⟩
    --> v : ℝ;  hv : v ∈ Icc s u  ⊢ Crit (X v) n
    have := (g2 hv).2
    --> this : v ∈ (fun s => clip (c * tau (X s) n)) ⁻¹' Ioo (-(2 * r0)) (2 * r0)
    rw [Crit, ← unit_abs h.unit, abs_le]
    --> ⊢ -(2 * r0) ≤ c * tau (X v) n ∧ c * tau (X v) n ≤ 2 * r0
    simp only [mem_preimage, mem_Ioo, clip] at this
    --> this : -(2 * r0) < max (-(2 * r0)) (min (2 * r0) (c * tau (X v) n)) ∧ max (-(2 * r0)) (min (2 * r0) (c * tau (X v) n)) < 2 * r0
    clear * - this
    grind

theorem mono (h : Arc X a b n c) (H : Hyp) (h1 : a ≤ s) (h2 : s ≤ s') (h3 : s' ≤ b) :
    c * tau (X s) n ≤ c * tau (X s') n ∨ 2 * r0 ≤ c * tau (X s') n ∨ c * tau (X s) n ≤ -(2 * r0) := by
  have := LapAux.r0_pos
  --> this : 0 < r0
  by_contra! g
  --> g : c * tau (X s') n < c * tau (X s) n ∧ c * tau (X s') n < 2 * r0 ∧ -(2 * r0) < c * tau (X s) n
  --> ⊢ False
  have := (h.sub h1 h2 h3).le_right H (t := (clip (c * tau (X s) n) + clip (c * tau (X s') n)) / 2)
  --> this : |(clip (c * tau (X s) n) + clip (c * tau (X s') n)) / 2| < 2 * r0 → (clip (c * tau (X s) n) + clip (c * tau (X s') n)) / 2 ≤ c * tau (X s) n → (clip (c * tau (X s) n) + clip (c * tau (X s') n)) / 2 ≤ c * tau (X s') n
  simp only [clip, abs_lt] at this
  generalize c * tau (X s) n = u, c * tau (X s') n = v at *
  --> u v : ℝ;  g : v < u ∧ v < 2 * r0 ∧ -(2 * r0) < u
  --> this : -(2 * r0) < (max (-(2 * r0)) (min (2 * r0) u) + max (-(2 * r0)) (min (2 * r0) v)) / 2 ∧ (max (-(2 * r0)) (min (2 * r0) u) + max (-(2 * r0)) (min (2 * r0) v)) / 2 < 2 * r0 → (max (-(2 * r0)) (min (2 * r0) u) + max (-(2 * r0)) (min (2 * r0) v)) / 2 ≤ u → (max (-(2 * r0)) (min (2 * r0) u) + max (-(2 * r0)) (min (2 * r0) v)) / 2 ≤ v
  grind

/-- Between two points of the open zone. -/
theorem between (h : Arc X a b n c) (H : Hyp) (ha : |tau (X a) n| < 2 * r0) (hb : |tau (X b) n| < 2 * r0) (hs : s ∈ Icc a b) :
    c * tau (X a) n ≤ c * tau (X s) n ∧ c * tau (X s) n ≤ c * tau (X b) n ∧ |tau (X s) n| < 2 * r0 := by
  have h1 := h.mono H le_rfl hs.1 hs.2
  --> h1 : c * tau (X a) n ≤ c * tau (X s) n ∨ 2 * r0 ≤ c * tau (X s) n ∨ c * tau (X a) n ≤ -(2 * r0)
  have h2 := h.mono H hs.1 hs.2 le_rfl
  --> h2 : c * tau (X s) n ≤ c * tau (X b) n ∨ 2 * r0 ≤ c * tau (X b) n ∨ c * tau (X s) n ≤ -(2 * r0)
  rw [← unit_abs h.unit, abs_lt] at ha hb ⊢
  --> ha : -(2 * r0) < c * tau (X a) n ∧ c * tau (X a) n < 2 * r0
  --> hb : -(2 * r0) < c * tau (X b) n ∧ c * tau (X b) n < 2 * r0
  --> ⊢ c * tau (X a) n ≤ c * tau (X s) n ∧ c * tau (X s) n ≤ c * tau (X b) n ∧ -(2 * r0) < c * tau (X s) n ∧ c * tau (X s) n < 2 * r0
  grind

theorem leaf (h : Arc X a b n c) (H : Hyp) (hs : s ∈ Icc a b) (hs' : s' ∈ Icc a b) (h1 : |tau (X s) n| < 2 * r0)
    (h2 : |tau (X s') n| < 2 * r0) : tau (X s') n - tau (X s) n = X s' n - X s n ∧ Thin (fun i => X s' i - X s i) n := by
  wlog hle : s ≤ s' generalizing s s'
  --> this : ∀ {s s' : ℝ}, s ∈ Icc a b → s' ∈ Icc a b → |tau (X s) n| < 2 * r0 → |tau (X s') n| < 2 * r0 → s ≤ s' → tau (X s') n - tau (X s) n = X s' n - X s n ∧ Thin (fun i => X s' i - X s i) n
  --> hle : ¬s ≤ s'
  · have := this hs' hs h2 h1 (by linarith)
    --> this : tau (X s) n - tau (X s') n = X s n - X s' n ∧ Thin (fun i => X s i - X s' i) n
    exact ⟨by linarith [this.1], by simpa only [Thin, abs_sub_comm] using this.2⟩
  --> hle : s ≤ s'
  replace h := h.sub hs.1 hle hs'.2
  --> h : Arc X s s' n c
  have hc (u) (hu : u ∈ Icc s s') : Crit (X u) n := (h.between H h1 h2 hu).2.2.le
  obtain ⟨g1, -, g2⟩ := h.of_crit H hc
  --> g1 : tau (X s') n - tau (X s) n = X s' n - X s n;  g2 : Signed X s s' n
  refine ⟨g1, fun j hj => ?_⟩
  --> j : ℕ;  hj : j ≤ 70
  --> ⊢ |(fun i => X s' i - X s i) (n - ↑j)| ≤ pastEnv j * |(fun i => X s' i - X s i) n|
  simpa using mvt (i := n - j) (p := pastEnv j) h.diff hle g2 g2 (by grind [pastEnv]) le_rfl fun u hu => by
    --> u : ℝ;  hu : u ∈ Icc s s'  ⊢ |vel X u (n - ↑j)| ≤ pastEnv j * |vel X u n| + 0 * |vel X u n|
    simpa using (h.dir u hu).thin H (hc u hu) j hj

theorem step (h : Arc X a b n c) (hr : ∀ s ∈ Icc a b, r0 ≤ sgn σ * tau (X s) n) : Arc X a b (n + 1) (-sgn σ * c) := by
  refine ⟨h.le, h.diff, fun s hs => ?_⟩
  --> s : ℝ;  hs : s ∈ Icc a b  ⊢ Dir (X s) (vel X s) (n + 1) (-sgn σ * c)
  obtain rfl := LapAux.side_eq (LapAux.r0_pos.trans_le (hr s hs))
  --> hr : ∀ s_1 ∈ Icc a b, r0 ≤ sgn (side (X s) n) * tau (X s_1) n
  --> ⊢ Dir (X s) (vel X s) (n + 1) (-sgn (side (X s) n) * c)
  exact (h.dir s hs).step ((hr s hs).trans (LapAux.sgn_side _ _).le)

/-- If both ends are on one side, so is the whole arc. -/
theorem uncut (h : Arc X a b n c) (H : Hyp) (ha : 17 / 16 * r0 ≤ sgn σ * tau (X a) n) (hb : 17 / 16 * r0 ≤ sgn σ * tau (X b) n)
    (hs : s ∈ Icc a b) : 17 / 16 * r0 ≤ sgn σ * tau (X s) n := by
  have h1 := h.mono H le_rfl hs.1 hs.2
  --> h1 : c * tau (X a) n ≤ c * tau (X s) n ∨ 2 * r0 ≤ c * tau (X s) n ∨ c * tau (X a) n ≤ -(2 * r0)
  have h2 := h.mono H hs.1 hs.2 le_rfl
  --> h2 : c * tau (X s) n ≤ c * tau (X b) n ∨ 2 * r0 ≤ c * tau (X b) n ∨ c * tau (X s) n ≤ -(2 * r0)
  have := LapAux.r0_pos
  --> this : 0 < r0
  rcases unit_cases h.unit with rfl | rfl <;> cases σ <;> simp only [LapAux.sgn_true, LapAux.sgn_false] at * <;> grind

theorem step_safe (h : Arc X a b n c) (H : Hyp) (hr : ∀ s ∈ Icc a b, 17 / 16 * r0 ≤ |tau (X s) n|) :
    ∃ c', Arc X a b (n + 1) c' := by
  have := LapAux.r0_pos
  --> this : 0 < r0
  have ha := hr a h.left
  --> ha : 17 / 16 * r0 ≤ |tau (X a) n|
  refine ⟨_, h.step (σ := side (X a) n) fun s hs => le_trans (by linarith) (h.uncut H (by rwa [LapAux.sgn_side]) ?_ hs)⟩
  --> s : ℝ;  hs : s ∈ Icc a b  ⊢ 17 / 16 * r0 ≤ sgn (side (X a) n) * tau (X b) n
  have hb := hr b h.right
  --> hb : 17 / 16 * r0 ≤ |tau (X b) n|
  have h1 := h.mono H le_rfl h.le le_rfl
  --> h1 : c * tau (X a) n ≤ c * tau (X b) n ∨ 2 * r0 ≤ c * tau (X b) n ∨ c * tau (X a) n ≤ -(2 * r0)
  have h2 : ¬(c * tau (X a) n ≤ 0 ∧ 0 ≤ c * tau (X b) n) := fun g => by
    --> g : c * tau (X a) n ≤ 0 ∧ 0 ≤ c * tau (X b) n  ⊢ False
    obtain ⟨u, hu, g⟩ := h.ivt H (by simpa) g.1 g.2
    --> u : ℝ;  hu : u ∈ Icc a b;  g : c * tau (X u) n = 0
    have := hr u hu
    --> this : 17 / 16 * r0 ≤ |tau (X u) n|
    rw [← unit_abs h.unit, g, abs_zero] at this
    --> this : 17 / 16 * r0 ≤ 0
    linarith
  clear hr
  simp only [sgn, side, decide_eq_true_eq]
  --> ⊢ 17 / 16 * r0 ≤ (if 0 < tau (X a) n then 1 else -1) * tau (X b) n
  rcases unit_cases h.unit with rfl | rfl <;> split_ifs <;> grind

theorem advance (h : Arc X a b n c) (H : Hyp) (hm : n ≤ m)
    (hr : ∀ s ∈ Icc a b, ∀ i, n ≤ i → i < m → 17 / 16 * r0 ≤ |tau (X s) i|) : ∃ c', Arc X a b m c' := by
  induction m, hm using Int.leInduction with
  --> hr : ∀ s ∈ Icc a b, ∀ (i : ℤ), n ≤ i → i < n → 17 / 16 * r0 ≤ |tau (X s) i|  ⊢ ∃ c', Arc X a b n c'
  | base => exact ⟨c, h⟩
  | succ m hm ih =>
    --> ih : (∀ s ∈ Icc a b, ∀ (i : ℤ), n ≤ i → i < m → 17 / 16 * r0 ≤ |tau (X s) i|) → ∃ c', Arc X a b m c'
    --> hr : ∀ s ∈ Icc a b, ∀ (i : ℤ), n ≤ i → i < m + 1 → 17 / 16 * r0 ≤ |tau (X s) i|
    --> ⊢ ∃ c', Arc X a b (m + 1) c'
    obtain ⟨c', h'⟩ := ih fun s hs i h1 h2 => hr s hs i h1 (by omega)
    --> c' : ℝ;  h' : Arc X a b m c'
    exact h'.step_safe H fun s hs => hr s hs m hm (by omega)

end Arc
end Hen
end

section -- H.LapWall
/-! Folding an arc, and finding walls in it (THEORY.md §4.4).  Owner: helper2. -/

namespace Hen
open Set LapAux

variable [Cut] {X : ℝ → ℤ → ℝ} {x w : ℤ → ℝ} {a b c s r u p K : ℝ} {n m t i k : ℤ} {σ : Bool}

namespace LapAux

def Safe (x : ℤ → ℝ) (n k : ℤ) : Prop := ∀ i, n ≤ i → i < k → 17 / 16 * r0 ≤ |tau x i|

def Swallowed (X : ℝ → ℤ → ℝ) (a b : ℝ) (n k : ℤ) : Prop :=
  n ≤ k ∧ ∀ s ∈ Icc a b, Safe (X s) n k ∧ |tau (X s) k| ≤ 9 / 8 * r0

/-- `w` leaves the fold at time `t` with orientation `c`, and an unstable component of at least `p`. -/
def Folded (x w : ℤ → ℝ) (t : ℤ) (c p : ℝ) : Prop :=
  ∀ e m, t < m → Run x e (t + 1) m → e (t + 1) = c → Crit x m → FoldRise e w t m p

/-- `x` is beyond the corner on the side `σ`. -/
def Kept (x : ℤ → ℝ) (σ : Bool) (t : ℤ) : Prop := -(r0 / 2) < sgn σ * tau x t ∧ (Crit x t → eta ≤ sgn σ * TT x t)

def Follows (x y : ℤ → ℝ) (t : ℤ) : Prop :=
  ∀ j : ℕ, 1 ≤ j → (∀ i, t < i → i < t + j → ¬Crit x i) → |y (t + j) - x (t + j)| + futEnv j * (2 * r0) ≤ 3 * r0

theorem Folded.dir (h : Folded x w t c p) (H : Hyp) (hu : |c| = 1) (hx : Orb x) (hc : Crit x t)
    (hn : ∀ i, t - 95 < i → i ≠ t → res x i = 0 ∧ lin x w i = 0) : Dir x w (t + 1) c := by
  refine ⟨hu, hx, by grind, fun e m hm hr he hm' => ?_⟩
  --> e : ℤ → ℝ;  m : ℤ;  hm : t + 1 ≤ m;  hr : Run x e (t + 1) m;  he : e (t + 1) = c;  hm' : Crit x m
  --> ⊢ 0 ≤ e m * w m ∧ Peak w m ∧ HasT x m
  have g := h e m hm hr he hm'
  --> g : FoldRise e w t m p
  exact ⟨g.pos ▸ abs_nonneg _, g.peak, hasT_of_crit H hx hc hm' hm⟩

theorem Swallowed.crit (h : Swallowed X a b n k) (hs : s ∈ Icc a b) : Crit (X s) k :=
  (h.2 s hs).2.trans (by linarith [r0_pos])

theorem Swallowed.rise (h : Swallowed X a b (t + 1) k) (hs : s ∈ Icc a b) (hu : |c| = 1) (hf : Folded (X s) w t c p) :
    ∃ e, FoldRise e w t k p := by
  obtain ⟨e, h1, h2⟩ := exists_run (X s) (t + 1) hu
  --> e : ℤ → ℝ;  h1 : e (t + 1) = c
  --> h2 : ∀ (s_1 n : ℤ), (∀ (i : ℤ), s_1 ≤ i → i < n → Reg (X s) i) → Run (X s) e s_1 n
  exact ⟨e, hf e k h.1 (h2 _ _ fun i g1 g2 => le_trans (by linarith [r0_pos]) ((h.2 s hs).1 i g1 g2)) h1 (h.crit hs)⟩

theorem Swallowed.short (h : Swallowed X a b n k) (H : Hyp) (ha : Arc X a b n c) :
    Signed X a b k ∧ |X b k - X a k| ≤ 9 / 4 * r0 := by
  obtain ⟨c', h'⟩ := ha.advance H h.1 fun s hs => (h.2 s hs).1
  --> c' : ℝ;  h' : Arc X a b k c'
  obtain ⟨h1, -, h2⟩ := h'.of_crit H fun s => h.crit
  --> h1 : tau (X b) k - tau (X a) k = X b k - X a k;  h2 : Signed X a b k
  exact ⟨h2, h1 ▸ (abs_sub _ _).trans (by linarith [(h.2 a ha.left).2, (h.2 b ha.right).2])⟩

theorem env_nonneg (j : ℕ) : 0 ≤ futEnv j := by unfold futEnv; positivity

theorem env_le {j : ℕ} (hj : 1 ≤ j) : j = 1 ∧ futEnv j = 7 / 25 ∨ futEnv j ≤ 1 / 8 := by
  match j, hj with
  | 1, _ | 2, _ => norm_num [futEnv]
  | j + 3, _ =>
    --> hj : 1 ≤ j✝;  x✝ : 1 ≤ j + 3  ⊢ j + 3 = 1 ∧ futEnv (j + 3) = 7 / 25 ∨ futEnv (j + 3) ≤ 1 / 8
    have : (37 / 100 : ℝ) ^ j ≤ 1 := pow_le_one₀ (by norm_num) (by norm_num)
    right; simp [futEnv, pow_add]; /-> ⊢ 2 * ((37 / 100) ^ j * (37 / 100) ^ 3) ≤ 8⁻¹ -/ linarith

end LapAux

theorem Dir.le_TT (h : Dir x w t c) (H : Hyp) (hc : Crit x t) (hτ : r0 / 2 ≤ sgn σ * tau x t) : r0 / 4 ≤ sgn σ * TT x t := by
  have := (H.defect x t _ h.orb hc (h.now hc).2.2).2
  --> this : (r0 / 2 ≤ tau x t → r0 / 4 ≤ TT x t) ∧ (tau x t ≤ -(r0 / 2) → TT x t ≤ -(r0 / 4))
  cases σ <;> simp only [LapAux.sgn_true, LapAux.sgn_false] at * <;> grind

theorem Dir.folded (h : Dir x w t c) (H : Hyp) (hc : Crit x t) (hT : eta ≤ sgn σ * TT x t) :
    Folded x w t (-sgn σ * c) ((sgn σ * TT x t - eta / 32) * |w t|) := by
  intro e m hm ⟨h1, h2, h3⟩ he hm'
  --> e : ℤ → ℝ;  m : ℤ;  hm : t < m;  h1 : ∀ (i : ℤ), |e i| = 1
  --> h2 : ∀ (i : ℤ), t + 1 ≤ i → i < m → Reg x i
  --> h3 : ∀ (i : ℤ), t + 1 ≤ i → i < m → e (i + 1) = -sgn (side x i) * e i;  he : e (t + 1) = -sgn σ * c
  --> hm' : Crit x m  ⊢ FoldRise e w t m ((sgn σ * TT x t - eta / 32) * |w t|)
  have hu := h.unit
  --> hu : |c| = 1
  have g := (fold_tangent (e := fun i => if i = t then c else e i) H h.orb hc hm ⟨by grind, h2, by grind⟩
    (fun i hi => (h.quiet H hc (by omega)).2) (h.now hc).2.1 (by simpa using (h.now hc).1) (by simpa using he) hT).crit hm'
  --> g : FoldRise (fun i => if i = t then c else e i) w t m ((sgn σ * TT x t - eta / 32) * |w t|)
  exact ⟨g.le, by simpa [hm.ne'] using g.pos, g.peak, g.big, g.decay⟩

namespace Arc

theorem fold (h : Arc X a b t c) (H : Hyp) (hk : ∀ s ∈ Icc a b, Kept (X s) σ t) : Arc X a b (t + 1) (-sgn σ * c) := by
  refine ⟨h.le, h.diff, fun s hs => ?_⟩
  --> s : ℝ;  hs : s ∈ Icc a b  ⊢ Dir (X s) (vel X s) (t + 1) (-sgn σ * c)
  have d := h.dir s hs
  --> d : Dir (X s) (vel X s) t c
  by_cases hc : Crit (X s) t
  --> hc : Crit (X s) t
  · exact (d.folded H hc ((hk s hs).2 hc)).dir H (by simp [abs_mul, LapAux.abs_sgn, h.unit]) d.orb hc
      fun i hi _ => d.quiet H hc (by omega)
  --> hc : ¬Crit (X s) t
  refine ((h.sub hs.1 le_rfl hs.2).step fun u hu => ?_).dir s ⟨le_rfl, le_rfl⟩
  --> u : ℝ;  hu : u ∈ Icc s s  ⊢ r0 ≤ sgn σ * tau (X u) t
  rw [Crit, ← unit_abs (LapAux.abs_sgn σ), not_le, lt_abs] at hc
  --> hc : 2 * r0 < sgn σ * tau (X s) t ∨ 2 * r0 < -(sgn σ * tau (X s) t)
  rw [le_antisymm hu.2 hu.1]
  --> ⊢ r0 ≤ sgn σ * tau (X s) t
  rcases hc with hc | hc <;> linarith [(hk s hs).1, LapAux.r0_pos]

theorem not_swallowed (h : Arc X a b (t + 1) c) (H : Hyp) (hK : 0 < K) (hl : 3 * alpha * r0 ≤ K * |X b i - X a i|)
    (hf : ∀ s ∈ Icc a b, ∃ p, Folded (X s) (vel X s) t c p ∧ K * |vel X s i| ≤ p) (k : ℤ) : ¬Swallowed X a b (t + 1) k := by
  intro g
  --> g : Swallowed X a b (t + 1) k  ⊢ False
  obtain ⟨g1, g2⟩ := g.short H h
  --> g1 : Signed X a b k;  g2 : |X b k - X a k| ≤ 9 / 4 * r0
  have := mvt (i := i) (p := alpha / K) h.diff h.le g1 g1 (by unfold alpha; positivity) le_rfl fun s hs => by
    --> s : ℝ;  hs : s ∈ Icc a b  ⊢ |vel X s i| ≤ alpha / K * |vel X s k| + 0 * |vel X s k|
    obtain ⟨p, h1, h2⟩ := hf s hs
    --> p : ℝ;  h1 : Folded (X s) (vel X s) t c p;  h2 : K * |vel X s i| ≤ p
    obtain ⟨e, h3⟩ := g.rise hs h.unit h1
    --> e : ℤ → ℝ;  h3 : FoldRise e (vel X s) t k p
    rw [zero_mul, add_zero, div_mul_eq_mul_div, le_div_iff₀' hK]
    --> ⊢ K * |vel X s i| ≤ alpha * |vel X s k|
    exact h2.trans h3.big
  --> this : |X b i - X a i| ≤ alpha / K * |X b k - X a k| + 0 * |X b k - X a k|
  rw [zero_mul, add_zero, div_mul_eq_mul_div, le_div_iff₀' hK] at this
  --> this : K * |X b i - X a i| ≤ alpha * |X b k - X a k|
  unfold alpha at *
  --> hl : 3 * (1 / 2 ^ 53) * r0 ≤ K * |X b i - X a i|
  --> this : K * |X b i - X a i| ≤ 1 / 2 ^ 53 * |X b k - X a k|
  linarith [LapAux.r0_pos]

theorem collar (h : Arc X a b t c) (H : Hyp) (ha : c * tau (X a) t < u) (hb : u + r0 / 16 < c * tau (X b) t)
    (hu : r0 / 2 ≤ u ∧ u ≤ 3 / 2 * r0 ∨ -(3 / 2 * r0) ≤ u ∧ u ≤ -(3 / 4 * r0)) :
    ∃ a' b' c', a < a' ∧ b' < b ∧ Arc X a' b' (t + 1) c' ∧ (∀ k, ¬Swallowed X a' b' (t + 1) k) ∧
      ∀ s ∈ Icc a' b', u ≤ c * tau (X s) t ∧ c * tau (X s) t ≤ u + r0 / 16 := by
  have := LapAux.r0_pos
  --> this : 0 < r0
  have u1 : |u| < 2 * r0 := by grind
  have u2 : |u + r0 / 16| < 2 * r0 := by grind
  obtain ⟨a', h1, ea⟩ := h.ivt H u1 ha.le (by linarith)
  --> a' : ℝ;  h1 : a' ∈ Icc a b;  ea : c * tau (X a') t = u
  obtain ⟨b', h2, eb⟩ := (h.sub h1.1 h1.2 le_rfl).ivt H u2 (by linarith) hb.le
  --> b' : ℝ;  h2 : b' ∈ Icc a' b;  eb : c * tau (X b') t = u + r0 / 16
  replace h := h.sub h1.1 h2.1 h2.2
  --> h : Arc X a' b' t c
  rw [← ea, unit_abs h.unit] at u1
  --> u1 : |tau (X a') t| < 2 * r0
  rw [← eb, unit_abs h.unit] at u2
  --> u2 : |tau (X b') t| < 2 * r0
  have g (s) (hs : s ∈ Icc a' b') := h.between H u1 u2 hs
  --> g : ∀ s ∈ Icc a' b', c * tau (X a') t ≤ c * tau (X s) t ∧ c * tau (X s) t ≤ c * tau (X b') t ∧ |tau (X s) t| < 2 * r0
  rw [ea, eb] at g
  --> g : ∀ s ∈ Icc a' b', u ≤ c * tau (X s) t ∧ c * tau (X s) t ≤ u + r0 / 16 ∧ |tau (X s) t| < 2 * r0
  obtain ⟨σ, hσ⟩ : ∃ σ, ∀ s ∈ Icc a' b', r0 / 2 ≤ sgn σ * tau (X s) t := by
    rcases unit_cases h.unit with rfl | rfl <;> rcases hu with ⟨_, _⟩ | ⟨_, _⟩ <;> [use true; use false; use false; use true] <;>
      intro s hs <;> simp only [LapAux.sgn_true, LapAux.sgn_false] <;> linarith [g s hs]
  have hT (s) (hs : s ∈ Icc a' b') := (h.dir s hs).le_TT H (g s hs).2.2.le (hσ s hs)
  --> hT : ∀ s ∈ Icc a' b', r0 / 4 ≤ sgn σ * TT (X s) t
  have hη : eta ≤ r0 / 4 := by norm_num [eta, r0]
  have h' := h.fold H (σ := σ) fun s hs => ⟨by linarith [hσ s hs], fun _ => hη.trans (hT s hs)⟩
  --> h' : Arc X a' b' (t + 1) (-sgn σ * c)
  refine ⟨a', b', _, h1.1.lt_of_ne (by grind), h2.2.lt_of_ne (by grind), h', ?_, fun s hs => ⟨(g s hs).1, (g s hs).2.1⟩⟩
  --> ⊢ ∀ (k : ℤ), ¬Swallowed X a' b' (t + 1) k
  refine h'.not_swallowed (K := r0 / 8) (i := t) H (by linarith) ?_ fun s hs =>
    ⟨_, (h.dir s hs).folded H (g s hs).2.2.le (hη.trans (hT s hs)), by gcongr; /-> s : ℝ;  hs : s ∈ Icc a' b'  ⊢ r0 / 8 ≤ sgn σ * TT (X s) t - eta / 32 -/ linarith [hT s hs]⟩
  --> ⊢ 3 * alpha * r0 ≤ r0 / 8 * |X b' t - X a' t|
  rw [← (h.leaf H h.left h.right u1 u2).1, ← unit_abs h.unit, mul_sub, ea, eb]
  --> ⊢ 3 * alpha * r0 ≤ r0 / 8 * |u + r0 / 16 - u|
  norm_num [alpha, r0]

theorem jump (h : Arc X a b n c) (H : Hyp) (hn : ∀ k, ¬Swallowed X a b n k) (hs : s ∈ Icc a b) (hw : ¬Wall (X s) n) :
    ∃ k a' b' c', n < k ∧ a < a' ∧ b' < b ∧ Arc X a' b' k c' ∧ (∀ m, ¬Swallowed X a' b' k m) ∧
      ∀ s ∈ Icc a' b', Safe (X s) n k := by
  obtain ⟨k, ⟨hk, s, hs, h1⟩, hmin⟩ := Int.exists_least_of_bdd
    (P := fun k => n ≤ k ∧ ∃ s ∈ Icc a b, |tau (X s) k| < 17 / 16 * r0) ⟨n, fun _ h => h.1⟩ (by
      --> ⊢ ∃ z, n ≤ z ∧ ∃ s ∈ Icc a b, |tau (X s) z| < 17 / 16 * r0
      by_contra! g; /-> g : ∀ (z : ℤ), n ≤ z → ∀ s ∈ Icc a b, 17 / 16 * r0 ≤ |tau (X s) z|  ⊢ False -/ exact hw fun i hi => g i hi s hs)
  --> hs✝ : s✝ ∈ Icc a b;  hw : ¬Wall (X s✝) n;  k : ℤ
  --> hmin : ∀ (z : ℤ), (n ≤ z ∧ ∃ s ∈ Icc a b, |tau (X s) z| < 17 / 16 * r0) → k ≤ z;  hk : n ≤ k
  --> h1 : |tau (X s) k| < 17 / 16 * r0
  have safe (s) (hs : s ∈ Icc a b) : Safe (X s) n k := fun i h1 h2 => not_lt.1 fun g => (hmin i ⟨h1, s, hs, g⟩).not_gt h2
  obtain ⟨s', hs', h2⟩ : ∃ s ∈ Icc a b, 9 / 8 * r0 < |tau (X s) k| := by
    by_contra! g; /-> g : ∀ s ∈ Icc a b, |tau (X s) k| ≤ 9 / 8 * r0  ⊢ False -/ exact hn k ⟨hk, fun s hs => ⟨safe s hs, g s hs⟩⟩
  obtain ⟨c, h⟩ := h.advance H hk safe
  --> h✝ : Arc X a b n c✝;  h : Arc X a b k c
  have := LapAux.r0_pos
  --> this : 0 < r0
  clear hmin hn hw
  obtain ⟨u, g1, g2, hu⟩ : ∃ u, c * tau (X a) k < u ∧ u + r0 / 16 < c * tau (X b) k ∧ (u = 17 / 16 * r0 ∨ u = -(9 / 8 * r0)) := by
    rw [← unit_abs h.unit] at h1 h2
    --> h2 : 9 / 8 * r0 < |c * tau (X s') k|;  h1 : |c * tau (X s) k| < 17 / 16 * r0
    rw [abs_lt] at h1
    --> h1 : -(17 / 16 * r0) < c * tau (X s) k ∧ c * tau (X s) k < 17 / 16 * r0
    rcases lt_abs.1 h2 with h2 | h2
    --> h2 : 9 / 8 * r0 < c * tau (X s') k
    · refine ⟨_, ?_, ?_, .inl rfl⟩
      --> ⊢ c * tau (X a) k < 17 / 16 * r0
      · rcases h.mono H le_rfl hs.1 hs.2 with g | g | g <;> linarith
      --> ⊢ 17 / 16 * r0 + r0 / 16 < c * tau (X b) k
      · rcases h.mono H hs'.1 hs'.2 le_rfl with g | g | g <;> linarith
    --> h2 : 9 / 8 * r0 < -(c * tau (X s') k)
    · refine ⟨_, ?_, ?_, .inr rfl⟩
      --> ⊢ c * tau (X a) k < -(9 / 8 * r0)
      · rcases h.mono H le_rfl hs'.1 hs'.2 with g | g | g <;> linarith
      --> ⊢ -(9 / 8 * r0) + r0 / 16 < c * tau (X b) k
      · rcases h.mono H hs.1 hs.2 le_rfl with g | g | g <;> linarith
  obtain ⟨a', b', c', g1, g2, g3, g4, g5⟩ := h.collar H g1 g2 (by clear * - hu this; /-> ⊢ r0 / 2 ≤ u ∧ u ≤ 3 / 2 * r0 ∨ -(3 / 2 * r0) ≤ u ∧ u ≤ -(3 / 4 * r0) -/ grind)
  --> a' b' c' : ℝ;  g1 : a < a';  g2 : b' < b;  g3 : Arc X a' b' (k + 1) c'
  --> g4 : ∀ (k_1 : ℤ), ¬Swallowed X a' b' (k + 1) k_1
  --> g5 : ∀ s ∈ Icc a' b', u ≤ c * tau (X s) k ∧ c * tau (X s) k ≤ u + r0 / 16
  refine ⟨k + 1, a', b', c', by omega, g1, g2, g3, g4, fun s hs i h1 h2 => ?_⟩
  --> hs✝¹ : s✝¹ ∈ Icc a b;  h1✝ : |tau (X s✝) k| < 17 / 16 * r0;  hs : s ∈ Icc a' b';  i : ℤ;  h1 : n ≤ i
  --> h2 : i < k + 1  ⊢ 17 / 16 * r0 ≤ |tau (X s) i|
  obtain hi | rfl : i < k ∨ i = k := by omega
  · exact safe s (Icc_subset_Icc g1.le g2.le hs) i h1 hi
  · rw [← unit_abs h.unit, le_abs]
    --> ⊢ 17 / 16 * r0 ≤ c * tau (X s) i ∨ 17 / 16 * r0 ≤ -(c * tau (X s) i)
    exact hu.imp (fun _ => by linarith [g5 s hs]) fun _ => by linarith [g5 s hs]

theorem exists_safe (H : Hyp) (N : ℕ) (h : Arc X a b n c) (hn : ∀ k, ¬Swallowed X a b n k) :
    ∃ s ∈ Icc a b, Safe (X s) n (n + N) := by
  induction N generalizing a b n c with
  --> ⊢ ∃ s ∈ Icc a b, Safe (X s) n (n + ↑0)
  | zero => exact ⟨a, h.left, fun i _ _ => by omega⟩
  | succ N ih =>
    --> ih : ∀ {a b c : ℝ} {n : ℤ}, Arc X a b n c → (∀ (k : ℤ), ¬Swallowed X a b n k) → ∃ s ∈ Icc a b, Safe (X s) n (n + ↑N)
    --> ⊢ ∃ s ∈ Icc a b, Safe (X s) n (n + ↑(N + 1))
    by_cases hw : Wall (X a) n
    --> hw : Wall (X a) n
    · exact ⟨a, h.left, fun i hi _ => hw i hi⟩
    --> hw : ¬Wall (X a) n
    obtain ⟨k, a', b', c', hk, g1, g2, g3, g4, g5⟩ := h.jump H hn h.left hw
    --> k : ℤ;  a' b' c' : ℝ;  hk : n < k;  g1 : a < a';  g2 : b' < b;  g3 : Arc X a' b' k c'
    --> g4 : ∀ (m : ℤ), ¬Swallowed X a' b' k m;  g5 : ∀ s ∈ Icc a' b', Safe (X s) n k
    obtain ⟨s, hs, g⟩ := ih g3 g4
    --> s : ℝ;  hs : s ∈ Icc a' b';  g : Safe (X s) k (k + ↑N)
    exact ⟨s, Icc_subset_Icc g1.le g2.le hs, fun i h1 h2 => (lt_or_ge i k).elim (g5 s hs i h1) fun h => g i h (by omega)⟩

theorem isCompact_safe (h : Arc X a b n c) (H : Hyp) (P : ℤ → Prop) :
    IsCompact {s ∈ Icc a b | ∀ i, P i → 17 / 16 * r0 ≤ |tau (X s) i|} := by
  refine isCompact_Icc.of_isClosed_subset ?_ (sep_subset _ _)
  --> ⊢ IsClosed {s | s ∈ Icc a b ∧ ∀ (i : ℤ), P i → 17 / 16 * r0 ≤ |tau (X s) i|}
  have e (u : ℝ) : 17 / 16 * r0 ≤ |clip u| ↔ 17 / 16 * r0 ≤ |u| := by
    have := LapAux.r0_pos
    --> this : 0 < r0
    grind [clip]
  have : IsClosed {f : ℤ → ℝ | ∀ i, P i → 17 / 16 * r0 ≤ |f i|} := by
    simp only [setOf_forall]
    --> ⊢ IsClosed (⋂ i, ⋂ (_ : P i), {x | 17 / 16 * r0 ≤ |x i|})
    exact isClosed_biInter fun i _ => isClosed_le continuous_const (by fun_prop)
  have := (continuousOn_pi.2 (h.cont_clip H)).preimage_isClosed_of_isClosed isClosed_Icc this
  --> this : IsClosed (Icc a b ∩ (fun y i => clip (c * tau (X y) i)) ⁻¹' {f | ∀ (i : ℤ), P i → 17 / 16 * r0 ≤ |f i|})
  simp only [preimage_setOf_eq, e, unit_abs h.unit] at this
  --> this : IsClosed (Icc a b ∩ {a | ∀ (i : ℤ), P i → 17 / 16 * r0 ≤ |tau (X a) i|})
  exact this

theorem exists_wall (h : Arc X a b n c) (H : Hyp) (hn : ∀ k, ¬Swallowed X a b n k) : ∃ s ∈ Icc a b, Wall (X s) n := by
  have g (N : ℕ) := h.isCompact_safe H fun i => n ≤ i ∧ i < n + N
  --> g : ∀ (N : ℕ), IsCompact {s | s ∈ Icc a b ∧ ∀ (i : ℤ), n ≤ i ∧ i < n + ↑N → 17 / 16 * r0 ≤ |tau (X s) i|}
  obtain ⟨s, hs⟩ := IsCompact.nonempty_iInter_of_sequence_nonempty_isCompact_isClosed
    (fun N => {s ∈ Icc a b | ∀ i, n ≤ i ∧ i < n + N → 17 / 16 * r0 ≤ |tau (X s) i|})
    (fun N s hs => ⟨hs.1, fun i hi => hs.2 i (by omega)⟩)
    (fun N => (h.exists_safe H N hn).imp fun s hs => ⟨hs.1, fun i hi => hs.2 i hi.1 hi.2⟩) (g 0) fun N => (g N).isClosed
  --> s : ℝ
  --> hs : s ∈ ⋂ i, {s | s ∈ Icc a b ∧ ∀ (i_1 : ℤ), n ≤ i_1 ∧ i_1 < n + ↑i → 17 / 16 * r0 ≤ |tau (X s) i_1|}
  rw [mem_iInter] at hs
  --> hs : ∀ (i : ℕ), s ∈ {s | s ∈ Icc a b ∧ ∀ (i_1 : ℤ), n ≤ i_1 ∧ i_1 < n + ↑i → 17 / 16 * r0 ≤ |tau (X s) i_1|}
  exact ⟨s, (hs 0).1, fun i hi => (hs (i - n + 1).toNat).2 i (by omega)⟩

theorem exists_wall_Ioo (h : Arc X a b n c) (H : Hyp) (hab : a < b) (hn : ∀ k, ¬Swallowed X a b n k) :
    ∃ s ∈ Ioo a b, Wall (X s) n := by
  obtain ⟨s, hs⟩ := nonempty_Ioo.2 hab
  --> s : ℝ;  hs : s ∈ Ioo a b
  by_cases hw : Wall (X s) n
  --> hw : Wall (X s) n
  · exact ⟨s, hs, hw⟩
  --> hw : ¬Wall (X s) n
  obtain ⟨k, a', b', c', hk, g1, g2, g3, g4, g5⟩ := h.jump H hn (Ioo_subset_Icc_self hs) hw
  --> k : ℤ;  a' b' c' : ℝ;  hk : n < k;  g1 : a < a';  g2 : b' < b;  g3 : Arc X a' b' k c'
  --> g4 : ∀ (m : ℤ), ¬Swallowed X a' b' k m;  g5 : ∀ s ∈ Icc a' b', Safe (X s) n k
  obtain ⟨s, hs, g⟩ := g3.exists_wall H g4
  --> hs✝ : s✝ ∈ Ioo a b;  hw : ¬Wall (X s✝) n;  hs : s ∈ Icc a' b';  g : Wall (X s) k
  exact ⟨s, Icc_subset_Ioo g1 g2 hs, fun i h1 => (lt_or_ge i k).elim (g5 s hs i h1) (g i)⟩

theorem gap (h : Arc X a b (t + 1) c) (H : Hyp) (hf : ∀ s ∈ Icc a b, ∃ p, Folded (X s) (vel X s) t c p) (hS : Signed X a b t)
    (hd : |X b t - X a t| ≤ 2 * r0) (hw : ∀ s ∈ Ioo a b, ¬Wall (X s) (t + 1)) (hs : s ∈ Icc a b) (j : ℕ) (hj : 1 ≤ j)
    (hc : ∀ i, t < i → i < t + j → ¬Crit (X s) i) : |X b (t + j) - X a (t + j)| + futEnv j * (2 * r0) ≤ 3 * r0 := by
  rcases h.le.eq_or_lt with rfl | hab
  --> h : Arc X a a (t + 1) c;  hf : ∀ s ∈ Icc a a, ∃ p, Folded (X s) (vel X s) t c p;  hS : Signed X a a t
  --> hd : |X a t - X a t| ≤ 2 * r0;  hw : ∀ s ∈ Ioo a a, ¬Wall (X s) (t + 1);  hs : s ∈ Icc a a
  --> ⊢ |X a (t + ↑j) - X a (t + ↑j)| + futEnv j * (2 * r0) ≤ 3 * r0
  · rw [sub_self, abs_zero, r0]
    --> ⊢ 0 + futEnv j * (2 * (1 / 2 ^ 40)) ≤ 3 * (1 / 2 ^ 40)
    rcases env_le hj with g | g <;> linarith
  --> hab : a < b
  obtain ⟨k, g⟩ : ∃ k, Swallowed X a b (t + 1) k := by
    by_contra! g
    --> g : ∀ (k : ℤ), ¬Swallowed X a b (t + 1) k  ⊢ False
    obtain ⟨s, h1, h2⟩ := h.exists_wall_Ioo H hab g
    --> hs : s✝ ∈ Icc a b;  hc : ∀ (i : ℤ), t < i → i < t + ↑j → ¬Crit (X s✝) i;  h1 : s ∈ Ioo a b
    --> h2 : Wall (X s) (t + 1)
    exact hw s h1 h2
  have hk : t + j ≤ k := not_lt.1 fun h => hc k g.1 h (g.crit hs)
  obtain ⟨g1, g2⟩ := g.short H h
  --> g1 : Signed X a b k;  g2 : |X b k - X a k| ≤ 9 / 4 * r0
  choose p hp using hf
  --> p : (s : ℝ) → s ∈ Icc a b → ℝ;  hp : ∀ (s : ℝ) (a : s ∈ Icc a b), Folded (X s) (vel X s) t c (p s a)
  choose e he using fun s hs => g.rise hs h.unit (hp s hs)
  --> e : (s : ℝ) → s ∈ Icc a b → ℤ → ℝ
  --> he : ∀ (s : ℝ) (hs : s ∈ Icc a b), FoldRise (e s hs) (vel X s) t k (p s hs)
  have := env_nonneg j
  --> this : 0 ≤ futEnv j
  grw [mvt h.diff h.le hS g1 this (by positivity) fun s hs => (he s hs).decay j hk, hd, g2]
  --> ⊢ futEnv j * (2 * r0) + (99 / 100) ^ (k - (t + ↑j)) * (9 / 4 * r0) + futEnv j * (2 * r0) ≤ 3 * r0
  have pw (m) (hm : m ≤ k - (t + j)) := zpow_le_zpow_right_of_le_one₀ (a := (99 / 100 : ℝ)) (by norm_num) (by norm_num) hm
  --> pw : ∀ m ≤ k - (t + ↑j), (99 / 100) ^ (k - (t + ↑j)) ≤ (99 / 100) ^ m
  rcases env_le hj with ⟨g3, g4⟩ | g3
  --> g3 : j = 1;  g4 : futEnv j = 7 / 25
  · grw [pw 32 (by have := (he s hs).le; omega), g4] <;> norm_num [r0]
  --> g3 : futEnv j ≤ 1 / 8
  · grw [pw 0 (by omega), g3] <;> norm_num [r0]

/-- The wall nearest to the reference `r` follows it. -/
theorem exists_follows (h : Arc X a b (t + 1) c) (H : Hyp) (hf : ∀ s ∈ Icc a b, ∃ p, Folded (X s) (vel X s) t c p)
    (hS : Signed X a b t) (hd : ∀ s ∈ Icc a b, ∀ s' ∈ Icc a b, |X s' t - X s t| ≤ 2 * r0)
    (hw : ∃ s ∈ Icc a b, Wall (X s) (t + 1)) (hr : r ∈ Icc a b) : ∃ s ∈ Icc a b, Wall (X s) (t + 1) ∧ Follows (X s) (X r) t := by
  obtain ⟨s, ⟨hs, h1⟩, h2⟩ := (h.isCompact_safe H (t + 1 ≤ ·)).exists_isMinOn hw (f := fun s => |s - r|) (by fun_prop)
  --> s : ℝ
  --> h2 : IsMinOn (fun s => |s - r|) {s | s ∈ Icc a b ∧ ∀ (i : ℤ), t + 1 ≤ i → 17 / 16 * r0 ≤ |tau (X s) i|} s
  --> hs : s ∈ Icc a b;  h1 : ∀ (i : ℤ), t + 1 ≤ i → 17 / 16 * r0 ≤ |tau (X s) i|
  refine ⟨s, hs, h1, fun j hj hc => ?_⟩
  --> j : ℕ;  hj : 1 ≤ j;  hc : ∀ (i : ℤ), t < i → i < t + ↑j → ¬Crit (X s) i
  --> ⊢ |X r (t + ↑j) - X s (t + ↑j)| + futEnv j * (2 * r0) ≤ 3 * r0
  have key (u v) (hu : u ∈ Icc a b) (hv : v ∈ Icc a b) (huv : u ≤ v) (e : u = s ∧ v = r ∨ u = r ∧ v = s) :=
    have sub := Icc_subset_Icc hu.1 hv.2
    (h.sub hu.1 huv hv.2).gap H (fun s hs => hf s (sub hs)) (hS.imp fun c h => ⟨h.1, fun s hs => h.2 s (sub hs)⟩) (hd u hu v hv)
      (fun z hz g => by
        --> u v : ℝ;  hu : u ∈ Icc a b;  hv : v ∈ Icc a b;  huv : u ≤ v;  e : u = s ∧ v = r ∨ u = r ∧ v = s
        --> sub : Icc u v ⊆ Icc a b;  z : ℝ;  hz : z ∈ Ioo u v;  g : Wall (X z) (t + 1)  ⊢ False
        have : |s - r| ≤ |z - r| := h2 ⟨sub (Ioo_subset_Icc_self hz), g⟩
        clear * - this e hz; grind) (by clear * - e huv; grind) j hj hc
  --> key : ∀ (u v : ℝ), u ∈ Icc a b → v ∈ Icc a b → u ≤ v → u = s ∧ v = r ∨ u = r ∧ v = s → |X v (t + ↑j) - X u (t + ↑j)| + futEnv j * (2 * r0) ≤ 3 * r0
  rcases le_total s r with g | g
  --> g : s ≤ r
  · exact key s r hs hr g (by simp)
  --> g : r ≤ s
  · rw [abs_sub_comm]; /-> ⊢ |X s (t + ↑j) - X r (t + ↑j)| + futEnv j * (2 * r0) ≤ 3 * r0 -/ exact key r s hr hs g (by simp)

end Arc
end Hen
end

section -- H.LapCut
/-! Corners, noise and tips (THEORY.md §4.3).  Owner: helper2. -/

namespace Hen
open Set LapAux

variable {X Y : ℝ → ℤ → ℝ} {x y w : ℤ → ℝ} {a a' b b' c s r u : ℝ} {n t i : ℤ} {σ : Bool}

namespace LapAux

theorem exists_fam (hY : ∀ i, Differentiable ℝ (Y · i)) (n : ℤ) : ∃ X : ℝ → ℤ → ℝ, (∀ i, Differentiable ℝ (X · i)) ∧
    (∀ s, ∀ i ≤ n, X s i = Y s i) ∧ ∀ s i, n ≤ i → res (X s) i = 0 ∧ lin (X s) (vel X s) i = 0 := by
  choose X h1 h2 using fun s => exists_ext (fun _ x y => 1 - 6 / 5 * x ^ 2 + 2 / 5 * y) (Y s) n
  --> X : ℝ → ℤ → ℝ;  h1 : ∀ (s : ℝ), ∀ i ≤ n, X s i = Y s i
  --> h2 : ∀ (s : ℝ) (i : ℤ), n ≤ i → X s (i + 1) = 1 - 6 / 5 * X s i ^ 2 + 2 / 5 * X s (i - 1)
  have hd : ∀ i, Differentiable ℝ (X · i) := ind2 n (fun i hi => by simpa only [h1 _ i hi] using hY i) fun i hi g1 g2 => by
    --> i : ℤ;  hi : n ≤ i;  g1 : Differentiable ℝ fun x => X x (i - 1);  g2 : Differentiable ℝ fun x => X x i
    --> ⊢ Differentiable ℝ fun x => X x (i + 1)
    simp only [h2 _ i hi]; /-> ⊢ Differentiable ℝ fun x => 1 - 6 / 5 * X x i ^ 2 + 2 / 5 * X x (i - 1) -/ fun_prop
  refine ⟨X, hd, h1, fun s i hi => ⟨by rw [res, h2 s i hi, sub_self], ?_⟩⟩
  --> s : ℝ;  i : ℤ;  hi : n ≤ i  ⊢ lin (X s) (vel X s) i = 0
  have := (((((hasVel hd s i).fun_pow 2).const_mul (6 / 5)).const_sub 1).fun_add ((hasVel hd s (i - 1)).const_mul (2 / 5))).deriv
  --> this : deriv (fun i_1 => 1 - 6 / 5 * X i_1 i ^ 2 + 2 / 5 * X i_1 (i - 1)) s = -(6 / 5 * (↑2 * X s i ^ (2 - 1) * vel X s i)) + 2 / 5 * vel X s (i - 1)
  simp only [← h2 _ i hi] at this
  --> this : deriv (fun i_1 => X i_1 (i + 1)) s = -(6 / 5 * (↑2 * X s i ^ (2 - 1) * vel X s i)) + 2 / 5 * vel X s (i - 1)
  rw [lin, vel, this]; push_cast; /-> ⊢ -(6 / 5 * (2 * X s i ^ 1 * vel X s i)) + 2 / 5 * vel X s (i - 1) + 12 / 5 * X s i * vel X s i - 2 / 5 * vel X s (i - 1) = 0 -/ ring

theorem tau_congr [Cut] (h : ∀ i ≤ t, y i = x i) (hi : i ≤ t) : tau y i = tau x i := by
  rw [tau, tau, h i hi, h (i - 1) (by omega)]

theorem res_congr (h : ∀ i ≤ t, y i = x i) (hi : i < t) : res y i = res x i := by
  rw [res, res, h i hi.le, h (i - 1) (by omega), h (i + 1) hi]

theorem res_shift (x : ℤ → ℝ) (t i : ℤ) : res (fun i => x (t + i)) i = res x (t + i) := by
  simp only [res, add_assoc, add_sub_assoc]

theorem orb_shift (h : Orb x) (t : ℤ) : Orb fun i => x (t + i) := fun i => by
  --> ⊢ InR (fun i => x (t + i)) i ∧ |res (fun i => x (t + i)) i| ≤ eps
  simpa only [res_shift, InR, add_sub_assoc] using h (t + i)

def ramp (s : ℝ) : ℝ := max s 0 ^ 2

theorem ramp_deriv (s : ℝ) : HasDerivAt ramp (2 * max s 0) s := by
  refine hasDerivAt_of_hasDerivAt_of_ne' (x := 0) (g := fun s => 2 * max s 0) (fun s hs => ?_) (by unfold ramp; /-> ⊢ ContinuousAt (fun s => max s 0 ^ 2) 0 -/ fun_prop)
    (by fun_prop) s
  --> hs : s ≠ 0
  rcases hs.lt_or_gt with h | h
  --> h : s < 0
  · simpa [h.le] using (hasDerivAt_const s (0 : ℝ)).congr_of_eventuallyEq (f₁ := ramp)
      ((eventually_le_nhds h).mono fun u hu => by simp [ramp, hu])
  --> h : 0 < s
  · simpa [h.le] using (hasDerivAt_pow 2 s).congr_of_eventuallyEq (f₁ := ramp)
      ((eventually_ge_nhds h).mono fun u hu => by simp [ramp, hu])

/-- A reparametrisation of `[a, r]` that comes to rest at `r`. -/
theorem exists_stop (h : a ≤ r) : ∃ (φ : ℝ → ℝ) (a' : ℝ), Differentiable ℝ φ ∧ Monotone φ ∧ a' ≤ 0 ∧ φ a' = a ∧
    ∀ s, 0 ≤ s → φ s = r ∧ deriv φ s = 0 := by
  have d (s : ℝ) : HasDerivAt (fun s => r - ramp (-s)) _ s := ((ramp_deriv (-s)).comp s (hasDerivAt_neg s)).const_sub r
  --> d : ∀ (s : ℝ), HasDerivAt (fun s => r - ramp (-s)) (-(2 * max (-s) 0 * -1)) s
  refine ⟨_, -√(r - a), fun s => (d s).differentiableAt, fun u v huv => ?_, by simp, by simp [ramp, h], fun s hs => ?_⟩
  --> u v : ℝ;  huv : u ≤ v  ⊢ (fun s => r - ramp (-s)) u ≤ (fun s => r - ramp (-s)) v
  · simp only [ramp]; /-> ⊢ r - max (-u) 0 ^ 2 ≤ r - max (-v) 0 ^ 2 -/ gcongr
  --> s : ℝ;  hs : 0 ≤ s  ⊢ r - ramp (-s) = r ∧ deriv (fun s => r - ramp (-s)) s = 0
  · rw [(d s).deriv]; /-> ⊢ r - ramp (-s) = r ∧ -(2 * max (-s) 0 * -1) = 0 -/ simp [ramp, hs]

variable [Cut]

theorem tau_shift (x : ℤ → ℝ) (t i : ℤ) : tau (fun i => x (t + i)) i = tau x (t + i) := by
  simp only [tau, add_sub_assoc]

theorem orb_congr (H : Hyp) (hx : Orb x) (h : ∀ i ≤ t, y i = x i) (hr : ∀ i, t ≤ i → |res y i| ≤ eps) : Orb y :=
  H.trap y t (fun i hi => by simpa only [InR, h i hi, h (i - 1) (by omega)] using (hx i).1) fun i =>
    (lt_or_ge i t).elim (fun hi => res_congr h hi ▸ (hx i).2) (hr i)

theorem noise_dir (H : Hyp) (hx : Orb x) (hc : Crit x t) (hq : ∀ i, t - 96 < i → res x i = 0) (h1 : ∀ i ≤ t, y i = x i)
    (h2 : ∀ i ≤ t, w i = 0) (h3 : |res y t| ≤ eps) (h4 : 0 ≤ w (t + 1)) (h5 : ∀ i, t + 1 ≤ i → res y i = 0 ∧ lin y w i = 0) :
    Dir y w (t + 1) 1 ∧ Folded y w t 1 |w (t + 1)| := by
  have hy : Orb y := orb_congr H hx h1 fun i hi => by
    --> i : ℤ;  hi : t ≤ i  ⊢ |res y i| ≤ eps
    rcases hi.eq_or_lt with rfl | hi
    --> hi : t ≤ t  ⊢ |res y t| ≤ eps
    · exact h3
    --> hi : t < i
    · norm_num [(h5 i hi).1, eps]
  have hc' : Crit y t := by rwa [Crit, tau_congr h1 le_rfl]
  have f : Folded y w t 1 |w (t + 1)| := fun e m hm hr he =>
    (fold_noise H hy hc' hm hr (Sol.tang fun i hi _ => (h5 i hi).2) (h2 t le_rfl) (by rwa [he, one_mul])).crit
  refine ⟨f.dir H abs_one hy hc' fun i g1 g2 => g2.lt_or_gt.elim (fun hi => ?_) (h5 i), f⟩
  --> i : ℤ;  g1 : t - 95 < i;  g2 : i ≠ t;  hi : i < t  ⊢ res y i = 0 ∧ lin y w i = 0
  simp [res_congr h1 hi, hq i (by omega), lin, h2 i hi.le, h2 (i + 1) hi, h2 (i - 1) (by omega)]

theorem noise_good (H : Hyp) (hx : AtFold x t) (hτ : |tau x t| ≤ r0) (hT : |TT x t| ≤ 4 * eta) (hy : Orb y)
    (h1 : ∀ i ≤ t, y i = x i) (h2 : res x t = 0) (h3 : 0 ≤ res y t) (h4 : ∀ i, t + 1 ≤ i → res y i = 0) (σ : Bool) :
    AtFold y t ∧ Apex y t ∧ Good y σ t := by
  have e := tau_congr h1 le_rfl
  --> e : tau y t = tau x t
  have hc : Crit y t := by rw [Crit, e]; /-> ⊢ |tau x t| ≤ 2 * r0 -/ exact hx.crit
  have f : AtFold y t := ⟨hy, hc, hx.hasT.of_past H hy hc fun i _ hi => h1 i hi.le, fun i g1 g2 g3 =>
    g3.lt_or_gt.elim (fun hi => (res_congr h1 hi).trans (hx.exact i g1 g2 g3)) (h4 i)⟩
  have := leaf_TT H hx f (fun j _ => by simp [h1]) (by simp [h1, r0])
  --> this : |TT y t - TT x t - 12 / 5 * (y t - x t)| ≤ 3 / 5 * |y t - x t| + eta / 8 + 2 ^ 26 * |res y t - res x t|
  simp only [h1 t le_rfl, sub_self, h2, sub_zero, abs_zero, mul_zero, abs_of_nonneg h3] at this
  --> this : |TT y t - TT x t| ≤ 0 + eta / 8 + 2 ^ 26 * res y t
  have a : Apex y t := ⟨h3, e ▸ hτ, by unfold eta at *; /-> hT : |TT x t| ≤ 4 * (1 / 2 ^ 86);  this : |TT y t - TT x t| ≤ 0 + 1 / 2 ^ 86 / 8 + 2 ^ 26 * res y t  ⊢ |TT y t| ≤ 5 * (1 / 2 ^ 86) + 2 ^ 26 * res y t -/ linarith [abs_sub_abs_le_abs_sub (TT y t) (TT x t)]⟩
  refine ⟨f, a, lab_of_TT H hy hc f.hasT (abs_le.1 ?_).1, .inr a⟩
  --> ⊢ |sgn σ * TT y t| ≤ 64 * alpha
  grw [unit_abs (abs_sgn σ), a.2.2, le_abs_self (res y t), (hy t).2]
  --> ⊢ 5 * eta + 2 ^ 26 * eps ≤ 64 * alpha
  norm_num [eta, eps, alpha]

end LapAux

namespace Arc
variable [Cut]

theorem slabs (h : Arc X a b t c) (H : Hyp) (hY : Continuous Y) {φ : ℝ → ℝ} (hφ : Monotone φ) (ha : a ≤ φ a') (hb : φ b' ≤ b)
    (e : ∀ s, tau (Y s) t = tau (X (φ s)) t) : Slabs (Y '' Icc a' b') t := by
  intro u v hu hv
  --> u v : ℝ;  hu : -(2 * r0) < u;  hv : v < 2 * r0
  --> ⊢ IsPreconnected {y | y ∈ Y '' Icc a' b' ∧ tau y t ∈ Icc u v}
  change IsPreconnected (Y '' Icc a' b' ∩ {y | tau y t ∈ Icc u v})
  rw [← image_inter_preimage]
  --> ⊢ IsPreconnected (Y '' (Icc a' b' ∩ Y ⁻¹' {y | tau y t ∈ Icc u v}))
  refine (OrdConnected.isPreconnected ⟨?_⟩).image _ hY.continuousOn
  --> ⊢ ∀ ⦃x : ℝ⦄, x ∈ Icc a' b' ∩ Y ⁻¹' {y | tau y t ∈ Icc u v} → ∀ ⦃y : ℝ⦄, y ∈ Icc a' b' ∩ Y ⁻¹' {y | tau y t ∈ Icc u v} → Icc x y ⊆ Icc a' b' ∩ Y ⁻¹' {y | tau y t ∈ Icc u v}
  rintro p ⟨hp, gp⟩ q ⟨hq, gq⟩ s hs
  --> p : ℝ;  hp : p ∈ Icc a' b';  gp : p ∈ Y ⁻¹' {y | tau y t ∈ Icc u v};  q : ℝ;  hq : q ∈ Icc a' b'
  --> gq : q ∈ Y ⁻¹' {y | tau y t ∈ Icc u v};  s : ℝ;  hs : s ∈ Icc p q
  --> ⊢ s ∈ Icc a' b' ∩ Y ⁻¹' {y | tau y t ∈ Icc u v}
  have hs' := Icc_subset_Icc hp.1 hq.2 hs
  --> hs' : s ∈ Icc a' b'
  refine ⟨hs', ?_⟩
  --> ⊢ s ∈ Y ⁻¹' {y | tau y t ∈ Icc u v}
  have h1 := h.mono H (ha.trans (hφ hp.1)) (hφ hs.1) ((hφ hs'.2).trans hb)
  --> h1 : c * tau (X (φ p)) t ≤ c * tau (X (φ s)) t ∨ 2 * r0 ≤ c * tau (X (φ s)) t ∨ c * tau (X (φ p)) t ≤ -(2 * r0)
  have h2 := h.mono H (ha.trans (hφ hs'.1)) (hφ hs.2) ((hφ hq.2).trans hb)
  --> h2 : c * tau (X (φ s)) t ≤ c * tau (X (φ q)) t ∨ 2 * r0 ≤ c * tau (X (φ q)) t ∨ c * tau (X (φ s)) t ≤ -(2 * r0)
  simp only [mem_preimage, mem_setOf, e, mem_Icc] at gp gq ⊢
  --> gp : u ≤ tau (X (φ p)) t ∧ tau (X (φ p)) t ≤ v;  gq : u ≤ tau (X (φ q)) t ∧ tau (X (φ q)) t ≤ v
  --> ⊢ u ≤ tau (X (φ s)) t ∧ tau (X (φ s)) t ≤ v
  rcases unit_cases h.unit with rfl | rfl <;> clear * - h1 h2 gp gq hu hv <;> grind

theorem TT_sub (h : Arc X a b t c) (H : Hyp) (hr : r ∈ Icc a b) (hs : s ∈ Icc a b) (h1 : |tau (X r) t| < 2 * r0)
    (h2 : |tau (X s) t| < 2 * r0) (hu : |u| = 1) :
    |u * TT (X s) t - u * TT (X r) t - 12 / 5 * (u * tau (X s) t - u * tau (X r) t)| ≤
      3 / 5 * |u * tau (X s) t - u * tau (X r) t| + eta / 8 := by
  obtain ⟨g1, g2⟩ := h.leaf H hr hs h1 h2
  --> g1 : tau (X s) t - tau (X r) t = X s t - X r t;  g2 : Thin (fun i => X s i - X r i) t
  have := leaf_TT H ((h.dir r hr).atFold H h1.le) ((h.dir s hs).atFold H h2.le) g2 (g1 ▸ (abs_sub _ _).trans (by linarith))
  --> this : |TT (X s) t - TT (X r) t - 12 / 5 * (X s t - X r t)| ≤ 3 / 5 * |X s t - X r t| + eta / 8 + 2 ^ 26 * |res (X s) t - res (X r) t|
  rw [((h.dir r hr).exact le_rfl).1, ((h.dir s hs).exact le_rfl).1, ← g1] at this
  --> this : |TT (X s) t - TT (X r) t - 12 / 5 * (tau (X s) t - tau (X r) t)| ≤ 3 / 5 * |tau (X s) t - tau (X r) t| + eta / 8 + 2 ^ 26 * |0 - 0|
  simpa [← mul_sub, mul_left_comm _ u, hu] using this

theorem exists_corner (h : Arc X a b t (-sgn σ)) (H : Hyp) (ha : r0 ≤ sgn σ * tau (X a) t) (hb : sgn σ * tau (X b) t ≤ -r0) :
    ∃ r ∈ Icc a b, |tau (X r) t| < r0 / 2 ∧ 2 * eta ≤ sgn σ * TT (X r) t ∧ sgn σ * TT (X r) t ≤ 4 * eta := by
  have e1 : 0 < eta := by norm_num [eta]
  have e2 : r0 = 2 ^ 46 * eta := by norm_num [eta, r0]
  have ab {v d : ℝ} (h1 : -d < sgn σ * v) (h2 : sgn σ * v < d) : |v| < d := unit_abs (LapAux.abs_sgn σ) v ▸ abs_lt.2 ⟨h1, h2⟩
  have iv (u) (h1 : -r0 ≤ u) (h2 : u ≤ r0) : ∃ s ∈ Icc a b, -sgn σ * tau (X s) t = -u :=
    h.ivt H (abs_lt.2 ⟨by linarith, by linarith⟩) (by linarith) (by linarith)
  have ng (s) (hs : s ∈ Icc a b) (hc : Crit (X s) t) (g : 0 ≤ sgn σ * TT (X s) t) : -(r0 / 2) < sgn σ * tau (X s) t := by
    have := (h.dir s hs).le_TT (σ := !σ) H hc
    --> this : r0 / 2 ≤ (sgn !σ) * tau (X s) t → r0 / 4 ≤ (sgn !σ) * TT (X s) t
    rw [show sgn (!σ) = -sgn σ by cases σ <;> simp [sgn]] at this
    --> this : r0 / 2 ≤ -sgn σ * tau (X s) t → r0 / 4 ≤ -sgn σ * TT (X s) t
    exact not_le.1 fun _ => by linarith [this (by linarith)]
  by_contra! hn
  --> hn : ∀ r ∈ Icc a b, |tau (X r) t| < r0 / 2 → 2 * eta ≤ sgn σ * TT (X r) t → 4 * eta < sgn σ * TT (X r) t
  --> ⊢ False
  have key (N : ℕ) : ∀ s ∈ Icc a b, |tau (X s) t| < 2 * r0 → -r0 ≤ sgn σ * tau (X s) t →
      r0 / 2 - N * eta / 2 ≤ sgn σ * tau (X s) t → 4 * eta < sgn σ * TT (X s) t := by
    induction N with
    --> ⊢ ∀ s ∈ Icc a b, |tau (X s) t| < 2 * r0 → -r0 ≤ sgn σ * tau (X s) t → r0 / 2 - ↑0 * eta / 2 ≤ sgn σ * tau (X s) t → 4 * eta < sgn σ * TT (X s) t
    | zero => intro s hs h1 _ h2; /-> s : ℝ;  hs : s ∈ Icc a b;  h1 : |tau (X s) t| < 2 * r0;  a✝ : -r0 ≤ sgn σ * tau (X s) t;  h2 : r0 / 2 - ↑0 * eta / 2 ≤ sgn σ * tau (X s) t -/ linarith [(h.dir s hs).le_TT (σ := σ) H h1.le (by simpa using h2)]
    | succ N ih =>
      --> ih : ∀ s ∈ Icc a b, |tau (X s) t| < 2 * r0 → -r0 ≤ sgn σ * tau (X s) t → r0 / 2 - ↑N * eta / 2 ≤ sgn σ * tau (X s) t → 4 * eta < sgn σ * TT (X s) t
      --> ⊢ ∀ s ∈ Icc a b, |tau (X s) t| < 2 * r0 → -r0 ≤ sgn σ * tau (X s) t → r0 / 2 - ↑(N + 1) * eta / 2 ≤ sgn σ * tau (X s) t → 4 * eta < sgn σ * TT (X s) t
      intro s hs h1 h2 h3
      --> s : ℝ;  hs : s ∈ Icc a b;  h1 : |tau (X s) t| < 2 * r0;  h2 : -r0 ≤ sgn σ * tau (X s) t
      --> h3 : r0 / 2 - ↑(N + 1) * eta / 2 ≤ sgn σ * tau (X s) t
      push_cast at h3
      --> h3 : r0 / 2 - (↑N + 1) * eta / 2 ≤ sgn σ * tau (X s) t
      rcases le_or_gt (r0 / 2) (sgn σ * tau (X s) t) with g | g
      --> g : r0 / 2 ≤ sgn σ * tau (X s) t
      · linarith [(h.dir s hs).le_TT H h1.le g]
      --> g : sgn σ * tau (X s) t < r0 / 2
      obtain ⟨r, hr, e⟩ := iv (sgn σ * tau (X s) t + eta / 2) (by linarith) (by linarith)
      --> r : ℝ;  hr : r ∈ Icc a b;  e : -sgn σ * tau (X r) t = -(sgn σ * tau (X s) t + eta / 2)
      have g1 : |tau (X r) t| < 2 * r0 := ab (by linarith) (by linarith)
      have g2 := ih r hr g1 (by linarith) (by linarith)
      --> g2 : 4 * eta < sgn σ * TT (X r) t
      have g3 := (abs_le.1 (h.TT_sub H hs hr h1 g1 (LapAux.abs_sgn σ))).2
      --> g3 : sgn σ * TT (X r) t - sgn σ * TT (X s) t - 12 / 5 * (sgn σ * tau (X r) t - sgn σ * tau (X s) t) ≤ 3 / 5 * |sgn σ * tau (X r) t - sgn σ * tau (X s) t| + eta / 8
      rw [abs_of_pos (by linarith)] at g3
      --> g3 : … ≤ 3 / 5 * (sgn σ * tau (X r) t - sgn σ * tau (X s) t) + eta / 8
      exact hn s hs (ab (ng s hs h1.le (by linarith)) g) (by linarith)
  obtain ⟨s, hs, e⟩ := iv (-(r0 / 2)) (by linarith) (by linarith)
  --> s : ℝ;  hs : s ∈ Icc a b;  e : -sgn σ * tau (X s) t = - -(r0 / 2)
  have g1 : |tau (X s) t| < 2 * r0 := ab (by linarith) (by linarith)
  have := key (2 ^ 47) s hs g1 (by linarith) (by push_cast; /-> ⊢ r0 / 2 - 140737488355328 * eta / 2 ≤ sgn σ * tau (X s) t -/ linarith)
  --> this : 4 * eta < sgn σ * TT (X s) t
  linarith [ng s hs g1.le (by linarith)]

theorem beyond (h : Arc X a b t c) (H : Hyp) (hr : r ∈ Icc a b) (h1 : |tau (X r) t| < r0 / 2)
    (h2 : 2 * eta ≤ sgn σ * TT (X r) t) (hs : s ∈ Icc a b) (h3 : sgn σ * tau (X r) t ≤ sgn σ * tau (X s) t) : Kept (X s) σ t := by
  have e1 : 0 < eta ∧ eta ≤ r0 / 4 := by norm_num [eta, r0]
  have g1 := abs_lt.1 ((unit_abs (LapAux.abs_sgn σ) _).trans_lt h1)
  --> g1 : -(r0 / 2) < sgn σ * tau (X r) t ∧ sgn σ * tau (X r) t < r0 / 2
  refine ⟨by linarith, fun hc => ?_⟩
  --> hc : Crit (X s) t  ⊢ eta ≤ sgn σ * TT (X s) t
  rcases le_or_gt (r0 / 2) (sgn σ * tau (X s) t) with g | g
  --> g : r0 / 2 ≤ sgn σ * tau (X s) t
  · linarith [(h.dir s hs).le_TT H hc g]
  --> g : sgn σ * tau (X s) t < r0 / 2
  have g3 := (abs_le.1 (h.TT_sub H hr hs (by linarith)
    (by rw [← unit_abs (LapAux.abs_sgn σ), abs_lt]; constructor <;> linarith) (LapAux.abs_sgn σ))).1
  --> g3 : -(3 / 5 * |sgn σ * tau (X s) t - sgn σ * tau (X r) t| + eta / 8) ≤ sgn σ * TT (X s) t - sgn σ * TT (X r) t - 12 / 5 * (sgn σ * tau (X s) t - sgn σ * tau (X r) t)
  rw [abs_of_nonneg (by linarith)] at g3
  --> g3 : -(3 / 5 * … + eta / 8) ≤ sgn σ * TT (X s) t - sgn σ * TT (X r) t - 12 / 5 * (sgn σ * tau (X s) t - sgn σ * tau (X r) t)
  linarith

theorem tau_lt (h : Arc X a b t c) (H : Hyp) (hr : r ∈ Icc a b) (h1 : |tau (X r) t| < r0 / 2)
    (h2 : sgn σ * TT (X r) t ≤ 4 * eta) (hs : s ∈ Icc a b) (hc : Crit (X s) t) (h3 : 5 * eta ≤ sgn σ * TT (X s) t) :
    sgn σ * tau (X r) t < sgn σ * tau (X s) t := by
  have e1 : 0 < eta ∧ 0 < alpha := by norm_num [eta, alpha]
  have g1 := abs_lt.1 ((unit_abs (LapAux.abs_sgn σ) _).trans_lt h1)
  --> g1 : -(r0 / 2) < sgn σ * tau (X r) t ∧ sgn σ * tau (X r) t < r0 / 2
  have d := (h.dir s hs).atFold H hc
  --> d : AtFold (X s) t
  have g2 := (lab_of_TT (b := σ) H d.orb hc d.hasT (by linarith)).tau_gt H d.orb
  --> g2 : -(r0 / 2) < sgn σ * tau (X s) t
  by_contra! g
  --> g : sgn σ * tau (X s) t ≤ sgn σ * tau (X r) t  ⊢ False
  have g3 := (abs_le.1 (h.TT_sub H hr hs (by linarith)
    (by rw [← unit_abs (LapAux.abs_sgn σ), abs_lt]; constructor <;> linarith) (LapAux.abs_sgn σ))).2
  --> g3 : sgn σ * TT (X s) t - sgn σ * TT (X r) t - 12 / 5 * (sgn σ * tau (X s) t - sgn σ * tau (X r) t) ≤ 3 / 5 * |sgn σ * tau (X s) t - sgn σ * tau (X r) t| + eta / 8
  rw [abs_of_nonpos (by linarith)] at g3
  --> g3 : … ≤ 3 / 5 * -(sgn σ * tau (X s) t - sgn σ * tau (X r) t) + eta / 8
  linarith

theorem tau_le (h : Arc X a b t (-sgn σ)) (H : Hyp) (h1 : a ≤ s) (h2 : s ≤ r) (h3 : r ≤ b)
    (h4 : |tau (X s) t| < r0 / 2 ∨ |tau (X r) t| < r0 / 2) : sgn σ * tau (X r) t ≤ sgn σ * tau (X s) t := by
  rcases h4 with h4 | h4 <;> rw [← unit_abs h.unit, abs_lt] at h4 <;> rcases h.mono H h1 h2 h3 with g | g | g <;> linarith

/-- `x` is the wall and `y` the reference. -/
theorem isRef (h : Arc X a b t c) (H : Hyp) (iv : ∀ u, |u| ≤ r0 → ∃ s ∈ Icc a b, tau (X s) t = u) {κ : ℤ → Bool}
    (hl : ∀ s ∈ Icc a b, ∀ i < t, Labelled (X s) κ i) (hκ : ∀ i, t < i → κ i = side x i) (hx : Orb x) (hs : s ∈ Icc a b)
    (hs' : |tau (X s) t| ≤ r0) (ex : ∀ i ≤ t, x i = X s i) (hy : AtFold y t) (hr : r ∈ Icc a b) (hr' : |tau (X r) t| ≤ r0)
    (ey : ∀ i ≤ t, y i = X r i) (hT : |TT y t| ≤ 6 * eta) (h1 : |res y t| ≤ eps1) (h2 : ∀ i, t < i → res y i = 0)
    (hf : Follows x y t) : IsRef fun i => κ (t + i) := by
  have pos := LapAux.r0_pos
  --> pos : 0 < r0
  have : ∀ u, |u| ≤ r0 → ∃ p ∈ Icc a b, tau (X p) t = u ∧ (u = tau (X s) t → p = s) := fun u hu => by
    --> u : ℝ;  hu : |u| ≤ r0  ⊢ ∃ p ∈ Icc a b, tau (X p) t = u ∧ (u = tau (X s) t → p = s)
    by_cases e : u = tau (X s) t
    --> e : u = tau (X s) t
    · exact ⟨s, hs, e.symm, fun _ => rfl⟩
    --> e : ¬u = tau (X s) t
    · simpa only [e, false_implies, and_true] using iv u hu
  choose! p p1 p2 p3 using this
  --> p : ℝ → ℝ;  p1 : ∀ (u : ℝ), |u| ≤ r0 → p u ∈ Icc a b;  p2 : ∀ (u : ℝ), |u| ≤ r0 → tau (X (p u)) t = u
  --> p3 : ∀ (u : ℝ), |u| ≤ r0 → u = tau (X s) t → p u = s
  have z (u) (hu : |u| ≤ r0) : |tau (X (p u)) t| < 2 * r0 := by rw [p2 u hu]; /-> ⊢ |u| < 2 * r0 -/ linarith
  have d (u hu) := h.dir _ (p1 u hu)
  --> d : ∀ (u : ℝ), |u| ≤ r0 → Dir (X (p u)) (vel X (p u)) t c
  have lf (u v hu hv) := h.leaf H (p1 u hu) (p1 v hv) (z u hu) (z v hv)
  --> lf : ∀ (u v : ℝ), |u| ≤ r0 → |v| ≤ r0 → tau (X (p v)) t - tau (X (p u)) t = X (p v) t - X (p u) t ∧ Thin (fun i => X (p v) i - X (p u) i) t
  have tx := LapAux.tau_congr ex le_rfl
  --> tx : tau x t = tau (X s) t
  refine ⟨fun i => x (t + i), fun u i => X (p u) (t + i), LapAux.orb_shift hx t, fun i => ?_, ?_, fun i hi => ?_,
    fun u hu => LapAux.orb_shift (d u hu).orb t, ?_, fun u hu => ?_, fun u hu i hi => ?_, fun u hu i hi => ?_,
    fun u v hu hv j hj => ?_, fun u hu => ?_⟩ <;> try simp only [Labelled, Crit, LapAux.tau_shift, LapAux.res_shift, add_zero]
  --> i : ℤ  ⊢ -r0 ≤ sgn (κ (t + i)) * tau x (t + i)
  · obtain hi | rfl | hi := lt_trichotomy i 0
    --> hi : i < 0
    · rw [LapAux.tau_congr ex (by omega)]; /-> ⊢ -r0 ≤ sgn (κ (t + i)) * tau (X s) (t + i) -/ exact hl s hs _ (by omega)
    --> ⊢ -r0 ≤ sgn (κ (t + 0)) * tau x (t + 0)
    · exact (abs_le.1 (by rwa [unit_abs (LapAux.abs_sgn _), add_zero, tx])).1
    --> hi : 0 < i
    · rw [hκ _ (by omega), LapAux.sgn_side]; /-> ⊢ -r0 ≤ |tau x (t + i)| -/ exact le_trans (by linarith) (abs_nonneg _)
  --> ⊢ |tau x t| ≤ r0
  · rwa [tx]
  --> i : ℤ;  hi : i ≤ 0  ⊢ X (p (tau x t)) (t + i) = x (t + i)
  · rw [tx, p3 _ hs' rfl, ex _ (by omega)]
  --> ⊢ ∀ (t_1 : ℝ), |t_1| ≤ r0 → tau (X (p t_1)) t = t_1
  · exact p2
  --> u : ℝ;  hu : |u| ≤ r0  ⊢ X (p u) t = X (p 0) t + u
  · have h0 : |0| ≤ r0 := by simpa using pos.le
    linarith [(lf 0 u h0 hu).1, p2 u hu, p2 0 h0]
  --> u : ℝ;  hu : |u| ≤ r0;  i : ℤ;  hi : i < 0  ⊢ -r0 ≤ sgn (κ (t + i)) * tau (X (p u)) (t + i)
  · exact hl _ (p1 u hu) _ (by omega)
  --> u : ℝ;  hu : |u| ≤ r0;  i : ℤ;  hi : -96 < i  ⊢ res (X (p u)) (t + i) = 0
  · exact ((d u hu).quiet H (z u hu).le (by omega)).1
  --> u v : ℝ;  hu : |u| ≤ r0;  hv : |v| ≤ r0;  j : ℕ;  hj : j ≤ 70
  --> ⊢ |X (p u) (t + -↑j) - X (p v) (t + -↑j)| ≤ pastEnv j * |u - v|
  · simpa only [← (lf v u hv hu).1, p2 u hu, p2 v hv, ← sub_eq_add_neg] using (lf v u hv hu).2 j hj
  --> u : ℝ;  hu : |u| ≤ r0
  --> ⊢ ∃ T, Defect (fun i => X (p u) (t + i)) 0 T ∧ ∃ y, (∀ i ≤ 0, y i = X (p u) (t + i)) ∧ (∀ (j : ℕ), |res y ↑j| ≤ 3 / 2 ^ 164 + T ^ 2 / (2 * 4 ^ j)) ∧ ∀ (k : ℤ), 0 ≤ k → (∀ (i : ℤ), 0 < i → i < k → ¬|tau x (t + i)| ≤ 2 * r0) → |y k - x (t + k)| ≤ 3 * r0
  have f := (d u hu).atFold H (z u hu).le
  --> f : AtFold (X (p u)) t
  have close (q) (hq : q ∈ Icc a b) (hq' : |tau (X q) t| ≤ r0) : |X (p u) t - X q t| ≤ 2 * r0 := by
    rw [← (h.leaf H hq (p1 u hu) (by linarith) (z u hu)).1, p2 u hu]
    --> ⊢ |u - tau (X q) t| ≤ 2 * r0
    exact (abs_sub _ _).trans (by linarith)
  have cy := ey t le_rfl ▸ close r hr hr'
  --> cy : |X (p u) t - y t| ≤ 2 * r0
  obtain ⟨v, v1, v2, v3⟩ := slide H hy f (fun j hj => by
    --> j : ℕ;  hj : j ≤ 70
    --> ⊢ |(fun i => X (p u) i - y i) (t - ↑j)| ≤ pastEnv j * |(fun i => X (p u) i - y i) t|
    simpa only [ey t le_rfl, ey (t - j) (by omega)] using (h.leaf H hr (p1 u hu) (by linarith) (z u hu)).2 j hj)
    (by linarith) hT h1 ((d u hu).exact le_rfl).1 h2
  --> v : ℤ → ℝ;  v1 : ∀ i ≤ t, v i = X (p u) i
  --> v2 : ∀ (j : ℕ), |res v (t + ↑j)| ≤ 3 / 2 ^ 164 + TT (X (p u)) t ^ 2 / (2 * 4 ^ j)
  --> v3 : ∀ (j : ℕ), |v (t + ↑j) - y (t + ↑j)| ≤ futEnv j * |X (p u) t - y t|
  refine ⟨_, f.hasT.congr (by simp), fun i => v (t + i), fun i hi => v1 _ (by omega), fun j => ?_, fun k hk hc => ?_⟩
  --> j : ℕ
  --> ⊢ |res (fun i => v (t + i)) ↑j| ≤ 3 / 2 ^ 164 + TT (fun i => X (p u) (t + i)) 0 ^ 2 / (2 * 4 ^ j)
  · rw [LapAux.res_shift, TT_congr (x := X (p u)) (t := t) (by simp)]; /-> ⊢ |res v (t + ↑j)| ≤ 3 / 2 ^ 164 + TT (X (p u)) t ^ 2 / (2 * 4 ^ j) -/ exact v2 j
  --> k : ℤ;  hk : 0 ≤ k;  hc : ∀ (i : ℤ), 0 < i → i < k → ¬|tau x (t + i)| ≤ 2 * r0
  --> ⊢ |(fun i => v (t + i)) k - x (t + k)| ≤ 3 * r0
  lift k to ℕ using hk
  --> k : ℕ;  hc : ∀ (i : ℤ), 0 < i → i < ↑k → ¬|tau x (t + i)| ≤ 2 * r0
  --> ⊢ |(fun i => v (t + i)) ↑k - x (t + ↑k)| ≤ 3 * r0
  rcases k.eq_zero_or_pos with rfl | hk
  --> hc : ∀ (i : ℤ), 0 < i → i < ↑0 → ¬|tau x (t + i)| ≤ 2 * r0
  --> ⊢ |(fun i => v (t + i)) ↑0 - x (t + ↑0)| ≤ 3 * r0
  · simp only [Nat.cast_zero, add_zero, v1 t le_rfl, ex t le_rfl]; /-> ⊢ |X (p u) t - X s t| ≤ 3 * r0 -/ linarith [close s hs hs']
  --> hk : k > 0
  have g1 := hf k hk fun i g1 g2 => by simpa [Crit] using hc (i - t) (by omega) (by omega)
  --> g1 : |y (t + ↑k) - x (t + ↑k)| + futEnv k * (2 * r0) ≤ 3 * r0
  linarith [abs_sub_le (v (t + k)) (y (t + k)) (x (t + k)), v3 k, mul_le_mul_of_nonneg_left cy (env_nonneg k)]

/-- The arc `[a, r]` followed by the segment of noise `s ^ 2` at its end. -/
theorem exists_noise (h : Arc X a r t c) (H : Hyp) (h' : Arc X a r (t + 1) 1) (hc : Crit (X r) t) :
    ∃ (Y : ℝ → ℤ → ℝ) (a' : ℝ), a' ≤ 0 ∧ Arc Y a' (1 / 2 ^ 43) (t + 1) 1 ∧ Y a' = X a ∧ Y '' Icc a' 0 = X '' Icc a r ∧
      ∀ s ∈ Icc 0 (1 / 2 ^ 43), Slabs (Y '' Icc a' s) t ∧ (∀ i ≤ t, Y s i = X r i) ∧ res (Y s) t = s ^ 2 ∧ vel Y s t = 0 ∧
        Folded (Y s) (vel Y s) t 1 |vel Y s (t + 1)| ∧ Y s (t + 1) = X r (t + 1) + s ^ 2 := by
  obtain ⟨φ, a', f1, f2, f3, f4, f5⟩ := exists_stop h.le
  --> φ : ℝ → ℝ;  a' : ℝ;  f1 : Differentiable ℝ φ;  f2 : Monotone φ;  f3 : a' ≤ 0;  f4 : φ a' = a
  --> f5 : ∀ (s : ℝ), 0 ≤ s → φ s = r ∧ deriv φ s = 0
  have d (s i) : HasDerivAt (fun s => X (φ s) i + (if i ≤ t then 0 else 1) * ramp s) _ s :=
    ((hasVel h.diff (φ s) i).comp s (f1 s).hasDerivAt).fun_add ((ramp_deriv s).const_mul _)
  --> d : ∀ (s : ℝ) (i : ℤ), HasDerivAt (fun s => X (φ s) i + (if i ≤ t then 0 else 1) * ramp s) (vel X (φ s) i * deriv φ s + (if i ≤ t then 0 else 1) * (2 * max s 0)) s
  obtain ⟨Y, y1, y2, y3⟩ := exists_fam (fun i s => (d s i).differentiableAt) (t + 1)
  --> Y : ℝ → ℤ → ℝ;  y1 : ∀ (i : ℤ), Differentiable ℝ fun x => Y x i
  --> y2 : ∀ (s : ℝ), ∀ i ≤ t + 1, Y s i = X (φ s) i + (if i ≤ t then 0 else 1) * ramp s
  --> y3 : ∀ (s : ℝ) (i : ℤ), t + 1 ≤ i → res (Y s) i = 0 ∧ lin (Y s) (vel Y s) i = 0
  have y4 (s i) (hi : i ≤ t + 1) : vel Y s i = _ := (congrArg (deriv · s) (funext fun s => y2 s i hi)).trans (d s i).deriv
  --> y4 : ∀ (s : ℝ), ∀ i ≤ t + 1, vel Y s i = vel X (φ s) i * deriv φ s + (if i ≤ t then 0 else 1) * (2 * max s 0)
  have y5 (s) : ∀ i ≤ t, Y s i = X (φ s) i := fun i hi => by simp [y2 s i (by omega), hi]
  have im : φ '' Icc a' 0 = Icc a r := by
    rw [f1.continuous.continuousOn.image_Icc_of_monotoneOn f3 (f2.monotoneOn _), f4, (f5 0 le_rfl).1]
  have neg (s) (hs : s ∈ Icc a' 0) : Y s = X (φ s) ∧ Dir (Y s) (vel Y s) (t + 1) 1 := by
    have D := h'.dir (φ s) (im ▸ mem_image_of_mem φ hs)
    --> D : Dir (X (φ s)) (vel X (φ s)) (t + 1) 1
    have e1 : Y s = X (φ s) := funext <| ind2 (t + 1) (fun i hi => by simp [y2 s i hi, ramp, hs.2]) fun i hi g1 g2 => by
      --> i : ℤ;  hi : t + 1 ≤ i;  g1 : Y s (i - 1) = X (φ s) (i - 1);  g2 : Y s i = X (φ s) i
      --> ⊢ Y s (i + 1) = X (φ s) (i + 1)
      simpa [res, g1, g2] using (y3 s i hi).1.trans (D.exact hi).1.symm
    have e2 : vel Y s = fun i => deriv φ s * vel X (φ s) i := funext <| ind2 (t + 1)
      (fun i hi => by simp [y4 s i hi, hs.2, mul_comm]) fun i hi g1 g2 => by
        --> i : ℤ;  hi : t + 1 ≤ i;  g1 : vel Y s (i - 1) = deriv φ s * vel X (φ s) (i - 1)
        --> g2 : vel Y s i = deriv φ s * vel X (φ s) i  ⊢ vel Y s (i + 1) = deriv φ s * vel X (φ s) (i + 1)
        have g3 := (y3 s i hi).2
        --> g3 : lin (Y s) (vel Y s) i = 0
        have g4 := (D.exact hi).2
        --> g4 : lin (X (φ s)) (vel X (φ s)) i = 0
        simp only [lin, g1, g2, e1] at g3 g4
        --> g4 : vel X (φ s) (i + 1) + 12 / 5 * X (φ s) i * vel X (φ s) i - 2 / 5 * vel X (φ s) (i - 1) = 0
        --> g3 : vel Y s (i + 1) + 12 / 5 * X (φ s) i * (deriv φ s * vel X (φ s) i) - 2 / 5 * (deriv φ s * vel X (φ s) (i - 1)) = 0
        linear_combination g3 - deriv φ s * g4
    rw [e1, e2]
    --> ⊢ X (φ s) = X (φ s) ∧ Dir (X (φ s)) (fun i => deriv φ s * vel X (φ s) i) (t + 1) 1
    exact ⟨rfl, D.mul abs_one (by simpa using f2.deriv_nonneg)⟩
  have D := h.dir r h.right
  --> D : Dir (X r) (vel X r) t c
  have pos (s : ℝ) (hs : s ∈ Icc 0 (1 / 2 ^ 43)) : Dir (Y s) (vel Y s) (t + 1) 1 ∧ (∀ i ≤ t, Y s i = X r i) ∧ res (Y s) t = s ^ 2 ∧
      vel Y s t = 0 ∧ Folded (Y s) (vel Y s) t 1 |vel Y s (t + 1)| ∧ Y s (t + 1) = X r (t + 1) + s ^ 2 := by
    have g1 := (f5 s hs.1).1 ▸ y5 s
    --> g1 : ∀ i ≤ t, Y s i = X r i
    have g2 (i) (hi : i ≤ t) : vel Y s i = 0 := by simp [y4 s i (by omega), f5 s hs.1, hi]
    have g3 : Y s (t + 1) = X r (t + 1) + s ^ 2 := by simp [y2 s _ le_rfl, f5 s hs.1, ramp, hs.1]
    have g4 : res (Y s) t = s ^ 2 := by
      have := (D.exact le_rfl).1
      --> this : res (X r) t = 0
      simp only [res, g3, g1 t le_rfl, g1 (t - 1) (by omega)] at this ⊢
      --> this : X r (t + 1) - (1 - 6 / 5 * X r t ^ 2 + 2 / 5 * X r (t - 1)) = 0
      --> ⊢ X r (t + 1) + s ^ 2 - (1 - 6 / 5 * X r t ^ 2 + 2 / 5 * X r (t - 1)) = s ^ 2
      linarith
    have := noise_dir H D.orb hc (fun i hi => (D.quiet H hc hi).1) g1 g2
      (by rw [g4, abs_sq, eps]; nlinarith only [hs.1, hs.2]) (by simp [y4 s _ le_rfl, f5 s hs.1]) (y3 s)
    --> this : Dir (Y s) (vel Y s) (t + 1) 1 ∧ Folded (Y s) (vel Y s) t 1 |vel Y s (t + 1)|
    exact ⟨this.1, g1, g4, g2 t le_rfl, this.2, g3⟩
  refine ⟨Y, a', f3, ⟨by linarith, y1, fun s hs => ?_⟩, f4 ▸ (neg a' ⟨le_rfl, f3⟩).1, ?_, fun s hs => ⟨?_, (pos s hs).2⟩⟩
  --> s : ℝ;  hs : s ∈ Icc a' (1 / 2 ^ 43)  ⊢ Dir (Y s) (vel Y s) (t + 1) 1
  · exact (le_total s 0).elim (fun g => (neg s ⟨hs.1, g⟩).2) fun g => (pos s ⟨g, hs.2⟩).1
  --> ⊢ Y '' Icc a' 0 = X '' Icc a r
  · rw [← im, image_image]; /-> ⊢ Y '' Icc a' 0 = (fun x => X (φ x)) '' Icc a' 0 -/ exact image_congr fun s hs => (neg s hs).1
  --> s : ℝ;  hs : s ∈ Icc 0 (1 / 2 ^ 43)  ⊢ Slabs (Y '' Icc a' s) t
  · exact h.slabs H (continuous_pi fun i => (y1 i).continuous) f2 f4.ge (f5 s hs.1).1.le fun s => LapAux.tau_congr (y5 s) le_rfl

theorem noise_wall (h : Arc X a b (t + 1) 1) (H : Hyp) (hf : ∀ s ∈ Icc a b, Folded (X s) (vel X s) t 1 |vel X s (t + 1)|)
    (hl : eps / 2 ≤ X b (t + 1) - X a (t + 1)) : ∃ s ∈ Icc a b, Wall (X s) (t + 1) :=
  h.exists_wall H <| h.not_swallowed (i := t + 1) H one_pos (by grw [← le_abs_self, ← hl]; /-> ⊢ 3 * alpha * r0 ≤ 1 * (eps / 2) -/ norm_num [alpha, r0, eps])
    fun s hs => ⟨_, hf s hs, (one_mul _).le⟩

theorem inner (h : Arc X a b t c) (H : Hyp) (ha : |tau (X a) t| ≤ r0) (hb : |tau (X b) t| ≤ r0) (hs : s ∈ Icc a b) :
    |tau (X s) t| ≤ r0 := by
  have pos := LapAux.r0_pos
  --> pos : 0 < r0
  have := h.between H (by linarith) (by linarith) hs
  --> this : c * tau (X a) t ≤ c * tau (X s) t ∧ c * tau (X s) t ≤ c * tau (X b) t ∧ |tau (X s) t| < 2 * r0
  rw [← unit_abs h.unit, abs_le] at ha hb ⊢
  --> ha : -r0 ≤ c * tau (X a) t ∧ c * tau (X a) t ≤ r0;  hb : -r0 ≤ c * tau (X b) t ∧ c * tau (X b) t ≤ r0
  --> ⊢ -r0 ≤ c * tau (X s) t ∧ c * tau (X s) t ≤ r0
  constructor <;> linarith

theorem backed (h : Arc X a b t (-sgn σ)) (H : Hyp) (ha : |tau (X a) t| ≤ r0) (hb : |tau (X b) t| ≤ r0)
    (hk : ∀ s ∈ Icc a b, Kept (X s) σ t) (hw : Wall (X b) (t + 1)) : Backed (X a) t := by
  have pos := LapAux.r0_pos
  --> pos : 0 < r0
  refine ⟨fun u => X (projIcc a b h.le (a + u * (b - a))), σ, h.cont.comp (by fun_prop), by simp, by simpa [Wall] using hw,
    fun u => ?_⟩
  --> u : ℝ  ⊢ (long)
  dsimp only
  --> ⊢ Orb (X ↑(projIcc a b ⋯ (a + u * (b - a)))) ∧ (∀ t_1 > t - 96, res (X ↑(projIcc a b ⋯ (a + u * (b - a)))) t_1 = 0) ∧ |tau (X ↑(projIcc a b ⋯ (a + u * (b - a)))) t| ≤ r0 ∧ sgn σ * (X (↑(projIcc a b ⋯ (a + u * (b - a)))) t - X a t) ≤ 0 ∧ Thin (fun t_1 => X (↑(projIcc a b ⋯ (a + u * (b - a)))) t_1 - X a t_1) t ∧ HasT (X ↑(projIcc a b ⋯ (a + u * (b - a)))) t ∧ eta ≤ sgn σ * TT (X ↑(projIcc a b ⋯ (a + u * (b - a)))) t
  obtain ⟨s, hs⟩ := projIcc a b h.le (a + u * (b - a))
  --> s : ℝ;  hs : s ∈ Icc a b
  --> ⊢ Orb (X ↑⟨s, hs⟩) ∧ (∀ t_1 > t - 96, res (X ↑⟨s, hs⟩) t_1 = 0) ∧ |tau (X ↑⟨s, hs⟩) t| ≤ r0 ∧ sgn σ * (X (↑⟨s, hs⟩) t - X a t) ≤ 0 ∧ Thin (fun t => X (↑⟨s, hs⟩) t - X a t) t ∧ HasT (X ↑⟨s, hs⟩) t ∧ eta ≤ sgn σ * TT (X ↑⟨s, hs⟩) t
  obtain ⟨g1, -, g2⟩ := h.between H (by linarith) (by linarith) hs
  --> g1 : -sgn σ * tau (X a) t ≤ -sgn σ * tau (X s) t;  g2 : |tau (X s) t| < 2 * r0
  obtain ⟨g3, g4⟩ := h.leaf H h.left hs (by linarith) g2
  --> g3 : tau (X s) t - tau (X a) t = X s t - X a t;  g4 : Thin (fun i => X s i - X a i) t
  have d := h.dir s hs
  --> d : Dir (X s) (vel X s) t (-sgn σ)
  exact ⟨d.orb, fun i hi => (d.quiet H g2.le hi).1, h.inner H ha hb hs, by rw [← g3]; linarith, g4, (d.now g2.le).2.2,
    (hk s hs).2 g2.le⟩

end Arc
end Hen
end

section -- H.LapChild
/-! The children of a lap (THEORY.md §4.3).  Owner: helper2. -/

namespace Hen
namespace Lap
open Set LapAux

variable [Cut] {l : Lap} {Y : ℝ → ℤ → ℝ} {y y' : ℤ → ℝ} {a q : ℝ} {s σ : Bool}

/-- By definition the same as `(lapSys H up).Has l s`. -/
abbrev Has (l : Lap) (s : Bool) : Prop := l.lab s l.time = s

theorem nonempty (l : Lap) : l.mem.Nonempty := ⟨_, _, l.arc.left, rfl⟩

theorem preconnected (l : Lap) : IsPreconnected l.mem := isPreconnected_Icc.image _ l.arc.cont.continuousOn

theorem slabs (H : Hyp) (l : Lap) : Slabs l.mem l.time := l.arc.slabs H l.arc.cont monotone_id le_rfl le_rfl fun _ => rfl

theorem dir (hy : y ∈ l.mem) : ∃ w, Dir y w l.time 1 := by
  obtain ⟨s, hs, rfl⟩ := hy
  --> s : ℝ;  hs : s ∈ Icc l.a l.b  ⊢ ∃ w, Dir (l.X s) w l.time 1
  exact ⟨_, l.arc.dir s hs⟩

theorem orb (hy : y ∈ l.mem) : Orb y := (dir hy).elim fun _ d => d.orb

theorem exact (hy : y ∈ l.mem) : ∀ i, l.time ≤ i → res y i = 0 := (dir hy).elim fun _ d _ hi => (d.exact hi).1

theorem atFold (H : Hyp) (hy : y ∈ l.mem) (hc : Crit y l.time) : AtFold y l.time := (dir hy).elim fun _ d => d.atFold H hc

theorem leaf (H : Hyp) (hy : y ∈ l.mem) (hy' : y' ∈ l.mem) (hc : |tau y l.time| < 2 * r0) (hc' : |tau y' l.time| < 2 * r0) :
    tau y' l.time - tau y l.time = y' l.time - y l.time ∧ Thin (fun i => y' i - y i) l.time := by
  obtain ⟨s, hs, rfl⟩ := hy
  --> s : ℝ;  hs : s ∈ Icc l.a l.b;  hc : |tau (l.X s) l.time| < 2 * r0
  --> ⊢ tau y' l.time - tau (l.X s) l.time = y' l.time - l.X s l.time ∧ Thin (fun i => y' i - l.X s i) l.time
  obtain ⟨s', hs', rfl⟩ := hy'
  --> s' : ℝ;  hs' : s' ∈ Icc l.a l.b;  hc' : |tau (l.X s') l.time| < 2 * r0
  --> ⊢ tau (l.X s') l.time - tau (l.X s) l.time = l.X s' l.time - l.X s l.time ∧ Thin (fun i => l.X s' i - l.X s i) l.time
  exact l.arc.leaf H hs hs' hc hc'

theorem view (l : Lap) (σ : Bool) :
    ∃ X a b, Arc X a b l.time (-sgn σ) ∧ l.mem = X '' Icc a b ∧ l.pt σ = X a ∧ l.pt (!σ) = X b := by
  cases σ
  --> ⊢ ∃ X a b, Arc X a b l.time (-sgn false) ∧ l.mem = X '' Icc a b ∧ l.pt false = X a ∧ (l.pt !false) = X b
  · exact ⟨l.X, l.a, l.b, by simpa [sgn] using l.arc, rfl, rfl, rfl⟩
  --> ⊢ ∃ X a b, Arc X a b l.time (-sgn true) ∧ l.mem = X '' Icc a b ∧ l.pt true = X a ∧ (l.pt !true) = X b
  · exact ⟨_, _, _, l.arc.neg, by rw [← image_image]; simp [mem], by simp [pt]⟩

theorem wall (l : Lap) : ∀ σ, Wall (l.pt σ) l.time
  | false => l.wall_a
  | true => l.wall_b

theorem has_tau (h : l.Has σ) : 17 / 16 * r0 ≤ sgn σ * tau (l.pt σ) l.time := by
  have := l.wall σ _ le_rfl
  --> this : 17 / 16 * r0 ≤ |tau (l.pt σ) l.time|
  rwa [← LapAux.sgn_side, show side (l.pt σ) l.time = σ by simpa [Has, lab] using h] at this

omit [Cut] in
theorem sgn_flip (σ : Bool) : sgn (!σ) = -sgn σ := by cases σ <;> simp [sgn]

theorem has (H : Hyp) (hy : y ∈ l.mem) (h : -(17 / 16 * r0) < sgn s * tau y l.time) : l.Has s := by
  by_contra g
  --> g : ¬l.Has s  ⊢ False
  have := l.wall s _ le_rfl
  --> this : 17 / 16 * r0 ≤ |tau (l.pt s) l.time|
  obtain ⟨X, a, b, A, e, ea, -⟩ := l.view s
  --> X : ℝ → ℤ → ℝ;  a b : ℝ;  A : Arc X a b l.time (-sgn s);  e : l.mem = X '' Icc a b;  ea : l.pt s = X a
  rw [← LapAux.sgn_side, show side (l.pt s) l.time = !s by simpa [Has, lab, Bool.eq_not] using g, sgn_flip, ea] at this
  --> this : 17 / 16 * r0 ≤ -sgn s * tau (X a) l.time
  obtain ⟨u, hu, rfl⟩ := e ▸ hy
  --> u : ℝ;  hu : u ∈ Icc a b;  hy : X u ∈ l.mem;  h : -(17 / 16 * r0) < sgn s * tau (X u) l.time
  rcases A.mono H le_rfl hu.1 hu.2 with g | g | g <;> linarith [LapAux.r0_pos]

theorem has_of_zone (H : Hyp) (hy : y ∈ l.mem) (hc : |tau y l.time| < 17 / 16 * r0) (σ : Bool) : l.Has σ :=
  has H hy (abs_lt.1 (by rwa [unit_abs (LapAux.abs_sgn σ)])).1

theorem cut_tau (H : Hyp) (h : ∀ σ, l.Has σ) {t : ℝ} (ht : |t| ≤ 17 / 16 * r0) : ∃ y' ∈ l.mem, tau y' l.time = t := by
  have h1 : _ ≤ 1 * tau (l.X l.b) _ := has_tau (h true)
  --> h1 : 17 / 16 * r0 ≤ 1 * tau (l.X l.b) l.time
  have h2 : _ ≤ -1 * tau (l.X l.a) _ := has_tau (h false)
  --> h2 : 17 / 16 * r0 ≤ -1 * tau (l.X l.a) l.time
  obtain ⟨s, hs, e⟩ := l.arc.ivt (t := t) H (by linarith [LapAux.r0_pos]) (by linarith [abs_le.1 ht]) (by linarith [abs_le.1 ht])
  --> s : ℝ;  hs : s ∈ Icc l.a l.b;  e : 1 * tau (l.X s) l.time = t
  exact ⟨_, ⟨s, hs, rfl⟩, by linarith⟩

theorem exists_tau (H : Hyp) (hy : y ∈ l.mem) (hc : |tau y l.time| < 17 / 16 * r0) {t : ℝ} (ht : |t| ≤ 17 / 16 * r0) :
    ∃ y' ∈ l.mem, tau y' l.time = t := cut_tau H (has_of_zone H hy hc) ht

structure IsChild (l : Lap) (σ : Bool) (c : Lap) : Prop where
  time : c.time = l.time + 1
  far : c.lab false = l.lab σ
  uncut : ¬l.Has (!σ) → c.lab true = l.lab (!σ)
  cut : l.Has (!σ) → IsRef fun i => c.lab true (l.time + i)

structure UpChild (l : Lap) (σ : Bool) (A : Set (ℤ → ℝ)) : Prop where
  keep : ∀ y ∈ l.mem, r0 / 2 ≤ sgn σ * tau y l.time → y ∈ A
  slabs : Slabs A l.time
  good : ∀ y ∈ A, Good y σ l.time ∧ ∃ y' ∈ l.mem, (∀ i ≤ l.time, y i = y' i) ∧ ∀ i < l.time, ∀ b, Good y' b i → Good y b i
  tip : l.Has (!σ) → ∃ x ∈ A, AtFold x l.time ∧ Apex x l.time ∧ res x l.time = eps1 ∧
    ∀ y' ∈ l.mem, Crit y' l.time → (5 * eta ≤ sgn σ * TT y' l.time → sgn σ * tau x l.time < sgn σ * tau y' l.time) ∧
      (sgn σ * tau x l.time < sgn σ * tau y' l.time → y' ∈ A ∧ eta ≤ sgn σ * TT y' l.time)

def LowChild (l : Lap) (σ : Bool) (A : Set (ℤ → ℝ)) : Prop :=
  ∀ y ∈ A, y ∈ l.mem ∧ Kept y σ l.time ∧ (¬Reg y l.time → Backed y l.time)

theorem mk_child (A : Arc Y a q (l.time + 1) 1) (ea : l.pt σ = Y a) (hw : Wall (Y q) (l.time + 1))
    (hl : ∀ y ∈ Y '' Icc a q, -r0 ≤ sgn σ * tau y l.time ∧ ∃ y' ∈ l.mem, ∀ i ≤ l.time, y i = y' i)
    (h1 : ¬l.Has (!σ) → l.pt (!σ) = Y q)
    (h2 : l.Has (!σ) → ∀ κ : ℤ → Bool, (∀ y ∈ l.mem, ∀ i < l.time, Labelled y κ i) →
      (∀ i, l.time < i → κ i = side (Y q) i) → IsRef fun i => κ (l.time + i)) (h : l.Has σ)
    {P : Set (ℤ → ℝ) → Prop} (hP : P (Y '' Icc a q)) : ∃ c, IsChild l σ c ∧ P c.mem := by
  refine ⟨⟨l.time + 1, fun i => if i < l.time then l.word i else σ, Y, a, q, A, fun s hs i hi => ?_,
    fun i hi => ea ▸ l.wall σ i (by omega), hw⟩, ⟨rfl, ?_, fun g => ?_, fun g => h2 g _ ?_ fun i hi => ?_⟩, hP⟩
  --> s : ℝ;  hs : s ∈ Icc a q;  i : ℤ;  hi : i < l.time + 1
  --> ⊢ Labelled (Y s) (fun i => if i < l.time then l.word i else σ) i
  · obtain ⟨g1, _, ⟨u, hu, rfl⟩, g2⟩ := hl _ ⟨s, hs, rfl⟩
    --> g1 : -r0 ≤ sgn σ * tau (Y s) l.time;  u : ℝ;  hu : u ∈ Icc l.a l.b
    --> g2 : ∀ i ≤ l.time, Y s i = l.X u i
    obtain hi | rfl : i < l.time ∨ i = l.time := by omega
    · simpa [Labelled, hi, LapAux.tau_congr g2 hi.le] using l.labelled u hu i hi
    --> ⊢ Labelled (Y s) (fun i => if i < l.time then l.word i else σ) l.time
    · simpa [Labelled] using g1
  --> ⊢ { time := l.time + 1, word := fun i => if i < l.time then l.word i else σ, X := Y, a := a, b := q, arc := A, labelled := ⋯, wall_a := ⋯, wall_b := hw }.lab false = l.lab σ
  · ext i; simp only [Has, lab, ea] at h ⊢; simp only [pt, cond_false]; clear * - h; /-> i : ℤ;  h : (if l.time < l.time then l.word l.time else side (Y a) l.time) = σ  ⊢ (if i < l.time + 1 then if i < l.time then l.word i else σ else side (Y a) i) = if i < l.time then l.word i else side (Y a) i -/ grind
  --> g : ¬l.Has !σ
  --> ⊢ { time := l.time + 1, word := fun i => if i < l.time then l.word i else σ, X := Y, a := a, b := q, arc := A, labelled := ⋯, wall_a := ⋯, wall_b := hw }.lab true = l.lab !σ
  · have e := h1 g
    --> e : (l.pt !σ) = Y q
    ext i; simp only [Has, lab, e, Bool.not_eq_not] at g ⊢; simp only [pt, cond_true]; clear * - g; /-> i : ℤ;  g : (if l.time < l.time then l.word l.time else side (Y q) l.time) = σ  ⊢ (if i < l.time + 1 then if i < l.time then l.word i else σ else side (Y q) i) = if i < l.time then l.word i else side (Y q) i -/ grind
  --> g : l.Has !σ
  --> ⊢ ∀ y ∈ l.mem, ∀ i < l.time, Labelled y ({ time := l.time + 1, word := fun i => if i < l.time then l.word i else σ, X := Y, a := a, b := q, arc := A, labelled := ⋯, wall_a := ⋯, wall_b := hw }.lab true) i
  · rintro _ ⟨u, hu, rfl⟩ i hi
    --> u : ℝ;  hu : u ∈ Icc l.a l.b;  i : ℤ;  hi : i < l.time  ⊢ Labelled (l.X u) … i
    simpa [Labelled, lab, hi, hi.le] using l.labelled u hu i hi
  --> g : l.Has !σ;  i : ℤ;  hi : l.time < i
  --> ⊢ { time := l.time + 1, word := fun i => if i < l.time then l.word i else σ, X := Y, a := a, b := q, arc := A, labelled := ⋯, wall_a := ⋯, wall_b := hw }.lab true i = side (Y q) i
  · exact if_neg (not_lt.2 hi)

theorem kept_good (H : Hyp) (hy : y ∈ l.mem) (h : Kept y σ l.time) :
    Good y σ l.time ∧ ∃ y' ∈ l.mem, (∀ i ≤ l.time, y i = y' i) ∧ ∀ i < l.time, ∀ b, Good y' b i → Good y b i :=
  ⟨⟨⟨by linarith [h.1, LapAux.r0_pos], fun hc => ⟨(atFold H hy hc).hasT, le_trans (by norm_num [alpha, eta]) (h.2 hc)⟩⟩,
    .inl (exact hy _ le_rfl)⟩, y, hy, fun _ _ => rfl, fun _ _ _ => id⟩

theorem exists_uncut (H : Hyp) (h : l.Has σ) (h' : ¬l.Has (!σ)) : ∃ c, IsChild l σ c ∧ UpChild l σ c.mem ∧ LowChild l σ c.mem := by
  have pos := LapAux.r0_pos
  --> pos : 0 < r0
  have g (y) (hy : y ∈ l.mem) : r0 ≤ sgn σ * tau y l.time := not_lt.1 fun g => h' (has H hy (by rw [sgn_flip]; /-> y : ℤ → ℝ;  hy : y ∈ l.mem;  g : sgn σ * tau y l.time < r0  ⊢ -(17 / 16 * r0) < -sgn σ * tau y l.time -/ linarith))
  have k (y) (hy : y ∈ l.mem) : Kept y σ l.time := ⟨by linarith [g y hy], fun hc =>
    (dir hy).elim fun _ d => le_trans (by norm_num [eta, r0]) (d.le_TT H hc (by linarith [g y hy]))⟩
  obtain ⟨X, a, b, A, e, ea, eb⟩ := l.view σ
  --> X : ℝ → ℤ → ℝ;  a b : ℝ;  A : Arc X a b l.time (-sgn σ);  e : l.mem = X '' Icc a b;  ea : l.pt σ = X a
  --> eb : (l.pt !σ) = X b
  replace A := A.step fun s hs => g _ (e ▸ ⟨s, hs, rfl⟩)
  --> A : Arc X a b (l.time + 1) (-sgn σ * -sgn σ)
  rw [← abs_mul_abs_self, abs_neg, LapAux.abs_sgn, one_mul] at A
  --> A : Arc X a b (l.time + 1) 1
  refine mk_child (P := fun A => UpChild l σ A ∧ LowChild l σ A) A ea (fun i hi => eb ▸ l.wall _ i (by omega)) ?_ (fun _ => eb)
    (absurd · h') h ?_ <;> rw [← e]
  --> ⊢ ∀ y ∈ l.mem, -r0 ≤ sgn σ * tau y l.time ∧ ∃ y' ∈ l.mem, ∀ i ≤ l.time, y i = y' i
  · exact fun y hy => ⟨by linarith [g y hy], y, hy, fun _ _ => rfl⟩
  --> ⊢ l.UpChild σ l.mem ∧ l.LowChild σ l.mem
  · exact ⟨⟨fun _ hy _ => hy, l.slabs H, fun y hy => kept_good H hy (k y hy), (absurd · h')⟩, fun y hy =>
      ⟨hy, k y hy, absurd (((g y hy).trans (le_abs_self _)).trans_eq (unit_abs (LapAux.abs_sgn σ) _))⟩⟩

structure Corner (l : Lap) (σ : Bool) (X : ℝ → ℤ → ℝ) (a b r : ℝ) : Prop where
  arc : Arc X a b l.time (-sgn σ)
  next : Arc X a r (l.time + 1) 1
  eq : l.mem = X '' Icc a b
  far : l.pt σ = X a
  iv : ∀ u, |u| ≤ r0 → ∃ s ∈ Icc a b, tau (X s) l.time = u
  hr : r ∈ Icc a b
  zone : |tau (X r) l.time| < r0 / 2
  lo : 2 * eta ≤ sgn σ * TT (X r) l.time
  hi : sgn σ * TT (X r) l.time ≤ 4 * eta
  small : |TT (X r) l.time| ≤ 4 * eta
  kept : ∀ s ∈ Icc a r, X s ∈ l.mem ∧ Kept (X s) σ l.time

theorem exists_corner (H : Hyp) (h : ∀ σ, l.Has σ) (σ : Bool) : ∃ X a b r, Corner l σ X a b r := by
  have pos := LapAux.r0_pos
  --> pos : 0 < r0
  obtain ⟨X, a, b, A, e, ea, eb⟩ := l.view σ
  --> X : ℝ → ℤ → ℝ;  a b : ℝ;  A : Arc X a b l.time (-sgn σ);  e : l.mem = X '' Icc a b;  ea : l.pt σ = X a
  --> eb : (l.pt !σ) = X b
  obtain ⟨r, hr, h1, h2, h3⟩ := A.exists_corner H (by linarith [ea ▸ has_tau (h σ)])
    (by linarith [sgn_flip σ ▸ eb ▸ has_tau (h !σ)])
  --> r : ℝ;  hr : r ∈ Icc a b;  h1 : |tau (X r) l.time| < r0 / 2;  h2 : 2 * eta ≤ sgn σ * TT (X r) l.time
  --> h3 : sgn σ * TT (X r) l.time ≤ 4 * eta
  have k (s) (hs : s ∈ Icc a r) := A.beyond H hr h1 h2 ⟨hs.1, hs.2.trans hr.2⟩ (A.tau_le H hs.1 hs.2 hr.2 (.inr h1))
  --> k : ∀ s ∈ Icc a r, Kept (X s) σ l.time
  have A' := (A.sub le_rfl hr.1 hr.2).fold H k
  --> A' : Arc X a r (l.time + 1) (-sgn σ * -sgn σ)
  rw [← abs_mul_abs_self, A.unit, one_mul] at A'
  --> A' : Arc X a r (l.time + 1) 1
  refine ⟨X, a, b, r, A, A', e, ea, fun u hu => ?_, hr, h1, h2, h3, ?_, fun s hs => ⟨e ▸ ⟨s, ⟨hs.1, hs.2.trans hr.2⟩, rfl⟩, k s hs⟩⟩
  --> u : ℝ;  hu : |u| ≤ r0  ⊢ ∃ s ∈ Icc a b, tau (X s) l.time = u
  · simpa only [e, exists_mem_image] using cut_tau (t := u) H h (by linarith)
  --> ⊢ |TT (X r) l.time| ≤ 4 * eta
  · rwa [unit_mul (LapAux.abs_sgn σ) (by linarith)]

theorem exists_low (H : Hyp) (h : ∀ σ, l.Has σ) (σ : Bool) : ∃ c, IsChild l σ c ∧ LowChild l σ c.mem := by
  have pos := LapAux.r0_pos
  --> pos : 0 < r0
  obtain ⟨X, a, b, r, C⟩ := exists_corner H h σ
  --> X : ℝ → ℤ → ℝ;  a b r : ℝ;  C : l.Corner σ X a b r
  have A := C.arc.sub le_rfl C.hr.1 C.hr.2
  --> A : Arc X a r l.time (-sgn σ)
  have z := abs_lt.1 ((unit_abs A.unit _).trans_lt C.zone)
  --> z : -(r0 / 2) < -sgn σ * tau (X r) l.time ∧ -sgn σ * tau (X r) l.time < r0 / 2
  have zr : |tau (X r) l.time| ≤ r0 := by linarith [C.zone]
  have e0 : |-r0| = r0 := by simp [pos.le]
  obtain ⟨p, hp, ep⟩ := A.ivt (t := -r0) H (by linarith) (by linarith [C.far ▸ has_tau (h σ)]) (by linarith)
  --> p : ℝ;  hp : p ∈ Icc a r;  ep : -sgn σ * tau (X p) l.time = -r0
  have B := A.sub hp.1 hp.2 le_rfl
  --> B : Arc X p r l.time (-sgn σ)
  have sub : Icc p r ⊆ Icc a r := Icc_subset_Icc_left hp.1
  have zs (s) (hs : s ∈ Icc p r) := B.inner H (by rw [← unit_abs A.unit, ep, e0]) zr hs
  --> zs : ∀ s ∈ Icc p r, |tau (X s) l.time| ≤ r0
  have cr (s) (hs : s ∈ Icc p r) : Crit (X s) l.time := (zs s hs).trans (by linarith)
  obtain ⟨q, hq, hw, hf⟩ := (B.fold H fun s hs => (C.kept s (sub hs)).2).exists_follows H
    (fun s hs => ⟨_, (B.dir s hs).folded H (cr s hs) ((C.kept s (sub hs)).2.2 (cr s hs))⟩) (B.of_crit H cr).2.2
    (fun s hs s' hs' => by
      --> s : ℝ;  hs : s ∈ Icc p r;  s' : ℝ;  hs' : s' ∈ Icc p r  ⊢ |X s' l.time - X s l.time| ≤ 2 * r0
      have := And.intro (zs s hs) (zs s' hs')
      --> this : |tau (X s) l.time| ≤ r0 ∧ |tau (X s') l.time| ≤ r0
      rw [← (B.leaf H hs hs' (by linarith) (by linarith)).1]
      --> ⊢ |tau (X s') l.time - tau (X s) l.time| ≤ 2 * r0
      exact (abs_sub _ _).trans (by linarith))
    (by
      --> ⊢ ∃ s ∈ Icc p r, Wall (X s) (l.time + 1)
      obtain ⟨a', b', c', g1, g2, g3, g4, -⟩ := B.collar (u := -(3 / 4 * r0)) H (by linarith) (by linarith)
        (.inr ⟨by linarith, le_rfl⟩)
      --> a' b' c' : ℝ;  g1 : p < a';  g2 : b' < r;  g3 : Arc X a' b' (l.time + 1) c'
      --> g4 : ∀ (k : ℤ), ¬Swallowed X a' b' (l.time + 1) k
      exact (g3.exists_wall H g4).imp fun s hs => ⟨Icc_subset_Icc g1.le g2.le hs.1, hs.2⟩) B.right
  --> q : ℝ;  hq : q ∈ Icc p r;  hw : Wall (X q) (l.time + 1);  hf : Follows (X q) (X r) l.time
  have k (s) (hs : s ∈ Icc a q) := C.kept s ⟨hs.1, hs.2.trans hq.2⟩
  --> k : ∀ s ∈ Icc a q, X s ∈ l.mem ∧ Kept (X s) σ l.time
  have mr := (C.kept r A.right).1
  --> mr : X r ∈ l.mem
  refine mk_child (C.next.sub le_rfl (sub hq).1 hq.2) C.far hw ?_ (absurd (h _)) (fun _ κ g1 g2 => ?_) (h σ) ?_
  --> ⊢ ∀ y ∈ X '' Icc a q, -r0 ≤ sgn σ * tau y l.time ∧ ∃ y' ∈ l.mem, ∀ i ≤ l.time, y i = y' i
  · rintro _ ⟨s, hs, rfl⟩
    --> s : ℝ;  hs : s ∈ Icc a q  ⊢ -r0 ≤ sgn σ * tau (X s) l.time ∧ ∃ y' ∈ l.mem, ∀ i ≤ l.time, X s i = y' i
    exact ⟨by linarith [(k s hs).2.1], _, (k s hs).1, fun _ _ => rfl⟩
  --> x✝ : l.Has !σ;  κ : ℤ → Bool;  g1 : ∀ y ∈ l.mem, ∀ i < l.time, Labelled y κ i
  --> g2 : ∀ (i : ℤ), l.time < i → κ i = side (X q) i  ⊢ IsRef fun i => κ (l.time + i)
  · exact C.arc.isRef H C.iv (fun s hs => g1 _ (C.eq ▸ ⟨s, hs, rfl⟩)) g2 (B.dir q hq).orb ⟨(sub hq).1, hq.2.trans C.hr.2⟩
      (zs q hq) (fun _ _ => rfl) (atFold H mr (cr r B.right)) C.hr zr (fun _ _ => rfl) (by linarith [C.small, C.lo, C.hi])
      (by norm_num [exact mr _ le_rfl, eps1]) (fun i hi => exact mr i hi.le) hf
  --> ⊢ l.LowChild σ (X '' Icc a q)
  · rintro _ ⟨s, hs, rfl⟩
    --> s : ℝ;  hs : s ∈ Icc a q
    --> ⊢ X s ∈ l.mem ∧ Kept (X s) σ l.time ∧ (¬Reg (X s) l.time → Backed (X s) l.time)
    exact ⟨(k s hs).1, (k s hs).2, fun g =>
      (A.sub hs.1 hs.2 hq.2).backed H (not_le.1 g).le (zs q hq) (fun u hu => (k u ⟨hs.1.trans hu.1, hu.2⟩).2) hw⟩

theorem exists_up (H : Hyp) (h : ∀ σ, l.Has σ) (σ : Bool) : ∃ c, IsChild l σ c ∧ UpChild l σ c.mem := by
  have pos := LapAux.r0_pos
  --> pos : 0 < r0
  obtain ⟨X, a, b, r, C⟩ := exists_corner H h σ
  --> X : ℝ → ℤ → ℝ;  a b r : ℝ;  C : l.Corner σ X a b r
  have zr : |tau (X r) l.time| ≤ r0 := by linarith [C.zone]
  have mr := (C.kept r C.next.right).1
  --> mr : X r ∈ l.mem
  have fr := atFold H mr (zr.trans (by linarith))
  --> fr : AtFold (X r) l.time
  obtain ⟨Y, a', ha, A, ea, im, hY⟩ := (C.arc.sub le_rfl C.hr.1 C.hr.2).exists_noise H C.next fr.crit
  --> Y : ℝ → ℤ → ℝ;  a' : ℝ;  ha : a' ≤ 0;  A : Arc Y a' (1 / 2 ^ 43) (l.time + 1) 1;  ea : Y a' = X a
  --> im : Y '' Icc a' 0 = X '' Icc a r
  --> hY : ∀ s ∈ Icc 0 (1 / 2 ^ 43), Slabs (Y '' Icc a' s) l.time ∧ (∀ i ≤ l.time, Y s i = X r i) ∧ res (Y s) l.time = s ^ 2 ∧ vel Y s l.time = 0 ∧ Folded (Y s) (vel Y s) l.time 1 |vel Y s (l.time + 1)| ∧ Y s (l.time + 1) = X r (l.time + 1) + s ^ 2
  choose y1 y2 y3 y4 y5 y6 using hY
  --> y1 : ∀ s ∈ Icc 0 (1 / 2 ^ 43), Slabs (Y '' Icc a' s) l.time
  --> y2 : ∀ s ∈ Icc 0 (1 / 2 ^ 43), ∀ i ≤ l.time, Y s i = X r i
  --> y3 : ∀ s ∈ Icc 0 (1 / 2 ^ 43), res (Y s) l.time = s ^ 2
  --> y4 : ∀ s ∈ Icc 0 (1 / 2 ^ 43), vel Y s l.time = 0
  --> y5 : ∀ s ∈ Icc 0 (1 / 2 ^ 43), Folded (Y s) (vel Y s) l.time 1 |vel Y s (l.time + 1)|
  --> y6 : ∀ s ∈ Icc 0 (1 / 2 ^ 43), Y s (l.time + 1) = X r (l.time + 1) + s ^ 2
  have ng (s hs) := noise_good H fr zr C.small (A.dir s (Icc_subset_Icc_left ha hs)).orb (y2 s hs) (exact mr _ le_rfl)
    (y3 s hs ▸ sq_nonneg s) (fun i hi => ((A.dir s (Icc_subset_Icc_left ha hs)).exact hi).1) σ
  --> ng : ∀ s ∈ Icc 0 (1 / 2 ^ 43), AtFold (Y s) l.time ∧ Apex (Y s) l.time ∧ Good (Y s) σ l.time
  have B := A.sub (a' := 1 / 2 ^ 82) (by linarith) (by norm_num) le_rfl
  --> B : Arc Y (1 / 2 ^ 82) (1 / 2 ^ 43) (l.time + 1) 1
  have sub : Icc (1 / 2 ^ 82 : ℝ) (1 / 2 ^ 43) ⊆ Icc 0 _ := Icc_subset_Icc_left (by norm_num)
  --> sub : Icc (1 / 2 ^ 82) (1 / 2 ^ 43) ⊆ Icc 0 (1 / 2 ^ 43)
  have hp := sub B.left
  --> hp : 1 / 2 ^ 82 ∈ Icc 0 (1 / 2 ^ 43)
  have rp : res (Y (1 / 2 ^ 82)) l.time = eps1 := by rw [y3 _ hp]; /-> ⊢ (1 / 2 ^ 82) ^ 2 = eps1 -/ norm_num [eps1]
  obtain ⟨q, hq, hw, hf⟩ := B.exists_follows H (fun s hs => ⟨_, y5 s (sub hs)⟩) ⟨1, abs_one, fun s hs => by simp [y4 s (sub hs)]⟩
    (fun s hs s' hs' => by simp [y2 s (sub hs), y2 s' (sub hs'), pos.le])
    (B.noise_wall H (fun s hs => y5 s (sub hs)) (by rw [y6 _ hp, y6 _ (sub B.right)]; norm_num [eps])) B.left
  --> q : ℝ;  hq : q ∈ Icc (1 / 2 ^ 82) (1 / 2 ^ 43);  hw : Wall (Y q) (l.time + 1)
  --> hf : Follows (Y q) (Y (1 / 2 ^ 82)) l.time
  have hq' := sub hq
  --> hq' : q ∈ Icc 0 (1 / 2 ^ 43)
  have keep (s) (hs : s ∈ Icc a b) (g : sgn σ * tau (X r) l.time < sgn σ * tau (X s) l.time) : X s ∈ Y '' Icc a' q :=
    image_mono (Icc_subset_Icc_right hq'.1) <|
      im ▸ ⟨s, ⟨hs.1, le_of_not_ge fun g' => (C.arc.tau_le H C.hr.1 g' hs.2 (.inl C.zone)).not_gt g⟩, rfl⟩
  have U : UpChild l σ (Y '' Icc a' q) := by
    refine ⟨?_, y1 q hq', ?_, fun _ => ⟨_, ⟨_, ⟨ha.trans hp.1, hq.1⟩, rfl⟩, (ng _ hp).1, (ng _ hp).2.1, rp, ?_⟩⟩
    --> ⊢ ∀ y ∈ l.mem, r0 / 2 ≤ sgn σ * tau y l.time → y ∈ Y '' Icc a' q
    · rw [C.eq]
      --> ⊢ ∀ y ∈ X '' Icc a b, r0 / 2 ≤ sgn σ * tau y l.time → y ∈ Y '' Icc a' q
      rintro _ ⟨s, hs, rfl⟩ g
      --> s : ℝ;  hs : s ∈ Icc a b;  g : r0 / 2 ≤ sgn σ * tau (X s) l.time  ⊢ X s ∈ Y '' Icc a' q
      exact keep s hs ((abs_lt.1 ((unit_abs (LapAux.abs_sgn σ) _).trans_lt C.zone)).2.trans_le g)
    --> ⊢ ∀ y ∈ Y '' Icc a' q, Good y σ l.time ∧ ∃ y' ∈ l.mem, (∀ i ≤ l.time, y i = y' i) ∧ ∀ i < l.time, ∀ (b : Bool), Good y' b i → Good y b i
    · rintro _ ⟨s, hs, rfl⟩
      --> s : ℝ;  hs : s ∈ Icc a' q
      --> ⊢ Good (Y s) σ l.time ∧ ∃ y' ∈ l.mem, (∀ i ≤ l.time, Y s i = y' i) ∧ ∀ i < l.time, ∀ (b : Bool), Good y' b i → Good (Y s) b i
      rcases le_total s 0 with g | g
      --> g : s ≤ 0
      · obtain ⟨u, hu, e⟩ : Y s ∈ X '' Icc a r := im ▸ ⟨s, ⟨hs.1, g⟩, rfl⟩
        exact e ▸ kept_good H (C.kept u hu).1 (C.kept u hu).2
      --> g : 0 ≤ s
      · replace hs := And.intro g (hs.2.trans hq.2)
        --> hs : 0 ≤ s ∧ s ≤ 1 / 2 ^ 43
        exact ⟨(ng s hs).2.2, _, mr, y2 s hs, fun i hi b g => g.of_past H fr.orb fr.crit hi (y2 s hs)⟩
    --> x✝ : l.Has !σ
    --> ⊢ ∀ y' ∈ l.mem, Crit y' l.time → (5 * eta ≤ sgn σ * TT y' l.time → sgn σ * tau (Y (1 / 2 ^ 82)) l.time < sgn σ * tau y' l.time) ∧ (sgn σ * tau (Y (1 / 2 ^ 82)) l.time < sgn σ * tau y' l.time → y' ∈ Y '' Icc a' q ∧ eta ≤ sgn σ * TT y' l.time)
    · rw [C.eq, LapAux.tau_congr (y2 _ hp) le_rfl]
      --> ⊢ ∀ y' ∈ X '' Icc a b, Crit y' l.time → (5 * eta ≤ sgn σ * TT y' l.time → sgn σ * tau (X r) l.time < sgn σ * tau y' l.time) ∧ (sgn σ * tau (X r) l.time < sgn σ * tau y' l.time → …)
      rintro _ ⟨s, hs, rfl⟩ hc
      --> s : ℝ;  hs : s ∈ Icc a b;  hc : Crit (X s) l.time
      --> ⊢ (5 * eta ≤ sgn σ * TT (X s) l.time → sgn σ * tau (X r) l.time < sgn σ * tau (X s) l.time) ∧ (sgn σ * tau (X r) l.time < sgn σ * tau (X s) l.time → X s ∈ Y '' Icc a' q ∧ eta ≤ sgn σ * TT (X s) l.time)
      exact ⟨C.arc.tau_lt H C.hr C.zone C.hi hs hc, fun g => ⟨keep s hs g, (C.arc.beyond H C.hr C.zone C.lo hs g.le).2 hc⟩⟩
  refine mk_child (A.sub le_rfl (ha.trans hq'.1) hq.2) (ea ▸ C.far) hw (fun y hy => ?_) (absurd (h _)) (fun _ κ g1 g2 => ?_) (h σ) U
  --> y : ℤ → ℝ;  hy : y ∈ Y '' Icc a' q
  --> ⊢ -r0 ≤ sgn σ * tau y l.time ∧ ∃ y' ∈ l.mem, ∀ i ≤ l.time, y i = y' i
  · obtain ⟨g1, y', g2, g3, -⟩ := U.good y hy
    --> g1 : Good y σ l.time;  y' : ℤ → ℝ;  g2 : y' ∈ l.mem;  g3 : ∀ i ≤ l.time, y i = y' i
    exact ⟨g1.1.1, y', g2, g3⟩
  --> x✝ : l.Has !σ;  κ : ℤ → Bool;  g1 : ∀ y ∈ l.mem, ∀ i < l.time, Labelled y κ i
  --> g2 : ∀ (i : ℤ), l.time < i → κ i = side (Y q) i  ⊢ IsRef fun i => κ (l.time + i)
  · exact C.arc.isRef H C.iv (fun s hs => g1 _ (C.eq ▸ ⟨s, hs, rfl⟩)) g2 (B.dir q hq).orb C.hr zr (y2 q hq') (ng _ hp).1 C.hr zr
      (y2 _ hp) ((ng _ hp).2.1.2.2.trans (by rw [rp]; norm_num [eta, eps1])) (by rw [rp]; /-> ⊢ |eps1| ≤ eps1 -/ norm_num [eps1])
      (fun i hi => ((B.dir _ B.left).exact hi).1) hf

theorem exists_child (H : Hyp) (up : Bool) (l : Lap) (σ : Bool) :
    ∃ c, l.Has σ → IsChild l σ c ∧ bif up then UpChild l σ c.mem else LowChild l σ c.mem := by
  by_cases h : l.Has σ
  swap; /-> h : ¬l.Has σ -/ exact ⟨l, (absurd · h)⟩
  --> h : l.Has σ
  by_cases h' : l.Has (!σ)
  --> h' : l.Has !σ
  · have g (s) : l.Has s := by cases s <;> cases σ <;> assumption
    cases up
    --> ⊢ ∃ c, l.Has σ → l.IsChild σ c ∧ bif false then l.UpChild σ c.mem else l.LowChild σ c.mem
    · exact (exists_low H g σ).imp fun _ h _ => h
    --> ⊢ ∃ c, l.Has σ → l.IsChild σ c ∧ bif true then l.UpChild σ c.mem else l.LowChild σ c.mem
    · exact (exists_up H g σ).imp fun _ h _ => h
  --> h' : ¬l.Has !σ
  · obtain ⟨c, h1, h2, h3⟩ := exists_uncut H h h'
    --> c : Lap;  h1 : l.IsChild σ c;  h2 : l.UpChild σ c.mem;  h3 : l.LowChild σ c.mem
    exact ⟨c, fun _ => ⟨h1, by cases up <;> assumption⟩⟩

theorem kept_sep (H : Hyp) (hy : y ∈ l.mem) (hy' : y' ∈ l.mem) (k : Kept y false l.time) (k' : Kept y' true l.time) :
    ∃ i, l.time - 70 ≤ i ∧ i ≤ l.time ∧ eta / 2 ≤ |y' i - y i| := by
  by_contra! g
  --> g : ∀ (i : ℤ), l.time - 70 ≤ i → i ≤ l.time → |y' i - y i| < eta / 2  ⊢ False
  have e : 0 < eta ∧ eta ≤ r0 ∧ eta ≤ rho := by norm_num [eta, r0, rho]
  have g0 := g l.time (by omega) le_rfl
  --> g0 : |y' l.time - y l.time| < eta / 2
  simp only [Kept, LapAux.sgn_true, LapAux.sgn_false] at k k'
  --> k : -(r0 / 2) < -1 * tau y l.time ∧ (Crit y l.time → eta ≤ -1 * TT y l.time)
  --> k' : -(r0 / 2) < 1 * tau y' l.time ∧ (Crit y' l.time → eta ≤ 1 * TT y' l.time)
  rcases H.near y y' l.time (orb hy) (orb hy') (fun j hj => by linarith [g (l.time - j) (by omega) (by omega)]) with n | n | n
  rotate_left; linarith; /-> n : tau y l.time < -(2 * r0) ∧ tau y' l.time < -(2 * r0) -/ linarith
  --> n : tau y' l.time - tau y l.time = y' l.time - y l.time
  rw [← n] at g0
  --> g0 : |tau y' l.time - tau y l.time| < eta / 2
  have z : |tau y l.time| < 2 * r0 ∧ |tau y' l.time| < 2 * r0 := by
    simp only [abs_lt] at g0 ⊢; /-> g0 : -(eta / 2) < tau y' l.time - tau y l.time ∧ tau y' l.time - tau y l.time < eta / 2  ⊢ (-(2 * r0) < tau y l.time ∧ tau y l.time < 2 * r0) ∧ -(2 * r0) < tau y' l.time ∧ tau y' l.time < 2 * r0 -/ and_intros <;> linarith
  obtain ⟨s, hs, rfl⟩ := hy
  --> s : ℝ;  hs : s ∈ Icc l.a l.b
  --> k : -(r0 / 2) < -1 * tau (l.X s) l.time ∧ (Crit (l.X s) l.time → eta ≤ -1 * TT (l.X s) l.time)
  --> g : ∀ (i : ℤ), l.time - 70 ≤ i → i ≤ l.time → |y' i - l.X s i| < eta / 2
  --> g0 : |tau y' l.time - tau (l.X s) l.time| < eta / 2
  --> n : tau y' l.time - tau (l.X s) l.time = y' l.time - l.X s l.time
  --> z : |tau (l.X s) l.time| < 2 * r0 ∧ |tau y' l.time| < 2 * r0
  obtain ⟨s', hs', rfl⟩ := hy'
  --> s' : ℝ;  hs' : s' ∈ Icc l.a l.b
  --> k' : -(r0 / 2) < 1 * tau (l.X s') l.time ∧ (Crit (l.X s') l.time → eta ≤ 1 * TT (l.X s') l.time)
  --> g : ∀ (i : ℤ), l.time - 70 ≤ i → i ≤ l.time → |l.X s' i - l.X s i| < eta / 2
  --> g0 : |tau (l.X s') l.time - tau (l.X s) l.time| < eta / 2
  --> n : tau (l.X s') l.time - tau (l.X s) l.time = l.X s' l.time - l.X s l.time
  --> z : |tau (l.X s) l.time| < 2 * r0 ∧ |tau (l.X s') l.time| < 2 * r0
  have := (abs_le.1 (l.arc.TT_sub H hs hs' z.1 z.2 abs_one)).2
  --> this : 1 * TT (l.X s') l.time - 1 * TT (l.X s) l.time - 12 / 5 * (1 * tau (l.X s') l.time - 1 * tau (l.X s) l.time) ≤ 3 / 5 * |1 * tau (l.X s') l.time - 1 * tau (l.X s) l.time| + eta / 8
  simp only [one_mul] at this
  --> this : TT (l.X s') l.time - TT (l.X s) l.time - 12 / 5 * (tau (l.X s') l.time - tau (l.X s) l.time) ≤ 3 / 5 * |tau (l.X s') l.time - tau (l.X s) l.time| + eta / 8
  linarith [k.2 z.1.le, k'.2 z.2.le, abs_lt.1 g0]

end Lap
end Hen
end

section -- H.LapInit
/-! Initial laps (THEORY.md §5, §7.1).  Owner: helper2. -/

namespace Hen
open Set LapAux

variable {X : ℝ → ℤ → ℝ} {x w e : ℤ → ℝ} {a b c s : ℝ} {n m t i : ℤ}

namespace LapAux

/-- `X s` is `x + s * w` up to time `t`, and exact afterwards. -/
structure Line (X : ℝ → ℤ → ℝ) (x w : ℤ → ℝ) (t : ℤ) : Prop where
  diff : ∀ i, Differentiable ℝ (X · i)
  eq : ∀ s, ∀ i ≤ t, X s i = x i + s * w i
  exact : ∀ s i, t ≤ i → res (X s) i = 0 ∧ lin (X s) (vel X s) i = 0

theorem exists_line (x w : ℤ → ℝ) (t : ℤ) : ∃ X, Line X x w t :=
  (exists_fam (Y := fun s i => x i + s * w i) (by fun_prop) t).imp fun _ h => ⟨h.1, h.2.1, h.2.2⟩

theorem Line.vel_eq (h : Line X x w t) (s : ℝ) (hi : i ≤ t) : vel X s i = w i := by simp [vel, h.eq _ i hi]

theorem Line.res_eq (h : Line X x w t) (s : ℝ) (hi : i < t) : res (X s) i = res x i + s * lin x w i + 6 / 5 * (s * w i) ^ 2 := by
  simp only [res, lin, h.eq s i hi.le, h.eq s _ hi, h.eq s (i - 1) (by omega)]; /-> ⊢ x (i + 1) + s * w (i + 1) - (1 - 6 / 5 * (x i + s * w i) ^ 2 + 2 / 5 * (x (i - 1) + s * w (i - 1))) = x (i + 1) - (1 - 6 / 5 * x i ^ 2 + 2 / 5 * x (i - 1)) + s * (w (i + 1) + 12 / 5 * x i * w i - 2 / 5 * w (i - 1)) + 6 / 5 * (s * w i) ^ 2 -/ ring

theorem geom (t : ℤ) (hm : t ≤ m) : ∑ i ∈ Finset.Icc t m, (10 / 9 : ℝ) ^ i ≤ 10 * (10 / 9) ^ m := by
  induction m, hm using Int.leInduction with
  --> ⊢ ∑ i ∈ Finset.Icc t t, (10 / 9) ^ i ≤ 10 * (10 / 9) ^ t
  | base => simpa using le_mul_of_one_le_left (by positivity) (by norm_num)
  | succ m hm ih =>
    --> ih : ∑ i ∈ Finset.Icc t m, (10 / 9) ^ i ≤ 10 * (10 / 9) ^ m
    --> ⊢ ∑ i ∈ Finset.Icc t (m + 1), (10 / 9) ^ i ≤ 10 * (10 / 9) ^ (m + 1)
    rw [← Finset.insert_Icc_right_eq_Icc_add_one (by omega), Finset.sum_insert (by simp), zpow_add_one₀ (by norm_num)]
    --> ⊢ (10 / 9) ^ m * (10 / 9) + ∑ x ∈ Finset.Icc t m, (10 / 9) ^ x ≤ 10 * ((10 / 9) ^ m * (10 / 9))
    linarith

theorem past_of_ge (hx : ∀ i ≤ t, 3 / 5 ≤ x i) : ∃ w, Past x t w := by
  obtain ⟨u, h1, h2⟩ := exists_sol x (fun _ => 1) (t - 70)
  --> u : ℤ → ℝ;  h1 : ∀ i ≤ t - 70, u i = 1;  h2 : ∀ (i : ℤ), t - 70 ≤ i → lin x u i = 0
  have key : ∀ i, i ≤ t → ∀ k ≤ i, |u k| ≤ |u i| := by
    refine ind2 (t - 70) (fun i hi _ k hk => by rw [h1 i hi, h1 k (by omega)]) fun i hi _ g hi' k hk => ?_
    --> i : ℤ;  hi : t - 70 ≤ i;  x✝ : i - 1 ≤ t → ∀ k ≤ i - 1, |u k| ≤ |u (i - 1)|
    --> g : i ≤ t → ∀ k ≤ i, |u k| ≤ |u i|;  hi' : i + 1 ≤ t;  k : ℤ;  hk : k ≤ i + 1  ⊢ |u k| ≤ |u (i + 1)|
    replace g := g (by omega)
    --> g : ∀ k ≤ i, |u k| ≤ |u i|
    have hx := hx i (by omega)
    --> hx : 3 / 5 ≤ x i
    have e : |12 / 5 * x i * u i| = |2 / 5 * u (i - 1) - u (i + 1)| := congrArg _ (by have := h2 i hi; rw [lin] at this; /-> this : u (i + 1) + 12 / 5 * x i * u i - 2 / 5 * u (i - 1) = 0  ⊢ 12 / 5 * x i * u i = 2 / 5 * u (i - 1) - u (i + 1) -/ linarith)
    replace e := e.trans_le (abs_sub _ _)
    --> e : |12 / 5 * x i * u i| ≤ |2 / 5 * u (i - 1)| + |u (i + 1)|
    rw [abs_mul, abs_mul (2 / 5), abs_of_pos (by linarith), abs_of_pos (a := 2 / 5) (by norm_num)] at e
    --> e : 12 / 5 * x i * |u i| ≤ 2 / 5 * |u (i - 1)| + |u (i + 1)|
    obtain rfl | hk := hk.eq_or_lt
    --> hk : i + 1 ≤ i + 1  ⊢ |u (i + 1)| ≤ |u (i + 1)|
    · rfl
    --> hk : k < i + 1
    · linarith [g k (by omega), g (i - 1) (by omega), mul_le_mul_of_nonneg_right hx (abs_nonneg (u i)), abs_nonneg (u i)]
  have g := key t le_rfl
  --> g : ∀ k ≤ t, |u k| ≤ |u t|
  have pos : 0 < |u t| := lt_of_lt_of_le (by simp [h1]) (g (t - 70) (by omega))
  refine ⟨fun i => (u t)⁻¹ * u i, ⟨inv_mul_cancel₀ (abs_pos.1 pos), fun j _ => ?_⟩, fun i hi _ => by
    --> i : ℤ;  hi : t - 70 < i;  x✝ : i < t  ⊢ lin x (fun i => (u t)⁻¹ * u i) i = 0
    rw [lin_mul, h2 i hi.le, mul_zero]⟩
  --> j : ℕ;  x✝ : j ≤ 70  ⊢ |(fun i => (u t)⁻¹ * u i) (t - ↑j)| ≤ 101 / 100
  rw [abs_mul, abs_inv, inv_mul_le_iff₀ pos]
  --> ⊢ |u (t - ↑j)| ≤ |u t| * (101 / 100)
  linarith [g (t - j) (by omega)]

variable [Cut]

/-- An arc that is never cut would become infinitely long. -/
theorem no_chain (hd : ∀ i, Differentiable ℝ (X · i)) (hab : a < b) (ha : Orb (X a)) (hb : Orb (X b)) (he : ∀ i, |e i| = 1)
    (h1 : ∀ s, vel X s t = 1) (h : ∀ s ∈ Icc a b, ∀ m, t ≤ m → Chain (X s) e (vel X s) t m) : False := by
  obtain ⟨K, hK⟩ : ∃ K : ℤ, 400 ≤ K := ⟨_, le_rfl⟩
  have hba := sub_pos.2 hab
  --> hba : 0 < b - a
  obtain ⟨N, hN⟩ := exists_pow_lt_of_lt_one (x := (b - a) / (320 * (10 / 9) ^ K)) (y := 99 / 100) (by positivity) (by norm_num)
  --> N : ℕ;  hN : (99 / 100) ^ N < (b - a) / (320 * (10 / 9) ^ K)
  have q : (0 : ℝ) < (10 / 9) ^ (t + N) := by positivity
  have key := le_of_deriv (fun s => ((HasDerivAt.fun_sum (u := Finset.Icc t (t + N + K)) fun i _ =>
    (hasVel hd s i).const_mul ((10 / 9) ^ i * e i)).const_mul ((99 / 100) ^ N)).fun_sub
      (hasDerivAt_mul_const ((10 / 9) ^ (t + N) / 8))) hab.le fun s hs => by
    --> s : ℝ;  hs : s ∈ Icc a b
    --> ⊢ 0 ≤ (99 / 100) ^ N * ∑ i ∈ Finset.Icc t (t + ↑N + K), (10 / 9) ^ i * e i * vel X s i - (10 / 9) ^ (t + ↑N) / 8
    have C := h s hs (t + N + K) (by omega)
    --> C : Chain (X s) e (vel X s) t (t + ↑N + K)
    obtain ⟨m, g1, g2, R⟩ := C.late
    --> m : ℤ;  g1 : m ≤ t + ↑N + K;  g2 : t + ↑N + K < m + 400;  R : Rise e (vel X s) t m
    have g3 := R.decay t le_rfl R.le
    --> g3 : |vel X s t| ≤ (99 / 100) ^ (m - t) * |vel X s m|
    rw [h1, abs_one] at g3
    --> g3 : 1 ≤ (99 / 100) ^ (m - t) * |vel X s m|
    grw [zpow_le_zpow_right_of_le_one₀ (by norm_num) (by norm_num) (show N ≤ m - t by omega), zpow_natCast] at g3
    --> g3 : 1 ≤ (99 / 100) ^ N * |vel X s m|
    have g4 := C.phi
    --> g4 : 0 ≤ phiSum e (vel X s) t (t + ↑N + K)
    simp only [phiSum, mul_sub, Finset.sum_sub_distrib, sub_nonneg, ← mul_assoc] at g4
    --> g4 : ∑ x ∈ Finset.Icc t (t + ↑N + K), (10 / 9) ^ x * (|vel X s x| / 4) ≤ ∑ x ∈ Finset.Icc t (t + ↑N + K), (10 / 9) ^ x * e x * vel X s x
    grw [← g4, ← Finset.single_le_sum (fun _ _ => by positivity) (Finset.mem_Icc.2 ⟨R.le, g1⟩),
      ← zpow_le_zpow_right₀ (by norm_num) (show t + N ≤ m by omega)]
    --> ⊢ 0 ≤ (99 / 100) ^ N * ((10 / 9) ^ (t + ↑N) * (|vel X s m| / 4)) - (10 / 9) ^ (t + ↑N) / 8
    linarith [mul_le_mul_of_nonneg_left g3 q.le]
  --> key : (99 / 100) ^ N * ∑ i ∈ Finset.Icc t (t + ↑N + K), (10 / 9) ^ i * e i * X a i - a * ((10 / 9) ^ (t + ↑N) / 8) ≤ (99 / 100) ^ N * ∑ i ∈ Finset.Icc t (t + ↑N + K), (10 / 9) ^ i * e i * X b i - b * ((10 / 9) ^ (t + ↑N) / 8)
  have bd {x} (hx : Orb x) : |∑ i ∈ Finset.Icc t (t + N + K), (10 / 9) ^ i * e i * x i| ≤ 10 * (10 / 9) ^ (t + N + K) * 2 := by
    grw [← geom t (m := t + N + K) (by omega), Finset.sum_mul, Finset.abs_sum_le_sum_abs]
    --> ⊢ ∑ i ∈ Finset.Icc t (t + ↑N + K), |(10 / 9) ^ i * e i * x i| ≤ ∑ i ∈ Finset.Icc t (t + ↑N + K), (10 / 9) ^ i * 2
    refine Finset.sum_le_sum fun i _ => ?_
    --> i : ℤ;  x✝ : i ∈ Finset.Icc t (t + ↑N + K)  ⊢ |(10 / 9) ^ i * e i * x i| ≤ (10 / 9) ^ i * 2
    rw [abs_mul, abs_mul, he, mul_one, abs_of_pos (by positivity)]
    --> ⊢ (10 / 9) ^ i * |x i| ≤ (10 / 9) ^ i * 2
    gcongr; /-> ⊢ |x i| ≤ 2 -/ linarith [(hx i).1.1]
  rw [lt_div_iff₀ (by positivity)] at hN
  --> hN : (99 / 100) ^ N * (320 * (10 / 9) ^ K) < b - a
  rw [zpow_add₀ (by norm_num)] at bd
  --> bd : ∀ {x : ℤ → ℝ}, Orb x → … ≤ 10 * ((10 / 9) ^ (t + ↑N) * (10 / 9) ^ K) * 2
  have p : (0 : ℝ) ≤ (99 / 100) ^ N := by positivity
  linarith [mul_lt_mul_of_pos_left hN q, mul_le_mul_of_nonneg_left (abs_le.1 (bd ha)).1 p,
    mul_le_mul_of_nonneg_left (abs_le.1 (bd hb)).2 p]

theorem labelled_side (h : 0 ≤ sgn (side x i) * tau w i) : Labelled w (side x) i := le_trans (by linarith [r0_pos]) h

structure Fam (X : ℝ → ℤ → ℝ) (x w : ℤ → ℝ) (t : ℤ) : Prop extends Line X x w t where
  hyp : Hyp
  base : Orb x
  res0 : ∀ i, res x i = 0
  far : ∀ i, 3 / 2 * r0 ≤ |tau x i|
  one : w t = 1
  bdd : ∀ i ≤ t, |w i| ≤ 101 / 100
  sol : Sol x w (t - 70) t
  zero : ∀ i ≤ t - 71, w i = 0

theorem exists_Fam (H : Hyp) (hx : Orb x) (hres : ∀ i, res x i = 0) (htau : ∀ i, 3 / 2 * r0 ≤ |tau x i|) (hw : Past x t w) :
    ∃ X w', Fam X x w' t ∧ ∀ i, t - 70 ≤ i → w' i = w i := by
  obtain ⟨X, L⟩ := exists_line x (fun i => if t - 70 ≤ i then w i else 0) t
  --> X : ℝ → ℤ → ℝ;  L : Line X x (fun i => if t - 70 ≤ i then w i else 0) t
  refine ⟨X, _, ⟨L, H, hx, hres, htau, by simp [hw.1.1], fun i hi => ?_, fun i h1 h2 => ?_,
    fun i hi => if_neg (by omega)⟩, fun i hi => if_pos hi⟩
  --> i : ℤ;  hi : i ≤ t  ⊢ |if t - 70 ≤ i then w i else 0| ≤ 101 / 100
  · split_ifs
    --> h✝ : t - 70 ≤ i  ⊢ |w i| ≤ 101 / 100
    · simpa [hi] using hw.1.2 (t - i).toNat (by omega)
    --> h✝ : ¬t - 70 ≤ i  ⊢ |0| ≤ 101 / 100
    · norm_num
  --> i : ℤ;  h1 : t - 70 < i;  h2 : i < t  ⊢ lin x (fun i => if t - 70 ≤ i then w i else 0) i = 0
  · simpa (disch := omega) only [lin, if_pos] using hw.2 i h1 h2

namespace Fam
variable (F : Fam X x w t)
include F

theorem orb (hs : |s| ≤ 1 / 2 ^ 250) : Orb (X s) := by
  refine orb_congr (t := t - 71) F.hyp F.base (fun i hi => by simp [F.eq s i (by omega), F.zero i hi]) fun i _ => ?_
  --> i : ℤ;  x✝ : t - 71 ≤ i  ⊢ |res (X s) i| ≤ eps
  rcases lt_or_ge i t with hi | hi
  --> hi : i < t
  · grw [F.res_eq s hi, F.res0, zero_add, abs_add_le, abs_mul, lin, abs_sub, abs_add_le]
    --> ⊢ |s| * (|w (i + 1)| + |12 / 5 * x i * w i| + |2 / 5 * w (i - 1)|) + |6 / 5 * (s * w i) ^ 2| ≤ eps
    simp only [abs_mul, abs_pow]
    --> ⊢ |s| * (|w (i + 1)| + |12 / 5| * |x i| * |w i| + |2 / 5| * |w (i - 1)|) + |6 / 5| * (|s| * |w i|) ^ 2 ≤ eps
    grw [F.bdd i hi.le, F.bdd _ hi, F.bdd (i - 1) (by omega), (F.base i).1.1, hs]
    --> ⊢ 1 / 2 ^ 250 * (101 / 100 + |12 / 5| * (141 / 100) * (101 / 100) + |2 / 5| * (101 / 100)) + |6 / 5| * (1 / 2 ^ 250 * (101 / 100)) ^ 2 ≤ eps
    norm_num [eps]
  --> hi : t ≤ i
  · norm_num [(F.exact s i hi).1, eps]

theorem close (hs : |s| ≤ 1 / 2 ^ 250) (j : ℕ) : ∀ i ≤ t + j, |X s i - x i| ≤ 2 * 4 ^ j * |s| := by
  induction j with
  | zero =>
    --> ⊢ ∀ i ≤ t + ↑0, |X s i - x i| ≤ 2 * 4 ^ 0 * |s|
    intro i hi
    --> i : ℤ;  hi : i ≤ t + ↑0
    grw [F.eq s i (by omega), add_sub_cancel_left, abs_mul, F.bdd i (by omega)]
    --> ⊢ |s| * (101 / 100) ≤ 2 * 4 ^ 0 * |s|
    linarith [abs_nonneg s]
  | succ j ih =>
    --> ih : ∀ i ≤ t + ↑j, |X s i - x i| ≤ 2 * 4 ^ j * |s|
    --> ⊢ ∀ i ≤ t + ↑(j + 1), |X s i - x i| ≤ 2 * 4 ^ (j + 1) * |s|
    intro i hi
    --> i : ℤ;  hi : i ≤ t + ↑(j + 1)
    have p : 0 ≤ 4 ^ j * |s| := by positivity
    rw [pow_succ]
    --> ⊢ |X s i - x i| ≤ 2 * (4 ^ j * 4) * |s|
    obtain hi | rfl : i ≤ t + j ∨ i = t + j + 1 := by omega
    · linarith [ih i hi]
    --> ⊢ |X s (t + ↑j + 1) - x (t + ↑j + 1)| ≤ 2 * (4 ^ j * 4) * |s|
    have e := (F.exact s (t + j) (by omega)).1.trans (F.res0 (t + j)).symm
    --> e : res (X s) (t + ↑j) = res x (t + ↑j)
    generalize t + j = k at *
    --> k : ℤ;  ih : ∀ i ≤ k, |X s i - x i| ≤ 2 * 4 ^ j * |s|;  hi : k + 1 ≤ t + ↑(j + 1)
    --> e : res (X s) k = res x k  ⊢ |X s (k + 1) - x (k + 1)| ≤ 2 * (4 ^ j * 4) * |s|
    replace e : X s (k + 1) - x (k + 1) = 2 / 5 * (X s (k - 1) - x (k - 1)) - 6 / 5 * (X s k + x k) * (X s k - x k) := by
      simp only [res] at e; /-> e : X s (k + 1) - (1 - 6 / 5 * X s k ^ 2 + 2 / 5 * X s (k - 1)) = x (k + 1) - (1 - 6 / 5 * x k ^ 2 + 2 / 5 * x (k - 1)) -/ linarith
    grw [e, abs_sub, abs_mul, abs_mul, abs_mul, abs_add_le, ih k le_rfl, ih (k - 1) (by omega), (F.orb hs k).1.1, (F.base k).1.1]
    --> ⊢ |2 / 5| * (2 * 4 ^ j * |s|) + |6 / 5| * (141 / 100 + 141 / 100) * (2 * 4 ^ j * |s|) ≤ 2 * (4 ^ j * 4) * |s|
    norm_num; /-> ⊢ 2 / 5 * (2 * 4 ^ j * |s|) + 423 / 125 * (2 * 4 ^ j * |s|) ≤ 2 * (4 ^ j * 4) * |s| -/ linarith

theorem tau_ge (hs : |s| ≤ 1 / 2 ^ 250) (hi : i ≤ t + 95) : r0 ≤ sgn (side x i) * tau (X s) i := by
  have g (i) (hi : i ≤ t + 95) : |X s i - x i| ≤ rho := by grw [F.close hs 95 i hi, hs]; /-> ⊢ 2 * 4 ^ 95 * (1 / 2 ^ 250) ≤ rho -/ norm_num [rho]
  have h1 := F.hyp.near x _ i F.base (F.orb hs) fun j _ => g _ (by omega)
  --> h1 : tau (X s) i - tau x i = X s i - x i ∨ 2 * r0 < tau x i ∧ 2 * r0 < tau (X s) i ∨ tau x i < -(2 * r0) ∧ tau (X s) i < -(2 * r0)
  have h2 := abs_le.1 (g i hi)
  --> h2 : -rho ≤ X s i - x i ∧ X s i - x i ≤ rho
  have h3 := F.far i
  --> h3 : 3 / 2 * r0 ≤ |tau x i|
  have h4 : r0 = 8 * rho := by norm_num [r0, rho]
  simp only [sgn, side, decide_eq_true_eq]
  --> ⊢ r0 ≤ (if 0 < tau x i then 1 else -1) * tau (X s) i
  clear * - h1 h2 h3 h4
  split_ifs <;> grind

theorem chain (hs : |s| ≤ 1 / 2 ^ 250) (hm : t ≤ m) (hr : Run (X s) e t m) (he : e t = 1) : Chain (X s) e (vel X s) t m := by
  have v := (F.vel_eq s le_rfl).trans F.one
  --> v : vel X s t = 1
  refine chain_approx F.hyp (F.orb hs) hm hr (fun i h1 _ => ?_) (fun i _ hi => by simpa [v, F.vel_eq s hi] using F.bdd i hi)
    (by simp [he, v])
  --> i : ℤ;  h1 : t - 70 < i;  x✝ : i < m
  --> ⊢ |lin (X s) (vel X s) i| ≤ 6 / 5 * rho * (|vel X s i| + |vel X s t| / 8)
  grw [v, ← abs_nonneg (vel X s i)]
  swap; /-> ⊢ 0 ≤ 6 / 5 * rho -/ norm_num [rho]
  --> ⊢ |lin (X s) (vel X s) i| ≤ 6 / 5 * rho * (0 + |1| / 8)
  rcases lt_or_ge i t with hi | hi
  --> hi : i < t
  · have : lin (X s) (vel X s) i = lin x w i + 12 / 5 * s * w i * w i := by
      simp (disch := omega) only [lin, F.vel_eq, F.eq]; /-> ⊢ w (i + 1) + 12 / 5 * (x i + s * w i) * w i - 2 / 5 * w (i - 1) = w (i + 1) + 12 / 5 * x i * w i - 2 / 5 * w (i - 1) + 12 / 5 * s * w i * w i -/ ring
    grw [this, F.sol i h1 hi, zero_add, abs_mul, abs_mul, abs_mul, hs, F.bdd i hi.le, F.bdd i hi.le]
    --> ⊢ |12 / 5| * (1 / 2 ^ 250) * (101 / 100) * (101 / 100) ≤ 6 / 5 * rho * (0 + |1| / 8)
    norm_num [rho]
  --> hi : t ≤ i
  · norm_num [(F.exact s i hi).2, rho]

omit F in
theorem run {y : ℤ → ℝ} (h : r0 ≤ sgn (side x i) * tau y i) : side y i = side x i ∧ Reg y i := by
  have e := side_eq (r0_pos.trans_le h)
  --> e : side y i = side x i
  exact ⟨e, by rwa [← e, sgn_side] at h⟩

theorem arc : ∃ c, Arc X (-(1 / 2 ^ 250)) (1 / 2 ^ 250) (t + 95) c := by
  obtain ⟨f, f1, f2⟩ := exists_run x t abs_one
  --> f : ℤ → ℝ;  f1 : f t = 1;  f2 : ∀ (s n : ℤ), (∀ (i : ℤ), s ≤ i → i < n → Reg x i) → Run x f s n
  obtain ⟨f2, -, f3⟩ := f2 t (t + 95) fun i _ _ => le_trans (by linarith [r0_pos]) (F.far i)
  --> f2 : ∀ (i : ℤ), |f i| = 1;  f3 : ∀ (i : ℤ), t ≤ i → i < t + 95 → f (i + 1) = -sgn (side x i) * f i
  refine ⟨f (t + 95), by norm_num, F.diff, fun s hs => ?_⟩
  --> s : ℝ;  hs : s ∈ Icc (-(1 / 2 ^ 250)) (1 / 2 ^ 250)  ⊢ Dir (X s) (vel X s) (t + 95) (f (t + 95))
  replace hs := abs_le.2 hs
  --> hs : |s| ≤ 1 / 2 ^ 250
  refine ⟨f2 _, F.orb hs, fun i hi => .inl (F.exact s i (by omega)), fun e m hm ⟨e1, e2, e3⟩ he hc => ?_⟩
  --> e : ℤ → ℝ;  m : ℤ;  hm : t + 95 ≤ m;  x✝ : Run (X s) e (t + 95) m;  he : e (t + 95) = f (t + 95)
  --> hc : Crit (X s) m;  e1 : ∀ (i : ℤ), |e i| = 1;  e2 : ∀ (i : ℤ), t + 95 ≤ i → i < m → Reg (X s) i
  --> e3 : ∀ (i : ℤ), t + 95 ≤ i → i < m → e (i + 1) = -sgn (side (X s) i) * e i
  --> ⊢ 0 ≤ e m * vel X s m ∧ Peak (vel X s) m ∧ HasT (X s) m
  have g (i) (hi : i ≤ t + 95) := run (F.tau_ge hs hi)
  --> g : ∀ i ≤ t + 95, side (X s) i = side x i ∧ Reg (X s) i
  have R := (F.chain (e := fun i => if i < t + 95 then f i else e i) (m := m) hs (by omega)
    (by clear * - g e1 e2 e3 he f2 f3; constructor <;> grind) (by simpa)).crit hc
  --> R : Rise (fun i => if i < t + 95 then f i else e i) (vel X s) t m
  refine ⟨(abs_nonneg _).trans_eq (by simpa [not_lt.2 hm] using R.pos.symm), R.peak, hasT_of_peak F.hyp (F.orb hs) hc
    (fun i hi _ => (F.exact s i (by omega)).2) R.peak fun h => ?_⟩
  --> h : vel X s m = 0  ⊢ False
  have := R.mono t le_rfl R.le
  --> this : |vel X s t| ≤ |vel X s m|
  norm_num [h, F.vel_eq s le_rfl, F.one] at this

theorem lap (ha : |a| ≤ 1 / 2 ^ 250) (hb : |b| ≤ 1 / 2 ^ 250) (hab : a ≤ b) (wa : Wall (X a) (t + 95)) (wb : Wall (X b) (t + 95)) :
    ∃ (l : Lap) (σ : Bool), l.time = t + 95 ∧ l.word = side x ∧ l.mem = X '' Icc a b ∧ l.pt σ = X a ∧ l.pt (!σ) = X b := by
  obtain ⟨c, A⟩ := F.arc
  --> c : ℝ;  A : Arc X (-(1 / 2 ^ 250)) (1 / 2 ^ 250) (t + 95) c
  replace A := A.sub (abs_le.1 ha).1 hab (abs_le.1 hb).2
  --> A : Arc X a b (t + 95) c
  have hl (s) (hs : s ∈ Icc a b) (i) (hi : i < t + 95) :=
    labelled_side (r0_pos.le.trans (F.tau_ge ((abs_le_max_abs_abs hs.1 hs.2).trans (max_le ha hb)) hi.le))
  --> hl : ∀ s ∈ Icc a b, ∀ i < t + 95, Labelled (X s) (side x) i
  rcases unit_cases A.unit with rfl | rfl
  --> A : Arc X a b (t + 95) 1
  · exact ⟨⟨_, _, X, a, b, A, hl, wa, wb⟩, false, rfl, rfl, rfl, rfl, rfl⟩
  --> A : Arc X a b (t + 95) (-1)
  · refine ⟨⟨_, side x, _, _, _, neg_neg (1 : ℝ) ▸ A.neg, fun s hs => hl _ (neg_mem_Icc_iff.2 hs), by simpa, by simpa⟩, true, rfl, rfl,
      ?_, by simp [Lap.pt]⟩
    --> ⊢ { time := t + 95, word := side x, X := fun s => X (-s), a := -b, b := -a, arc := ⋯, labelled := ⋯, wall_a := ⋯, wall_b := ⋯ }.mem = X '' Icc a b
    simp only [Lap.mem]; rw [← image_image]; /-> ⊢ X '' Neg.neg '' Icc (-b) (-a) = X '' Icc a b -/ simp

theorem unique (ha : |a| ≤ 1 / 2 ^ 250) (hb : |b| ≤ 1 / 2 ^ 250) (wa : Wall (X a) (t + 95)) (wb : Wall (X b) (t + 95))
    (h : ∀ i, t + 95 ≤ i → side (X a) i = side (X b) i) : b ≤ a := by
  by_contra! hab
  --> hab : a < b  ⊢ False
  have pos := r0_pos
  --> pos : 0 < r0
  have u {m c} (hm : t + 95 ≤ m) (A : Arc X a b m c) (s) (hs : s ∈ Icc a b) : r0 ≤ sgn (side (X a) m) * tau (X s) m :=
    le_trans (by linarith) (A.uncut F.hyp (sgn_side _ _ ▸ wa m hm) (by rw [h m hm, sgn_side]; exact wb m hm) hs)
  have A : ∀ m, t + 95 ≤ m → ∃ c, Arc X a b m c := Int.leInduction (F.arc.imp fun c A => A.sub (abs_le.1 ha).1 hab.le (abs_le.1 hb).2)
    fun m hm ⟨c, A⟩ => ⟨_, A.step (u hm A)⟩
  obtain ⟨e, e1, e2⟩ := exists_run (X a) t abs_one
  --> e : ℤ → ℝ;  e1 : e t = 1
  --> e2 : ∀ (s n : ℤ), (∀ (i : ℤ), s ≤ i → i < n → Reg (X a) i) → Run (X a) e s n
  have sm {s} (hs : s ∈ Icc a b) := (abs_le_max_abs_abs hs.1 hs.2).trans (max_le ha hb)
  --> sm : ∀ {s : ℝ}, s ∈ Icc a b → |s| ≤ 1 / 2 ^ 250
  have g (s) (hs : s ∈ Icc a b) (i) : side (X s) i = side (X a) i ∧ Reg (X s) i := run <| (le_total i (t + 95)).elim
    (fun hi => (run (F.tau_ge ha hi)).1 ▸ F.tau_ge (sm hs) hi) fun hi => (A i hi).elim fun _ A => u hi A s hs
  have R (m) := e2 t m fun i _ _ => (g a ⟨le_rfl, hab.le⟩ i).2
  --> R : ∀ (m : ℤ), Run (X a) e t m
  exact no_chain F.diff hab (F.orb ha) (F.orb hb) (R t).unit (fun s => (F.vel_eq s le_rfl).trans F.one) fun s hs m hm =>
    F.chain (sm hs) hm ⟨(R t).unit, fun i _ _ => (g s hs i).2, fun i => (g s hs i).1 ▸ (R m).step i⟩ e1

end Fam
end LapAux

namespace Lap
variable [Cut]

/-- §5.1 -/
theorem exists_of_crit (H : Hyp) {x : ℤ → ℝ} {t : ℤ} (hx : Orb x) (hres : ∀ i, res x i = 0) (hc : Crit x t) :
    ∃ l : Lap, l.time = t + 1 ∧ (∀ y ∈ l.mem, ∀ i ≤ t, y i = x i) ∧ ∀ ε, |ε| ≤ eps / 2 → ∃ y ∈ l.mem, res y t = ε := by
  obtain ⟨X, L⟩ := exists_line x (fun i => if i ≤ t then 0 else 1) (t + 1)
  --> X : ℝ → ℤ → ℝ;  L : Line X x (fun i => if i ≤ t then 0 else 1) (t + 1)
  have pos : 0 < eps := by norm_num [eps]
  have g1 (s i) (hi : i ≤ t) : X s i = x i := by simp [L.eq s i (by omega), hi]
  have g2 (s) : X s (t + 1) = x (t + 1) + s := by simp [L.eq]
  have g3 (s) : res (X s) t = s := by
    have := hres t
    --> this : res x t = 0
    simp only [res, g2, g1 s t le_rfl, g1 s (t - 1) (by omega)] at this ⊢
    --> this : x (t + 1) - (1 - 6 / 5 * x t ^ 2 + 2 / 5 * x (t - 1)) = 0
    --> ⊢ x (t + 1) + s - (1 - 6 / 5 * x t ^ 2 + 2 / 5 * x (t - 1)) = s
    linarith
  have N (s) (hs : s ∈ Icc (-eps) eps) := noise_dir H hx hc (fun i _ => hres i) (g1 s)
    (fun i hi => by simp [L.vel_eq s (i := i) (by omega), hi]) (by rwa [g3, abs_le]) (by simp [L.vel_eq]) (L.exact s)
  --> N : ∀ s ∈ Icc (-eps) eps, Dir (X s) (vel X s) (t + 1) 1 ∧ Folded (X s) (vel X s) t 1 |vel X s (t + 1)|
  have A : Arc X (-eps) eps (t + 1) 1 := ⟨by linarith, L.diff, fun s hs => (N s hs).1⟩
  have W (a) (h1 : -eps ≤ a) (h2 : a + eps / 2 ≤ eps) := (A.sub h1 (by linarith) h2).noise_wall H
    (fun s hs => (N s (Icc_subset_Icc h1 h2 hs)).2) (by rw [g2, g2]; /-> a : ℝ;  h1 : -eps ≤ a;  h2 : a + eps / 2 ≤ eps  ⊢ eps / 2 ≤ x (t + 1) + (a + eps / 2) - (x (t + 1) + a) -/ linarith)
  --> W : ∀ (a : ℝ), -eps ≤ a → a + eps / 2 ≤ eps → ∃ s ∈ Icc a (a + eps / 2), Wall (X s) (t + 1)
  obtain ⟨a, ⟨a1, a2⟩, wa⟩ := W _ le_rfl (by linarith)
  --> a : ℝ;  wa : Wall (X a) (t + 1);  a1 : -eps ≤ a;  a2 : a ≤ -eps + eps / 2
  obtain ⟨b, ⟨b1, b2⟩, wb⟩ := W (eps / 2) (by linarith) (by linarith)
  --> b : ℝ;  wb : Wall (X b) (t + 1);  b1 : eps / 2 ≤ b;  b2 : b ≤ eps / 2 + eps / 2
  refine ⟨⟨_, side x, X, a, b, A.sub a1 (by linarith) (by linarith), fun s _ i hi => labelled_side ?_, wa, wb⟩, rfl,
    forall_mem_image.2 fun s _ => g1 s, fun ε hε => ⟨_, ⟨ε, ?_, rfl⟩, g3 ε⟩⟩
  --> s : ℝ;  x✝ : s ∈ Icc a b;  i : ℤ;  hi : i < t + 1  ⊢ 0 ≤ sgn (side x i) * tau (X s) i
  · rw [LapAux.tau_congr (g1 s) (by omega), LapAux.sgn_side]; /-> ⊢ 0 ≤ |tau x i| -/ positivity
  --> ε : ℝ;  hε : |ε| ≤ eps / 2
  --> ⊢ ε ∈ Icc { time := t + 1, word := side x, X := X, a := a, b := b, arc := ⋯, labelled := ⋯, wall_a := wa, wall_b := wb }.a { time := t + 1, word := side x, X := X, a := a, b := b, arc := ⋯, labelled := ⋯, wall_a := wa, wall_b := wb }.b
  · constructor <;> dsimp only <;> linarith [abs_le.1 hε]

/-- §5.2 -/
theorem exists_family (H : Hyp) {x w : ℤ → ℝ} {t : ℤ} (hx : Orb x) (hres : ∀ i, res x i = 0)
    (htau : ∀ i, 3 / 2 * r0 ≤ |tau x i|) (hw : Past x t w) :
    ∃ X : ℝ → ℤ → ℝ, Continuous X ∧ (∀ s i, t - 70 ≤ i → i ≤ t → X s i = x i + s * w i) ∧
      (∀ s i, t - 70 < i → |res (X s) i| ≤ 2 * s ^ 2) ∧ (∀ s, |s| ≤ 1 / 2 ^ 250 → Orb (X s)) ∧
      ∀ a b, |a| ≤ 1 / 2 ^ 250 → |b| ≤ 1 / 2 ^ 250 → Wall (X a) (t + 95) → Wall (X b) (t + 95) →
        (∃ l : Lap, l.time = t + 95 ∧ X '' Set.Icc a b ⊆ l.mem) ∧
        ((∀ i, t + 95 ≤ i → side (X a) i = side (X b) i) → a = b) := by
  obtain ⟨X, v, F, e⟩ := exists_Fam H hx hres htau hw
  --> X : ℝ → ℤ → ℝ;  v : ℤ → ℝ;  F : Fam X x v t;  e : ∀ (i : ℤ), t - 70 ≤ i → v i = w i
  refine ⟨X, F.arc.elim fun _ A => A.cont, fun s i h1 h2 => e i h1 ▸ F.eq s i h2, fun s i h1 => ?_, fun _ => F.orb,
    fun a b ha hb wa wb => ⟨?_, fun h => (F.unique hb ha wb wa fun i hi => (h i hi).symm).antisymm (F.unique ha hb wa wb h)⟩⟩
  --> s : ℝ;  i : ℤ;  h1 : t - 70 < i  ⊢ |res (X s) i| ≤ 2 * s ^ 2
  · rcases lt_or_ge i t with hi | hi
    --> hi : i < t
    · rw [F.res_eq s hi, F.res0, F.sol i h1 hi, mul_zero, abs_of_nonneg (by positivity), mul_pow, ← sq_abs (v i)]
      --> ⊢ 0 + 0 + 6 / 5 * (s ^ 2 * |v i| ^ 2) ≤ 2 * s ^ 2
      grw [F.bdd i hi.le]; /-> ⊢ 0 + 0 + 6 / 5 * (s ^ 2 * (101 / 100) ^ 2) ≤ 2 * s ^ 2 -/ linarith [sq_nonneg s]
    --> hi : t ≤ i
    · rw [(F.exact s i hi).1, abs_zero]; /-> ⊢ 0 ≤ 2 * s ^ 2 -/ positivity
  --> a b : ℝ;  ha : |a| ≤ 1 / 2 ^ 250;  hb : |b| ≤ 1 / 2 ^ 250;  wa : Wall (X a) (t + 95)
  --> wb : Wall (X b) (t + 95)  ⊢ ∃ l, l.time = t + 95 ∧ X '' Icc a b ⊆ l.mem
  · by_cases hab : a ≤ b
    --> hab : a ≤ b
    · exact (F.lap ha hb hab wa wb).imp fun l ⟨_, h⟩ => ⟨h.1, h.2.2.1.ge⟩
    --> hab : ¬a ≤ b
    · exact (F.lap ha ha le_rfl wa wa).imp fun l ⟨_, h⟩ => ⟨h.1, by simp [hab]⟩

/-- §7.1 -/
theorem exists_root (H : Hyp) : ∃ (l : Lap) (e : Bool), l.time = 0 ∧ (∀ i, l.lab e i = true) ∧ (∃ i, l.lab (!e) i = false) ∧
    (∀ x ∈ l.mem, ∃ w, Past x 0 w) ∧ ∀ x ∈ l.mem, ∀ x' ∈ l.mem, ∀ i ≤ 0, |x' i - x i| < eta / 2 := by
  have pos := LapAux.r0_pos
  --> pos : 0 < r0
  obtain ⟨p, ⟨p1, p2⟩, p3⟩ := intermediate_value_Icc (a := 2 / 3) (b := 1) (f := fun p : ℝ => res (fun _ => p) 0) (by norm_num)
    (by unfold res; fun_prop) (show 0 ∈ _ by norm_num [res])
  --> p : ℝ;  p3 : (fun p => res (fun x => p) 0) p = 0;  p1 : 2 / 3 ≤ p;  p2 : p ≤ 1
  have hres (i) : res (fun _ => p) i = 0 := p3
  --> hres : ∀ (i : ℤ), res (fun x => p) i = 0
  have hτ (i) : 3 / 2 * r0 ≤ tau (fun _ => p) i := by rw [tau, r0]; /-> ⊢ 3 / 2 * (1 / 2 ^ 40) ≤ p - Cut.cut p p -/ linarith [abs_le.1 (H.coarse p p)]
  --> hτ : ∀ (i : ℤ), 3 / 2 * r0 ≤ tau (fun x => p) i
  have hs (i) : side (fun _ => p) i = true := decide_eq_true (by linarith [hτ i])
  --> hs : ∀ (i : ℤ), side (fun x => p) i = true
  obtain ⟨w, hw⟩ := past_of_ge (x := fun _ => p) (t := -95) fun _ _ => by linarith
  --> w : ℤ → ℝ;  hw : Past (fun x => p) (-95) w
  obtain ⟨X, v, F, -⟩ := exists_Fam H (fun i => ⟨⟨abs_le.2 ⟨by linarith, by linarith⟩, by linarith⟩, by norm_num [hres, eps]⟩) hres
    (fun i => (hτ i).trans (le_abs_self _)) hw
  --> X : ℝ → ℤ → ℝ;  v : ℤ → ℝ;  F : Fam X (fun x => p) v (-95)
  have h0 : |(0 : ℝ)| ≤ 1 / 2 ^ 250 := by simp
  have e0 : X 0 = fun _ => p := funext fun i => by simpa [sub_eq_zero] using F.close h0 (i + 95).toNat i (by omega)
  --> e0 : X 0 = fun x => p
  have w0 : Wall (X 0) 0 := fun i _ => by rw [e0]; /-> i : ℤ;  x✝ : 0 ≤ i  ⊢ 17 / 16 * r0 ≤ |tau (fun x => p) i| -/ linarith [F.far i]
  obtain ⟨c, A⟩ := F.arc
  --> c : ℝ;  A : Arc X (-(1 / 2 ^ 250)) (1 / 2 ^ 250) (-95 + 95) c
  replace A := A.sub (a' := 0) (b' := 1 / 2 ^ 250 / 2 ^ 40) (by norm_num) (by norm_num) (by norm_num)
  --> A : Arc X 0 (1 / 2 ^ 250 / 2 ^ 40) (-95 + 95) c
  obtain ⟨b, hb, wb⟩ := A.exists_wall_Ioo H (by norm_num) fun k h => by linarith [e0 ▸ (h.2 0 A.left).2, F.far k]
  --> b : ℝ;  hb : b ∈ Ioo 0 (1 / 2 ^ 250 / 2 ^ 40);  wb : Wall (X b) (-95 + 95)
  have sm (s) (hs : s ∈ Icc 0 b) : |s| ≤ 1 / 2 ^ 250 := by rw [abs_of_nonneg hs.1]; /-> ⊢ s ≤ 1 / 2 ^ 250 -/ linarith [hs.2, hb.2]
  have hb' := sm b ⟨hb.1.le, le_rfl⟩
  --> hb' : |b| ≤ 1 / 2 ^ 250
  obtain ⟨l, σ, l1, l2, l3, l4, l5⟩ := F.lap h0 hb' hb.1.le w0 wb
  --> l : Lap;  σ : Bool;  l1 : l.time = -95 + 95;  l2 : l.word = side fun x => p
  --> l3 : l.mem = X '' Icc 0 b;  l4 : l.pt σ = X 0;  l5 : (l.pt !σ) = X b
  have close : ∀ x ∈ l.mem, ∀ i ≤ 0, |x i - p| ≤ 1 / 2 ^ 99 := l3 ▸ forall_mem_image.2 fun s hs i hi =>
    (F.close (sm s hs) 95 i hi).trans (by rw [abs_of_nonneg hs.1]; /-> s : ℝ;  hs : s ∈ Icc 0 b;  i : ℤ;  hi : i ≤ 0  ⊢ 2 * 4 ^ 95 * s ≤ 1 / 2 ^ 99 -/ linarith [hs.2, hb.2])
  refine ⟨l, σ, l1, by simp [lab, l2, l4, e0, hs], ?_, fun x hx => past_of_ge fun i hi => by linarith [abs_le.1 (close x hx i hi)],
    fun x hx x' hx' i hi => ?_⟩
  --> ⊢ ∃ i, l.lab (!σ) i = false
  · by_contra! g
    --> g : ∀ (i : ℤ), l.lab (!σ) i ≠ false  ⊢ False
    exact hb.1.not_ge <| F.unique h0 hb' w0 wb fun i hi => by simpa [lab, l5, e0, hs, not_lt.2 (l1 ▸ hi)] using g i
  --> x : ℤ → ℝ;  hx : x ∈ l.mem;  x' : ℤ → ℝ;  hx' : x' ∈ l.mem;  i : ℤ;  hi : i ≤ 0
  · grw [abs_sub_le _ p, abs_sub_comm p, close x hx i hi, close x' hx' i hi]; /-> ⊢ 1 / 2 ^ 99 + 1 / 2 ^ 99 < eta / 2 -/ norm_num [eta]

end Lap
end Hen
end

section -- H.LapMain
/-! The upper (`up = true`) and lower lap systems: see also the top of H.LapChild and the end of H.LapInit.  Owner: helper2. -/

namespace Hen
variable [Cut]

noncomputable def Lap.child (H : Hyp) (up : Bool) (l : Lap) (s : Bool) : Lap := (l.exists_child H up s).choose

theorem Lap.child_spec (H : Hyp) (up : Bool) {l : Lap} {s : Bool} (h : l.Has s) :
    l.IsChild s (l.child H up s) ∧ bif up then l.UpChild s (l.child H up s).mem else l.LowChild s (l.child H up s).mem :=
  (l.exists_child H up s).choose_spec h

noncomputable def lapSys (H : Hyp) (up : Bool) : LapSys Lap where
  time := Lap.time
  lab := Lap.lab
  child := Lap.child H up
  agree := fun l i hi => by simp [Lap.lab, hi]
  ordered := fun l => l.nonempty.elim fun y hy => ⟨side y l.time, Lap.has H hy <| by
    --> ⊢ -(17 / 16 * r0) < sgn (side y l.time) * tau y l.time
    rw [LapAux.sgn_side]; /-> ⊢ -(17 / 16 * r0) < |tau y l.time| -/ linarith [LapAux.r0_pos, abs_nonneg (tau y l.time)]⟩
  time_child := fun _ _ h => (Lap.child_spec H up h).1.time
  far := fun _ _ h => (Lap.child_spec H up h).1.far
  uncut := fun _ _ h h' => (Lap.child_spec H up h).1.uncut (by simp [Lap.Has, h'])
  cut := fun _ s h => (Lap.child_spec H up (h s)).1.cut (h _)

namespace Lap
variable {l : Lap} {y y' : ℤ → ℝ} {s up : Bool}

theorem child_time (H : Hyp) (up : Bool) (h : l.Has s) : (l.child H up s).time = l.time + 1 := (child_spec H up h).1.time
theorem child_keep (H : Hyp) (hy : y ∈ l.mem) (h : r0 / 2 ≤ sgn s * tau y l.time) : y ∈ (l.child H true s).mem :=
  UpChild.keep (child_spec H true (has H hy (by linarith [LapAux.r0_pos]))).2 y hy h
theorem child_slabs (H : Hyp) (h : l.Has s) : Slabs (l.child H true s).mem l.time := UpChild.slabs (child_spec H true h).2

theorem child_good (H : Hyp) (h : l.Has s) (hy : y ∈ (l.child H true s).mem) :
    Good y s l.time ∧ ∃ y' ∈ l.mem, (∀ i ≤ l.time, y i = y' i) ∧ ∀ i < l.time, ∀ b, Good y' b i → Good y b i :=
  UpChild.good (child_spec H true h).2 y hy

/-- The upper child of a cut lap contains the tip `x`, and everything beyond it. -/
theorem child_tip (H : Hyp) (hy : y ∈ l.mem) (hc : |tau y l.time| < 17 / 16 * r0) (s : Bool) :
    ∃ x ∈ (l.child H true s).mem, AtFold x l.time ∧ Apex x l.time ∧ res x l.time = eps1 ∧
      ∀ y' ∈ l.mem, Crit y' l.time → (5 * eta ≤ sgn s * TT y' l.time → sgn s * tau x l.time < sgn s * tau y' l.time) ∧
        (sgn s * tau x l.time < sgn s * tau y' l.time → y' ∈ (l.child H true s).mem ∧ eta ≤ sgn s * TT y' l.time) :=
  UpChild.tip (child_spec H true (has_of_zone H hy hc s)).2 (has_of_zone H hy hc _)

theorem child_subset (H : Hyp) (h : l.Has s) : (l.child H false s).mem ⊆ l.mem := fun y hy => ((child_spec H false h).2 y hy).1

theorem child_sep (H : Hyp) (h : ∀ s, l.Has s) (hy : y ∈ (l.child H false false).mem)
    (hy' : y' ∈ (l.child H false true).mem) : ∃ i, l.time - 70 ≤ i ∧ i ≤ l.time ∧ eta / 2 ≤ |y' i - y i| :=
  have g := (child_spec H false (h false)).2 y hy
  have g' := (child_spec H false (h true)).2 y' hy'
  kept_sep H g.1 g'.1 g.2.1 g'.2.1

theorem child_backed (H : Hyp) (h : l.Has s) (hy : y ∈ (l.child H false s).mem) (hr : ¬Reg y l.time) : Backed y l.time :=
  ((child_spec H false h).2 y hy).2.2 hr

end Lap
end Hen
end

section -- H.Shadow
/-! Periodic orbits are shadowed in the upper lap system (THEORY.md §6.1, §6.2).  Owner: helper4. -/

namespace Hen.Shadow
open Mult Filter Topology

variable {n : ℕ} {x y z : ℤ → ℝ} {t t0 : ℤ} {s : Bool} {δ : ℝ} {A : Set (ℤ → ℝ)}

def Close (x y : ℤ → ℝ) (s t : ℤ) (δ : ℝ) : Prop := ∀ i, s ≤ i → i ≤ t → |y i - x i| ≤ δ

theorem Close.mono (h : Close x y t0 t δ) {a b : ℤ} {ε : ℝ} (ha : t0 ≤ a := by omega) (hb : b ≤ t := by omega)
    (hε : δ ≤ ε := by linarith only [consts]) : Close x y a b ε := fun i p q => (h i (ha.trans p) (q.trans hb)).trans hε

theorem conn_close (hA : IsPreconnected A) (hδ : δ < rho) (h : ∀ y ∈ A, Close x y t0 t rho → Close x y t0 t δ)
    (hy : y ∈ A) (hz : z ∈ A) : Close x y t0 t δ → Close x z t0 t δ := by
  refine hA.induction₂' (fun y z => Close x y t0 t δ → Close x z t0 t δ) (fun y hy => ?_) (by tauto) hy hz
  --> hy✝ : y✝ ∈ A
  --> ⊢ ∀ᶠ (y_1 : ℤ → ℝ) in 𝓝[A] y, (Close x y t0 t δ → Close x y_1 t0 t δ) ∧ (Close x y_1 t0 t δ → Close x y t0 t δ)
  have : ∀ᶠ z in 𝓝 y, ∀ i ∈ Set.Icc t0 t, |z i - y i| < rho - δ :=
    (Set.finite_Icc _ _).eventually_all.2 fun i _ => Metric.tendsto_nhds.1 (continuousAt_apply i y) _ (sub_pos.2 hδ)
  filter_upwards [nhdsWithin_le_nhds this, self_mem_nhdsWithin] with z near hz
  --> hz✝ : z✝ ∈ A;  near : ∀ i ∈ Set.Icc t0 t, |z i - y i| < rho - δ
  --> ⊢ (Close x y t0 t δ → Close x z t0 t δ) ∧ (Close x z t0 t δ → Close x y t0 t δ)
  refine ⟨fun c => h z hz fun i p q => ?_, fun c => h y hy fun i p q => ?_⟩ <;>
    linarith [near i ⟨p, q⟩, c i p q, abs_sub_le (z i) (y i) (x i), abs_sub_le (y i) (z i) (x i), abs_sub_comm (y i) (z i)]

variable [Cut]

/-- If exits are irreversible, and neither direction of exit is universal, some parameter never exits. -/
theorem exit_core {X : Type} [TopologicalSpace X] {A : Set X} (hA : IsPreconnected A) (d : X → ℤ → ℝ)
    (cont : ∀ i, Continuous (d · i)) (hδ : 0 < δ)
    (norev : ∀ a ∈ A, ∀ e i n, t ≤ i → i < n → Run x e t n → (∀ j, t ≤ j → j < n → |d a j| ≤ δ) →
      δ ≤ e i * d a i → -δ ≤ e n * d a n)
    (br : ∀ b, ∃ a ∈ A, ∀ e n, t ≤ n → Run x e t n → e t = sgn b → (∀ j, t ≤ j → j < n → |d a j| ≤ δ) → -δ ≤ e n * d a n) :
    ∃ a ∈ A, ∀ n, t ≤ n → (∀ j, t ≤ j → j < n → Reg x j) → |d a n| ≤ δ := by
  by_contra! all
  --> all : ∀ a ∈ A, ∃ n, t ≤ n ∧ (∀ (j : ℤ), t ≤ j → j < n → Reg x j) ∧ δ < |d a n|  ⊢ False
  obtain ⟨e, e1, run⟩ := exists_run x t abs_one
  --> e : ℤ → ℝ;  e1 : e t = 1;  run : ∀ (s n : ℤ), (∀ (i : ℤ), s ≤ i → i < n → Reg x i) → Run x e s n
  let E (e : ℤ → ℝ) (a : X) := ∃ n, t ≤ n ∧ Run x e t n ∧ e n * d a n < -δ ∧ ∀ j, t ≤ j → j < n → |d a j| ≤ δ
  let O (e : ℤ → ℝ) := {a | ∃ n, t ≤ n ∧ e n * d a n < -δ ∧ ∀ j ∈ Set.Icc t n, e j * d a j < δ}
  have ex : ∀ a ∈ A, E e a ∨ E (-e ·) a := by
    intro a ha
    --> a : X;  ha : a ∈ A
    obtain ⟨n, ⟨hn, reg, big⟩, min⟩ := Int.exists_least_of_bdd ⟨t, fun _ h => h.1⟩ (all a ha)
    --> n : ℤ;  min : ∀ (z : ℤ), t ≤ z ∧ (∀ (j : ℤ), t ≤ j → j < z → Reg x j) ∧ δ < |d a z| → n ≤ z
    --> hn : t ≤ n;  reg : ∀ (j : ℤ), t ≤ j → j < n → Reg x j;  big : δ < |d a n|
    have := fun j p (q : j < n) => not_lt.1 fun h => q.not_ge (min j ⟨p, fun i a b => reg i a (b.trans q), h⟩)
    --> this : ∀ (j : ℤ), t ≤ j → j < n → |d a j| ≤ δ
    have r := run t n reg
    --> r : Run x e t n
    rw [← one_mul |_|, ← r.unit n, ← abs_mul, lt_abs] at big
    --> big : δ < e n * d a n ∨ δ < -(e n * d a n)
    exact big.symm.imp (fun h => ⟨n, hn, r, by linarith, this⟩) fun h => ⟨n, hn, r.neg, by linarith, this⟩
  have sub : ∀ {e}, ∀ a ∈ A, E e a → a ∈ O e := fun a ha ⟨n, hn, r, big, bd⟩ => ⟨n, hn, big, fun j ⟨p, q⟩ =>
    q.eq_or_lt.elim (fun h => by rw [h]; linarith) fun q => not_le.1 fun h => big.not_ge (norev a ha _ j n p q r bd h)⟩
  have op : ∀ e, IsOpen (O e) := fun e => isOpen_iff_eventually.2 fun a ⟨n, hn, p, q⟩ => by
    --> e1 : e✝ t = 1;  run : ∀ (s n : ℤ), (∀ (i : ℤ), s ≤ i → i < n → Reg x i) → Run x e✝ s n
    --> ex : ∀ a ∈ A, E e✝ a ∨ E (fun x => -e✝ x) a;  a : X;  x✝ : a ∈ O e;  n : ℤ;  hn : t ≤ n
    --> p : e n * d a n < -δ;  q : ∀ j ∈ Set.Icc t n, e j * d a j < δ  ⊢ ∀ᶠ (y : X) in 𝓝 a, y ∈ O e
    have c := fun j => ((cont j).tendsto a).const_mul (e j)
    --> c : ∀ (j : ℤ), Tendsto (fun x => e j * d x j) (𝓝 a) (𝓝 (e j * d a j))
    exact (((c n).eventually_lt_const p).and ((Set.finite_Icc _ _).eventually_all.2 fun j hj =>
      (c j).eventually_lt_const (q j hj))).mono fun _ h => ⟨n, hn, h⟩
  have no : ∀ e b, e t = sgn b → ∃ a ∈ A, ¬E e a := fun e b h =>
    (br b).imp fun a ⟨ha, f⟩ => ⟨ha, fun ⟨n, hn, r, big, bd⟩ => big.not_ge (f e n hn r h bd)⟩
  obtain ⟨a, ha, na⟩ := no e true e1
  --> a : X;  ha : a ∈ A;  na : ¬E e a
  obtain ⟨b, hb, nb⟩ := no (-e ·) false (congrArg _ e1)
  --> b : X;  hb : b ∈ A;  nb : ¬E (fun x => -e x) b
  obtain ⟨c, -, ⟨n, hn, p, q⟩, m, hm, p', q'⟩ := hA _ _ (op e) (op (-e ·)) (fun a ha => (ex a ha).imp (sub a ha) (sub a ha))
    ⟨b, hb, sub b hb ((ex b hb).resolve_right nb)⟩ ⟨a, ha, sub a ha ((ex a ha).resolve_left na)⟩
  --> c : X;  n : ℤ;  hn : t ≤ n;  p : e n * d c n < -δ;  q : ∀ j ∈ Set.Icc t n, e j * d c j < δ;  m : ℤ
  --> hm : t ≤ m;  p' : (fun x => -e x) m * d c m < -δ
  --> q' : ∀ j ∈ Set.Icc t m, (fun x => -e x) j * d c j < δ
  obtain h | h := le_total n m
  --> h : n ≤ m
  · linarith [q' n ⟨hn, h⟩]
  --> h : m ≤ n
  · linarith [q m ⟨hm, h⟩]

/-- The lap `l` descends from time `t0` with labels that are valid for `x`, and one of its elements follows `x` up to the
next fold. -/
structure Tracks (x : ℤ → ℝ) (t0 : ℤ) (l : Lap) : Prop where
  le : t0 ≤ l.time
  good : ∀ y ∈ l.mem, ∀ i, t0 ≤ i → i < l.time → ∃ b, Good x b i ∧ Good y b i
  init : ∀ y ∈ l.mem, ∀ i, t0 - 96 ≤ i → i < t0 → |y i - x i| ≤ 128 * alpha ∧ (res x i = 0 ∧ res y i = 0 ∨ Crit x i)
  shadow : ∃ y ∈ l.mem, ∀ i, t0 - 96 ≤ i → (∀ j, l.time ≤ j → j < i → Reg x j) → |y i - x i| ≤ 128 * alpha

variable (H : Hyp) {l : Lap}
include H

theorem exit_fold (hx : Orb x) (hc : Crit x t) (hA : IsPreconnected A) (ht : t0 ≤ t)
    (h : ∀ y ∈ A, Close x y t0 t (128 * alpha) ∧ ∀ i, t < i → res y i = res x i)
    (br : ∀ b, ∃ y ∈ A, eta / 4 * |y t - x t| ≤ sgn b * kick x (fun i => y i - x i) t) :
    ∃ y ∈ A, ∀ i, t0 ≤ i → (∀ j, t + 1 ≤ j → j < i → Reg x j) → |y i - x i| ≤ 128 * alpha := by
  have pos : 0 < 128 * alpha := by norm_num [alpha]
  have tg : ∀ y ∈ A, ∀ {n}, (∀ j, t + 1 ≤ j → j < n → |y j - x j| ≤ 128 * alpha) →
      (∀ j, t ≤ j → j < n → |y j - x j| ≤ 128 * alpha) ∧ Tang x (fun i => y i - x i) t n := fun y hy n bd =>
    have := fun j (p : t ≤ j) q => (le_or_gt j t).elim ((h y hy).1 j (ht.trans p)) (bd j · q)
    ⟨this, tang_secant (fun i p _ => (h y hy).2 i p) fun i p q => (this i p.le q).trans (by linarith [consts])⟩
  refine (exit_core (x := x) (t := t + 1) hA (fun y i => y i - x i) (by fun_prop) pos ?_ fun b => ?_).imp fun y ⟨hy, f⟩ =>
    ⟨hy, fun i p r => (le_or_gt i t).elim ((h y hy).1 i p) (f i · r)⟩
  --> ⊢ ∀ a ∈ A, ∀ (e : ℤ → ℝ) (i n : ℤ), t + 1 ≤ i → i < n → Run x e (t + 1) n → (∀ (j : ℤ), t + 1 ≤ j → j < n → |a j - x j| ≤ 128 * alpha) → 128 * alpha ≤ e i * (a i - x i) → -(128 * alpha) ≤ e n * (a n - x n)
  · exact fun y hy e i n p q r bd big =>
      (no_reversal H hx (.inr ⟨p, hc⟩) q (r.mono p le_rfl) (tg y hy bd).2 pos big (tg y hy bd).1).1.le
  --> b : Bool
  --> ⊢ ∃ a ∈ A, ∀ (e : ℤ → ℝ) (n : ℤ), t + 1 ≤ n → Run x e (t + 1) n → e (t + 1) = sgn b → (∀ (j : ℤ), t + 1 ≤ j → j < n → |a j - x j| ≤ 128 * alpha) → -(128 * alpha) ≤ e n * (a n - x n)
  · refine (br b).imp fun y ⟨hy, k⟩ => ⟨hy, fun e n p r e1 bd => ?_⟩
    --> y : ℤ → ℝ;  x✝ : y ∈ A ∧ eta / 4 * |y t - x t| ≤ sgn b * kick x (fun i => y i - x i) t;  hy : y ∈ A
    --> k : eta / 4 * |y t - x t| ≤ sgn b * kick x (fun i => y i - x i) t;  e : ℤ → ℝ;  n : ℤ;  p : t + 1 ≤ n
    --> r : Run x e (t + 1) n;  e1 : e (t + 1) = sgn b
    --> bd : ∀ (j : ℤ), t + 1 ≤ j → j < n → |y j - x j| ≤ 128 * alpha  ⊢ -(128 * alpha) ≤ e n * (y n - x n)
    linarith [(fold_chain H hx hc p r (tg y hy bd).2 (e1 ▸ k) le_rfl).back _ (tg y hy bd).1]

theorem tau_close (hx : Orb x) (hy : Orb y) (h : Close x y (t - 70) t (128 * alpha)) (s : Bool)
    (h0 : 0 ≤ δ) (h1 : δ ≤ 2 * r0) (le : δ + 128 * alpha ≤ sgn s * tau x t) : δ ≤ sgn s * tau y t := by
  have a := abs_le.1 (h t (by omega) le_rfl)
  --> a : -(128 * alpha) ≤ y t - x t ∧ y t - x t ≤ 128 * alpha
  have c := consts
  --> c : alpha = 1 / 2 ^ 53 ∧ rho = 1024 * alpha ∧ r0 = 8192 * alpha ∧ eta = alpha / 2 ^ 33
  obtain e | e | e := H.near x y t hx hy fun j hj => (h _ (by omega) (by omega)).trans (by linarith) <;>
    cases s <;> simp only [sgn, Bool.false_eq_true, if_true, if_false] at le ⊢ <;> linarith

theorem keep (hx : Orb x) (hy : y ∈ l.mem) (h : Close x y (l.time - 70) l.time (128 * alpha)) (hl : Lab x s l.time)
    (hr : Reg x l.time) : l.Has s ∧ y ∈ (l.child H true s).mem := by
  have c := consts
  --> c : alpha = 1 / 2 ^ 53 ∧ rho = 1024 * alpha ∧ r0 = 8192 * alpha ∧ eta = alpha / 2 ^ 33
  have a := hl.tau_gt H hx
  --> a : -(r0 / 2) < sgn s * tau x l.time
  rw [Reg, ← one_mul |_|, ← abs_sgn s, ← abs_mul, le_abs] at hr
  --> hr : r0 ≤ sgn s * tau x l.time ∨ r0 ≤ -(sgn s * tau x l.time)
  have := tau_close H (δ := r0 / 2) hx (Lap.orb hy) h s (by linarith) (by linarith) (by cases hr <;> linarith)
  --> this : r0 / 2 ≤ sgn s * tau y l.time
  exact ⟨Lap.has H hy (by linarith), Lap.child_keep H hy this⟩

theorem Tracks.slab (T : Tracks x t0 l) (hx : Orb x) (hc : |tau x l.time| ≤ 3 / 2 * r0) (h1 : 128 * alpha ≤ δ)
    (h2 : δ < rho) (hy : y ∈ l.mem) (h : |tau y l.time - tau x l.time| ≤ δ) : Close x y (t0 - 96) l.time δ := by
  have c := consts
  --> c : alpha = 1 / 2 ^ 53 ∧ rho = 1024 * alpha ∧ r0 = 8192 * alpha ∧ eta = alpha / 2 ^ 33
  have le := T.le
  --> le : t0 ≤ l.time
  have cx : Crit x l.time := hc.trans (by linarith)
  obtain ⟨z, hz, sh⟩ := T.shadow
  --> z : ℤ → ℝ;  hz : z ∈ l.mem
  --> sh : ∀ (i : ℤ), t0 - 96 ≤ i → (∀ (j : ℤ), l.time ≤ j → j < i → Reg x j) → |z i - x i| ≤ 128 * alpha
  replace sh : Close x z (t0 - 96) l.time δ := fun i p q => (sh i p (by omega)).trans h1
  have ez := tau_near H hx (Lap.orb hz) (.inl cx) (sh.mono (hε := h2.le))
  --> ez : tau z l.time - tau x l.time = z l.time - x l.time
  have bz := ez ▸ sh l.time (by omega) le_rfl
  --> bz : |tau z l.time - tau x l.time| ≤ δ
  have zone : ∀ {a}, |a - tau x l.time| ≤ δ → |a| < 2 * r0 := fun {a} h => by linarith [abs_sub_abs_le_abs_sub a (tau x l.time)]
  have conn := l.slabs H (tau x l.time - δ) (tau x l.time + δ) (by linarith [abs_le.1 hc]) (by linarith [abs_le.1 hc])
  --> conn : IsPreconnected {y | y ∈ l.mem ∧ tau y l.time ∈ Set.Icc (tau x l.time - δ) (tau x l.time + δ)}
  rw [← Real.closedBall_eq_Icc] at conn
  --> conn : IsPreconnected {y | y ∈ l.mem ∧ tau y l.time ∈ Metric.closedBall (tau x l.time) δ}
  refine conn_close conn h2 (fun y ⟨hy, h⟩ hd i p q => ?_) ⟨hz, bz⟩ ⟨hy, h⟩ sh
  --> hy✝ : y✝ ∈ l.mem;  h✝ : |tau y✝ l.time - tau x l.time| ≤ δ
  --> x✝ : y ∈ {y | y ∈ l.mem ∧ tau y l.time ∈ Metric.closedBall (tau x l.time) δ}
  --> hd : Close x y (t0 - 96) l.time rho;  i : ℤ;  p : t0 - 96 ≤ i;  q : i ≤ l.time
  --> h : tau y l.time ∈ Metric.closedBall (tau x l.time) δ  ⊢ |y i - x i| ≤ δ
  have init := fun i p q => (T.init y hy i p q).imp_left (·.trans h1)
  --> init : ∀ (i : ℤ), t0 - 96 ≤ i → i < t0 → |y i - x i| ≤ δ ∧ (res x i = 0 ∧ res y i = 0 ∨ Crit x i)
  refine (lt_or_ge i t0).elim (init i p · |>.1) fun p =>
    max_principle H hx (Lap.orb hy) (by linarith) (T.good y hy) init (.inl ⟨cx, ?_⟩) hd.mono i p q
  --> p : t0 ≤ i  ⊢ |y l.time - x l.time| ≤ δ
  exact le_of_eq_of_le (congrArg abs (by linarith [(Lap.leaf H hz hy (zone bz) (zone h)).1])) h

theorem leaf_kick (hx : PerOrb n x) (hc : Crit x t) (hy : AtFold y t) (hr : res y t = 0) (hd : Close x y (t - 96) t rho) :
    (tau y t = tau x t + sgn s * (128 * alpha) → -(64 * alpha) ≤ sgn s * TT x t →
      5 * eta ≤ sgn s * TT y t ∧ eta / 4 * |y t - x t| ≤ sgn false * kick x (fun i => y i - x i) t) ∧
    (tau y t = tau x t + sgn (!s) * (128 * alpha) → eta ≤ sgn s * TT y t →
      eta / 4 * |y t - x t| ≤ sgn true * kick x (fun i => y i - x i) t) := by
  obtain ⟨T, h⟩ := secant H (hx.atFold H hc) hy hd (.inl (hx.earlier hc))
  --> T : ℝ
  --> h : |kick x (fun i => y i - x i) t + T * (y t - x t) - (res y t - res x t)| ≤ eps1 / 16 ∧ |T - TT x t - 6 / 5 * (y t - x t)| ≤ 3 / 10 * |y t - x t| + eta / 8 + 2 ^ 26 * |res y t - res x t| ∧ |TT y t - T - 6 / 5 * (y t - x t)| ≤ 3 / 10 * |y t - x t| + eta / 8 + 2 ^ 26 * |res y t - res x t|
  have a : |128 * alpha| = 128 * alpha := by norm_num [alpha]
  rw [← tau_near H hx.orb hy.orb (.inl hc) hd.mono] at h ⊢
  --> h : |kick x (fun i => y i - x i) t + T * (tau y t - tau x t) - (res y t - res x t)| ≤ eps1 / 16 ∧ |T - TT x t - 6 / 5 * (tau y t - tau x t)| ≤ 3 / 10 * |tau y t - tau x t| + eta / 8 + 2 ^ 26 * |res y t - res x t| ∧ |TT y t - T - 6 / 5 * (tau y t - tau x t)| ≤ 3 / 10 * |tau y t - tau x t| + eta / 8 + 2 ^ 26 * |res y t - res x t|
  --> ⊢ (… → -(64 * alpha) ≤ sgn s * TT x t → 5 * eta ≤ sgn s * TT y t ∧ eta / 4 * |tau y t - tau x t| ≤ …) ∧ (… → eta ≤ sgn s * TT y t → eta / 4 * |tau y t - tau x t| ≤ …)
  constructor <;> intro e l <;> rw [e, add_sub_cancel_left, abs_mul, abs_sgn, a] at h ⊢ <;> cases s <;>
    simp only [hr, hx.res, sub_zero, abs_zero, abs_le, sgn, Bool.not_true, Bool.not_false, Bool.false_eq_true, if_true,
      if_false, alpha, eta, eps1] at h l ⊢ <;> and_intros <;> linarith only [h, l]

theorem Tracks.fold (T : Tracks x t0 l) (hx : PerOrb n x) (hl : Lab x s l.time) (hr : |tau x l.time| < r0) : l.Has s ∧
    ∃ y ∈ (l.child H true s).mem, ∀ i, t0 - 96 ≤ i → (∀ j, l.time + 1 ≤ j → j < i → Reg x j) → |y i - x i| ≤ 128 * alpha := by
  have c := consts
  --> c : alpha = 1 / 2 ^ 53 ∧ rho = 1024 * alpha ∧ r0 = 8192 * alpha ∧ eta = alpha / 2 ^ 33
  have le := T.le
  --> le : t0 ≤ l.time
  have cx : Crit x l.time := hr.le.trans (by linarith)
  have slab := fun y => T.slab H (y := y) hx.orb (by linarith) le_rfl (by linarith)
  --> slab : ∀ y ∈ l.mem, |tau y l.time - tau x l.time| ≤ 128 * alpha → Close x y (t0 - 96) l.time (128 * alpha)
  have zone : ∀ {a}, |a - tau x l.time| ≤ 128 * alpha → |a| < 17 / 16 * r0 := fun {a} h => by
    --> a : ℝ;  h : |a - tau x l.time| ≤ 128 * alpha  ⊢ |a| < 17 / 16 * r0
    linarith [abs_sub_abs_le_abs_sub a (tau x l.time)]
  obtain ⟨z, hz, sh⟩ := T.shadow
  --> z : ℤ → ℝ;  hz : z ∈ l.mem
  --> sh : ∀ (i : ℤ), t0 - 96 ≤ i → (∀ (j : ℤ), l.time ≤ j → j < i → Reg x j) → |z i - x i| ≤ 128 * alpha
  replace sh : Close x z (t0 - 96) l.time _ := fun i p q => sh i p (by omega)
  --> sh : Close x z (t0 - 96) l.time (128 * alpha)
  have bz := zone (tau_near H hx.orb (Lap.orb hz) (.inl cx) sh.mono ▸ sh l.time (by omega) le_rfl)
  --> bz : |tau z l.time| < 17 / 16 * r0
  have has : l.Has s := Lap.has H hz ((neg_lt_neg bz).trans_le (sgn_le s le_rfl).1)
  have conn := Lap.child_slabs H has (tau x l.time - 128 * alpha) (tau x l.time + 128 * alpha)
    (by linarith [abs_lt.1 hr]) (by linarith [abs_lt.1 hr])
  --> conn : IsPreconnected {y | y ∈ (Lap.child H true l s).mem ∧ tau y l.time ∈ Set.Icc (tau x l.time - 128 * alpha) (tau x l.time + 128 * alpha)}
  rw [← Real.closedBall_eq_Icc] at conn
  --> conn : IsPreconnected {y | y ∈ (Lap.child H true l s).mem ∧ tau y l.time ∈ Metric.closedBall (tau x l.time) (128 * alpha)}
  have cl : ∀ y ∈ (l.child H true s).mem, |tau y l.time - tau x l.time| ≤ 128 * alpha →
      Close x y (t0 - 96) l.time (128 * alpha) := fun y hy h i p q => by
    --> y : ℤ → ℝ;  hy : y ∈ (Lap.child H true l s).mem;  h : |tau y l.time - tau x l.time| ≤ 128 * alpha
    --> i : ℤ;  p : t0 - 96 ≤ i;  q : i ≤ l.time
    obtain ⟨-, y', hy', e, -⟩ := Lap.child_good H has hy
    --> y' : ℤ → ℝ;  hy' : y' ∈ l.mem;  e : ∀ i ≤ l.time, y i = y' i
    rw [tau, e _ le_rfl, e _ (by omega)] at h
    --> h : |y' l.time - Cut.cut (y' l.time) (y' (l.time - 1)) - tau x l.time| ≤ 128 * alpha
    exact e i q ▸ slab y' hy' h i p q
  refine ⟨has, (exit_fold H hx.orb cx conn (by omega) (fun y hy => ⟨cl y hy.1 hy.2, fun i hi =>
    (Lap.exact hy.1 i (by rwa [Lap.child_time H _ has])).trans (hx.res i).symm⟩) ?_).imp fun y h => ⟨h.1.1, h.2⟩⟩
  --> ⊢ ∀ (b : Bool), ∃ y ∈ {y | y ∈ (Lap.child H true l s).mem ∧ tau y l.time ∈ Metric.closedBall (tau x l.time) (128 * alpha)}, eta / 4 * |y l.time - x l.time| ≤ sgn b * kick x (fun i => y i - x i) l.time
  have dist : ∀ b {a}, a = tau x l.time + sgn b * (128 * alpha) → |a - tau x l.time| ≤ 128 * alpha := fun b a h => by
    --> b : Bool;  a : ℝ;  h : a = tau x l.time + sgn b * (128 * alpha)  ⊢ |a - tau x l.time| ≤ 128 * alpha
    rw [h, add_sub_cancel_left, abs_mul, abs_sgn]; /-> ⊢ 1 * |128 * alpha| ≤ 128 * alpha -/ norm_num [alpha]
  choose Y mem tY using fun b => Lap.exists_tau H hz bz (zone (dist b rfl)).le
  --> Y : Bool → ℤ → ℝ;  mem : ∀ (b : Bool), Y b ∈ l.mem
  --> tY : ∀ (b : Bool), tau (Y b) l.time = tau x l.time + sgn b * (128 * alpha)
  replace dist := fun b => dist b (tY b)
  --> dist : ∀ (b : Bool), |tau (Y b) l.time - tau x l.time| ≤ 128 * alpha
  have cY : ∀ b, Crit (Y b) l.time := fun b => (zone (dist b)).le.trans (by linarith)
  have kY := fun b => leaf_kick H (s := s) hx cx (Lap.atFold H (mem b) (cY b)) (Lap.exact (mem b) _ le_rfl)
    (slab _ (mem b) (dist b)).mono
  --> kY : ∀ (b : Bool), (tau (Y b) l.time = tau x l.time + sgn s * (128 * alpha) → -(64 * alpha) ≤ sgn s * TT x l.time → 5 * eta ≤ sgn s * TT (Y b) l.time ∧ eta / 4 * |Y b l.time - x l.time| ≤ sgn false * kick x (fun i => Y b i - x i) l.time) ∧ (tau (Y b) l.time = tau x l.time + (sgn !s) * (128 * alpha) → eta ≤ sgn s * TT (Y b) l.time → eta / 4 * |Y b l.time - x l.time| ≤ sgn true * kick x (fun i => Y b i - x i) l.time)
  obtain ⟨p, hp, fold, apex, noise, tip⟩ := Lap.child_tip H hz bz s
  --> p : ℤ → ℝ;  hp : p ∈ (Lap.child H true l s).mem;  fold : AtFold p l.time;  apex : Apex p l.time
  --> noise : res p l.time = eps1
  --> tip : ∀ y' ∈ l.mem, Crit y' l.time → (5 * eta ≤ sgn s * TT y' l.time → sgn s * tau p l.time < sgn s * tau y' l.time) ∧ (sgn s * tau p l.time < sgn s * tau y' l.time → y' ∈ (Lap.child H true l s).mem ∧ eta ≤ sgn s * TT y' l.time)
  replace tip := fun b => tip _ (mem b) (cY b)
  --> tip : ∀ (b : Bool), (5 * eta ≤ sgn s * TT (Y b) l.time → sgn s * tau p l.time < sgn s * tau (Y b) l.time) ∧ (sgn s * tau p l.time < sgn s * tau (Y b) l.time → Y b ∈ (Lap.child H true l s).mem ∧ eta ≤ sgn s * TT (Y b) l.time)
  obtain ⟨big, k⟩ := (kY s).1 (tY s) (hl.2 cx).2
  --> big : 5 * eta ≤ sgn s * TT (Y s) l.time
  --> k : eta / 4 * |Y s l.time - x l.time| ≤ sgn false * kick x (fun i => Y s i - x i) l.time
  replace big := (tip s).1 big
  --> big : sgn s * tau p l.time < sgn s * tau (Y s) l.time
  refine Bool.forall_bool.2 ⟨⟨Y s, ⟨((tip s).2 big).1, dist s⟩, k⟩, ?_⟩
  --> ⊢ ∃ y ∈ …, eta / 4 * |y l.time - x l.time| ≤ sgn true * kick x (fun i => y i - x i) l.time
  obtain h | h := lt_or_ge (sgn s * tau p l.time) (sgn s * tau (Y !s) l.time)
  --> h : sgn s * tau p l.time < sgn s * tau (Y !s) l.time
  · exact ⟨Y !s, ⟨((tip _).2 h).1, dist _⟩, (kY _).2 (tY _) ((tip _).2 h).2⟩
  --> h : sgn s * tau (Y !s) l.time ≤ sgn s * tau p l.time
  have near : |tau p l.time - tau x l.time| ≤ 128 * alpha := by
    rw [tY] at h big
    --> big : sgn s * tau p l.time < sgn s * (tau x l.time + sgn s * (128 * alpha))
    --> h : sgn s * (tau x l.time + (sgn !s) * (128 * alpha)) ≤ sgn s * tau p l.time
    cases s <;> norm_num [sgn] at h big <;> refine abs_le.2 ⟨?_, ?_⟩ <;> linarith only [h, big]
  have := tip_dominates H (hx.atFold H cx) fold (cl p hp near).mono (hx.earlier cx) (hx.res _) noise.ge apex
  --> this : eps1 / 2 + eta * |p l.time - x l.time| ≤ kick x (fun i => p i - x i) l.time
  refine ⟨p, ⟨hp, near⟩, ?_⟩
  --> ⊢ eta / 4 * |p l.time - x l.time| ≤ sgn true * kick x (fun i => p i - x i) l.time
  simp only [eps1, eta, sgn, if_true] at this ⊢
  --> this : 1 / 2 ^ 164 / 2 + 1 / 2 ^ 86 * |p l.time - x l.time| ≤ kick x (fun i => p i - x i) l.time
  --> ⊢ 1 / 2 ^ 86 / 4 * |p l.time - x l.time| ≤ 1 * kick x (fun i => p i - x i) l.time
  linarith only [this, abs_nonneg (p l.time - x l.time)]

theorem Tracks.step (hx : PerOrb n x) (l : Lap) (s : Bool) (T : Tracks x t0 l) (hl : Lab x s l.time) :
    l.Has s ∧ Tracks x t0 (l.child H true s) := by
  have le := T.le
  --> le : t0 ≤ l.time
  obtain ⟨has, sh⟩ := (lt_or_ge _ _).elim (T.fold H hx hl) fun hr =>
    have ⟨y, hy, sh⟩ := T.shadow
    (keep H hx.orb hy (fun i p q => sh i (by omega) (by omega)) hl hr).imp_right fun h =>
      ⟨y, h, fun i p r => sh i p fun j p q => p.eq_or_lt.elim (· ▸ hr) (r j · q)⟩
  --> has : l.Has s
  --> sh : ∃ y ∈ (Lap.child H true l s).mem, ∀ (i : ℤ), t0 - 96 ≤ i → (∀ (j : ℤ), l.time + 1 ≤ j → j < i → Reg x j) → |y i - x i| ≤ 128 * alpha
  have time := Lap.child_time H true has
  --> time : (Lap.child H true l s).time = l.time + 1
  refine ⟨has, by omega, fun y hy i p q => ?_, fun y hy i p q => ?_, time ▸ sh⟩ <;>
    obtain ⟨g, y', hy', e, old⟩ := Lap.child_good H has hy
  --> y : ℤ → ℝ;  hy : y ∈ (Lap.child H true l s).mem;  i : ℤ;  p : t0 ≤ i
  --> q : i < (Lap.child H true l s).time;  g : Good y s l.time;  y' : ℤ → ℝ;  hy' : y' ∈ l.mem
  --> e : ∀ i ≤ l.time, y i = y' i;  old : ∀ i < l.time, ∀ (b : Bool), Good y' b i → Good y b i
  --> ⊢ ∃ b, Good x b i ∧ Good y b i
  · obtain rfl | q := (by omega : i = l.time ∨ i < l.time)
    --> p : t0 ≤ l.time;  q : l.time < (Lap.child H true l s).time  ⊢ ∃ b, Good x b l.time ∧ Good y b l.time
    · exact ⟨s, ⟨hl, .inl (hx.res _)⟩, g⟩
    --> q : i < l.time
    · exact (T.good y' hy' i p q).imp fun b h => h.imp_right (old i q b)
  --> y : ℤ → ℝ;  hy : y ∈ (Lap.child H true l s).mem;  i : ℤ;  p : t0 - 96 ≤ i;  q : i < t0
  --> g : Good y s l.time;  y' : ℤ → ℝ;  hy' : y' ∈ l.mem;  e : ∀ i ≤ l.time, y i = y' i
  --> old : ∀ i < l.time, ∀ (b : Bool), Good y' b i → Good y b i
  --> ⊢ |y i - x i| ≤ 128 * alpha ∧ (res x i = 0 ∧ res y i = 0 ∨ Crit x i)
  · rw [res.eq_1 y, e _ (by omega), e _ (by omega), e _ (by omega)]
    --> ⊢ |y' i - x i| ≤ 128 * alpha ∧ (res x i = 0 ∧ y' (i + 1) - (1 - 6 / 5 * y' i ^ 2 + 2 / 5 * y' (i - 1)) = 0 ∨ Crit x i)
    exact T.init y' hy' i p q

theorem descend {P : Lap → Prop} (step : ∀ l s, P l → Lab x s l.time → l.Has s ∧ P (l.child H true s)) (h : P l)
    {σ : ℤ → Bool} (hσ : ∀ i, Lab x (σ i) i) (k : ℕ) : (lapSys H true).Alive l (σ <| l.time + ·) k ∧
      ((lapSys H true).desc l (σ <| l.time + ·) k).time = l.time + k ∧ P ((lapSys H true).desc l (σ <| l.time + ·) k) := by
  induction k with
  --> ⊢ (lapSys H true).Alive l (fun x => σ (l.time + x)) 0 ∧ ((lapSys H true).desc l (fun x => σ (l.time + x)) 0).time = l.time + ↑0 ∧ P ((lapSys H true).desc l (fun x => σ (l.time + x)) 0)
  | zero => exact ⟨nofun, (add_zero _).symm, h⟩
  | succ k ih =>
    --> ih : (lapSys H true).Alive l (fun x => σ (l.time + x)) k ∧ ((lapSys H true).desc l (fun x => σ (l.time + x)) k).time = l.time + ↑k ∧ P ((lapSys H true).desc l (fun x => σ (l.time + x)) k)
    --> ⊢ (lapSys H true).Alive l (fun x => σ (l.time + x)) (k + 1) ∧ ((lapSys H true).desc l (fun x => σ (l.time + x)) (k + 1)).time = l.time + ↑(k + 1) ∧ P ((lapSys H true).desc l (fun x => σ (l.time + x)) (k + 1))
    obtain ⟨alive, time, h⟩ := ih
    --> alive : (lapSys H true).Alive l (fun x => σ (l.time + x)) k
    --> time : ((lapSys H true).desc l (fun x => σ (l.time + x)) k).time = l.time + ↑k
    --> h : P ((lapSys H true).desc l (fun x => σ (l.time + x)) k)
    obtain ⟨has, h⟩ := step _ (σ (l.time + k)) h (time ▸ hσ _)
    --> has : ((lapSys H true).desc l (fun x => σ (l.time + x)) k).Has (σ (l.time + ↑k))
    --> h : P (Lap.child H true ((lapSys H true).desc l (fun x => σ (l.time + x)) k) (σ (l.time + ↑k)))
    exact ⟨Nat.forall_lt_succ_right.2 ⟨alive, has⟩, (Lap.child_time H true has).trans (by omega), h⟩

end Hen.Shadow
end

section -- H.Box
/-! Every periodic orbit but one lies on the attractor (THEORY.md §1.3).  Owner: helper4. -/

namespace Hen
namespace Box

/-- A bounded backward orbit. -/
structure Back (z : ℕ → ℝ) : Prop where
  e : ∀ k, z (k + 2) = 5 / 2 * (z k - 1) + 3 * z (k + 1) ^ 2
  lo : ∀ k, -(5 / 3) ≤ z k
  hi : ∀ k, z k ≤ 5 / 3

variable {z : ℕ → ℝ}

theorem Back.shift (h : Back z) (m : ℕ) : Back fun k => z (m + k) := ⟨fun k => h.e (m + k), fun _ => h.lo _, fun _ => h.hi _⟩

theorem Back.escape (h : Back z) (h0 : 41 / 40 ≤ z 0) (h1 : 1 / 2 ≤ z 1) : False := by
  have h2 : 13 / 16 ≤ z 2 := by linarith [h.e 0, sq_nonneg (z 1 - 1 / 2)]
  have h3 : 7 / 10 ≤ z 3 := by linarith [h.e 1, sq_nonneg (z 2 - 13 / 16)]
  have h4 : 1 ≤ z 4 := by linarith [h.e 2, sq_nonneg (z 3 - 7 / 10)]
  linarith [h.e 3, sq_nonneg (z 4 - 1), h.hi 5]

theorem Back.le (h : Back z) : z 0 ≤ 141 / 100 := by
  by_contra! h0
  --> h0 : 141 / 100 < z 0  ⊢ False
  refine (h.shift 2).escape (by linarith [h.e 0, sq_nonneg (z 1)]) ?_
  --> ⊢ 1 / 2 ≤ z (2 + 1)
  linarith [h.e 0, h.e 1, sq_nonneg (z 1), sq_nonneg (z 1 + 7 / 100), sq_nonneg (z 2 - 41 / 40)]

theorem Back.ge (h : Back z) : -(141 / 100) ≤ z 1 := by
  by_contra! h1
  --> h1 : z 1 < -(141 / 100)  ⊢ False
  have hi : 0 ≤ 141 / 100 - z 2 := sub_nonneg.2 (h.shift 2).le
  have lo : 0 ≤ z 2 + 6 / 5 := by linarith [h.e 0, h.lo 0, sq_nonneg (z 1 + 141 / 100)]
  have lo' : 0 ≤ z 2 - 6 / 5 := by
    by_contra! h2
    --> h2 : z 2 - 6 / 5 < 0  ⊢ False
    linarith [h.e 1, h.lo 3, mul_nonpos_of_nonneg_of_nonpos lo h2.le]
  have := mul_nonneg hi lo'
  --> this : 0 ≤ (141 / 100 - z 2) * (z 2 - 6 / 5)
  refine (h.shift 4).escape (by linarith [h.e 1, h.e 2, sq_nonneg (z 3), sq_nonneg (z 3 + 3 / 50)]) ?_
  --> ⊢ 1 / 2 ≤ z (4 + 1)
  linarith [h.e 1, h.e 2, h.e 3, sq_nonneg (z 3), sq_nonneg (z 3 + 3 / 25), sq_nonneg (z 4 - 21 / 20)]

theorem Back.corner (h : Back z) (h1 : z 1 + z 2 < -(23 / 10)) : z 2 + z 3 < -(23 / 10) := by
  by_contra! h2
  --> h2 : -(23 / 10) ≤ z 2 + z 3  ⊢ False
  have lo : ∀ k, -(141 / 100) ≤ z (k + 1) := fun k => (h.shift k).ge
  have s2 := sq_le_sq' (lo 1) (h.shift 2).le
  --> s2 : z (1 + 1) ^ 2 ≤ (141 / 100) ^ 2
  have a2 : z 2 ≤ -(59 / 50) := by
    by_contra! a
    --> a : -(59 / 50) < z 2  ⊢ False
    linarith [h.e 1, sq_le_sq' a.le (by linarith [lo 0])]
  have a3 : 28 / 25 ≤ z 3 := by
    by_contra! a
    --> a : z 3 < 28 / 25  ⊢ False
    linarith [h.e 2, sq_le_sq' (by linarith) a.le, lo 3]
  have s3 : z 3 ^ 2 ≤ (31 / 25) ^ 2 := sq_le_sq' (by linarith) (by linarith [h.e 1, lo 1])
  linarith [h.e 1, h.e 2, h.e 3, h.hi 5, sq_nonneg (z 4 + 1)]

variable {n : ℕ} {x y : ℤ → ℝ}

theorem back_of_per (h : Per n x) (hn : 0 < n) (t : ℤ) : Back fun k => x (t - k) := by
  refine ⟨fun k => ?_, fun _ => (abs_le.1 (h.abs_le hn _)).1, fun _ => (abs_le.1 (h.abs_le hn _)).2⟩
  --> k : ℕ  ⊢ x (t - ↑(k + 2)) = 5 / 2 * (x (t - ↑k) - 1) + 3 * x (t - ↑(k + 1)) ^ 2
  have := h.res (t - (k + 1 : ℕ))
  --> this : res x (t - ↑(k + 1)) = 0
  rw [res, show t - (k + 1 : ℕ) + 1 = t - k by omega, show t - (k + 1 : ℕ) - 1 = t - (k + 2 : ℕ) by omega] at this
  --> this : x (t - ↑k) - (1 - 6 / 5 * x (t - ↑(k + 1)) ^ 2 + 2 / 5 * x (t - ↑(k + 2))) = 0
  linarith

theorem le_of_not_orb (h : Per n x) (hn : 0 < n) (hx : ¬Orb x) (j : ℤ) : x j ≤ -(89 / 100) := by
  have bd : ∀ i, |x i| ≤ 141 / 100 := fun i =>
    abs_le.2 ⟨by simpa using (back_of_per h hn (i + 1)).ge, by simpa using (back_of_per h hn i).le⟩
  obtain ⟨t, ht⟩ : ∃ t, x t + x (t - 1) < -(23 / 10) := by
    contrapose! hx
    --> hx : ∀ (t : ℤ), -(23 / 10) ≤ x t + x (t - 1)  ⊢ Orb x
    exact fun i => ⟨⟨bd i, hx i⟩, by rw [h.res, eps]; /-> i : ℤ  ⊢ |0| ≤ 1 / 2 ^ 86 -/ norm_num⟩
  have all : ∀ i ≤ t, x i + x (i - 1) < -(23 / 10) := by
    intro i hi
    --> i : ℤ;  hi : i ≤ t
    induction i, hi using Int.leInductionDown with
    --> ⊢ x t + x (t - 1) < -(23 / 10)
    | base => exact ht
    | pred i _ ih =>
      --> ih : x i + x (i - 1) < -(23 / 10)  ⊢ x (i - 1) + x (i - 1 - 1) < -(23 / 10)
      have := (back_of_per h hn (i + 1)).corner
      --> this : x (i + 1 - ↑1) + x (i + 1 - ↑2) < -(23 / 10) → x (i + 1 - ↑2) + x (i + 1 - ↑3) < -(23 / 10)
      push_cast at this
      --> this : x (i + 1 - 1) + x (i + 1 - 2) < -(23 / 10) → x (i + 1 - 2) + x (i + 1 - 3) < -(23 / 10)
      ring_nf at this ih ⊢
      --> this : x i + x (-1 + i) < -23 / 10 → x (-1 + i) + x (-2 + i) < -23 / 10
      --> ih : x i + x (-1 + i) < -23 / 10  ⊢ x (-1 + i) + x (-2 + i) < -23 / 10
      exact this ih
  obtain ⟨i, hi, e⟩ := h.per.exists_mem_Ico (by omega) j (t - n)
  --> i : ℤ;  hi : i ∈ Set.Ico (t - ↑n) (t - ↑n + ↑n);  e : x j = x i
  linarith [all i (by simpa using hi.2.le), (abs_le.1 (bd (i - 1))).1]

end Box

theorem Per.eq_of_not_orb {n : ℕ} {x y : ℤ → ℝ} (hn : 0 < n) (px : Per n x) (py : Per n y) (hx : ¬Orb x) (hy : ¬Orb y) :
    x = y := by
  obtain ⟨i, hi⟩ := periodic_max hn ((px.per.sub py.per).comp abs)
  --> i : Fin n;  hi : ∀ (j : ℤ), (abs ∘ (x - y)) j ≤ (abs ∘ (x - y)) ↑↑i
  simp only [Function.comp, Pi.sub_apply] at hi
  --> hi : ∀ (j : ℤ), |x j - y j| ≤ |x ↑↑i - y ↑↑i|
  have e : -(6 / 5) * (x i + y i) * (x i - y i) = x (i + 1) - y (i + 1) - 2 / 5 * (x (i - 1) - y (i - 1)) := by
    linear_combination (norm := (simp only [Hen.res]; ring)) py.res i - px.res i
  have c : 2 ≤ -(6 / 5) * (x i + y i) := by linarith [Box.le_of_not_orb px hn hx i, Box.le_of_not_orb py hn hy i]
  have := (congrArg abs e).trans_le (abs_sub _ _)
  --> this : |-(6 / 5) * (x ↑↑i + y ↑↑i) * (x ↑↑i - y ↑↑i)| ≤ |x (↑↑i + 1) - y (↑↑i + 1)| + |2 / 5 * (x (↑↑i - 1) - y (↑↑i - 1))|
  rw [abs_mul, abs_mul (2 / 5), abs_of_pos (two_pos.trans_le c), abs_of_pos (a := (2 / 5 : ℝ)) (by norm_num)] at this
  --> this : -(6 / 5) * (x ↑↑i + y ↑↑i) * |x ↑↑i - y ↑↑i| ≤ |x (↑↑i + 1) - y (↑↑i + 1)| + 2 / 5 * |x (↑↑i - 1) - y (↑↑i - 1)|
  refine funext fun j => eq_of_abs_sub_nonpos ?_
  --> j : ℤ  ⊢ |x j - y j| ≤ 0
  linarith [hi j, hi (i + 1), hi (i - 1), mul_le_mul_of_nonneg_right c (abs_nonneg (x i - y i))]

end Hen
end

section -- H.Upper
/-! The upper bound (THEORY.md §6.3).  Owner: helper4. -/

namespace Hen.Shadow
open Mult Finset

variable {n : ℕ} {x y : ℤ → ℝ} {t : ℤ} {S : Finset (ℤ → ℝ)}

noncomputable def tiny : ℝ := 1 / 2 ^ 250 / 1000

theorem exists_cells {ε : ℝ} (hε : 0 < ε) : ∃ (C : Finset (Fin 98 → ℤ)) (cell : ℤ → (ℤ → ℝ) → Fin 98 → ℤ),
    (∀ t x, (∀ i, |x i| ≤ 5 / 3) → cell t x ∈ C) ∧ ∀ t x y, cell t y = cell t x → Close x y (t - 96) (t + 1) ε := by
  refine ⟨Fintype.piFinset fun _ => Icc ⌊-(5 / 3) / ε⌋ ⌊5 / 3 / ε⌋, fun t x j => ⌊x (t - 96 + j) / ε⌋,
    fun t x h => Fintype.mem_piFinset.2 fun j => ?_, fun t x y h i p q => ?_⟩
  --> t : ℤ;  x : ℤ → ℝ;  h : ∀ (i : ℤ), |x i| ≤ 5 / 3;  j : Fin 98
  --> ⊢ (fun t x j => ⌊x (t - 96 + ↑↑j) / ε⌋) t x j ∈ Icc ⌊-(5 / 3) / ε⌋ ⌊5 / 3 / ε⌋
  · have ⟨a, b⟩ := abs_le.1 (h (t - 96 + j))
    --> a : -(5 / 3) ≤ x (t - 96 + ↑↑j);  b : x (t - 96 + ↑↑j) ≤ 5 / 3
    rw [mem_Icc]; beta_reduce; /-> ⊢ ⌊-(5 / 3) / ε⌋ ≤ ⌊x (t - 96 + ↑↑j) / ε⌋ ∧ ⌊x (t - 96 + ↑↑j) / ε⌋ ≤ ⌊5 / 3 / ε⌋ -/ constructor <;> gcongr
  --> t : ℤ;  x y : ℤ → ℝ
  --> h : (fun t x j => ⌊x (t - 96 + ↑↑j) / ε⌋) t y = (fun t x j => ⌊x (t - 96 + ↑↑j) / ε⌋) t x;  i : ℤ
  --> p : t - 96 ≤ i;  q : i ≤ t + 1  ⊢ |y i - x i| ≤ ε
  · obtain ⟨j, rfl⟩ := Int.le.dest p
    --> j : ℕ;  p : t - 96 ≤ t - 96 + ↑j;  q : t - 96 + ↑j ≤ t + 1  ⊢ |y (t - 96 + ↑j) - x (t - 96 + ↑j)| ≤ ε
    have := (Int.abs_sub_lt_one_of_floor_eq_floor (congrFun h ⟨j, by omega⟩)).le
    --> this : |y (t - 96 + ↑↑⟨j, ⋯⟩) / ε - x (t - 96 + ↑↑⟨j, ⋯⟩) / ε| ≤ 1
    rwa [← sub_div, abs_div, abs_of_pos hε, div_le_one hε] at this

def HasRec (x : ℤ → ℝ) (t : ℤ) : Prop := ∃ w, w t = 1 ∧ (∀ i, t - 70 ≤ i → i ≤ t → |w i| ≤ 1) ∧ Sol x w (t - 70) t

theorem HasRec.shift {k : ℤ} (h : Function.Periodic x k) : HasRec x (t + k) → HasRec x t := fun ⟨w, w0, bd, sol⟩ =>
  ⟨fun i => w (i + k), w0, fun i p q => bd _ (by omega) (by omega), fun i p q => by
    --> ⊢ lin x (fun i => w (i + k)) i = 0
    simpa only [lin, h i, add_right_comm i k, add_sub_right_comm] using sol (i + k) (by omega) (by omega)⟩

variable [Cut] (H : Hyp)

/-- The words of the orbits in `S` are words of one lap, and orbits with the same word are close. -/
def Rooted (n : ℕ) (S : Finset (ℤ → ℝ)) : Prop := ∃ l : Lap, ∀ x ∈ S, ∀ σ : ℤ → Bool, (∀ i, Lab x (σ i) i) →
  (lapSys H true).Alive l (σ <| l.time + ·) n ∧ ∀ y ∈ S, (∀ i, Lab y (σ i) i) → Close x y l.time (l.time + n - 1) rho

theorem Rooted.card_le (h : Rooted H n S) (hn : 0 < n) (hS : ∀ x ∈ S, PerOrb n x) {z : ℝ} (h1 : 1 / 2 ≤ z)
    (h2 : z ≤ 7 / 10) (hM : ∀ M : Model, z ≤ M.z) : #S * z ^ n ≤ lapBound := by
  classical
  obtain ⟨l, h⟩ := h
  --> l : Lap
  --> h : ∀ x ∈ S, ∀ (σ : ℤ → Bool), (∀ (i : ℤ), Lab x (σ i) i) → (lapSys H true).Alive l (fun x => σ (l.time + x)) n ∧ ∀ y ∈ S, (∀ (i : ℤ), Lab y (σ i) i) → Close x y l.time (l.time + ↑n - 1) rho
  obtain ⟨rep, per, fix⟩ : ∃ rep : ℤ → Fin n, Function.Periodic rep n ∧ ∀ i : Fin n, rep i = i := by
    have := NeZero.of_pos hn
    --> this : NeZero n
    exact ⟨fun i => ⟨(i : ZMod n).val, ZMod.val_lt _⟩, by simp, fun i => by simp [Nat.mod_eq_of_lt]⟩
  have lab : ∀ x ∈ S, ∀ {w : Fin n → Bool}, (∀ i, Lab x (w i) i) → ∀ i, Lab x (w (rep i)) i := fun x hx w hw i => by
    --> x : ℤ → ℝ;  hx : x ∈ S;  w : Fin n → Bool;  hw : ∀ (i : Fin n), Lab x (w i) ↑↑i;  i : ℤ
    --> ⊢ Lab x (w (rep i)) i
    obtain ⟨j, hj⟩ := periodic_rep hn i
    --> j : Fin n;  hj : ∀ {Y : Type} {f : ℤ → Y}, Function.Periodic f ↑n → f i = f ↑↑j
    rw [hj per, fix]
    --> ⊢ Lab x (w j) i
    exact (hw j).congr fun k _ _ => hj ((hS x hx).per.add_const k)
  grw [card_le_words H S {w | (lapSys H true).Alive l (fun k => w (rep (l.time + k))) n} hS]
  --> ⊢ ↑(#{w | (lapSys H true).Alive l (fun k => w (rep (l.time + k))) n}) * z ^ n ≤ lapBound
  · refine (lapSys H true).upper h1 h2 hM l n _ _ (fun w hw => (mem_filter.1 hw).2) fun a _ b _ e => funext fun i => ?_
    --> a : Fin n → Bool;  x✝¹ : a ∈ {w | (lapSys H true).Alive l (fun k => w (rep (l.time + k))) n}
    --> b : Fin n → Bool;  x✝ : b ∈ {w | (lapSys H true).Alive l (fun k => w (rep (l.time + k))) n}
    --> e : ∀ k < n, a (rep (l.time + ↑k)) = b (rep (l.time + ↑k));  i : Fin n  ⊢ a i = b i
    obtain ⟨j, ⟨p, q⟩, hj⟩ := per.exists_mem_Ico (by omega) i l.time
    --> j : ℤ;  hj : rep ↑↑i = rep j;  p : l.time ≤ j;  q : j < l.time + ↑n
    obtain ⟨k, rfl⟩ := Int.le.dest p
    --> k : ℕ;  hj : rep ↑↑i = rep (l.time + ↑k);  p : l.time ≤ l.time + ↑k;  q : l.time + ↑k < l.time + ↑n
    rw [← fix i, hj, e k (by omega)]
  --> ⊢ ∀ x ∈ S, ∀ (w : Fin n → Bool), (∀ (i : Fin n), Lab x (w i) ↑↑i) → w ∈ {w | (lapSys H true).Alive l (fun k => w (rep (l.time + k))) n} ∧ ∀ y ∈ S, (∀ (i : Fin n), Lab y (w i) ↑↑i) → ∀ (i : ℤ), |y i - x i| ≤ rho
  · refine fun x hx w hw => (h x hx _ (lab x hx hw)).imp (by simp) fun f y hy hw i => ?_
    --> x : ℤ → ℝ;  hx : x ∈ S;  w : Fin n → Bool;  hw✝ : ∀ (i : Fin n), Lab x (w i) ↑↑i
    --> f : ∀ y ∈ S, (∀ (i : ℤ), Lab y (w (rep i)) i) → Close x y l.time (l.time + ↑n - 1) rho;  y : ℤ → ℝ
    --> hy : y ∈ S;  hw : ∀ (i : Fin n), Lab y (w i) ↑↑i;  i : ℤ
    obtain ⟨j, ⟨p, q⟩, hj⟩ := (((hS y hy).per.sub (hS x hx).per).comp abs).exists_mem_Ico (by omega) i l.time
    --> j : ℤ;  hj : (abs ∘ (y - x)) i = (abs ∘ (y - x)) j;  p : l.time ≤ j;  q : j < l.time + ↑n
    exact hj.trans_le (f y hy (lab y hy hw) j p (by omega))

theorem rooted_fold (hx : x ∈ S) (hS : ∀ x ∈ S, PerOrb n x ∧ |tau x t| ≤ 3 / 2 * r0)
    (near : ∀ x ∈ S, ∀ y ∈ S, Close x y (t - 96) (t + 1) tiny) : Rooted H n S := by
  have c := consts
  --> c : alpha = 1 / 2 ^ 53 ∧ rho = 1024 * alpha ∧ r0 = 8192 * alpha ∧ eta = alpha / 2 ^ 33
  have small : tiny ≤ alpha := by norm_num [tiny, alpha]
  have crit : ∀ x ∈ S, Crit x t := fun x hx => (hS x hx).2.trans (by linarith)
  have px := (hS x hx).1
  --> px : PerOrb n x
  obtain ⟨l, time, past, noise⟩ := Lap.exists_of_crit H px.orb px.res (crit x hx)
  --> l : Lap;  time : l.time = t + 1;  past : ∀ y ∈ l.mem, ∀ i ≤ t, y i = x i
  --> noise : ∀ (ε : ℝ), |ε| ≤ eps / 2 → ∃ y ∈ l.mem, res y t = ε
  have T : ∀ y ∈ S, Tracks y (t + 1) l := by
    intro y hy
    --> y : ℤ → ℝ;  hy : y ∈ S
    have py := (hS y hy).1
    --> py : PerOrb n y
    have cl : ∀ z ∈ l.mem, Close y z (t - 96) t tiny := fun z hz i p q => past z hz i q ▸ near y hy x hx i p (by omega)
    refine ⟨time.ge, fun _ _ => by omega, fun z hz i p q => ⟨(cl z hz i (by omega) (by omega)).trans (by linarith), ?_⟩,
      (exit_fold H (t0 := t + 1 - 96) py.orb (crit y hy) l.preconnected (by omega)
        (fun z hz => ⟨(cl z hz).mono (hε := by linarith), fun i hi => by rw [py.res, Lap.exact hz i (by omega)]⟩)
        fun b => ?_).imp fun _ h => by rwa [time]⟩
    --> z : ℤ → ℝ;  hz : z ∈ l.mem;  i : ℤ;  p : t + 1 - 96 ≤ i;  q : i < t + 1
    --> ⊢ res y i = 0 ∧ res z i = 0 ∨ Crit y i
    · obtain rfl | q := (by omega : i = t ∨ i < t)
      --> hS : ∀ x ∈ S, PerOrb n x ∧ |tau x i| ≤ 3 / 2 * r0
      --> near : ∀ x ∈ S, ∀ y ∈ S, Close x y (i - 96) (i + 1) tiny;  crit : ∀ x ∈ S, Crit x i
      --> time : l.time = i + 1;  past : ∀ y ∈ l.mem, ∀ i_1 ≤ i, y i_1 = x i_1
      --> noise : ∀ (ε : ℝ), |ε| ≤ eps / 2 → ∃ y ∈ l.mem, res y i = ε
      --> cl : ∀ z ∈ l.mem, Close y z (i - 96) i tiny;  p : i + 1 - 96 ≤ i;  q : i < i + 1
      · exact .inr (crit y hy)
      --> q : i < t
      · exact .inl ⟨py.res i, by simpa (disch := omega) only [res, past z hz] using px.res i⟩
    --> b : Bool  ⊢ ∃ y_1 ∈ l.mem, eta / 4 * |y_1 t - y t| ≤ sgn b * kick y (fun i => y_1 i - y i) t
    obtain ⟨z, hz, e⟩ := noise (sgn b * (eps / 2)) (by rw [abs_mul, abs_sgn]; /-> ⊢ 1 * |eps / 2| ≤ eps / 2 -/ norm_num [eps])
    --> z : ℤ → ℝ;  hz : z ∈ l.mem;  e : res z t = sgn b * (eps / 2)
    have d := cl z hz t (by omega) le_rfl
    --> d : |z t - y t| ≤ tiny
    have d1 := abs_le.1 (near y hy x hx _ (by omega) le_rfl)
    --> d1 : -tiny ≤ x (t + 1) - y (t + 1) ∧ x (t + 1) - y (t + 1) ≤ tiny
    have k := abs_le.1 (kick_sub_le H py.orb (crit y hy) fun i => z i - y i)
    --> k : -(7 / 25 * |z t - y t|) ≤ kick y (fun i => z i - y i) t - (z (t + 1) - y (t + 1)) ∧ kick y (fun i => z i - y i) t - (z (t + 1) - y (t + 1)) ≤ 7 / 25 * |z t - y t|
    have r := px.res t
    --> r : res x t = 0
    rw [res, past z hz t le_rfl, past z hz (t - 1) (by omega)] at e
    --> e : z (t + 1) - (1 - 6 / 5 * x t ^ 2 + 2 / 5 * x (t - 1)) = sgn b * (eps / 2)
    refine ⟨z, hz, ?_⟩
    --> ⊢ eta / 4 * |z t - y t| ≤ sgn b * kick y (fun i => z i - y i) t
    cases b <;> simp only [res, tiny, eps, eta, sgn, Bool.false_eq_true, if_true, if_false] at d d1 r e ⊢ <;>
      linarith only [d, d1, r, e, k]
  refine ⟨l, fun x hx σ hσ => ?_⟩
  --> hx✝ : x✝ ∈ S;  px : PerOrb n x✝;  past : ∀ y ∈ l.mem, ∀ i ≤ t, y i = x✝ i;  σ : ℤ → Bool
  --> hσ : ∀ (i : ℤ), Lab x (σ i) i
  --> ⊢ (lapSys H true).Alive l (fun x => σ (l.time + x)) n ∧ ∀ y ∈ S, (∀ (i : ℤ), Lab y (σ i) i) → Close x y l.time (l.time + ↑n - 1) rho
  have D := fun x hx hσ => descend H (σ := σ) (Tracks.step H (hS x hx).1) (T x hx) hσ
  --> D : ∀ x ∈ S, (∀ (i : ℤ), Lab x (σ i) i) → ∀ (k : ℕ), (lapSys H true).Alive l (fun x => σ (l.time + x)) k ∧ ((lapSys H true).desc l (fun x => σ (l.time + x)) k).time = l.time + ↑k ∧ Tracks x (t + 1) ((lapSys H true).desc l (fun x => σ (l.time + x)) k)
  refine ⟨(D x hx hσ n).1, fun y hy hσ' i p q => ?_⟩
  --> y : ℤ → ℝ;  hy : y ∈ S;  hσ' : ∀ (i : ℤ), Lab y (σ i) i;  i : ℤ;  p : l.time ≤ i
  --> q : i ≤ l.time + ↑n - 1  ⊢ |y i - x i| ≤ rho
  obtain ⟨px, tx⟩ := hS x hx
  --> px : PerOrb n x;  tx : |tau x t| ≤ 3 / 2 * r0
  have py := (hS y hy).1
  --> py : PerOrb n y
  have pos := px.pos
  --> pos : 0 < n
  obtain ⟨-, e, Tx⟩ := D x hx hσ (n - 1)
  --> e : ((lapSys H true).desc l (fun x => σ (l.time + x)) (n - 1)).time = l.time + ↑(n - 1)
  --> Tx : Tracks x (t + 1) ((lapSys H true).desc l (fun x => σ (l.time + x)) (n - 1))
  obtain ⟨z, hz, sh⟩ := (D y hy hσ' (n - 1)).2.2.shadow
  --> z : ℤ → ℝ;  hz : z ∈ ((lapSys H true).desc l (fun x => σ (l.time + x)) (n - 1)).mem
  --> sh : ∀ (i : ℤ), t + 1 - 96 ≤ i → (∀ (j : ℤ), ((lapSys H true).desc l (fun x => σ (l.time + x)) (n - 1)).time ≤ j → j < i → Reg y j) → |z i - y i| ≤ 128 * alpha
  generalize (lapSys H true).desc l _ _ = m at e Tx hz sh
  --> m : Lap;  e : m.time = l.time + ↑(n - 1);  Tx : Tracks x (t + 1) m;  hz : z ∈ m.mem
  --> sh : ∀ (i : ℤ), t + 1 - 96 ≤ i → (∀ (j : ℤ), m.time ≤ j → j < i → Reg y j) → |z i - y i| ≤ 128 * alpha
  replace e : m.time = t + n := by omega
  replace sh : Close y z (t - 95) (t + n) _ := fun i p q => sh i (by omega) (by omega)
  --> sh : Close y z (t - 95) (t + ↑n) (128 * alpha)
  have e1 := tau_near H py.orb (Lap.orb hz) (t := t + n) (.inl (by rw [Crit, py.tau]; exact crit y hy)) sh.mono
  --> e1 : tau z (t + ↑n) - tau y (t + ↑n) = z (t + ↑n) - y (t + ↑n)
  have e2 := tau_near H px.orb py.orb (.inl (crit x hx)) ((near x hx y hy).mono (hε := by linarith))
  --> e2 : tau y t - tau x t = y t - x t
  have := Tx.slab H (δ := 129 * alpha) px.orb (by rwa [e, px.tau]) (by linarith) (by linarith) hz (by
    --> ⊢ |tau z m.time - tau x m.time| ≤ 129 * alpha
    grw [e, abs_sub_le _ (tau y (t + n)), e1, px.tau t, py.tau t, e2]
    --> ⊢ |z (t + ↑n) - y (t + ↑n)| + |y t - x t| ≤ 129 * alpha
    linarith [sh _ (by omega) le_rfl, near x hx y hy t (by omega) (by omega)]) i (by omega) (by omega)
  --> this : |z i - x i| ≤ 129 * alpha
  linarith [sh i (by omega) (by omega), abs_sub_le (y i) (z i) (x i), abs_sub_comm (y i) (z i)]

include H

theorem exit_reg {X : ℝ → ℤ → ℝ} {w : ℤ → ℝ} (py : PerOrb n y) (reg : ∀ i, Reg y i) (cont : Continuous X)
    (near : Close y x (t - 96) (t + 1) tiny) (w0 : w t = 1) (bd : ∀ i, t - 70 ≤ i → i ≤ t → |w i| ≤ 1)
    (win : ∀ s i, t - 70 ≤ i → i ≤ t → X s i = x i + s * w i) (noise : ∀ s i, t - 70 < i → |res (X s) i| ≤ 2 * s ^ 2) :
    ∃ a, |a| ≤ 1 / 2 ^ 250 ∧ ∀ i, t ≤ i → |X a i - y i| ≤ 128 * alpha := by
  have c := consts
  --> c : alpha = 1 / 2 ^ 53 ∧ rho = 1024 * alpha ∧ r0 = 8192 * alpha ∧ eta = alpha / 2 ^ 33
  have c' := tiny.eq_1
  --> c' : tiny = 1 / 2 ^ 250 / 1000
  have init : ∀ a, |a| ≤ 1 / 2 ^ 250 → Close y (X a) (t - 70) t (1001 * tiny) := fun a ha i p q => by
    --> a : ℝ;  ha : |a| ≤ 1 / 2 ^ 250;  i : ℤ;  p : t - 70 ≤ i;  q : i ≤ t  ⊢ |X a i - y i| ≤ 1001 * tiny
    grw [win a i p q, add_sub_right_comm, abs_add_le, abs_mul, bd i p q]
    --> ⊢ |x i - y i| + |a| * 1 ≤ 1001 * tiny
    linarith [near i (by omega) (by omega)]
  have back : ∀ a, |a| ≤ 1 / 2 ^ 250 → ∀ e i m δ, t ≤ i → i ≤ m → Run y e t m → 999 * tiny ≤ δ → δ ≤ e i * (X a i - y i) →
      (∀ j, t ≤ j → j < m → |X a j - y j| ≤ 128 * alpha) → (∀ j, t < j → j ≤ i → |X a j - y j| ≤ δ) →
      -(128 * alpha) ≤ e m * (X a m - y m) := by
    intro a ha e i m δ p q r hδ big bd peak
    --> a : ℝ;  ha : |a| ≤ 1 / 2 ^ 250;  e : ℤ → ℝ;  i m : ℤ;  δ : ℝ;  p : t ≤ i;  q : i ≤ m;  r : Run y e t m
    --> hδ : 999 * tiny ≤ δ;  big : δ ≤ e i * (X a i - y i)
    --> bd : ∀ (j : ℤ), t ≤ j → j < m → |X a j - y j| ≤ 128 * alpha
    --> peak : ∀ (j : ℤ), t < j → j ≤ i → |X a j - y j| ≤ δ
    have big' := big.trans (le_abs_self _)
    --> big' : δ ≤ |e i * (X a i - y i)|
    rw [abs_mul, r.unit] at big'
    --> big' : δ ≤ 1 * |X a i - y i|
    refine le_trans (by linarith) ((chain_approx H py.orb (w := fun i => X a i - y i) q (r.mono p le_rfl) (fun j p q => ?_)
      (fun j p q => ?_) (by linarith)).back _ (by linarith) fun j h => bd j (p.trans h))
    --> j : ℤ;  p : i - 70 < j;  q : j < m
    --> ⊢ |lin y (fun i => X a i - y i) j| ≤ 6 / 5 * rho * (|X a j - y j| + |X a i - y i| / 8)
    · have : |X a j - y j| ≤ rho := (le_total j t).elim (fun h => (init a ha j (by omega) h).trans (by linarith))
        fun h => (bd j h q).trans (by linarith)
      rw [lin_secant, py.res, ← sq_abs, abs_le]
      --> ⊢ -(6 / 5 * rho * (|X a j - y j| + |X a i - y i| / 8)) ≤ res (X a) j - 0 - 6 / 5 * |X a j - y j| ^ 2 ∧ res (X a) j - 0 - 6 / 5 * |X a j - y j| ^ 2 ≤ …
      constructor <;> linarith [mul_le_mul_of_nonneg_right this (abs_nonneg (X a j - y j)), abs_le.1 (noise a j (by omega)),
        (abs_le.1 ha).elim sq_le_sq', sq_nonneg |X a j - y j|, congr($rho.eq_1 * |X a i - y i|)]
    --> j : ℤ;  p : i - 70 ≤ j;  q : j ≤ i
    --> ⊢ |(fun i => X a i - y i) j| ≤ 101 / 100 * |(fun i => X a i - y i) i|
    · obtain h | h := le_or_gt j t
      --> h : j ≤ t
      · linarith [init a ha j (by omega) h]
      --> h : t < j
      · linarith [peak j h q]
  refine (exit_core (x := y) (t := t) (δ := 128 * alpha) isPreconnected_Icc (fun a i => X a i - y i) (by fun_prop) (by linarith)
    (fun a ha e i m p q r bd big => back a (abs_le.2 ha) e i m _ p q.le r (by linarith) big bd fun j a b => bd j a.le (by omega))
    fun b => ?_).imp fun a h => ⟨abs_le.2 h.1, fun i p => h.2 i p fun j _ _ => reg j⟩
  --> b : Bool
  --> ⊢ ∃ a ∈ Set.Icc (-(1 / 2 ^ 250)) (1 / 2 ^ 250), ∀ (e : ℤ → ℝ) (n : ℤ), t ≤ n → Run y e t n → e t = sgn b → (∀ (j : ℤ), t ≤ j → j < n → |X a j - y j| ≤ 128 * alpha) → -(128 * alpha) ≤ e n * (X a n - y n)
  have ha : |sgn b * (1 / 2 ^ 250)| ≤ 1 / 2 ^ 250 := by rw [abs_mul, abs_sgn]; /-> ⊢ 1 * |1 / 2 ^ 250| ≤ 1 / 2 ^ 250 -/ norm_num
  refine ⟨_, abs_le.1 ha, fun e m p r e1 bd => back _ ha e t m _ le_rfl p r le_rfl ?_ bd (by omega)⟩
  --> e : ℤ → ℝ;  m : ℤ;  p : t ≤ m;  r : Run y e t m;  e1 : e t = sgn b
  --> bd : ∀ (j : ℤ), t ≤ j → j < m → |X (sgn b * (1 / 2 ^ 250)) j - y j| ≤ 128 * alpha
  --> ⊢ 999 * tiny ≤ e t * (X (sgn b * (1 / 2 ^ 250)) t - y t)
  have := abs_le.1 (near t (by omega) (by omega))
  --> this : -tiny ≤ x t - y t ∧ x t - y t ≤ tiny
  rw [win _ t (by omega) le_rfl, w0, e1, sgn]
  --> ⊢ 999 * tiny ≤ (if b = true then 1 else -1) * (x t + (if b = true then 1 else -1) * (1 / 2 ^ 250) * 1 - y t)
  split_ifs <;> linarith

theorem rooted_far (hx : x ∈ S) (hr : HasRec x t) (hS : ∀ x ∈ S, PerOrb n x ∧ ∀ i, 3 / 2 * r0 ≤ |tau x i|)
    (near : ∀ y ∈ S, Close y x (t - 96) (t + 1) tiny) : Rooted H n S := by
  have c := consts
  --> c : alpha = 1 / 2 ^ 53 ∧ rho = 1024 * alpha ∧ r0 = 8192 * alpha ∧ eta = alpha / 2 ^ 33
  have reg : ∀ y ∈ S, ∀ i, Reg y i := fun y hy i => le_trans (by linarith) ((hS y hy).2 i)
  obtain ⟨w, w0, bd, sol⟩ := hr
  --> w : ℤ → ℝ;  w0 : w t = 1;  bd : ∀ (i : ℤ), t - 70 ≤ i → i ≤ t → |w i| ≤ 1;  sol : Sol x w (t - 70) t
  obtain ⟨px, far⟩ := hS x hx
  --> px : PerOrb n x;  far : ∀ (i : ℤ), 3 / 2 * r0 ≤ |tau x i|
  obtain ⟨X, cont, win, noise, orb, lap⟩ := Lap.exists_family H px.orb px.res far
    ⟨⟨w0, fun j hj => (bd _ (by omega) (by omega)).trans (by norm_num)⟩, sol⟩
  --> X : ℝ → ℤ → ℝ;  cont : Continuous X
  --> win : ∀ (s : ℝ) (i : ℤ), t - 70 ≤ i → i ≤ t → X s i = x i + s * w i
  --> noise : ∀ (s : ℝ) (i : ℤ), t - 70 < i → |res (X s) i| ≤ 2 * s ^ 2
  --> orb : ∀ (s : ℝ), |s| ≤ 1 / 2 ^ 250 → Orb (X s)
  --> lap : ∀ (a b : ℝ), |a| ≤ 1 / 2 ^ 250 → |b| ≤ 1 / 2 ^ 250 → Wall (X a) (t + 95) → Wall (X b) (t + 95) → (∃ l, l.time = t + 95 ∧ X '' Set.Icc a b ⊆ l.mem) ∧ ((∀ (i : ℤ), t + 95 ≤ i → side (X a) i = side (X b) i) → a = b)
  choose! a ha sh using fun y hy => exit_reg H (hS y hy).1 (reg y hy) cont (near y hy) w0 bd win noise
  --> a : (ℤ → ℝ) → ℝ;  ha : ∀ y ∈ S, |a y| ≤ 1 / 2 ^ 250
  --> sh : ∀ y ∈ S, ∀ (i : ℤ), t ≤ i → |X (a y) i - y i| ≤ 128 * alpha
  have wall : ∀ y ∈ S, ∀ i, t + 95 ≤ i → 17 / 16 * r0 ≤ sgn (side y i) * tau (X (a y)) i := by
    refine fun y hy i hi => tau_close H (hS y hy).1.orb (orb _ (ha y hy)) (fun j _ _ => sh y hy j (by omega)) _
      (by linarith) (by linarith) ?_
    --> y : ℤ → ℝ;  hy : y ∈ S;  i : ℤ;  hi : t + 95 ≤ i
    --> ⊢ 17 / 16 * r0 + 128 * alpha ≤ sgn (side y i) * tau y i
    simp only [sgn, side, decide_eq_true_eq]
    --> ⊢ 17 / 16 * r0 + 128 * alpha ≤ (if 0 < tau y i then 1 else -1) * tau y i
    split_ifs <;> cases le_abs.1 ((hS y hy).2 i) <;> linarith
  replace lap := fun y hy z hz => have w := fun y hy i hi => (wall y hy i hi).trans (sgn_le _ le_rfl).2
    lap _ _ (ha y hy) (ha z hz) (w y hy) (w z hz)
  --> lap : ∀ y ∈ S, ∀ z ∈ S, (∃ l, l.time = t + 95 ∧ X '' Set.Icc (a y) (a z) ⊆ l.mem) ∧ ((∀ (i : ℤ), t + 95 ≤ i → side (X (a y)) i = side (X (a z)) i) → a y = a z)
  obtain ⟨lo, hlo, min⟩ := S.exists_min_image a ⟨x, hx⟩
  --> lo : ℤ → ℝ;  hlo : lo ∈ S;  min : ∀ x' ∈ S, a lo ≤ a x'
  obtain ⟨hi, hhi, max⟩ := S.exists_max_image a ⟨x, hx⟩
  --> hi : ℤ → ℝ;  hhi : hi ∈ S;  max : ∀ x' ∈ S, a x' ≤ a hi
  obtain ⟨l, time, sub⟩ := (lap lo hlo hi hhi).1
  --> l : Lap;  time : l.time = t + 95;  sub : X '' Set.Icc (a lo) (a hi) ⊆ l.mem
  refine ⟨l, fun y hy σ hσ => ⟨(descend H (P := fun l => t + 95 ≤ l.time ∧ X (a y) ∈ l.mem) ?_
    ⟨time.ge, sub ⟨_, ⟨min y hy, max y hy⟩, rfl⟩⟩ hσ n).1, fun z hz hσ' i p _ => ?_⟩⟩
  --> y : ℤ → ℝ;  hy : y ∈ S;  σ : ℤ → Bool;  hσ : ∀ (i : ℤ), Lab y (σ i) i
  --> ⊢ ∀ (l : Lap) (s : Bool), t + 95 ≤ l.time ∧ X (a y) ∈ l.mem → Lab y s l.time → l.Has s ∧ t + 95 ≤ (Lap.child H true l s).time ∧ X (a y) ∈ (Lap.child H true l s).mem
  · intro l s ⟨le, mem⟩ hl
    --> time : l✝.time = t + 95;  sub : X '' Set.Icc (a lo) (a hi) ⊆ l✝.mem;  s : Bool;  le : t + 95 ≤ l.time
    --> mem : X (a y) ∈ l.mem;  hl : Lab y s l.time
    obtain ⟨has, mem⟩ := keep H (hS y hy).1.orb mem (fun j _ _ => sh y hy j (by omega)) hl (reg y hy _)
    --> has : l.Has s;  mem : X (a y) ∈ (Lap.child H true l s).mem
    exact ⟨has, by rw [Lap.child_time H _ has]; omega, mem⟩
  --> y : ℤ → ℝ;  hy : y ∈ S;  σ : ℤ → Bool;  hσ : ∀ (i : ℤ), Lab y (σ i) i;  z : ℤ → ℝ;  hz : z ∈ S
  --> hσ' : ∀ (i : ℤ), Lab z (σ i) i;  i : ℤ;  p : l.time ≤ i;  x✝ : i ≤ l.time + ↑n - 1
  --> ⊢ |z i - y i| ≤ rho
  have word : ∀ y ∈ S, ∀ i, t + 95 ≤ i → Lab y (σ i) i → side (X (a y)) i = σ i := fun y hy i hi hl => by
    --> hhi : hi✝ ∈ S;  max : ∀ x' ∈ S, a x' ≤ a hi✝;  sub : X '' Set.Icc (a lo) (a hi✝) ⊆ l.mem
    --> hy✝ : y✝ ∈ S;  hσ : ∀ (i : ℤ), Lab y✝ (σ i) i;  p : l.time ≤ i✝;  x✝ : i✝ ≤ l.time + ↑n - 1
    --> hi : t + 95 ≤ i;  hl : Lab y (σ i) i  ⊢ side (X (a y)) i = σ i
    have := wall y hy i hi
    --> this : 17 / 16 * r0 ≤ sgn (side y i) * tau (X (a y)) i
    rw [hl.side_eq H (hS y hy).1.orb (reg y hy i)] at this
    --> this : 17 / 16 * r0 ≤ sgn (σ i) * tau (X (a y)) i
    cases h : σ i <;> norm_num [side, sgn, h] at this ⊢ <;> linarith
  have := sh z hz i (by omega)
  --> this : |X (a z) i - z i| ≤ 128 * alpha
  rw [(lap z hz y hy).2 fun i hi => (word z hz i hi (hσ' i)).trans (word y hy i hi (hσ i)).symm, abs_sub_comm] at this
  --> this : |z i - X (a y) i| ≤ 128 * alpha
  linarith [sh y hy i (by omega), abs_sub_le (z i) (X (a y) i) (y i)]

theorem hasRec_of_ne (px : PerOrb n x) (py : Per n y) (reg : ∀ i, Reg x i) (near : Close x y (t - 96) (t + 1) tiny)
    (ne : x ≠ y) : ∃ m, HasRec x m := by
  obtain ⟨m, pos, bd⟩ : ∃ m, 0 < |y m - x m| ∧ ∀ i, m - 70 ≤ i → i < m → |y i - x i| ≤ rho ∧ |y i - x i| ≤ |y m - x m| := by
    have per := (py.per.sub px.per).comp abs
    --> per : Function.Periodic (abs ∘ (y - x)) ↑n
    obtain ⟨i, max⟩ := periodic_max px.pos per
    --> i : Fin n;  max : ∀ (j : ℤ), (abs ∘ (y - x)) j ≤ (abs ∘ (y - x)) ↑↑i
    obtain h | h := le_or_gt |y i - x i| rho
    --> h : |y ↑↑i - x ↑↑i| ≤ rho
    · obtain ⟨j, hj⟩ := Function.ne_iff.1 ne.symm
      --> j : ℤ;  hj : y j ≠ x j
      exact ⟨i, (abs_sub_pos.2 hj).trans_le (max j), fun j _ _ => ⟨(max j).trans h, max j⟩⟩
    --> h : rho < |y ↑↑i - x ↑↑i|
    obtain ⟨j, hj, e⟩ := per.exists_mem_Ico (Nat.cast_pos.2 px.pos) i t
    --> j : ℤ;  hj : j ∈ Set.Ico t (t + ↑n);  e : (abs ∘ (y - x)) ↑↑i = (abs ∘ (y - x)) j
    obtain ⟨m, ⟨hm, big⟩, min⟩ := Int.exists_least_of_bdd (P := fun m => t ≤ m ∧ rho < |y m - x m|) ⟨t, fun _ h => h.1⟩
      ⟨j, hj.1, h.trans_eq e⟩
    --> m : ℤ;  min : ∀ (z : ℤ), t ≤ z ∧ rho < |y z - x z| → m ≤ z;  hm : t ≤ m;  big : rho < |y m - x m|
    refine ⟨m, big.trans' (by norm_num [rho]), fun i p q => (and_iff_left_of_imp (·.trans big.le)).2 ?_⟩
    --> max : ∀ (j : ℤ), (abs ∘ (y - x)) j ≤ (abs ∘ (y - x)) ↑↑i✝;  h : rho < |y ↑↑i✝ - x ↑↑i✝|
    --> e : (abs ∘ (y - x)) ↑↑i✝ = (abs ∘ (y - x)) j;  i : ℤ;  p : m - 70 ≤ i;  q : i < m
    --> ⊢ |y i - x i| ≤ rho
    obtain h | h := le_total i t
    --> h : i ≤ t
    · exact (near i (by omega) (by omega)).trans (by norm_num [tiny, rho])
    --> h : t ≤ i
    · exact not_lt.1 fun g => q.not_ge (min i ⟨h, g⟩)
  obtain ⟨w, old, sol⟩ := exists_sol x (fun i => y i - x i) m
  --> w : ℤ → ℝ;  old : ∀ i ≤ m, w i = y i - x i;  sol : ∀ (i : ℤ), m ≤ i → lin x w i = 0
  obtain ⟨s, hs⟩ : ∃ s, 0 ≤ sgn s * w m := by simpa [sgn] using le_total (w m) 0
  obtain ⟨e, e1, run⟩ := exists_run x m (abs_sgn s)
  --> e : ℤ → ℝ;  e1 : e m = sgn s;  run : ∀ (s n : ℤ), (∀ (i : ℤ), s ≤ i → i < n → Reg x i) → Run x e s n
  obtain ⟨k, -, hk, r⟩ := (chain H px.orb (by omega) (run m (m + 470) fun i _ _ => reg i) (fun i p q => by
      --> i : ℤ;  p : m - 70 < i;  q : i < m + 470  ⊢ |lin x w i| ≤ 6 / 5 * rho * |w i|
      obtain h | h := le_or_gt m i
      --> h : m ≤ i
      · rw [sol i h, abs_zero, rho]; /-> ⊢ 0 ≤ 6 / 5 * (1 / 2 ^ 43) * |w i| -/ positivity
      --> h : i < m
      · simpa (disch := omega) only [lin, old] using
          tang_secant (fun i _ _ => (py.res i).trans (px.res i).symm) (fun i p q => (bd i p.le q).1) i p h)
    (fun i p q => by
      --> i : ℤ;  p : m - 70 ≤ i;  q : i ≤ m  ⊢ |w i| ≤ 101 / 100 * |w m|
      rw [old i q, old m le_rfl]
      --> ⊢ |y i - x i| ≤ 101 / 100 * |y m - x m|
      obtain rfl | q := q.eq_or_lt
      --> pos : 0 < |y i - x i|
      --> bd : ∀ (i_1 : ℤ), i - 70 ≤ i_1 → i_1 < i → |y i_1 - x i_1| ≤ rho ∧ |y i_1 - x i_1| ≤ |y i - x i|
      --> old : ∀ i_1 ≤ i, w i_1 = y i_1 - x i_1;  sol : ∀ (i_1 : ℤ), i ≤ i_1 → lin x w i_1 = 0
      --> hs : 0 ≤ sgn s * w i;  e1 : e i = sgn s;  p : i - 70 ≤ i;  q : i ≤ i
      --> ⊢ |y i - x i| ≤ 101 / 100 * |y i - x i|
      exacts [by linarith, by linarith [bd i p q]]) (e1 ▸ hs)).late
  --> k : ℤ;  hk : m + 470 < k + 400;  r : Rise e w m k
  replace pos : 0 < |w k| := pos.trans_le (old m le_rfl ▸ r.mono m le_rfl r.le)
  refine ⟨k, fun i => w i / w k, div_self (abs_pos.1 pos), fun i p q => ?_, fun i p q => ?_⟩
  --> i : ℤ;  p : k - 70 ≤ i;  q : i ≤ k  ⊢ |(fun i => w i / w k) i| ≤ 1
  · rw [abs_div, div_le_one pos]; /-> ⊢ |w i| ≤ |w k| -/ exact r.mono i (by omega) q
  --> i : ℤ;  p : k - 70 < i;  q : i < k  ⊢ lin x (fun i => w i / w k) i = 0
  · linear_combination (norm := (simp only [lin]; ring)) sol i (by omega) / w k

/-- The four kinds of periodic orbit. -/
def Kind (x : ℤ → ℝ) (t : ℤ) : Fin 4 → Prop
  | 0 => ¬Orb x
  | 1 => Orb x ∧ |tau x t| ≤ 3 / 2 * r0
  | 2 => Orb x ∧ (∀ i, 3 / 2 * r0 ≤ |tau x i|) ∧ HasRec x t
  | 3 => Orb x ∧ (∀ i, Reg x i) ∧ ¬∃ m, HasRec x m

omit H in
theorem exists_kind (hn : 0 < n) (px : Per n x) : ∃ (t : Fin n) (k : Fin 4), Kind x t k := by
  by_cases orb : Orb x
  swap; /-> orb : ¬Orb x -/ exact ⟨⟨0, hn⟩, 0, orb⟩
  --> orb : Orb x
  by_cases! far : ∃ i, |tau x i| < 3 / 2 * r0
  --> far : ∃ i, |tau x i| < 3 / 2 * r0
  · obtain ⟨i, hi⟩ := far
    --> i : ℤ;  hi : |tau x i| < 3 / 2 * r0
    obtain ⟨j, hj⟩ := periodic_rep hn i
    --> j : Fin n;  hj : ∀ {Y : Type} {f : ℤ → Y}, Function.Periodic f ↑n → f i = f ↑↑j
    exact ⟨j, 1, orb, hj (PerOrb.tau ⟨px, hn, orb⟩) ▸ hi.le⟩
  --> far : ∀ (i : ℤ), 3 / 2 * r0 ≤ |tau x i|
  obtain ⟨i, hi⟩ | h := em (∃ m, HasRec x m)
  --> i : ℤ;  hi : HasRec x i
  · refine (periodic_rep hn i).imp fun j hj => ⟨2, orb, far, (hj (f := HasRec x) fun i => ?_).mp hi⟩
    --> hi : HasRec x i✝;  j : Fin n;  hj : ∀ {Y : Type} {f : ℤ → Y}, Function.Periodic f ↑n → f i✝ = f ↑↑j
    --> ⊢ HasRec x (i + ↑n) = HasRec x i
    exact propext ⟨.shift px.per, fun h => .shift px.per.neg (by simpa)⟩
  --> h : ¬∃ m, HasRec x m
  · exact ⟨⟨0, hn⟩, 3, orb, fun i => le_trans (by linarith [consts]) (far i), h⟩

theorem kind_le {k : Fin 4} (hn : 0 < n) (per : ∀ x ∈ S, Per n x) (kind : ∀ x ∈ S, Kind x t k)
    (near : ∀ x ∈ S, ∀ y ∈ S, Close x y (t - 96) (t + 1) tiny) {z : ℝ} (h1 : 1 / 2 ≤ z) (h2 : z ≤ 7 / 10)
    (hM : ∀ M : Model, z ≤ M.z) : #S * z ^ n ≤ lapBound := by
  obtain h | h := le_or_gt #S 1
  --> h : #S ≤ 1
  · exact (mul_le_one₀ (Nat.cast_le_one.2 h) (by positivity) (pow_le_one₀ (by positivity) (by linarith))).trans one_le_lapBound
  --> h : 1 < #S
  obtain ⟨x, hx, y, hy, ne⟩ := one_lt_card.1 h
  --> x : ℤ → ℝ;  hx : x ∈ S;  y : ℤ → ℝ;  hy : y ∈ S;  ne : x ≠ y
  have po : ∀ x ∈ S, ∀ {p}, Orb x ∧ p → PerOrb n x ∧ p := fun x hx _ h => ⟨⟨per x hx, hn, h.1⟩, h.2⟩
  have kx := kind x hx
  --> kx : Kind x t k
  match k with
  --> kind : ∀ x ∈ S, Kind x t 0;  kx : Kind x t 0
  | 0 => exact (ne (Per.eq_of_not_orb hn (per x hx) (per y hy) kx (kind y hy))).elim
  --> kind : ∀ x ∈ S, Kind x t 3;  kx : Kind x t 3
  | 3 => exact (kx.2.2 (hasRec_of_ne H (po x hx kx).1 (per y hy) kx.2.1 (near x hx y hy) ne)).elim
  | 1 =>
    --> kind : ∀ x ∈ S, Kind x t 1;  kx : Kind x t 1
    have hS := fun x hx => po x hx (kind x hx)
    --> hS : ∀ x ∈ S, PerOrb n x ∧ |tau x t| ≤ 3 / 2 * r0
    exact (rooted_fold H hx hS near).card_le H hn (fun x hx => (hS x hx).1) h1 h2 hM
  | 2 =>
    --> kind : ∀ x ∈ S, Kind x t 2;  kx : Kind x t 2
    have hS := fun x hx => (po x hx (kind x hx)).imp_right And.left
    --> hS : ∀ x ∈ S, PerOrb n x ∧ ∀ (i : ℤ), 3 / 2 * r0 ≤ |tau x i|
    exact (rooted_far H hx kx.2.2 hS (near · · x hx)).card_le H hn (fun x hx => (hS x hx).1) h1 h2 hM

omit H in
theorem _root_.Hen.upperTheory : UpperTheory := by
  intro H z h1 h2 hM
  --> H : Hyp;  z : ℝ;  h1 : 1 / 2 ≤ z;  h2 : z ≤ 7 / 10;  hM : ∀ (M : Model), z ≤ M.z
  --> ⊢ value ≤ -Real.log z
  classical
  obtain ⟨C, cell, mem, near⟩ := exists_cells (ε := tiny) (by norm_num [tiny])
  --> C : Finset (Fin 98 → ℤ);  cell : ℤ → (ℤ → ℝ) → Fin 98 → ℤ
  --> mem : ∀ (t : ℤ) (x : ℤ → ℝ), (∀ (i : ℤ), |x i| ≤ 5 / 3) → cell t x ∈ C
  --> near : ∀ (t : ℤ) (x y : ℤ → ℝ), cell t y = cell t x → Close x y (t - 96) (t + 1) tiny
  refine value_le_of_count (C := 4 * #C * lapBound) (by positivity) (by linarith) fun n hn => (count_le_of_per fun S hS => ?_).2
  --> n : ℕ;  hn : 0 < n;  S : Finset (ℤ → ℝ);  hS : ∀ x ∈ S, Per n x
  --> ⊢ ↑(#S) ≤ 4 * ↑(#C) * lapBound * ↑n / z ^ n
  have := NeZero.of_pos hn
  --> this : NeZero n
  choose! t k kind using fun x hx => exists_kind hn (hS x hx)
  --> t : (ℤ → ℝ) → Fin n;  k : (ℤ → ℝ) → Fin 4;  kind : ∀ x ∈ S, Kind x (↑↑(t x)) (k x)
  rw [le_div_iff₀ (by positivity), card_eq_sum_card_fiberwise (f := fun x => ((t x, k x), cell (t x) x)) (t := univ ×ˢ C)
    fun x hx => mem_product.2 ⟨mem_univ _, mem _ _ ((hS x hx).abs_le hn)⟩, Nat.cast_sum, sum_mul]
  --> ⊢ ∑ i ∈ univ ×ˢ C, ↑(#({a ∈ S | ((t a, k a), cell (↑↑(t a)) a) = i})) * z ^ n ≤ 4 * ↑(#C) * lapBound * ↑n
  refine (sum_le_card_nsmul _ _ _ fun p _ => kind_le H (t := p.1.1) (k := p.1.2) hn ?_ ?_ ?_ h1 h2 hM).trans_eq (by simp; /-> ⊢ ↑n * 4 * ↑(#C) * lapBound = 4 * ↑(#C) * lapBound * ↑n -/ ring)
    <;> simp only [mem_filter] <;> rintro x ⟨hx, rfl⟩
  --> x : ℤ → ℝ;  hx : x ∈ S;  x✝ : ((t x, k x), cell (↑↑(t x)) x) ∈ univ ×ˢ C  ⊢ Per n x
  · exact hS x hx
  --> x : ℤ → ℝ;  hx : x ∈ S;  x✝ : ((t x, k x), cell (↑↑(t x)) x) ∈ univ ×ˢ C
  --> ⊢ Kind x ↑↑((t x, k x), cell (↑↑(t x)) x).1.1 ((t x, k x), cell (↑↑(t x)) x).1.2
  · exact kind x hx
  --> x : ℤ → ℝ;  hx : x ∈ S;  x✝ : ((t x, k x), cell (↑↑(t x)) x) ∈ univ ×ˢ C
  --> ⊢ ∀ (y : ℤ → ℝ), y ∈ S ∧ ((t y, k y), cell (↑↑(t y)) y) = ((t x, k x), cell (↑↑(t x)) x) → Close x y (↑↑((t x, k x), cell (↑↑(t x)) x).1.1 - 96) (↑↑((t x, k x), cell (↑↑(t x)) x).1.1 + 1) tiny
  · simp only [Prod.mk.injEq]
    --> ⊢ ∀ (y : ℤ → ℝ), y ∈ S ∧ (t y = t x ∧ k y = k x) ∧ cell (↑↑(t y)) y = cell (↑↑(t x)) x → Close x y (↑↑(t x) - 96) (↑↑(t x) + 1) tiny
    exact fun y ⟨_, ⟨e, _⟩, h⟩ => near _ _ _ (by rwa [e] at h)

end Hen.Shadow
end

section -- H.Close
/-! The closing lemma: a hyperbolic loop is near a periodic orbit (THEORY.md §7.3).  Owner: helper5. -/

namespace Hen.Close
noncomputable section
open Finset Relation

variable {K : ℕ} {x w d : ℤ → ℝ} {a b : ℤ} {G Q : ℝ}

def Step (K : ℕ) (x w : ℤ → ℝ) (t t' : ℤ) : Prop := Jump K w t t' ∧ ∀ i, t ≤ i → i < t' → res x i = 0 ∧ lin x w i = 0

def slp (w : ℤ → ℝ) (t : ℤ) : ℝ := w (t - 1) / w t

/-- The component of `d` transverse to `w`. -/
def off (w d : ℤ → ℝ) (t : ℤ) : ℝ := d (t - 1) - slp w t * d t

theorem chain_le (h : ReflTransGen (Step K x w) a b) : a ≤ b := by
  induction h with
  --> ⊢ a ≤ a
  | refl => rfl
  --> a✝ : ReflTransGen (Step K x w) a b✝;  h : Step K x w b✝ c✝;  ih : a ≤ b✝  ⊢ a ≤ c✝
  | tail _ h ih => exact ih.trans h.1.1.le

theorem Step.slp_le (h : Step K x w a b) : |slp w a| ≤ 2 := by
  rw [slp, abs_div, div_le_iff₀ (abs_pos.2 h.1.2.2.1)]
  --> ⊢ |w (a - 1)| ≤ 2 * |w a|
  exact h.1.2.2.2.1

theorem crude (hx : ∀ i, |x i| ≤ 2) {M : ℝ} (h0 : |d a| ≤ M) (h1 : |d (a - 1)| ≤ M)
    (hd : ∀ i, a ≤ i → i < b → |lin x d i| ≤ M) (j : ℕ) (hj : a + j ≤ b) :
    |d (a + j)| ≤ 7 ^ j * M ∧ |d (a + j - 1)| ≤ 7 ^ j * M := by
  have hM := (abs_nonneg _).trans h0
  --> hM : 0 ≤ M
  induction j with
  --> hj : a + ↑0 ≤ b  ⊢ |d (a + ↑0)| ≤ 7 ^ 0 * M ∧ |d (a + ↑0 - 1)| ≤ 7 ^ 0 * M
  | zero => simpa using ⟨h0, h1⟩
  | succ j ih =>
    --> ih : a + ↑j ≤ b → |d (a + ↑j)| ≤ 7 ^ j * M ∧ |d (a + ↑j - 1)| ≤ 7 ^ j * M;  hj : a + ↑(j + 1) ≤ b
    --> ⊢ |d (a + ↑(j + 1))| ≤ 7 ^ (j + 1) * M ∧ |d (a + ↑(j + 1) - 1)| ≤ 7 ^ (j + 1) * M
    obtain ⟨p, q⟩ := ih (by omega)
    --> p : |d (a + ↑j)| ≤ 7 ^ j * M;  q : |d (a + ↑j - 1)| ≤ 7 ^ j * M
    have r := hd (a + j) (by omega) (by omega)
    --> r : |lin x d (a + ↑j)| ≤ M
    have s := mul_le_mul (hx (a + j)) p (abs_nonneg _) two_pos.le
    --> s : |x (a + ↑j)| * |d (a + ↑j)| ≤ 2 * (7 ^ j * M)
    have := le_mul_of_one_le_left hM (one_le_pow₀ (n := j) (by norm_num : (1 : ℝ) ≤ 7))
    --> this : M ≤ 7 ^ j * M
    rw [Nat.cast_succ, ← add_assoc, add_sub_cancel_right, pow_succ]
    --> ⊢ |d (a + ↑j + 1)| ≤ 7 ^ j * 7 * M ∧ |d (a + ↑j)| ≤ 7 ^ j * 7 * M
    refine ⟨?_, by linarith⟩
    --> ⊢ |d (a + ↑j + 1)| ≤ 7 ^ j * 7 * M
    rw [← abs_mul] at s
    --> s : |x (a + ↑j) * d (a + ↑j)| ≤ 2 * (7 ^ j * M)
    simp only [abs_le, lin] at q r s ⊢
    --> q : -(7 ^ j * M) ≤ d (a + ↑j - 1) ∧ d (a + ↑j - 1) ≤ 7 ^ j * M
    --> r : -M ≤ d (a + ↑j + 1) + 12 / 5 * x (a + ↑j) * d (a + ↑j) - 2 / 5 * d (a + ↑j - 1) ∧ d (a + ↑j + 1) + 12 / 5 * x (a + ↑j) * d (a + ↑j) - 2 / 5 * d (a + ↑j - 1) ≤ M
    --> s : -(2 * (7 ^ j * M)) ≤ x (a + ↑j) * d (a + ↑j) ∧ x (a + ↑j) * d (a + ↑j) ≤ 2 * (7 ^ j * M)
    --> ⊢ -(7 ^ j * 7 * M) ≤ d (a + ↑j + 1) ∧ d (a + ↑j + 1) ≤ 7 ^ j * 7 * M
    constructor <;> linarith [q.1, q.2, r.1, r.2, s.1, s.2]

theorem Step.est (h : Step K x w a b) (hx : ∀ i, |x i| ≤ 2) (hQ : 7 ^ K ≤ Q) (hd : ∀ i, a ≤ i → i < b → |lin x d i| ≤ G) :
    |off w d b| ≤ 2 / 5 * |off w d a| + Q * G ∧ 101 / 100 * |d a| ≤ |d b| + Q * (|off w d a| + G) ∧
      ∀ i, a - 1 ≤ i → i ≤ b → |d i| ≤ Q * (2 * |d a| + |off w d a| + G) := by
  have hs := h.slp_le
  --> hs : |slp w a| ≤ 2
  obtain ⟨⟨lt, le, w0, w1, w2⟩, ex⟩ := h
  --> ex : ∀ (i : ℤ), a ≤ i → i < b → res x i = 0 ∧ lin x w i = 0;  lt : a < b;  le : b ≤ a + ↑K
  --> w0 : w a ≠ 0;  w1 : |w (a - 1)| ≤ 2 * |w a|;  w2 : 101 / 100 * |w a| ≤ |w b|
  have hG := (abs_nonneg _).trans (hd a le_rfl lt)
  --> hG : 0 ≤ G
  have pa := abs_pos.2 w0
  --> pa : 0 < |w a|
  have pb : w b ≠ 0 := abs_pos.1 (by linarith)
  have q (j : ℕ) (hj : a + j ≤ b) : 7 ^ j ≤ Q := (pow_le_pow_right₀ (by norm_num) (by omega)).trans hQ
  have q0 : 0 ≤ Q := le_trans (by positivity) hQ
  have all {d : ℤ → ℝ} {M : ℝ} (h0 : |d a| ≤ M) (h1 : |d (a - 1)| ≤ M) (hd : ∀ i, a ≤ i → i < b → |lin x d i| ≤ M)
      (i : ℤ) (lo : a - 1 ≤ i) (hi : i ≤ b) : |d i| ≤ Q * M := by
    have hM := (abs_nonneg _).trans h0
    --> hM : 0 ≤ M
    refine le_trans ?_ (mul_le_mul_of_nonneg_right (q (i - a).toNat (by omega)) hM)
    --> ⊢ |d i| ≤ 7 ^ (i - a).toNat * M
    have := crude hx h0 h1 hd (i - a).toNat (by omega)
    --> this : |d (a + ↑(i - a).toNat)| ≤ 7 ^ (i - a).toNat * M ∧ |d (a + ↑(i - a).toNat - 1)| ≤ 7 ^ (i - a).toNat * M
    rcases (by omega : a + (i - a).toNat = i ∨ a + (i - a).toNat - 1 = i) with e | e <;> rw [e] at this
    --> this : |d i| ≤ 7 ^ (i - a).toNat * M ∧ |d (i - 1)| ≤ 7 ^ (i - a).toNat * M
    --> e : a + ↑(i - a).toNat = i
    exacts [this.1, this.2]
  have o0 := abs_nonneg (off w d a)
  --> o0 : 0 ≤ |off w d a|
  have d0 := abs_nonneg (d a)
  --> d0 : 0 ≤ |d a|
  refine ⟨?_, ?_, all (by linarith) ?_ fun i p q => by linarith [hd i p q]⟩
  --> ⊢ |off w d b| ≤ 2 / 5 * |off w d a| + Q * G
  · let W (i : ℤ) := w i * d (i - 1) - w (i - 1) * d i
    have st (j : ℕ) (hj : a + j < b) (ih : |W (a + j)| ≤ |W a| + 7 ^ j * |w a| * G) :
        |W (a + j + 1)| ≤ 2 / 5 * |W a| + 7 ^ (j + 1) * |w a| * G := by
      have e : W (a + j + 1) = -(2 / 5 * W (a + j) + w (a + j) * lin x d (a + j)) := by
        have := (ex (a + j) (by omega) hj).2
        --> this : lin x w (a + ↑j) = 0
        simp only [W, lin, add_sub_cancel_right] at this ⊢
        --> this : w (a + ↑j + 1) + 12 / 5 * x (a + ↑j) * w (a + ↑j) - 2 / 5 * w (a + ↑j - 1) = 0
        --> ⊢ w (a + ↑j + 1) * d (a + ↑j) - w (a + ↑j) * d (a + ↑j + 1) = -(2 / 5 * (w (a + ↑j) * d (a + ↑j - 1) - w (a + ↑j - 1) * d (a + ↑j)) + w (a + ↑j) * (d (a + ↑j + 1) + 12 / 5 * x (a + ↑j) * d (a + ↑j) - 2 / 5 * d (a + ↑j - 1)))
        linear_combination d (a + j) * this
      have := mul_le_mul (crude hx (by linarith) w1 (fun i p q => by simp [ex i p q]) j hj.le).1
        (hd _ (by omega) hj) (abs_nonneg _) (by positivity)
      --> this : |w (a + ↑j)| * |lin x d (a + ↑j)| ≤ 7 ^ j * (2 * |w a|) * G
      rw [e, abs_neg, pow_succ]
      --> ⊢ |2 / 5 * W (a + ↑j) + w (a + ↑j) * lin x d (a + ↑j)| ≤ 2 / 5 * |W a| + 7 ^ j * 7 * |w a| * G
      refine (abs_add_le _ _).trans ?_
      --> ⊢ |2 / 5 * W (a + ↑j)| + |w (a + ↑j) * lin x d (a + ↑j)| ≤ 2 / 5 * |W a| + 7 ^ j * 7 * |w a| * G
      rw [abs_mul, abs_mul, abs_of_pos (by norm_num : (0 : ℝ) < 2 / 5)]
      --> ⊢ 2 / 5 * |W (a + ↑j)| + |w (a + ↑j)| * |lin x d (a + ↑j)| ≤ 2 / 5 * |W a| + 7 ^ j * 7 * |w a| * G
      linarith [(by positivity : 0 ≤ 7 ^ j * |w a| * G)]
    have weak (j : ℕ) (hj : a + j < b) : |W (a + j)| ≤ |W a| + 7 ^ j * |w a| * G := by
      induction j with
      --> hj : a + ↑0 < b  ⊢ |W (a + ↑0)| ≤ |W a| + 7 ^ 0 * |w a| * G
      | zero => simp; /-> ⊢ 0 ≤ |w a| * G -/ positivity
      | succ j ih =>
        --> ih : a + ↑j < b → |W (a + ↑j)| ≤ |W a| + 7 ^ j * |w a| * G;  hj : a + ↑(j + 1) < b
        --> ⊢ |W (a + ↑(j + 1))| ≤ |W a| + 7 ^ (j + 1) * |w a| * G
        rw [Nat.cast_succ, ← add_assoc]
        --> ⊢ |W (a + ↑j + 1)| ≤ |W a| + 7 ^ (j + 1) * |w a| * G
        linarith [st j (by omega) (ih (by omega)), abs_nonneg (W a)]
    obtain ⟨j, hj⟩ : ∃ j : ℕ, a + j + 1 = b := ⟨(b - a - 1).toNat, by omega⟩
    have e {i : ℤ} (hi : w i ≠ 0) : |W i| = |w i| * |off w d i| := by
      rw [← abs_mul, off, slp]; congr 1; field_simp; /-> ⊢ W i = w i * d (i - 1) - w (i - 1) * d i -/ rfl
    have := st j (by omega) (weak j (by omega))
    --> this : |W (a + ↑j + 1)| ≤ 2 / 5 * |W a| + 7 ^ (j + 1) * |w a| * G
    rw [hj, e w0, e pb] at this
    --> this : |w b| * |off w d b| ≤ 2 / 5 * (|w a| * |off w d a|) + 7 ^ (j + 1) * |w a| * G
    refine le_of_mul_le_mul_left ?_ pa
    --> ⊢ |w a| * |off w d b| ≤ |w a| * (2 / 5 * |off w d a| + Q * G)
    linarith [mul_le_mul_of_nonneg_right (by linarith : |w a| ≤ |w b|) (abs_nonneg (off w d b)),
      mul_le_mul_of_nonneg_right (q (j + 1) (by omega)) (mul_nonneg pa.le hG)]
  --> ⊢ 101 / 100 * |d a| ≤ |d b| + Q * (|off w d a| + G)
  · have h1 := all (d := fun i => d i - w i / w a * d a) (M := |off w d a| + G) (by simp [w0]; /-> ⊢ 0 ≤ |off w d a| + G -/ positivity)
      (le_add_of_nonneg_right hG) (fun i p q => by
        --> i : ℤ;  p : a ≤ i;  q : i < b  ⊢ |lin x (fun i => d i - w i / w a * d a) i| ≤ |off w d a| + G
        have : lin x (fun i => d i - w i / w a * d a) i = lin x d i - lin x w i / w a * d a := by simp only [lin]; /-> ⊢ d (i + 1) - w (i + 1) / w a * d a + 12 / 5 * x i * (d i - w i / w a * d a) - 2 / 5 * (d (i - 1) - w (i - 1) / w a * d a) = d (i + 1) + 12 / 5 * x i * d i - 2 / 5 * d (i - 1) - (w (i + 1) + 12 / 5 * x i * w i - 2 / 5 * w (i - 1)) / w a * d a -/ ring
        rw [this, (ex i p q).2, zero_div, zero_mul, sub_zero]
        --> ⊢ |lin x d i| ≤ |off w d a| + G
        linarith [hd i p q]) b (by omega) le_rfl
    --> h1 : |d b - w b / w a * d a| ≤ Q * (|off w d a| + G)
    have h2 := abs_sub_abs_le_abs_sub (w b / w a * d a) (d b)
    --> h2 : |w b / w a * d a| - |d b| ≤ |w b / w a * d a - d b|
    rw [abs_sub_comm, abs_mul, abs_div] at h2
    --> h2 : |w b| / |w a| * |d a| - |d b| ≤ |d b - w b / w a * d a|
    linarith [mul_le_mul_of_nonneg_right ((le_div_iff₀ pa).2 w2) d0]
  --> ⊢ |d (a - 1)| ≤ 2 * |d a| + |off w d a| + G
  · have := abs_sub_abs_le_abs_sub (d (a - 1)) (slp w a * d a)
    --> this : |d (a - 1)| - |slp w a * d a| ≤ |d (a - 1) - slp w a * d a|
    rw [← off, abs_mul] at this
    --> this : |d (a - 1)| - |slp w a| * |d a| ≤ |off w d a|
    linarith [mul_le_mul_of_nonneg_right hs d0]

theorem chain_est (h : ReflTransGen (Step K x w) a b) (hx : ∀ i, |x i| ≤ 2) (hQ : 7 ^ K ≤ Q)
    (hd : ∀ i, a ≤ i → i < b → |lin x d i| ≤ G) {H : ℝ} (h1 : |off w d a| ≤ H) (h2 : 2 * Q * G ≤ H) (h3 : G ≤ H) :
    |off w d b| ≤ H ∧ |d a| ≤ |d b| + 200 * Q * H ∧ ∀ i, a < i → i ≤ b → |d i| ≤ Q * (2 * |d b| + 400 * Q * H + 2 * H) := by
  have q0 : 0 ≤ Q := le_trans (by positivity) hQ
  have h0 := (abs_nonneg _).trans h1
  --> h0 : 0 ≤ H
  induction h using ReflTransGen.head_induction_on with
  --> hd : ∀ (i : ℤ), b ≤ i → i < b → |lin x d i| ≤ G;  h1 : |off w d b| ≤ H
  --> ⊢ |off w d b| ≤ H ∧ |d b| ≤ |d b| + 200 * Q * H ∧ ∀ (i : ℤ), b < i → …
  | refl => exact ⟨h1, le_add_of_nonneg_right (by positivity), fun i p q => by omega⟩
  | @head a t s r ih =>
    --> t : ℤ;  s : Step K x w a t;  r : ReflTransGen (Step K x w) t b
    --> ih : (∀ (i : ℤ), t ≤ i → i < b → |lin x d i| ≤ G) → |off w d t| ≤ H → |off w d b| ≤ H ∧ |d t| ≤ |d b| + 200 * Q * H ∧ ∀ (i : ℤ), t < i → i ≤ b → |d i| ≤ Q * (2 * |d b| + 400 * Q * H + 2 * H)
    have lt := s.1.1
    --> lt : a < t
    have le := chain_le r
    --> le : t ≤ b
    obtain ⟨e1, e2, e3⟩ := s.est hx hQ fun i p q => hd i p (by omega)
    --> e1 : |off w d t| ≤ 2 / 5 * |off w d a| + Q * G
    --> e2 : 101 / 100 * |d a| ≤ |d t| + Q * (|off w d a| + G)
    --> e3 : ∀ (i : ℤ), a - 1 ≤ i → i ≤ t → |d i| ≤ Q * (2 * |d a| + |off w d a| + G)
    obtain ⟨f1, f2, f3⟩ := ih (fun i p q => hd i (by omega) q) (by linarith)
    --> f1 : |off w d b| ≤ H;  f2 : |d t| ≤ |d b| + 200 * Q * H
    --> f3 : ∀ (i : ℤ), t < i → i ≤ b → |d i| ≤ Q * (2 * |d b| + 400 * Q * H + 2 * H)
    have : |d a| ≤ |d b| + 200 * Q * H := by
      linarith [mul_le_mul_of_nonneg_left (add_le_add h1 h3) q0, abs_nonneg (d b)]
    refine ⟨f1, this, fun i p q => (lt_or_ge t i).elim (f3 i · q) fun hi => ?_⟩
    --> i : ℤ;  p : a < i;  q : i ≤ b;  hi : i ≤ t
    exact (e3 i (by omega) hi).trans (mul_le_mul_of_nonneg_left (by linarith) q0)

/-- The periodic linear problem along a loop has a bounded inverse. -/
theorem loop_est (h : ReflTransGen (Step K x w) a b) (lt : a < b) (hx : ∀ i, |x i| ≤ 2) (hQ : 7 ^ K ≤ Q)
    (hs : 27000 * Q * |slp w b - slp w a| ≤ 1) (hd : ∀ i, a ≤ i → i < b → |lin x d i| ≤ G)
    (b0 : |d b - d a| ≤ G) (b1 : |d (b - 1) - d (a - 1)| ≤ G) (i : ℤ) (lo : a - 1 ≤ i) (hi : i ≤ b) :
    |d i| ≤ Q * (10 ^ 6 * Q ^ 2 * G) := by
  have q1 : 1 ≤ Q := (one_le_pow₀ (by norm_num)).trans hQ
  have q0 : 0 ≤ Q := by linarith
  have hG := (abs_nonneg _).trans b0
  --> hG : 0 ≤ G
  have o0 := abs_nonneg (off w d a)
  --> o0 : 0 ≤ |off w d a|
  have g1 := le_mul_of_one_le_left hG q1
  --> g1 : G ≤ Q * G
  have g2 := mul_le_mul_of_nonneg_left g1 q0
  --> g2 : Q * G ≤ Q * (Q * G)
  have g3 := le_mul_of_one_le_left o0 q1
  --> g3 : |off w d a| ≤ Q * |off w d a|
  obtain ⟨t, s, r⟩ := h.cases_head.resolve_left lt.ne
  --> t : ℤ;  s : Step K x w a t;  r : ReflTransGen (Step K x w) t b
  have lt := s.1.1
  --> lt : a < t
  have le := chain_le r
  --> le : t ≤ b
  obtain ⟨e1, e2, e3⟩ := s.est hx hQ fun i p q => hd i p (by omega)
  --> e1 : |off w d t| ≤ 2 / 5 * |off w d a| + Q * G
  --> e2 : 101 / 100 * |d a| ≤ |d t| + Q * (|off w d a| + G)
  --> e3 : ∀ (i : ℤ), a - 1 ≤ i → i ≤ t → |d i| ≤ Q * (2 * |d a| + |off w d a| + G)
  obtain ⟨f1, f2, f3⟩ := chain_est (H := 2 / 5 * |off w d a| + 2 * Q * G) r hx hQ (fun i p q => hd i (by omega) q)
    (by linarith) (by linarith) (by linarith)
  --> f1 : |off w d b| ≤ 2 / 5 * |off w d a| + 2 * Q * G
  --> f2 : |d t| ≤ |d b| + 200 * Q * (2 / 5 * |off w d a| + 2 * Q * G)
  --> f3 : ∀ (i : ℤ), t < i → i ≤ b → |d i| ≤ Q * (2 * |d b| + 400 * Q * (2 / 5 * |off w d a| + 2 * Q * G) + 2 * (2 / 5 * |off w d a| + 2 * Q * G))
  have c1 : |off w d a| ≤ |off w d b| + G + 2 * G + |slp w b - slp w a| * |d b| := by
    rw [show off w d a = off w d b - (d (b - 1) - d (a - 1)) + slp w a * (d b - d a) + (slp w b - slp w a) * d b by
      simp only [off]; /-> ⊢ d (a - 1) - slp w a * d a = d (b - 1) - slp w b * d b - (d (b - 1) - d (a - 1)) + slp w a * (d b - d a) + (slp w b - slp w a) * d b -/ ring]
    --> ⊢ |off w d b - (d (b - 1) - d (a - 1)) + slp w a * (d b - d a) + (slp w b - slp w a) * d b| ≤ …
    grw [abs_add_le, abs_add_le, abs_sub, abs_mul, abs_mul, b0, b1, s.slp_le]
  have c2 := mul_le_mul_of_nonneg_left (add_le_add c1 f1) q0
  --> c2 : Q * (|off w d a| + |off w d b|) ≤ Q * (|off w d b| + G + 2 * G + |slp w b - slp w a| * |d b| + (2 / 5 * |off w d a| + 2 * Q * G))
  have c3 := mul_le_mul_of_nonneg_right hs (abs_nonneg (d b))
  --> c3 : 27000 * Q * |slp w b - slp w a| * |d b| ≤ 1 * |d b|
  obtain ⟨c4, c5⟩ := abs_le.1 ((abs_abs_sub_abs_le _ _).trans b0)
  --> c4 : -G ≤ |d b| - |d a|;  c5 : |d b| - |d a| ≤ G
  rcases lt_or_ge t i with p | p
  --> p : t < i
  · exact (f3 i p hi).trans (mul_le_mul_of_nonneg_left (by linarith) q0)
  --> p : i ≤ t
  · exact (e3 i lo p).trans (mul_le_mul_of_nonneg_left (by linarith) q0)

theorem newton {E : Type*} [NormedAddCommGroup E] [NormedSpace ℝ E] [FiniteDimensional ℝ E] (A : E →ₗ[ℝ] E) (f : E → E)
    {δ : ℝ} (hδ : 0 < δ) (hA : ∀ d, ‖d‖ ≤ (6 * δ)⁻¹ * ‖A d‖)
    (hf : ∀ d, ‖d‖ ≤ δ → ∀ d', ‖d'‖ ≤ δ → ‖f d - f d' - A (d - d')‖ ≤ 3 * δ * ‖d - d'‖) (h0 : ‖f 0‖ ≤ δ ^ 2) :
    ∃ d, ‖d‖ ≤ δ ∧ f d = 0 := by
  have inj : Function.Injective A := (injective_iff_map_eq_zero A).2 fun d h => by simpa [h] using hA d
  choose g hg using LinearMap.injective_iff_surjective.1 inj
  --> g : E → E;  hg : ∀ (b : E), A (g b) = b
  have ap : ApproximatesLinearOn f A.toContinuousLinearMap (Metric.closedBall 0 δ) ⟨3 * δ, by positivity⟩ :=
    fun d hd d' hd' => hf d (by simpa using hd) d' (by simpa using hd')
  obtain ⟨d, hd, e⟩ := ap.surjOn_closedBall_of_nonlinearRightInverse
    ⟨g, ⟨(6 * δ)⁻¹, by positivity⟩, fun y => (hA _).trans_eq (by rw [hg]; rfl), hg⟩ hδ.le subset_rfl (a := 0) (by
      --> ⊢ 0 ∈ Metric.closedBall (f 0) (((↑{ toFun := g, nnnorm := ⟨(6 * δ)⁻¹, ⋯⟩, bound' := ⋯, right_inv' := hg }.nnnorm)⁻¹ - ↑⟨3 * δ, ⋯⟩) * δ)
      rw [Metric.mem_closedBall, dist_zero_left]
      --> ⊢ ‖f 0‖ ≤ … * δ
      refine h0.trans (show δ ^ 2 ≤ ((6 * δ)⁻¹⁻¹ - 3 * δ) * δ from ?_)
      --> ⊢ δ ^ 2 ≤ ((6 * δ)⁻¹⁻¹ - 3 * δ) * δ
      rw [inv_inv]
      --> ⊢ δ ^ 2 ≤ (6 * δ - 3 * δ) * δ
      linarith [sq_nonneg δ])
  --> d : E;  hd : d ∈ Metric.closedBall 0 δ;  e : f d = 0
  exact ⟨d, by simpa using hd, e⟩

theorem loop_close (h : ReflTransGen (Step K x w) a b) (lt : a < b) (hx : ∀ i, |x i| ≤ 2) (hQ : 7 ^ K ≤ Q) {δ : ℝ} (hδ : 0 < δ)
    (small : 10 ^ 6 * Q ^ 3 * (6 * δ) ≤ 1) (hs : 27000 * Q * |slp w b - slp w a| ≤ 1)
    (b0 : |x b - x a| ≤ δ ^ 2) (b1 : |x (b - 1) - x (a - 1)| ≤ δ ^ 2) :
    ∃ y : ℤ → ℝ, (∀ i, |x i - y i| ≤ δ) ∧ (∀ i, a ≤ i → i < b → res y i = 0) ∧ y b = y a ∧ y (b - 1) = y (a - 1) := by
  have ex (i : ℤ) (p : a ≤ i) (q : i < b) : res x i = 0 := by
    clear * - h p q
    induction h with
    --> q : i < a
    | refl => omega
    --> t : ℤ;  a✝ : ReflTransGen (Step K x w) a t;  s : Step K x w t c✝;  ih : i < t → res x i = 0
    --> q : i < c✝
    | @tail t _ _ s ih => exact (lt_or_ge i t).elim ih fun p => (s.2 i p q).1
  obtain ⟨X, X1, X2⟩ : ∃ X : (Icc (a - 1) b → ℝ) →ₗ[ℝ] ℤ → ℝ, (∀ d i, |X d i| ≤ ‖d‖) ∧ ∀ (d : Icc (a - 1) b → ℝ) (i : Icc (a - 1) b), d i = X d i := by
    refine ⟨LinearMap.funLeft ℝ ℝ fun i => ⟨max (a - 1) (min i b), mem_Icc.2 (by omega)⟩, fun d i => norm_le_pi_norm d _,
      fun d i => congrArg d (Subtype.ext ?_)⟩
    --> d : ↥(Icc (a - 1) b) → ℝ;  i : ↥(Icc (a - 1) b)  ⊢ ↑i = ↑((fun i => ⟨max (a - 1) (min i b), ⋯⟩) ↑i)
    have := mem_Icc.1 i.2
    --> this : a - 1 ≤ ↑i ∧ ↑i ≤ b
    dsimp only
    --> ⊢ ↑i = max (a - 1) (min (↑i) b)
    omega
  let R (F : (ℤ → ℝ) → ℤ → ℝ) (y : ℤ → ℝ) (i : Icc (a - 1) b) : ℝ :=
    if a < i then F y (i - 1) else if a = i then y b - y a else y (b - 1) - y (a - 1)
  have hR {F y G} (h : ‖R F y‖ ≤ G) : (∀ i, a ≤ i → i < b → |F y i| ≤ G) ∧ |y b - y a| ≤ G ∧ |y (b - 1) - y (a - 1)| ≤ G := by
    have (i : ℤ) (hi : a - 1 ≤ i ∧ i ≤ b) := (norm_le_pi_norm (R F y) ⟨i, mem_Icc.2 hi⟩).trans h
    --> this : ∀ (i : ℤ) (hi : a - 1 ≤ i ∧ i ≤ b), ‖R F y ⟨i, ⋯⟩‖ ≤ G
    refine ⟨fun i p q => ?_, ?_, ?_⟩
    --> i : ℤ;  p : a ≤ i;  q : i < b  ⊢ |F y i| ≤ G
    · simpa [R, show a < i + 1 by omega] using this (i + 1) (by omega)
    --> ⊢ |y b - y a| ≤ G
    · simpa [R] using this a (by omega)
    --> ⊢ |y (b - 1) - y (a - 1)| ≤ G
    · simpa [R, show a ≠ a - 1 by omega, show ¬a < a - 1 by omega] using this (a - 1) (by omega)
  have li : IsLinearMap ℝ (R (lin x)) := by
    constructor <;> intro _ _ <;> ext i <;> simp only [R, lin, Pi.add_apply, Pi.smul_apply, smul_eq_mul] <;> split_ifs <;> ring
  obtain ⟨d, hd, e⟩ := newton (li.mk' ∘ₗ X) (fun d => R res (x + X d)) hδ (fun d => by
      --> d : ↥(Icc (a - 1) b) → ℝ  ⊢ ‖d‖ ≤ (6 * δ)⁻¹ * ‖(IsLinearMap.mk' (R (lin x)) li ∘ₗ X) d‖
      refine (pi_norm_le_iff_of_nonneg (by positivity)).2 fun i => ?_
      --> i : ↥(Icc (a - 1) b)  ⊢ ‖d i‖ ≤ (6 * δ)⁻¹ * ‖(IsLinearMap.mk' (R (lin x)) li ∘ₗ X) d‖
      obtain ⟨p, q, r⟩ := hR (le_refl ‖R (lin x) (X d)‖)
      --> p : ∀ (i : ℤ), a ≤ i → i < b → |lin x (X d) i| ≤ ‖R (lin x) (X d)‖
      --> q : |X d b - X d a| ≤ ‖R (lin x) (X d)‖;  r : |X d (b - 1) - X d (a - 1)| ≤ ‖R (lin x) (X d)‖
      rw [X2 d i]
      --> ⊢ ‖X d ↑i‖ ≤ (6 * δ)⁻¹ * ‖(IsLinearMap.mk' (R (lin x)) li ∘ₗ X) d‖
      refine (loop_est h lt hx hQ hs p q r i (mem_Icc.1 i.2).1 (mem_Icc.1 i.2).2).trans ?_
      --> ⊢ Q * (10 ^ 6 * Q ^ 2 * ‖R (lin x) (X d)‖) ≤ (6 * δ)⁻¹ * ‖(IsLinearMap.mk' (R (lin x)) li ∘ₗ X) d‖
      rw [le_inv_mul_iff₀ (by positivity)]
      --> ⊢ 6 * δ * (Q * (10 ^ 6 * Q ^ 2 * ‖R (lin x) (X d)‖)) ≤ ‖(IsLinearMap.mk' (R (lin x)) li ∘ₗ X) d‖
      change _ ≤ ‖R (lin x) (X d)‖
      --> ⊢ 6 * δ * (Q * (10 ^ 6 * Q ^ 2 * ‖R (lin x) (X d)‖)) ≤ ‖R (lin x) (X d)‖
      linarith [mul_le_of_le_one_left (norm_nonneg (R (lin x) (X d))) small])
    (fun d hd d' hd' => by
      --> d : ↥(Icc (a - 1) b) → ℝ;  hd : ‖d‖ ≤ δ;  d' : ↥(Icc (a - 1) b) → ℝ;  hd' : ‖d'‖ ≤ δ
      --> ⊢ ‖R res (x + X d) - R res (x + X d') - (IsLinearMap.mk' (R (lin x)) li ∘ₗ X) (d - d')‖ ≤ 3 * δ * ‖d - d'‖
      have p : 0 ≤ 3 * δ * ‖d - d'‖ := by positivity
      refine (pi_norm_le_iff_of_nonneg p).2 fun i => ?_
      --> i : ↥(Icc (a - 1) b)
      --> ⊢ ‖(R res (x + X d) - R res (x + X d') - (IsLinearMap.mk' (R (lin x)) li ∘ₗ X) (d - d')) i‖ ≤ 3 * δ * ‖d - d'‖
      have : (R res (x + X d) - R res (x + X d') - R (lin x) (X (d - d'))) i =
          if a < i then 6 / 5 * (X d (i - 1) + X d' (i - 1)) * X (d - d') (i - 1) else 0 := by
        simp only [R, lin, res, Pi.add_apply, Pi.sub_apply, map_sub]
        split_ifs <;> ring
      refine (congrArg abs this).trans_le ?_
      --> ⊢ |if a < ↑i then 6 / 5 * (X d (↑i - 1) + X d' (↑i - 1)) * X (d - d') (↑i - 1) else 0| ≤ 3 * δ * ‖d - d'‖
      split_ifs
      --> h✝ : a < ↑i  ⊢ |6 / 5 * (X d (↑i - 1) + X d' (↑i - 1)) * X (d - d') (↑i - 1)| ≤ 3 * δ * ‖d - d'‖
      · grw [abs_mul, abs_mul, abs_add_le, X1, X1, X1, hd, hd', abs_of_pos (by norm_num)]
        --> ⊢ 6 / 5 * (δ + δ) * ‖d - d'‖ ≤ 3 * δ * ‖d - d'‖
        linarith
      --> h✝ : ¬a < ↑i  ⊢ |0| ≤ 3 * δ * ‖d - d'‖
      · rwa [abs_zero])
    (by
      --> ⊢ ‖R res (x + X 0)‖ ≤ δ ^ 2
      refine (pi_norm_le_iff_of_nonneg (by positivity)).2 fun i => ?_
      --> i : ↥(Icc (a - 1) b)  ⊢ ‖R res (x + X 0) i‖ ≤ δ ^ 2
      have := mem_Icc.1 i.2
      --> this : a - 1 ≤ ↑i ∧ ↑i ≤ b
      simp only [R, map_zero, add_zero]
      --> ⊢ ‖if a < ↑i then res x (↑i - 1) else if a = ↑i then x b - x a else x (b - 1) - x (a - 1)‖ ≤ δ ^ 2
      split_ifs
      --> h✝ : a < ↑i  ⊢ ‖res x (↑i - 1)‖ ≤ δ ^ 2
      exacts [by rw [ex _ (by omega) (by omega), norm_zero]; positivity, b0, b1])
  --> d : ↥(Icc (a - 1) b) → ℝ;  hd : ‖d‖ ≤ δ;  e : R res (x + X d) = 0
  have := hR (norm_le_zero_iff.2 e)
  --> this : (∀ (i : ℤ), a ≤ i → i < b → |res (x + X d) i| ≤ 0) ∧ |(x + X d) b - (x + X d) a| ≤ 0 ∧ |(x + X d) (b - 1) - (x + X d) (a - 1)| ≤ 0
  simp only [abs_nonpos_iff, sub_eq_zero] at this
  --> this : (∀ (i : ℤ), a ≤ i → i < b → res (x + X d) i = 0) ∧ (x + X d) b = (x + X d) a ∧ (x + X d) (b - 1) = (x + X d) (a - 1)
  exact ⟨_, fun i => by simpa using (X1 d i).trans hd, this⟩

end
end Hen.Close
end

section -- H.SymLower
/-! The lower bound from an abstract system of nested, separated, hyperbolic laps.  Owner: helper5.

A hyperbolic segment is a concatenation of boundedly many loops and short pieces, and each loop is near a periodic orbit. -/

namespace Hen
open Finset Relation Filter

namespace Close
variable {δ μ : ℝ} {P P' : (ℤ → ℝ) → ℤ → ℤ → Prop}

/-- The segments `x` on `[a, b)` with `P x a b` are covered by a polynomial times `μ ^ (b - a)` balls of radius `δ`. -/
def Few (δ μ : ℝ) (P : (ℤ → ℝ) → ℤ → ℤ → Prop) : Prop := (∀ x a b, P x a b → a ≤ b) ∧
  ∃ k : ℕ, ∀ (a : ℤ) (n : ℕ), ∃ F : Finset (ℤ → ℝ), #F ≤ (n + 2) ^ k * μ ^ n ∧
    ∀ x : ℤ → ℝ, (∀ i, |x i| ≤ 2) → P x a (a + n) → ∃ y ∈ F, ∀ i, a ≤ i → i < a + n → |x i - y i| ≤ δ

theorem Few.mono (h : Few δ μ P) (le : ∀ x a b, P' x a b → P x a b) : Few δ μ P' :=
  ⟨fun x a b p => h.1 x a b (le x a b p), h.2.imp fun _ h a n => (h a n).imp fun _ h =>
    ⟨h.1, fun x hx p => h.2 x hx (le _ _ _ p)⟩⟩

theorem Few.comp (h : Few δ μ P) (hμ : 1 ≤ μ) (h' : Few δ μ P') : Few δ μ fun x a b => ∃ t, P x a t ∧ P' x t b := by
  classical
  obtain ⟨le, k, h⟩ := h
  --> le : ∀ (x : ℤ → ℝ) (a b : ℤ), P x a b → a ≤ b;  k : ℕ
  --> h : ∀ (a : ℤ) (n : ℕ), ∃ F, ↑(#F) ≤ (↑n + 2) ^ k * μ ^ n ∧ ∀ (x : ℤ → ℝ), (∀ (i : ℤ), |x i| ≤ 2) → P x a (a + ↑n) → ∃ y ∈ F, ∀ (i : ℤ), a ≤ i → i < a + ↑n → |x i - y i| ≤ δ
  obtain ⟨le', k', h'⟩ := h'
  --> le' : ∀ (x : ℤ → ℝ) (a b : ℤ), P' x a b → a ≤ b;  k' : ℕ
  --> h' : ∀ (a : ℤ) (n : ℕ), ∃ F, ↑(#F) ≤ (↑n + 2) ^ k' * μ ^ n ∧ ∀ (x : ℤ → ℝ), (∀ (i : ℤ), |x i| ≤ 2) → P' x a (a + ↑n) → ∃ y ∈ F, ∀ (i : ℤ), a ≤ i → i < a + ↑n → |x i - y i| ≤ δ
  choose F c h using h
  --> F : ℤ → ℕ → Finset (ℤ → ℝ);  c : ∀ (a : ℤ) (n : ℕ), ↑(#(F a n)) ≤ (↑n + 2) ^ k * μ ^ n
  --> h : ∀ (a : ℤ) (n : ℕ) (x : ℤ → ℝ), (∀ (i : ℤ), |x i| ≤ 2) → P x a (a + ↑n) → ∃ y ∈ F a n, …
  choose F' c' h' using h'
  --> F' : ℤ → ℕ → Finset (ℤ → ℝ);  c' : ∀ (a : ℤ) (n : ℕ), ↑(#(F' a n)) ≤ (↑n + 2) ^ k' * μ ^ n
  --> h' : ∀ (a : ℤ) (n : ℕ) (x : ℤ → ℝ), (∀ (i : ℤ), |x i| ≤ 2) → P' x a (a + ↑n) → ∃ y ∈ F' a n, …
  refine ⟨fun x a b ⟨t, p, q⟩ => (le _ _ _ p).trans (le' _ _ _ q), k + k' + 1, fun a n =>
    ⟨(range (n + 1)).biUnion fun m => image₂ (fun y y' i => if i < a + m then y i else y' i) (F a m) (F' (a + m) (n - m)), ?_, ?_⟩⟩
  --> a : ℤ;  n : ℕ
  --> ⊢ ↑(#((range (n + 1)).biUnion fun m => image₂ (fun y y' i => if i < a + ↑m then y i else y' i) (F a m) (F' (a + ↑m) (n - m)))) ≤ (↑n + 2) ^ (k + k' + 1) * μ ^ n
  · grw [card_biUnion_le, Nat.cast_sum, sum_le_card_nsmul _ _ ((n + 2) ^ (k + k') * μ ^ n) fun m hm => ?_]
    --> ⊢ #(range (n + 1)) • ((↑n + 2) ^ (k + k') * μ ^ n) ≤ (↑n + 2) ^ (k + k' + 1) * μ ^ n
    · rw [card_range, nsmul_eq_mul, pow_succ', mul_assoc]
      --> ⊢ ↑(n + 1) * ((↑n + 2) ^ (k + k') * μ ^ n) ≤ (↑n + 2) * ((↑n + 2) ^ (k + k') * μ ^ n)
      gcongr
      --> ⊢ ↑(n + 1) ≤ ↑n + 2
      simp
    --> m : ℕ;  hm : m ∈ range (n + 1)
    --> ⊢ ↑(#(image₂ … (F a m) (F' (a + ↑m) (n - m)))) ≤ (↑n + 2) ^ (k + k') * μ ^ n
    · obtain ⟨j, rfl⟩ := Nat.exists_eq_add_of_le (mem_range_succ_iff.1 hm)
      --> j : ℕ;  hm : m ∈ range (m + j + 1)
      --> ⊢ ↑(#(image₂ … (F a m) (F' (a + ↑m) (m + j - m)))) ≤ (↑(m + j) + 2) ^ (k + k') * μ ^ (m + j)
      grw [card_image₂_le, Nat.cast_mul, c, c', Nat.add_sub_cancel_left, mul_mul_mul_comm, pow_add, pow_add]
      --> ⊢ (↑m + 2) ^ k * (↑j + 2) ^ k' * (μ ^ m * μ ^ j) ≤ (↑(m + j) + 2) ^ k * (↑(m + j) + 2) ^ k' * (μ ^ m * μ ^ j)
      gcongr <;> omega
  --> a : ℤ;  n : ℕ
  --> ⊢ ∀ (x : ℤ → ℝ), (∀ (i : ℤ), |x i| ≤ 2) → (fun x a b => ∃ t, P x a t ∧ P' x t b) x a (a + ↑n) → ∃ y ∈ (range (n + 1)).biUnion fun m => image₂ (fun y y' i => if i < a + ↑m then y i else y' i) (F a m) (F' (a + ↑m) (n - m)), ∀ (i : ℤ), a ≤ i → i < a + ↑n → |x i - y i| ≤ δ
  · rintro x hx ⟨t, p, q⟩
    --> x : ℤ → ℝ;  hx : ∀ (i : ℤ), |x i| ≤ 2;  t : ℤ;  p : P x a t;  q : P' x t (a + ↑n)
    obtain ⟨m, rfl⟩ := Int.exists_add_of_le (le _ _ _ p)
    --> m : ℕ;  p : P x a (a + ↑m);  q : P' x (a + ↑m) (a + ↑n)
    have := le' _ _ _ q
    --> this : a + ↑m ≤ a + ↑n
    obtain ⟨y, hy, e⟩ := h a m x hx p
    --> y : ℤ → ℝ;  hy : y ∈ F a m;  e : ∀ (i : ℤ), a ≤ i → i < a + ↑m → |x i - y i| ≤ δ
    obtain ⟨y', hy', e'⟩ := h' (a + m) (n - m) x hx (by convert q using 1; /-> ⊢ a + ↑m + ↑(n - m) = a + ↑n -/ omega)
    --> y' : ℤ → ℝ;  hy' : y' ∈ F' (a + ↑m) (n - m)
    --> e' : ∀ (i : ℤ), a + ↑m ≤ i → i < a + ↑m + ↑(n - m) → |x i - y' i| ≤ δ
    refine ⟨_, mem_biUnion.2 ⟨m, mem_range.2 (by omega), mem_image₂_of_mem hy hy'⟩, fun i lo hi => ?_⟩
    --> i : ℤ;  lo : a ≤ i;  hi : i < a + ↑n  ⊢ |x i - if i < a + ↑m then y i else y' i| ≤ δ
    split_ifs with lt
    --> lt : i < a + ↑m  ⊢ |x i - y i| ≤ δ
    exacts [e i lo lt, e' i (by omega) (by omega)]

noncomputable def grid (δ : ℝ) : Finset ℤ := Icc ⌊-2 / δ⌋ ⌊2 / δ⌋

theorem mem_grid (hδ : 0 < δ) {u : ℝ} (h : |u| ≤ 2) : ⌊u / δ⌋ ∈ grid δ := by
  obtain ⟨p, q⟩ := abs_le.1 h
  --> p : -2 ≤ u;  q : u ≤ 2
  exact mem_Icc.2 ⟨by gcongr, by gcongr⟩

theorem near_of_floor (hδ : 0 < δ) {u v : ℝ} (h : ⌊u / δ⌋ = ⌊v / δ⌋) : |u - v| ≤ δ := by
  have := (Int.abs_sub_lt_one_of_floor_eq_floor h).le
  --> this : |u / δ - v / δ| ≤ 1
  rwa [← sub_div, abs_div, abs_of_pos hδ, div_le_one hδ] at this

theorem few_short (hδ : 0 < δ) (hμ : 1 ≤ μ) (K : ℕ) : Few δ μ fun _ a b => a ≤ b ∧ b ≤ a + K := by
  classical
  have one : Few δ μ fun _ a b => a ≤ b ∧ b ≤ a + 1 := by
    obtain ⟨k, hk⟩ := pow_unbounded_of_one_lt (#(grid δ) : ℝ) one_lt_two
    --> k : ℕ;  hk : ↑(#(grid δ)) < 2 ^ k
    refine ⟨fun _ _ _ h => h.1, k, fun a n => ⟨(grid δ).image fun (m : ℤ) _ => m * δ, ?_, fun x hx h =>
      ⟨_, mem_image_of_mem _ (mem_grid hδ (hx a)), fun i p q => near_of_floor hδ ?_⟩⟩⟩
    --> a : ℤ;  n : ℕ  ⊢ ↑(#(image (fun m x => ↑m * δ) (grid δ))) ≤ (↑n + 2) ^ k * μ ^ n
    · grw [card_image_le, hk, ← one_le_pow₀ hμ, mul_one]
      --> ⊢ 2 ^ k ≤ (↑n + 2) ^ k
      gcongr
      --> ⊢ 2 ≤ ↑n + 2
      simp
    --> a : ℤ;  n : ℕ;  x : ℤ → ℝ;  hx : ∀ (i : ℤ), |x i| ≤ 2
    --> h : (fun x a b => a ≤ b ∧ b ≤ a + 1) x a (a + ↑n);  i : ℤ;  p : a ≤ i;  q : i < a + ↑n
    --> ⊢ ⌊x i / δ⌋ = ⌊↑⌊x a / δ⌋ * δ / δ⌋
    · simp [hδ.ne', show i = a by omega]
  --> one : Few δ μ fun x a b => a ≤ b ∧ b ≤ a + 1
  induction K with
  --> ⊢ Few δ μ fun x a b => a ≤ b ∧ b ≤ a + ↑0
  | zero => exact one.mono fun _ a b h => by omega
  --> ih : Few δ μ fun x a b => a ≤ b ∧ b ≤ a + ↑K  ⊢ Few δ μ fun x a b => a ≤ b ∧ b ≤ a + ↑(K + 1)
  | succ K ih => exact (ih.comp hμ one).mono fun _ a b h => ⟨min b (a + K), by omega⟩

noncomputable def col (ε : ℝ) (x w : ℤ → ℝ) (t : ℤ) : ℤ × ℤ × ℤ := (⌊x t / ε⌋, ⌊x (t - 1) / ε⌋, ⌊slp w t / ε⌋)

theorem count_le (hμ : 1 ≤ μ) (hv : value < Real.log μ) : ∃ k : ℕ, ∀ n ≥ 1, (Problem.count n : ℝ) ≤ 2 ^ k * μ ^ n := by
  have two (n : ℕ) (hn : 1 ≤ n) : (Problem.count n : ℝ) ≤ 2 ^ n := mod_cast (count_le_two_pow hn).2
  obtain ⟨k, hk⟩ := eventually_atTop.1 (eventually_lt_of_limsup_lt hv (isBoundedUnder_of_eventually_le (a := Real.log 2)
    (eventually_atTop.2 ⟨1, fun n hn => by
      --> n : ℕ;  hn : 1 ≤ n  ⊢ Real.log ↑(Problem.count n) / ↑n ≤ Real.log 2
      rw [div_le_iff₀' (by positivity), ← Real.log_pow]
      --> ⊢ Real.log ↑(Problem.count n) ≤ Real.log (2 ^ n)
      rcases (Problem.count n).eq_zero_or_pos with h | h
      --> h : Problem.count n = 0
      · simp [h]; /-> ⊢ 0 ≤ ↑n * Real.log 2 -/ positivity
      --> h : Problem.count n > 0
      · exact Real.log_le_log (by positivity) (two n hn)⟩)))
  --> k : ℕ;  hk : ∀ (b : ℕ), k ≤ b → Real.log ↑(Problem.count b) / ↑b < Real.log μ
  refine ⟨k, fun n hn => ?_⟩
  --> n : ℕ;  hn : n ≥ 1
  rcases le_total n k with h | h
  --> h : n ≤ k
  · grw [two n hn, ← one_le_pow₀ hμ, mul_one]
    --> ⊢ 2 ^ n ≤ 2 ^ k
    exact pow_le_pow_right₀ one_le_two h
  --> h : k ≤ n
  · have := (hk n h).le
    --> this : Real.log ↑(Problem.count n) / ↑n ≤ Real.log μ
    rw [div_le_iff₀' (by positivity), ← Real.log_pow] at this
    --> this : Real.log ↑(Problem.count n) ≤ Real.log (μ ^ n)
    grw [Real.le_exp_of_log_le this, Real.exp_log (by positivity), ← one_le_pow₀ one_le_two, one_mul]

theorem few_loop (hμ : 1 ≤ μ) (hv : value < Real.log μ) (K : ℕ) (hδ : 0 < δ) (s1 : 10 ^ 6 * (7 ^ K) ^ 3 * (6 * δ) ≤ 1)
    (s2 : 27000 * 7 ^ K * δ ^ 2 ≤ 1) :
    Few δ μ fun x a b => ∃ w, ReflTransGen (Step K x w) a b ∧ col (δ ^ 2) x w b = col (δ ^ 2) x w a := by
  classical
  obtain ⟨k, hk⟩ := count_le hμ hv
  --> k : ℕ;  hk : ∀ n ≥ 1, ↑(Problem.count n) ≤ 2 ^ k * μ ^ n
  refine ⟨fun x a b ⟨w, h, _⟩ => chain_le h, k, fun a n => ?_⟩
  --> a : ℤ;  n : ℕ
  --> ⊢ ∃ F, ↑(#F) ≤ (↑n + 2) ^ k * μ ^ n ∧ ∀ (x : ℤ → ℝ), (∀ (i : ℤ), |x i| ≤ 2) → (fun x a b => …) x a (a + ↑n) → ∃ y ∈ F, ∀ (i : ℤ), a ≤ i → i < a + ↑n → |x i - y i| ≤ δ
  rcases n.eq_zero_or_pos with rfl | hn
  --> ⊢ ∃ F, ↑(#F) ≤ (↑0 + 2) ^ k * μ ^ 0 ∧ ∀ (x : ℤ → ℝ), (∀ (i : ℤ), |x i| ≤ 2) → … x a (a + ↑0) → ∃ y ∈ F, ∀ (i : ℤ), a ≤ i → i < a + ↑0 → |x i - y i| ≤ δ
  · exact ⟨{0}, by simp [one_le_pow₀], fun _ _ _ => ⟨0, mem_singleton_self _, fun i p q => by omega⟩⟩
  --> hn : n > 0
  have fin := (count_le_two_pow hn).1
  --> fin : {z | Problem.henon^[n] z = z}.Finite
  refine ⟨fin.toFinset.image fun z i => (Problem.henon^[(i - a).toNat] z).1, ?_, fun x hx ⟨w, h, e⟩ => ?_⟩
  --> ⊢ ↑(#(image (fun z i => (Problem.henon^[(i - a).toNat] z).1) fin.toFinset)) ≤ (↑n + 2) ^ k * μ ^ n
  · grw [card_image_le, ← Set.ncard_eq_toFinset_card _ fin, ← Problem.count, hk n hn]
    --> ⊢ 2 ^ k * μ ^ n ≤ (↑n + 2) ^ k * μ ^ n
    gcongr
    --> ⊢ 2 ≤ ↑n + 2
    simp
  --> x : ℤ → ℝ;  hx : ∀ (i : ℤ), |x i| ≤ 2
  --> x✝ : (fun x a b => ∃ w, ReflTransGen (Step K x w) a b ∧ col (δ ^ 2) x w b = col (δ ^ 2) x w a) x a (a + ↑n)
  --> w : ℤ → ℝ;  h : ReflTransGen (Step K x w) a (a + ↑n)
  --> e : col (δ ^ 2) x w (a + ↑n) = col (δ ^ 2) x w a
  --> ⊢ ∃ y ∈ image (fun z i => (Problem.henon^[(i - a).toNat] z).1) fin.toFinset, …
  simp only [col, Prod.mk.injEq] at e
  --> e : ⌊x (a + ↑n) / δ ^ 2⌋ = ⌊x a / δ ^ 2⌋ ∧ ⌊x (a + ↑n - 1) / δ ^ 2⌋ = ⌊x (a - 1) / δ ^ 2⌋ ∧ ⌊slp w (a + ↑n) / δ ^ 2⌋ = ⌊slp w a / δ ^ 2⌋
  have ε := pow_pos hδ 2
  --> ε : 0 < δ ^ 2
  obtain ⟨y, near, ex, b0, b1⟩ := loop_close h (by omega) hx le_rfl hδ s1 (by grw [near_of_floor ε e.2.2, s2])
    (near_of_floor ε e.1) (near_of_floor ε e.2.1)
  --> y : ℤ → ℝ;  near : ∀ (i : ℤ), |x i - y i| ≤ δ;  ex : ∀ (i : ℤ), a ≤ i → i < a + ↑n → res y i = 0
  --> b0 : y (a + ↑n) = y a;  b1 : y (a + ↑n - 1) = y (a - 1)
  have it (j : ℕ) (hj : j ≤ n) : Problem.henon^[j] (y a, y (a - 1)) = (y (a + j), y (a + j - 1)) := by
    induction j with
    --> hj : 0 ≤ n  ⊢ Problem.henon^[0] (y a, y (a - 1)) = (y (a + ↑0), y (a + ↑0 - 1))
    | zero => simp
    | succ j ih =>
      --> ih : j ≤ n → Problem.henon^[j] (y a, y (a - 1)) = (y (a + ↑j), y (a + ↑j - 1));  hj : j + 1 ≤ n
      --> ⊢ Problem.henon^[j + 1] (y a, y (a - 1)) = (y (a + ↑(j + 1)), y (a + ↑(j + 1) - 1))
      rw [Function.iterate_succ_apply', ih (by omega), Nat.cast_succ, ← add_assoc, add_sub_cancel_right,
        sub_eq_zero.1 (ex (a + j) (by omega) (by omega))]
      --> ⊢ Problem.henon (y (a + ↑j), y (a + ↑j - 1)) = (1 - 6 / 5 * y (a + ↑j) ^ 2 + 2 / 5 * y (a + ↑j - 1), y (a + ↑j))
      rfl
  refine ⟨_, mem_image_of_mem _ (fin.mem_toFinset.2 ((it n le_rfl).trans (by rw [b0, b1]))), fun i p q => ?_⟩
  --> i : ℤ;  p : a ≤ i;  q : i < a + ↑n  ⊢ |x i - (Problem.henon^[(i - a).toNat] (y a, y (a - 1))).1| ≤ δ
  rw [it _ (by omega), show a + (i - a).toNat = i by omega]
  --> ⊢ |x i - (y i, y (i - 1)).1| ≤ δ
  exact near i

theorem kleene {γ : Type} [DecidableEq γ] {r : ℤ → ℤ → Prop} {f : ℤ → γ} {c : γ} {C : Finset γ} {a b : ℤ}
    (h : ReflTransGen (fun s t => r s t ∧ f s ∈ insert c C) a b) :
    ReflTransGen (fun s t => r s t ∧ f s ∈ C) a b ∨ ∃ t1 t2 t3, ReflTransGen (fun s t => r s t ∧ f s ∈ C) a t1 ∧ f t1 = c ∧
      ReflTransGen r t1 t2 ∧ f t2 = c ∧ r t2 t3 ∧ ReflTransGen (fun s t => r s t ∧ f s ∈ C) t3 b ∧ ReflTransGen r t1 b := by
  induction h with
  --> ⊢ ReflTransGen (fun s t => r s t ∧ f s ∈ C) a a ∨ ∃ t1 t2 t3, … ∧ f t1 = c ∧ ReflTransGen r t1 t2 ∧ f t2 = c ∧ r t2 t3 ∧ ReflTransGen (fun s t => r s t ∧ f s ∈ C) t3 a ∧ ReflTransGen r t1 a
  | refl => exact .inl .refl
  | @tail t b _ s ih =>
    --> t : ℤ;  a✝ : ReflTransGen (fun s t => r s t ∧ f s ∈ insert c C) a t;  s : r t b ∧ f t ∈ insert c C
    --> ih : ReflTransGen (fun s t => r s t ∧ f s ∈ C) a t ∨ ∃ t1 t2 t3, ReflTransGen (fun s t => r s t ∧ f s ∈ C) a t1 ∧ f t1 = c ∧ ReflTransGen r t1 t2 ∧ f t2 = c ∧ r t2 t3 ∧ ReflTransGen (fun s t => r s t ∧ f s ∈ C) t3 t ∧ ReflTransGen r t1 t
    rcases mem_insert.1 s.2 with e | e <;> rcases ih with h | ⟨t1, t2, t3, h, e1, l, e2, s', h', l'⟩
    --> e : f t = c;  h : ReflTransGen (fun s t => r s t ∧ f s ∈ C) a t
    exacts [.inr ⟨t, t, b, h, e, .refl, e, s.1, .refl, .single s.1⟩, .inr ⟨t1, t, b, h, e1, l', e, s.1, .refl, l'.tail s.1⟩,
      .inl (h.tail ⟨s.1, e⟩), .inr ⟨t1, t2, t3, h, e1, l, e2, s', h'.tail ⟨s.1, e⟩, l'.tail s.1⟩]

theorem few_hypSeg (hμ : 1 ≤ μ) (hv : value < Real.log μ) (K : ℕ) {η : ℝ} (hη : 0 < η) :
    ∃ δ, δ + δ < η ∧ Few δ μ fun x a b => a = 0 ∧ 0 ≤ b ∧ HypSeg K b x := by
  have ev {f : ℝ → ℝ} {c : ℝ} (h : Continuous f) (h0 : f 0 < c) : ∀ᶠ δ in nhds 0, f δ < c := (h.tendsto 0).eventually_lt_const h0
  obtain ⟨δ, hδ, s0, s1, s2⟩ : ∃ δ > 0, δ + δ < η ∧ 10 ^ 6 * (7 ^ K) ^ 3 * (6 * δ) < 1 ∧ 27000 * 7 ^ K * δ ^ 2 < 1 := by
    refine Eventually.exists_gt (.and ?_ (.and ?_ ?_)) <;> exact ev (by fun_prop) (by simp [hη])
  have short := few_short hδ hμ K
  --> short : Few δ μ fun x a b => a ≤ b ∧ b ≤ a + ↑K
  have main (C : Finset (ℤ × ℤ × ℤ)) :
      Few δ μ fun x a b => ∃ w, ReflTransGen (fun s t => Step K x w s t ∧ col (δ ^ 2) x w s ∈ C) a b := by
    induction C using Finset.induction_on with
    | empty =>
      --> ⊢ Few δ μ fun x a b => ∃ w, ReflTransGen (fun s t => Step K x w s t ∧ col (δ ^ 2) x w s ∈ ∅) a b
      refine short.mono fun x a b ⟨w, h⟩ => ?_
      --> x : ℤ → ℝ;  a b : ℤ;  x✝ : ∃ w, ReflTransGen (fun s t => Step K x w s t ∧ col (δ ^ 2) x w s ∈ ∅) a b
      --> w : ℤ → ℝ;  h : ReflTransGen (fun s t => Step K x w s t ∧ col (δ ^ 2) x w s ∈ ∅) a b
      --> ⊢ a ≤ b ∧ b ≤ a + ↑K
      have : b = a := by simpa using h.cases_tail
      omega
    | insert c C _ ih =>
      --> c : ℤ × ℤ × ℤ;  a✝ : c ∉ C
      --> ih : Few δ μ fun x a b => ∃ w, ReflTransGen (fun s t => Step K x w s t ∧ col (δ ^ 2) x w s ∈ C) a b
      --> ⊢ Few δ μ fun x a b => ∃ w, ReflTransGen (fun s t => Step K x w s t ∧ col (δ ^ 2) x w s ∈ insert c C) a b
      refine (ih.comp hμ ((few_loop hμ hv K hδ s1.le s2.le).comp hμ (short.comp hμ ih))).mono fun x a b ⟨w, h⟩ => ?_
      --> x : ℤ → ℝ;  a b : ℤ
      --> x✝ : ∃ w, ReflTransGen (fun s t => Step K x w s t ∧ col (δ ^ 2) x w s ∈ insert c C) a b;  w : ℤ → ℝ
      --> h : ReflTransGen (fun s t => Step K x w s t ∧ col (δ ^ 2) x w s ∈ insert c C) a b
      --> ⊢ ∃ t, (∃ w, ReflTransGen (fun s t => Step K x w s t ∧ col (δ ^ 2) x w s ∈ C) a t) ∧ ∃ t_1, (∃ w, ReflTransGen (Step K x w) t t_1 ∧ col (δ ^ 2) x w t_1 = col (δ ^ 2) x w t) ∧ ∃ t, (t_1 ≤ t ∧ t ≤ t_1 + ↑K) ∧ ∃ w, ReflTransGen (fun s t => Step K x w s t ∧ col (δ ^ 2) x w s ∈ C) t b
      rcases kleene h with h | ⟨t1, t2, t3, h, e1, l, e2, s, h', -⟩
      --> h : ReflTransGen (fun s t => Step K x w s t ∧ col (δ ^ 2) x w s ∈ C) a b
      exacts [⟨b, ⟨w, h⟩, b, ⟨w, .refl, rfl⟩, b, by omega, w, .refl⟩,
        ⟨t1, ⟨w, h⟩, t2, ⟨w, l, e2.trans e1.symm⟩, t3, ⟨s.1.1.le, s.1.2.1⟩, w, h'⟩]
  refine ⟨δ, s0, (short.comp hμ ((main (grid (δ ^ 2) ×ˢ grid (δ ^ 2) ×ˢ grid (δ ^ 2))).comp hμ short)).mono ?_⟩
  --> ⊢ ∀ (x : ℤ → ℝ) (a b : ℤ), a = 0 ∧ 0 ≤ b ∧ HypSeg K b x → ∃ t, (a ≤ t ∧ t ≤ a + ↑K) ∧ ∃ t_1, (∃ w, ReflTransGen (fun s t => Step K x w s t ∧ col (δ ^ 2) x w s ∈ grid (δ ^ 2) ×ˢ grid (δ ^ 2) ×ˢ grid (δ ^ 2)) t t_1) ∧ t_1 ≤ b ∧ b ≤ t_1 + ↑K
  rintro x _ n ⟨rfl, hn, hx, w, a, b, a0, aK, bK, ex, h⟩
  --> x : ℤ → ℝ;  n : ℤ;  hn : 0 ≤ n;  hx : ∀ (i : ℤ), |x i| ≤ 2;  w : ℤ → ℝ;  a b : ℤ;  a0 : 0 ≤ a
  --> aK : a ≤ ↑K;  bK : n ≤ b + ↑K;  ex : ∀ (i : ℤ), a ≤ i → i < b → res x i = 0 ∧ lin x w i = 0
  --> h : ReflTransGen (Jump K w) a b  ⊢ ∃ t, (0 ≤ t ∧ t ≤ 0 + ↑K) ∧ ∃ t_1, … ∧ t_1 ≤ n ∧ n ≤ t_1 + ↑K
  rcases le_total n a with an | an
  --> an : n ≤ a
  · exact ⟨n, by omega, n, ⟨w, .refl⟩, by omega⟩
  --> an : a ≤ n
  suffices ∃ t, ReflTransGen (fun s t => Step K x w s t ∧ col (δ ^ 2) x w s ∈ grid (δ ^ 2) ×ˢ grid (δ ^ 2) ×ˢ grid (δ ^ 2)) a t ∧
      t ≤ n ∧ (t = b ∨ n ≤ t + K) from ⟨a, by omega, this.imp fun t h => ⟨⟨w, h.1⟩, by omega⟩⟩
  clear bK
  induction h with
  --> ex : ∀ (i : ℤ), a ≤ i → i < a → res x i = 0 ∧ lin x w i = 0  ⊢ ∃ t, … ∧ t ≤ n ∧ (t = a ∨ n ≤ t + ↑K)
  | refl => exact ⟨a, .refl, by omega⟩
  | @tail m b _ s ih =>
    --> m : ℤ;  a✝ : ReflTransGen (Jump K w) a m;  s : Jump K w m b
    --> ih : (∀ (i : ℤ), a ≤ i → i < m → res x i = 0 ∧ lin x w i = 0) → ∃ t, ReflTransGen (fun s t => Step K x w s t ∧ col (δ ^ 2) x w s ∈ grid (δ ^ 2) ×ˢ grid (δ ^ 2) ×ˢ grid (δ ^ 2)) a t ∧ t ≤ n ∧ (t = m ∨ n ≤ t + ↑K)
    have ⟨lt, le, _⟩ := s
    --> lt : m < b;  le : b ≤ m + ↑K;  right✝ : w m ≠ 0 ∧ |w (m - 1)| ≤ 2 * |w m| ∧ 101 / 100 * |w m| ≤ |w b|
    obtain ⟨t, h, p⟩ := ih fun i p q => ex i p (by omega)
    --> t : ℤ
    --> h : ReflTransGen (fun s t => Step K x w s t ∧ col (δ ^ 2) x w s ∈ grid (δ ^ 2) ×ˢ grid (δ ^ 2) ×ˢ grid (δ ^ 2)) a t
    --> p : t ≤ n ∧ (t = m ∨ n ≤ t + ↑K)
    by_cases stop : n ≤ t + K
    --> stop : n ≤ t + ↑K
    · exact ⟨t, h, by omega⟩
    --> stop : ¬n ≤ t + ↑K
    obtain rfl : t = m := by omega
    have := (main _).1 x a t ⟨w, h⟩
    --> this : a ≤ t
    have s : Step K x w t b := ⟨s, fun i p => ex i (by omega)⟩
    have ε := pow_pos hδ 2
    --> ε : 0 < δ ^ 2
    exact ⟨b, h.tail ⟨s, mk_mem_product (mem_grid ε (hx _)) (mk_mem_product (mem_grid ε (hx _)) (mem_grid ε s.slp_le))⟩, by omega⟩

end Close

variable [Cut] {L : Type*} (S : LapSys L)

open Symb in
theorem LapSys.lower (seed : Seed2) {z1 : ℝ} (hM : ∀ M : Model, M.z ≤ z1) (mem : L → Set (ℤ → ℝ)) (root : L) (e : Bool)
    (root_time : S.time root = 0) (root_fix : ∀ i, S.lab root e i = true) (root_cut : ∃ i, S.lab root (!e) i = false)
    (nonempty : ∀ l, (mem l).Nonempty) (sub : ∀ l s, S.Has l s → mem (S.child l s) ⊆ mem l) {η : ℝ} (hη : 0 < η)
    (sep : ∀ l, (∀ s, S.Has l s) → ∀ x ∈ mem (S.child l false), ∀ x' ∈ mem (S.child l true),
      x ∈ mem root → x' ∈ mem root → ∃ i : ℕ, i ≤ S.time l ∧ η ≤ |x' i - x i|) (K : ℕ)
    (hyp : ∀ n : ℕ, ∀ x ∈ mem root, (∀ k < n, ∃ l s, S.time l = k ∧ S.Has l s ∧ x ∈ mem (S.child l s)) → HypSeg K n x) :
    -Real.log z1 ≤ value := by
  let P (l : L) (n : ℕ) : Prop := S.time l = n ∧
    ∀ x ∈ mem l, x ∈ mem root ∧ ∀ k < n, ∃ l s, S.time l = k ∧ S.Has l s ∧ x ∈ mem (S.child l s)
  have step {l n s} (p : P l n) (h : S.Has l s) : P (S.child l s) (n + 1) :=
    ⟨by simp [S.time_child l s h, p.1], fun x hx => (p.2 x (sub l s h hx)).imp_right fun q =>
      Nat.forall_lt_succ_right.2 ⟨q, l, s, p.1, h, hx⟩⟩
  obtain ⟨i, hi⟩ := root_cut
  --> i : ℤ;  hi : S.lab root (!e) i = false
  obtain ⟨l, ⟨t, p⟩, big⟩ := seed_big seed (fun l => ∃ n, P l n) (fun l s ⟨_, p⟩ h => ⟨_, step p h⟩) root
    ⟨0, root_time, fun x hx => ⟨hx, by simp⟩⟩ e root_fix i hi
  --> l : L;  big : Big S l (7 / 10);  t : ℕ;  p : P l t
  obtain ⟨M, z2, c, hc, big⟩ := big.model le_rfl
  --> M : Model;  z2 : M.z ≤ 7 / 10;  c : ℝ;  hc : c > 0;  big : ∀ (n : ℕ), c ≤ ↑(#(words S l n)) * M.z ^ n
  have z0 : 0 < M.z := by linarith [M.z_ge]
  grw [← Real.log_le_log z0 (hM M)]
  --> ⊢ -Real.log M.z ≤ value
  by_contra! lt
  --> lt : value < -Real.log M.z  ⊢ False
  obtain ⟨m, m1, m2⟩ := exists_between (max_lt lt (neg_pos.2 (Real.log_neg z0 (by linarith))))
  --> m : ℝ;  m1 : max value 0 < m;  m2 : m < -Real.log M.z
  rw [max_lt_iff] at m1
  --> m1 : value < m ∧ 0 < m
  obtain ⟨δ, hδ, -, k, few⟩ := Close.few_hypSeg (Real.one_le_exp m1.2.le) (by simpa using m1.1) K hη
  --> δ : ℝ;  hδ : δ + δ < η;  k : ℕ
  --> few : ∀ (a : ℤ) (n : ℕ), ∃ F, ↑(#F) ≤ (↑n + 2) ^ k * Real.exp m ^ n ∧ ∀ (x : ℤ → ℝ), (∀ (i : ℤ), |x i| ≤ 2) → (fun x a b => a = 0 ∧ 0 ≤ b ∧ HypSeg K b x) x a (a + ↑n) → ∃ y ∈ F, ∀ (i : ℤ), a ≤ i → i < a + ↑n → |x i - y i| ≤ δ
  have inv (n : ℕ) : ∀ u ∈ words S l n, P (node S l u) (t + n) ∧ ∀ v ∈ words S l n, ∀ x ∈ mem (node S l u),
      ∀ x' ∈ mem (node S l v), (∀ i < t + n, |x i - x' i| < η) → u = v := by
    induction n with
    --> ⊢ ∀ u ∈ words S l 0, P (node S l u) (t + 0) ∧ ∀ v ∈ words S l 0, ∀ x ∈ mem (node S l u), ∀ x' ∈ mem (node S l v), (∀ i < t + 0, |x ↑i - x' ↑i| < η) → u = v
    | zero => simpa [words, node] using p
    | succ n ih =>
      --> ih : ∀ u ∈ words S l n, P (node S l u) (t + n) ∧ ∀ v ∈ words S l n, ∀ x ∈ mem (node S l u), ∀ x' ∈ mem (node S l v), (∀ i < t + n, |x ↑i - x' ↑i| < η) → u = v
      --> ⊢ ∀ u ∈ words S l (n + 1), P (node S l u) (t + (n + 1)) ∧ ∀ v ∈ words S l (n + 1), ∀ x ∈ mem (node S l u), ∀ x' ∈ mem (node S l v), (∀ i < t + (n + 1), |x ↑i - x' ↑i| < η) → u = v
      simp only [mem_words]
      --> ⊢ ∀ (u : List Bool), (∃ u_1 s, (u_1 ∈ words S l n ∧ S.Has (node S l u_1) s) ∧ s :: u_1 = u) → P (node S l u) (t + (n + 1)) ∧ ∀ (v : List Bool), (∃ u s, (u ∈ words S l n ∧ S.Has (node S l u) s) ∧ s :: u = v) → …
      rintro _ ⟨u, s, ⟨hu, hs⟩, rfl⟩
      --> u : List Bool;  s : Bool;  hu : u ∈ words S l n;  hs : S.Has (node S l u) s
      --> ⊢ P (node S l (s :: u)) (t + (n + 1)) ∧ ∀ (v : List Bool), … → ∀ x ∈ mem (node S l (s :: u)), ∀ x' ∈ mem (node S l v), … → s :: u = v
      obtain ⟨p, q⟩ := ih u hu
      --> p : P (node S l u) (t + n)
      --> q : ∀ v ∈ words S l n, ∀ x ∈ mem (node S l u), ∀ x' ∈ mem (node S l v), (∀ i < t + n, |x ↑i - x' ↑i| < η) → u = v
      refine ⟨step p hs, ?_⟩
      --> ⊢ ∀ (v : List Bool), (∃ u s, (u ∈ words S l n ∧ S.Has (node S l u) s) ∧ s :: u = v) → ∀ x ∈ mem (node S l (s :: u)), ∀ x' ∈ mem (node S l v), (∀ i < t + (n + 1), |x ↑i - x' ↑i| < η) → s :: u = v
      rintro _ ⟨v, s', ⟨hv, hs'⟩, rfl⟩ x hx x' hx' near
      --> v : List Bool;  s' : Bool;  hv : v ∈ words S l n;  hs' : S.Has (node S l v) s';  x : ℤ → ℝ
      --> hx : x ∈ mem (node S l (s :: u));  x' : ℤ → ℝ;  hx' : x' ∈ mem (node S l (s' :: v))
      --> near : ∀ i < t + (n + 1), |x ↑i - x' ↑i| < η  ⊢ s :: u = s' :: v
      obtain rfl := q v hv x (sub _ _ hs hx) x' (sub _ _ hs' hx') fun i hi => near i (by omega)
      --> hv : u ∈ words S l n;  hs' : S.Has (node S l u) s';  hx' : x' ∈ mem (node S l (s' :: u))
      --> ⊢ s :: u = s' :: u
      have r := ((step p hs).2 x hx).1
      --> r : x ∈ mem root
      have r' := ((step p hs').2 x' hx').1
      --> r' : x' ∈ mem root
      have := p.1
      --> this : S.time (node S l u) = ↑(t + n)
      cases s <;> cases s' <;> try rfl
      --> hs : S.Has (node S l u) false;  hx : x ∈ mem (node S l (false :: u));  hs' : S.Has (node S l u) true
      --> hx' : x' ∈ mem (node S l (true :: u))  ⊢ false :: u = true :: u
      · obtain ⟨i, hi, far⟩ := sep _ (Bool.forall_bool.2 ⟨hs, hs'⟩) x hx x' hx' r r'
        --> hi✝ : S.lab root (!e) i✝ = false;  i : ℕ;  hi : ↑i ≤ S.time (node S l u);  far : η ≤ |x' ↑i - x ↑i|
        linarith [near i (by omega), abs_sub_comm (x i) (x' i)]
      --> hs : S.Has (node S l u) true;  hx : x ∈ mem (node S l (true :: u));  hs' : S.Has (node S l u) false
      --> hx' : x' ∈ mem (node S l (false :: u))  ⊢ true :: u = false :: u
      · obtain ⟨i, hi, far⟩ := sep _ (Bool.forall_bool.2 ⟨hs', hs⟩) x' hx' x hx r' r
        --> hi✝ : S.lab root (!e) i✝ = false;  i : ℕ;  hi : ↑i ≤ S.time (node S l u);  far : η ≤ |x ↑i - x' ↑i|
        linarith [near i (by omega)]
  choose X hX using nonempty
  --> X : L → ℤ → ℝ;  hX : ∀ (l : L), X l ∈ mem l
  have q : |Real.exp m * M.z| < 1 := by
    rw [abs_of_pos (by positivity), ← Real.exp_log z0, ← Real.exp_add, Real.exp_lt_one_iff]
    --> ⊢ m + Real.log M.z < 0
    linarith
  obtain ⟨n, hn⟩ := (((tendsto_pow_const_mul_const_pow_of_abs_lt_one k q).comp (tendsto_add_atTop_nat (t + 2))).eventually_lt_const
    (by positivity : 0 < c * (Real.exp m ^ 2 * M.z ^ (t + 2)))).exists
  --> n : ℕ
  --> hn : ((fun n => ↑n ^ k * (Real.exp m * M.z) ^ n) ∘ fun a => a + (t + 2)) n < c * (Real.exp m ^ 2 * M.z ^ (t + 2))
  obtain ⟨F, card, cov⟩ := few 0 (t + n)
  --> F : Finset (ℤ → ℝ);  card : ↑(#F) ≤ (↑(t + n) + 2) ^ k * Real.exp m ^ (t + n)
  --> cov : ∀ (x : ℤ → ℝ), (∀ (i : ℤ), |x i| ≤ 2) → (fun x a b => a = 0 ∧ 0 ≤ b ∧ HypSeg K b x) x 0 (0 + ↑(t + n)) → ∃ y ∈ F, ∀ (i : ℤ), 0 ≤ i → i < 0 + ↑(t + n) → |x i - y i| ≤ δ
  have : #(words S l n) ≤ #F := by
    refine card_le_card_of_forall_subsingleton (fun u y => ∀ i < t + n, |X (node S l u) i - y i| ≤ δ) (fun u hu => ?_)
      fun y _ u hu v hv => (inv n u hu.1).2 v hv.1 _ (hX _) _ (hX _) fun i hi => ?_
    --> u : List Bool;  hu : u ∈ words S l n  ⊢ ∃ b ∈ F, ∀ i < t + n, |X (node S l u) ↑i - b ↑i| ≤ δ
    · have h := ((inv n u hu).1.2 _ (hX _)).elim (hyp _ _)
      --> h : HypSeg K (↑(t + n)) (X (node S l u))
      obtain ⟨y, hy, near⟩ := cov _ h.1 ⟨rfl, by omega, by rwa [zero_add]⟩
      --> y : ℤ → ℝ;  hy : y ∈ F;  near : ∀ (i : ℤ), 0 ≤ i → i < 0 + ↑(t + n) → |X (node S l u) i - y i| ≤ δ
      exact ⟨y, hy, fun i hi => near i (by omega) (by omega)⟩
    --> hi✝ : S.lab root (!e) i✝ = false;  y : ℤ → ℝ;  x✝ : y ∈ F;  u : List Bool
    --> hu : u ∈ {a | a ∈ words S l n ∧ ∀ i < t + n, |X (node S l a) ↑i - y ↑i| ≤ δ};  v : List Bool
    --> hv : v ∈ {a | a ∈ words S l n ∧ ∀ i < t + n, |X (node S l a) ↑i - y ↑i| ≤ δ};  i : ℕ;  hi : i < t + n
    --> ⊢ |X (node S l u) ↑i - X (node S l v) ↑i| < η
    · exact (dist_triangle_right (α := ℝ) _ _ (y i)).trans_lt ((add_le_add (hu.2 i hi) (hv.2 i hi)).trans_lt hδ)
  refine hn.not_ge ?_
  --> ⊢ c * (Real.exp m ^ 2 * M.z ^ (t + 2)) ≤ ((fun n => ↑n ^ k * (Real.exp m * M.z) ^ n) ∘ fun a => a + (t + 2)) n
  grw [big n, this, card]
  --> ⊢ (↑(t + n) + 2) ^ k * Real.exp m ^ (t + n) * M.z ^ n * (Real.exp m ^ 2 * M.z ^ (t + 2)) ≤ …
  simp only [Function.comp, Nat.cast_add]
  --> ⊢ (↑t + ↑n + 2) ^ k * Real.exp m ^ (t + n) * M.z ^ n * (Real.exp m ^ 2 * M.z ^ (t + 2)) ≤ (↑n + (↑t + ↑2)) ^ k * (Real.exp m * M.z) ^ (n + (t + 2))
  exact le_of_eq (by ring)

end Hen
end

section -- H.LinHyp
/-! Orbits in lower laps are uniformly hyperbolic (THEORY.md §7.2).  Owner: helper1. -/

namespace Hen.Lin

variable {x x' y u u' v w : ℤ → ℝ} {t m n : ℤ} {k : ℕ} {c : ℝ}

def USol (y u : ℤ → ℝ) (t : ℤ) : Prop := u t = 0 ∧ u (t + 1) = 1 ∧ ∀ i, t < i → lin y u i = 0

/-- A Harnack inequality for a function that is nonnegative on a cube and affine in each variable. -/
theorem harnack (hpos : ∀ y u, (∀ i, |y i - x i| ≤ rho / 2) → USol y u t → 0 ≤ c * u m) (hy : ∀ i, |y i - x i| ≤ rho / 2)
    (hu : USol y u t) (hu' : USol x u' t) (htm : t < m) (S : ℤ → ℝ) (hS : ∀ i, t < i → i ≤ m → 0 ≤ S i ∧ S i ≤ 3 / 10)
    (hb : ∀ i, t < i → i < m → 0 < S (i + 1) - S i ∧ |y i - x i| ≤ rho / 2 * (S (i + 1) - S i)) : 7 / 10 * (c * u m) ≤ c * u' m := by
  have p := hpos y u hy hu
  --> p : 0 ≤ c * u m
  suffices ∀ j, t + 1 ≤ j → j ≤ m → ∃ z w : ℤ → ℝ, (∀ i, |z i - x i| ≤ rho / 2) ∧ USol z w t ∧
      (∀ i, t < i → z i = if i < j then x i else y i) ∧ (1 - S j) * (c * u m) ≤ c * w m by
    --> this : ∀ (j : ℤ), t + 1 ≤ j → j ≤ m → ∃ z w, (∀ (i : ℤ), |z i - x i| ≤ rho / 2) ∧ USol z w t ∧ (∀ (i : ℤ), t < i → z i = if i < j then x i else y i) ∧ (1 - S j) * (c * u m) ≤ c * w m
    obtain ⟨z, w, -, a, b, d⟩ := this m htm le_rfl
    --> z w : ℤ → ℝ;  a : USol z w t;  b : ∀ (i : ℤ), t < i → z i = if i < m then x i else y i
    --> d : (1 - S m) * (c * u m) ≤ c * w m
    rw [sol_unique (w := w) (fun i e _ => hu'.2.2 i e) (fun i e f => by simpa [lin, b i e, f] using a.2.2 i e) (hu'.1.trans a.1.symm)
      (hu'.2.1.trans a.2.1.symm) m htm.le le_rfl]
    --> ⊢ 7 / 10 * (c * u m) ≤ c * w m
    exact (mul_le_mul_of_nonneg_right (by linarith only [(hS m htm le_rfl).2]) p).trans d
  refine ind1 _ (fun h => ⟨y, u, hy, hu, fun i a => (if_neg (by omega)).symm, mul_le_of_le_one_left p (sub_le_self _ (hS _ (by omega) h).1)⟩)
    fun j j1 ih j2 => ?_
  --> j : ℤ;  j1 : t + 1 ≤ j
  --> ih : j ≤ m → ∃ z w, (∀ (i : ℤ), |z i - x i| ≤ rho / 2) ∧ USol z w t ∧ (∀ (i : ℤ), t < i → z i = if i < j then x i else y i) ∧ (1 - S j) * (c * u m) ≤ c * w m
  --> j2 : j + 1 ≤ m
  --> ⊢ ∃ z w, (∀ (i : ℤ), |z i - x i| ≤ rho / 2) ∧ USol z w t ∧ (∀ (i : ℤ), t < i → z i = if i < j + 1 then x i else y i) ∧ (1 - S (j + 1)) * (c * u m) ≤ c * w m
  obtain ⟨z, w, z1, w1, z2, w2⟩ := ih (by omega)
  --> z w : ℤ → ℝ;  z1 : ∀ (i : ℤ), |z i - x i| ≤ rho / 2;  w1 : USol z w t
  --> z2 : ∀ (i : ℤ), t < i → z i = if i < j then x i else y i;  w2 : (1 - S j) * (c * u m) ≤ c * w m
  obtain ⟨m1, m2⟩ := hb j j1 j2
  --> m1 : 0 < S (j + 1) - S j;  m2 : |y j - x j| ≤ rho / 2 * (S (j + 1) - S j)
  have s1 := (hS j j1 (by omega)).1
  --> s1 : 0 ≤ S j
  obtain ⟨μ, hμ⟩ : ∃ μ, S (j + 1) - S j = μ := ⟨_, rfl⟩
  rw [hμ] at m1 m2
  --> m2 : |y j - x j| ≤ rho / 2 * μ;  m1 : 0 < μ
  have m3 : 0 ≤ 1 - μ := by linarith only [hμ, s1, (hS _ (by omega) j2).2]
  have cl {a} (h : |a| ≤ rho / 2) (i) : |(if i = j then x j + a else z i) - x i| ≤ rho / 2 := by
    split_ifs with g
    --> g : i = j  ⊢ |x j + a - x i| ≤ rho / 2
    · rwa [g, add_sub_cancel_left]
    --> g : ¬i = j  ⊢ |z i - x i| ≤ rho / 2
    · exact z1 i
  obtain ⟨v, v1⟩ := exists_u (fun i => if i = j then x j + (μ - 1) * ((y j - x j) / μ) else z i) t
  --> v : ℤ → ℝ
  --> v1 : v t = 0 ∧ v (t + 1) = 1 ∧ ∀ (i : ℤ), t < i → lin (fun i => if i = j then x j + (μ - 1) * ((y j - x j) / μ) else z i) v i = 0
  have v2 := hpos _ v (cl ((abs_mul_le (A := 1) (abs_le_of (by linarith only [m1]) (by linarith only [m3]))
    (by rwa [abs_div, abs_of_pos m1, div_le_iff₀ m1])).trans_eq (one_mul _))) v1
  --> v2 : 0 ≤ c * v m
  have v3 : v j = w j := sol_unique (fun i a b => by simpa [lin, b.ne] using v1.2.2 i a) (fun i a _ => w1.2.2 i a) (v1.1.trans w1.1.symm)
    (v1.2.1.trans w1.2.1.symm) j (by omega) le_rfl
  refine ⟨_, fun i => (1 - μ) * w i + μ * v i, cl (a := 0) (by norm_num [rho]), ⟨by simp [w1.1, v1.1], by simp [w1.2.1, v1.2.1], fun i a => ?_⟩,
    fun i a => ?_, ?_⟩
  --> i : ℤ;  a : t < i
  --> ⊢ lin (fun i => if i = j then x j + 0 else z i) (fun i => (1 - μ) * w i + μ * v i) i = 0
  · have e1 := w1.2.2 i a
    --> e1 : lin z w i = 0
    have e2 := v1.2.2 i a
    --> e2 : lin (fun i => if i = j then x j + (μ - 1) * ((y j - x j) / μ) else z i) v i = 0
    simp only [lin] at e1 e2 ⊢
    --> e1 : w (i + 1) + 12 / 5 * z i * w i - 2 / 5 * w (i - 1) = 0
    --> e2 : v (i + 1) + (12 / 5 * if i = j then x j + (μ - 1) * ((y j - x j) / μ) else z i) * v i - 2 / 5 * v (i - 1) = 0
    --> ⊢ (1 - μ) * w (i + 1) + μ * v (i + 1) + (12 / 5 * if i = j then x j + 0 else z i) * ((1 - μ) * w i + μ * v i) - 2 / 5 * ((1 - μ) * w (i - 1) + μ * v (i - 1)) = 0
    split_ifs at e2 ⊢ with h
    --> h : i = j
    --> e2 : v (i + 1) + 12 / 5 * (x j + (μ - 1) * ((y j - x j) / μ)) * v i - 2 / 5 * v (i - 1) = 0
    --> ⊢ (1 - μ) * w (i + 1) + μ * v (i + 1) + 12 / 5 * (x j + 0) * ((1 - μ) * w i + μ * v i) - … = 0
    · subst h
      --> j1 : t + 1 ≤ i
      --> ih : i ≤ m → ∃ z w, (∀ (i : ℤ), |z i - x i| ≤ rho / 2) ∧ USol z w t ∧ (∀ (i_1 : ℤ), t < i_1 → z i_1 = if i_1 < i then x i_1 else y i_1) ∧ (1 - S i) * (c * u m) ≤ c * w m
      --> j2 : i + 1 ≤ m;  z2 : ∀ (i_1 : ℤ), t < i_1 → z i_1 = if i_1 < i then x i_1 else y i_1
      --> w2 : (1 - S i) * (c * u m) ≤ c * w m;  s1 : 0 ≤ S i;  m2 : |y i - x i| ≤ rho / 2 * μ
      --> hμ : S (i + 1) - S i = μ
      --> cl : ∀ {a : ℝ}, |a| ≤ rho / 2 → ∀ (i_1 : ℤ), |(if i_1 = i then x i + a else z i_1) - x i_1| ≤ rho / 2
      --> v1 : v t = 0 ∧ v (t + 1) = 1 ∧ ∀ (i_1 : ℤ), t < i_1 → lin (fun i_2 => if i_2 = i then x i + (μ - 1) * ((y i - x i) / μ) else z i_2) v i_1 = 0
      --> v3 : v i = w i
      --> e2 : v (i + 1) + 12 / 5 * (x i + (μ - 1) * ((y i - x i) / μ)) * v i - 2 / 5 * v (i - 1) = 0
      --> ⊢ (1 - μ) * w (i + 1) + μ * v (i + 1) + 12 / 5 * (x i + 0) * ((1 - μ) * w i + μ * v i) - … = 0
      rw [z2 i a, if_neg (lt_irrefl i)] at e1
      --> e1 : w (i + 1) + 12 / 5 * y i * w i - 2 / 5 * w (i - 1) = 0
      rw [v3] at e2 ⊢
      --> e2 : v (i + 1) + 12 / 5 * (x i + (μ - 1) * ((y i - x i) / μ)) * w i - 2 / 5 * v (i - 1) = 0
      --> ⊢ (1 - μ) * w (i + 1) + μ * v (i + 1) + 12 / 5 * (x i + 0) * ((1 - μ) * w i + μ * w i) - … = 0
      linear_combination (1 - μ) * e1 + μ * e2 - 12 / 5 * (μ - 1) * w i * div_mul_cancel₀ (y i - x i) m1.ne'
    --> h : ¬i = j;  e2 : v (i + 1) + 12 / 5 * z i * v i - 2 / 5 * v (i - 1) = 0
    --> ⊢ (1 - μ) * w (i + 1) + μ * v (i + 1) + 12 / 5 * z i * ((1 - μ) * w i + μ * v i) - … = 0
    · linear_combination (1 - μ) * e1 + μ * e2
  --> i : ℤ;  a : t < i  ⊢ (if i = j then x j + 0 else z i) = if i < j + 1 then x i else y i
  · obtain rfl | h := eq_or_ne i j
    --> j1 : t + 1 ≤ i
    --> ih : i ≤ m → ∃ z w, (∀ (i : ℤ), |z i - x i| ≤ rho / 2) ∧ USol z w t ∧ (∀ (i_1 : ℤ), t < i_1 → z i_1 = if i_1 < i then x i_1 else y i_1) ∧ (1 - S i) * (c * u m) ≤ c * w m
    --> j2 : i + 1 ≤ m;  z2 : ∀ (i_1 : ℤ), t < i_1 → z i_1 = if i_1 < i then x i_1 else y i_1
    --> w2 : (1 - S i) * (c * u m) ≤ c * w m;  s1 : 0 ≤ S i;  m2 : |y i - x i| ≤ rho / 2 * μ
    --> hμ : S (i + 1) - S i = μ
    --> cl : ∀ {a : ℝ}, |a| ≤ rho / 2 → ∀ (i_1 : ℤ), |(if i_1 = i then x i + a else z i_1) - x i_1| ≤ rho / 2
    --> v1 : v t = 0 ∧ v (t + 1) = 1 ∧ ∀ (i_1 : ℤ), t < i_1 → lin (fun i_2 => if i_2 = i then x i + (μ - 1) * ((y i - x i) / μ) else z i_2) v i_1 = 0
    --> v3 : v i = w i  ⊢ (if i = i then x i + 0 else z i) = if i < i + 1 then x i else y i
    · simp
    --> h : i ≠ j
    · simp [h, z2 i a, h.le_iff_lt]
  --> ⊢ (1 - S (j + 1)) * (c * u m) ≤ c * (fun i => (1 - μ) * w i + μ * v i) m
  · rw [eq_add_of_sub_eq hμ]
    --> ⊢ (1 - (μ + S j)) * (c * u m) ≤ c * (fun i => (1 - μ) * w i + μ * v i) m
    linarith only [mul_le_mul_of_nonneg_left w2 m3, mul_nonneg m1.le v2, mul_nonneg (mul_nonneg m1.le s1) p]

variable [Cut]

theorem After.any (A : After y v w t c) (F : FoldSol x y t k u v) (H : Hyp) (hx : Orb x) (htn : t < n)
    (hr : ∀ i, t < i → i < n → Reg x i) (hc : eta / 4 * |w t| ≤ |c|) : ∃ e, Ori x e ∧ FoldChain x e w t n |c| := by
  obtain ⟨s, a, b⟩ := exists_unit c
  --> s : ℝ;  a : |s| = 1;  b : s * c = |c|
  obtain ⟨e, he, rfl⟩ := exists_ori x (t + 1) a
  --> e : ℤ → ℝ;  he : Ori x e;  a : |e (t + 1)| = 1;  b : e (t + 1) * c = |c|
  exact ⟨e, he, A.chain' F H hx he htn hr (b ▸ hc)⟩

theorem After.sandwich (A : After y v w t c) (F : FoldSol x y t k u v) (H : Hyp) (hx : Orb x) (ht : Crit x t) (hn : Crit x n)
    (htn : t < n) (hr : ∀ i, t < i → i < n → Reg x i) : abs (|w n| - |c| * |u n|) ≤ eta / 4 * |w t| * |u n| := by
  obtain ⟨e, he, e1⟩ := exists_ori x (t + 1) abs_one
  --> e : ℤ → ℝ;  he : Ori x e;  e1 : e (t + 1) = 1
  obtain ⟨s, a, b⟩ := exists_unit (e n * (w n - c * u n))
  --> s : ℝ;  a : |s| = 1;  b : s * (e n * (w n - c * u n)) = |e n * (w n - c * u n)|
  have h := ((After.chain' (c := eta / 4 * |w t|) ⟨fun i d => lin_comb (-s) (eta / 4 * |w t| + s * c) (A.sol i d) (F.usol i d),
    by rw [F.u0, F.u1, A.eq]; ring⟩ F H hx he htn hr (by simp [F.u0, e1, a])).crit hn).pos
  --> h : e n * (-s * w n + (eta / 4 * |w t| + s * c) * u n) = |-s * w n + (eta / 4 * |w t| + s * c) * u n|
  rw [← abs_mul]
  --> ⊢ ||w n| - |c * u n|| ≤ eta / 4 * |w t| * |u n|
  refine (abs_abs_sub_abs_le _ _).trans ?_
  --> ⊢ |w n - c * u n| ≤ eta / 4 * |w t| * |u n|
  rw [← unit_abs (he.unit n), ← b, ← (u_rise H hx ht hn htn hr he e1 F.close ⟨F.u0, F.u1, F.usol⟩).pos]
  --> ⊢ s * (e n * (w n - c * u n)) ≤ eta / 4 * |w t| * (e n * u n)
  linarith only [(abs_nonneg _).trans h.ge]

/-- A secant of size `2 * alpha`. -/
theorem backed_secant (H : Hyp) (hx : Orb x) (hb : Backed x t) (htm : t + 96 ≤ m) (hm : |tau x m| ≤ r0) :
    eta ≤ |TT x t| ∧ ∃ x', (∀ i, t < i → res x' i - res x i = 0) ∧ (∀ i, t ≤ i → i ≤ m → |x' i - x i| ≤ 2 * alpha) ∧
      (∃ i, (t ≤ i ∧ i ≤ m) ∧ 2 * alpha ≤ |x' i - x i|) ∧ 9 / 5 * |x' t - x t| ≤ |TT x t| - eta / 3 ∧
      ∃ T, eta / 4 ≤ T ∧ T ≤ |TT x t| + eta ∧ |kick x (fun i => x' i - x i) t| = T * |x' t - x t| := by
  obtain ⟨Y, b, c, Y0, Y1, h⟩ := hb
  --> Y : ℝ → ℤ → ℝ;  b : Bool;  c : Continuous Y;  Y0 : Y 0 = x
  --> Y1 : ∀ t_1 > t, 17 / 16 * r0 ≤ |tau (Y 1) t_1|
  --> h : ∀ (s : ℝ), Orb (Y s) ∧ (∀ t_1 > t - 96, res (Y s) t_1 = 0) ∧ |tau (Y s) t| ≤ r0 ∧ sgn b * (Y s t - x t) ≤ 0 ∧ Thin (fun t => Y s t - x t) t ∧ HasT (Y s) t ∧ eta ≤ sgn b * TT (Y s) t
  have af (s) : AtFold (Y s) t := ⟨(h s).1, crit_of (h s).2.2.1, (h s).2.2.2.2.2.1, fun i a _ _ => (h s).2.1 i a⟩
  have T0 := (le_abs_self _).trans_eq (unit_abs (sgn_unit b) (TT x t))
  --> T0 : sgn b * TT x t ≤ |TT x t|
  refine ⟨(Y0 ▸ (h 0).2.2.2.2.2.2).trans T0, ?_⟩
  --> ⊢ ∃ x', (∀ (i : ℤ), t < i → res x' i - res x i = 0) ∧ (∀ (i : ℤ), t ≤ i → i ≤ m → |x' i - x i| ≤ 2 * alpha) ∧ (∃ i, (t ≤ i ∧ i ≤ m) ∧ 2 * alpha ≤ |x' i - x i|) ∧ 9 / 5 * |x' t - x t| ≤ |TT x t| - eta / 3 ∧ ∃ T, eta / 4 ≤ T ∧ T ≤ |TT x t| + eta ∧ |kick x (fun i => x' i - x i) t| = T * |x' t - x t|
  have ne := Finset.nonempty_Icc.2 (show t ≤ m by omega)
  --> ne : (Finset.Icc t m).Nonempty
  obtain ⟨s, hs⟩ : 2 * alpha ∈ Set.range fun s => Finset.sup' _ ne fun i => |Y s i - x i| := by
    refine intermediate_value_univ 0 1 (.finset_sup'_apply ne fun i _ => by fun_prop) ⟨by simp [Y0, alpha], le_of_not_ge fun g => ?_⟩
    --> g : ((Finset.Icc t m).sup' ne fun x_1 => |Y 1 x_1 - x x_1|) ≤ 2 * alpha  ⊢ False
    simp only [Finset.sup'_le_iff, Finset.mem_Icc] at g
    --> g : ∀ (b : ℤ), t ≤ b ∧ b ≤ m → |Y 1 b - x b| ≤ 2 * alpha
    have := g m (by omega)
    --> this : |Y 1 m - x m| ≤ 2 * alpha
    rw [← tau_near H hx (h 1).1 (.inl (crit_of hm)) fun i a b => (g i (by omega)).trans (by norm_num [alpha, rho])] at this
    --> this : |tau (Y 1) m - tau x m| ≤ 2 * alpha
    linarith only [(abs_sub_abs_le_abs_sub _ _).trans this, hm, Y1 m (by omega), alpha_eq, r0_eq]
  --> s : ℝ;  hs : (fun s => (Finset.Icc t m).sup' ne fun i => |Y s i - x i|) s = 2 * alpha
  have s1 := hs.le
  --> s1 : (fun s => (Finset.Icc t m).sup' ne fun i => |Y s i - x i|) s ≤ 2 * alpha
  have s2 := hs.ge
  --> s2 : 2 * alpha ≤ (fun s => (Finset.Icc t m).sup' ne fun i => |Y s i - x i|) s
  simp only [Finset.sup'_le_iff, Finset.le_sup'_iff, Finset.mem_Icc] at s1 s2
  --> s1 : ∀ (b : ℤ), t ≤ b ∧ b ≤ m → |Y s b - x b| ≤ 2 * alpha
  --> s2 : ∃ b, (t ≤ b ∧ b ≤ m) ∧ 2 * alpha ≤ |Y s b - x b|
  obtain ⟨-, r, -, d, th, -, T1⟩ := h s
  --> r : ∀ t_1 > t - 96, res (Y s) t_1 = 0;  d : sgn b * (Y s t - x t) ≤ 0
  --> th : Thin (fun t => Y s t - x t) t;  T1 : eta ≤ sgn b * TT (Y s) t
  have r (i) (a : t ≤ i) : res (Y s) i - res x i = 0 := by rw [r i (by omega), ← Y0, (h 0).2.1 i (by omega), sub_self]
  have s3 := s1 t (by omega)
  --> s3 : |Y s t - x t| ≤ 2 * alpha
  obtain ⟨q, P, z⟩ := pair_of_thin H (Y0 ▸ af 0) (af s) th (s3.trans (by norm_num [alpha, r0]))
  --> q : ℤ → ℝ;  P : Pair x (Y s) t q;  z : Y s (t - 1) - x (t - 1) - q (t - 1) * (Y s t - x t) = 0
  obtain ⟨T, e0, e1, e2⟩ := P.secant H (s3.trans (by norm_num [alpha, rho]))
  --> T : ℝ
  --> e0 : kick x (fun i => Y s i - x i) t + T * (Y s t - x t) - (res (Y s) t - res x t) = 2 / 5 * (Y s (t - 1) - x (t - 1) - q (t - 1) * (Y s t - x t))
  --> e1 : |T - TT x t - 6 / 5 * (Y s t - x t)| ≤ 3 / 10 * |Y s t - x t| + eta / 8 + 2 ^ 26 * |res (Y s) t - res x t|
  --> e2 : |TT (Y s) t - T - 6 / 5 * (Y s t - x t)| ≤ 3 / 10 * |Y s t - x t| + eta / 8 + 2 ^ 26 * |res (Y s) t - res x t|
  rw [r t le_rfl, abs_zero, ← unit_abs (sgn_unit b), abs_le] at e1 e2
  --> e1 : -(3 / 10 * |Y s t - x t| + eta / 8 + 2 ^ 26 * 0) ≤ sgn b * (T - TT x t - 6 / 5 * (Y s t - x t)) ∧ sgn b * (T - TT x t - 6 / 5 * (Y s t - x t)) ≤ 3 / 10 * |Y s t - x t| + eta / 8 + 2 ^ 26 * 0
  --> e2 : -(3 / 10 * |Y s t - x t| + eta / 8 + 2 ^ 26 * 0) ≤ sgn b * (TT (Y s) t - T - 6 / 5 * (Y s t - x t)) ∧ sgn b * (TT (Y s) t - T - 6 / 5 * (Y s t - x t)) ≤ 3 / 10 * |Y s t - x t| + eta / 8 + 2 ^ 26 * 0
  rw [z, r t le_rfl, mul_zero, sub_zero] at e0
  --> e0 : kick x (fun i => Y s i - x i) t + T * (Y s t - x t) = 0
  have d1 := (unit_abs (sgn_unit b) _).symm.trans (abs_of_nonpos d)
  --> d1 : |Y s t - x t| = -(sgn b * (Y s t - x t))
  have T2 : eta / 4 ≤ sgn b * T := by linarith only [d, d1, e2.2, T1, eta_eq]
  refine ⟨Y s, fun i a => r i a.le, fun i a b => s1 i ⟨a, b⟩, s2, by linarith only [d1, e1.2, e2.2, T0, T1, eta_eq], _, T2,
    by linarith only [d, d1, e1.2, T0, eta_eq], ?_⟩
  --> ⊢ |kick x (fun i => Y s i - x i) t| = sgn b * T * |Y s t - x t|
  rw [eq_neg_of_add_eq_zero_left e0, abs_neg, abs_mul, unit_pos (sgn_unit b) (le_trans (by norm_num [eta]) T2)]

theorem backed_gain (H : Hyp) (hx : Orb x) (hb : Backed x t) (ht : Crit x t) (htm : t < m) (hm : |tau x m| ≤ r0)
    (hr : ∀ i, t < i → i < m → Reg x i) (hu : USol x u t) : 101 / 100 ≤ (|TT x t| - eta / 3) * |u m| := by
  have hc := crit_of hm
  --> hc : Crit x m
  obtain ⟨e, he, e1⟩ := exists_ori x (t + 1) abs_one
  --> e : ℤ → ℝ;  he : Ori x e;  e1 : e (t + 1) = 1
  have U (y u) := @u_rise x y e u t m _ H hx ht hc htm hr he e1
  --> U : ∀ (y u : ℤ → ℝ), (∀ (i : ℤ), |y i - x i| ≤ rho / 2) → (u t = 0 ∧ u (t + 1) = 1 ∧ ∀ (i : ℤ), t < i → lin y u i = 0) → FoldRise e u t m |1|
  have U0 := U x u (fun _ => close_self _) hu
  --> U0 : FoldRise e u t m |1|
  obtain hT | hT := le_total (51 / 50 * alpha) |TT x t|
  --> hT : 51 / 50 * alpha ≤ |TT x t|
  · refine le_trans ?_ (mul_le_mul_of_nonneg_right (b := 101 / 100 * alpha) (by linarith only [hT, alpha_eq, eta_eq]) (abs_nonneg _))
    --> ⊢ 101 / 100 ≤ 101 / 100 * alpha * |u m|
    linarith only [(le_abs_self _).trans U0.big]
  --> hT : |TT x t| ≤ 51 / 50 * alpha
  obtain ⟨-, x', r, s1, ⟨j, j1, s2⟩, d0, T, T1, T2, kk⟩ := backed_secant H hx hb (crit_gap H hx ht hc htm) hm
  --> x' : ℤ → ℝ;  r : ∀ (i : ℤ), t < i → res x' i - res x i = 0
  --> s1 : ∀ (i : ℤ), t ≤ i → i ≤ m → |x' i - x i| ≤ 2 * alpha;  j : ℤ;  j1 : t ≤ j ∧ j ≤ m
  --> s2 : 2 * alpha ≤ |x' j - x j|;  d0 : 9 / 5 * |x' t - x t| ≤ |TT x t| - eta / 3;  T : ℝ
  --> T1 : eta / 4 ≤ T;  T2 : T ≤ |TT x t| + eta;  kk : |kick x (fun i => x' i - x i) t| = T * |x' t - x t|
  have d1 : |x' t - x t| ≤ 3 / 5 * alpha := by linarith only [d0, hT, alpha_eq, eta_eq]
  have s3 (i) (a : t < i) (b : i < m) : |x' i - x i| ≤ rho := (s1 i a.le b.le).trans (by norm_num [alpha, rho])
  obtain ⟨v, k, u', F, h⟩ := kick_spec H hx ht fun i => x' i - x i
  --> v : ℤ → ℝ;  k : ℕ;  u' : ℤ → ℝ;  F : FoldSol x (along x fun i => x' i - x i) t k u' v
  --> h : kick x (fun i => x' i - x i) t = x' (t + 1) - x (t + 1) - (x' t - x t) * v (t + 1)
  obtain ⟨w, w1, w2⟩ := sol_ext (along_sol (tang_secant (fun i a _ => sub_eq_zero.1 (r i a)) s3))
  --> w : ℤ → ℝ;  w1 : ∀ i ≤ m, w i = x' i - x i
  --> w2 : ∀ (i : ℤ), t < i → lin (along x fun j => x' j - x j) w i = 0
  have A : After _ v w t (kick x (fun i => x' i - x i) t) := ⟨w2, by rw [h, w1 _ htm, w1 _ htm.le]⟩
  --> A : After (along x fun j => x' j - x j) v w t (kick x (fun i => x' i - x i) t)
  obtain ⟨_, -, C⟩ := A.any F H hx htm hr (by rw [kk, w1 _ htm.le]; /-> ⊢ eta / 4 * |x' t - x t| ≤ T * |x' t - x t| -/ exact mul_le_mul_of_nonneg_right T1 (abs_nonneg _))
  --> C : FoldChain x w✝ w t m |kick x (fun i => x' i - x i) t|
  have dec (i) (a : t ≤ i) (b : i ≤ m) : |x' i - x i| ≤ (99 / 100) ^ (i - t) * |x' t - x t| + (99 / 100) ^ (m - i) * |x' m - x m| := by
    obtain ⟨j, rfl⟩ := Int.le.dest a
    --> j1 : t ≤ j✝ ∧ j✝ ≤ m;  s2 : 2 * alpha ≤ |x' j✝ - x j✝|;  j : ℕ;  a : t ≤ t + ↑j;  b : t + ↑j ≤ m
    --> ⊢ |x' (t + ↑j) - x (t + ↑j)| ≤ (99 / 100) ^ (t + ↑j - t) * |x' t - x t| + (99 / 100) ^ (m - (t + ↑j)) * |x' m - x m|
    rw [← w1 _ b, ← w1 _ htm.le, ← w1 _ le_rfl, add_sub_cancel_left, zpow_natCast]
    --> ⊢ |w (t + ↑j)| ≤ (99 / 100) ^ j * |w t| + (99 / 100) ^ (m - (t + ↑j)) * |w m|
    refine ((C.crit hc).decay j b).trans (add_le_add (mul_le_mul_of_nonneg_right ((futEnv_half j).trans ?_) (abs_nonneg _)) le_rfl)
    --> ⊢ (1 / 2) ^ j ≤ (99 / 100) ^ j
    exact pow_le_pow_left₀ (by norm_num) (by norm_num) j
  have h1 : 7 / 10 * |u' m| ≤ |u m| := by
    rw [← U0.pos, ← (U _ u' F.close ⟨F.u0, F.u1, F.usol⟩).pos]
    --> ⊢ 7 / 10 * (e m * u' m) ≤ e m * u m
    have p (i : ℤ) : (0 : ℝ) < (99 / 100) ^ i := by positivity
    refine harnack (fun y u a b => (abs_nonneg _).trans (U y u a b).pos.ge) F.close ⟨F.u0, F.u1, F.usol⟩ hu htm
      (fun i => (100 * (1 - (99 / 100) ^ (i - t)) + 198 * (99 / 100) ^ (m - i)) / 1024) (fun i a b => ?_) fun i a b => ?_
    --> i : ℤ;  a : t < i;  b : i ≤ m
    --> ⊢ 0 ≤ (100 * (1 - (99 / 100) ^ (i - t)) + 198 * (99 / 100) ^ (m - i)) / 1024 ∧ (100 * (1 - (99 / 100) ^ (i - t)) + 198 * (99 / 100) ^ (m - i)) / 1024 ≤ 3 / 10
    · have a := (th_anti (sub_nonneg.2 a.le)).trans_eq (zpow_zero _)
      --> a : (99 / 100) ^ (i - t) ≤ 1
      have b := (th_anti (sub_nonneg.2 b)).trans_eq (zpow_zero _)
      --> b : (99 / 100) ^ (m - i) ≤ 1
      exact ⟨by linarith only [a, p (m - i)], by linarith only [b, p (i - t)]⟩
    --> i : ℤ;  a : t < i;  b : i < m
    --> ⊢ 0 < (100 * (1 - (99 / 100) ^ (i + 1 - t)) + 198 * (99 / 100) ^ (m - (i + 1))) / 1024 - (100 * (1 - (99 / 100) ^ (i - t)) + 198 * (99 / 100) ^ (m - i)) / 1024 ∧ |along x (fun i => x' i - x i) i - x i| ≤ rho / 2 * ((100 * (1 - (99 / 100) ^ (i + 1 - t)) + 198 * (99 / 100) ^ (m - (i + 1))) / 1024 - (100 * (1 - (99 / 100) ^ (i - t)) + 198 * (99 / 100) ^ (m - i)) / 1024)
    · rw [add_sub_right_comm i, ← sub_sub m, zpow_add_one₀ (by norm_num), zpow_sub_one₀ (by norm_num), rho]
      --> ⊢ 0 < (100 * (1 - (99 / 100) ^ (i - t) * (99 / 100)) + 198 * ((99 / 100) ^ (m - i) * (99 / 100)⁻¹)) / 1024 - … ∧ … ≤ 1 / 2 ^ 43 / 2 * ((100 * (1 - (99 / 100) ^ (i - t) * (99 / 100)) + 198 * ((99 / 100) ^ (m - i) * (99 / 100)⁻¹)) / 1024 - …)
      have q1 := mul_le_mul_of_nonneg_left d1 (p (i - t)).le
      --> q1 : (99 / 100) ^ (i - t) * |x' t - x t| ≤ (99 / 100) ^ (i - t) * (3 / 5 * alpha)
      have q2 := mul_le_mul_of_nonneg_left (s1 m htm.le le_rfl) (p (m - i)).le
      --> q2 : (99 / 100) ^ (m - i) * |x' m - x m| ≤ (99 / 100) ^ (m - i) * (2 * alpha)
      rw [alpha] at q1 q2
      --> q1 : (99 / 100) ^ (i - t) * |x' t - x t| ≤ (99 / 100) ^ (i - t) * (3 / 5 * (1 / 2 ^ 53))
      --> q2 : (99 / 100) ^ (m - i) * |x' m - x m| ≤ (99 / 100) ^ (m - i) * (2 * (1 / 2 ^ 53))
      exact ⟨by linarith only [p (i - t), p (m - i)], by linarith only [p (i - t), q1, q2, dec i a.le b.le,
        (along_secant (r i a) ⟨abs_nonneg _, s3 i a b⟩ le_rfl (add_zero _).ge).1]⟩
  have h2 := le_of_abs_le (A.sandwich F H hx ht hc htm hr)
  --> h2 : |w m| - |kick x (fun i => x' i - x i) t| * |u' m| ≤ eta / 4 * |w t| * |u' m|
  rw [kk, w1 _ htm.le, w1 _ le_rfl] at h2
  --> h2 : |x' m - x m| - T * |x' t - x t| * |u' m| ≤ eta / 4 * |x' t - x t| * |u' m|
  have h3 := (s2.trans (dec j j1.1 j1.2)).trans (add_le_add (th_le j1.1 _) (th_le j1.2 _))
  --> h3 : 2 * alpha ≤ |x' t - x t| + |x' m - x m|
  have h4 := mul_le_mul_of_nonneg_right (show T + eta / 4 ≤ 7 / 5 * alpha by linarith only [T2, hT, alpha_eq, eta_eq])
    (mul_nonneg (abs_nonneg (x' t - x t)) (abs_nonneg (u' m)))
  --> h4 : (T + eta / 4) * (|x' t - x t| * |u' m|) ≤ 7 / 5 * alpha * (|x' t - x t| * |u' m|)
  rw [alpha] at h3 h4 d1
  --> d1 : |x' t - x t| ≤ 3 / 5 * (1 / 2 ^ 53);  h3 : 2 * (1 / 2 ^ 53) ≤ |x' t - x t| + |x' m - x m|
  --> h4 : (T + eta / 4) * (|x' t - x t| * |u' m|) ≤ 7 / 5 * (1 / 2 ^ 53) * (|x' t - x t| * |u' m|)
  linarith only [h2, h3, h4, d1, mul_le_mul d0 h1 (by positivity) (le_trans (by positivity) d0)]

theorem next_peak (H : Hyp) (hx : Orb x) (hw : ∀ i, t - 70 < i → lin x w i = 0) (hp : Peak w t) (hb : ¬Reg x t → Backed x t) :
    ∃ m, (t < m ∧ m ≤ t + 3250) ∧ Peak w m ∧ 101 / 100 * |w t| ≤ |w m| := by
  have ap {c} (i a) : App x w c i := .of (tang_of_close (hw i a) (close_self _))
  have w0 := abs_nonneg (w t)
  --> w0 : 0 ≤ |w t|
  by_cases hr : Reg x t
  --> hr : Reg x t
  · obtain ⟨s, a, b⟩ := exists_unit (w t)
    --> s : ℝ;  a : |s| = 1;  b : s * w t = |w t|
    obtain ⟨e, he, rfl⟩ := exists_ori x t a
    --> e : ℤ → ℝ;  he : Ori x e;  a : |e t| = 1;  b : e t * w t = |w t|
    obtain ⟨m, a, b, -, B⟩ := blk_step H hx he hr ap hp b
    --> m : ℤ;  a : t < m;  b : m ≤ t + 400;  B : Blk e w t m
    refine ⟨m, by omega, (B.rise hp).peak, ?_⟩
    --> ⊢ 101 / 100 * |w t| ≤ |w m|
    linarith only [w0, (B.decay t le_rfl B.le).trans (mul_le_mul_of_nonneg_right (th_anti (m := 1) (by omega)) (abs_nonneg _))]
  --> hr : ¬Reg x t
  have hb := hb hr
  --> hb : Backed x t
  have ht := crit_of (not_le.1 hr).le
  --> ht : Crit x t
  obtain ⟨v, k, u, F⟩ := exists_foldSol H hx ht fun i => close_self (x i)
  --> v : ℤ → ℝ;  k : ℕ;  u : ℤ → ℝ;  F : FoldSol x x t k u v
  obtain ⟨c, A⟩ : ∃ c, After x v w t c := ⟨_, fun i a => hw i (by omega), rfl⟩
  have h0 := tangent_kick (fold_fut F) hw hp
  --> h0 : |w (t + 1) - w t * v (t + 1) + TT x t * w t| ≤ eta / 32 * |w t|
  rw [← A.eq] at h0
  --> h0 : |c + TT x t * w t| ≤ eta / 32 * |w t|
  have h1 : (|TT x t| - eta / 3) * |w t| ≤ |c| - eta / 4 * |w t| := by
    rw [eta] at h0 ⊢
    --> h0 : |c + TT x t * w t| ≤ 1 / 2 ^ 86 / 32 * |w t|
    --> ⊢ (|TT x t| - 1 / 2 ^ 86 / 3) * |w t| ≤ |c| - 1 / 2 ^ 86 / 4 * |w t|
    linarith only [h0, w0, abs_add' (TT x t * w t) c, abs_mul (TT x t) (w t)]
  have h2 : eta / 4 * |w t| ≤ |c| := by
    obtain ⟨Y, b, -, rfl, -, h⟩ := hb
    --> Y : ℝ → ℤ → ℝ;  b : Bool;  hx : Orb (Y 0);  hw : ∀ (i : ℤ), t - 70 < i → lin (Y 0) w i = 0
    --> hb : ¬Reg (Y 0) t → Backed (Y 0) t;  ap : ∀ {c : ℝ} (i : ℤ), t - 70 < i → App (Y 0) w c i
    --> hr : ¬Reg (Y 0) t;  ht : Crit (Y 0) t;  F : FoldSol (Y 0) (Y 0) t k u v;  A : After (Y 0) v w t c
    --> h0 : |c + TT (Y 0) t * w t| ≤ eta / 32 * |w t|
    --> h1 : (|TT (Y 0) t| - eta / 3) * |w t| ≤ |c| - eta / 4 * |w t|
    --> h : ∀ (s : ℝ), Orb (Y s) ∧ (∀ t_1 > t - 96, res (Y s) t_1 = 0) ∧ |tau (Y s) t| ≤ r0 ∧ sgn b * (Y s t - Y 0 t) ≤ 0 ∧ Thin (fun t => Y s t - Y 0 t) t ∧ HasT (Y s) t ∧ eta ≤ sgn b * TT (Y s) t
    refine sub_nonneg.1 ((mul_nonneg ?_ w0).trans h1)
    --> ⊢ 0 ≤ |TT (Y 0) t| - eta / 3
    linarith only [eta_eq, (h 0).2.2.2.2.2.2.trans ((le_abs_self _).trans_eq (unit_abs (sgn_unit b) _))]
  obtain ⟨m, ⟨m1, m2⟩, m3⟩ := Int.exists_least_of_bdd (P := fun m => t < m ∧ (|tau x m| ≤ r0 ∨ m = t + 3250))
    ⟨t, fun _ h => h.1.le⟩ ⟨t + 3250, by omega, .inr rfl⟩
  --> m : ℤ;  m3 : ∀ (z : ℤ), t < z ∧ (|tau x z| ≤ r0 ∨ z = t + 3250) → m ≤ z;  m1 : t < m
  --> m2 : |tau x m| ≤ r0 ∨ m = t + 3250
  have m4 := m3 (t + 3250) ⟨by omega, .inr rfl⟩
  --> m4 : m ≤ t + 3250
  have hr (i) (a : t < i) (b : i < m) : Reg x i := le_of_not_ge fun h => (m3 i ⟨a, .inl h⟩).not_gt b
  obtain hm | rfl := m2
  --> hm : |tau x m| ≤ r0
  · obtain ⟨e, -, C⟩ := A.any F H hx m1 hr h2
    --> e : ℤ → ℝ;  C : FoldChain x e w t m |c|
    refine ⟨m, ⟨m1, m4⟩, (C.crit (crit_of hm)).peak, ?_⟩
    --> ⊢ 101 / 100 * |w t| ≤ |w m|
    linarith only [neg_le_of_abs_le (A.sandwich F H hx ht (crit_of hm) m1 hr), mul_le_mul_of_nonneg_right h1 (abs_nonneg (u m)),
      mul_le_mul_of_nonneg_right (backed_gain H hx hb ht m1 hm hr ⟨F.u0, F.u1, F.usol⟩) w0]
  --> m3 : ∀ (z : ℤ), t < z ∧ (|tau x z| ≤ r0 ∨ z = t + 3250) → t + 3250 ≤ z;  m1 : t < t + 3250
  --> m4 : t + 3250 ≤ t + 3250;  hr : ∀ (i : ℤ), t < i → i < t + 3250 → Reg x i
  obtain ⟨e, he, C⟩ := A.any (n := t + 400) F H hx (by omega) (fun i a b => hr i a (by omega)) h2
  --> e : ℤ → ℝ;  he : Ori x e;  C : FoldChain x e w t (t + 400) |c|
  obtain ⟨s, s1, s2, R⟩ := C.late le_rfl
  --> s : ℤ;  s1 : s ≤ t + 400;  s2 : t + 400 < s + 400;  R : FoldRise e w t s |c|
  obtain ⟨m, a, b, Q⟩ := (chain_glob (n := t + 3250) H hx he (by omega) (fun i a => hr i (by omega)) (fun i a => ap i (by omega))
    R.peak R.pos).late
  --> a : m ≤ t + 3250;  b : t + 3250 < m + 400;  Q : Rise e w s m
  have : (99 / 100 : ℝ) ^ (m - s) ≤ (99 / 200) ^ 35 := by
    refine (th_anti (m := (70 * 35 : ℕ)) (by omega)).trans ?_
    --> ⊢ (99 / 100) ^ ↑(70 * 35) ≤ (99 / 200) ^ 35
    rw [zpow_natCast, pow_mul]
    --> ⊢ ((99 / 100) ^ 70) ^ 35 ≤ (99 / 200) ^ 35
    exact pow_le_pow_left₀ (by positivity) (by norm_num) _
  have h3 := h2.trans R.big
  --> h3 : eta / 4 * |w t| ≤ alpha * |w s|
  rw [eta, alpha] at h3
  --> h3 : 1 / 2 ^ 86 / 4 * |w t| ≤ 1 / 2 ^ 53 * |w s|
  exact ⟨m, by omega, Q.peak, by linarith only [w0, h3, (Q.decay s le_rfl Q.le).trans (mul_le_mul_of_nonneg_right this (abs_nonneg _))]⟩

theorem _root_.Hen.hypSeg_of_backed (H : Hyp) : ∃ K : ℕ, ∀ (n : ℤ) (x w : ℤ → ℝ), Orb x → (∀ i, 0 ≤ i → res x i = 0) → Past x 0 w →
    (∀ i, 0 ≤ i → i < n → ¬Reg x i → Backed x i) → HypSeg K n x := by
  refine ⟨3250, fun n x p hx hr hp hb => ?_⟩
  --> n : ℤ;  x p : ℤ → ℝ;  hx : Orb x;  hr : ∀ (i : ℤ), 0 ≤ i → res x i = 0;  hp : Past x 0 p
  --> hb : ∀ (i : ℤ), 0 ≤ i → i < n → ¬Reg x i → Backed x i  ⊢ HypSeg 3250 n x
  obtain ⟨w, w1, w2⟩ := sol_ext hp.2
  --> w : ℤ → ℝ;  w1 : ∀ i ≤ 0, w i = p i;  w2 : ∀ (i : ℤ), 0 - 70 < i → lin x w i = 0
  suffices ∀ j : ℕ, ∃ b, (0 ≤ b ∧ min n j ≤ b) ∧ Peak w b ∧ w b ≠ 0 ∧ Relation.ReflTransGen (Jump 3250 w) 0 b by
    --> this : ∀ (j : ℕ), ∃ b, (0 ≤ b ∧ min n ↑j ≤ b) ∧ Peak w b ∧ w b ≠ 0 ∧ Relation.ReflTransGen (Jump 3250 w) 0 b
    obtain ⟨b, a, -, -, h⟩ := this n.toNat
    --> b : ℤ;  a : 0 ≤ b ∧ min n ↑n.toNat ≤ b;  h : Relation.ReflTransGen (Jump 3250 w) 0 b
    exact ⟨fun i => (hx i).1.1.trans (by norm_num), w, 0, b, le_rfl, by omega, by omega, fun i a _ => ⟨hr i a, w2 i (by omega)⟩, h⟩
  intro j
  --> j : ℕ
  induction j with
  --> ⊢ ∃ b, (0 ≤ b ∧ min n ↑0 ≤ b) ∧ Peak w b ∧ w b ≠ 0 ∧ Relation.ReflTransGen (Jump 3250 w) 0 b
  | zero => exact ⟨0, by omega, fun i a b => w1 i b ▸ w1 0 le_rfl ▸ rec_peak hp.1 i a b, by simp [w1, hp.1.1], .refl⟩
  | succ j ih =>
    --> ih : ∃ b, (0 ≤ b ∧ min n ↑j ≤ b) ∧ Peak w b ∧ w b ≠ 0 ∧ Relation.ReflTransGen (Jump 3250 w) 0 b
    --> ⊢ ∃ b, (0 ≤ b ∧ min n ↑(j + 1) ≤ b) ∧ Peak w b ∧ w b ≠ 0 ∧ Relation.ReflTransGen (Jump 3250 w) 0 b
    obtain ⟨b, a, c, d, h⟩ := ih
    --> b : ℤ;  a : 0 ≤ b ∧ min n ↑j ≤ b;  c : Peak w b;  d : w b ≠ 0
    --> h : Relation.ReflTransGen (Jump 3250 w) 0 b
    by_cases g : n ≤ b
    --> g : n ≤ b
    · exact ⟨b, by omega, c, d, h⟩
    --> g : ¬n ≤ b
    obtain ⟨m, m1, m2, m3⟩ := next_peak H hx (fun i _ => w2 i (by omega)) c (hb b a.1 (by omega))
    --> m : ℤ;  m1 : b < m ∧ m ≤ b + 3250;  m2 : Peak w m;  m3 : 101 / 100 * |w b| ≤ |w m|
    have := abs_pos.2 d
    --> this : 0 < |w b|
    exact ⟨m, by omega, m2, abs_pos.1 (by linarith only [this, m3]),
      h.tail ⟨m1.1, m1.2, d, by linarith only [this, c (b - 1) (by omega) (by omega)], m3⟩⟩

end Hen.Lin
end

section -- H.Lower
/-! The lower half of the theory.  Owner: helper5. -/

namespace Hen

theorem lowerTheory [Cut] : Hyp → Symb.Seed2 → ∀ z1 : ℝ, (∀ M : Model, M.z ≤ z1) → -Real.log z1 ≤ value := by
  intro H seed z1 hM
  --> H : Hyp;  seed : Symb.Seed2;  z1 : ℝ;  hM : ∀ (M : Model), M.z ≤ z1
  obtain ⟨root, e, time, fix, cut, past, near⟩ := Lap.exists_root H
  --> root : Lap;  e : Bool;  time : root.time = 0;  fix : ∀ (i : ℤ), root.lab e i = true
  --> cut : ∃ i, root.lab (!e) i = false;  past : ∀ x ∈ root.mem, ∃ w, Past x 0 w
  --> near : ∀ x ∈ root.mem, ∀ x' ∈ root.mem, ∀ i ≤ 0, |x' i - x i| < eta / 2
  obtain ⟨K, hK⟩ := hypSeg_of_backed H
  --> K : ℕ
  --> hK : ∀ (n : ℤ) (x w : ℤ → ℝ), Orb x → (∀ (i : ℤ), 0 ≤ i → res x i = 0) → Past x 0 w → (∀ (i : ℤ), 0 ≤ i → i < n → ¬Reg x i → Backed x i) → HypSeg K n x
  refine (lapSys H false).lower seed hM Lap.mem root e time fix cut Lap.nonempty (fun l s => Lap.child_subset H)
    (η := eta / 2) (by unfold eta; positivity) (fun l h x hx x' hx' r r' => ?_) K fun n x hx h => ?_
  --> l : Lap;  h : ∀ (s : Bool), (lapSys H false).Has l s;  x : ℤ → ℝ
  --> hx : x ∈ ((lapSys H false).child l false).mem;  x' : ℤ → ℝ
  --> hx' : x' ∈ ((lapSys H false).child l true).mem;  r : x ∈ root.mem;  r' : x' ∈ root.mem
  --> ⊢ ∃ i, ↑i ≤ (lapSys H false).time l ∧ eta / 2 ≤ |x' ↑i - x ↑i|
  · obtain ⟨i, -, hi, far⟩ := Lap.child_sep H h hx hx'
    --> i : ℤ;  hi : i ≤ l.time;  far : eta / 2 ≤ |x' i - x i|
    lift i to ℕ using le_of_not_ge fun h => (near x r x' r' i h).not_ge far
    --> i : ℕ;  hi : ↑i ≤ l.time;  far : eta / 2 ≤ |x' ↑i - x ↑i|
    exact ⟨i, hi, far⟩
  --> n : ℕ;  x : ℤ → ℝ;  hx : x ∈ root.mem
  --> h : ∀ k < n, ∃ l s, (lapSys H false).time l = ↑k ∧ (lapSys H false).Has l s ∧ x ∈ ((lapSys H false).child l s).mem
  --> ⊢ HypSeg K (↑n) x
  obtain ⟨w, hw⟩ := past x hx
  --> w : ℤ → ℝ;  hw : Past x 0 w
  refine hK n x w (Lap.orb hx) (fun i hi => Lap.exact hx i (by omega)) hw fun i lo hi hr => ?_
  --> i : ℤ;  lo : 0 ≤ i;  hi : i < ↑n;  hr : ¬Reg x i  ⊢ Backed x i
  obtain ⟨l, s, t, has, mem⟩ := h i.toNat (by omega)
  --> l : Lap;  s : Bool;  t : (lapSys H false).time l = ↑i.toNat;  has : (lapSys H false).Has l s
  --> mem : x ∈ ((lapSys H false).child l s).mem
  obtain rfl : l.time = i := t.trans (by omega)
  --> ⊢ Backed x l.time
  exact Lap.child_backed H has mem hr

end Hen
end

section -- E.Check
/-! E's result, and the step from `M.z` to `value`.  Owner: helper5. -/

namespace Hen
open Numerics Eig

theorem Eig.q_spec (W : W1) {v : ℕ} (hv : v < k_size) : WIn (k_len v) (k_word v) (e_q v) := by
  induction v using Nat.strong_induction_on with | _ v ih
  --> ih : ∀ m < v, m < k_size → WIn (k_len m) (k_word m) (e_q m)
  rw [e_q]
  --> ⊢ WIn (k_len v) (k_word v) (if k_par v < v then w_next (e_q (k_par v)) (if k_kid (k_par v) 0 = v then 0 else 1) else w_state 576460752303423488)
  obtain rfl | h0 := eq_or_ne v 0
  --> ih : ∀ m < 0, m < k_size → WIn (k_len m) (k_word m) (e_q m);  hv : 0 < k_size
  --> ⊢ WIn (k_len 0) (k_word 0) (if k_par 0 < 0 then w_next (e_q (k_par 0)) (if k_kid (k_par 0) 0 = 0 then 0 else 1) else w_state 576460752303423488)
  · rw [if_neg (Nat.not_lt_zero _), ← W.K.root default, W.K.root_len]
    --> ⊢ WIn 0 (code default 0 0) (w_state 576460752303423488)
    exact .root W.auto
  --> h0 : v ≠ 0
  obtain ⟨p, -⟩ := W.K.par v hv h0
  --> p : k_par v < v
  generalize e : (if k_kid (k_par v) 0 = v then 0 else 1) = s
  --> s : ℕ;  e : (if k_kid (k_par v) 0 = v then 0 else 1) = s
  --> ⊢ WIn (k_len v) (k_word v) (if k_par v < v then w_next (e_q (k_par v)) s else w_state 576460752303423488)
  obtain ⟨hs, e⟩ : s < 2 ∧ k_kid (k_par v) s = v := by have := sib_cases W.K hv h0; subst e; /-> this : k_kid (k_par v) 0 = v ∧ k_kid (k_par v) 1 = e_sib v ∨ k_kid (k_par v) 1 = v ∧ k_kid (k_par v) 0 = e_sib v  ⊢ (if k_kid (k_par v) 0 = v then 0 else 1) < 2 ∧ k_kid (k_par v) (if k_kid (k_par v) 0 = v then 0 else 1) = v -/ split_ifs <;> omega
  have k := W.K.kid _ (p.trans hv) s hs (e.trans_ne h0)
  --> k : k_par v < k_kid (k_par v) s ∧ k_kid (k_par v) s < k_size ∧ k_par (k_kid (k_par v) s) = k_par v ∧ k_len (k_kid (k_par v) s) = k_len (k_par v) + 1 ∧ k_word (k_kid (k_par v) s) = k_word (k_par v) + 2 ^ k_len (k_par v) * s
  rw [e] at k
  --> k : k_par v < v ∧ v < k_size ∧ k_par v = k_par v ∧ k_len v = k_len (k_par v) + 1 ∧ k_word v = …
  rw [if_pos p, k.2.2.2.1, k.2.2.2.2]
  --> ⊢ WIn (k_len (k_par v) + 1) (k_word (k_par v) + 2 ^ k_len (k_par v) * s) (w_next (e_q (k_par v)) s)
  exact (ih _ p (p.trans hv)).step W.auto hs

structure E1 : Prop where
  W : W1
  ser : Facts_E_NumSer
  mu : Facts_E_NumMu
  test : Facts_E_NumTest
  check : Facts_E_NumCheck

theorem E1.holds (E : E1) (M : Model) : Holds M 0 := by
  have K := E.W.K
  --> K : K1
  refine Eig.holds K E.ser E.mu E.test (fun v hv l s => or_iff_not_imp_left.2 fun ne X hX => ?_) M
  --> v : ℕ;  hv : v < k_size;  l : 6 ≤ k_len v;  s : e_sib v ≠ 0;  ne : ¬eMu v = 0;  X : ℝ
  --> hX : X = 0 ∨ Dom eMu e_z (k_len v) (k_word (e_sib v)) X  ⊢ eMu v + X + 6 * delta ≤ eMu (k_par v)
  have h0 : v ≠ 0 := by rintro rfl; /-> hv : 0 < k_size;  l : 6 ≤ k_len 0;  s : e_sib 0 ≠ 0;  ne : ¬eMu 0 = 0;  hX : X = 0 ∨ Dom eMu e_z (k_len 0) (k_word (e_sib 0)) X  ⊢ False -/ simp [K.root_len] at l
  obtain ⟨a, b⟩ := sib_spec K hv h0 s
  --> a : e_sib v < k_size;  b : k_len (e_sib v) = k_len v
  have l1 := K.len_le _ a
  --> l1 : k_len (e_sib v) ≤ 62
  have z0 := e_z_eq ▸ (ez E.ser).1
  --> z0 : 0 ≤ zt
  rw [e_z_eq, ← b] at hX
  --> hX : X = 0 ∨ Dom eMu zt (k_len (e_sib v)) (k_word (e_sib v)) X
  simp only [eMu, delta] at ne ⊢
  --> ne : ¬e_mu90 v / 2 ^ 90 = 0
  --> ⊢ e_mu90 v / 2 ^ 90 + X + 6 * (↑e_delta / 2 ^ 90) ≤ e_mu90 (k_par v) / 2 ^ 90
  obtain c | c := (E.check.1 v hv).imp_right fun h => ((h.resolve_left l.not_gt).resolve_left s).resolve_left (div_ne_zero_iff.1 ne).1
  --> c : e_core v + e_mulo v = 0
  · obtain ⟨c, lo⟩ := Nat.add_eq_zero_iff.1 c
    --> c : e_core v = 0;  lo : e_mulo v = 0
    have e : e_mu v = e_mu (k_par v) - e_up (e_sib v) := by rw [e_mu, if_pos (K.par v hv h0).1, if_neg s, e_share, if_pos c]
    replace ne : e_mu v ≠ 0 := fun h => by simp [e_mu90, h, lo] at ne
    have x : X ≤ zt ^ k_len (e_sib v) * w_rho (e_q (e_sib v)) / 2 ^ 60 := hX.elim (fun h => h.trans_le (by positivity))
      (E.W.dom_rho (q_spec E.W a) (by unfold e_core at c; split_ifs at c; /-> h✝ : ¬(k_len v < 22 ∨ e_age v < e_cut);  c : 0 = 0  ⊢ 22 ≤ k_len (e_sib v) -/ omega))
    have m := (V.v_mul_real (4 * (e_zn (k_len (e_sib v)) 0 + 1)) (w_rho (e_q (e_sib v)))).2
    --> m : ↑(4 * (e_zn (k_len (e_sib v)) 0 + 1)) / 2 ^ 60 * ↑(w_rho (e_q (e_sib v))) < ↑(v_mul (4 * (e_zn (k_len (e_sib v)) 0 + 1)) (w_rho (e_q (e_sib v)))) + 1
    grw [Nat.cast_mul, ← (E.ser.2.1 _ (by omega)).2.2.1, e_z_eq] at m
    --> m : ↑4 * (zt ^ k_len (e_sib v) * 288230376151711744) / 2 ^ 60 * ↑(w_rho (e_q (e_sib v))) < …
    rw [e_up] at e
    --> e : e_mu v = e_mu (k_par v) - (v_mul (4 * (e_zn (k_len (e_sib v)) 0 + 1)) (w_rho (e_q (e_sib v))) + e_delta / 134217728 + 2)
    generalize v_mul _ _ = u at e m
    --> u : ℕ;  e : e_mu v = e_mu (k_par v) - (u + e_delta / 134217728 + 2)
    --> m : ↑4 * (zt ^ k_len (e_sib v) * 288230376151711744) / 2 ^ 60 * ↑(w_rho (e_q (e_sib v))) < ↑u + 1
    replace e : 2 ^ 30 * (e_mu v + u + 1) + 6 * e_delta ≤ 2 ^ 30 * e_mu (k_par v) + e_mulo (k_par v) := by omega
    rw [e_mu90, e_mu90, lo]
    --> ⊢ (↑(e_mu v) * 1073741824 + ↑0) / 2 ^ 90 + X + 6 * (↑e_delta / 2 ^ 90) ≤ (↑(e_mu (k_par v)) * 1073741824 + ↑(e_mulo (k_par v))) / 2 ^ 90
    rify at e m ⊢
    --> m : 4 * (zt ^ k_len (e_sib v) * 288230376151711744) / 2 ^ 60 * ↑(w_rho (e_q (e_sib v))) < ↑u + 1
    --> e : 2 ^ 30 * (↑(e_mu v) + ↑u + 1) + 6 * ↑e_delta ≤ 2 ^ 30 * ↑(e_mu (k_par v)) + ↑(e_mulo (k_par v))
    --> ⊢ (↑(e_mu v) * 1073741824 + 0) / 2 ^ 90 + X + 6 * (↑e_delta / 2 ^ 90) ≤ …
    linarith only [e, m, x]
  --> c : e_mu90 v + e_most (e_sib v) + ↑(6 * e_delta) ≤ e_mu90 (k_par v)
  · grw [Nat.cast_mul, Nat.cast_ofNat, e_most, ← E.W.zpow (by omega)] at c
    --> c : e_mu90 v + max 0 (w_raw (k_len (e_sib v)) (k_word (e_sib v) % 1152921504606846976) (k_word (e_sib v) / 1152921504606846976) (96 - e_age (e_sib v) / 3)) * zt ^ k_len (e_sib v) / 16384 + 6 * ↑e_delta ≤ e_mu90 (k_par v)
    rcases hX with rfl | hX
    --> ⊢ e_mu90 v / 2 ^ 90 + 0 + 6 * (↑e_delta / 2 ^ 90) ≤ e_mu90 (k_par v) / 2 ^ 90
    · grw [← le_max_left] at c; /-> c : e_mu90 v + 0 * zt ^ k_len (e_sib v) / 16384 + 6 * ↑e_delta ≤ e_mu90 (k_par v) -/ linarith only [c]
    --> hX : Dom eMu zt (k_len (e_sib v)) (k_word (e_sib v)) X
    · grw [← le_max_right] at c
      --> c : e_mu90 v + w_raw (k_len (e_sib v)) … … (96 - e_age (e_sib v) / 3) * zt ^ k_len (e_sib v) / 16384 + 6 * ↑e_delta ≤ e_mu90 (k_par v)
      have := E.W.dom_raw (by omega) (K.word_lt _ a) hX (96 - e_age (e_sib v) / 3)
      --> this : X ≤ zt ^ k_len (e_sib v) * w_raw (k_len (e_sib v)) (k_word (e_sib v) % 2 ^ 60) (k_word (e_sib v) / 2 ^ 60) (96 - e_age (e_sib v) / 3) / 2 ^ 104
      simp only [Nat.reducePow] at this
      --> this : X ≤ zt ^ k_len (e_sib v) * w_raw (k_len (e_sib v)) (k_word (e_sib v) % 1152921504606846976) (k_word (e_sib v) / 1152921504606846976) (96 - e_age (e_sib v) / 3) / 2 ^ 104
      linarith only [c, this]

def Result : Prop := (e_which = 0 → Lower e_bound) ∧ (e_which = 1 → Upper e_bound)

theorem E1.result (E : E1) (H : Hyp) {lo hi : ℝ} (ok : e_ok lo hi ≠ 0) (h0 : e_which = 0 → ∀ M : Model, M.z ≤ hi)
    (h1 : e_which = 1 → ∀ M : Model, lo ≤ M.z) : Result := by
  obtain ⟨⟨a, b, c⟩, -⟩ := ite_ne_right_iff.1 ok
  --> a : 0.5 ≤ lo;  b : lo ≤ 0.7
  --> c : if e_which = 1 then -Real.log lo ≤ e_bound else e_bound ≤ -Real.log hi
  refine ⟨fun e => le_trans ?_ (lowerTheory H (seed E.ser E.W.K) hi (h0 e)),
    fun e => (upperTheory H lo (by linarith) (by linarith) (h1 e)).trans ?_⟩ <;> rw [e] at c <;> exact c

theorem E1.near (E : E1) (M : Model) : e_z - e_delta / 2 ^ 90 ≤ M.z ∧ M.z ≤ e_z + e_delta / 2 ^ 90 := by
  have := abs_le.1 (E.holds M).1
  --> this : -(delta + 0) ≤ M.z - e_z ∧ M.z - e_z ≤ delta + 0
  unfold delta at this
  --> this : -(↑e_delta / 2 ^ 90 + 0) ≤ M.z - e_z ∧ M.z - e_z ≤ ↑e_delta / 2 ^ 90 + 0
  constructor <;> linarith

end Hen
end

section -- E.Last
/-! From the integral of `cf` to the sign of `M.z - zt`.  If it were wrong by `d`, scaling the measure by about `B / (B + d / 3)` would make
it `Tame`, but the integral would be more than `B + d / 2`.  Owner: helper5. -/

namespace Hen.Eig
open Finset Numerics

def scale (μ : Meas) (k : ℝ) (k0 : 0 ≤ k) (k1 : k ≤ 1) : Meas where
  __ := μ
  wt i := k * μ.wt i
  wt_nonneg i := mul_nonneg k0 (μ.wt_nonneg i)
  wt_sum := by grw [← mul_sum, μ.wt_sum, mul_one, k1]
  symm g := by simp only [mul_assoc, ← mul_sum, μ.symm, mul_zero]

theorem exists_tame (K : K1) (S : Facts_E_NumSer) (U : Facts_E_NumMu) {M : Model} (H : Holds M 0) {d : ℝ} (B0 : 0 < c_B) (hd : |M.z - e_z| ≤ d)
    (d0 : 1 / 2 ^ 185 ≤ d) (d1 : d ≤ 1 / 1000) : ∃ μ, Tame μ ∧ ∀ f, (2 ^ 11 * c_B + 662 * d) * μ.mean f = 2 ^ 11 * c_B * ((1 - 300 * d) * M.meas.mean f) := by
  have d2 : 0 ≤ d := by linarith
  have d3 : 0 ≤ 1 - 300 * d := by linarith
  have p : 0 < 2 ^ 11 * c_B + 662 * d := by positivity
  set μ := scale M.meas (2 ^ 11 * c_B * (1 - 300 * d) / (2 ^ 11 * c_B + 662 * d)) (by positivity) ((div_le_one p).2 (by nlinarith))
  have h (f) : (2 ^ 11 * c_B + 662 * d) * μ.mean f = 2 ^ 11 * c_B * ((1 - 300 * d) * M.meas.mean f) := by
    simp only [Meas.mean, mul_sum]
    --> ⊢ ∑ i, (2 ^ 11 * c_B + 662 * d) * (μ.wt i * f (μ.lab i)) = ∑ i, 2 ^ 11 * c_B * ((1 - 300 * d) * (M.meas.wt i * f (M.meas.lab i)))
    exact sum_congr rfl fun i _ => by simp only [μ, scale]; /-> i : Fin μ.size;  x✝ : i ∈ univ  ⊢ (2 ^ 11 * c_B + 662 * d) * (2 ^ 11 * c_B * (1 - 300 * d) / (2 ^ 11 * c_B + 662 * d) * M.meas.wt i * f (M.meas.lab i)) = … -/ field_simp
  refine ⟨μ, fun len hl w hw => or_iff_not_imp_left.2 fun big => ?_, h⟩
  --> len : ℕ;  hl : len ≤ 200;  w : ℕ;  hw : w < 2 ^ len;  big : ¬μ.nu len w ≤ 2 ^ 11 * c_B * zt ^ len
  --> ⊢ Dom eMu zt len w (μ.nu len w)
  obtain ⟨a, b, ha, hb, r⟩ := H.dom K S U le_rfl len w
  --> a b : ℕ → ℝ
  --> ha : ∀ (k : ℕ), Mass eMu (fun u => ∀ (σ : ℤ → Bool), KIn σ u → ori σ 1 k * ucmp σ w len (1 + ↑k) = -1) (a k)
  --> hb : ∀ l < len, Mass eMu (fun u => len - 1 - l ≤ k_len u ∧ k_word u % 2 ^ (len - 1 - l) = w / 2 ^ (l + 1) ∧ ∀ (σ : ℤ → Bool), KIn σ u → ucmp σ w l 1 = -1) (b l)
  --> r : rhs e_z (pa M.meas len w) (pb M.meas len w) len - 0 * (6.3 * e_all + ∑ l ∈ range (len - 1), e_z ^ (l + 2) * ↑(e_g (len - 2 - l))) ≤ e_z ^ len * (e_z / (1 - e_z) - 2 * ∑ k ∈ range 180, e_z ^ (k + 1) * a k) - ∑ l ∈ range len, e_z ^ (l + 1) * b l
  refine ⟨a, b, e_z_eq ▸ ⟨ha, hb, r.trans' (le_of_not_gt fun lt => ?_)⟩⟩
  --> lt : rhs e_z (pa M.meas len w) (pb M.meas len w) len - 0 * (6.3 * e_all + ∑ l ∈ range (len - 1), e_z ^ (l + 2) * ↑(e_g (len - 2 - l))) < μ.nu len w
  --> ⊢ False
  have n := nu_le M hw hl S.1.1 S.1.2.1 hd d0 d1
  --> n : (1 - 1.5 * ↑len * d) * M.meas.nu len w ≤ max (rhs e_z (pa M.meas len w) (pb M.meas len w) len) 0 + (12 + 3.25 * ↑len) * d * e_z ^ len
  have n0 := M.meas.nu_nonneg len w
  --> n0 : 0 ≤ M.meas.nu len w
  have z0 := (ez S).1
  --> z0 : 0 ≤ e_z
  have e : _ * μ.nu len w = _ * (_ * M.meas.nu len w) := h _
  --> e : (2 ^ 11 * c_B + 662 * d) * μ.nu len w = 2 ^ 11 * c_B * ((1 - 300 * d) * M.meas.nu len w)
  rw [not_le, ← e_z_eq] at big
  --> big : 2 ^ 11 * c_B * e_z ^ len < μ.nu len w
  rw [zero_mul, sub_zero] at lt
  --> lt : rhs e_z (pa M.meas len w) (pb M.meas len w) len < μ.nu len w
  grw [(Nat.cast_le (α := ℝ)).2 hl, Nat.cast_ofNat] at n
  --> n : (1 - 1.5 * 200 * d) * M.meas.nu len w ≤ … + (12 + 3.25 * 200) * d * e_z ^ len
  exact lt_irrefl (0 : ℝ) (by linear_combination e + 2 ^ 11 * c_B * (n + max_lt lt (big.trans_le' (by positivity))) + 662 * d * big.le)

theorem ct_near (C : C1) (L : Facts_E_NumLast) (p : ℕ → Bool) : |ct p - tc 0 p| ≤ 1 / 32 := by
  obtain ⟨σ, rfl⟩ := Hen.C.exists_past p
  --> σ : ℤ → Bool  ⊢ |ct (past σ 0) - tc 0 (past σ 0)| ≤ 1 / 32
  have a := (Hen.C.at_root C.K (past σ 0)).bound C 14
  --> a : ↑(c_bound 14 (code σ (0 - ↑(k_len 0)) 14) 0 0) / 2 ^ 63 ≤ ct (past σ 0) ∧ ct (past σ 0) ≤ (↑(c_bound 14 (code σ (0 - ↑(k_len 0)) 14) 0 1) + 1) / 2 ^ 63
  have b := L.2.1 _ (code_lt σ 0 14)
  --> b : e_c 0 (code σ 0 14) ≤ c_bound 14 (code σ 0 14) 0 0 / 17179869184 + 553648128 ∧ c_bound 14 (code σ 0 14) 0 1 / 17179869184 + 520093696 < e_c 0 (code σ 0 14)
  rw [C.K.root_len, Nat.cast_zero, sub_zero] at a
  --> a : ↑(c_bound 14 (code σ 0 14) 0 0) / 2 ^ 63 ≤ ct (past σ 0) ∧ ct (past σ 0) ≤ (↑(c_bound 14 (code σ 0 14) 0 1) + 1) / 2 ^ 63
  rw [tc, ← code, abs_le]
  --> ⊢ -(1 / 32) ≤ ct (past σ 0) - (↑(e_c 0 (code σ 0 14)) / 2 ^ 29 - 1) ∧ ct (past σ 0) - (↑(e_c 0 (code σ 0 14)) / 2 ^ 29 - 1) ≤ 1 / 32
  generalize c_bound 14 _ 0 0 = x, c_bound 14 _ 0 1 = y, e_c 0 _ = c at a b ⊢
  --> x y c : ℕ;  a : ↑x / 2 ^ 63 ≤ ct (past σ 0) ∧ ct (past σ 0) ≤ (↑y + 1) / 2 ^ 63
  --> b : c ≤ x / 17179869184 + 553648128 ∧ y / 17179869184 + 520093696 < c
  --> ⊢ -(1 / 32) ≤ ct (past σ 0) - (↑c / 2 ^ 29 - 1) ∧ ct (past σ 0) - (↑c / 2 ^ 29 - 1) ≤ 1 / 32
  replace b : c * 2 ^ 34 ≤ x + 33 * 2 ^ 58 ∧ y + 1 + 31 * 2 ^ 58 ≤ c * 2 ^ 34 := by omega
  rify at b
  --> b : ↑c * 2 ^ 34 ≤ ↑x + 33 * 2 ^ 58 ∧ ↑y + 1 + 31 * 2 ^ 58 ≤ ↑c * 2 ^ 34
  constructor <;> linarith

theorem last (C : C1) (S : Facts_E_NumSer) (U : Facts_E_NumMu) (L : Facts_E_NumLast) {M : Model} (H : Holds M 0)
    (F : ∀ μ, Tame μ → μ.pos (fun _ => True) cf ≤ c_B - 1 / 2 ^ 180) : 0 ≤ sg * (M.z - zt) := by
  by_contra! lt
  --> lt : sg * (M.z - zt) < 0  ⊢ False
  obtain ⟨B0, B1, s0⟩ := L.1
  --> B0 : 0 < c_B;  B1 : c_B ≤ 1e-4;  s0 : 1 + e_eta ≤ e_s0
  have n := near S C.K M
  --> n : |M.z - e_z| ≤ 1 / 2 ^ 14
  have d0 := abs_nonneg (M.z - e_z)
  --> d0 : 0 ≤ |M.z - e_z|
  have low : c_B + 0.6 * |M.z - e_z| - 4 * tiny ≤ M.meas.mean cf := by
    obtain ⟨s, a, b⟩ := Used.slope (t := 0) S C.K ⟨S.2.2.2.2.2.2.1.1.trans_lt' three_pos, by simp [e_used]⟩ M
    --> s : ℝ;  a : |s - e_slope 0| ≤ e_eta
    --> b : |M.meas.mean (resid e_z (tc (2 * 0))) + (M.z - e_z) * s| ≤ 2 * tiny
    have e {z : ℝ} (hz : ZOK z) (σ) : ps z (coef (fun p => ct p - tc 0 p) σ) 0 = 1 * resid z ct σ + -1 * resid z (tc 0) σ := by
      rw [resid_eq hz ct_abs, resid_eq hz (tc_le 0), ← ps_add hz (coef_le ct_abs σ) (coef_le (tc_le 0) σ)]
      --> ⊢ ps z (coef (fun p => ct p - tc 0 p) σ) 0 = ps z (fun m => 1 * coef ct σ m + -1 * coef (tc 0) σ m) 0
      exact congrArg (ps z · 0) (funext fun m => by unfold coef; /-> m : ℕ  ⊢ -(ori σ 1 m * (fun p => ct p - tc 0 p) (past σ ↑m)) = 1 * -(ori σ 1 m * ct (past σ ↑m)) + -1 * -(ori σ 1 m * tc 0 (past σ ↑m)) -/ ring)
    have c (σ) := abs_sub_le_iff.1 (ps_lip (zok M) (ez S) (coef_le (ct_near C L) σ) 0)
    --> c : ∀ (σ : ℤ → Bool), ps M.z (coef (fun p => ct p - tc 0 p) σ) 0 - ps e_z (coef (fun p => ct p - tc 0 p) σ) 0 ≤ 100 / 9 * (1 / 32) * |M.z - e_z| ∧ ps e_z (coef (fun p => ct p - tc 0 p) σ) 0 - ps M.z (coef (fun p => ct p - tc 0 p) σ) 0 ≤ 100 / 9 * (1 / 32) * |M.z - e_z|
    simp only [e (zok M), e (ez S), sub_le_iff_le_add] at c
    --> c : ∀ (σ : ℤ → Bool), 1 * resid M.z ct σ + -1 * resid M.z (tc 0) σ ≤ 100 / 9 * (1 / 32) * |M.z - e_z| + (1 * resid e_z ct σ + -1 * resid e_z (tc 0) σ) ∧ 1 * resid e_z ct σ + -1 * resid e_z (tc 0) σ ≤ 100 / 9 * (1 / 32) * |M.z - e_z| + (1 * resid M.z ct σ + -1 * resid M.z (tc 0) σ)
    replace c := And.intro (M.meas.mean_mono fun σ _ => (c σ).1) (M.meas.mean_mono fun σ _ => (c σ).2)
    --> c : ((M.meas.mean fun σ => …) ≤ M.meas.mean fun σ => …) ∧ (M.meas.mean fun σ => …) ≤ M.meas.mean fun σ => …
    simp only [Meas.mean_add, Meas.mean_mul, mean_const] at c
    --> c : 1 * M.meas.mean (resid M.z ct) + -1 * M.meas.mean (resid M.z (tc 0)) ≤ 100 / 9 * (1 / 32) * |M.z - e_z| + (1 * M.meas.mean (resid e_z ct) + -1 * M.meas.mean (resid e_z (tc 0))) ∧ 1 * M.meas.mean (resid e_z ct) + -1 * M.meas.mean (resid e_z (tc 0)) ≤ 100 / 9 * (1 / 32) * |M.z - e_z| + (1 * M.meas.mean (resid M.z ct) + -1 * M.meas.mean (resid M.z (tc 0)))
    have s1 := mul_le_mul_of_nonneg_left (by linarith [abs_le.1 a, show e_slope 0 = e_s0 from if_pos rfl] : 1 ≤ s) d0
    --> s1 : |M.z - e_z| * 1 ≤ |M.z - e_z| * s
    rw [C.mean_cf, mean_const]
    --> ⊢ c_B + 0.6 * |M.z - e_z| - 4 * tiny ≤ sg * M.meas.mean (resid zt ct) + c_B * 1
    rcases sg_cases C.par with ⟨-, h⟩ | ⟨-, h⟩ <;> rw [h, ← e_z_eq] at lt ⊢ <;> rcases abs_cases (M.z - e_z) with h | h <;>
      rw [h.1] at c s1 ⊢ <;> linarith only [c, s1, lt, h.2, abs_le.1 b, abs_le.1 (eigen M ct_abs), abs_le.1 (eigen M (tc_le 0))]
  obtain ⟨μ, tame, h⟩ := exists_tame C.K S U H (d := |M.z - e_z| + 1 / 2 ^ 185) B0 (by linarith) (by linarith) (by linarith)
  --> μ : Meas;  tame : Tame μ
  --> h : ∀ (f : (ℤ → Bool) → ℝ), (2 ^ 11 * c_B + 662 * (|M.z - e_z| + 1 / 2 ^ 185)) * μ.mean f = 2 ^ 11 * c_B * ((1 - 300 * (|M.z - e_z| + 1 / 2 ^ 185)) * M.meas.mean f)
  replace h := (h cf).ge
  --> h : 2 ^ 11 * c_B * (… * M.meas.mean cf) ≤ (2 ^ 11 * c_B + 662 * (|M.z - e_z| + 1 / 2 ^ 185)) * μ.mean cf
  generalize |M.z - e_z| = d at *
  --> d : ℝ;  n : d ≤ 1 / 2 ^ 14;  d0 : 0 ≤ d;  low : c_B + 0.6 * d - 4 * tiny ≤ M.meas.mean cf
  --> h : 2 ^ 11 * c_B * ((1 - 300 * (d + 1 / 2 ^ 185)) * M.meas.mean cf) ≤ (2 ^ 11 * c_B + 662 * (d + 1 / 2 ^ 185)) * μ.mean cf
  have : 0 ≤ 1 - 300 * (d + 1 / 2 ^ 185) := by linarith
  grw [← low, μ.mean_le_pos, F μ tame, tiny] at h
  --> h : 2 ^ 11 * c_B * ((1 - 300 * (d + 1 / 2 ^ 185)) * (c_B + 0.6 * d - 4 * (1 / 2 ^ 150) ^ 2)) ≤ … * (c_B - 1 / 2 ^ 180)
  refine h.not_gt ?_
  --> ⊢ (2 ^ 11 * c_B + 662 * (d + 1 / 2 ^ 185)) * (c_B - 1 / 2 ^ 180) < 2 ^ 11 * c_B * ((1 - 300 * (d + 1 / 2 ^ 185)) * (c_B + 0.6 * d - 4 * (1 / 2 ^ 150) ^ 2))
  have : (1 / 2 ^ 180) * 2 ^ 11 + 2 ^ 11 * ((1 - 300 * (d + 1 / 2 ^ 185)) * (c_B + 0.6 * d - 4 * (1 / 2 ^ 150) ^ 2)) >
      2 ^ 11 * c_B + 662 * (d + 1 / 2 ^ 185) := by linarith only [mul_le_mul_of_nonneg_left n d0, mul_le_mul_of_nonneg_left B1 d0, d0, B1]
  linear_combination c_B * this.lt + 662 / 2 ^ 180 * d0

end Hen.Eig
end

section -- V.Mag
/-! Logarithmic magnitudes, floats and 90-bit points. -/

namespace Hen.V
open Numerics
noncomputable section

class OK : Prop where
  cut : Facts_V_NumCut
  hyp : Facts_V_NumHyp

theorem ex_eq (n : ℕ) : v_ex n = Real.exp (n * v_unit) := by
  have h : n = n % 256 + n / 256 % 256 * 256 + n / 65536 * 65536 := by omega
  conv_rhs => rw [h]
  --> ⊢ v_ex n = Real.exp (↑(n % 256 + n / 256 % 256 * 256 + n / 65536 * 65536) * v_unit)
  rw [v_ex, ← Real.exp_log two_pos, ← Real.exp_nat_mul]
  --> ⊢ v_et 0 (n % 256) * v_et 1 (n / 256 % 256) * Real.exp (↑(n / 65536) * Real.log 2) = …
  simp only [v_et, ← Real.exp_add, v_unit]; push_cast; /-> ⊢ Real.exp (↑(n % 256) * 1 * (Real.log 2 / 65536) + ↑(n / 256 % 256) * 256 * (Real.log 2 / 65536) + ↑(n / 65536) * Real.log 2) = Real.exp ((↑(n % 256) + ↑(n / 256 % 256) * 256 + ↑(n / 65536) * 65536) * (Real.log 2 / 65536)) -/ ring_nf

theorem val_eq (n : ℕ) : v_val n = Real.exp ((n - 33554432) * v_unit) := by
  rw [v_val, v_inv, ex_eq, ex_eq, mul_one_div, ← Real.exp_sub, sub_mul, Nat.cast_ofNat]

theorem ex_pos (a : ℕ) : 0 < v_ex a := ex_eq a ▸ Real.exp_pos _
theorem val_pos (a : ℕ) : 0 < v_val a := val_eq a ▸ Real.exp_pos _
theorem unit_pos : 0 < v_unit := by unfold v_unit; /-> ⊢ 0 < Real.log 2 / 65536 -/ positivity

theorem val_add (a c : ℕ) : v_val (a + c) = v_val a * v_ex c := by
  simp only [val_eq, ex_eq, ← Real.exp_add]; push_cast; /-> ⊢ Real.exp ((↑a + ↑c - 33554432) * v_unit) = Real.exp ((↑a - 33554432) * v_unit + ↑c * v_unit) -/ ring_nf

theorem ex_mul (n c : ℕ) : v_ex (n * c) = v_ex c ^ n := by
  simp only [ex_eq, ← Real.exp_nat_mul]; push_cast; /-> ⊢ Real.exp (↑n * ↑c * v_unit) = Real.exp (↑n * (↑c * v_unit)) -/ ring_nf

theorem ex_oct {c : ℕ} (n : ℕ) (h : c = n * 65536) : v_ex c = 2 ^ n := by
  rw [h, ex_mul, ex_eq, v_unit]; push_cast
  --> ⊢ Real.exp (65536 * (Real.log 2 / 65536)) ^ n = 2 ^ n
  rw [mul_div_cancel₀ _ (by norm_num), Real.exp_log two_pos]

theorem val_one : v_val 33554432 = 1 := by simp [val_eq]

theorem val_oct (c n : ℕ) (h : c + n * 65536 = 33554432 := by norm_num) : v_val c = 1 / 2 ^ n := by
  rw [eq_div_iff (by positivity), ← ex_oct n rfl, ← val_add, h, val_one]

theorem val_mul_le {a b c d : ℕ} (h : a + b ≤ c + d) : v_val a * v_val b ≤ v_val c * v_val d := by
  simp only [val_eq, ← Real.exp_add, Real.exp_le_exp]
  --> ⊢ (↑a - 33554432) * v_unit + (↑b - 33554432) * v_unit ≤ (↑c - 33554432) * v_unit + (↑d - 33554432) * v_unit
  rify at h
  --> h : ↑a + ↑b ≤ ↑c + ↑d
  linarith [mul_le_mul_of_nonneg_right h unit_pos.le]

theorem val_mono {a b : ℕ} (h : a ≤ b) : v_val a ≤ v_val b :=
  le_of_mul_le_mul_right (val_mul_le (b := 0) (d := 0) h) (val_pos 0)

theorem val_mm (a b : ℕ) : v_val a * v_val b ≤ v_val (v_mm a b) := by
  simpa [val_one] using val_mul_le (a := a) (b := b) (c := v_mm a b) (d := 33554432) (by unfold v_mm; /-> ⊢ a + b ≤ a + b - 33554432 + 33554432 -/ omega)

theorem val_mm_eq {a b : ℕ} (h : 0 < v_mm a b) : v_val (v_mm a b) = v_val a * v_val b := by
  refine le_antisymm ?_ (val_mm a b)
  --> ⊢ v_val (v_mm a b) ≤ v_val a * v_val b
  simpa [val_one] using val_mul_le (c := a) (d := b) (a := v_mm a b) (b := 33554432) (by unfold v_mm at *; /-> h : 0 < a + b - 33554432  ⊢ a + b - 33554432 + 33554432 ≤ a + b -/ omega)

theorem dist_real (a b : ℕ) : (v_dist a b : ℝ) = |(a : ℝ) - b| := by
  have : (v_dist a b : ℤ) = |(a : ℤ) - b| := by rw [v_dist, abs_eq_max_neg]; /-> ⊢ ↑(max a b - min a b) = max (↑a - ↑b) (-(↑a - ↑b)) -/ omega
  exact_mod_cast congrArg (Int.cast (R := ℝ)) this

theorem div_real (a n : ℕ) (h : 0 < n := by norm_num) : (n : ℝ) * (a / n : ℕ) ≤ a ∧ (a : ℝ) + 1 ≤ n * (a / n : ℕ) + n :=
  ⟨mod_cast Nat.mul_div_le a n, mod_cast Nat.lt_mul_div_succ a h⟩

theorem mod_real (a n : ℕ) : ((a % n : ℕ) : ℝ) = a - n * (a / n : ℕ) :=
  eq_sub_of_add_eq (mod_cast Nat.mod_add_div a n)

theorem sub_real (a b : ℕ) : ((a - b : ℕ) : ℝ) = max ((a : ℝ) - b) 0 := by
  have : ((a - b : ℕ) : ℤ) = max ((a : ℤ) - b) 0 := by omega
  exact_mod_cast congrArg (Int.cast (R := ℝ)) this

theorem le_sub_real (a b : ℕ) : (a : ℝ) - b ≤ (a - b : ℕ) := by simp [sub_real]

theorem abs_mul_le {x y a b : ℝ} (h : |x| ≤ a) (k : |y| ≤ b) : |x * y| ≤ a * b :=
  (abs_mul x y).trans_le (mul_le_mul h k (abs_nonneg _) ((abs_nonneg _).trans h))

structure Bd (x : ℝ) (a : ℕ) : Prop where
  le : |x| ≤ v_val a

variable {x y : ℝ} {a b : ℕ}

theorem Bd.val (a : ℕ) : Bd (v_val a) a := ⟨(abs_of_pos (val_pos a)).le⟩
theorem Bd.zero (a : ℕ) : Bd 0 a := ⟨by simpa using (val_pos a).le⟩
theorem Bd.one : Bd 1 33554432 := val_one ▸ Bd.val _
theorem Bd.eq (h : Bd x a) (e : y = x := by ring) : Bd y a := e ▸ h
theorem Bd.mono (h : Bd x a) (e : a ≤ b) : Bd x b := ⟨h.le.trans (val_mono e)⟩
theorem Bd.neg (h : Bd x a) : Bd (-x) a := ⟨(abs_neg x).trans_le h.le⟩
theorem Bd.abs (h : Bd x a) : Bd |x| a := ⟨(abs_abs x).trans_le h.le⟩
theorem Bd.hi (h : Bd x a) : x ≤ v_val a := (abs_le.1 h.le).2
theorem Bd.lo (h : Bd x a) : -v_val a ≤ x := (abs_le.1 h.le).1
theorem Bd.mul (h : Bd x a) (k : Bd y b) : Bd (x * y) (v_mm a b) := ⟨(abs_mul_le h.le k.le).trans (val_mm a b)⟩

theorem Bd.up (h : Bd x a) (k : y ≤ v_ex b) (p : 0 ≤ y := by positivity) : Bd (x * y) (a + b) :=
  ⟨val_add a b ▸ abs_mul_le h.le ((abs_of_nonneg p).trans_le k)⟩

theorem Bd.oct (c n : ℕ) (h : c + n * 65536 = 33554432 := by norm_num) : Bd (1 / 2 ^ n) c := val_oct c n h ▸ Bd.val c

theorem Bd.of_mul (h : Bd (x * y) a) (k : 1 ≤ |y|) : Bd x a :=
  ⟨(le_mul_of_one_le_right (abs_nonneg x) k).trans (abs_mul x y ▸ h.le)⟩

theorem Bd.dn (h : Bd x a) (k : |y| * v_ex b ≤ 1) : Bd (y * x) (a - b) := by
  have h1 := (h.mono (le_tsub_add (a := b))).le
  --> h1 : |x| ≤ v_val (a - b + b)
  rw [val_add] at h1
  --> h1 : |x| ≤ v_val (a - b) * v_ex b
  exact ⟨by linarith [abs_mul_le (le_refl |y|) h1, mul_le_mul_of_nonneg_left k (val_pos (a - b)).le]⟩

variable [OK]

theorem c04 : v_ex 86633 ≤ 2.5 := by simp only [OK.hyp.1]
theorem c25 : 2.5 ≤ v_ex 86634 := by simp only [OK.hyp.1]

theorem Bd.tb (h : Bd x a) : Bd (2 / 5 * x) (a - 86633) := h.dn (by rw [abs_of_pos (by norm_num)]; /-> ⊢ 2 / 5 * v_ex 86633 ≤ 1 -/ linarith [c04])

theorem Bd.bn (h : Bd x a) (n : ℕ) : Bd ((2 / 5) ^ n * x) (a - n * 86633) := h.dn (by
  --> ⊢ |(2 / 5) ^ n| * v_ex (n * 86633) ≤ 1
  rw [abs_of_pos (by positivity), ex_mul, ← mul_pow]
  --> ⊢ (2 / 5 * v_ex 86633) ^ n ≤ 1
  exact pow_le_one₀ (by linarith [ex_pos 86633]) (by linarith [c04]))

theorem val_le_div (h : b ≤ a) : v_val b ≤ v_val a * (1 / v_ex (1024 * min ((a - b) / 1024) 1087)) := by
  rw [mul_one_div, le_div_iff₀ (ex_pos _), ← val_add]
  --> ⊢ v_val (b + 1024 * min ((a - b) / 1024) 1087) ≤ v_val a
  exact val_mono (by omega)

theorem val_v_add (a b : ℕ) : v_val a + v_val b ≤ v_val (v_add a b) := by
  have e : v_val a + v_val b = v_val (max a b) + v_val (min a b) := by
    rcases le_total a b with h | h <;> simp [h, add_comm]
  have h := (OK.hyp.2.1 (min ((max a b - min a b) / 1024) 1087) (by omega)).1
  --> h : 1 + 1 / v_ex (1024 * min ((max a b - min a b) / 1024) 1087) ≤ v_ex (v_at (min ((max a b - min a b) / 1024) 1087))
  rw [v_add, val_add]
  --> ⊢ v_val a + v_val b ≤ v_val (max a b) * v_ex (v_at (min ((max a b - min a b) / 1024) 1087))
  linarith [val_le_div (min_le_max (a := a) (b := b)), mul_le_mul_of_nonneg_left h (val_pos (max a b)).le]

theorem Bd.add (h : Bd x a) (k : Bd y b) : Bd (x + y) (v_add a b) :=
  ⟨(abs_add_le x y).trans ((add_le_add h.le k.le).trans (val_v_add a b))⟩

theorem val_v_sub (h : 0 < v_sub a b) : 0 < a ∧ v_val (v_sub a b) + v_val b ≤ v_val a := by
  unfold v_sub at *
  --> h : 0 < if a < b + 1024 then 0 else a - v_st (min ((a - b) / 1024) 1087)
  --> ⊢ 0 < a ∧ v_val (if a < b + 1024 then 0 else a - v_st (min ((a - b) / 1024) 1087)) + v_val b ≤ v_val a
  split_ifs at * with c
  --> c : a < b + 1024;  h : 0 < 0  ⊢ 0 < a ∧ v_val 0 + v_val b ≤ v_val a
  · omega
  --> c : ¬a < b + 1024;  h : 0 < a - v_st (min ((a - b) / 1024) 1087)
  --> ⊢ 0 < a ∧ v_val (a - v_st (min ((a - b) / 1024) 1087)) + v_val b ≤ v_val a
  have h1 := (OK.hyp.2.1 (min ((a - b) / 1024) 1087) (by omega)).2.resolve_left (by omega)
  --> h1 : 1 / v_ex (v_st (min ((a - b) / 1024) 1087)) + 1 / v_ex (1024 * min ((a - b) / 1024) 1087) ≤ 1
  have h2 := val_le_div (show b ≤ a by omega)
  --> h2 : v_val b ≤ v_val a * (1 / v_ex (1024 * min ((a - b) / 1024) 1087))
  generalize v_st _ = s at *
  --> s : ℕ;  h : 0 < a - s;  h1 : 1 / v_ex s + 1 / v_ex (1024 * min ((a - b) / 1024) 1087) ≤ 1
  --> ⊢ 0 < a ∧ v_val (a - s) + v_val b ≤ v_val a
  have h3 : v_val (a - s) = v_val a * (1 / v_ex s) := by
    rw [mul_one_div, eq_div_iff (ex_pos _).ne', ← val_add, Nat.sub_add_cancel (by omega)]
  exact ⟨by omega, by linarith [mul_le_mul_of_nonneg_left h1 (val_pos a).le]⟩

theorem lg_spec (n a : ℕ) (h : 0 < n) :
    v_val (v_lg n a) ≤ v_val a * n ∧ v_val a * (n + min (n / 64) 1 : ℕ) ≤ v_val (v_lg n a + 1500) := by
  induction n using Nat.strong_induction_on generalizing a with | _ n ih =>
  --> ih : ∀ m < n, ∀ (a : ℕ), 0 < m → v_val (v_lg m a) ≤ v_val a * ↑m ∧ v_val a * ↑(m + min (m / 64) 1) ≤ v_val (v_lg m a + 1500)
  have := val_pos a
  --> this : 0 < v_val a
  have step (m c e : ℕ) (hc : c = e * 65536) (h1 : 64 ≤ m) (h2 : m < n) (h3 : 2 ^ e * m ≤ n) (h4 : n < 2 ^ e * (m + 1)) :
      v_val (v_lg m (a + c)) ≤ v_val a * n ∧ v_val a * (n + min (n / 64) 1 : ℕ) ≤ v_val (v_lg m (a + c) + 1500) := by
    obtain ⟨i1, i2⟩ := ih m h2 (a + c) (by omega)
    --> i1 : v_val (v_lg m (a + c)) ≤ v_val (a + c) * ↑m
    --> i2 : v_val (a + c) * ↑(m + min (m / 64) 1) ≤ v_val (v_lg m (a + c) + 1500)
    rw [val_add a, ex_oct e hc, mul_assoc] at i1 i2
    --> i1 : v_val (v_lg m (a + c)) ≤ v_val a * (2 ^ e * ↑m)
    --> i2 : v_val a * (2 ^ e * ↑(m + min (m / 64) 1)) ≤ v_val (v_lg m (a + c) + 1500)
    rw [min_eq_right (by omega)] at i2
    --> i2 : v_val a * (2 ^ e * ↑(m + 1)) ≤ v_val (v_lg m (a + c) + 1500)
    exact ⟨i1.trans (by gcongr; exact_mod_cast h3), le_trans (by gcongr; norm_cast; omega) i2⟩
  rw [v_lg]
  --> ⊢ v_val (if n < 4096 then a + v_lt n else if n < 2251799813685248 then v_lg (n / 64) (a + 393216) else v_lg (n / 35184372088832) (a + 2949120)) ≤ v_val a * ↑n ∧ v_val a * ↑(n + min (n / 64) 1) ≤ v_val ((if n < 4096 then a + v_lt n else if n < 2251799813685248 then v_lg (n / 64) (a + 393216) else v_lg (n / 35184372088832) (a + 2949120)) + 1500)
  split_ifs with c1 c2
  --> c1 : n < 4096
  --> ⊢ v_val (a + v_lt n) ≤ v_val a * ↑n ∧ v_val a * ↑(n + min (n / 64) 1) ≤ v_val (a + v_lt n + 1500)
  · obtain ⟨h1, h2⟩ := (OK.hyp.2.2.1 n c1).resolve_left (by omega)
    --> h1 : v_ex (v_lt n) ≤ ↑n;  h2 : ↑(n + min (n / 64) 1) ≤ v_ex (v_lt n + 1500)
    rw [add_assoc, val_add a, val_add a]
    --> ⊢ v_val a * v_ex (v_lt n) ≤ v_val a * ↑n ∧ v_val a * ↑(n + min (n / 64) 1) ≤ v_val a * v_ex (v_lt n + 1500)
    constructor <;> gcongr
  --> c1 : ¬n < 4096;  c2 : n < 2251799813685248
  --> ⊢ v_val (v_lg (n / 64) (a + 393216)) ≤ v_val a * ↑n ∧ v_val a * ↑(n + min (n / 64) 1) ≤ v_val (v_lg (n / 64) (a + 393216) + 1500)
  · apply step _ _ 6 <;> omega
  --> c1 : ¬n < 4096;  c2 : ¬n < 2251799813685248
  --> ⊢ v_val (v_lg (n / 35184372088832) (a + 2949120)) ≤ v_val a * ↑n ∧ v_val a * ↑(n + min (n / 64) 1) ≤ v_val (… + 1500)
  · apply step _ _ 45 <;> omega

theorem Bd.lg (n a : ℕ) : Bd (v_val a * n) (v_lg n a + 1500) := by
  rcases n.eq_zero_or_pos with rfl | h
  --> ⊢ Bd (v_val a * ↑0) (v_lg 0 a + 1500)
  · simp [Bd.zero]
  --> h : n > 0
  have := val_pos a
  --> this : 0 < v_val a
  exact ⟨le_trans (by rw [abs_of_pos (by positivity)]; gcongr; omega) (lg_spec n a h).2⟩

theorem Bd.dist (m n a : ℕ) : Bd (v_val a * (m - n)) (v_lg (v_dist m n) a + 1500) :=
  ⟨by simpa [dist_real] using (Bd.lg (v_dist m n) a).le⟩

theorem fix_spec (h : a ≤ 33554432) : v_val a + 1 / 2 ^ 60 ≤ (v_fix a : ℝ) / 2 ^ 60 := by
  have h1 := OK.hyp.2.2.2.2.1 ((a - 29622272) / 2048) (by omega)
  --> h1 : 1152921504606846976 * v_val (2048 * ((a - 29622272) / 2048) + 29624320) + 1 ≤ ↑(v_xt ((a - 29622272) / 2048))
  have h2 := val_mono (show a ≤ 2048 * ((a - 29622272) / 2048) + 29624320 by omega)
  --> h2 : v_val a ≤ v_val (2048 * ((a - 29622272) / 2048) + 29624320)
  unfold v_fix
  --> ⊢ v_val a + 1 / 2 ^ 60 ≤ ↑(v_xt ((a - 29622272) / 2048)) / 2 ^ 60
  linarith

theorem fix_le (h : a ≤ 31981568) : v_val a ≤ (v_fix a : ℝ) / 2 ^ 60 := by linarith [fix_spec (a := a) (by omega)]

theorem Bd.sq (h : Bd x a) : Bd (1.22 * x ^ 2 + 1 / 2 ^ 85) (v_sq a) :=
  (((h.mul h).up (y := 1.22) (b := 18802) (by simp only [OK.hyp.1])).add (.oct 27983872 85)).eq

theorem co_spec (h : |x| ≤ v_val a + 1 / 2 ^ 60) : 12 / 5 * |x| + 27 / 20 * rho + 1 / 2 ^ 46 ≤ v_val (v_co a) := by
  have := (((Bd.val a).up (y := 2.4) (b := 82775) (by simp only [OK.hyp.1])).add
    ((Bd.oct 30736384 43).up (y := 1.5) (b := 38337) (by simp only [OK.hyp.1]))).hi
  --> this : v_val a * 2.4 + 1 / 2 ^ 43 * 1.5 ≤ v_val (v_add (a + 82775) (30736384 + 38337))
  simp only [Nat.reduceAdd] at this
  --> this : v_val a * 2.4 + 1 / 2 ^ 43 * 1.5 ≤ v_val (v_add (a + 82775) 30774721)
  unfold v_co rho
  --> ⊢ 12 / 5 * |x| + 27 / 20 * (1 / 2 ^ 43) + 1 / 2 ^ 46 ≤ v_val (v_add (a + 82775) 30774721)
  linarith

def ulp (e : ℕ) : ℝ := 4 ^ e / 2 ^ 88

def fv (p : ℕ) : ℝ := ((p % 288230376151711744 : ℕ) - 2 ^ 57) * ulp (p / 288230376151711744)

def pm (s : ℕ) : ℝ := if s = 0 then -1 else 1

theorem abs_pm (s : ℕ) : |pm s| = 1 := by unfold pm; /-> ⊢ |if s = 0 then -1 else 1| = 1 -/ split_ifs <;> simp

theorem ulp_pos (e : ℕ) : 0 < ulp e := by unfold ulp; /-> ⊢ 0 < 4 ^ e / 2 ^ 88 -/ positivity

theorem val_ulp (p : ℕ) : v_val (v_ulp p) = ulp (p / 288230376151711744) := by
  rw [v_ulp, val_add, ex_mul, ex_oct 2 (by norm_num), val_oct _ 88, ulp]; /-> ⊢ 1 / 2 ^ 88 * (2 ^ 2) ^ (p / 288230376151711744) = 4 ^ (p / 288230376151711744) / 2 ^ 88 -/ ring

theorem fu_spec (p : ℕ) : Bd (fv p) (v_fu p) ∧ 4 * ulp (p / 288230376151711744) ≤ v_val (v_fu p) / 2 ^ 46 := by
  have h := OK.hyp.2.2.2.1 (p / 281474976710656 % 1024) (by omega)
  --> h : ↑(max (p / 281474976710656 % 1024 - 511) (512 - p / 281474976710656 % 1024)) ≤ 1099511627776 * v_val (v_ft (p / 281474976710656 % 1024))
  generalize e : max (p / 281474976710656 % 1024 - 511) _ = m at h
  --> m : ℕ;  e : max (p / 281474976710656 % 1024 - 511) (512 - p / 281474976710656 % 1024) = m
  --> h : ↑m ≤ 1099511627776 * v_val (v_ft (p / 281474976710656 % 1024))
  have k : 1 ≤ m ∧ p % 288230376151711744 ≤ 2 ^ 57 + 2 ^ 48 * m ∧ 2 ^ 57 ≤ p % 288230376151711744 + 2 ^ 48 * m := by omega
  have f : v_val (v_fu p) = 2 ^ 88 * v_val (v_ft (p / 281474976710656 % 1024)) * ulp (p / 288230376151711744) := by
    rw [v_fu, val_add, ex_mul, ex_oct 2 (by norm_num), ulp]; /-> ⊢ … * (2 ^ 2) ^ (p / 288230376151711744) = 2 ^ 88 * v_val (v_ft (p / 281474976710656 % 1024)) * (4 ^ (p / 288230376151711744) / 2 ^ 88) -/ ring
  have u := ulp_pos (p / 288230376151711744)
  --> u : 0 < ulp (p / 288230376151711744)
  unfold fv
  --> ⊢ Bd ((↑(p % 288230376151711744) - 2 ^ 57) * ulp (p / 288230376151711744)) (v_fu p) ∧ …
  generalize p % 288230376151711744 = M at *
  --> M : ℕ;  k : 1 ≤ m ∧ M ≤ 2 ^ 57 + 2 ^ 48 * m ∧ 2 ^ 57 ≤ M + 2 ^ 48 * m
  --> ⊢ Bd ((↑M - 2 ^ 57) * ulp (p / 288230376151711744)) (v_fu p) ∧ …
  rify at k
  --> k : 1 ≤ ↑m ∧ ↑M ≤ 2 ^ 57 + 2 ^ 48 * ↑m ∧ 2 ^ 57 ≤ ↑M + 2 ^ 48 * ↑m
  refine ⟨⟨f ▸ abs_mul_le (abs_le.2 ⟨by linarith, by linarith⟩) (abs_of_pos u).le⟩, ?_⟩
  --> ⊢ 4 * ulp (p / 288230376151711744) ≤ v_val (v_fu p) / 2 ^ 46
  linarith [mul_le_mul_of_nonneg_right (k.1.trans h) u.le]

theorem fl_spec {p s : ℕ} (h : 0 < v_fl p s a) :
    v_val (v_fl p s a) ≤ pm s * fv p * v_val a ∧ pm s * fv p * v_val a ≤ v_val (v_fl p s a + 1500) := by
  revert h
  --> ⊢ 0 < v_fl p s a → …
  unfold v_fl
  extract_lets t
  --> t : ℕ
  --> ⊢ (0 < if t = 0 then 0 else v_mm (v_lg t (v_ulp p)) a) → v_val (if t = 0 then 0 else v_mm (v_lg t (v_ulp p)) a) ≤ pm s * fv p * v_val a ∧ pm s * fv p * v_val a ≤ v_val ((if t = 0 then 0 else v_mm (v_lg t (v_ulp p)) a) + 1500)
  split_ifs with c <;> intro h
  --> c : t = 0;  h : 0 < 0  ⊢ v_val 0 ≤ pm s * fv p * v_val a ∧ pm s * fv p * v_val a ≤ v_val (0 + 1500)
  · omega
  --> c : ¬t = 0;  h : 0 < v_mm (v_lg t (v_ulp p)) a
  --> ⊢ v_val (v_mm (v_lg t (v_ulp p)) a) ≤ pm s * fv p * v_val a ∧ pm s * fv p * v_val a ≤ v_val (v_mm (v_lg t (v_ulp p)) a + 1500)
  have e : pm s * fv p = v_val (v_ulp p) * t := by
    simp only [t, pm, fv, val_ulp] at c ⊢
    --> c : ¬(if s = 0 then 144115188075855872 - p % 288230376151711744 else p % 288230376151711744 - 144115188075855872) = 0
    --> ⊢ (if s = 0 then -1 else 1) * ((↑(p % 288230376151711744) - 2 ^ 57) * ulp (p / 288230376151711744)) = ulp (p / 288230376151711744) * ↑(if s = 0 then 144115188075855872 - p % 288230376151711744 else p % 288230376151711744 - 144115188075855872)
    split_ifs at c ⊢ <;> rw [Nat.cast_sub (by omega)] <;> push_cast <;> ring
  rw [e, val_add, val_mm_eq h, mul_right_comm _ _ (v_ex _), ← val_add]
  --> ⊢ v_val (v_lg t (v_ulp p)) * v_val a ≤ v_val (v_ulp p) * ↑t * v_val a ∧ v_val (v_ulp p) * ↑t * v_val a ≤ v_val (v_lg t (v_ulp p) + 1500) * v_val a
  have := val_pos a
  --> this : 0 < v_val a
  exact ⟨by gcongr; exact (lg_spec _ _ (by omega)).1, by gcongr; /-> ⊢ v_val (v_ulp p) * ↑t ≤ v_val (v_lg t (v_ulp p) + 1500) -/ exact (Bd.lg _ _).hi⟩

def Adj (p q : ℕ) : Prop := p / 288230376151711744 ≤ q / 288230376151711744 + 1 ∧ q / 288230376151711744 ≤ p / 288230376151711744 + 1 ∧
  (p… (a table of numbers)

theorem ulp_succ {e f : ℕ} (h : f = e + 1) : ulp f = 4 * ulp e := by rw [h, ulp, ulp]; /-> ⊢ 4 ^ (e + 1) / 2 ^ 88 = 4 * (4 ^ e / 2 ^ 88) -/ ring

theorem align_spec {p q : ℕ} (h : Adj p q) :
    ∃ m : ℕ, fv q = (m / 4 - 2 ^ 57) * ulp (p / 288230376151711744) ∧ m ≤ 2 ^ 60 ∧ v_align p q = m / 4 := by
  unfold v_align fv Adj at *
  --> h : p / 288230376151711744 ≤ q / 288230376151711744 + 1 ∧ q / 288230376151711744 ≤ p / 288230376151711744 + 1 ∧ (p / 288230376151711744 < q / 288230376151711744 → 3 * 2 ^ 55 ≤ q % 288230376151711744 ∧ q % 288230376151711744 ≤ 5 * 2 ^ 55)
  --> ⊢ ∃ m, (↑(q % 288230376151711744) - 2 ^ 57) * ulp (q / 288230376151711744) = … ∧ m ≤ 2 ^ 60 ∧ (if q / 288230376151711744 = p / 288230376151711744 then q % 288230376151711744 else if q / 288230376151711744 < p / 288230376151711744 then q % 288230376151711744 / 4 + 108086391056891904 else q % 288230376151711744 * 4 - 432345564227567616) = m / 4
  split_ifs with c1 c2
  --> c1 : q / 288230376151711744 = p / 288230376151711744
  --> ⊢ ∃ m, … ∧ m ≤ 2 ^ 60 ∧ q % 288230376151711744 = m / 4
  · exact ⟨4 * (q % 288230376151711744), by rw [c1]; push_cast; ring, by omega⟩
  --> c1 : ¬q / 288230376151711744 = p / 288230376151711744
  --> c2 : q / 288230376151711744 < p / 288230376151711744  ⊢ ∃ m, … ∧ m ≤ 2 ^ 60 ∧ … = m / 4
  · exact ⟨q % 288230376151711744 + 3 * 2 ^ 57, by rw [ulp_succ (le_antisymm h.1 c2)]; push_cast; ring, by omega⟩
  --> c1 : ¬q / 288230376151711744 = p / 288230376151711744
  --> c2 : ¬q / 288230376151711744 < p / 288230376151711744  ⊢ ∃ m, … ∧ m ≤ 2 ^ 60 ∧ … = m / 4
  · refine ⟨16 * (q % 288230376151711744) - 3 * 2 ^ 59, ?_, by omega⟩
    --> ⊢ … = (↑(16 * (q % 288230376151711744) - 3 * 2 ^ 59) / 4 - 2 ^ 57) * ulp (p / 288230376151711744)
    rw [ulp_succ (le_antisymm h.2.1 (by omega)), Nat.cast_sub (by omega)]; push_cast; /-> ⊢ … * (4 * ulp (p / 288230376151711744)) = ((16 * ↑(q % 288230376151711744) - 1729382256910270464) / 4 - 2 ^ 57) * ulp (p / 288230376151711744) -/ ring

theorem raw_spec {p q X : ℕ} (h : Adj p q) (hX : |v_pos X| ≤ 2) : ∃ m : ℝ, 2 / 5 * fv q - 12 / 5 * v_pos X * fv p = m * ulp (p / 288230376151711744) ∧
    |m| ≤ (2 / 5 + 12 / 5 * |v_pos X|) * 2 ^ 57 ∧ m + 2 ^ 60 ≤ v_raw X p q ∧ v_raw X p q ≤ m + 2 ^ 60 + 2 := by
  obtain ⟨m, e, h1, h2⟩ := align_spec h
  --> m : ℕ;  e : fv q = (↑m / 4 - 2 ^ 57) * ulp (p / 288230376151711744);  h1 : m ≤ 2 ^ 60
  --> h2 : v_align p q = m / 4
  have h3 : p % 288230376151711744 ≤ 2 ^ 58 := by omega
  rw [e, fv, v_raw, h2]
  generalize p % 288230376151711744 = M at *
  --> M : ℕ;  h3 : M ≤ 2 ^ 58
  --> ⊢ ∃ m_1, 2 / 5 * ((↑m / 4 - 2 ^ 57) * ulp (p / 288230376151711744)) - 12 / 5 * v_pos X * ((↑M - 2 ^ 57) * ulp (p / 288230376151711744)) = m_1 * ulp (p / 288230376151711744) ∧ |m_1| ≤ … ∧ m_1 + 2 ^ 60 ≤ ↑((m / 4 + 12 * M + X + 1008806316530991107 - (X / 4 + v_mul X (6 * M))) * 2 / 5) ∧ ↑((m / 4 + 12 * M + X + 1008806316530991107 - (X / 4 + v_mul X (6 * M))) * 2 / 5) ≤ m_1 + 2 ^ 60 + 2
  rify at h1 h3
  --> h1 : ↑m ≤ 2 ^ 60;  h3 : ↑M ≤ 2 ^ 58
  have m0 := m.cast_nonneg (α := ℝ)
  --> m0 : 0 ≤ ↑m
  have h4 := abs_le.1 (abs_mul_le (le_refl |v_pos X|) (abs_le.2 ⟨by linarith [M.cast_nonneg (α := ℝ)], by linarith⟩ : |(M : ℝ) - 2 ^ 57| ≤ 2 ^ 57))
  --> h4 : -(|v_pos X| * 2 ^ 57) ≤ v_pos X * (↑M - 2 ^ 57) ∧ v_pos X * (↑M - 2 ^ 57) ≤ |v_pos X| * 2 ^ 57
  generalize |v_pos X| = c at *
  --> c : ℝ;  hX : c ≤ 2
  --> h4 : -(c * 2 ^ 57) ≤ v_pos X * (↑M - 2 ^ 57) ∧ v_pos X * (↑M - 2 ^ 57) ≤ c * 2 ^ 57
  --> ⊢ ∃ m_1, … ∧ |m_1| ≤ (2 / 5 + 12 / 5 * c) * 2 ^ 57 ∧ …
  generalize e : m / 4 + 12 * M + X + _ - _ = W
  --> W : ℕ;  e : m / 4 + 12 * M + X + 1008806316530991107 - (X / 4 + v_mul X (6 * M)) = W
  --> ⊢ ∃ m_1, … ∧ … ∧ m_1 + 2 ^ 60 ≤ ↑(W * 2 / 5) ∧ ↑(W * 2 / 5) ≤ m_1 + 2 ^ 60 + 2
  have d1 := div_real m 4
  --> d1 : ↑4 * ↑(m / 4) ≤ ↑m ∧ ↑m + 1 ≤ ↑4 * ↑(m / 4) + ↑4
  have d2 := div_real X 4
  --> d2 : ↑4 * ↑(X / 4) ≤ ↑X ∧ ↑X + 1 ≤ ↑4 * ↑(X / 4) + ↑4
  have d3 := div_real (W * 2) 5
  --> d3 : ↑5 * ↑(W * 2 / 5) ≤ ↑(W * 2) ∧ ↑(W * 2) + 1 ≤ ↑5 * ↑(W * 2 / 5) + ↑5
  have d4 := v_mul_real X (6 * M)
  --> d4 : ↑(v_mul X (6 * M)) ≤ ↑X / 2 ^ 60 * ↑(6 * M) ∧ ↑X / 2 ^ 60 * ↑(6 * M) < ↑(v_mul X (6 * M)) + 1
  replace e := congrArg (Nat.cast (R := ℝ)) e
  --> e : ↑(m / 4 + 12 * M + X + 1008806316530991107 - (X / 4 + v_mul X (6 * M))) = ↑W
  unfold v_pos at *
  --> h4 : -(c * 2 ^ 57) ≤ (↑X / 1152921504606846976 - 2) * (↑M - 2 ^ 57) ∧ (↑X / 1152921504606846976 - 2) * (↑M - 2 ^ 57) ≤ c * 2 ^ 57
  --> ⊢ ∃ m_1, … - 12 / 5 * (↑X / 1152921504606846976 - 2) * … = m_1 * ulp (p / 288230376151711744) ∧ …
  rw [sub_real] at e
  --> e : max (↑(m / 4 + 12 * M + X + 1008806316530991107) - ↑(X / 4 + v_mul X (6 * M))) 0 = ↑W
  push_cast at d1 d2 d3 d4 e
  --> d1 : 4 * ↑(m / 4) ≤ ↑m ∧ ↑m + 1 ≤ 4 * ↑(m / 4) + 4
  --> d2 : 4 * ↑(X / 4) ≤ ↑X ∧ ↑X + 1 ≤ 4 * ↑(X / 4) + 4
  --> d3 : 5 * ↑(W * 2 / 5) ≤ ↑W * 2 ∧ ↑W * 2 + 1 ≤ 5 * ↑(W * 2 / 5) + 5
  --> d4 : ↑(v_mul X (6 * M)) ≤ ↑X / 2 ^ 60 * (6 * ↑M) ∧ ↑X / 2 ^ 60 * (6 * ↑M) < ↑(v_mul X (6 * M)) + 1
  --> e : max (↑(m / 4) + 12 * ↑M + ↑X + 1008806316530991107 - (↑(X / 4) + ↑(v_mul X (6 * M)))) 0 = ↑W
  rw [max_eq_left (by linarith)] at e
  --> e : ↑(m / 4) + 12 * ↑M + ↑X + 1008806316530991107 - (↑(X / 4) + ↑(v_mul X (6 * M))) = ↑W
  exact ⟨2 / 5 * (m / 4 - 2 ^ 57) - 12 / 5 * (X / 1152921504606846976 - 2) * (M - 2 ^ 57), by ring,
    abs_le.2 ⟨by linarith, by linarith⟩, by linarith, by linarith⟩

theorem fv_mk (e : ℕ) {M : ℕ} (h : M < 288230376151711744) : fv (e * 288230376151711744 + M) = (M - 2 ^ 57) * ulp e := by
  rw [fv, show (e * 288230376151711744 + M) % 288230376151711744 = M by omega, show (e * 288230376151711744 + M) / 288230376151711744 = e by omega]

theorem norm_spec (p : ℕ) {R : ℕ} (h0 : 2 ^ 59 ≤ R) (h1 : R < 3 * 2 ^ 59) :
    Adj (v_norm p R) p ∧ ∃ m : ℕ, fv (v_norm p R) = (m - 2 ^ 60) * ulp (p / 288230376151711744) ∧ m ≤ R ∧ R ≤ m + 3 := by
  unfold v_norm v_dist
  split_ifs with c1 c2 <;> refine ⟨by unfold Adj; omega, ?_⟩ <;> rw [fv_mk _ (by omega), Nat.cast_sub (by omega)]
  --> c1 : 144115188075855872 ≤ max R 1152921504606846976 - min R 1152921504606846976
  --> ⊢ ∃ m, (↑(R / 4) - ↑144115188075855872 - 2 ^ 57) * ulp (p / 288230376151711744 + 1) = … ∧ m ≤ R ∧ R ≤ m + 3
  · exact ⟨4 * (R / 4), by rw [ulp_succ rfl]; push_cast; ring, by omega⟩
  --> c1 : ¬144115188075855872 ≤ max R 1152921504606846976 - min R 1152921504606846976
  --> c2 : max (max R 1152921504606846976 - min R 1152921504606846976) (max (p % 288230376151711744) 144115188075855872 - min (p % 288230376151711744) 144115188075855872) < 36028797018963968 ∧ 288230376151711744 ≤ p
  --> ⊢ ∃ m, (↑(4 * R) - ↑4467570830351532032 - 2 ^ 57) * ulp (p / 288230376151711744 - 1) = … ∧ m ≤ R ∧ R ≤ m + 3
  · exact ⟨R, by rw [ulp_succ (show p / 288230376151711744 = p / 288230376151711744 - 1 + 1 by omega)]; push_cast; ring, by omega⟩
  --> c1 : ¬144115188075855872 ≤ max R 1152921504606846976 - min R 1152921504606846976
  --> c2 : ¬(max (max R 1152921504606846976 - min R 1152921504606846976) (max (p % 288230376151711744) 144115188075855872 - min (p % 288230376151711744) 144115188075855872) < 36028797018963968 ∧ 288230376151711744 ≤ p)
  --> ⊢ ∃ m, (↑R - ↑1008806316530991104 - 2 ^ 57) * ulp (p / 288230376151711744) = … ∧ m ≤ R ∧ R ≤ m + 3
  · exact ⟨R, by push_cast; ring, by omega⟩

theorem pos_dist (X : ℕ) : |v_pos X| = (v_dist X 2305843009213693952 : ℝ) / 2 ^ 60 := by
  rw [dist_real, ← abs_of_pos (a := (2 : ℝ) ^ 60) (by positivity), ← abs_div, v_pos]; congr 1; push_cast; /-> ⊢ ↑X / 1152921504606846976 - 2 = (↑X - 2305843009213693952) / 2 ^ 60 -/ ring

theorem lin_spec {p q X : ℕ} (h : Adj p q) (hX : v_dist X 2305843009213693952 ≤ 1711367858400788480) :
    Adj (v_lin X p q) p ∧ |fv (v_lin X p q) + 12 / 5 * v_pos X * fv p - 2 / 5 * fv q| ≤ v_val (v_fu p) / 2 ^ 46 := by
  have h1 := pos_dist X
  --> h1 : |v_pos X| = ↑(v_dist X 2305843009213693952) / 2 ^ 60
  rify at hX
  --> hX : ↑(v_dist X 2305843009213693952) ≤ 1711367858400788480
  obtain ⟨m, e, h2, h3, h4⟩ := raw_spec (X := X) h (by linarith)
  --> m : ℝ;  e : 2 / 5 * fv q - 12 / 5 * v_pos X * fv p = m * ulp (p / 288230376151711744)
  --> h2 : |m| ≤ (2 / 5 + 12 / 5 * |v_pos X|) * 2 ^ 57;  h3 : m + 2 ^ 60 ≤ ↑(v_raw X p q)
  --> h4 : ↑(v_raw X p q) ≤ m + 2 ^ 60 + 2
  rw [abs_le] at h2
  --> h2 : -((2 / 5 + 12 / 5 * |v_pos X|) * 2 ^ 57) ≤ m ∧ m ≤ (2 / 5 + 12 / 5 * |v_pos X|) * 2 ^ 57
  obtain ⟨h5, n, f, h6⟩ := norm_spec p (R := v_raw X p q) (by rify; linarith) (by rify; /-> ⊢ ↑(v_raw X p q) < 3 * 2 ^ 59 -/ linarith)
  --> h5 : Adj (v_norm p (v_raw X p q)) p;  n : ℕ
  --> f : fv (v_norm p (v_raw X p q)) = (↑n - 2 ^ 60) * ulp (p / 288230376151711744)
  --> h6 : n ≤ v_raw X p q ∧ v_raw X p q ≤ n + 3
  rify at h6
  --> h6 : ↑n ≤ ↑(v_raw X p q) ∧ ↑(v_raw X p q) ≤ ↑n + 3
  refine ⟨h5, le_trans (le_of_eq_of_le (congrArg _ ?_) (abs_mul_le (x := n - 2 ^ 60 - m) ?_ (abs_of_pos (ulp_pos _)).le)) (fu_spec p).2⟩
  --> ⊢ fv (v_lin X p q) + 12 / 5 * v_pos X * fv p - 2 / 5 * fv q = (↑n - 2 ^ 60 - m) * ulp (p / 288230376151711744)
  · unfold v_lin; /-> ⊢ fv (v_norm p (v_raw X p q)) + 12 / 5 * v_pos X * fv p - 2 / 5 * fv q = … -/ linarith
  --> ⊢ |↑n - 2 ^ 60 - m| ≤ 4
  · exact abs_le.2 ⟨by linarith, by linarith⟩

theorem pos_le {C : ℕ} (h : C ≤ 4611686018427387904) : |v_pos C| ≤ 2 := by
  rify at h
  --> h : ↑C ≤ 4611686018427387904
  unfold v_pos
  --> ⊢ |↑C / 1152921504606846976 - 2| ≤ 2
  exact abs_le.2 ⟨by linarith [C.cast_nonneg (α := ℝ)], by linarith⟩

theorem raw_err {p q C : ℕ} (h : Adj p q) (hC : C ≤ 4611686018427387904) :
    |2 / 5 * fv q - 12 / 5 * v_pos C * fv p - v_val (v_ulp p) * (v_raw C p q - (1152921504606846976 : ℕ))| ≤ v_val (v_fu p) / 2 ^ 46 := by
  obtain ⟨m, e, -, h3, h4⟩ := raw_spec h (pos_le hC)
  --> m : ℝ;  e : 2 / 5 * fv q - 12 / 5 * v_pos C * fv p = m * ulp (p / 288230376151711744)
  --> h3 : m + 2 ^ 60 ≤ ↑(v_raw C p q);  h4 : ↑(v_raw C p q) ≤ m + 2 ^ 60 + 2
  rw [e, val_ulp, mul_comm (ulp _), ← sub_mul]
  --> ⊢ |(m - (↑(v_raw C p q) - ↑1152921504606846976)) * ulp (p / 288230376151711744)| ≤ v_val (v_fu p) / 2 ^ 46
  exact (abs_mul_le (abs_le.2 ⟨by push_cast; linarith, by push_cast; linarith⟩) (abs_of_pos (ulp_pos _)).le).trans (fu_spec p).2

theorem Bd.xi {p q C : ℕ} (h : Adj p q) (hC : C ≤ 4611686018427387904) : Bd (2 / 5 * fv q - 12 / 5 * v_pos C * fv p) (v_xi (v_raw C p q) p) :=
  ((Bd.dist _ 1152921504606846976 _).add ⟨(raw_err h hC).trans ((Bd.val (v_fu p)).mul (.oct 30539776 46)).eq.hi⟩).eq

def pt (X L : ℕ) : ℝ := v_pos X + L / 2 ^ 90

/-- The noise between three consecutive values, taken backward unless `dr = 0`. -/
def rs (dr : ℕ) (a b c : ℝ) : ℝ := if dr = 0 then c - (1 - 6 / 5 * b ^ 2 + 2 / 5 * a) else a - (1 - 6 / 5 * b ^ 2 + 2 / 5 * c)

theorem pt_norm (X L : ℕ) : pt X L = pt (X + L / 1073741824) (L % 1073741824) := by
  simp only [pt, v_pos, mod_real]; push_cast; /-> ⊢ ↑X / 1152921504606846976 - 2 + ↑L / 2 ^ 90 = (↑X + ↑(L / 1073741824)) / 1152921504606846976 - 2 + (↑L - 1073741824 * ↑(L / 1073741824)) / 2 ^ 90 -/ ring

theorem low_spec {T t : ℕ} (hT : T ≤ 4611686018427387904) (ht : t ≤ 1073741824) :
    |3 * (4 - pt T t ^ 2) * 2 ^ 90 - ((3 * v_mul T (4611686018427387904 - T) - 12) * 2 ^ 30 + v_low T t) - 4| ≤ 5 := by
  have e := Nat.cast_sub (R := ℝ) hT
  --> e : ↑(4611686018427387904 - T) = ↑4611686018427387904 - ↑T
  unfold v_low
  --> ⊢ |3 * (4 - pt T t ^ 2) * 2 ^ 90 - (… + ↑(3 * (v_mid T (4611686018427387904 - T) % 1073741824 + t * ((4611686018427387904 - T) / 536870912) / 1073741824 + 4 * (1073741824 - t)))) - 4| ≤ 5
  generalize 4611686018427387904 - T = S at *
  --> S : ℕ;  e : ↑S = ↑4611686018427387904 - ↑T
  --> ⊢ |3 * (4 - pt T t ^ 2) * 2 ^ 90 - ((3 * ↑(v_mul T S) - 12) * 2 ^ 30 + ↑(3 * (v_mid T S % 1073741824 + t * (S / 536870912) / 1073741824 + 4 * (1073741824 - t)))) - 4| ≤ 5
  have h1 : T * S / 1073741824 = 1073741824 * v_mul T S + v_mid T S % 1073741824 := by rw [v_mid_eq, v_mul]; /-> ⊢ 1073741824 * (T / 1073741824 * (S / 1073741824)) + v_mid T S = 1073741824 * (T / 1073741824 * (S / 1073741824) + v_mid T S / 1073741824) + v_mid T S % 1073741824 -/ omega
  have h2 := div_real (T * S) 1073741824
  --> h2 : ↑1073741824 * ↑(T * S / 1073741824) ≤ ↑(T * S) ∧ ↑(T * S) + 1 ≤ ↑1073741824 * ↑(T * S / 1073741824) + ↑1073741824
  have h3 := div_real S 536870912
  --> h3 : ↑536870912 * ↑(S / 536870912) ≤ ↑S ∧ ↑S + 1 ≤ ↑536870912 * ↑(S / 536870912) + ↑536870912
  have h4 := div_real (t * (S / 536870912)) 1073741824
  --> h4 : ↑1073741824 * ↑(t * (S / 536870912) / 1073741824) ≤ ↑(t * (S / 536870912)) ∧ ↑(t * (S / 536870912)) + 1 ≤ ↑1073741824 * ↑(t * (S / 536870912) / 1073741824) + ↑1073741824
  rw [h1] at h2
  --> h2 : ↑1073741824 * ↑(1073741824 * v_mul T S + v_mid T S % 1073741824) ≤ ↑(T * S) ∧ ↑(T * S) + 1 ≤ ↑1073741824 * ↑(1073741824 * v_mul T S + v_mid T S % 1073741824) + ↑1073741824
  push_cast [Nat.cast_sub ht] at h2 h3 h4 e ⊢
  --> e : ↑S = 4611686018427387904 - ↑T
  --> h3 : 536870912 * ↑(S / 536870912) ≤ ↑S ∧ ↑S + 1 ≤ 536870912 * ↑(S / 536870912) + 536870912
  --> h2 : 1073741824 * (1073741824 * ↑(v_mul T S) + ↑(v_mid T S % 1073741824)) ≤ ↑T * ↑S ∧ ↑T * ↑S + 1 ≤ 1073741824 * (1073741824 * ↑(v_mul T S) + ↑(v_mid T S % 1073741824)) + 1073741824
  --> h4 : 1073741824 * ↑(t * (S / 536870912) / 1073741824) ≤ ↑t * ↑(S / 536870912) ∧ ↑t * ↑(S / 536870912) + 1 ≤ 1073741824 * ↑(t * (S / 536870912) / 1073741824) + 1073741824
  --> ⊢ |3 * (4 - pt T t ^ 2) * 2 ^ 90 - ((3 * ↑(v_mul T S) - 12) * 2 ^ 30 + 3 * (↑(v_mid T S % 1073741824) + ↑(t * (S / 536870912) / 1073741824) + 4 * (1073741824 - ↑t))) - 4| ≤ 5
  rify at ht
  --> ht : ↑t ≤ 1073741824
  rw [e] at h2 h3
  --> h3 : 536870912 * ↑(S / 536870912) ≤ 4611686018427387904 - ↑T ∧ 4611686018427387904 - ↑T + 1 ≤ …
  --> h2 : … ≤ ↑T * (4611686018427387904 - ↑T) ∧ ↑T * (4611686018427387904 - ↑T) + 1 ≤ …
  have t0 := t.cast_nonneg (α := ℝ)
  --> t0 : 0 ≤ ↑t
  unfold pt v_pos
  --> ⊢ |3 * (4 - (↑T / 1152921504606846976 - 2 + ↑t / 2 ^ 90) ^ 2) * 2 ^ 90 - … - 4| ≤ 5
  exact abs_le.2 ⟨by linarith [mul_le_mul_of_nonneg_left h3.1 t0, mul_le_mul_of_nonneg_left ht t0],
    by linarith [mul_le_mul_of_nonneg_left h3.2 t0, mul_nonneg t0 t0]⟩

theorem next_spec {dr X L Y M : ℕ} (hX : X + L / 1073741824 ≤ 4611686018427387904) (h : 0 < v_next 0 dr X L Y M) :
    |rs dr (pt Y M) (pt X L) (pt (v_next 0 dr X L Y M) (v_next 1 dr X L Y M))| ≤ 5 / 2 ^ 90 := by
  have h1 := abs_le.1 (low_spec hX (t := L % 1073741824) (by omega))
  rw [pt_norm Y, pt_norm X]
  --> ⊢ |rs dr (pt (Y + M / 1073741824) (M % 1073741824)) (pt (X + L / 1073741824) (L % 1073741824)) …| ≤ 5 / 2 ^ 90
  simp only [v_next, rs, if_true, one_ne_zero, if_false] at h ⊢
  --> h : 0 < if dr = 0 then (3 * v_mul (X + L / 1073741824) (4611686018427387904 - (X + L / 1073741824)) + (Y + M / 1073741824) - 7493989779944505356) / 5 * 2 else (Y + M / 1073741824) / 2 * 5 + 7493989779944505308 - 3 * v_mul (X + L / 1073741824) (4611686018427387904 - (X + L / 1073741824))
  --> ⊢ (long)
  generalize e : v_low _ _ = w at *
  --> w : ℕ;  e : v_low (X + L / 1073741824) (L % 1073741824) = w
  --> h1 : -5 ≤ 3 * (4 - pt (X + L / 1073741824) (L % 1073741824) ^ 2) * 2 ^ 90 - ((3 * ↑(v_mul (X + L / 1073741824) (4611686018427387904 - (X + L / 1073741824))) - 12) * 2 ^ 30 + ↑w) - 4 ∧ 3 * (4 - pt (X + L / 1073741824) (L % 1073741824) ^ 2) * 2 ^ 90 - ((3 * ↑(v_mul (X + L / 1073741824) (4611686018427387904 - (X + L / 1073741824))) - 12) * 2 ^ 30 + ↑w) - 4 ≤ 5
  --> ⊢ (long)
  have h2 : w ≤ 51539607552 := by
    have := Nat.mul_le_mul (show L % 1073741824 ≤ 1073741824 by omega) (show (4611686018427387904 - (X + L / 1073741824)) / 536870912 ≤ 8589934592 by omega)
    --> this : L % 1073741824 * ((4611686018427387904 - (X + L / 1073741824)) / 536870912) ≤ 1073741824 * 8589934592
    unfold v_low at e; /-> e : 3 * (v_mid (X + L / 1073741824) (4611686018427387904 - (X + L / 1073741824)) % 1073741824 + L % 1073741824 * ((4611686018427387904 - (X + L / 1073741824)) / 536870912) / 1073741824 + 4 * (1073741824 - L % 1073741824)) = w -/ omega
  clear e hX
  generalize pt (X + _) _ = x at *
  --> x : ℝ;  h1 : -5 ≤ 3 * (4 - x ^ 2) * 2 ^ 90 - … - 4 ∧ 3 * (4 - x ^ 2) * 2 ^ 90 - … - 4 ≤ 5  ⊢ (long)
  generalize v_mul _ _ = W at *
  --> W : ℕ
  --> h : 0 < if dr = 0 then (3 * W + (Y + M / 1073741824) - 7493989779944505356) / 5 * 2 else … - 3 * W
  --> h1 : -5 ≤ 3 * (4 - x ^ 2) * 2 ^ 90 - ((3 * ↑W - 12) * 2 ^ 30 + ↑w) - 4 ∧ 3 * (4 - x ^ 2) * 2 ^ 90 - ((3 * ↑W - 12) * 2 ^ 30 + ↑w) - 4 ≤ 5
  --> ⊢ (long)
  generalize Y + _ = Z at *
  --> Z : ℕ
  --> h : 0 < if dr = 0 then (3 * W + Z - 7493989779944505356) / 5 * 2 else Z / 2 * 5 + 7493989779944505308 - 3 * W
  --> ⊢ (long)
  generalize M % _ = m at *
  --> m : ℕ  ⊢ (long)
  split_ifs at h ⊢
  --> h✝ : dr = 0;  h : 0 < (3 * W + Z - 7493989779944505356) / 5 * 2
  --> ⊢ |pt ((3 * W + Z - 7493989779944505356) / 5 * 2) (((3 * W + Z - 7493989779944505356) % 5 * 1073741824 + w + m) * 2 / 5) - (1 - 6 / 5 * x ^ 2 + 2 / 5 * pt Z m)| ≤ 5 / 2 ^ 90
  · have e := Nat.cast_sub (R := ℝ) (show 7493989779944505356 ≤ 3 * W + Z by omega)
    --> e : ↑(3 * W + Z - 7493989779944505356) = ↑(3 * W + Z) - ↑7493989779944505356
    generalize 3 * W + Z - _ = A at *
    --> A : ℕ;  h : 0 < A / 5 * 2;  e : ↑A = ↑(3 * W + Z) - ↑7493989779944505356
    --> ⊢ |pt (A / 5 * 2) ((A % 5 * 1073741824 + w + m) * 2 / 5) - (1 - 6 / 5 * x ^ 2 + 2 / 5 * pt Z m)| ≤ 5 / 2 ^ 90
    have h3 := div_real ((A % 5 * 1073741824 + w + m) * 2) 5
    --> h3 : ↑5 * ↑((A % 5 * 1073741824 + w + m) * 2 / 5) ≤ ↑((A % 5 * 1073741824 + w + m) * 2) ∧ ↑((A % 5 * 1073741824 + w + m) * 2) + 1 ≤ ↑5 * ↑((A % 5 * 1073741824 + w + m) * 2 / 5) + ↑5
    push_cast [pt, v_pos, mod_real] at e h3 ⊢
    --> e : ↑A = 3 * ↑W + ↑Z - 7493989779944505356
    --> h3 : 5 * … ≤ ((↑A - 5 * ↑(A / 5)) * 1073741824 + ↑w + ↑m) * 2 ∧ ((↑A - 5 * ↑(A / 5)) * 1073741824 + ↑w + ↑m) * 2 + 1 ≤ 5 * … + 5
    --> ⊢ |↑(A / 5) * 2 / 1152921504606846976 - 2 + ↑… / 2 ^ 90 - (1 - 6 / 5 * x ^ 2 + 2 / 5 * (↑Z / 1152921504606846976 - 2 + ↑m / 2 ^ 90))| ≤ 5 / 2 ^ 90
    exact abs_le.2 ⟨by linarith, by linarith⟩
  --> h✝ : ¬dr = 0;  h : 0 < Z / 2 * 5 + 7493989779944505308 - 3 * W
  --> ⊢ |pt Z m - (1 - 6 / 5 * x ^ 2 + 2 / 5 * pt (Z / 2 * 5 + 7493989779944505308 - 3 * W) ((Z % 2 * 1073741824 + m) * 5 / 2 + 51539607552 - w))| ≤ 5 / 2 ^ 90
  · have h3 := div_real ((Z % 2 * 1073741824 + m) * 5) 2
    --> h3 : ↑2 * ↑((Z % 2 * 1073741824 + m) * 5 / 2) ≤ ↑((Z % 2 * 1073741824 + m) * 5) ∧ ↑((Z % 2 * 1073741824 + m) * 5) + 1 ≤ ↑2 * ↑((Z % 2 * 1073741824 + m) * 5 / 2) + ↑2
    simp only [pt, v_pos]
    --> ⊢ |↑Z / 1152921504606846976 - 2 + ↑m / 2 ^ 90 - (1 - 6 / 5 * x ^ 2 + 2 / 5 * (↑… / 1152921504606846976 - 2 + ↑… / 2 ^ 90))| ≤ 5 / 2 ^ 90
    rw [Nat.cast_sub (by omega), Nat.cast_sub (by omega)]
    --> ⊢ |… - (1 - 6 / 5 * x ^ 2 + 2 / 5 * ((↑(Z / 2 * 5 + 7493989779944505308) - ↑(3 * W)) / 1152921504606846976 - 2 + (↑((Z % 2 * 1073741824 + m) * 5 / 2 + 51539607552) - ↑w) / 2 ^ 90))| ≤ 5 / 2 ^ 90
    push_cast [mod_real] at h3 ⊢
    --> h3 : 2 * ↑((Z % 2 * 1073741824 + m) * 5 / 2) ≤ ((↑Z - 2 * ↑(Z / 2)) * 1073741824 + ↑m) * 5 ∧ ((↑Z - 2 * ↑(Z / 2)) * 1073741824 + ↑m) * 5 + 1 ≤ 2 * ↑((Z % 2 * 1073741824 + m) * 5 / 2) + 2
    --> ⊢ |… - (1 - 6 / 5 * x ^ 2 + 2 / 5 * ((↑(Z / 2) * 5 + 7493989779944505308 - 3 * ↑W) / 1152921504606846976 - 2 + (↑((Z % 2 * 1073741824 + m) * 5 / 2) + 51539607552 - ↑w) / 2 ^ 90))| ≤ 5 / 2 ^ 90
    exact abs_le.2 ⟨by linarith, by linarith⟩

end
end Hen.V
end

section -- V.Frame
/-! A solution of the linearised equation is enclosed through its Wronskians with two reference solutions. -/

namespace Hen.V.Z
open Numerics
noncomputable section

def LN (c z : ℕ → ℝ) (j : ℕ) : ℝ := z (j + 1 + 1) + 12 / 5 * c (j + 1) * z (j + 1) - 2 / 5 * z j
def LA (c z : ℕ → ℝ) (j : ℕ) : ℝ := z j + 12 / 5 * c (j + 1) * z (j + 1) - 2 / 5 * z (j + 1 + 1)
def GG (ξ y : ℕ → ℝ) (j : ℕ) : ℝ := y (j + 1) * ξ j + 2 / 5 * y j * ξ (j + 1)
def FF (u y : ℕ → ℝ) (j : ℕ) : ℝ := y (j + 1) * u j - y j * u (j + 1)

structure Frame (k : ℕ) (c u ξ : ℕ → ℝ) (U V : ℕ → ℕ) (io : ℕ) : Prop where
  bu : ∀ j, Bd (u j) (U j)
  bv : ∀ j, Bd (ξ j) (V j)
  ru : ∀ j, j + 1 < k → |LN c u j| ≤ v_val (U (j + 1)) / 2 ^ 46
  rv : ∀ j, j + 1 < k → |LA c ξ j| ≤ v_val (V (j + 1)) / 2 ^ 46
  om : ∀ j < k, 1 ≤ |GG ξ u j * v_val io|

structure Pk (f g : ℝ) (S : ℕ) : Prop where
  hi : Bd (2 / 5 * f) (S / 4294967296)
  lo : Bd g (S % 4294967296)

def Cap (S : ℕ) : Prop := S % 4294967296 < 4294967295

def Enc (u ξ : ℕ → ℝ) (io : ℕ) (y : ℕ → ℝ) (j S : ℕ) : Prop := Pk (FF u y j * v_val io) (GG ξ y j * v_val io) S

def Tube (k : ℕ) (c x : ℕ → ℝ) (D : ℕ → ℕ) : Prop := ∀ j ≤ k, |x j - c j| ≤ v_val (D j) + 1 / 2 ^ 60

def Apx (k : ℕ) (x z : ℕ → ℝ) : Prop := ∀ j, j + 1 < k → |LN x z j| ≤ 6 / 5 * rho * (|z (j + 1)| + 1 / 8)

def mix (θ a b : ℝ) : ℝ := a + θ * (b - a)

def Frac (θ : ℝ) : Prop := 0 ≤ θ ∧ θ ≤ 1

theorem Frac.mono {θ a b c d : ℝ} (t : Frac θ) (h : a ≤ c) (k : b ≤ d) : a + θ * (b - a) ≤ c + θ * (d - c) := by
  linarith [mul_le_mul_of_nonneg_left k t.1, mul_le_mul_of_nonneg_left h (sub_nonneg.2 t.2)]

theorem Frac.abs {θ a b c d : ℝ} (t : Frac θ) (h : |a| ≤ c) (k : |b| ≤ d) :
    -c + θ * (-d - -c) ≤ a + θ * (b - a) ∧ a + θ * (b - a) ≤ c + θ * (d - c) :=
  ⟨t.mono (abs_le.1 h).1 (abs_le.1 k).1, t.mono (abs_le.1 h).2 (abs_le.1 k).2⟩

def dev (dr : ℕ) (x p : ℕ → ℝ) (j : ℕ) : ℝ := (-(2 / 5)) ^ (dr * j) * (x j - p j)

def Force (k dr : ℕ) (c p x : ℕ → ℝ) (D : ℕ → ℕ) : Prop :=
  ∀ j, j + 1 < k → |LN c (dev dr x p) j| + |dev dr x p (j + 1)| / 2 ^ 46 ≤ v_val (v_sq (D (j + 1)) - dr * (j + 1) * 86633)

theorem LN_rev (c z : ℕ → ℝ) {j k : ℕ} (h : j + 1 < k) : ∃ i, i + 1 < k ∧ k - (j + 1) = i + 1 ∧
    LN (fun j => c (k - j)) (fun j => z (k - j)) j = LA c z i ∧ LA (fun j => c (k - j)) (fun j => z (k - j)) j = LN c z i ∧
    LA c (fun j => z (k - j)) j = LN (fun j => c (k - j)) z i := by
  obtain ⟨i, h0, h1, h2, h3, h4⟩ : ∃ i, i + 1 < k ∧ k - (j + 1) = i + 1 ∧ k - j = i + 1 + 1 ∧ k - (j + 1 + 1) = i ∧ k - (i + 1) = j + 1 :=
    ⟨k - (j + 2), by omega⟩
  exact ⟨i, h0, by simp only [LN, LA, h1, h2, h3, h4, and_self]⟩

variable [OK] {k io j S : ℕ} {c u ξ x y z : ℕ → ℝ} {U V D : ℕ → ℕ}

theorem _root_.Hen.V.Bd.pack {f g : ℝ} {F G : ℕ} (hf : Bd f F) (hg : Bd g G) (h : Cap (v_pack F G)) : Pk f g (v_pack F G) := by
  unfold Cap v_pack at *
  --> h : ((F - 86633) * 4294967296 + min G 4294967295) % 4294967296 < 4294967295
  --> ⊢ Pk f g ((F - 86633) * 4294967296 + min G 4294967295)
  have := hf.tb
  --> this : Bd (2 / 5 * f) (F - 86633)
  generalize F - 86633 = F' at *
  --> F' : ℕ;  h : (F' * 4294967296 + min G 4294967295) % 4294967296 < 4294967295;  this : Bd (2 / 5 * f) F'
  --> ⊢ Pk f g (F' * 4294967296 + min G 4294967295)
  exact ⟨this.mono (by omega), hg.mono (by omega)⟩

theorem Frame.rev (F : Frame k c u ξ U V io) :
    Frame k (fun j => c (k - j)) (fun j => ξ (k - j)) (fun j => u (k - j)) (fun j => V (k - j)) (fun j => U (k - j)) io where
  bu j := F.bv _
  bv j := F.bu _
  ru j h := by obtain ⟨i, h0, h1, h2, -⟩ := LN_rev c ξ h; rw [h1, h2]; /-> i : ℕ;  h0 : i + 1 < k;  h1 : k - (j + 1) = i + 1;  h2 : LN (fun j => c (k - j)) (fun j => ξ (k - j)) j = LA c ξ i  ⊢ |LA c ξ i| ≤ v_val (V (i + 1)) / 2 ^ 46 -/ exact F.rv i h0
  rv j h := by obtain ⟨i, h0, h1, -, h2, -⟩ := LN_rev c u h; rw [h1, h2]; /-> i : ℕ;  h0 : i + 1 < k;  h1 : k - (j + 1) = i + 1;  h2 : LA (fun j => c (k - j)) (fun j => u (k - j)) j = LN c u i  ⊢ |LN c u i| ≤ v_val (U (i + 1)) / 2 ^ 46 -/ exact F.ru i h0
  om j h := by
    --> ⊢ 1 ≤ |GG (fun j => u (k - j)) (fun j => ξ (k - j)) j * v_val io|
    convert F.om (k - (j + 1)) (by omega) using 3
    --> ⊢ GG (fun j => u (k - j)) (fun j => ξ (k - j)) j = GG ξ u (k - (j + 1))
    simp only [GG, show k - j = k - (j + 1) + 1 by omega]; /-> ⊢ ξ (k - (j + 1)) * u (k - (j + 1) + 1) + 2 / 5 * ξ (k - (j + 1) + 1) * u (k - (j + 1)) = u (k - (j + 1) + 1) * ξ (k - (j + 1)) + 2 / 5 * u (k - (j + 1)) * ξ (k - (j + 1) + 1) -/ ring

theorem Frame.err (F : Frame k c u ξ U V io) (h : j < k) (e : Enc u ξ io y j S) : Bd (y (j + 1)) (v_err S (U (j + 1)) (V (j + 1))) :=
  Bd.of_mul ((((F.bu _).mul e.lo).add ((F.bv _).mul e.hi)).eq (by unfold GG FF; ring)) (F.om j h)

theorem src_le {a r l y : ℝ} {U s : ℕ} (ha : Bd a U) (hr : |r| ≤ v_val U / 2 ^ 46) (hs : |l| + |y| / 2 ^ 46 ≤ v_val s) :
    Bd ((a * l - r * y) * v_val io) (v_mm U (v_mm s io)) := by
  refine ⟨(abs_mul_le (a := v_val U * v_val s) ?_ (Bd.val io).le).trans ((Bd.val U).mul ((Bd.val s).mul (.val io))).eq.hi⟩
  --> ⊢ |a * l - r * y| ≤ v_val U * v_val s
  linarith [abs_sub (a * l) (r * y), abs_mul_le ha.le (le_refl |l|), abs_mul_le hr (le_refl |y|), mul_le_mul_of_nonneg_left hs (val_pos U).le]

theorem Frame.encl (F : Frame k c u ξ U V io) {T s : ℕ → ℕ} (hT : ∀ j, T (j + 1) = v_step (T j) (U (j + 1)) (V (j + 1)) (v_mm (s j) io))
    (hc : ∀ j < k, Cap (T j)) (h0 : Enc u ξ io y 0 (T 0))
    (hs : ∀ j, j + 1 < k → Bd (y (j + 1)) (v_err (T j) (U (j + 1)) (V (j + 1))) → |LN c y j| + |y (j + 1)| / 2 ^ 46 ≤ v_val (s j)) :
    ∀ j < k, Bd (y (j + 1)) (v_err (T j) (U (j + 1)) (V (j + 1))) := by
  refine fun j h => F.err h ?_
  --> j : ℕ;  h : j < k  ⊢ Enc u ξ io y j (T j)
  induction j with
  --> h : 0 < k  ⊢ Enc u ξ io y 0 (T 0)
  | zero => exact h0
  | succ j ih =>
    --> ih : j < k → Enc u ξ io y j (T j);  h : j + 1 < k  ⊢ Enc u ξ io y (j + 1) (T (j + 1))
    have e := ih (by omega)
    --> e : Enc u ξ io y j (T j)
    have hs := hs j h (F.err (by omega) e)
    --> hs : |LN c y j| + |y (j + 1)| / 2 ^ 46 ≤ v_val (s j)
    have hc := hc _ h
    --> hc : Cap (T (j + 1))
    rw [hT, v_step] at hc ⊢
    --> hc : Cap (v_pack (v_add (T j / 4294967296) (v_mm (U (j + 1)) (v_mm (s j) io))) (v_add (T j % 4294967296) (v_mm (V (j + 1)) (v_mm (s j) io))))
    --> ⊢ Enc u ξ io y (j + 1) (v_pack (v_add (T j / 4294967296) (v_mm (U (j + 1)) (v_mm (s j) io))) (v_add (T j % 4294967296) (v_mm (V (j + 1)) (v_mm (s j) io))))
    exact Bd.pack ((e.hi.neg.add (src_le (F.bu _) (F.ru j h) hs)).eq (by unfold FF LN; /-> ⊢ (y (j + 1 + 1) * u (j + 1) - y (j + 1) * u (j + 1 + 1)) * v_val io = -(2 / 5 * ((y (j + 1) * u j - y j * u (j + 1)) * v_val io)) + (u (j + 1) * (y (j + 1 + 1) + 12 / 5 * c (j + 1) * y (j + 1) - 2 / 5 * y j) - (u (j + 1 + 1) + 12 / 5 * c (j + 1) * u (j + 1) - 2 / 5 * u j) * y (j + 1)) * v_val io -/ ring))
      ((e.lo.add (src_le (F.bv _) (F.rv j h) hs)).eq (by unfold GG LN LA; ring)) hc

theorem Frame.tan (F : Frame k c u ξ U V io) (hx : Tube k c x D) (hz : Apx k x z) {T la : ℕ → ℕ} {l : ℝ}
    (hT : ∀ j, T (j + 1) = v_tan (T j) (U (j + 1)) (V (j + 1)) (D (j + 1)) (la (j + 1)) io)
    (hc : ∀ j < k, Cap (T j)) (h0 : Enc u ξ io (fun j => z j - l * u j) 0 (T 0)) (n : ℕ) (hn : n < k) (a : ℝ) (ha : |a| ≤ 1)
    (hl : ∀ j ≤ n, Bd (a * l) (la j)) : Bd (a * z (n + 1) - a * l * u (n + 1)) (v_err (T n) (U (n + 1)) (V (n + 1))) := by
  simp only [v_tan] at hT
  --> hT : ∀ (j : ℕ), T (j + 1) = v_step (T j) (U (j + 1)) (V (j + 1)) (v_mm (v_add (v_mm (v_co (D (j + 1))) (v_tot (T j) (U (j + 1)) (V (j + 1)) (la (j + 1)))) 30557015) io)
  have sc {x : ℝ} {A : ℕ} (h : Bd x A) : Bd (a * x) A := ⟨(abs_mul_le ha h.le).trans_eq (one_mul _)⟩
  refine Frame.encl (k := n + 1) (y := fun j => a * z j - a * l * u j)
    ⟨F.bu, F.bv, fun j h => F.ru j (h.trans_le hn), fun j h => F.rv j (h.trans_le hn), fun j h => F.om j (h.trans_le hn)⟩ hT
    (fun j h => hc j (h.trans_le hn)) ⟨(sc h0.hi).eq (by unfold FF; ring), (sc h0.lo).eq (by unfold GG; ring)⟩ (fun j h e => ?_) n n.lt_add_one
  --> j : ℕ;  h : j + 1 < n + 1
  --> e : Bd (a * z (j + 1) - a * l * u (j + 1)) (v_err (T j) (U (j + 1)) (V (j + 1)))
  --> ⊢ |LN c (fun j => a * z j - a * l * u j) j| + |a * z (j + 1) - a * l * u (j + 1)| / 2 ^ 46 ≤ v_val (v_add (v_mm (v_co (D (j + 1))) (v_tot (T j) (U (j + 1)) (V (j + 1)) (la (j + 1)))) 30557015)
  replace hl := hl (j + 1) (by omega)
  --> hl : Bd (a * l) (la (j + 1))
  replace h := h.trans_le hn
  --> h : j + 1 < k
  have h1 := ((hl.mul (F.bu (j + 1))).add e).eq (y := a * z (j + 1)).le
  --> h1 : |a * z (j + 1)| ≤ v_val (v_add (v_mm (la (j + 1)) (U (j + 1))) (v_err (T j) (U (j + 1)) (V (j + 1))))
  have h2 := ((hl.abs.mul (.val (U (j + 1)))).add e.abs).hi
  --> h2 : |a * l| * v_val (U (j + 1)) + |a * z (j + 1) - a * l * u (j + 1)| ≤ v_val (v_add (v_mm (la (j + 1)) (U (j + 1))) (v_err (T j) (U (j + 1)) (V (j + 1))))
  rw [← v_tot] at h1 h2
  --> h1 : |a * z (j + 1)| ≤ v_val (v_tot (T j) (U (j + 1)) (V (j + 1)) (la (j + 1)))
  --> h2 : … ≤ v_val (v_tot (T j) (U (j + 1)) (V (j + 1)) (la (j + 1)))
  generalize v_tot _ _ _ _ = Z at *
  --> Z : ℕ;  h1 : |a * z (j + 1)| ≤ v_val Z
  --> h2 : |a * l| * v_val (U (j + 1)) + |a * z (j + 1) - a * l * u (j + 1)| ≤ v_val Z
  --> ⊢ … ≤ v_val (v_add (v_mm (v_co (D (j + 1))) Z) 30557015)
  have h3 := (((Bd.val (v_co (D (j + 1)))).mul (.val Z)).add ((Bd.oct 30539776 46).up (y := 1.2) (b := 17239) (by simp only [OK.hyp.1]))).hi
  --> h3 : v_val (v_co (D (j + 1))) * v_val Z + 1 / 2 ^ 46 * 1.2 ≤ v_val (v_add (v_mm (v_co (D (j + 1))) Z) (30539776 + 17239))
  have h4 := mul_le_mul_of_nonneg_right (co_spec (hx (j + 1) h.le)) (val_pos Z).le
  --> h4 : (12 / 5 * |x (j + 1) - c (j + 1)| + 27 / 20 * rho + 1 / 2 ^ 46) * v_val Z ≤ v_val (v_co (D (j + 1))) * v_val Z
  have h5 := abs_le.1 (abs_mul_le (le_refl |x (j + 1) - c (j + 1)|) h1)
  --> h5 : -(|x (j + 1) - c (j + 1)| * v_val Z) ≤ (x (j + 1) - c (j + 1)) * (a * z (j + 1)) ∧ (x (j + 1) - c (j + 1)) * (a * z (j + 1)) ≤ |x (j + 1) - c (j + 1)| * v_val Z
  have h6 := abs_le.1 (abs_mul_le (le_refl |a * l|) (F.ru j h))
  --> h6 : -(|a * l| * (v_val (U (j + 1)) / 2 ^ 46)) ≤ a * l * LN c u j ∧ a * l * LN c u j ≤ |a * l| * (v_val (U (j + 1)) / 2 ^ 46)
  have h7 := abs_le.1 (abs_mul_le (le_refl |a|) (hz j h))
  --> h7 : -(|a| * (6 / 5 * rho * (|z (j + 1)| + 1 / 8))) ≤ a * LN x z j ∧ a * LN x z j ≤ |a| * (6 / 5 * rho * (|z (j + 1)| + 1 / 8))
  have := val_pos Z
  --> this : 0 < v_val Z
  rw [abs_mul] at h1
  --> h1 : |a| * |z (j + 1)| ≤ v_val Z
  simp only [Nat.reduceAdd, rho, LN] at h3 h4 h6 h7 ⊢
  --> h3 : v_val (v_co (D (j + 1))) * v_val Z + 1 / 2 ^ 46 * 1.2 ≤ v_val (v_add (v_mm (v_co (D (j + 1))) Z) 30557015)
  --> h4 : (12 / 5 * |x (j + 1) - c (j + 1)| + 27 / 20 * (1 / 2 ^ 43) + 1 / 2 ^ 46) * v_val Z ≤ v_val (v_co (D (j + 1))) * v_val Z
  --> h6 : … ≤ a * l * (u (j + 1 + 1) + 12 / 5 * c (j + 1) * u (j + 1) - 2 / 5 * u j) ∧ a * l * (u (j + 1 + 1) + 12 / 5 * c (j + 1) * u (j + 1) - 2 / 5 * u j) ≤ …
  --> h7 : -(|a| * (6 / 5 * (1 / 2 ^ 43) * (|z (j + 1)| + 1 / 8))) ≤ a * (z (j + 1 + 1) + 12 / 5 * x (j + 1) * z (j + 1) - 2 / 5 * z j) ∧ a * (z (j + 1 + 1) + 12 / 5 * x (j + 1) * z (j + 1) - 2 / 5 * z j) ≤ |a| * (6 / 5 * (1 / 2 ^ 43) * (|z (j + 1)| + 1 / 8))
  --> ⊢ |a * z (j + 1 + 1) - a * l * u (j + 1 + 1) + 12 / 5 * c (j + 1) * (a * z (j + 1) - a * l * u (j + 1)) - 2 / 5 * (a * z j - a * l * u j)| + … ≤ …
  exact add_le_of_le_sub_right (abs_le.2 ⟨by linarith, by linarith⟩)

theorem _root_.Hen.V.Bd.un {n E : ℕ} {d : ℝ} (h : Bd ((-(2 / 5)) ^ n * d) E) : Bd d (E + n * 86634) := by
  refine Bd.of_mul (y := (-(2 / 5) * 2.5) ^ n) ((h.up (y := 2.5 ^ n) ?_).eq (by rw [mul_pow]; ring)) (by norm_num)
  --> ⊢ 2.5 ^ n ≤ v_ex (n * 86634)
  rw [ex_mul]; gcongr; /-> ⊢ 2.5 ≤ v_ex 86634 -/ exact c25

theorem Frame.sec (F : Frame k c u ξ U V io) {p : ℕ → ℝ} {θ : ℝ} {T : ℕ → ℕ} (t : Frac θ)
    (hx : Force k 1 c p x D) (hy : Force k 1 c p y D) (hz : Force k 1 c p z D)
    (hT : ∀ j, T (j + 1) = v_step (T j) (U (j + 1)) (V (j + 1)) (v_mm (v_sq (D (j + 1)) - (j + 1) * 86633 + 65536) io))
    (hc : ∀ j < k, Cap (T j)) (h0 : Enc u ξ io (dev 1 x fun j => mix θ (y j) (z j)) 0 (T 0)) (j : ℕ) (h : j < k) :
    Bd (x (j + 1) - mix θ (y (j + 1)) (z (j + 1))) (v_err (T j) (U (j + 1)) (V (j + 1)) + 1 * (j + 1) * 86634) := by
  refine Bd.un (F.encl hT hc h0 (fun j h _ => ?_) j h)
  --> h✝ : j✝ < k;  h : j + 1 < k
  --> x✝ : Bd (dev 1 x (fun j => mix θ (y j) (z j)) (j + 1)) (v_err (T j) (U (j + 1)) (V (j + 1)))
  --> ⊢ |LN c (dev 1 x fun j => mix θ (y j) (z j)) j| + |dev 1 x (fun j => mix θ (y j) (z j)) (j + 1)| / 2 ^ 46 ≤ v_val (v_sq (D (j + 1)) - (j + 1) * 86633 + 65536)
  have a {A B C : ℝ} (E : ℝ) (e : E = A - (B + θ * (C - B))) : |E| ≤ |A| + (|B| + θ * (|C| - |B|)) := by
    refine abs_le.2 ⟨?_, ?_⟩ <;> linarith only [e, t.abs (le_refl |B|) (le_refl |C|), abs_le.1 (le_refl |A|)]
  rw [val_add, ex_oct 1 (by norm_num)]
  --> ⊢ … ≤ v_val (v_sq (D (j + 1)) - (j + 1) * 86633) * 2 ^ 1
  refine (add_le_add (@a (LN c (dev 1 x p) j) (LN c (dev 1 y p) j) (LN c (dev 1 z p) j) _ (by unfold LN dev mix; ring))
    (div_le_div_of_nonneg_right (@a (dev 1 x p (j + 1)) (dev 1 y p (j + 1)) (dev 1 z p (j + 1)) _ (by unfold dev mix; ring)) (by positivity))).trans ?_
  --> ⊢ |LN c (dev 1 x p) j| + (|LN c (dev 1 y p) j| + θ * (|LN c (dev 1 z p) j| - |LN c (dev 1 y p) j|)) + (|dev 1 x p (j + 1)| + (|dev 1 y p (j + 1)| + θ * (|dev 1 z p (j + 1)| - |dev 1 y p (j + 1)|))) / 2 ^ 46 ≤ …
  simp only [Force, one_mul] at hx hy hz
  --> hx : ∀ (j : ℕ), j + 1 < k → |LN c (dev 1 x p) j| + |dev 1 x p (j + 1)| / 2 ^ 46 ≤ v_val (v_sq (D (j + 1)) - (j + 1) * 86633)
  --> hy : ∀ (j : ℕ), j + 1 < k → |LN c (dev 1 y p) j| + |dev 1 y p (j + 1)| / 2 ^ 46 ≤ v_val (v_sq (D (j + 1)) - (j + 1) * 86633)
  --> hz : ∀ (j : ℕ), j + 1 < k → |LN c (dev 1 z p) j| + |dev 1 z p (j + 1)| / 2 ^ 46 ≤ v_val (v_sq (D (j + 1)) - (j + 1) * 86633)
  linarith only [hx j h, t.mono (hy j h) (hz j h)]

theorem Frame.tube (F : Frame k c u ξ U V io) {dr S0 : ℕ} {p : ℕ → ℝ} (hd : dr ≤ 1) (hp : ∀ j, |p j - c j| ≤ 1 / 2 ^ 60)
    (hr : ∀ j, j + 1 < k → |rs dr (x j) (x (j + 1)) (x (j + 1 + 1)) - rs dr (p j) (p (j + 1)) (p (j + 1 + 1))| ≤ 26 / 2 ^ 90)
    (hc : ∀ j < k, Cap (v_run.S dr U V io S0 j)) (h0 : Enc u ξ io (dev dr x p) 0 S0)
    (hD : ∀ j, D (j + 1) = v_err (v_run.S dr U V io S0 j) (U (j + 1)) (V (j + 1)) + dr * (j + 1) * 86634) :
    (∀ j < k, Bd (x (j + 1) - p (j + 1)) (D (j + 1))) ∧ Force k dr c p x D := by
  have ab (n : ℕ) (d : ℝ) : |(-(2 / 5)) ^ n * d| = (2 / 5) ^ n * |d| := by rw [abs_mul, abs_pow]; /-> ⊢ |(-(2 / 5))| ^ n * |d| = (2 / 5) ^ n * |d| -/ norm_num
  suffices f : ∀ j, j + 1 < k → Bd (x (j + 1) - p (j + 1)) (D (j + 1)) →
      |LN c (dev dr x p) j| + |dev dr x p (j + 1)| / 2 ^ 46 ≤ v_val (v_sq (D (j + 1)) - dr * (j + 1) * 86633) by
    --> f : ∀ (j : ℕ), j + 1 < k → Bd (x (j + 1) - p (j + 1)) (D (j + 1)) → |LN c (dev dr x p) j| + |dev dr x p (j + 1)| / 2 ^ 46 ≤ v_val (v_sq (D (j + 1)) - dr * (j + 1) * 86633)
    have a (j h) := hD j ▸ Bd.un (F.encl (y := dev dr x p) (fun j => by rw [v_run.S]; simp [v_tube, hD]) hc
      (by rwa [v_run.S, if_pos rfl]) (fun j h e => f j h (hD j ▸ e.un)) j h)
    --> a : ∀ j < k, Bd (x (j + 1) - p (j + 1)) (D (j + 1))
    exact ⟨a, fun j h => f j h (a j (by omega))⟩
  refine fun j h e => le_trans ?_ (e.sq.bn _).hi
  --> j : ℕ;  h : j + 1 < k;  e : Bd (x (j + 1) - p (j + 1)) (D (j + 1))
  --> ⊢ … ≤ (2 / 5) ^ (dr * (j + 1)) * (1.22 * (x (j + 1) - p (j + 1)) ^ 2 + 1 / 2 ^ 85)
  unfold dev
  --> ⊢ |LN c (fun j => (-(2 / 5)) ^ (dr * j) * (x j - p j)) j| + |(-(2 / 5)) ^ (dr * (j + 1)) * (x (j + 1) - p (j + 1))| / 2 ^ 46 ≤ …
  have h1 := abs_le.1 (hr j h)
  --> h1 : -(26 / 2 ^ 90) ≤ rs dr (x j) (x (j + 1)) (x (j + 1 + 1)) - rs dr (p j) (p (j + 1)) (p (j + 1 + 1)) ∧ rs dr (x j) (x (j + 1)) (x (j + 1 + 1)) - rs dr (p j) (p (j + 1)) (p (j + 1 + 1)) ≤ 26 / 2 ^ 90
  generalize f : rs dr _ _ _ - rs dr _ _ _ = r at h1
  --> r : ℝ;  f : rs dr (x j) (x (j + 1)) (x (j + 1 + 1)) - rs dr (p j) (p (j + 1)) (p (j + 1 + 1)) = r
  --> h1 : -(26 / 2 ^ 90) ≤ r ∧ r ≤ 26 / 2 ^ 90
  rw [show LN c _ j = (-(2 / 5)) ^ (dr * (j + 1)) *
      (r - 6 / 5 * (x (j + 1) - p (j + 1)) ^ 2 - 12 / 5 * (p (j + 1) - c (j + 1)) * (x (j + 1) - p (j + 1))) by
    subst f; interval_cases dr <;> simp only [LN, rs, if_true, one_ne_zero, if_false] <;> ring, ab, ab, mul_div_assoc, ← mul_add]
  --> ⊢ (2 / 5) ^ (dr * (j + 1)) * (|r - 6 / 5 * (x (j + 1) - p (j + 1)) ^ 2 - 12 / 5 * (p (j + 1) - c (j + 1)) * (x (j + 1) - p (j + 1))| + |x (j + 1) - p (j + 1)| / 2 ^ 46) ≤ …
  gcongr _ * ?_
  --> ⊢ … + |x (j + 1) - p (j + 1)| / 2 ^ 46 ≤ 1.22 * (x (j + 1) - p (j + 1)) ^ 2 + 1 / 2 ^ 85
  generalize x (j + 1) - p (j + 1) = d
  --> d : ℝ
  --> ⊢ |r - 6 / 5 * d ^ 2 - 12 / 5 * (p (j + 1) - c (j + 1)) * d| + |d| / 2 ^ 46 ≤ 1.22 * d ^ 2 + 1 / 2 ^ 85
  have h2 := abs_le.1 (abs_mul_le (hp (j + 1)) (le_refl |d|))
  --> h2 : -(1 / 2 ^ 60 * |d|) ≤ (p (j + 1) - c (j + 1)) * d ∧ (p (j + 1) - c (j + 1)) * d ≤ 1 / 2 ^ 60 * |d|
  have h3 := sq_nonneg (|d| - 26 / 2 ^ 46)
  --> h3 : 0 ≤ (|d| - 26 / 2 ^ 46) ^ 2
  have := abs_nonneg d
  --> this : 0 ≤ |d|
  have h4 := sq_abs d
  --> h4 : |d| ^ 2 = d ^ 2
  exact add_le_of_le_sub_right (abs_le.2 ⟨by linarith, by linarith [sq_nonneg d]⟩)

def Dec (x : ℕ → ℝ) (e : ℝ) (y : ℕ → ℝ) : Prop :=
  y 0 = 1 ∧ ∀ j ≤ 60, |y j| ≤ e * (2 / 5) ^ j ∧ |LN x y j| ≤ 27 / 20 * rho * (e * (2 / 5) ^ (j + 1))

theorem Frame.dec (F : Frame k c u ξ U V io) (hx : Tube k c x D) {e : ℝ} (he : 0 ≤ e) (hy : Dec x e y) (hk : k ≤ 60) :
    ∀ j < k, |GG ξ y 0 - GG ξ y j| + e * (2 / 5) ^ k ≤ v_val (v_run.G k V D j) * e := by
  intro j h
  --> j : ℕ;  h : j < k
  induction j with
  --> h : 0 < k  ⊢ |GG ξ y 0 - GG ξ y 0| + e * (2 / 5) ^ k ≤ v_val (v_run.G k V D 0) * e
  | zero => rw [v_run.G, if_pos rfl, sub_self, abs_zero]; /-> ⊢ 0 + e * (2 / 5) ^ k ≤ v_val (33554432 - k * 86633) * e -/ linarith [mul_le_mul_of_nonneg_right (Bd.one.bn k).hi he]
  | succ j ih =>
    --> ih : j < k → |GG ξ y 0 - GG ξ y j| + e * (2 / 5) ^ k ≤ v_val (v_run.G k V D j) * e;  h : j + 1 < k
    --> ⊢ |GG ξ y 0 - GG ξ y (j + 1)| + e * (2 / 5) ^ k ≤ v_val (v_run.G k V D (j + 1)) * e
    rw [v_run.G, if_neg j.add_one_ne_zero, Nat.add_sub_cancel]
    --> ⊢ … ≤ v_val (v_add (v_run.G k V D j) (v_mm (V (j + 1)) (v_co (D (j + 1))) - (j + 1) * 86633)) * e
    refine le_trans ?_ (mul_le_mul_of_nonneg_right ((Bd.val _).add (((Bd.val _).mul (.val _)).bn _)).hi he)
    --> ⊢ … ≤ (v_val (v_run.G k V D j) + (2 / 5) ^ (j + 1) * (v_val (V (j + 1)) * v_val (v_co (D (j + 1))))) * e
    have h0 := abs_le.1 (le_sub_right_of_add_le (ih (by omega)))
    --> h0 : -(v_val (v_run.G k V D j) * e - e * (2 / 5) ^ k) ≤ GG ξ y 0 - GG ξ y j ∧ GG ξ y 0 - GG ξ y j ≤ v_val (v_run.G k V D j) * e - e * (2 / 5) ^ k
    have h1 := (hy.2 (j + 1) (by omega)).1
    --> h1 : |y (j + 1)| ≤ e * (2 / 5) ^ (j + 1)
    have h2 := abs_le.1 (abs_mul_le (F.bv (j + 1)).le (hy.2 j (by omega)).2)
    --> h2 : -(v_val (V (j + 1)) * (27 / 20 * rho * (e * (2 / 5) ^ (j + 1)))) ≤ ξ (j + 1) * LN x y j ∧ ξ (j + 1) * LN x y j ≤ v_val (V (j + 1)) * (27 / 20 * rho * (e * (2 / 5) ^ (j + 1)))
    have h3 := abs_le.1 (abs_mul_le (F.bv (j + 1)).le (abs_mul_le (le_refl |x (j + 1) - c (j + 1)|) h1))
    --> h3 : -(v_val (V (j + 1)) * (|x (j + 1) - c (j + 1)| * (e * (2 / 5) ^ (j + 1)))) ≤ ξ (j + 1) * ((x (j + 1) - c (j + 1)) * y (j + 1)) ∧ ξ (j + 1) * ((x (j + 1) - c (j + 1)) * y (j + 1)) ≤ v_val (V (j + 1)) * (|x (j + 1) - c (j + 1)| * (e * (2 / 5) ^ (j + 1)))
    have h4 := abs_le.1 (abs_mul_le (F.rv j h) h1)
    --> h4 : -(v_val (V (j + 1)) / 2 ^ 46 * (e * (2 / 5) ^ (j + 1))) ≤ LA c ξ j * y (j + 1) ∧ LA c ξ j * y (j + 1) ≤ v_val (V (j + 1)) / 2 ^ 46 * (e * (2 / 5) ^ (j + 1))
    have h5 := mul_le_mul_of_nonneg_right (co_spec (hx (j + 1) h.le)) (mul_nonneg (val_pos (V (j + 1))).le ((abs_nonneg _).trans h1))
    --> h5 : (12 / 5 * |x (j + 1) - c (j + 1)| + 27 / 20 * rho + 1 / 2 ^ 46) * (v_val (V (j + 1)) * (e * (2 / 5) ^ (j + 1))) ≤ v_val (v_co (D (j + 1))) * (v_val (V (j + 1)) * (e * (2 / 5) ^ (j + 1)))
    simp only [GG, LN, LA] at h0 h2 h4 ⊢
    --> h0 : … ≤ y (0 + 1) * ξ 0 + 2 / 5 * y 0 * ξ (0 + 1) - (y (j + 1) * ξ j + 2 / 5 * y j * ξ (j + 1)) ∧ y (0 + 1) * ξ 0 + 2 / 5 * y 0 * ξ (0 + 1) - (y (j + 1) * ξ j + 2 / 5 * y j * ξ (j + 1)) ≤ …
    --> h2 : … ≤ ξ (j + 1) * (y (j + 1 + 1) + 12 / 5 * x (j + 1) * y (j + 1) - 2 / 5 * y j) ∧ ξ (j + 1) * (y (j + 1 + 1) + 12 / 5 * x (j + 1) * y (j + 1) - 2 / 5 * y j) ≤ …
    --> h4 : … ≤ (ξ j + 12 / 5 * c (j + 1) * ξ (j + 1) - 2 / 5 * ξ (j + 1 + 1)) * y (j + 1) ∧ (ξ j + 12 / 5 * c (j + 1) * ξ (j + 1) - 2 / 5 * ξ (j + 1 + 1)) * y (j + 1) ≤ …
    --> ⊢ |y (0 + 1) * ξ 0 + 2 / 5 * y 0 * ξ (0 + 1) - (y (j + 1 + 1) * ξ (j + 1) + 2 / 5 * y (j + 1) * ξ (j + 1 + 1))| + e * (2 / 5) ^ k ≤ …
    exact add_le_of_le_sub_right (abs_le.2 ⟨by linarith, by linarith⟩)

theorem fl_abs {p s : ℕ} (h : 0 < v_fl p s 33554432) : v_val (v_fl p s 33554432) ≤ |fv p| := by
  simpa [val_one, abs_pm] using (fl_spec h).1.trans (le_abs_self _)

theorem slope_spec {p q G e : ℕ} {w : ℝ} (h : Adj p q) (hG : Bd (w * fv p + 2 / 5 * fv q) (G + e)) (hw : |w| ≤ v_ex e * (2 / 5)) :
    0 < v_slope p q G e → Bd (w + 12 / 5 * v_pos (v_cen (v_slope p q G e))) (v_rad (v_slope p q G e)) := by
  unfold v_slope
  extract_lets C L r
  --> C L r : ℕ
  --> ⊢ (0 < if v_add (G + e + 86634) (v_fu p + e) < v_fl q (v_sg q) 33554432 then 1 else if 0 < L ∧ r < 4096 then C + r else 0) → Bd (w + 12 / 5 * v_pos (v_cen (if v_add (G + e + 86634) (v_fu p + e) < v_fl q (v_sg q) 33554432 then 1 else if 0 < L ∧ r < 4096 then C + r else 0))) (v_rad (if v_add (G + e + 86634) (v_fu p + e) < v_fl q (v_sg q) 33554432 then 1 else if 0 < L ∧ r < 4096 then C + r else 0))
  split_ifs with c1 c2 <;> intro h0
  --> c1 : v_add (G + e + 86634) (v_fu p + e) < v_fl q (v_sg q) 33554432;  h0 : 0 < 1
  --> ⊢ Bd (w + 12 / 5 * v_pos (v_cen 1)) (v_rad 1)
  · have h1 := fl_abs (Nat.zero_lt_of_lt c1)
    --> h1 : v_val (v_fl q (v_sg q) 33554432) ≤ |fv q|
    have h2 : Bd (fv p * -(2.5 * w)) (v_fu p + e) :=
      ⟨val_add _ e ▸ abs_mul_le (fu_spec p).1.le (by rw [abs_le] at hw ⊢; /-> hw : -(v_ex e * (2 / 5)) ≤ w ∧ w ≤ v_ex e * (2 / 5)  ⊢ -v_ex e ≤ -(2.5 * w) ∧ -(2.5 * w) ≤ v_ex e -/ constructor <;> linarith)⟩
    have h3 := h1.trans (((hG.up c25).add h2).eq (by norm_num; ring)).le
    --> h3 : v_val (v_fl q (v_sg q) 33554432) ≤ v_val (v_add (G + e + 86634) (v_fu p + e))
    rw [val_eq, val_eq, Real.exp_le_exp, mul_le_mul_iff_left₀ unit_pos, sub_le_sub_iff_right, Nat.cast_le] at h3
    --> h3 : v_fl q (v_sg q) 33554432 ≤ v_add (G + e + 86634) (v_fu p + e)
    omega
  --> c1 : ¬v_add (G + e + 86634) (v_fu p + e) < v_fl q (v_sg q) 33554432;  c2 : 0 < L ∧ r < 4096
  --> h0 : 0 < C + r  ⊢ Bd (w + 12 / 5 * v_pos (v_cen (C + r))) (v_rad (C + r))
  · have hC : C ≤ 4611686018427387904 ∧ C % 4096 = 0 := by simp only [C, v_cen]; /-> ⊢ min (v_guess p q) 4611686018427387904 / 4096 * 4096 ≤ 4611686018427387904 ∧ min (v_guess p q) 4611686018427387904 / 4096 * 4096 % 4096 = 0 -/ omega
    rw [show v_cen (C + r) = C by unfold v_cen; /-> ⊢ (C + r) / 4096 * 4096 = C -/ omega]
    --> ⊢ Bd (w + 12 / 5 * v_pos C) (v_rad (C + r))
    refine Bd.of_mul (y := fv p * v_val (67108864 - L)) (((hG.add (Bd.xi h hC.1).neg).mul (.val (67108864 - L))).eq.mono ?_) ?_
    --> ⊢ v_mm (v_add (G + e) (v_xi (v_raw C p q) p)) (67108864 - L) ≤ v_rad (C + r)
    · rw [v_rad, show (C + r) % 4096 = r by omega]; /-> ⊢ v_mm (v_add (G + e) (v_xi (v_raw C p q) p)) (67108864 - L) ≤ r * 1024 + 29884416 -/ omega
    --> ⊢ 1 ≤ |fv p * v_val (67108864 - L)|
    · have := val_mul_le (a := 33554432) (b := 33554432) (c := L) (d := 67108864 - L) (by omega)
      --> this : v_val 33554432 * v_val 33554432 ≤ v_val L * v_val (67108864 - L)
      rw [val_one, one_mul] at this
      --> this : 1 ≤ v_val L * v_val (67108864 - L)
      rw [abs_mul, abs_of_pos (val_pos _)]
      --> ⊢ 1 ≤ |fv p| * v_val (67108864 - L)
      exact this.trans (mul_le_mul_of_nonneg_right (fl_abs c2.1) (val_pos _).le)
  --> c1 : ¬v_add (G + e + 86634) (v_fu p + e) < v_fl q (v_sg q) 33554432;  c2 : ¬(0 < L ∧ r < 4096)
  --> h0 : 0 < 0  ⊢ Bd (w + 12 / 5 * v_pos (v_cen 0)) (v_rad 0)
  · omega

theorem u_spec (g : ℕ) {C : ℕ} (h : C ≤ 4611686018427387904) :
    Adj (v_u1 g C) (v_u0 g) ∧ Bd (fv (v_u1 g C) + 12 / 5 * v_pos C * fv (v_u0 g)) (v_gam g) := by
  unfold v_u0 v_u1 v_gam
  --> ⊢ Adj (if g = 0 then 4827858800541171712 else 4863887597560135680 - 3 * C / 64) (if g = 0 then 4755801206503243776 else 4778319204640096256) ∧ Bd (fv (if g = 0 then 4827858800541171712 else 4863887597560135680 - 3 * C / 64) + 12 / 5 * v_pos C * fv (if g = 0 then 4755801206503243776 else 4778319204640096256)) (if g = 0 then 33554432 else 29884416)
  split_ifs <;> refine ⟨by unfold Adj; omega, ?_⟩
  --> h✝ : g = 0  ⊢ Bd (fv 4827858800541171712 + 12 / 5 * v_pos C * fv 4755801206503243776) 33554432
  · exact Bd.one.eq (by norm_num [fv, ulp])
  --> h✝ : ¬g = 0
  --> ⊢ Bd (fv (4863887597560135680 - 3 * C / 64) + 12 / 5 * v_pos C * fv 4778319204640096256) 29884416
  have h1 := div_real (3 * C) 64
  --> h1 : ↑64 * ↑(3 * C / 64) ≤ ↑(3 * C) ∧ ↑(3 * C) + 1 ≤ ↑64 * ↑(3 * C / 64) + ↑64
  rw [show 4863887597560135680 - 3 * C / 64 = 16 * 288230376151711744 + (252201579132747776 - 3 * C / 64) by omega, fv_mk _ (by omega), Nat.cast_sub (by omega)]
  --> ⊢ Bd ((↑252201579132747776 - ↑(3 * C / 64) - 2 ^ 57) * ulp 16 + …) 29884416
  constructor
  --> ⊢ |… + …| ≤ v_val 29884416
  rw [val_oct _ 56, abs_le]
  --> ⊢ -(1 / 2 ^ 56) ≤ … ∧ (↑252201579132747776 - ↑(3 * C / 64) - 2 ^ 57) * ulp 16 + 12 / 5 * v_pos C * fv 4778319204640096256 ≤ 1 / 2 ^ 56
  norm_num [fv, ulp, v_pos] at h1 ⊢
  --> h1 : 64 * ↑(3 * C / 64) ≤ 3 * ↑C ∧ 3 * ↑C + 1 ≤ 64 * ↑(3 * C / 64) + 64
  --> ⊢ -(1 / 72057594037927936) ≤ (252201579132747776 - ↑(3 * C / 64) - 144115188075855872) * (1 / 72057594037927936) + 12 / 5 * (↑C / 1152921504606846976 - 2) * (5 / 16) ∧ (252201579132747776 - ↑(3 * C / 64) - 144115188075855872) * (1 / 72057594037927936) + 12 / 5 * (↑C / 1152921504606846976 - 2) * (5 / 16) ≤ 1 / 72057594037927936
  constructor <;> linarith

theorem u_zero (C : ℕ) : fv (v_u0 0) = 0 ∧ fv (v_u1 0 C) = 1 := by norm_num [v_u0, v_u1, fv, ulp]

theorem run_u (g C : ℕ) (X : ℕ → ℕ) : v_run.u g C X 0 = v_u0 g ∧ v_run.u g C X 1 = v_u1 g C := by
  constructor <;> rw [v_run.u] <;> simp

theorem run_xi (k : ℕ) (X : ℕ → ℕ) : v_run.xi k X 0 = v_u0 0 ∧ v_run.xi k X 1 = v_u1 0 0 := by
  constructor <;> rw [v_run.xi] <;> simp

theorem sol_spec {X T : ℕ → ℕ} (h0 : Adj (T 1) (T 0)) (hT : ∀ j, T (j + 1 + 1) = v_lin (X (j + 1)) (T (j + 1)) (T j))
    (hX : ∀ j, j + 1 < k → v_dist (X (j + 1)) 2305843009213693952 ≤ 1711367858400788480) : (∀ j < k, Adj (T (j + 1)) (T j)) ∧
    ∀ j, j + 1 < k → |LN (fun j => v_pos (X j)) (fun j => fv (T j)) j| ≤ v_val (v_fu (T (j + 1))) / 2 ^ 46 := by
  have a (j : ℕ) (h : j < k) : Adj (T (j + 1)) (T j) := by
    induction j with
    --> h : 0 < k  ⊢ Adj (T (0 + 1)) (T 0)
    | zero => exact h0
    --> ih : j < k → Adj (T (j + 1)) (T j);  h : j + 1 < k  ⊢ Adj (T (j + 1 + 1)) (T (j + 1))
    | succ j ih => exact hT j ▸ (lin_spec (ih (by omega)) (hX j h)).1
  exact ⟨a, fun j h => by simpa only [LN, hT] using (lin_spec (a j (by omega)) (hX j h)).2⟩

theorem frame_spec {g C om : ℕ} {X : ℕ → ℕ} (hC : C ≤ 4611686018427387904) (hk : k ≤ 400)
    (hU : ∀ j, U j = v_fu (v_run.u g C X j)) (hV : ∀ j, V j = v_fu (v_run.xi k X (k - j)))
    (hom : om = v_fl (v_run.u g C X k) (v_sg (v_run.u g C X k)) 33554432) (h0 : 0 < om) (hio : 67110114 ≤ om + io)
    (hX : ∀ j < k, v_dist (X j) 2305843009213693952 ≤ 1711367858400788480 ∧ U j + V j ≤ om + 35519262) :
    Frame k (fun j => v_pos (X j)) (fun j => fv (v_run.u g C X j)) (fun j => fv (v_run.xi k X (k - j))) U V io ∧
    (∀ j < k, Adj (v_run.xi k X (j + 1)) (v_run.xi k X j)) ∧ ∀ j < k, ∃ w,
      GG (fun j => fv (v_run.xi k X (k - j))) (fun j => fv (v_run.u g C X j)) j = pm (v_sg (v_run.u g C X k)) * w ∧
      1 ≤ w * v_val io ∧ w ≤ v_val (om + 1500 + 1250) := by
  have ru := (sol_spec (k := k) (X := X) (T := v_run.u g C X) (by simpa only [run_u] using (u_spec g hC).1)
    (fun j => by rw [v_run.u]; simp) fun j h => (hX _ h).1).2
  --> ru : ∀ (j : ℕ), j + 1 < k → |LN (fun j => v_pos (X j)) (fun j => fv (v_run.u g C X j)) j| ≤ v_val (v_fu (v_run.u g C X (j + 1))) / 2 ^ 46
  obtain ⟨ad, rx⟩ := sol_spec (k := k) (X := fun j => X (k - j)) (T := v_run.xi k X) (by simpa only [run_xi] using (u_spec 0 (Nat.zero_le _)).1)
    (fun j => by rw [v_run.xi]; simp) fun j h => (hX _ (by omega)).1
  --> ad : ∀ j < k, Adj (v_run.xi k X (j + 1)) (v_run.xi k X j)
  --> rx : ∀ (j : ℕ), j + 1 < k → |LN (fun j => v_pos (X (k - j))) (fun j => fv (v_run.xi k X j)) j| ≤ v_val (v_fu (v_run.xi k X (j + 1))) / 2 ^ 46
  have rv (j : ℕ) (h : j + 1 < k) : |LA (fun j => v_pos (X j)) (fun j => fv (v_run.xi k X (k - j))) j| ≤ v_val (V (j + 1)) / 2 ^ 46 := by
    obtain ⟨i, h0, h1, -, -, h2⟩ := LN_rev (fun j => v_pos (X j)) (fun j => fv (v_run.xi k X j)) h
    --> i : ℕ;  h0 : i + 1 < k;  h1 : k - (j + 1) = i + 1
    --> h2 : LA (fun j => v_pos (X j)) (fun j => fv (v_run.xi k X (k - j))) j = LN (fun j => v_pos (X (k - j))) (fun j => fv (v_run.xi k X j)) i
    rw [h2, hV, h1]; /-> ⊢ |LN (fun j => v_pos (X (k - j))) (fun j => fv (v_run.xi k X j)) i| ≤ v_val (v_fu (v_run.xi k X (i + 1))) / 2 ^ 46 -/ exact rx i h0
  simp only [← hU] at ru
  --> ru : ∀ (j : ℕ), j + 1 < k → … ≤ v_val (U (j + 1)) / 2 ^ 46
  have fl := fl_spec (hom ▸ h0)
  --> fl : v_val (v_fl (v_run.u g C X k) (v_sg (v_run.u g C X k)) 33554432) ≤ pm (v_sg (v_run.u g C X k)) * fv (v_run.u g C X k) * v_val 33554432 ∧ pm (v_sg (v_run.u g C X k)) * fv (v_run.u g C X k) * v_val 33554432 ≤ v_val (v_fl (v_run.u g C X k) (v_sg (v_run.u g C X k)) 33554432 + 1500)
  rw [← hom, val_one, mul_one] at fl
  --> fl : v_val om ≤ … ∧ … ≤ v_val (om + 1500)
  generalize v_sg _ = s at *
  --> s : ℕ;  hom : om = v_fl (v_run.u g C X k) s 33554432
  --> fl : v_val om ≤ pm s * fv (v_run.u g C X k) ∧ pm s * fv (v_run.u g C X k) ≤ v_val (om + 1500)
  --> ⊢ … ∧ … ∧ ∀ j < k, ∃ w, … = pm s * w ∧ …
  set u := fun j => fv (v_run.u g C X j)
  --> ⊢ Frame k (fun j => v_pos (X j)) u … U V io ∧ … ∧ ∀ j < k, ∃ w, GG … u j = pm s * w ∧ …
  set ξ := fun j => fv (v_run.xi k X (k - j))
  --> ⊢ Frame k (fun j => v_pos (X j)) u ξ U V io ∧ … ∧ ∀ j < k, ∃ w, GG ξ u j = pm s * w ∧ …
  have bu (j : ℕ) : Bd (u j) (U j) := hU j ▸ (fu_spec _).1
  have bv (j : ℕ) : Bd (ξ j) (V j) := hV j ▸ (fu_spec _).1
  have key (n : ℕ) : ∀ j, j + n + 1 = k → |GG ξ u j - u k| ≤ n * v_val om / 2 ^ 15 := by
    induction n with
    --> ⊢ ∀ (j : ℕ), j + 0 + 1 = k → |GG ξ u j - u k| ≤ ↑0 * v_val om / 2 ^ 15
    | zero => rintro j rfl; simp [GG, ξ, run_xi, u_zero 0]
    | succ n ih =>
      --> ih : ∀ (j : ℕ), j + n + 1 = k → |GG ξ u j - u k| ≤ ↑n * v_val om / 2 ^ 15
      --> ⊢ ∀ (j : ℕ), j + (n + 1) + 1 = k → |GG ξ u j - u k| ≤ ↑(n + 1) * v_val om / 2 ^ 15
      intro j h
      --> j : ℕ;  h : j + (n + 1) + 1 = k
      have h1 := abs_le.1 (ih (j + 1) (by omega))
      --> h1 : -(↑n * v_val om / 2 ^ 15) ≤ GG ξ u (j + 1) - u k ∧ GG ξ u (j + 1) - u k ≤ ↑n * v_val om / 2 ^ 15
      have h2 := abs_le.1 (abs_mul_le (bv (j + 1)).le (ru j (by omega)))
      --> h2 : -(v_val (V (j + 1)) * (v_val (U (j + 1)) / 2 ^ 46)) ≤ ξ (j + 1) * LN (fun j => v_pos (X j)) u j ∧ ξ (j + 1) * LN (fun j => v_pos (X j)) u j ≤ v_val (V (j + 1)) * (v_val (U (j + 1)) / 2 ^ 46)
      have h3 := abs_le.1 (abs_mul_le (bu (j + 1)).le (rv j (by omega)))
      --> h3 : -(v_val (U (j + 1)) * (v_val (V (j + 1)) / 2 ^ 46)) ≤ u (j + 1) * LA (fun j => v_pos (X j)) ξ j ∧ u (j + 1) * LA (fun j => v_pos (X j)) ξ j ≤ v_val (U (j + 1)) * (v_val (V (j + 1)) / 2 ^ 46)
      have h4 := val_mul_le (c := om) (d := 33554432 + 30 * 65536) ((hX (j + 1) (by omega)).2.trans (by omega))
      --> h4 : v_val (U (j + 1)) * v_val (V (j + 1)) ≤ v_val om * v_val (33554432 + 30 * 65536)
      rw [val_add, val_one, ex_oct 30 rfl] at h4
      --> h4 : v_val (U (j + 1)) * v_val (V (j + 1)) ≤ v_val om * (1 * 2 ^ 30)
      push_cast [GG, LN, LA] at h1 h2 h3 ⊢
      --> h1 : -(↑n * v_val om / 2 ^ 15) ≤ u (j + 1 + 1) * ξ (j + 1) + 2 / 5 * u (j + 1) * ξ (j + 1 + 1) - u k ∧ u (j + 1 + 1) * ξ (j + 1) + 2 / 5 * u (j + 1) * ξ (j + 1 + 1) - u k ≤ ↑n * v_val om / 2 ^ 15
      --> h2 : … ≤ ξ (j + 1) * (u (j + 1 + 1) + 12 / 5 * v_pos (X (j + 1)) * u (j + 1) - 2 / 5 * u j) ∧ ξ (j + 1) * (u (j + 1 + 1) + 12 / 5 * v_pos (X (j + 1)) * u (j + 1) - 2 / 5 * u j) ≤ …
      --> h3 : … ≤ u (j + 1) * (ξ j + 12 / 5 * v_pos (X (j + 1)) * ξ (j + 1) - 2 / 5 * ξ (j + 1 + 1)) ∧ u (j + 1) * (ξ j + 12 / 5 * v_pos (X (j + 1)) * ξ (j + 1) - 2 / 5 * ξ (j + 1 + 1)) ≤ …
      --> ⊢ |u (j + 1) * ξ j + 2 / 5 * u j * ξ (j + 1) - u k| ≤ (↑n + 1) * v_val om / 2 ^ 15
      exact abs_le.2 ⟨by linarith, by linarith⟩
  have fin (j : ℕ) (h : j < k) : ∃ w, GG ξ u j = pm s * w ∧ 1 ≤ w * v_val io ∧ w ≤ v_val (om + 1500 + 1250) := by
    have p := val_pos om
    --> p : 0 < v_val om
    have h1 := abs_le.1 (abs_mul_le (abs_pm s).le ((key (k - j - 1) j (by omega)).trans
      (show _ ≤ (400 : ℕ) * v_val om / 2 ^ 15 by gcongr; /-> ⊢ k - j - 1 ≤ 400 -/ omega)))
    --> h1 : -(1 * (↑400 * v_val om / 2 ^ 15)) ≤ pm s * (GG ξ u j - u k) ∧ pm s * (GG ξ u j - u k) ≤ 1 * (↑400 * v_val om / 2 ^ 15)
    have h2 : 1.013 ≤ v_ex 1250 := by simp only [OK.hyp.1]
    have h3 := val_mul_le (a := 33554432) (b := 33554432 + 1250) (c := om) (d := io) (by omega)
    --> h3 : v_val 33554432 * v_val (33554432 + 1250) ≤ v_val om * v_val io
    rw [val_add, val_one] at h3
    --> h3 : 1 * (1 * v_ex 1250) ≤ v_val om * v_val io
    refine ⟨pm s * GG ξ u j, by unfold pm; split_ifs <;> ring, ?_, ?_⟩
    --> ⊢ 1 ≤ pm s * GG ξ u j * v_val io
    · linarith [mul_le_mul_of_nonneg_right (show 0.9875 * v_val om ≤ pm s * GG ξ u j by linarith) (val_pos io).le]
    --> ⊢ pm s * GG ξ u j ≤ v_val (om + 1500 + 1250)
    · rw [val_add]
      --> ⊢ pm s * GG ξ u j ≤ v_val (om + 1500) * v_ex 1250
      linarith [mul_le_mul_of_nonneg_left h2 (val_pos (om + 1500)).le, val_mono (om.le_add_right 1500)]
  refine ⟨⟨bu, bv, ru, rv, fun j h => ?_⟩, ad, fin⟩
  --> j : ℕ;  h : j < k  ⊢ 1 ≤ |GG ξ u j * v_val io|
  obtain ⟨w, e, h1, -⟩ := fin j h
  --> w : ℝ;  e : GG ξ u j = pm s * w;  h1 : 1 ≤ w * v_val io
  rw [e, mul_assoc, abs_mul, abs_pm, one_mul]
  --> ⊢ 1 ≤ |w * v_val io|
  exact h1.trans (le_abs_self _)

end
end Hen.V.Z
end

section -- V.Grow
/-! The tests made at the end of a run: escape, growth, and the decaying solution. -/

namespace Hen.V.Z
open Numerics Finset
noncomputable section

def Noisy (dr : ℕ) (x : ℕ → ℝ) : Prop := ∀ j, dr * j < 69 → |rs dr (x j) (x (j + 1)) (x (j + 1 + 1))| ≤ 21 / 2 ^ 90

def Back (x : ℕ → ℝ) : Prop := ∀ j, |x j| ≤ 141 / 100 ∧ -(23 / 10) ≤ x j + x (j + 1)

def Btw (a b : ℕ) (x : ℝ) : Prop := a ≤ enc x ∧ enc x ≤ b

variable {x g o z : ℕ → ℝ} {j k : ℕ}

theorem out_spec (hn : Noisy 1 x) (hb : Back x) (n : ℕ) {a0 a1 b0 b1 : ℕ} (hj : j + n ≤ 69)
    (a : Btw a0 a1 (x j)) (b : Btw b0 b1 (x (j + 1))) : v_out n a0 a1 b0 b1 = 0 := by
  induction n using Nat.strong_induction_on generalizing j a0 a1 b0 b1 with | _ n ih =>
  --> ih : ∀ m < n, ∀ {j a0 a1 b0 b1 : ℕ}, j + m ≤ 69 → Btw a0 a1 (x j) → Btw b0 b1 (x (j + 1)) → v_out m a0 a1 b0 b1 = 0
  rw [v_out]
  have h1 := abs_le.1 (hb (j + 1)).1
  --> h1 : -(141 / 100) ≤ x (j + 1) ∧ x (j + 1) ≤ 141 / 100  ⊢ (long)
  have c : Btw (max b0 680223687718039715) (min b1 3931462330709348189) (x (j + 1)) := by
    unfold Btw enc at *; push_cast
    --> ih : ∀ m < n, ∀ {j a0 a1 b0 b1 : ℕ}, j + m ≤ 69 → ↑a0 ≤ (x j + 2) * 2 ^ 60 ∧ (x j + 2) * 2 ^ 60 ≤ ↑a1 → ↑b0 ≤ (x (j + 1) + 2) * 2 ^ 60 ∧ (x (j + 1) + 2) * 2 ^ 60 ≤ ↑b1 → v_out m a0 a1 b0 b1 = 0
    --> a : ↑a0 ≤ (x j + 2) * 2 ^ 60 ∧ (x j + 2) * 2 ^ 60 ≤ ↑a1
    --> b : ↑b0 ≤ (x (j + 1) + 2) * 2 ^ 60 ∧ (x (j + 1) + 2) * 2 ^ 60 ≤ ↑b1
    --> ⊢ max (↑b0) 680223687718039715 ≤ (x (j + 1) + 2) * 2 ^ 60 ∧ (x (j + 1) + 2) * 2 ^ 60 ≤ min (↑b1) 3931462330709348189
    exact ⟨max_le b.1 (by linarith), le_min b.2 (by linarith)⟩
  generalize max b0 _ = c0 at *
  --> c0 : ℕ;  c : Btw c0 (min b1 3931462330709348189) (x (j + 1))  ⊢ (long)
  generalize min b1 _ = c1 at *
  --> c1 : ℕ;  c : Btw c0 c1 (x (j + 1))  ⊢ (long)
  split_ifs with e1 e2
  --> e1 : c1 < c0 ∨ a1 + c1 < 1959966557831639859  ⊢ False
  · unfold Btw enc at a c
    --> a : ↑a0 ≤ (x j + 2) * 2 ^ 60 ∧ (x j + 2) * 2 ^ 60 ≤ ↑a1
    --> c : ↑c0 ≤ (x (j + 1) + 2) * 2 ^ 60 ∧ (x (j + 1) + 2) * 2 ^ 60 ≤ ↑c1
    rify at e1
    --> e1 : ↑c1 < ↑c0 ∨ ↑a1 + ↑c1 < 1959966557831639859
    rcases e1 with e | e <;> linarith [(hb j).2]
  --> e1 : ¬(c1 < c0 ∨ a1 + c1 < 1959966557831639859);  e2 : n = 0  ⊢ 0 = 0
  · rfl
  --> e1 : ¬(c1 < c0 ∨ a1 + c1 < 1959966557831639859);  e2 : ¬n = 0
  --> ⊢ v_out (n - 1) c0 c1 (a0 / 2 * 5 + 3 * v_mul (max (c0 - 2305843009213693952) (2305843009213693952 - c1)) (max (c0 - 2305843009213693952) (2305843009213693952 - c1)) - 6341068275337658369) (a1 / 2 * 5 + 3 * v_mul (max (c1 - 2305843009213693952) (2305843009213693952 - c0)) (max (c1 - 2305843009213693952) (2305843009213693952 - c0)) - 6341068275337658361) = 0
  refine ih _ (by omega) (j := j + 1) (by omega) c ?_
  --> ⊢ Btw … … (x (j + 1 + 1))
  clear ih b
  have h2 := abs_le.1 (hn j (by omega))
  --> h2 : -(21 / 2 ^ 90) ≤ rs 1 (x j) (x (j + 1)) (x (j + 1 + 1)) ∧ rs 1 (x j) (x (j + 1)) (x (j + 1 + 1)) ≤ 21 / 2 ^ 90
  have h3 := abs_le.1 (hb (j + 1 + 1)).1
  --> h3 : -(141 / 100) ≤ x (j + 1 + 1) ∧ x (j + 1 + 1) ≤ 141 / 100
  have h4 := abs_le.1 (le_refl |x (j + 1)|)
  --> h4 : -|x (j + 1)| ≤ x (j + 1) ∧ x (j + 1) ≤ |x (j + 1)|
  simp only [Btw, enc, rs, one_ne_zero, if_false] at a c h2 ⊢
  --> a : ↑a0 ≤ (x j + 2) * 2 ^ 60 ∧ (x j + 2) * 2 ^ 60 ≤ ↑a1
  --> c : ↑c0 ≤ (x (j + 1) + 2) * 2 ^ 60 ∧ (x (j + 1) + 2) * 2 ^ 60 ≤ ↑c1
  --> h2 : -(21 / 2 ^ 90) ≤ x j - (1 - 6 / 5 * x (j + 1) ^ 2 + 2 / 5 * x (j + 1 + 1)) ∧ x j - (1 - 6 / 5 * x (j + 1) ^ 2 + 2 / 5 * x (j + 1 + 1)) ≤ 21 / 2 ^ 90
  --> ⊢ ↑… ≤ (x (j + 1 + 1) + 2) * 2 ^ 60 ∧ (x (j + 1 + 1) + 2) * 2 ^ 60 ≤ ↑…
  have d0 : (max (c0 - 2305843009213693952) (2305843009213693952 - c1) : ℕ) ≤ |x (j + 1)| * 2 ^ 60 := by
    simp only [Nat.cast_max, sub_real, max_le_iff]; push_cast; /-> ⊢ (↑c0 - 2305843009213693952 ≤ |x (j + 1)| * 2 ^ 60 ∧ 0 ≤ |x (j + 1)| * 2 ^ 60) ∧ 2305843009213693952 - ↑c1 ≤ |x (j + 1)| * 2 ^ 60 ∧ 0 ≤ |x (j + 1)| * 2 ^ 60 -/ and_intros <;> linarith
  have d1 : |x (j + 1)| * 2 ^ 60 ≤ (max (c1 - 2305843009213693952) (2305843009213693952 - c0) : ℕ) := by
    simp only [Nat.cast_max, sub_real, le_max_iff]; push_cast
    --> ⊢ (|x (j + 1)| * 2 ^ 60 ≤ ↑c1 - 2305843009213693952 ∨ |x (j + 1)| * 2 ^ 60 ≤ 0) ∨ |x (j + 1)| * 2 ^ 60 ≤ 2305843009213693952 - ↑c0 ∨ |x (j + 1)| * 2 ^ 60 ≤ 0
    exact (abs_choice (x (j + 1))).imp (fun _ => .inl (by linarith)) fun _ => .inl (by linarith)
  generalize (2305843009213693952 : ℕ) = m at d0 d1 ⊢
  --> m : ℕ;  d0 : ↑(max (c0 - m) (m - c1)) ≤ |x (j + 1)| * 2 ^ 60
  --> d1 : |x (j + 1)| * 2 ^ 60 ≤ ↑(max (c1 - m) (m - c0))
  --> ⊢ ↑(a0 / 2 * 5 + 3 * v_mul (max (c0 - m) (m - c1)) (max (c0 - m) (m - c1)) - 6341068275337658369) ≤ (x (j + 1 + 1) + 2) * 2 ^ 60 ∧ (x (j + 1 + 1) + 2) * 2 ^ 60 ≤ ↑(a1 / 2 * 5 + 3 * v_mul (max (c1 - m) (m - c0)) (max (c1 - m) (m - c0)) - 6341068275337658361)
  generalize max (c0 - m) _ = p at *
  --> p : ℕ;  d0 : ↑p ≤ |x (j + 1)| * 2 ^ 60
  --> ⊢ ↑(a0 / 2 * 5 + 3 * v_mul p p - 6341068275337658369) ≤ (x (j + 1 + 1) + 2) * 2 ^ 60 ∧ …
  generalize max (c1 - _) _ = q at *
  --> q : ℕ;  d1 : |x (j + 1)| * 2 ^ 60 ≤ ↑q
  --> ⊢ … ∧ (x (j + 1 + 1) + 2) * 2 ^ 60 ≤ ↑(a1 / 2 * 5 + 3 * v_mul q q - 6341068275337658361)
  have h5 := pow_le_pow_left₀ (by positivity) d0 2
  --> h5 : ↑p ^ 2 ≤ (|x (j + 1)| * 2 ^ 60) ^ 2
  have h6 := pow_le_pow_left₀ (by positivity) d1 2
  --> h6 : (|x (j + 1)| * 2 ^ 60) ^ 2 ≤ ↑q ^ 2
  rw [mul_pow, sq_abs] at h5 h6
  --> h5 : ↑p ^ 2 ≤ x (j + 1) ^ 2 * (2 ^ 60) ^ 2;  h6 : x (j + 1) ^ 2 * (2 ^ 60) ^ 2 ≤ ↑q ^ 2
  have h7 := div_real a0 2
  --> h7 : ↑2 * ↑(a0 / 2) ≤ ↑a0 ∧ ↑a0 + 1 ≤ ↑2 * ↑(a0 / 2) + ↑2
  have h8 := div_real a1 2
  --> h8 : ↑2 * ↑(a1 / 2) ≤ ↑a1 ∧ ↑a1 + 1 ≤ ↑2 * ↑(a1 / 2) + ↑2
  simp only [sub_real]
  --> ⊢ max (↑(a0 / 2 * 5 + 3 * v_mul p p) - ↑6341068275337658369) 0 ≤ (x (j + 1 + 1) + 2) * 2 ^ 60 ∧ (x (j + 1 + 1) + 2) * 2 ^ 60 ≤ max (↑(a1 / 2 * 5 + 3 * v_mul q q) - ↑6341068275337658361) 0
  push_cast at h7 h8 ⊢
  --> h7 : 2 * ↑(a0 / 2) ≤ ↑a0 ∧ ↑a0 + 1 ≤ 2 * ↑(a0 / 2) + 2
  --> h8 : 2 * ↑(a1 / 2) ≤ ↑a1 ∧ ↑a1 + 1 ≤ 2 * ↑(a1 / 2) + 2
  --> ⊢ max (↑(a0 / 2) * 5 + 3 * ↑(v_mul p p) - 6341068275337658369) 0 ≤ (x (j + 1 + 1) + 2) * 2 ^ 60 ∧ (x (j + 1 + 1) + 2) * 2 ^ 60 ≤ max (↑(a1 / 2) * 5 + 3 * ↑(v_mul q q) - 6341068275337658361) 0
  exact ⟨max_le (by linarith [v_mul_real p p]) (by linarith), le_max_of_le_left (by linarith [v_mul_real q q])⟩

theorem Btw.split {a b : ℕ} {x : ℝ} (h : Btw a b x) (m : ℕ) : Btw a m x ∨ Btw m b x :=
  (le_total (enc x) m).imp (⟨h.1, ·⟩) (⟨·, h.2⟩)

theorem away_spec (hn : Noisy 1 x) (hb : Back x) (n : ℕ) {a0 a1 b0 b1 : ℕ} (hj : j ≤ 60)
    (a : Btw a0 a1 (x j)) (b : Btw b0 b1 (x (j + 1))) : v_away n a0 a1 b0 b1 = 0 := by
  induction n using Nat.strong_induction_on generalizing a0 a1 b0 b1 with | _ n ih =>
  --> ih : ∀ m < n, ∀ {a0 a1 b0 b1 : ℕ}, Btw a0 a1 (x j) → Btw b0 b1 (x (j + 1)) → v_away m a0 a1 b0 b1 = 0
  rw [v_away, out_spec hn hb 7 (by omega) a b, if_neg (lt_irrefl _)]
  --> ⊢ (if n = 0 then 0 else if a1 - a0 < b1 - b0 then if v_away (n - 1) a0 a1 b0 ((b0 + b1) / 2) = 0 then 0 else v_away (n - 1) a0 a1 ((b0 + b1) / 2) b1 else if v_away (n - 1) a0 ((a0 + a1) / 2) b0 b1 = 0 then 0 else v_away (n - 1) ((a0 + a1) / 2) a1 b0 b1) = 0
  split_ifs with e1 e2 e3 e3
  --> e1 : n = 0  ⊢ 0 = 0
  · rfl
  --> e1 : ¬n = 0;  e2 : a1 - a0 < b1 - b0;  e3 : v_away (n - 1) a0 a1 b0 ((b0 + b1) / 2) = 0  ⊢ 0 = 0
  · rfl
  --> e1 : ¬n = 0;  e2 : a1 - a0 < b1 - b0;  e3 : ¬v_away (n - 1) a0 a1 b0 ((b0 + b1) / 2) = 0
  --> ⊢ v_away (n - 1) a0 a1 ((b0 + b1) / 2) b1 = 0
  · exact ih _ (by omega) a ((b.split _).resolve_left fun b => e3 (ih _ (by omega) a b))
  --> e1 : ¬n = 0;  e2 : ¬a1 - a0 < b1 - b0;  e3 : v_away (n - 1) a0 ((a0 + a1) / 2) b0 b1 = 0  ⊢ 0 = 0
  · rfl
  --> e1 : ¬n = 0;  e2 : ¬a1 - a0 < b1 - b0;  e3 : ¬v_away (n - 1) a0 ((a0 + a1) / 2) b0 b1 = 0
  --> ⊢ v_away (n - 1) ((a0 + a1) / 2) a1 b0 b1 = 0
  · exact ih _ (by omega) ((a.split _).resolve_left fun a => e3 (ih _ (by omega) a b)) b

theorem pos_eq (X : ℕ) : v_pos X = X / 2 ^ 60 - 2 := by norm_num [v_pos]

theorem btw_of {X E : ℕ} {x : ℝ} (h : |x - v_pos X| ≤ (E : ℝ) / 2 ^ 60) (hx : |x| ≤ 141 / 100) : Btw (X - E) (X + E) x := by
  simp only [Btw, enc, sub_real, abs_le, v_pos] at *; push_cast
  --> h : -(↑E / 2 ^ 60) ≤ x - (↑X / 1152921504606846976 - 2) ∧ x - (↑X / 1152921504606846976 - 2) ≤ ↑E / 2 ^ 60
  --> hx : -(141 / 100) ≤ x ∧ x ≤ 141 / 100
  --> ⊢ max (↑X - ↑E) 0 ≤ (x + 2) * 2 ^ 60 ∧ (x + 2) * 2 ^ 60 ≤ ↑X + ↑E
  exact ⟨max_le (by linarith) (by linarith), by linarith⟩

def Phi (g : ℕ → ℝ) (j : ℕ) : ℝ := ∑ i ∈ range (j + 1), (9 / 10) ^ (j - i) * (g i - |g i| / 4)

theorem Phi_succ : Phi g (j + 1) = 9 / 10 * Phi g j + (g (j + 1) - |g (j + 1)| / 4) := by
  rw [Phi, sum_range_succ, Phi, mul_sum, Nat.sub_self, pow_zero, one_mul]
  --> ⊢ ∑ x ∈ range (j + 1), (9 / 10) ^ (j + 1 - x) * (g x - |g x| / 4) + (g (j + 1) - |g (j + 1)| / 4) = ∑ i ∈ range (j + 1), 9 / 10 * ((9 / 10) ^ (j - i) * (g i - |g i| / 4)) + (g (j + 1) - |g (j + 1)| / 4)
  congr 1
  --> ⊢ ∑ x ∈ range (j + 1), (9 / 10) ^ (j + 1 - x) * (g x - |g x| / 4) = ∑ i ∈ range (j + 1), 9 / 10 * ((9 / 10) ^ (j - i) * (g i - |g i| / 4))
  refine sum_congr rfl fun i h => ?_
  --> i : ℕ;  h : i ∈ range (j + 1)
  --> ⊢ (9 / 10) ^ (j + 1 - i) * (g i - |g i| / 4) = 9 / 10 * ((9 / 10) ^ (j - i) * (g i - |g i| / 4))
  rw [Nat.sub_add_comm (mem_range_succ_iff.1 h)]; /-> ⊢ (9 / 10) ^ (j - i + 1) * (g i - |g i| / 4) = 9 / 10 * ((9 / 10) ^ (j - i) * (g i - |g i| / 4)) -/ ring

def Cr (g : ℕ → ℝ) (j : ℕ) (c : ℝ) : Prop := 0 ≤ c ∧ 5 / 4 * c ≤ Phi g j ∧ ∃ i ≤ j, c ≤ 3 / 5 * |g i| ∧ -(3 / 5 * |g i|) ≤ g j

def lv (a : ℕ) : ℝ := if a = 0 then 0 else v_val a

theorem lv_nonneg (a : ℕ) : 0 ≤ lv a := by unfold lv; split_ifs; /-> h✝ : a = 0  ⊢ 0 ≤ 0 -/ exacts [le_rfl, (val_pos a).le]

theorem lv_pos {a : ℕ} (h : 0 < a) : lv a = v_val a := if_neg h.ne'

theorem lv_dn (a : ℕ) {b : ℕ} {y : ℝ} (h : 1 ≤ y * v_ex b) (p : 0 ≤ y := by norm_num) : lv (a - b) ≤ y * lv a := by
  rw [lv]; split_ifs with c
  --> c : a - b = 0  ⊢ 0 ≤ y * lv a
  · exact mul_nonneg p (lv_nonneg a)
  --> c : ¬a - b = 0  ⊢ v_val (a - b) ≤ y * lv a
  obtain ⟨d, rfl⟩ := Nat.exists_eq_add_of_le' (show b ≤ a by omega)
  --> d : ℕ;  c : ¬d + b - b = 0  ⊢ v_val (d + b - b) ≤ y * lv (d + b)
  rw [lv_pos (by omega), Nat.add_sub_cancel, val_add]
  --> ⊢ v_val d ≤ y * (v_val d * v_ex b)
  linarith [mul_le_mul_of_nonneg_left h (val_pos d).le]

theorem Cr.zero {a : ℕ} (h : lv a ≤ 0.6 * g 0) : Cr g 0 (lv a) := by
  have p := lv_nonneg a
  --> p : 0 ≤ lv a
  have e : |g 0| = g 0 := abs_of_nonneg (by linarith)
  exact ⟨p, by simp [Phi]; linarith, 0, le_rfl, by linarith, by linarith⟩

theorem Cr.mul {g' : ℕ → ℝ} {a c c' : ℝ} (h : Cr g j c) (p : 0 ≤ a) (p' : 0 ≤ c') (l : c' ≤ a * c) (e : ∀ i, g' i = a * g i) : Cr g' j c' := by
  obtain ⟨-, h, i, hi, h1, h2⟩ := h
  --> h : 5 / 4 * c ≤ Phi g j;  i : ℕ;  hi : i ≤ j;  h1 : c ≤ 3 / 5 * |g i|;  h2 : -(3 / 5 * |g i|) ≤ g j
  have : Phi g' j = a * Phi g j := by
    simp only [Phi, mul_sum, e, abs_mul, abs_of_nonneg p]; /-> ⊢ ∑ x ∈ range (j + 1), (9 / 10) ^ (j - x) * (a * g x - a * |g x| / 4) = ∑ i ∈ range (j + 1), a * ((9 / 10) ^ (j - i) * (g i - |g i| / 4)) -/ exact sum_congr rfl fun _ _ => by ring
  simp only [Cr, this, e, abs_mul, abs_of_nonneg p]
  --> ⊢ 0 ≤ c' ∧ 5 / 4 * c' ≤ a * Phi g j ∧ ∃ i ≤ j, c' ≤ 3 / 5 * (a * |g i|) ∧ -(3 / 5 * (a * |g i|)) ≤ a * g j
  refine ⟨p', ?_, i, hi, ?_, ?_⟩ <;> linarith [mul_le_mul_of_nonneg_left h p, mul_le_mul_of_nonneg_left h1 p, mul_le_mul_of_nonneg_left h2 p]

structure Gr (g : ℕ → ℝ) (k : ℕ) : Prop where
  record : ∀ j < k, |g (j + 1)| ≤ (99 / 100) ^ (k - (j + 1)) * g k
  cr : ∀ j ≤ k, ∃ c, Cr g j c

theorem Gr.grows (h : Gr g k) (h0 : g 0 = 1) (h1 : 1.1 ≤ (99 / 100) ^ k * g k) : Grows g k where
  final := by
    --> ⊢ 11 / 10 * g 0 ≤ g k
    have := mul_le_of_le_one_left (pos_of_mul_pos_right (lt_of_lt_of_le (by norm_num) h1) (by positivity)).le
      (pow_le_one₀ (by norm_num) (by norm_num) : (99 / 100 : ℝ) ^ k ≤ 1)
    --> this : (99 / 100) ^ k * g k ≤ g k
    linarith
  record
    | 0, _ => by rw [h0, abs_one, Nat.sub_zero]; /-> ⊢ 1 ≤ (99 / 100) ^ k * g k -/ linarith
    | j + 1, hj => h.record j hj
  back j hj := by obtain ⟨c, -, -, i, a, -, b⟩ := h.cr j hj; /-> c : ℝ;  i : ℕ;  a : i ≤ j;  b : -(3 / 5 * |g i|) ≤ g j  ⊢ ∃ i ≤ j, -(3 / 5 * |g i|) ≤ g j -/ exact ⟨i, a, b⟩
  phi j hj := by obtain ⟨c, a, b, -⟩ := h.cr j hj; /-> c : ℝ;  a : 0 ≤ c;  b : 5 / 4 * c ≤ Phi g j  ⊢ 0 ≤ ∑ i ∈ range (j + 1), (9 / 10) ^ (j - i) * (g i - |g i| / 4) -/ exact le_trans (by linarith) b

theorem Gr.shift (h : Gr g (k + 1)) (h0 : g 0 = 0) (h1 : 11 / 10 * g 1 ≤ g (k + 1)) : Grows (fun j => g (j + 1)) k where
  final := h1
  record j hj := by simpa using h.record j (by omega)
  back j hj := by
    --> ⊢ ∃ i ≤ j, -(3 / 5 * |g (i + 1)|) ≤ g (j + 1)
    obtain ⟨c, -, -, _ | i, a, -, b⟩ := h.cr (j + 1) (by omega)
    --> c : ℝ;  a : 0 ≤ j + 1;  b : -(3 / 5 * |g 0|) ≤ g (j + 1)
    · exact ⟨0, by omega, le_trans (by simp [h0]) b⟩
    --> c : ℝ;  i : ℕ;  a : i + 1 ≤ j + 1;  b : -(3 / 5 * |g (i + 1)|) ≤ g (j + 1)
    · exact ⟨i, by omega, b⟩
  phi j hj := by
    --> ⊢ 0 ≤ ∑ i ∈ range (j + 1), (9 / 10) ^ (j - i) * (g (i + 1) - |g (i + 1)| / 4)
    obtain ⟨c, a, b, -⟩ := h.cr (j + 1) (by omega)
    --> c : ℝ;  a : 0 ≤ c;  b : 5 / 4 * c ≤ Phi g (j + 1)
    rw [Phi, sum_range_succ'] at b
    --> b : 5 / 4 * c ≤ ∑ k ∈ range (j + 1), (9 / 10) ^ (j + 1 - (k + 1)) * (g (k + 1) - |g (k + 1)| / 4) + (9 / 10) ^ (j + 1 - 0) * (g 0 - |g 0| / 4)
    simpa [h0] using le_trans (by linarith : 0 ≤ 5 / 4 * c) b

def tn (x : ℕ → ℝ) (j : ℕ) : ℝ := x (j + 1) - Cut.cut (x (j + 1)) (x j)

def Ori (x o : ℕ → ℝ) : Prop := o 0 = 1 ∧ ∀ j, o (j + 1 + 1) = o (j + 1) * -sgn (decide (0 < tn x j))

def Zn (z : ℕ) (t : ℝ) : Prop := z = 1 ∧ 2 * r0 < t ∨ z = 0 ∧ t < -(2 * r0)

variable [OK]

theorem zone_spec {X D : ℕ → ℕ} (hx : Tube k (fun j => v_pos (X j)) x D) (h : j < k) (hE : max (D (j + 1)) (D j) ≤ 33554432)
    (h2 : v_zone (X (j + 1)) (X j) (v_fix (max (D (j + 1)) (D j))) ≠ 2) :
    Zn (v_zone (X (j + 1)) (X j) (v_fix (max (D (j + 1)) (D j)))) (tn x j) := by
  have f := fix_spec hE
  --> f : v_val (max (D (j + 1)) (D j)) + 1 / 2 ^ 60 ≤ ↑(v_fix (max (D (j + 1)) (D j))) / 2 ^ 60
  generalize v_fix _ = E at *
  --> E : ℕ;  h2 : v_zone (X (j + 1)) (X j) E ≠ 2
  --> f : v_val (max (D (j + 1)) (D j)) + 1 / 2 ^ 60 ≤ ↑E / 2 ^ 60
  --> ⊢ Zn (v_zone (X (j + 1)) (X j) E) (tn x j)
  have := v_zone_spec (E := E) (X := X (j + 1)) (Y := X j) (x := x (j + 1)) (y := x j) OK.cut
  --> this : |x (j + 1) - (↑(X (j + 1)) / 2 ^ 60 - 2)| ≤ ↑E / 2 ^ 60 → |x j - (↑(X j) / 2 ^ 60 - 2)| ≤ ↑E / 2 ^ 60 → (v_zone (X (j + 1)) (X j) E = 1 → 2 * r0 < x (j + 1) - Cut.cut (x (j + 1)) (x j)) ∧ (v_zone (X (j + 1)) (X j) E = 0 → x (j + 1) - Cut.cut (x (j + 1)) (x j) < -(2 * r0))
  simp only [← pos_eq] at this
  --> this : |x (j + 1) - v_pos (X (j + 1))| ≤ ↑E / 2 ^ 60 → |x j - v_pos (X j)| ≤ ↑E / 2 ^ 60 → …
  replace := this ((hx (j + 1) h).trans (by linarith [val_mono (le_max_left (D (j + 1)) (D j))]))
    ((hx j h.le).trans (by linarith [val_mono (le_max_right (D (j + 1)) (D j))]))
  --> this : (v_zone (X (j + 1)) (X j) E = 1 → 2 * r0 < x (j + 1) - Cut.cut (x (j + 1)) (x j)) ∧ (v_zone (X (j + 1)) (X j) E = 0 → x (j + 1) - Cut.cut (x (j + 1)) (x j) < -(2 * r0))
  exact Or.imp (fun e => ⟨e, this.1 e⟩) (fun e => ⟨e, this.2 e⟩) (by have := v_zone_le (X (j + 1)) (X j) E; /-> this : v_zone (X (j + 1)) (X j) E ≤ 2  ⊢ v_zone (X (j + 1)) (X j) E = 1 ∨ v_zone (X (j + 1)) (X j) E = 0 -/ omega)

theorem credit_par {c d low Z z : ℕ} (h : 1 < v_credit c d low Z z) : z ≠ 2 ∧ v_credit c d low Z z % 2 = (c + z) % 2 ∧
    v_credit c d low Z z / 2 = if low = 0 then v_sub (c / 2 - d - 9962) Z else max (c / 2 - d - 9962) (low - 48298) := by
  unfold v_credit at *
  --> h : 1 < if z = 2 then 0 else (2 * if low = 0 then v_sub (c / 2 - d - 9962) Z else max (c / 2 - d - 9962) (low - 48298)) + (c + z) % 2
  --> ⊢ z ≠ 2 ∧ (if z = 2 then 0 else (2 * …) + (c + z) % 2) % 2 = (c + z) % 2 ∧ (if z = 2 then 0 else (2 * if low = 0 then v_sub (c / 2 - d - 9962) Z else max (c / 2 - d - 9962) (low - 48298)) + (c + z) % 2) / 2 = if low = 0 then v_sub (c / 2 - d - 9962) Z else max (c / 2 - d - 9962) (low - 48298)
  generalize ite (low = 0) (v_sub _ _) _ = m at *
  --> m : ℕ;  h : 1 < if z = 2 then 0 else 2 * m + (c + z) % 2
  --> ⊢ z ≠ 2 ∧ (if z = 2 then 0 else 2 * m + (c + z) % 2) % 2 = (c + z) % 2 ∧ (if z = 2 then 0 else 2 * m + (c + z) % 2) / 2 = m
  split_ifs at * <;> omega

theorem Cr.step {c d low Z z : ℕ} (hc : Cr g j (lv (c / 2 - d))) (h : 1 < v_credit c d low Z z) (hl : 0 < low → v_val low ≤ g (j + 1))
    (hZ : Bd (g (j + 1)) Z) : Cr g (j + 1) (lv (v_credit c d low Z z / 2)) := by
  obtain ⟨c0, c1, i, hi, c2, -⟩ := hc
  --> c0 : 0 ≤ lv (c / 2 - d);  c1 : 5 / 4 * lv (c / 2 - d) ≤ Phi g j;  i : ℕ;  hi : i ≤ j
  --> c2 : lv (c / 2 - d) ≤ 3 / 5 * |g i|
  have p : 0 < v_credit c d low Z z / 2 := by omega
  have h9 := lv_dn (c / 2 - d) (b := 9962) (y := 0.9) (by simp only [OK.hyp.1])
  --> h9 : lv (c / 2 - d - 9962) ≤ 0.9 * lv (c / 2 - d)
  refine ⟨lv_nonneg _, ?_⟩
  --> ⊢ 5 / 4 * lv (v_credit c d low Z z / 2) ≤ Phi g (j + 1) ∧ ∃ i ≤ j + 1, lv (v_credit c d low Z z / 2) ≤ 3 / 5 * |g i| ∧ -(3 / 5 * |g i|) ≤ g (j + 1)
  rw [Phi_succ]
  --> ⊢ … ≤ 9 / 10 * Phi g j + (g (j + 1) - |g (j + 1)| / 4) ∧ …
  rw [(credit_par h).2.2] at p ⊢
  --> p : 0 < if low = 0 then v_sub (c / 2 - d - 9962) Z else max (c / 2 - d - 9962) (low - 48298)
  --> ⊢ 5 / 4 * lv (if low = 0 then v_sub (c / 2 - d - 9962) Z else max (c / 2 - d - 9962) (low - 48298)) ≤ … ∧ ∃ i ≤ j + 1, lv (if low = 0 then v_sub (c / 2 - d - 9962) Z else max (c / 2 - d - 9962) (low - 48298)) ≤ 3 / 5 * |g i| ∧ -(3 / 5 * |g i|) ≤ g (j + 1)
  have h6 := lv_dn low (b := 48298) (y := 0.6) (by simp only [OK.hyp.1])
  --> h6 : lv (low - 48298) ≤ 0.6 * lv low
  generalize (48298 : ℕ) = a, (9962 : ℕ) = b at *
  --> a b : ℕ;  p : 0 < if low = 0 then v_sub (c / 2 - d - b) Z else max (c / 2 - d - b) (low - a)
  --> h9 : lv (c / 2 - d - b) ≤ 0.9 * lv (c / 2 - d);  h6 : lv (low - a) ≤ 0.6 * lv low
  --> ⊢ 5 / 4 * lv (if low = 0 then v_sub (c / 2 - d - b) Z else max (c / 2 - d - b) (low - a)) ≤ … ∧ ∃ i ≤ j + 1, lv (if low = 0 then v_sub (c / 2 - d - b) Z else max (c / 2 - d - b) (low - a)) ≤ 3 / 5 * |g i| ∧ -(3 / 5 * |g i|) ≤ g (j + 1)
  generalize c / 2 - d - b = d at *
  --> h : 1 < v_credit c d✝ low Z z;  c0 : 0 ≤ lv (c / 2 - d✝);  c1 : 5 / 4 * lv (c / 2 - d✝) ≤ Phi g j
  --> c2 : lv (c / 2 - d✝) ≤ 3 / 5 * |g i|;  p : 0 < if low = 0 then v_sub d Z else max d (low - a)
  --> h9 : lv d ≤ 0.9 * lv (c / 2 - d✝)
  --> ⊢ 5 / 4 * lv (if low = 0 then v_sub d Z else max d (low - a)) ≤ … ∧ ∃ i ≤ j + 1, lv (if low = 0 then v_sub d Z else max d (low - a)) ≤ 3 / 5 * |g i| ∧ -(3 / 5 * |g i|) ≤ g (j + 1)
  split_ifs at p ⊢ with e
  --> e : low = 0;  p : 0 < v_sub d Z
  --> ⊢ 5 / 4 * lv (v_sub d Z) ≤ … ∧ ∃ i ≤ j + 1, lv (v_sub d Z) ≤ 3 / 5 * |g i| ∧ -(3 / 5 * |g i|) ≤ g (j + 1)
  · obtain ⟨q, s⟩ := val_v_sub p
    --> q : 0 < d;  s : v_val (v_sub d Z) + v_val Z ≤ v_val d
    rw [lv_pos p]; rw [lv_pos q] at h9
    --> h9 : v_val d ≤ 0.9 * lv (c / 2 - d✝)
    --> ⊢ 5 / 4 * v_val (v_sub d Z) ≤ … ∧ ∃ i ≤ j + 1, v_val (v_sub d Z) ≤ 3 / 5 * |g i| ∧ -(3 / 5 * |g i|) ≤ g (j + 1)
    have := hZ.le; have := hZ.lo; have := val_pos Z; have := val_pos (v_sub d Z)
    --> this✝² : |g (j + 1)| ≤ v_val Z;  this✝¹ : -v_val Z ≤ g (j + 1);  this✝ : 0 < v_val Z
    --> this : 0 < v_val (v_sub d Z)
    exact ⟨by linarith, i, by omega, by linarith, by linarith⟩
  --> e : ¬low = 0;  p : 0 < max d (low - a)
  --> ⊢ 5 / 4 * lv (max d (low - a)) ≤ … ∧ ∃ i ≤ j + 1, lv (max d (low - a)) ≤ 3 / 5 * |g i| ∧ -(3 / 5 * |g i|) ≤ g (j + 1)
  rw [lv_pos (a := low) (by omega)] at h6
  --> h6 : lv (low - a) ≤ 0.6 * v_val low
  have := hl (by omega); have := val_pos low
  --> this✝ : v_val low ≤ g (j + 1);  this : 0 < v_val low
  have : |g (j + 1)| = g (j + 1) := abs_of_pos (by linarith)
  rcases max_choice d (low - a) with e | e <;> rw [e]
  --> e : max d (low - a) = d
  --> ⊢ 5 / 4 * lv d ≤ … ∧ ∃ i ≤ j + 1, lv d ≤ 3 / 5 * |g i| ∧ -(3 / 5 * |g i|) ≤ g (j + 1)
  · exact ⟨by linarith, i, by omega, by linarith, by linarith⟩
  --> e : max d (low - a) = low - a
  --> ⊢ 5 / 4 * lv (low - a) ≤ … ∧ ∃ i ≤ j + 1, lv (low - a) ≤ 3 / 5 * |g i| ∧ -(3 / 5 * |g i|) ≤ g (j + 1)
  · exact ⟨by linarith, _, le_rfl, by linarith, by linarith⟩

theorem val_geom {a b n c : ℕ} {y : ℝ} (h : a + n * c ≤ b) (hy : 1 ≤ y * v_ex c) : v_val a ≤ y ^ n * v_val b := by
  have h1 := mul_le_mul_of_nonneg_left (val_mono h) (pow_pos (pos_of_mul_pos_left (one_pos.trans_le hy) (ex_pos c).le) n).le
  --> h1 : y ^ n * v_val (a + n * c) ≤ y ^ n * v_val b
  have h2 := mul_le_mul_of_nonneg_left (one_le_pow₀ hy (n := n)) (val_pos a).le
  --> h2 : v_val a * 1 ≤ v_val a * (y * v_ex c) ^ n
  rw [val_add, ex_mul] at h1
  --> h1 : y ^ n * (v_val a * v_ex c ^ n) ≤ y ^ n * v_val b
  rw [mul_pow] at h2
  --> h2 : v_val a * 1 ≤ v_val a * (y ^ n * v_ex c ^ n)
  linarith

theorem c99 : 1 ≤ 99 / 100 * v_ex 951 := by linarith [show 1 ≤ 0.99 * v_ex 951 by simp only [OK.hyp.1]]

theorem grows_core {n la0 : ℕ} {la K u U E zone : ℕ → ℕ} {low Z : ℕ → ℕ → ℕ} {s l : ℝ}
    (hK : ∀ j, K (j + 1) = v_credit (K j) (la j - la (j + 1)) (low (j + 1) (K j)) (Z (j + 1) (la (j + 1))) (zone (j + 1)))
    (hlow : ∀ j c, low (j + 1) c = v_sub (v_fl (u (j + 1)) (c % 2) la0) (E j))
    (hZ : ∀ j la, Z (j + 1) la = v_add (v_mm la (U (j + 1))) (E j)) (hU : ∀ j, Bd (fv (u j)) (U j))
    (hz : ∀ j < n, Zn (zone (j + 1)) (tn x j)) (h1 : ∀ j < n + 1, 1 < K (j + 1))
    (h2 : ∀ j < n, Z (j + 1) la0 + (n + 1 - (j + 1)) * 951 ≤ low (n + 1) (K n)) (h3 : 0 < low (n + 1) (K n))
    (ho : Ori x o) (o1 : o 1 = s * pm (K 0 % 2)) (k0 : lv (K 0 / 2) ≤ 0.6 * z 0) (hs : |s| = 1) (l0 : v_val la0 ≤ s * l) (l1 : Bd l (la 0))
    (an : Antitone la) (le : ∀ j, la0 ≤ la j)
    (hE : ∀ j < n + 1, ∀ a, |a| ≤ 1 → (∀ i ≤ j, Bd (a * l) (la i)) → Bd (a * z (j + 1) - a * l * fv (u (j + 1))) (E j)) :
    Gr (fun j => o j * z j) (n + 1) ∧ v_val (low (n + 1) (K n)) ≤ o (n + 1) * z (n + 1) ∧ |o (n + 1)| = 1 := by
  have ho' (j : ℕ) (h : j < n + 1) : o (j + 1) = s * pm (K j % 2) := by
    induction j with
    --> h : 0 < n + 1  ⊢ o (0 + 1) = s * pm (K 0 % 2)
    | zero => exact o1
    | succ j ih =>
      --> ih : j < n + 1 → o (j + 1) = s * pm (K j % 2);  h : j + 1 < n + 1
      --> ⊢ o (j + 1 + 1) = s * pm (K (j + 1) % 2)
      have r : 0 < r0 := by norm_num [r0]
      rw [ho.2, ih (by omega), hK, (credit_par (hK j ▸ h1 j (by omega))).2.1, mul_assoc]
      --> ⊢ s * (pm (K j % 2) * -sgn (decide (0 < tn x j))) = s * pm ((K j + zone (j + 1)) % 2)
      congr 1
      --> ⊢ pm (K j % 2) * -sgn (decide (0 < tn x j)) = pm ((K j + zone (j + 1)) % 2)
      rcases hz j (by omega) with ⟨e, t⟩ | ⟨e, t⟩ <;> simp only [e, sgn, pm, decide_eq_true_eq] <;> split_ifs <;> first | omega | linarith
  have ab (j : ℕ) (h : j < n + 1) : |o (j + 1)| = 1 := by rw [ho' j h, abs_mul, hs, abs_pm, one_mul]
  have L := (val_pos _).trans_le l0
  --> L : 0 < s * l
  obtain ⟨γ, e⟩ : ∃ γ : ℕ → ℝ, ∀ A, γ A = min (s * l) (v_val A) / (s * l) := ⟨_, fun _ => rfl⟩
  have g0 (A : ℕ) : 0 < γ A := e A ▸ div_pos (lt_min L (val_pos _)) L
  have g1 (A : ℕ) : γ A ≤ 1 := e A ▸ (div_le_one L).2 (min_le_left _ _)
  have key (j : ℕ) (h : j < n + 1) (A : ℕ) (a0 : la0 ≤ A) (a1 : A ≤ la j) : Bd (γ A * (o (j + 1) * z (j + 1))) (Z (j + 1) A) ∧
      (0 < low (j + 1) (K j) → v_val (low (j + 1) (K j)) ≤ γ A * (o (j + 1) * z (j + 1))) := by
    have f := (eq_div_iff L.ne').1 (e A)
    --> f : γ A * (s * l) = min (s * l) (v_val A)
    have b : Bd (γ A * l) A := .of_mul (Bd.eq ⟨(abs_of_pos (mul_pos (g0 A) L)).trans_le (f ▸ min_le_right _ _)⟩) hs.ge
    have c := hE j h _ ((abs_of_pos (g0 A)).trans_le (g1 A)) fun i h => b.mono (a1.trans (an h))
    --> c : Bd (γ A * z (j + 1) - γ A * l * fv (u (j + 1))) (E j)
    rw [hlow, hZ]
    --> ⊢ Bd (γ A * (o (j + 1) * z (j + 1))) (v_add (v_mm A (U (j + 1))) (E j)) ∧ (0 < v_sub (v_fl (u (j + 1)) (K j % 2) la0) (E j) → v_val (v_sub (v_fl (u (j + 1)) (K j % 2) la0) (E j)) ≤ γ A * (o (j + 1) * z (j + 1)))
    refine ⟨⟨?_⟩, fun p => ?_⟩
    --> ⊢ |γ A * (o (j + 1) * z (j + 1))| ≤ v_val (v_add (v_mm A (U (j + 1))) (E j))
    · rw [mul_left_comm, abs_mul, ab j h, one_mul]; /-> ⊢ |γ A * z (j + 1)| ≤ v_val (v_add (v_mm A (U (j + 1))) (E j)) -/ exact ((b.mul (hU _)).add c).eq.le
    --> p : 0 < v_sub (v_fl (u (j + 1)) (K j % 2) la0) (E j)
    --> ⊢ v_val (v_sub (v_fl (u (j + 1)) (K j % 2) la0) (E j)) ≤ γ A * (o (j + 1) * z (j + 1))
    obtain ⟨q, a⟩ := val_v_sub p
    --> q : 0 < v_fl (u (j + 1)) (K j % 2) la0
    --> a : v_val (v_sub (v_fl (u (j + 1)) (K j % 2) la0) (E j)) + v_val (E j) ≤ v_val (v_fl (u (j + 1)) (K j % 2) la0)
    have b := (abs_le.1 (abs_mul_le (ab j h).le c.le)).1
    --> b : -(1 * v_val (E j)) ≤ o (j + 1) * (γ A * z (j + 1) - γ A * l * fv (u (j + 1)))
    have d := (fl_spec q).1
    --> d : v_val (v_fl (u (j + 1)) (K j % 2) la0) ≤ pm (K j % 2) * fv (u (j + 1)) * v_val la0
    rw [ho' j h] at b ⊢
    --> b : -(1 * v_val (E j)) ≤ s * pm (K j % 2) * (γ A * z (j + 1) - γ A * l * fv (u (j + 1)))
    --> ⊢ v_val (v_sub (v_fl (u (j + 1)) (K j % 2) la0) (E j)) ≤ γ A * (s * pm (K j % 2) * z (j + 1))
    linarith only [a, b, d, mul_le_mul_of_nonneg_left (f ▸ le_min l0 (val_mono a0)) (pos_of_mul_pos_left ((val_pos _).trans_le d) (val_pos _).le).le]
  have top := (key n n.lt_add_one _ le_rfl (le _)).2 h3
  --> top : v_val (low (n + 1) (K n)) ≤ γ la0 * (o (n + 1) * z (n + 1))
  have pos := pos_of_mul_pos_right ((val_pos _).trans_le top) (g0 _).le
  --> pos : 0 < o (n + 1) * z (n + 1)
  refine ⟨⟨fun j h => ?_, fun j h => ⟨_, Cr.mul (g := fun i => γ (la j) * (o i * z i)) (c := lv (K j / 2)) ?_ (inv_pos.2 (g0 _)).le le_rfl
    (mul_nonneg (inv_pos.2 (g0 _)).le (lv_nonneg _)) fun i => (inv_mul_cancel_left₀ (g0 _).ne' _).symm⟩⟩,
    top.trans (mul_le_of_le_one_left pos.le (g1 _)), ab n n.lt_add_one⟩
  --> j : ℕ;  h : j < n + 1
  --> ⊢ |o (j + 1) * z (j + 1)| ≤ (99 / 100) ^ (n + 1 - (j + 1)) * (o (n + 1) * z (n + 1))
  · rcases Nat.lt_succ_iff_lt_or_eq.1 h with c | rfl
    --> c : j < n
    · have a := (key j h _ le_rfl (le _)).1.le.trans ((val_geom (h2 j c) c99).trans (mul_le_mul_of_nonneg_left top (by positivity)))
      --> a : |γ la0 * (o (j + 1) * z (j + 1))| ≤ (99 / 100) ^ (n + 1 - (j + 1)) * (γ la0 * (o (n + 1) * z (n + 1)))
      rwa [abs_mul, abs_of_pos (g0 _), mul_left_comm _ (γ _), mul_le_mul_iff_right₀ (g0 _)] at a
    --> hz : ∀ j_1 < j, Zn (zone (j_1 + 1)) (tn x j_1);  h1 : ∀ j_1 < j + 1, 1 < K (j_1 + 1)
    --> h2 : ∀ j_1 < j, Z (j_1 + 1) la0 + (j + 1 - (j_1 + 1)) * 951 ≤ low (j + 1) (K j)
    --> h3 : 0 < low (j + 1) (K j)
    --> hE : ∀ j_1 < j + 1, ∀ (a : ℝ), |a| ≤ 1 → (∀ i ≤ j_1, Bd (a * l) (la i)) → Bd (a * z (j_1 + 1) - a * l * fv (u (j_1 + 1))) (E j_1)
    --> ho' : ∀ j_1 < j + 1, o (j_1 + 1) = s * pm (K j_1 % 2);  ab : ∀ j_1 < j + 1, |o (j_1 + 1)| = 1
    --> key : ∀ j_1 < j + 1, ∀ (A : ℕ), la0 ≤ A → A ≤ la j_1 → Bd (γ A * (o (j_1 + 1) * z (j_1 + 1))) (Z (j_1 + 1) A) ∧ (0 < low (j_1 + 1) (K j_1) → v_val (low (j_1 + 1) (K j_1)) ≤ γ A * (o (j_1 + 1) * z (j_1 + 1)))
    --> top : v_val (low (j + 1) (K j)) ≤ γ la0 * (o (j + 1) * z (j + 1));  pos : 0 < o (j + 1) * z (j + 1)
    --> h : j < j + 1  ⊢ |o (j + 1) * z (j + 1)| ≤ (99 / 100) ^ (j + 1 - (j + 1)) * (o (j + 1) * z (j + 1))
    · simp only [Nat.sub_self, pow_zero, one_mul]; /-> ⊢ |o (j + 1) * z (j + 1)| ≤ o (j + 1) * z (j + 1) -/ exact (abs_of_pos pos).le
  --> j : ℕ;  h : j ≤ n + 1  ⊢ Cr (fun i => γ (la j) * (o i * z i)) j (lv (K j / 2))
  induction j with
  | zero =>
    --> h : 0 ≤ n + 1  ⊢ Cr (fun i => γ (la 0) * (o i * z i)) 0 (lv (K 0 / 2))
    refine .zero ?_
    --> ⊢ lv (K 0 / 2) ≤ 0.6 * (γ (la 0) * (o 0 * z 0))
    rwa [e, min_eq_left (by linarith only [abs_le.1 (abs_mul_le hs.le l1.le)]), div_self L.ne', ho.1, one_mul, one_mul]
  | succ j ih =>
    --> ih : j ≤ n + 1 → Cr (fun i => γ (la j) * (o i * z i)) j (lv (K j / 2));  h : j + 1 ≤ n + 1
    --> ⊢ Cr (fun i => γ (la (j + 1)) * (o i * z i)) (j + 1) (lv (K (j + 1) / 2))
    obtain ⟨a, b⟩ := key j h _ (le _) (an j.le_succ)
    --> a : Bd (γ (la j.succ) * (o (j + 1) * z (j + 1))) (Z (j + 1) (la j.succ))
    --> b : 0 < low (j + 1) (K j) → v_val (low (j + 1) (K j)) ≤ γ (la j.succ) * (o (j + 1) * z (j + 1))
    have p := (div_pos (g0 (la (j + 1))) (g0 (la j))).le
    --> p : 0 ≤ γ (la (j + 1)) / γ (la j)
    rw [hK]
    --> ⊢ Cr … (j + 1) (lv (v_credit (K j) (la j - la (j + 1)) (low (j + 1) (K j)) (Z (j + 1) (la (j + 1))) (zone (j + 1)) / 2))
    refine ((ih (by omega)).mul p (lv_nonneg _) (lv_dn _ ?_ p) fun i => by field_simp [(g0 _).ne']).step (hK j ▸ h1 j h) b a
    --> ⊢ 1 ≤ γ (la (j + 1)) / γ (la j) * v_ex (la j - la (j + 1))
    rw [div_mul_eq_mul_div, one_le_div (g0 _), e, e, div_mul_eq_mul_div, min_mul_of_nonneg _ _ (ex_pos _).le, ← val_add, Nat.add_sub_cancel' (an j.le_succ)]
    --> ⊢ min (s * l) (v_val (la j)) / (s * l) ≤ min (s * l * v_ex (la j - la (j + 1))) (v_val (la j)) / (s * l)
    gcongr min ?_ _ / _
    --> ⊢ s * l ≤ s * l * v_ex (la j - la (j + 1))
    exact le_mul_of_one_le_right L.le (ex_eq _ ▸ Real.one_le_exp (mul_nonneg (Nat.cast_nonneg _) unit_pos.le))

theorem exists_adjoint (c : ℕ → ℝ) (k : ℕ) : ∃ η : ℕ → ℝ, η 0 = 0 ∧ η 1 = 1 ∧ ∀ j, LN (fun j => c (k - j)) η j = 0 :=
  ⟨fun n => (Nat.rec (0, 1) (fun j p => (p.2, 2 / 5 * p.1 - 12 / 5 * c (k - (j + 1)) * p.2)) n : ℝ × ℝ).1, rfl, rfl, fun j => by simp [LN]⟩

theorem LN_close {c : ℕ → ℝ} (h : |c (j + 1) - x (j + 1)| ≤ rho / 2) (e : LN c z j = 0) : |LN x z j| ≤ 6 / 5 * rho * |z (j + 1)| := by
  have := abs_le.1 (abs_mul_le h (le_refl |z (j + 1)|))
  --> this : -(rho / 2 * |z (j + 1)|) ≤ (c (j + 1) - x (j + 1)) * z (j + 1) ∧ (c (j + 1) - x (j + 1)) * z (j + 1) ≤ rho / 2 * |z (j + 1)|
  unfold LN at *
  --> e : z (j + 1 + 1) + 12 / 5 * c (j + 1) * z (j + 1) - 2 / 5 * z j = 0
  --> ⊢ |z (j + 1 + 1) + 12 / 5 * x (j + 1) * z (j + 1) - 2 / 5 * z j| ≤ 6 / 5 * rho * |z (j + 1)|
  exact abs_le.2 ⟨by linarith, by linarith⟩

def Sol (k : ℕ) (x c z : ℕ → ℝ) : Prop := ∀ j, j + 1 < k → |c (j + 1) - x (j + 1)| ≤ rho / 2 ∧ LN c z j = 0

theorem Sol.apx {c : ℕ → ℝ} (h : Sol k x c z) : Apx k x z := fun j hj =>
  (LN_close (h j hj).1 (h j hj).2).trans (by unfold rho; /-> ⊢ 6 / 5 * (1 / 2 ^ 43) * |z (j + 1)| ≤ 6 / 5 * (1 / 2 ^ 43) * (|z (j + 1)| + 1 / 8) -/ linarith)

def Decay (k : ℕ) (c z : ℕ → ℝ) : Prop := ∃ v : ℕ → ℝ, v 0 = 1 ∧ v k = 0 ∧ (∀ j, j + 1 < k → LN c v j = 0) ∧
  (∀ j, 0 < j → |v j| ≤ 2 * 0.925 ^ max j 3 * (2 / 5) ^ j) ∧ ∑ j ∈ range k, ∑ i ∈ range (j + 1), |v j| * (5 / 2) ^ i * |z i| ≤ 2 ^ 30

theorem Enc.zero {u ξ y : ℕ → ℝ} {io S : ℕ} (h0 : y 0 = 0) (h1 : y 1 = 0) : Enc u ξ io y 0 S := by
  constructor <;> simp [FF, GG, h0, h1, Bd.zero]

theorem Frame.decay {n io top la : ℕ} {p u ξ c : ℕ → ℝ} {U V D ZA : ℕ → ℕ} {Z : ℕ → ℕ → ℕ} (F : Frame (n + 1) p u ξ U V io)
    (hx : Tube (n + 1) p x D) (x0 : ξ (n + 1) = 0) (x1 : ξ n = 1) (hs : Sol (n + 1) x c z) (z0 : z 0 = 0) (z1 : z 1 = 1)
    (ht : v_val top ≤ |z (n + 1)|) (hZ : ∀ j < n + 1, Bd (z (j + 1)) (Z (j + 1) la))
    (hA : ∀ j, ZA j = v_tot (v_run.A (n + 1) U V io D (n + 1 - j - 1)) (V j) (U j) 33554432) (hH : v_run.H la Z ZA n % 4294967296 ≤ top + 1966080)
    (hc : ∀ j < n + 1, Cap (v_run.A (n + 1) U V io D j) ∧ Cap (v_run.H la Z ZA j) ∧ (j = 0 ∨ ZA j + max j 3 * 7372 ≤ top + 65536)) :
    Decay (n + 1) c z := by
  obtain ⟨η, e0, e1, e⟩ := exists_adjoint c (n + 1)
  --> η : ℕ → ℝ;  e0 : η 0 = 0;  e1 : η 1 = 1;  e : ∀ (j : ℕ), LN (fun j => c (n + 1 - j)) η j = 0
  have b (j h) := F.rev.tan (la := fun _ => 33554432) (l := 1) (x := fun j => x (n + 1 - j)) (D := fun j => D (n + 1 - j)) (z := η) (T := v_run.A (n + 1) U V io D) (fun j _ => hx _ (by omega))
    (Sol.apx (c := fun j => c (n + 1 - j)) fun j h => ⟨by obtain ⟨i, a, b, -⟩ := LN_rev c c h; simpa only [b] using (hs i a).1, e j⟩)
    (fun j => by rw [v_run.A]; simp) (fun j h => (hc j h).1) (.zero (by simp [e0, x0]) (by simp [e1, x1])) j h 1 abs_one.le
    fun _ _ => Bd.one.eq
  --> b : ∀ j < n + 1, Bd (1 * η (j + 1) - 1 * 1 * ξ (n + 1 - (j + 1))) (v_err (v_run.A (n + 1) U V io D j) (V (n + 1 - (j + 1))) (U (n + 1 - (j + 1))))
  obtain ⟨w, w0, w1, hw, bw⟩ : ∃ w : ℕ → ℝ, (∀ j, n < j → w j = 0) ∧ w n = 1 ∧ (∀ j < n, LA c w j = 0) ∧ ∀ j ≤ n, Bd (w j) (ZA j) := by
    refine ⟨fun j => η (n + 1 - j), fun j h => by simp only [Nat.sub_eq_zero_of_le h, e0], by simp [e1], fun j h => ?_, fun j h => ?_⟩
    --> j : ℕ;  h : j < n  ⊢ LA c (fun j => η (n + 1 - j)) j = 0
    · obtain ⟨i, -, -, -, -, a⟩ := LN_rev c η (show j + 1 < n + 1 by omega); /-> i : ℕ;  a : LA c (fun j => η (n + 1 - j)) j = LN (fun j => c (n + 1 - j)) η i -/ rw [a, e]
    --> j : ℕ;  h : j ≤ n  ⊢ Bd ((fun j => η (n + 1 - j)) j) (ZA j)
    have := b (n + 1 - j - 1) (by omega)
    --> this : Bd (1 * η (n + 1 - j - 1 + 1) - 1 * 1 * ξ (n + 1 - (n + 1 - j - 1 + 1))) (v_err (v_run.A (n + 1) U V io D (n + 1 - j - 1)) (V (n + 1 - (n + 1 - j - 1 + 1))) (U (n + 1 - (n + 1 - j - 1 + 1))))
    rw [show n + 1 - j - 1 + 1 = n + 1 - j by omega, Nat.sub_sub_self (by omega)] at this
    --> this : Bd (1 * η (n + 1 - j) - 1 * 1 * ξ j) (v_err (v_run.A (n + 1) U V io D (n + 1 - j - 1)) (V j) (U j))
    rw [hA]
    --> ⊢ Bd ((fun j => η (n + 1 - j)) j) (v_tot (v_run.A (n + 1) U V io D (n + 1 - j - 1)) (V j) (U j) 33554432)
    exact ((Bd.one.mul (F.bv j)).add this).eq
  have cst (j : ℕ) (h : j ≤ n) : GG w z j = w 0 := by
    induction j with
    --> h : 0 ≤ n  ⊢ GG w z 0 = w 0
    | zero => simp [GG, z0, z1]
    --> ih : j ≤ n → GG w z j = w 0;  h : j + 1 ≤ n  ⊢ GG w z (j + 1) = w 0
    | succ j ih => linear_combination (norm := (unfold GG LN LA; ring)) ih (by omega) + w (j + 1) * (hs j (by omega)).2 - z (j + 1) * hw j h
  rw [show z (n + 1) = w 0 by simpa [GG, w0, w1] using cst n le_rfl] at ht
  --> ht : v_val top ≤ |w 0|
  have pos := (val_pos top).trans_le ht
  --> pos : 0 < |w 0|
  let h (j : ℕ) := (2 / 5) ^ j * ∑ i ∈ range (j + 1), (5 / 2) ^ i * |z i|
  have sm (j : ℕ) (hj : j < n + 1) : Pk (h j) (∑ i ∈ range (j + 1), |w i| * h i) (v_run.H la Z ZA j) := by
    induction j with
    --> hj : 0 < n + 1  ⊢ Pk (h 0) (∑ i ∈ range (0 + 1), |w i| * h i) (v_run.H la Z ZA 0)
    | zero => constructor <;> simp [h, z0, Bd.zero]
    | succ j ih =>
      --> ih : j < n + 1 → Pk (h j) (∑ i ∈ range (j + 1), |w i| * h i) (v_run.H la Z ZA j);  hj : j + 1 < n + 1
      --> ⊢ Pk (h (j + 1)) (∑ i ∈ range (j + 1 + 1), |w i| * h i) (v_run.H la Z ZA (j + 1))
      have a := (hc _ hj).2.1
      --> a : Cap (v_run.H la Z ZA (j + 1))
      have ih := ih (by omega)
      --> ih : Pk (h j) (∑ i ∈ range (j + 1), |w i| * h i) (v_run.H la Z ZA j)
      rw [v_run.H, if_neg j.add_one_ne_zero, Nat.add_sub_cancel, v_dbl] at a ⊢
      --> a : Cap (v_pack (v_add (v_run.H la Z ZA j / 4294967296) (Z (j + 1) la)) (v_add (v_run.H la Z ZA j % 4294967296) (v_mm (ZA (j + 1)) (v_add (v_run.H la Z ZA j / 4294967296) (Z (j + 1) la)))))
      --> ⊢ Pk (h (j + 1)) … (v_pack (v_add (v_run.H la Z ZA j / 4294967296) (Z (j + 1) la)) (v_add (v_run.H la Z ZA j % 4294967296) (v_mm (ZA (j + 1)) (v_add (v_run.H la Z ZA j / 4294967296) (Z (j + 1) la)))))
      have f := (ih.hi.add (hZ j (by omega)).abs).eq (y := h (j + 1)) (by
        --> ⊢ h (j + 1) = 2 / 5 * h j + |z (j + 1)|
        simp only [h]; rw [sum_range_succ, mul_add, ← mul_assoc, ← mul_pow]; norm_num; /-> ⊢ (2 / 5) ^ (j + 1) * ∑ x ∈ range (j + 1), (5 / 2) ^ x * |z x| = 2 / 5 * ((2 / 5) ^ j * ∑ x ∈ range (j + 1), (5 / 2) ^ x * |z x|) -/ ring)
      --> f : Bd (h (j + 1)) (v_add (v_run.H la Z ZA j / 4294967296) (Z (j + 1) la))
      exact f.pack ((ih.lo.add ((bw _ (by omega)).abs.mul f)).eq (sum_range_succ _ _)) a
  have ab (j : ℕ) : |(-(2 / 5)) ^ j * w j / w 0| = |w j| / |w 0| * (2 / 5) ^ j := by rw [abs_div, abs_mul, abs_pow]; norm_num; /-> ⊢ (2 / 5) ^ j * |w j| / |w 0| = |w j| / |w 0| * (2 / 5) ^ j -/ ring
  refine ⟨fun j => (-(2 / 5)) ^ j * w j / w 0, by simp [abs_pos.1 pos], by simp [w0], fun j hj => ?_, fun j hj => ?_, ?_⟩
  --> j : ℕ;  hj : j + 1 < n + 1  ⊢ LN c (fun j => (-(2 / 5)) ^ j * w j / w 0) j = 0
  · linear_combination (norm := (unfold LN LA; ring)) (-(2 / 5)) ^ (j + 1) / w 0 * hw j (by omega)
  --> j : ℕ;  hj : 0 < j  ⊢ |(fun j => (-(2 / 5)) ^ j * w j / w 0) j| ≤ 2 * 0.925 ^ max j 3 * (2 / 5) ^ j
  · rw [ab]; gcongr ?_ * _
    --> ⊢ |w j| / |w 0| ≤ 2 * 0.925 ^ max j 3
    rcases lt_or_ge n j with a | a
    --> a : n < j
    · rw [w0 j a, abs_zero, zero_div]; /-> ⊢ 0 ≤ 2 * 0.925 ^ max j 3 -/ positivity
    --> a : j ≤ n
    have := (bw j a).le.trans (val_geom (y := 0.925) ((hc j (by omega)).2.2.resolve_left hj.ne') (by simp only [OK.hyp.1]))
    --> this : |w j| ≤ 0.925 ^ max j 3 * v_val (top + 65536)
    rw [val_add, ex_oct 1 (by norm_num)] at this
    --> this : |w j| ≤ 0.925 ^ max j 3 * (v_val top * 2 ^ 1)
    rw [div_le_iff₀ pos]
    --> ⊢ |w j| ≤ 2 * 0.925 ^ max j 3 * |w 0|
    linarith [mul_le_mul_of_nonneg_left ht (by positivity : (0 : ℝ) ≤ 0.925 ^ max j 3)]
  --> ⊢ ∑ j ∈ range (n + 1), ∑ i ∈ range (j + 1), |(fun j => (-(2 / 5)) ^ j * w j / w 0) j| * (5 / 2) ^ i * |z i| ≤ 2 ^ 30
  have := (sm n n.lt_add_one).lo.mono hH |>.hi
  --> this : ∑ i ∈ range (n + 1), |w i| * h i ≤ v_val (top + 1966080)
  rw [val_add, ex_oct 30 (by norm_num)] at this
  --> this : ∑ i ∈ range (n + 1), |w i| * h i ≤ v_val top * 2 ^ 30
  refine le_of_eq_of_le ?_ ((div_le_iff₀ pos).2 (this.trans (by linarith)))
  --> ⊢ … = (∑ i ∈ range (n + 1), |w i| * h i) / |w 0|
  simp only [ab, h, mul_sum, sum_div]
  --> ⊢ ∑ x ∈ range (n + 1), ∑ x_1 ∈ range (x + 1), |w x| / |w 0| * (2 / 5) ^ x * (5 / 2) ^ x_1 * |z x_1| = ∑ x ∈ range (n + 1), ∑ i ∈ range (x + 1), |w x| * ((2 / 5) ^ x * ((5 / 2) ^ i * |z i|)) / |w 0|
  exact sum_congr rfl fun _ _ => sum_congr rfl fun _ _ => by ring

theorem _root_.Hen.V.Bd.init {a d u w : ℝ} {A l U s : ℕ} (ha : Bd a A) (hd : Bd d l) (hu : Bd u U) (hw : Bd w s) (io : ℕ) :
    Bd ((a * d + u * w) * v_val io) (v_init A l U s io) := ((ha.mul hd).add (hu.mul hw)).mul (.val io)

theorem lam_spec {G : ℝ} {R a e la om : ℕ} (hG : |G - v_val a * (R - (1152921504606846976 : ℕ))| ≤ v_val e) (hR : R ≠ 1152921504606846976)
    (hla : la = v_sub (v_lg (v_dist R 1152921504606846976) a) e + 33551682 - om) (h1 : 29360128 < la) (h2 : 31457280 < om) :
    v_val la * v_val (om + 1500 + 1250) ≤ -pm (if R < 1152921504606846976 then 1 else 0) * G := by
  have h3 := (lg_spec (v_dist R 1152921504606846976) a (by unfold v_dist; omega)).1
  --> h3 : v_val (v_lg (v_dist R 1152921504606846976) a) ≤ v_val a * ↑(v_dist R 1152921504606846976)
  generalize v_lg _ a = L at *
  --> L : ℕ;  hla : la = v_sub L e + 33551682 - om
  --> h3 : v_val L ≤ v_val a * ↑(v_dist R 1152921504606846976)
  have h4 := (val_v_sub (a := L) (b := e) (by omega)).2
  --> h4 : v_val (v_sub L e) + v_val e ≤ v_val L
  have h5 := val_mul_le (a := la) (b := om + 1500 + 1250) (c := v_sub L e) (d := 33554432) (by omega)
  --> h5 : v_val la * v_val (om + 1500 + 1250) ≤ v_val (v_sub L e) * v_val 33554432
  rw [val_one] at h5
  --> h5 : v_val la * v_val (om + 1500 + 1250) ≤ v_val (v_sub L e) * 1
  rw [abs_le] at hG
  --> hG : -v_val e ≤ G - v_val a * (↑R - ↑1152921504606846976) ∧ G - v_val a * (↑R - ↑1152921504606846976) ≤ v_val e
  rw [dist_real] at h3
  --> h3 : v_val L ≤ v_val a * |↑R - ↑1152921504606846976|
  split_ifs with c <;> simp only [pm, one_ne_zero, if_true, if_false]
  --> c : R < 1152921504606846976  ⊢ v_val la * v_val (om + 1500 + 1250) ≤ -1 * G
  · rw [abs_of_neg (sub_neg.2 (Nat.cast_lt.2 c))] at h3; /-> h3 : v_val L ≤ v_val a * -(↑R - ↑1152921504606846976) -/ linarith
  --> c : ¬R < 1152921504606846976  ⊢ v_val la * v_val (om + 1500 + 1250) ≤ - -1 * G
  · rw [abs_of_nonneg (sub_nonneg.2 (Nat.cast_le.2 (not_lt.1 c)))] at h3; /-> h3 : v_val L ≤ v_val a * (↑R - ↑1152921504606846976) -/ linarith

end
end Hen.V.Z
end

section -- V.Run
/-! The specification of `v_run`. -/

namespace Hen.V.Z
open Numerics

structure Start (dr : ℕ) (x : ℕ → ℝ) (X0 X1 L1 C l s : ℕ) : Prop where
  noisy : Noisy dr x
  d0 : Bd (x 0 - v_pos X0) l
  d1 : X0 ≤ 4611686018427387904 → 0 < X1 → 0 < C → Bd ((-(2 / 5)) ^ dr * (x 1 - pt X1 L1) + 12 / 5 * v_pos C * (x 0 - v_pos X0)) s

def Secant (x : ℕ → ℝ) (T : (ℕ → ℝ) → Prop) (k C r out : ℕ) : Prop := ∀ p q θ, T p → T q → Frac θ →
  Bd (-(2 / 5) * (x 1 - mix θ (p 1) (q 1)) + 12 / 5 * v_pos C * (x 0 - p 0)) r →
  ∀ j, j + 1 + 1 = k ∨ j + 1 = k → Bd (x (j + 1) - mix θ (p (j + 1)) (q (j + 1))) out

structure Ran (x : ℕ → ℝ) (T : (ℕ → ℝ) → Prop) (mode k g C r side out : ℕ) : Prop where
  size : 0 < k ∧ k ≤ 400 ∧ 0 < C
  back : mode = 0 → if side = 1 then Secant x T k C r out else ¬Back x
  slope : mode = 1 ∨ mode = 2 → ∀ y, Dec x (if mode = 1 then 1.01 else 1.6) y → Bd (y 1 + 12 / 5 * v_pos (v_cen out)) (v_rad out)
  free : 2 < mode → ∀ j, j + 1 < k → 2 * r0 < |tn x j|
  recover : mode = 3 → side ≤ 1 → ∀ o z, Ori x o → o 1 = -pm side → Apx k x z → z 0 = 1 → Bd (z 1 + 12 / 5 * v_pos C) r →
    Grows (fun j => o j * z j) k
  fold : mode = 4 → g = 0 → ∀ o c z, Ori x o → o 1 = 1 → Sol k x c z → z 0 = 0 → z 1 = 1 →
    1 ≤ alpha * |z k| ∧ Grows (fun j => o (j + 1) * z (j + 1)) (k - 1) ∧ Decay k c z

theorem guard {P : Prop} [Decidable P] {a out : ℕ} (h : (if ¬P then 0 else a) = out) (h0 : 0 < out) : P ∧ a = out := by
  split_ifs at h with c
  --> c : P;  h : a = out
  exacts [⟨c, h⟩, by omega]

theorem run_P (X0 X1 L1 dr : ℕ) : let P := v_run.P X0 X1 L1 dr
    P 0 = X0 ∧ P 1 = 0 ∧ P 2 = X1 ∧ P 3 = L1 := by
  and_intros <;> rw [v_run.P] <;> simp

theorem run_P_succ (X0 X1 L1 dr j : ℕ) : let P := v_run.P X0 X1 L1 dr
    ∀ c < 2, P (2 * (j + 1 + 1) + c) = v_next c dr (P (2 * (j + 1))) (P (2 * (j + 1) + 1)) (P (2 * j)) (P (2 * j + 1)) := by
  intro P c hc
  --> P : ℕ → ℕ;  c : ℕ;  hc : c < 2
  simp only [P]
  --> ⊢ v_run.P X0 X1 L1 dr (2 * (j + 1 + 1) + c) = v_next c dr (v_run.P X0 X1 L1 dr (2 * (j + 1))) (v_run.P X0 X1 L1 dr (2 * (j + 1) + 1)) (v_run.P X0 X1 L1 dr (2 * j)) (v_run.P X0 X1 L1 dr (2 * j + 1))
  rw [v_run.P, if_neg (by omega)]
  interval_cases c
  --> hc : 0 < 2  ⊢ (long)
  · rw [if_pos (by omega)]; /-> ⊢ v_next 0 dr (v_run.P X0 X1 L1 dr (2 * (j + 1 + 1) + 0 - 2)) (v_run.P X0 X1 L1 dr (2 * (j + 1 + 1) + 0 - 1)) (v_run.P X0 X1 L1 dr (2 * (j + 1 + 1) + 0 - 4)) (v_run.P X0 X1 L1 dr (2 * (j + 1 + 1) + 0 - 3)) = v_next 0 dr (v_run.P X0 X1 L1 dr (2 * (j + 1))) … (v_run.P X0 X1 L1 dr (2 * j)) (v_run.P X0 X1 L1 dr (2 * j + 1)) -/ rfl
  --> hc : 1 < 2  ⊢ (long)
  · rw [if_neg (by omega)]; /-> ⊢ v_next 1 dr (v_run.P X0 X1 L1 dr (2 * (j + 1 + 1) + 1 - 3)) (v_run.P X0 X1 L1 dr (2 * (j + 1 + 1) + 1 - 2)) (v_run.P X0 X1 L1 dr (2 * (j + 1 + 1) + 1 - 5)) (v_run.P X0 X1 L1 dr (2 * (j + 1 + 1) + 1 - 4)) = v_next 1 dr (v_run.P X0 X1 L1 dr (2 * (j + 1))) … (v_run.P X0 X1 L1 dr (2 * j)) (v_run.P X0 X1 L1 dr (2 * j + 1)) -/ rfl

theorem pt_near (X L : ℕ) : |pt X L - v_pos (X + L / 1073741824)| ≤ 1 / 2 ^ 60 := by
  have := div_real L 1073741824
  --> this : ↑1073741824 * ↑(L / 1073741824) ≤ ↑L ∧ ↑L + 1 ≤ ↑1073741824 * ↑(L / 1073741824) + ↑1073741824
  push_cast [pt, v_pos] at this ⊢
  --> this : 1073741824 * ↑(L / 1073741824) ≤ ↑L ∧ ↑L + 1 ≤ 1073741824 * ↑(L / 1073741824) + 1073741824
  --> ⊢ |↑X / 1152921504606846976 - 2 + ↑L / 2 ^ 90 - ((↑X + ↑(L / 1073741824)) / 1152921504606846976 - 2)| ≤ 1 / 2 ^ 60
  exact abs_le.2 ⟨by linarith, by linarith⟩

theorem run_spec [OK] {x : ℕ → ℝ} {mode k g X0 X1 L1 C l s r side out : ℕ} (st : Start (if mode < 2 then 1 else 0) x X0 X1 L1 C l s)
    (h : v_run mode k g X0 X1 L1 C l s r side = out) (h0 : 0 < out) :
    Ran x (fun p => p 0 = v_pos X0 ∧ Start 1 p X0 X1 L1 C l s) mode k g C r side out := by
  unfold v_run at h
  extract_lets dr X U V om io R seed S0 D la0 la1 la W0 Er low Z zone K0 top ZA at h
  --> dr : ℕ;  X U V : ℕ → ℕ;  om io R : ℕ;  seed : ℕ → ℕ;  S0 : ℕ;  D : ℕ → ℕ;  la0 la1 : ℕ;  la : ℕ → ℕ
  --> W0 : ℕ;  Er : ℕ → ℕ;  low Z : ℕ → ℕ → ℕ;  zone : ℕ → ℕ;  K0 top : ℕ;  ZA : ℕ → ℕ
  obtain ⟨⟨k0, k1, C0, C1, om0, Pk, hall⟩, h'⟩ := guard h h0
  --> k0 : 0 < k;  k1 : k ≤ if mode < 3 then 60 else 400;  C0 : 0 < C;  C1 : C ≤ 4611686018427387904
  --> om0 : 31457280 < om;  Pk : 0 < v_run.P X0 X1 L1 dr (2 * k)
  --> hall : ∀ j < k, 0 < v_run.P X0 X1 L1 dr (2 * j) ∧ v_dist (X j) 2305843009213693952 ≤ 1711367858400788480 ∧ U j + V j ≤ om + 35519262 ∧ v_run.S dr U V io S0 j % 4294967296 < 4294967295 ∧ (mode ≠ 0 ∨ v_run.M r U V io seed D j % 4294967296 < 4294967295)
  clear h
  obtain ⟨n, rfl⟩ := Nat.exists_eq_add_one.2 k0
  --> n : ℕ;  k0 : 0 < n + 1;  k1 : n + 1 ≤ if mode < 3 then 60 else 400
  --> Pk : 0 < v_run.P X0 X1 L1 dr (2 * (n + 1));  hall : ∀ j < n + 1, …
  --> ⊢ Ran x (fun p => p 0 = v_pos X0 ∧ Start 1 p X0 X1 L1 C l s) mode (n + 1) g C r side out
  have k2 : n + 1 ≤ 400 := k1.trans (by split_ifs <;> norm_num)
  obtain ⟨F, adj, hom⟩ := frame_spec (U := U) (V := V) (io := io) (om := om) (X := X) C1 k2 (fun _ => rfl) (fun _ => rfl) rfl
    (Nat.zero_lt_of_lt om0) le_add_tsub fun j h => ⟨(hall j h).2.1, (hall j h).2.2.1⟩
  --> F : Frame (n + 1) (fun j => v_pos (X j)) (fun j => fv (v_run.u g C X j)) (fun j => fv (v_run.xi (n + 1) X (n + 1 - j))) U V io
  --> adj : ∀ j < n + 1, Adj (v_run.xi (n + 1) X (j + 1)) (v_run.xi (n + 1) X j)
  --> hom : ∀ j < n + 1, ∃ w, GG (fun j => fv (v_run.xi (n + 1) X (n + 1 - j))) (fun j => fv (v_run.u g C X j)) j = pm (v_sg (v_run.u g C X (n + 1))) * w ∧ 1 ≤ w * v_val io ∧ w ≤ v_val (om + 1500 + 1250)
  replace adj := adj n n.lt_add_one
  --> adj : Adj (v_run.xi (n + 1) X (n + 1)) (v_run.xi (n + 1) X n)
  have P0 (j : ℕ) (h : j ≤ n + 1) : 0 < v_run.P X0 X1 L1 dr (2 * j) := h.lt_or_eq.elim (fun h => (hall j h).1) (· ▸ Pk)
  have Xle (j : ℕ) (h : j < n + 1) : X j ≤ 4611686018427387904 := by have := (hall j h).2.1; unfold v_dist at this; /-> this : max (X j) 2305843009213693952 - min (X j) 2305843009213693952 ≤ 1711367858400788480 -/ omega
  have gam := (u_spec g C1).2
  --> gam : Bd (fv (v_u1 g C) + 12 / 5 * v_pos C * fv (v_u0 g)) (v_gam g)
  have bx := Bd.xi adj C1
  --> bx : Bd (2 / 5 * fv (v_run.xi (n + 1) X n) - 12 / 5 * v_pos C * fv (v_run.xi (n + 1) X (n + 1))) (v_xi (v_raw C (v_run.xi (n + 1) X (n + 1)) (v_run.xi (n + 1) X n)) (v_run.xi (n + 1) X (n + 1)))
  have init {y : ℕ → ℝ} {e : ℕ} (d0 : Bd (y 0) l) (d1 : Bd (y 1 + 12 / 5 * v_pos C * y 0) e) (c : Cap (seed e)) :
      Enc (fun j => fv (v_run.u g C X j)) (fun j => fv (v_run.xi (n + 1) X (n + 1 - j))) io y 0 (seed e) :=
    Bd.pack ((gam.neg.init d0 (F.bu 0) d1 io).eq (by simp [-mul_eq_mul_right_iff, FF, run_u]; /-> y : ℕ → ℝ;  e : ℕ;  d0 : Bd (y 0) l;  d1 : Bd (y 1 + 12 / 5 * v_pos C * y 0) e;  c : Cap (seed e)  ⊢ (y 1 * fv (v_u0 g) - y 0 * fv (v_u1 g C)) * v_val io = ((-(12 / 5 * v_pos C * fv (v_u0 g)) + -fv (v_u1 g C)) * y 0 + fv (v_u0 g) * (y 1 + 12 / 5 * v_pos C * y 0)) * v_val io -/ ring))
      ((bx.init d0 (F.bv 0) d1 io).eq (by simp [-mul_eq_mul_right_iff, GG]; ring)) c
  have cap := (hall 0 k0).2.2.2
  --> cap : v_run.S dr U V io S0 0 % 4294967296 < 4294967295 ∧ (mode ≠ 0 ∨ v_run.M r U V io seed D 0 % 4294967296 < 4294967295)
  rw [v_run.S, v_run.M, if_pos rfl, if_pos rfl] at cap
  --> cap : S0 % 4294967296 < 4294967295 ∧ (mode ≠ 0 ∨ seed r % 4294967296 < 4294967295)
  have tb {x : ℕ → ℝ} (st : Start dr x X0 X1 L1 C l s) : _ ∧ Force _ _ _ _ x D := F.tube (dr := dr) (S0 := S0)
    (p := fun j => pt (v_run.P X0 X1 L1 dr (2 * j)) (v_run.P X0 X1 L1 dr (2 * j + 1)))
    (by simp only [dr]; split_ifs <;> norm_num) (fun j => pt_near _ _) (fun j h => by
    --> st✝ : Start (if mode < 2 then 1 else 0) x✝ X0 X1 L1 C l s;  st : Start dr x X0 X1 L1 C l s;  j : ℕ
    --> h : j + 1 < n + 1
    --> ⊢ |rs dr (x j) (x (j + 1)) (x (j + 1 + 1)) - rs dr (pt (v_run.P X0 X1 L1 dr (2 * j)) (v_run.P X0 X1 L1 dr (2 * j + 1))) (pt (v_run.P X0 X1 L1 dr (2 * (j + 1))) (v_run.P X0 X1 L1 dr (2 * (j + 1) + 1))) (pt (v_run.P X0 X1 L1 dr (2 * (j + 1 + 1))) (v_run.P X0 X1 L1 dr (2 * (j + 1 + 1) + 1)))| ≤ 26 / 2 ^ 90
    · have e := run_P_succ X0 X1 L1 dr j
      --> e : have P := v_run.P X0 X1 L1 dr; ∀ c < 2, P (2 * (j + 1 + 1) + c) = v_next c dr (P (2 * (j + 1))) (P (2 * (j + 1) + 1)) (P (2 * j)) (P (2 * j + 1))
      have e0 := e 0 two_pos
      --> e0 : v_run.P X0 X1 L1 dr (2 * (j + 1 + 1) + 0) = v_next 0 dr (v_run.P X0 X1 L1 dr (2 * (j + 1))) (v_run.P X0 X1 L1 dr (2 * (j + 1) + 1)) (v_run.P X0 X1 L1 dr (2 * j)) (v_run.P X0 X1 L1 dr (2 * j + 1))
      have a := next_spec (Xle _ h) (e0 ▸ P0 (j + 1 + 1) h)
      rw [← e0, ← e 1 one_lt_two] at a
      --> a : |rs dr (pt (v_run.P X0 X1 L1 dr (2 * j)) (v_run.P X0 X1 L1 dr (2 * j + 1))) (pt (v_run.P X0 X1 L1 dr (2 * (j + 1))) (v_run.P X0 X1 L1 dr (2 * (j + 1) + 1))) (pt (v_run.P X0 X1 L1 dr (2 * (j + 1 + 1) + 0)) (v_run.P X0 X1 L1 dr (2 * (j + 1 + 1) + 1)))| ≤ 5 / 2 ^ 90
      exact (abs_sub _ _).trans ((add_le_add (st.noisy j (by simp only [dr]; split_ifs at k1 ⊢ <;> omega)) a).trans (by norm_num)))
    (fun j h => (hall j h).2.2.2.1) (init (by simpa [dev, pt, run_P X0 X1 L1 dr] using st.d0) (by
      --> st✝ : Start (if mode < 2 then 1 else 0) x✝ X0 X1 L1 C l s;  st : Start dr x X0 X1 L1 C l s
      --> ⊢ Bd (dev dr x (fun j => pt (v_run.P X0 X1 L1 dr (2 * j)) (v_run.P X0 X1 L1 dr (2 * j + 1))) 1 + 12 / 5 * v_pos C * dev dr x (fun j => pt (v_run.P X0 X1 L1 dr (2 * j)) (v_run.P X0 X1 L1 dr (2 * j + 1))) 0) s
      simpa [dev, pt, run_P X0 X1 L1 dr] using st.d1 (by simpa [X, run_P X0 X1 L1 dr] using Xle 0 k0) (by simpa [run_P X0 X1 L1 dr] using P0 1 k0) C0) cap.1)
    fun j => if_neg j.add_one_ne_zero
  --> tb : ∀ {x : ℕ → ℝ}, Start dr x X0 X1 L1 C l s → (∀ j < n + 1, Bd (x (j + 1) - pt (v_run.P X0 X1 L1 dr (2 * (j + 1))) (v_run.P X0 X1 L1 dr (2 * (j + 1) + 1))) (D (j + 1))) ∧ Force (n + 1) dr (fun j => v_pos (X j)) (fun j => pt (v_run.P X0 X1 L1 dr (2 * j)) (v_run.P X0 X1 L1 dr (2 * j + 1))) x D
  have tube : Tube (n + 1) (fun j => v_pos (X j)) x D := by
    refine fun j h => (abs_sub_le _ _ _).trans (add_le_add (Bd.le ?_) (pt_near _ _))
    --> j : ℕ;  h : j ≤ n + 1
    --> ⊢ Bd (x j - pt (v_run.P X0 X1 L1 dr (2 * j)) (v_run.P X0 X1 L1 dr (2 * j + 1))) (D j)
    rcases j with _ | j
    --> h : 0 ≤ n + 1  ⊢ Bd (x 0 - pt (v_run.P X0 X1 L1 dr (2 * 0)) (v_run.P X0 X1 L1 dr (2 * 0 + 1))) (D 0)
    exacts [by simpa [D, pt, run_P X0 X1 L1 dr] using st.d0, (tb st).1 j h]
  by_cases m0 : mode = 0
  --> m0 : mode = 0
  · refine ⟨⟨k0, k2, C0⟩, fun _ => ite_prop_iff_and.2 ⟨fun s1 p q θ hp hq t b j hj => ?_, fun s1 b => ?_⟩, by omega, by omega, by omega, by omega⟩
    --> s1 : side = 1;  p q : ℕ → ℝ;  θ : ℝ;  hp : (fun p => p 0 = v_pos X0 ∧ Start 1 p X0 X1 L1 C l s) p
    --> hq : (fun p => p 0 = v_pos X0 ∧ Start 1 p X0 X1 L1 C l s) q;  t : Frac θ
    --> b : Bd (-(2 / 5) * (x 1 - mix θ (p 1) (q 1)) + 12 / 5 * v_pos C * (x 0 - p 0)) r;  j : ℕ
    --> hj : j + 1 + 1 = n + 1 ∨ j + 1 = n + 1  ⊢ Bd (x (j + 1) - mix θ (p (j + 1)) (q (j + 1))) out
    · have d : dr = 1 := if_pos (by omega)
      have a := F.sec (T := v_run.M r U V io seed D) t (d ▸ (tb st).2) (d ▸ (tb (d ▸ hp.2)).2) (d ▸ (tb (d ▸ hq.2)).2) (fun j => by rw [v_run.M]; /-> hj : j✝ + 1 + 1 = n + 1 ∨ j✝ + 1 = n + 1  ⊢ (if j + 1 = 0 then seed r else v_step (v_run.M r U V io seed D (j + 1 - 1)) (U (j + 1)) (V (j + 1)) (v_mm (v_sq (D (j + 1)) - (j + 1) * 86633 + 65536) io)) = v_step (v_run.M r U V io seed D j) (U (j + 1)) (V (j + 1)) (v_mm (v_sq (D (j + 1)) - (j + 1) * 86633 + 65536) io) -/ simp)
        (fun j h => (hall j h).2.2.2.2.neg_resolve_left m0) (by
          --> ⊢ Enc (fun j => fv (v_run.u g C X j)) (fun j => fv (v_run.xi (n + 1) X (n + 1 - j))) io (dev 1 x fun j => mix θ (p j) (q j)) 0 (v_run.M r U V io seed D 0)
          rw [v_run.M, if_pos rfl]
          --> ⊢ Enc (fun j => fv (v_run.u g C X j)) … io … 0 (seed r)
          exact init (st.d0.eq (by simp [dev, mix, hp.1, hq.1])) (b.eq (by simp [dev, mix, hp.1, hq.1])) (cap.2.neg_resolve_left m0)) j (by omega)
      --> a : Bd (x (j + 1) - mix θ (p (j + 1)) (q (j + 1))) (v_err (v_run.M r U V io seed D j) (U (j + 1)) (V (j + 1)) + 1 * (j + 1) * 86634)
      rw [← h', if_pos ⟨m0, s1⟩]
      --> ⊢ Bd … (max (v_err (v_run.M r U V io seed D (n + 1 - 1 - 1)) (U (n + 1 - 1)) (V (n + 1 - 1)) + (n + 1 - 1) * 86634) (v_err (v_run.M r U V io seed D (n + 1 - 1)) (U (n + 1)) (V (n + 1)) + (n + 1) * 86634))
      rw [one_mul] at a
      --> a : Bd … (… + (j + 1) * 86634)
      rcases hj with e | e <;> cases e
      --> k0 : 0 < j + 1 + 1;  k1 : j + 1 + 1 ≤ if mode < 3 then 60 else 400
      --> Pk : 0 < v_run.P X0 X1 L1 dr (2 * (j + 1 + 1))
      --> hall : ∀ j_1 < j + 1 + 1, 0 < v_run.P X0 X1 L1 dr (2 * j_1) ∧ v_dist (X j_1) 2305843009213693952 ≤ 1711367858400788480 ∧ U j_1 + V j_1 ≤ om + 35519262 ∧ v_run.S dr U V io S0 j_1 % 4294967296 < 4294967295 ∧ (mode ≠ 0 ∨ v_run.M r U V io seed D j_1 % 4294967296 < 4294967295)
      --> k2 : j + 1 + 1 ≤ 400
      --> F : Frame (j + 1 + 1) (fun j => v_pos (X j)) (fun j => fv (v_run.u g C X j)) (fun j_1 => fv (v_run.xi (j + 1 + 1) X (j + 1 + 1 - j_1))) U V io
      --> hom : ∀ j_1 < j + 1 + 1, ∃ w, GG (fun j_2 => fv (v_run.xi (j + 1 + 1) X (j + 1 + 1 - j_2))) (fun j => fv (v_run.u g C X j)) j_1 = pm (v_sg (v_run.u g C X (j + 1 + 1))) * w ∧ …
      --> adj : Adj (v_run.xi (j + 1 + 1) X (j + 1 + 1)) (v_run.xi (j + 1 + 1) X (j + 1))
      --> P0 : ∀ j_1 ≤ j + 1 + 1, 0 < v_run.P X0 X1 L1 dr (2 * j_1)
      --> Xle : ∀ j_1 < j + 1 + 1, X j_1 ≤ 4611686018427387904
      --> bx : Bd (2 / 5 * fv (v_run.xi (j + 1 + 1) X (j + 1)) - 12 / 5 * v_pos C * fv (v_run.xi (j + 1 + 1) X (j + 1 + 1))) (v_xi (v_raw C (v_run.xi (j + 1 + 1) X (j + 1 + 1)) (v_run.xi (j + 1 + 1) X (j + 1))) (v_run.xi (j + 1 + 1) X (j + 1 + 1)))
      --> init : ∀ {y : ℕ → ℝ} {e : ℕ}, Bd (y 0) l → Bd (y 1 + 12 / 5 * v_pos C * y 0) e → Cap (seed e) → Enc (fun j => fv (v_run.u g C X j)) (fun j_1 => fv (v_run.xi (j + 1 + 1) X (j + 1 + 1 - j_1))) io y 0 (seed e)
      --> tb : ∀ {x : ℕ → ℝ}, Start dr x X0 X1 L1 C l s → (∀ j_1 < j + 1 + 1, Bd (x (j_1 + 1) - pt (v_run.P X0 X1 L1 dr (2 * (j_1 + 1))) (v_run.P X0 X1 L1 dr (2 * (j_1 + 1) + 1))) (D (j_1 + 1))) ∧ Force (j + 1 + 1) dr (fun j => v_pos (X j)) … x D
      --> tube : Tube (j + 1 + 1) (fun j => v_pos (X j)) x D
      --> ⊢ Bd … (max (v_err (v_run.M r U V io seed D (j + 1 + 1 - 1 - 1)) (U (j + 1 + 1 - 1)) (V (j + 1 + 1 - 1)) + (j + 1 + 1 - 1) * 86634) (v_err (v_run.M r U V io seed D (j + 1 + 1 - 1)) (U (j + 1 + 1)) (V (j + 1 + 1)) + (j + 1 + 1) * 86634))
      exacts [a.mono (le_max_left _ _), a.mono (le_max_right _ _)]
    --> s1 : ¬side = 1;  b : Back x  ⊢ False
    rw [if_neg (s1 ·.2), if_pos m0, Nat.add_sub_cancel] at h'
    --> h' : (if 33423360 < D n ∨ 33554432 < D (n + 1) then 0 else v_away 6 (X n - v_fix (D n)) (X n + v_fix (D n)) (X (n + 1) - v_fix (D (n + 1))) (X (n + 1) + v_fix (D (n + 1)))) = out
    split_ifs at h' with c
    --> c : 33423360 < D n ∨ 33554432 < D (n + 1);  h' : 0 = out
    · omega
    --> c : ¬(33423360 < D n ∨ 33554432 < D (n + 1))
    --> h' : v_away 6 (X n - v_fix (D n)) (X n + v_fix (D n)) (X (n + 1) - v_fix (D (n + 1))) (X (n + 1) + v_fix (D (n + 1))) = out
    have w (j : ℕ) (h : j ≤ n + 1) (d : D j ≤ 33554432) := btw_of ((tube j h).trans (fix_spec d)) (b j).1
    --> w : ∀ j ≤ n + 1, D j ≤ 33554432 → Btw (X j - v_fix (D j)) (X j + v_fix (D j)) (x j)
    rw [away_spec (by simpa [m0] using st.noisy) b 6 (by split_ifs at k1 <;> omega) (w n (by omega) (by omega)) (w _ le_rfl (by omega))] at h'
    --> h' : 0 = out
    omega
  --> m0 : ¬mode = 0
  rw [if_neg (m0 ·.1), if_neg m0] at h'
  clear tb init cap hall
  by_cases m3 : mode < 3
  --> m3 : mode < 3
  · refine ⟨⟨k0, k2, C0⟩, by omega, fun _ y hy => ?_, by omega, by omega, by omega⟩
    --> x✝ : mode = 1 ∨ mode = 2;  y : ℕ → ℝ;  hy : Dec x (if mode = 1 then 1.01 else 1.6) y
    --> ⊢ Bd (y 1 + 12 / 5 * v_pos (v_cen out)) (v_rad out)
    rw [if_pos m3] at h' k1
    --> h' : v_slope (v_run.xi (n + 1) X (n + 1)) (v_run.xi (n + 1) X (n + 1 - 1)) (v_run.G (n + 1) V D (n + 1 - 1)) (if mode = 1 then 941 else 44439) = out
    --> k1 : n + 1 ≤ 60
    subst h'
    --> h0 : 0 < v_slope (v_run.xi (n + 1) X (n + 1)) (v_run.xi (n + 1) X (n + 1 - 1)) (v_run.G (n + 1) V D (n + 1 - 1)) (if mode = 1 then 941 else 44439)
    --> ⊢ Bd (y 1 + 12 / 5 * v_pos (v_cen (v_slope (v_run.xi (n + 1) X (n + 1)) (v_run.xi (n + 1) X (n + 1 - 1)) (v_run.G (n + 1) V D (n + 1 - 1)) (if mode = 1 then 941 else 44439)))) (v_rad (v_slope (v_run.xi (n + 1) X (n + 1)) (v_run.xi (n + 1) X (n + 1 - 1)) (v_run.G (n + 1) V D (n + 1 - 1)) (if mode = 1 then 941 else 44439)))
    have e : 0 ≤ (if mode = 1 then 1.01 else 1.6 : ℝ) ∧ (if mode = 1 then 1.01 else 1.6) ≤ v_ex (if mode = 1 then 941 else 44439) := by
      split_ifs <;> exact ⟨by norm_num, by simp only [OK.hyp.1]⟩
    generalize (if mode = 1 then 1.01 else 1.6 : ℝ) = a at e hy
    --> a : ℝ;  e : 0 ≤ a ∧ a ≤ v_ex (if mode = 1 then 941 else 44439);  hy : Dec x a y
    refine slope_spec adj ⟨?_⟩ (by linarith [(hy.2 1 (by norm_num)).1]) h0
    --> ⊢ |y 1 * fv (v_run.xi (n + 1) X (n + 1)) + 2 / 5 * fv (v_run.xi (n + 1) X (n + 1 - 1))| ≤ v_val (v_run.G (n + 1) V D (n + 1 - 1) + if mode = 1 then 941 else 44439)
    have a := abs_le.1 (le_sub_right_of_add_le ((F.dec tube e.1 hy k1 n n.lt_add_one).trans ((Bd.val _).up e.2 e.1).hi))
    --> e : 0 ≤ a✝ ∧ a✝ ≤ v_ex (if mode = 1 then 941 else 44439);  hy : Dec x a✝ y
    --> a : -(v_val (v_run.G (n + 1) V D n + if mode = 1 then 941 else 44439) - a✝ * (2 / 5) ^ (n + 1)) ≤ GG (fun j => fv (v_run.xi (n + 1) X (n + 1 - j))) y 0 - GG (fun j => fv (v_run.xi (n + 1) X (n + 1 - j))) y n ∧ GG (fun j => fv (v_run.xi (n + 1) X (n + 1 - j))) y 0 - GG (fun j => fv (v_run.xi (n + 1) X (n + 1 - j))) y n ≤ v_val (v_run.G (n + 1) V D n + if mode = 1 then 941 else 44439) - a✝ * (2 / 5) ^ (n + 1)
    have b := abs_le.1 (hy.2 _ k1).1
    --> b : -(a✝ * (2 / 5) ^ (n + 1)) ≤ y (n + 1) ∧ y (n + 1) ≤ a✝ * (2 / 5) ^ (n + 1)
    simp only [GG, Nat.sub_self, Nat.sub_zero, Nat.add_sub_cancel, Nat.add_sub_cancel_left, zero_add, run_xi, u_zero 0, hy.1] at a ⊢
    --> a : … ≤ y 1 * fv (v_run.xi (n + 1) X (n + 1)) + 2 / 5 * 1 * fv (v_run.xi (n + 1) X n) - (y (n + 1) * 1 + 2 / 5 * y n * 0) ∧ y 1 * fv (v_run.xi (n + 1) X (n + 1)) + 2 / 5 * 1 * fv (v_run.xi (n + 1) X n) - (y (n + 1) * 1 + 2 / 5 * y n * 0) ≤ …
    --> ⊢ |… + 2 / 5 * fv (v_run.xi (n + 1) X n)| ≤ v_val (v_run.G (n + 1) V D n + if mode = 1 then 941 else 44439)
    exact abs_le.2 ⟨by linarith only [a, b], by linarith only [a, b]⟩
  --> m3 : ¬mode < 3
  rw [if_neg m3] at h'
  obtain ⟨⟨l0, R0, ht, hK⟩, h⟩ := guard h' h0
  --> h : (if mode = 3 ∨ v_run.H la1 Z ZA (n + 1 - 1) % 4294967296 ≤ top + 1966080 ∧ ∀ j < n + 1, v_run.A (n + 1) U V io D j % 4294967296 < 4294967295 ∧ v_run.H la1 Z ZA j % 4294967296 < 4294967295 ∧ (j = 0 ∨ ZA j + max j 3 * 7372 ≤ top + 65536) then 1 else 0) = out
  --> l0 : 29360128 < la0;  R0 : mode = 4 ∨ R ≠ 1152921504606846976
  --> ht : (if mode = 4 then 37027840 else 33563444 + (n + 1) * 951) ≤ top
  --> hK : ∀ j < n + 1, 1 < v_run.K la low Z zone K0 (j + 1) ∧ v_run.W U V io D la W0 j % 4294967296 < 4294967295 ∧ (j = 0 ∨ Z j la0 + (n + 1 - j) * 951 ≤ top)
  clear h'
  have et : top = low (n + 1) (v_run.K la low Z zone K0 n) := by simp only [top, if_pos (show 2 < mode by omega), Nat.add_sub_cancel]
  have eK (j : ℕ) := (v_run.K.eq_1 la low Z zone K0 (j + 1)).trans (if_neg j.add_one_ne_zero)
  --> eK : ∀ (j : ℕ), v_run.K la low Z zone K0 (j + 1) = v_credit (v_run.K la low Z zone K0 (j + 1 - 1)) (la (j + 1 - 1) - la (j + 1)) (low (j + 1) (v_run.K la low Z zone K0 (j + 1 - 1))) (Z (j + 1) (la (j + 1))) (zone (j + 1))
  have eW (j : ℕ) := (v_run.W.eq_1 U V io D la W0 (j + 1)).trans (if_neg j.add_one_ne_zero)
  --> eW : ∀ (j : ℕ), v_run.W U V io D la W0 (j + 1) = v_tan (v_run.W U V io D la W0 (j + 1 - 1)) (U (j + 1)) (V (j + 1)) (D (j + 1)) (la (j + 1)) io
  simp only [Nat.add_sub_cancel] at eK eW
  --> eK : ∀ (j : ℕ), v_run.K la low Z zone K0 (j + 1) = v_credit (v_run.K la low Z zone K0 j) (la j - la (j + 1)) (low (j + 1) (v_run.K la low Z zone K0 j)) (Z (j + 1) (la (j + 1))) (zone (j + 1))
  --> eW : ∀ (j : ℕ), v_run.W U V io D la W0 (j + 1) = v_tan (v_run.W U V io D la W0 j) (U (j + 1)) (V (j + 1)) (D (j + 1)) (la (j + 1)) io
  have zn (j : ℕ) (h : j < n) : Zn (zone (j + 1)) (tn x j) := by
    have a := (credit_par (eK j ▸ (hK j (by omega)).1)).1
    --> a : zone (j + 1) ≠ 2
    simp only [zone, if_neg (show j + 1 ≠ n + 1 by omega), Nat.add_sub_cancel] at a ⊢
    --> a : (if 33554432 < max (D (j + 1)) (D j) then 2 else v_zone (X (j + 1)) (X j) (v_fix (max (D (j + 1)) (D j)))) ≠ 2
    --> ⊢ Zn (if 33554432 < max (D (j + 1)) (D j) then 2 else v_zone (X (j + 1)) (X j) (v_fix (max (D (j + 1)) (D j)))) (tn x j)
    split_ifs at a ⊢ with c
    --> c : 33554432 < max (D (j + 1)) (D j);  a : 2 ≠ 2  ⊢ Zn 2 (tn x j)
    exacts [(a rfl).elim, zone_spec tube (by omega) (not_lt.1 c) a]
  have an : Antitone la := fun i j h => by simp only [la]; clear * - h; /-> i j : ℕ;  h : i ≤ j  ⊢ (if j < 12 then max la0 la1 else la0) ≤ if i < 12 then max la0 la1 else la0 -/ split_ifs <;> omega
  have le (j : ℕ) : la0 ≤ la j := by simp only [la]; /-> ⊢ la0 ≤ if j < 12 then max la0 la1 else la0 -/ split_ifs <;> simp
  have core {o z : ℕ → ℝ} {s l : ℝ} (ho : Ori x o) (hz : Apx (n + 1) x z) (o1 k0) (hs : |s| = 1) (l0) (l1 : Bd l la1) (e) :=
    grows_core (u := v_run.u g C X) (U := U) (la0 := la0) eK (fun j c => by simp only [low, Er, Nat.add_sub_cancel])
      (fun j c => by simp only [Z, Er, Nat.add_sub_cancel]) F.bu zn (fun j h => (hK j h).1)
      (fun j h => et ▸ (hK (j + 1) (by omega)).2.2.resolve_left j.add_one_ne_zero) (by split_ifs at ht <;> omega)
      ho o1 k0 hs l0 (l1.mono (by simp [la])) an le (F.tan tube hz eW (fun j h => (hK j h).2.1) e)
  rw [← et, v_run.K, v_run.W, if_pos rfl, if_pos rfl] at core
  --> core : ∀ {o z : ℕ → ℝ} {s l : ℝ}, Ori x o → Apx (n + 1) x z → o 1 = s * pm (K0 % 2) → lv (K0 / 2) ≤ 0.6 * z 0 → |s| = 1 → v_val la0 ≤ s * l → Bd l la1 → Enc (fun j => fv (v_run.u g C X j)) (fun j => fv (v_run.xi (n + 1) X (n + 1 - j))) io (fun j => z j - l * fv (v_run.u g C X j)) 0 W0 → Gr (fun j => o j * z j) (n + 1) ∧ v_val top ≤ o (n + 1) * z (n + 1) ∧ |o (n + 1)| = 1
  refine ⟨⟨k0, k2, C0⟩, by omega, by omega, fun _ j h => ?_, fun m hs o z ho o1 hz z0 z1 => ?_, fun m g0 o c z ho o1 hz z0 z1 => ?_⟩
  --> x✝ : 2 < mode;  j : ℕ;  h : j + 1 < n + 1  ⊢ 2 * r0 < |tn x j|
  · exact lt_abs.2 ((zn j (by omega)).imp (·.2) (lt_neg.1 ·.2))
  --> m : mode = 3;  hs : side ≤ 1;  o z : ℕ → ℝ;  ho : Ori x o;  o1 : o 1 = -pm side;  hz : Apx (n + 1) x z
  --> z0 : z 0 = 1;  z1 : Bd (z 1 + 12 / 5 * v_pos C) r  ⊢ Grows (fun j => o j * z j) (n + 1)
  · have m4 : mode ≠ 4 := by omega
    obtain ⟨w, e, w0, w1⟩ := hom 0 k0
    --> w : ℝ
    --> e : GG (fun j => fv (v_run.xi (n + 1) X (n + 1 - j))) (fun j => fv (v_run.u g C X j)) 0 = pm (v_sg (v_run.u g C X (n + 1))) * w
    --> w0 : 1 ≤ w * v_val io;  w1 : w ≤ v_val (om + 1500 + 1250)
    have wp := pos_of_mul_pos_left (one_pos.trans_le w0) (val_pos io).le
    --> wp : 0 < w
    obtain ⟨G, hG⟩ : ∃ G, G = (2 / 5 * fv (v_run.xi (n + 1) X n) - 12 / 5 * v_pos C * fv (v_run.xi (n + 1) X (n + 1))) * 1 +
      fv (v_run.xi (n + 1) X (n + 1 - 0)) * (z 1 + 12 / 5 * v_pos C) := ⟨_, rfl⟩
    have lam := lam_spec (G := G) (la := la0) (by
      --> ⊢ |G - v_val (v_ulp (v_run.xi (n + 1) X (n + 1))) * (↑R - ↑1152921504606846976)| ≤ v_val (v_mm (V 0) (v_add r 30539776))
      refine le_trans (le_of_eq_of_le (congrArg _ ?_) ((abs_add_le _ _).trans (add_le_add (raw_err adj C1) (abs_mul_le (F.bv 0).le z1.le))))
        (le_of_eq_of_le ?_ ((Bd.val (V 0)).mul ((Bd.val r).add (.oct 30539776 46))).hi) <;>
      simp only [V, R, hG, Nat.sub_zero, Nat.add_sub_cancel] <;> ring) (R0.resolve_left m4) (if_neg m4) l0 om0
    --> lam : v_val la0 * v_val (om + 1500 + 1250) ≤ -pm (if R < 1152921504606846976 then 1 else 0) * G
    have c := (hK 0 k0).2.1
    --> c : v_run.W U V io D la W0 0 % 4294967296 < 4294967295
    rw [v_run.W, if_pos rfl] at c
    --> c : W0 % 4294967296 < 4294967295
    simp only [K0, W0, la1, if_neg m4] at core c ht
    --> c : v_pack (v_init (v_gam g) 33554432 (U 0) r io) 0 % 4294967296 < 4294967295
    --> ht : 33563444 + (n + 1) * 951 ≤ top
    have b0 : (if R < 1152921504606846976 then 1 else 0) ≤ 1 := by split_ifs <;> norm_num
    have b1 : v_sg (v_run.u g C X (n + 1)) < 2 := Nat.mod_lt _ two_pos
    generalize (if R < 1152921504606846976 then 1 else 0) = a, v_sg _ = b at b0 b1 core lam e
    --> a b : ℕ;  b0 : a ≤ 1;  b1 : b < 2
    --> core : ∀ {o z : ℕ → ℝ} {s l : ℝ}, Ori x o → Apx (n + 1) x z → o 1 = s * pm ((67012268 + (side + b + a) % 2) % 2) → lv ((67012268 + (side + b + a) % 2) / 2) ≤ 0.6 * z 0 → |s| = 1 → v_val la0 ≤ s * l → Bd l (v_init (v_xi R (v_run.xi (n + 1) X (n + 1))) 33554432 (V 0) r io) → Enc (fun j => fv (v_run.u g C X j)) … io … 0 (v_pack (v_init (v_gam g) 33554432 (U 0) r io) 0) → …
    --> lam : v_val la0 * v_val (om + 1500 + 1250) ≤ -pm a * G
    --> e : GG (fun j => fv (v_run.xi (n + 1) X (n + 1 - j))) (fun j => fv (v_run.u g C X j)) 0 = pm b * w
    obtain ⟨gr, t, -⟩ := core (s := -pm a * pm b) (l := pm b * G / w) ho hz
      (by rw [o1]; clear * - hs b0 b1; /-> ⊢ -pm side = -pm a * pm b * pm ((67012268 + (side + b + a) % 2) % 2) -/ interval_cases side <;> interval_cases a <;> interval_cases b <;> norm_num [pm])
      (by rw [z0, ← val_one, ← lv_pos (by norm_num)]; convert lv_dn 33554432 (b := 48298) (y := 0.6) (by simp only [OK.hyp.1]) using 2; /-> ⊢ (67012268 + (side + b + a) % 2) / 2 = 33554432 - 48298 -/ omega)
      (by simp [abs_pm]) (by
        --> ⊢ v_val la0 ≤ -pm a * pm b * (pm b * G / w)
        rw [show -pm a * pm b * (pm b * G / w) = -pm a * G / w by rw [pm.eq_1 b]; split_ifs <;> ring, le_div_iff₀ wp]
        --> ⊢ v_val la0 * w ≤ -pm a * G
        exact (mul_le_mul_of_nonneg_left w1 (val_pos _).le).trans lam)
      (.of_mul (y := pm b * (w * v_val io)) ((bx.init .one (F.bv 0) z1 io).eq (by rw [← hG, pm]; /-> ⊢ (if b = 0 then -1 else 1) * G / w * ((if b = 0 then -1 else 1) * (w * v_val io)) = G * v_val io -/ split_ifs <;> field_simp))
        (by rw [abs_mul, abs_pm, one_mul]; /-> ⊢ 1 ≤ |w * v_val io| -/ exact w0.trans (le_abs_self _)))
      (Bd.pack ((gam.neg.init .one (F.bu 0) z1 io).eq (by simp only [FF, zero_add, run_u, z0]; ring)) ((Bd.zero _).eq (by
        --> ⊢ GG (fun j => fv (v_run.xi (n + 1) X (n + 1 - j))) (fun j => z j - pm b * G / w * fv (v_run.u g C X j)) 0 * v_val io = 0
        have f : pm b * G / w * (pm b * w) = G := by rw [pm]; /-> ⊢ (if b = 0 then -1 else 1) * G / w * ((if b = 0 then -1 else 1) * w) = G -/ split_ifs <;> field_simp
        simp only [GG, zero_add, Nat.add_sub_cancel, z0] at e ⊢
        --> e : fv (v_run.u g C X 1) * fv (v_run.xi (n + 1) X (n + 1 - 0)) + 2 / 5 * fv (v_run.u g C X 0) * fv (v_run.xi (n + 1) X n) = pm b * w
        --> ⊢ ((z 1 - pm b * G / w * fv (v_run.u g C X 1)) * fv (v_run.xi (n + 1) X (n + 1 - 0)) + 2 / 5 * (1 - pm b * G / w * fv (v_run.u g C X 0)) * fv (v_run.xi (n + 1) X n)) * v_val io = 0
        linear_combination (-(pm b * G / w) * e - f - hG) * v_val io)) c)
    --> gr : Gr (fun j => o j * z j) (n + 1);  t : v_val top ≤ o (n + 1) * z (n + 1)
    refine gr.grows (by simp [ho.1, z0]) (le_trans ?_ ((val_geom (a := 33554432 + 9012) (n := n + 1) (b := top) (by omega) c99).trans (by gcongr)))
    --> ⊢ 1.1 ≤ v_val (33554432 + 9012)
    simp only [val_add, val_one, one_mul, OK.hyp.1, -Nat.reduceAdd]
  --> m : mode = 4;  g0 : g = 0;  o c z : ℕ → ℝ;  ho : Ori x o;  o1 : o 1 = 1;  hz : Sol (n + 1) x c z
  --> z0 : z 0 = 0;  z1 : z 1 = 1
  --> ⊢ 1 ≤ alpha * |z (n + 1)| ∧ Grows (fun j => o (j + 1) * z (j + 1)) (n + 1 - 1) ∧ Decay (n + 1) c z
  obtain ⟨gr, t, a⟩ := core (s := 1) (l := 1) ho hz.apx (by simp [o1, K0, m, pm]) (by simp [K0, m, lv, z0]) abs_one
    (by simp [la0, m, val_one]) (by simp [la1, m, Bd.one]) (.zero (by simp [z0, run_u, g0, u_zero C]) (by simp [z1, run_u, g0, u_zero C]))
  --> gr : Gr (fun j => o j * z j) (n + 1);  t : v_val top ≤ o (n + 1) * z (n + 1);  a : |o (n + 1)| = 1
  rw [if_pos m] at ht
  --> ht : 37027840 ≤ top
  have b := val_mono (a := 33554432 + 53 * 65536) (b := top) (by omega)
  --> b : v_val (33554432 + 53 * 65536) ≤ v_val top
  rw [val_add, val_one, ex_oct 53 rfl] at b
  --> b : 1 * 2 ^ 53 ≤ v_val top
  have d : v_val top ≤ |z (n + 1)| := by simpa [a] using t.trans (le_abs_self _)
  obtain ⟨hH, hc⟩ := (ite_ne_right_iff.1 (h ▸ h0.ne')).1.resolve_left (by omega)
  --> hH : v_run.H la1 Z ZA (n + 1 - 1) % 4294967296 ≤ top + 1966080
  --> hc : ∀ j < n + 1, v_run.A (n + 1) U V io D j % 4294967296 < 4294967295 ∧ v_run.H la1 Z ZA j % 4294967296 < 4294967295 ∧ (j = 0 ∨ ZA j + max j 3 * 7372 ≤ top + 65536)
  refine ⟨by unfold alpha; linarith only [b, d], gr.shift (by simp [z0]) (by rw [o1, z1]; /-> ⊢ 11 / 10 * (1 * 1) ≤ o (n + 1) * z (n + 1) -/ linarith only [b, t]),
    F.decay tube (by simp [run_xi, u_zero 0]) (by simp [run_xi, u_zero 0]) hz z0 z1 d (fun j h => ?_) (fun _ => rfl) hH hc⟩
  --> j : ℕ;  h : j < n + 1  ⊢ Bd (z (j + 1)) (Z (j + 1) la1)
  have l1 : Bd 1 la1 := by simp [la1, m, Bd.one]
  exact ((l1.mul (F.bu _)).add (F.tan (l := 1) tube hz.apx eW (fun j h => (hK j h).2.1)
    (.zero (by simp [z0, run_u, g0, u_zero C]) (by simp [z1, run_u, g0, u_zero C])) j h 1 abs_one.le fun _ _ => by simp [la, la0, la1, m, Bd.one])).eq

end Hen.V.Z
end

section -- V.Leaf
/-! The goals, and the tests that prove them on a box. -/

namespace Hen.V.Z
open Numerics Finset

def fw (x : ℤ → ℝ) (t : ℤ) (j : ℕ) : ℝ := x (t + j)
def bw (x : ℤ → ℝ) (t : ℤ) (j : ℕ) : ℝ := x (t - j)

def Win (x : ℤ → ℝ) (t : ℤ) : Prop := (∀ i ≤ t, InR x i) ∧ ∀ i, t - 70 < i → i < t → |res x i| ≤ 21 / 2 ^ 90

def Quiet (x : ℤ → ℝ) : Prop := ∀ i, |res x i| ≤ eps

def Cen (x : ℤ → ℝ) (t : ℤ) (X Y L Q l h : ℕ) : Prop :=
  Bd (x t - v_pos X) l ∧ (0 < Y → Bd (x (t - 1) - pt Y L - (Q / 2 ^ 60 - 1) * (x t - v_pos X)) h)

def Uns (x : ℤ → ℝ) (t : ℤ) (w : ℤ → ℝ) : Prop := Rec w t ∧ ∀ i, t - 70 < i → i < t → Approx x w i

def RecAt (x : ℤ → ℝ) (t : ℤ) : Prop := ∃ k : ℕ, 1 ≤ k ∧ k ≤ 400 ∧ (∀ i, t < i → i < t + k → ¬Crit x i) ∧
  ∀ w, Rec w t → (∀ i, t - 70 < i → i < t + k → Approx x w i) → Grows (fun j => ori (side x) t j * w (t + j)) k

def Envs (x : ℤ → ℝ) (t : ℤ) : Prop := (∀ w, Uns x t w → ∀ j : ℕ, j ≤ 4 → |w (t - j)| ≤ pastEnv j) ∧
  ∀ v, Dec (fw x t) 1.6 v → |v 1| ≤ 7 / 25 ∧ |v 2| ≤ 1 / 10

def DefAt (x : ℤ → ℝ) (t : ℤ) : Prop :=
  ∀ T, Defect x t T → |T| ≤ 8 * r0 ∧ (r0 / 2 ≤ tau x t → r0 / 4 ≤ T) ∧ (tau x t ≤ -(r0 / 2) → T ≤ -(r0 / 4))

def FoldAt (x : ℤ → ℝ) (t : ℤ) : Prop := ∃ T k C r out, Ran (fw x t) T 4 (96 + k) 0 C r 0 out

def Goal (x : ℤ → ℝ) (t : ℤ) : ℕ → Prop
  | 0 => False
  | 1 => Quiet x → InR x (t + 1)
  | 2 => Reg x t → Quiet x → RecAt x t
  | 3 => Crit x t → Quiet x → DefAt x t
  | 4 => Crit x t → Quiet x → FoldAt x t
  | _ => Crit x t → Quiet x → Envs x t

variable {x w : ℤ → ℝ} {T : (ℕ → ℝ) → Prop} {t : ℤ} {X Y L Q l h mode m k g R R' s C r out : ℕ}

theorem LN_fw (x w : ℤ → ℝ) (t : ℤ) (j : ℕ) : LN (fw x t) (fw w t) j = lin x w (t + (j + 1 : ℕ)) := by
  simp only [LN, lin, fw]; push_cast; /-> ⊢ w (t + (↑j + 1 + 1)) + 12 / 5 * x (t + (↑j + 1)) * w (t + (↑j + 1)) - 2 / 5 * w (t + ↑j) = w (t + (↑j + 1) + 1) + 12 / 5 * x (t + (↑j + 1)) * w (t + (↑j + 1)) - 2 / 5 * w (t + (↑j + 1) - 1) -/ ring_nf

theorem tn_fw (j : ℕ) : tn (fw x t) j = tau x (t + (j + 1 : ℕ)) := by simp only [tn, tau, fw]; push_cast; /-> ⊢ x (t + (↑j + 1)) - Cut.cut (x (t + (↑j + 1))) (x (t + ↑j)) = x (t + (↑j + 1)) - Cut.cut (x (t + (↑j + 1))) (x (t + (↑j + 1) - 1)) -/ ring_nf

theorem Uns.lin (h : Uns x t w) (j : ℕ) (hj : j ≤ 60) :
    |bw w t j + 12 / 5 * bw x t (j + 1) * bw w t (j + 1) - 2 / 5 * bw w t (j + 1 + 1)| ≤ 27 / 20 * rho * 1.01 := by
  refine le_of_eq_of_le ?_ ((h.2 (t - (j + 1 : ℕ)) (by omega) (by omega)).trans ?_)
  --> ⊢ … = |Hen.lin x w (t - ↑(j + 1))|
  · simp only [Hen.lin, bw]; push_cast; /-> ⊢ |w (t - ↑j) + 12 / 5 * x (t - (↑j + 1)) * w (t - (↑j + 1)) - 2 / 5 * w (t - (↑j + 1 + 1))| = |w (t - (↑j + 1) + 1) + 12 / 5 * x (t - (↑j + 1)) * w (t - (↑j + 1)) - 2 / 5 * w (t - (↑j + 1) - 1)| -/ ring_nf
  --> ⊢ 6 / 5 * rho * (|w (t - ↑(j + 1))| + 1 / 8) ≤ 27 / 20 * rho * 1.01
  · unfold rho; /-> ⊢ 6 / 5 * (1 / 2 ^ 43) * (|w (t - ↑(j + 1))| + 1 / 8) ≤ 27 / 20 * (1 / 2 ^ 43) * 1.01 -/ linarith [h.1.2 (j + 1) (by omega)]

theorem Uns.dec (h : Uns x t w) : Dec (bw x t) 1.01 fun j => bw w t j * (-(2 / 5)) ^ j := by
  have a (j : ℕ) : |(-(2 / 5) : ℝ) ^ j| ≤ (2 / 5) ^ j := by norm_num [abs_pow]
  refine ⟨by simp [bw, h.1.1], fun j hj => ⟨abs_mul_le ((h.1.2 j (by omega)).trans (by norm_num)) (a j), ?_⟩⟩
  --> j : ℕ;  hj : j ≤ 60
  --> ⊢ |LN (bw x t) (fun j => bw w t j * (-(2 / 5)) ^ j) j| ≤ 27 / 20 * rho * (1.01 * (2 / 5) ^ (j + 1))
  exact le_of_eq_of_le (congrArg _ (by unfold LN; ring)) ((abs_mul_le (h.lin j hj) (a (j + 1))).trans_eq (by ring))

theorem dec_of {x v : ℕ → ℝ} (h0 : v 0 = 1) (h1 : ∀ j ≤ 61, |v j| ≤ 1.6 * (2 / 5) ^ j)
    (h2 : ∀ j ≤ 60, |LN x v j| ≤ 6 / 5 * rho * |v (j + 1)|) : Dec x 1.6 v :=
  ⟨h0, fun j h => ⟨h1 j (by omega), (h2 j h).trans (by unfold rho; /-> ⊢ 6 / 5 * (1 / 2 ^ 43) * |v (j + 1)| ≤ 27 / 20 * (1 / 2 ^ 43) * (1.6 * (2 / 5) ^ (j + 1)) -/ linarith [h1 (j + 1) (by omega), abs_nonneg (v (j + 1))])⟩⟩

theorem env_le (j : ℕ) : 2 * 0.925 ^ max j 3 * (2 / 5) ^ j ≤ (1.6 : ℝ) * (2 / 5) ^ j := by
  gcongr ?_ * _
  --> ⊢ 2 * 0.925 ^ max j 3 ≤ 1.6
  linarith [pow_le_pow_of_le_one (a := (0.925 : ℝ)) (by norm_num) (by norm_num) (le_max_right j 3)]

theorem env_eq {j : ℕ} (h : 3 ≤ j) : futEnv j = 2 * 0.925 ^ max j 3 * (2 / 5) ^ j := by
  rw [futEnv, if_neg (by omega), if_neg (by omega), if_neg (by omega), max_eq_left h, mul_assoc, ← mul_pow]; /-> ⊢ 2 * (37 / 100) ^ j = 2 * (0.925 * (2 / 5)) ^ j -/ norm_num

theorem dec_of_fut (h : Fut x t w) : Dec (fw x t) 1.6 (fw w t) := by
  refine dec_of (by simp [fw, h.1]) (fun j hj => (h.2.1 j (by omega)).trans ?_) fun j hj => ?_
  --> j : ℕ;  hj : j ≤ 61  ⊢ futEnv j ≤ 1.6 * (2 / 5) ^ j
  · rcases le_or_gt 3 j with c | c
    --> c : 3 ≤ j
    · exact env_eq c ▸ env_le j
    --> c : j < 3
    · interval_cases j <;> norm_num [futEnv]
  --> j : ℕ;  hj : j ≤ 60  ⊢ |LN (fw x t) (fw w t) j| ≤ 6 / 5 * rho * |fw w t (j + 1)|
  · rw [LN_fw, h.2.2 _ (by omega) (by omega), abs_zero, rho]; /-> ⊢ 0 ≤ 6 / 5 * (1 / 2 ^ 43) * |fw w t (j + 1)| -/ positivity

theorem Ran.noCrit (H : Ran (fw x t) T mode k g C r s out) (hm : 2 < mode) (i : ℤ) (h0 : t < i) (h1 : i < t + k) : ¬Crit x i := by
  obtain ⟨j, rfl⟩ : ∃ j : ℕ, i = t + (j + 1 : ℕ) := ⟨(i - t - 1).toNat, by omega⟩
  --> ⊢ ¬Crit x (t + ↑(j + 1))
  exact not_le.2 (tn_fw j ▸ H.free hm j (by omega))

theorem mul_close {a b a' b' e : ℝ} (h : |a - a'| ≤ e) (k : |b - b'| ≤ e) (ha : |a| ≤ 141 / 100) (hb : |b| ≤ 141 / 100)
    (he : e ≤ 0.1 := by norm_num) : -(3 * e) ≤ a * b - a' * b' ∧ a * b - a' * b' ≤ 3 * e := by
  have := abs_le.1 (abs_mul_le h hb)
  --> this : -(e * (141 / 100)) ≤ (a - a') * b ∧ (a - a') * b ≤ e * (141 / 100)
  have := abs_le.1 (abs_mul_le ha k)
  --> this : -(141 / 100 * e) ≤ a * (b - b') ∧ a * (b - b') ≤ 141 / 100 * e
  have := abs_le.1 (abs_mul_le (h.trans he) k)
  --> this : -(0.1 * e) ≤ (a - a') * (b - b') ∧ (a - a') * (b - b') ≤ 0.1 * e
  constructor <;> linarith

theorem Win.noisy (W : Win x t) : Noisy 1 (bw x t) := fun j h =>
  le_of_eq_of_le (by simp only [rs, res, bw, one_ne_zero, if_false]; push_cast; ring_nf) (W.2 (t - j - 1) (by omega) (by omega))

theorem Win.back (W : Win x t) : Back (bw x t) := fun j => by simpa [InR, bw, sub_sub] using W.1 (t - j) (by omega)

theorem env_spec (W : Win x t) (q : Quiet x) {x0 y1 w1 z1 : ℝ} (h : 0 < v_env x0 y1 w1 z1) (e0 : |bw x t 0 - x0| ≤ 1 / 2 ^ 22)
    (e1 : |bw x t 1 - y1| ≤ 1 / 2 ^ 22) (hw : ∀ w, Uns x t w → |bw w t 1 - w1| ≤ 1 / 2 ^ 22)
    (hv : ∀ v, Dec (fw x t) 1.6 v → |v 1 - z1| ≤ 1 / 2 ^ 22) : Envs x t := by
  unfold v_env at h
  --> h : 0 < have y2 := 2.5 * (x0 - 1) + 3 * y1 ^ 2; have y3 := 2.5 * (y1 - 1) + 3 * y2 ^ 2; have w2 := 2.5 * 1 + 6 * y1 * w1; have w3 := 2.5 * w1 + 6 * y2 * w2; if |w1| ≤ 0.65 ∧ |w2| ≤ 0.39 ∧ |w3| ≤ 0.39 ∧ |2.5 * w2 + 6 * y3 * w3| ≤ 0.39 ∧ |z1| ≤ 0.27 ∧ |0.4 - 2.4 * (1 - 1.2 * x0 ^ 2 + 0.4 * y1) * z1| ≤ 9e-2 then 1 else 0
  extract_lets y2 y3 w2 w3 at h
  --> y2 y3 w2 w3 : ℝ
  --> h : 0 < if |w1| ≤ 0.65 ∧ |w2| ≤ 0.39 ∧ |w3| ≤ 0.39 ∧ |2.5 * w2 + 6 * y3 * w3| ≤ 0.39 ∧ |z1| ≤ 0.27 ∧ |0.4 - 2.4 * (1 - 1.2 * x0 ^ 2 + 0.4 * y1) * z1| ≤ 9e-2 then 1 else 0
  obtain ⟨a1, a2, a3, a4, a5, a6⟩ := (ite_ne_right_iff.1 h.ne').1
  --> a1 : |w1| ≤ 0.65;  a2 : |w2| ≤ 0.39;  a3 : |w3| ≤ 0.39;  a4 : |2.5 * w2 + 6 * y3 * w3| ≤ 0.39
  --> a5 : |z1| ≤ 0.27;  a6 : |0.4 - 2.4 * (1 - 1.2 * x0 ^ 2 + 0.4 * y1) * z1| ≤ 9e-2
  have b (j : ℕ) := (W.back j).1
  --> b : ∀ (j : ℕ), |bw x t j| ≤ 141 / 100
  have n (j : ℕ) (h) := abs_le.1 (W.noisy j h)
  --> n : ∀ (j : ℕ), 1 * j < 69 → -(21 / 2 ^ 90) ≤ rs 1 (bw x t j) (bw x t (j + 1)) (bw x t (j + 1 + 1)) ∧ rs 1 (bw x t j) (bw x t (j + 1)) (bw x t (j + 1 + 1)) ≤ 21 / 2 ^ 90
  simp only [rs, one_ne_zero, if_false] at n
  --> n : ∀ (j : ℕ), 1 * j < 69 → -(21 / 2 ^ 90) ≤ bw x t j - (1 - 6 / 5 * bw x t (j + 1) ^ 2 + 2 / 5 * bw x t (j + 1 + 1)) ∧ bw x t j - (1 - 6 / 5 * bw x t (j + 1) ^ 2 + 2 / 5 * bw x t (j + 1 + 1)) ≤ 21 / 2 ^ 90
  have m1 := mul_close e1 e1 (b _) (b _)
  --> m1 : -(3 * (1 / 2 ^ 22)) ≤ bw x t 1 * bw x t 1 - y1 * y1 ∧ bw x t 1 * bw x t 1 - y1 * y1 ≤ 3 * (1 / 2 ^ 22)
  constructor
  --> ⊢ ∀ (w : ℤ → ℝ), Uns x t w → ∀ j ≤ 4, |w (t - ↑j)| ≤ pastEnv j
  · intro w u
    --> w : ℤ → ℝ;  u : Uns x t w
    have f1 := hw w u
    --> f1 : |bw w t 1 - w1| ≤ 1 / 2 ^ 22
    have c (j : ℕ) (h) : |bw w t j| ≤ 141 / 100 := (u.1.2 j h).trans (by norm_num)
    have l (j : ℕ) (h) := abs_le.1 (u.lin j h)
    --> l : ∀ j ≤ 60, -(27 / 20 * rho * 1.01) ≤ bw w t j + 12 / 5 * bw x t (j + 1) * bw w t (j + 1) - 2 / 5 * bw w t (j + 1 + 1) ∧ bw w t j + 12 / 5 * bw x t (j + 1) * bw w t (j + 1) - 2 / 5 * bw w t (j + 1 + 1) ≤ 27 / 20 * rho * 1.01
    unfold rho at l
    --> l : ∀ j ≤ 60, -(27 / 20 * (1 / 2 ^ 43) * 1.01) ≤ … ∧ … ≤ 27 / 20 * (1 / 2 ^ 43) * 1.01
    have e2 : |bw x t 2 - y2| ≤ 22 / 2 ^ 22 := by
      refine abs_le.2 ⟨?_, ?_⟩ <;> simp only [y2] <;> linarith only [m1, abs_le.1 e0, n 0 (by decide)]
    have f2 : |bw w t 2 - w2| ≤ 22 / 2 ^ 22 := by
      refine abs_le.2 ⟨?_, ?_⟩ <;> simp only [w2] <;>
        linarith only [mul_close e1 f1 (b _) (c _ (by decide)), l 0 (by decide), show bw w t 0 = 1 by simp [bw, u.1.1]]
    have e3 : |bw x t 3 - y3| ≤ 500 / 2 ^ 22 := by
      refine abs_le.2 ⟨?_, ?_⟩ <;> simp only [y3] <;> linarith only [mul_close e2 e2 (b _) (b _), abs_le.1 e1, n 1 (by decide)]
    have f3 : |bw w t 3 - w3| ≤ 500 / 2 ^ 22 := by
      refine abs_le.2 ⟨?_, ?_⟩ <;> simp only [w3] <;> linarith only [mul_close e2 f2 (b _) (c _ (by decide)), l 1 (by decide), abs_le.1 f1]
    have f4 : |bw w t 4 - (2.5 * w2 + 6 * y3 * w3)| ≤ 0.01 := by
      refine abs_le.2 ⟨?_, ?_⟩ <;> linarith only [mul_close e3 f3 (b _) (c _ (by decide)), l 2 (by decide), abs_le.1 f2]
    have fin {a b c d : ℝ} (h : |a - b| ≤ c) (k : |b| ≤ d) : |a| ≤ c + d := by linarith only [h, k, abs_sub_abs_le_abs_sub a b]
    intro j hj
    --> j : ℕ;  hj : j ≤ 4
    interval_cases j
    --> hj : 0 ≤ 4  ⊢ |w (t - ↑0)| ≤ pastEnv 0
    exacts [by simp [u.1.1, pastEnv], (fin f1 a1).trans (by norm_num [pastEnv]), (fin f2 a2).trans (by norm_num [pastEnv]),
      (fin f3 a3).trans (by norm_num [pastEnv]), (fin f4 a4).trans (by norm_num [pastEnv])]
  --> ⊢ ∀ (v : ℕ → ℝ), Dec (fw x t) 1.6 v → |v 1| ≤ 7 / 25 ∧ |v 2| ≤ 1 / 10
  intro v d
  --> v : ℕ → ℝ;  d : Dec (fw x t) 1.6 v
  have f1 := hv v d
  --> f1 : |v 1 - z1| ≤ 1 / 2 ^ 22
  have v1 : |v 1| ≤ 7 / 25 := by linarith only [f1, a5, abs_sub_abs_le_abs_sub (v 1) z1]
  have b0 := b 0
  --> b0 : |bw x t 0| ≤ 141 / 100
  have m1 := mul_close e0 e0 b0 b0
  --> m1 : -(3 * (1 / 2 ^ 22)) ≤ bw x t 0 * bw x t 0 - x0 * x0 ∧ bw x t 0 * bw x t 0 - x0 * x0 ≤ 3 * (1 / 2 ^ 22)
  have b1 := abs_le.1 (b 1)
  --> b1 : -(141 / 100) ≤ bw x t 1 ∧ bw x t 1 ≤ 141 / 100
  have r := abs_le.1 (q t)
  --> r : -eps ≤ res x t ∧ res x t ≤ eps
  have l := abs_le.1 (d.2 0 (by decide)).2
  --> l : -(27 / 20 * rho * (1.6 * (2 / 5) ^ (0 + 1))) ≤ LN (fw x t) v 0 ∧ LN (fw x t) v 0 ≤ 27 / 20 * rho * (1.6 * (2 / 5) ^ (0 + 1))
  simp only [bw, fw, LN, d.1, rho, res, eps, Nat.cast_zero, Nat.cast_one, sub_zero, zero_add] at m1 e1 r l b0 b1
  --> r : -(1 / 2 ^ 86) ≤ x (t + 1) - (1 - 6 / 5 * x t ^ 2 + 2 / 5 * x (t - 1)) ∧ x (t + 1) - (1 - 6 / 5 * x t ^ 2 + 2 / 5 * x (t - 1)) ≤ 1 / 2 ^ 86
  --> m1 : -(3 * (1 / 2 ^ 22)) ≤ x t * x t - x0 * x0 ∧ x t * x t - x0 * x0 ≤ 3 * (1 / 2 ^ 22)
  --> e1 : |x (t - 1) - y1| ≤ 1 / 2 ^ 22
  --> l : -(27 / 20 * (1 / 2 ^ 43) * (1.6 * (2 / 5) ^ 1)) ≤ v (1 + 1) + 12 / 5 * x (t + 1) * v 1 - 2 / 5 * 1 ∧ v (1 + 1) + 12 / 5 * x (t + 1) * v 1 - 2 / 5 * 1 ≤ 27 / 20 * (1 / 2 ^ 43) * (1.6 * (2 / 5) ^ 1)
  --> b0 : |x t| ≤ 141 / 100;  b1 : -(141 / 100) ≤ x (t - 1) ∧ x (t - 1) ≤ 141 / 100
  have e2 : |x (t + 1) - (1 - 1.2 * x0 ^ 2 + 0.4 * y1)| ≤ 0.001 := by refine abs_le.2 ⟨?_, ?_⟩ <;> linarith only [m1, abs_le.1 e1, r]
  have b2 : |x (t + 1)| ≤ 5 := by refine abs_le.2 ⟨?_, ?_⟩ <;> linarith only [abs_le.1 (abs_mul_le b0 b0), b1, r]
  refine ⟨v1, abs_le.2 ⟨?_, ?_⟩⟩ <;> linarith only [l, abs_le.1 (abs_mul_le e2 a5), abs_le.1 (abs_mul_le b2 f1), abs_le.1 a6]

variable [OK]

theorem Cen.off (c : Cen x t X Y L Q l h) (hY : 0 < Y) (C : ℕ) :
    Bd (2 / 5 * (x (t - 1) - pt Y L - 6 * v_pos C * (x t - v_pos X))) (v_off C Q l h) :=
  Bd.tb (((c.2 hY).add ((Bd.dist _ _ _).neg.mul c.1)).eq (by rw [val_oct _ 60, pos_eq C]; push_cast; /-> ⊢ x (t - 1) - pt Y L - 6 * (↑C / 2 ^ 60 - 2) * (x t - v_pos X) = x (t - 1) - pt Y L - (↑Q / 2 ^ 60 - 1) * (x t - v_pos X) + -(1 / 2 ^ 60 * (6 * ↑C - (↑Q + 12682136550675316736))) * (x t - v_pos X) -/ ring))

theorem Cen.flat (c : Cen x t X Y L Q l h) (hY : 0 < Y) : Bd (2 / 5 * (x (t - 1) - (v_pos Y + L / 1237940039285380274899124224))) (v_off 2305843009213693952 Q l h) :=
  (c.off hY _).eq (by rw [pos_eq 2305843009213693952, pt]; push_cast; /-> ⊢ 2 / 5 * (x (t - 1) - (v_pos Y + ↑L / 1237940039285380274899124224)) = 2 / 5 * (x (t - 1) - (v_pos Y + ↑L / 2 ^ 90) - 6 * (2305843009213693952 / 2 ^ 60 - 2) * (x t - v_pos X)) -/ ring)

theorem Cen.start (c : Cen x t X Y L Q l h) (n : Noisy 1 (bw x t)) : Start 1 (bw x t) X Y L C l (v_off C Q l h) :=
  ⟨n, by simpa [bw] using c.1, fun _ hY _ => (c.off hY _).neg.eq (by simp [bw]; /-> ⊢ -(2 / 5 * (x (t - 1) - pt Y L)) + 12 / 5 * v_pos C * (x t - v_pos X) = -(2 / 5 * (x (t - 1) - pt Y L - 6 * v_pos C * (x t - v_pos X))) -/ ring)⟩

theorem past_ran (W : Win x t) (c : Cen x t X Y L Q l h) (p : 0 < v_past mode m X Y L Q l h) (hm : mode < 2 := by decide) :
    ∃ T, Ran (bw x t) T mode (m % 64) (m / 64) (v_axis Q) 0 0 (v_past mode m X Y L Q l h) := by
  refine ⟨_, run_spec ?_ (v_past.eq_1 ..).symm p⟩
  --> ⊢ Start (if mode < 2 then 1 else 0) (bw x t) X Y L (v_axis Q) l (v_off (v_axis Q) Q l h)
  rw [if_pos hm]
  --> ⊢ Start 1 (bw x t) X Y L (v_axis Q) l (v_off (v_axis Q) Q l h)
  exact c.start W.noisy

def Slope (x : ℤ → ℝ) (t : ℤ) (R : ℕ) : Prop := ∀ w, Uns x t w → Bd (2 / 5 * w (t - 1) - 12 / 5 * v_pos (v_cen R)) (v_rad R)

theorem past_slope (W : Win x t) (c : Cen x t X Y L Q l h) (p : 0 < v_past 1 m X Y L Q l h) : Slope x t (v_past 1 m X Y L Q l h) :=
  fun _ u => ((past_ran W c p).choose_spec.slope (.inl rfl) _ u.dec).neg.eq (by simp [bw]; /-> ⊢ 2 / 5 * x✝ (t - 1) - 12 / 5 * v_pos (v_cen (v_past 1 m X Y L Q l h)) = -(12 / 5 * v_pos (v_cen (v_past 1 m X Y L Q l h))) + x✝ (t - 1) * (2 / 5) -/ ring)

theorem pos_sub (p : 0 < X + 2305843009213693952 - C) : v_pos (X + 2305843009213693952 - C) = v_pos X - v_pos C := by
  rw [v_pos, Nat.cast_sub (by omega), v_pos, v_pos]; push_cast; /-> ⊢ (↑X + 2305843009213693952 - ↑C) / 1152921504606846976 - 2 = ↑X / 1152921504606846976 - 2 - (↑C / 1152921504606846976 - 2) -/ ring

theorem fut_ran (q : Quiet x) (c : Cen x t X Y L Q l h) (hY : 0 < Y) (p : 0 < v_fut mode k g X Y L Q l h R s) (hm : ¬mode < 2 := by decide) :
    ∃ T, Ran (fw x t) T mode k g (X + 2305843009213693952 - v_cen R) (v_add (v_rad R) (v_co l)) s (v_fut mode k g X Y L Q l h R s) := by
  refine ⟨_, run_spec ?_ (v_fut.eq_1 ..).symm p⟩
  --> ⊢ Start (if mode < 2 then 1 else 0) (fw x t) X (v_next 0 0 X 0 Y L) (v_next 1 0 X 0 Y L) (X + 2305843009213693952 - v_cen R) l (v_add (v_off (v_cen R) Q l h) (v_sq l))
  rw [if_neg hm]
  --> ⊢ Start 0 (fw x t) X (v_next 0 0 X 0 Y L) (v_next 1 0 X 0 Y L) (X + 2305843009213693952 - v_cen R) l …
  refine ⟨fun j _ => le_of_eq_of_le ?_ ((q (t + j + 1)).trans (by norm_num [eps])), by simpa [fw] using c.1, fun h0 h1 h2 => ?_⟩
  --> j : ℕ;  x✝ : 0 * j < 69
  --> ⊢ |rs 0 (fw x t j) (fw x t (j + 1)) (fw x t (j + 1 + 1))| = |res x (t + ↑j + 1)|
  · simp only [rs, res, fw, if_true]; push_cast; /-> ⊢ |x (t + (↑j + 1 + 1)) - (1 - 6 / 5 * x (t + (↑j + 1)) ^ 2 + 2 / 5 * x (t + ↑j))| = |x (t + ↑j + 1 + 1) - (1 - 6 / 5 * x (t + ↑j + 1) ^ 2 + 2 / 5 * x (t + ↑j + 1 - 1))| -/ ring_nf
  --> h0 : X ≤ 4611686018427387904;  h1 : 0 < v_next 0 0 X 0 Y L
  --> h2 : 0 < X + 2305843009213693952 - v_cen R
  --> ⊢ Bd ((-(2 / 5)) ^ 0 * (fw x t 1 - pt (v_next 0 0 X 0 Y L) (v_next 1 0 X 0 Y L)) + 12 / 5 * v_pos (X + 2305843009213693952 - v_cen R) * (fw x t 0 - v_pos X)) …
  have a := abs_le.1 (next_spec (by simpa using h0) h1)
  --> a : -(5 / 2 ^ 90) ≤ rs 0 (pt Y L) (pt X 0) (pt (v_next 0 0 X 0 Y L) (v_next 1 0 X 0 Y L)) ∧ rs 0 (pt Y L) (pt X 0) (pt (v_next 0 0 X 0 Y L) (v_next 1 0 X 0 Y L)) ≤ 5 / 2 ^ 90
  have b := abs_le.1 (q t)
  --> b : -eps ≤ res x t ∧ res x t ≤ eps
  have d := sq_nonneg (x t - v_pos X)
  --> d : 0 ≤ (x t - v_pos X) ^ 2
  refine ((c.off hY _).add ⟨le_trans ?_ c.1.sq.hi⟩).eq (add_sub_cancel _ _).symm
  --> ⊢ |… + … - 2 / 5 * (x (t - 1) - pt Y L - 6 * v_pos (v_cen R) * (x t - v_pos X))| ≤ 1.22 * (x t - v_pos X) ^ 2 + 1 / 2 ^ 85
  simp only [pos_sub h2, rs, res, eps, fw, pt.eq_1 X, if_true, Nat.cast_zero, Nat.cast_one, add_zero] at a b ⊢
  --> b : -(1 / 2 ^ 86) ≤ x (t + 1) - (1 - 6 / 5 * x t ^ 2 + 2 / 5 * x (t - 1)) ∧ x (t + 1) - (1 - 6 / 5 * x t ^ 2 + 2 / 5 * x (t - 1)) ≤ 1 / 2 ^ 86
  --> a : -(5 / 2 ^ 90) ≤ pt (v_next 0 0 X 0 Y L) (v_next 1 0 X 0 Y L) - (1 - 6 / 5 * (v_pos X + 0 / 2 ^ 90) ^ 2 + 2 / 5 * pt Y L) ∧ pt (v_next 0 0 X 0 Y L) (v_next 1 0 X 0 Y L) - (1 - 6 / 5 * (v_pos X + 0 / 2 ^ 90) ^ 2 + 2 / 5 * pt Y L) ≤ 5 / 2 ^ 90
  --> ⊢ |(-(2 / 5)) ^ 0 * (x (t + 1) - …) + 12 / 5 * (v_pos X - v_pos (v_cen R)) * (x t - v_pos X) - …| ≤ …
  exact abs_le.2 ⟨by linarith only [a, b, d], by linarith only [a, b, d]⟩

theorem rec_spec (q : Quiet x) (c : Cen x t X Y L Q l h) (hY : 0 < Y) (S : Slope x t R) (p : 0 < v_fut 3 k g X Y L Q l h R s)
    (hs : s ≤ 1) (e : sgn (side x t) = pm s) : RecAt x t := by
  obtain ⟨_, H⟩ := fut_ran q c hY p
  --> w✝ : (ℕ → ℝ) → Prop
  --> H : Ran (fw x t) w✝ 3 k g (X + 2305843009213693952 - v_cen R) (v_add (v_rad R) (v_co l)) s (v_fut 3 k g X Y L Q l h R s)
  refine ⟨k, H.size.1, H.size.2.1, H.noCrit (by decide), fun w r a => H.recover rfl hs _ (fw w t)
    ⟨by simp [ori], fun j => by rw [tn_fw]; exact prod_range_succ _ _⟩ (by simp [ori, e])
    (fun j h => by rw [LN_fw]; exact a _ (by omega) (by omega)) (by simp [fw, r.1]) ?_⟩
  --> w : ℤ → ℝ;  r : Rec w t;  a : ∀ (i : ℤ), t - 70 < i → i < t + ↑k → Approx x w i
  --> ⊢ Bd (fw w t 1 + 12 / 5 * v_pos (X + 2305843009213693952 - v_cen R)) (v_add (v_rad R) (v_co l))
  refine ((S w ⟨r, fun i h0 h1 => a i h0 (by omega)⟩).add ⟨le_trans ?_ (co_spec (c.1.le.trans (by norm_num)))⟩).eq (add_sub_cancel _ _).symm
  --> ⊢ |fw w t 1 + … - (2 / 5 * w (t - 1) - 12 / 5 * v_pos (v_cen R))| ≤ 12 / 5 * |x t - v_pos X| + 27 / 20 * rho + 1 / 2 ^ 46
  have b := abs_le.1 (a t (by omega) (by have := H.size.1; /-> this : 0 < k  ⊢ t < t + ↑k -/ omega))
  --> b : -(6 / 5 * rho * (|w t| + 1 / 8)) ≤ lin x w t ∧ lin x w t ≤ 6 / 5 * rho * (|w t| + 1 / 8)
  have d := abs_le.1 (le_refl |x t - v_pos X|)
  --> d : -|x t - v_pos X| ≤ x t - v_pos X ∧ x t - v_pos X ≤ |x t - v_pos X|
  simp only [pos_sub H.size.2.2, fw, lin, r.1, abs_one, rho, Nat.cast_one] at b ⊢
  --> b : -(6 / 5 * (1 / 2 ^ 43) * (1 + 1 / 8)) ≤ w (t + 1) + 12 / 5 * x t * 1 - 2 / 5 * w (t - 1) ∧ w (t + 1) + 12 / 5 * x t * 1 - 2 / 5 * w (t - 1) ≤ 6 / 5 * (1 / 2 ^ 43) * (1 + 1 / 8)
  --> ⊢ |w (t + 1) + 12 / 5 * (v_pos X - v_pos (v_cen R)) - …| ≤ 12 / 5 * |x t - v_pos X| + 27 / 20 * (1 / 2 ^ 43) + 1 / 2 ^ 46
  exact abs_le.2 ⟨by linarith only [b, d], by linarith only [b, d]⟩

theorem apart_spec (S : Slope x t R) (S' : 0 < R' → Slope x t R') (p : 0 < v_apart R R') : RecAt x t := by
  obtain ⟨a, b⟩ := (ite_ne_right_iff.1 p.ne').1
  --> a : 0 < R';  b : v_val (v_rad R) + v_val (v_rad R') < 2.4 * |v_pos (v_cen R) - v_pos (v_cen R')|
  refine ⟨1, le_rfl, by decide, by omega, fun w r h => False.elim ?_⟩
  --> w : ℤ → ℝ;  r : Rec w t;  h : ∀ (i : ℤ), t - 70 < i → i < t + ↑1 → Approx x w i  ⊢ False
  have u : Uns x t w := ⟨r, fun i h0 h1 => h i h0 (by omega)⟩
  rcases abs_choice (v_pos (v_cen R) - v_pos (v_cen R')) with e | e <;> linarith [abs_le.1 (S w u).le, abs_le.1 (S' a w u).le]

def Stab (x : ℤ → ℝ) (t : ℤ) (R : ℕ) : Prop := ∀ v, Dec (fw x t) 1.6 v → Bd (v 1 + 12 / 5 * v_pos (v_cen R)) (v_rad R)

theorem envs_spec (W : Win x t) (q : Quiet x) {x0 y1 : ℝ} (S : Slope x t R) (S' : Stab x t R') (r : v_rad R ≤ 31981568 ∧ v_rad R' ≤ 31981568)
    (p : 0 < v_env x0 y1 (6 * v_pos (v_cen R)) (-2.4 * v_pos (v_cen R')))
    (e0 : Bd (x t - x0) 31981568) (e1 : Bd (2 / 5 * (x (t - 1) - y1)) 31981568) : Envs x t := by
  have b {a : ℝ} (e : Bd a 31981568) := abs_le.1 (e.le.trans_eq (val_oct _ 24))
  --> b : ∀ {a : ℝ}, Bd a 31981568 → -(1 / 2 ^ 24) ≤ a ∧ a ≤ 1 / 2 ^ 24
  refine env_spec W q p ?_ ?_ (fun w u => ?_) (fun v u => ?_) <;> simp only [bw, Nat.cast_zero, Nat.cast_one, sub_zero, abs_le]
  --> ⊢ -(1 / 2 ^ 22) ≤ x t - x0 ∧ x t - x0 ≤ 1 / 2 ^ 22
  · constructor <;> linarith only [b e0]
  --> ⊢ -(1 / 2 ^ 22) ≤ x (t - 1) - y1 ∧ x (t - 1) - y1 ≤ 1 / 2 ^ 22
  · constructor <;> linarith only [b e1]
  --> w : ℤ → ℝ;  u : Uns x t w
  --> ⊢ -(1 / 2 ^ 22) ≤ w (t - 1) - 6 * v_pos (v_cen R) ∧ w (t - 1) - 6 * v_pos (v_cen R) ≤ 1 / 2 ^ 22
  · constructor <;> linarith only [b ((S w u).mono r.1)]
  --> v : ℕ → ℝ;  u : Dec (fw x t) 1.6 v
  --> ⊢ -(1 / 2 ^ 22) ≤ v 1 - -2.4 * v_pos (v_cen R') ∧ v 1 - -2.4 * v_pos (v_cen R') ≤ 1 / 2 ^ 22
  · constructor <;> linarith only [b ((S' v u).mono r.2)]

theorem defect_spec (cr : Crit x t) {lo hi d : ℕ} (S : Slope x t R) (S' : Stab x t R') (r : v_rad R ≤ 31981568 ∧ v_rad R' ≤ 31981568)
    (p : 0 < v_defect R R' lo hi d) (hc : x t - v_pos hi ≤ tau x t ∧ tau x t ≤ x t - v_pos lo) (hd : d ≤ 2 ^ 60 * |tau x t|) : DefAt x t := by
  obtain ⟨b0, b1⟩ := (ite_ne_right_iff.1 p.ne').1
  --> b0 : 12 * max (hi + 2305843009213693952 - (v_cen R + v_cen R')) (v_cen R + v_cen R' - (lo + 2305843009213693952)) + 5 * (v_fix (v_rad R) + v_fix (v_rad R')) ≤ 15728640
  --> b1 : 12 * max (hi + 2305843009213693952 - (v_cen R + v_cen R')) (v_cen R + v_cen R' - (lo + 2305843009213693952)) + 5 * (v_fix (v_rad R) + v_fix (v_rad R')) + 1310720 ≤ 12 * max d 524288
  have p0 := fix_le r.1
  --> p0 : v_val (v_rad R) ≤ ↑(v_fix (v_rad R)) / 2 ^ 60
  have p1 := fix_le r.2
  --> p1 : v_val (v_rad R') ≤ ↑(v_fix (v_rad R')) / 2 ^ 60
  have S (w u) := abs_le.1 (S w u).le
  --> S : ∀ (w : ℤ → ℝ), Uns x t w → -v_val (v_rad R) ≤ 2 / 5 * w (t - 1) - 12 / 5 * v_pos (v_cen R) ∧ 2 / 5 * w (t - 1) - 12 / 5 * v_pos (v_cen R) ≤ v_val (v_rad R)
  have S' (v u) := abs_le.1 (S' v u).le
  --> S' : ∀ (v : ℕ → ℝ), Dec (fw x t) 1.6 v → -v_val (v_rad R') ≤ v 1 + 12 / 5 * v_pos (v_cen R') ∧ v 1 + 12 / 5 * v_pos (v_cen R') ≤ v_val (v_rad R')
  generalize ec : (2305843009213693952 : ℕ) = c at b0 b1
  --> c : ℕ;  ec : 2305843009213693952 = c
  --> b0 : 12 * max (hi + c - (v_cen R + v_cen R')) (v_cen R + v_cen R' - (lo + c)) + … ≤ 15728640
  --> b1 : 12 * max (hi + c - (v_cen R + v_cen R')) (v_cen R + v_cen R' - (lo + c)) + … + 1310720 ≤ 12 * max d 524288
  generalize em : max (hi + c - _) _ = m at b0 b1
  --> m : ℕ;  em : max (hi + c - (v_cen R + v_cen R')) (v_cen R + v_cen R' - (lo + c)) = m
  --> b0 : 12 * m + 5 * (v_fix (v_rad R) + v_fix (v_rad R')) ≤ 15728640
  --> b1 : 12 * m + 5 * (v_fix (v_rad R) + v_fix (v_rad R')) + 1310720 ≤ 12 * max d 524288
  have m0 : hi + 2305843009213693952 ≤ m + v_cen R + v_cen R' ∧ v_cen R + v_cen R' ≤ m + lo + 2305843009213693952 := by omega
  rify at m0 b0 b1
  --> m0 : ↑hi + 2305843009213693952 ≤ ↑m + ↑(v_cen R) + ↑(v_cen R') ∧ ↑(v_cen R) + ↑(v_cen R') ≤ ↑m + ↑lo + 2305843009213693952
  --> b0 : 12 * ↑m + 5 * (↑(v_fix (v_rad R)) + ↑(v_fix (v_rad R'))) ≤ 15728640
  --> b1 : 12 * ↑m + 5 * (↑(v_fix (v_rad R)) + ↑(v_fix (v_rad R'))) + 1310720 ≤ 12 * max (↑d) 524288
  simp only [v_pos] at S S' hc
  --> hc : x t - (↑hi / 1152921504606846976 - 2) ≤ tau x t ∧ tau x t ≤ x t - (↑lo / 1152921504606846976 - 2)
  --> S : ∀ (w : ℤ → ℝ), Uns x t w → -v_val (v_rad R) ≤ 2 / 5 * w (t - 1) - 12 / 5 * (↑(v_cen R) / 1152921504606846976 - 2) ∧ 2 / 5 * w (t - 1) - 12 / 5 * (↑(v_cen R) / 1152921504606846976 - 2) ≤ v_val (v_rad R)
  --> S' : ∀ (v : ℕ → ℝ), Dec (fw x t) 1.6 v → -v_val (v_rad R') ≤ v 1 + 12 / 5 * (↑(v_cen R') / 1152921504606846976 - 2) ∧ v 1 + 12 / 5 * (↑(v_cen R') / 1152921504606846976 - 2) ≤ v_val (v_rad R')
  rintro _ ⟨v, vp, vf, rfl⟩
  --> v : ℤ → ℝ;  vp : Past x t v;  vf : Fut x t v
  --> ⊢ |lin x v t| ≤ 8 * r0 ∧ (r0 / 2 ≤ tau x t → r0 / 4 ≤ lin x v t) ∧ (tau x t ≤ -(r0 / 2) → lin x v t ≤ -(r0 / 4))
  have s := S v ⟨vp.1, fun i h0 h1 => by rw [Approx, vp.2 i h0 h1, abs_zero, rho]; /-> i : ℤ;  h0 : t - 70 < i;  h1 : i < t  ⊢ 0 ≤ 6 / 5 * (1 / 2 ^ 43) * (|v i| + 1 / 8) -/ positivity⟩
  --> s : -v_val (v_rad R) ≤ 2 / 5 * v (t - 1) - 12 / 5 * (↑(v_cen R) / 1152921504606846976 - 2) ∧ 2 / 5 * v (t - 1) - 12 / 5 * (↑(v_cen R) / 1152921504606846976 - 2) ≤ v_val (v_rad R)
  have s' := S' _ (dec_of_fut vf)
  --> s' : -v_val (v_rad R') ≤ fw v t 1 + 12 / 5 * (↑(v_cen R') / 1152921504606846976 - 2) ∧ fw v t 1 + 12 / 5 * (↑(v_cen R') / 1152921504606846976 - 2) ≤ v_val (v_rad R')
  clear p ec em r
  push_cast [fw] at b1 s'
  --> s' : -v_val (v_rad R') ≤ v (t + 1) + … ∧ v (t + 1) + … ≤ v_val (v_rad R')
  simp only [lin, vf.1, r0]
  --> ⊢ |v (t + 1) + 12 / 5 * x t * 1 - 2 / 5 * v (t - 1)| ≤ 8 * (1 / 2 ^ 40) ∧ (1 / 2 ^ 40 / 2 ≤ tau x t → 1 / 2 ^ 40 / 4 ≤ v (t + 1) + 12 / 5 * x t * 1 - 2 / 5 * v (t - 1)) ∧ (tau x t ≤ -(1 / 2 ^ 40 / 2) → v (t + 1) + 12 / 5 * x t * 1 - 2 / 5 * v (t - 1) ≤ -(1 / 2 ^ 40 / 4))
  have k (h : 1 / 2 ^ 40 / 2 ≤ |tau x t|) : max (d : ℝ) 524288 ≤ 2 ^ 60 * |tau x t| := max_le hd (by linarith only [h])
  refine ⟨?_, fun h => ?_, fun h => ?_⟩
  --> ⊢ |v (t + 1) + 12 / 5 * x t * 1 - 2 / 5 * v (t - 1)| ≤ 8 * (1 / 2 ^ 40)
  · have := abs_le.1 cr
    --> this : -(2 * r0) ≤ tau x t ∧ tau x t ≤ 2 * r0
    unfold r0 at this
    --> this : -(2 * (1 / 2 ^ 40)) ≤ tau x t ∧ tau x t ≤ 2 * (1 / 2 ^ 40)
    exact abs_le.2 ⟨by linarith, by linarith⟩
  --> h : 1 / 2 ^ 40 / 2 ≤ tau x t  ⊢ 1 / 2 ^ 40 / 4 ≤ v (t + 1) + 12 / 5 * x t * 1 - 2 / 5 * v (t - 1)
  · rw [abs_of_nonneg (by linarith only [h])] at k; /-> k : 1 / 2 ^ 40 / 2 ≤ tau x t → max (↑d) 524288 ≤ 2 ^ 60 * tau x t -/ linarith [k h]
  --> h : tau x t ≤ -(1 / 2 ^ 40 / 2)
  --> ⊢ v (t + 1) + 12 / 5 * x t * 1 - 2 / 5 * v (t - 1) ≤ -(1 / 2 ^ 40 / 4)
  · rw [abs_of_nonpos (by linarith only [h])] at k; /-> k : 1 / 2 ^ 40 / 2 ≤ -tau x t → max (↑d) 524288 ≤ 2 ^ 60 * -tau x t -/ linarith [k (le_neg.1 h)]

theorem test_spec (W : Win x t) (c : Cen x t X Y L Q l h) (hY : 0 < Y) {op a X0 X1 lo hi : ℕ} (b : v_pos X0 ≤ x t ∧ x t ≤ v_pos X1)
    (hc : x t - v_pos hi ≤ tau x t ∧ tau x t ≤ x t - v_pos lo) (e : 0 < v_test op m k a X0 X1 lo hi X Y L Q l h) : Goal x t a := by
  unfold v_test at e
  extract_lets R F at e
  --> R F : ℕ
  have S' (q : Quiet x) (h : 0 < F) : Stab x t F := by
    simp only [F, if_neg (ite_ne_left_iff.1 h.ne').1] at h ⊢
    --> h : 0 < v_fut 2 k 0 X Y L Q l h✝ R 0  ⊢ Stab x t (v_fut 2 k 0 X Y L Q l h✝ R 0)
    exact (fut_ran q c hY h).choose_spec.slope (.inr rfl)
  clear_value F
  have S := past_slope W c (Nat.pos_of_ne_zero (ite_ne_left_iff.1 e.ne').1)
  --> S : Slope x t (v_past 1 m X Y L Q l h)
  have hc' := hc
  --> hc' : x t - v_pos hi ≤ tau x t ∧ tau x t ≤ x t - v_pos lo
  simp only [v_pos] at b hc'
  --> b : ↑X0 / 1152921504606846976 - 2 ≤ x t ∧ x t ≤ ↑X1 / 1152921504606846976 - 2
  --> hc' : x t - (↑hi / 1152921504606846976 - 2) ≤ tau x t ∧ tau x t ≤ x t - (↑lo / 1152921504606846976 - 2)
  split_ifs at e with c0 c1 c2 c3 c3 c4 c1 c1 <;> first | exact absurd e (lt_irrefl 0) | skip
  --> c0 : ¬R = 0;  c1 : a = 2;  c2 : op = 9;  e : 0 < v_apart R (v_past 1 k X Y L Q l h)
  · subst c1; /-> ⊢ Goal x t 2 -/ exact fun _ _ => apart_spec S (past_slope W c) e
  --> c0 : ¬R = 0;  c1 : a = 2;  c2 : ¬op = 9;  c3 : hi < X0 + 1048576
  --> e : 0 < v_fut 3 k (op % 2) X Y L Q l h R 1
  · subst c1
    --> ⊢ Goal x t 2
    refine fun r q => rec_spec q c hY S e le_rfl ?_
    --> r : Reg x t;  q : Quiet x  ⊢ sgn (side x t) = pm 1
    rify at c3; rw [Reg, r0, le_abs] at r
    --> r : 1 / 2 ^ 40 ≤ tau x t ∨ 1 / 2 ^ 40 ≤ -tau x t;  c3 : ↑hi < ↑X0 + 1048576
    simp [sgn, side, pm, show 0 < tau x t by rcases r with r | r <;> linarith only [r, b, hc', c3]]
  --> c0 : ¬R = 0;  c1 : a = 2;  c2 : ¬op = 9;  c3✝ : ¬hi < X0 + 1048576;  c3 : X1 < lo + 1048576
  --> e : 0 < v_fut 3 k (op % 2) X Y L Q l h R 0
  · subst c1
    --> ⊢ Goal x t 2
    refine fun r q => rec_spec q c hY S e zero_le_one ?_
    --> r : Reg x t;  q : Quiet x  ⊢ sgn (side x t) = pm 0
    rify at c3; rw [Reg, r0, le_abs] at r
    --> r : 1 / 2 ^ 40 ≤ tau x t ∨ 1 / 2 ^ 40 ≤ -tau x t;  c3 : ↑X1 < ↑lo + 1048576
    simp [sgn, side, pm, show ¬0 < tau x t by rcases r with r | r <;> linarith only [r, b, hc', c3]]
  --> c0 : ¬R = 0;  c1✝ : ¬a = 2;  c4 : 0 < F ∧ v_rad R ≤ 31981568 ∧ v_rad F ≤ 31981568;  c1 : a = 3
  --> e : 0 < v_defect R F lo hi (max (X0 - hi) (lo - X1))
  · subst c1
    --> c1 : ¬3 = 2  ⊢ Goal x t 3
    refine fun cr q => defect_spec cr S (S' q c4.1) c4.2 e hc ?_
    --> cr : Crit x t;  q : Quiet x  ⊢ ↑(max (X0 - hi) (lo - X1)) ≤ 2 ^ 60 * |tau x t|
    simp only [Nat.cast_max, sub_real, max_le_iff]
    --> ⊢ (↑X0 - ↑hi ≤ 2 ^ 60 * |tau x t| ∧ 0 ≤ 2 ^ 60 * |tau x t|) ∧ ↑lo - ↑X1 ≤ 2 ^ 60 * |tau x t| ∧ 0 ≤ 2 ^ 60 * |tau x t|
    and_intros <;> linarith only [b, hc', abs_le.1 (le_refl |tau x t|)]
  --> c0 : ¬R = 0;  c1✝¹ : ¬a = 2;  c4 : 0 < F ∧ v_rad R ≤ 31981568 ∧ v_rad F ≤ 31981568;  c1✝ : ¬a = 3
  --> c1 : a = 5 ∧ l ≤ 31981568 ∧ v_off 2305843009213693952 Q l h ≤ 31981568
  --> e : 0 < v_env (v_pos X) (v_pos Y + ↑L / 1237940039285380274899124224) (6 * v_pos (v_cen R)) (-2.4 * v_pos (v_cen F))
  obtain ⟨rfl, c2, c3⟩ := c1
  --> c1✝ : ¬5 = 2;  c1 : ¬5 = 3;  c2 : l ≤ 31981568;  c3 : v_off 2305843009213693952 Q l h ≤ 31981568
  --> ⊢ Goal x t 5
  exact fun _ q => envs_spec W q S (S' q c4.1) c4.2 e (c.1.mono c2) ((c.flat hY).mono c3)

theorem leaf_spec (W : Win x t) (c : Cen x t X Y L Q l h) (hY : 0 < Y) {op a b X0 X1 lo hi : ℕ} (bx : v_pos X0 ≤ x t ∧ x t ≤ v_pos X1)
    (hc : x t - v_pos hi ≤ tau x t ∧ tau x t ≤ x t - v_pos lo) (ha : a ≤ g) (hb : g ≤ b)
    (e : 0 < v_leaf op m k a b X0 X1 lo hi X Y L Q l h) : Goal x t g := by
  unfold v_leaf at e
  split_ifs at e with c0 c0 c1 c2 c2 c2
  --> c0 : op = 5;  e : 0 < v_past 0 m X Y L Q l h
  · exact ((if_neg zero_ne_one).mp ((past_ran W c e).choose_spec.back rfl) W.back).elim
  --> c0✝ : ¬op = 5;  c0 : 3 ≤ a ∧ (hi + 2097152 < X0 ∨ X1 + 2097152 < lo);  e : 0 < 1
  · simp only [v_pos] at hc bx
    --> bx : ↑X0 / 1152921504606846976 - 2 ≤ x t ∧ x t ≤ ↑X1 / 1152921504606846976 - 2
    --> hc : x t - (↑hi / 1152921504606846976 - 2) ≤ tau x t ∧ tau x t ≤ x t - (↑lo / 1152921504606846976 - 2)
    obtain ⟨h1, h2⟩ := c0
    --> c0 : ¬op = 5;  h1 : 3 ≤ a;  h2 : hi + 2097152 < X0 ∨ X1 + 2097152 < lo
    rify at h2
    --> h2 : ↑hi + 2097152 < ↑X0 ∨ ↑X1 + 2097152 < ↑lo
    have : ¬Crit x t := by rw [Crit, r0, abs_le]; /-> ⊢ ¬(-(2 * (1 / 2 ^ 40)) ≤ tau x t ∧ tau x t ≤ 2 * (1 / 2 ^ 40)) -/ rcases h2 with h | h <;> intro k <;> linarith only [h, k, hc, bx]
    obtain ⟨_ | _ | g, rfl⟩ := Nat.exists_eq_add_of_le' (h1.trans ha) <;> exact fun h => (this h).elim
  --> c0✝ : ¬op = 5;  c0 : ¬(3 ≤ a ∧ (hi + 2097152 < X0 ∨ X1 + 2097152 < lo));  c1 : a ≠ b;  e : 0 < 0
  · cases e
  --> c0✝ : ¬op = 5;  c0 : ¬(3 ≤ a ∧ (hi + 2097152 < X0 ∨ X1 + 2097152 < lo));  c1 : ¬a ≠ b;  c2 : a = 4
  --> e : 0 < v_fut 4 (96 + (k - 96)) 0 X Y L Q l h (v_axis Q) 0
  all_goals obtain rfl : a = g := le_antisymm ha (not_not.1 c1 ▸ hb)
  --> ha : a ≤ a;  hb : a ≤ b  ⊢ Goal x t a
  · subst c2; /-> c0 : ¬(3 ≤ 4 ∧ (hi + 2097152 < X0 ∨ X1 + 2097152 < lo));  c1 : ¬4 ≠ b;  ha : 4 ≤ 4;  hb : 4 ≤ b  ⊢ Goal x t 4 -/ exact fun _ q => (fut_ran q c hY e).imp fun _ h => ⟨_, _, _, _, h⟩
  --> c2✝ : ¬a = 4;  c2 : a = 1
  --> e : 0 < v_trap (v_pos X) (v_pos Y + ↑L / 1237940039285380274899124224) (3.5 * v_val l + v_val (v_off 2305843009213693952 Q l h))
  --> ha : a ≤ a;  hb : a ≤ b  ⊢ Goal x t a
  · subst c2
    --> c0 : ¬(3 ≤ 1 ∧ (hi + 2097152 < X0 ∨ X1 + 2097152 < lo));  c1 : ¬1 ≠ b;  c2 : ¬1 = 4;  ha : 1 ≤ 1
    --> hb : 1 ≤ b  ⊢ Goal x t 1
    obtain ⟨h0, h1, h2⟩ := (ite_ne_right_iff.1 e.ne').1
    --> h0 : |v_pos X| ≤ 1.5
    --> h1 : |1 - 1.2 * v_pos X ^ 2 + 0.4 * (v_pos Y + ↑L / 1237940039285380274899124224)| + (3.5 * v_val l + v_val (v_off 2305843009213693952 Q l h)) ≤ 1.4099
    --> h2 : 3.5 * v_val l + v_val (v_off 2305843009213693952 Q l h) ≤ 1 - 1.2 * v_pos X ^ 2 + 0.4 * (v_pos Y + ↑L / 1237940039285380274899124224) + v_pos X + 2.2999 - (3.5 * v_val l + v_val (v_off 2305843009213693952 Q l h))
    intro q
    --> q : Quiet x  ⊢ InR x (t + 1)
    have r := abs_le.1 (q t)
    --> r : -eps ≤ res x t ∧ res x t ≤ eps
    have h3 := abs_le.1 (abs_mul_le c.1.le ((abs_add_le _ _).trans (add_le_add (W.1 t le_rfl).1 h0)))
    --> h3 : -(v_val l * (141 / 100 + 1.5)) ≤ (x t - v_pos X) * (x t + v_pos X) ∧ (x t - v_pos X) * (x t + v_pos X) ≤ v_val l * (141 / 100 + 1.5)
    unfold res eps at r
    --> r : -(1 / 2 ^ 86) ≤ x (t + 1) - (1 - 6 / 5 * x t ^ 2 + 2 / 5 * x (t - 1)) ∧ x (t + 1) - (1 - 6 / 5 * x t ^ 2 + 2 / 5 * x (t - 1)) ≤ 1 / 2 ^ 86
    rw [InR, add_sub_cancel_right, abs_le]
    --> ⊢ (-(141 / 100) ≤ x (t + 1) ∧ x (t + 1) ≤ 141 / 100) ∧ -(23 / 10) ≤ x (t + 1) + x t
    and_intros <;> linarith only [r, h2, h3, abs_le.1 (le_sub_right_of_add_le h1), abs_le.1 c.1.le, abs_le.1 (c.flat hY).le]
  --> c2✝¹ : ¬a = 4;  c2✝ : ¬a = 1;  c2 : a = 2 ∧ hi < X0 + 1048576 ∧ X1 < lo + 1048576;  e : 0 < 1
  --> ha : a ≤ a;  hb : a ≤ b  ⊢ Goal x t a
  · simp only [v_pos] at hc bx
    --> bx : ↑X0 / 1152921504606846976 - 2 ≤ x t ∧ x t ≤ ↑X1 / 1152921504606846976 - 2
    --> hc : x t - (↑hi / 1152921504606846976 - 2) ≤ tau x t ∧ tau x t ≤ x t - (↑lo / 1152921504606846976 - 2)
    obtain ⟨rfl, h2⟩ := c2
    --> h2 : hi < X0 + 1048576 ∧ X1 < lo + 1048576;  c0 : ¬(3 ≤ 2 ∧ (hi + 2097152 < X0 ∨ X1 + 2097152 < lo))
    --> c1 : ¬2 ≠ b;  c2✝ : ¬2 = 4;  c2 : ¬2 = 1;  ha : 2 ≤ 2;  hb : 2 ≤ b  ⊢ Goal x t 2
    rify at h2
    --> h2 : ↑hi < ↑X0 + 1048576 ∧ ↑X1 < ↑lo + 1048576
    intro r
    --> r : Reg x t  ⊢ Quiet x → RecAt x t
    rw [Reg, r0, le_abs] at r
    --> r : 1 / 2 ^ 40 ≤ tau x t ∨ 1 / 2 ^ 40 ≤ -tau x t
    rcases r with r | r <;> linarith only [r, h2, hc, bx]
  --> c2✝¹ : ¬a = 4;  c2✝ : ¬a = 1;  c2 : ¬(a = 2 ∧ hi < X0 + 1048576 ∧ X1 < lo + 1048576)
  --> e : 0 < v_test op m k a X0 X1 lo hi X Y L Q l h;  ha : a ≤ a;  hb : a ≤ b  ⊢ Goal x t a
  exact test_spec W c hY bx hc e

end Hen.V.Z
end

section -- V.Thin
/-! Finding the heights at which a thin box meets the attractor. -/

namespace Hen.V.Z
open Numerics

def Sec (θ : ℝ) (a b E : ℕ) (x : ℝ) : Prop := |(x + 2) * 2 ^ 28 - mix θ a b| ≤ (E : ℝ)

def Two (θ : ℝ) (s t : ℕ) : Prop := s ≤ 32768 * θ ∧ 32768 * θ ≤ t ∧ t ≤ 32768

def Keep (θ : ℝ) (r : ℕ) : Prop := Two θ (r / 281474976710656 % 65536) (r / 4294967296 % 65536) ∨ Two θ (r / 65536 % 65536) (r % 65536)

variable [OK] {θ y : ℝ} {x : ℕ → ℝ} {a b s t j n k A B E : ℕ}

theorem mix_spec (h : s ≤ 32768) (a b : ℕ) : v_mix s a b ≤ (a + s / 32768 * (b - a) : ℝ) ∧ (a + s / 32768 * (b - a) : ℝ) ≤ v_mix s a b + 1 := by
  have := div_real (a * (32768 - s) + b * s) 32768
  --> this : ↑32768 * ↑((a * (32768 - s) + b * s) / 32768) ≤ ↑(a * (32768 - s) + b * s) ∧ ↑(a * (32768 - s) + b * s) + 1 ≤ ↑32768 * ↑((a * (32768 - s) + b * s) / 32768) + ↑32768
  push_cast [Nat.cast_sub h] at this
  --> this : 32768 * … ≤ ↑a * (32768 - ↑s) + ↑b * ↑s ∧ ↑a * (32768 - ↑s) + ↑b * ↑s + 1 ≤ 32768 * … + 32768
  unfold v_mix
  --> ⊢ ↑((a * (32768 - s) + b * s) / 32768) ≤ ↑a + ↑s / 32768 * (↑b - ↑a) ∧ ↑a + ↑s / 32768 * (↑b - ↑a) ≤ ↑((a * (32768 - s) + b * s) / 32768) + 1
  constructor <;> linarith

theorem back_spec {Y M X L : ℕ} (e : v_back k Y M X L = A) (h : 0 < A) : ∃ p, Noisy 1 p ∧ p 0 = pt Y M ∧ p 1 = pt X L ∧
    |(p k + 2) * 2 ^ 28 - (A / 4294967296 : ℕ)| ≤ 1 ∧ |(p (k + 1) + 2) * 2 ^ 28 - (A % 4294967296 : ℕ)| ≤ 1 := by
  have top (X L : ℕ) {a : ℕ} (e : a = (X + L / 1073741824) / 4294967296) : |(pt X L + 2) * 2 ^ 28 - a| ≤ 1 := by
    have : a * 2 ^ 62 ≤ X * 2 ^ 30 + L ∧ X * 2 ^ 30 + L ≤ (a + 1) * 2 ^ 62 := by omega
    rify at this
    --> this : ↑a * 2 ^ 62 ≤ ↑X * 2 ^ 30 + ↑L ∧ ↑X * 2 ^ 30 + ↑L ≤ (↑a + 1) * 2 ^ 62
    unfold pt v_pos
    --> ⊢ |(↑X / 1152921504606846976 - 2 + ↑L / 2 ^ 90 + 2) * 2 ^ 28 - ↑a| ≤ 1
    exact abs_le.2 ⟨by linarith only [this], by linarith only [this]⟩
  induction k using Nat.strong_induction_on generalizing Y M X L with | _ k ih =>
  --> ih : ∀ m < k, ∀ {Y M X L : ℕ}, v_back m Y M X L = A → ∃ p, Noisy 1 p ∧ p 0 = pt Y M ∧ p 1 = pt X L ∧ |(p m + 2) * 2 ^ 28 - ↑(A / 4294967296)| ≤ 1 ∧ |(p (m + 1) + 2) * 2 ^ 28 - ↑(A % 4294967296)| ≤ 1
  rw [v_back] at e
  --> e : (if X = 0 ∨ 4611686018427387904 < X + L / 1073741824 then 0 else if k = 0 then (Y + M / 1073741824) / 4294967296 * 4294967296 + (X + L / 1073741824) / 4294967296 else v_back (k - 1) X L (v_next 0 1 X L Y M) (v_next 1 1 X L Y M)) = A
  split_ifs at e with c d
  --> c : X = 0 ∨ 4611686018427387904 < X + L / 1073741824;  e : 0 = A
  · omega
  --> c : ¬(X = 0 ∨ 4611686018427387904 < X + L / 1073741824);  d : k = 0
  --> e : (Y + M / 1073741824) / 4294967296 * 4294967296 + (X + L / 1073741824) / 4294967296 = A
  · subst d
    --> ih : ∀ m < 0, ∀ {Y M X L : ℕ}, v_back m Y M X L = A → ∃ p, Noisy 1 p ∧ p 0 = pt Y M ∧ p 1 = pt X L ∧ |(p m + 2) * 2 ^ 28 - ↑(A / 4294967296)| ≤ 1 ∧ |(p (m + 1) + 2) * 2 ^ 28 - ↑(A % 4294967296)| ≤ 1
    --> ⊢ ∃ p, Noisy 1 p ∧ p 0 = pt Y M ∧ p 1 = pt X L ∧ |(p 0 + 2) * 2 ^ 28 - ↑(A / 4294967296)| ≤ 1 ∧ |(p (0 + 1) + 2) * 2 ^ 28 - ↑(A % 4294967296)| ≤ 1
    exact ⟨fun n => (Nat.rec (pt Y M, pt X L) (fun _ p => (p.2, 5 / 2 * (p.1 - 1) + 3 * p.2 ^ 2)) n : ℝ × ℝ).1,
      fun j _ => (abs_eq_zero.2 (by simp [rs]; ring)).trans_le (by positivity), rfl, rfl, top Y M (by omega), top X L (by omega)⟩
  --> c : ¬(X = 0 ∨ 4611686018427387904 < X + L / 1073741824);  d : ¬k = 0
  --> e : v_back (k - 1) X L (v_next 0 1 X L Y M) (v_next 1 1 X L Y M) = A
  obtain ⟨k, rfl⟩ := Nat.exists_eq_add_one_of_ne_zero d
  --> ih : ∀ m < k + 1, …;  d : ¬k + 1 = 0
  --> e : v_back (k + 1 - 1) X L (v_next 0 1 X L Y M) (v_next 1 1 X L Y M) = A
  --> ⊢ ∃ p, Noisy 1 p ∧ p 0 = pt Y M ∧ p 1 = pt X L ∧ |(p (k + 1) + 2) * 2 ^ 28 - ↑(A / 4294967296)| ≤ 1 ∧ |(p (k + 1 + 1) + 2) * 2 ^ 28 - ↑(A % 4294967296)| ≤ 1
  obtain ⟨p, n, p0, p1, f⟩ := ih k k.lt_add_one e
  --> p : ℕ → ℝ;  n : Noisy 1 p;  p0 : p 0 = pt X L
  --> p1 : p 1 = pt (v_next 0 1 X L Y M) (v_next 1 1 X L Y M)
  --> f : |(p k + 2) * 2 ^ 28 - ↑(A / 4294967296)| ≤ 1 ∧ |(p (k + 1) + 2) * 2 ^ 28 - ↑(A % 4294967296)| ≤ 1
  refine ⟨fun | 0 => pt Y M | j + 1 => p j, fun | 0, _ => ?_ | j + 1, _ => n j (by omega), rfl, p0, f⟩
  --> x✝ : 1 * 0 < 69
  --> ⊢ |rs 1 ((fun x => match x with | 0 => pt Y M | j.succ => p j) 0) ((fun x => match x with | 0 => pt Y M | j.succ => p j) (0 + 1)) ((fun x => match x with | 0 => pt Y M | j.succ => p j) (0 + 1 + 1))| ≤ 21 / 2 ^ 90
  rw [v_back] at e
  simp only [p0, p1]
  --> ⊢ |rs 1 (pt Y M) (pt X L) (pt (v_next 0 1 X L Y M) (v_next 1 1 X L Y M))| ≤ 21 / 2 ^ 90
  exact (next_spec (by omega) (Nat.pos_of_ne_zero (not_or.1 (ite_ne_left_iff.1 (e ▸ h.ne')).1).1)).trans (by norm_num)

theorem Sec.btw (f : Frac θ) (h : Sec θ a b E y) (p : |y| ≤ 141 / 100) : Btw (min a b * 4294967296 - E * 4294967296) ((max a b + E) * 4294967296) y := by
  simp only [Btw, Sec, mix, enc, sub_real, abs_le, max_le_iff] at h p ⊢
  --> h : -↑E ≤ (y + 2) * 2 ^ 28 - (↑a + θ * (↑b - ↑a)) ∧ (y + 2) * 2 ^ 28 - (↑a + θ * (↑b - ↑a)) ≤ ↑E
  --> p : -(141 / 100) ≤ y ∧ y ≤ 141 / 100
  --> ⊢ (↑(min a b * 4294967296) - ↑(E * 4294967296) ≤ (y + 2) * 2 ^ 60 ∧ 0 ≤ (y + 2) * 2 ^ 60) ∧ (y + 2) * 2 ^ 60 ≤ ↑((max a b + E) * 4294967296)
  push_cast
  --> ⊢ (min ↑a ↑b * 4294967296 - ↑E * 4294967296 ≤ (y + 2) * 2 ^ 60 ∧ 0 ≤ (y + 2) * 2 ^ 60) ∧ (y + 2) * 2 ^ 60 ≤ (max ↑a ↑b + ↑E) * 4294967296
  and_intros <;> linarith only [h, p, f.mono (min_le_left (a : ℝ) b) (min_le_right (a : ℝ) b), f.mono (le_max_left (a : ℝ) b) (le_max_right (a : ℝ) b)]

theorem prev_spec (h : 0 < v_prev a b) : |(v_prev a b : ℝ) - (5 / 2 * a + 3 * b ^ 2 / 2 ^ 28 + 13 * 2 ^ 27 - 12 * b)| ≤ 1 := by
  have := div_real (671088640 * a + 3 * b * b) 268435456
  --> this : ↑268435456 * ↑((671088640 * a + 3 * b * b) / 268435456) ≤ ↑(671088640 * a + 3 * b * b) ∧ ↑(671088640 * a + 3 * b * b) + 1 ≤ ↑268435456 * ↑((671088640 * a + 3 * b * b) / 268435456) + ↑268435456
  unfold v_prev at h ⊢
  --> h : 0 < (671088640 * a + 3 * b * b) / 268435456 + 1744830464 - 12 * b
  --> ⊢ |↑((671088640 * a + 3 * b * b) / 268435456 + 1744830464 - 12 * b) - …| ≤ 1
  rw [Nat.cast_sub (Nat.lt_of_sub_pos h).le]
  --> ⊢ |↑(… + 1744830464) - ↑(12 * b) - …| ≤ 1
  push_cast at this ⊢
  --> this : 268435456 * … ≤ 671088640 * ↑a + 3 * ↑b * ↑b ∧ 671088640 * ↑a + 3 * ↑b * ↑b + 1 ≤ 268435456 * … + 268435456
  --> ⊢ |↑((671088640 * a + 3 * b * b) / 268435456) + 1744830464 - 12 * ↑b - …| ≤ 1
  exact abs_le.2 ⟨by linarith only [this], by linarith only [this]⟩

theorem dead_spec (hn : Noisy 1 x) (hb : Back x) (f : Frac θ) {a0 a1 b0 b1 : ℕ} (hj : j + n ≤ 65)
    (a : Sec θ a0 a1 A (x j)) (b : Sec θ b0 b1 B (x (j + 1))) : v_dead n a0 a1 A b0 b1 B = 0 := by
  induction n generalizing j a0 a1 A b0 b1 B with | zero => rw [v_dead, if_pos rfl] | succ n ih =>
  --> ih : ∀ {j A B a0 a1 b0 b1 : ℕ}, j + n ≤ 65 → Sec θ a0 a1 A (x j) → Sec θ b0 b1 B (x (j + 1)) → v_dead n a0 a1 A b0 b1 B = 0
  --> hj : j + (n + 1) ≤ 65  ⊢ v_dead (n + 1) a0 a1 A b0 b1 B = 0
  rw [v_dead, if_neg n.add_one_ne_zero]
  have h0 := abs_le.1 (hn j (by omega))
  --> h0 : -(21 / 2 ^ 90) ≤ rs 1 (x j) (x (j + 1)) (x (j + 1 + 1)) ∧ rs 1 (x j) (x (j + 1)) (x (j + 1 + 1)) ≤ 21 / 2 ^ 90
  --> ⊢ (long)
  rw [rs, if_neg one_ne_zero] at h0
  --> h0 : -(21 / 2 ^ 90) ≤ x j - (1 - 6 / 5 * x (j + 1) ^ 2 + 2 / 5 * x (j + 1 + 1)) ∧ x j - (1 - 6 / 5 * x (j + 1) ^ 2 + 2 / 5 * x (j + 1 + 1)) ≤ 21 / 2 ^ 90
  --> ⊢ (long)
  replace ih {c0 c1 C} := @ih (j + 1) B C b0 b1 c0 c1 (by omega) b
  --> ih : ∀ {c0 c1 C : ℕ}, Sec θ c0 c1 C (x (j + 1 + 1)) → v_dead n b0 b1 B c0 c1 C = 0  ⊢ (long)
  have o := out_spec hn hb 4 (by omega) (a.btw f (hb _).1) (b.btw f (hb _).1)
  --> o : v_out 4 (min a0 a1 * 4294967296 - A * 4294967296) ((max a0 a1 + A) * 4294967296) (min b0 b1 * 4294967296 - B * 4294967296) ((max b0 b1 + B) * 4294967296) = 0
  --> ⊢ (long)
  split_ifs with c
  swap
  --> c : ¬(v_dist b0 b1 + 4 * B < 67108864 ∧ 0 < v_prev a0 b0 ∧ 0 < v_prev a1 b1 ∧ v_prev a0 b0 < 1073741824 ∧ 452984832 < a0 + b0)
  --> ⊢ v_out 4 (min a0 a1 * 4294967296 - A * 4294967296) ((max a0 a1 + A) * 4294967296) (min b0 b1 * 4294967296 - B * 4294967296) ((max b0 b1 + B) * 4294967296) = 0
  · exact o
  --> c : v_dist b0 b1 + 4 * B < 67108864 ∧ 0 < v_prev a0 b0 ∧ 0 < v_prev a1 b1 ∧ v_prev a0 b0 < 1073741824 ∧ 452984832 < a0 + b0
  --> ⊢ v_dead (n + 1 - 1) b0 b1 B (v_prev a0 b0) (v_prev a1 b1) ((2684354560 * A + 3 * v_dist b0 b1 * v_dist b0 b1 + 12 * B * (v_dist (b0 + b1) 1073741824 + v_dist b0 b1 + B)) / 1073741824 + 3) = 0
  refine ih ?_
  --> ⊢ Sec θ (v_prev a0 b0) (v_prev a1 b1) … (x (j + 1 + 1))
  generalize e : _ * A + _ + _ = C
  --> C : ℕ
  --> e : 2684354560 * A + 3 * v_dist b0 b1 * v_dist b0 b1 + 12 * B * (v_dist (b0 + b1) 1073741824 + v_dist b0 b1 + B) = C
  --> ⊢ Sec θ (v_prev a0 b0) (v_prev a1 b1) (C / 1073741824 + 3) (x (j + 1 + 1))
  have h1 := div_real C 1073741824
  --> h1 : ↑1073741824 * ↑(C / 1073741824) ≤ ↑C ∧ ↑C + 1 ≤ ↑1073741824 * ↑(C / 1073741824) + ↑1073741824
  have h2 := f.abs (prev_spec c.2.1) (prev_spec c.2.2.1)
  replace e := congrArg (Nat.cast (R := ℝ)) e
  --> e : ↑(2684354560 * A + 3 * v_dist b0 b1 * v_dist b0 b1 + 12 * B * (v_dist (b0 + b1) 1073741824 + v_dist b0 b1 + B)) = ↑C
  push_cast [dist_real, Sec, mix] at e h1 a b ⊢
  --> a : |(x j + 2) * 2 ^ 28 - (↑a0 + θ * (↑a1 - ↑a0))| ≤ ↑A
  --> b : |(x (j + 1) + 2) * 2 ^ 28 - (↑b0 + θ * (↑b1 - ↑b0))| ≤ ↑B
  --> h1 : 1073741824 * ↑(C / 1073741824) ≤ ↑C ∧ ↑C + 1 ≤ 1073741824 * ↑(C / 1073741824) + 1073741824
  --> e : 2684354560 * ↑A + 3 * |↑b0 - ↑b1| * |↑b0 - ↑b1| + 12 * ↑B * (|↑b0 + ↑b1 - 1073741824| + |↑b0 - ↑b1| + ↑B) = ↑C
  --> ⊢ |(x (j + 1 + 1) + 2) * 2 ^ 28 - (↑(v_prev a0 b0) + θ * (↑(v_prev a1 b1) - ↑(v_prev a0 b0)))| ≤ ↑(C / 1073741824) + 3
  have h3 := abs_le.1 (abs_mul_le b ((abs_add_three _ _ _).trans (add_le_add_three (le_refl |(b0 + b1 - 1073741824 : ℝ)|)
    (abs_mul_le (abs_le.2 ⟨by linarith only [f.2], by linarith only [f.1]⟩ : |1 - 2 * θ| ≤ 1) (le_refl |(b0 - b1 : ℝ)|)) b)))
  refine abs_le.2 ⟨?_, ?_⟩ <;> linarith only [h0, h1, h2, h3, e, abs_le.1 a, sq_abs (b0 - b1 : ℝ), sq_nonneg ((1 - 2 * θ) * (b0 - b1)),
    mul_nonneg (mul_nonneg f.1 (sub_nonneg.2 f.2)) (sq_nonneg (b0 - b1 : ℝ))]

theorem exists_frac {a b : ℝ} (h : a ≤ y) (k : y ≤ b) : ∃ θ, Frac θ ∧ a + θ * (b - a) = y :=
  (segment_eq_image' ℝ a b).le (Icc_subset_segment ⟨h, k⟩)

theorem walk_spec (hn : Noisy 1 x) (hb : Back x) (f : θ ≤ 1) (hj : j + n ≤ 65)
    (a : Sec θ (A / 4294967296) (B / 4294967296) E (x j)) (b : Sec θ (A % 4294967296) (B % 4294967296) E (x (j + 1))) {k s w : ℕ} (h : s ≤ 32768 * θ) :
    v_walk k n A B E s w ≤ 32768 * θ := by
  induction k generalizing s w with | zero => rwa [v_walk, if_pos rfl] | succ k ih =>
  --> ih : ∀ {s w : ℕ}, ↑s ≤ 32768 * θ → ↑(v_walk k n A B E s w) ≤ 32768 * θ
  --> ⊢ ↑(v_walk (k + 1) n A B E s w) ≤ 32768 * θ
  rw [v_walk, if_neg k.add_one_ne_zero]
  --> ⊢ ↑(if w < 64 ∨ min (s + w) 32768 ≤ s then s else if v_dead n (v_mix s (A / 4294967296) (B / 4294967296)) (v_mix (min (s + w) 32768) (A / 4294967296) (B / 4294967296)) (E + 1) (v_mix s (A % 4294967296) (B % 4294967296)) (v_mix (min (s + w) 32768) (A % 4294967296) (B % 4294967296)) (E + 1) = 0 then v_walk (k + 1 - 1) n A B E s (w / 2) else v_walk (k + 1 - 1) n A B E (min (s + w) 32768) w) ≤ 32768 * θ
  have ht := min_le_right (s + w) 32768
  --> ht : min (s + w) 32768 ≤ 32768
  generalize min (s + w) _ = t at *
  --> t : ℕ;  ht : t ≤ 32768
  --> ⊢ ↑(if w < 64 ∨ t ≤ s then s else if v_dead n … (v_mix t (A / 4294967296) (B / 4294967296)) (E + 1) … (v_mix t (A % 4294967296) (B % 4294967296)) (E + 1) = 0 then … else v_walk (k + 1 - 1) n A B E t w) ≤ 32768 * θ
  split_ifs with c d
  --> c : w < 64 ∨ t ≤ s  ⊢ ↑s ≤ 32768 * θ
  exacts [h, ih h, ih (le_of_not_ge fun l => d (by
    --> c : ¬(w < 64 ∨ t ≤ s)
    --> d : ¬v_dead n (v_mix s (A / 4294967296) (B / 4294967296)) (v_mix t (A / 4294967296) (B / 4294967296)) (E + 1) (v_mix s (A % 4294967296) (B % 4294967296)) (v_mix t (A % 4294967296) (B % 4294967296)) (E + 1) = 0
    --> l : 32768 * θ ≤ ↑t
    --> ⊢ v_dead n (v_mix s (A / 4294967296) (B / 4294967296)) (v_mix t (A / 4294967296) (B / 4294967296)) (E + 1) (v_mix s (A % 4294967296) (B % 4294967296)) (v_mix t (A % 4294967296) (B % 4294967296)) (E + 1) = 0
    obtain ⟨φ, g, e⟩ := exists_frac h l
    --> φ : ℝ;  g : Frac φ;  e : ↑s + φ * (↑t - ↑s) = 32768 * θ
    have r {a b : ℕ} {y : ℝ} (h : Sec θ a b E y) : Sec φ (v_mix s a b) (v_mix t a b) (E + 1) y := by
      have p := mix_spec (s := s) (by omega) a b
      --> p : ↑(v_mix s a b) ≤ ↑a + ↑s / 32768 * (↑b - ↑a) ∧ ↑a + ↑s / 32768 * (↑b - ↑a) ≤ ↑(v_mix s a b) + 1
      have q := mix_spec ht a b
      --> q : ↑(v_mix t a b) ≤ ↑a + ↑t / 32768 * (↑b - ↑a) ∧ ↑a + ↑t / 32768 * (↑b - ↑a) ≤ ↑(v_mix t a b) + 1
      push_cast [Sec, mix, abs_le] at h ⊢
      --> h : -↑E ≤ (y + 2) * 2 ^ 28 - (↑a + θ * (↑b - ↑a)) ∧ (y + 2) * 2 ^ 28 - (↑a + θ * (↑b - ↑a)) ≤ ↑E
      --> ⊢ -(↑E + 1) ≤ (y + 2) * 2 ^ 28 - (↑(v_mix s a b) + φ * (↑(v_mix t a b) - ↑(v_mix s a b))) ∧ (y + 2) * 2 ^ 28 - (↑(v_mix s a b) + φ * (↑(v_mix t a b) - ↑(v_mix s a b))) ≤ ↑E + 1
      constructor <;> linarith only [h, g.mono p.1 q.1, g.mono p.2 q.2, congrArg (· * (b - a : ℝ)) e]
    exact dead_spec hn hb g hj (r a) (r b)))]

theorem two_spec (f : Frac θ) (h : (a ≤ 32768 * θ ∧ 32768 * θ ≤ b) ∨ s ≤ 32768 * θ ∧ 32768 * θ ≤ t) : Keep θ (v_two a b s t) := by
  have r {a b c d : ℕ} (e : c = min a 32768 ∧ d = min b 32768) (h : a ≤ 32768 * θ ∧ 32768 * θ ≤ b) : Two θ c d := by simp [Two, e, h, f.2]
  refine h.imp (r ?_) (r ?_) <;> unfold v_two <;> omega

theorem half_spec (f : Frac θ) : Keep θ (v_two 0 k k 32768) := two_spec f (by simp [f.1, f.2, le_total])

theorem gap_spec (hn : Noisy 1 x) (hb : Back x) (f : Frac θ) (hj : j + n ≤ 65)
    (a : Sec θ (A / 4294967296) (B / 4294967296) E (x j)) (b : Sec θ (A % 4294967296) (B % 4294967296) E (x (j + 1))) : Keep θ (v_gap n k A B E) := by
  have up := @walk_spec _ _ _ _ _ _ _ _ hn hb f.2 hj a b
  --> up : ∀ {k s w : ℕ}, ↑s ≤ 32768 * θ → ↑(v_walk k n A B E s w) ≤ 32768 * θ
  have sy {a b : ℕ} {y : ℝ} (h : Sec θ a b E y) : Sec (1 - θ) b a E y := le_of_eq_of_le (congrArg _ (by unfold mix; ring)) h
  have dn {k s w : ℕ} (h : s ≤ 32768 * (1 - θ)) : 32768 * θ ≤ (32768 - v_walk k n B A E s w : ℕ) := le_trans (by
    --> s w : ℕ;  h : ↑s ≤ 32768 * (1 - θ)  ⊢ 32768 * θ ≤ ↑32768 - ↑(v_walk k n B A E s w)
    push_cast; linarith only [walk_spec (k := k) (w := w) hn hb (sub_le_self 1 f.1) hj (sy a) (sy b) h]) (le_sub_real _ _)
  unfold v_gap
  --> ⊢ Keep θ (have s0 := v_walk 60 n A B E 0 8192; have t1 := 32768 - v_walk 60 n B A E 0 8192; have c := v_mix k s0 t1; have t0 := 32768 - v_walk 60 n B A E (32768 - c) ((c - s0) / 2); have s1 := v_walk 60 n A B E c ((c - s0) / 2); if t0 < s1 then v_two s0 t0 s1 t1 else v_two s0 t1 1 0)
  extract_lets s0 t1 c t0 s1
  --> s0 t1 c t0 s1 : ℕ  ⊢ Keep θ (if t0 < s1 then v_two s0 t0 s1 t1 else v_two s0 t1 1 0)
  have h0 : (s0 : ℝ) ≤ _ := up (by simp [f.1])
  --> h0 : ↑s0 ≤ 32768 * θ
  have h1 : _ ≤ (t1 : ℝ) := dn (by simp [f.2])
  --> h1 : 32768 * θ ≤ ↑t1
  split_ifs <;> apply two_spec f
  --> h✝ : t0 < s1  ⊢ ↑s0 ≤ 32768 * θ ∧ 32768 * θ ≤ ↑t0 ∨ ↑s1 ≤ 32768 * θ ∧ 32768 * θ ≤ ↑t1
  · refine (le_total _ (c : ℝ)).imp (fun h => ⟨h0, dn ?_⟩) fun h => ⟨up h, h1⟩
    --> h : 32768 * θ ≤ ↑c  ⊢ ↑(32768 - c) ≤ 32768 * (1 - θ)
    rw [sub_real]; push_cast; /-> ⊢ max (32768 - ↑c) 0 ≤ 32768 * (1 - θ) -/ apply max_le <;> linarith only [h, f.2]
  --> h✝ : ¬t0 < s1  ⊢ ↑s0 ≤ 32768 * θ ∧ 32768 * θ ≤ ↑t1 ∨ ↑1 ≤ 32768 * θ ∧ 32768 * θ ≤ ↑0
  · exact .inl ⟨h0, h1⟩

theorem thin_spec {x : ℤ → ℝ} {t : ℤ} {m X Y L Q l h Y0 L0 Y1 L1 : ℕ} (W : Win x t) (c : Cen x t X Y L Q l h) (f : Frac θ)
    (h0 : Bd (pt Y0 L0 - pt Y L) h) (h1 : Bd (pt Y1 L1 - pt Y L) h)
    (e : Bd (x (t - 1) - mix θ (pt Y0 L0) (pt Y1 L1) - (Q / 2 ^ 60 - 1) * (x t - v_pos X)) 27656192) :
    Keep θ (v_thin m k X Y L Q l h Y0 L0 Y1 L1) := by
  unfold v_thin
  --> ⊢ Keep θ (have D := v_run 0 (m + 1 + 1) 0 X Y L (v_axis Q) l (v_off (v_axis Q) Q l h) (v_off (v_axis Q) Q l 27656192) 1; have A := v_back (m + 1) X 0 Y0 L0; have B := v_back (m + 1) X 0 Y1 L1; if 0 < D ∧ D ≤ 33554432 ∧ 0 < A ∧ 0 < B ∧ m < 60 then v_gap (63 - m) k A B (v_fix D / 4294967296 + 2) else v_two 0 k k 32768)
  extract_lets D A B
  --> D A B : ℕ  ⊢ Keep θ (if … then … else v_two 0 k k 32768)
  split_ifs with d
  swap
  --> d : ¬(0 < D ∧ D ≤ 33554432 ∧ 0 < A ∧ 0 < B ∧ m < 60)  ⊢ Keep θ (v_two 0 k k 32768)
  · exact half_spec f
  --> d : 0 < D ∧ D ≤ 33554432 ∧ 0 < A ∧ 0 < B ∧ m < 60
  --> ⊢ Keep θ (v_gap (63 - m) k A B (v_fix D / 4294967296 + 2))
  obtain ⟨D0, D1, A0, B0, hm⟩ := d
  --> D0 : 0 < D;  D1 : D ≤ 33554432;  A0 : 0 < A;  B0 : 0 < B;  hm : m < 60
  obtain ⟨p, pn, p0, p1, pe⟩ := back_spec (A := A) rfl A0
  --> p : ℕ → ℝ;  pn : Noisy 1 p;  p0 : p 0 = pt X 0;  p1 : p 1 = pt Y0 L0
  --> pe : |(p (m + 1) + 2) * 2 ^ 28 - ↑(A / 4294967296)| ≤ 1 ∧ |(p (m + 1 + 1) + 2) * 2 ^ 28 - ↑(A % 4294967296)| ≤ 1
  obtain ⟨q, qn, q0, q1, qe⟩ := back_spec (A := B) rfl B0
  --> q : ℕ → ℝ;  qn : Noisy 1 q;  q0 : q 0 = pt X 0;  q1 : q 1 = pt Y1 L1
  --> qe : |(q (m + 1) + 2) * 2 ^ 28 - ↑(B / 4294967296)| ≤ 1 ∧ |(q (m + 1 + 1) + 2) * 2 ^ 28 - ↑(B % 4294967296)| ≤ 1
  simp only [pt, Nat.cast_zero, zero_div, add_zero] at p0 q0
  --> p0 : p 0 = v_pos X;  q0 : q 0 = v_pos X
  have st {p : ℕ → ℝ} {C : ℕ} (n : Noisy 1 p) (p0 : p 0 = v_pos X) (b : Bd (p 1 - pt Y L) h) : Start 1 p X Y L C l (v_off C Q l h) :=
    ⟨n, by simp [p0, Bd.zero], fun _ _ _ => (b.add (.zero _)).tb.neg.eq (by rw [p0]; /-> pn : Noisy 1 p✝;  p1 : p✝ 1 = pt Y0 L0;  pe : |(p✝ (m + 1) + 2) * 2 ^ 28 - ↑(A / 4294967296)| ≤ 1 ∧ |(p✝ (m + 1 + 1) + 2) * 2 ^ 28 - ↑(A % 4294967296)| ≤ 1;  p0✝ : p✝ 0 = v_pos X;  C : ℕ;  n : Noisy 1 p;  b : Bd (p 1 - pt Y L) h;  x✝² : X ≤ 4611686018427387904;  x✝¹ : 0 < Y;  x✝ : 0 < C  ⊢ (-(2 / 5)) ^ 1 * (p 1 - pt Y L) + 12 / 5 * v_pos C * (v_pos X - v_pos X) = -(2 / 5 * (p 1 - pt Y L + 0)) -/ ring)⟩
  have s := (if_pos rfl).mp ((run_spec (mode := 0) (out := D) (c.start W.noisy) rfl D0).back rfl) p q θ ⟨p0, st pn p0 (p1 ▸ h0)⟩ ⟨q0, st qn q0 (q1 ▸ h1)⟩ f
    ((e.add ((Bd.dist _ _ _).neg.mul c.1)).tb.neg.eq (by rw [val_oct _ 60, pos_eq (v_axis Q), p0, p1, q1]; push_cast [bw, sub_zero]; /-> ⊢ -(2 / 5) * (x (t - 1) - mix θ (pt Y0 L0) (pt Y1 L1)) + 12 / 5 * (↑(v_axis Q) / 2 ^ 60 - 2) * (x t - v_pos X) = -(2 / 5 * (x (t - 1) - mix θ (pt Y0 L0) (pt Y1 L1) - (↑Q / 2 ^ 60 - 1) * (x t - v_pos X) + -(1 / 2 ^ 60 * (6 * ↑(v_axis Q) - (↑Q + 12682136550675316736))) * (x t - v_pos X))) -/ ring))
  --> s : ∀ (j : ℕ), j + 1 + 1 = m + 1 + 1 ∨ j + 1 = m + 1 + 1 → Bd (bw x t (j + 1) - mix θ (p (j + 1)) (q (j + 1))) D
  have r {j a b : ℕ} (s : Bd (bw x t j - mix θ (p j) (q j)) D) (ha : |(p j + 2) * 2 ^ 28 - a| ≤ 1) (hb : |(q j + 2) * 2 ^ 28 - b| ≤ 1) :
      Sec θ a b (v_fix D / 4294967296 + 2) (bw x t j) := by
    have h := div_real (v_fix D) 4294967296
    --> c : Cen x t X Y L Q l h✝;  h0 : Bd (pt Y0 L0 - pt Y L) h✝;  h1 : Bd (pt Y1 L1 - pt Y L) h✝
    --> st : ∀ {p : ℕ → ℝ} {C : ℕ}, Noisy 1 p → p 0 = v_pos X → Bd (p 1 - pt Y L) h✝ → Start 1 p X Y L C l (v_off C Q l h✝)
    --> h : ↑4294967296 * ↑(v_fix D / 4294967296) ≤ ↑(v_fix D) ∧ ↑(v_fix D) + 1 ≤ ↑4294967296 * ↑(v_fix D / 4294967296) + ↑4294967296
    have s := abs_le.1 s.le
    --> s : -v_val D ≤ bw x t j - mix θ (p j) (q j) ∧ bw x t j - mix θ (p j) (q j) ≤ v_val D
    push_cast [Sec, mix] at h s ⊢
    --> h : 4294967296 * ↑(v_fix D / 4294967296) ≤ ↑(v_fix D) ∧ ↑(v_fix D) + 1 ≤ 4294967296 * ↑(v_fix D / 4294967296) + 4294967296
    --> s : -v_val D ≤ bw x t j - (p j + θ * (q j - p j)) ∧ bw x t j - (p j + θ * (q j - p j)) ≤ v_val D
    --> ⊢ |(bw x t j + 2) * 2 ^ 28 - (↑a + θ * (↑b - ↑a))| ≤ ↑(v_fix D / 4294967296) + 2
    refine abs_le.2 ⟨?_, ?_⟩ <;> linarith only [h, s, fix_spec D1, f.abs ha hb]
  exact gap_spec W.noisy W.back f (by omega) (r (s m (.inl rfl)) pe.1 qe.1) (r (s _ (.inr rfl)) pe.2 qe.2)

theorem act_spec {x : ℤ → ℝ} {t : ℤ} {w g X0 X1 lo hi Q Y0 L0 Y1 L1 r : ℕ} (W : Win x t) (f : Frac θ) (ha : a ≤ g) (hb : g ≤ b)
    (e : v_act w a b X0 X1 lo hi ((X0 + X1) / 2) Q Y0 L0 Y1 L1 = r) (bx : Btw X0 X1 (x t))
    (hc : (lo : ℝ) ≤ cutN (x t) (x (t - 1)) ∧ (cutN (x t) (x (t - 1)) : ℝ) ≤ hi) (hY : 0 < Y0)
    (hy : pt Y0 L0 ≤ pt Y1 L1 ∧ Frac (2 ^ 90 * (x (t - 1) - mix θ (pt Y0 L0) (pt Y1 L1) - (Q / 2 ^ 60 - 1) * (x t - v_pos ((X0 + X1) / 2))))) :
    (w % 16 = 0 → Keep θ r) ∧ (4 < w % 16 → 0 < r → Goal x t g) := by
  have hX := Nat.mul_div_le (X0 + X1) 2
  --> hX : 2 * ((X0 + X1) / 2) ≤ X0 + X1
  generalize (X0 + X1) / 2 = X at *
  --> X : ℕ;  e : v_act w a b X0 X1 lo hi X Q Y0 L0 Y1 L1 = r
  --> hy : pt Y0 L0 ≤ pt Y1 L1 ∧ Frac (2 ^ 90 * (… - (↑Q / 2 ^ 60 - 1) * (x t - v_pos X)))
  --> hX : 2 * X ≤ X0 + X1
  replace bx : v_pos X0 ≤ x t ∧ x t ≤ v_pos X1 := by unfold Btw enc at bx; unfold v_pos; /-> bx : ↑X0 ≤ (x t + 2) * 2 ^ 60 ∧ (x t + 2) * 2 ^ 60 ≤ ↑X1  ⊢ ↑X0 / 1152921504606846976 - 2 ≤ x t ∧ x t ≤ ↑X1 / 1152921504606846976 - 2 -/ constructor <;> linarith only [bx]
  unfold v_act at e
  extract_lets op k dh dl Y L l h i m n at e
  --> op k dh dl Y L l h i m n : ℕ
  --> e : (if op = 0 then if m < 2 then v_two 0 k k 32768 else v_thin (m - 2) k X Y L Q l h Y0 L0 Y1 L1 else if 4 < op then v_leaf op m n a b X0 X1 lo hi X Y L Q l h else if op = 1 then if m = 0 then X0 + (X1 - X0) / 64 * k else if m = 1 then hi + k * 131072 - 2097151 else lo + 2097151 - k * 131072 else if op < 4 then k else 6 * v_cen (v_past 1 m X Y L Q l h) - 12682136550675316736) = r
  have ht {y : ℝ} (hy : pt Y0 L0 ≤ y ∧ y ≤ pt Y1 L1 + 1 / 2 ^ 90) : Bd (y - pt Y L) h := by
    clear * - hy
    refine ⟨le_trans (b := (dh : ℝ) / 2 ^ 60 + (dl + 1) / 2 ^ 90) ?_ ?_⟩
    --> ⊢ |y - pt Y L| ≤ ↑dh / 2 ^ 60 + (↑dl + 1) / 2 ^ 90
    · have h1 : 2 * dh * 1073741824 + 2 * dl + (Y0 * 1073741824 + L0) ≥ Y1 * 1073741824 + L1 := by simp only [dl]; /-> ⊢ 2 * dh * 1073741824 + 2 * (((Y1 - Y0 - 2 * dh) * 1073741824 + L1 + 1 - L0) / 2) + (Y0 * 1073741824 + L0) ≥ Y1 * 1073741824 + L1 -/ omega
      rify at h1
      --> h1 : ↑Y1 * 1073741824 + ↑L1 ≤ 2 * ↑dh * 1073741824 + 2 * ↑dl + (↑Y0 * 1073741824 + ↑L0)
      push_cast [pt, v_pos, Y, L] at hy ⊢
      --> hy : ↑Y0 / 1152921504606846976 - 2 + ↑L0 / 2 ^ 90 ≤ y ∧ y ≤ ↑Y1 / 1152921504606846976 - 2 + ↑L1 / 2 ^ 90 + 1 / 2 ^ 90
      --> ⊢ |y - ((↑Y0 + ↑dh) / 1152921504606846976 - 2 + (↑L0 + ↑dl) / 2 ^ 90)| ≤ ↑dh / 2 ^ 60 + (↑dl + 1) / 2 ^ 90
      refine abs_le.2 ⟨?_, ?_⟩ <;> linarith only [hy, h1]
    --> ⊢ ↑dh / 2 ^ 60 + (↑dl + 1) / 2 ^ 90 ≤ v_val h
    have h1 := (Bd.lg (dl + 1) 27656192).eq (y := (dl + 1) / 2 ^ 90) (by rw [val_oct _ 90]; push_cast; /-> ⊢ (↑dl + 1) / 2 ^ 90 = 1 / 2 ^ 90 * (↑dl + 1) -/ ring)
    --> h1 : Bd ((↑dl + 1) / 2 ^ 90) (v_lg (dl + 1) 27656192 + 1500)
    simp only [h]
    --> ⊢ ↑dh / 2 ^ 60 + (↑dl + 1) / 2 ^ 90 ≤ v_val (if dh = 0 then v_lg (dl + 1) 27656192 + 1500 else v_add (v_lg dh 29622272 + 1500) (v_lg (dl + 1) 27656192 + 1500))
    split_ifs with c
    --> c : dh = 0  ⊢ ↑dh / 2 ^ 60 + (↑dl + 1) / 2 ^ 90 ≤ v_val (v_lg (dl + 1) 27656192 + 1500)
    · simpa [c] using h1.hi
    --> c : ¬dh = 0
    --> ⊢ ↑dh / 2 ^ 60 + (↑dl + 1) / 2 ^ 90 ≤ v_val (v_add (v_lg dh 29622272 + 1500) (v_lg (dl + 1) 27656192 + 1500))
    · exact (((Bd.lg dh 29622272).eq (by rw [val_oct _ 60]; ring)).add h1).hi
  obtain ⟨y0, y1, y2⟩ := hy
  --> y0 : pt Y0 L0 ≤ pt Y1 L1
  --> y1 : 0 ≤ 2 ^ 90 * (x (t - 1) - mix θ (pt Y0 L0) (pt Y1 L1) - (↑Q / 2 ^ 60 - 1) * (x t - v_pos X))
  --> y2 : 2 ^ 90 * (x (t - 1) - mix θ (pt Y0 L0) (pt Y1 L1) - (↑Q / 2 ^ 60 - 1) * (x t - v_pos X)) ≤ 1
  have c : Cen x t X Y L Q l h := by
    refine ⟨⟨le_trans ?_ (Bd.lg _ _).hi⟩, fun _ => (ht ?_).eq (sub_right_comm _ _ _)⟩
    --> ⊢ |x t - v_pos X| ≤ v_val 29622272 * ↑(X1 - X)
    · rify at hX
      --> hX : 2 * ↑X ≤ ↑X0 + ↑X1
      simp only [val_oct 29622272 60, v_pos] at bx ⊢
      --> bx : ↑X0 / 1152921504606846976 - 2 ≤ x t ∧ x t ≤ ↑X1 / 1152921504606846976 - 2
      --> ⊢ |x t - (↑X / 1152921504606846976 - 2)| ≤ 1 / 2 ^ 60 * ↑(X1 - X)
      refine abs_le.2 ⟨?_, ?_⟩ <;> linarith only [bx, hX, le_sub_real X1 X]
    --> x✝ : 0 < Y
    --> ⊢ pt Y0 L0 ≤ x (t - 1) - (↑Q / 2 ^ 60 - 1) * (x t - v_pos X) ∧ x (t - 1) - (↑Q / 2 ^ 60 - 1) * (x t - v_pos X) ≤ pt Y1 L1 + 1 / 2 ^ 90
    unfold mix at y1 y2
    --> y1 : 0 ≤ 2 ^ 90 * (x (t - 1) - (pt Y0 L0 + θ * (pt Y1 L1 - pt Y0 L0)) - (↑Q / 2 ^ 60 - 1) * (x t - v_pos X))
    --> y2 : 2 ^ 90 * (x (t - 1) - (pt Y0 L0 + θ * (pt Y1 L1 - pt Y0 L0)) - (↑Q / 2 ^ 60 - 1) * (x t - v_pos X)) ≤ 1
    constructor <;> linarith only [y1, y2, f.mono y0 (le_refl (pt Y1 L1)), f.mono (le_refl (pt Y0 L0)) y0]
  subst e
  constructor <;> intro o
  --> o : w % 16 = 0
  --> ⊢ Keep θ (if op = 0 then if m < 2 then v_two 0 k k 32768 else v_thin (m - 2) k X Y L Q l h Y0 L0 Y1 L1 else if 4 < op then v_leaf op m n a b X0 X1 lo hi X Y L Q l h else if op = 1 then if m = 0 then X0 + (X1 - X0) / 64 * k else if m = 1 then hi + k * 131072 - 2097151 else lo + 2097151 - k * 131072 else if op < 4 then k else 6 * v_cen (v_past 1 m X Y L Q l h) - 12682136550675316736)
  · rw [if_pos o]
    --> ⊢ Keep θ (if m < 2 then v_two 0 k k 32768 else v_thin (m - 2) k X Y L Q l h Y0 L0 Y1 L1)
    split_ifs
    --> h✝ : m < 2  ⊢ Keep θ (v_two 0 k k 32768)
    exacts [half_spec f, thin_spec W c f (ht ⟨le_rfl, by linarith only [y0]⟩) (ht ⟨y0, by linarith only⟩)
      ⟨by rw [val_oct _ 90, abs_le]; /-> h✝ : ¬m < 2  ⊢ -(1 / 2 ^ 90) ≤ x (t - 1) - mix θ (pt Y0 L0) (pt Y1 L1) - (↑Q / 2 ^ 60 - 1) * (x t - v_pos X) ∧ x (t - 1) - mix θ (pt Y0 L0) (pt Y1 L1) - (↑Q / 2 ^ 60 - 1) * (x t - v_pos X) ≤ 1 / 2 ^ 90 -/ constructor <;> linarith only [y1, y2]⟩]
  --> o : 4 < w % 16
  --> ⊢ (0 < if op = 0 then if m < 2 then v_two 0 k k 32768 else v_thin (m - 2) k X Y L Q l h Y0 L0 Y1 L1 else if 4 < op then v_leaf op m n a b X0 X1 lo hi X Y L Q l h else if op = 1 then if m = 0 then X0 + (X1 - X0) / 64 * k else if m = 1 then hi + k * 131072 - 2097151 else lo + 2097151 - k * 131072 else if op < 4 then k else 6 * v_cen (v_past 1 m X Y L Q l h) - 12682136550675316736) → Goal x t g
  rw [if_neg (Nat.ne_zero_of_lt o), if_pos o]
  --> ⊢ 0 < v_leaf op m n a b X0 X1 lo hi X Y L Q l h → Goal x t g
  refine leaf_spec W c (Nat.add_pos_left hY _) bx ?_ ha hb
  --> ⊢ x t - v_pos hi ≤ tau x t ∧ tau x t ≤ x t - v_pos lo
  simp only [tau, cut_eq, v_pos]
  --> ⊢ x t - (↑hi / 1152921504606846976 - 2) ≤ x t - (↑(cutN (x t) (x (t - 1))) / 2 ^ 60 - 2) ∧ x t - (↑(cutN (x t) (x (t - 1))) / 2 ^ 60 - 2) ≤ x t - (↑lo / 1152921504606846976 - 2)
  constructor <;> linarith only [hc]

end Hen.V.Z
end

section -- V.Main
/-! The subdivision, and `Hen.hyp`. -/

namespace Hen.V.Z
open Numerics Finset

variable [OK] {x x' : ℤ → ℝ} {t : ℤ}

def InBox (x : ℤ → ℝ) (t : ℤ) (X0 X1 Q S0 T0 S1 T1 : ℕ) : Prop :=
  Btw X0 X1 (x t) ∧ S0 + T0 / 1073741824 ≤ sh Q (x t) (x (t - 1)) ∧ sh Q (x t) (x (t - 1)) ≤ S1 + T1 / 1073741824

variable {g f p a b X0 X1 Q S0 T0 S1 T1 : ℕ}

omit [OK] in
theorem InBox.tilt {R A0 B0 A1 B1 : ℕ} (B : InBox x t X0 X1 Q S0 T0 S1 T1)
    (c : 0 < v_inside X0 Q S0 T0 S1 T1 R A0 B0 A1 B1 ∧ 0 < v_inside X1 Q S0 T0 S1 T1 R A0 B0 A1 B1) : InBox x t X0 X1 R A0 B0 A1 B1 := by
  have a := (ite_ne_right_iff.1 c.1.ne').1
  --> a : ↑A0 + ↑B0 / 1073741824 ≤ ↑S0 + ↑T0 / 1073741824 + (↑Q - ↑R) / 1152921504606846976 * ↑X0 ∧ ↑S1 + ↑T1 / 1073741824 + (↑Q - ↑R) / 1152921504606846976 * ↑X0 ≤ ↑A1 + ↑B1 / 1073741824
  have b := (ite_ne_right_iff.1 c.2.ne').1
  --> b : ↑A0 + ↑B0 / 1073741824 ≤ ↑S0 + ↑T0 / 1073741824 + (↑Q - ↑R) / 1152921504606846976 * ↑X1 ∧ ↑S1 + ↑T1 / 1073741824 + (↑Q - ↑R) / 1152921504606846976 * ↑X1 ≤ ↑A1 + ↑B1 / 1073741824
  obtain ⟨h, s⟩ := B
  --> h : Btw X0 X1 (x t)
  --> s : ↑S0 + ↑T0 / 1073741824 ≤ sh Q (x t) (x (t - 1)) ∧ sh Q (x t) (x (t - 1)) ≤ ↑S1 + ↑T1 / 1073741824
  refine ⟨h, ?_, ?_⟩ <;> unfold sh at s ⊢
  --> s : ↑S0 + ↑T0 / 1073741824 ≤ enc (x (t - 1)) + enc (x t) + 2 ^ 62 - ↑Q / 2 ^ 60 * enc (x t) ∧ enc (x (t - 1)) + enc (x t) + 2 ^ 62 - ↑Q / 2 ^ 60 * enc (x t) ≤ ↑S1 + ↑T1 / 1073741824
  --> ⊢ ↑A0 + ↑B0 / 1073741824 ≤ enc (x (t - 1)) + enc (x t) + 2 ^ 62 - ↑R / 2 ^ 60 * enc (x t)
  · rcases le_end h.1 h.2 (R - Q) with k | k <;> linarith only [k, a, b, s]
  --> s : ↑S0 + ↑T0 / 1073741824 ≤ enc (x (t - 1)) + enc (x t) + 2 ^ 62 - ↑Q / 2 ^ 60 * enc (x t) ∧ enc (x (t - 1)) + enc (x t) + 2 ^ 62 - ↑Q / 2 ^ 60 * enc (x t) ≤ ↑S1 + ↑T1 / 1073741824
  --> ⊢ enc (x (t - 1)) + enc (x t) + 2 ^ 62 - ↑R / 2 ^ 60 * enc (x t) ≤ ↑A1 + ↑B1 / 1073741824
  · rcases le_end h.1 h.2 (Q - R) with k | k <;> linarith only [k, a, b, s]

theorem lerp_spec (h : a ≤ 32768) (S0 T0 S1 T1 : ℕ) : Frac (2 ^ 30 * (mix (a / 32768) (S0 + T0 / 1073741824) (S1 + T1 / 1073741824) -
    v_lerp 0 a S0 T0 S1 T1) - v_lerp 1 a S0 T0 S1 T1) := by
  have m := mix_spec h (S0 % 32768 * 1073741824 + T0) (S1 % 32768 * 1073741824 + T1)
  --> m : ↑(v_mix a (S0 % 32768 * 1073741824 + T0) (S1 % 32768 * 1073741824 + T1)) ≤ ↑(S0 % 32768 * 1073741824 + T0) + ↑a / 32768 * (↑(S1 % 32768 * 1073741824 + T1) - ↑(S0 % 32768 * 1073741824 + T0)) ∧ ↑(S0 % 32768 * 1073741824 + T0) + ↑a / 32768 * (↑(S1 % 32768 * 1073741824 + T1) - ↑(S0 % 32768 * 1073741824 + T0)) ≤ ↑(v_mix a (S0 % 32768 * 1073741824 + T0) (S1 % 32768 * 1073741824 + T1)) + 1
  simp only [v_lerp, if_true, one_ne_zero, if_false, mix]
  --> ⊢ Frac (2 ^ 30 * (↑S0 + ↑T0 / 1073741824 + ↑a / 32768 * (↑S1 + ↑T1 / 1073741824 - (↑S0 + ↑T0 / 1073741824)) - ↑(S0 / 32768 * (32768 - a) + S1 / 32768 * a + v_mix a (S0 % 32768 * 1073741824 + T0) (S1 % 32768 * 1073741824 + T1) / 1073741824)) - ↑(v_mix a (S0 % 32768 * 1073741824 + T0) (S1 % 32768 * 1073741824 + T1) % 1073741824))
  push_cast [mod_real, Nat.cast_sub h] at m ⊢
  --> m : … ≤ (↑S0 - 32768 * ↑(S0 / 32768)) * 1073741824 + ↑T0 + ↑a / 32768 * ((↑S1 - 32768 * ↑(S1 / 32768)) * 1073741824 + ↑T1 - ((↑S0 - 32768 * ↑(S0 / 32768)) * 1073741824 + ↑T0)) ∧ (↑S0 - 32768 * ↑(S0 / 32768)) * 1073741824 + ↑T0 + ↑a / 32768 * ((↑S1 - 32768 * ↑(S1 / 32768)) * 1073741824 + ↑T1 - ((↑S0 - 32768 * ↑(S0 / 32768)) * 1073741824 + ↑T0)) ≤ …
  --> ⊢ Frac (2 ^ 30 * (… - (↑(S0 / 32768) * (32768 - ↑a) + ↑(S1 / 32768) * ↑a + ↑(… / 1073741824))) - (↑(v_mix a (S0 % 32768 * 1073741824 + T0) (S1 % 32768 * 1073741824 + T1)) - 1073741824 * ↑(… / 1073741824)))
  constructor <;> linarith only [m]

theorem Two.box {θ : ℝ} (h : Two θ a b) (B : InBox x t X0 X1 Q S0 T0 S1 T1) (e : mix θ (S0 + T0 / 1073741824) (S1 + T1 / 1073741824) = sh Q (x t) (x (t - 1))) :
    InBox x t X0 X1 Q (v_lerp 0 a S0 T0 S1 T1) (v_lerp 1 a S0 T0 S1 T1) (v_lerp 0 b S0 T0 S1 T1) (v_lerp 1 b S0 T0 S1 T1 + 1) ∧ a ≤ b := by
  have l := Nat.cast_le.1 (h.1.trans h.2.1)
  --> l : a ≤ b
  have p := (lerp_spec (l.trans h.2.2) S0 T0 S1 T1).1
  --> p : 0 ≤ 2 ^ 30 * (mix (↑a / 32768) (↑S0 + ↑T0 / 1073741824) (↑S1 + ↑T1 / 1073741824) - ↑(v_lerp 0 a S0 T0 S1 T1)) - ↑(v_lerp 1 a S0 T0 S1 T1)
  have q := (lerp_spec h.2.2 S0 T0 S1 T1).2
  --> q : 2 ^ 30 * (mix (↑b / 32768) (↑S0 + ↑T0 / 1073741824) (↑S1 + ↑T1 / 1073741824) - ↑(v_lerp 0 b S0 T0 S1 T1)) - ↑(v_lerp 1 b S0 T0 S1 T1) ≤ 1
  have d := sub_nonneg.2 (B.2.1.trans B.2.2)
  --> d : 0 ≤ ↑S1 + ↑T1 / 1073741824 - (↑S0 + ↑T0 / 1073741824)
  push_cast [InBox, mix] at e p q ⊢
  --> e : ↑S0 + ↑T0 / 1073741824 + θ * (↑S1 + ↑T1 / 1073741824 - (↑S0 + ↑T0 / 1073741824)) = sh Q (x t) (x (t - 1))
  --> p : 0 ≤ 2 ^ 30 * (↑S0 + ↑T0 / 1073741824 + ↑a / 32768 * (↑S1 + ↑T1 / 1073741824 - (↑S0 + ↑T0 / 1073741824)) - ↑(v_lerp 0 a S0 T0 S1 T1)) - ↑(v_lerp 1 a S0 T0 S1 T1)
  --> q : 2 ^ 30 * (↑S0 + ↑T0 / 1073741824 + ↑b / 32768 * (↑S1 + ↑T1 / 1073741824 - (↑S0 + ↑T0 / 1073741824)) - ↑(v_lerp 0 b S0 T0 S1 T1)) - ↑(v_lerp 1 b S0 T0 S1 T1) ≤ 1
  --> ⊢ (Btw X0 X1 (x t) ∧ ↑(v_lerp 0 a S0 T0 S1 T1) + ↑(v_lerp 1 a S0 T0 S1 T1) / 1073741824 ≤ sh Q (x t) (x (t - 1)) ∧ sh Q (x t) (x (t - 1)) ≤ ↑(v_lerp 0 b S0 T0 S1 T1) + (↑(v_lerp 1 b S0 T0 S1 T1) + 1) / 1073741824) ∧ a ≤ b
  exact ⟨⟨B.1, by linarith only [e, p, mul_le_mul_of_nonneg_left h.1 d], by linarith only [e, q, mul_le_mul_of_nonneg_left h.2.1 d]⟩, l⟩

theorem go_spec (W : Win x t) (e : 0 < v_go f p a b X0 X1 Q S0 T0 S1 T1)
    (B : InBox x t X0 X1 Q S0 T0 S1 T1) (ha : a ≤ g) (hb : g ≤ b) : Goal x t g := by
  have pos {f p a b X0 X1 Q S0 T0 S1 T1 : ℕ} (e : 0 < v_go f p a b X0 X1 Q S0 T0 S1 T1) : 0 < p := by
    refine Nat.pos_of_ne_zero fun h => ?_
    --> h : p = 0  ⊢ False
    rw [v_go, if_pos (Or.inl h), h, ite_self, ite_self] at e
    --> e : 0 < 0
    cases e
  induction f using Nat.strong_induction_on generalizing p a b X0 X1 Q S0 T0 S1 T1 with | _ f ih =>
  --> ih : ∀ m < f, ∀ {p a b X0 X1 Q S0 T0 S1 T1 : ℕ}, 0 < v_go m p a b X0 X1 Q S0 T0 S1 T1 → InBox x t X0 X1 Q S0 T0 S1 T1 → a ≤ g → g ≤ b → Goal x t g
  unfold v_go at e
  extract_lets w X Y0 Y1 n r cut new at e
  --> w X Y0 Y1 n r : ℕ;  cut : ℕ → ℕ → ℕ;  new : ℕ → ℕ
  obtain ⟨f0, e1⟩ := ite_ne_left_iff.1 e.ne'
  --> f0 : ¬f = 0
  rw [if_neg (ha.trans hb).not_gt] at e1
  obtain ⟨y0, e2⟩ := ite_ne_left_iff.1 e1.symm
  --> y0 : ¬(p = 0 ∨ Y0 = 0 ∨ Y1 = 0)
  replace e := Nat.pos_of_ne_zero e2.symm
  clear e1 e2
  have go := @ih (f - 1) (by omega)
  --> go : ∀ {p a b X0 X1 Q S0 T0 S1 T1 : ℕ}, 0 < v_go (f - 1) p a b X0 X1 Q S0 T0 S1 T1 → InBox x t X0 X1 Q S0 T0 S1 T1 → a ≤ g → g ≤ b → Goal x t g
  obtain ⟨θ, fr, eq⟩ := exists_frac B.2.1 B.2.2
  --> θ : ℝ;  fr : Frac θ
  --> eq : ↑S0 + ↑T0 / 1073741824 + θ * (↑S1 + ↑T1 / 1073741824 - (↑S0 + ↑T0 / 1073741824)) = sh Q (x t) (x (t - 1))
  have bs := B.2
  --> bs : ↑S0 + ↑T0 / 1073741824 ≤ sh Q (x t) (x (t - 1)) ∧ sh Q (x t) (x (t - 1)) ≤ ↑S1 + ↑T1 / 1073741824
  have act := act_spec (r := r) W fr ha hb (if_neg (ha.trans hb).not_gt).symm B.1 (node_spec OK.cut ⟨B.1.1, B.1.2, Q, by
    --> ⊢ ↑(S0 + v_mul Q X0) ≤ sh Q (x t) (x (t - 1)) + ↑Q / 2 ^ 60 * ↑X0 ∧ sh Q (x t) (x (t - 1)) + ↑Q / 2 ^ 60 * ↑X0 ≤ ↑(S0 + v_mul Q X0) + ↑(S1 + T1 / 1073741824 + 2 - S0) ∧ ↑(S0 + v_mul Q X1) ≤ sh Q (x t) (x (t - 1)) + ↑Q / 2 ^ 60 * ↑X1 ∧ sh Q (x t) (x (t - 1)) + ↑Q / 2 ^ 60 * ↑X1 ≤ ↑(S0 + v_mul Q X1) + ↑(S1 + T1 / 1073741824 + 2 - S0)
    have h1 := div_real T1 1073741824
    --> h1 : ↑1073741824 * ↑(T1 / 1073741824) ≤ ↑T1 ∧ ↑T1 + 1 ≤ ↑1073741824 * ↑(T1 / 1073741824) + ↑1073741824
    have h2 := le_sub_real (S1 + T1 / 1073741824 + 2) S0
    --> h2 : ↑(S1 + T1 / 1073741824 + 2) - ↑S0 ≤ ↑(S1 + T1 / 1073741824 + 2 - S0)
    push_cast at h1 h2 ⊢
    --> h1 : 1073741824 * ↑(T1 / 1073741824) ≤ ↑T1 ∧ ↑T1 + 1 ≤ 1073741824 * ↑(T1 / 1073741824) + 1073741824
    --> h2 : ↑S1 + ↑(T1 / 1073741824) + 2 - ↑S0 ≤ ↑(S1 + T1 / 1073741824 + 2 - S0)
    --> ⊢ ↑S0 + ↑(v_mul Q X0) ≤ … ∧ … ≤ ↑S0 + ↑(v_mul Q X0) + ↑(S1 + T1 / 1073741824 + 2 - S0) ∧ ↑S0 + ↑(v_mul Q X1) ≤ … ∧ … ≤ ↑S0 + ↑(v_mul Q X1) + ↑(S1 + T1 / 1073741824 + 2 - S0)
    and_intros <;> linarith only [bs, h1, h2, v_mul_real Q X0, v_mul_real Q X1, T0.cast_nonneg (α := ℝ)]⟩) (by omega) (by
    --> ⊢ pt Y0 (T0 + v_mid Q X % 1073741824) ≤ pt Y1 (T1 + v_mid Q X % 1073741824) ∧ Frac (2 ^ 90 * (x (t - 1) - mix θ (pt Y0 (T0 + v_mid Q X % 1073741824)) (pt Y1 (T1 + v_mid Q X % 1073741824)) - (↑Q / 2 ^ 60 - 1) * (x t - v_pos ((X0 + X1) / 2))))
    have h2 : Q * X / 1073741824 + S0 * 1073741824 = (Y0 + X + 4611686018427387904) * 1073741824 + v_mid Q X % 1073741824 ∧ Y1 + S0 = Y0 + S1 := by
      clear * - y0; simp only [Y0, Y1, v_mid_eq, v_mul] at y0 ⊢; /-> y0 : ¬(p = 0 ∨ S0 + (Q / 1073741824 * (X / 1073741824) + v_mid Q X / 1073741824) - (X + 4611686018427387904) = 0 ∨ S1 + (Q / 1073741824 * (X / 1073741824) + v_mid Q X / 1073741824) - (X + 4611686018427387904) = 0)  ⊢ (long) -/ omega
    have h3 := div_real (Q * X) 1073741824
    --> h3 : ↑1073741824 * ↑(Q * X / 1073741824) ≤ ↑(Q * X) ∧ ↑(Q * X) + 1 ≤ ↑1073741824 * ↑(Q * X / 1073741824) + ↑1073741824
    generalize Q * X / _ = m, v_mid Q X % _ = o at h2 h3 ⊢
    --> m o : ℕ
    --> h2 : m + S0 * 1073741824 = (Y0 + X + 4611686018427387904) * 1073741824 + o ∧ Y1 + S0 = Y0 + S1
    --> h3 : ↑1073741824 * ↑m ≤ ↑(Q * X) ∧ ↑(Q * X) + 1 ≤ ↑1073741824 * ↑m + ↑1073741824
    --> ⊢ pt Y0 (T0 + o) ≤ pt Y1 (T1 + o) ∧ Frac (2 ^ 90 * (x (t - 1) - mix θ (pt Y0 (T0 + o)) (pt Y1 (T1 + o)) - …))
    rify at h2 h3
    --> h2 : ↑m + ↑S0 * 1073741824 = (↑Y0 + ↑X + 4611686018427387904) * 1073741824 + ↑o ∧ ↑Y1 + ↑S0 = ↑Y0 + ↑S1
    --> h3 : 1073741824 * ↑m ≤ ↑Q * ↑X ∧ ↑Q * ↑X + 1 ≤ 1073741824 * ↑m + 1073741824
    push_cast [sh, enc, pt, v_pos, mix, Frac, X] at bs eq h2 h3 ⊢
    --> eq : … = (x (t - 1) + 2) * 2 ^ 60 + (x t + 2) * 2 ^ 60 + 2 ^ 62 - ↑Q / 2 ^ 60 * ((x t + 2) * 2 ^ 60)
    --> bs : ↑S0 + ↑T0 / 1073741824 ≤ (x (t - 1) + 2) * 2 ^ 60 + (x t + 2) * 2 ^ 60 + 2 ^ 62 - ↑Q / 2 ^ 60 * ((x t + 2) * 2 ^ 60) ∧ (x (t - 1) + 2) * 2 ^ 60 + (x t + 2) * 2 ^ 60 + 2 ^ 62 - ↑Q / 2 ^ 60 * ((x t + 2) * 2 ^ 60) ≤ ↑S1 + ↑T1 / 1073741824
    --> h2 : ↑m + ↑S0 * 1073741824 = (↑Y0 + ↑((X0 + X1) / 2) + 4611686018427387904) * 1073741824 + ↑o ∧ ↑Y1 + ↑S0 = ↑Y0 + ↑S1
    --> h3 : 1073741824 * ↑m ≤ ↑Q * ↑((X0 + X1) / 2) ∧ ↑Q * ↑((X0 + X1) / 2) + 1 ≤ 1073741824 * ↑m + 1073741824
    --> ⊢ (long)
    and_intros <;> linarith only [bs, eq, h2, h3, congrArg (θ * ·) h2.2])
  --> act : (w % 16 = 0 → Keep θ r) ∧ (4 < w % 16 → 0 < r → Goal x t g)
  have nw (h : w % 16 = 3) (c : ℕ) : new c = v_task (6 + c) r := if_pos h
  clear y0
  clear_value r new w
  by_cases c : w % 16 = 0
  --> c : w % 16 = 0
  · rw [if_pos c] at e
    --> e : 0 < v_go (f - 1) (v_go (f - 1) (p + 1) (if r / 281474976710656 % 65536 ≤ r / 4294967296 % 65536 then a else 9) b X0 X1 Q (cut 0 (r / 281474976710656)) (cut 1 (r / 281474976710656)) (cut 0 (r / 4294967296)) (cut 1 (r / 4294967296) + 1)) (if r / 65536 % 65536 ≤ r % 65536 then a else 9) b X0 X1 Q (cut 0 (r / 65536)) (cut 1 (r / 65536)) (cut 0 r) (cut 1 r + 1)
    rcases act.1 c with h | h <;> obtain ⟨B, l⟩ := h.box B eq
    --> h : Two θ (r / 281474976710656 % 65536) (r / 4294967296 % 65536)
    --> B : InBox x t X0 X1 Q (v_lerp 0 (r / 281474976710656 % 65536) S0 T0 S1 T1) (v_lerp 1 (r / 281474976710656 % 65536) S0 T0 S1 T1) (v_lerp 0 (r / 4294967296 % 65536) S0 T0 S1 T1) (v_lerp 1 (r / 4294967296 % 65536) S0 T0 S1 T1 + 1)
    --> l : r / 281474976710656 % 65536 ≤ r / 4294967296 % 65536
    exacts [go (pos e) B (by rwa [if_pos l]) hb, go e B (by rwa [if_pos l]) hb]
  --> c : ¬w % 16 = 0
  rw [if_neg c] at e
  split_ifs at e with c d c c c d d
  --> c : 4 < w % 16;  d : r = 0;  e : 0 < 0
  · cases e
  --> c : 4 < w % 16;  d : ¬r = 0;  e : 0 < p + 1
  · exact act.2 c (Nat.pos_of_ne_zero d)
  --> c✝ : ¬4 < w % 16;  c : w % 16 = 1
  --> e : 0 < v_go (f - 1) (v_go (f - 1) (p + 1) a b X0 r Q S0 T0 S1 T1) a b r X1 Q S0 T0 S1 T1
  · exact (B.1.split _).elim (fun h => go (pos e) ⟨h, B.2⟩ ha hb) fun h => go e ⟨h, B.2⟩ ha hb
  --> c✝¹ : ¬4 < w % 16;  c✝ : ¬w % 16 = 1;  c : w % 16 = 2
  --> e : 0 < v_go (f - 1) (v_go (f - 1) (p + 1) a r X0 X1 Q S0 T0 S1 T1) (r + 1) b X0 X1 Q S0 T0 S1 T1
  · exact (le_or_gt _ _).elim (go (pos e) B ha) (go e B · hb)
  --> c✝² : ¬4 < w % 16;  c✝¹ : ¬w % 16 = 1;  c✝ : ¬w % 16 = 2
  --> c : 0 < v_inside X0 Q S0 T0 S1 T1 (new 0) (new 1) (new 2) (new 3) (new 4) ∧ 0 < v_inside X1 Q S0 T0 S1 T1 (new 0) (new 1) (new 2) (new 3) (new 4)
  --> d : w % 16 ≠ 3;  e : 0 < v_go (f - 1) (p + 1) a b X0 X1 (new 0) (new 1) (new 2) (new 3) (new 4)
  · exact go e (B.tilt c) ha hb
  --> c✝² : ¬4 < w % 16;  c✝¹ : ¬w % 16 = 1;  c✝ : ¬w % 16 = 2
  --> c : 0 < v_inside X0 Q S0 T0 S1 T1 (new 0) (new 1) (new 2) (new 3) (new 4) ∧ 0 < v_inside X1 Q S0 T0 S1 T1 (new 0) (new 1) (new 2) (new 3) (new 4)
  --> d✝ : ¬w % 16 ≠ 3
  --> d : v_task 0 r < f ∧ r < v_tasks ∧ v_task 2 r ≤ a ∧ b ≤ v_task 3 r ∧ v_task 4 r ≤ X0 ∧ X1 ≤ v_task 5 r
  --> e : 0 < p + 1
  · obtain ⟨c0, c1, c2, c3, c4, c5⟩ := d
    --> d : ¬w % 16 ≠ 3;  c0 : v_task 0 r < f;  c1 : r < v_tasks;  c2 : v_task 2 r ≤ a;  c3 : b ≤ v_task 3 r
    --> c4 : v_task 4 r ≤ X0;  c5 : X1 ≤ v_task 5 r
    exact ih _ c0 (OK.hyp.2.2.2.2.2.2.2.1 r c1) ⟨⟨(Nat.cast_le.2 c4).trans B.1.1, B.1.2.trans (Nat.cast_le.2 c5)⟩,
      by simpa only [nw (not_not.1 ‹_›)] using (B.tilt c).2⟩ (c2.trans ha) (hb.trans c3)
  --> c✝² : ¬4 < w % 16;  c✝¹ : ¬w % 16 = 1;  c✝ : ¬w % 16 = 2
  --> c : 0 < v_inside X0 Q S0 T0 S1 T1 (new 0) (new 1) (new 2) (new 3) (new 4) ∧ 0 < v_inside X1 Q S0 T0 S1 T1 (new 0) (new 1) (new 2) (new 3) (new 4)
  --> d✝ : ¬w % 16 ≠ 3
  --> d : ¬(v_task 0 r < f ∧ r < v_tasks ∧ v_task 2 r ≤ a ∧ b ≤ v_task 3 r ∧ v_task 4 r ≤ X0 ∧ X1 ≤ v_task 5 r)
  --> e : 0 < 0
  all_goals cases e

theorem goal (r : ∀ i ≤ t, InR x i) (q : Quiet x) (g : ℕ) (h : 1 ≤ g ∧ g ≤ 5 := by decide) : Goal x t g := by
  refine go_spec ⟨r, fun i _ _ => (q i).trans (by norm_num [eps])⟩ OK.hyp.2.2.2.2.2.1 ?_ h.1 h.2
  --> ⊢ InBox x t 680223687718039715 3931462330709348189 1152921504606846976 5291909706145427619 0 8543148349136736093 0
  push_cast [InBox, Btw, sh, enc]
  --> ⊢ (680223687718039715 ≤ (x t + 2) * 2 ^ 60 ∧ (x t + 2) * 2 ^ 60 ≤ 3931462330709348189) ∧ 5291909706145427619 + 0 / 1073741824 ≤ (x (t - 1) + 2) * 2 ^ 60 + (x t + 2) * 2 ^ 60 + 2 ^ 62 - 1152921504606846976 / 2 ^ 60 * ((x t + 2) * 2 ^ 60) ∧ (x (t - 1) + 2) * 2 ^ 60 + (x t + 2) * 2 ^ 60 + 2 ^ 62 - 1152921504606846976 / 2 ^ 60 * ((x t + 2) * 2 ^ 60) ≤ 8543148349136736093 + 0 / 1073741824
  and_intros <;> linarith [abs_le.1 (r t le_rfl).1, abs_le.1 (r (t - 1) (by omega)).1]

omit [OK] in
theorem win_mix (o : Orb x) (o' : Orb x') (h : ∀ j : ℕ, j ≤ 70 → |x' (t - j) - x (t - j)| ≤ rho) {s : ℝ} (s0 : 0 ≤ s) (s1 : s ≤ 1) :
    Win (fun i => x i + s * (x' i - x i)) t := by
  have le {a b c : ℝ} (h : c ≤ a) (k : c ≤ b) : c ≤ a + s * (b - a) := by nlinarith
  have ab {a b c : ℝ} (h : |a| ≤ c) (k : |b| ≤ c) : |a + s * (b - a)| ≤ c :=
    abs_le.2 ⟨le (abs_le.1 h).1 (abs_le.1 k).1, by linarith [le (neg_le_neg (abs_le.1 h).2) (neg_le_neg (abs_le.1 k).2)]⟩
  refine ⟨fun i _ => ⟨ab (o i).1.1 (o' i).1.1, by linarith [le (o i).1.2 (o' i).1.2]⟩, fun i h0 h1 => ?_⟩
  --> i : ℤ;  h0 : t - 70 < i;  h1 : i < t  ⊢ |res (fun i => x i + s * (x' i - x i)) i| ≤ 21 / 2 ^ 90
  have d := h (t - i).toNat (by omega)
  --> d : |x' (t - ↑(t - i).toNat) - x (t - ↑(t - i).toNat)| ≤ rho
  rw [show t - (t - i).toNat = i by omega] at d
  --> d : |x' i - x i| ≤ rho
  have a := abs_le.1 (ab (o i).2 (o' i).2)
  --> a : -eps ≤ res x i + s * (res x' i - res x i) ∧ res x i + s * (res x' i - res x i) ≤ eps
  have b := abs_le.1 (abs_mul_le (abs_le.2 ⟨by nlinarith only [s0, s1], by linarith [sq_nonneg (s - 1 / 2)]⟩ : |s * (1 - s)| ≤ 1 / 4) (abs_mul_le d d))
  --> b : -(1 / 4 * (rho * rho)) ≤ s * (1 - s) * ((x' i - x i) * (x' i - x i)) ∧ s * (1 - s) * ((x' i - x i) * (x' i - x i)) ≤ 1 / 4 * (rho * rho)
  simp only [res, eps, rho] at a b ⊢
  --> a : -(1 / 2 ^ 86) ≤ x (i + 1) - (1 - 6 / 5 * x i ^ 2 + 2 / 5 * x (i - 1)) + s * (x' (i + 1) - (1 - 6 / 5 * x' i ^ 2 + 2 / 5 * x' (i - 1)) - (x (i + 1) - (1 - 6 / 5 * x i ^ 2 + 2 / 5 * x (i - 1)))) ∧ x (i + 1) - (1 - 6 / 5 * x i ^ 2 + 2 / 5 * x (i - 1)) + s * (x' (i + 1) - (1 - 6 / 5 * x' i ^ 2 + 2 / 5 * x' (i - 1)) - (x (i + 1) - (1 - 6 / 5 * x i ^ 2 + 2 / 5 * x (i - 1)))) ≤ 1 / 2 ^ 86
  --> b : -(1 / 4 * (1 / 2 ^ 43 * (1 / 2 ^ 43))) ≤ … ∧ … ≤ 1 / 4 * (1 / 2 ^ 43 * (1 / 2 ^ 43))
  --> ⊢ |x (i + 1) + s * (x' (i + 1) - x (i + 1)) - (1 - 6 / 5 * (x i + s * (x' i - x i)) ^ 2 + 2 / 5 * (x (i - 1) + s * (x' (i - 1) - x (i - 1))))| ≤ 21 / 2 ^ 90
  refine abs_le.2 ⟨?_, ?_⟩ <;> linarith only [a, b]

theorem near_aux (o : Orb x) (o' : Orb x') (h : ∀ j : ℕ, j ≤ 70 → |x' (t - j) - x (t - j)| ≤ rho) (f : ℕ) : ∀ n < v_size,
    let c := cutAt (x t) (x (t - 1)) f n
    let c' := cutAt (x' t) (x' (t - 1)) f n
    c = c' ∨ (c + 3 * 2 ^ 20 - 2 ^ 17 ≤ enc (x t) ∧ c' + 3 * 2 ^ 20 - 2 ^ 17 ≤ enc (x t)) ∨
      (enc (x t) + 3 * 2 ^ 20 - 2 ^ 17 ≤ c ∧ enc (x t) + 3 * 2 ^ 20 - 2 ^ 17 ≤ c') := by
  induction f with
  --> ⊢ ∀ n < v_size, let c := cutAt (x t) (x (t - 1)) 0 n; let c' := cutAt (x' t) (x' (t - 1)) 0 n; …
  | zero => exact fun _ _ => .inl rfl
  | succ f ih =>
  --> ih : ∀ n < v_size, let c := cutAt (x t) (x (t - 1)) f n; let c' := cutAt (x' t) (x' (t - 1)) f n; c = c' ∨ ↑c + 3 * 2 ^ 20 - 2 ^ 17 ≤ enc (x t) ∧ ↑c' + 3 * 2 ^ 20 - 2 ^ 17 ≤ enc (x t) ∨ enc (x t) + 3 * 2 ^ 20 - 2 ^ 17 ≤ ↑c ∧ enc (x t) + 3 * 2 ^ 20 - 2 ^ 17 ≤ ↑c'
  --> ⊢ ∀ n < v_size, let c := cutAt (x t) (x (t - 1)) (f + 1) n; let c' := cutAt (x' t) (x' (t - 1)) (f + 1) n; …
  intro n hn c c'
  --> n : ℕ;  hn : n < v_size;  c c' : ℕ
  --> ⊢ c = c' ∨ ↑c + 3 * 2 ^ 20 - 2 ^ 17 ≤ enc (x t) ∧ ↑c' + 3 * 2 ^ 20 - 2 ^ 17 ≤ enc (x t) ∨ enc (x t) + 3 * 2 ^ 20 - 2 ^ 17 ≤ ↑c ∧ enc (x t) + 3 * 2 ^ 20 - 2 ^ 17 ≤ ↑c'
  have m : _ ≤ c ∧ c ≤ _ := cutAt_mem OK.cut _ _ _ n hn
  --> m : v_lo n ≤ c ∧ c ≤ v_hi n
  have m' : _ ≤ c' ∧ c' ≤ _ := cutAt_mem OK.cut _ _ _ n hn
  --> m' : v_lo n ≤ c' ∧ c' ≤ v_hi n
  rify at m m'
  --> m : ↑(v_lo n) ≤ ↑c ∧ ↑c ≤ ↑(v_hi n);  m' : ↑(v_lo n) ≤ ↑c' ∧ ↑c' ≤ ↑(v_hi n)
  rcases le_or_gt (v_hi n + 3 * 2 ^ 20 - 2 ^ 17 : ℝ) (enc (x t)) with a | a
  --> a : ↑(v_hi n) + 3 * 2 ^ 20 - 2 ^ 17 ≤ enc (x t)
  · exact .inr (.inl ⟨by linarith, by linarith⟩)
  --> a : enc (x t) < ↑(v_hi n) + 3 * 2 ^ 20 - 2 ^ 17
  rcases le_or_gt (enc (x t) + 3 * 2 ^ 20 - 2 ^ 17) (v_lo n : ℝ) with b | b
  --> b : enc (x t) + 3 * 2 ^ 20 - 2 ^ 17 ≤ ↑(v_lo n)
  · exact .inr (.inr ⟨by linarith, by linarith⟩)
  --> b : ↑(v_lo n) < enc (x t) + 3 * 2 ^ 20 - 2 ^ 17
  simp only [c, c', cutAt]
  by_cases k : v_kid n = 0
  --> k : v_kid n = 0  ⊢ (long)
  · simp [k]
  --> k : ¬v_kid n = 0  ⊢ (long)
  suffices sh (v_lq n) (x t) (x (t - 1)) ≤ v_ls n ↔ sh (v_lq n) (x' t) (x' (t - 1)) ≤ v_ls n by
    --> this : sh (v_lq n) (x t) (x (t - 1)) ≤ ↑(v_ls n) ↔ sh (v_lq n) (x' t) (x' (t - 1)) ≤ ↑(v_ls n)
    --> ⊢ (long)
    simp only [if_neg k, this]
    split_ifs
    --> h✝ : sh (v_lq n) (x' t) (x' (t - 1)) ≤ ↑(v_ls n)
    --> ⊢ cutAt (x t) (x (t - 1)) f (v_kid n) = cutAt (x' t) (x' (t - 1)) f (v_kid n) ∨ ↑(cutAt (x t) (x (t - 1)) f (v_kid n)) + 3 * 2 ^ 20 - 2 ^ 17 ≤ enc (x t) ∧ ↑(cutAt (x' t) (x' (t - 1)) f (v_kid n)) + 3 * 2 ^ 20 - 2 ^ 17 ≤ enc (x t) ∨ enc (x t) + 3 * 2 ^ 20 - 2 ^ 17 ≤ ↑(cutAt (x t) (x (t - 1)) f (v_kid n)) ∧ enc (x t) + 3 * 2 ^ 20 - 2 ^ 17 ≤ ↑(cutAt (x' t) (x' (t - 1)) f (v_kid n))
    exacts [ih _ (kid_ok OK.cut hn k 0 two_pos).1, ih _ (kid_ok OK.cut hn k 1 one_lt_two).1]
  suffices (v_ls n : ℝ) ∉ Set.uIcc (sh (v_lq n) (x t) (x (t - 1))) (sh (v_lq n) (x' t) (x' (t - 1))) from
    ⟨fun h => le_of_not_ge fun k => this (Set.mem_uIcc_of_le h k), fun h => le_of_not_ge fun k => this (Set.mem_uIcc_of_ge h k)⟩
  rw [← segment_eq_uIcc, segment_eq_image']
  --> ⊢ ↑(v_ls n) ∉ (fun θ => sh (v_lq n) (x t) (x (t - 1)) + θ • (sh (v_lq n) (x' t) (x' (t - 1)) - sh (v_lq n) (x t) (x (t - 1)))) '' Set.Icc 0 1
  rintro ⟨s, ⟨s0, s1⟩, e⟩
  --> s : ℝ
  --> e : (fun θ => sh (v_lq n) (x t) (x (t - 1)) + θ • (sh (v_lq n) (x' t) (x' (t - 1)) - sh (v_lq n) (x t) (x (t - 1)))) s = ↑(v_ls n)
  --> s0 : 0 ≤ s;  s1 : s ≤ 1  ⊢ False
  refine go_spec (g := 0) (win_mix o o' h s0 s1) ((OK.hyp.2.2.2.2.2.2.1 n hn).resolve_left k) ?_ le_rfl le_rfl
  --> ⊢ InBox (fun i => x i + s * (x' i - x i)) t (v_lo n - 3145728) (v_hi n + 3145728) (v_lq n) (v_ls n) 0 (v_ls n) 0
  have d := abs_le.1 (abs_mul_le ((abs_of_nonneg s0).trans_le s1) (h 0 (by decide)))
  --> d : -(1 * rho) ≤ s * (x' (t - ↑0) - x (t - ↑0)) ∧ s * (x' (t - ↑0) - x (t - ↑0)) ≤ 1 * rho
  push_cast [InBox, Btw, sub_real, max_le_iff, sh, enc, smul_eq_mul, sub_zero, rho] at a b d e ⊢
  --> a : (x t + 2) * 2 ^ 60 < ↑(v_hi n) + 3 * 2 ^ 20 - 2 ^ 17
  --> b : ↑(v_lo n) < (x t + 2) * 2 ^ 60 + 3 * 2 ^ 20 - 2 ^ 17
  --> e : (x (t - 1) + 2) * 2 ^ 60 + (x t + 2) * 2 ^ 60 + 2 ^ 62 - ↑(v_lq n) / 2 ^ 60 * ((x t + 2) * 2 ^ 60) + s * ((x' (t - 1) + 2) * 2 ^ 60 + (x' t + 2) * 2 ^ 60 + 2 ^ 62 - ↑(v_lq n) / 2 ^ 60 * ((x' t + 2) * 2 ^ 60) - ((x (t - 1) + 2) * 2 ^ 60 + (x t + 2) * 2 ^ 60 + 2 ^ 62 - ↑(v_lq n) / 2 ^ 60 * ((x t + 2) * 2 ^ 60))) = ↑(v_ls n)
  --> d : -(1 * (1 / 2 ^ 43)) ≤ s * (x' t - x t) ∧ s * (x' t - x t) ≤ 1 * (1 / 2 ^ 43)  ⊢ (long)
  and_intros <;> linarith only [a, b, d, e, abs_le.1 (o t).1.1]

theorem hyp : Hyp := by
  have G {x : ℤ → ℝ} (o : Orb x) (t : ℤ) (g h) := goal (t := t) (fun i _ => (o i).1) (fun i => (o i).2) g h
  --> G : ∀ {x : ℤ → ℝ}, Orb x → ∀ (t : ℤ) (g : ℕ), 1 ≤ g ∧ g ≤ 5 → Goal x t g
  have D {x : ℤ → ℝ} {t : ℤ} (o : Orb x) (c : Crit x t) : Envs x t := G o t 5 (by decide) c fun i => (o i).2
  refine ⟨fun x y => ?_, fun x t r q i => ⟨?_, q i⟩, fun x x' t o o' h => ?_, fun x t o r => G o t 2 (by decide) r fun i => (o i).2,
    fun x t o c => ?_, fun x t o c w r a => (D o c).1 w ⟨r, a⟩, fun x t T o c => G o t 3 (by decide) c (fun i => (o i).2) T⟩
  --> x y : ℝ  ⊢ |Cut.cut x y| ≤ 1 / 5
  · refine abs_le.2 ⟨?_, ?_⟩ <;> linarith [cut_range OK.cut x y]
  --> x : ℤ → ℝ;  t : ℤ;  r : ∀ i ≤ t, InR x i;  q : ∀ (i : ℤ), |res x i| ≤ eps;  i : ℤ  ⊢ InR x i
  · have (n : ℕ) : ∀ i ≤ t + n, InR x i := by
      induction n with
      --> ⊢ ∀ i ≤ t + ↑0, InR x i
      | zero => simpa using r
      --> ih : ∀ i ≤ t + ↑n, InR x i  ⊢ ∀ i ≤ t + ↑(n + 1), InR x i
      | succ n ih => exact fun i h => (show i ≤ t + n ∨ i = t + n + 1 by omega).elim (ih i) (· ▸ goal ih q 1 (by decide) q)
    exact this (i - t).toNat i (by omega)
  --> x x' : ℤ → ℝ;  t : ℤ;  o : Orb x;  o' : Orb x';  h : ∀ j ≤ 70, |x' (t - ↑j) - x (t - ↑j)| ≤ rho
  --> ⊢ tau x' t - tau x t = x' t - x t ∨ 2 * r0 < tau x t ∧ 2 * r0 < tau x' t ∨ tau x t < -(2 * r0) ∧ tau x' t < -(2 * r0)
  · have d := abs_le.1 (h 0 (by decide))
    --> d : -rho ≤ x' (t - ↑0) - x (t - ↑0) ∧ x' (t - ↑0) - x (t - ↑0) ≤ rho
    have a := near_aux o o' h 32 0 OK.cut.1.1
    --> a : have c := cutAt (x t) (x (t - 1)) 32 0; have c' := cutAt (x' t) (x' (t - 1)) 32 0; c = c' ∨ ↑c + 3 * 2 ^ 20 - 2 ^ 17 ≤ enc (x t) ∧ ↑c' + 3 * 2 ^ 20 - 2 ^ 17 ≤ enc (x t) ∨ enc (x t) + 3 * 2 ^ 20 - 2 ^ 17 ≤ ↑c ∧ enc (x t) + 3 * 2 ^ 20 - 2 ^ 17 ≤ ↑c'
    simp only [← cutN.eq_1, tau, cut_eq, enc, r0, rho, Nat.cast_zero, sub_zero] at a d ⊢
    --> a : cutN (x t) (x (t - 1)) = cutN (x' t) (x' (t - 1)) ∨ ↑(cutN (x t) (x (t - 1))) + 3 * 2 ^ 20 - 2 ^ 17 ≤ (x t + 2) * 2 ^ 60 ∧ ↑(cutN (x' t) (x' (t - 1))) + 3 * 2 ^ 20 - 2 ^ 17 ≤ (x t + 2) * 2 ^ 60 ∨ (x t + 2) * 2 ^ 60 + 3 * 2 ^ 20 - 2 ^ 17 ≤ ↑(cutN (x t) (x (t - 1))) ∧ (x t + 2) * 2 ^ 60 + 3 * 2 ^ 20 - 2 ^ 17 ≤ ↑(cutN (x' t) (x' (t - 1)))
    --> d : -(1 / 2 ^ 43) ≤ x' t - x t ∧ x' t - x t ≤ 1 / 2 ^ 43
    --> ⊢ x' t - (↑(cutN (x' t) (x' (t - 1))) / 2 ^ 60 - 2) - (x t - (↑(cutN (x t) (x (t - 1))) / 2 ^ 60 - 2)) = x' t - x t ∨ 2 * (1 / 2 ^ 40) < x t - (↑(cutN (x t) (x (t - 1))) / 2 ^ 60 - 2) ∧ 2 * (1 / 2 ^ 40) < x' t - (↑(cutN (x' t) (x' (t - 1))) / 2 ^ 60 - 2) ∨ x t - (↑(cutN (x t) (x (t - 1))) / 2 ^ 60 - 2) < -(2 * (1 / 2 ^ 40)) ∧ x' t - (↑(cutN (x' t) (x' (t - 1))) / 2 ^ 60 - 2) < -(2 * (1 / 2 ^ 40))
    refine a.imp (fun e => by rw [e]; ring) (Or.imp ?_ ?_) <;> intro a <;> constructor <;> linarith only [a, d]
  --> x : ℤ → ℝ;  t : ℤ;  o : Orb x;  c : Crit x t  ⊢ (long)
  obtain ⟨_, k, C, r, out, H⟩ := G o t 4 (by decide) c fun i => (o i).2
  --> w✝ : (ℕ → ℝ) → Prop;  k C r out : ℕ;  H : Ran (fw x t) w✝ 4 (96 + k) 0 C r 0 out  ⊢ (long)
  refine ⟨96 + k, by omega, H.size.2.1, H.noCrit (by decide), fun y u h u0 u1 => ?_⟩
  --> y u : ℤ → ℝ;  h : ∀ (i : ℤ), t < i → i < t + ↑(96 + k) → |y i - x i| ≤ rho / 2 ∧ lin y u i = 0
  --> u0 : u t = 0;  u1 : u (t + 1) = 1
  --> ⊢ 1 ≤ alpha * |u (t + ↑(96 + k))| ∧ Grows (fun j => ori (side x) (t + 1) j * u (t + 1 + ↑j)) (96 + k - 1) ∧ ∃ v, v t = 1 ∧ v (t + ↑(96 + k)) = 0 ∧ (∀ (i : ℤ), t < i → i < t + ↑(96 + k) → lin y v i = 0) ∧ (∀ j ≤ 96 + k, |v (t + ↑j)| ≤ futEnv j) ∧ ∑ j ∈ range (96 + k), ∑ i ∈ range (j + 1), |v (t + ↑j)| * (5 / 2) ^ i * |u (t + ↑i)| ≤ 2 ^ 30
  have s : Sol (96 + k) (fw x t) (fw y t) (fw u t) := fun j hj => by rw [LN_fw]; /-> j : ℕ;  hj : j + 1 < 96 + k  ⊢ |fw y t (j + 1) - fw x t (j + 1)| ≤ rho / 2 ∧ lin y u (t + ↑(j + 1)) = 0 -/ exact h _ (by omega) (by omega)
  obtain ⟨a, b, v, v0, vk, l, e, sm⟩ := H.fold rfl rfl (fun j => ori (side x) (t + 1) (j - 1)) _ _
    ⟨by simp [ori], fun j => by rw [tn_fw, show t + (j + 1 : ℕ) = t + 1 + j by omega]; /-> j : ℕ  ⊢ (fun j => ori (side x) (t + 1) (j - 1)) (j + 1 + 1) = (fun j => ori (side x) (t + 1) (j - 1)) (j + 1) * -sgn (decide (0 < tau x (t + 1 + ↑j))) -/ exact prod_range_succ _ _⟩
    (by simp [ori]) s (by simp [fw, u0]) u1
  --> a : 1 ≤ alpha * |fw u t (96 + k)|
  --> b : Grows (fun j => ori (side x) (t + 1) (j + 1 - 1) * fw u t (j + 1)) (96 + k - 1);  v : ℕ → ℝ
  --> v0 : v 0 = 1;  vk : v (96 + k) = 0;  l : ∀ (j : ℕ), j + 1 < 96 + k → LN (fw y t) v j = 0
  --> e : ∀ (j : ℕ), 0 < j → |v j| ≤ 2 * 0.925 ^ max j 3 * (2 / 5) ^ j
  --> sm : ∑ j ∈ range (96 + k), ∑ i ∈ range (j + 1), |v j| * (5 / 2) ^ i * |fw u t i| ≤ 2 ^ 30
  obtain ⟨v, rfl⟩ : ∃ w, fw w t = v := ⟨fun i => v (i - t).toNat, by ext; /-> ⊢ fw (fun i => v (i - t).toNat) t x✝ = v x✝ -/ simp [fw]⟩
  have d := (D o c).2 _ (dec_of v0 (fun | 0, _ => by norm_num [v0] | j + 1, _ => (e _ j.succ_pos).trans (env_le _))
    fun j h => LN_close (s j (by omega)).1 (l j (by omega)))
  --> d : |fw v t 1| ≤ 7 / 25 ∧ |fw v t 2| ≤ 1 / 10
  refine ⟨a, by simpa [fw, add_assoc, add_comm (1 : ℤ)] using b, v, by simpa [fw] using v0, vk, fun i h0 h1 => ?_, fun j _ => ?_, sm⟩
  --> i : ℤ;  h0 : t < i;  h1 : i < t + ↑(96 + k)  ⊢ lin y v i = 0
  · obtain ⟨j, rfl⟩ : ∃ j : ℕ, i = t + (j + 1 : ℕ) := ⟨(i - t - 1).toNat, by omega⟩
    --> ⊢ lin y v (t + ↑(j + 1)) = 0
    exact LN_fw y v t j ▸ l j (by omega)
  --> j : ℕ;  x✝ : j ≤ 96 + k  ⊢ |v (t + ↑j)| ≤ futEnv j
  rcases le_or_gt 3 j with c | c
  --> c : 3 ≤ j
  · exact env_eq c ▸ e j (by omega)
  --> c : j < 3
  interval_cases j
  --> x✝ : 0 ≤ 96 + k;  c : 0 < 3  ⊢ |v (t + ↑0)| ≤ futEnv 0
  exacts [(congrArg abs v0).trans_le abs_one.le, d.1, d.2]

end Hen.V.Z

theorem Hen.hyp (h1 : Facts_V_NumCut) (h2 : Facts_V_NumHyp) : Hen.Hyp := @Hen.V.Z.hyp ⟨h1, h2⟩
end

section -- K.Step
/-! Two-word arithmetic, and one step for a segment or a cone.  Owner: helper1. -/

namespace Hen.K
open Numerics
open B (U mix exists_mix fdiv)
noncomputable section

structure Fr where
  v : ℝ
  mem : 0 ≤ v ∧ v < 1

def fr (a n : ℕ) : Fr := ⟨Int.fract ((a : ℝ) / n), Int.fract_nonneg _, Int.fract_lt_one _⟩

theorem cast_div (a n : ℕ) : ((a / n : ℕ) : ℝ) = a / n - (fr a n).v := by
  rw [fr, Int.self_sub_fract, Int.floor_div_natCast, Int.floor_natCast]; /-> ⊢ ↑(a / n) = ↑(↑a / ↑n) -/ norm_cast

theorem cast_mod (a n : ℕ) : ((a % n : ℕ) : ℝ) = a - n * (a / n : ℕ) := eq_sub_of_add_eq (mod_cast Nat.mod_add_div a n)

/-- `linarith` that understands `/` and `%` by numerals, `|x| ≤ y` and `∧`. -/
scoped syntax "flin" "[" term,* "]" : tactic
scoped macro_rules
  | `(tactic| flin [$ts,*]) => do
    let t ← ts.getElems.foldrM (fun a b => `(And.intro $a $b)) (← `(trivial))
    `(tactic| (have h := $t; revert h; push_cast -failIfUnchanged [cast_div, cast_mod, abs_le, ← Nat.cast_le (α := ℝ), ← Nat.cast_lt (α := ℝ)]
               repeat (rewrite [fr]; generalize Fr.mk _ _ = x; refine fun h => (?_ : _ ∧ _ → _) (And.intro x.mem h); clear h)
               intro h; and_intros <;> linarith only [h]))

variable {dr k g a al b bl c cl x xl v vl w wl H E F G K N M L A B D m e q t : ℕ} {α β γ p τ ε : ℝ}

theorem mul_le' (h : |α| ≤ γ) (k : |β| ≤ ε) : |α * β| ≤ γ * ε :=
  abs_mul α β ▸ mul_le_mul h k (abs_nonneg _) ((abs_nonneg _).trans h)

theorem nn (a : ℕ) : (0 : ℝ) ≤ a := a.cast_nonneg

theorem cast_dist (a b : ℕ) : (k_dist a b : ℝ) = |(a : ℝ) - b| := B.cast_dist a b

def sg (a b : ℕ) : ℝ := if a < b then 1 else -1

theorem sg_dist (a b : ℕ) : b - a = sg a b * k_dist a b := by
  simp only [cast_dist, sg, ← Nat.cast_lt (α := ℝ)]; /-> ⊢ ↑b - ↑a = (if ↑a < ↑b then 1 else -1) * |↑a - ↑b| -/ grind

theorem abs_sg (a b : ℕ) : |sg a b| ≤ 1 := by unfold sg; /-> ⊢ |if a < b then 1 else -1| ≤ 1 -/ split_ifs <;> simp

def wd (a al : ℕ) : ℝ := a / 2 ^ 56 + (al % 72057594037927936 : ℕ) / 2 ^ 112 - 2

theorem wd_mem (a al : ℕ) : a / 2 ^ 56 - 2 ≤ wd a al ∧ wd a al < (a + 1) / 2 ^ 56 - 2 := by unfold wd; /-> ⊢ ↑a / 2 ^ 56 - 2 ≤ ↑a / 2 ^ 56 + ↑(al % 72057594037927936) / 2 ^ 112 - 2 ∧ ↑a / 2 ^ 56 + ↑(al % 72057594037927936) / 2 ^ 112 - 2 < (↑a + 1) / 2 ^ 56 - 2 -/ flin []

theorem wd_dist (a al b bl : ℕ) : abs (|wd b bl - wd a al| - k_dist a b / 2 ^ 56) ≤ 1 / 2 ^ 56 := by
  have := And.intro (wd_mem a al) (wd_mem b bl)
  --> this : (↑a / 2 ^ 56 - 2 ≤ wd a al ∧ wd a al < (↑a + 1) / 2 ^ 56 - 2) ∧ ↑b / 2 ^ 56 - 2 ≤ wd b bl ∧ wd b bl < (↑b + 1) / 2 ^ 56 - 2
  rw [cast_dist]; /-> ⊢ ||wd b bl - wd a al| - |↑a - ↑b| / 2 ^ 56| ≤ 1 / 2 ^ 56 -/ grind

theorem wd_abs (a al b bl : ℕ) : |wd a al| ≤ k_abs a b / 2 ^ 56 ∧ |wd b bl| ≤ k_abs a b / 2 ^ 56 := by
  have h : (a + 1 ≤ k_abs a b + 2 ^ 57 ∧ 2 ^ 57 ≤ k_abs a b + a) ∧ b + 1 ≤ k_abs a b + 2 ^ 57 ∧ 2 ^ 57 ≤ k_abs a b + b := by
    unfold k_abs k_dist; omega
  flin [h, wd_mem a al, wd_mem b bl]

def lp (dr : ℕ) (p w : ℝ) : ℝ := (if dr = 0 then -(2 / 5) else 1) * p + (if dr = 0 then 2 / 5 else 5 / 2) * w

/-- The value after `w` and `v`: of the orbit if `k = 6` and `v = x`, and of a tangent if `k = 12`. -/
def op (dr k : ℕ) (x v w : ℝ) : ℝ := lp dr (k / 2 * (x * v) + 5 * k / 12 - 5) w

theorem op_spec (hk : k = 6 ∨ k = 12) (h : k_qh dr (k_nh dr k x xl v vl w wl L) ≠ 0) (hL : k_nl dr k x xl v vl w wl = L := by rfl) :
    |wd (k_qh dr (k_nh dr k x xl v vl w wl L)) (k_ql dr (k_nh dr k x xl v vl w wl L) L) - op dr k (wd x xl) (wd v vl) (wd w wl)| ≤
      (2 * k + 1) / 2 ^ 112 := by
  generalize hN : k_nh _ _ _ _ _ _ _ _ _ = N at h ⊢
  --> N : ℕ;  hN : k_nh dr k x xl v vl w wl L = N;  h : k_qh dr N ≠ 0
  --> ⊢ |wd (k_qh dr N) (k_ql dr N L) - op dr k (wd x xl) (wd v vl) (wd w wl)| ≤ (2 * ↑k + 1) / 2 ^ 112
  have N0 : N ≠ 0 := fun e => by simp [e, k_qh] at h
  have L0 : L ≠ 0 := fun e => N0 (by rw [← hN, k_nh, if_pos e])
  rw [k_nh, if_neg L0] at hN
  --> hN : (if dr = 0 then 2 * w + L / 72057594037927936 + 2 * k * (x + v) - (k * (x / 268435456 * (v / 268435456) + k_mid x v / 268435456) + if k = 6 then 936748722493063232 else 3026418949592973376) else (5 * w + L / 72057594037927936 + k * (x / 268435456 * (v / 268435456) + k_mid x v / 268435456) + if k = 6 then 936748722493063104 else 3026418949592973248) - 2 * k * (x + v)) = N
  rw [k_nl] at hL
  generalize hQ : _ + k_mid x v / _ = Q at hN
  --> Q : ℕ;  hQ : x / 268435456 * (v / 268435456) + k_mid x v / 268435456 = Q
  --> hN : (if dr = 0 then … - (k * Q + …) else (5 * w + L / 72057594037927936 + k * Q + …) - 2 * k * (x + v)) = N
  generalize hP : _ + (_ : ℕ) / 268435456 = P at hL
  --> P : ℕ
  --> hP : k_mid x v % 268435456 * 268435456 + x / 268435456 * (vl / 268435456 % 268435456) + x % 268435456 * (v % 268435456) + xl / 268435456 % 268435456 * (v / 268435456) + (x / 268435456 * (vl % 268435456) + x % 268435456 * (vl / 268435456 % 268435456) + (xl / 268435456 % 268435456 * (v % 268435456) + xl % 268435456 * (v / 268435456))) / 268435456 = P
  --> hL : (if dr = 0 then 2 * (wl % 72057594037927936) + 4611686018427387904 + 2 * k * (xl % 72057594037927936 + vl % 72057594037927936) - k * P else 5 * (wl % 72057594037927936) + 4611686018427387904 + k * P - 2 * k * (xl % 72057594037927936 + vl % 72057594037927936)) = L
  have key : |(wd x xl + 2) * (wd v vl + 2) * 2 ^ 112 - (Q * 2 ^ 56 + P) - 2| ≤ 2 := by
    have d (x l : ℕ) : wd x l + 2 = (x / 268435456 * 2 ^ 84 + x % 268435456 * 2 ^ 56 + l / 268435456 % 268435456 * 2 ^ 28 + l % 268435456 : ℕ) / 2 ^ 112 := by
      rw [wd, show l % 72057594037927936 = l % 268435456 + 268435456 * (l / 268435456 % 268435456) by omega]; push_cast [cast_mod]; /-> ⊢ ↑x / 2 ^ 56 + (↑l - 268435456 * ↑(l / 268435456) + 268435456 * (↑(l / 268435456) - 268435456 * ↑(l / 268435456 / 268435456))) / 2 ^ 112 - 2 + 2 = (↑(x / 268435456) * 19342813113834066795298816 + (↑x - 268435456 * ↑(x / 268435456)) * 72057594037927936 + (↑(l / 268435456) - 268435456 * ↑(l / 268435456 / 268435456)) * 268435456 + (↑l - 268435456 * ↑(l / 268435456))) / 2 ^ 112 -/ ring
    have b (a b : ℕ) : 0 ≤ a % 268435456 * (b % 268435456) ∧ a % 268435456 * (b % 268435456) ≤ 268435455 * 268435455 :=
      ⟨by omega, Nat.mul_le_mul (by omega) (by omega)⟩
    have := And.intro (And.intro (b x vl) (b xl v)) (And.intro (And.intro (b xl vl) (b (xl / 268435456) vl))
      (And.intro (b xl (vl / 268435456)) (b (xl / 268435456) (vl / 268435456))))
    generalize hR : x / 268435456 * (vl % 268435456) + _ + _ = R at hP
    --> R : ℕ
    --> hR : x / 268435456 * (vl % 268435456) + x % 268435456 * (vl / 268435456 % 268435456) + (xl / 268435456 % 268435456 * (v % 268435456) + xl % 268435456 * (v / 268435456)) = R
    --> hP : … + R / 268435456 = P
    have r := B.fdiv R 268435456
    --> r : ↑268435456 * ↑(R / 268435456) ≤ ↑R ∧ ↑R + 1 ≤ ↑268435456 * (↑(R / 268435456) + 1)
    rw [d, d, ← hP, ← hQ, abs_le]
    generalize R / _ = S at r
    --> S : ℕ;  r : ↑268435456 * ↑S ≤ ↑R ∧ ↑R + 1 ≤ ↑268435456 * (↑S + 1)  ⊢ (long)
    subst hR
    --> hP : … + (x / 268435456 * (vl % 268435456) + x % 268435456 * (vl / 268435456 % 268435456) + (xl / 268435456 % 268435456 * (v % 268435456) + xl % 268435456 * (v / 268435456))) / 268435456 = P
    --> r : ↑268435456 * ↑S ≤ ↑(x / 268435456 * (vl % 268435456) + x % 268435456 * (vl / 268435456 % 268435456) + (xl / 268435456 % 268435456 * (v % 268435456) + xl % 268435456 * (v / 268435456))) ∧ ↑(x / 268435456 * (vl % 268435456) + x % 268435456 * (vl / 268435456 % 268435456) + (xl / 268435456 % 268435456 * (v % 268435456) + xl % 268435456 * (v / 268435456))) + 1 ≤ ↑268435456 * (↑S + 1)
    --> ⊢ (long)
    simp only [← Nat.cast_le (α := ℝ)] at this
    push_cast [cast_mod (k_mid x v)] at this r ⊢
    --> r : 268435456 * ↑S ≤ ↑(x / 268435456) * ↑(vl % 268435456) + ↑(x % 268435456) * ↑(vl / 268435456 % 268435456) + (↑(xl / 268435456 % 268435456) * ↑(v % 268435456) + ↑(xl % 268435456) * ↑(v / 268435456)) ∧ ↑(x / 268435456) * ↑(vl % 268435456) + ↑(x % 268435456) * ↑(vl / 268435456 % 268435456) + (↑(xl / 268435456 % 268435456) * ↑(v % 268435456) + ↑(xl % 268435456) * ↑(v / 268435456)) + 1 ≤ 268435456 * (↑S + 1)
    --> ⊢ (long)
    push_cast [k_mid]
    constructor <;> linarith only [this, r]
  clear hP hQ h
  simp only [wd, op, lp, k_ql, k_qh] at key ⊢
  --> key : |(↑x / 2 ^ 56 + ↑(xl % 72057594037927936) / 2 ^ 112 - 2 + 2) * (↑v / 2 ^ 56 + ↑(vl % 72057594037927936) / 2 ^ 112 - 2 + 2) * 2 ^ 112 - (↑Q * 2 ^ 56 + ↑P) - 2| ≤ 2
  --> ⊢ (long)
  generalize xl % _ = x', vl % _ = v', wl % _ = w' at *
  --> x' v' w' : ℕ
  --> hL : (if dr = 0 then 2 * w' + 4611686018427387904 + 2 * k * (x' + v') - k * P else 5 * w' + 4611686018427387904 + k * P - 2 * k * (x' + v')) = L
  --> key : |(↑x / 2 ^ 56 + ↑x' / 2 ^ 112 - 2 + 2) * (↑v / 2 ^ 56 + ↑v' / 2 ^ 112 - 2 + 2) * 2 ^ 112 - (↑Q * 2 ^ 56 + ↑P) - 2| ≤ 2
  --> ⊢ (long)
  by_cases hd : dr = 0 <;> rcases hk with rfl | rfl <;> simp only [hd, if_true, if_false, Nat.reduceEqDiff] at hL hN ⊢ <;>
    rw [Nat.mod_eq_of_lt (b := 72057594037927936) (by omega)] <;> rw [Nat.sub_eq_iff_eq_add (by omega), le_antisymm_iff] at hL hN <;>
    flin [hL, hN, key]

def pt (H : ℕ) (o : ℝ) : ℝ := H / 2 ^ 60 + o / 2 ^ 90 - 2

theorem at_spec (H a b : ℕ) (h : t ≤ 1152921504606846976) : |pt H (mix (t / 2 ^ 60) a b) - wd (k_ah H a b t) (k_al H a b t)| ≤ 2 / 2 ^ 112 := by
  have e (o t) : wd (k_ph H o t) (k_pl H o t) = pt H o + t / 2 ^ 112 := by
    push_cast [wd, pt, k_ph, k_pl, cast_mod]; /-> ⊢ (↑(H / 16) + ↑(o / 17179869184) + ↑((H % 16 * 4503599627370496 + o % 17179869184 * 4194304 + t) / 72057594037927936)) / 2 ^ 56 + ((↑H - 16 * ↑(H / 16)) * 4503599627370496 + (↑o - 17179869184 * ↑(o / 17179869184)) * 4194304 + ↑t - 72057594037927936 * ↑((H % 16 * 4503599627370496 + o % 17179869184 * 4194304 + t) / 72057594037927936)) / 2 ^ 112 - 2 = ↑H / 2 ^ 60 + ↑o / 2 ^ 90 - 2 + ↑t / 2 ^ 112 -/ ring
  have f (a b) : 1073741824 * v_mul a b + v_mid a b % 1073741824 = a * b / 1073741824 := by rw [V.v_mid_eq, v_mul]; /-> ⊢ 1073741824 * (a / 1073741824 * (b / 1073741824) + v_mid a b / 1073741824) + v_mid a b % 1073741824 = 1073741824 * (a / 1073741824 * (b / 1073741824)) + v_mid a b -/ omega
  rw [k_ah, k_al, e, k_off, k_frac, pt, pt, mix]
  --> ⊢ |↑H / 2 ^ 60 + ((1 - ↑t / 2 ^ 60) * ↑a + ↑t / 2 ^ 60 * ↑b) / 2 ^ 90 - 2 - (↑H / 2 ^ 60 + ↑(v_mul a (1152921504606846976 - t) + v_mul b t) / 2 ^ 90 - 2 + ↑((v_mid a (1152921504606846976 - t) % 1073741824 + v_mid b t % 1073741824) / 256) / 2 ^ 112)| ≤ 2 / 2 ^ 112
  have s := Nat.cast_sub (R := ℝ) h
  --> s : ↑(1152921504606846976 - t) = ↑1152921504606846976 - ↑t
  generalize _ - t = r at s
  --> r : ℕ;  s : ↑r = ↑1152921504606846976 - ↑t
  --> ⊢ |… - (↑H / 2 ^ 60 + ↑(v_mul a r + v_mul b t) / 2 ^ 90 - 2 + ↑((v_mid a r % 1073741824 + v_mid b t % 1073741824) / 256) / 2 ^ 112)| ≤ 2 / 2 ^ 112
  flin [le_antisymm_iff.1 (f a r), le_antisymm_iff.1 (f b t), congrArg ((a : ℝ) * ·) s]

theorem mix_le {α' β' : ℝ} (u : U τ) (ha : |α - α'| ≤ ε) (hb : |β - β'| ≤ ε) : |mix τ α β - mix τ α' β'| ≤ ε := by
  unfold mix; /-> ⊢ |(1 - τ) * α + τ * β - ((1 - τ) * α' + τ * β')| ≤ ε -/ flin [mul_le' ha (abs_of_nonneg (sub_nonneg.2 u.2)).le, mul_le' hb (abs_of_nonneg u.1).le]

theorem zoom {θ : ℝ} {s : ℕ} (h0 : s ≤ θ * 2 ^ 60) (h1 : θ * 2 ^ 60 ≤ t) (h : t ≤ 1152921504606846976) : ∃ τ, U τ ∧ s ≤ t ∧ θ * 2 ^ 60 = mix τ s t ∧
    ∀ H a b : ℕ, |pt H (mix θ a b) - mix τ (wd (k_ah H a b s) (k_al H a b s)) (wd (k_ah H a b t) (k_al H a b t))| ≤ 2 / 2 ^ 112 := by
  obtain ⟨τ, u, e⟩ := B.exists_mix h0 h1
  --> τ : ℝ;  u : U τ;  e : θ * 2 ^ 60 = mix τ ↑s ↑t
  have l : s ≤ t := mod_cast h0.trans h1
  refine ⟨τ, u, l, e, fun H a b => ?_⟩
  --> H a b : ℕ
  convert mix_le u (at_spec H a b (l.trans h)) (at_spec H a b h) using 3
  --> ⊢ pt H (mix θ ↑a ↑b) = mix τ (pt H (mix (↑s / 2 ^ 60) ↑a ↑b)) (pt H (mix (↑t / 2 ^ 60) ↑a ↑b))
  rw [eq_div_of_mul_eq (by norm_num) e]; unfold pt mix; /-> ⊢ ↑H / 2 ^ 60 + ((1 - ((1 - τ) * ↑s + τ * ↑t) / 2 ^ 60) * ↑a + ((1 - τ) * ↑s + τ * ↑t) / 2 ^ 60 * ↑b) / 2 ^ 90 - 2 = (1 - τ) * (↑H / 2 ^ 60 + ((1 - ↑s / 2 ^ 60) * ↑a + ↑s / 2 ^ 60 * ↑b) / 2 ^ 90 - 2) + τ * (↑H / 2 ^ 60 + ((1 - ↑t / 2 ^ 60) * ↑a + ↑t / 2 ^ 60 * ↑b) / 2 ^ 90 - 2) -/ ring

def un (g : ℕ) : ℝ := if g = 0 then 1 / 2 ^ 56 else 1 / 2 ^ 112

theorem gap_spec (g a al b bl x xl v vl : ℕ) : |(wd b bl - wd a al) * (wd v vl - wd x xl)| ≤ k_gap g a b * k_gap g x v * un g := by
  have h (a al b bl) : |wd b bl - wd a al| ≤ k_gap g a b * if g = 0 then 1 / 2 ^ 28 else 1 / 2 ^ 56 := by
    unfold k_gap; /-> ⊢ |wd b bl - wd a al| ≤ ↑((if g = 0 then k_dist a b / 268435456 else k_dist a b) + 1) * … -/ split_ifs <;> push_cast <;> linarith [abs_le.1 (wd_dist a al b bl), (by exact_mod_cast B.fdiv (k_dist a b) 268435456 |>.2 : (k_dist a b : ℝ) + 1 ≤ 268435456 * ((k_dist a b / 268435456 : ℕ) + 1))]
  refine (mul_le' (h ..) (h ..)).trans_eq ?_
  --> ⊢ (↑(k_gap g a b) * if g = 0 then 1 / 2 ^ 28 else 1 / 2 ^ 56) * (↑(k_gap g x v) * if g = 0 then 1 / 2 ^ 28 else 1 / 2 ^ 56) = …
  unfold un; /-> ⊢ … = ↑(k_gap g a b) * ↑(k_gap g x v) * if g = 0 then 1 / 2 ^ 56 else 1 / 2 ^ 112 -/ split_ifs <;> ring

theorem one_spec (hk : k = 6 ∨ k = 12) (h : k_one k x v w ≠ 0) : |wd (k_one k x v w) 0 - op 1 k (wd x 0) (wd v 0) (wd w 0)| ≤ 5 / 2 ^ 58 := by
  unfold k_one at h ⊢
  --> h : k_qh 1 (k_nh 1 k x 0 v 0 w 0 (k_nl 1 k x 0 v 0 w 0)) ≠ 0
  --> ⊢ |wd (k_qh 1 (k_nh 1 k x 0 v 0 w 0 (k_nl 1 k x 0 v 0 w 0))) 0 - op 1 k (wd x 0) (wd v 0) (wd w 0)| ≤ 5 / 2 ^ 58
  have := op_spec hk h
  --> this : |wd (k_qh 1 (k_nh 1 k x 0 v 0 w 0 (k_nl 1 k x 0 v 0 w 0))) (k_ql 1 (k_nh 1 k x 0 v 0 w 0 (k_nl 1 k x 0 v 0 w 0)) (k_nl 1 k x 0 v 0 w 0)) - op 1 k (wd x 0) (wd v 0) (wd w 0)| ≤ (2 * ↑k + 1) / 2 ^ 112
  generalize op _ _ _ _ _ = z, k_ql _ _ _ = b, k_qh _ _ = a at this
  --> z : ℝ;  b a : ℕ;  this : |wd a b - z| ≤ (2 * ↑k + 1) / 2 ^ 112  ⊢ |wd a 0 - z| ≤ 5 / 2 ^ 58
  unfold wd at this ⊢
  --> this : |↑a / 2 ^ 56 + ↑(b % 72057594037927936) / 2 ^ 112 - 2 - z| ≤ (2 * ↑k + 1) / 2 ^ 112
  --> ⊢ |↑a / 2 ^ 56 + ↑(0 % 72057594037927936) / 2 ^ 112 - 2 - z| ≤ 5 / 2 ^ 58
  flin [this, (by omega : k ≤ 12)]

def nz (g : ℕ) : ℝ := if g = 0 then 5 else 63

theorem next_spec (hw : |α| ≤ F * ε) (hp : |p| ≤ N * ε) (h : |γ - lp dr p α| ≤ nz g * ε) : |γ| ≤ k_next dr g F N * ε := by
  have e : 0 ≤ ε := by unfold nz at h; /-> h : |γ - lp dr p α| ≤ (if g = 0 then 5 else 63) * ε -/ split_ifs at h <;> flin [h]
  have : (if dr = 0 then 2 / 5 * (F + N) else 5 / 2 * F + N : ℝ) + nz g ≤ (k_next dr g F N : ℝ) := by
    unfold k_next nz; /-> ⊢ (… + if g = 0 then 5 else 63) ≤ ↑((if dr = 0 then 2 * (F + N) / 5 else 5 * F / 2 + N) + if g = 0 then 6 else 64) -/ split_ifs <;> flin []
  unfold lp at h
  --> h : |γ - ((if dr = 0 then -(2 / 5) else 1) * p + (if dr = 0 then 2 / 5 else 5 / 2) * α)| ≤ nz g * ε
  split_ifs at h this <;> flin [hw, hp, h, mul_le_mul_of_nonneg_right this e]

theorem mix_abs (u : U τ) (a al b bl : ℕ) : |mix τ (wd a al) (wd b bl)| ≤ k_abs a b / 2 ^ 56 := by
  have h := wd_abs a al b bl
  --> h : |wd a al| ≤ ↑(k_abs a b) / 2 ^ 56 ∧ |wd b bl| ≤ ↑(k_abs a b) / 2 ^ 56
  simp only [abs_le] at h ⊢
  --> h : (-(↑(k_abs a b) / 2 ^ 56) ≤ wd a al ∧ wd a al ≤ ↑(k_abs a b) / 2 ^ 56) ∧ -(↑(k_abs a b) / 2 ^ 56) ≤ wd b bl ∧ wd b bl ≤ ↑(k_abs a b) / 2 ^ 56
  --> ⊢ -(↑(k_abs a b) / 2 ^ 56) ≤ mix τ (wd a al) (wd b bl) ∧ mix τ (wd a al) (wd b bl) ≤ ↑(k_abs a b) / 2 ^ 56
  exact ⟨u.ge h.1.1 h.2.1, u.le h.1.2 h.2.2⟩

theorem mix_step {p0 p1 c0 c1 K G : ℝ} (g : ℕ) (u : U τ) (hw : |α - mix τ p0 p1| ≤ F * ε) (hx : |β - mix τ (wd a al) (wd b bl)| ≤ K)
    (hv : |γ - mix τ (wd x xl) (wd v vl)| ≤ G) (h0 : |c0 - op dr k (wd a al) (wd x xl) p0| ≤ p) (h1 : |c1 - op dr k (wd b bl) (wd v vl) p1| ≤ p)
    (hε : p ≤ nz g * ε) (hN : k / 2 * ((k_abs a b / 2 ^ 56 + K) * G + K * k_abs x v / 2 ^ 56 + k_gap g a b * k_gap g x v * un g / 4) ≤ N * ε) :
    |op dr k β γ α - mix τ c0 c1| ≤ k_next dr g F N * ε := by
  refine next_spec hw ((mul_le' (β := β * γ - mix τ (wd a al * wd x xl) (wd b bl * wd v vl)) (abs_of_nonneg (by positivity)).le ?_).trans hN) ?_
  --> ⊢ |β * γ - mix τ (wd a al * wd x xl) (wd b bl * wd v vl)| ≤ (↑(k_abs a b) / 2 ^ 56 + K) * G + K * ↑(k_abs x v) / 2 ^ 56 + ↑(k_gap g a b) * ↑(k_gap g x v) * un g / 4
  · have := And.intro (mul_le' (mix_abs u a al b bl) hv) (And.intro (mul_le' hx (mix_abs u x xl v vl)) (mul_le' hx hv))
    --> this : |mix τ (wd a al) (wd b bl) * (γ - mix τ (wd x xl) (wd v vl))| ≤ ↑(k_abs a b) / 2 ^ 56 * G ∧ |(β - mix τ (wd a al) (wd b bl)) * mix τ (wd x xl) (wd v vl)| ≤ K * (↑(k_abs x v) / 2 ^ 56) ∧ |(β - mix τ (wd a al) (wd b bl)) * (γ - mix τ (wd x xl) (wd v vl))| ≤ K * G
    unfold mix at this ⊢
    --> this : |((1 - τ) * wd a al + τ * wd b bl) * (γ - ((1 - τ) * wd x xl + τ * wd v vl))| ≤ ↑(k_abs a b) / 2 ^ 56 * G ∧ |(β - ((1 - τ) * wd a al + τ * wd b bl)) * ((1 - τ) * wd x xl + τ * wd v vl)| ≤ K * (↑(k_abs x v) / 2 ^ 56) ∧ |(β - ((1 - τ) * wd a al + τ * wd b bl)) * (γ - ((1 - τ) * wd x xl + τ * wd v vl))| ≤ K * G
    --> ⊢ |β * γ - ((1 - τ) * (wd a al * wd x xl) + τ * (wd b bl * wd v vl))| ≤ …
    flin [this, u.bump (gap_spec g a al b bl x xl v vl)]
  --> ⊢ |op dr k β γ α - mix τ c0 c1 - lp dr (↑k / 2 * (β * γ - mix τ (wd a al * wd x xl) (wd b bl * wd v vl))) (α - mix τ p0 p1)| ≤ nz g * ε
  · have := mix_le u h0 h1
    --> this : |mix τ c0 c1 - mix τ (op dr k (wd a al) (wd x xl) p0) (op dr k (wd b bl) (wd v vl) p1)| ≤ p
    unfold mix op lp at this ⊢
    --> this : |(1 - τ) * c0 + τ * c1 - ((1 - τ) * ((if dr = 0 then -(2 / 5) else 1) * (↑k / 2 * (wd a al * wd x xl) + 5 * ↑k / 12 - 5) + (if dr = 0 then 2 / 5 else 5 / 2) * p0) + τ * ((if dr = 0 then -(2 / 5) else 1) * (↑k / 2 * (wd b bl * wd v vl) + 5 * ↑k / 12 - 5) + (if dr = 0 then 2 / 5 else 5 / 2) * p1))| ≤ p
    --> ⊢ |(if dr = 0 then -(2 / 5) else 1) * (↑k / 2 * (β * γ) + 5 * ↑k / 12 - 5) + (if dr = 0 then 2 / 5 else 5 / 2) * α - ((1 - τ) * c0 + τ * c1) - ((if dr = 0 then -(2 / 5) else 1) * (↑k / 2 * (β * γ - ((1 - τ) * (wd a al * wd x xl) + τ * (wd b bl * wd v vl)))) + (if dr = 0 then 2 / 5 else 5 / 2) * (α - ((1 - τ) * p0 + τ * p1)))| ≤ nz g * ε
    flin [this, hε]

theorem drop (u : U τ) (a al b bl : ℕ) : |mix τ (wd a al) (wd b bl) - mix τ (wd a 0) (wd b 0)| ≤ 1 / 2 ^ 56 := by
  apply mix_le u <;> unfold wd <;> flin []

theorem up_spec (E c : ℕ) : (E : ℝ) * (c / 2 ^ 24) ≤ k_up E c ∧ k_up E c ≤ (E : ℝ) * (c / 2 ^ 24) + 1 := by
  unfold k_up; /-> ⊢ ↑E * (↑c / 2 ^ 24) ≤ ↑(E / 16777216 * c + E % 16777216 * c / 16777216 + 1) ∧ ↑(E / 16777216 * c + E % 16777216 * c / 16777216 + 1) ≤ ↑E * (↑c / 2 ^ 24) + 1 -/ flin []

theorem dist_le (a b : ℕ) : |((a : ℝ) - b) / 2 ^ 24| ≤ (k_dist a b : ℝ) / 2 ^ 24 := by simp [cast_dist, abs_div]

structure Cone (M E F : ℕ) (α β : ℝ) : Prop where
  long : |β| ≤ E
  thick : |α - (M / 2 ^ 24 - 1024) * β| ≤ (F : ℝ)

theorem Cone.side (h : Cone M E F α β) : |α| ≤ k_side M E F := by
  unfold k_side; /-> ⊢ |α| ≤ ↑(k_up E (k_dist M 17179869184) + F) -/ flin [h.2, mul_le' h.1 (dist_le M 17179869184), up_spec E (k_dist M 17179869184)]

theorem Cone.map {α' β' : ℝ} (h : Cone M E F α β) (s d : ℝ) (hs : |s| ≤ s) (ha : |α' - s * α| ≤ d) (hb : |β' - s * β| ≤ d)
    (hE : s * E + d ≤ G) (hF : s * F + d + k_dist M 17179869184 / 2 ^ 24 * d ≤ H) : Cone M G H α' β' :=
  ⟨by flin [mul_le' hs h.1, hb, hE], by flin [mul_le' hs h.2, mul_le' (dist_le M 17179869184) hb, ha, hF]⟩

theorem Cone.line (d : ℕ) (hp : |p| ≤ 1) (hm : m ≤ 17179869184) (ha : |α - E * p| ≤ d) (hb : |β - sg a b * L * p| ≤ e) :
    Cone (k_signed a b m) (L + e) (k_thick E L m e + d) α β := by
  refine ⟨by flin [hb, mul_le' (mul_le' (abs_sg a b) (Nat.abs_cast L).le) hp], ?_⟩
  --> ⊢ |α - (↑(k_signed a b m) / 2 ^ 24 - 1024) * β| ≤ ↑(k_thick E L m e + d)
  have h : |(E : ℝ) - L * (m / 2 ^ 24)| ≤ (k_dist E (k_up L m) : ℝ) + 1 := by flin [up_spec L m, dist_le E (k_up L m)]
  have := And.intro (mul_le' h hp) (mul_le' hb (Nat.abs_cast m).le)
  --> this : |(↑E - ↑L * (↑m / 2 ^ 24)) * p| ≤ (↑(k_dist E (k_up L m)) + 1) * 1 ∧ |(β - sg a b * ↑L * p) * ↑m| ≤ ↑e * ↑m
  unfold k_signed k_thick sg at *
  --> hb : |β - (if a < b then 1 else -1) * ↑L * p| ≤ ↑e
  --> this : … ∧ |(β - (if a < b then 1 else -1) * ↑L * p) * ↑m| ≤ ↑e * ↑m
  --> ⊢ |α - (↑(if a < b then 17179869184 + m else 17179869184 - m) / 2 ^ 24 - 1024) * β| ≤ ↑(k_dist E (k_up L m) + k_up e m + 1 + d)
  split_ifs at this ⊢ <;> push_cast [hm] <;> flin [this, ha, up_spec e m]

theorem Cone.step (h : Cone M E F α β) (hB : B ≤ (2 : ℝ) ^ 30) (hc : |γ - (2 / 5 * α - 12 / 5 * (B / 2 ^ 24 - 8) * β)| ≤ E * (q - 1 : ℝ) / 2 ^ 24 + 2) :
    let a := k_dist (k_mu B M) 43754979328; let L := k_up E a; let e := k_up E q + 2 * F / 5 + 4; let m := k_inv (k_mu B M) a L e
    Cone (k_signed 43754979328 (k_mu B M) m) (L + e) (k_thick E L m e) β γ := by
  intro a L e m
  --> a L e m : ℕ  ⊢ Cone (k_signed 43754979328 (k_mu B M) m) (L + e) (k_thick E L m e) β γ
  obtain ⟨τ, u, hb⟩ := exists_mix (abs_le.1 h.1).1 (abs_le.1 h.1).2
  --> τ : ℝ;  u : U τ;  hb : β = mix τ (-↑E) ↑E
  replace hb : β = E * (2 * τ - 1) := by rw [hb, mix]; /-> ⊢ (1 - τ) * -↑E + τ * ↑E = ↑E * (2 * τ - 1) -/ ring
  have hp : |2 * τ - 1| ≤ 1 := by flin [u.1, u.2]
  refine Cone.line 0 hp ?_ (by simp [hb]) ?_
  --> ⊢ m ≤ 17179869184
  · simp only [m, k_inv]; /-> ⊢ min (281474976710656 / max a 16384) (if e < L / 6 then 17179869184 else if k_mu B M < 43754979328 then 0 else 100663296) ≤ 17179869184 -/ split_ifs <;> omega
  --> ⊢ |γ - sg 43754979328 (k_mu B M) * ↑L * (2 * τ - 1)| ≤ ↑e
  have h1 : |2 / 5 * (M / 2 ^ 24 - 1024) - 12 / 5 * (B / 2 ^ 24 - 8) - sg 43754979328 (k_mu B M) * a / 2 ^ 24| ≤ 1 / 2 ^ 24 := by
    rw [cast_dist, abs_sub_comm (k_mu B M : ℝ), ← cast_dist, ← sg_dist, k_mu, cast_div, Nat.cast_sub (by flin [hB, nn M])]
    --> ⊢ |… - ((↑(2 * M + 186025771008) - ↑(12 * B)) / ↑5 - (fr (2 * M + 186025771008 - 12 * B) 5).v - ↑43754979328) / 2 ^ 24| ≤ 1 / 2 ^ 24
    flin []
  have h2 : |(L : ℝ) - E * (a / 2 ^ 24)| ≤ 1 := by flin [(up_spec E a : _ ≤ (L : ℝ) ∧ (L : ℝ) ≤ _)]
  subst hb
  --> h : Cone M E F α (↑E * (2 * τ - 1))
  --> hc : |γ - (2 / 5 * α - 12 / 5 * (↑B / 2 ^ 24 - 8) * (↑E * (2 * τ - 1)))| ≤ ↑E * (↑q - 1) / 2 ^ 24 + 2
  simp only [e]
  --> ⊢ |γ - sg 43754979328 (k_mu B M) * ↑L * (2 * τ - 1)| ≤ ↑(k_up E q + 2 * F / 5 + 4)
  flin [hc, h.2, mul_le' h.1 h1, mul_le' (mul_le' (abs_sg 43754979328 (k_mu B M)) h2) hp, up_spec E q]

theorem Cone.half (h : Cone M E F (α - A) (β - B)) (hD : |β - D| ≤ H) (h0 : k_move A B M D ≠ 0) : Cone M H (F + 1) (α - k_move A B M D) (β - D) := by
  refine ⟨hD, ?_⟩
  --> ⊢ |α - ↑(k_move A B M D) - (↑M / 2 ^ 24 - 1024) * (β - ↑D)| ≤ ↑(F + 1)
  rw [k_move] at h0 ⊢
  --> h0 : (A * 16777216 + M * D + 17179869184 * B - (M * B + 17179869184 * D)) / 16777216 ≠ 0
  --> ⊢ |α - ↑((A * 16777216 + M * D + 17179869184 * B - (M * B + 17179869184 * D)) / 16777216) - (↑M / 2 ^ 24 - 1024) * (β - ↑D)| ≤ ↑(F + 1)
  rw [cast_div, Nat.cast_sub (by omega)]
  --> ⊢ |α - ((↑(A * 16777216 + M * D + 17179869184 * B) - ↑(M * B + 17179869184 * D)) / ↑16777216 - (fr … 16777216).v) - (↑M / 2 ^ 24 - 1024) * (β - ↑D)| ≤ ↑(F + 1)
  flin [h.2]

/-- `y` has the past labels `σ`, and no recent noise. -/
structure Back (y : ℤ → ℝ) (σ : ℤ → Bool) : Prop where
  orb : Orb y
  labelled : ∀ i < 0, Labelled y σ i
  exact : ∀ i, -96 < i → i < 0 → res y i = 0

def On (α β θ : ℝ) (X x0 x1 Y y0 y1 : ℕ) : Prop := α = pt X (mix θ x0 x1) ∧ β = pt Y (mix θ y0 y1)

end
end Hen.K
end

section -- K.Exact
open Lean Elab.Tactic in
/-- Like `exact`, but the types are compared only by the kernel, which is faster. -/
elab "k_exact " t:term : tactic => withMainContext do (← getMainGoal).assign (← elabTerm t none)
end

section -- K.Hull
/-! Narrowing a segment to a past word.  Owner: helper1. -/

namespace Hen.K
open Numerics
open B (U mix exists_mix)
open V (enc v_mul_real)

class OK : Prop where
  hV : Facts_V_NumCut
  hB : Facts_B_NumAtlas

variable {y : ℤ → ℝ} {σ : ℤ → Bool} {n : ℤ} {ex r c w a0 a0l a1 a1l b0 b0l b1 b1l E F R h X x0 x1 Y y0 y1 d f : ℕ} {τ θ α : ℝ}

@[elab_as_elim] theorem cs {P : ℕ → Prop} {p : Prop} [Decidable p] {a b : ℕ} (h : p → P a) (k : ¬p → P b) : P (if p then a else b) := by
  split_ifs with g; /-> g : p  ⊢ P a -/ exacts [h g, k g]

theorem cover_mul (h : Covers R (2 * τ - 1)) (d : ℕ) :
    v_mul d (R / 4294967296 * 1099511627776) ≤ τ * d ∧ τ * d ≤ v_mul d (R % 4294967296 * 1099511627776) + 1 := by
  flin [v_mul_real d (R / 4294967296 * 1099511627776), v_mul_real d (R % 4294967296 * 1099511627776),
    mul_le_mul_of_nonneg_left h.lo (nn d), mul_le_mul_of_nonneg_left h.hi (nn d)]

def In (θ : ℝ) (h : ℕ) : Prop := h ≠ 0 ∧ k_t0 h ≤ θ * 2 ^ 60 ∧ θ * 2 ^ 60 ≤ k_t1 h

theorem in_full (u : U θ) : In θ 3456 := by norm_num [In, k_t0, k_t1, k_pow]; /-> ⊢ 0 ≤ θ ∧ θ ≤ 1 -/ exact u

theorem t1_le (h : ℕ) : k_t1 h ≤ 1152921504606846976 := by rw [k_t1]; /-> ⊢ min (h / 4096 * 256 + (64 + h % 64) * k_pow (h / 64 % 64)) 1152921504606846976 ≤ 1152921504606846976 -/ omega

structure Seg (y : ℤ → ℝ) (σ : ℤ → Bool) (θ : ℝ) (X x0 x1 Y y0 y1 : ℕ) : Prop extends Back y σ where
  u : U θ
  on : On (y 0) (y (-1)) θ X x0 x1 Y y0 y1

def Vert (y : ℤ → ℝ) (X Y d : ℕ) : Prop := enc (y 0) = X ∧ Y ≤ enc (y (-1)) ∧ enc (y (-1)) ≤ Y + d

theorem full (u : U τ) : Covers 1048576 (2 * τ - 1) := ⟨by decide, by decide, by norm_num [u.1], by norm_num; /-> ⊢ 524288 * (2 * τ) ≤ 1048576 -/ linarith [u.2]⟩

theorem back_step {p0 p1 c0 c1 : ℝ} (g : ℕ) (u : U τ) (he : res y (n - 1) = 0) (ha : |y n - mix τ p0 p1| ≤ E * un g)
    (hb : |y (n - 1) - mix τ (wd b0 b0l) (wd b1 b1l)| ≤ F * un g) (h0 : |c0 - op 1 6 (wd b0 b0l) (wd b0 b0l) p0| ≤ α)
    (h1 : |c1 - op 1 6 (wd b1 b1l) (wd b1 b1l) p1| ≤ α) (h : α ≤ nz g * un g ∧ F * un g ≤ 1 / 64) :
    |y (n - 1 - 1) - mix τ c0 c1| ≤ k_next 1 g E ((k_abs b0 b1 / 562949953421312 + 2) * (3 * F / 64 + 1) + k_gap g b0 b1 * k_gap g b0 b1) * un g := by
  rw [show y (n - 1 - 1) = op 1 6 (y (n - 1)) (y (n - 1)) (y n) by norm_num [op, lp, res] at he ⊢; /-> he : y n - (1 - 6 / 5 * y (n - 1) ^ 2 + 2 / 5 * y (n - 1 - 1)) = 0  ⊢ y (n - 1 - 1) = 3 * (y (n - 1) * y (n - 1)) + 5 / 2 - 5 + 5 / 2 * y n -/ linarith only [he]]
  --> ⊢ |op 1 6 (y (n - 1)) (y (n - 1)) (y n) - mix τ c0 c1| ≤ …
  refine mix_step g u ha hb hb h0 h1 h.1 ?_
  --> ⊢ ↑6 / 2 * ((↑(k_abs b0 b1) / 2 ^ 56 + ↑F * un g) * (↑F * un g) + ↑F * un g * ↑(k_abs b0 b1) / 2 ^ 56 + ↑(k_gap g b0 b1) * ↑(k_gap g b0 b1) * un g / 4) ≤ ↑… * un g
  have e : 0 ≤ un g := by unfold un; /-> ⊢ 0 ≤ if g = 0 then 1 / 2 ^ 56 else 1 / 2 ^ 112 -/ positivity
  have : ((k_abs b0 b1 : ℝ) / 2 ^ 49 + F * un g * 64) * (3 * F / 64) * un g ≤ (k_abs b0 b1 / 562949953421312 + 2 : ℕ) * (3 * F / 64 + 1 : ℕ) * un g := by
    gcongr <;> flin [h.2]
  flin [this, mul_nonneg e (mul_self_nonneg (k_gap g b0 b1 : ℝ))]

theorem more (hw : code σ n r = w) : code σ n (r + 1) = w ∨ code σ n (r + 1) = w + 2 ^ r := by
  rw [code_succ, hw]; /-> ⊢ w + 2 ^ r * (σ (n - 1 - ↑r)).toNat = w ∨ w + 2 ^ r * (σ (n - 1 - ↑r)).toNat = w + 2 ^ r -/ cases σ _ <;> simp

variable [OK]

theorem short_spec (h : HasPast y σ n c r w) (he : ∀ i, n - r ≤ i → i < n → res y i = 0) (u : U τ)
    (ha : |y n - mix τ (wd a0 0) (wd a1 0)| ≤ E * un 0) (hb : |y (n - 1) - mix τ (wd b0 0) (wd b1 0)| ≤ F * un 0) (ex : ℕ) :
    B.Cov (k_short ex r c w a0 a1 b0 b1 E F / 2) τ := by
  induction r using Nat.strong_induction_on generalizing n c w a0 a1 b0 b1 E F with | _ r ih
  --> ih : ∀ m < r, ∀ {n : ℤ} {c w a0 a1 b0 b1 E F : ℕ}, HasPast y σ n c m w → (∀ (i : ℤ), n - ↑m ≤ i → i < n → res y i = 0) → |y n - mix τ (wd a0 0) (wd a1 0)| ≤ ↑E * un 0 → |y (n - 1) - mix τ (wd b0 0) (wd b1 0)| ≤ ↑F * un 0 → B.Cov (k_short ex m c w a0 a1 b0 b1 E F / 2) τ
  rw [k_short_eq]
  extract_lets D step run both
  --> D : ℕ;  step run both : ℕ → ℕ → ℕ
  --> ⊢ B.Cov ((if 5 < r + ex ∧ D < 8388608 ∧ F < 140737488355328 ∧ k_abs b0 b1 < 108086391056891904 ∧ (1 < c ∨ v_zone (16 * a0) (16 * b0) (4294967296 * (D + k_gap 0 a0 a1)) = c) then step (k_one 6 b0 b0 a0) (k_one 6 b1 b1 a1) else if ex = 0 then run r w else both (run (r + 1) w) (run (r + 1) (w + 2 ^ r))) / 2) τ
  have f {α a b} {G : ℕ} (h : |α - mix τ (wd a 0) (wd b 0)| ≤ G * un 0) : B.Near τ τ (16 * a) (16 * b) (16 * a) (16 * b) (16 * G) (enc α) :=
    ⟨u, u, by simp only [B.mix4, mix, wd, un, enc, if_true] at h ⊢; /-> α : ℝ;  a b G : ℕ;  h : |α - ((1 - τ) * (↑a / 2 ^ 56 + ↑(0 % 72057594037927936) / 2 ^ 112 - 2) + τ * (↑b / 2 ^ 56 + ↑(0 % 72057594037927936) / 2 ^ 112 - 2))| ≤ ↑G * (1 / 2 ^ 56)  ⊢ |(α + 2) * 2 ^ 60 - ((1 - τ) * ((1 - τ) * ↑(16 * a) + τ * ↑(16 * a)) + τ * ((1 - τ) * ↑(16 * b) + τ * ↑(16 * b)))| ≤ ↑(16 * G) -/ flin [h]⟩
  have g {r w} (h : HasPast y σ n c r w) : B.Cov (run r w / 2) τ := B.run_spec OK.hV OK.hB h (f ha) (f hb) _
  refine cs (fun g => cs (P := fun R => B.Cov (R / 2) τ) (fun _ => ⟨by decide, by simpa [B.Within, U] using u⟩) fun k => ?_) fun _ => cs (fun _ => g h) fun _ => ?_
  --> g : 5 < r + ex ∧ D < 8388608 ∧ F < 140737488355328 ∧ k_abs b0 b1 < 108086391056891904 ∧ (1 < c ∨ v_zone (16 * a0) (16 * b0) (4294967296 * (D + k_gap 0 a0 a1)) = c)
  --> k : ¬(r = 0 ∨ k_one 6 b0 b0 a0 = 0 ∨ k_one 6 b1 b1 a1 = 0)
  --> ⊢ B.Cov (k_short ex (r - 1) (w % 2) (w / 2) b0 b1 (k_one 6 b0 b0 a0) (k_one 6 b1 b1 a1) F (k_next 1 0 E ((k_abs b0 b1 / 562949953421312 + 2) * (3 * F / 64 + 1) + D * D)) / 2) τ
  · simp only [not_or] at k
    --> k : ¬r = 0 ∧ ¬k_one 6 b0 b0 a0 = 0 ∧ ¬k_one 6 b1 b1 a1 = 0
    exact ih _ (by omega) (h.back (by omega)) (fun i a b => he i (by omega) (by omega)) hb
      (back_step 0 u (he _ (by omega) (by omega)) ha hb (one_spec (.inl rfl) k.2.1) (one_spec (.inl rfl) k.2.2) (by simp only [nz, un, if_true]; /-> ⊢ 5 / 2 ^ 58 ≤ 5 * (1 / 2 ^ 56) ∧ ↑F * (1 / 2 ^ 56) ≤ 1 / 64 -/ flin [g.2.2.1]))
  --> x✝¹ : ¬(5 < r + ex ∧ D < 8388608 ∧ F < 140737488355328 ∧ k_abs b0 b1 < 108086391056891904 ∧ (1 < c ∨ v_zone (16 * a0) (16 * b0) (4294967296 * (D + k_gap 0 a0 a1)) = c))
  --> x✝ : ¬ex = 0  ⊢ B.Cov (both (run (r + 1) w) (run (r + 1) (w + 2 ^ r)) / 2) τ
  · have := h.more.imp g g
    --> this : B.Cov (run (r + 1) w / 2) τ ∨ B.Cov (run (r + 1) (w + 2 ^ r) / 2) τ
    simp only [both]
    --> ⊢ B.Cov ((if run (r + 1) w < 2 then run (r + 1) (w + 2 ^ r) else if run (r + 1) (w + 2 ^ r) < 2 then run (r + 1) w else 2 * b_join (run (r + 1) w / 2) (run (r + 1) (w + 2 ^ r) / 2) + max (run (r + 1) w % 2) (run (r + 1) (w + 2 ^ r) % 2)) / 2) τ
    generalize run _ w = R, run _ (w + _) = S at this
    --> R S : ℕ;  this : B.Cov (R / 2) τ ∨ B.Cov (S / 2) τ
    --> ⊢ B.Cov ((if R < 2 then S else if S < 2 then R else 2 * b_join (R / 2) (S / 2) + max (R % 2) (S % 2)) / 2) τ
    clear * - this
    refine cs (fun _ => this.resolve_left (·.1 (by omega))) fun _ => cs (fun _ => this.resolve_right (·.1 (by omega))) fun _ => ?_
    --> x✝¹ : ¬R < 2;  x✝ : ¬S < 2  ⊢ B.Cov ((2 * b_join (R / 2) (S / 2) + max (R % 2) (S % 2)) / 2) τ
    convert B.cov_join this; /-> ⊢ (2 * b_join (R / 2) (S / 2) + max (R % 2) (S % 2)) / 2 = b_join (R / 2) (S / 2) -/ omega

theorem clip_spec (h : HasPast y σ n c r w) (he : ∀ i, n - r ≤ i → i < n → res y i = 0) (u : U τ)
    (ha : |y n - mix τ (wd a0 0) (wd a1 0)| ≤ E * un 0) (hb : |y (n - 1) - mix τ (wd b0 0) (wd b1 0)| ≤ F * un 0) :
    Covers (k_clip ex r c w a0 a1 b0 b1 E F) (2 * τ - 1) := by
  unfold k_clip
  extract_lets S
  --> S : ℕ
  --> ⊢ Covers (if S % 2 = 0 ∨ S = 1 ∨ ex = 8 then S / 2 - (S / 2 % 4294967296 - 1048576) else if 288230376151711744 < max a0 b0 then 1048576 else b_narrow ex 4096 c r w (8 * (a0 + a1)) (2305843009213693952 + 8 * a1 - 8 * a0) 2305843009213693952 (8 * (b0 + b1)) (2305843009213693952 + 8 * b1 - 8 * b0) 2305843009213693952 (16 * max E F)) (2 * τ - 1)
  have s : B.Cov (S / 2) τ := cs (P := fun R => B.Cov (R / 2) τ) (fun _ => short_spec h he u ha hb _) fun _ => ⟨by decide, by simpa [B.Within, U] using u⟩
  clear_value S
  refine cs (fun _ => ?_) fun _ => cs (fun _ => full u) fun g => ?_
  --> x✝ : S % 2 = 0 ∨ S = 1 ∨ ex = 8  ⊢ Covers (S / 2 - (S / 2 % 4294967296 - 1048576)) (2 * τ - 1)
  · have := s.pos
    --> this : 0 < S / 2 % 4294967296
    convert (B.cov_mk (by omega) (by omega) s.2.1 (s.clamp u) |> (by ring : τ = (2 * τ - 1 + 1) / 2).subst).covers (by omega) using 1; /-> ⊢ S / 2 - (S / 2 % 4294967296 - 1048576) = S / 2 / 4294967296 * 4294967296 + min (S / 2 % 4294967296) 1048576 -/ omega
  --> x✝ : ¬(S % 2 = 0 ∨ S = 1 ∨ ex = 8);  g : ¬288230376151711744 < max a0 b0
  --> ⊢ Covers (b_narrow ex 4096 c r w (8 * (a0 + a1)) … 2305843009213693952 (8 * (b0 + b1)) … 2305843009213693952 (16 * max E F)) (2 * τ - 1)
  have f {α a b} {G : ℕ} (h : |α - mix τ (wd a 0) (wd b 0)| ≤ G * un 0) (k : a ≤ 2 ^ 58 ∧ G ≤ max E F) :
      |α - quadr (8 * (a + b)) (2305843009213693952 + 8 * b - 8 * a) 2305843009213693952 (2 * τ - 1)| ≤ (16 * max E F : ℕ) / 2 ^ 60 := by
    rw [quadr, Nat.cast_sub (by omega)]
    --> ⊢ |α - (↑(8 * (a + b)) / 2 ^ 60 - 2 + ((↑(2305843009213693952 + 8 * b) - ↑(8 * a)) / 2 ^ 60 - 2) * (2 * τ - 1) + (↑2305843009213693952 / 2 ^ 60 - 2) * (2 * τ - 1) ^ 2)| ≤ ↑(16 * max E F) / 2 ^ 60
    simp only [mix, wd, un, if_true] at h
    --> h : |α - ((1 - τ) * (↑a / 2 ^ 56 + ↑(0 % 72057594037927936) / 2 ^ 112 - 2) + τ * (↑b / 2 ^ 56 + ↑(0 % 72057594037927936) / 2 ^ 112 - 2))| ≤ ↑G * (1 / 2 ^ 56)
    flin [h, k]
  exact b_narrow_spec OK.hV OK.hB h (by flin [u.1, u.2]) (f ha (by omega)) (f hb (by omega)) ..

theorem narrow_spec (h : HasPast y σ n c r w) (he : ∀ i, n - r ≤ i → i < n → res y i = 0) (u : U τ)
    (ha : |y n - mix τ (wd a0 a0l) (wd a1 a1l)| ≤ E * un 1) (hb : |y (n - 1) - mix τ (wd b0 b0l) (wd b1 b1l)| ≤ F * un 1) :
    Covers (k_narrow ex r c w a0 a0l a1 a1l b0 b0l b1 b1l E F) (2 * τ - 1) := by
  induction r using Nat.strong_induction_on generalizing n c w a0 a0l a1 a1l b0 b0l b1 b1l E F with | _ r ih
  --> ih : ∀ m < r, ∀ {n : ℤ} {c w a0 a0l a1 a1l b0 b0l b1 b1l E F : ℕ}, HasPast y σ n c m w → (∀ (i : ℤ), n - ↑m ≤ i → i < n → res y i = 0) → |y n - mix τ (wd a0 a0l) (wd a1 a1l)| ≤ ↑E * un 1 → |y (n - 1) - mix τ (wd b0 b0l) (wd b1 b1l)| ≤ ↑F * un 1 → Covers (k_narrow ex m c w a0 a0l a1 a1l b0 b0l b1 b1l E F) (2 * τ - 1)
  rw [k_narrow_eq]
  dsimp only
  have f {α a al b bl} {G : ℕ} (h : |α - mix τ (wd a al) (wd b bl)| ≤ G * un 1) : |α - mix τ (wd a 0) (wd b 0)| ≤ (G / 72057594037927936 + 2 : ℕ) * un 0 := by
    simp only [un, one_ne_zero, if_true, if_false] at h ⊢; /-> h : |α - mix τ (wd a al) (wd b bl)| ≤ ↑G * (1 / 2 ^ 112)  ⊢ |α - mix τ (wd a 0) (wd b 0)| ≤ ↑(G / 72057594037927936 + 2) * (1 / 2 ^ 56) -/ flin [h, drop u a al b bl]
  refine cs (fun g => cs (fun _ => full u) fun k => ?_) fun _ => clip_spec h he u (f ha) (f hb)
  --> g : 6 < r ∧ k_gap 1 b0 b1 < 268435456 ∧ F < 576460752303423488
  --> k : ¬(r = 0 ∨ k_qh 1 (k_nh 1 6 b0 b0l b0 b0l a0 a0l (k_nl 1 6 b0 b0l b0 b0l a0 a0l)) = 0 ∨ k_qh 1 (k_nh 1 6 b1 b1l b1 b1l a1 a1l (k_nl 1 6 b1 b1l b1 b1l a1 a1l)) = 0)
  --> ⊢ (long)
  simp only [not_or] at k
  --> k : ¬r = 0 ∧ ¬… ∧ ¬…  ⊢ (long)
  exact ih _ (by omega) (h.back (by omega)) (fun i a b => he i (by omega) (by omega)) hb
    (back_step 1 u (he _ (by omega) (by omega)) ha hb (op_spec (.inl rfl) k.2.1) (op_spec (.inl rfl) k.2.2) (by simp only [nz, un, one_ne_zero, if_false]; /-> ⊢ (2 * ↑6 + 1) / 2 ^ 112 ≤ 63 * (1 / 2 ^ 112) ∧ ↑F * (1 / 2 ^ 112) ≤ 1 / 64 -/ flin [g.2.2]))

theorem Back.narrow (h : Back y σ) (hw : code σ n r = w) (hr : n ≤ 0 ∧ r < n + 96) (u : U τ)
    (ha : |y n - mix τ (wd a0 a0l) (wd a1 a1l)| ≤ E / 2 ^ 112) (hb : |y (n - 1) - mix τ (wd b0 b0l) (wd b1 b1l)| ≤ F / 2 ^ 112) :
    Covers (k_meet ex r w a0 a0l a1 a1l b0 b0l b1 b1l E F) (2 * τ - 1) := by
  rw [k_meet]
  --> ⊢ Covers (if 6 ≤ r ∧ k_seen (w / k_pow (r - 6)) = 0 then 0 else k_narrow ex r 2 w a0 a0l a1 a1l b0 b0l b1 b1l E F) (2 * τ - 1)
  refine cs (fun ⟨a, b⟩ => ?_) fun _ => narrow_spec ⟨h.orb, fun i _ => h.labelled i (by omega), by simp, hw⟩
    (fun i _ _ => h.exact i (by omega) (by omega)) u (ha.trans_eq (div_eq_mul_one_div ..)) (hb.trans_eq (div_eq_mul_one_div ..))
  --> x✝ : 6 ≤ r ∧ k_seen (w / k_pow (r - 6)) = 0;  a : 6 ≤ r;  b : k_seen (w / k_pow (r - 6)) = 0
  --> ⊢ Covers 0 (2 * τ - 1)
  obtain ⟨m, rfl⟩ := Nat.exists_eq_add_of_le' a
  --> m : ℕ;  hw : code σ n (m + 6) = w;  hr : n ≤ 0 ∧ ↑(m + 6) < n + 96
  --> x✝ : 6 ≤ m + 6 ∧ k_seen (w / k_pow (m + 6 - 6)) = 0;  a : 6 ≤ m + 6
  --> b : k_seen (w / k_pow (m + 6 - 6)) = 0
  obtain ⟨i, c⟩ := B.exists_cell h.orb (n - m)
  --> i : ℕ;  c : B.Cell i (B.e30 (y (n - ↑m)))
  rw [← hw, k_pow, Nat.add_sub_cancel, code_div, k_seen, Finset.sum_eq_zero_iff] at b
  --> b : ∀ i ∈ Finset.range 1746, b_H (64 + code σ (n - ↑m) 6) i = 0
  refine ((B.atlas OK.hV OK.hB h.orb (fun i _ => h.labelled i (by omega)) c le_rfl).ne (b i (Finset.mem_range.2 ?_))).elim
  --> ⊢ i < 1746
  unfold B.Cell B.e30 at c
  --> c : ↑i * 2097152 ≤ (y (n - ↑m) + 2) * 2 ^ 30 ∧ (y (n - ↑m) + 2) * 2 ^ 30 < (↑i + 1) * 2097152
  flin [c, (h.orb (n - m)).1.1]

theorem Seg.sub (S : Seg y σ θ X x0 x1 Y y0 y1) (hw : code σ 0 r = w) (hr : r < 96) (hi : In θ h) (ex : ℕ) :
    In θ (k_sub ex r w h X x0 x1 Y y0 y1) := by
  obtain ⟨τ, u, l, e, z⟩ := zoom hi.2.1 hi.2.2 (t1_le h)
  --> τ : ℝ;  u : U τ;  l : k_t0 h ≤ k_t1 h;  e : θ * 2 ^ 60 = mix τ ↑(k_t0 h) ↑(k_t1 h)
  --> z : ∀ (H a b : ℕ), |pt H (mix θ ↑a ↑b) - mix τ (wd (k_ah H a b (k_t0 h)) (k_al H a b (k_t0 h))) (wd (k_ah H a b (k_t1 h)) (k_al H a b (k_t1 h)))| ≤ 2 / 2 ^ 112
  unfold k_sub
  extract_lets t0 t1 R s0 s1 g
  --> t0 t1 R s0 s1 g : ℕ
  --> ⊢ In θ (if R = 0 then 0 else if g ≠ 0 ∧ k_t0 g ≤ s0 ∧ min s1 t1 ≤ k_t1 g then g else h)
  have c : Covers R _ := S.narrow hw (by omega) u (S.on.1 ▸ z ..) (by rw [zero_sub, S.on.2]; /-> ⊢ |pt Y (mix θ ↑y0 ↑y1) - mix τ (wd (k_ah Y y0 y1 t0) (k_al Y y0 y1 t0)) (wd (k_ah Y y0 y1 t1) (k_al Y y0 y1 t1))| ≤ ↑2 / 2 ^ 112 -/ apply z)
  --> c : Covers R (2 * τ - 1)
  have m := cover_mul c (t1 - t0)
  --> m : ↑(v_mul (t1 - t0) (R / 4294967296 * 1099511627776)) ≤ τ * ↑(t1 - t0) ∧ τ * ↑(t1 - t0) ≤ ↑(v_mul (t1 - t0) (R % 4294967296 * 1099511627776)) + 1
  rw [if_neg c.ne]
  --> ⊢ In θ (if g ≠ 0 ∧ k_t0 g ≤ s0 ∧ min s1 t1 ≤ k_t1 g then g else h)
  refine cs (fun k => ⟨k.1, (Nat.cast_le.2 k.2.1).trans ?_, le_trans ?_ (Nat.cast_le.2 k.2.2)⟩) fun _ => hi <;>
    push_cast [s0, s1, t0, t1, l, le_min_iff, hi.2.2, and_true, mix] at m e ⊢ <;> linarith only [m, e]

theorem Seg.live (S : Seg y σ θ X x0 x1 Y y0 y1) (hw : code σ 0 r = w) (hr : f + r < 96) (hi : In θ h) :
    In θ (k_live f r w h X x0 x1 Y y0 y1) := by
  induction f using Nat.strong_induction_on generalizing r w h with | _ f ih
  --> ih : ∀ m < f, ∀ {r w h : ℕ}, code σ 0 r = w → m + r < 96 → In θ h → In θ (k_live m r w h X x0 x1 Y y0 y1)
  have s := S.sub hw (by omega) hi 0
  --> s : In θ (k_sub 0 r w h X x0 x1 Y y0 y1)
  rw [k_live]
  --> ⊢ In θ (if f = 0 ∨ k_sub 0 r w h X x0 x1 Y y0 y1 = 0 then k_sub 0 r w h X x0 x1 Y y0 y1 else if k_live (f - 1) (r + 1) (w + 2 ^ r) (k_sub 0 r w h X x0 x1 Y y0 y1) X x0 x1 Y y0 y1 = 0 ∧ k_live (f - 1) (r + 1) w (k_sub 0 r w h X x0 x1 Y y0 y1) X x0 x1 Y y0 y1 = 0 then 0 else k_sub 0 r w h X x0 x1 Y y0 y1)
  refine cs (fun _ => s) fun g => cs (fun k => ?_) fun _ => s
  --> g : ¬(f = 0 ∨ k_sub 0 r w h X x0 x1 Y y0 y1 = 0)
  --> k : k_live (f - 1) (r + 1) (w + 2 ^ r) (k_sub 0 r w h X x0 x1 Y y0 y1) X x0 x1 Y y0 y1 = 0 ∧ k_live (f - 1) (r + 1) w (k_sub 0 r w h X x0 x1 Y y0 y1) X x0 x1 Y y0 y1 = 0
  --> ⊢ In θ 0
  rcases more hw with e | e
  --> e : code σ 0 (r + 1) = w
  exacts [((ih _ (by omega) e (by omega) s).1 k.2).elim, ((ih _ (by omega) e (by omega) s).1 k.1).elim]

theorem Seg.keep (S : Seg y σ θ X x0 x1 Y y0 y1) (hw : code σ 0 r = w) (hr : r < 96) (hi : In θ h) :
    In θ (k_keep ex r w h X x0 x1 Y y0 y1) := by
  rw [k_keep]; /-> ⊢ In θ (if k_sub ex r w h X x0 x1 Y y0 y1 = 0 then h else k_sub ex r w h X x0 x1 Y y0 y1) -/ exact cs (fun _ => hi) fun _ => S.sub hw hr hi ex

theorem Seg.last (S : Seg y σ θ X x0 x1 Y y0 y1) (hw : code σ 0 r = w) (hr : r < 64) (hi : In θ h) : In θ (k_last ex r w h X x0 x1 Y y0 y1) := by
  rw [k_last]; /-> ⊢ In θ (if ex = 9 then k_live (min 12 (63 - r)) r w h X x0 x1 Y y0 y1 else k_keep ex r w h X x0 x1 Y y0 y1) -/ exact cs (fun _ => S.live hw (by omega) hi) fun _ => S.keep hw (by omega) hi

theorem Seg.down (S : Seg y σ θ X x0 x1 Y y0 y1) (hw : code σ 0 r = w) (hr : r < 64) (ex d : ℕ) : In θ (k_down ex d r w X x0 x1 Y y0 y1) := by
  have c (f) (h : 2 * f ≤ r - d) : In θ (k_chain f d w X x0 x1 Y y0 y1) := by
    induction f with
    --> h : 2 * 0 ≤ r - d  ⊢ In θ (k_chain 0 d w X x0 x1 Y y0 y1)
    | zero => rw [k_chain, if_pos rfl]; /-> ⊢ In θ 3456 -/ exact in_full S.u
    --> ih : 2 * f ≤ r - d → In θ (k_chain f d w X x0 x1 Y y0 y1);  h : 2 * (f + 1) ≤ r - d
    --> ⊢ In θ (k_chain (f + 1) d w X x0 x1 Y y0 y1)
    | succ f ih => rw [k_chain, if_neg f.succ_ne_zero]; /-> ⊢ In θ (k_keep 0 (d + 2 * (f + 1)) (w % k_pow (d + 2 * (f + 1))) (k_chain (f + 1 - 1) d w X x0 x1 Y y0 y1) X x0 x1 Y y0 y1) -/ exact S.keep (hw ▸ (code_mod σ 0 (by omega)).symm) (by omega) (ih (by omega))
  rw [k_down]
  --> ⊢ In θ (k_last ex r w (k_chain ((r - d - 1) / 2) d w X x0 x1 Y y0 y1) X x0 x1 Y y0 y1)
  exact S.last hw hr (c _ (by omega))

theorem Back.vert (h : Back y σ) (hw : code σ 0 r = w) (hr : r < 96) (hv : Vert y X Y d) :
    k_vert r w X Y d ≠ 0 ∧ Vert y X (k_vy (k_vert r w X Y d) Y d) (k_vd (k_vert r w X Y d) d) := by
  obtain ⟨τ, u, e⟩ := exists_mix hv.2.1 hv.2.2
  --> τ : ℝ;  u : U τ;  e : enc (y (-1)) = mix τ (↑Y) (↑Y + ↑d)
  have f (X : ℕ) : wd (X / 16) (X % 16 * 4503599627370496) = X / 2 ^ 60 - 2 := by
    rw [wd, Nat.mod_eq_of_lt (b := 72057594037927936) (by omega)]; push_cast [cast_mod]; /-> ⊢ ↑(X / 16) / 2 ^ 56 + (↑X - 16 * ↑(X / 16)) * 4503599627370496 / 2 ^ 112 - 2 = ↑X / 2 ^ 60 - 2 -/ ring
  have c : Covers (k_vert r w X Y d) (2 * τ - 1) := by
    have := And.intro hv.1 e
    --> this : enc (y 0) = ↑X ∧ enc (y (-1)) = mix τ (↑Y) (↑Y + ↑d)
    rw [k_vert]
    --> ⊢ Covers (k_meet 0 r w (X / 16) (X % 16 * 4503599627370496) (X / 16) (X % 16 * 4503599627370496) (Y / 16) (Y % 16 * 4503599627370496) ((Y + d) / 16) ((Y + d) % 16 * 4503599627370496) 0 0) (2 * τ - 1)
    apply h.narrow hw (by omega) u <;> simp only [f, zero_sub, enc, mix] at this ⊢ <;> flin [this]
  have m := cover_mul c d
  --> m : ↑(v_mul d (k_vert r w X Y d / 4294967296 * 1099511627776)) ≤ τ * ↑d ∧ τ * ↑d ≤ ↑(v_mul d (k_vert r w X Y d % 4294967296 * 1099511627776)) + 1
  refine ⟨c.ne, hv.1, ?_⟩
  --> ⊢ ↑(k_vy (k_vert r w X Y d) Y d) ≤ enc (y (-1)) ∧ enc (y (-1)) ≤ ↑(k_vy (k_vert r w X Y d) Y d) + ↑(k_vd (k_vert r w X Y d) d)
  rw [e, k_vd, Nat.cast_sub (by rw [k_vy]; flin [m]), k_vy, k_vy, mix]
  --> ⊢ ↑(Y + v_mul d (k_vert r w X Y d / 4294967296 * 1099511627776)) ≤ (1 - τ) * ↑Y + τ * (↑Y + ↑d) ∧ (1 - τ) * ↑Y + τ * (↑Y + ↑d) ≤ ↑(Y + v_mul d (k_vert r w X Y d / 4294967296 * 1099511627776)) + (↑(v_mul d (k_vert r w X Y d % 4294967296 * 1099511627776) + 1) - ↑(0 + v_mul d (k_vert r w X Y d / 4294967296 * 1099511627776)))
  flin [m]

theorem Back.void (h : Back y σ) (hw : code σ 0 r = w) (hr : f + r < 96) (hv : Vert y X Y d) : k_void f r w X Y d ≠ 0 := by
  induction f using Nat.strong_induction_on generalizing r w Y d with | _ f ih
  --> ih : ∀ m < f, ∀ {r w Y d : ℕ}, code σ 0 r = w → m + r < 96 → Vert y X Y d → k_void m r w X Y d ≠ 0
  obtain ⟨s, t⟩ := h.vert hw (by omega) hv
  --> s : k_vert r w X Y d ≠ 0;  t : Vert y X (k_vy (k_vert r w X Y d) Y d) (k_vd (k_vert r w X Y d) d)
  rw [k_void]
  --> ⊢ (if f = 0 ∨ k_vert r w X Y d = 0 then k_vert r w X Y d else if k_void (f - 1) (r + 1) (w + 2 ^ r) X (k_vy (k_vert r w X Y d) Y d) (k_vd (k_vert r w X Y d) d) = 0 ∧ k_void (f - 1) (r + 1) w X (k_vy (k_vert r w X Y d) Y d) (k_vd (k_vert r w X Y d) d) = 0 then 0 else k_vert r w X Y d) ≠ 0
  refine cs (fun _ => s) fun g => cs (fun k _ => ?_) fun _ => s
  --> g : ¬(f = 0 ∨ k_vert r w X Y d = 0)
  --> k : k_void (f - 1) (r + 1) (w + 2 ^ r) X (k_vy (k_vert r w X Y d) Y d) (k_vd (k_vert r w X Y d) d) = 0 ∧ k_void (f - 1) (r + 1) w X (k_vy (k_vert r w X Y d) Y d) (k_vd (k_vert r w X Y d) d) = 0
  --> x✝ : 0 = 0  ⊢ False
  rcases more hw with e | e
  --> e : code σ 0 (r + 1) = w
  exacts [ih _ (by omega) e (by omega) t k.2, ih _ (by omega) e (by omega) t k.1]

end Hen.K
end

section -- K.Fwd
/-! Bounds on the itinerary of a `Track` through a short segment.  Owner: helper1. -/

namespace Hen.K
open Numerics
open B (U mix exists_mix zone_spec enc_range)
open V (enc v_mul_real)

variable {x y : ℤ → ℝ} {σ : ℤ → Bool} {t : ℤ} {f best k r W P p par A B M E F g a al b bl v X x0 x1 Y y0 y1 : ℕ} {N θ : ℝ}

/-- The last 60 of the `r` parities from time `t` on, after the parity `p`. -/
def val (σ : ℤ → Bool) : ℕ → ℤ → ℕ → ℕ
  | 0, _, _ => 0
  | r + 1, t, p => (p + (σ t).toNat) % 2 * (2 ^ min (r + 1) 60 - 2 ^ min r 60) + val σ r (t + 1) ((p + (σ t).toNat) % 2)

theorem pw (r : ℕ) : 60 ≤ r ∧ 2 ^ min (r + 1) 60 = 2 ^ min r 60 ∨ r < 60 ∧ 2 ^ min (r + 1) 60 = 2 * 2 ^ min r 60 :=
  (le_or_gt 60 r).imp (fun h => ⟨h, congrArg _ (by omega)⟩) fun h => ⟨h, by rw [← pow_succ']; congr 1; /-> ⊢ min (r + 1) 60 = min r 60 + 1 -/ omega⟩

theorem val_add (σ : ℤ → Bool) (r : ℕ) (t : ℤ) (hp : p < 2) : val σ r t p + val σ r t (1 - p) + 1 = 2 ^ min r 60 := by
  induction r generalizing t p with
  --> ⊢ val σ 0 t p + val σ 0 t (1 - p) + 1 = 2 ^ min 0 60
  | zero => rfl
  | succ r ih =>
    --> ih : ∀ {p : ℕ} (t : ℤ), p < 2 → val σ r t p + val σ r t (1 - p) + 1 = 2 ^ min r 60
    --> ⊢ val σ (r + 1) t p + val σ (r + 1) t (1 - p) + 1 = 2 ^ min (r + 1) 60
    have h := ih (t + 1) one_lt_two
    --> h : val σ r (t + 1) 1 + val σ r (t + 1) (1 - 1) + 1 = 2 ^ min r 60
    have := pw r
    --> this : 60 ≤ r ∧ 2 ^ min (r + 1) 60 = 2 ^ min r 60 ∨ r < 60 ∧ 2 ^ min (r + 1) 60 = 2 * 2 ^ min r 60
    rw [val, val]
    --> ⊢ (p + (σ t).toNat) % 2 * (2 ^ min (r + 1) 60 - 2 ^ min r 60) + val σ r (t + 1) ((p + (σ t).toNat) % 2) + ((1 - p + (σ t).toNat) % 2 * (2 ^ min (r + 1) 60 - 2 ^ min r 60) + val σ r (t + 1) ((1 - p + (σ t).toNat) % 2)) + 1 = 2 ^ min (r + 1) 60
    interval_cases p <;> cases σ t <;> simp at h ⊢ <;> omega

def Top (best : ℕ) (H : Prop) (v R : ℕ) : Prop := best ≤ R ∧ (H → v ≤ R)

def Ent (R v : ℕ) : Prop := k_elo R ≤ v ∧ v ≤ k_ehi R

theorem ent_zero (h : v < 2 ^ 60) : Ent 0 v := by simp [Ent, k_elo, k_ehi]; /-> ⊢ v ≤ 1152921504606846975 -/ omega

def At (x : ℤ → ℝ) (t : ℤ) (A B M E F : ℕ) : Prop := Cone M E F ((x (t - 1) + 8) * 2 ^ 24 - A) ((x t + 8) * 2 ^ 24 - B)

variable [OK]

theorem At.zone (h : At x t A B M E F) (hx : Orb x) (hl : Labelled x σ t) :
    b_zone ((B - E - 100663296) * 68719476736) ((B + E - 100663296) * 68719476736)
      ((A - k_side M E F - 100663296) * 68719476736) ((A + k_side M E F - 100663296) * 68719476736) + (σ t).toNat ≠ 1 := by
  have f {t} {B E : ℕ} (h : |(x t + 8) * 2 ^ 24 - B| ≤ (E : ℝ)) :
      ((B - E - 100663296) * 68719476736 : ℕ) ≤ enc (x t) ∧ enc (x t) ≤ ((B + E - 100663296) * 68719476736 : ℕ) := by
    have := (hx t).1.1
    --> this : |x t| ≤ 141 / 100
    rw [enc, Nat.sub_sub, Nat.cast_mul, Nat.cast_mul, Nat.cast_sub (m := 100663296) (by flin [h, this])]
    --> ⊢ ↑(B - (E + 100663296)) * ↑68719476736 ≤ (x t + 2) * 2 ^ 60 ∧ (x t + 2) * 2 ^ 60 ≤ (↑(B + E) - ↑100663296) * ↑68719476736
    rcases le_total B (E + 100663296) with k | k <;> [rw [Nat.sub_eq_zero_of_le k]; rw [Nat.cast_sub k]] <;> flin [h, this]
  exact zone_spec OK.hV hl (f h.1).1 (f h.1).2 (f h.side).1 (f h.side).2

theorem top_spec (hx : Orb x) (hl : ∀ i, Labelled x σ i) (hp : p < 2) (hP : P = 2 ^ min r 60) :
    Top best (A ≠ 0 → B ≠ 0 → At x t A B M E F) (W + val σ r t p) (k_top f best k r W P p A B M E F) := by
  induction f using Nat.strong_induction_on generalizing best k r W P p A B M E F t with | _ f ih
  --> ih : ∀ m < f, ∀ {t : ℤ} {best k r W P p A B M E F : ℕ}, p < 2 → P = 2 ^ min r 60 → Top best (A ≠ 0 → B ≠ 0 → At x t A B M E F) (W + val σ r t p) (k_top m best k r W P p A B M E F)
  have v0 := val_add σ r t hp
  --> v0 : val σ r t p + val σ r t (1 - p) + 1 = 2 ^ min r 60
  rw [k_top_eq]
  extract_lets mu q L e m G z Q V h half
  --> mu q L e m G z Q V h : ℕ;  half : ℕ → ℕ → ℕ  ⊢ (long)
  refine cs (fun _ => ⟨by omega, fun _ => by omega⟩) fun g => ?_
  --> g : ¬(f < 2 ∨ r = 0 ∨ min A B < 67108864 ∨ z = 2 ∧ 60 < r)  ⊢ (long)
  obtain _ | r := r
  --> hP : P = 2 ^ min 0 60;  v0 : val σ 0 t p + val σ 0 t (1 - p) + 1 = 2 ^ min 0 60
  --> g : ¬(f < 2 ∨ 0 = 0 ∨ min A B < 67108864 ∨ z = 2 ∧ 60 < 0)  ⊢ (long)
  · omega
  --> hP : P = 2 ^ min (r + 1) 60
  --> v0 : val σ (r + 1) t p + val σ (r + 1) t (1 - p) + 1 = 2 ^ min (r + 1) 60
  --> g : ¬(f < 2 ∨ r + 1 = 0 ∨ min A B < 67108864 ∨ z = 2 ∧ 60 < r + 1)  ⊢ (long)
  have s := (σ t).toNat_lt
  --> s : (σ t).toNat < 2  ⊢ (long)
  have v1 := val_add σ r (t + 1) (Nat.mod_lt (p + (σ t).toNat) two_pos)
  --> v1 : val σ r (t + 1) ((p + (σ t).toNat) % 2) + val σ r (t + 1) (1 - (p + (σ t).toNat) % 2) + 1 = 2 ^ min r 60
  --> ⊢ (long)
  have w := pw r
  --> w : 60 ≤ r ∧ 2 ^ min (r + 1) 60 = 2 ^ min r 60 ∨ r < 60 ∧ 2 ^ min (r + 1) 60 = 2 * 2 ^ min r 60
  --> ⊢ (long)
  have hQ : Q = 2 ^ min r 60 := by simp only [Q]; /-> ⊢ (if 60 < r + 1 then P else P / 2) = 2 ^ min r 60 -/ split_ifs <;> omega
  simp only [show A ≠ 0 ∧ B ≠ 0 by omega, ne_eq, not_false_eq_true, true_implies]
  have key (H : At x t A B M E F) : W + val σ (r + 1) t p ≤ V + val σ r (t + 1) (if z = p then 0 else 1) := by
    have : z ≤ 2 ∧ z + (σ t).toNat ≠ 1 := by
      simp only [z]; split_ifs
      --> h✝ : 33554432 < E + G  ⊢ 2 ≤ 2 ∧ 2 + (σ t).toNat ≠ 1
      exacts [by omega, ⟨by unfold b_zone b_zone2; split_ifs <;> decide, H.zone hx (hl t)⟩]
    simp only [val, V]
    --> ⊢ W + ((p + (σ t).toNat) % 2 * (2 ^ min (r + 1) 60 - 2 ^ min r 60) + val σ r (t + 1) ((p + (σ t).toNat) % 2)) ≤ (if z = p then W else W + (P - Q)) + …
    clear_value z Q
    rcases Nat.mod_two_eq_zero_or_one (p + (σ t).toNat) with b | b <;> rw [b] at v1 ⊢ <;> split_ifs <;> omega
  have p2 : (if z = p then 0 else 1) < 2 := by split_ifs <;> decide
  have v2 := val_add σ r (t + 1) p2
  --> v2 : val σ r (t + 1) (if z = p then 0 else 1) + val σ r (t + 1) (1 - if z = p then 0 else 1) + 1 = 2 ^ min r 60
  --> ⊢ (long)
  refine cs (fun _ => ⟨le_rfl, fun H => by have := key H; omega⟩) fun _ => cs (fun _ => ⟨by omega, fun H => by have := key H; /-> x✝¹ : ¬V + Q ≤ best + 1;  x✝ : (if k = 0 ∧ best ≤ W then 6291456 else 12582912) < E;  H : At x t A B M E F;  this : W + val σ (r + 1) t p ≤ V + val σ r (t + 1) (if z = p then 0 else 1)  ⊢ W + val σ (r + 1) t p ≤ V + Q - 1 -/ omega⟩)
    fun hE => cs (fun _ => ?_) fun _ => (ih _ (by omega) (t := t + 1) p2 hQ).imp_right fun i H => (key H).trans (i fun _ c => ?_)
  --> x✝¹ : ¬V + Q ≤ best + 1;  hE : ¬(if k = 0 ∧ best ≤ W then 6291456 else 12582912) < E
  --> x✝ : 0 < k ∧ best ≤ W ∧ 262144 * (5 - k) < E ∨ 6291456 < E ∧ W < best
  --> ⊢ Top best (At x t A B M E F) (W + val σ (r + 1) t p) (half (half best (if p = 0 then B + h else B - h)) (if p = 0 then B - h else B + h))
  · have i (b D : ℕ) : Top b (At x t A B M E F ∧ |(x t + 8) * 2 ^ 24 - D| ≤ (h : ℝ)) (W + val σ (r + 1) t p) (half b D) := by
      simp only [half, if_neg (show f ≠ 0 by omega)]
      --> ⊢ Top b … (W + val σ (r + 1) t p) (k_top (f - 1) b (if W < best then k else k - 1) (r + 1) W P p (k_move A B M D) D M h (F + 1))
      exact (ih _ (by omega) hp hP).imp_right fun i H => i fun c _ => H.1.half H.2 c
    have j (H : At x t A B M E F) : |(x t + 8) * 2 ^ 24 - (B + h : ℕ)| ≤ (h : ℝ) ∨ |(x t + 8) * 2 ^ 24 - (B - h : ℕ)| ≤ (h : ℝ) := by
      have : E ≤ 2 * h := by omega
      rw [Nat.cast_sub (by split_ifs at hE <;> omega)]
      --> ⊢ |(x t + 8) * 2 ^ 24 - ↑(B + h)| ≤ ↑h ∨ |(x t + 8) * 2 ^ 24 - (↑B - ↑h)| ≤ ↑h
      apply (le_total (B : ℝ) ((x t + 8) * 2 ^ 24)).imp <;> intro k <;> flin [k, H.1, this]
    clear_value half h
    clear * - i j
    have a := i best (B + h)
    --> a : Top best (At x t A B M E F ∧ |(x t + 8) * 2 ^ 24 - ↑(B + h)| ≤ ↑h) (W + val σ (r + 1) t p) (half best (B + h))
    have b := i best (B - h)
    --> b : Top best (At x t A B M E F ∧ |(x t + 8) * 2 ^ 24 - ↑(B - h)| ≤ ↑h) (W + val σ (r + 1) t p) (half best (B - h))
    have c := i (half best (B + h)) (B - h)
    --> c : Top (half best (B + h)) (At x t A B M E F ∧ |(x t + 8) * 2 ^ 24 - ↑(B - h)| ≤ ↑h) (W + val σ (r + 1) t p) (half (half best (B + h)) (B - h))
    have d := i (half best (B - h)) (B + h)
    --> d : Top (half best (B - h)) (At x t A B M E F ∧ |(x t + 8) * 2 ^ 24 - ↑(B + h)| ≤ ↑h) (W + val σ (r + 1) t p) (half (half best (B - h)) (B + h))
    clear i
    unfold Top at *
    --> a : best ≤ half best (B + h) ∧ (At x t A B M E F ∧ … → W + val σ (r + 1) t p ≤ half best (B + h))
    --> b : best ≤ half best (B - h) ∧ (At x t A B M E F ∧ … → W + val σ (r + 1) t p ≤ half best (B - h))
    --> c : half best (B + h) ≤ half (half best (B + h)) (B - h) ∧ (At x t A B M E F ∧ … → W + val σ (r + 1) t p ≤ half (half best (B + h)) (B - h))
    --> d : half best (B - h) ≤ half (half best (B - h)) (B + h) ∧ (At x t A B M E F ∧ … → W + val σ (r + 1) t p ≤ half (half best (B - h)) (B + h))
    --> ⊢ best ≤ half … (if p = 0 then B - h else B + h) ∧ (At x t A B M E F → W + val σ (r + 1) t p ≤ half (half best (if p = 0 then B + h else B - h)) (if p = 0 then B - h else B + h))
    generalize (_ ≤ (h : ℝ)) = u at a d j
    --> u : Prop
    --> a : best ≤ half best (B + h) ∧ (At x t A B M E F ∧ u → W + val σ (r + 1) t p ≤ half best (B + h))
    --> d : … ∧ (At x t A B M E F ∧ u → …);  j : At x t A B M E F → u ∨ |(x t + 8) * 2 ^ 24 - ↑(B - h)| ≤ ↑h
    generalize (_ ≤ (h : ℝ)) = v at b c j
    --> v : Prop
    --> b : best ≤ half best (B - h) ∧ (At x t A B M E F ∧ v → W + val σ (r + 1) t p ≤ half best (B - h))
    --> c : … ∧ (At x t A B M E F ∧ v → …);  j : At x t A B M E F → u ∨ v
    grind
  --> x✝² : ¬V + Q ≤ best + 1;  hE : ¬(if k = 0 ∧ best ≤ W then 6291456 else 12582912) < E
  --> x✝¹ : ¬(0 < k ∧ best ≤ W ∧ 262144 * (5 - k) < E ∨ 6291456 < E ∧ W < best);  H : At x t A B M E F
  --> x✝ : B ≠ 0
  --> c : (2 * A + 486539264 - (6 * (k_dist B 134217728 * k_dist B 134217728) + 3 * (E * E)) / 16777216) / 5 ≠ 0
  --> ⊢ At x (t + 1) B ((2 * A + 486539264 - (6 * (k_dist B 134217728 * k_dist B 134217728) + 3 * (E * E)) / 16777216) / 5) (k_signed 43754979328 mu m) (L + e) (k_thick E L m e)
  · have d : (k_dist B 134217728 : ℝ) * k_dist B 134217728 = (B - 134217728) ^ 2 := by rw [cast_dist, abs_mul_abs_self, sq]; /-> ⊢ (↑B - ↑134217728) * (↑B - ↑134217728) = (↑B - 134217728) * (↑B - 134217728) -/ rfl
    rw [At, add_sub_cancel_right]
    --> ⊢ Cone (k_signed 43754979328 mu m) (L + e) (k_thick E L m e) ((x t + 8) * 2 ^ 24 - ↑B) ((x (t + 1) + 8) * 2 ^ 24 - ↑…)
    refine Cone.step H (by flin [H.1, (hx t).1.1, (by split_ifs at hE <;> omega : E ≤ 2 ^ 24)]) ?_
    --> ⊢ |(x (t + 1) + 8) * 2 ^ 24 - … - (2 / 5 * ((x (t - 1) + 8) * 2 ^ 24 - ↑A) - 12 / 5 * (↑B / 2 ^ 24 - 8) * ((x t + 8) * 2 ^ 24 - ↑B))| ≤ ↑E * (↑q - 1) / 2 ^ 24 + 2
    have := (hx t).2
    --> this : |res x t| ≤ eps
    rw [cast_div, Nat.cast_sub (by omega)]
    --> ⊢ |(x (t + 1) + 8) * 2 ^ 24 - ((↑(2 * A + 486539264) - ↑(… / 16777216)) / ↑5 - (fr (2 * A + 486539264 - (6 * (k_dist B 134217728 * k_dist B 134217728) + 3 * (E * E)) / 16777216) 5).v) - …| ≤ ↑E * (↑q - 1) / 2 ^ 24 + 2
    unfold res eps at this
    --> this : |x (t + 1) - (1 - 6 / 5 * x t ^ 2 + 2 / 5 * x (t - 1))| ≤ 1 / 2 ^ 86
    flin [this, d, mul_le' H.1 H.1, sq_nonneg ((x t + 8) * 2 ^ 24 - B), mul_le_mul_of_nonneg_left (by simp only [q]; flin [] : 3 / 5 * (E : ℝ) ≤ q - 1) (nn E)]

theorem game_spec (hx : Orb x) (hl : ∀ i, Labelled x σ i) (hp : p < 2) (hP : P = 2 ^ min r 60) (hW : W + P ≤ 2 ^ 60) (h : At x t A B M E F) :
    Ent (k_game k r W P p A B M E F) (W + val σ r t p) := by
  have v := val_add σ r t hp
  --> v : val σ r t p + val σ r t (1 - p) + 1 = 2 ^ min r 60
  have f (W p) (hp : p < 2) : W + val σ r t p ≤ k_top 70 W k r W P p A B M E F := (top_spec hx hl hp hP).2 fun _ _ => h
  have := f W p hp
  --> this : W + val σ r t p ≤ k_top 70 W k r W P p A B M E F
  have := f 0 (1 - p) (by omega)
  --> this : 0 + val σ r t (1 - p) ≤ k_top 70 0 k r 0 P (1 - p) A B M E F
  rw [k_game]
  --> ⊢ Ent (if k_elo (k_code (W + P - 1 - k_top 70 0 k r 0 P (1 - p) A B M E F) (k_top 70 W k r W P p A B M E F)) ≤ W + P - 1 - k_top 70 0 k r 0 P (1 - p) A B M E F ∧ k_top 70 W k r W P p A B M E F ≤ k_ehi (k_code (W + P - 1 - k_top 70 0 k r 0 P (1 - p) A B M E F) (k_top 70 W k r W P p A B M E F)) then k_code (W + P - 1 - k_top 70 0 k r 0 P (1 - p) A B M E F) (k_top 70 W k r W P p A B M E F) else 0) (W + val σ r t p)
  exact cs (fun _ => ⟨by omega, by omega⟩) fun _ => ent_zero (by omega)

noncomputable def sc (g : ℕ) : ℝ := if g = 0 then 2 ^ 66 else 2 ^ 96

theorem fwd_spec (hN : N ≤ 1 / 2 ^ 100) (ht : 0 ≤ t) (hp : p < 2) (hP : P = 2 ^ min r 60) (hW : W + P ≤ 2 ^ 60)
    (hT : par = p ∧ Track N σ y t ∨ (par = 2 ∧ p = (σ t).toNat) ∧ Track N σ y (t + 1))
    (h : Cone M E F ((y (t - 1) - wd a al) * sc g) ((y t - wd b bl) * sc g)) : Ent (k_fwd r g k W P par a al b bl M E F) (W + val σ r t p) := by
  induction hn : r + g using Nat.strong_induction_on generalizing r g W P p par a al b bl M E F t with | _ n ih
  --> n : ℕ
  --> ih : ∀ m < n, ∀ {t : ℤ} {r W P p par M E F g a al b bl : ℕ}, 0 ≤ t → p < 2 → P = 2 ^ min r 60 → W + P ≤ 2 ^ 60 → par = p ∧ Track N σ y t ∨ (par = 2 ∧ p = (σ t).toNat) ∧ Track N σ y (t + 1) → Cone M E F ((y (t - 1) - wd a al) * sc g) ((y t - wd b bl) * sc g) → r + g = m → Ent (k_fwd r g k W P par a al b bl M E F) (W + val σ r t p)
  --> hn : r + g = n
  have z0 : Ent 0 (W + val σ r t p) := ent_zero (by have := val_add σ r t hp; /-> this : val σ r t p + val σ r t (1 - p) + 1 = 2 ^ min r 60  ⊢ W + val σ r t p < 2 ^ 60 -/ omega)
  rw [k_fwd_eq]
  extract_lets mu G L e m H z Q cm cn c cl
  --> mu G L e m H z Q cm cn c cl : ℕ  ⊢ (long)
  obtain _ | r := r
  --> hP : P = 2 ^ min 0 60;  hn : 0 + g = n;  z0 : Ent 0 (W + val σ 0 t p)  ⊢ (long)
  · simp [val, Ent, k_elo, k_ehi] at hP ⊢; /-> hP : P = 1  ⊢ (2 * W + 1) / 2 ≤ W ∧ W ≤ (2 * W + 1) / 2 ∧ W ≤ 1152921504606846975 -/ omega
  --> hP : P = 2 ^ min (r + 1) 60;  hn : r + 1 + g = n;  z0 : Ent 0 (W + val σ (r + 1) t p)  ⊢ (long)
  rw [if_neg r.succ_ne_zero]
  refine cs (fun k => ih _ (by omega) ht hp hP hW hT ?_ rfl) fun k => cs (fun _ => z0) fun hc => ?_
  --> ih : ∀ m < n, ∀ {t : ℤ} {r W P p par M E F g a al b bl : ℕ}, 0 ≤ t → p < 2 → P = 2 ^ min r 60 → W + P ≤ 2 ^ 60 → … → … → r + g = m → Ent (k_fwd r g k✝ W P par a al b bl M E F) (W + val σ r t p)
  --> k : g ≠ 0 ∧ 576460752303423488 < E
  --> ⊢ Cone M (E / 1073741824 + 1) (F / 1073741824 + 1) ((y (t - 1) - wd a al) * sc 0) ((y t - wd b bl) * sc 0)
  · simp only [sc, k.1, if_true, if_false] at h ⊢
    --> h : Cone M E F ((y (t - 1) - wd a al) * 2 ^ 96) ((y t - wd b bl) * 2 ^ 96)
    --> ⊢ Cone M (E / 1073741824 + 1) (F / 1073741824 + 1) ((y (t - 1) - wd a al) * 2 ^ 66) ((y t - wd b bl) * 2 ^ 66)
    apply h.map (1 / 2 ^ 30) 0 <;> flin []
  --> ih : ∀ m < n, ∀ {t : ℤ} {r W P p par M E F g a al b bl : ℕ}, 0 ≤ t → p < 2 → P = 2 ^ min r 60 → W + P ≤ 2 ^ 60 → … → … → r + g = m → Ent (k_fwd r g k✝ W P par a al b bl M E F) (W + val σ r t p)
  --> k : ¬(g ≠ 0 ∧ 576460752303423488 < E);  hc : ¬c = 0
  --> ⊢ Ent (if z < 2 ∧ G < 21845 then k_fwd (r + 1 - 1) g k✝ (W + (par + z) % 2 * (P - Q)) Q ((par + z) % 2) b bl c cl (k_signed 43754979328 mu m) (L + e) (k_thick E L m e) else if par = 2 then 0 else k_game k✝ (r + 1) W P par (a / 4294967296 + 100663296) (b / 4294967296 + 100663296) M (G + 1) ((if g = 0 then F / 4398046511104 else F / 4611686018427387904) + k_dist M 17179869184 / 8388608 + 4)) (W + val σ (r + 1) t p)
  have hG : 2 ^ 24 / sc g * E + 1 ≤ G := by
    simp only [G, sc]; split_ifs; /-> h✝ : g = 0  ⊢ 2 ^ 24 / 2 ^ 66 * ↑E + 1 ≤ ↑(E / 4398046511104 + 2) -/ exacts [by flin [], by flin [(by omega : E ≤ 2 ^ 60)]]
  have hb : |y t - wd b bl| ≤ (G - 1 : ℝ) / 2 ^ 24 := by unfold sc at h hG; /-> h : Cone M E F ((y (t - 1) - wd a al) * if g = 0 then 2 ^ 66 else 2 ^ 96) ((y t - wd b bl) * if g = 0 then 2 ^ 66 else 2 ^ 96);  hG : (2 ^ 24 / if g = 0 then 2 ^ 66 else 2 ^ 96) * ↑E + 1 ≤ ↑G -/ split_ifs at h hG <;> flin [h.1, hG]
  refine cs (fun k => ?_) fun _ => cs (fun _ => z0) fun k => ?_
  --> ih : ∀ m < n, ∀ {t : ℤ} {r W P p par M E F g a al b bl : ℕ}, 0 ≤ t → p < 2 → P = 2 ^ min r 60 → W + P ≤ 2 ^ 60 → … → … → r + g = m → Ent (k_fwd r g k✝¹ W P par a al b bl M E F) (W + val σ r t p)
  --> k : z < 2 ∧ G < 21845
  --> ⊢ Ent (k_fwd (r + 1 - 1) g k✝¹ (W + (par + z) % 2 * (P - Q)) Q ((par + z) % 2) b bl c cl (k_signed 43754979328 mu m) (L + e) (k_thick E L m e)) (W + val σ (r + 1) t p)
  · obtain ⟨s, T⟩ : (p + (σ t).toNat) % 2 = (par + z) % 2 ∧ Track N σ y (t + 1) := by
      obtain ⟨rfl, T⟩ | ⟨i, T⟩ := hT
      swap; /-> i : par = 2 ∧ p = (σ t).toNat;  T : Track N σ y (t + 1) -/ exact ⟨by simp only [z, if_pos i.1]; omega, T⟩
      --> T : Track N σ y t;  hp : par < 2;  z0 : Ent 0 (W + val σ (r + 1) t par)
      --> ⊢ (par + (σ t).toNat) % 2 = (par + z) % 2 ∧ Track N σ y (t + 1)
      refine (T.step (s := z = 1) fun u v hu hv => ?_).imp_left fun i => by rw [i]; have := k.1; /-> i : σ t = decide (z = 1);  this : z < 2  ⊢ (par + (decide (z = 1)).toNat) % 2 = (par + z) % 2 -/ interval_cases z <;> rfl
      --> u v : ℝ;  hu : |y t - u| ≤ 3 * r0;  hv : |y (t - 1) - v| ≤ 3 * r0
      --> ⊢ 2 * r0 < sgn (decide (z = 1)) * (u - Cut.cut u v)
      have f {α u a al} {K : ℕ} (h : |(α - wd a al) * sc g| ≤ (K : ℝ)) (k : |α - u| ≤ 3 * r0) (l : K ≤ H) :
          |u - ((16 * a : ℕ) / 2 ^ 60 - 2)| ≤ (((if g = 0 then H / 64 else H / 68719476736) + 3145745 : ℕ) : ℝ) / 2 ^ 60 := by
        unfold sc at h; unfold r0 at k; /-> h : |(α - wd a al) * if g = 0 then 2 ^ 66 else 2 ^ 96| ≤ ↑K;  k : |α - u| ≤ 3 * (1 / 2 ^ 40) -/ split_ifs at h ⊢ <;> flin [h, k, l, wd_mem a al]
      have i := v_zone_spec OK.hV (f h.1 hu le_sup_left) (f h.side hv le_sup_right)
      --> i : (v_zone (16 * b) (16 * a) ((if g = 0 then H / 64 else H / 68719476736) + 3145745) = 1 → 2 * r0 < u - Cut.cut u v) ∧ (v_zone (16 * b) (16 * a) ((if g = 0 then H / 64 else H / 68719476736) + 3145745) = 0 → u - Cut.cut u v < -(2 * r0))
      rw [← show z = _ from if_neg (by omega)] at i
      --> i : (z = 1 → 2 * r0 < u - Cut.cut u v) ∧ (z = 0 → u - Cut.cut u v < -(2 * r0))
      have := k.1
      --> this : z < 2
      interval_cases z <;> simp [sgn] at i ⊢ <;> linarith only [i]
    have w := pw r
    --> w : 60 ≤ r ∧ 2 ^ min (r + 1) 60 = 2 ^ min r 60 ∨ r < 60 ∧ 2 ^ min (r + 1) 60 = 2 * 2 ^ min r 60
    have hQ : Q = 2 ^ min r 60 := by simp only [Q]; split_ifs <;> omega
    rw [val, ← add_assoc W, s, ← hP, ← hQ]
    --> ⊢ Ent … (W + (par + z) % 2 * (P - Q) + val σ r (t + 1) ((par + z) % 2))
    refine ih (r + g) (by omega) (by omega) (Nat.mod_lt _ two_pos) hQ ?_ (.inl ⟨rfl, T⟩) ?_ rfl
    --> ⊢ W + (par + z) % 2 * (P - Q) + Q ≤ 2 ^ 60
    · rcases Nat.mod_two_eq_zero_or_one (par + z) with b | b <;> rw [b] <;> omega
    --> ⊢ Cone (k_signed 43754979328 mu m) (L + e) (k_thick E L m e) ((y (t + 1 - 1) - wd b bl) * sc g) ((y (t + 1) - wd c cl) * sc g)
    have i : |wd c cl - _| ≤ _ := op_spec (.inl rfl) hc
    --> i : |wd c cl - op 0 6 (wd b bl) (wd b bl) (wd a al)| ≤ (2 * ↑6 + 1) / 2 ^ 112
    have j := T.noise t ht
    --> j : |res y t| ≤ N
    simp only [op, lp, res, if_true] at i j
    --> j : |y (t + 1) - (1 - 6 / 5 * y t ^ 2 + 2 / 5 * y (t - 1))| ≤ N
    --> i : |wd c cl - (-(2 / 5) * (↑6 / 2 * (wd b bl * wd b bl) + 5 * ↑6 / 12 - 5) + 2 / 5 * wd a al)| ≤ (2 * ↑6 + 1) / 2 ^ 112
    rw [add_sub_cancel_right]
    --> ⊢ Cone (k_signed 43754979328 mu m) (L + e) (k_thick E L m e) ((y t - wd b bl) * sc g) ((y (t + 1) - wd c cl) * sc g)
    have l := mul_le' h.1 (by flin [hb, wd_mem b bl] : |(y t + wd b bl) / 2 - ((b / 4294967296 : ℕ) / 2 ^ 24 - 2)| ≤ 5 / 12 * (G + (G / 4 : ℕ) + 7 : ℝ) / 2 ^ 24)
    --> l : |(y t - wd b bl) * sc g * ((y t + wd b bl) / 2 - (↑(b / 4294967296) / 2 ^ 24 - 2))| ≤ ↑E * (5 / 12 * (↑G + ↑(G / 4) + 7) / 2 ^ 24)
    exact h.step (by flin [hb, k.2, (T.orb t).1.1, wd_mem b bl]) (by unfold sc at l ⊢; /-> l : |((y t - wd b bl) * if g = 0 then 2 ^ 66 else 2 ^ 96) * …| ≤ …  ⊢ |((y (t + 1) - wd c cl) * if g = 0 then 2 ^ 66 else 2 ^ 96) - (2 / 5 * ((y (t - 1) - wd a al) * if g = 0 then 2 ^ 66 else 2 ^ 96) - 12 / 5 * (↑(b / 4294967296 + 100663296) / 2 ^ 24 - 8) * ((y t - wd b bl) * if g = 0 then 2 ^ 66 else 2 ^ 96))| ≤ ↑E * (↑(G + G / 4 + 8) - 1) / 2 ^ 24 + 2 -/ split_ifs at l ⊢ <;> flin [i, j, hN, l])
  --> ih : ∀ m < n, ∀ {t : ℤ} {r W P p par M E F g a al b bl : ℕ}, 0 ≤ t → p < 2 → P = 2 ^ min r 60 → W + P ≤ 2 ^ 60 → … → … → r + g = m → Ent (k_fwd r g k✝¹ W P par a al b bl M E F) (W + val σ r t p)
  --> x✝ : ¬(z < 2 ∧ G < 21845);  k : ¬par = 2
  --> ⊢ Ent (k_game k✝¹ (r + 1) W P par (a / 4294967296 + 100663296) (b / 4294967296 + 100663296) M (G + 1) …) (W + val σ (r + 1) t p)
  obtain ⟨rfl, T⟩ := hT.resolve_right (k ·.1.1)
  --> T : Track N σ y t;  hp : par < 2
  --> hT : par = par ∧ Track N σ y t ∨ (par = 2 ∧ par = (σ t).toNat) ∧ Track N σ y (t + 1)
  --> z0 : Ent 0 (W + val σ (r + 1) t par)  ⊢ Ent … (W + val σ (r + 1) t par)
  obtain ⟨x, hx, hl, d⟩ := T.tip
  --> x : ℤ → ℝ;  hx : Orb x;  hl : ∀ (i : ℤ), Labelled x σ i
  --> d : ∀ (k : ℤ), 0 ≤ k → k ≤ t → |y k - x k| ≤ 3 * r0
  have d := And.intro (d t ht le_rfl) (d (t - 1) (sub_nonneg.2 T.one_le) (by omega))
  --> d : |y t - x t| ≤ 3 * r0 ∧ |y (t - 1) - x (t - 1)| ≤ 3 * r0
  refine game_spec hx hl hp hP hW ?_
  --> ⊢ At x t (a / 4294967296 + 100663296) (b / 4294967296 + 100663296) M (G + 1) …
  apply h.map (2 ^ 24 / sc g) 2 <;> simp only [sc, r0] at d hG ⊢ <;> split_ifs at hG ⊢ <;> flin [d, hG, wd_mem a al, wd_mem b bl, nn F]

theorem limb_spec {h : ℕ} (hN : N ≤ 1 / 2 ^ 100) (T : Track N σ y 1) (o : On (y 0) (y (-1)) θ X x0 x1 Y y0 y1) (hi : In θ h) (k j : ℕ) :
    Ent (k_limb k j (k_t0 h) (k_t1 h) X x0 x1 Y y0 y1) (val σ (60 * j + 60) 1 0) := by
  rw [show val σ (60 * j + 60) 1 0 = 0 + val σ (60 * j + 60 + 1) 0 (σ 0).toNat by generalize 60 * j + 60 = r; rw [val]; /-> r : ℕ  ⊢ val σ r 1 0 = 0 + (((σ 0).toNat + (σ 0).toNat) % 2 * (2 ^ min (r + 1) 60 - 2 ^ min r 60) + val σ r (0 + 1) (((σ 0).toNat + (σ 0).toNat) % 2)) -/ cases σ 0 <;> simp]
  --> ⊢ Ent (k_limb k j (k_t0 h) (k_t1 h) X x0 x1 Y y0 y1) (0 + val σ (60 * j + 60 + 1) 0 (σ 0).toNat)
  unfold k_limb
  extract_lets t E F m
  --> t E F m : ℕ
  --> ⊢ Ent (k_fwd (60 * j + 61) 1 k 0 1152921504606846976 2 (k_ah Y y0 y1 t) (k_al Y y0 y1 t) (k_ah X x0 x1 t) (k_al X x0 x1 t) (if y0 < y1 then k_signed x0 x1 m else k_signed x1 x0 m) (E + 2) (k_thick F E m 2 + 2)) …
  refine fwd_spec hN le_rfl (Bool.toNat_lt _) (by simp) (by simp) (.inr ⟨⟨rfl, rfl⟩, T⟩) ?_
  --> ⊢ Cone … (E + 2) (k_thick F E m 2 + 2) ((y (0 - 1) - wd (k_ah Y y0 y1 t) (k_al Y y0 y1 t)) * sc 1) ((y 0 - wd (k_ah X x0 x1 t) (k_al X x0 x1 t)) * sc 1)
  have l : k_t0 h ≤ k_t1 h := by flin [hi.2]
  have := t1_le h
  --> this : k_t1 h ≤ 1152921504606846976
  obtain ⟨τ, u, e⟩ := exists_mix (a := t - (k_t1 h - t : ℕ)) (b := t + (k_t1 h - t : ℕ)) (c := θ * 2 ^ 60)
    (by flin [hi.2, (by omega : t ≤ k_t0 h + (k_t1 h - t))]) (by flin [hi.2, (by omega : k_t1 h ≤ t + (k_t1 h - t))])
  --> τ : ℝ;  u : U τ;  e : θ * 2 ^ 60 = mix τ (↑t - ↑(k_t1 h - t)) (↑t + ↑(k_t1 h - t))
  simp only [E, F]
  --> ⊢ Cone … (v_mul (64 * k_dist x0 x1) (k_t1 h - t) + 2) (k_thick (v_mul (64 * k_dist y0 y1) (k_t1 h - t)) (v_mul (64 * k_dist x0 x1) (k_t1 h - t)) m 2 + 2) … …
  generalize k_t1 h - t = d at e
  --> d : ℕ;  e : θ * 2 ^ 60 = mix τ (↑t - ↑d) (↑t + ↑d)
  --> ⊢ Cone … (v_mul (64 * k_dist x0 x1) d + 2) (k_thick (v_mul (64 * k_dist y0 y1) d) (v_mul (64 * k_dist x0 x1) d) m 2 + 2) … …
  have hp : |2 * τ - 1| ≤ 1 := by flin [u.1, u.2]
  have f (X a b : ℕ) {s} (hs : |s| ≤ 1) (k : b - a = s * (k_dist a b : ℝ)) :
      |(pt X (mix θ a b) - wd (k_ah X a b t) (k_al X a b t)) * sc 1 - s * v_mul (64 * k_dist a b) d * (2 * τ - 1)| ≤ ((2 : ℕ) : ℝ) := by
    have i := at_spec X a b (t := t) (by omega)
    --> i : |pt X (mix (↑t / 2 ^ 60) ↑a ↑b) - wd (k_ah X a b t) (k_al X a b t)| ≤ 2 / 2 ^ 112
    have j : |v_mul (64 * k_dist a b) d - (k_dist a b : ℝ) * d / 2 ^ 54| ≤ 1 := by flin [v_mul_real (64 * k_dist a b) d]
    simp only [eq_div_of_mul_eq (by norm_num) e, pt, mix, eq_add_of_sub_eq k, sc, one_ne_zero, if_false] at i ⊢
    --> i : |↑X / 2 ^ 60 + ((1 - ↑t / 2 ^ 60) * ↑a + ↑t / 2 ^ 60 * (s * ↑(k_dist a b) + ↑a)) / 2 ^ 90 - 2 - wd (k_ah X a b t) (k_al X a b t)| ≤ 2 / 2 ^ 112
    --> ⊢ |(↑X / 2 ^ 60 + ((1 - ((1 - τ) * (↑t - ↑d) + τ * (↑t + ↑d)) / 2 ^ 60) * ↑a + ((1 - τ) * (↑t - ↑d) + τ * (↑t + ↑d)) / 2 ^ 60 * (s * ↑(k_dist a b) + ↑a)) / 2 ^ 90 - 2 - wd (k_ah X a b t) (k_al X a b t)) * 2 ^ 96 - …| ≤ ↑2
    flin [i, mul_le' (mul_le' hs j) hp]
  have i := f Y y0 y1 (abs_sg ..) (sg_dist ..)
  --> i : |(pt Y (mix θ ↑y0 ↑y1) - wd (k_ah Y y0 y1 t) (k_al Y y0 y1 t)) * sc 1 - sg y0 y1 * ↑(v_mul (64 * k_dist y0 y1) d) * (2 * τ - 1)| ≤ ↑2
  rw [zero_sub, o.1, o.2]
  --> ⊢ Cone … (v_mul (64 * k_dist x0 x1) d + 2) … ((pt Y (mix θ ↑y0 ↑y1) - …) * sc 1) ((pt X (mix θ ↑x0 ↑x1) - …) * sc 1)
  rw [sg] at i
  --> i : |… - (if y0 < y1 then 1 else -1) * ↑(v_mul (64 * k_dist y0 y1) d) * (2 * τ - 1)| ≤ ↑2
  split_ifs at i ⊢
  --> h✝ : y0 < y1;  i : |… - 1 * ↑(v_mul (64 * k_dist y0 y1) d) * (2 * τ - 1)| ≤ ↑2
  --> ⊢ Cone (k_signed x0 x1 m) (v_mul (64 * k_dist x0 x1) d + 2) … … …
  · exact .line 2 hp (by omega) (by simpa using i) (f _ _ _ (abs_sg ..) (sg_dist ..))
  --> h✝ : ¬y0 < y1;  i : |… - -1 * ↑(v_mul (64 * k_dist y0 y1) d) * (2 * τ - 1)| ≤ ↑2
  --> ⊢ Cone (k_signed x1 x0 m) (v_mul (64 * k_dist x0 x1) d + 2) … … …
  · refine .line 2 ((abs_neg _).trans_le hp) (by omega) (by convert i using 3; ring) ?_
    --> ⊢ |… * sc 1 - sg x1 x0 * ↑(v_mul (64 * k_dist x0 x1) d) * -(2 * τ - 1)| ≤ ↑2
    convert f X x0 x1 ((abs_neg _).trans_le (abs_sg x1 x0)) ?_ using 3
    --> ⊢ … = -sg x1 x0 * ↑(v_mul (64 * k_dist x0 x1) d) * (2 * τ - 1)
    · ring
    --> ⊢ ↑x1 - ↑x0 = -sg x1 x0 * ↑(k_dist x0 x1)
    · rw [cast_dist, abs_sub_comm, ← cast_dist, neg_mul, ← sg_dist, neg_sub]

end Hen.K
end

section -- K.Shoot
/-! The slopes of the stable and unstable directions along a segment, by shooting.  Owner: helper1. -/

namespace Hen.K
open Numerics
open B (U mix fdiv)
open V (v_mul_real)

variable {Y x u v : ℕ → ℝ} {f j dr g a0 a0l a1 a1l b0 b0l b1 b1l p0 p0l p1 p1l q0 q0l q1 q1l H K F G A B P Q t0 t1 : ℕ} {τ θ C D α β γ ξ : ℝ}

def Tan (dr k : ℕ) (Y v : ℕ → ℝ) : Prop := ∀ j < 69, v (j + 1 + 1) = op dr k (Y (j + 1)) (v (j + 1)) (v j)

theorem exists_tan (dr : ℕ) (Y : ℕ → ℝ) (a b : ℝ) : ∃ v, Tan dr 12 Y v ∧ v 0 = a ∧ v 1 = b :=
  ⟨fun j => (j.rec (a, b) fun j p => (p.2, op dr 12 (Y (j + 1)) p.2 p.1) : ℝ × ℝ).1, fun _ _ => rfl, rfl, rfl⟩

def Env (dr j : ℕ) (ξ : ℝ) : Prop := |ξ| ≤ 101 / 1600 ∧ (dr = 0 → 33 ≤ j → |ξ| ≤ k_pow (77 - j * 10 / 7) / 2 ^ 80)

def St (g : ℕ) (τ α β γ b0 b1 q0 q1 : ℝ) (K G : ℕ) : Prop :=
  |α - mix τ b0 b1| ≤ K * (un g / 4) ∧ |β - (b1 - b0)| ≤ K * un g ∧ |γ - mix τ q0 q1| ≤ G * un g

def Ops (dr g : ℕ) (c r a b p q : ℝ) : Prop := |c - op dr 6 b b a| ≤ nz g * (un g / 4) ∧ |r - op dr 12 b q p| ≤ nz g * un g

theorem far_spec (a al b bl : ℕ) : abs (|wd a al - wd b bl| - k_far a al b bl / 2 ^ 80) ≤ 1 / 2 ^ 80 := by
  rw [k_far, cast_dist, ← abs_of_pos (a := (2 : ℝ) ^ 80) (by positivity), ← abs_div]
  --> ⊢ ||wd a al - wd b bl| - |(↑((a - b) * 16777216 + al % 72057594037927936 / 4294967296) - ↑((b - a) * 16777216 + bl % 72057594037927936 / 4294967296)) / 2 ^ 80|| ≤ 1 / |2 ^ 80|
  refine (abs_abs_sub_abs_le_abs_sub ..).trans ?_
  --> ⊢ |wd a al - wd b bl - …| ≤ 1 / |2 ^ 80|
  rw [abs_pow, abs_two, wd, wd]
  --> ⊢ |↑a / 2 ^ 56 + ↑(al % 72057594037927936) / 2 ^ 112 - 2 - (↑b / 2 ^ 56 + ↑(bl % 72057594037927936) / 2 ^ 112 - 2) - …| ≤ 1 / 2 ^ 80
  flin [B.cast_tsub a b]

theorem ratio_spec (hD : 0 ≤ D) (hC : 0 ≤ C) (hτ : U τ) (h : D * |β| ≤ C * (|ξ| + |γ|) ∧ |α| ≤ 141 / 100 ∧ Env dr (69 - f) ξ)
    (s : St g τ α β γ (wd b0 b0l) (wd b1 b1l) (wd q0 q0l) (wd q1 q1l) K G) : D * k_ratio f dr g b0 b0l b1 b1l q0 q0l q1 q1l K G ≤ 2 ^ 20 * C := by
  obtain ⟨h, hy, he⟩ := h
  --> h : D * |β| ≤ C * (|ξ| + |γ|);  hy : |α| ≤ 141 / 100;  he : Env dr (69 - f) ξ
  have quot {a b d : ℕ} (s t : ℕ) (ha : a - b ≤ s * |β|) (hd : t * (|ξ| + |γ|) ≤ d + 1) : t * D * ((a - b) / (d + 1) : ℕ) ≤ s * C := by
    have i := (Nat.cast_le.2 (Nat.div_mul_le_self (a - b) (d + 1))).trans (Hen.B.cast_tsub_le (sub_le_iff_le_add'.1 ha) (by positivity))
    --> i : ↑((a - b) / (d + 1) * (d + 1)) ≤ ↑s * |β|
    push_cast at i
    --> i : ↑((a - b) / (d + 1)) * (↑d + 1) ≤ ↑s * |β|
    exact le_of_mul_le_mul_right (by linear_combination t * D * i + s * t * h + s * C * hd) d.cast_add_one_pos
  rw [k_ratio]
  refine cs (fun k => ?_) fun _ => cs (fun k => ?_) fun k => cs (fun _ => by simpa) fun l => ?_
  --> k : max (min b0 b1 - 245716395669334262) (42513980482377481 - max b0 b1) > if g = 0 then K / 4 else K / 72057594037927936
  --> ⊢ D * ↑576460752303423488 ≤ 2 ^ 20 * C
  · have i := hτ.ge (a := wd b0 b0l) (b := wd b1 b1l) (c := (min b0 b1 : ℕ) / 2 ^ 56 - 2)
      (by flin [wd_mem b0 b0l, min_le_left b0 b1]) (by flin [wd_mem b1 b1l, min_le_right b0 b1])
    --> i : ↑(min b0 b1) / 2 ^ 56 - 2 ≤ mix τ (wd b0 b0l) (wd b1 b1l)
    have j := hτ.le (a := wd b0 b0l) (b := wd b1 b1l) (c := ((max b0 b1 : ℕ) + 1) / 2 ^ 56 - 2)
      (by flin [wd_mem b0 b0l, le_max_left b0 b1]) (by flin [wd_mem b1 b1l, le_max_right b0 b1])
    --> j : mix τ (wd b0 b0l) (wd b1 b1l) ≤ (↑(max b0 b1) + 1) / 2 ^ 56 - 2
    generalize e : (if g = 0 then _ else _ : ℕ) = E at k
    --> E : ℕ;  e : (if g = 0 then K / 4 else K / 72057594037927936) = E
    --> k : max (min b0 b1 - 245716395669334262) (42513980482377481 - max b0 b1) > E
    have l : K * (un g / 4) ≤ (E + 1) / 2 ^ 56 := by rw [← e, un]; /-> ⊢ ↑K * ((if g = 0 then 1 / 2 ^ 56 else 1 / 2 ^ 112) / 4) ≤ (↑(if g = 0 then K / 4 else K / 72057594037927936) + 1) / 2 ^ 56 -/ split_ifs <;> flin [nn K]
    obtain k | k : 341 * 2 ^ 56 + 100 * (E + 1) < 100 * min b0 b1 ∨ 100 * (max b0 b1 + E + 2) < 59 * 2 ^ 56 := by clear * - k; omega
    all_goals flin [i, j, k, l, hy, s.1]
  --> x✝ : ¬max (min b0 b1 - 245716395669334262) (42513980482377481 - max b0 b1) > if g = 0 then K / 4 else K / 72057594037927936
  --> k : g = 0
  --> ⊢ D * ↑((k_dist b0 b1 - (K + 1)) / ((4548635623644201 + k_abs q0 q1 + G) / 524288 + 1) * 2 - if 10293942005418276 + G < k_abs q0 q1 ∧ k_dist b0 b1 < 2 * k_abs q0 q1 then 0 else 1) ≤ 2 ^ 20 * C
  · simp only [St, un, if_pos k] at s
    --> s : |α - mix τ (wd b0 b0l) (wd b1 b1l)| ≤ ↑K * (1 / 2 ^ 56 / 4) ∧ |β - (wd b1 b1l - wd b0 b0l)| ≤ ↑K * (1 / 2 ^ 56) ∧ |γ - mix τ (wd q0 q0l) (wd q1 q1l)| ≤ ↑G * (1 / 2 ^ 56)
    grw [Nat.sub_le (_ * 2)]
    --> ⊢ D * ↑((k_dist b0 b1 - (K + 1)) / ((4548635623644201 + k_abs q0 q1 + G) / 524288 + 1) * 2) ≤ 2 ^ 20 * C
    generalize e : _ / (_ + 1) = I
    --> I : ℕ;  e : (k_dist b0 b1 - (K + 1)) / ((4548635623644201 + k_abs q0 q1 + G) / 524288 + 1) = I
    --> ⊢ D * ↑(I * 2) ≤ 2 ^ 20 * C
    have := e ▸ quot (2 ^ 56) (2 ^ 37) (by flin [wd_dist b0 b0l b1 b1l, (abs_abs_sub_abs_le_abs_sub ..).trans s.2.1])
      (by grw [he.1, (by flin [s.2.2, mix_abs hτ q0 q0l q1 q1l] : |γ| ≤ (k_abs q0 q1 + G) / 2 ^ 56)]; /-> ⊢ ↑(2 ^ 37) * (101 / 1600 + (↑(k_abs q0 q1) + ↑G) / 2 ^ 56) ≤ ↑((4548635623644201 + k_abs q0 q1 + G) / 524288) + 1 -/ flin [])
    --> this : ↑(2 ^ 37) * D * ↑I ≤ ↑(2 ^ 56) * C
    flin [this]
  --> x✝ : ¬max (min b0 b1 - 245716395669334262) (42513980482377481 - max b0 b1) > if g = 0 then K / 4 else K / 72057594037927936
  --> k : ¬g = 0;  l : ¬(dr ≠ 0 ∨ 36 < f ∨ 68719476736 < k_abs q0 q1)
  --> ⊢ D * ↑((k_far b0 b0l b1 b1l - (K / 4294967296 + 2)) / ((k_pow (77 - (69 - f) * 10 / 7) + max (k_far q0 q0l 144115188075855872 0) (k_far q1 q1l 144115188075855872 0) + G / 4294967296 + 2) / 4096 + 1) * 256) ≤ 2 ^ 20 * C
  · simp only [St, un, if_neg k] at s
    --> s : |α - mix τ (wd b0 b0l) (wd b1 b1l)| ≤ ↑K * (1 / 2 ^ 112 / 4) ∧ |β - (wd b1 b1l - wd b0 b0l)| ≤ ↑K * (1 / 2 ^ 112) ∧ |γ - mix τ (wd q0 q0l) (wd q1 q1l)| ≤ ↑G * (1 / 2 ^ 112)
    generalize hM : max (k_far _ _ _ _) _ = M
    --> M : ℕ;  hM : max (k_far q0 q0l 144115188075855872 0) (k_far q1 q1l 144115188075855872 0) = M
    --> ⊢ D * ↑(… / ((k_pow (77 - (69 - f) * 10 / 7) + M + G / 4294967296 + 2) / 4096 + 1) * 256) ≤ 2 ^ 20 * C
    generalize e : _ / (_ + 1) = I
    --> I : ℕ
    --> e : (k_far b0 b0l b1 b1l - (K / 4294967296 + 2)) / ((k_pow (77 - (69 - f) * 10 / 7) + M + G / 4294967296 + 2) / 4096 + 1) = I
    --> ⊢ D * ↑(I * 256) ≤ 2 ^ 20 * C
    have i (q l) (h : k_far q l 144115188075855872 0 ≤ M) : |wd q l - 0| ≤ (M + 1 : ℝ) / 2 ^ 80 := by
      rw [show 0 = wd 144115188075855872 0 by norm_num [wd]]
      --> ⊢ |wd q l - wd 144115188075855872 0| ≤ (↑M + 1) / 2 ^ 80
      linarith only [abs_le.1 (far_spec q l 144115188075855872 0), (Nat.cast_le (α := ℝ)).2 h]
    replace i := mix_le hτ (i q0 q0l (by omega)) (i q1 q1l (by omega))
    --> i : |mix τ (wd q0 q0l) (wd q1 q1l) - mix τ 0 0| ≤ (↑M + 1) / 2 ^ 80
    have := e ▸ quot (2 ^ 80) (2 ^ 68) (by flin [far_spec b0 b0l b1 b1l, abs_sub_comm (wd b0 b0l) (wd b1 b1l), (abs_abs_sub_abs_le_abs_sub ..).trans s.2.1])
      (by grw [he.2 (by omega) (by omega), (by flin [s.2.2, i, Hen.B.mix_self τ 0] : |γ| ≤ (M + 1) / 2 ^ 80 + G / 2 ^ 112)]; /-> ⊢ ↑(2 ^ 68) * (↑(k_pow (77 - (69 - f) * 10 / 7)) / 2 ^ 80 + ((↑M + 1) / 2 ^ 80 + ↑G / 2 ^ 112)) ≤ ↑((k_pow (77 - (69 - f) * 10 / 7) + M + G / 4294967296 + 2) / 4096) + 1 -/ flin [])
    --> this : ↑(2 ^ 68) * D * ↑I ≤ ↑(2 ^ 80) * C
    flin [this]

theorem St.step {a0 a1 p0 p1 c0 c1 r0 r1 α' β' γ' : ℝ} (hτ : U τ) (s : St g τ α' β' γ' a0 a1 p0 p1 H F)
    (t : St g τ α β γ (wd b0 b0l) (wd b1 b1l) (wd q0 q0l) (wd q1 q1l) K G)
    (h0 : Ops dr g c0 r0 a0 (wd b0 b0l) p0 (wd q0 q0l)) (h1 : Ops dr g c1 r1 a1 (wd b1 b1l) p1 (wd q1 q1l)) :
    St g τ (op dr 6 α α α') (op dr 12 α β β') (op dr 12 α γ γ') c0 c1 r0 r1 (k_err dr g (k_rate g b0 b1 K) (k_gap g b0 b1) H K)
      (k_tan dr g (k_rate g b0 b1 K) (k_gap g b0 b1) q0 q1 K F G) := by
  have hm : (4 * k_abs b0 b1 + k_dist b0 b1 + 1) / 2 ^ 56 + K * un g ≤ k_rate g b0 b1 K / 3 / 2 ^ 23 := by unfold k_rate un; /-> ⊢ (… + ↑K * if g = 0 then 1 / 2 ^ 56 else 1 / 2 ^ 112) ≤ ↑((4 * k_abs b0 b1 + k_dist b0 b1 + if g = 0 then K else K / 72057594037927936) / 17179869184 * 6 + 7) / 3 / 2 ^ 23 -/ split_ifs <;> flin []
  generalize k_rate _ _ _ _ = m at hm
  --> m : ℕ;  hm : (4 * ↑(k_abs b0 b1) + ↑(k_dist b0 b1) + 1) / 2 ^ 56 + ↑K * un g ≤ ↑m / 3 / 2 ^ 23
  --> ⊢ St g τ (op dr 6 α α α') (op dr 12 α β β') (op dr 12 α γ γ') c0 c1 r0 r1 (k_err dr g m (k_gap g b0 b1) H K) (k_tan dr g m (k_gap g b0 b1) q0 q1 K F G)
  rcases h0, h1 with ⟨⟨h0, h2⟩, h1, h3⟩
  --> h0 : |c0 - op dr 6 (wd b0 b0l) (wd b0 b0l) a0| ≤ nz g * (un g / 4)
  --> h2 : |r0 - op dr 12 (wd b0 b0l) (wd q0 q0l) p0| ≤ nz g * un g
  --> h1 : |c1 - op dr 6 (wd b1 b1l) (wd b1 b1l) a1| ≤ nz g * (un g / 4)
  --> h3 : |r1 - op dr 12 (wd b1 b1l) (wd q1 q1l) p1| ≤ nz g * un g
  unfold k_err k_tan
  --> ⊢ St g τ (op dr 6 α α α') (op dr 12 α β β') (op dr 12 α γ γ') c0 c1 r0 r1 (k_next dr g H (k_up K m + 3 * (k_gap g b0 b1 * k_gap g b0 b1))) (k_next dr g F (k_up G m + 2 * (k_gap g b0 b1 * k_gap g q0 q1) + k_up K (k_abs q0 q1 / 2147483648 + 1)))
  have e0 : 0 ≤ un g := by unfold un; positivity
  have up (K : ℕ) : K * un g * ((4 * k_abs b0 b1 + k_dist b0 b1 + 1) / 2 ^ 56 + _) ≤ k_up K m * un g * (2 / 3) :=
    (mul_le_mul_of_nonneg_left hm (by positivity)).trans (by linear_combination 2 / 3 * un g * (up_spec K m).1)
  --> up : ∀ (K_1 : ℕ), ↑K_1 * un g * ((4 * ↑(k_abs b0 b1) + ↑(k_dist b0 b1) + 1) / 2 ^ 56 + ↑K * un g) ≤ ↑(k_up K_1 m) * un g * (2 / 3)
  have z (a b : ℕ) : 0 ≤ a * un g * b := by positivity
  refine ⟨mix_step g hτ s.1 t.1 t.1 h0 h1 le_rfl (by flin [up K, z K K, z K (k_dist b0 b1 + 1), sq_nonneg (K * un g)]),
    next_spec (p := 6 * α * β - 3 * (wd b1 b1l ^ 2 - wd b0 b0l ^ 2)) s.2.1 ?_ ?_, mix_step g hτ s.2.2 t.1 t.2.2 h2 h3 le_rfl ?_⟩
  --> ⊢ |6 * α * β - 3 * (wd b1 b1l ^ 2 - wd b0 b0l ^ 2)| ≤ ↑(k_up K m + 3 * (k_gap g b0 b1 * k_gap g b0 b1)) * un g
  · have d : |wd b1 b1l - wd b0 b0l| ≤ (k_dist b0 b1 + 1) / 2 ^ 56 := by linarith only [abs_le.1 (wd_dist b0 b0l b1 b1l)]
    have := And.intro (mul_le' (mix_abs hτ b0 b0l b1 b1l) t.2.1) (And.intro (mul_le' t.1 t.2.1) (mul_le' t.1 d))
    --> this : |mix τ (wd b0 b0l) (wd b1 b1l) * (β - (wd b1 b1l - wd b0 b0l))| ≤ ↑(k_abs b0 b1) / 2 ^ 56 * (↑K * un g) ∧ |(α - mix τ (wd b0 b0l) (wd b1 b1l)) * (β - (wd b1 b1l - wd b0 b0l))| ≤ ↑K * (un g / 4) * (↑K * un g) ∧ |(α - mix τ (wd b0 b0l) (wd b1 b1l)) * (wd b1 b1l - wd b0 b0l)| ≤ ↑K * (un g / 4) * ((↑(k_dist b0 b1) + 1) / 2 ^ 56)
    unfold mix at this
    --> this : |((1 - τ) * wd b0 b0l + τ * wd b1 b1l) * (β - (wd b1 b1l - wd b0 b0l))| ≤ … ∧ |(α - ((1 - τ) * wd b0 b0l + τ * wd b1 b1l)) * (β - (wd b1 b1l - wd b0 b0l))| ≤ ↑K * (un g / 4) * (↑K * un g) ∧ |(α - ((1 - τ) * wd b0 b0l + τ * wd b1 b1l)) * (wd b1 b1l - wd b0 b0l)| ≤ …
    flin [this, up K, mul_le' (gap_spec g b0 b0l b1 b1l b0 b0l b1 b1l) (by flin [hτ.1, hτ.2] : |2 * τ - 1| ≤ 1)]
  --> ⊢ |op dr 12 α β β' - (c1 - c0) - lp dr (6 * α * β - 3 * (wd b1 b1l ^ 2 - wd b0 b0l ^ 2)) (β' - (a1 - a0))| ≤ nz g * un g
  · unfold op lp at *; flin [h0, h1]
  --> ⊢ ↑12 / 2 * ((↑(k_abs b0 b1) / 2 ^ 56 + ↑K * (un g / 4)) * (↑G * un g) + ↑K * (un g / 4) * ↑(k_abs q0 q1) / 2 ^ 56 + ↑(k_gap g b0 b1) * ↑(k_gap g q0 q1) * un g / 4) ≤ ↑… * un g
  · have : (K : ℝ) * (k_abs q0 q1 / 2 ^ 31 / 2 ^ 24) ≤ k_up K (k_abs q0 q1 / 2147483648 + 1) := le_trans (by gcongr; flin []) (up_spec ..).1
    flin [up G, z G (k_dist b0 b1 + 1), mul_nonneg (z K G) e0, mul_le_mul_of_nonneg_left this e0, z K (k_abs q0 q1), z (k_gap g b0 b1) (k_gap g q0 q1)]

noncomputable def bd (D : ℝ) : ℕ := min ⌈D⌉₊ 1099511627776

theorem le_of_bd (h : bd D ≤ K) (k : K < 1099511627776) : D ≤ K := Nat.ceil_le.1 (by unfold bd at h; /-> h : min ⌈D⌉₊ 1099511627776 ≤ K  ⊢ ⌈D⌉₊ ≤ K -/ omega)

structure Run (dr j C : ℕ) (Y x u v : ℕ → ℝ) (D τ : ℝ) (g : ℕ) (a0 a1 b0 b1 p0 p1 q0 q1 : ℝ) (H K F G : ℕ) : Prop where
  hD : 0 ≤ D
  hτ : U τ
  hY : Tan dr 6 Y Y
  hu : Tan dr 12 Y u
  hv : Tan dr 12 Y v
  hx : ∀ j ≤ 69, D * |u (j + 1)| ≤ C / 2 ^ 19 * (|x (j + 1)| + |v (j + 1)|) ∧ |Y (j + 1)| ≤ 141 / 100 ∧ Env dr j (x (j + 1))
  s : St g τ (Y j) (u j) (v j) a0 a1 p0 p1 H F
  t : St g τ (Y (j + 1)) (u (j + 1)) (v (j + 1)) b0 b1 q0 q1 K G

theorem or_fail {p : Prop} [Decidable p] (h : ¬p → bd D ≤ K) : bd D ≤ if p then 1099511627777 else K := cs (fun _ => by unfold bd; omega) h

theorem le_least (a : H ≤ K) (b : H ≤ G) : H ≤ k_least K G := le_min a b

theorem le_most (a b : ℕ) : a ≤ k_most a b ∧ b ≤ k_most a b := max_le_iff.1 le_rfl

theorem z_spec (a al b bl : ℕ) (h : K ≤ 1048576) : |wd (k_zh a al b bl K) (k_zl a al b bl K) - mix (K / 2 ^ 20) (wd a al) (wd b bl)| ≤ 1 / 2 ^ 112 := by
  simp only [k_zh_eq, k_zl_eq, wd, mix, k_mix]
  have f (a b : ℕ) : (k_low a b K : ℝ) = (a % 1048576 : ℕ) * (1048576 - K) + (b % 1048576 : ℕ) * K := by push_cast [k_low, h]; /-> ⊢ ↑(a % 1048576) * (1048576 - ↑K) + ↑(b % 1048576) * ↑K = ↑(a % 1048576) * (1048576 - ↑K) + ↑(b % 1048576) * ↑K -/ rfl
  generalize al % _ = c, bl % _ = d
  --> c d : ℕ  ⊢ (long)
  push_cast [cast_mod _ 72057594037927936, h]
  flin [f a b, f c d]

def Lab (Y : ℕ → ℝ) (j r w : ℕ) : Prop := ∃ y σ, Back y σ ∧ (∀ i : ℕ, y (0 - i) = Y i) ∧ code σ (0 - j) r = w

section
variable {C tol n T r w : ℕ}

theorem Run.bound {a0 a1 p0 p1} (R : Run dr j C Y x u v D τ g a0 a1 (wd b0 b0l) (wd b1 b1l) p0 p1 (wd q0 q0l) (wd q1 q1l) H K F G) (hj : j + f = 69)
    {p : Prop} [Decidable p] : bd D ≤ if p then k_bound tol C (k_ratio f dr g b0 b0l b1 b1l q0 q0l q1 q1l K G) else 1099511627777 := by
  have h := ratio_spec (f := f) (ξ := x (j + 1)) R.hD (by positivity : 0 ≤ (C / 2 ^ 19 : ℝ)) R.hτ (by rw [← Nat.eq_sub_of_add_eq hj]; exact R.hx j (by omega)) R.t
  --> h : D * ↑(k_ratio f dr g b0 b0l b1 b1l q0 q0l q1 q1l K G) ≤ 2 ^ 20 * (↑C / 2 ^ 19)
  generalize k_ratio _ _ _ _ _ _ _ _ _ _ _ _ _ = I at h
  --> I : ℕ;  h : D * ↑I ≤ 2 ^ 20 * (↑C / 2 ^ 19)  ⊢ bd D ≤ if p then k_bound tol C I else 1099511627777
  rw [k_bound]
  --> ⊢ bd D ≤ if p then if I = 0 ∨ 1099511627777 < (C / I + 1) * 2 then 1099511627777 else if (C / I + 1) * 2 ≤ tol then tol else (C / I + 1) * 2 + (C / I + 1) * 2 / 32 * 2 + I % 2 else 1099511627777
  refine cs (fun _ => or_fail fun k => le_trans (b := (C / I + 1) * 2) (inf_le_of_left_le (Nat.ceil_le.2 ?_)) (by split_ifs <;> omega)) fun _ => by unfold bd; /-> x✝ : ¬p  ⊢ min ⌈D⌉₊ 1099511627776 ≤ 1099511627777 -/ omega
  --> x✝ : p;  k : ¬(I = 0 ∨ 1099511627777 < (C / I + 1) * 2)  ⊢ D ≤ ↑((C / I + 1) * 2)
  refine le_of_mul_le_mul_right (h.trans ?_) (Nat.cast_pos.2 (by omega))
  --> ⊢ 2 ^ 20 * (↑C / 2 ^ 19) ≤ ↑((C / I + 1) * 2) * ↑I
  push_cast
  --> ⊢ 2 ^ 20 * (↑C / 2 ^ 19) ≤ (↑(C / I) + 1) * 2 * ↑I
  linarith only [(fdiv C I (by omega)).2]

theorem Run.step {a0 a1 p0 p1 c0 c1 r0 r1} (R : Run dr j C Y x u v D τ g a0 a1 (wd b0 b0l) (wd b1 b1l) p0 p1 (wd q0 q0l) (wd q1 q1l) H K F G) (hj : j < 69)
    (h0 : Ops dr g c0 r0 a0 (wd b0 b0l) p0 (wd q0 q0l)) (h1 : Ops dr g c1 r1 a1 (wd b1 b1l) p1 (wd q1 q1l)) :
    Run dr (j + 1) C Y x u v D τ g (wd b0 b0l) (wd b1 b1l) c0 c1 (wd q0 q0l) (wd q1 q1l) r0 r1 K (k_err dr g (k_rate g b0 b1 K) (k_gap g b0 b1) H K)
      G (k_tan dr g (k_rate g b0 b1 K) (k_gap g b0 b1) q0 q1 K F G) :=
  { R with s := R.t, t := by rw [R.hY j hj, R.hu j hj, R.hv j hj]; exact R.s.step R.hτ R.t h0 h1 }

theorem test_spec (R : Run 1 j C Y x u v D τ 0 (wd a0 0) (wd a1 0) (wd b0 0) (wd b1 0) (wd p0 0) (wd p1 0) (wd q0 0) (wd q1 0) H K F G) (hj : j + f = 69) :
    bd D ≤ k_test f tol C a0 a1 b0 b1 p0 p1 q0 q1 H K F G := by
  induction f using Nat.strong_induction_on generalizing j a0 a1 b0 b1 p0 p1 q0 q1 H K F G with | _ f ih
  --> ih : ∀ m < f, ∀ {j a0 a1 b0 b1 p0 p1 q0 q1 H K F G : ℕ}, Run 1 j C Y x u v D τ 0 (wd a0 0) (wd a1 0) (wd b0 0) (wd b1 0) (wd p0 0) (wd p1 0) (wd q0 0) (wd q1 0) H K F G → j + m = 69 → bd D ≤ k_test m tol C a0 a1 b0 b1 p0 p1 q0 q1 H K F G
  rw [k_test_eq]
  extract_lets _ _ _ _ _ _ e
  --> e : ℕ
  --> ⊢ bd D ≤ if f = 0 ∨ e ≤ tol ∨ min (min c0✝ c1✝) (min r0✝ r1✝) = 0 ∨ 288230376151711744 < max (max c0✝ c1✝) (max r0✝ r1✝) ∨ 36028797018963968 < K + G then e else k_least e (if f = 0 then 1099511627777 else k_test (f - 1) tol C b0 b1 c0✝ c1✝ q0 q1 r0✝ r1✝ K (k_err 1 0 m✝ D✝ H K) G (k_tan 1 0 m✝ D✝ q0 q1 K F G))
  have h : bd D ≤ e := R.bound hj
  clear_value e
  refine cs (fun _ => h) fun k => le_least h (or_fail fun _ => ?_)
  --> k : ¬(f = 0 ∨ e ≤ tol ∨ min (min c0✝ c1✝) (min r0✝ r1✝) = 0 ∨ 288230376151711744 < max (max c0✝ c1✝) (max r0✝ r1✝) ∨ 36028797018963968 < K + G)
  --> x✝ : ¬f = 0
  --> ⊢ bd D ≤ k_test (f - 1) tol C b0 b1 c0✝ c1✝ q0 q1 r0✝ r1✝ K (k_err 1 0 m✝ D✝ H K) G (k_tan 1 0 m✝ D✝ q0 q1 K F G)
  simp only [not_or, Nat.min_eq_zero_iff] at k
  --> k : ¬f = 0 ∧ ¬e ≤ tol ∧ ((¬c0✝ = 0 ∧ ¬c1✝ = 0) ∧ ¬r0✝ = 0 ∧ ¬r1✝ = 0) ∧ ¬… ∧ ¬36028797018963968 < K + G
  obtain ⟨-, -, ⟨⟨k0, k1⟩, k2, k3⟩, -⟩ := k
  --> k0 : ¬c0✝ = 0;  k1 : ¬c1✝ = 0;  k2 : ¬r0✝ = 0;  k3 : ¬r1✝ = 0
  have o {a b p q} (h : k_one 6 b b a ≠ 0) (k : k_one 12 b q p ≠ 0) : Ops 1 0 _ _ _ _ _ _ :=
    ⟨(one_spec (.inl rfl) h).trans (by norm_num [nz, un]), (one_spec (.inr rfl) k).trans (by norm_num [nz, un])⟩
  --> o : ∀ {a b p q : ℕ}, k_one 6 b b a ≠ 0 → k_one 12 b q p ≠ 0 → Ops 1 0 (wd (k_one 6 b b a) 0) (wd (k_one 12 b q p) 0) (wd a 0) (wd b 0) (wd p 0) (wd q 0)
  exact ih _ (by omega) (R.step (by omega) (o k0 k2) (o k1 k3)) (by omega)

theorem St.drop (h : St 1 τ α β γ (wd b0 b0l) (wd b1 b1l) (wd q0 q0l) (wd q1 q1l) K G) (u : U τ) :
    St 0 τ α β γ (wd b0 0) (wd b1 0) (wd q0 0) (wd q1 0) (K / 72057594037927936 + 5) (G / 72057594037927936 + 2) := by
  have f (a al) : |wd a al - wd a 0| ≤ 1 / 2 ^ 56 := by unfold wd; /-> ⊢ |↑a / 2 ^ 56 + ↑(al % 72057594037927936) / 2 ^ 112 - 2 - (↑a / 2 ^ 56 + ↑(0 % 72057594037927936) / 2 ^ 112 - 2)| ≤ 1 / 2 ^ 56 -/ flin []
  simp only [St, un, one_ne_zero, if_true, if_false] at h ⊢
  --> h : |α - mix τ (wd b0 b0l) (wd b1 b1l)| ≤ ↑K * (1 / 2 ^ 112 / 4) ∧ |β - (wd b1 b1l - wd b0 b0l)| ≤ ↑K * (1 / 2 ^ 112) ∧ |γ - mix τ (wd q0 q0l) (wd q1 q1l)| ≤ ↑G * (1 / 2 ^ 112)
  --> ⊢ |α - mix τ (wd b0 0) (wd b1 0)| ≤ ↑(K / 72057594037927936 + 5) * (1 / 2 ^ 56 / 4) ∧ |β - (wd b1 0 - wd b0 0)| ≤ ↑(K / 72057594037927936 + 5) * (1 / 2 ^ 56) ∧ |γ - mix τ (wd q0 0) (wd q1 0)| ≤ ↑(G / 72057594037927936 + 2) * (1 / 2 ^ 56)
  flin [h, Hen.K.drop u b0 b0l b1 b1l, Hen.K.drop u q0 q0l q1 q1l, f b0 b0l, f b1 b1l]

theorem St.zoom (h : St 1 τ α β γ (wd b0 b0l) (wd b1 b1l) (wd q0 q0l) (wd q1 q1l) K G) (u : U θ) (e : τ * 2 ^ 20 = mix θ t0 t1) (l : t0 ≤ t1) (m : t1 ≤ 1048576) :
    let Z a al b bl t := wd (k_zh a al b bl t) (k_zl a al b bl t)
    St 1 θ α (β * ((t1 - t0) / 2 ^ 20)) γ (Z b0 b0l b1 b1l t0) (Z b0 b0l b1 b1l t1) (Z q0 q0l q1 q1l t0) (Z q0 q0l q1 q1l t1) (K + 4) (G + 1) := by
  intro Z
  --> Z : ℕ → ℕ → ℕ → ℕ → ℕ → ℝ
  --> ⊢ St 1 θ α (β * ((↑t1 - ↑t0) / 2 ^ 20)) γ (Z b0 b0l b1 b1l t0) (Z b0 b0l b1 b1l t1) (Z q0 q0l q1 q1l t0) (Z q0 q0l q1 q1l t1) (K + 4) (G + 1)
  have f (a al b bl) : |mix θ (Z a al b bl t0) (Z a al b bl t1) - mix τ (wd a al) (wd b bl)| ≤ 1 / 2 ^ 112 := by
    rw [(by intros; rw [eq_div_of_mul_eq (by norm_num) e]; unfold mix; ring : ∀ a b, mix τ a b = mix θ (mix (t0 / 2 ^ 20) a b) (mix (t1 / 2 ^ 20) a b))]
    --> ⊢ |… - mix θ (mix (↑t0 / 2 ^ 20) (wd a al) (wd b bl)) (mix (↑t1 / 2 ^ 20) (wd a al) (wd b bl))| ≤ 1 / 2 ^ 112
    exact mix_le u (z_spec a al b bl (l.trans m)) (z_spec a al b bl m)
  have g {t} (h : t ≤ 1048576) : |Z b0 b0l b1 b1l t - _| ≤ _ := z_spec _ _ _ _ h
  --> g : ∀ {t : ℕ}, t ≤ 1048576 → |Z b0 b0l b1 b1l t - mix (↑t / 2 ^ 20) (wd b0 b0l) (wd b1 b1l)| ≤ 1 / 2 ^ 112
  clear_value Z
  unfold mix at g
  --> g : ∀ {t : ℕ}, t ≤ 1048576 → |Z b0 b0l b1 b1l t - ((1 - ↑t / 2 ^ 20) * wd b0 b0l + ↑t / 2 ^ 20 * wd b1 b1l)| ≤ 1 / 2 ^ 112
  simp only [St, un, one_ne_zero, if_false] at h ⊢
  --> h : |α - mix τ (wd b0 b0l) (wd b1 b1l)| ≤ ↑K * (1 / 2 ^ 112 / 4) ∧ |β - (wd b1 b1l - wd b0 b0l)| ≤ ↑K * (1 / 2 ^ 112) ∧ |γ - mix τ (wd q0 q0l) (wd q1 q1l)| ≤ ↑G * (1 / 2 ^ 112)
  --> ⊢ |α - mix θ (Z b0 b0l b1 b1l t0) (Z b0 b0l b1 b1l t1)| ≤ ↑(K + 4) * (1 / 2 ^ 112 / 4) ∧ |β * ((↑t1 - ↑t0) / 2 ^ 20) - (Z b0 b0l b1 b1l t1 - Z b0 b0l b1 b1l t0)| ≤ ↑(K + 4) * (1 / 2 ^ 112) ∧ |γ - mix θ (Z q0 q0l q1 q1l t0) (Z q0 q0l q1 q1l t1)| ≤ ↑(G + 1) * (1 / 2 ^ 112)
  flin [h, mul_le' h.2.1 (by flin [l, m, nn t0] : |(t1 - t0 : ℝ)| ≤ 2 ^ 20), f b0 b0l b1 b1l, f q0 q0l q1 q1l, g m, g (l.trans m)]

theorem shoot_spec [OK] (R : Run dr j C Y x u v D τ 1 (wd a0 a0l) (wd a1 a1l) (wd b0 b0l) (wd b1 b1l) (wd p0 p0l) (wd p1 p1l) (wd q0 q0l) (wd q1 q1l) H K F G)
    (hj : j + f = 69 ∧ dr < 2) (hl : r ≠ 0 → Lab Y j r w) : bd D ≤ k_shoot n f dr tol C T r w a0 a0l a1 a1l b0 b0l b1 b1l p0 p0l p1 p1l q0 q0l q1 q1l H K F G := by
  induction n using Nat.strong_induction_on generalizing j f u τ tol C T r w a0 a0l a1 a1l b0 b0l b1 b1l p0 p0l p1 p1l q0 q0l q1 q1l H K F G with | _ n ih
  --> ih : ∀ m < n, ∀ {u : ℕ → ℝ} {f j a0 a0l a1 a1l b0 b0l b1 b1l p0 p0l p1 p1l q0 q0l q1 q1l H K F G : ℕ} {τ : ℝ} {C tol T r w : ℕ}, Run dr j C Y x u v D τ 1 (wd a0 a0l) (wd a1 a1l) (wd b0 b0l) (wd b1 b1l) (wd p0 p0l) (wd p1 p1l) (wd q0 q0l) (wd q1 q1l) H K F G → j + f = 69 ∧ dr < 2 → (r ≠ 0 → Lab Y j r w) → bd D ≤ k_shoot m f dr tol C T r w a0 a0l a1 a1l b0 b0l b1 b1l p0 p0l p1 p1l q0 q0l q1 q1l H K F G
  rw [k_shoot_eq]
  extract_lets -underBinder d step same zoom piece span side best split
  --> d : ℕ;  step : ℕ → ℕ;  same : ℕ → ℕ → ℕ → ℕ → ℕ;  zoom piece span : ℕ → ℕ → ℕ → ℕ → ℕ → ℕ
  --> side : ℕ → ℕ → ℕ → ℕ;  best split : ℕ → ℕ  ⊢ (long)
  have h1 (t S k v) (l : k ≠ 0 → Lab Y j k v) : bd D ≤ same t S k v := or_fail fun _ => ih _ (by omega) R hj l
  have h2 (t S v s0 s1 : ℕ) (l : Lab Y j (r + 1) v) (a : s0 ≤ τ * 2 ^ 20) (b : τ * 2 ^ 20 ≤ s1) (c : s1 ≤ 1048576) : bd D ≤ piece t S v s0 s1 := by
    refine cs (P := (_ ≤ ·)) inf_le_of_right_le fun _ => (le_most ..).2.trans' (cs (P := (_ ≤ ·)) (fun _ => h1 _ _ _ _ fun _ => l) fun _ => or_fail fun _ => ?_)
    --> x✝² : ¬1099511627776 ≤ t;  x✝¹ : ¬851968 < s1 - s0;  x✝ : ¬n = 0  ⊢ (long)
    obtain ⟨θ, m, e⟩ := B.exists_mix a b
    --> θ : ℝ;  m : U θ;  e : τ * 2 ^ 20 = mix θ ↑s0 ↑s1  ⊢ (long)
    have i : s0 ≤ s1 := mod_cast a.trans b
    refine ih _ (by omega) (u := (u · * ((s1 - s0) / 2 ^ 20))) ⟨R.hD, m, R.hY, fun j h => ?_, R.hv, fun j h => (R.hx j h).imp_left fun h => ?_,
      R.s.zoom m e i c, R.t.zoom m e i c⟩ hj fun _ => l
    --> R : Run dr j✝ C Y x u v✝ D τ 1 (wd a0 a0l) (wd a1 a1l) (wd b0 b0l) (wd b1 b1l) (wd p0 p0l) (wd p1 p1l) (wd q0 q0l) (wd q1 q1l) H K F G
    --> hj : j✝ + f = 69 ∧ dr < 2;  hl : r ≠ 0 → Lab Y j✝ r w
    --> h1 : ∀ (t S k v : ℕ), (k ≠ 0 → Lab Y j✝ k v) → bd D ≤ same t S k v;  l : Lab Y j✝ (r + 1) v
    --> h : j < 69
    --> ⊢ u (j + 1 + 1) * ((↑s1 - ↑s0) / 2 ^ 20) = op dr 12 (Y (j + 1)) (u (j + 1) * ((↑s1 - ↑s0) / 2 ^ 20)) (u j * ((↑s1 - ↑s0) / 2 ^ 20))
    · simp only [R.hu j h, op, lp]; /-> ⊢ ((if dr = 0 then -(2 / 5) else 1) * (↑12 / 2 * (Y (j + 1) * u (j + 1)) + 5 * ↑12 / 12 - 5) + (if dr = 0 then 2 / 5 else 5 / 2) * u j) * ((↑s1 - ↑s0) / 2 ^ 20) = (if dr = 0 then -(2 / 5) else 1) * (↑12 / 2 * (Y (j + 1) * …) + 5 * ↑12 / 12 - 5) + (if dr = 0 then 2 / 5 else 5 / 2) * (u j * ((↑s1 - ↑s0) / 2 ^ 20)) -/ ring
    --> R : Run dr j✝ C Y x u v✝ D τ 1 (wd a0 a0l) (wd a1 a1l) (wd b0 b0l) (wd b1 b1l) (wd p0 p0l) (wd p1 p1l) (wd q0 q0l) (wd q1 q1l) H K F G
    --> hj : j✝ + f = 69 ∧ dr < 2;  hl : r ≠ 0 → Lab Y j✝ r w
    --> h1 : ∀ (t S k v : ℕ), (k ≠ 0 → Lab Y j✝ k v) → bd D ≤ same t S k v;  l : Lab Y j✝ (r + 1) v
    --> h✝ : j ≤ 69;  h : D * |u (j + 1)| ≤ ↑C / 2 ^ 19 * (|x (j + 1)| + |v✝ (j + 1)|)
    --> ⊢ D * |u (j + 1) * ((↑s1 - ↑s0) / 2 ^ 20)| ≤ ↑((C / 1048576 + 1) * (s1 - s0)) / 2 ^ 19 * (|x (j + 1)| + |v✝ (j + 1)|)
    · grw [abs_mul, ← mul_assoc, h, mul_right_comm, ← Nat.cast_sub i, abs_of_nonneg (a := _ / _) (by positivity), (by flin [] : (C : ℝ) ≤ (C / 1048576 + 1 : ℕ) * 2 ^ 20)]
      --> ⊢ ↑(C / 1048576 + 1) * 2 ^ 20 / 2 ^ 19 * (↑(s1 - s0) / 2 ^ 20) * (|x (j + 1)| + |v✝ (j + 1)|) ≤ …
      push_cast; /-> ⊢ (↑(C / 1048576) + 1) * 2 ^ 20 / 2 ^ 19 * (↑(s1 - s0) / 2 ^ 20) * (|x (j + 1)| + |v✝ (j + 1)|) ≤ (↑(C / 1048576) + 1) * ↑(s1 - s0) / 2 ^ 19 * (|x (j + 1)| + |v✝ (j + 1)|) -/ linarith only
  have h3 (t S v s0 s1) : t ≤ piece t S v s0 s1 := cs (P := (_ ≤ ·)) (fun _ => le_rfl) fun _ => (le_most ..).1
  have h4 (t S v) : Top t (Lab Y j (r + 1) v ∧ r ≤ f + 24) (bd D) (side t S v) := by
    have s (s0 s1 : ℕ) : Top t (Lab Y j (r + 1) v ∧ s0 ≤ τ * 2 ^ 20 ∧ τ * 2 ^ 20 ≤ s1 ∧ s1 ≤ 1048576) (bd D) (span t S v s0 s1) := by
      unfold span
      --> ⊢ Top t … (bd D) (have m := if s1 - s0 < 524288 ∨ d + k_dist a0 a1 < k_pow (54 - 3 * r / 2) then s1 else (s0 + s1) / 2; have e := piece t S v s0 m; if m = s1 then e else piece e S v m s1)
      extract_lets m e
      --> m e : ℕ  ⊢ Top t … (bd D) (if m = s1 then e else piece e S v m s1)
      have : m ≤ s1 := cs (P := (· ≤ _)) (fun _ => le_rfl) fun _ => by omega
      exact cs (fun k => ⟨h3 .., fun ⟨l, a, b, c⟩ => h2 _ _ _ _ _ l a (k ▸ b) (this.trans c)⟩) fun _ => ⟨(h3 ..).trans (h3 ..), fun ⟨l, a, b, c⟩ =>
        (le_total _ _).elim (fun k => (h2 _ _ _ _ _ l a k (this.trans c)).trans (h3 ..)) (h2 _ _ _ _ _ l · b c)⟩
    unfold side
    --> ⊢ Top t (Lab Y j (r + 1) v ∧ r ≤ f + 24) (bd D) (have R := k_meet 8 (r + 1) v a0 a0l a1 a1l b0 b0l b1 b1l H K; have d := (min 524288 (t * 1048576 / (C / 1048576 + 1)) - (R % 4294967296 - R / 4294967296)) / 2; if R = 0 then t else span t S v (R / 4294967296 - d) (min (R % 4294967296 + d) 1048576))
    extract_lets A e
    --> A e : ℕ
    --> ⊢ Top t (Lab Y j (r + 1) v ∧ r ≤ f + 24) (bd D) (if A = 0 then t else span t S v (A / 4294967296 - e) (min (A % 4294967296 + e) 1048576))
    have c (h : Lab Y j (r + 1) v ∧ r ≤ f + 24) : Covers A (2 * τ - 1) := by
      obtain ⟨⟨y, σ, a, b, c⟩, h⟩ := h
      --> h : r ≤ f + 24;  y : ℤ → ℝ;  σ : ℤ → Bool;  a : Back y σ;  b : ∀ (i : ℕ), y (0 - ↑i) = Y i
      --> c : code σ (0 - ↑j) (r + 1) = v
      have f (K : ℕ) : K * (un 1 / 4) ≤ K / 2 ^ 112 := by rw [un, if_neg one_ne_zero]; /-> ⊢ ↑K * (1 / 2 ^ 112 / 4) ≤ ↑K / 2 ^ 112 -/ flin [nn K]
      exact a.narrow c (by omega) R.hτ (b j ▸ R.s.1.trans (f _)) (by rw [sub_sub, ← Nat.cast_succ, b]; /-> ⊢ |Y j.succ - mix τ (wd b0 b0l) (wd b1 b1l)| ≤ ↑K / 2 ^ 112 -/ exact R.t.1.trans (f _))
    clear_value e A
    refine cs (fun k => ⟨le_rfl, fun h => ((c h).ne k).elim⟩) fun _ => (s ..).imp_right fun i h => i ⟨h.1, ?_, ?_, by omega⟩
    --> x✝ : ¬A = 0
    --> i : Lab Y j (r + 1) v ∧ ↑(A / 4294967296 - e) ≤ τ * 2 ^ 20 ∧ τ * 2 ^ 20 ≤ ↑(min (A % 4294967296 + e) 1048576) ∧ min (A % 4294967296 + e) 1048576 ≤ 1048576 → bd D ≤ span t S v (A / 4294967296 - e) (min (A % 4294967296 + e) 1048576)
    --> h : Lab Y j (r + 1) v ∧ r ≤ f + 24  ⊢ ↑(A / 4294967296 - e) ≤ τ * 2 ^ 20
    · grw [Nat.sub_le]; /-> ⊢ ↑(A / 4294967296) ≤ τ * 2 ^ 20 -/ flin [(c h).lo]
    --> x✝ : ¬A = 0
    --> i : Lab Y j (r + 1) v ∧ ↑(A / 4294967296 - e) ≤ τ * 2 ^ 20 ∧ τ * 2 ^ 20 ≤ ↑(min (A % 4294967296 + e) 1048576) ∧ min (A % 4294967296 + e) 1048576 ≤ 1048576 → bd D ≤ span t S v (A / 4294967296 - e) (min (A % 4294967296 + e) 1048576)
    --> h : Lab Y j (r + 1) v ∧ r ≤ f + 24  ⊢ τ * 2 ^ 20 ≤ ↑(min (A % 4294967296 + e) 1048576)
    · push_cast [le_min_iff]; /-> ⊢ τ * 2 ^ 20 ≤ ↑(A % 4294967296) + ↑e ∧ τ * 2 ^ 20 ≤ 1048576 -/ flin [(c h).hi, nn e, R.hτ.2]
  refine cs (fun _ => le_least (R.bound hj.1) (or_fail fun k => or_fail fun _ => ?_)) fun _ => or_fail fun k => cs (fun _ => ?_) fun k => ?_
  --> x✝¹ : d < 536870912 ∧ K + G < 576460752303423488 ∧ (dr ≠ 0 ∨ 34 < f ∨ k_abs q0 q1 < 68719476736) ∧ (r = 0 ∨ 5 < r ∧ d * (C / 134217728 / tol) < 67108864)
  --> x✝ : ¬n = 0  ⊢ (long)
  · simp only [not_or, Nat.min_eq_zero_iff] at k
    obtain ⟨k, ⟨⟨k0, k1⟩, k2, k3⟩, -⟩ := k
    --> k : ¬f = 0;  k0 : ¬k_qh dr (k_nh dr 6 b0 b0l b0 b0l a0 a0l (k_nl dr 6 b0 b0l b0 b0l a0 a0l)) = 0
    --> k1 : ¬k_qh dr (k_nh dr 6 b1 b1l b1 b1l a1 a1l (k_nl dr 6 b1 b1l b1 b1l a1 a1l)) = 0
    --> k2 : ¬k_qh dr (k_nh dr 12 b0 b0l q0 q0l p0 p0l (k_nl dr 12 b0 b0l q0 q0l p0 p0l)) = 0
    --> k3 : ¬k_qh dr (k_nh dr 12 b1 b1l q1 q1l p1 p1l (k_nl dr 12 b1 b1l q1 q1l p1 p1l)) = 0  ⊢ (long)
    have o {c r a b p q} (h : _ ≤ (2 * (6 : ℕ) + 1 : ℝ) / 2 ^ 112) (k : _ ≤ (2 * (12 : ℕ) + 1 : ℝ) / 2 ^ 112) : Ops dr 1 c r a b p q :=
      ⟨h.trans (by norm_num [nz, un]), k.trans (by norm_num [nz, un])⟩
    refine ih _ (by omega) (R.step (by omega) (o (op_spec (.inl rfl) k0) (op_spec (.inr rfl) k2)) (o (op_spec (.inl rfl) k1) (op_spec (.inr rfl) k3))) (by omega) fun _ => ?_
    --> x✝ : r - 1 ≠ 0  ⊢ Lab Y (j + 1) (r - 1) (w / 2)
    obtain ⟨y, σ, a, b, c⟩ := hl (by omega)
    --> y : ℤ → ℝ;  σ : ℤ → Bool;  a : Back y σ;  b : ∀ (i : ℕ), y (0 - ↑i) = Y i;  c : code σ (0 - ↑j) r = w
    exact ⟨y, σ, a, b, by rw [Nat.cast_succ, ← sub_sub]; /-> ⊢ code σ (0 - ↑j - 1) (r - 1) = w / 2 -/ exact (HasPast.back (c := 2) ⟨a.orb, fun i _ => a.labelled i (by omega), by simp, c⟩ (by omega)).code⟩
  --> x✝¹ : ¬(d < 536870912 ∧ K + G < 576460752303423488 ∧ (dr ≠ 0 ∨ 34 < f ∨ k_abs q0 q1 < 68719476736) ∧ (r = 0 ∨ 5 < r ∧ d * (C / 134217728 / tol) < 67108864))
  --> k : ¬dr = 0;  x✝ : r = 0
  --> ⊢ bd D ≤ k_test f tol C a0 a1 b0 b1 p0 p1 q0 q1 (H / 72057594037927936 + 5) (K / 72057594037927936 + 5) (F / 72057594037927936 + 2) (G / 72057594037927936 + 2)
  · obtain rfl : dr = 1 := by omega
    exact test_spec { R with s := R.s.drop R.hτ, t := R.t.drop R.hτ } hj.1
  --> x✝ : ¬(d < 536870912 ∧ K + G < 576460752303423488 ∧ (dr ≠ 0 ∨ 34 < f ∨ k_abs q0 q1 < 68719476736) ∧ (r = 0 ∨ 5 < r ∧ d * (C / 134217728 / tol) < 67108864))
  --> k✝ : ¬dr = 0;  k : ¬r = 0  ⊢ bd D ≤ split (if C < T ∧ C / 5242880 < tol then C else T)
  generalize @ite _ _ (_) C T = S
  --> S : ℕ  ⊢ bd D ≤ split S
  refine cs (P := (_ ≤ ·)) (fun _ => le_add_right (or_fail fun _ => h1 _ _ _ _ (absurd rfl))) fun i => ?_
  --> i : ¬((if S = T then 1099511627777 else same tol 0 0 0) % 2 = 0 ∨ C / 16384 < tol ∨ min 60 (f + 24) < r ∨ d + k_gap 1 a0 a1 < K / 72057594037927936)
  --> ⊢ bd D ≤ best (side (side tol S w) S (w + k_pow r))
  replace i : r ≤ f + 24 := not_lt.1 fun h => i (.inr (.inr (.inl (min_lt_of_right_lt h))))
  obtain ⟨y, σ, a, b, c⟩ := hl k
  --> y : ℤ → ℝ;  σ : ℤ → Bool;  a : Back y σ;  b : ∀ (i : ℕ), y (0 - ↑i) = Y i;  c : code σ (0 - ↑j) r = w
  have e : bd D ≤ side (side tol S w) S (w + k_pow r) :=
    (more c).elim (fun c => ((h4 ..).2 ⟨⟨y, σ, a, b, c⟩, i⟩).trans (h4 ..).1) fun c => (h4 ..).2 ⟨⟨y, σ, a, b, c⟩, i⟩
  exact cs (P := (_ ≤ ·)) (fun _ => le_least e (h1 _ _ _ _ (absurd rfl))) fun _ => e

end

def Part (θ : ℝ) (t0 t1 : ℕ) : Prop := t0 ≤ θ * 2 ^ 60 ∧ θ * 2 ^ 60 ≤ t1 ∧ t1 ≤ 1152921504606846976

theorem in_part (u : U θ) : Part θ 0 1152921504606846976 := by norm_num [Part]; exact u

theorem unit_eq (θ : ℝ) : 1 / 16 = pt 2377900603251621888 (mix θ (0 : ℕ) (0 : ℕ)) := by norm_num [pt, mix]

variable [OK] {tol r z : ℕ}

theorem aim_spec (c : ℝ) (hc : 0 < c) (hY : Tan dr 6 Y Y) (hx : Tan dr 12 Y x) (he : ∀ j ≤ 69, |Y (j + 1)| ≤ 141 / 100 ∧ Env dr j (x (j + 1)))
    (o : On (Y 0) (Y 1) θ A a0 a1 B b0 b1) (o' : On α β θ P p0 p1 Q q0 q1) (ht : Part θ t0 t1) (hb : |x 0| ≤ c ∧ |x 1| ≤ c ∧ |α| ≤ c ∧ |β| ≤ c)
    (hl : r ≠ 0 → Lab Y 0 r z) (hd : dr < 2 := by decide) :
    bd (|(x 0 * β - x 1 * α) * 2 ^ 90| / c) ≤ k_aim dr tol r z t0 t1 A a0 a1 B b0 b1 P p0 p1 Q q0 q1 := by
  obtain ⟨τ, hτ, l, -, z⟩ := zoom ht.1 ht.2.1 ht.2.2
  --> hl : r ≠ 0 → Lab Y 0 r z✝;  τ : ℝ;  hτ : U τ;  l : t0 ≤ t1
  --> z : ∀ (H a b : ℕ), |pt H (mix θ ↑a ↑b) - mix τ (wd (k_ah H a b t0) (k_al H a b t0)) (wd (k_ah H a b t1) (k_al H a b t1))| ≤ 2 / 2 ^ 112
  --> ⊢ bd (|(x 0 * β - x 1 * α) * 2 ^ 90| / c) ≤ k_aim dr tol r z✝ t0 t1 A a0 a1 B b0 b1 P p0 p1 Q q0 q1
  let W (A a b t : ℕ) := wd (k_ah A a b t) (k_al A a b t)
  obtain ⟨u, hu, u0, u1⟩ := exists_tan dr Y (W A a0 a1 t1 - W A a0 a1 t0) (W B b0 b1 t1 - W B b0 b1 t0)
  --> u : ℕ → ℝ;  hu : Tan dr 12 Y u;  u0 : u 0 = W A a0 a1 t1 - W A a0 a1 t0
  --> u1 : u 1 = W B b0 b1 t1 - W B b0 b1 t0
  obtain ⟨v, hv, rfl, rfl⟩ := exists_tan dr Y α β
  --> v : ℕ → ℝ;  hv : Tan dr 12 Y v;  o' : On (v 0) (v 1) θ P p0 p1 Q q0 q1
  --> hb : |x 0| ≤ c ∧ |x 1| ≤ c ∧ |v 0| ≤ c ∧ |v 1| ≤ c
  --> ⊢ bd (|(x 0 * v 1 - x 1 * v 0) * 2 ^ 90| / c) ≤ k_aim dr tol r z✝ t0 t1 A a0 a1 B b0 b1 P p0 p1 Q q0 q1
  unfold k_aim
  extract_lets s
  --> s : ℕ
  --> ⊢ … ≤ if 8796093022208 < s then 1099511627777 else k_shoot 130 69 dr tol (s * 524288) 9223372036854775808 r z✝ (k_ah A a0 a1 t0) (k_al A a0 a1 t0) (k_ah A a0 a1 t1) (k_al A a0 a1 t1) (k_ah B b0 b1 t0) (k_al B b0 b1 t0) (k_ah B b0 b1 t1) (k_al B b0 b1 t1) (k_ah P p0 p1 t0) (k_al P p0 p1 t0) (k_ah P p0 p1 t1) (k_al P p0 p1 t1) (k_ah Q q0 q1 t0) (k_al Q q0 q1 t0) (k_ah Q q0 q1 t1) (k_al Q q0 q1 t1) 8 8 8 8
  refine or_fail fun _ => ?_
  --> x✝ : ¬8796093022208 < s
  --> ⊢ bd (|(x 0 * v 1 - x 1 * v 0) * 2 ^ 90| / c) ≤ k_shoot 130 69 dr tol (s * 524288) 9223372036854775808 r z✝ (k_ah A a0 a1 t0) (k_al A a0 a1 t0) (k_ah A a0 a1 t1) (k_al A a0 a1 t1) (k_ah B b0 b1 t0) (k_al B b0 b1 t0) (k_ah B b0 b1 t1) (k_al B b0 b1 t1) (k_ah P p0 p1 t0) (k_al P p0 p1 t0) (k_ah P p0 p1 t1) (k_al P p0 p1 t1) (k_ah Q q0 q1 t0) (k_al Q q0 q1 t0) (k_ah Q q0 q1 t1) (k_al Q q0 q1 t1) 8 8 8 8
  have hs : |u 0| + |u 1| ≤ s / 2 ^ 90 := by
    have f (A a b) : |W A a b t1 - W A a b t0| ≤ k_dist a b * (t1 - t0 : ℕ) / 2 ^ 150 + 4 / 2 ^ 112 := by
      have := And.intro (mul_le' (dist_le a b) (Nat.abs_cast (t1 - t0)).le) (And.intro (at_spec A a b ht.2.2) (at_spec A a b (l.trans ht.2.2)))
      --> this : |(↑a - ↑b) / 2 ^ 24 * ↑(t1 - t0)| ≤ ↑(k_dist a b) / 2 ^ 24 * ↑(t1 - t0) ∧ |pt A (mix (↑t1 / 2 ^ 60) ↑a ↑b) - wd (k_ah A a b t1) (k_al A a b t1)| ≤ 2 / 2 ^ 112 ∧ |pt A (mix (↑t0 / 2 ^ 60) ↑a ↑b) - wd (k_ah A a b t0) (k_al A a b t0)| ≤ 2 / 2 ^ 112
      push_cast [l, W, pt, mix] at this ⊢
      --> this : |(↑a - ↑b) / 2 ^ 24 * (↑t1 - ↑t0)| ≤ ↑(k_dist a b) / 2 ^ 24 * (↑t1 - ↑t0) ∧ |↑A / 2 ^ 60 + ((1 - ↑t1 / 2 ^ 60) * ↑a + ↑t1 / 2 ^ 60 * ↑b) / 2 ^ 90 - 2 - wd (k_ah A a b t1) (k_al A a b t1)| ≤ 2 / 2 ^ 112 ∧ |↑A / 2 ^ 60 + ((1 - ↑t0 / 2 ^ 60) * ↑a + ↑t0 / 2 ^ 60 * ↑b) / 2 ^ 90 - 2 - wd (k_ah A a b t0) (k_al A a b t0)| ≤ 2 / 2 ^ 112
      --> ⊢ |wd (k_ah A a b t1) (k_al A a b t1) - wd (k_ah A a b t0) (k_al A a b t0)| ≤ ↑(k_dist a b) * (↑t1 - ↑t0) / 2 ^ 150 + 4 / 2 ^ 112
      flin [this]
    grw [u0, u1, f, f]
    --> ⊢ ↑(k_dist a0 a1) * ↑(t1 - t0) / 2 ^ 150 + 4 / 2 ^ 112 + (↑(k_dist b0 b1) * ↑(t1 - t0) / 2 ^ 150 + 4 / 2 ^ 112) ≤ ↑s / 2 ^ 90
    simp only [s]
    --> ⊢ … ≤ ↑(v_mul (k_dist a0 a1 + k_dist b0 b1) (t1 - t0) + 2) / 2 ^ 90
    flin [v_mul_real (k_dist a0 a1 + k_dist b0 b1) (t1 - t0)]
  have w (j) (h : j ≤ 70) : (x 0 * v 1 - x 1 * v 0) * u j = (u 0 * v 1 - u 1 * v 0) * x j - (u 0 * x 1 - u 1 * x 0) * v j := by
    induction j using Nat.twoStepInduction with
    | zero | one => ring
    | more j a b =>
      --> a : j ≤ 70 → (x 0 * v 1 - x 1 * v 0) * u j = (u 0 * v 1 - u 1 * v 0) * x j - (u 0 * x 1 - u 1 * x 0) * v j
      --> b : j + 1 ≤ 70 → (x 0 * v 1 - x 1 * v 0) * u (j + 1) = (u 0 * v 1 - u 1 * v 0) * x (j + 1) - (u 0 * x 1 - u 1 * x 0) * v (j + 1)
      --> h : j + 2 ≤ 70
      --> ⊢ (x 0 * v 1 - x 1 * v 0) * u (j + 2) = (u 0 * v 1 - u 1 * v 0) * x (j + 2) - (u 0 * x 1 - u 1 * x 0) * v (j + 2)
      rw [hx j (by omega), hu j (by omega), hv j (by omega)]
      --> ⊢ (x 0 * v 1 - x 1 * v 0) * op dr 12 (Y (j + 1)) (u (j + 1)) (u j) = (u 0 * v 1 - u 1 * v 0) * op dr 12 (Y (j + 1)) (x (j + 1)) (x j) - (u 0 * x 1 - u 1 * x 0) * op dr 12 (Y (j + 1)) (v (j + 1)) (v j)
      unfold op lp
      linear_combination (if dr = 0 then 2 / 5 else 5 / 2) * a (by omega) + (if dr = 0 then -(2 / 5) else 1) * 6 * Y (j + 1) * b (by omega)
  have st (A a b P p q : ℕ) : St 1 τ (pt A (mix θ a b)) (W A a b t1 - W A a b t0) (pt P (mix θ p q)) (W A a b t0) (W A a b t1) (W P p q t0) (W P p q t1) 8 8 :=
    ⟨(z ..).trans (by norm_num [un]), by norm_num [un], (z ..).trans (by norm_num [un])⟩
  refine shoot_spec (j := 0) ⟨by positivity, hτ, hY, hu, hv, fun j h => ⟨?_, he j h⟩, by rw [o.1, o'.1, u0]; apply st, by rw [o.2, o'.2, u1]; apply st⟩ ⟨rfl, hd⟩ hl
  --> j : ℕ;  h : j ≤ 69
  --> ⊢ |(x 0 * v 1 - x 1 * v 0) * 2 ^ 90| / c * |u (j + 1)| ≤ ↑(s * 524288) / 2 ^ 19 * (|x (j + 1)| + |v (j + 1)|)
  have f {a b} (ha : |a| ≤ c) (hb : |b| ≤ c) : |u 0 * b - u 1 * a| ≤ s / 2 ^ 90 * c := by grw [abs_sub, abs_mul, abs_mul, ha, hb, ← add_mul, hs]
  grw [div_mul_eq_mul_div, div_le_iff₀ hc, ← abs_mul, mul_right_comm, w _ (by omega), abs_mul, abs_sub, abs_mul, abs_mul, f hb.1 hb.2.1, f hb.2.2.1 hb.2.2.2]
  --> ⊢ (↑s / 2 ^ 90 * c * |x (j + 1)| + ↑s / 2 ^ 90 * c * |v (j + 1)|) * |2 ^ 90| ≤ … * c
  push_cast [abs_pow, abs_two]; /-> ⊢ … * 2 ^ 90 ≤ ↑s * 524288 / 2 ^ 19 * (|x (j + 1)| + |v (j + 1)|) * c -/ linarith only

variable {y w : ℤ → ℝ} {σ : ℤ → Bool}

theorem Seg.aim (S : Seg y σ θ A a0 a1 B b0 b1) (hw : Past y 0 w) (hp : |pt P (mix θ p0 p1)| ≤ 1 / 16) (ht : Part θ t0 t1) (hz : code σ 0 r = z) :
    bd (|(16 * pt P (mix θ p0 p1) - w (-1)) * 2 ^ 82| / (101 / 1600)) ≤ k_aim 1 tol r z t0 t1 A a0 a1 B b0 b1 2377900603251621888 0 0 P p0 p1 := by
  have e (j : ℕ) (h : j ≤ 70) : |w (0 - j) / 16| ≤ 101 / 1600 := by flin [hw.1.2 j h]
  have t (j : ℕ) : 0 - (j : ℤ) = 0 - (j + 1 : ℕ) + 1 ∧ 0 - ((j + 1 + 1 : ℕ) : ℤ) = 0 - (j + 1 : ℕ) - 1 := by omega
  convert aim_spec (dr := 1) (Y := fun j => y (0 - j)) (x := fun j => w (0 - j) / 16) (101 / 1600) (by norm_num) (fun j h => ?_) (fun j h => ?_)
    (fun j h => ⟨(S.orb _).1.1, e _ (by omega), by simp⟩) S.on ⟨unit_eq θ, rfl⟩ ht ⟨e _ (by omega), e _ (by omega), by flin [], hp.trans (by norm_num)⟩
    (fun _ => ⟨y, σ, S.1, fun _ => rfl, hz⟩) using 4
  --> ⊢ … = (w (0 - ↑0) / 16 * pt P (mix θ ↑p0 ↑p1) - w (0 - ↑1) / 16 * (1 / 16)) * 2 ^ 90
  · simp [hw.1.1]; /-> ⊢ (16 * pt P (mix θ ↑p0 ↑p1) - w (-1)) * 2 ^ 82 = (16⁻¹ * pt P (mix θ ↑p0 ↑p1) - w (-1) / 16 * 16⁻¹) * 2 ^ 90 -/ ring
  --> j : ℕ;  h : j < 69
  --> ⊢ (fun j => y (0 - ↑j)) (j + 1 + 1) = op 1 6 ((fun j => y (0 - ↑j)) (j + 1)) ((fun j => y (0 - ↑j)) (j + 1)) ((fun j => y (0 - ↑j)) j)
  all_goals
    have a := S.exact (0 - (j + 1 : ℕ)) (by omega) (by omega)
    have b := hw.2 (0 - (j + 1 : ℕ)) (by omega) (by omega)
    simp only [op, lp, res, lin, one_ne_zero, if_false] at a b ⊢
    rw [(t j).1, (t j).2]
    flin [a, b]

theorem Seg.fut (S : Seg y σ θ A a0 a1 B b0 b1) (hr : ∀ i, -96 < i → res y i = 0) (hy : |y 0| ≤ 21 / 100) (hw : Fut y 0 w)
    (hp : |pt P (mix θ p0 p1)| ≤ 1 / 16) (ht : Part θ t0 t1) :
    bd (|(5 / 2 * w 1 + 6 * y 0 - 16 * pt P (mix θ p0 p1)) * 2 ^ 82| / (1 / 8)) ≤ k_aim 0 0 0 0 t0 t1 B b0 b1 A a0 a1 P p0 p1 2377900603251621888 0 0 := by
  simp only [Fut, zero_add] at hw
  --> hw : w 0 = 1 ∧ (∀ j ≤ 70, |w ↑j| ≤ futEnv j) ∧ ∀ (i : ℤ), 0 < i → i < 70 → lin y w i = 0
  have w1 : |w 1| ≤ 7 / 25 := hw.2.1 1 (by omega)
  convert aim_spec (dr := 0) (Y := (Nat.casesOn · (y (-1)) (y ·))) (x := (Nat.casesOn · (5 / 2 * w 1 + 6 * y 0) (w ·) / 16)) (1 / 8) (by norm_num)
    (fun j h => ?_) (fun j h => ?_) (fun j h => ⟨(S.orb _).1.1, ?_⟩) S.on.symm ⟨rfl, unit_eq θ⟩ ht
    ⟨by dsimp; flin [w1, hy], by norm_num [hw.1], hp.trans (by norm_num), by flin []⟩ (absurd rfl) using 4
  --> ⊢ … = ((Nat.casesOn 0 (5 / 2 * w 1 + 6 * y 0) fun x => w ↑x) / 16 * (1 / 16) - (Nat.casesOn 1 (5 / 2 * w 1 + 6 * y 0) fun x => w ↑x) / 16 * pt P (mix θ ↑p0 ↑p1)) * 2 ^ 90
  · simp [hw.1]; /-> ⊢ … = ((5 / 2 * w 1 + 6 * y 0) / 16 * 16⁻¹ - 16⁻¹ * pt P (mix θ ↑p0 ↑p1)) * 2 ^ 90 -/ ring
  --> j : ℕ;  h : j < 69
  --> ⊢ (fun x => Nat.casesOn x (y (-1)) fun x => y ↑x) (j + 1 + 1) = op 0 6 ((fun x => Nat.casesOn x (y (-1)) fun x => y ↑x) (j + 1)) ((fun x => Nat.casesOn x (y (-1)) fun x => y ↑x) (j + 1)) ((fun x => Nat.casesOn x (y (-1)) fun x => y ↑x) j)
  · have a := hr j (by omega)
    --> a : res y ↑j = 0
    cases j <;> simp [op, lp, res, add_assoc] at a ⊢ <;> linarith only [a]
  --> j : ℕ;  h : j < 69
  --> ⊢ (fun x => (Nat.casesOn x (5 / 2 * w 1 + 6 * y 0) fun x => w ↑x) / 16) (j + 1 + 1) = op 0 12 ((fun x => Nat.casesOn x (y (-1)) fun x => y ↑x) (j + 1)) ((fun x => (Nat.casesOn x (5 / 2 * w 1 + 6 * y 0) fun x => w ↑x) / 16) (j + 1)) ((fun x => (Nat.casesOn x (5 / 2 * w 1 + 6 * y 0) fun x => w ↑x) / 16) j)
  · obtain _ | j := j
    --> h : 0 < 69  ⊢ … (0 + 1 + 1) = op 0 12 (… (0 + 1)) (… (0 + 1)) (… 0)
    · simp [op, lp, hw.1]; /-> ⊢ w 1 / 16 = -(2 / 5 * (12 / 2 * (y 0 * 16⁻¹))) + 2 / 5 * ((5 / 2 * w 1 + 6 * y 0) / 16) -/ ring
    --> h : j + 1 < 69  ⊢ … (j + 1 + 1 + 1) = op 0 12 (… (j + 1 + 1)) (… (j + 1 + 1)) (… (j + 1))
    have a := hw.2.2 (j + 1) (by omega) (by omega)
    --> a : lin y w (↑j + 1) = 0
    simp [op, lp, lin, add_assoc] at a ⊢; /-> a : w (↑j + 2) + 12 / 5 * y (↑j + 1) * w (↑j + 1) - 2 / 5 * w ↑j = 0  ⊢ w (↑j + 2) / 16 = -(2 / 5 * (12 / 2 * (y (↑j + 1) * (w (↑j + 1) / 16)))) + 2 / 5 * (w ↑j / 16) -/ linarith only [a]
  --> j : ℕ;  h : j ≤ 69  ⊢ Env 0 j ((Nat.casesOn (j + 1) (5 / 2 * w 1 + 6 * y 0) fun x => w ↑x) / 16)
  · have a := hw.2.1 j (by omega)
    --> a : |w ↑j| ≤ futEnv j
    show Env 0 j (w j / 16)
    unfold futEnv at a
    --> a : |w ↑j| ≤ if j = 0 then 1 else if j = 1 then 7 / 25 else if j = 2 then 1 / 10 else 2 * (37 / 100) ^ j
    split_ifs at a
    --> h✝ : j = 0;  a : |w ↑j| ≤ 1
    iterate 3 exact ⟨by flin [a], by omega⟩
    --> h✝² : ¬j = 0;  h✝¹ : ¬j = 1;  h✝ : ¬j = 2;  a : |w ↑j| ≤ 2 * (37 / 100) ^ j
    refine ⟨by flin [a, pow_le_pow_of_le_one (a := (37 / 100 : ℝ)) (by norm_num) (by norm_num) (by omega : 1 ≤ j)], fun _ _ => ?_⟩
    --> x✝¹ : 0 = 0;  x✝ : 33 ≤ j  ⊢ |w ↑j / 16| ≤ ↑(k_pow (77 - j * 10 / 7)) / 2 ^ 80
    have := (by decide +kernel : ∀ j ≤ 69, (37 / 100 : ℚ) ^ j * 2 ^ 77 ≤ 2 ^ (77 - j * 10 / 7)) j h
    --> this : (37 / 100) ^ j * 2 ^ 77 ≤ 2 ^ (77 - j * 10 / 7)
    rify at this
    unfold k_pow; /-> ⊢ |w ↑j / 16| ≤ ↑(2 ^ (77 - j * 10 / 7)) / 2 ^ 80 -/ flin [a, this]

end Hen.K
end

section -- K.Cross
/-! The leaf of a tip crosses the segment of its start, and the defect is small there.  Owner: helper1. -/

namespace Hen.K
open Numerics
open B (U mix mix_self)

variable {σ : ℤ → Bool} {x : ℤ → ℝ} {leaf : ℝ → ℤ → ℝ} {t θ : ℝ} {tol r w h0 h1 X x0 x1 Y y0 y1 P p0 p1 : ℕ}

theorem zero_mem : |0| ≤ r0 := by norm_num [r0]

theorem back (T : Tip σ x leaf) (h : |t| ≤ r0) : Back (leaf t) σ := ⟨T.leaf_orb t h, T.leaf_labelled t h, fun i a _ => T.leaf_exact t h i a⟩

theorem secant_slope (H : Hyp) (T : Tip σ x leaf) : ∃ v, Past (leaf 0) 0 v ∧ ∀ t, |t| ≤ rho → |leaf t (-1) - leaf 0 (-1) - v (-1) * t| ≤ 8 / 2 ^ 90 := by
  have f {t} (h : |t| ≤ r0) : AtFold (leaf t) 0 := ⟨T.leaf_orb t h, by rw [Crit, T.leaf_tau t h]; /-> t : ℝ;  h : |t| ≤ r0  ⊢ |t| ≤ 2 * r0 -/ flin [h],
    (T.slide t h).elim fun _ k => k.1.hasT, fun i a _ _ => T.leaf_exact t h i a⟩
  obtain ⟨v, p, -⟩ := (f zero_mem).hasT
  --> v : ℤ → ℝ;  p : Past (leaf 0) 0 v
  refine ⟨v, p, fun t h => ?_⟩
  --> t : ℝ;  h : |t| ≤ rho
  have k : |t| ≤ r0 := h.trans (by norm_num [rho, r0])
  have e := sub_eq_of_eq_add' (T.leaf_zero t k)
  --> e : leaf t 0 - leaf 0 0 = t
  obtain ⟨q, Q, a⟩ := Lin.pair_of_thin H (f zero_mem) (f k) (fun j l => by simpa [e] using T.leaf_lip t 0 k zero_mem j l) (by flin [e, k])
  --> q : ℤ → ℝ;  Q : Lin.Pair (leaf 0) (leaf t) 0 q
  --> a : leaf t (0 - 1) - leaf 0 (0 - 1) - q (0 - 1) * (leaf t 0 - leaf 0 0) = 0
  have b := Q.left (Lin.pastP_of H (f zero_mem) p fun _ _ _ => Lin.close_self _)
  --> b : |q (0 - 1) - v (0 - 1)| ≤ 9 / 10 * (|leaf t 0 - leaf 0 0| / 2) + eta / 4
  grw [e, h] at b
  --> b : |q (0 - 1) - v (0 - 1)| ≤ 9 / 10 * (rho / 2) + eta / 4
  simp only [e, zero_sub, rho, eta] at a b h
  --> h : |t| ≤ 1 / 2 ^ 43;  a : leaf t (-1) - leaf 0 (-1) - q (-1) * t = 0
  --> b : |q (-1) - v (-1)| ≤ 9 / 10 * (1 / 2 ^ 43 / 2) + 1 / 2 ^ 86 / 4
  flin [a, mul_le' b h]

/-- In the coordinate `y - p t`, the leaf stays between the ends of the segment. -/
theorem cross (T : Tip σ x leaf) {p a0 a1 g0 g1 : ℝ} (h0 : |a0| ≤ rho) (h1 : |a1| ≤ rho) (h : ∀ t, |t| ≤ rho → g0 < leaf t (-1) - p * t ∧ leaf t (-1) - p * t < g1) :
    ∃ θ, U θ ∧ |mix θ a0 a1| ≤ r0 ∧ leaf (mix θ a0 a1) (-1) = mix θ g0 g1 + p * mix θ a0 a1 := by
  have k {t} (h : t ∈ Set.Icc (-rho) rho) : |t| ≤ r0 := (abs_le.2 h).trans (by norm_num [rho, r0])
  have c : ContinuousOn (leaf · (-1)) (.Icc (-rho) rho) :=
    (LipschitzOnWith.of_dist_le' fun a i b j => T.leaf_lip a b (k i) (k j) 1 (by omega)).continuousOn
  have g : 0 < g1 - g0 := by flin [h _ h0]
  simp only [abs_le] at h h0 h1
  --> h : ∀ (t : ℝ), -rho ≤ t ∧ t ≤ rho → g0 < leaf t (-1) - p * t ∧ leaf t (-1) - p * t < g1
  --> h0 : -rho ≤ a0 ∧ a0 ≤ rho;  h1 : -rho ≤ a1 ∧ a1 ≤ rho
  have u (t) (i : t ∈ Set.Icc (-rho) rho) : U ((leaf t (-1) - p * t - g0) / (g1 - g0)) := by rw [U, le_div_iff₀ g, div_le_one g]; /-> ⊢ 0 * (g1 - g0) ≤ leaf t (-1) - p * t - g0 ∧ leaf t (-1) - p * t - g0 ≤ g1 - g0 -/ flin [h t i]
  obtain ⟨t, i, e⟩ := exists_mem_Icc_isFixedPt_of_mapsTo (f := fun t => mix ((leaf t (-1) - p * t - g0) / (g1 - g0)) a0 a1)
    (by unfold mix; fun_prop) (h0.1.trans h0.2) fun t i => ⟨(u t i).ge h0.1 h1.1, (u t i).le h0.2 h1.2⟩
  --> t : ℝ;  i : t ∈ Set.Icc (-rho) rho
  --> e : Function.IsFixedPt (fun t => mix ((leaf t (-1) - p * t - g0) / (g1 - g0)) a0 a1) t
  refine ⟨_, u t i, ?_⟩
  --> ⊢ |mix ((leaf t (-1) - p * t - g0) / (g1 - g0)) a0 a1| ≤ r0 ∧ leaf (mix ((leaf t (-1) - p * t - g0) / (g1 - g0)) a0 a1) (-1) = mix ((leaf t (-1) - p * t - g0) / (g1 - g0)) g0 g1 + p * mix ((leaf t (-1) - p * t - g0) / (g1 - g0)) a0 a1
  rw [e.eq, mix]
  --> ⊢ |t| ≤ r0 ∧ leaf t (-1) = (1 - (leaf t (-1) - p * t - g0) / (g1 - g0)) * g0 + (leaf t (-1) - p * t - g0) / (g1 - g0) * g1 + p * t
  exact ⟨k i, by field_simp; /-> ⊢ leaf t (-1) * (g1 - g0) = g0 * (g1 - g0 - (leaf t (-1) - p * t - g0)) + (leaf t (-1) - p * t - g0) * g1 + p * t * (g1 - g0) -/ ring⟩

theorem noise_lt : k_noise tol r w h0 h1 X x0 x1 Y y0 y1 P p0 p1 < 2 ^ 60 := by
  unfold k_noise
  extract_lets t
  --> t : ℕ  ⊢ (long)
  exact cs (fun h => by grw [Nat.le_of_lt_succ h.1]; norm_num) fun _ => by norm_num

theorem noise_spec [OK] (H : Hyp) (T : Tip σ x leaf) (hw : code σ 0 r = w) (hr : r < 96) (hX : leaf 0 0 = pt X (2 ^ 59))
    (hY : pt Y h0 ≤ leaf 0 (-1) ∧ leaf 0 (-1) ≤ pt Y h1) : k_noise tol r w h0 h1 X x0 x1 Y y0 y1 P p0 p1 ≠ 0 →
    ∃ y θ, Track (k_noise tol r w h0 h1 X x0 x1 Y y0 y1 P p0 p1 / 2 ^ 180) σ y 1 ∧ Seg y σ θ X x0 x1 Y y0 y1 := by
  unfold k_noise
  extract_lets n
  --> n : ℕ  ⊢ (long)
  refine cs (fun ⟨hn, hP, hp, hx, he, hs⟩ _ => ?_) (by simp)
  --> x✝ : n * n / 2 + 196609 ≠ 0;  hn : n < 1073741824
  --> hP : k_dist P 2305843009213693952 < 57646075230342348;  hp : max p0 p1 < 4611686018427387904
  --> hx : max (k_dist x0 576460752303423488) (k_dist x1 576460752303423488) ≤ 140737488355328
  --> he : k_aim 1 549755813888 0 0 0 1152921504606846976 X 576460752303423488 576460752303423488 Y (h0 - 1048576) (h1 + 1048576) 2377900603251621888 0 0 P 576460752303423488 576460752303423488 < 1099511627776
  --> hs : k_shear P x0 (y0 + 16) < ↑h0 * 72057594037927936 ∧ ↑(h1 + 16) * 72057594037927936 < k_shear P x1 y1
  --> ⊢ ∃ y θ, Track (↑(n * n / 2 + 196609) / 2 ^ 180) σ y 1 ∧ Seg y σ θ X x0 x1 Y y0 y1
  simp only [max_lt_iff, max_le_iff] at hp hx
  --> hp : p0 < 4611686018427387904 ∧ p1 < 4611686018427387904
  --> hx : k_dist x0 576460752303423488 ≤ 140737488355328 ∧ k_dist x1 576460752303423488 ≤ 140737488355328
  simp only [← Nat.cast_le (α := ℝ), ← Nat.cast_lt (α := ℝ), cast_dist] at hP hx
  --> hP : |↑P - ↑2305843009213693952| < ↑57646075230342348
  --> hx : |↑x0 - ↑576460752303423488| ≤ ↑140737488355328 ∧ |↑x1 - ↑576460752303423488| ≤ ↑140737488355328
  have sl {θ} {a b : ℕ} (u : U θ) (h : a ≤ 2 ^ 62 ∧ b ≤ 2 ^ 62) : |pt P (mix θ a b)| ≤ 1 / 16 := by
    rw [pt]; /-> ⊢ |↑P / 2 ^ 60 + mix θ ↑a ↑b / 2 ^ 90 - 2| ≤ 1 / 16 -/ flin [hP.le, u.ge (nn a) (nn b), u.le (Nat.cast_le.2 h.1) (Nat.cast_le.2 h.2)]
  obtain ⟨v, hv, sec⟩ := secant_slope H T
  --> v : ℤ → ℝ;  hv : Past (leaf 0) 0 v
  --> sec : ∀ (t : ℝ), |t| ≤ rho → |leaf t (-1) - leaf 0 (-1) - v (-1) * t| ≤ 8 / 2 ^ 90
  unfold pt at hY hX
  --> hX : leaf 0 0 = ↑X / 2 ^ 60 + 2 ^ 59 / 2 ^ 90 - 2
  --> hY : ↑Y / 2 ^ 60 + ↑h0 / 2 ^ 90 - 2 ≤ leaf 0 (-1) ∧ leaf 0 (-1) ≤ ↑Y / 2 ^ 60 + ↑h1 / 2 ^ 90 - 2
  obtain ⟨τ, u, e⟩ := B.exists_mix (a := (h0 - 1048576 : ℕ)) (b := (h1 + 1048576 : ℕ)) (c := (leaf 0 (-1) + 2 - Y / 2 ^ 60) * 2 ^ 90)
    (by flin [hY, h0.sub_le 1048576]) (by flin [hY])
  --> τ : ℝ;  u : U τ;  e : (leaf 0 (-1) + 2 - ↑Y / 2 ^ 60) * 2 ^ 90 = mix τ ↑(h0 - 1048576) ↑(h1 + 1048576)
  have S : Seg (leaf 0) σ τ X 576460752303423488 576460752303423488 Y (h0 - 1048576) (h1 + 1048576) :=
    ⟨back T zero_mem, u, by rw [mix_self, hX, pt]; norm_num, by rw [← e, pt]; /-> ⊢ leaf 0 (-1) = ↑Y / 2 ^ 60 + (leaf 0 (-1) + 2 - ↑Y / 2 ^ 60) * 2 ^ 90 / 2 ^ 90 - 2 -/ ring⟩
  have e0 := le_of_bd ((S.aim hv (sl u (by omega)) (in_part u) (code_zero ..)).trans (Nat.le_of_lt_succ he)) (by omega)
  --> e0 : |(16 * pt P (mix τ ↑576460752303423488 ↑576460752303423488) - v (-1)) * 2 ^ 82| / (101 / 1600) ≤ ↑1099511627775
  rw [div_le_iff₀ (by norm_num), mix_self, pt] at e0
  --> e0 : |(16 * (↑P / 2 ^ 60 + ↑576460752303423488 / 2 ^ 90 - 2) - v (-1)) * 2 ^ 82| ≤ ↑1099511627775 * (101 / 1600)
  clear S e he u hv
  obtain ⟨θ, u, ht, e⟩ := cross T (p := 16 * pt P (2 ^ 59)) (a0 := (x0 - 2 ^ 59) / 2 ^ 90) (a1 := (x1 - 2 ^ 59) / 2 ^ 90)
    (g0 := pt Y (k_shear P x0 y0 / 2 ^ 56)) (g1 := pt Y (k_shear P x1 y1 / 2 ^ 56)) (by rw [rho]; flin [hx]) (by rw [rho]; /-> ⊢ |(↑x1 - 2 ^ 59) / 2 ^ 90| ≤ 1 / 2 ^ 43 -/ flin [hx])
    fun t h => by unfold pt k_shear rho at *; flin [hs, hY, sec t h, mul_le' e0 h]
  --> θ : ℝ;  u : U θ;  ht : |mix θ ((↑x0 - 2 ^ 59) / 2 ^ 90) ((↑x1 - 2 ^ 59) / 2 ^ 90)| ≤ r0
  --> e : leaf (mix θ ((↑x0 - 2 ^ 59) / 2 ^ 90) ((↑x1 - 2 ^ 59) / 2 ^ 90)) (-1) = mix θ (pt Y (k_shear P x0 y0 / 2 ^ 56)) (pt Y (k_shear P x1 y1 / 2 ^ 56)) + 16 * pt P (2 ^ 59) * mix θ ((↑x0 - 2 ^ 59) / 2 ^ 90) ((↑x1 - 2 ^ 59) / 2 ^ 90)
  generalize et : mix θ (_ / _) _ = t at ht e
  --> t : ℝ;  et : mix θ ((↑x0 - 2 ^ 59) / 2 ^ 90) ((↑x1 - 2 ^ 59) / 2 ^ 90) = t;  ht : |t| ≤ r0
  --> e : leaf t (-1) = … + 16 * pt P (2 ^ 59) * t
  have S : Seg (leaf t) σ θ X x0 x1 Y y0 y1 := by
    refine ⟨back T ht, u, ?_⟩
    --> ⊢ On (leaf t 0) (leaf t (-1)) θ X x0 x1 Y y0 y1
    rw [e, T.leaf_zero t ht, hX, ← et]
    --> ⊢ On (↑X / 2 ^ 60 + 2 ^ 59 / 2 ^ 90 - 2 + mix θ ((↑x0 - 2 ^ 59) / 2 ^ 90) ((↑x1 - 2 ^ 59) / 2 ^ 90)) (mix θ (pt Y (k_shear P x0 y0 / 2 ^ 56)) (pt Y (k_shear P x1 y1 / 2 ^ 56)) + 16 * pt P (2 ^ 59) * mix θ ((↑x0 - 2 ^ 59) / 2 ^ 90) ((↑x1 - 2 ^ 59) / 2 ^ 90)) θ X x0 x1 Y y0 y1
    constructor <;> simp only [pt, mix, k_shear] <;> ring
  obtain ⟨D, ⟨v, p, f, hD⟩, y, a, b, c⟩ := T.slide t ht
  --> sec : ∀ (t : ℝ), |t| ≤ rho → |leaf t (-1) - leaf 0 (-1) - v✝ (-1) * t| ≤ 8 / 2 ^ 90
  --> e0 : |(16 * (↑P / 2 ^ 60 + ↑576460752303423488 / 2 ^ 90 - 2) - v✝ (-1)) * 2 ^ 82| ≤ ↑1099511627775 * (101 / 1600)
  --> D : ℝ;  p : Past (leaf t) 0 v;  f : Fut (leaf t) 0 v;  hD : lin (leaf t) v 0 = D;  y : ℤ → ℝ
  --> a : ∀ i ≤ 0, y i = leaf t i;  b : ∀ (j : ℕ), |res y ↑j| ≤ 3 / 2 ^ 164 + D ^ 2 / (2 * 4 ^ j)
  --> c : ∀ (k : ℤ), 0 ≤ k → (∀ (i : ℤ), 0 < i → i < k → ¬Crit x i) → |y k - x k| ≤ 3 * r0
  replace sl := sl (a := p0) (b := p1) u (by omega)
  --> sl : |pt P (mix θ ↑p0 ↑p1)| ≤ 1 / 16
  have e1 := le_of_bd (S.aim (tol := tol) p sl (in_part u) hw) (by omega)
  --> e1 : |(16 * pt P (mix θ ↑p0 ↑p1) - v (-1)) * 2 ^ 82| / (101 / 1600) ≤ ↑(k_aim 1 tol r w 0 1152921504606846976 X x0 x1 Y y0 y1 2377900603251621888 0 0 P p0 p1)
  have e2 := le_of_bd (S.fut (T.leaf_exact t ht) (by have := T.leaf_tau t ht; unfold tau r0 at *; /-> ht : |t| ≤ 1 / 2 ^ 40;  c : ∀ (k : ℤ), 0 ≤ k → (∀ (i : ℤ), 0 < i → i < k → ¬Crit x i) → |y k - x k| ≤ 3 * (1 / 2 ^ 40);  this : leaf t 0 - Cut.cut (leaf t 0) (leaf t (0 - 1)) = t  ⊢ |leaf t 0| ≤ 21 / 100 -/ flin [this, ht, H.coarse (leaf t 0) (leaf t (0 - 1))])
    f sl (in_part u)) (by omega)
  --> e2 : |(5 / 2 * v 1 + 6 * leaf t 0 - 16 * pt P (mix θ ↑p0 ↑p1)) * 2 ^ 82| / (1 / 8) ≤ ↑(k_aim 0 0 0 0 0 1152921504606846976 Y y0 y1 X x0 x1 P p0 p1 2377900603251621888 0 0)
  rw [div_le_iff₀ (by norm_num)] at e1 e2
  --> e1 : … ≤ … * (101 / 1600)
  --> e2 : |(5 / 2 * v 1 + 6 * leaf t 0 - 16 * pt P (mix θ ↑p0 ↑p1)) * 2 ^ 82| ≤ ↑(k_aim 0 0 0 0 0 1152921504606846976 Y y0 y1 X x0 x1 P p0 p1 2377900603251621888 0 0) * (1 / 8)
  rw [lin, f.1, zero_add, zero_sub] at hD
  --> hD : v 1 + 12 / 5 * leaf t 0 * 1 - 2 / 5 * v (-1) = D
  replace hD : |D| ≤ n / 2 ^ 90 := by simp only [n]; /-> ⊢ |D| ≤ ↑(13 * (k_aim 1 tol r w 0 1152921504606846976 X x0 x1 Y y0 y1 2377900603251621888 0 0 P p0 p1 / 2 + k_aim 0 0 0 0 0 1152921504606846976 Y y0 y1 X x0 x1 P p0 p1 2377900603251621888 0 0 + 1)) / 2 ^ 90 -/ flin [e1, e2, hD]
  clear_value n
  clear * - H T S a b c hD hn
  have N (i) (h : 0 ≤ i) : |res y i| ≤ (n * n / 2 + 196609 : ℕ) / 2 ^ 180 := by
    lift i to ℕ using h
    --> i : ℕ  ⊢ |res y ↑i| ≤ ↑(n * n / 2 + 196609) / 2 ^ 180
    grw [b, ← one_le_pow₀ (a := (4 : ℝ)) (by norm_num)]
    --> ⊢ 3 / 2 ^ 164 + D ^ 2 / (2 * 1) ≤ ↑(n * n / 2 + 196609) / 2 ^ 180
    flin [mul_le' hD hD]
  have R (i) (h : i < 0) : res y i = res (leaf t) i := by simp (disch := omega) only [res, a]
  have B : Back y σ := by
    refine ⟨H.trap y 0 (fun i h => ?_) fun i => ?_, fun i h => ?_, fun i g h => (R i h).trans (S.exact i g h)⟩
    --> i : ℤ;  h : i ≤ 0  ⊢ InR y i
    · simpa (disch := omega) only [InR, a] using (S.orb i).1
    --> i : ℤ  ⊢ |res y i| ≤ eps
    · refine (lt_or_ge i 0).elim (fun h => R i h ▸ (S.orb i).2) fun h => (N i h).trans ?_
      --> h : 0 ≤ i  ⊢ ↑(n * n / 2 + 196609) / 2 ^ 180 ≤ eps
      rw [eps]; /-> ⊢ ↑(n * n / 2 + 196609) / 2 ^ 180 ≤ 1 / 2 ^ 86 -/ flin [Nat.mul_self_lt_mul_self hn]
    --> i : ℤ;  h : i < 0  ⊢ Labelled y σ i
    · simpa (disch := omega) only [Labelled, tau, a] using S.labelled i h
  exact ⟨y, θ, ⟨B.1, B.2, B.3, N, le_rfl, x, T.orb, T.labelled, by omega, c⟩, B, S.u, by simpa [a] using S.on⟩

end Hen.K
end

section -- K.Start
/-! K2: the start segments.  Use their tables only through `K2`, and never unfold them.  Owner: helper1. -/

namespace Hen
open Numerics

set_option allowUnsafeReducibility true in
attribute [irreducible] k_slen k_sword k_snoise k_shi k_slo k_sdir k_sa k_se k_sp k_shull k_bid k_sid k_bx k_by k_bl

/-- The coordinate at time `-j` of the point `s` of segment `i`. -/
noncomputable def kSeg (i j : ℕ) (s : ℝ) : ℝ := k_shi i j / 2 ^ 60 + k_slo i j / 2 ^ 90 - 2 + (k_sdir i j - 2 ^ 59) / 2 ^ 90 * s

structure K2 : Prop where
  range : ∀ i < k_starts, k_slen i ≤ 62 ∧ k_sword i < 2 ^ k_slen i ∧ k_snoise i < 2 ^ 60 ∧
    ∀ j < 2, k_shi i j < 2 ^ 62 ∧ k_slo i j < 2 ^ 30 ∧ 2 ^ 59 < k_sdir i j + 2 ^ 52 ∧ k_sdir i j < 2 ^ 59 + 2 ^ 52
  cover : ∀ σ, IsRef σ → ∃ i < k_starts, code σ 0 (k_slen i) = k_sword i ∧
    ∃ y s, Track (k_snoise i / 2 ^ 180) σ y 1 ∧ |s| ≤ 1 ∧ y 0 = kSeg i 0 s ∧ y (-1) = kSeg i 1 s

end Hen
end

section -- K.Main
/-! `k1` and `k2`: from V's cuts down the tree to the bases, the starts and the leaves.  Owner: helper1. -/

namespace Hen.K
open Numerics
open B (U mix mix_self)
open V (enc cutAt v_mul_real)

variable {σ : ℤ → Bool} {x y : ℤ → ℝ} {leaf : ℝ → ℤ → ℝ} {v f n X Y0 Y1 i a0 a1 a2 : ℕ}

theorem ite_ne {p : Prop} [Decidable p] (h : (if p then 1 else 0) ≠ 0) : p := by simpa using h

class All : Prop extends OK where
  H : Hyp
  hT : Facts_K_NumTrie
  hS : Facts_K_NumStart

noncomputable def sy (σ : ℤ → Bool) (v : ℕ) : ℕ := (past σ 0 (k_len v)).toNat

theorem sy_lt (σ : ℤ → Bool) (v : ℕ) : sy σ v < 2 := Bool.toNat_lt _

theorem code_next (h : KAt σ v) : code σ 0 (k_len v + 1) = k_word v + k_pow (k_len v) * sy σ v := by rw [code_succ, h]; /-> ⊢ k_word v + 2 ^ k_len v * (σ (0 - 1 - ↑(k_len v))).toNat = k_word v + k_pow (k_len v) * sy σ v -/ rfl

def Walk (y : ℤ → ℝ) (v : ℕ) : Prop := ∃ f X Y d, Vert y X Y d ∧ k_walk f v X Y d ≠ 0

def Base (y : ℤ → ℝ) (σ : ℤ → Bool) (b : ℕ) : Prop :=
  ∃ θ, Seg y σ θ (k_bx b) 576460752303423488 576460752303423488 (k_by b) 576460752303423488 (576460752303423488 + 1073741824 * k_bl b)

def Start (σ : ℤ → Bool) (i : ℕ) : Prop := i < k_starts ∧ code σ 0 (k_slen i) = k_sword i ∧
  ∃ y θ, Track (k_snoise i / 2 ^ 180) σ y 1 ∧ Seg y σ θ (k_sa i 0) (k_se i 0) (k_se i 1) (k_sa i 1) (k_se i 2) (k_se i 3)

theorem snoise_lt (i : ℕ) : k_snoise i < 2 ^ 60 := by unfold k_snoise; /-> ⊢ k_noise (k_pow (k_tol i)) (k_slen i) (k_sword i) (k_sa i 2) (k_sa i 3) (k_sa i 0) (k_se i 0) (k_se i 1) (k_sa i 1) (k_se i 2) (k_se i 3) (k_sp i + 1729382256373399552) (k_se i 4) (k_se i 5) < 2 ^ 60 -/ exact noise_lt

theorem upos_val (σ : ℤ → Bool) (n r : ℕ) : upos σ 1 (n + r) % 2 ^ 60 = (upos σ 1 n * 2 ^ min r 60 + val σ r (1 + n) (upos σ 1 n % 2)) % 2 ^ 60 := by
  induction r generalizing n with
  --> ⊢ upos σ 1 (n + 0) % 2 ^ 60 = (upos σ 1 n * 2 ^ min 0 60 + val σ 0 (1 + ↑n) (upos σ 1 n % 2)) % 2 ^ 60
  | zero => simp [val]
  | succ r ih =>
    --> ih : ∀ (n : ℕ), upos σ 1 (n + r) % 2 ^ 60 = (upos σ 1 n * 2 ^ min r 60 + val σ r (1 + ↑n) (upos σ 1 n % 2)) % 2 ^ 60
    --> ⊢ upos σ 1 (n + (r + 1)) % 2 ^ 60 = (upos σ 1 n * 2 ^ min (r + 1) 60 + val σ (r + 1) (1 + ↑n) (upos σ 1 n % 2)) % 2 ^ 60
    rw [← add_assoc, add_right_comm, ih, val, upos, Nat.mul_add_mod_self_left, Nat.mod_mod, Nat.mod_add_mod, Nat.cast_succ, ← add_assoc, ← add_assoc]
    --> ⊢ ((2 * upos σ 1 n + (upos σ 1 n + (σ (1 + ↑n)).toNat) % 2) * 2 ^ min r 60 + val σ r (1 + ↑n + 1) ((upos σ 1 n + (σ (1 + ↑n)).toNat) % 2)) % 2 ^ 60 = (upos σ 1 n * 2 ^ min (r + 1) 60 + (upos σ 1 n + (σ (1 + ↑n)).toNat) % 2 * (2 ^ min (r + 1) 60 - 2 ^ min r 60) + val σ r (1 + ↑n + 1) ((upos σ 1 n + (σ (1 + ↑n)).toNat) % 2)) % 2 ^ 60
    obtain ⟨h, e⟩ | ⟨-, e⟩ := pw r <;> rw [e]
    --> h : 60 ≤ r;  e : 2 ^ min (r + 1) 60 = 2 ^ min r 60
    --> ⊢ … = (upos σ 1 n * 2 ^ min r 60 + … * (2 ^ min r 60 - 2 ^ min r 60) + …) % 2 ^ 60
    · rw [min_eq_right h]; /-> ⊢ (… * 2 ^ 60 + …) % 2 ^ 60 = (upos σ 1 n * 2 ^ 60 + … * (2 ^ 60 - 2 ^ 60) + …) % 2 ^ 60 -/ omega
    --> e : 2 ^ min (r + 1) 60 = 2 * 2 ^ min r 60
    --> ⊢ … = (upos σ 1 n * (2 * 2 ^ min r 60) + … * (2 * 2 ^ min r 60 - 2 ^ min r 60) + …) % 2 ^ 60
    · rw [two_mul (2 ^ _), Nat.add_sub_cancel]; congr 2; /-> ⊢ … = upos σ 1 n * (2 ^ min r 60 + 2 ^ min r 60) + … * 2 ^ min r 60 -/ ring

theorem same_of {a b : ℕ} (hn : n ≤ 180) (h : a < 2 ^ 180 ∧ b < 2 ^ 180)
    (k : ∀ j < 3, a / 2 ^ (120 - 60 * j) % 2 ^ 60 / 2 ^ min (60 * j + 60 - n) 60 = b / 2 ^ (120 - 60 * j) % 2 ^ 60 / 2 ^ min (60 * j + 60 - n) 60) :
    a / 2 ^ (180 - n) = b / 2 ^ (180 - n) := by
  refine Nat.eq_of_testBit_eq fun i => ?_
  --> i : ℕ  ⊢ (a / 2 ^ (180 - n)).testBit i = (b / 2 ^ (180 - n)).testBit i
  by_cases l : i + (180 - n) < 180
  --> l : i + (180 - n) < 180
  · have := congrArg (Nat.testBit · ((i + (180 - n)) % 60 - (60 * ((n - 1 - i) / 60) + 60 - n))) (k ((n - 1 - i) / 60) (by omega))
    --> this : (a / 2 ^ (120 - 60 * ((n - 1 - i) / 60)) % 2 ^ 60 / 2 ^ min (60 * ((n - 1 - i) / 60) + 60 - n) 60).testBit ((i + (180 - n)) % 60 - (60 * ((n - 1 - i) / 60) + 60 - n)) = (b / 2 ^ (120 - 60 * ((n - 1 - i) / 60)) % 2 ^ 60 / 2 ^ min (60 * ((n - 1 - i) / 60) + 60 - n) 60).testBit ((i + (180 - n)) % 60 - (60 * ((n - 1 - i) / 60) + 60 - n))
    simp only [Nat.testBit_div_two_pow, Nat.testBit_mod_two_pow] at this ⊢
    --> ⊢ a.testBit (i + (180 - n)) = b.testBit (i + (180 - n))
    rw [decide_eq_true (by omega), Bool.true_and, Bool.true_and] at this
    --> this : a.testBit ((i + (180 - n)) % 60 - (60 * ((n - 1 - i) / 60) + 60 - n) + … + (120 - 60 * ((n - 1 - i) / 60))) = b.testBit ((i + (180 - n)) % 60 - (60 * ((n - 1 - i) / 60) + 60 - n) + … + (120 - 60 * ((n - 1 - i) / 60)))
    convert this using 2 <;> omega
  --> l : ¬i + (180 - n) < 180
  · rw [← Nat.mod_eq_of_lt h.1, ← Nat.mod_eq_of_lt h.2]
    --> ⊢ (a % 2 ^ 180 / 2 ^ (180 - n)).testBit i = (b % 2 ^ 180 / 2 ^ (180 - n)).testBit i
    simp only [Nat.testBit_div_two_pow, Nat.testBit_mod_two_pow, l]; /-> ⊢ (decide False && a.testBit (i + (180 - n))) = (decide False && b.testBit (i + (180 - n))) -/ rfl

theorem hi_lt (v j : ℕ) : k_hi v j < 2 ^ 60 := by unfold k_hi k_own k_ehi; /-> ⊢ min (if k_ent (k_rev (k_size - 1 - v) / 256) j % 2 = 1 then k_ent (k_rev (k_size - 1 - v) / 256) j / 2 else if k_ent (k_rev (k_size - 1 - v) / 256) j = 0 then 1152921504606846976 else (k_ent (k_rev (k_size - 1 - v) / 256) j / 4096 / k_pow (k_ent (k_rev (k_size - 1 - v) / 256) j / 128 % 32) + 1) * k_pow (k_ent (k_rev (k_size - 1 - v) / 256) j / 128 % 32) * 256 - 1) 1152921504606846975 < 2 ^ 60 -/ omega

abbrev Same (v j a : ℕ) : Prop := a / 2 ^ min (60 * j + 60 - k_n v) 60 = k_hi v j / 2 ^ min (60 * j + 60 - k_n v) 60

theorem under_spec {a : ℕ → ℕ} (h : k_under v (a 0) (a 1) (a 2) ≠ 0) :
    (∀ j < 3, Same v j (a j)) ∧ (a 1 < 2 ^ 60 → a 2 < 2 ^ 60 → 2 ^ 120 * a 0 + 2 ^ 60 * a 1 + a 2 ≤ kHi v) := by
  obtain ⟨h0, h1, h2, h⟩ := ite_ne h
  --> h0 : (fun j a => if a = k_hi v j ∨ a / k_pow (min (60 * j + 60 - k_n v) 60) = k_hi v j / k_pow (min (60 * j + 60 - k_n v) 60) then 1 else 0) 0 (a 0) ≠ 0
  --> h1 : (fun j a => if a = k_hi v j ∨ a / k_pow (min (60 * j + 60 - k_n v) 60) = k_hi v j / k_pow (min (60 * j + 60 - k_n v) 60) then 1 else 0) 1 (a 1) ≠ 0
  --> h2 : (fun j a => if a = k_hi v j ∨ a / k_pow (min (60 * j + 60 - k_n v) 60) = k_hi v j / k_pow (min (60 * j + 60 - k_n v) 60) then 1 else 0) 2 (a 2) ≠ 0
  --> h : a 0 < k_hi v 0 ∨ a 0 = k_hi v 0 ∧ (a 1 < k_hi v 1 ∨ a 1 = k_hi v 1 ∧ a 2 ≤ k_hi v 2)
  refine ⟨fun j _ => Or.elim (a := a j = k_hi v j) ?_ (congrArg (· / _)) id, by unfold kHi; /-> ⊢ a 1 < 2 ^ 60 → a 2 < 2 ^ 60 → 2 ^ 120 * a 0 + 2 ^ 60 * a 1 + a 2 ≤ 2 ^ 120 * k_hi v 0 + 2 ^ 60 * k_hi v 1 + k_hi v 2 -/ omega⟩
  --> j : ℕ;  x✝ : j < 3  ⊢ a j = k_hi v j ∨ Same v j (a j)
  interval_cases j; /-> x✝ : 0 < 3  ⊢ a 0 = k_hi v 0 ∨ Same v 0 (a 0) -/ exacts [ite_ne h0, ite_ne h1, ite_ne h2]

theorem limb_eq (v : ℕ) : ∀ j < 3, kHi v / 2 ^ (120 - 60 * j) % 2 ^ 60 = k_hi v j ∧ kHi v < 2 ^ 180 := by
  intro j _
  --> j : ℕ;  a✝ : j < 3
  have := And.intro (hi_lt v 0) (And.intro (hi_lt v 1) (hi_lt v 2))
  --> this : k_hi v 0 < 2 ^ 60 ∧ k_hi v 1 < 2 ^ 60 ∧ k_hi v 2 < 2 ^ 60
  unfold kHi; /-> ⊢ (2 ^ 120 * k_hi v 0 + 2 ^ 60 * k_hi v 1 + k_hi v 2) / 2 ^ (120 - 60 * j) % 2 ^ 60 = k_hi v j ∧ 2 ^ 120 * k_hi v 0 + 2 ^ 60 * k_hi v 1 + k_hi v 2 < 2 ^ 180 -/ interval_cases j <;> omega

theorem same_hi {a : ℕ} (hn : k_n v ≤ 180) (ha : a < 2 ^ 180) (h : ∀ j < 3, Same v j (a / 2 ^ (120 - 60 * j) % 2 ^ 60)) :
    a / 2 ^ (180 - k_n v) = kHi v / 2 ^ (180 - k_n v) :=
  same_of hn ⟨ha, (limb_eq v 0 three_pos).2⟩ fun j l => by rw [(limb_eq v j l).1]; /-> ⊢ a / 2 ^ (120 - 60 * j) % 2 ^ 60 / 2 ^ min (60 * j + 60 - k_n v) 60 = k_hi v j / 2 ^ min (60 * j + 60 - k_n v) 60 -/ exact h j l

variable [A : All]

theorem len_le (h : v < k_size) : k_len v ≤ 58 := (A.hT.2.1 v h).1

theorem kid (v : ℕ) (h : v < k_size) : ∀ s < 2, k_kid v s ≠ 0 → v < k_kid v s ∧ k_kid v s < k_size ∧ k_par (k_kid v s) = v ∧
    k_len (k_kid v s) = k_len v + 1 ∧ k_word (k_kid v s) = k_word v + 2 ^ k_len v * s
  | 0, _ => (ite_ne (A.hT.2.1 v h).2.2.1).resolve_left
  | 1, _ => (ite_ne (A.hT.2.1 v h).2.2.2.1).resolve_left

theorem par (v : ℕ) (h : v < k_size) (k : v ≠ 0) : k_par v < v ∧ ∃ s < 2, k_kid (k_par v) s = v :=
  ((A.hT.2.1 v h).2.2.2.2.resolve_left k).imp_right (·.elim (⟨0, two_pos, ·⟩) (⟨1, one_lt_two, ·⟩))

theorem ind {P : ℕ → Prop} (h0 : P 0) (hs : ∀ v < k_size, ∀ u < k_size, KAt σ v → KAt σ u → k_par u = v → k_kid v (sy σ v) = u → P v → P u) :
    ∀ v < k_size, KAt σ v → P v := by
  intro v hv h
  --> v : ℕ;  hv : v < k_size;  h : KAt σ v
  induction v using Nat.strong_induction_on with | _ v ih
  --> ih : ∀ m < v, m < k_size → KAt σ m → P m
  obtain rfl | k := eq_or_ne v 0
  --> ih : ∀ m < 0, m < k_size → KAt σ m → P m;  hv : 0 < k_size;  h : KAt σ 0  ⊢ P 0
  · exact h0
  --> k : v ≠ 0
  obtain ⟨a, s, b, c⟩ := par v hv k
  --> a : k_par v < v;  s : ℕ;  b : s < 2;  c : k_kid (k_par v) s = v
  have l := a.trans hv
  --> l : k_par v < k_size
  obtain ⟨-, -, -, d, e⟩ := kid _ l s b (c.trans_ne k)
  --> d : k_len (k_kid (k_par v) s) = k_len (k_par v) + 1
  --> e : k_word (k_kid (k_par v) s) = k_word (k_par v) + 2 ^ k_len (k_par v) * s
  rw [c] at d e
  --> d : k_len v = k_len (k_par v) + 1;  e : k_word v = k_word (k_par v) + 2 ^ k_len (k_par v) * s
  have p : KAt σ (k_par v) := by
    rw [KAt, ← code_mod σ 0 (l := k_len v) (by omega), h, e, Nat.add_mul_mod_self_left]
    --> ⊢ k_word (k_par v) % 2 ^ k_len (k_par v) = k_word (k_par v)
    exact Nat.mod_eq_of_lt (A.hT.2.1 _ l).2.1
  refine hs _ l v hv p h rfl ?_ (ih _ a l p)
  --> ⊢ k_kid (k_par v) (sy σ (k_par v)) = v
  rw [KAt, d, code_next p, e, k_pow] at h
  --> h : k_word (k_par v) + 2 ^ k_len (k_par v) * sy σ (k_par v) = k_word (k_par v) + 2 ^ k_len (k_par v) * s
  rwa [(by simpa using h : sy σ (k_par v) = s)]

theorem line_spec (hX : enc (y 0) = X) (hn : n < v_size) (hc : cutAt (y 0) (y (-1)) f n = X) (hY : Y0 ≤ enc (y (-1)) ∧ enc (y (-1)) ≤ Y1) :
    k_line f n X Y0 Y1 ≠ 0 → Walk y 0 := by
  induction f using Nat.strong_induction_on generalizing n Y0 Y1 with | _ f ih
  --> ih : ∀ m < f, ∀ {n Y0 Y1 : ℕ}, n < v_size → cutAt (y 0) (y (-1)) m n = X → ↑Y0 ≤ enc (y (-1)) ∧ enc (y (-1)) ≤ ↑Y1 → k_line m n X Y0 Y1 ≠ 0 → Walk y 0
  have := V.cutAt_mem A.hV (y 0) (y (-1)) f n hn
  --> this : v_lo n ≤ cutAt (y 0) (y (-1)) f n ∧ cutAt (y 0) (y (-1)) f n ≤ v_hi n
  have l : Y0 ≤ Y1 := by flin [hY]
  unfold k_line
  --> ⊢ (have S := v_ls n + v_mul (v_lq n) X - (X + 4611686018427387904); if X < v_lo n ∨ v_hi n < X ∨ Y1 < Y0 then 1 else if f = 0 ∨ v_kid n = 0 then k_walk 64 0 X Y0 (Y1 - Y0) else min (k_line (f - 1) (v_kid n) X Y0 (min Y1 (S + 1))) (k_line (f - 1) (v_kid n + 1) X (max Y0 S) Y1)) ≠ 0 → Walk y 0
  extract_lets S
  --> S : ℕ  ⊢ (if X < v_lo n ∨ v_hi n < X ∨ Y1 < Y0 then 1 else …) ≠ 0 → Walk y 0
  rw [if_neg (by omega)]
  --> ⊢ (if f = 0 ∨ v_kid n = 0 then k_walk 64 0 X Y0 (Y1 - Y0) else …) ≠ 0 → Walk y 0
  refine cs (fun _ h => ⟨_, _, _, _, ⟨hX, by simpa [l]⟩, h⟩) fun k h => ?_
  --> k : ¬(f = 0 ∨ v_kid n = 0)
  --> h : min (k_line (f - 1) (v_kid n) X Y0 (min Y1 (S + 1))) (k_line (f - 1) (v_kid n + 1) X (max Y0 S) Y1) ≠ 0
  obtain _ | f := f
  --> ih : ∀ m < 0, ∀ {n Y0 Y1 : ℕ}, n < v_size → cutAt (y 0) (y (-1)) m n = X → ↑Y0 ≤ enc (y (-1)) ∧ enc (y (-1)) ≤ ↑Y1 → k_line m n X Y0 Y1 ≠ 0 → Walk y 0
  --> hc : cutAt (y 0) (y (-1)) 0 n = X
  --> this : v_lo n ≤ cutAt (y 0) (y (-1)) 0 n ∧ cutAt (y 0) (y (-1)) 0 n ≤ v_hi n
  --> k : ¬(0 = 0 ∨ v_kid n = 0)
  --> h : min (k_line (0 - 1) (v_kid n) X Y0 (min Y1 (S + 1))) (k_line (0 - 1) (v_kid n + 1) X (max Y0 S) Y1) ≠ 0
  · omega
  --> ih : ∀ m < f + 1, …;  hc : cutAt (y 0) (y (-1)) (f + 1) n = X
  --> this : v_lo n ≤ cutAt (y 0) (y (-1)) (f + 1) n ∧ cutAt (y 0) (y (-1)) (f + 1) n ≤ v_hi n
  --> k : ¬(f + 1 = 0 ∨ v_kid n = 0)
  --> h : min (k_line (f + 1 - 1) (v_kid n) X Y0 (min Y1 (S + 1))) (k_line (f + 1 - 1) (v_kid n + 1) X (max Y0 S) Y1) ≠ 0
  have c := V.kid_ok A.hV hn (k ∘ .inr)
  --> c : ∀ i < 2, v_kid n + i < v_size ∧ v_lo n ≤ v_lo (v_kid n + i) ∧ v_hi (v_kid n + i) ≤ v_hi n
  have m := v_mul_real (v_lq n) X
  --> m : ↑(v_mul (v_lq n) X) ≤ ↑(v_lq n) / 2 ^ 60 * ↑X ∧ ↑(v_lq n) / 2 ^ 60 * ↑X < ↑(v_mul (v_lq n) X) + 1
  rw [cutAt, if_neg (k ∘ .inr), V.sh, hX] at hc
  --> hc : (if enc (y (-1)) + ↑X + 2 ^ 62 - ↑(v_lq n) / 2 ^ 60 * ↑X ≤ ↑(v_ls n) then cutAt (y 0) (y (-1)) f (v_kid n) else cutAt (y 0) (y (-1)) f (v_kid n + 1)) = X
  rw [Ne, Nat.min_eq_zero_iff, not_or] at h
  --> h : ¬k_line (f + 1 - 1) (v_kid n) X Y0 (min Y1 (S + 1)) = 0 ∧ ¬k_line (f + 1 - 1) (v_kid n + 1) X (max Y0 S) Y1 = 0
  split_ifs at hc with g
  --> g : enc (y (-1)) + ↑X + 2 ^ 62 - ↑(v_lq n) / 2 ^ 60 * ↑X ≤ ↑(v_ls n)
  --> hc : cutAt (y 0) (y (-1)) f (v_kid n) = X
  · refine ih f (by omega) (c 0 two_pos).1 hc ⟨hY.1, ?_⟩ h.1
    --> ⊢ enc (y (-1)) ≤ ↑(min Y1 (S + 1))
    rw [Nat.cast_min, le_min_iff]
    --> ⊢ enc (y (-1)) ≤ ↑Y1 ∧ enc (y (-1)) ≤ ↑(S + 1)
    flin [hY, g, m, (le_tsub_add : _ ≤ S + _)]
  --> g : ¬enc (y (-1)) + ↑X + 2 ^ 62 - ↑(v_lq n) / 2 ^ 60 * ↑X ≤ ↑(v_ls n)
  --> hc : cutAt (y 0) (y (-1)) f (v_kid n + 1) = X
  · refine ih f (by omega) (c 1 one_lt_two).1 hc ⟨?_, hY.2⟩ h.2
    --> ⊢ ↑(max Y0 S) ≤ enc (y (-1))
    rw [Nat.cast_max]
    --> ⊢ max ↑Y0 ↑S ≤ enc (y (-1))
    exact max_le hY.1 (B.cast_tsub_le (by flin [not_le.1 g, m]) ((nn _).trans hY.1))

theorem walk_root (T : Tip σ x leaf) : Walk (leaf 0) 0 := by
  have e (x y f) : ∀ n < v_size, ∃ k < v_size, cutAt x y f n = v_lo k := by
    induction f with
    --> ⊢ ∀ n < v_size, ∃ k < v_size, cutAt x y 0 n = v_lo k
    | zero => exact fun n h => ⟨n, h, rfl⟩
    | succ f ih =>
      --> ih : ∀ n < v_size, ∃ k < v_size, cutAt x y f n = v_lo k
      --> ⊢ ∀ n < v_size, ∃ k < v_size, cutAt x y (f + 1) n = v_lo k
      intro n h
      --> n : ℕ;  h : n < v_size
      rw [cutAt]; split_ifs with k
      --> k : v_kid n = 0  ⊢ ∃ k < v_size, v_lo n = v_lo k
      exacts [⟨n, h, rfl⟩, ih _ (V.kid_ok A.hV h k 0 two_pos).1, ih _ (V.kid_ok A.hV h k 1 one_lt_two).1]
  obtain ⟨k, l, e⟩ := e (leaf 0 0) (leaf 0 (-1)) 32 0 A.hV.1.1
  --> k : ℕ;  l : k < v_size;  e : cutAt (leaf 0 0) (leaf 0 (-1)) 32 0 = v_lo k
  have t := T.leaf_tau 0 zero_mem
  --> t : tau (leaf 0) 0 = 0
  rw [tau, V.cut_eq, V.cutN, zero_sub, e] at t
  --> t : leaf 0 0 - (↑(v_lo k) / 2 ^ 60 - 2) = 0
  exact line_spec (by rw [enc]; flin [t]) A.hV.1.1 e (by flin [B.enc_range (T.leaf_orb 0 zero_mem) (-1)]) (A.hS.1 k l)

theorem Walk.step (w : Walk y v) (b : Back y σ) (hv : v < k_size) (h : KAt σ v) (k : k_bid v = 0) : k_kid v (sy σ v) ≠ 0 ∧ Walk y (k_kid v (sy σ v)) := by
  obtain ⟨f, X, Y, d, V, w⟩ := w
  --> f X Y d : ℕ;  V : Vert y X Y d;  w : k_walk f v X Y d ≠ 0
  have := len_le hv
  --> this : k_len v ≤ 58
  obtain ⟨c, d⟩ := b.vert (code_next h) (by omega) V
  --> V : Vert y X Y d✝;  w : k_walk f v X Y d✝ ≠ 0
  --> c : k_vert (k_len v + 1) (k_word v + k_pow (k_len v) * sy σ v) X Y d✝ ≠ 0
  --> d : Vert y X (k_vy (k_vert (k_len v + 1) (k_word v + k_pow (k_len v) * sy σ v) X Y d✝) Y d✝) (k_vd (k_vert (k_len v + 1) (k_word v + k_pow (k_len v) * sy σ v) X Y d✝) d✝)
  have e := b.void (f := 12) (code_next h) (by omega) V
  --> e : k_void 12 (k_len v + 1) (k_word v + k_pow (k_len v) * sy σ v) X Y d✝ ≠ 0
  unfold k_walk at w
  extract_lets side at w
  --> side : ℕ → ℕ
  --> w : (if b✝ = 0 then min (side 0) (side 1) else if X = k_bx b✝ + 536870912 ∧ k_by b✝ + 536870912 ≤ Y ∧ Y + d✝ ≤ k_by b✝ + 536870912 + k_bl b✝ then 1 else 0) ≠ 0
  rw [if_pos k] at w
  --> w : min (side 0) (side 1) ≠ 0
  replace w : side (sy σ v) ≠ 0 := by have := sy_lt σ v; clear_value side; /-> this : sy σ v < 2 -/ interval_cases sy σ v <;> omega
  simp only [side, if_neg c] at w
  --> w : (if f = 0 then 0 else if k_kid v (sy σ v) = 0 then 1 - k_void 12 (k_len v + 1) (k_word v + k_pow (k_len v) * sy σ v) X Y d✝ else k_walk (f - 1) (k_kid v (sy σ v)) X (k_vy (k_vert (k_len v + 1) (k_word v + k_pow (k_len v) * sy σ v) X Y d✝) Y d✝) (k_vd (k_vert (k_len v + 1) (k_word v + k_pow (k_len v) * sy σ v) X Y d✝) d✝)) ≠ 0
  split_ifs at w with _ g
  --> _ : f = 0;  w : 0 ≠ 0
  exacts [by omega, by omega, ⟨g, _, _, _, _, d, w⟩]

omit A in
theorem Walk.base (w : Walk y v) (b : Back y σ) : if k_bid v = 0 then Walk y v else Base y σ (k_bid v) := by
  split_ifs with k
  --> k : k_bid v = 0  ⊢ Walk y v
  · exact w
  --> k : ¬k_bid v = 0  ⊢ Base y σ (k_bid v)
  obtain ⟨f, X, Y, d, V, w⟩ := w
  --> f X Y d : ℕ;  V : Vert y X Y d;  w : k_walk f v X Y d ≠ 0
  unfold k_walk at w
  replace w := ite_ne ((if_neg k).symm.trans_ne w)
  --> w : X = k_bx (k_bid v) + 536870912 ∧ k_by (k_bid v) + 536870912 ≤ Y ∧ Y + d ≤ k_by (k_bid v) + 536870912 + k_bl (k_bid v)
  obtain ⟨rfl, w⟩ := w
  --> w : k_by (k_bid v) + 536870912 ≤ Y ∧ Y + d ≤ k_by (k_bid v) + 536870912 + k_bl (k_bid v)
  --> V : Vert y (k_bx (k_bid v) + 536870912) Y d
  obtain ⟨θ, u, e⟩ := B.exists_mix ((Nat.cast_le.2 w.1).trans V.2.1) (V.2.2.trans (Nat.cast_add (R := ℝ) .. ▸ Nat.cast_le.2 w.2))
  --> θ : ℝ;  u : U θ
  --> e : enc (y (-1)) = mix θ ↑(k_by (k_bid v) + 536870912) ↑(k_by (k_bid v) + 536870912 + k_bl (k_bid v))
  replace e := And.intro e V.1
  --> e : … ∧ enc (y 0) = ↑(k_bx (k_bid v) + 536870912)
  refine ⟨θ, b, u, ?_⟩
  --> ⊢ On (y 0) (y (-1)) θ (k_bx (k_bid v)) 576460752303423488 576460752303423488 (k_by (k_bid v)) 576460752303423488 (576460752303423488 + 1073741824 * k_bl (k_bid v))
  unfold On pt mix enc at *
  --> e : (y (-1) + 2) * 2 ^ 60 = (1 - θ) * ↑(k_by (k_bid v) + 536870912) + θ * … ∧ (y 0 + 2) * 2 ^ 60 = ↑(k_bx (k_bid v) + 536870912)
  --> ⊢ y 0 = ↑(k_bx (k_bid v)) / 2 ^ 60 + ((1 - θ) * ↑576460752303423488 + θ * ↑576460752303423488) / 2 ^ 90 - 2 ∧ y (-1) = ↑(k_by (k_bid v)) / 2 ^ 60 + ((1 - θ) * ↑576460752303423488 + θ * ↑…) / 2 ^ 90 - 2
  flin [e]

theorem cover (T : Tip σ x leaf) : ∀ v < k_size, KAt σ v → if k_bid v = 0 then Walk (leaf 0) v else Base (leaf 0) σ (k_bid v) := by
  have b := back T zero_mem
  --> b : Back (leaf 0) σ
  refine ind ((walk_root T).base b) fun v hv u hu h _ p e w => ?_
  --> v : ℕ;  hv : v < k_size;  u : ℕ;  hu : u < k_size;  h : KAt σ v;  x✝ : KAt σ u;  p : k_par u = v
  --> e : k_kid v (sy σ v) = u;  w : if k_bid v = 0 then Walk (leaf 0) v else Base (leaf 0) σ (k_bid v)
  --> ⊢ if k_bid u = 0 then Walk (leaf 0) u else Base (leaf 0) σ (k_bid u)
  by_cases k : k_bid v = 0
  --> k : k_bid v = 0
  · rw [if_pos k] at w; /-> w : Walk (leaf 0) v -/ exact e ▸ (w.step b hv h k).2.base b
  --> k : ¬k_bid v = 0
  · subst p; /-> hv : k_par u < k_size;  h : KAt σ (k_par u);  e : k_kid (k_par u) (sy σ (k_par u)) = u;  w : if k_bid (k_par u) = 0 then Walk (leaf 0) (k_par u) else Base (leaf 0) σ (k_bid (k_par u));  k : ¬k_bid (k_par u) = 0 -/ simpa only [← (A.hS.2.2.1 u hu).2.2.1.resolve_left k, if_neg k] using w

theorem start_of (T : Tip σ x leaf) (hi : i < k_starts) (h : KAt σ (k_snode i)) : Start σ i := by
  obtain ⟨a, b, c, -⟩ := A.hS.2.1 i hi 0 two_pos
  --> a : k_snode i < k_size;  b : k_bid (k_snode i) ≠ 0;  c : k_snoise i ≠ 0
  have w : code σ 0 (k_slen i) = k_sword i ∧ k_slen i ≤ 58 := by unfold k_slen k_sword; /-> ⊢ code σ 0 (k_len (k_snode i)) = k_word (k_snode i) ∧ k_len (k_snode i) ≤ 58 -/ exact ⟨h, len_le a⟩
  obtain ⟨θ, S⟩ := (if_neg b).mp (cover T _ a h)
  --> θ : ℝ
  --> S : Seg (leaf 0) σ θ (k_bx (k_bid (k_snode i))) 576460752303423488 576460752303423488 (k_by (k_bid (k_snode i))) 576460752303423488 (576460752303423488 + 1073741824 * k_bl (k_bid (k_snode i)))
  have d : In θ (k_shull i) := by unfold k_shull k_cut; /-> ⊢ In θ (k_down 3 (k_len (k_bnode (k_bid (k_snode i)))) (k_slen i) (k_sword i) (k_bx (k_bid (k_snode i))) 576460752303423488 576460752303423488 (k_by (k_bid (k_snode i))) 576460752303423488 (576460752303423488 + 1073741824 * k_bl (k_bid (k_snode i)))) -/ exact S.down w.1 (by omega) ..
  refine ⟨hi, w.1, ?_⟩
  --> ⊢ ∃ y θ, Track (↑(k_snoise i) / 2 ^ 180) σ y 1 ∧ Seg y σ θ (k_sa i 0) (k_se i 0) (k_se i 1) (k_sa i 1) (k_se i 2) (k_se i 3)
  unfold k_snoise at c ⊢
  --> c : k_noise (k_pow (k_tol i)) (k_slen i) (k_sword i) (k_sa i 2) (k_sa i 3) (k_sa i 0) (k_se i 0) (k_se i 1) (k_sa i 1) (k_se i 2) (k_se i 3) (k_sp i + 1729382256373399552) (k_se i 4) (k_se i 5) ≠ 0
  --> ⊢ ∃ y θ, Track (↑(k_noise (k_pow (k_tol i)) (k_slen i) (k_sword i) (k_sa i 2) (k_sa i 3) (k_sa i 0) (k_se i 0) (k_se i 1) (k_sa i 1) (k_se i 2) (k_se i 3) (k_sp i + 1729382256373399552) (k_se i 4) (k_se i 5)) / 2 ^ 180) σ y 1 ∧ …
  refine noise_spec A.H T w.1 (w.2.trans_lt (by decide)) (by rw [k_sa, if_pos rfl, S.on.1, mix_self]; norm_num) ?_ c
  --> ⊢ pt (k_sa i 1) ↑(k_sa i 2) ≤ leaf 0 (-1) ∧ leaf 0 (-1) ≤ pt (k_sa i 1) ↑(k_sa i 3)
  rw [S.on.2, k_sa, k_sa, k_sa]
  generalize k_bl _ = L
  --> L : ℕ  ⊢ (long)
  simp only [Nat.reduceEqDiff, if_true, if_false, pt, mix]
  flin [v_mul_real (1073741824 * L) (k_t0 (k_shull i)), v_mul_real (1073741824 * L) (k_t1 (k_shull i)),
    mul_le_mul_of_nonneg_left d.2.1 (nn L), mul_le_mul_of_nonneg_left d.2.2 (nn L)]

theorem start (hσ : IsRef σ) : ∀ v < k_size, KAt σ v → k_sid v ≠ 0 → Start σ (k_sid v - 1) := by
  obtain ⟨x, leaf, T⟩ := hσ
  --> x : ℤ → ℝ;  leaf : ℝ → ℤ → ℝ;  T : Tip σ x leaf
  refine ind (absurd (A.hS.2.2.1 0 A.hT.1.1).2.2.2.1) fun v _ u hu _ h p _ w k => ?_
  --> v : ℕ;  x✝² : v < k_size;  u : ℕ;  hu : u < k_size;  x✝¹ : KAt σ v;  h : KAt σ u;  p : k_par u = v
  --> x✝ : k_kid v (sy σ v) = u;  w : k_sid v ≠ 0 → Start σ (k_sid v - 1);  k : k_sid u ≠ 0
  --> ⊢ Start σ (k_sid u - 1)
  obtain ⟨-, -, -, -, l, e | e⟩ := A.hS.2.2.1 u hu
  --> l : k_sid u ≤ k_starts;  e : k_sid (k_par u) = k_sid u
  · rw [← p, e] at w; /-> w : k_sid u ≠ 0 → Start σ (k_sid u - 1) -/ exact w k
  --> l : k_sid u ≤ k_starts;  e : k_snode (k_sid u - 1) = u
  · exact start_of T (by omega) (by rwa [e])

def Via (σ : ℤ → Bool) (i v : ℕ) : Prop := v ≠ 0 → v < k_size ∧ KAt σ v ∧ k_sid v - 1 = i

theorem Via.dad (h : Via σ i v) : Via σ i (k_dad v) := by
  refine cs (P := Via σ i) (fun k _ => ?_) fun _ => absurd rfl
  --> k : v ≠ 0 ∧ k_sid (k_par v) = k_sid v;  x✝ : k_par v ≠ 0
  --> ⊢ k_par v < k_size ∧ KAt σ (k_par v) ∧ k_sid (k_par v) - 1 = i
  obtain ⟨a, b, c⟩ := h k.1
  --> a : v < k_size;  b : KAt σ v;  c : k_sid v - 1 = i
  have := ind (P := fun v => v ≠ 0 → k_par v < k_size ∧ KAt σ (k_par v)) (absurd rfl) (fun _ a _ _ b _ e _ _ _ => e ▸ ⟨a, b⟩) v a b k.1
  --> this : k_par v < k_size ∧ KAt σ (k_par v)
  exact ⟨this.1, this.2, k.2 ▸ c⟩

section
variable {θ : ℝ} (S : Seg y σ θ (k_sa i 0) (k_se i 0) (k_se i 1) (k_sa i 1) (k_se i 2) (k_se i 3))
include S

theorem Via.fit (h : Via σ i v) (k : In θ n) : In θ (k_fit f v n) := by
  unfold k_fit k_hull
  --> ⊢ In θ (if v = 0 then 3456 else k_last f (k_len v) (k_word v) n (k_sa (k_sid v - 1) 0) (k_se (k_sid v - 1) 0) (k_se (k_sid v - 1) 1) (k_sa (k_sid v - 1) 1) (k_se (k_sid v - 1) 2) (k_se (k_sid v - 1) 3))
  refine cs (fun _ => in_full S.u) fun z => ?_
  --> z : ¬v = 0
  --> ⊢ In θ (k_last f (k_len v) (k_word v) n (k_sa (k_sid v - 1) 0) (k_se (k_sid v - 1) 0) (k_se (k_sid v - 1) 1) (k_sa (k_sid v - 1) 1) (k_se (k_sid v - 1) 2) (k_se (k_sid v - 1) 3))
  obtain ⟨a, b, rfl⟩ := h z
  --> a : v < k_size;  b : KAt σ v
  --> S : Seg y σ θ (k_sa (k_sid v - 1) 0) (k_se (k_sid v - 1) 0) (k_se (k_sid v - 1) 1) (k_sa (k_sid v - 1) 1) (k_se (k_sid v - 1) 2) (k_se (k_sid v - 1) 3)
  --> h : Via σ (k_sid v - 1) v
  exact S.last b ((len_le a).trans_lt (by decide)) k

theorem Via.anchor (h : Via σ i v) : In θ (k_anchor v) := by
  have s {g : ℕ → ℕ} (k : ∀ v, Via σ i v → In θ (g v)) {n} (v) (h : Via σ i v) : In θ (if k_depth v = n then k_fit 0 v (g (k_dad (k_dad v))) else g v) :=
    cs (fun _ => h.fit S (k _ h.dad.dad)) fun _ => k v h
  rw [k_anchor]
  --> ⊢ In θ (k_above (k_depth v) v)
  induction k_depth v using Nat.strong_induction_on generalizing v with | _ f ih
  --> f : ℕ;  ih : ∀ m < f, ∀ {v : ℕ}, Via σ i v → In θ (k_above m v)  ⊢ In θ (k_above f v)
  rw [k_above]
  --> ⊢ In θ (if f % 2 = 0 ∧ f ≤ 10 then k_lay5 v else if f % 2 = 1 then k_above (f - 1) (k_dad v) else k_fit 0 v (k_above (f - 1) (k_dad v)))
  exact cs (fun _ => s (s (s (s (s (g := k_lay0) fun _ _ => in_full S.u)))) v h) fun _ =>
    cs (fun _ => ih _ (by omega) h.dad) fun _ => h.fit S (ih _ (by omega) h.dad)

end

theorem live (σ) (hσ : IsRef σ) (v) (hv : v < k_size) (h : KAt σ v) (l : ¬KLeaf v) : k_kid v (sy σ v) ≠ 0 := fun z => by
  --> ⊢ False
  have s := start hσ v hv h
  --> s : k_sid v ≠ 0 → Start σ (k_sid v - 1)
  obtain ⟨x, leaf, T⟩ := hσ
  --> x : ℤ → ℝ;  leaf : ℝ → ℤ → ℝ;  T : Tip σ x leaf
  have c := cover T v hv h
  --> c : if k_bid v = 0 then Walk (leaf 0) v else Base (leaf 0) σ (k_bid v)
  split_ifs at c with k
  --> k : k_bid v = 0;  c : Walk (leaf 0) v
  · exact (c.step (back T zero_mem) hv h k).1 z
  --> k : ¬k_bid v = 0;  c : Base (leaf 0) σ (k_bid v)
  obtain ⟨a, b⟩ : k_dead v (sy σ v) = 0 ∧ k_kid v (1 - sy σ v) ≠ 0 := by
    obtain ⟨a, b, -⟩ := A.hS.2.2.1 v hv
    --> a : k_dead v 0 = 0;  b : k_dead v 1 = 0
    have := sy_lt σ v
    --> this : sy σ v < 2
    interval_cases sy σ v; /-> z : k_kid v 0 = 0;  this : 0 < 2  ⊢ k_dead v 0 = 0 ∧ k_kid v (1 - 0) ≠ 0 -/ exacts [⟨a, (l ⟨z, ·⟩)⟩, ⟨b, (l ⟨·, z⟩)⟩]
  have := len_le hv
  --> this : k_len v ≤ 58
  rw [k_dead, if_neg (by omega), if_neg b, k_cut, k_hull] at a
  split_ifs at a with g
  --> g : k_sid v = 0
  --> a : k_down 9 (k_len (k_bnode (k_bid v))) (k_len v + 1) (k_word v + k_pow (k_len v) * sy σ v) (k_bx (k_bid v)) 576460752303423488 576460752303423488 (k_by (k_bid v)) 576460752303423488 (576460752303423488 + 1073741824 * k_bl (k_bid v)) = 0
  · exact c.elim fun _ S => (S.down (code_next h) (by omega) ..).1 a
  --> g : ¬k_sid v = 0
  --> a : k_last 9 (k_len v + 1) (k_word v + k_pow (k_len v) * sy σ v) (k_anchor v) (k_sa (k_sid v - 1) 0) (k_se (k_sid v - 1) 0) (k_se (k_sid v - 1) 1) (k_sa (k_sid v - 1) 1) (k_se (k_sid v - 1) 2) (k_se (k_sid v - 1) 3) = 0
  · obtain ⟨-, -, _, _, -, S⟩ := s g
    --> w✝ : ℝ
    --> S : Seg w✝¹ σ w✝ (k_sa (k_sid v - 1) 0) (k_se (k_sid v - 1) 0) (k_se (k_sid v - 1) 1) (k_sa (k_sid v - 1) 1) (k_se (k_sid v - 1) 2) (k_se (k_sid v - 1) 3)
    exact (S.last (code_next h) (by omega) (Via.anchor S fun _ => ⟨hv, h, rfl⟩)).1 a

variable (hK : Facts_K_NumTree)
include hK

theorem leaf_spec (hσ : IsRef σ) (hv : v < k_size) (h : KAt σ v) (l : KLeaf v) :
    upos σ 1 180 ≤ kHi v ∧ upos σ 1 180 / 2 ^ (180 - k_n v) = kHi v / 2 ^ (180 - k_n v) := by
  obtain ⟨hn, -, -, k⟩ := hK.1 v hv
  --> hn : k_n v ≤ 180
  --> k : k_kid v 0 ≠ 0 ∨ k_kid v 1 ≠ 0 ∨ k_min ≤ k_n v ∧ k_sid v ≠ 0 ∧ k_rev (k_size - 1 - v) / 256 = v ∧ k_under v (k_lo v 0) (k_lo v 1) (k_lo v 2) ≠ 0
  obtain ⟨-, a, b, c⟩ := (k.neg_resolve_left l.1).neg_resolve_left l.2
  --> a : k_sid v ≠ 0;  b : k_rev (k_size - 1 - v) / 256 = v
  --> c : k_under v (k_lo v 0) (k_lo v 1) (k_lo v 2) ≠ 0
  obtain ⟨-, -, y, θ, T, S⟩ := start hσ v hv h a
  --> y : ℤ → ℝ;  θ : ℝ;  T : Track (↑(k_snoise (k_sid v - 1)) / 2 ^ 180) σ y 1
  --> S : Seg y σ θ (k_sa (k_sid v - 1) 0) (k_se (k_sid v - 1) 0) (k_se (k_sid v - 1) 1) (k_sa (k_sid v - 1) 1) (k_se (k_sid v - 1) 2) (k_se (k_sid v - 1) 3)
  have e (j) : Ent (k_ent v j) (val σ (60 * j + 60) 1 0) := by
    have f {h} (i : In θ h) (k) := limb_spec (by flin [snoise_lt (k_sid v - 1)]) T S.on i k j
    --> f : ∀ {h : ℕ}, In θ h → ∀ (k : ℕ), Ent (k_limb k j (k_t0 h) (k_t1 h) (k_sa (k_sid v - 1) 0) (k_se (k_sid v - 1) 0) (k_se (k_sid v - 1) 1) (k_sa (k_sid v - 1) 1) (k_se (k_sid v - 1) 2) (k_se (k_sid v - 1) 3)) (val σ (60 * j + 60) 1 0)
    unfold k_ent k_leaf k_sent
    have g : Via σ _ v := fun _ => ⟨hv, h, rfl⟩
    --> g : Via σ (k_sid v - 1) v  ⊢ (long)
    dsimp only
    refine cs (fun _ => ent_zero ?_) fun _ => cs (fun _ => by simpa [k_t0, k_t1, k_pow] using f (in_full S.u) 0) fun _ => f ?_ _
    swap; /-> x✝¹ : ¬k_shape v ≠ 0;  x✝ : ¬(j < 2 ∧ k_limb 0 j 0 1152921504606846976 (k_sa (k_sid v - 1) 0) (k_se (k_sid v - 1) 0) (k_se (k_sid v - 1) 1) (k_sa (k_sid v - 1) 1) (k_se (k_sid v - 1) 2) (k_se (k_sid v - 1) 3) % 2 = 1)  ⊢ In θ (if k_shape v ≠ 0 then 3456 else k_fit 1 v (k_anchor (k_dad v))) -/ exact cs (fun _ => in_full S.u) fun _ => g.fit S (g.dad.anchor S)
    --> x✝ : k_shape v ≠ 0  ⊢ val σ (60 * j + 60) 1 0 < 2 ^ 60
    have := val_add σ (60 * j + 60) 1 two_pos
    --> this : val σ (60 * j + 60) 1 0 + val σ (60 * j + 60) 1 (1 - 0) + 1 = 2 ^ min (60 * j + 60) 60
    rw [min_eq_right (by omega)] at this; /-> this : val σ (60 * j + 60) 1 0 + val σ (60 * j + 60) 1 (1 - 0) + 1 = 2 ^ 60 -/ omega
  have f (j) (l : j < 3) : k_lo v j ≤ upos σ 1 180 / 2 ^ (120 - 60 * j) % 2 ^ 60 ∧ upos σ 1 180 / 2 ^ (120 - 60 * j) % 2 ^ 60 ≤ k_hi v j := by
    have := hi_lt v j
    --> this : k_hi v j < 2 ^ 60
    rw [k_hi, b, k_own] at this ⊢
    --> this : k_ehi (k_ent v j) < 2 ^ 60  ⊢ … ∧ … ≤ k_ehi (k_ent v j)
    rw [show 180 = 0 + (60 * j + 60) + (120 - 60 * j) by omega, upos_div, upos_val, upos, zero_mul, zero_add, k_lo, Nat.mod_eq_of_lt]
    --> ⊢ k_elo (k_ent v j) ≤ val σ (60 * j + 60) (1 + ↑0) (0 % 2) ∧ val σ (60 * j + 60) (1 + ↑0) (0 % 2) ≤ k_ehi (k_ent v j)
    exacts [e j, (e j).2.trans_lt this]
  have u := upos_lt σ 1 180
  --> u : upos σ 1 180 < 2 ^ 180
  generalize upos σ 1 180 = x at *
  --> x : ℕ
  --> f : ∀ j < 3, k_lo v j ≤ x / 2 ^ (120 - 60 * j) % 2 ^ 60 ∧ x / 2 ^ (120 - 60 * j) % 2 ^ 60 ≤ k_hi v j
  --> u : x < 2 ^ 180  ⊢ x ≤ kHi v ∧ x / 2 ^ (180 - k_n v) = kHi v / 2 ^ (180 - k_n v)
  refine ⟨?_, same_hi hn u fun j l => le_antisymm (Nat.div_le_div_right (f j l).2) (((under_spec c).1 j l).ge.trans (Nat.div_le_div_right (f j l).1))⟩
  --> ⊢ x ≤ kHi v
  have := And.intro (f 0 (by omega)).2 (And.intro (f 1 (by omega)).2 (f 2 (by omega)).2)
  --> this : x / 2 ^ (120 - 60 * 0) % 2 ^ 60 ≤ k_hi v 0 ∧ x / 2 ^ (120 - 60 * 1) % 2 ^ 60 ≤ k_hi v 1 ∧ x / 2 ^ (120 - 60 * 2) % 2 ^ 60 ≤ k_hi v 2
  clear * - this u
  unfold kHi; /-> ⊢ x ≤ 2 ^ 120 * k_hi v 0 + 2 ^ 60 * k_hi v 1 + k_hi v 2 -/ omega

omit A in
theorem nest (hv : v < k_size) : kHi v ≤ kHi (k_par v) ∧ k_n (k_par v) ≤ k_n v ∧
    kHi v / 2 ^ (180 - k_n (k_par v)) = kHi (k_par v) / 2 ^ (180 - k_n (k_par v)) := by
  obtain ⟨a, b, c, -⟩ := hK.1 v hv
  --> a : k_n v ≤ 180;  b : k_n (k_par v) ≤ k_n v
  --> c : k_under (k_par v) (k_hi v 0) (k_hi v 1) (k_hi v 2) ≠ 0
  obtain ⟨c, d⟩ := under_spec c
  --> c : ∀ j < 3, Same (k_par v) j (k_hi v j)
  --> d : k_hi v 1 < 2 ^ 60 → k_hi v 2 < 2 ^ 60 → 2 ^ 120 * k_hi v 0 + 2 ^ 60 * k_hi v 1 + k_hi v 2 ≤ kHi (k_par v)
  exact ⟨d (hi_lt ..) (hi_lt ..), b, same_hi (b.trans a) (limb_eq v 0 three_pos).2 fun j l => (limb_eq v j l).1 ▸ c j l⟩

theorem knead (hσ : IsRef σ) (v) (hv : v < k_size) (h : KAt σ v) :
    upos σ 1 180 ≤ kHi v ∧ upos σ 1 180 / 2 ^ (180 - k_n v) = kHi v / 2 ^ (180 - k_n v) := by
  induction e : k_size - v using Nat.strong_induction_on generalizing v with | _ m ih
  --> m : ℕ
  --> ih : ∀ m_1 < m, ∀ v < k_size, KAt σ v → k_size - v = m_1 → upos σ 1 180 ≤ kHi v ∧ upos σ 1 180 / 2 ^ (180 - k_n v) = kHi v / 2 ^ (180 - k_n v)
  --> e : k_size - v = m
  by_cases l : KLeaf v
  --> l : KLeaf v
  · exact leaf_spec hK hσ hv h l
  --> l : ¬KLeaf v
  obtain ⟨a, b, c, d, e⟩ := kid v hv _ (sy_lt σ v) (live σ hσ v hv h l)
  --> a : v < k_kid v (sy σ v);  b : k_kid v (sy σ v) < k_size;  c : k_par (k_kid v (sy σ v)) = v
  --> d : k_len (k_kid v (sy σ v)) = k_len v + 1
  --> e : k_word (k_kid v (sy σ v)) = k_word v + 2 ^ k_len v * sy σ v
  have i := ih _ (by omega) _ b (by rw [KAt, d, e]; exact code_next h) rfl
  --> i : upos σ 1 180 ≤ kHi (k_kid v (sy σ v)) ∧ upos σ 1 180 / 2 ^ (180 - k_n (k_kid v (sy σ v))) = kHi (k_kid v (sy σ v)) / 2 ^ (180 - k_n (k_kid v (sy σ v)))
  obtain ⟨p, q, r⟩ := nest hK b
  --> p : kHi (k_kid v (sy σ v)) ≤ kHi (k_par (k_kid v (sy σ v)))
  --> q : k_n (k_par (k_kid v (sy σ v))) ≤ k_n (k_kid v (sy σ v))
  --> r : kHi (k_kid v (sy σ v)) / 2 ^ (180 - k_n (k_par (k_kid v (sy σ v)))) = kHi (k_par (k_kid v (sy σ v))) / 2 ^ (180 - k_n (k_par (k_kid v (sy σ v))))
  rw [c] at p q r
  --> p : kHi (k_kid v (sy σ v)) ≤ kHi v;  q : k_n v ≤ k_n (k_kid v (sy σ v))
  --> r : kHi (k_kid v (sy σ v)) / 2 ^ (180 - k_n v) = kHi v / 2 ^ (180 - k_n v)
  refine ⟨i.1.trans p, ?_⟩
  --> ⊢ upos σ 1 180 / 2 ^ (180 - k_n v) = kHi v / 2 ^ (180 - k_n v)
  rw [← r, ← Nat.add_sub_cancel' (Nat.sub_le_sub_left q 180), pow_add, ← Nat.div_div_eq_div_mul, i.2, Nat.div_div_eq_div_mul]

end K
open Numerics K

variable (H : Hyp) (hV : Facts_V_NumCut) (hB : Facts_B_NumAtlas) (hT : Facts_K_NumTrie) (hS : Facts_K_NumStart) (hK : Facts_K_NumTree)
include H hV hB hT hS hK

theorem k1 : K1 := by
  have A : All := @All.mk ⟨hV, hB⟩ H hT hS
  refine ⟨hT.1.1, hT.1.2, fun v h => (len_le h).trans (by omega), fun v h => (hT.2.1 v h).2.1, kid, par, fun v h => (hK.1 v h).1,
    fun v _ j _ => hi_lt v j, fun v h _ => (nest hK h).2, fun v h => (nest hK h).1,
    fun v h l => (((hK.1 v h).2.2.2.neg_resolve_left l.1).neg_resolve_left l.2).1, live, fun σ hσ v hv h => ?_⟩
  --> σ : ℤ → Bool;  hσ : IsRef σ;  v : ℕ;  hv : v < k_size;  h : KAt σ v
  --> ⊢ upos σ 1 180 ≤ kHi v ∧ upos σ 1 (k_n v) = kHi v / 2 ^ (180 - k_n v)
  rw [← upos_div σ 1 (k_n v) (180 - k_n v), Nat.add_sub_cancel' (hK.1 v hv).1]
  --> ⊢ upos σ 1 180 ≤ kHi v ∧ upos σ 1 180 / 2 ^ (180 - k_n v) = kHi v / 2 ^ (180 - k_n v)
  exact knead hK hσ v hv h

theorem k2 : K2 := by
  have A : All := @All.mk ⟨hV, hB⟩ H hT hS
  have e (i hi j hj) := (hS.2.1 i hi j hj).2.2.2.imp_right (And.imp ite_ne ite_ne)
  --> e : ∀ i < k_starts, ∀ j < 2, k_sa i j < 4035225266123964416 ∧ (k_se i (2 * j) % 2 = 0 ∧ 571957152676052992 < k_se i (2 * j) ∧ k_se i (2 * j) < 580964351930793984) ∧ k_se i (2 * j + 1) % 2 = 0 ∧ 571957152676052992 < k_se i (2 * j + 1) ∧ k_se i (2 * j + 1) < 580964351930793984
  refine ⟨fun i hi => ?_, fun σ hσ => ?_⟩
  --> i : ℕ;  hi : i < k_starts
  --> ⊢ k_slen i ≤ 62 ∧ k_sword i < 2 ^ k_slen i ∧ k_snoise i < 2 ^ 60 ∧ ∀ j < 2, k_shi i j < 2 ^ 62 ∧ k_slo i j < 2 ^ 30 ∧ 2 ^ 59 < k_sdir i j + 2 ^ 52 ∧ k_sdir i j < 2 ^ 59 + 2 ^ 52
  · obtain ⟨a, b, -⟩ := hT.2.1 _ (hS.2.1 i hi 0 two_pos).1
    --> a : k_len (k_snode i) ≤ 58;  b : k_word (k_snode i) < k_pow (k_len (k_snode i))
    unfold k_slen k_sword k_shi k_slo k_sdir
    --> ⊢ k_len (k_snode i) ≤ 62 ∧ k_word (k_snode i) < 2 ^ k_len (k_snode i) ∧ k_snoise i < 2 ^ 60 ∧ ∀ j < 2, k_sa i j + (k_se i (2 * j) + k_se i (2 * j + 1)) / 2147483648 < 2 ^ 62 ∧ (k_se i (2 * j) + k_se i (2 * j + 1)) / 2 % 1073741824 < 2 ^ 30 ∧ 2 ^ 59 < (1152921504606846976 + k_se i (2 * j + 1) - k_se i (2 * j)) / 2 + 2 ^ 52 ∧ (1152921504606846976 + k_se i (2 * j + 1) - k_se i (2 * j)) / 2 < 2 ^ 59 + 2 ^ 52
    exact ⟨by omega, b, snoise_lt i, fun j hj => by have := e i hi j hj; /-> j : ℕ;  hj : j < 2;  this : k_sa i j < 4035225266123964416 ∧ (k_se i (2 * j) % 2 = 0 ∧ 571957152676052992 < k_se i (2 * j) ∧ k_se i (2 * j) < 580964351930793984) ∧ k_se i (2 * j + 1) % 2 = 0 ∧ 571957152676052992 < k_se i (2 * j + 1) ∧ k_se i (2 * j + 1) < 580964351930793984 -/ omega⟩
  --> σ : ℤ → Bool;  hσ : IsRef σ
  --> ⊢ ∃ i < k_starts, code σ 0 (k_slen i) = k_sword i ∧ ∃ y s, Track (↑(k_snoise i) / 2 ^ 180) σ y 1 ∧ |s| ≤ 1 ∧ y 0 = kSeg i 0 s ∧ y (-1) = kSeg i 1 s
  obtain ⟨v, hv, l, h⟩ := (k1 H hV hB hT hS hK).exists_leaf hσ
  --> v : ℕ;  hv : v < k_size;  l : KLeaf v;  h : KAt σ v
  obtain ⟨hi, w, y, θ, T, S⟩ := start hσ v hv h (((hK.1 v hv).2.2.2.neg_resolve_left l.1).neg_resolve_left l.2).2.1
  --> hi : k_sid v - 1 < k_starts;  w : code σ 0 (k_slen (k_sid v - 1)) = k_sword (k_sid v - 1);  y : ℤ → ℝ
  --> θ : ℝ;  T : Track (↑(k_snoise (k_sid v - 1)) / 2 ^ 180) σ y 1
  --> S : Seg y σ θ (k_sa (k_sid v - 1) 0) (k_se (k_sid v - 1) 0) (k_se (k_sid v - 1) 1) (k_sa (k_sid v - 1) 1) (k_se (k_sid v - 1) 2) (k_se (k_sid v - 1) 3)
  generalize k_sid v - 1 = i at *
  --> i : ℕ;  hi : i < k_starts;  w : code σ 0 (k_slen i) = k_sword i
  --> T : Track (↑(k_snoise i) / 2 ^ 180) σ y 1
  --> S : Seg y σ θ (k_sa i 0) (k_se i 0) (k_se i 1) (k_sa i 1) (k_se i 2) (k_se i 3)
  have f (j) (hj : j < 2) : pt (k_sa i j) (B.mix θ (k_se i (2 * j)) (k_se i (2 * j + 1))) = kSeg i j (2 * θ - 1) := by
    have : 2 ^ 31 * k_shi i j + 2 * k_slo i j = 2 ^ 31 * k_sa i j + k_se i (2 * j) + k_se i (2 * j + 1) ∧
        2 * k_sdir i j + k_se i (2 * j) = 2 ^ 60 + k_se i (2 * j + 1) := by
      have := e i hi j hj; unfold k_shi k_slo k_sdir; omega
    rify at this
    --> this : 2 ^ 31 * ↑(k_shi i j) + 2 * ↑(k_slo i j) = 2 ^ 31 * ↑(k_sa i j) + ↑(k_se i (2 * j)) + ↑(k_se i (2 * j + 1)) ∧ 2 * ↑(k_sdir i j) + ↑(k_se i (2 * j)) = 2 ^ 60 + ↑(k_se i (2 * j + 1))
    unfold pt B.mix kSeg
    --> ⊢ ↑(k_sa i j) / 2 ^ 60 + ((1 - θ) * ↑(k_se i (2 * j)) + θ * ↑(k_se i (2 * j + 1))) / 2 ^ 90 - 2 = ↑(k_shi i j) / 2 ^ 60 + ↑(k_slo i j) / 2 ^ 90 - 2 + (↑(k_sdir i j) - 2 ^ 59) / 2 ^ 90 * (2 * θ - 1)
    linear_combination -(this.1 + (2 * θ - 1) * this.2) / 2 ^ 91
  exact ⟨i, hi, w, y, _, T, by flin [S.u.1, S.u.2], S.on.1.trans (f 0 two_pos), S.on.2.trans (f 1 one_lt_two)⟩

end Hen
end

section -- E.Only
/-! A hand-in from E alone.  Owner: helper5. -/

theorem Hen.final (h : Facts) : Result :=
  have H := hyp h.V_NumCut h.V_NumHyp
  have K := k1 H h.V_NumCut h.B_NumAtlas h.K_NumTrie h.K_NumStart h.K_NumTree
  have E : E1 := ⟨⟨K, h.W_NumPow, h.W_NumAuto, h.W_NumSort, h.W_NumSum, h.W_NumNu⟩, h.E_NumSer, h.E_NumMu, h.E_NumTest, h.E_NumCheck⟩
  E.result H h.E_NumOnly.1 (fun _ M => (E.near M).2) fun _ M => (E.near M).1
end

section -- F.Node
/-! The warm-up, and `f_start_spec`.  Owner: helper2. -/

namespace Hen
noncomputable section
open Numerics Finset
namespace F

def Start (i : ℕ) (σ : ℤ → Bool) : Prop := code σ 0 (k_slen i) = k_sword i ∧
  ∃ y s, Track (k_snoise i / 2 ^ 180) σ y 1 ∧ |s| ≤ 1 ∧ y 0 = kSeg i 0 s ∧ y (-1) = kSeg i 1 s

def shares (M : Meas) (i cnt : ℕ) : ℕ → ℝ :=
  share M (2 ^ 180 * cf ·) (127 - k_slen i) (Start i) (f_root i) (k_slen i) (k_sword i % 1152921504606846976) (k_sword i / 1152921504606846976)
    (f_info (f_root i) / 4294967296) cnt 0

def Warm (M : Meas) (d : Chance.Draw) (rx : ℕ) (N acc : ℝ) (i g0 cnt k m : ℕ) (g G : Curve) (r : ℝ) : Prop :=
  N ≤ 1 / 2 ^ 120 ∧ cnt ≠ 0 ∧ k_slen i ≤ 62 → (∀ σ, Start i σ → Geo N k m g G σ) → m ≤ k_slen i → Out d rx acc g0 cnt (shares M i cnt) r

variable {M : Meas} (B : B1) (W : W1) (hS : Facts_F_NumSym) (T : Tame M) (D : DSpec M)
include B W hS T D

theorem back_spec : f_back.All (Warm M) := f_back.ind ⟨B, W, hS⟩ _ <| by
  --> ⊢ ∀ (d : Chance.Draw) (rx : ℕ) (N acc : ℝ) (i g0 cnt k m : ℕ) (g G : Curve) (r : ℝ), f_back.Step (Warm M) d rx N acc i g0 cnt k m g G r → Warm M d rx N acc i g0 cnt k m g G r
  rintro d rx N acc i g0 cnt k m g G r (rfl | ⟨ok, _, p, _, ih, rfl⟩ | ⟨ok, _, hg, _, hG, _, call, rfl⟩) c geo hm
  --> d : Chance.Draw;  rx : ℕ;  N acc : ℝ;  i g0 cnt k m : ℕ;  g G : Curve
  --> c : N ≤ 1 / 2 ^ 120 ∧ cnt ≠ 0 ∧ k_slen i ≤ 62;  geo : ∀ (σ : ℤ → Bool), Start i σ → Geo N k m g G σ
  --> hm : m ≤ k_slen i  ⊢ Out d rx acc g0 cnt (shares M i cnt) f_bad
  · exact .bad
  --> d : Chance.Draw;  rx : ℕ;  N acc : ℝ;  i g0 cnt k m : ℕ;  g G : Curve;  r : ℝ;  ok : m + 6 < k_slen i
  --> w✝ : Curve;  p : G.Bwd w✝;  ih : Warm M d rx N acc i g0 cnt k (m + 1) g w✝ r
  --> c : N ≤ 1 / 2 ^ 120 ∧ cnt ≠ 0 ∧ k_slen i ≤ 62;  geo : ∀ (σ : ℤ → Bool), Start i σ → Geo N k m g G σ
  --> hm : m ≤ k_slen i  ⊢ Out d rx acc g0 cnt (shares M i cnt) r
  · exact ih c (fun σ b => (geo σ b).bwd (by omega) p) (by omega)
  --> d : Chance.Draw;  rx : ℕ;  N acc : ℝ;  i g0 cnt k m : ℕ;  g G : Curve;  r : ℝ;  ok : 0 < k_slen i
  --> w✝¹ : Curve;  hg : g.Sub w✝¹;  w✝ : Curve;  hG : G.Sub w✝
  --> call : Spec { d := d, rx := rx, N := N, acc := acc, extra := 0, C := 0, w0 := k_sword i % 1152921504606846976, w1 := k_sword i / 1152921504606846976, x := 0, cnt := cnt, size := f_info (f_root i) / 4294967296, m := m, n := 0, l := k_slen i, k := k, v := f_root i, g0 := g0, g := w✝¹, G := w✝ } r
  --> c : N ≤ 1 / 2 ^ 120 ∧ cnt ≠ 0 ∧ k_slen i ≤ 62;  geo : ∀ (σ : ℤ → Bool), Start i σ → Geo N k m g G σ
  --> hm : m ≤ k_slen i  ⊢ Out d rx acc g0 cnt (shares M i cnt) r
  refine (if_neg c.2.1).mp (call ⟨T, D, min_le_right _ _, fun σ a b => ?_⟩)
  --> σ : ℤ → Bool;  a : IsRef σ;  b : Start i σ
  --> ⊢ Node { d := d, rx := rx, N := N, acc := acc, extra := 0, C := 0, w0 := k_sword i % 1152921504606846976, w1 := k_sword i / 1152921504606846976, x := 0, cnt := cnt, size := f_info (f_root i) / 4294967296, m := m, n := 0, l := k_slen i, k := k, v := f_root i, g0 := g0, g := w✝¹, G := w✝ } σ (2 ^ 180 * cf σ)
  obtain ⟨y, s, t, p, q⟩ := geo σ b
  --> y : ℤ → ℝ;  s : ℝ;  t : Track N σ y ↑(max k 1);  p : g.Has s (y ↑k) (y (↑k - 1))
  --> q : G.Has s (y (-↑m - 1)) (y (-↑m))
  have v := find_spec B.C.K hS a _ (Nat.sub_one_lt ok.ne')
  --> v : At (f_find (k_slen i - 1) (code σ 0 (k_slen i))) (k_slen i - 1 + 1) σ
  rw [b.1, Nat.sub_add_cancel ok] at v
  --> v : At (f_find (k_slen i - 1) (k_sword i)) (k_slen i) σ
  exact ⟨c.1, v, ⟨Nat.mod_lt _ (by norm_num), b.1.trans (Nat.mod_add_div ..).symm⟩, rfl, hm, .inl rfl, by simp [rest], y, s, t, hg p, hG q⟩

def line (h l s : ℕ) : List ℝ := [h / 2 ^ 60 + l / 2 ^ 90 - 2, (s - 2 ^ 59) / 2 ^ 90]

theorem fore_spec : f_fore.All fun d rx N acc i g0 cnt _ x0 x1 x2 y0 y1 y2 k g =>
    Warm M d rx N acc i g0 cnt k 0 g ⟨line y0 y1 y2, line x0 x1 x2, 0, 0, 0⟩ := f_fore.ind ⟨B, W, hS⟩ _ <| by
  rintro d rx N acc i g0 cnt _ _ _ _ _ _ _ k g r (rfl | ⟨_, _, _, box, ⟨ok, _, p, _, ih, rfl⟩ | ⟨_, hG, _, call, rfl⟩⟩) c geo
  --> d : Chance.Draw;  rx : ℕ;  N acc : ℝ;  i g0 cnt n✝ x_0✝ x_1✝ x_2✝ y_0✝ y_1✝ y_2✝ k : ℕ;  g : Curve
  --> c : N ≤ 1 / 2 ^ 120 ∧ cnt ≠ 0 ∧ k_slen i ≤ 62
  --> geo : ∀ (σ : ℤ → Bool), Start i σ → Geo N k 0 g { x := line y_0✝ y_1✝ y_2✝, y := line x_0✝ x_1✝ x_2✝, m := 0, E := 0, F := 0 } σ
  --> ⊢ 0 ≤ k_slen i → Out d rx acc g0 cnt (shares M i cnt) f_bad
  · exact fun _ => .bad
  --> d : Chance.Draw;  rx : ℕ;  N acc : ℝ;  i g0 cnt n✝ x_0✝ x_1✝ x_2✝ y_0✝ y_1✝ y_2✝ k : ℕ;  g : Curve
  --> r : ℝ;  w✝³ w✝² w✝¹ : ℕ;  box : g.Box w✝³ w✝² w✝¹;  ok : k = 0 ∨ v_zone w✝³ w✝² (3145728 + w✝¹) < 2
  --> w✝ : Curve;  p : Curve.Fwd N g w✝
  --> ih : Warm M d rx N acc i g0 cnt (k + 1) 0 w✝ { x := line y_0✝ y_1✝ y_2✝, y := line x_0✝ x_1✝ x_2✝, m := 0, E := 0, F := 0 } r
  --> c : N ≤ 1 / 2 ^ 120 ∧ cnt ≠ 0 ∧ k_slen i ≤ 62
  --> geo : ∀ (σ : ℤ → Bool), Start i σ → Geo N k 0 g { x := line y_0✝ y_1✝ y_2✝, y := line x_0✝ x_1✝ x_2✝, m := 0, E := 0, F := 0 } σ
  --> ⊢ 0 ≤ k_slen i → Out d rx acc g0 cnt (shares M i cnt) r
  · exact ih c fun σ b => (geo σ b).fwd B.V box ok p
  --> d : Chance.Draw;  rx : ℕ;  N acc : ℝ;  i g0 cnt n✝ x_0✝ x_1✝ x_2✝ y_0✝ y_1✝ y_2✝ k : ℕ;  g : Curve
  --> r : ℝ;  w✝³ w✝² w✝¹ : ℕ;  box : g.Box w✝³ w✝² w✝¹;  w✝ : Curve
  --> hG : { x := [↑y_0✝ / 2 ^ 60 + ↑y_1✝ / 2 ^ 90 - 2, (↑y_2✝ - 2 ^ 59) / 2 ^ 90], y := [↑x_0✝ / 2 ^ 60 + ↑x_1✝ / 2 ^ 90 - 2, (↑x_2✝ - 2 ^ 59) / 2 ^ 90], m := 0, E := 0, F := 0 }.Sub w✝
  --> call : f_back.Run d rx N acc i g0 cnt k 0 g w✝ r;  c : N ≤ 1 / 2 ^ 120 ∧ cnt ≠ 0 ∧ k_slen i ≤ 62
  --> geo : ∀ (σ : ℤ → Bool), Start i σ → Geo N k 0 g { x := line y_0✝ y_1✝ y_2✝, y := line x_0✝ x_1✝ x_2✝, m := 0, E := 0, F := 0 } σ
  --> ⊢ 0 ≤ k_slen i → Out d rx acc g0 cnt (shares M i cnt) r
  exact call _ (back_spec B W hS T D) c fun σ b => let ⟨y, s, t, p, q⟩ := geo σ b; ⟨y, s, t, p, hG q⟩

theorem enter_spec : f_enter.All fun d rx N acc i g0 cnt x0 x1 x2 y0 y1 y2 =>
    Warm M d rx N acc i g0 cnt 0 0 ⟨line x0 x1 x2, line y0 y1 y2, 0, 0, 0⟩ ⟨line y0 y1 y2, line x0 x1 x2, 0, 0, 0⟩ := f_enter.ind ⟨B, W, hS⟩ _ <| by
  rintro d rx N acc i g0 cnt _ _ _ _ _ _ r (rfl | ⟨_, _, hg, _, call, rfl⟩) c geo
  --> d : Chance.Draw;  rx : ℕ;  N acc : ℝ;  i g0 cnt x_0✝ x_1✝ x_2✝ y_0✝ y_1✝ y_2✝ : ℕ
  --> c : N ≤ 1 / 2 ^ 120 ∧ cnt ≠ 0 ∧ k_slen i ≤ 62
  --> geo : ∀ (σ : ℤ → Bool), Start i σ → Geo N 0 0 { x := line x_0✝ x_1✝ x_2✝, y := line y_0✝ y_1✝ y_2✝, m := 0, E := 0, F := 0 } { x := line y_0✝ y_1✝ y_2✝, y := line x_0✝ x_1✝ x_2✝, m := 0, E := 0, F := 0 } σ
  --> ⊢ 0 ≤ k_slen i → Out d rx acc g0 cnt (shares M i cnt) f_bad
  · exact fun _ => .bad
  --> d : Chance.Draw;  rx : ℕ;  N acc : ℝ;  i g0 cnt x_0✝ x_1✝ x_2✝ y_0✝ y_1✝ y_2✝ : ℕ;  r : ℝ;  w✝¹ : ℕ
  --> w✝ : Curve
  --> hg : { x := [↑x_0✝ / 2 ^ 60 + ↑x_1✝ / 2 ^ 90 - 2, (↑x_2✝ - 2 ^ 59) / 2 ^ 90], y := [↑y_0✝ / 2 ^ 60 + ↑y_1✝ / 2 ^ 90 - 2, (↑y_2✝ - 2 ^ 59) / 2 ^ 90], m := 0, E := 0, F := 0 }.Sub w✝
  --> call : f_fore.Run d rx N acc i g0 cnt w✝¹ x_0✝ x_1✝ x_2✝ y_0✝ y_1✝ y_2✝ 0 w✝ r
  --> c : N ≤ 1 / 2 ^ 120 ∧ cnt ≠ 0 ∧ k_slen i ≤ 62
  --> geo : ∀ (σ : ℤ → Bool), Start i σ → Geo N 0 0 { x := line x_0✝ x_1✝ x_2✝, y := line y_0✝ y_1✝ y_2✝, m := 0, E := 0, F := 0 } { x := line y_0✝ y_1✝ y_2✝, y := line x_0✝ x_1✝ x_2✝, m := 0, E := 0, F := 0 } σ
  --> ⊢ 0 ≤ k_slen i → Out d rx acc g0 cnt (shares M i cnt) r
  exact call _ (fore_spec B W hS T D) c fun σ b => let ⟨y, s, t, p, q⟩ := geo σ b; ⟨y, s, t, hg p, q⟩

theorem _root_.Hen.f_start_spec (K : K2) : ∃ v : ℕ → ℝ, 2 ^ 180 * M.pos (fun _ => True) cf ≤ ∑ i ∈ range k_starts, v i ∧
    ∀ i < k_starts, ∀ a cnt, 1 ≤ cnt → ∃ V : ℕ → ℝ, v i ≤ ∑ j ∈ range cnt, V (a + j) ∧ ∀ d x (Q : ℕ → ℝ → Prop), (∀ g, Q g f_bad) →
      (∀ g n acc, r_skip x g n ≠ 0 → Q g acc → Q (g + n) acc) →
      (∀ g i acc hi, a ≤ g → g < a + cnt → V g ≤ hi → Q g acc → Q (g + 1) (r_out d x g i acc hi)) →
      ∀ acc, Q a acc → Q (a + cnt) (f_start d x i a cnt acc) := by
  refine ⟨_, (M.pos_mul (by positivity)).ge.trans (M.pos_cover (T := Start) _ fun σ a _ => K.cover σ a), fun i hi a cnt c => ?_⟩
  --> i : ℕ;  hi : i < k_starts;  a cnt : ℕ;  c : 1 ≤ cnt
  --> ⊢ ∃ V, (M.pos (Start i) fun σ => 2 ^ 180 * cf σ) ≤ ∑ j ∈ range cnt, V (a + j) ∧ …
  refine ⟨fun g => shares M i cnt (g - a), by simp [shares, sum_share (Nat.ne_zero_of_lt c)], fun d x Q bad skip out acc => ?_⟩
  --> d : Chance.Draw;  x : ℕ;  Q : ℕ → ℝ → Prop;  bad : ∀ (g : ℕ), Q g f_bad
  --> skip : ∀ (g n : ℕ) (acc : ℝ), r_skip x g n ≠ 0 → Q g acc → Q (g + n) acc
  --> out : ∀ (g i_1 : ℕ) (acc hi : ℝ), a ≤ g → g < a + cnt → (fun g => shares M i cnt (g - a)) g ≤ hi → Q g acc → Q (g + 1) (r_out d x g i_1 acc hi)
  --> acc : ℝ
  obtain ⟨hl, -, hN, p⟩ := K.range i hi
  --> hl : k_slen i ≤ 62;  hN : k_snoise i < 2 ^ 60
  --> p : ∀ j < 2, k_shi i j < 2 ^ 62 ∧ k_slo i j < 2 ^ 30 ∧ 2 ^ 59 < k_sdir i j + 2 ^ 52 ∧ k_sdir i j < 2 ^ 59 + 2 ^ 52
  replace p := And.intro (p 0 two_pos) (p 1 one_lt_two)
  --> p : (k_shi i 0 < 2 ^ 62 ∧ k_slo i 0 < 2 ^ 30 ∧ 2 ^ 59 < k_sdir i 0 + 2 ^ 52 ∧ k_sdir i 0 < 2 ^ 59 + 2 ^ 52) ∧ k_shi i 1 < 2 ^ 62 ∧ k_slo i 1 < 2 ^ 30 ∧ 2 ^ 59 < k_sdir i 1 + 2 ^ 52 ∧ k_sdir i 1 < 2 ^ 59 + 2 ^ 52
  refine enter_spec B W hS T D d x _ acc i a cnt _ _ _ _ _ _ ?_ ?_ ?_ ?_ ?_ ?_ ?_ ?_ ?_ ⟨by grw [hN]; norm_num, ?_, hl⟩
    (fun σ ⟨_, y, s, t, hs, e0, e1⟩ => ⟨y, s, t, ?_⟩) (Nat.zero_le _) Q bad skip fun j hj _ _ _ h => out _ _ _ _ (by omega) (by omega) (by simpa)
  rotate_right
  --> σ : ℤ → Bool;  x✝ : Start i σ;  left✝ : code σ 0 (k_slen i) = k_sword i;  y : ℤ → ℝ;  s : ℝ
  --> t : Track (↑(k_snoise i) / 2 ^ 180) σ y 1;  hs : |s| ≤ 1;  e0 : y 0 = kSeg i 0 s
  --> e1 : y (-1) = kSeg i 1 s
  --> ⊢ { x := line (k_shi i 0) (k_slo i 0) (k_sdir i 0), y := line (k_shi i 1) (k_slo i 1) (k_sdir i 1), m := 0, E := 0, F := 0 }.Has s (y ↑0) (y (↑0 - 1)) ∧ { x := line (k_shi i 1) (k_slo i 1) (k_sdir i 1), y := line (k_shi i 0) (k_slo i 0) (k_sdir i 0), m := 0, E := 0, F := 0 }.Has s (y (-↑0 - 1)) (y (-↑0))
  · constructor <;> apply Curve.Has.exact hs <;> simp [e0, e1, line, kSeg, Hen.X.ev, mul_comm]
  --> ⊢ k_snoise i ≤ 1152921504606846975
  all_goals omega

end F
end
end Hen
end

section -- K.Test
end

section -- L.Rep
/-! Certificates that are cheap for the kernels: a linear form is coded as one big number, with a digit for each variable.  Owner: helper5. -/

namespace Hen.Fast
open Finset
open Lean (RArray)

local infixl:65 " +' " => Nat.add
local infixl:65 " -' " => Nat.sub
local infixl:70 " *' " => Nat.mul
local infixl:70 " /' " => Nat.div
local infixl:70 " %' " => Nat.mod
local infixr:75 " ^' " => Nat.pow

section
variable {R : Type} [CommRing R] (B h : ℕ) (g : ℕ → R)

def top := B.succ *' B.succ ^' h.succ
def code (s i : ℕ) := 2 *' B.succ ^' h.succ +' B.succ ^' i -' s %' 2 *' 2 *' B.succ ^' i +' top B h *' (i -' h)
def test (t : ℕ) := t %' B.succ ^' h.succ +' t /' top B h

/-- The size of t bounds the coefficients, so its residue determines them. -/
def Rep (t : ℕ) (x : R) : Prop := t < top B h → ∃ c : ℕ → ℤ,
  (∀ i, |c i| * (B.succ ^ h.succ : ℕ) ≤ t) ∧ ((B.succ ^ h.succ : ℕ) : ℤ) ∣ t - ∑ i ∈ range h.succ, c i * (B.succ ^ i : ℕ) ∧ x = ∑ i ∈ range h.succ, c i * g i

variable {B h g} {t u n : ℕ} {x y : R}

theorem Rep.zero : Rep B h g 0 0 := fun _ => ⟨0, by simp⟩

theorem Rep.as (p : Rep B h g t x) (e : x = y := by push_cast; ring) : Rep B h g t y := e ▸ p

theorem Rep.add (p : Rep B h g t x) (q : Rep B h g u y) : Rep B h g (t + u) (x + y) := fun l => by
  --> ⊢ ∃ c, (∀ (i : ℕ), |c i| * ↑(B.succ ^ h.succ) ≤ ↑(t + u)) ∧ ↑(B.succ ^ h.succ) ∣ ↑(t + u) - ∑ i ∈ range h.succ, c i * ↑(B.succ ^ i) ∧ x + y = ∑ i ∈ range h.succ, ↑(c i) * g i
  obtain ⟨c, c1, c2, rfl⟩ := p (by omega)
  --> c : ℕ → ℤ;  c1 : ∀ (i : ℕ), |c i| * ↑(B.succ ^ h.succ) ≤ ↑t
  --> c2 : ↑(B.succ ^ h.succ) ∣ ↑t - ∑ i ∈ range h.succ, c i * ↑(B.succ ^ i)
  --> p : Rep B h g t (∑ i ∈ range h.succ, ↑(c i) * g i)
  --> ⊢ ∃ c_1, (∀ (i : ℕ), |c_1 i| * ↑(B.succ ^ h.succ) ≤ ↑(t + u)) ∧ ↑(B.succ ^ h.succ) ∣ ↑(t + u) - ∑ i ∈ range h.succ, c_1 i * ↑(B.succ ^ i) ∧ ∑ i ∈ range h.succ, ↑(c i) * g i + y = ∑ i ∈ range h.succ, ↑(c_1 i) * g i
  obtain ⟨d, d1, d2, rfl⟩ := q (by omega)
  --> d : ℕ → ℤ;  d1 : ∀ (i : ℕ), |d i| * ↑(B.succ ^ h.succ) ≤ ↑u
  --> d2 : ↑(B.succ ^ h.succ) ∣ ↑u - ∑ i ∈ range h.succ, d i * ↑(B.succ ^ i)
  --> q : Rep B h g u (∑ i ∈ range h.succ, ↑(d i) * g i)
  --> ⊢ ∃ c_1, … ∧ … ∧ ∑ i ∈ range h.succ, ↑(c i) * g i + ∑ i ∈ range h.succ, ↑(d i) * g i = ∑ i ∈ range h.succ, ↑(c_1 i) * g i
  refine ⟨fun i => c i + d i, fun i => by grw [abs_add_le, add_mul, c1, d1]; rfl, ?_, ?_⟩ <;> simp only [Int.cast_add, add_mul, sum_add_distrib]
  --> ⊢ ↑(B.succ ^ h.succ) ∣ ↑(t + u) - (∑ x ∈ range h.succ, c x * ↑(B.succ ^ x) + ∑ x ∈ range h.succ, d x * ↑(B.succ ^ x))
  exact (c2.add d2).trans (sub_add_sub_comm ..).dvd

theorem Rep.mul (p : Rep B h g t x) : ∀ n : ℕ, Rep B h g (n * t) (n * x)
  | 0 => by simpa using zero
  | n + 1 => Nat.succ_mul .. ▸ ((p.mul n).add p).as

theorem Rep.unless (p : n = 0 → Rep B h g t x) : Rep B h g (t + top B h * n) x := by
  cases n
  --> p : 0 = 0 → Rep B h g t x  ⊢ Rep B h g (t + top B h * 0) x
  exacts [p rfl, fun l => by rw [mul_add_one] at l; /-> p : n✝ + 1 = 0 → Rep B h g t x;  l : t + (top B h * n✝ + top B h) < top B h  ⊢ ∃ c, (∀ (i : ℕ), |c i| * ↑(B.succ ^ h.succ) ≤ ↑(t + top B h * (n✝ + 1))) ∧ ↑(B.succ ^ h.succ) ∣ ↑(t + top B h * (n✝ + 1)) - ∑ i ∈ range h.succ, c i * ↑(B.succ ^ i) ∧ x = ∑ i ∈ range h.succ, ↑(c i) * g i -/ omega]

theorem Rep.code (s i : ℕ) : Rep B h g (code B h s i) ((-1) ^ s * g i) :=
  .unless (n := i - h) (t := 2 * B.succ ^ h.succ + B.succ ^ i - s % 2 * 2 * B.succ ^ i) fun e _ => by
    --> ⊢ ∃ c, (∀ (i_1 : ℕ), |c i_1| * ↑(B.succ ^ h.succ) ≤ ↑(2 * B.succ ^ h.succ + B.succ ^ i - s % 2 * 2 * B.succ ^ i)) ∧ ↑(B.succ ^ h.succ) ∣ ↑(2 * B.succ ^ h.succ + B.succ ^ i - s % 2 * 2 * B.succ ^ i) - ∑ i ∈ range h.succ, c i * ↑(B.succ ^ i) ∧ (-1) ^ s * g i = ∑ i ∈ range h.succ, ↑(c i) * g i
    have l : i < h.succ := by omega
    have := Nat.pow_le_pow_right B.succ_pos l.le
    --> this : B.succ ^ i ≤ B.succ ^ h.succ
    use fun j => if j = i then (-1) ^ s else 0
    --> ⊢ (∀ (i_1 : ℕ), |(fun j => if j = i then (-1) ^ s else 0) i_1| * ↑(B.succ ^ h.succ) ≤ …) ∧ ↑(B.succ ^ h.succ) ∣ … - ∑ i_1 ∈ range h.succ, (fun j => if j = i then (-1) ^ s else 0) i_1 * ↑(B.succ ^ i_1) ∧ (-1) ^ s * g i = ∑ i_1 ∈ range h.succ, ↑((fun j => if j = i then (-1) ^ s else 0) i_1) * g i_1
    simp only [ite_mul, zero_mul, apply_ite, Int.cast_zero, sum_ite_eq', mem_range, l, if_true, abs_zero, abs_neg_one_pow]
    --> ⊢ (∀ (i_1 : ℕ), (if i_1 = i then 1 * ↑(B.succ ^ h.succ) else 0) ≤ …) ∧ ↑(B.succ ^ h.succ) ∣ … - (-1) ^ s * ↑(B.succ ^ i) ∧ (-1) ^ s * g i = ↑((-1) ^ s) * g i
    refine ⟨fun j => ?_, ⟨2, ?_⟩, by simp⟩ <;> rcases s.mod_two_eq_zero_or_one with e | e <;> simp only [neg_one_pow_eq_pow_mod_two (n := s), e] <;> omega

theorem Rep.test (p : Rep B h g t x) (e : test B h t = 0) : x = 0 := by
  obtain ⟨a, b⟩ := Nat.eq_zero_of_add_eq_zero e
  --> a : t %' B.succ ^' h.succ = 0;  b : t /' top B h = 0
  have l : t < B.succ * B.succ ^ h.succ := Nat.lt_of_div_eq_zero (by positivity) b
  obtain ⟨c, c1, c2, rfl⟩ := p l
  --> c : ℕ → ℤ;  c1 : ∀ (i : ℕ), |c i| * ↑(B.succ ^ h.succ) ≤ ↑t
  --> c2 : ↑(B.succ ^ h.succ) ∣ ↑t - ∑ i ∈ range h.succ, c i * ↑(B.succ ^ i)
  --> p : Rep B h g t (∑ i ∈ range h.succ, ↑(c i) * g i)  ⊢ ∑ i ∈ range h.succ, ↑(c i) * g i = 0
  replace c2 := (dvd_sub_right (Int.ofNat_dvd.2 (Nat.dvd_of_mod_eq_zero a))).1 c2
  --> c2 : ↑(B.succ ^' h.succ) ∣ ∑ i ∈ range h.succ, c i * ↑(B.succ ^ i)
  have (k) (l' : k ≤ h.succ) : ∀ i < k, c i = 0 := by
    induction k with
    --> l' : 0 ≤ h.succ  ⊢ ∀ i < 0, c i = 0
    | zero => simp
    | succ k ih =>
      --> ih : k ≤ h.succ → ∀ i < k, c i = 0;  l' : k + 1 ≤ h.succ  ⊢ ∀ i < k + 1, c i = 0
      refine Nat.forall_lt_succ_right.2 ⟨ih (by omega), Int.eq_zero_of_abs_lt_dvd (m := B.succ) ?_ (lt_of_mul_lt_mul_right ((c1 k).trans_lt (Int.ofNat_lt.2 l)) (Int.natCast_nonneg _))⟩
      --> ⊢ ↑B.succ ∣ c k
      have d {i} (l : k < i) := Int.ofNat_dvd.2 (pow_dvd_pow B.succ l)
      --> d : ∀ {i : ℕ}, k < i → ↑(B.succ ^ k.succ) ∣ ↑(B.succ ^ i)
      have := (d l').trans c2
      --> this : ↑(B.succ ^ k.succ) ∣ ∑ i ∈ range h.succ, c i * ↑(B.succ ^ i)
      rwa [← add_sum_erase _ _ (mem_range.2 l'), dvd_add_left (dvd_sum fun i m => ?_), Nat.pow_succ', Nat.cast_mul, mul_dvd_mul_iff_right (by positivity)] at this
      --> this : ↑(B.succ ^ k.succ) ∣ c k * ↑(B.succ ^ k) + ∑ x ∈ (range h.succ).erase k, c x * ↑(B.succ ^ x)
      --> i : ℕ;  m : i ∈ (range h.succ).erase k  ⊢ ↑(B.succ ^ k.succ) ∣ c i * ↑(B.succ ^ i)
      rcases (ne_of_mem_erase m).lt_or_gt with l | l
      --> l : i < k
      exacts [by simp [ih (by omega) i l], (d l).mul_left _]
  exact sum_eq_zero fun i m => by simp [this _ le_rfl i (mem_range.1 m)]
end

/-! Integers.  Variable 0 is the constant, and s is the sign. -/
section
variable (ρ : RArray ℤ) (s : Bool)

def unit (i : ℕ) := code (1024 ^' 40 -' 1) 40 s.toNat i
def sign (x : ℤ) := bif s then -x else x
structure Lin (x : ℤ) (t : ℕ) : Prop where
  out : Rep (1024 ^' 40 -' 1) 40 (fun i => if i = 0 then 1 else ρ.get i) t (sign s x)
def Ge (t : ℕ) := ∃ x ≥ 0, Lin ρ false x t
def Opp (t u : ℕ) := ∃ x, Lin ρ false x t ∧ Lin ρ true x u

theorem Lin.as {ρ s r x y t} (p : Lin ρ s x t) (e : sign s x = sign r y := by simp [sign]) : Lin ρ r y t := ⟨e ▸ p.1⟩
theorem Lin.unit (i) : Lin ρ s (if i = 0 then 1 else ρ.get i) (unit s i) := ⟨(Rep.code _ i).as <| by cases s; /-> ⊢ ((-1) ^ false.toNat * if i = 0 then 1 else ρ.get i) = sign false (if i = 0 then 1 else ρ.get i) -/ exacts [one_mul _, neg_one_mul _]⟩
theorem Lin.var (i : ℕ) : Lin ρ s (ρ.get i.succ) (Fast.unit s i.succ) := unit ρ s i.succ
theorem Lin.rw (x y) (e : x = y) (t) (p : Lin ρ s y t) : Lin ρ s x t := e ▸ p
theorem Lin.neg (x t) (p : Lin ρ (!s) x t) : Lin ρ s (-x) t := by cases s <;> exact p.as
theorem Lin.add (x t) (p : Lin ρ s x t) (y u) (q : Lin ρ s y u) : Lin ρ s (x + y) (t +' u) :=
  ⟨(p.1.add q.1).as <| by cases s; /-> p : Lin ρ false x t;  q : Lin ρ false y u  ⊢ sign false x + sign false y = sign false (x + y) -/ exacts [rfl, (neg_add ..).symm]⟩
theorem Lin.sub (x t) (p : Lin ρ s x t) (y u) (q : Lin ρ (!s) y u) : Lin ρ s (x - y) (t +' u) := p.add _ _ _ _ _ _ (q.neg ..)
theorem Lin.left (n x t) (p : Lin ρ s x t) : Lin ρ s (.ofNat n * x) (n *' t) := ⟨(p.1.mul n).as <| by cases s <;> simp [sign]⟩
theorem Lin.left' (n x t) (p : Lin ρ (!s) x t) : Lin ρ s (-.ofNat n * x) (n *' t) := neg_mul _ x ▸ (p.left ..).neg ..
theorem Lin.right (n x t) (p : Lin ρ s x t) : Lin ρ s (x * .ofNat n) (n *' t) := mul_comm _ x ▸ p.left ..
theorem Lin.right' (n x t) (p : Lin ρ (!s) x t) : Lin ρ s (x * -.ofNat n) (n *' t) := mul_comm _ x ▸ p.left' ..
theorem Lin.num (n) : Lin ρ s (.ofNat n) (n *' Fast.unit s 0) := ((unit ρ s 0).left ..).as
theorem Lin.num' (n) : Lin ρ s (-.ofNat n) (n *' Fast.unit (!s) 0) := (num ..).neg ..
theorem Lin.nadd (x t : ℕ) (p : Lin ρ s x t) (y u : ℕ) (q : Lin ρ s y u) : Lin ρ s (x + y : ℕ) (t +' u) := p.add _ _ _ _ _ _ q

theorem Ge.pos (x t) (p : Lin ρ false x t) (e : 0 ≤ x) : Ge ρ t := ⟨x, e, p⟩
theorem Ge.zero (x t) (p : Lin ρ s x t) (e : x = 0) : Ge ρ t := ⟨0, le_rfl, by subst e; /-> p : Lin ρ s 0 t  ⊢ Lin ρ false 0 t -/ exact p.as⟩
theorem Ge.le (x t) (p : Lin ρ true x t) (y u) (q : Lin ρ false y u) (e : x ≤ y) : Ge ρ (t +' u) :=
  ⟨_, le_neg_add_iff_le.2 e, (p.neg ρ false ..).add _ _ _ _ _ _ q⟩
theorem Ge.lt (x t) (p : Lin ρ true x t) (y u) (q : Lin ρ false y u) (e : x < y) : Ge ρ (t +' unit true 0 +' u) :=
  le _ _ _ (p.add _ _ _ _ _ _ (.unit _ _ 0)) _ _ q e
theorem Ge.add (t) (p : Ge ρ t) (m u) (q : Ge ρ u) (n) : Ge ρ (m *' t +' n *' u) :=
  have ⟨x, _, p⟩ := p; have ⟨y, _, q⟩ := q
  ⟨m * x + n * y, by positivity, (p.left ..).add _ _ _ _ _ _ (q.left ..)⟩
theorem Opp.nil : Opp ρ (nat_lit 0) (nat_lit 0) := ⟨0, ⟨.zero⟩, ⟨.zero⟩⟩
theorem Opp.cons (i n t u) : Opp ρ t u → Opp ρ (n *' unit s i +' t) (n *' unit (!s) i +' u) := fun ⟨x, p, q⟩ => by
  --> ⊢ Opp ρ (n *' unit s i +' t) (n *' unit (!s) i +' u)
  refine ⟨.ofNat n * sign s (if i = 0 then 1 else ρ.get i) + x, .add _ _ _ _ (.left _ _ _ _ _ ?_) _ _ p, .add _ _ _ _ (.left _ _ _ _ _ ?_) _ _ q⟩ <;>
    cases s <;> exact (Lin.unit ..).as
theorem Ge.cut (t) (p : Ge ρ t) (u v) (q : Opp ρ u v) (n r : ℕ) (e : test (1024 ^' 40 -' 1) 40 (t +' n *' v +' r *' unit true 0) +' (r.succ -' n) = nat_lit 0) : Ge ρ u := by
  obtain ⟨⟨x, _, p⟩, ⟨y, q, q'⟩, a, b⟩ := And.intro p (And.intro q (Nat.eq_zero_of_add_eq_zero e))
  --> x : ℤ;  left✝ : x ≥ 0;  p : Lin ρ false x t;  y : ℤ;  q : Lin ρ false y u;  q' : Lin ρ true y v
  --> a : test (1024 ^' 40 -' 1) 40 (t +' n *' v +' r *' unit true 0) = 0;  b : r.succ -' n = 0
  have : x + n * -y + -r = 0 := ((p.1.add (q'.1.mul n)).add (Lin.num ρ true r).1).test a
  have := Nat.le_of_sub_eq_zero b
  --> this : r.succ ≤ n
  exact ⟨y, not_lt.1 fun _ => by have := le_mul_of_one_le_right (b := -y) (Int.natCast_nonneg n); omega, q⟩
theorem Ge.false (t) (p : Ge ρ t) (r : ℕ) (e : test (1024 ^' 40 -' 1) 40 (t +' r.succ *' unit false 0) = nat_lit 0) : False := by
  obtain ⟨x, _, p⟩ := p
  --> x : ℤ;  left✝ : x ≥ 0;  p : Lin ρ Bool.false x t
  have : x + r.succ = 0 := (p.1.add (Lin.num ρ .false _).1).test e
  omega
end

/-! Real polynomials.  A monomial is a product of primes. -/
inductive T
  | zero | one | num (n : ℕ) | npow (b n : ℕ) | sci (m e : ℕ) | var (i : ℕ)
  | add (a b : T) | sub (a b : T) | mul (a b : T) | neg (a : T) | pow (n : ℕ) (a : T) | inv (n d : ℕ) (b : T) | div (n d : ℕ) (b a : T)

def prime (i : ℕ) := i %' 40 *' (i %' 40).succ +' 41

theorem is_prime (i) : (prime i).Prime := by
  have : ∀ i < 40, (i * i.succ + 41).Coprime (.factorial 40) ∧ i * i.succ + 41 < 41 * 41 := by decide
  obtain ⟨a, b⟩ := this (i % 40) (by omega)
  --> a : (i % 40 * (i % 40).succ + 41).Coprime (Nat.factorial 40)
  --> b : i % 40 * (i % 40).succ + 41 < 41 * 41
  refine Nat.prime_def_le_sqrt.2 ⟨Nat.le_add_left 2 (_ + 39), fun m _ l d => ?_⟩
  --> m : ℕ;  x✝ : 2 ≤ m;  l : m ≤ (prime i).sqrt;  d : m ∣ prime i  ⊢ False
  have := Nat.eq_one_of_dvd_coprimes a d (Nat.dvd_factorial (by omega) (Nat.le_of_lt_succ (l.trans_lt (Nat.sqrt_lt.2 b))))
  --> this : m = 1
  omega

noncomputable section
variable (ρ : RArray ℝ) (B h Q tab : ℕ)

abbrev den : T → ℝ := T.rec 0 1 (↑) (fun b n => b ^ n) (OfScientific.ofScientific · true) (ρ.get <| prime ·) (fun _ _ => HAdd.hAdd) (fun _ _ => HSub.hSub)
  (fun _ _ => HMul.hMul) (fun _ => Neg.neg) (fun n _ x => x ^ n) (fun _ _ _ => Inv.inv) fun _ _ _ _ y x => x / y

local notation "K" => ℕ → ℕ → ℕ → ℕ

/-- Adds up `k s c m` over the terms (-1)^s c m of the expansion. -/
def ev (l : K) : T → K → K := T.rec (fun _ _ _ _ => 0) (·) (fun n k s c => k s (c *' n)) (fun b n k s c => k s (c *' b ^' n))
  (fun d e k s c m => k s (c /' 10 ^' e *' d) m +' top B h *' (c %' 10 ^' e)) (fun i k s c m => k s c (m *' prime i))
  (fun _ _ f g k s c m => f k s c m +' g k s c m) (fun _ _ f g k s c m => f k s c m +' g k s.succ c m) (fun _ _ f g k => f (g k))
  (fun _ f k s => f k s.succ) (fun n _ f k => n.rec k fun _ => f) (fun n d _ => inv n d) fun n d _ _ g f k => inv n d g (f k)
where inv (n d : ℕ) (g : K → K) (k : K) : K := fun s c m => k s (c /' n *' d) m +' top B h *' (test B h (g l 0 d 1 +' l 1 n 1) +' c %' n)

/-- The digits of `tab` in base 2Q are the monomials, in order. -/
def slot (m : ℕ) :=
  have u := (2 *' Q) ^' h.succ /' (2 *' Q -' 1)
  (((Q -' 1 +' m) *' u -' tab) /' Q).land u %' (2 *' Q -' 1)
def digit (i : ℕ) := tab /' (2 *' Q) ^' i %' (2 *' Q)
def leaf : K := fun s c m => c *' (code B h s (slot h Q tab m) +' top B h *' (digit Q tab (slot h Q tab m)).xor m)
def check (e : T) := test B h (ev B h (leaf B h Q tab) e (leaf B h Q tab) 0 1 1)

def mon (m : ℕ) := (m.primeFactorsList.map ρ.get).prod
def Good (k : K) (y : ℝ) := ∀ s c m, m ≠ 0 → Rep B h (mon ρ <| digit Q tab ·) (k s c m) ((-1) ^ s * c * mon ρ m * y)

theorem good_leaf : Good ρ B h Q tab (leaf B h Q tab) 1 := fun s c m _ =>
  ((Rep.unless (x := (-1) ^ s * mon ρ m) fun e => (Rep.code _ _).as (by rw [Nat.xor_eq_zero_iff.1 e])).mul c).as

theorem good_ev (e k y) (p : Good ρ B h Q tab k y) : Good ρ B h Q tab (ev B h (leaf B h Q tab) e k) (den ρ e * y) := by
  have by_ {k y} (p : Good ρ B h Q tab k y) {x : ℝ} {n d s c m : ℕ} (e : n ≠ 0 → x * n = d) (z : c % n = 0) (l : m ≠ 0) :
      Rep B h (mon ρ <| digit Q tab ·) (k s (c / n * d) m) ((-1) ^ s * c * mon ρ m * (x * y)) := (p _ _ _ l).as <| by
    --> p✝ : Good ρ B h Q tab k✝ y✝;  x : ℝ;  n d s c m : ℕ;  e : n ≠ 0 → x * ↑n = ↑d;  z : c % n = 0
    --> l : m ≠ 0  ⊢ (-1) ^ s * ↑(c / n * d) * mon ρ m * y = (-1) ^ s * ↑c * mon ρ m * (x * y)
    obtain ⟨c, rfl⟩ := Nat.dvd_of_mod_eq_zero z
    --> z : n * c % n = 0
    --> ⊢ (-1) ^ s * ↑(n * c / n * d) * mon ρ m * y = (-1) ^ s * ↑(n * c) * mon ρ m * (x * y)
    rcases eq_or_ne n 0 with rfl | z
    --> e : 0 ≠ 0 → x * ↑0 = ↑d;  z : 0 * c % 0 = 0
    --> ⊢ (-1) ^ s * ↑(0 * c / 0 * d) * mon ρ m * y = (-1) ^ s * ↑(0 * c) * mon ρ m * (x * y)
    exacts [by simp, by rw [mul_div_cancel_left₀ _ z]; push_cast [← e z]; /-> e : n ≠ 0 → x * ↑n = ↑d;  z : n ≠ 0  ⊢ (-1) ^ s * (↑c * (x * ↑n)) * mon ρ m * y = (-1) ^ s * (↑n * ↑c) * mon ρ m * (x * y) -/ ring]
  have L := good_leaf ρ B h Q tab
  --> L : Good ρ B h Q tab (leaf B h Q tab) 1
  have inv {n d k x y} {g : K → K} (q : Good ρ B h Q tab (g (leaf B h Q tab)) (x * 1)) (p : Good ρ B h Q tab k y) :
      Good ρ B h Q tab (ev.inv B h (leaf B h Q tab) n d g k) (x⁻¹ * y) := fun s c m l => .unless fun z => by
    --> p✝ : Good ρ B h Q tab k✝ y✝;  n d : ℕ;  x : ℝ;  g : (ℕ → ℕ → ℕ → ℕ) → ℕ → ℕ → ℕ → ℕ
    --> q : Good ρ B h Q tab (g (leaf B h Q tab)) (x * 1);  s c m : ℕ;  l : m ≠ 0
    --> z : test B h (g (leaf B h Q tab) 0 d 1 +' leaf B h Q tab 1 n 1) +' c %' n = 0
    --> ⊢ Rep B h (fun x => mon ρ (digit Q tab x)) (k s (c /' n *' d) m) ((-1) ^ s * ↑c * mon ρ m * (x⁻¹ * y))
    obtain ⟨a, b⟩ := Nat.eq_zero_of_add_eq_zero z
    --> a : test B h (g (leaf B h Q tab) 0 d 1 +' leaf B h Q tab 1 n 1) = 0;  b : c %' n = 0
    have : d * x = n := by simpa [mon, add_neg_eq_zero] using ((q 0 d 1 one_ne_zero).add (L 1 n 1 one_ne_zero)).test a
    exact by_ p (fun z => by rw [← this, mul_comm, mul_inv_cancel_right₀ (right_ne_zero_of_mul (this ▸ Nat.cast_ne_zero.2 z))]) b l
  induction e generalizing k y with
  --> a b : T
  --> f : ∀ (k : ℕ → ℕ → ℕ → ℕ) (y : ℝ), Good ρ B h Q tab k y → Good ρ B h Q tab (ev B h (leaf B h Q tab) a k) (den ρ a * y)
  --> g : ∀ (k : ℕ → ℕ → ℕ → ℕ) (y : ℝ), Good ρ B h Q tab k y → Good ρ B h Q tab (ev B h (leaf B h Q tab) b k) (den ρ b * y)
  --> ⊢ Good ρ B h Q tab (ev B h (leaf B h Q tab) (a.mul b) k) (den ρ (a.mul b) * y)
  | mul a b f g => exact mul_assoc _ _ y ▸ f _ _ (g k y p)
  --> n d : ℕ;  b : T
  --> g : ∀ (k : ℕ → ℕ → ℕ → ℕ) (y : ℝ), Good ρ B h Q tab k y → Good ρ B h Q tab (ev B h (leaf B h Q tab) b k) (den ρ b * y)
  --> ⊢ Good ρ B h Q tab (ev B h (leaf B h Q tab) (T.inv n d b) k) (den ρ (T.inv n d b) * y)
  | inv n d b g => exact inv (g _ _ L) p
  --> n d : ℕ;  b a : T
  --> g : ∀ (k : ℕ → ℕ → ℕ → ℕ) (y : ℝ), Good ρ B h Q tab k y → Good ρ B h Q tab (ev B h (leaf B h Q tab) b k) (den ρ b * y)
  --> f : ∀ (k : ℕ → ℕ → ℕ → ℕ) (y : ℝ), Good ρ B h Q tab k y → Good ρ B h Q tab (ev B h (leaf B h Q tab) a k) (den ρ a * y)
  --> ⊢ Good ρ B h Q tab (ev B h (leaf B h Q tab) (T.div n d b a) k) (den ρ (T.div n d b a) * y)
  | div n d b a g f => exact fun s c m l => (inv (g _ _ L) (f k y p) s c m l).as (by dsimp only [den]; /-> s c m : ℕ;  l : m ≠ 0  ⊢ (long) -/ ring)
  --> n : ℕ;  a : T
  --> f : ∀ (k : ℕ → ℕ → ℕ → ℕ) (y : ℝ), Good ρ B h Q tab k y → Good ρ B h Q tab (ev B h (leaf B h Q tab) a k) (den ρ a * y)
  --> ⊢ Good ρ B h Q tab (ev B h (leaf B h Q tab) (T.pow n a) k) (den ρ (T.pow n a) * y)
  | pow n a f => induction n with
    --> ⊢ Good ρ B h Q tab (ev B h (leaf B h Q tab) (T.pow 0 a) k) (den ρ (T.pow 0 a) * y)
    | zero => exact (one_mul y).symm ▸ p |> id (α := Good _ _ _ _ _ k (1 * y))
    --> g : Good ρ B h Q tab (ev B h (leaf B h Q tab) (T.pow n a) k) (den ρ (T.pow n a) * y)
    --> ⊢ Good ρ B h Q tab (ev B h (leaf B h Q tab) (T.pow (n + 1) a) k) (den ρ (T.pow (n + 1) a) * y)
    | succ n g => exact fun s c m l => (f _ _ g s c m l).as (by dsimp only [den]; ring)
  --> d e : ℕ  ⊢ Good ρ B h Q tab (ev B h (leaf B h Q tab) (T.sci d e) k) (den ρ (T.sci d e) * y)
  | sci d e => exact fun s c m l => .unless fun z => by_ p (n := 10 ^ e) (by simp [den, NNRatCast.ofScientific_eq_ite]) z l
  --> ⊢ Good ρ B h Q tab (ev B h (leaf B h Q tab) T.zero k) (den ρ T.zero * y)
  | zero => exact fun _ _ _ _ => Rep.zero.as (by simp [den])
  | var i =>
    --> i : ℕ  ⊢ Good ρ B h Q tab (ev B h (leaf B h Q tab) (T.var i) k) (den ρ (T.var i) * y)
    have z := (is_prime i).ne_zero
    --> z : prime i ≠ 0
    refine fun s c m l => (p s c _ (mul_ne_zero l z)).as ?_
    --> s c m : ℕ;  l : m ≠ 0
    --> ⊢ (-1) ^ s * ↑c * mon ρ (m * prime i) * y = (-1) ^ s * ↑c * mon ρ m * (den ρ (T.var i) * y)
    simp [mon, den, ((Nat.perm_primeFactorsList_mul l z).map _).prod_eq, Nat.primeFactorsList_prime (is_prime i), mul_assoc]
  | add a b f g | sub a b f g => exact fun s c m l => ((f k y p s c m l).add (g k y p _ c m l)).as (by dsimp [den]; ring)
  --> a : T
  --> f : ∀ (k : ℕ → ℕ → ℕ → ℕ) (y : ℝ), Good ρ B h Q tab k y → Good ρ B h Q tab (ev B h (leaf B h Q tab) a k) (den ρ a * y)
  --> ⊢ Good ρ B h Q tab (ev B h (leaf B h Q tab) a.neg k) (den ρ a.neg * y)
  | neg a f => exact fun s c m l => (f k y p _ c m l).as (by dsimp [den]; ring)
  | _ => exact fun s c m l => (p s _ m l).as (by dsimp [den]; push_cast; ring)

theorem of_check (e) (z : check B h Q tab e = nat_lit 0) : den ρ e = 0 := by
  simpa [mon] using (good_ev ρ B h Q tab e _ _ (good_leaf _ _ _ _ _) 0 1 1 one_ne_zero).test z

def T.plus (e : T) (c : ℕ) (a b : T) := add (mul (num c) (sub b a)) e

theorem ring (c : ℕ) (a b) (z : den ρ (.plus (.num 0) c.succ a b) = 0) : den ρ a = den ρ b := by
  have : c.succ * (den ρ b - den ρ a) + (0 : ℕ) = 0 := z
  exact .symm <| by simpa [Nat.cast_add_one_ne_zero, sub_eq_zero] using this

variable (G : Prop) (s : ℕ) (e : T)
structure Pos : Prop where
  out : ¬G → 0 ≤ den ρ e ∧ (s ≠ 0 → 0 < den ρ e)

theorem Pos.nil : Pos ρ G s (.num s) := ⟨fun _ => ⟨s.cast_nonneg, fun z => Nat.cast_pos.2 z.bot_lt⟩⟩
theorem Pos.done (p : Pos ρ G s.succ e) (z : den ρ e = 0) : G := by_contra fun g => ((p.1 g).2 s.succ_ne_zero).ne' z

variable (p : Pos ρ G s e) (c : ℕ) (a b : T)
include p
theorem Pos.glt (l : den ρ b < den ρ a → G) : Pos ρ G s (e.plus c a b) := ⟨fun g =>
  have := mul_nonneg c.cast_nonneg (sub_nonneg.2 (not_lt.1 (mt l g)))
  ⟨add_nonneg this (p.1 g).1, fun z => add_pos_of_nonneg_of_pos this ((p.1 g).2 z)⟩⟩
theorem Pos.gle (l : den ρ b ≤ den ρ a → G) : Pos ρ G c (e.plus c a b) := ⟨fun g => ⟨((glt _ _ _ _ p c a b fun h => l h.le).1 g).1,
  fun z => add_pos_of_pos_of_nonneg (mul_pos (Nat.cast_pos.2 z.bot_lt) (sub_pos.2 (not_le.1 (mt l g)))) (p.1 g).1⟩⟩
theorem Pos.nlt (l : ¬den ρ b < den ρ a) : Pos ρ G s (e.plus c a b) := glt _ _ _ _ p _ _ _ l.elim
theorem Pos.nle (l : ¬den ρ b ≤ den ρ a) : Pos ρ G c (e.plus c a b) := gle _ _ _ _ p _ _ _ l.elim
theorem Pos.le (l : den ρ a ≤ den ρ b) : Pos ρ G s (e.plus c a b) := nlt _ _ _ _ p _ _ _ l.not_gt
theorem Pos.lt (l : den ρ a < den ρ b) : Pos ρ G c (e.plus c a b) := nle _ _ _ _ p _ _ _ l.not_ge
theorem Pos.eq (l : den ρ a = den ρ b) : Pos ρ G s (e.plus c a b) := le _ _ _ _ p _ _ _ l.le
theorem Pos.qe (l : den ρ b = den ρ a) : Pos ρ G s (e.plus c a b) := le _ _ _ _ p _ _ _ l.ge
end
end Fast
end Hen
end

section -- R.Walk
/-! Adding up `V` with randomised rounding onto the sets `r i + ℤ - [0, w]`, which preserves the mean of `exp (-l y)`.  Owner: helper5. -/

namespace Hen.Spot
open MeasureTheory ProbabilityTheory Chance Real Finset

structure Game where
  l : ℝ
  w : ℝ
  r : ℕ → ℝ
  V : ℕ → ℝ

variable (G : Game)

def Game.Step (r u y x : ℝ) : Prop :=
  ∃ k : ℤ, 1 - exp (-G.l * (y - (k + r))) ≤ u * (1 - exp (G.l * (G.w - 1))) ∧ k + r - G.w ≤ x ∧ (y ≤ x ∨ k + r ≤ x)

inductive Game.Path (d : Draw) : ℕ → ℝ → ℕ → ℝ → Prop
  | refl {g y c} : y ≤ c → Game.Path d g y g c
  | step {g y y' x n c} : y + G.V g ≤ y' → G.Step (G.r (g + 1)) (uniform d g) y' x → Game.Path d (g + 1) x n c → Game.Path d g y n c

variable {G} {d : Draw} {g m n : ℕ} {x y c : ℝ}

theorem Game.Path.le (h : G.Path d g y n c) : g ≤ n := by induction h <;> omega

theorem Game.Path.trans (h : G.Path d g y m x) (h' : G.Path d m x n c) : G.Path d g y n c := by
  induction h with
  --> a : y✝ + G.V g✝ ≤ y'✝;  b : G.Step (G.r (g✝ + 1)) (uniform d g✝) y'✝ x✝
  --> a✝ : G.Path d (g✝ + 1) x✝ n✝ c✝;  ih : G.Path d n✝ c✝ n c → G.Path d (g✝ + 1) x✝ n c
  --> h' : G.Path d n✝ c✝ n c  ⊢ G.Path d g✝ y✝ n c
  | step a b _ ih => exact .step a b (ih h')
  | refl e =>
    --> e : y✝ ≤ c✝;  h' : G.Path d g✝ c✝ n c  ⊢ G.Path d g✝ y✝ n c
    cases h' with
    --> a : c✝ ≤ c  ⊢ G.Path d n y✝ n c
    | refl a => exact .refl (e.trans a)
    --> b : G.Step (G.r (g✝ + 1)) (uniform d g✝) y'✝ x✝;  a : c✝ + G.V g✝ ≤ y'✝
    --> c : G.Path d (g✝ + 1) x✝ n c✝¹  ⊢ G.Path d g✝ y✝ n c✝¹
    | step a b c => exact .step (by linarith) b c

theorem Game.Path.shift (h : G.Path d g y n c) (j : ℕ) : G.Path d g (j + y) n (j + c) := by
  induction h with
  --> e : y✝ ≤ c✝  ⊢ G.Path d g✝ (↑j + y✝) g✝ (↑j + c✝)
  | refl e => exact .refl (by linarith)
  | @step _ _ y' _ _ _ a b _ ih =>
    --> y' : ℝ;  a : y✝ + G.V g✝ ≤ y';  b : G.Step (G.r (g✝ + 1)) (uniform d g✝) y' x✝
    --> a✝ : G.Path d (g✝ + 1) x✝ n✝ c✝;  ih : G.Path d (g✝ + 1) (↑j + x✝) n✝ (↑j + c✝)
    --> ⊢ G.Path d g✝ (↑j + y✝) n✝ (↑j + c✝)
    obtain ⟨k, b⟩ := b
    --> k : ℤ
    --> b : 1 - rexp (-G.l * (y' - (↑k + G.r (g✝ + 1)))) ≤ uniform d g✝ * (1 - rexp (G.l * (G.w - 1))) ∧ ↑k + G.r (g✝ + 1) - G.w ≤ x✝ ∧ (y' ≤ x✝ ∨ ↑k + G.r (g✝ + 1) ≤ x✝)
    exact .step (y' := j + y') (by linarith) ⟨j + k, by simpa [add_assoc] using b⟩ ih

theorem Game.two (hl : 0 < G.l) (hw : G.w < 1) (w0 : 0 ≤ G.w) (r y : ℝ) : ∃ p a b, 0 ≤ p ∧ p ≤ 1 ∧
    p * exp (G.l * (y - a)) + (1 - p) * exp (G.l * (y - b)) ≤ 1 ∧ ∀ u ≤ 1, ∀ x, G.Step r u y x → b ≤ x ∧ (u < p → a ≤ x) := by
  obtain ⟨j, j0, j1⟩ : ∃ j : ℤ, j + r < y ∧ y ≤ j + 1 + r :=
    ⟨⌈y - r⌉ - 1, by push_cast; /-> ⊢ ↑⌈y - r⌉ - 1 + r < y ∧ y ≤ ↑⌈y - r⌉ - 1 + 1 + r -/ constructor <;> linarith [Int.le_ceil (y - r), Int.ceil_lt_add_one (y - r)]⟩
  have q : 0 < 1 - exp (G.l * (G.w - 1)) := by rw [sub_pos, exp_lt_one_iff]; /-> ⊢ G.l * (G.w - 1) < 0 -/ nlinarith
  obtain ⟨p, hp⟩ : ∃ p, p * (1 - exp (G.l * (G.w - 1))) = 1 - exp (-G.l * (y - (j + r))) := ⟨_, div_mul_cancel₀ _ q.ne'⟩
  have p0 : 0 ≤ p := nonneg_of_mul_nonneg_left (by rw [hp, sub_nonneg, exp_le_one_iff]; nlinarith) q
  refine ⟨min p 1, max y (j + 1 + r - G.w), j + r, by positivity, min_le_right _ _, ?_, fun u u1 x ⟨k, a, b, c⟩ => ?_⟩
  --> ⊢ min p 1 * rexp (G.l * (y - max y (↑j + 1 + r - G.w))) + (1 - min p 1) * rexp (G.l * (y - (↑j + r))) ≤ 1
  · rcases min_cases p 1 with ⟨e, -⟩ | ⟨e, -⟩ <;> rw [e]
    --> e : min p 1 = p
    --> ⊢ p * rexp (G.l * (y - max y (↑j + 1 + r - G.w))) + (1 - p) * rexp (G.l * (y - (↑j + r))) ≤ 1
    · have : exp (G.l * (y - (j + r))) * exp (-G.l * (y - (j + r))) = 1 := by simp [← exp_add]
      grw [← le_max_right, show G.l * (y - (j + 1 + r - G.w)) = G.l * (y - (j + r)) + G.l * (G.w - 1) by ring, exp_add]
      --> ⊢ p * (rexp (G.l * (y - (↑j + r))) * rexp (G.l * (G.w - 1))) + (1 - p) * rexp (G.l * (y - (↑j + r))) ≤ 1
      linear_combination this - exp (G.l * (y - (j + r))) * hp
    --> e : min p 1 = 1
    --> ⊢ 1 * rexp (G.l * (y - max y (↑j + 1 + r - G.w))) + (1 - 1) * rexp (G.l * (y - (↑j + r))) ≤ 1
    · grw [← le_max_left]; /-> ⊢ 1 * rexp (G.l * (y - y)) + (1 - 1) * rexp (G.l * (y - (↑j + r))) ≤ 1 -/ simp
  --> u : ℝ;  u1 : u ≤ 1;  x : ℝ;  x✝ : G.Step r u y x;  k : ℤ
  --> a : 1 - rexp (-G.l * (y - (↑k + r))) ≤ u * (1 - rexp (G.l * (G.w - 1)));  b : ↑k + r - G.w ≤ x
  --> c : y ≤ x ∨ ↑k + r ≤ x  ⊢ ↑j + r ≤ x ∧ (u < min p 1 → max y (↑j + 1 + r - G.w) ≤ x)
  obtain h | rfl | h : k + 1 ≤ j ∨ k = j ∨ j + 1 ≤ k := by omega
  · rify at h
    --> h : ↑k + 1 ≤ ↑j
    grw [u1, one_mul, sub_le_sub_iff_left, exp_le_exp] at a
    --> a : G.l * (G.w - 1) ≤ -G.l * (y - (↑k + r))
    nlinarith
  --> ⊢ ↑k + r ≤ x ∧ (u < min p 1 → max y (↑k + 1 + r - G.w) ≤ x)
  · exact ⟨c.elim j0.le.trans id, fun h => ((le_of_mul_le_mul_right (hp ▸ a) q).not_gt (lt_min_iff.1 h).1).elim⟩
  · rify at h
    --> h : ↑j + 1 ≤ ↑k
    exact ⟨by linarith, fun _ => max_le (by rcases c with c | c <;> linarith) (by linarith)⟩

theorem Game.bound (hl : 0 < G.l) (hw : G.w < 1) (w0 : 0 ≤ G.w) (hg : g ≤ n) (c y : ℝ) : ∃ E,
    MeasurableSet[⨆ i ∈ Set.Ici g, .comap (uniform · i) inferInstance] E ∧ (∀ d, G.Path d g y n c → d ∈ E) ∧
    law.real E ≤ exp (G.l * (c - ∑ i ∈ Ico g n, G.V i - y)) := by
  induction hg using Nat.decreasingInduction generalizing y with
  | self =>
    --> ⊢ ∃ E, MeasurableSet E ∧ (∀ (d : Draw), G.Path d n y n c → d ∈ E) ∧ law.real E ≤ rexp (G.l * (c - ∑ i ∈ Ico n n, G.V i - y))
    refine ⟨{_d | y ≤ c}, .const _, fun d h => ?_, ?_⟩
    --> d : Draw;  h : G.Path d n y n c  ⊢ d ∈ {_d | y ≤ c}
    · cases h with
      --> a : y ≤ c
      | refl a => exact a
      --> a✝¹ : G.Step (G.r (n + 1)) (uniform d n) y'✝ x✝;  a✝ : y + G.V n ≤ y'✝;  a : G.Path d (n + 1) x✝ n c
      | step _ _ a => exact (Nat.not_succ_le_self _ a.le).elim
    --> ⊢ law.real {_d | y ≤ c} ≤ rexp (G.l * (c - ∑ i ∈ Ico n n, G.V i - y))
    · by_cases h : y ≤ c <;> simp [h, hl, exp_nonneg]
  | of_succ g hg ih =>
    --> hg : g < n
    --> ih : ∀ (y : ℝ), ∃ E, MeasurableSet E ∧ (∀ (d : Draw), G.Path d (g + 1) y n c → d ∈ E) ∧ law.real E ≤ rexp (G.l * (c - ∑ i ∈ Ico (g + 1) n, G.V i - y))
    obtain ⟨p, a, b, p0, p1, le, h⟩ := G.two hl hw w0 (G.r (g + 1)) (y + G.V g)
    --> p a b : ℝ;  p0 : 0 ≤ p;  p1 : p ≤ 1
    --> le : p * rexp (G.l * (y + G.V g - a)) + (1 - p) * rexp (G.l * (y + G.V g - b)) ≤ 1
    --> h : ∀ u ≤ 1, ∀ (x : ℝ), G.Step (G.r (g + 1)) u (y + G.V g) x → b ≤ x ∧ (u < p → a ≤ x)
    choose E mE sub bd using ih
    --> E : ℝ → Set Draw;  mE : ∀ (y : ℝ), MeasurableSet (E y)
    --> sub : ∀ (y : ℝ) (d : Draw), G.Path d (g + 1) y n c → d ∈ E y
    --> bd : ∀ (y : ℝ), law.real (E y) ≤ rexp (G.l * (c - ∑ i ∈ Ico (g + 1) n, G.V i - y))
    let m (i : ℕ) : MeasurableSpace Draw := .comap (uniform · i) inferInstance
    have m1 : ⨆ i ∈ Set.Ici (g + 1), m i ≤ ⨆ i ∈ Set.Ici g, m i := biSup_mono fun _ => Nat.le_of_succ_le
    have mC : MeasurableSet[m g] {d | uniform d g < p} := ⟨Set.Iio p, measurableSet_Iio, rfl⟩
    have m2 := le_biSup m (Set.mem_Ici.2 le_rfl) _ mC
    --> m2 : MeasurableSet {d | uniform d g < p}
    refine ⟨_, (m2.inter (m1 _ (mE a))).union (m2.compl.inter (m1 _ (mE b))), fun d t => ?_, (measureReal_union_le _ _).trans ?_⟩
    --> d : Draw;  t : G.Path d g y n c  ⊢ d ∈ {d | uniform d g < p} ∩ E a ∪ {d | uniform d g < p}ᶜ ∩ E b
    · cases t with
      --> hg : n < n;  le : p * rexp (G.l * (y + G.V n - a)) + (1 - p) * rexp (G.l * (y + G.V n - b)) ≤ 1
      --> h : ∀ u ≤ 1, ∀ (x : ℝ), G.Step (G.r (n + 1)) u (y + G.V n) x → b ≤ x ∧ (u < p → a ≤ x)
      --> sub : ∀ (y : ℝ) (d : Draw), G.Path d (n + 1) y n c → d ∈ E y
      --> bd : ∀ (y : ℝ), law.real (E y) ≤ rexp (G.l * (c - ∑ i ∈ Ico (n + 1) n, G.V i - y))
      --> m1 : ⨆ i ∈ Set.Ici (n + 1), m i ≤ ⨆ i ∈ Set.Ici n, m i;  mC m2 : MeasurableSet {d | uniform d n < p}
      --> a✝ : y ≤ c  ⊢ d ∈ {d | uniform d n < p} ∩ E a ∪ {d | uniform d n < p}ᶜ ∩ E b
      | refl => omega
      | step e s t =>
        --> s : G.Step (G.r (g + 1)) (uniform d g) y'✝ x✝;  e : y + G.V g ≤ y'✝;  t : G.Path d (g + 1) x✝ n c
        obtain ⟨k, s⟩ := s
        --> k : ℤ
        --> s : 1 - rexp (-G.l * (y'✝ - (↑k + G.r (g + 1)))) ≤ uniform d g * (1 - rexp (G.l * (G.w - 1))) ∧ ↑k + G.r (g + 1) - G.w ≤ x✝ ∧ (y'✝ ≤ x✝ ∨ ↑k + G.r (g + 1) ≤ x✝)
        grw [neg_mul, ← e, ← neg_mul] at s
        --> s : 1 - rexp (-G.l * (y + G.V g - (↑k + G.r (g + 1)))) ≤ … ∧ ↑k + G.r (g + 1) - G.w ≤ x✝ ∧ (y + G.V g ≤ x✝ ∨ ↑k + G.r (g + 1) ≤ x✝)
        have := h _ (uniform_mem d g).2 _ ⟨k, s⟩
        --> this : b ≤ x✝ ∧ (uniform d g < p → a ≤ x✝)
        exact (em _).imp (fun c => ⟨c, sub _ _ (.trans (.refl (this.2 c)) t)⟩) fun c => ⟨c, sub _ _ (.trans (.refl this.1) t)⟩
    --> ⊢ law.real ({d | uniform d g < p} ∩ E a) + law.real ({d | uniform d g < p}ᶜ ∩ E b) ≤ …
    have ind := indep_iSup_of_disjoint (fun i => (measurable_uniform i).comap_le) indep_uniform (S := {g}) (T := Set.Ici (g + 1)) (by simp)
    --> ind : Indep (⨆ i ∈ {g}, MeasurableSpace.comap (fun x => uniform x i) measurableSpace) (⨆ i ∈ Set.Ici (g + 1), MeasurableSpace.comap (fun x => uniform x i) measurableSpace) law
    rw [_root_.iSup_singleton, Indep_iff] at ind
    --> ind : ∀ (t1 t2 : Set Draw), MeasurableSet t1 → MeasurableSet t2 → law (t1 ∩ t2) = law t1 * law t2
    have pr : law.real {d | uniform d g < p} = p := by
      refine ((law_uniform g).measureReal_preimage (s := … (left out)
      --> ⊢ (ℙ.restrict (Set.Icc 0 1)).real (Set.Iio p) = p
      rw [measureReal_restrict_apply measurableSet_Iio, show Set.Iio p ∩ Set.Icc 0 1 = Set.Ico 0 p by clear * - p1; grind,
        volume_real_Ico_of_le p0, sub_zero]
    rw [Measure.real, Measure.real, ind _ _ mC (mE a), ind _ _ mC.compl (mE b)]
    --> ⊢ (law {d | uniform d g < p} * law (E a)).toReal + (law {d | uniform d g < p}ᶜ * law (E b)).toReal ≤ …
    simp only [ENNReal.toReal_mul, ← measureReal_def, probReal_compl_eq_one_sub ((measurable_uniform g).comap_le _ mC), pr]
    --> ⊢ p * law.real (E a) + (1 - p) * law.real (E b) ≤ rexp (G.l * (c - ∑ i ∈ Ico g n, G.V i - y))
    have := sub_nonneg.2 p1
    --> this : 0 ≤ 1 - p
    grw [bd, bd, sum_eq_sum_Ico_succ_bot hg]
    --> ⊢ p * rexp (G.l * (c - ∑ i ∈ Ico (g + 1) n, G.V i - a)) + (1 - p) * rexp (G.l * (c - ∑ i ∈ Ico (g + 1) n, G.V i - b)) ≤ rexp (G.l * (c - (G.V g + ∑ k ∈ Ico (g + 1) n, G.V k) - y))
    refine le_of_eq_of_le ?_ (mul_le_of_le_one_left (exp_nonneg _) le)
    --> ⊢ … = (p * rexp (G.l * (y + G.V g - a)) + (1 - p) * rexp (G.l * (y + G.V g - b))) * …
    simp only [add_mul, mul_assoc, ← exp_add]
    --> ⊢ … = p * rexp (G.l * (y + G.V g - a) + G.l * (c - (G.V g + ∑ i ∈ Ico (g + 1) n, G.V i) - y)) + (1 - p) * rexp (G.l * (y + G.V g - b) + G.l * (c - (G.V g + ∑ i ∈ Ico (g + 1) n, G.V i) - y))
    ring_nf

/-- `log (10 ^ 9) = 20.72327`. -/
theorem Game.sound (hl : 0 < G.l) (hw : G.w < 1) (w0 : 0 ≤ G.w) {P : Draw → Prop} (pass : (1 : ℝ) / 10 ^ 9 < law.real {d | P d})
    (h : ∀ d, P d → G.Path d 0 0 n c) : ∑ i ∈ range n, G.V i ≤ c + 20.7233 / G.l := by
  obtain ⟨E, -, sub, bd⟩ := G.bound hl hw w0 n.zero_le c 0
  --> E : Set Draw;  sub : ∀ (d : Draw), G.Path d 0 0 n c → d ∈ E
  --> bd : law.real E ≤ rexp (G.l * (c - ∑ i ∈ Ico 0 n, G.V i - 0))
  have num : (10 : ℝ) ^ 9 ≤ exp 20.7233 := by
    rw [show (20.7233 : ℝ) = (32 : ℕ) * 0.647603125 by norm_num, exp_nat_mul]
    --> ⊢ 10 ^ 9 ≤ rexp 0.647603125 ^ 32
    grw [← sum_le_exp_of_nonneg (by norm_num) 9]
    --> ⊢ 10 ^ 9 ≤ (∑ i ∈ range 9, 0.647603125 ^ i / ↑i.factorial) ^ 32
    norm_num [sum_range_succ, Nat.factorial]
  replace pass := pass.le.trans ((measureReal_mono fun d hd => sub d (h d hd)).trans bd)
  --> pass : 1 / 10 ^ 9 ≤ rexp (G.l * (c - ∑ i ∈ Ico 0 n, G.V i - 0))
  grw [num, one_div, ← exp_neg, exp_le_exp, ← range_eq_Ico] at pass
  --> pass : -20.7233 ≤ G.l * (c - ∑ i ∈ range n, G.V i - 0)
  rw [← sub_le_iff_le_add', le_div_iff₀ hl]
  --> ⊢ (∑ i ∈ range n, G.V i - c) * G.l ≤ 20.7233
  linarith

end Hen.Spot
end

section -- R.Round
/-! `r_round` makes a step of the game.  Owner: helper5. -/

namespace Hen.Spot
noncomputable section
open Chance Real Numerics

def pos (g : ℕ) : ℝ := r_at g / 4294967296 - 2 * g

def game (V : ℕ → ℝ) : Game := ⟨r_rate, r_slack / 4294967296, pos, fun g => V g * r_scale / 4294967296⟩

def Held (V : ℕ → ℝ) (d : Draw) (a g : ℕ) (acc : ℝ) : Prop := ∃ (k : ℤ) (x : ℝ), k * 4294967296 - r_slack ≤ x ∧ x ≤ k * 4294967296 ∧ x ≤ acc ∧
  (game V).Path d a (pos a) g (x / 4294967296 + pos g)

/-- The accumulator is right for the groups from `a` to `g`, if it is in range. -/
def Acc (V : ℕ → ℝ) (d : Draw) (a g : ℕ) (acc : ℝ) : Prop := 0 ≤ acc → acc < 2 ^ 150 → Held V d a g acc

variable {V : ℕ → ℝ} {d : Draw} {a g i : ℕ} {acc hi y r : ℝ}

theorem down_spec (y : ℝ) : ∃ n : ℕ, r_down y = n * 4294967296 := by
  unfold r_down r_whole r_lower r_p56
  --> ⊢ ∃ n, (if y * r_unit < 9223372036854775808 then ↑(r_floor (if y * r_unit < 4503599627370496 then 52 else 63) 0 (y * r_unit)) else ↑(r_floor 63 0 (y * r_unit / 72057594037927936)) * 72057594037927936 + ↑(r_floor 56 0 (y * r_unit - ↑(r_floor 63 0 (y * r_unit / 72057594037927936)) * 72057594037927936))) * 4294967296 = ↑n * 4294967296
  split
  --> h✝ : y * r_unit < 9223372036854775808  ⊢ ∃ n, … * 4294967296 = ↑n * 4294967296
  · exact ⟨_, rfl⟩
  --> h✝ : ¬y * r_unit < 9223372036854775808  ⊢ ∃ n, (… + …) * 4294967296 = ↑n * 4294967296
  · exact ⟨_, congrArg (· * _) ((congrArg (· + _) (Nat.cast_mul ..).symm).trans (Nat.cast_add ..).symm)⟩

theorem Acc.bad : Acc V d a g (2 ^ 200) := fun _ h => by norm_num at h

theorem Held.down (h : Held V d a g acc) (lt : acc + r_slack < r_down y + 4294967296) : Held V d a g (r_down y) := by
  obtain ⟨k, x, a, b, c, p⟩ := h
  --> k : ℤ;  x : ℝ;  a : ↑k * 4294967296 - ↑r_slack ≤ x;  b : x ≤ ↑k * 4294967296;  c : x ≤ acc
  --> p : (game V).Path d a✝ (pos a✝) g (x / 4294967296 + pos g)  ⊢ Held V d a✝ g (r_down y)
  obtain ⟨n, e⟩ := down_spec y
  --> n : ℕ;  e : r_down y = ↑n * 4294967296
  have : k ≤ n := Int.le_of_lt_add_one (by rify; /-> ⊢ ↑k < ↑n + 1 -/ linarith)
  exact ⟨k, x, a, b, by rify at this; linarith, p⟩

theorem Held.trim (h : Held V d a g acc) : Held V d a g (r_trim acc) := iteInduction (fun c => h.down c.2) fun _ => h

theorem window (r0 : 0 ≤ r) (h : cos (r * r_turn) < cos (y * r_turn)) : ∃ n : ℤ, |y - n * 4294967296| ≤ r := by
  refine ⟨round (y / 4294967296), le_of_not_gt fun lt => h.not_ge ?_⟩
  --> lt : r < |y - ↑(round (y / 4294967296)) * 4294967296|  ⊢ cos (y * r_turn) ≤ cos (r * r_turn)
  have p : 0 < π / 2147483648 := by positivity
  have n := abs_le.1 (abs_sub_round (y / 4294967296))
  --> n : -(1 / 2) ≤ y / 4294967296 - ↑(round (y / 4294967296)) ∧ y / 4294967296 - ↑(round (y / 4294967296)) ≤ 1 / 2
  generalize round (y / 4294967296) = k at *
  --> k : ℤ;  lt : r < |y - ↑k * 4294967296|
  --> n : -(1 / 2) ≤ y / 4294967296 - ↑k ∧ y / 4294967296 - ↑k ≤ 1 / 2
  replace n : |y - k * 4294967296| ≤ 2147483648 := abs_le.2 ⟨by linarith, by linarith⟩
  rw [r_turn, sub_self, zero_mul, add_zero]
  --> ⊢ cos (y * (π / 2147483648)) ≤ cos (r * (π / 2147483648))
  refine (cos_le_cos_of_nonneg_of_le_pi (by positivity) (by grw [n]; linarith) (mul_le_mul_of_nonneg_right lt.le p.le)).trans_eq' ?_
  --> ⊢ cos (|y - ↑k * 4294967296| * (π / 2147483648)) = cos (y * (π / 2147483648))
  rw [← cos_sub_int_mul_two_pi (y * _) k, ← cos_abs (_ - _), show _ - _ * (2 * π) = (y - k * 4294967296) * (π / 2147483648) from ?_, abs_mul, abs_of_pos p]
  --> ⊢ y * (π / 2147483648) - ↑k * (2 * π) = (y - ↑k * 4294967296) * (π / 2147483648)
  ring

theorem turn_eq (y : ℝ) (k : ℤ) : y * r_turn = (y / 2147483648 - 2 * k) * π + k * (2 * π) := by
  rw [r_turn, sub_self, zero_mul]
  --> ⊢ y * (π / 2147483648 + 0) = (y / 2147483648 - 2 * ↑k) * π + ↑k * (2 * π)
  ring

theorem arc_spec (P : ℕ → Prop) (h : ∀ i < 16, r < r_cos i → P i) (f j) (p : P j) : P (r_arc f j r) := by
  induction f generalizing j <;> rw [r_arc]
  --> ⊢ P (if 0 = 0 then j else r_arc (0 - 1) (if r < r_cos ((j + k_pow (0 - 1)) % 16) then (j + k_pow (0 - 1)) % 16 else j) r)
  · exact p
  --> a✝ : ∀ (j : ℕ), P j → P (r_arc n✝ j r)
  --> ⊢ P (if n✝ + 1 = 0 then j else r_arc (n✝ + 1 - 1) (if r < r_cos ((j + k_pow (n✝ + 1 - 1)) % 16) then (j + k_pow (n✝ + 1 - 1)) % 16 else j) r)
  next f ih => exact ih _ (iteInduction (h _ (Nat.mod_lt _ (by simp))) fun _ => p)

theorem near_spec {k : ℤ} (h : k * 4294967296 ≤ y) : k * 4294967296 ≤ r_near y := by
  refine arc_spec (fun i => k * 4294967296 ≤ y - (i * 134217728 : ℕ)) (fun i b c => le_of_not_gt fun lt => c.not_ge ?_) 4 0 (by simpa)
  --> i : ℕ;  b : i < 16;  c : cos (y * r_turn) < r_cos i;  lt : y - ↑(i * 134217728) < ↑k * 4294967296
  --> ⊢ r_cos i ≤ cos (y * r_turn)
  rw [r_cos, turn_eq y k, turn_eq _ 0, cos_add_int_mul_two_pi, cos_add_int_mul_two_pi]
  --> ⊢ cos ((↑(i * 134217728) / 2147483648 - 2 * ↑0) * π) ≤ cos ((y / 2147483648 - 2 * ↑k) * π)
  rify at b lt ⊢
  --> b : ↑i < 16;  lt : y - ↑i * 134217728 < ↑k * 4294967296
  --> ⊢ cos ((↑i * 134217728 / 2147483648 - 2 * 0) * π) ≤ cos ((y / 2147483648 - 2 * ↑k) * π)
  exact cos_le_cos_of_nonneg_of_le_pi (mul_nonneg (by linarith) pi_pos.le) (mul_le_of_le_one_left pi_pos.le (by linarith))
    (mul_le_mul_of_nonneg_right (by linarith) pi_pos.le)

theorem pare_spec {k : ℤ} (h : k * 4294967296 ≤ y) : k * 4294967296 ≤ r_pare y := by
  refine iteInduction (fun c => near_spec (le_of_not_gt fun lt => c.not_ge ?_)) fun _ => near_spec h
  --> c : sin (y * r_turn) < r_zero;  lt : y - 2147483648 < ↑k * 4294967296  ⊢ r_zero ≤ sin (y * r_turn)
  rw [r_zero, turn_eq y k, sin_add_int_mul_two_pi]
  --> ⊢ 0 ≤ sin ((y / 2147483648 - 2 * ↑k) * π)
  exact sin_nonneg_of_nonneg_of_le_pi (mul_nonneg (by linarith) pi_pos.le) (mul_le_of_le_one_left pi_pos.le (by linarith))

variable (F : Facts_R_NumClaim)
include F

theorem line_spec (d g) : r_line d g < 2944 ∧ r_row (r_line d g) 0 ≤ randint d g 1099511627776 :=
  iteInduction (motive := fun k => k < 2944 ∧ r_row k 0 ≤ _) (⟨Nat.mod_lt _ (by simp), ·⟩) fun _ => by simp [F.1.2.2.2.1]

theorem tol_spec (h : y ≤ r_row (r_line d g) 1 / 4294967296) : 1 - exp (-r_rate * y) ≤ uniform d g * r_norm := by
  obtain ⟨-, l, w, -, row⟩ := F.1
  --> l : 0 < r_rate;  w : r_slack < 4294967296
  --> row : ∀ k < 2944, (1 - rexp (-r_rate * (↑(r_row k 1) / 4294967296))) * 1099511627776 ≤ ↑(r_row k 0) * r_norm ∧ r_row k 2 + r_row k 3 ≤ r_row k 1 % 4294967296 ∧ cos (↑(r_row k 3) * r_turn) ≤ r_least k
  have n : 0 ≤ r_norm := by rify at w; rw [r_norm, sub_nonneg, exp_le_one_iff]; /-> w : ↑r_slack < 4294967296  ⊢ r_rate * (↑r_slack / 4294967296 - 1) ≤ 0 -/ nlinarith
  have u0 := (uniform_mem d g).1
  --> u0 : 0 ≤ uniform d g
  have c := line_spec F d g
  --> c : r_line d g < 2944 ∧ r_row (r_line d g) 0 ≤ randint d g 1099511627776
  have := (row _ c.1).1
  --> this : (1 - rexp (-r_rate * (↑(r_row (r_line d g) 1) / 4294967296))) * 1099511627776 ≤ ↑(r_row (r_line d g) 0) * r_norm
  have u : (randint d g 1099511627776 : ℝ) ≤ (1099511627776 : ℕ) * uniform d g := by grw [randint, Nat.mod_le, Nat.floor_le (by positivity)]
  grw [(Nat.cast_le.2 c.2).trans u, Nat.cast_ofNat] at this
  --> this : … ≤ 1099511627776 * uniform d g * r_norm
  grw [neg_mul, h, ← neg_mul]
  --> ⊢ 1 - rexp (-r_rate * (↑(r_row (r_line d g) 1) / 4294967296)) ≤ uniform d g * r_norm
  linarith

theorem Held.step (h : Held V d a g acc) (le : acc + V g * r_scale + 8589934592 + r_at g - r_at (g + 1) ≤ y) (k : ℤ)
    (t : y ≤ k * 4294967296 + r_row (r_line d g) 1) (lo : k * 4294967296 - r_slack ≤ r) (c : y ≤ r ∨ k * 4294967296 ≤ r) : Held V d a (g + 1) r := by
  obtain ⟨-, x, -, -, e, p⟩ := h
  --> x : ℝ;  e : x ≤ acc;  p : (game V).Path d a (pos a) g (x / 4294967296 + pos g)
  have m := le_min lo (sub_le_self _ r_slack.cast_nonneg)
  --> m : ↑k * 4294967296 - ↑r_slack ≤ min r (↑k * 4294967296)
  refine ⟨k, _, m, min_le_right _ _, min_le_left _ _, p.trans (.step (y' := y / 4294967296 + pos (g + 1)) ?_ ⟨k, tol_spec F ?_, ?_, ?_⟩ (.refl le_rfl))⟩ <;>
    simp only [game, pos, Nat.cast_succ]
  --> ⊢ x / 4294967296 + (↑(r_at g) / 4294967296 - 2 * ↑g) + V g * r_scale / 4294967296 ≤ y / 4294967296 + (↑(r_at (g + 1)) / 4294967296 - 2 * (↑g + 1))
  iterate 3 linarith
  --> ⊢ y / 4294967296 + (↑(r_at (g + 1)) / 4294967296 - 2 * (↑g + 1)) ≤ min r (↑k * 4294967296) / 4294967296 + (↑(r_at (g + 1)) / 4294967296 - 2 * (↑g + 1)) ∨ ↑k + (↑(r_at (g + 1)) / 4294967296 - 2 * (↑g + 1)) ≤ min r (↑k * 4294967296) / 4294967296 + (↑(r_at (g + 1)) / 4294967296 - 2 * (↑g + 1))
  rcases min_cases r (k * 4294967296) with e | e
  --> e : min r (↑k * 4294967296) = r ∧ r ≤ ↑k * 4294967296
  exacts [c.imp (fun _ => by linarith) fun _ => by linarith, .inr (by linarith)]

theorem Acc.round (h : Acc V d a g acc) (le : V g ≤ hi) : Acc V d a (g + 1) (r_round d g i acc hi) := by
  obtain ⟨-, t, least⟩ := F.1.2.2.2.2 _ (line_spec F d g).1
  --> t : r_row (r_line d g) 2 + r_row (r_line d g) 3 ≤ r_row (r_line d g) 1 % 4294967296
  --> least : cos (↑(r_row (r_line d g) 3) * r_turn) ≤ r_least (r_line d g)
  have lt : r_at (g + 1) < 4294967296 := Nat.mod_lt _ (by simp)
  have top : Acc V d a (g + 1) r_p150 := fun _ h => h.false.elim
  replace le := mul_le_mul_of_nonneg_right le F.1.1.le
  --> le : V g * r_scale ≤ hi * r_scale
  dsimp only [r_round, r_zero]
  rw [Nat.cast_sub (by omega)]
  replace t := t.trans (Nat.mod_le ..)
  --> t : r_row (r_line d g) 2 + r_row (r_line d g) 3 ≤ r_row (r_line d g) 1  ⊢ (long)
  rify at t ⊢
  --> t : ↑(r_row (r_line d g) 2) + ↑(r_row (r_line d g) 3) ≤ ↑(r_row (r_line d g) 1)  ⊢ (long)
  generalize e : hi * r_scale + _ = y
  --> y : ℝ;  e : hi * r_scale + (8589934592 + ↑(r_at g) - (↑(r_at (g + 1)) + ↑(r_row (r_line d g) 2))) = y
  --> ⊢ Acc V d a (g + 1) (if acc < 0 ∨ r_p150 ≤ acc then r_p150 else if cos (y * r_turn) - r_least (r_line d g) ≤ 0 then r_slow (r_trim acc + y + ↑(r_row (r_line d g) 2)) (r_row (r_line d g) 1) i else if ↑(r_due d (g + 1)) ≠ 0 then r_pare (acc + y + (↑(r_row (r_line d g) 3) + ↑r_slack)) else acc + y + (↑(r_row (r_line d g) 3) + ↑r_slack))
  refine iteInduction (fun _ => top) fun c => ?_
  --> c : ¬(acc < 0 ∨ r_p150 ≤ acc)  ⊢ Acc V d a (g + 1) (if … then … else …)
  replace h := h (not_lt.1 (not_or.1 c).1) (not_le.1 (not_or.1 c).2)
  --> h : Held V d a g acc
  refine iteInduction (fun _ => ?_) fun c => ?_
  --> x✝ : cos (y * r_turn) - r_least (r_line d g) ≤ 0
  --> ⊢ Acc V d a (g + 1) (r_slow (r_trim acc + y + ↑(r_row (r_line d g) 2)) (r_row (r_line d g) 1) i)
  · generalize e : r_trim acc + y + _ = y
    --> e✝ : hi * r_scale + (8589934592 + ↑(r_at g) - (↑(r_at (g + 1)) + ↑(r_row (r_line d g) 2))) = y✝
    --> x✝ : cos (y✝ * r_turn) - r_least (r_line d g) ≤ 0;  e : r_trim acc + y✝ + ↑(r_row (r_line d g) 2) = y
    --> ⊢ Acc V d a (g + 1) (r_slow y (r_row (r_line d g) 1) i)
    obtain ⟨n, e⟩ := down_spec (y + (4294967296 - r_row (r_line d g) 1 : ℕ))
    --> n : ℕ;  e : r_down (y + ↑(4294967296 - r_row (r_line d g) 1)) = ↑n * 4294967296
    have p {r} := h.trim.step (r := r) (y := y) F (by linarith) n
    --> p : ∀ {r : ℝ}, y ≤ ↑↑n * 4294967296 + ↑(r_row (r_line d g) 1) → ↑↑n * 4294967296 - ↑r_slack ≤ r → y ≤ r ∨ ↑↑n * 4294967296 ≤ r → Held V d a (g + 1) r
    simp only [r_slow, e, Int.cast_natCast] at p ⊢
    --> p : ∀ {r : ℝ}, y ≤ ↑n * 4294967296 + ↑(r_row (r_line d g) 1) → ↑n * 4294967296 - ↑r_slack ≤ r → y ≤ r ∨ ↑n * 4294967296 ≤ r → Held V d a (g + 1) r
    --> ⊢ Acc V d a (g + 1) (if ↑n * 4294967296 + ↑(r_row (r_line d g) 1) < y then r_p150 else if ↑n * 4294967296 ≤ y then ↑n * 4294967296 else if ↑n * 4294967296 - ↑r_slack ≤ y then y else if i < 7 then -1 else ↑n * 4294967296 - ↑r_slack)
    have w := r_slack.cast_nonneg (α := ℝ)
    --> w : 0 ≤ ↑r_slack
    split_ifs
    --> h✝ : ↑n * 4294967296 + ↑(r_row (r_line d g) 1) < y  ⊢ Acc V d a (g + 1) r_p150
    exacts [top, fun _ _ => p (by linarith) (by linarith) (.inr le_rfl), fun _ _ => p (by linarith) ‹_› (.inl le_rfl), fun h => by norm_num at h,
      fun _ _ => p (by linarith) le_rfl (.inl (by linarith))]
  --> c : ¬cos (y * r_turn) - r_least (r_line d g) ≤ 0
  --> ⊢ Acc V d a (g + 1) (if ↑(r_due d (g + 1)) ≠ 0 then … else …)
  obtain ⟨n, hn⟩ := window (Nat.cast_nonneg _) (least.trans_lt (sub_pos.1 (not_le.1 c)))
  --> n : ℤ;  hn : |y - ↑n * 4294967296| ≤ ↑(r_row (r_line d g) 3)
  obtain ⟨k, x, lo, hi, _, p⟩ := h
  --> le : V g * r_scale ≤ hi✝ * r_scale
  --> e : hi✝ * r_scale + (8589934592 + ↑(r_at g) - (↑(r_at (g + 1)) + ↑(r_row (r_line d g) 2))) = y;  k : ℤ
  --> x : ℝ;  lo : ↑k * 4294967296 - ↑r_slack ≤ x;  hi : x ≤ ↑k * 4294967296;  left✝ : x ≤ acc
  --> p : (game V).Path d a (pos a) g (x / 4294967296 + pos g)
  have w := r_slack.cast_nonneg (α := ℝ)
  --> w : 0 ≤ ↑r_slack
  rw [abs_le] at hn
  --> hn : -↑(r_row (r_line d g) 3) ≤ y - ↑n * 4294967296 ∧ y - ↑n * 4294967296 ≤ ↑(r_row (r_line d g) 3)
  have p {r : ℝ} (h : (k + n : ℤ) * 4294967296 ≤ r) : Held V d a (g + 1) r :=
    .step F ⟨k, x, lo, hi, le_rfl, p⟩ le_rfl (k + n) (by push_cast; linarith) ((sub_le_self _ w).trans h) (.inr h)
  refine fun _ _ => iteInduction (fun _ => p (pare_spec ?_)) fun _ => p ?_ <;> push_cast <;> linarith

end
end Hen.Spot
end

section -- R.Run
/-! From F's fold over each start to a bound on the sum.  Owner: helper5. -/

namespace Hen.Spot
open Chance Finset Numerics

def Fold (V : ℕ → ℝ) (i a cnt : ℕ) : Prop := ∀ d x (Q : ℕ → ℝ → Prop), (∀ g, Q g f_bad) →
  (∀ g n acc, r_skip x g n ≠ 0 → Q g acc → Q (g + n) acc) →
  (∀ g i acc hi, a ≤ g → g < a + cnt → V g ≤ hi → Q g acc → Q (g + 1) (r_out d x g i acc hi)) →
  ∀ acc, Q a acc → Q (a + cnt) (f_start d x i a cnt acc)

def Done (V : ℕ → ℝ) (d : Draw) (a b : ℕ) (k : ℝ) : Prop :=
  0 ≤ k ∧ (k < 2 ^ 150 → ∃ n : ℕ, k = n ∧ (game V).Path d a (pos a) b (n + pos b))

variable {V : ℕ → ℝ} {d : Draw}

theorem Done.sum {k : ℕ → ℝ} (a : ℕ → ℕ) (h : ∀ j, Done V d (a j) (a (j + 1)) (k j)) (n : ℕ) : Done V d (a 0) (a n) (∑ j ∈ range n, k j) := by
  induction n with
  --> ⊢ Done V d (a 0) (a 0) (∑ j ∈ range 0, k j)
  | zero => exact ⟨le_rfl, fun _ => ⟨0, by simp, .refl (by simp)⟩⟩
  | succ n ih =>
    --> ih : Done V d (a 0) (a n) (∑ j ∈ range n, k j)
    --> ⊢ Done V d (a 0) (a (n + 1)) (∑ j ∈ range (n + 1), k j)
    rw [sum_range_succ]
    --> ⊢ Done V d (a 0) (a (n + 1)) (∑ x ∈ range n, k x + k n)
    refine ⟨add_nonneg ih.1 (h n).1, fun lt => ?_⟩
    --> lt : ∑ x ∈ range n, k x + k n < 2 ^ 150
    --> ⊢ ∃ n_1, ∑ x ∈ range n, k x + k n = ↑n_1 ∧ (game V).Path d (a 0) (pos (a 0)) (a (n + 1)) (↑n_1 + pos (a (n + 1)))
    obtain ⟨x, e, p⟩ := ih.2 (by linarith [(h n).1])
    --> x : ℕ;  e : ∑ j ∈ range n, k j = ↑x;  p : (game V).Path d (a 0) (pos (a 0)) (a n) (↑x + pos (a n))
    obtain ⟨y, e', q⟩ := (h n).2 (by linarith [ih.1])
    --> y : ℕ;  e' : k n = ↑y;  q : (game V).Path d (a n) (pos (a n)) (a (n + 1)) (↑y + pos (a (n + 1)))
    exact ⟨x + y, by simp [e, e'], p.trans (by simpa [add_assoc] using q.shift x)⟩

theorem first_zero : r_first 0 = 0 := by rw [r_first, if_pos rfl]

theorem first_succ (i : ℕ) : r_first (i + 1) = r_first i + max (f_groups i) 1 := by rw [r_first, if_neg i.succ_ne_zero, Nat.add_sub_cancel]

theorem seek_spec (f i g : ℕ) (h : i ≤ k_starts ∧ r_first i ≤ g) : r_seek f i g ≤ k_starts ∧ r_first (r_seek f i g) ≤ g := by
  induction f generalizing i with
  --> ⊢ r_seek 0 i g ≤ k_starts ∧ r_first (r_seek 0 i g) ≤ g
  | zero => rwa [r_seek, if_pos rfl]
  | succ f ih =>
    --> ih : ∀ (i : ℕ), i ≤ k_starts ∧ r_first i ≤ g → r_seek f i g ≤ k_starts ∧ r_first (r_seek f i g) ≤ g
    --> ⊢ r_seek (f + 1) i g ≤ k_starts ∧ r_first (r_seek (f + 1) i g) ≤ g
    rw [r_seek, if_neg f.succ_ne_zero]
    --> ⊢ r_seek (f + 1 - 1) (if r_first (min (i + k_pow (f + 1 - 1)) k_starts) ≤ g then min (i + k_pow (f + 1 - 1)) k_starts else i) g ≤ k_starts ∧ r_first (r_seek (f + 1 - 1) (if r_first (min (i + k_pow (f + 1 - 1)) k_starts) ≤ g then min (i + k_pow (f + 1 - 1)) k_starts else i) g) ≤ g
    exact ih _ (by split_ifs with c; /-> c : r_first (min (i + k_pow (f + 1 - 1)) k_starts) ≤ g  ⊢ min (i + k_pow (f + 1 - 1)) k_starts ≤ k_starts ∧ r_first (min (i + k_pow (f + 1 - 1)) k_starts) ≤ g -/ exacts [⟨min_le_right _ _, c⟩, h])

theorem try_spec (F : ∀ i < k_starts, Fold V i (r_first i) (max (f_groups i) 1)) (R : Facts_R_NumClaim) {x a : ℕ} (big : ¬x < 262144)
    (e : 256 * (x / 262144) = 256 + a) : Done V d (min a r_groups) (min (256 + a) r_groups) (r_try d x) := by
  let Q (g : ℕ) := Acc V d a (min (256 + a) (max a g))
  have run (f i : ℕ) (acc : ℝ) (hi : i ≤ k_starts) (h : Q (r_first i) acc) : Q r_groups (r_run f d x i acc) := by
    induction f generalizing i acc with
    --> ⊢ Q r_groups (r_run 0 d x i acc)
    | zero => rw [r_run, if_pos rfl]; /-> ⊢ Q r_groups (2 ^ 200) -/ exact .bad
    | succ f ih =>
      --> ih : ∀ (i : ℕ) (acc : ℝ), i ≤ k_starts → Q (r_first i) acc → Q r_groups (r_run f d x i acc)
      --> ⊢ Q r_groups (r_run (f + 1) d x i acc)
      rw [r_run, if_neg f.succ_ne_zero, e]
      --> ⊢ Q r_groups (if i < k_starts ∧ r_first i < 256 + a then r_run (f + 1 - 1) d x (i + 1) (f_start d x i (r_first i) (max (f_groups i) 1) acc) else acc)
      split_ifs with c
      --> c : i < k_starts ∧ r_first i < 256 + a
      --> ⊢ Q r_groups (r_run (f + 1 - 1) d x (i + 1) (f_start d x i (r_first i) (max (f_groups i) 1) acc))
      · have skip (g n acc) (s : r_skip x g n ≠ 0) (h : Q g acc) : Q (g + n) acc := by
          rw [r_skip, e, ite_ne_right_iff] at s
          --> s : (262144 ≤ x ∧ (256 + g + n ≤ 256 + a ∨ 256 + a ≤ g)) ∧ 1 ≠ 0
          exact (congrArg (Acc V d a · acc) (by omega)).mp h
        refine ih _ _ c.1 (first_succ i ▸ F i c.1 d x Q (fun _ => .bad) skip (fun g _ acc _ _ _ le h => ?_) acc h)
        --> h✝ : Q (r_first i) acc✝;  g : ℕ;  x✝¹ : r_first i ≤ g;  x✝ : g < r_first i + max (f_groups i) 1
        --> le : V g ≤ x✝²;  h : Q g acc  ⊢ Q (g + 1) (r_out d x g x✝³ acc x✝²)
        rw [r_out, if_neg big]
        --> ⊢ Q (g + 1) (if r_skip x g 1 = 0 then r_round d g x✝³ acc x✝² else acc)
        split_ifs with s
        swap; /-> s : ¬r_skip x g 1 = 0  ⊢ Q (g + 1) acc -/ exact skip _ _ _ s h
        --> s : r_skip x g 1 = 0  ⊢ Q (g + 1) (r_round d g x✝³ acc x✝²)
        rw [r_skip, e, ite_eq_right_iff] at s
        --> s : 262144 ≤ x ∧ (256 + g + 1 ≤ 256 + a ∨ 256 + a ≤ g) → 1 = 0
        exact (congrArg (Acc V d a · _) (by omega)).mp (Acc.round (g := g) R ((congrArg (Acc V d a · acc) (by omega)).mp h) le)
      --> c : ¬(i < k_starts ∧ r_first i < 256 + a)  ⊢ Q r_groups acc
      · have := monotone_nat_of_le_succ (f := r_first) (by simp [first_succ]) hi
        --> this : r_first i ≤ r_first k_starts
        have := congrArg (a₁ := i) (a₂ := k_starts) r_first
        --> this : i = k_starts → r_first i = r_first k_starts
        exact (congrArg (Acc V d a · acc) (by unfold r_groups; omega)).mp h
  obtain ⟨s0, s1⟩ := seek_spec 24 0 a (by simp [first_zero])
  --> s0 : r_seek 24 0 a ≤ k_starts;  s1 : r_first (r_seek 24 0 a) ≤ a
  have h := run 258 _ 0 s0 fun _ _ => ⟨0, 0, by simp, by simp, le_rfl, by simpa [s1] using .refl le_rfl⟩
  --> h : Q r_groups (r_run 258 d x (r_seek 24 0 a) 0)
  simp only [r_try, show 256 * (x / 262144 - 1) = a by omega, r_p150]
  --> ⊢ Done V d (min a r_groups) (min (256 + a) r_groups) (if r_zero ≤ r_run 258 d x (r_seek 24 0 a) 0 ∧ r_run 258 d x (r_seek 24 0 a) 0 < 2 ^ 150 ∧ r_run 258 d x (r_seek 24 0 a) 0 + ↑r_slack < r_down (r_run 258 d x (r_seek 24 0 a) 0 + ↑r_slack) + 4294967296 then r_down (r_run 258 d x (r_seek 24 0 a) 0 + ↑r_slack) * r_unit else 2 ^ 150)
  generalize r_run _ _ _ _ _ = acc at h ⊢
  --> acc : ℝ;  h : Q r_groups acc
  --> ⊢ Done V d (min a r_groups) (min (256 + a) r_groups) (if r_zero ≤ acc ∧ acc < 2 ^ 150 ∧ acc + ↑r_slack < r_down (acc + ↑r_slack) + 4294967296 then r_down (acc + ↑r_slack) * r_unit else 2 ^ 150)
  split_ifs with c
  swap; /-> c : ¬(r_zero ≤ acc ∧ acc < 2 ^ 150 ∧ acc + ↑r_slack < r_down (acc + ↑r_slack) + 4294967296)  ⊢ Done V d (min a r_groups) (min (256 + a) r_groups) (2 ^ 150) -/ exact ⟨by positivity, fun h => h.false.elim⟩
  --> c : r_zero ≤ acc ∧ acc < 2 ^ 150 ∧ acc + ↑r_slack < r_down (acc + ↑r_slack) + 4294967296
  --> ⊢ Done V d (min a r_groups) (min (256 + a) r_groups) (r_down (acc + ↑r_slack) * r_unit)
  obtain ⟨-, x, -, -, le, p⟩ := (h c.1 c.2.1).down c.2.2
  --> big : ¬x✝ < 262144;  e : 256 * (x✝ / 262144) = 256 + a
  --> run : ∀ (f i : ℕ) (acc : ℝ), i ≤ k_starts → Q (r_first i) acc → Q r_groups (r_run f d x✝ i acc)
  --> x : ℝ;  le : x ≤ r_down (acc + ↑r_slack)
  --> p : (game V).Path d a (pos a) (min (256 + a) (max a r_groups)) (x / 4294967296 + pos (min (256 + a) (max a r_groups)))
  obtain ⟨n, e⟩ := down_spec (acc + r_slack)
  --> n : ℕ;  e : r_down (acc + ↑r_slack) = ↑n * 4294967296
  rw [show _ * r_unit = n by rw [e, r_unit]; /-> ⊢ ↑n * 4294967296 * (1 / 4294967296) = ↑n -/ ring]
  --> ⊢ Done V d (min a r_groups) (min (256 + a) r_groups) ↑n
  refine ⟨n.cast_nonneg, fun _ => ⟨n, rfl, ?_⟩⟩
  --> big : ¬x✝¹ < 262144;  e✝ : 256 * (x✝¹ / 262144) = 256 + a
  --> run : ∀ (f i : ℕ) (acc : ℝ), i ≤ k_starts → Q (r_first i) acc → Q r_groups (r_run f d x✝¹ i acc)
  --> x✝ : ↑n < 2 ^ 150
  --> ⊢ (game V).Path d (min a r_groups) (pos (min a r_groups)) (min (256 + a) r_groups) (↑n + pos (min (256 + a) r_groups))
  rcases le_total a r_groups with l | l
  --> l : a ≤ r_groups
  · rw [max_eq_right l] at p
    --> p : (game V).Path d a (pos a) (min (256 + a) r_groups) (x / 4294967296 + pos (min (256 + a) r_groups))
    rw [min_eq_left l]
    --> ⊢ (game V).Path d a (pos a) (min (256 + a) r_groups) (↑n + pos (min (256 + a) r_groups))
    exact p.trans (.refl (by linarith))
  --> l : r_groups ≤ a
  · rw [min_eq_right l, min_eq_right (by omega)]
    --> ⊢ (game V).Path d r_groups (pos r_groups) r_groups (↑n + pos r_groups)
    exact .refl (by simp)

theorem total (R : Facts_R_NumClaim) (P : Facts_R_NumRun) {v : ℕ → ℝ}
    (F : ∀ i < k_starts, ∀ a cnt, 1 ≤ cnt → ∃ V, v i ≤ ∑ j ∈ range cnt, V (a + j) ∧ Fold V i a cnt) :
    ∑ i ∈ range k_starts, v i ≤ c_B * 2 ^ 180 - 1 := by
  choose! W le F using fun i hi => F i hi (r_first i) _ (le_max_right (f_groups i) 1)
  --> W : ℕ → ℕ → ℝ;  le : ∀ i < k_starts, v i ≤ ∑ j ∈ range (max (f_groups i) 1), W i (r_first i + j)
  --> F : ∀ i < k_starts, Fold (W i) i (r_first i) (max (f_groups i) 1)
  obtain ⟨V, e⟩ : ∃ V : ℕ → ℝ, ∀ i g, r_first i ≤ g → g < r_first i + max (f_groups i) 1 → V g = W i g := by
    refine ⟨fun g => W (sInf {i | g < r_first (i + 1)}) g, fun i g a b => congrArg (W · g) (IsLeast.csInf_eq ⟨b.trans_eq (first_succ i).symm, ?_⟩)⟩
    --> i g : ℕ;  a : r_first i ≤ g;  b : g < r_first i + max (f_groups i) 1
    --> ⊢ i ∈ lowerBounds {i | g < r_first (i + 1)}
    exact fun j h => Nat.le_of_lt_succ ((monotone_nat_of_le_succ (by simp [first_succ])).reflect_lt (a.trans_lt h))
  have sum (n : ℕ) (hn : n ≤ k_starts) : ∑ i ∈ range n, v i ≤ ∑ g ∈ range (r_first n), V g := by
    induction n with
    --> hn : 0 ≤ k_starts  ⊢ ∑ i ∈ range 0, v i ≤ ∑ g ∈ range (r_first 0), V g
    | zero => simp [first_zero]
    | succ n ih =>
      --> ih : n ≤ k_starts → ∑ i ∈ range n, v i ≤ ∑ g ∈ range (r_first n), V g;  hn : n + 1 ≤ k_starts
      --> ⊢ ∑ i ∈ range (n + 1), v i ≤ ∑ g ∈ range (r_first (n + 1)), V g
      grw [sum_range_succ, first_succ, sum_range_add, ih (by omega), le n hn,
        sum_congr rfl fun j hj => e n (r_first n + j) (by omega) (Nat.add_lt_add_left (mem_range.1 hj) _)]
  have block (d : Draw) (f b : ℕ) : Done V d (min (256 * b) r_groups) (min (256 * (b + 1)) r_groups) (r_block f d b) := by
    induction f using Nat.strong_induction_on with | _ f ih
    --> ih : ∀ m < f, Done V d (min (256 * b) r_groups) (min (256 * (b + 1)) r_groups) (r_block m d b)
    rw [r_block]
    --> ⊢ Done V d (min (256 * b) r_groups) (min (256 * (b + 1)) r_groups) (if f = 0 ∨ r_floor 5 0 (r_try d (262144 * (b + 1) + (16 * (4 - f) + r_rare d b) % 262144) - r_whole (r_try d (262144 * (b + 1) + (16 * (4 - f) + r_rare d b) % 262144) / 32) * 32) = r_check b then r_try d (262144 * (b + 1) + (16 * (4 - f) + r_rare d b) % 262144) else r_block (f - 1) d b)
    split_ifs with c
    swap; /-> c : ¬(f = 0 ∨ r_floor 5 0 (r_try d (262144 * (b + 1) + (16 * (4 - f) + r_rare d b) % 262144) - r_whole (r_try d (262144 * (b + 1) + (16 * (4 - f) + r_rare d b) % 262144) / 32) * 32) = r_check b)  ⊢ Done V d (min (256 * b) r_groups) (min (256 * (b + 1)) r_groups) (r_block (f - 1) d b) -/ exact ih _ (Nat.pred_lt (not_or.1 c).1)
    --> c : f = 0 ∨ r_floor 5 0 (r_try d (262144 * (b + 1) + (16 * (4 - f) + r_rare d b) % 262144) - r_whole (r_try d (262144 * (b + 1) + (16 * (4 - f) + r_rare d b) % 262144) / 32) * 32) = r_check b
    --> ⊢ Done V d (min (256 * b) r_groups) (min (256 * (b + 1)) r_groups) (r_try d …)
    rw [mul_add_one, add_comm _ 256]
    --> ⊢ Done V d (min (256 * b) r_groups) (min (256 + 256 * b) r_groups) …
    exact try_spec (fun i hi d x Q a b c => F i hi d x Q a b fun g _ _ _ p q => e i g p q ▸ c g _ _ _ p q) R (by omega) (by omega)
  obtain ⟨s, l, w, -⟩ := R.1
  --> s : 0 < r_scale;  l : 0 < r_rate;  w : r_slack < 4294967296
  obtain ⟨-, ⟨small, room⟩, pass, -⟩ := P
  --> small : r_all < r_p150
  --> room : r_all + ↑(r_at r_groups) / 4294967296 + 20.7233 / r_rate ≤ (c_B * c_one - 1) * r_scale / 4294967296 + ↑(2 * r_groups)
  --> pass : 1 / 10 ^ 9 < law.real {d | Passes d}
  have := (game V).sound (n := r_groups) (c := r_all + pos r_groups) l (by rify at w; simp only [game]; /-> w : ↑r_slack < 4294967296  ⊢ ↑r_slack / 4294967296 < 1 -/ linarith)
    (by simp only [game]; positivity) pass fun d h => by
      --> d : Draw;  h : Passes d  ⊢ (game V).Path d 0 0 r_groups (r_all + pos r_groups)
      choose! f h using show ∀ c < r_parts, ∃ f, r_part f d c ≤ r_sum c from fun c hc => by rcases h.1 c hc with h | h | h <;> exact ⟨_, h⟩
      --> f : ℕ → ℕ;  h : ∀ c < r_parts, r_part (f c) d c ≤ r_sum c
      have a := Done.sum (fun c => min (256 * (16 * c)) r_groups) (fun c => Done.sum (fun b => min (256 * (16 * c + b)) r_groups)
        (fun b => block d (f c) (16 * c + b)) 16) r_parts
      --> a : Done V d (min (256 * (16 * 0)) r_groups) (min (256 * (16 * r_parts)) r_groups) (∑ j ∈ range r_parts, ∑ j_1 ∈ range 16, r_block (f j) d (16 * j + j_1))
      have b : _ ≤ r_all := sum_le_sum fun c hc => h c (mem_range.1 hc)
      --> b : ∑ i ∈ range r_parts, r_part (f i) d i ≤ r_all
      unfold r_part at b
      --> b : ∑ i ∈ range r_parts, ∑ b ∈ range 16, r_block (f i) d (16 * i + b) ≤ r_all
      obtain ⟨n, e, p⟩ := a.2 (b.trans_lt small)
      --> n : ℕ;  e : ∑ j ∈ range r_parts, ∑ j_1 ∈ range 16, r_block (f j) d (16 * j + j_1) = ↑n
      --> p : (game V).Path d (min (256 * (16 * 0)) r_groups) (pos (min (256 * (16 * 0)) r_groups)) (min (256 * (16 * r_parts)) r_groups) (↑n + pos (min (256 * (16 * r_parts)) r_groups))
      rw [min_eq_left (Nat.zero_le _), min_eq_right (by unfold r_parts; omega)] at p
      --> p : (game V).Path d 0 (pos 0) r_groups (↑n + pos r_groups)
      exact .trans (.refl (by rw [pos, Nat.cast_zero, mul_zero, sub_zero]; exact div_nonneg (Nat.cast_nonneg _) (by simp))) (p.trans (.refl (by linarith)))
  --> this : ∑ i ∈ range r_groups, (game V).V i ≤ r_all + pos r_groups + 20.7233 / (game V).l
  simp only [game, pos, ← sum_div, ← sum_mul, Nat.cast_mul, Nat.cast_ofNat] at this room
  --> this : (∑ i ∈ range r_groups, V i) * r_scale / 4294967296 ≤ r_all + (↑(r_at r_groups) / 4294967296 - 2 * ↑r_groups) + 20.7233 / r_rate
  --> room : … ≤ … + 2 * ↑r_groups
  grw [sum _ le_rfl, ← r_groups, ← c_one_eq]
  --> ⊢ ∑ g ∈ range r_groups, V g ≤ c_B * c_one - 1
  exact le_of_mul_le_mul_right (by linarith) s

end Hen.Spot
end

section -- R.Main
/-! Everything together.  tools/R/handin.py adds the line with `main`.  Owner: helper5. -/

open Numerics in
theorem Hen.final (h : Facts) : Result := …  -- left out, as it's proved elsewhere
end

section -- V.Test
/-! A trivial bound that depends on `Hen.hyp`, to time lean/V in the checker.  Not part of the hand-in. -/
end

section -- X.Example
/-! The hand-written half of tools/X/example.py.  Not part of the hand-in. -/

namespace Hen

def WordsSpec (j k w : ℕ) (g : Curve) (r : ℕ) : Prop :=
  ∀ l, l + k = 20 → ∃ S : Finset ℕ, S.card ≤ r ∧ ∀ σ y n s, Track (1 / 2 ^ 100) σ y n → g.Has s (y n) (y (n - 1)) →
    (j < 2 → |s - (j - 1 / 2)| ≤ 1 / 2) → code σ n l = w → code σ (n + k) 20 ∈ S

theorem x_words.spec (hV : Facts_V_NumCut) : x_words.All WordsSpec := x_words.ind _ <| by
  --> ⊢ ∀ (j k w : ℕ) (g : Curve) (r : ℕ), Step WordsSpec j k w g r → WordsSpec j k w g r
  rintro j k w g r (rfl | ⟨hj, h, zoom, t, ih, rfl⟩ | ⟨-, ⟨rfl, rfl⟩ | ⟨hk, X, Y, e, box, b, hb, ⟨b1, h, fwd, t, ih, rfl⟩ | ⟨t, ⟨f, ih, rfl⟩, rfl⟩⟩⟩) l hl
  --> j k w : ℕ;  g : Curve;  l : ℕ;  hl : l + k = 20
  --> ⊢ ∃ S, S.card ≤ 1048576 ∧ ∀ (σ : ℤ → Bool) (y : ℤ → ℝ) (n : ℤ) (s : ℝ), Track (1 / 2 ^ 100) σ y n → g.Has s (y n) (y (n - 1)) → (j < 2 → |s - (↑j - 1 / 2)| ≤ 1 / 2) → code σ n l = w → code σ (n + ↑k) 20 ∈ S
  · exact ⟨.range (2 ^ 20), by simp, fun _ _ _ _ _ _ _ _ => Finset.mem_range.2 (code_lt ..)⟩
  --> j k w : ℕ;  g : Curve;  r : ℕ;  hj : j < 2;  h : Curve;  zoom : Curve.Zoom (↑j - 1 / 2) (1 / 2) g h
  --> ih : WordsSpec 2 k w h r;  l : ℕ;  hl : l + k = 20
  --> ⊢ ∃ S, S.card ≤ r ∧ ∀ (σ : ℤ → Bool) (y : ℤ → ℝ) (n : ℤ) (s : ℝ), Track (1 / 2 ^ 100) σ y n → g.Has s (y n) (y (n - 1)) → (j < 2 → |s - (↑j - 1 / 2)| ≤ 1 / 2) → code σ n l = w → code σ (n + ↑k) 20 ∈ S
  · obtain ⟨S, a, b⟩ := ih l hl
    --> S : Finset ℕ;  a : S.card ≤ r
    --> b : ∀ (σ : ℤ → Bool) (y : ℤ → ℝ) (n : ℤ) (s : ℝ), Track (1 / 2 ^ 100) σ y n → h.Has s (y n) (y (n - 1)) → (2 < 2 → |s - (↑2 - 1 / 2)| ≤ 1 / 2) → code σ n l = w → code σ (n + ↑k) 20 ∈ S
    exact ⟨S, a, fun σ y n s T H hs => b σ y n _ T (zoom H (hs hj)) (by simp)⟩
  --> j w : ℕ;  g : Curve;  l : ℕ;  hl : l + 0 = 20
  --> ⊢ ∃ S, S.card ≤ 1 ∧ ∀ (σ : ℤ → Bool) (y : ℤ → ℝ) (n : ℤ) (s : ℝ), Track (1 / 2 ^ 100) σ y n → g.Has s (y n) (y (n - 1)) → (j < 2 → |s - (↑j - 1 / 2)| ≤ 1 / 2) → code σ n l = w → code σ (n + ↑0) 20 ∈ S
  · exact ⟨{w}, by simp, fun _ _ _ _ _ _ _ hw => by simp [← hl, hw]⟩
  --> j k w : ℕ;  g : Curve;  r : ℕ;  hk : ¬k = 0;  X Y e : ℕ;  box : g.Box X Y e;  b : ℕ
  --> hb : b = Numerics.v_zone X Y (e + 4194304);  b1 : b ≤ 1;  h : Curve
  --> fwd : Curve.Fwd (1 / 2 ^ 100) g h;  ih : WordsSpec 2 (k - 1) (2 * w + b) h r;  l : ℕ;  hl : l + k = 20
  --> ⊢ ∃ S, S.card ≤ r ∧ ∀ (σ : ℤ → Bool) (y : ℤ → ℝ) (n : ℤ) (s : ℝ), Track (1 / 2 ^ 100) σ y n → g.Has s (y n) (y (n - 1)) → (j < 2 → |s - (↑j - 1 / 2)| ≤ 1 / 2) → code σ n l = w → code σ (n + ↑k) 20 ∈ S
  · obtain ⟨S, a, ih⟩ := ih (l + 1) (by omega)
    --> S : Finset ℕ;  a : S.card ≤ r
    --> ih : ∀ (σ : ℤ → Bool) (y : ℤ → ℝ) (n : ℤ) (s : ℝ), Track (1 / 2 ^ 100) σ y n → h.Has s (y n) (y (n - 1)) → (2 < 2 → |s - (↑2 - 1 / 2)| ≤ 1 / 2) → code σ n (l + 1) = 2 * w + b → code σ (n + ↑(k - 1)) 20 ∈ S
    refine ⟨S, a, fun σ y n s T H _ hw => ?_⟩
    --> σ : ℤ → Bool;  y : ℤ → ℝ;  n : ℤ;  s : ℝ;  T : Track (1 / 2 ^ 100) σ y n
    --> H : g.Has s (y n) (y (n - 1));  x✝ : j < 2 → |s - (↑j - 1 / 2)| ≤ 1 / 2;  hw : code σ n l = w
    obtain ⟨hσ, T'⟩ := T.step (s := b = 1) fun u v hu hv => by
      --> u v : ℝ;  hu : |y n - u| ≤ 3 * r0;  hv : |y (n - 1) - v| ≤ 3 * r0
      --> ⊢ 2 * r0 < sgn (decide (b = 1)) * (u - Cut.cut u v)
      have {a b c : ℝ} (h : |a - c| ≤ e / 2 ^ 60) (k : |a - b| ≤ 3 * r0) : |b - c| ≤ (e + 4194304 : ℕ) / 2 ^ 60 := by
        rw [r0] at k; push_cast; /-> k : |a - b| ≤ 3 * (1 / 2 ^ 40)  ⊢ |b - c| ≤ (↑e + 4194304) / 2 ^ 60 -/ linarith only [h, k, abs_sub_le b a c, abs_sub_comm a b]
      have z := v_zone_spec hV (this (box H).1 hu) (this (box H).2 hv)
      --> z : (Numerics.v_zone X Y (e + 4194304) = 1 → 2 * r0 < u - Cut.cut u v) ∧ (Numerics.v_zone X Y (e + 4194304) = 0 → u - Cut.cut u v < -(2 * r0))
      interval_cases b <;> simp [sgn, ← hb] at z ⊢ <;> linarith only [z]
    --> hσ : σ n = decide (b = 1);  T' : Track (1 / 2 ^ 100) σ y (n + 1)
    convert ih σ y _ s T' (fwd H (T.noise n (zero_le_one.trans T.one_le))) (by simp) ?_ using 2
    --> ⊢ n + ↑k = n + 1 + ↑(k - 1)
    · omega
    --> ⊢ code σ (n + 1) (l + 1) = 2 * w + b
    · rw [code_step, hσ, hw, add_comm]; /-> ⊢ 2 * w + (decide (b = 1)).toNat = 2 * w + b -/ interval_cases b <;> rfl
  --> j k w : ℕ;  g : Curve;  hk : ¬k = 0;  X Y e : ℕ;  box : g.Box X Y e;  b : ℕ
  --> hb : b = Numerics.v_zone X Y (e + 4194304);  f : ℕ → ℕ
  --> ih : ∀ j < 2, (fun x => WordsSpec x k w g) j (f j);  l : ℕ;  hl : l + k = 20
  --> ⊢ ∃ S, S.card ≤ ∑ j ∈ Finset.range 2, f j ∧ ∀ (σ : ℤ → Bool) (y : ℤ → ℝ) (n : ℤ) (s : ℝ), Track (1 / 2 ^ 100) σ y n → g.Has s (y n) (y (n - 1)) → (j < 2 → |s - (↑j - 1 / 2)| ≤ 1 / 2) → code σ n l = w → code σ (n + ↑k) 20 ∈ S
  · obtain ⟨A, a, ha⟩ := ih 0 two_pos l hl
    --> A : Finset ℕ;  a : A.card ≤ f 0
    --> ha : ∀ (σ : ℤ → Bool) (y : ℤ → ℝ) (n : ℤ) (s : ℝ), Track (1 / 2 ^ 100) σ y n → g.Has s (y n) (y (n - 1)) → (0 < 2 → |s - (↑0 - 1 / 2)| ≤ 1 / 2) → code σ n l = w → code σ (n + ↑k) 20 ∈ A
    obtain ⟨B, b, hb⟩ := ih 1 one_lt_two l hl
    --> hb✝ : b✝ = Numerics.v_zone X Y (e + 4194304);  B : Finset ℕ;  b : B.card ≤ f 1
    --> hb : ∀ (σ : ℤ → Bool) (y : ℤ → ℝ) (n : ℤ) (s : ℝ), Track (1 / 2 ^ 100) σ y n → g.Has s (y n) (y (n - 1)) → (1 < 2 → |s - (↑1 - 1 / 2)| ≤ 1 / 2) → code σ n l = w → code σ (n + ↑k) 20 ∈ B
    refine ⟨A ∪ B, by grw [A.card_union_le, a, b]; simp [Finset.sum_range_succ], fun σ y n s T H _ hw => Finset.mem_union.2 ?_⟩
    --> σ : ℤ → Bool;  y : ℤ → ℝ;  n : ℤ;  s : ℝ;  T : Track (1 / 2 ^ 100) σ y n
    --> H : g.Has s (y n) (y (n - 1));  x✝ : j < 2 → |s - (↑j - 1 / 2)| ≤ 1 / 2;  hw : code σ n l = w
    --> ⊢ code σ (n + ↑k) 20 ∈ A ∨ code σ (n + ↑k) 20 ∈ B
    have := abs_le.1 H.hs
    --> this : -1 ≤ s ∧ s ≤ 1
    refine (le_total s 0).imp (fun h => ha σ y n s T H (fun _ => ?_) hw) fun h => hb σ y n s T H (fun _ => ?_) hw <;>
      refine abs_le.2 ⟨?_, ?_⟩ <;> push_cast <;> linarith only [h, this]

/-- `call : x_words.Run 2 20 0 h t` gives every property that holds for all runs. -/
example (hV : Facts_V_NumCut) : x_start.All fun i r => r = 2 ^ 20 ∨ ∃ h, WordsSpec 2 20 0 h r := x_start.ind _ <| by
  rintro i r (rfl | ⟨h, sub, t, call, rfl⟩)
  exacts [.inl rfl, .inr ⟨h, call _ (x_words.spec hV)⟩]

/-- `f.All P` unfolds to a statement about the numerics function. -/
example {P} (h : x_start.All P) : P 5 (Numerics.x_start 5) := h 5 (by omega)

end Hen
end

section -- X.Example2
/-! The hand-written half of tools/X/example2.py.  Not part of the hand-in. -/

namespace Hen.Ex

def Given : Prop := True

def upto (a : ℝ) (k : ℕ) : Set ℝ := Set.Iic (a + k)

def Bound (A : Set ℝ) (r : ℕ) : Prop := r ≠ 0 → ∀ x ∈ A, x ≤ r

theorem Bound.fail (A : Set ℝ) : Bound A 0 := nofun

theorem stop (_ : Given) (a : ℝ) (k r : ℕ) (h : a + k ≤ r) : Bound (upto a k) r := fun _ _ hx => le_trans hx h

theorem move (a b : ℝ) (k l r : ℕ) (ih : Bound (upto b l) r) (h : a + k ≤ b + l) : Bound (upto a k) r := fun hr x hx => ih hr x (le_trans hx h)

def Term (_ : ℕ) := Bound

theorem Term.fail (j : ℕ) (A : Set ℝ) : Term j A 0 := nofun

theorem sum (A : Set ℝ) (n t : ℕ) (h : X.SumOf (Term · A) n t) : Bound A t := fun ht x hx => by
  --> ⊢ x ≤ ↑t
  obtain ⟨f, h, rfl⟩ := h
  --> f : ℕ → ℕ;  h : ∀ j < n, (fun x => Term x A) j (f j);  ht : ∑ j ∈ Finset.range n, f j ≠ 0
  --> ⊢ x ≤ ↑(∑ j ∈ Finset.range n, f j)
  obtain ⟨j, hj, e⟩ := Finset.exists_ne_zero_of_sum_ne_zero ht
  --> j : ℕ;  hj : j ∈ Finset.range n;  e : f j ≠ 0
  exact (h j (Finset.mem_range.1 hj) e x hx).trans (Nat.cast_le.2 (Finset.single_le_sum (by simp) hj))

end Ex
export Ex (Given)
end Hen
end
```
